# Entropy of spanning forests of the kagome lattice: bounds proved in Lean

## Problem

The sites of the kagome lattice are the points of Z² with at least one odd coordinate, and two sites are joined by a bond if they differ by ±(1,0), ±(0,1) or ±(1,1). Take the 3L² sites whose coordinates are from 0 to 2L − 1, and let N(L) be the number of sets of bonds between them that contain no cycle. The number is the entropy per site: the limit of log N(L) / (3L²), with the natural logarithm.

## Result

The exact value is between 1.2842489242094416944809416302838435860130605288382197043612022889359 and 1.2842489242094416944809416302838435860130605288382197043612044270696. The gap is 1.7e-60 of its size. This result is probabilistic: some of the numerical facts use random numbers, and the proof shows that the chance of a false bound passing is at most 10⁻⁹.

## The claim in Lean 4

```lean
import Mathlib

namespace Problem

noncomputable section

abbrev Site := ℤ × ℤ

def patch (L : ℕ) : Finset Site :=
  (Finset.Ico (0 : ℤ) (2 * L) ×ˢ Finset.Ico (0 : ℤ) (2 * L)).filter fun x => Odd x.1 ∨ Odd x.2

def steps : Finset Site := {(1, 0), (0, 1), (1, 1)}

/-- `fromRel` makes the relation symmetric. -/
def grid (L : ℕ) : SimpleGraph (patch L) := SimpleGraph.fromRel fun x y => y.val - x.val ∈ steps

def count (L : ℕ) : ℕ := Nat.card {G : SimpleGraph (patch L) // G ≤ grid L ∧ G.IsAcyclic}

end

end Problem

noncomputable def value : ℝ :=
  Filter.limsup (fun L : ℕ => Real.log (Problem.count L) / (3 * (L : ℝ) ^ 2)) Filter.atTop

def Lower (b : ℝ) : Prop := b ≤ value

def Upper (b : ℝ) : Prop := value ≤ b
```

## Numerical facts

The proof assumes some finite numerical facts, as the proposition `Facts`, with their definitions in the namespace `Numerics`. They were checked in ball arithmetic by a generated program, which isn't shown.

Some assertions are random. `Passes d` says that those hold for a draw `d` of independent uniform numbers, whose law is `Chance.law`. Of them, `Facts` says only that they hold with probability above 10⁻⁹.

## Proof

These are the proof's source modules, each compiled separately. Generated modules, and some other modules and declarations, are left out, often including the final theorem. Some of these lemmas weren't needed in the end, and some belong to baselines or tests with numerical facts of their own. Only the facts behind the result above were checked. Comments that start with `-->` or `/->` are Lean's own output: what is new in the first goal and its hypotheses before the next tactic, apart from very long entries. In them, … is a subterm that hasn't changed since that goal or hypothesis was last shown.

```lean
section -- Num.Base
-- Left out here: the definitions of erf, boys and psd.
end

section -- Dress.Blocks
namespace Kag.Dress
open Finset Numerics

theorem sum_nth (p : ℕ → Prop) [DecidablePred p] (n : ℕ) (g : ℕ → ℝ) :
    ∑ i ∈ range (n.count p), g (∑ b ∈ range n, if p b ∧ b.count p = i then b else 0) = ∑ b ∈ range n with p b, g b := by
  refine .symm (sum_nbij (Nat.count p) (fun b h => ?_) (fun b h c k => ?_) (fun i h => ?_) fun b h => congrArg g (.symm ?_)) <;>
    simp only [mem_coe, mem_filter, mem_range] at *
  --> b : ℕ;  h : b < n ∧ p b  ⊢ Nat.count p b < Nat.count p n
  · exact Nat.count_strict_mono h.2 h.1
  --> b c : ℕ;  h : b < n ∧ p b;  k : c < n ∧ p c  ⊢ Nat.count p b = Nat.count p c → b = c
  · exact Nat.count_injective h.2 k.2
  --> i : ℕ;  h : i < Nat.count p n  ⊢ i ∈ Nat.count p '' ↑({b ∈ range n | p b})
  · have k (f) := h.trans_le (Nat.count_le_card (p := p) f n)
    --> k : ∀ (f : (Set.ofPred p).Finite), i < #f.toFinset
    exact ⟨i.nth p, mem_filter.2 ⟨mem_range.2 (Nat.nth_lt_of_lt_count h), Nat.nth_mem _ k⟩, Nat.count_nth k⟩
  --> b : ℕ;  h : b < n ∧ p b
  --> ⊢ (∑ b_1 ∈ range n, if p b_1 ∧ Nat.count p b_1 = Nat.count p b then b_1 else 0) = b
  · exact (sum_eq_single_of_mem b (mem_range.2 h.1) fun c _ e => if_neg fun k => e (Nat.count_injective k.1 h.2 k.2)).trans (if_pos ⟨h.2, rfl⟩)

theorem psd_blocks {n Z : ℕ} (q : ℕ → ℕ) (M : ℕ → ℕ → ℝ) (c e : ℕ → ℕ → ℕ) (h : ∀ z < Z, psd (c z n) fun i j => M (e z i) (e z j))
    (k : ∀ i < n, q i < Z ∧ ∀ j < n, q i = q j ∨ M i j = 0) (hc : c = (fun z n => ∑ b ∈ range n, if q b = z then 1 else 0))
    (he : e = (fun z i => ∑ b ∈ range n, if q b = z ∧ c z b = i then b else 0)) : psd n M := fun x => by
  have s z (g : ℕ → ℝ) : ∑ i ∈ range (c z n), g (e z i) = _ :=
    .trans (by simp only [he, hc, Nat.count_eq_card_filter_range, card_filter]) (sum_nth (q · = z) n g)
  --> s : ∀ (z : ℕ) (g : ℕ → ℝ), ∑ i ∈ range (c z n), g (e z i) = ∑ b ∈ range n with q b = z, g b
  rw [← sum_fiberwise_of_maps_to fun i h => mem_range.2 (k i (mem_range.1 h)).1]
  --> ⊢ 0 ≤ ∑ j ∈ range Z, ∑ i ∈ range n with q i = j, ∑ j ∈ range n, x i * M i j * x j
  refine sum_nonneg fun z hz => (h z (mem_range.1 hz) (x <| e z ·)).trans_eq <| (s z fun b => ∑ j ∈ range (c z n), x b * M b (e z j) * x (e z j)).trans <|
    sum_congr rfl fun b hb => (s z fun c => x b * M b c * x c).trans (sum_filter_of_ne fun c hc n => ?_)
  --> h : ∀ z < Z, psd (c✝ z n✝) fun i j => M (e z i) (e z j)
  --> k : ∀ i < n✝, q i < Z ∧ ∀ j < n✝, q i = q j ∨ M i j = 0
  --> hc✝ : c✝ = fun z n => ∑ b ∈ range n, if q b = z then 1 else 0
  --> he : e = fun z i => ∑ b ∈ range n✝, if q b = z ∧ c✝ z b = i then b else 0
  --> s : ∀ (z : ℕ) (g : ℕ → ℝ), ∑ i ∈ range (c✝ z n✝), g (e z i) = ∑ b ∈ range n✝ with q b = z, g b;  z : ℕ
  --> hz : z ∈ range Z;  b : ℕ;  hb : b ∈ {i ∈ range n✝ | q i = z};  c : ℕ;  hc : c ∈ range n✝
  --> n : x b * M b c * x c ≠ 0  ⊢ q c = z
  simp only [mem_filter, mem_range] at hb hc
  --> hb : b < n✝ ∧ q b = z;  hc : c < n✝
  exact (((k b hb.1).2 c hc).resolve_right (right_ne_zero_of_mul (left_ne_zero_of_mul n))).symm.trans hb.2

end Kag.Dress
end

section -- K.Light
/-! Direct proofs of a few facts whose proofs in Mathlib are slow to replay. -/
namespace Kag.Light
open Matrix Finset Real
open scoped BigOperators MatrixOrder
variable {n : Type*} [Fintype n] {P : Matrix n n ℝ}

theorem psd_row (h : P.PosSemidef) (i : n) (x : n → ℝ) : (P i ⬝ᵥ x) ^ 2 ≤ P i i * (x ⬝ᵥ P *ᵥ x) := by
  classical
  have e : P.col i = P i := funext (h.1.apply i)
  have := discrim_le_zero (a := P i i) (b := 2 * (P i ⬝ᵥ x)) (c := x ⬝ᵥ P *ᵥ x) fun t => by
    --> t : ℝ  ⊢ 0 ≤ P i i * (t * t) + 2 * P i ⬝ᵥ x * t + x ⬝ᵥ P *ᵥ x
    have := h.dotProduct_mulVec_nonneg (x + Pi.single i t)
    --> this : 0 ≤ star (x + Pi.single i t) ⬝ᵥ P *ᵥ (x + Pi.single i t)
    simp [mulVec_add, e, dotProduct_comm x (P i), show (P *ᵥ x) i = P i ⬝ᵥ x from rfl] at this
    --> this : 0 ≤ x ⬝ᵥ P *ᵥ x + t * P i ⬝ᵥ x + t * (P i ⬝ᵥ x + t * P i i)
    linarith
  --> this : discrim (P i i) (2 * P i ⬝ᵥ x) (x ⬝ᵥ P *ᵥ x) ≤ 0
  unfold discrim at this; /-> this : (2 * P i ⬝ᵥ x) ^ 2 - 4 * P i i * x ⬝ᵥ P *ᵥ x ≤ 0 -/ linarith

theorem psd_ker (h : P.PosSemidef) {x : n → ℝ} (e : x ⬝ᵥ P *ᵥ x = 0) : P *ᵥ x = 0 :=
  funext fun i => (by simpa [e] using psd_row h i x : P i ⬝ᵥ x = 0)

theorem psd_sum (h : P.PosSemidef) : ∃ g : n → n → ℝ, P = ∑ k, vecMulVec (g k) (g k) := …  -- left out, as it's proved elsewhere

noncomputable instance (priority := high) starOrdered : StarOrderedRing (Matrix n n ℝ) :=
  .of_nonneg_iff' (fun h _ => by simpa [le_iff] using h) fun P => ⟨fun h => by
    --> ⊢ ∃ s, P = star s * s
    obtain ⟨g, rfl⟩ := psd_sum h.posSemidef
    --> g : n → n → ℝ;  h : 0 ≤ ∑ k, vecMulVec (g k) (g k)  ⊢ ∃ s, ∑ k, vecMulVec (g k) (g k) = star s * s
    exact ⟨of g, by ext; /-> i✝ j✝ : n  ⊢ (∑ k, vecMulVec (g k) (g k)) i✝ j✝ = (star (of g) * of g) i✝ j✝ -/ simp [Matrix.mul_apply, Matrix.sum_apply, vecMulVec]⟩,
    fun ⟨s, e⟩ => e ▸ (posSemidef_conjTranspose_mul_self s).nonneg⟩

theorem psd_fin (h : P.PosSemidef) : ∃ (m : ℕ) (g : Fin m → n → ℝ), P = ∑ k, vecMulVec (g k) (star (g k)) :=
  let ⟨g, e⟩ := psd_sum h; ⟨_, g ∘ (Fintype.equivFin n).symm, e.trans ((Fintype.equivFin n).symm.sum_comp _).symm⟩

theorem sq_sum {ι : Type*} {s : Finset ι} {f : ι → ℝ} : (∑ i ∈ s, f i) ^ 2 ≤ #s * ∑ i ∈ s, f i ^ 2 := by
  simpa using sum_mul_sq_le_sq_mul_sq s 1 f

theorem hoeffding [Nonempty n] {X : n → ℝ} {x y : ℝ} (h : ∀ a, |X a - x| ≤ y) : 𝔼 a, exp (X a) ≤ exp (𝔼 a, X a + y ^ 2 / 2) := by
  let M (k : ℕ) (t : ℝ) := ∑ a, X a ^ k * exp (t * X a)
  have d k t : HasDerivAt (M k) (M (k + 1) t) t := .fun_sum fun a _ => ((hasDerivAt_mul_const _).exp.const_mul _).congr_deriv (by ring)
  have p t : 0 < M 0 t := sum_pos (by simp [exp_pos]) univ_nonempty
  have v t : M 2 t + x ^ 2 * M 0 t ≤ 2 * x * M 1 t + y ^ 2 * M 0 t := by
    simp only [M, Finset.mul_sum, ← sum_add_distrib]
    --> ⊢ ∑ x_1, (X x_1 ^ 2 * rexp (t * X x_1) + x ^ 2 * (X x_1 ^ 0 * rexp (t * X x_1))) ≤ ∑ x_1, (2 * x * (X x_1 ^ 1 * rexp (t * X x_1)) + y ^ 2 * (X x_1 ^ 0 * rexp (t * X x_1)))
    exact sum_le_sum fun a _ => by linear_combination exp (t * X a) * sq_le_sq.2 ((h a).trans (le_abs_self y))
  have g := antitone_of_hasDerivAt_nonpos (fun t => ((d 1 t).div (d 0 t) (p t).ne').sub (hasDerivAt_mul_const (y ^ 2))) fun t =>
    sub_nonpos.2 <| div_le_of_le_mul₀ (sq_nonneg _) (sq_nonneg _) <| by
      --> t : ℝ  ⊢ M (1 + 1) t * M 0 t - M 1 t * M (0 + 1) t ≤ y ^ 2 * M 0 t ^ 2
      have := p t
      --> this : 0 < M 0 t
      linear_combination M 0 t * v t + sq_nonneg (M 1 t - x * M 0 t)
  --> g : Antitone (M 1 / M 0 - fun x => x * y ^ 2)
  have f t := (((d 0 t).log (p t).ne').sub (hasDerivAt_mul_const (M 1 0 / M 0 0))).sub ((hasDerivAt_pow 2 t).mul_const (y ^ 2 / 2))
  --> f : ∀ (t : ℝ), HasDerivAt (((fun y => log (M 0 y)) - fun x => x * (M 1 0 / M 0 0)) - fun y_1 => y_1 ^ 2 * (y ^ 2 / 2)) (M (0 + 1) t / M 0 t - M 1 0 / M 0 0 - ↑2 * t ^ (2 - 1) * (y ^ 2 / 2)) t
  obtain ⟨t, ht, e⟩ := exists_hasDerivAt_eq_slope _ _ one_pos (fun t _ => (f t).continuousAt.continuousWithinAt) fun t _ => f t
  --> t : ℝ;  ht : t ∈ Set.Ioo 0 1
  --> e : M (0 + 1) t / M 0 t - M 1 0 / M 0 0 - ↑2 * t ^ (2 - 1) * (y ^ 2 / 2) = ((((fun y => log (M 0 y)) - fun x => x * (M 1 0 / M 0 0)) - fun y_1 => y_1 ^ 2 * (y ^ 2 / 2)) 1 - (((fun y => log (M 0 y)) - fun x => x * (M 1 0 / M 0 0)) - fun y_1 => y_1 ^ 2 * (y ^ 2 / 2)) 0) / (1 - 0)
  have := g ht.1.le
  --> this : (M 1 / M 0 - fun x => x * y ^ 2) t ≤ (M 1 / M 0 - fun x => x * y ^ 2) 0
  simp at e this
  --> e : M 1 t / M 0 t - M 1 0 / M 0 0 - 2 * t * (y ^ 2 / 2) = log (M 0 1) - M 1 0 / M 0 0 - y ^ 2 / 2 - log (M 0 0)
  --> this : M 1 t / M 0 t ≤ M 1 0 / M 0 0 + t * y ^ 2
  have : M 0 1 / M 0 0 ≤ exp (M 1 0 / M 0 0 + y ^ 2 / 2) := le_exp_of_log_le (by rw [log_div (p 1).ne' (p 0).ne']; /-> ⊢ log (M 0 1) - log (M 0 0) ≤ M 1 0 / M 0 0 + y ^ 2 / 2 -/ linarith)
  simpa [M, expect_eq_sum_div_card] using this

theorem exists_log {Z : ℂ → ℂ} {r : ℝ} (hZ : Differentiable ℂ Z) (Z0 : Z 0 = 1) (h : ∀ s ∈ Metric.ball 0 r, Z s ≠ 0) :
    ∃ F : ℂ → ℂ, DifferentiableOn ℂ F (Metric.ball 0 r) ∧ F 0 = 0 ∧ ∀ s ∈ Metric.ball 0 r, (F s).exp = Z s := by
  obtain ⟨F, F0, d⟩ := (((hZ.differentiableOn.deriv isOpen_univ).mono (Set.subset_univ _)).div hZ.differentiableOn h).isExactOn_ball.with_val_at 0 0
  --> F : ℂ → ℂ;  F0 : F 0 = 0;  d : ∀ x ∈ Metric.ball 0 r, HasDerivAt F ((deriv Z / Z) x) x
  have e s hs := (d s hs).cexp.div (hZ s).hasDerivAt (h s hs)
  --> e : ∀ s ∈ Metric.ball 0 r, HasDerivAt ((fun x => Complex.exp (F x)) / Z) ((Complex.exp (F s) * (deriv Z / Z) s * Z s - Complex.exp (F s) * deriv Z s) / Z s ^ 2) s
  refine ⟨F, fun s hs => (d s hs).differentiableAt.differentiableWithinAt, F0, fun s hs => eq_of_div_eq_one ?_⟩
  --> s : ℂ;  hs : s ∈ Metric.ball 0 r  ⊢ Complex.exp (F s) / Z s = 1
  simpa [F0, Z0] using Metric.isOpen_ball.is_const_of_deriv_eq_zero (convex_ball 0 r).isPreconnected
    (fun s hs => (e s hs).differentiableAt.differentiableWithinAt) (fun s hs => (e s hs).deriv.trans (by simp [mul_assoc, h s hs]))
    hs (Metric.mem_ball_self (Metric.pos_of_mem_ball hs))

end Kag.Light
end

section -- K.Defs
/-! Shared definitions; see DESIGN.md section 1 and py/model.py.  Frozen: add things elsewhere. -/
namespace Kag
noncomputable section
open Matrix
open scoped Kronecker

/-- basis `1, ψ, ψbar, d = 1 - ψbar ψ`; `0` is also the vacuum of an encoded cell -/
abbrev X := Fin 4

/-- `Y7 a b c`: coefficient of `a` in `E b E c + E (b c) + b E c + E b c + 3 b c` -/
def Y7 : X → X → X → ℤ :=
  ![![![7, 0, 0, 0], ![0, 0, -4, 0], ![0, 4, 0, 0], ![0, 0, 0, -4]], ![![0, 4, 0, 0], ![4, 0, 0, 3], ![0, 0, 0, 0], ![0, 3, 0, 0]], ![![0, 0, 4, 0], ![0, 0, 0, 0], ![4, 0, 0, 3], ![0, 0, 3, 0]], ![![0, 0, 0, 4], ![0, 0, 3, 0], ![0, -3, 0, 0], ![4, 0, 0, 6]]]

/-- `R49 p z x s`: register `x → z`, input `s`, mirrored output `p` -/
def R49 : X → X → X → X → ℤ :=
  ![![![![49, 0, 0, 0], ![0, 0, -16, 0… (a table of numbers)

def R (p z x s : X) : ℝ := R49 p z x s / 49
def jX : X → ℝ := ![1, 1, -1, -1]
def gX : X → ℝ := ![1, 1, 1, -1]

variable {M V : Type} [Fintype M] [DecidableEq M] [Fintype V] [DecidableEq V]

/-- (encoder memory, register, decoder memory) -/
abbrev Reg (M : Type) := M × X × M

/-- decode with `v`, apply `R`, encode with `u` -/
def gate (u : Matrix (X × M) (M × X) ℝ) (v : Matrix (M × X) (X × M) ℝ) :
    Matrix (X × Reg M) (Reg M × X) ℝ :=
  of fun b c => ∑ p, ∑ s, u (b.1, b.2.1) (c.1.1, p) * R p b.2.2.1 c.1.2.1 s * v (b.2.2.2, s) (c.2, c.1.2.2)

/-- end of a row: the encoder's memory goes to the decoder, `t` acts on the rest -/
def turn (t : Matrix (M × X) (X × M) ℝ) : Matrix (Reg M) (Reg M) ℝ :=
  of fun b c => if b.2.2 = c.1 then t (b.1, b.2.1) c.2 else 0

/-- the `J`-adjoint of an encoder -/
def dec (JM : M → ℝ) (u : Matrix (X × M) (M × X) ℝ) : Matrix (M × X) (X × M) ℝ :=
  of fun b c => JM b.1 * jX b.2 * u c b * jX c.1 * JM c.2

/-- `a s i j`: `i` is the near index, `j` the far one -/
def bra (J : V → ℝ) (a : X → Matrix V V ℝ) (s : X) : Matrix V V ℝ :=
  jX s • (diagonal J * a s * diagonal J)

def IsIso (J : V → ℝ) (a : X → Matrix V V ℝ) : Prop := ∑ s, bra J a s * (a s)ᵀ = 1

def pair (J : V → ℝ) (K L : X → Matrix V V ℝ) : ℝ :=
  ∑ x, gX x * trace (K x * diagonal J * L x * diagonal J)

def Phi (J : V → ℝ) (a K : X → Matrix V V ℝ) (z : X) : Matrix V V ℝ :=
  ∑ p, ∑ x, ∑ s, R p z x s • (bra J a p * K x * a s)

def Delta (κ : ℝ) (a K : X → Matrix V V ℝ) (p z : X) : Matrix V V ℝ :=
  ∑ x, ∑ s, R p z x s • (K x * a s) - κ • ((a p)ᵀ * K z)

/-- `[m', m]`: the left flow runs against the encoder -/
def regL (u : Matrix (X × M) (M × X) ℝ) (o s : X) : Matrix M M ℝ := of fun m' m => u (o, m') (m, s)

def regR (u : Matrix (X × M) (M × X) ℝ) (o s : X) : Matrix (M × X) (M × X) ℝ :=
  of fun b c => ∑ p, u (o, c.1) (b.1, p) * R p c.2 b.2 s

/-- states are row vectors, `y ↦ y ᵥ* flow a U o`; forms evolve by `kraus` -/
def flow {I : Type} (a : X → Matrix V V ℝ) (U : X → X → Matrix I I ℝ) (o : X) : Matrix (V × I) (V × I) ℝ :=
  ∑ s, a s ⊗ₖ U o s

def kraus {O E F : Type} [Fintype O] [Fintype F] (A : O → Matrix E F ℝ) (H : Matrix F F ℝ) : Matrix E E ℝ :=
  ∑ o, A o * H * (A o)ᵀ

/-- the defect with its own output encoded, between the left and right flows -/
def encDelta (u : Matrix (X × M) (M × X) ℝ) (Δ : X → X → Matrix V V ℝ) (o : X) :
    Matrix (V × M) (V × M × X) ℝ :=
  of fun b c => ∑ p, u (o, c.2.1) (b.2, p) * Δ p c.2.2 b.1 c.1

end
end Kag
end

section -- Poly.Spec
/-! The hypothesis of package Poly.  The theorem is `Kag.Poly.value_near` in Poly/Main.lean. -/
namespace Kag.Poly
noncomputable section
open Matrix

/-- A Hilbert structure with a vacuum.  On the register `‖w‖² = (cb ⬝ᵥ w)² + q w`, where `q` is
PSD with kernel `ℝ c`.  On the cell `‖e_s‖² = n s`, and the vacuum is `e_0`. -/
structure Frame (W : Type) [Fintype W] where
  c : W → ℝ
  cb : W → ℝ
  q : QuadraticForm ℝ (W → ℝ)
  n : X → ℝ
  cb_c : cb ⬝ᵥ c = 1
  q_c : q c = 0
  q_nonneg : ∀ w, 0 ≤ q w
  definite : ∀ w, q w = 0 → cb ⬝ᵥ w = 0 → w = 0
  n_zero : n 0 = 1
  n_pos : ∀ s, 0 < n s

variable {W : Type} [Fintype W]

/-- squared norm of a register vector -/
def Frame.nrm (F : Frame W) (w : W → ℝ) : ℝ := F.q w + (F.cb ⬝ᵥ w) ^ 2

/-- squared norm of the non-vacuum part of a vector of cell ⊗ register -/
def Frame.exc (F : Frame W) (y : X → W → ℝ) : ℝ :=
  ∑ s, F.n s * F.nrm (y s) - (F.cb ⬝ᵥ y 0) ^ 2

/-- `G *ᵥ y`, curried with the cell first on both sides -/
def act (G : Matrix (X × W) (W × X) ℝ) (y : X → W → ℝ) (o : X) (w : W) : ℝ :=
  ∑ c, G (o, w) c * y c.2 c.1

/-- `G = [[1, φ̄], [φ, G₁]]` has gap `p`, creates at most `E₁` and absorbs at most `E₂`.
The squared norm of the turn `T` is at most `B` times its squared vacuum element. -/
structure Hyp (F : Frame W) (G : Matrix (X × W) (W × X) ℝ) (T : Matrix W W ℝ)
    (p E₁ E₂ B : ℝ) : Prop where
  vac : F.cb ⬝ᵥ act G (Pi.single 0 F.c) 0 = 1
  gate : ∀ y, (1 + p) * F.exc (act G y) + (F.cb ⬝ᵥ act G y 0 - F.cb ⬝ᵥ y 0) ^ 2 / E₂
    ≤ F.exc y + E₁ * (F.cb ⬝ᵥ y 0) ^ 2
  turn_vac : F.cb ⬝ᵥ T *ᵥ F.c ≠ 0
  turn : ∀ w, F.nrm (T *ᵥ w) ≤ B * (F.cb ⬝ᵥ T *ᵥ F.c) ^ 2 * F.nrm w

/-- E.g. `p = 1e-7` with `θ = 0.05, E = 1e-36, B = 1e17`, or `θ = 10, E = 1e-31, B = 1e12`. -/
structure Small (p E₁ E₂ B θ : ℝ) : Prop where
  p_pos : 0 < p
  p_le : p ≤ 1 / 10
  θ_ge : 1 / 1000 ≤ θ
  θ_le : θ ≤ 10
  E₁_pos : 0 < E₁
  E₂_pos : 0 < E₂
  bulk : (E₁ + E₂) / 2 ≤ θ ^ 2 * p ^ 2 / 10 ^ 19
  turn : B * (E₁ + E₂) ≤ p ^ 2 / 10 ^ 4

end
end Kag.Poly
end

section -- Dress.Spec
/-! The hypotheses of package Dress.  The theorem is `Kag.Dress.value_near` in Dress/Main.lean;
see notes/helper5.md.  `δ`, `ξ`, `ε` are squared amplitudes. -/
namespace Kag.Dress
noncomputable section
open Matrix

variable {E F M V : Type} [Fintype E] [Fintype F] [Fintype M] [DecidableEq M] [Fintype V]
  [DecidableEq V]

def qf (H : Matrix E E ℝ) (r : E → ℝ) : ℝ := r ⬝ᵥ H *ᵥ r

def frob (A : Matrix E F ℝ) : ℝ := ∑ i, ∑ j, A i j ^ 2

/-- squared norm of `N` in `G ⊗ G'` -/
def size (G : Matrix E E ℝ) (N : Matrix E F ℝ) (G' : Matrix F F ℝ) : ℝ := trace (G * (N * G' * Nᵀ))

/-- the symmetric form of the register -/
def form (JM : M → ℝ) : Matrix (Reg M) (Reg M) ℝ :=
  of fun b c => if c = (b.2.2, b.2.1, b.1) then JM b.1 * gX b.2.1 * JM b.2.2 else 0

/-- `form` on cell ⊗ register; the gate is self-adjoint for it -/
def pairing (JM : M → ℝ) (x y : X → Reg M → ℝ) : ℝ := ∑ o, jX o * (x o ⬝ᵥ form JM *ᵥ y o)

/-- The low gate.  The rows of `Q` are orthonormal coordinates, and `e` is the vacuum's. -/
structure Low (JM : M → ℝ) (u : Matrix (X × M) (M × X) ℝ) (Q : Matrix (Reg M) (Reg M) ℝ)
    (e : Reg M) (κ η s z : ℝ) : Prop where
  sign : ∀ m, JM m ^ 2 = 1
  orth : dec JM u * u = 1
  pos : 0 < κ
  bound : ∀ y, |pairing JM y (Poly.act (gate u (dec JM u)) y)| ≤
    κ * ∑ o, ∑ w, (if o = 0 then 1 else z⁻¹) * (if w = e then 1 + η else s) * (Q *ᵥ y o) w ^ 2
  back : ∀ y, 1.99995 * κ * (Q *ᵥ y 0) e ^ 2 - pairing JM y (Poly.act (gate u (dec JM u)) y) ≤
    κ * ∑ o, ∑ w, (if o = 0 then 1 else z⁻¹) * (if w = e then 1 + η else s) * (Q *ᵥ y o) w ^ 2
  frame : ∃ JW : Reg M → ℝ, (∀ w, JW w ^ 2 = 1) ∧ JW e = 1 ∧
    frob (Q * form JM * Qᵀ - diagonal JW) ≤ 1e-16
  small : frob Q ≤ 1000
  turn : ∃ t : Matrix (M × X) (X × M) ℝ,
    1 ≤ (Q * turn t * form JM * Qᵀ) e e ∧ frob (Q * turn t * form JM * Qᵀ) ≤ 25

def plus (H : Matrix E E ℝ) (c : ℝ) (ω : E → ℝ) : Matrix E E ℝ := H + c • vecMulVec ω ω

def stepForm (c₀ : ℝ) (H : Matrix E E ℝ) (ω : E → ℝ) (o : X) : Matrix E E ℝ :=
  plus H (if o = 0 then c₀ else 1) ω

/-- the price of a row that appears below the cell `o` -/
def exitForm (W c : ℝ) (H : Matrix E E ℝ) (ω : E → ℝ) (o : X) : Matrix E E ℝ :=
  if o = 0 then W • plus H 1 ω else plus H c ω

def leakage (A : X → Matrix E E ℝ) (v ω : E → ℝ) (H : Matrix E E ℝ) (μ : ℝ) : ℝ :=
  ∑ o, qf (exitForm 1e9 100 H ω o) (v ᵥ* A o - if o = 0 then μ • v else 0)

/-- a Lyapunov form of rate `w` and leak `δ` -/
structure Lyap (A : X → Matrix E E ℝ) (v ω : E → ℝ) (H : Matrix E E ℝ) (w c₀ μ δ : ℝ) : Prop where
  one : v ⬝ᵥ ω = 1
  psd : H.PosSemidef
  ker : H *ᵥ v = 0
  step : ∀ r, r ⬝ᵥ ω = 0 → r ≠ 0 → w * ∑ o, qf (stepForm c₀ H ω o) (r ᵥ* A o) < qf H r
  leak : leakage A v ω H μ ≤ δ

def kink (K : X → Matrix V V ℝ) : Matrix (V × M) (V × M × X) ℝ :=
  of fun b c => if b.2 = c.2.1 then K c.2.2 b.1 c.1 else 0

def slot (Q : Matrix (Reg M) (Reg M) ℝ) (w : Reg M) : Matrix (V × M × X) (V × M) ℝ :=
  of fun b c => if b.1 = c.1 then Q w (b.2.1, b.2.2, c.2) else 0

/-- In the norm `G₀ ⊗ Q ⊗ G` the kink is within `ξ` of `v ⊗ e ⊗ v`. -/
def Near (Q : Matrix (Reg M) (Reg M) ℝ) (e : Reg M) (K : X → Matrix V V ℝ)
    (G₀ G : Matrix (V × M) (V × M) ℝ) (v ω : V × M → ℝ) (ξ : ℝ) : Prop :=
  ∑ w, size G₀ (kink (M := M) K * slot (V := V) Q w - if w = e then vecMulVec v v else 0) G ≤ ξ ∧
    qf G₀ (kink (M := M) K *ᵥ slot Q e *ᵥ ω - v) ≤ 3e-5 * ξ ∧ qf G (ω ᵥ* kink (M := M) K ᵥ* slot Q e - v) ≤ 2e-7 * ξ

def slotForm (e : Reg M) (H : Matrix E E ℝ) (ω : E → ℝ) (w : Reg M) : Matrix E E ℝ :=
  plus ((600 : ℝ) • H) (if w = e then 1 else 600) ω

/-- The flow `T` contains `L`, on the rows of `j`. -/
structure Extends [DecidableEq F] (L : X → Matrix F F ℝ) (ω : F → ℝ) (j : Matrix F E ℝ)
    (T : X → Matrix E E ℝ) (ω' : E → ℝ) : Prop where
  inj : ∃ j' : Matrix E F ℝ, j * j' = 1
  comm : ∀ o, j * T o = L o * j
  vac : j *ᵥ ω' = ω

/-- zipper defect of the kink `N` between the left flow `T` and the right flow `A / κ` -/
def res (κ : ℝ) (T : X → Matrix E E ℝ) (N : Matrix E F ℝ) (A : X → Matrix F F ℝ) (o : X) :
    Matrix E F ℝ := κ⁻¹ • (N * A o) - (T o)ᵀ * N

/-- Typically `1.11e-5 .9995 1.34; 1e6 1e5 (1-2.4e-7); 1.1 1.02 1.009 1.055 4.5e-6 2.8e-6;
5e-5 1e3 1e20; 1e28 5e4 20 1e-61`. -/
structure Inputs where
  (η s z c₀ c₁ μ w w₀ w₁ w₂ δ δ₀ ξ B tr N W c ε : ℝ)

/-- about the left flow -/
structure Left (I : Inputs) (L : X → Matrix (V × M) (V × M) ℝ) (Q : Matrix (Reg M) (Reg M) ℝ)
    (e : Reg M) (K : X → Matrix V V ℝ) (v ω : V × M → ℝ) (H H₀ : Matrix (V × M) (V × M) ℝ) : Prop where
  crude : Lyap L v ω H I.w I.c₀ I.μ I.δ
  fine : Lyap L v ω H₀ I.w₀ I.c₁ I.μ I.δ₀
  tr : trace (plus H 1 ω) ≤ I.tr
  hK : ∑ x, frob (K x) ≤ 100
  near : Near Q e K (plus H₀ 1 ω) (plus H 1 ω) v ω I.ξ
  size : size (plus H 1 ω) (kink K) (kraus (slot Q) (plus H 1 ω)) ≤ I.B

/-- about any extension `T` of it and any correction `N` of the kink -/
structure Right (I : Inputs) (u : Matrix (X × M) (M × X) ℝ) (Q : Matrix (Reg M) (Reg M) ℝ) (e : Reg M) (κ : ℝ)
    (a K : X → Matrix V V ℝ) (v ω : V × M → ℝ) (H : Matrix (V × M) (V × M) ℝ) (j : Matrix (V × M) E ℝ)
    (T : X → Matrix E E ℝ) (ω' : E → ℝ) (H₁ H₂ : Matrix E E ℝ) (N : Matrix E (V × M × X) ℝ) : Prop where
  ext : Extends (flow a (regL u)) ω j T ω'
  sharp : Lyap T (v ᵥ* j) ω' H₁ I.w₁ I.c₁ I.μ I.δ₀
  slow : Lyap T (v ᵥ* j) ω' H₂ I.w₂ I.c₁ I.μ I.δ
  hN : size (plus H₂ 1 ω') N (kraus (slot Q) (plus H 1 ω)) ≤ I.N * I.ε
  defect : ∑ o, ∑ w, size (exitForm I.W I.c H₁ ω' o) (res κ T (jᵀ * kink (M := M) K + N) (flow a (regR u)) o * slot (V := V) Q w)
    (slotForm e H ω w) ≤ I.ε

/-- num/Tune.py will check that its constants are `Valid` -/
def Valid (I : Inputs) (radius : ℝ) : Prop :=
  ∀ {M V E : Type} [Fintype M] [DecidableEq M] [Fintype V] [DecidableEq V] [Fintype E]
    {JM : M → ℝ} {u Q e κ κ'} {J : V → ℝ} {a K K' v ω H H₀ j} {T : X → Matrix E E ℝ} {ω' H₁ H₂ N},
    Low JM u Q e κ I.η I.s I.z → (∀ i, J i ^ 2 = 1) → IsIso J a →
    Phi J a K' = κ' • K' → K' ≠ 0 → |κ' - κ| ≤ 1e9 * I.ε * κ →
    Left I (flow a (regL u)) Q e K v ω H H₀ → Right I u Q e κ a K v ω H j T ω' H₁ H₂ N →
    |3 * value - Real.log (49 * κ')| ≤ radius

end
end Kag.Dress
end

section -- Dress.Util
/-! Quadratic forms, Cauchy–Schwarz, bootstrapping, eigenvectors of quotients. -/
namespace Kag.Dress
noncomputable section
open Finset Matrix

variable {E F : Type} [Fintype E] [Fintype F]

section
variable {A B C D : Type} [Fintype A] [Fintype B] [Fintype C] [Fintype D] {g : F → ℝ}

/-! `sk` matches the `k`-th sum on the left with the first on the right. -/
theorem s1 {f : F → ℝ} (h : ∀ x, f x = g x) : ∑ x, f x = ∑ x, g x := sum_congr rfl fun x _ => h x

theorem s2 {f : A → F → ℝ} (h : ∀ x, ∑ a, f a x = g x) : ∑ a, ∑ x, f a x = ∑ x, g x :=
  sum_comm.trans (s1 h)

theorem s3 {f : A → B → F → ℝ} (h : ∀ x, ∑ a, ∑ b, f a b x = g x) : ∑ a, ∑ b, ∑ x, f a b x = ∑ x, g x :=
  (s1 fun _ => sum_comm).trans (s2 h)

theorem s4 {f : A → B → C → F → ℝ} (h : ∀ x, ∑ a, ∑ b, ∑ c, f a b c x = g x) :
    ∑ a, ∑ b, ∑ c, ∑ x, f a b c x = ∑ x, g x := (s1 fun _ => s3 fun _ => rfl).trans (s2 h)

theorem s5 {f : A → B → C → D → F → ℝ} (h : ∀ x, ∑ a, ∑ b, ∑ c, ∑ d, f a b c d x = g x) :
    ∑ a, ∑ b, ∑ c, ∑ d, ∑ x, f a b c d x = ∑ x, g x := (s1 fun _ => s4 fun _ => rfl).trans (s2 h)

theorem s6 {f : A → B → C → D → E → F → ℝ} (h : ∀ x, ∑ a, ∑ b, ∑ c, ∑ d, ∑ e, f a b c d e x = g x) :
    ∑ a, ∑ b, ∑ c, ∑ d, ∑ e, ∑ x, f a b c d e x = ∑ x, g x := (s1 fun _ => s5 fun _ => rfl).trans (s2 h)
end

theorem jX_sq (o : X) : jX o ^ 2 = 1 := by fin_cases o <;> simp [jX]
theorem gX_sq (o : X) : gX o ^ 2 = 1 := by fin_cases o <;> simp [gX]
theorem jX_zero : jX 0 = 1 := rfl

/-- the matrix `[[a, x], [x, b]]` is PSD -/
structure CS (x a b : ℝ) : Prop where
  l : 0 ≤ a
  r : 0 ≤ b
  sq : x ^ 2 ≤ a * b

section
variable {x y a b a' b' : ℝ}

theorem CS.two (h : CS x a b) : 2 * x ≤ a + b := two_mul_le_add_of_sq_le_mul h.1 h.2 h.3

theorem CS.sum {x a b : E → ℝ} (h : ∀ i, CS (x i) (a i) (b i)) : CS (∑ i, x i) (∑ i, a i) (∑ i, b i) :=
  ⟨sum_nonneg fun i _ => (h i).1, sum_nonneg fun i _ => (h i).2,
    sum_sq_le_sum_mul_sum_of_sq_le_mul _ (fun i _ => (h i).1) (fun i _ => (h i).2) fun i _ => (h i).3⟩

theorem CS.add (h : CS x a b) (k : CS y a' b') : CS (x + y) (a + a') (b + b') := by
  simpa using CS.sum (x := ![x, y]) (a := ![a, a']) (b := ![b, b']) (Fin.forall_fin_two.2 ⟨h, k⟩)

theorem CS.mono (h : CS x a b) (e : y = x) (l : a ≤ a') (r : b ≤ b') : CS y a' b' :=
  ⟨h.1.trans l, h.2.trans r, e ▸ h.3.trans (mul_le_mul l r h.2 (h.1.trans l))⟩

theorem CS.mul (h : CS x a b) (k : CS y a' b') : CS (x * y) (a * a') (b * b') :=
  ⟨mul_nonneg h.1 k.1, mul_nonneg h.2 k.2, by
    --> ⊢ (x * y) ^ 2 ≤ a * a' * (b * b')
    linear_combination mul_le_mul h.3 k.3 (sq_nonneg _) (mul_nonneg h.1 h.2)⟩

theorem CS.symm (h : CS x a b) : CS x b a := ⟨h.2, h.1, mul_comm a b ▸ h.3⟩

theorem CS.sign (h : CS x a b) (s : y ^ 2 = 1) : CS (y * x) a b :=
  ⟨h.1, h.2, by rw [mul_pow, s, one_mul]; /-> ⊢ x ^ 2 ≤ a * b -/ exact h.3⟩

theorem CS.neg (h : CS x a b) : CS (-x) a b := by simpa using h.sign (y := -1) (by simp)

theorem CS.scale (h : CS x a b) (t : 0 < y) : CS x (y * a) (y⁻¹ * b) := by
  simpa using CS.mul (x := 1) ⟨t.le, (inv_pos.2 t).le, by simp [t.ne']⟩ h

theorem CS.abs (h : CS x a b) : |x| ≤ √a * √b := Real.sqrt_mul h.1 b ▸ Real.abs_le_sqrt h.3

theorem CS.of_abs (l : 0 ≤ a) (r : 0 ≤ b) (h : |x| ≤ √a * √b) : CS x a b :=
  ⟨l, r, by grw [← sq_abs, h, mul_pow, Real.sq_sqrt l, Real.sq_sqrt r]⟩

theorem cs_mul (x y : ℝ) : CS (x * y) (x ^ 2) (y ^ 2) := ⟨sq_nonneg _, sq_nonneg _, (mul_pow ..).le⟩

theorem peter (h : CS 1 (a - 1) (b - 1)) (x y : ℝ) : (x + y) ^ 2 ≤ a * x ^ 2 + b * y ^ 2 := by
  linear_combination (h.mul (cs_mul x y)).two

theorem cs_of_quad (h : ∀ t, 0 ≤ a + 2 * t * x + t ^ 2 * b) (r : 0 ≤ b) : CS x a b :=
  ⟨by simpa using h 0, r, by
    --> ⊢ x ^ 2 ≤ a * b
    have := discrim_le_zero (a := b) (b := 2 * x) (c := a) fun t => by linear_combination h t
    --> this : discrim b (2 * x) a ≤ 0
    rw [discrim] at this; /-> this : (2 * x) ^ 2 - 4 * b * a ≤ 0 -/ linear_combination this / 4⟩
end

def bf (Z : Matrix E F ℝ) (r : E → ℝ) (r' : F → ℝ) : ℝ := r ⬝ᵥ Z *ᵥ r'

def nsq (r : E → ℝ) : ℝ := ∑ i, r i ^ 2

section
variable (Z Z' : Matrix E F ℝ) (H : Matrix E E ℝ) (r v : E → ℝ) (r' v' : F → ℝ) (t : ℝ)

theorem nsq_nonneg : 0 ≤ nsq r := sum_nonneg fun _ _ => sq_nonneg _
theorem frob_nonneg : 0 ≤ frob Z := sum_nonneg fun _ _ => nsq_nonneg _
theorem frob_transpose : frob Zᵀ = frob Z := sum_comm
theorem sq_le_nsq (i : E) : r i ^ 2 ≤ nsq r := single_le_sum (fun i _ => sq_nonneg (r i)) (mem_univ i)
theorem cs_dot : CS (r ⬝ᵥ v) (nsq r) (nsq v) := .sum fun _ => cs_mul _ _
theorem nsq_smul : nsq (t • r) = t ^ 2 * nsq r := by simp [nsq, mul_sum, mul_pow]
theorem nsq_zero : nsq (0 : E → ℝ) = 0 := by simp [nsq]

theorem eq_zero_of_nsq {r : E → ℝ} (h : nsq r ≤ 0) : r = 0 :=
  funext fun i => (sq_nonpos_iff _).1 ((sq_le_nsq r i).trans h)

theorem nsq_add {a b : ℝ} (h : CS 1 (a - 1) (b - 1)) : nsq (r + v) ≤ a * nsq r + b * nsq v := by
  simp only [nsq, mul_sum, ← sum_add_distrib]; /-> ⊢ ∑ i, (r + v) i ^ 2 ≤ ∑ x, (a * r x ^ 2 + b * v x ^ 2) -/ exact sum_le_sum fun _ _ => peter h _ _

theorem nsq_mulVec : nsq (Z *ᵥ r') ≤ frob Z * nsq r' := by
  rw [frob, sum_mul]; /-> ⊢ nsq (Z *ᵥ r') ≤ ∑ i, (∑ j, Z i j ^ 2) * nsq r' -/ exact sum_le_sum fun i _ => (cs_dot _ _).3

theorem nsq_vecMul : nsq (r ᵥ* Z) ≤ frob Z * nsq r := by
  rw [← mulVec_transpose, ← frob_transpose]; /-> ⊢ nsq (Zᵀ *ᵥ r) ≤ frob Zᵀ * nsq r -/ apply nsq_mulVec

theorem bf_add : bf Z (r + v) r' = bf Z r r' + bf Z v r' := add_dotProduct ..
theorem bf_add' : bf Z r (r' + v') = bf Z r r' + bf Z r v' := by simp [bf, mulVec_add]
theorem bf_sub : bf Z (r - v) r' = bf Z r r' - bf Z v r' := sub_dotProduct ..
theorem bf_sub' : bf Z r (r' - v') = bf Z r r' - bf Z r v' := by simp [bf, mulVec_sub]
theorem bf_smul : bf Z (t • r) r' = t * bf Z r r' := smul_dotProduct ..
theorem bf_smul' : bf Z r (t • r') = t * bf Z r r' := by simp [bf, mulVec_smul]
theorem bf_transpose : bf Zᵀ r' r = bf Z r r' := by
  rw [bf, mulVec_transpose, dotProduct_comm, bf, dotProduct_mulVec]

theorem bf_conj {E' F' : Type} [Fintype E'] [Fintype F'] (A : Matrix E' E ℝ) (B : Matrix F' F ℝ) (r r') :
    bf (A * Z * Bᵀ) r r' = bf Z (r ᵥ* A) (r' ᵥ* B) := by
  rw [bf, ← mulVec_mulVec, ← mulVec_mulVec, dotProduct_mulVec, mulVec_transpose, bf]

theorem qf_eq : qf H r = bf H r r := rfl
theorem qf_conj (A : Matrix F E ℝ) : qf (A * H * Aᵀ) r' = qf H (r' ᵥ* A) := bf_conj ..
theorem smul_qf : qf (t • H) r = t * qf H r := by simp [qf, smul_mulVec]
theorem qf_smul : qf H (t • r) = t ^ 2 * qf H r := by simp only [qf_eq, bf_smul, bf_smul']; /-> ⊢ t * (t * bf H r r) = t ^ 2 * bf H r r -/ ring
theorem qf_zero : qf H 0 = 0 := zero_dotProduct _

theorem qf_plus : qf (plus H t v) r = qf H r + t * (r ⬝ᵥ v) ^ 2 := by
  simp [qf, plus, add_mulVec, smul_mulVec, vecMulVec_mulVec, dotProduct_comm v, sq]

theorem qf_add_smul : qf H (r + t • v) = qf H r + 2 * t * ((bf H r v + bf H v r) / 2) + t ^ 2 * qf H v := by
  simp only [qf_eq, bf_add, bf_add', bf_smul, bf_smul']; /-> ⊢ bf H r r + t * bf H v r + t * (bf H r v + t * bf H v v) = bf H r r + 2 * t * ((bf H r v + bf H v r) / 2) + t ^ 2 * bf H v v -/ ring

variable {H}

theorem cs_qf (h : ∀ r, 0 ≤ qf H r) : CS ((bf H r v + bf H v r) / 2) (qf H r) (qf H v) :=
  cs_of_quad (fun t => qf_add_smul H r v t ▸ h _) (h _)

theorem qf_tri (h : ∀ r, 0 ≤ qf H r) : qf H (r + t • v) ≤ (√(qf H r) + √(qf H v) * |t|) ^ 2 := by
  rw [qf_add_smul, add_sq, mul_pow, Real.sq_sqrt (h _), Real.sq_sqrt (h _), sq_abs, mul_assoc]
  --> ⊢ qf H r + 2 * (t * ((bf H r v + bf H v r) / 2)) + t ^ 2 * qf H v ≤ qf H r + 2 * √(qf H r) * (√(qf H v) * |t|) + qf H v * t ^ 2
  grw [le_abs_self (t * _), abs_mul, (cs_qf r v h).abs]; /-> ⊢ qf H r + 2 * (|t| * (√(qf H r) * √(qf H v))) + t ^ 2 * qf H v ≤ … -/ linarith

theorem qf_add_le (h : ∀ r, 0 ≤ qf H r) : qf H (r + v) ≤ 2 * qf H r + 2 * qf H v := by
  have := qf_add_smul H r v 1
  --> this : qf H (r + 1 • v) = qf H r + 2 * 1 * ((bf H r v + bf H v r) / 2) + 1 ^ 2 * qf H v
  rw [one_smul] at this; /-> this : qf H (r + v) = qf H r + 2 * 1 * ((bf H r v + bf H v r) / 2) + 1 ^ 2 * qf H v -/ linarith [(cs_qf r v h).two]

theorem psd_qf (h : H.PosSemidef) (r) : 0 ≤ qf H r := h.dotProduct_mulVec_nonneg r

theorem psd_plus (h : H.PosSemidef) (t0 : 0 ≤ t) : (plus H t v).PosSemidef :=
  h.add ((posSemidef_vecMulVec_self_star v).smul t0)

theorem psd_symm (h : H.PosSemidef) : bf H v r = bf H r v := by
  rw [← bf_transpose, show Hᵀ = H from h.1]

theorem exists_dom (h : H.PosSemidef) (d : ∀ r, qf H r ≤ 0 → r = 0) :
    ∃ t ≥ 0, ∀ r, nsq r ≤ t * qf H r := by
  have : Function.Surjective H.mulVecLin := LinearMap.surjective_of_injective <|
    (injective_iff_map_eq_zero _).2 fun r (e : H *ᵥ r = 0) => d r (by simp [qf, e])
  classical
  choose x hx using fun i => this (Pi.single i 1)
  --> x : E → E → ℝ;  hx : ∀ (i : E), H.mulVecLin (x i) = Pi.single i 1
  refine ⟨∑ i, qf H (x i), sum_nonneg fun _ _ => psd_qf h _, fun r => ?_⟩
  --> r : E → ℝ  ⊢ nsq r ≤ (∑ i, qf H (x i)) * qf H r
  rw [mul_comm, mul_sum]
  --> ⊢ nsq r ≤ ∑ i, qf H r * qf H (x i)
  refine sum_le_sum fun i _ => ?_
  --> i : E;  x✝ : i ∈ univ  ⊢ r i ^ 2 ≤ qf H r * qf H (x i)
  have := (cs_qf r (x i) (psd_qf h)).3
  --> this : ((bf H r (x i) + bf H (x i) r) / 2) ^ 2 ≤ qf H r * qf H (x i)
  rwa [psd_symm r _ h, add_self_div_two, bf, ← mulVecLin_apply, hx, dotProduct_single_one] at this

theorem bf_sq_le : bf Z r r' ^ 2 ≤ nsq r * (frob Z * nsq r') :=
  ((cs_dot _ _).mono rfl le_rfl (nsq_mulVec ..)).3
end

/-- a bound that improves itself -/
theorem boot {P : ℝ → Prop} {t₀ : ℝ} (h0 : 0 < t₀) (top : ∃ T, ∀ t ≥ T, P t)
    (step : ∀ t ≥ t₀, P (1.00001 * t) → P t) : P t₀ := by
  obtain ⟨T, hT⟩ := top
  --> T : ℝ;  hT : ∀ t ≥ T, P t
  obtain ⟨n, hn⟩ := pow_unbounded_of_one_lt (T / t₀) (y := 1.00001) (by norm_num)
  --> n : ℕ;  hn : T / t₀ < 1.00001 ^ n
  have := hT _ ((div_lt_iff₀ h0).1 hn).le
  --> this : P (1.00001 ^ n * t₀)
  clear hn
  induction n with
  --> this : P (1.00001 ^ 0 * t₀)
  | zero => simpa using this
  | succ n ih =>
    --> ih : P (1.00001 ^ n * t₀) → P t₀;  this : P (1.00001 ^ (n + 1) * t₀)
    exact ih (step _ (le_mul_of_one_le_left h0.le (one_le_pow₀ (by norm_num)))
      (by rwa [← mul_assoc, ← pow_succ']))

section
open Module
variable {A B : Type} [AddCommGroup A] [Module ℝ A] [FiniteDimensional ℝ A] [AddCommGroup B]
  [Module ℝ B] [FiniteDimensional ℝ B] (f : A →ₗ[ℝ] A) (g : B →ₗ[ℝ] B) (π : A →ₗ[ℝ] B)

theorem finrank_eig_le (hπ : Function.Surjective π) (h : ∀ x, π (f x) = g (π x)) (t : ℝ) :
    finrank ℝ (End.eigenspace g t) ≤ finrank ℝ (End.eigenspace f t) := by
  rw [End.eigenspace_def, End.eigenspace_def]
  --> ⊢ finrank ℝ ↥(g - t • 1).ker ≤ finrank ℝ ↥(f - t • 1).ker
  have := LinearMap.finrank_le_finrank_of_surjective (f := (f - t • 1).range.mapQ (g - t • 1).range π
    (by rintro _ ⟨x, rfl⟩; /-> x : A  ⊢ (f - t • 1) x ∈ Submodule.comap π (g - t • 1).range -/ exact ⟨π x, by simp [h]⟩))
    (by rintro ⟨y⟩; obtain ⟨x, rfl⟩ := hπ y; /-> b✝ : B ⧸ (g - t • 1).range;  x : A  ⊢ ∃ a, ((f - t • 1).range.mapQ (g - t • 1).range π ⋯) a = Quot.mk (⇑(g - t • 1).range.quotientRel) (π x) -/ exact ⟨Submodule.Quotient.mk x, rfl⟩)
  --> this : finrank ℝ (B ⧸ (g - t • 1).range) ≤ finrank ℝ (A ⧸ (f - t • 1).range)
  linarith [(f - t • 1).finrank_range_add_finrank_ker, (g - t • 1).finrank_range_add_finrank_ker,
    (f - t • 1).range.finrank_quotient_add_finrank, (g - t • 1).range.finrank_quotient_add_finrank]

theorem lift_eig (hπ : Function.Surjective π) (h : ∀ x, π (f x) = g (π x)) {t : ℝ} {y : B}
    (e : g y = t • y) (y0 : y ≠ 0) : ∃ x ≠ 0, f x = t • x := by
  obtain ⟨⟨x, hx⟩, x0⟩ := finrank_pos_iff_exists_ne_zero.1 <| (finrank_pos_iff_exists_ne_zero.2
    ⟨⟨y, End.mem_eigenspace_iff.2 e⟩, by simpa⟩).trans_le (finrank_eig_le f g π hπ h t)
  --> x : A;  hx : x ∈ End.eigenspace f t;  x0 : ⟨x, hx⟩ ≠ 0
  exact ⟨x, by simpa using x0, End.mem_eigenspace_iff.1 hx⟩

theorem simple_eig (hπ : Function.Surjective π) (h : ∀ x, π (f x) = g (π x)) {x : A} (hx : f x = x)
    (u : ∀ x', f x' = x' → ∃ c : ℝ, c • x = x') {y : B} (e : g y = y) (y0 : y ≠ 0) :
    ∃ c : ℝ, π x = c • y := by
  obtain ⟨z, hz⟩ := finrank_le_one_iff.1 <| (finrank_eig_le f g π hπ h 1).trans <|
    finrank_le_one ⟨x, by simpa⟩ fun ⟨x', h⟩ => by simpa using u x' (by simpa using h)
  --> z : ↥(End.eigenspace g 1);  hz : ∀ (w : ↥(End.eigenspace g 1)), ∃ c, c • z = w
  obtain ⟨a, ha⟩ := hz ⟨y, by simpa⟩
  --> a : ℝ;  ha : a • z = ⟨y, ⋯⟩
  obtain ⟨b, hb⟩ := hz ⟨π x, by simp [← h, hx]⟩
  --> b : ℝ;  hb : b • z = ⟨π x, ⋯⟩
  simp only [Subtype.ext_iff, Submodule.coe_smul] at ha hb
  --> ha : a • ↑z = y;  hb : b • ↑z = π x
  subst ha
  --> e : g (a • ↑z) = a • ↑z;  y0 : a • ↑z ≠ 0  ⊢ ∃ c, π x = c • a • ↑z
  exact ⟨b / a, by rw [smul_smul, div_mul_cancel₀ _ (left_ne_zero_of_smul y0), hb]⟩
end

end
end Kag.Dress
end

section -- Dress.Frame
/-! From a contraction off `e` and an approximate eigenvector `c ≈ e` to the inequality of Poly. -/
namespace Kag.Dress
noncomputable section
open Finset

variable {C A : Type} [Fintype C] [DecidableEq C] [Zero C] [AddCommGroup A] [Module ℝ A]
  (ip Ω : A →ₗ[ℝ] A →ₗ[ℝ] ℝ) (c : A)

def al (y : A) : ℝ := Ω c y / Ω c c
def nrm (y : A) : ℝ := (ip y y - ip c y ^ 2 / ip c c) / ip c c + al Ω c y ^ 2
def exc (y : C → A) : ℝ := ∑ o, nrm ip Ω c (y o) - al Ω c (y 0) ^ 2
def skew (y : A) : ℝ := ip c c * nrm ip Ω c y - ip y y

structure Krein (e : A) : Prop where
  cs : ∀ x y, CS (ip x y) (ip x x) (ip y y)
  comm : ∀ x y, ip x y = ip y x
  Ωcs : ∀ x y, CS (Ω x y) (1.0001 * ip x x) (ip y y)
  Ωcomm : ∀ x y, Ω x y = Ω y x
  one : ip e e = 1
  vac : ∀ y, CS (Ω e y - ip e y) (1e-7 * ip y y) 1e-7

structure Tilt (ξ g χ : ℝ) : Prop where
  ξ0 : 1e-3 ≤ ξ
  ξ1 : ξ ≤ 0.07
  g0 : 0.8 ≤ g
  g1 : g ≤ 1 - 0.1 * ξ - 4 * ξ ^ 2
  χ0 : 0 ≤ χ
  χ1 : χ ≤ 0.16
  χ2 : 4 * ξ ^ 2 ≤ g * χ ^ 2

structure Close (e : A) (ξ g χ : ℝ) : Prop extends Krein ip Ω e, Tilt ξ g χ where
  close : ip (c - e) (c - e) ≤ 0.998 * ξ ^ 2
  along : ip e (c - e) ^ 2 ≤ (0.05 * ξ) ^ 2

structure Fit (ξ g χ p Λ Δ s E E₁ E₂ : ℝ) : Prop where
  E0 : 0 < E
  E1 : E ≤ 1e-30
  Λ0 : 1e-6 ≤ Λ
  Λ1 : Λ ≤ 0.01
  Δ0 : 0 ≤ Δ
  s0 : 0 < s
  p0 : 4e-7 + Λ * ξ ^ 2 + 2.01 * Δ * χ ^ 2 / s ≤ p
  up : 1.001 * E ≤ g * E₁
  down : 1.001 * (1 + s) * E ≤ g * E₂

namespace Close
variable {ip Ω c} {e x : A} {ξ g χ : ℝ} (h : Close ip Ω c e ξ g χ)
include h

theorem nn (x : A) : 0 ≤ ip x x := (h.cs x x).1

theorem near (y : A) : CS (ip c y - ip e y) (ξ * ip y y) ξ ∧ CS (Ω c y - ip e y) (ξ * ip y y) ξ := by
  have y0 := h.nn y
  --> y0 : 0 ≤ (ip y) y
  have ξ0 : 0 ≤ ξ := by linarith [h.ξ0]
  refine ⟨⟨by positivity, ξ0, ?_⟩, (CS.add (x := Ω (c - e) y) (a := 0.9999 * ξ * ip y y) (b := 0.9999 * ξ)
    ⟨by positivity, by positivity, ?_⟩ (h.vac y)).mono (by simp) (by linear_combination 1e-4 * ip y y * h.ξ0)
    (by linarith [h.ξ0])⟩
  --> ⊢ ((ip c) y - (ip e) y) ^ 2 ≤ ξ * (ip y) y * ξ
  · grw [← LinearMap.map_sub₂, (h.cs ..).3, h.close]; /-> ⊢ 0.998 * ξ ^ 2 * (ip y) y ≤ ξ * (ip y) y * ξ -/ linarith [mul_nonneg (sq_nonneg ξ) y0]
  --> ⊢ (Ω (c - e)) y ^ 2 ≤ 0.9999 * ξ * (ip y) y * (0.9999 * ξ)
  · grw [(h.Ωcs ..).3, h.close]; /-> ⊢ 1.0001 * (0.998 * ξ ^ 2) * (ip y) y ≤ 0.9999 * ξ * (ip y) y * (0.9999 * ξ) -/ linarith [mul_nonneg (sq_nonneg ξ) y0]

theorem sizes' : |Ω c c - ip c c| ≤ 2.4 * ξ ^ 2 ∧ g ≤ ip c c ∧ ip c c ≤ 1.15 ∧ 0.8 ≤ Ω c c ∧ Ω c c ≤ 1.2 ∧ g * ip c c ≤ Ω c c ^ 2 := by
  have ξ0 : 0 ≤ ξ := by linarith [h.ξ0]
  have ξ2 : 1e-6 ≤ ξ ^ 2 ∧ ξ ^ 2 ≤ 0.0049 := ⟨by grw [← h.ξ0]; norm_num, by grw [h.ξ1]; /-> ⊢ 7e-2 ^ 2 ≤ 49e-4 -/ norm_num⟩
  have d := h.close
  --> d : (ip (c - e)) (c - e) ≤ 0.998 * ξ ^ 2
  have d0 := h.nn (c - e)
  --> d0 : 0 ≤ (ip (c - e)) (c - e)
  have a1 := abs_le_of_sq_le_sq' h.along (by positivity)
  --> a1 : -(5e-2 * ξ) ≤ (ip e) (c - e) ∧ (ip e) (c - e) ≤ 5e-2 * ξ
  have a2 := abs_le_of_sq_le_sq' (b := 1e-7) ((h.vac e).3.trans (by rw [h.one]; linarith)) (by norm_num)
  --> a2 : -1e-7 ≤ (Ω e) e - (ip e) e ∧ (Ω e) e - (ip e) e ≤ 1e-7
  have a3 := abs_le_of_sq_le_sq' (b := 1e-7) ((h.vac (c - e)).3.trans (by linarith)) (by norm_num)
  --> a3 : -1e-7 ≤ (Ω e) (c - e) - (ip e) (c - e) ∧ (Ω e) (c - e) - (ip e) (c - e) ≤ 1e-7
  have a4 := (h.Ωcs (c - e) (c - e)).two
  --> a4 : 2 * (Ω (c - e)) (c - e) ≤ 1.0001 * (ip (c - e)) (c - e) + (ip (c - e)) (c - e)
  have a5 := (h.Ωcs (c - e) (c - e)).neg.two
  --> a5 : 2 * -(Ω (c - e)) (c - e) ≤ 1.0001 * (ip (c - e)) (c - e) + (ip (c - e)) (c - e)
  simp only [map_sub, LinearMap.sub_apply, h.one, h.comm e c, h.Ωcomm e c] at *
  --> d : (ip c) c - (ip c) e - ((ip c) e - 1) ≤ 0.998 * ξ ^ 2
  --> d0 : 0 ≤ (ip c) c - (ip c) e - ((ip c) e - 1)
  --> a1 : -(5e-2 * ξ) ≤ (ip c) e - 1 ∧ (ip c) e - 1 ≤ 5e-2 * ξ
  --> a2 : -1e-7 ≤ (Ω e) e - 1 ∧ (Ω e) e - 1 ≤ 1e-7
  --> a3 : -1e-7 ≤ (Ω c) e - (Ω e) e - ((ip c) e - 1) ∧ (Ω c) e - (Ω e) e - ((ip c) e - 1) ≤ 1e-7
  --> a4 : 2 * ((Ω c) c - (Ω c) e - ((Ω c) e - (Ω e) e)) ≤ 1.0001 * ((ip c) c - (ip c) e - ((ip c) e - 1)) + ((ip c) c - (ip c) e - ((ip c) e - 1))
  --> a5 : 2 * -((Ω c) c - (Ω c) e - ((Ω c) e - (Ω e) e)) ≤ 1.0001 * ((ip c) c - (ip c) e - ((ip c) e - 1)) + ((ip c) c - (ip c) e - ((ip c) e - 1))
  have g0 := h.g0
  --> g0 : 0.8 ≤ g
  have g1 := h.g1
  --> g1 : g ≤ 1 - 0.1 * ξ - 4 * ξ ^ 2
  have n0 := h.nn c
  --> n0 : 0 ≤ (ip c) c
  have : g ≤ 2 * Ω c c - ip c c := by linarith
  exact ⟨abs_le.2 ⟨by linarith, by linarith⟩, by linarith, by linarith [h.ξ1], by linarith, by linarith [h.ξ1],
    by linear_combination ip c c * this + sq_nonneg (Ω c c - ip c c)⟩

theorem sizes : type_of% h.sizes'.2 := h.sizes'.2

theorem pos : 0 < g ∧ 0 < ip c c ∧ 0 < Ω c c := by
  refine ⟨?_, ?_, ?_⟩ <;> linarith [h.sizes, h.g0]

theorem split (y : A) : ∃ (x : _) (a : ℝ), ip c x = 0 ∧ y = x + a • c :=
  ⟨y - (ip c y / ip c c) • c, ip c y / ip c c, by simp [h.pos.2.1.ne'], by simp⟩

theorem div_le {D Y : ℝ} (Y0 : 0 ≤ Y) (k : D ^ 2 ≤ 4 * ξ ^ 2 * Y) : ip c c * (D / Ω c c) ^ 2 ≤ χ ^ 2 * Y := by
  have ⟨_, _, _⟩ := h.pos
  --> left✝¹ : 0 < g;  left✝ : 0 < (ip c) c;  right✝ : 0 < (Ω c) c
  grw [div_pow, k, h.χ2, ← h.sizes.2.2.2.2]
  --> ⊢ (ip c) c * (g * χ ^ 2 * Y / (g * (ip c) c)) ≤ χ ^ 2 * Y
  field_simp; /-> ⊢ χ ^ 2 * Y ≤ χ ^ 2 * Y -/ rfl

theorem al_le (z : ip c x = 0) : ip c c * al Ω c x ^ 2 ≤ χ ^ 2 * ip x x := h.div_le (h.nn x) <| by
  --> ⊢ (Ω c) x ^ 2 ≤ 4 * ξ ^ 2 * (ip x) x
  have := ((h.near x).2.add (h.near x).1.neg).3
  --> this : ((Ω c) x - (ip e) x + -((ip c) x - (ip e) x)) ^ 2 ≤ (ξ * (ip x) x + ξ * (ip x) x) * (ξ + ξ)
  rw [z] at this; /-> this : ((Ω c) x - (ip e) x + -(0 - (ip e) x)) ^ 2 ≤ (ξ * (ip x) x + ξ * (ip x) x) * (ξ + ξ) -/ linarith

theorem skew_fine {y : A} {Y l m : ℝ} (h1 : CS (ip (c - e) y) (ξ ^ 2) Y ∧ CS (Ω (c - e) y) (ξ ^ 2) Y) (k : CS χ l m) :
    |skew ip Ω c y| ≤ l * Y + (m + 3 * χ ^ 2) * ip y y := by
  obtain ⟨x, a, z, q⟩ := h.split y
  --> x : A;  a : ℝ;  z : (ip c) x = 0;  q : y = x + a • c
  have ⟨_, n0, _⟩ := h.pos
  --> left✝ : 0 < g;  n0 : 0 < (ip c) c;  right✝ : 0 < (Ω c) c
  have x0 := h.nn x
  --> x0 : 0 ≤ (ip x) x
  have y0 := h.nn y
  --> y0 : 0 ≤ (ip y) y
  have Y0 := h1.1.2
  --> Y0 : 0 ≤ Y
  have ⟨l0, m0, lm⟩ := k
  --> l0 : 0 ≤ l;  m0 : 0 ≤ m;  lm : χ ^ 2 ≤ l * m
  have yy : ip y y = ip x x + ip c c * a ^ 2 := by simp [q, h.comm x c, z]; /-> ⊢ a * (a * (ip c) c) = (ip c) c * a ^ 2 -/ ring
  have a1 : ip c c * a ^ 2 ≤ ip y y := by linarith
  have b {D Y p q : ℝ} (Y0 : 0 ≤ Y) (k : D ^ 2 ≤ 4 * ξ ^ 2 * Y) (p0 : 0 ≤ p) (q0 : 0 ≤ q) (r : χ ^ 2 * Y ≤ p * q) :
      CS (ip c c * a * (D / Ω c c)) p (q * ip y y) :=
    ⟨p0, by positivity, by grw [← a1]; /-> h1 : CS ((ip (c - e)) y) (ξ ^ 2) Y✝ ∧ CS ((Ω (c - e)) y) (ξ ^ 2) Y✝;  Y0✝ : 0 ≤ Y✝;  D p q : ℝ;  k : D ^ 2 ≤ 4 * ξ ^ 2 * Y;  p0 : 0 ≤ p;  q0 : 0 ≤ q;  r : χ ^ 2 * Y ≤ p * q  ⊢ ((ip c) c * a * (D / (Ω c) c)) ^ 2 ≤ p * (q * ((ip c) c * a ^ 2)) -/ linear_combination ip c c * a ^ 2 * (h.div_le Y0 k).trans r⟩
  have r := (b (D := Ω (c - e) y - ip (c - e) y) Y0 (by linarith only [(h1.2.add h1.1.neg).3]) (mul_nonneg l0 Y0) m0
    (by linear_combination Y * lm)).add <| b (D := Ω e y - ip e y + -a * (Ω c c - ip c c)) (Y := χ ^ 2 * ip y y)
    (by positivity) (by
      --> ⊢ ((Ω e) y - (ip e) y + -a * ((Ω c) c - (ip c) c)) ^ 2 ≤ 4 * ξ ^ 2 * (χ ^ 2 * (ip y) y)
      have : 4 * ξ ^ 2 ≤ χ ^ 2 := h.χ2.trans (mul_le_of_le_one_left (sq_nonneg _) (by linarith [h.g1, h.ξ0, sq_nonneg ξ]))
      have ξ0 : 1e-12 ≤ ξ ^ 4 := by grw [← h.ξ0]; /-> ⊢ 1e-12 ≤ 1e-3 ^ 4 -/ norm_num
      grw [← h.g0.trans h.sizes.1] at a1
      --> a1 : 0.8 * a ^ 2 ≤ (ip y) y
      grw [peter (a := 2) (b := 2) (by constructor <;> norm_num), (h.vac y).3, mul_pow, ← sq_abs (_ - _), h.sizes'.1, ← this]
      --> ⊢ 2 * (1e-7 * (ip y) y * 1e-7) + 2 * ((-a) ^ 2 * (2.4 * ξ ^ 2) ^ 2) ≤ 4 * ξ ^ 2 * (4 * ξ ^ 2 * (ip y) y)
      linear_combination 14.4 * ξ ^ 4 * a1 + 1.6 * ip y y * ξ0 + 158e-14 * y0) (by positivity) (sq_nonneg χ) (mul_comm ..).le
  --> r : CS ((ip c) c * a * (((Ω (c - e)) y - (ip (c - e)) y) / (Ω c) c) + (ip c) c * a * (((Ω e) y - (ip e) y + -a * ((Ω c) c - (ip c) c)) / (Ω c) c)) (l * Y + χ ^ 2 * (ip y) y) (m * (ip y) y + χ ^ 2 * (ip y) y)
  have d := (h.al_le z).trans (c := χ ^ 2 * ip y y) (by gcongr; /-> ⊢ (ip x) x ≤ (ip y) y -/ linarith [mul_nonneg n0.le (sq_nonneg a)])
  --> d : (ip c) c * al Ω c x ^ 2 ≤ χ ^ 2 * (ip y) y
  replace r := r.mono (y := ip c c * a * al Ω c x) (by simp [q, al, z]; ring) le_rfl le_rfl
  --> r : CS ((ip c) c * a * al Ω c x) (l * Y + χ ^ 2 * (ip y) y) (m * (ip y) y + χ ^ 2 * (ip y) y)
  rw [show skew ip Ω c y = ip c c * al Ω c x ^ 2 + 2 * (ip c c * a * al Ω c x) by
    simp [q, skew, nrm, al, h.comm x c, z]; field, abs_le]
  --> ⊢ -(l * Y + (m + 3 * χ ^ 2) * (ip y) y) ≤ (ip c) c * al Ω c x ^ 2 + 2 * ((ip c) c * a * al Ω c x) ∧ (ip c) c * al Ω c x ^ 2 + 2 * ((ip c) c * a * al Ω c x) ≤ l * Y + (m + 3 * χ ^ 2) * (ip y) y
  constructor <;> linarith only [r.two, r.neg.two, d, mul_nonneg n0.le (sq_nonneg (al Ω c x))]

theorem skew_le (y : A) : |skew ip Ω c y| ≤ (χ + χ ^ 2) * ip y y := by
  obtain ⟨x, a, z, rfl⟩ := h.split y
  --> x : A;  a : ℝ;  z : (ip c) x = 0
  --> ⊢ |skew ip Ω c (x + a • c)| ≤ (χ + χ ^ 2) * (ip (x + a • c)) (x + a • c)
  have ⟨_, n0, _⟩ := h.pos
  --> left✝ : 0 < g;  n0 : 0 < (ip c) c;  right✝ : 0 < (Ω c) c
  have x0 := h.nn x
  --> x0 : 0 ≤ (ip x) x
  have χ0 := h.χ0
  --> χ0 : 0 ≤ χ
  have d := h.al_le z
  --> d : (ip c) c * al Ω c x ^ 2 ≤ χ ^ 2 * (ip x) x
  have k : CS (ip c c * a * al Ω c x) (χ * ip c c * a ^ 2) (χ * ip x x) :=
    ⟨by positivity, by positivity, by linear_combination ip c c * a ^ 2 * d⟩
  rw [show skew ip Ω c (x + a • c) = ip c c * al Ω c x ^ 2 + 2 * (ip c c * a * al Ω c x) by
    simp [skew, nrm, al, h.comm x c, z]; field, abs_le]
  --> ⊢ -((χ + χ ^ 2) * (ip (x + a • c)) (x + a • c)) ≤ (ip c) c * al Ω c x ^ 2 + 2 * ((ip c) c * a * al Ω c x) ∧ (ip c) c * al Ω c x ^ 2 + 2 * ((ip c) c * a * al Ω c x) ≤ …
  simp only [map_add, map_smul, LinearMap.add_apply, LinearMap.smul_apply, h.comm x c, z, smul_eq_mul]
  --> ⊢ -((χ + χ ^ 2) * ((ip x) x + a * 0 + a * (0 + a * (ip c) c))) ≤ … ∧ … ≤ (χ + χ ^ 2) * ((ip x) x + a * 0 + a * (0 + a * (ip c) c))
  constructor <;> linarith [k.two, k.neg.two, mul_nonneg n0.le (sq_nonneg (χ * a)),
    mul_nonneg n0.le (sq_nonneg (al Ω c x))]

theorem skew_trunc {y y₁ : A} (h0 : ip y₁ y₁ ≤ ip y y) (h1 : ip c (y - y₁) ^ 2 ≤ 1e-18 * ip y y)
    (h2 : Ω c (y - y₁) ^ 2 ≤ 1e-18 * ip y y) : |skew ip Ω c y| ≤ |skew ip Ω c y₁| + 1e-8 * ip y y := by
  have ⟨_, _, _⟩ := h.pos
  --> left✝¹ : 0 < g;  left✝ : 0 < (ip c) c;  right✝ : 0 < (Ω c) c
  have ⟨n1, n2, _, _, n3⟩ := h.sizes
  --> n1 : g ≤ (ip c) c;  n2 : (ip c) c ≤ 1.15;  left✝¹ : 0.8 ≤ (Ω c) c;  left✝ : (Ω c) c ≤ 1.2
  --> n3 : g * (ip c) c ≤ (Ω c) c ^ 2
  have y0 := h.nn y
  --> y0 : 0 ≤ (ip y) y
  have k (f : A →ₗ[ℝ] ℝ) (b : ∀ y, f y ^ 2 ≤ 2 * ip y y) (d : f (y - y₁) ^ 2 ≤ 1e-18 * ip y y) :
      |f y ^ 2 - f y₁ ^ 2| ≤ 3e-9 * ip y y := by
    rw [map_sub] at d
    --> d : (f y - f y₁) ^ 2 ≤ 1e-18 * (ip y) y
    exact abs_le.2 ⟨by linarith [b y₁, sq_nonneg (f y - f y₁), sq_nonneg (1e9 * (f y - f y₁) + f y₁)],
      by linarith [b y, sq_nonneg (f y - f y₁), sq_nonneg (1e9 * (f y - f y₁) - f y)]⟩
  grw [show skew ip Ω c y = skew ip Ω c y₁ + ip c c / Ω c c ^ 2 * (Ω c y ^ 2 - Ω c y₁ ^ 2) -
      (ip c c)⁻¹ * (ip c y ^ 2 - ip c y₁ ^ 2) by simp only [skew, nrm, al]; /-> ⊢ (ip c) c * (((ip y) y - (ip c) y ^ 2 / (ip c) c) / (ip c) c + ((Ω c) y / (Ω c) c) ^ 2) - (ip y) y = (ip c) c * (((ip y₁) y₁ - (ip c) y₁ ^ 2 / (ip c) c) / (ip c) c + ((Ω c) y₁ / (Ω c) c) ^ 2) - (ip y₁) y₁ + … - … -/ field,
    abs_sub, abs_add_le, abs_mul, abs_mul,
    k _ (fun y => ((h.cs c y).mono rfl (by linarith) le_rfl).3) h1,
    k _ (fun y => ((h.Ωcs c y).mono rfl (by linarith) le_rfl).3) h2,
    abs_of_pos (a := _ / _) (by positivity), abs_of_pos (a := _⁻¹) (by positivity), ← n3,
    show (ip c c)⁻¹ ≤ g⁻¹ by gcongr, ← h.g0]
  --> ⊢ |skew ip Ω c y₁| + (ip c) c / (0.8 * (ip c) c) * (3e-9 * (ip y) y) + 0.8⁻¹ * (3e-9 * (ip y) y) ≤ |skew ip Ω c y₁| + 1e-8 * (ip y) y
  field_simp; /-> ⊢ |skew ip Ω c y₁| * 0.8 + 3e-9 * (ip y) y + 3e-9 * (ip y) y ≤ 0.8 * (|skew ip Ω c y₁| + (ip y) y * 1e-8) -/ linarith

theorem dual_le {y : A} (z : ip c y = 0 ∨ Ω c y = 0) : ip e y ^ 2 ≤ ξ ^ 2 * ip y y := by
  have a := (h.near y).1.3
  --> a : ((ip c) y - (ip e) y) ^ 2 ≤ ξ * (ip y) y * ξ
  have b := (h.near y).2.3
  --> b : ((Ω c) y - (ip e) y) ^ 2 ≤ ξ * (ip y) y * ξ
  rcases z with z | z <;> simp only [z] at a b <;> linarith

theorem exc_eq {x : C → A} (z : ip c (x 0) = 0) (a : ℝ) :
    ip c c * exc ip Ω c (x + a • (Pi.single 0 c : C → A)) =
      ∑ o, (ip (x o) (x o) + if o = 0 then 0 else skew ip Ω c (x o)) := by
  have ⟨_, _, _⟩ := h.pos
  --> left✝¹ : 0 < g;  left✝ : 0 < (ip c) c;  right✝ : 0 < (Ω c) c
  rw [exc, ← Fintype.sum_ite_eq' (0 : C) fun _ => al _ _ _ ^ 2, ← sum_sub_distrib, mul_sum]
  --> ⊢ ∑ i, (ip c) c * (nrm ip Ω c ((x + a • Pi.single 0 c) i) - if i = 0 then al Ω c ((x + a • Pi.single 0 c) i) ^ 2 else 0) = …
  refine s1 fun o => ?_
  --> o : C
  --> ⊢ (ip c) c * (nrm ip Ω c ((x + a • Pi.single 0 c) o) - if o = 0 then al Ω c ((x + a • Pi.single 0 c) o) ^ 2 else 0) = (ip (x o)) (x o) + …
  by_cases e : o = 0
  --> h : Close ip Ω c e✝ ξ g χ;  e : o = 0
  · simp [e, nrm, h.comm (x 0) c, z]; /-> ⊢ (ip c) c * (((ip (x 0)) (x 0) + a * (a * (ip c) c) - (a * (ip c) c) ^ 2 / (ip c) c) / (ip c) c) = (ip (x 0)) (x 0) -/ field
  --> h : Close ip Ω c e✝ ξ g χ;  e : ¬o = 0
  · simp [e, skew]

variable {B : (C → A) →ₗ[ℝ] (C → A) →ₗ[ℝ] ℝ} {n₀ : (C → A) → ℝ} {N : A → ℝ} {du : A → A}
  {p Λ Δ s E E₁ E₂ κ : ℝ} (f : Fit ξ g χ p Λ Δ s E E₁ E₂) (hB : ∀ x y, 2 * B x y ≤ n₀ x + n₀ y)
  (hN : ∀ y, n₀ y + (B (Pi.single 0 c) y - Ω c (y 0)) ^ 2 / E ≤
    ∑ o, if o = 0 then (1 - p) * ip (y o) (y o) + Λ * ip e (y o) ^ 2 else N (y o))
  (hs : ∀ y, N y + |skew ip Ω c y| ≤ (1 - 4e-7) * ip y y)
  (d1 : ∀ x y, Ω (du x) y = ip x y) (d2 : ∀ x, ip (du x) (du x) ≤ (1 + 5e-8) * ip x x)
  (hκ : B (Pi.single 0 c) (Pi.single 0 c) = κ * Ω c c)
include f hB hN hs d1 d2 hκ

theorem drift : ((κ - 1) * Ω c c) ^ 2 ≤ 2.01 * Λ * ip c c * E ∧ |κ - 1| ≤ 1e-15 := by
  obtain ⟨E0, E1, Λ0, Λ1, Δ0, s0, p0, -, -⟩ := f
  --> E0 : 0 < E;  E1 : E ≤ 1e-30;  Λ0 : 1e-6 ≤ Λ;  Λ1 : Λ ≤ 1e-2;  Δ0 : 0 ≤ Δ;  s0 : 0 < s
  --> p0 : 4e-7 + Λ * ξ ^ 2 + 2.01 * Δ * χ ^ 2 / s ≤ p
  have ⟨_, n0, _⟩ := h.pos
  --> left✝ : 0 < g;  n0 : 0 < (ip c) c;  right✝ : 0 < (Ω c) c
  have ⟨n1, n2, n3, _⟩ := h.sizes
  --> n1 : g ≤ (ip c) c;  n2 : (ip c) c ≤ 1.15;  n3 : 0.8 ≤ (Ω c) c
  --> right✝ : (Ω c) c ≤ 1.2 ∧ g * (ip c) c ≤ (Ω c) c ^ 2
  have Λ2 : 0 ≤ Λ := by linarith
  have p1 : 4e-7 ≤ p := by grw [← p0, add_assoc, le_add_iff_nonneg_right]; /-> ⊢ 0 ≤ Λ * ξ ^ 2 + 2.01 * Δ * χ ^ 2 / s -/ positivity
  have k y : n₀ (Pi.single 0 y) + (B (Pi.single 0 c) (Pi.single 0 y) - Ω c y) ^ 2 / E ≤
      (1 - 4e-7 + Λ) * ip y y := by
    rw [← Fintype.sum_ite_eq' (0 : C) fun _ => _ * ip y y]
    --> ⊢ … ≤ ∑ j, if j = 0 then (1 - 4e-7 + Λ) * (ip y) y else 0
    refine le_trans (by simp) ((hN (Pi.single 0 y)).trans (sum_le_sum fun o _ => ?_))
    --> o : C;  x✝ : o ∈ univ
    --> ⊢ (if o = 0 then (1 - p) * (ip (Pi.single 0 y o)) (Pi.single 0 y o) + Λ * (ip e) (Pi.single 0 y o) ^ 2 else N (Pi.single 0 y o)) ≤ if o = 0 then (1 - 4e-7 + Λ) * (ip y) y else 0
    have := h.nn y
    --> this : 0 ≤ (ip y) y
    split_ifs with z
    --> z : o = 0  ⊢ … ≤ (1 - 4e-7 + Λ) * (ip y) y
    · grw [z, Pi.single_eq_same, (h.cs e y).3, h.one, ← p1]; /-> ⊢ (1 - 4e-7) * (ip y) y + Λ * (1 * (ip y) y) ≤ (1 - 4e-7 + Λ) * (ip y) y -/ linarith
    --> z : ¬o = 0  ⊢ N (Pi.single 0 y o) ≤ 0
    · simpa [z, skew, nrm, al] using hs 0
  have k1 := k c
  --> k1 : n₀ (Pi.single 0 c) + ((B (Pi.single 0 c)) (Pi.single 0 c) - (Ω c) c) ^ 2 / E ≤ (1 - 4e-7 + Λ) * (ip c) c
  have k2 := k (du c)
  --> k2 : n₀ (Pi.single 0 (du c)) + ((B (Pi.single 0 c)) (Pi.single 0 (du c)) - (Ω c) (du c)) ^ 2 / E ≤ (1 - 4e-7 + Λ) * (ip (du c)) (du c)
  have b := hB (Pi.single 0 c) (Pi.single 0 (du c))
  --> b : 2 * (B (Pi.single 0 c)) (Pi.single 0 (du c)) ≤ n₀ (Pi.single 0 c) + n₀ (Pi.single 0 (du c))
  grw [h.Ωcomm, d1, show (1 - 4e-7 : ℝ) = 0.9999996 by norm_num, d2] at k2
  --> k2 : n₀ (Pi.single 0 (du c)) + (… - (ip c) c) ^ 2 / E ≤ (0.9999996 + Λ) * ((1 + 5e-8) * (ip c) c)
  rw [hκ] at k1
  --> k1 : n₀ (Pi.single 0 c) + (κ * (Ω c) c - (Ω c) c) ^ 2 / E ≤ (1 - 4e-7 + Λ) * (ip c) c
  have am (x : ℝ) : -2 * x - E ≤ x ^ 2 / E := by field_simp; /-> ⊢ E * (-(2 * x) - E) ≤ x ^ 2 -/ linarith [sq_nonneg (x + E)]
  have l : 1e-6 * 0.8 ≤ Λ * ip c c := by grw [Λ0, h.g0, n1]
  have r : ((κ - 1) * Ω c c) ^ 2 ≤ 2.01 * Λ * ip c c * E := by
    rw [← div_le_iff₀ E0]; grw [← am] at k2; rw [sub_one_mul]; /-> k2 : n₀ (Pi.single 0 (du c)) + (-2 * … - E) ≤ …  ⊢ (κ * (Ω c) c - (Ω c) c) ^ 2 / E ≤ 2.01 * Λ * (ip c) c -/ linarith
  refine ⟨r, abs_le_of_sq_le_sq ?_ (by norm_num)⟩
  --> ⊢ (κ - 1) ^ 2 ≤ 1e-15 ^ 2
  grw [mul_pow, ← n3, Λ1, n2, E1] at r; /-> r : (κ - 1) ^ 2 * 0.8 ^ 2 ≤ 2.01 * 1e-2 * 1.15 * 1e-30 -/ linarith only [r]

theorem gate (hΔ : Λ ≤ Δ ∨ (κ - 1) ^ 2 ≤ Δ * E) (sy : ∀ x y, B x y = B y x) (d3 : ∀ x, N (du x) ≤ N x + 5e-8 * ip x x) {y z : C → A}
    (hz : ∀ x, B x y = κ * ∑ o, Ω (x o) (z o)) :
    (1 + 2.5e-7) * exc ip Ω c z + (al Ω c (z 0) - al Ω c (y 0)) ^ 2 / E₂ ≤
      exc ip Ω c y + E₁ * al Ω c (y 0) ^ 2 := by
  have ⟨k1, k2⟩ := h.drift f hB hN hs d1 d2 hκ
  --> k1 : ((κ - 1) * (Ω c) c) ^ 2 ≤ 2.01 * Λ * (ip c) c * E;  k2 : |κ - 1| ≤ 1e-15
  replace k2 : 0.999999999 ≤ κ := by linarith [abs_le.1 k2]
  obtain ⟨E0, E1, Λ0, -, Δ0, s0, p0, up, down⟩ := f
  --> E0 : 0 < E;  E1 : E ≤ 1e-30;  Λ0 : 1e-6 ≤ Λ;  Δ0 : 0 ≤ Δ;  s0 : 0 < s
  --> p0 : 4e-7 + Λ * ξ ^ 2 + 2.01 * Δ * χ ^ 2 / s ≤ p;  up : 1.001 * E ≤ g * E₁
  --> down : 1.001 * (1 + s) * E ≤ g * E₂
  have ⟨g0, n0, γ0⟩ := h.pos
  --> g0 : 0 < g;  n0 : 0 < (ip c) c;  γ0 : 0 < (Ω c) c
  have ⟨n1, _, _, n2, n3⟩ := h.sizes
  --> n1 : g ≤ (ip c) c;  left✝¹ : (ip c) c ≤ 1.15;  left✝ : 0.8 ≤ (Ω c) c;  n2 : (Ω c) c ≤ 1.2
  --> n3 : g * (ip c) c ≤ (Ω c) c ^ 2
  replace k1 : ((κ - 1) * Ω c c) ^ 2 ≤ 2.01 * Δ * ip c c * E := hΔ.elim (fun l => by grw [k1, l]) fun l => by
    --> l : (κ - 1) ^ 2 ≤ Δ * E  ⊢ ((κ - 1) * (Ω c) c) ^ 2 ≤ 2.01 * Δ * (ip c) c * E
    grw [mul_pow, l, n2, ← n1, ← h.g0]; /-> ⊢ Δ * E * 1.2 ^ 2 ≤ 2.01 * Δ * 0.8 * E -/ linarith only [mul_nonneg Δ0 E0.le]
  replace Λ0 : 0 ≤ Λ := by linarith
  have E10 : 0 < E₁ := pos_of_mul_pos_right (by linarith) g0.le
  have E20 : 0 < E₂ := pos_of_mul_pos_right (down.trans_lt' (by positivity)) g0.le
  have sp (y : C → A) : ∃ (x : C → A) (a : ℝ), ip c (x 0) = 0 ∧ y = x + a • (Pi.single 0 c : C → A) :=
    ⟨y - (ip c (y 0) / ip c c) • (Pi.single 0 c : C → A), ip c (y 0) / ip c c, by simp [n0.ne'], by simp⟩
  obtain ⟨x, a, e1, rfl⟩ := sp y
  --> x : C → A;  a : ℝ;  e1 : (ip c) (x 0) = 0
  --> hz : ∀ (x_1 : C → A), (B x_1) (x + a • Pi.single 0 c) = κ * ∑ o, (Ω (x_1 o)) (z o)
  --> ⊢ (1 + 25e-8) * exc ip Ω c z + (al Ω c (z 0) - al Ω c ((x + a • Pi.single 0 c) 0)) ^ 2 / E₂ ≤ exc ip Ω c (x + a • Pi.single 0 c) + E₁ * al Ω c ((x + a • Pi.single 0 c) 0) ^ 2
  obtain ⟨x', a', e2, rfl⟩ := sp z
  --> x' : C → A;  a' : ℝ;  e2 : (ip c) (x' 0) = 0
  --> hz : ∀ (x_1 : C → A), (B x_1) (x + a • Pi.single 0 c) = κ * ∑ o, (Ω (x_1 o)) ((x' + a' • Pi.single 0 c) o)
  --> ⊢ (1 + 25e-8) * exc ip Ω c (x' + a' • Pi.single 0 c) + (al Ω c ((x' + a' • Pi.single 0 c) 0) - al Ω c ((x + a • Pi.single 0 c) 0)) ^ 2 / E₂ ≤ …
  have x0 := h.nn (x 0)
  --> x0 : 0 ≤ (ip (x 0)) (x 0)
  have i1 := (hN x).trans (c := ip c c * exc ip Ω c (x + a • (Pi.single 0 c : C → A)) -
      (4e-7 + 2.01 * Δ * χ ^ 2 / s) * ip (x 0) (x 0)) <| by
    --> ⊢ (∑ o, if o = 0 then (1 - p) * (ip (x o)) (x o) + Λ * (ip e) (x o) ^ 2 else N (x o)) ≤ (ip c) c * exc ip Ω c (x + a • Pi.single 0 c) - (4e-7 + 2.01 * Δ * χ ^ 2 / s) * (ip (x 0)) (x 0)
    rw [h.exc_eq e1, ← Fintype.sum_ite_eq' (0 : C) fun _ => _ * ip (x 0) _, ← sum_sub_distrib]
    --> ⊢ … ≤ ∑ x_1, (((ip (x x_1)) (x x_1) + if x_1 = 0 then 0 else skew ip Ω c (x x_1)) - if x_1 = 0 then (4e-7 + 2.01 * Δ * χ ^ 2 / s) * (ip (x 0)) (x x_1) else 0)
    refine sum_le_sum fun o _ => ?_
    --> o : C;  x✝ : o ∈ univ
    --> ⊢ (if o = 0 then … else N (x o)) ≤ ((ip (x o)) (x o) + if o = 0 then 0 else skew ip Ω c (x o)) - if o = 0 then (4e-7 + 2.01 * Δ * χ ^ 2 / s) * (ip (x 0)) (x o) else 0
    split_ifs with z
    --> z : o = 0  ⊢ … ≤ (ip (x o)) (x o) + 0 - …
    · grw [z, h.dual_le (.inl e1), ← p0]; /-> ⊢ (1 - (4e-7 + Λ * ξ ^ 2 + 2.01 * Δ * χ ^ 2 / s)) * (ip (x 0)) (x 0) + Λ * (ξ ^ 2 * (ip (x 0)) (x 0)) ≤ (ip (x 0)) (x 0) + 0 - (4e-7 + 2.01 * Δ * χ ^ 2 / s) * (ip (x 0)) (x 0) -/ linarith only
    --> z : ¬o = 0  ⊢ N (x o) ≤ (ip (x o)) (x o) + skew ip Ω c (x o) - 0
    · linarith only [hs (x o), neg_abs_le (skew ip Ω c (x o)), h.nn (x o)]
  --> i1 : n₀ x + ((B (Pi.single 0 c)) x - (Ω c) (x 0)) ^ 2 / E ≤ (ip c) c * exc ip Ω c (x + a • Pi.single 0 c) - (4e-7 + 2.01 * Δ * χ ^ 2 / s) * (ip (x 0)) (x 0)
  have e3 : Ω c (du (x' 0)) = 0 := by rw [h.Ωcomm, d1, h.comm, e2]
  have i2 := (hN fun o => du (x' o)).trans (c := (2 - 1e-8) * ∑ o, ip (x' o) (x' o) -
      (1 + 2.5e-7) * (ip c c * exc ip Ω c (x' + a' • (Pi.single 0 c : C → A)))) <| by
    --> ⊢ (∑ o, if o = 0 then (1 - p) * (ip (du (x' o))) (du (x' o)) + Λ * (ip e) (du (x' o)) ^ 2 else N (du (x' o))) ≤ (2 - 1e-8) * ∑ o, (ip (x' o)) (x' o) - (1 + 25e-8) * ((ip c) c * …)
    rw [h.exc_eq e2, mul_sum, mul_sum, ← sum_sub_distrib]
    --> ⊢ … ≤ ∑ x, ((2 - 1e-8) * (ip (x' x)) (x' x) - (1 + 25e-8) * ((ip (x' x)) (x' x) + if x = 0 then 0 else skew ip Ω c (x' x)))
    refine sum_le_sum fun o _ => ?_
    --> o : C;  x✝ : o ∈ univ
    --> ⊢ (if o = 0 then … else N (du (x' o))) ≤ (2 - 1e-8) * (ip (x' o)) (x' o) - (1 + 25e-8) * ((ip (x' o)) (x' o) + if o = 0 then 0 else skew ip Ω c (x' o))
    split_ifs with z
    --> z : o = 0  ⊢ … ≤ (2 - 1e-8) * (ip (x' o)) (x' o) - (1 + 25e-8) * ((ip (x' o)) (x' o) + 0)
    · have := h.nn (du (x' 0))
      --> this : 0 ≤ (ip (du (x' 0))) (du (x' 0))
      grw [z, h.dual_le (.inr e3), ← p0, ← show 0 ≤ 2.01 * Δ * χ ^ 2 / s by positivity]
      --> ⊢ (1 - (4e-7 + Λ * ξ ^ 2 + 0)) * (ip (du (x' 0))) (du (x' 0)) + Λ * (ξ ^ 2 * (ip (du (x' 0))) (du (x' 0))) ≤ (2 - 1e-8) * (ip (x' 0)) (x' 0) - (1 + 25e-8) * ((ip (x' 0)) (x' 0) + 0)
      linarith only [d2 (x' 0), h.nn (x' 0)]
    --> z : ¬o = 0
    --> ⊢ N (du (x' o)) ≤ (2 - 1e-8) * (ip (x' o)) (x' o) - (1 + 25e-8) * ((ip (x' o)) (x' o) + skew ip Ω c (x' o))
    · have k := h.skew_le (x' o)
      --> k : |skew ip Ω c (x' o)| ≤ (χ + χ ^ 2) * (ip (x' o)) (x' o)
      have χ0 := h.χ0
      --> χ0 : 0 ≤ χ
      have := h.nn (x' o)
      --> this : 0 ≤ (ip (x' o)) (x' o)
      grw [h.χ1] at k
      --> k : |skew ip Ω c (x' o)| ≤ (0.16 + 0.16 ^ 2) * (ip (x' o)) (x' o)
      linarith only [hs (x' o), le_abs_self (skew ip Ω c (x' o)), this, k, d3 (x' o)]
  --> i2 : (n₀ fun o => du (x' o)) + (((B (Pi.single 0 c)) fun o => du (x' o)) - (Ω c) (du (x' 0))) ^ 2 / E ≤ (2 - 1e-8) * ∑ o, (ip (x' o)) (x' o) - (1 + 25e-8) * ((ip c) c * exc ip Ω c (x' + a' • Pi.single 0 c))
  have z1 : B (fun o => du (x' o)) x + a * B (Pi.single 0 c) (fun o => du (x' o)) =
      κ * ∑ o, ip (x' o) (x' o) := by
    rw [sy (Pi.single 0 c), ← smul_eq_mul, ← map_smul, ← map_add, hz]
    --> ⊢ κ * ∑ o, (Ω (du (x' o))) ((x' + a' • Pi.single 0 c) o) = κ * ∑ o, (ip (x' o)) (x' o)
    congr! 2 with o
    --> o : C;  a✝ : o ∈ univ  ⊢ (Ω (du (x' o))) ((x' + a' • Pi.single 0 c) o) = (ip (x' o)) (x' o)
    by_cases z : o = 0 <;> simp [d1, z, h.comm _ c, e2]
  have am (x : ℝ) : 2 * a * x - E * a ^ 2 ≤ x ^ 2 / E := by field_simp; /-> ⊢ a * E * (2 * x - a * E) ≤ x ^ 2 -/ linarith only [sq_nonneg (x - a * E)]
  grw [e3, ← am] at i2
  --> i2 : (n₀ fun o => du (x' o)) + (2 * a * (… - 0) - E * a ^ 2) ≤ …
  have i3 := mul_le_mul_of_nonneg_right k2 (sum_nonneg fun o (_ : o ∈ univ) => h.nn (x' o))
  --> i3 : 0.999999999 * ∑ i, (ip (x' i)) (x' i) ≤ κ * ∑ i, (ip (x' i)) (x' i)
  have d := h.al_le e1
  --> d : (ip c) c * al Ω c (x 0) ^ 2 ≤ χ ^ 2 * (ip (x 0)) (x 0)
  have z2 := hz (Pi.single 0 c)
  --> z2 : (B (Pi.single 0 c)) (x + a • Pi.single 0 c) = κ * ∑ o, (Ω (Pi.single 0 c o)) ((x' + a' • Pi.single 0 c) o)
  rw [Fintype.sum_eq_single 0 (by simp +contextual), Pi.single_eq_same, map_add, map_smul, hκ, smul_eq_mul] at z2
  --> z2 : (B (Pi.single 0 c)) x + a * (κ * (Ω c) c) = κ * (Ω c) ((x' + a' • Pi.single 0 c) 0)
  rw [show al Ω c ((x + a • (Pi.single 0 c : C → A) : C → A) 0) = al Ω c (x 0) + a by simp [al]; /-> ⊢ ((Ω c) (x 0) + a * (Ω c) c) / (Ω c) c = (Ω c) (x 0) / (Ω c) c + a -/ field]
  --> ⊢ … + (… - (al Ω c (x 0) + a)) ^ 2 / E₂ ≤ exc ip Ω c (x + a • Pi.single 0 c) + E₁ * (al Ω c (x 0) + a) ^ 2
  generalize (x' + a' • (Pi.single 0 c : C → A) : C → A) 0 = w at *
  --> w : A;  z2 : (B (Pi.single 0 c)) x + a * (κ * (Ω c) c) = κ * (Ω c) w
  --> ⊢ … + (al Ω c w - (al Ω c (x 0) + a)) ^ 2 / E₂ ≤ …
  have i4 : ip c c * ((al Ω c w - (al Ω c (x 0) + a)) ^ 2 / E₂) ≤
      (B (Pi.single 0 c) x - Ω c (x 0)) ^ 2 / E + 2.01 * Δ * χ ^ 2 / s * ip (x 0) (x 0) := by
    have k := peter (a := 1 + s) (b := 1 + s⁻¹) ⟨by linarith only [s0], by simp [s0.le], by simp [s0.ne']⟩
      (B (Pi.single 0 c) x - Ω c (x 0)) (-((κ - 1) * Ω c c * al Ω c (x 0)))
    --> k : ((B (Pi.single 0 c)) x - (Ω c) (x 0) + -((κ - 1) * (Ω c) c * al Ω c (x 0))) ^ 2 ≤ (1 + s) * ((B (Pi.single 0 c)) x - (Ω c) (x 0)) ^ 2 + (1 + s⁻¹) * (-((κ - 1) * (Ω c) c * al Ω c (x 0))) ^ 2
    grw [show _ + -((κ - 1) * Ω c c * al Ω c (x 0)) = κ * Ω c c * (al Ω c w - (al Ω c (x 0) + a)) by
      simp only [al]; field_simp; linear_combination z2, neg_sq, mul_pow _ (al ..), k1, mul_pow, mul_pow, ← k2, ← n3,
      mul_right_comm _ _ E, mul_assoc _ _ (al .. ^ 2), d] at k
    --> k : 0.999999999 ^ 2 * (g * (ip c) c) * (al Ω c w - (al Ω c (x 0) + a)) ^ 2 ≤ … + (1 + s⁻¹) * (2.01 * Δ * E * (χ ^ 2 * (ip (x 0)) (x 0)))
    generalize al Ω c w - _ = D, B (Pi.single 0 c) x - _ = ρ at k
    --> D ρ : ℝ;  k : 0.999999999 ^ 2 * (g * (ip c) c) * D ^ 2 ≤ (1 + s) * ρ ^ 2 + …
    --> ⊢ (ip c) c * (D ^ 2 / E₂) ≤ ρ ^ 2 / E + 2.01 * Δ * χ ^ 2 / s * (ip (x 0)) (x 0)
    grw [← (div_le_iff₀' g0).2 down]
    --> ⊢ (ip c) c * (D ^ 2 / (1.001 * (1 + s) * E / g)) ≤ ρ ^ 2 / E + 2.01 * Δ * χ ^ 2 / s * (ip (x 0)) (x 0)
    have : 0 ≤ ip c c * D ^ 2 * g * s := by positivity
    field_simp at k ⊢; /-> k : 0.999999999 ^ 2 * g * (ip c) c * D ^ 2 * s ≤ s * (1 + s) * ρ ^ 2 + (s + 1) * 2.01 * Δ * E * χ ^ 2 * (ip (x 0)) (x 0)  ⊢ g * (ip c) c * D ^ 2 * s ≤ (1 + s) * 1.001 * (s * ρ ^ 2 + 2.01 * Δ * E * χ ^ 2 * (ip (x 0)) (x 0)) -/ linarith only [k, this]
  have i5 : E * a ^ 2 ≤ ip c c * E₁ * (al Ω c (x 0) + a) ^ 2 + 4e-7 * ip (x 0) (x 0) := by
    have χ0 := h.χ0
    --> χ0 : 0 ≤ χ
    grw [← n1, ← h.g0, h.χ1] at d
    --> d : 0.8 * al Ω c (x 0) ^ 2 ≤ 0.16 ^ 2 * (ip (x 0)) (x 0)
    grw [← n1, ← up]
    --> ⊢ E * a ^ 2 ≤ 1.001 * E * (al Ω c (x 0) + a) ^ 2 + 4e-7 * (ip (x 0)) (x 0)
    linarith only [mul_nonneg E0.le (sq_nonneg (a + 1001 * al Ω c (x 0))), d, x0,
      mul_le_mul_of_nonneg_right E1 (sq_nonneg (al Ω c (x 0)))]
  refine le_of_mul_le_mul_left ?_ n0
  --> ⊢ (ip c) c * (… + …) ≤ (ip c) c * (exc ip Ω c (x + a • Pi.single 0 c) + E₁ * (al Ω c (x 0) + a) ^ 2)
  linarith only [i1, i2, i3, i4, i5, z1, hB (fun o => du (x' o)) x, sum_nonneg fun o (_ : o ∈ univ) => h.nn (x' o)]

end Close
end
end Kag.Dress
end

section -- Dress.Gap
/-! A Lyapunov form bounds every fixed point of the signed channel by its vacuum element. -/
namespace Kag.Dress
noncomputable section
open Finset Matrix

variable {E F : Type} [Fintype E] [Fintype F]

def chan (T : X → Matrix E E ℝ) (L : X → Matrix F F ℝ) : Matrix E F ℝ →ₗ[ℝ] Matrix E F ℝ where
  toFun Z := ∑ o, jX o • (T o * Z * (L o)ᵀ)
  map_add' _ _ := by simp [Matrix.mul_add, Matrix.add_mul, sum_add_distrib]
  map_smul' c _ := by simp [smul_sum, smul_comm c]

theorem bf_fix {T : X → Matrix E E ℝ} {L : X → Matrix F F ℝ} {Z} (h : chan T L Z = Z) (r r') :
    bf Z r r' = ∑ o, jX o * bf Z (r ᵥ* T o) (r' ᵥ* L o) := by
  simp only [← bf_conj]
  --> ⊢ bf Z r r' = ∑ x, jX x * bf (T x * Z * (L x)ᵀ) r r'
  conv_lhs => rw [← h]
  --> ⊢ bf ((chan T L) Z) r r' = ∑ x, jX x * bf (T x * Z * (L x)ᵀ) r r'
  simp [chan, bf, sum_mulVec, dotProduct_sum, smul_mulVec]

theorem fix_transpose {L : X → Matrix F F ℝ} {Z} (h : chan L L Z = Z) : chan L L Zᵀ = Zᵀ := by
  conv_rhs => rw [← h]
  --> ⊢ (chan L L) Zᵀ = ((chan L L) Z)ᵀ
  simp [chan, transpose_sum, mul_assoc]

theorem cs_amp {x c h : ℝ} (c0 : 0 ≤ c) (h0 : 0 ≤ h) (e : x ^ 2 ≤ c ^ 2 * h) : CS x (c * h) c :=
  ⟨mul_nonneg c0 h0, c0, by linarith⟩

theorem le_at_zero {x : ℝ} {f : ℝ → ℝ} (c : Continuous f) (h : ∀ t > 0, x ≤ f t) : x ≤ f 0 :=
  ge_of_tendsto (c.continuousWithinAt (s := Set.Ioi 0)) (eventually_nhdsWithin_of_forall h)

/-- a fixed point is at most `n` times its vacuum element, and its mixed elements `n k` times -/
structure Gap (w c₀ μ₁ δ θ δ₁ τ k n : ℝ) : Prop where
  c1 : 1 ≤ c₀
  θ0 : 0 < θ
  k0 : 0 < k
  n0 : 0 < n
  δ0 : 0 ≤ δ₁
  rate : 1 ≤ θ ^ 2 * w
  τ0 : 0 ≤ τ
  τ1 : 1 ≤ τ ^ 2 * c₀
  μ0 : 0 ≤ μ₁
  μ1 : μ₁ ≤ 1
  leak : δ ≤ δ₁ ^ 2
  mixed : θ * (δ₁ + 1.00001 * k + τ) ≤ k
  all : CS k (0.99999 - θ ^ 2) (0.99999 - n⁻¹)

namespace Lyap
variable {A : X → Matrix E E ℝ} {v ω r : E → ℝ} {H Z : Matrix E E ℝ} {w c₀ μ₁ δ θ δ₁ τ k n t : ℝ}
  (h : Lyap A v ω H w c₀ μ₁ δ)
include h

theorem shift (r) (t : ℝ) : qf H (r + t • v) = qf H r := by
  rw [qf_add_smul, psd_symm r v h.psd]; /-> ⊢ qf H r + 2 * t * ((bf H r v + bf H r v) / 2) + t ^ 2 * qf H v = qf H r -/ simp [bf, qf, h.ker]

theorem vac : qf H v = 0 := by simp [qf, h.ker]

theorem split (r : E → ℝ) : ∃ (r₀ : _) (t : ℝ), r₀ ⬝ᵥ ω = 0 ∧ r = r₀ + t • v :=
  ⟨r - (r ⬝ᵥ ω) • v, r ⬝ᵥ ω, by simp [h.one], by simp⟩

theorem gpsd : (plus H 1 ω).PosSemidef := psd_plus _ _ h.psd zero_le_one

theorem step_le (e : r ⬝ᵥ ω = 0) : w * ∑ o, qf (stepForm c₀ H ω o) (r ᵥ* A o) ≤ qf H r := by
  by_cases z : r = 0
  --> z : r = 0
  · simp [z, qf_zero]
  --> z : ¬r = 0
  · exact (h.step r e z).le

theorem le_stepForm (c1 : 1 ≤ c₀) (o r) : qf (plus H 1 ω) r ≤ qf (stepForm c₀ H ω o) r := by
  simp only [stepForm, qf_plus]; gcongr; /-> ⊢ 1 ≤ if o = 0 then c₀ else 1 -/ split <;> simp [c1]

theorem le_exitForm (o r) : qf (plus H 1 ω) r ≤ qf (exitForm 1e9 100 H ω o) r := by
  unfold exitForm; split
  --> h✝ : o = 0  ⊢ qf (plus H 1 ω) r ≤ qf (1e9 • plus H 1 ω) r
  · rw [smul_qf]; /-> ⊢ qf (plus H 1 ω) r ≤ 1e9 * qf (plus H 1 ω) r -/ linarith [psd_qf h.gpsd r]
  --> h✝ : ¬o = 0  ⊢ qf (plus H 1 ω) r ≤ qf (plus H 100 ω) r
  · simp only [qf_plus]; gcongr; /-> ⊢ 1 ≤ 100 -/ norm_num

theorem definite (w0 : 0 ≤ w) (c1 : 1 ≤ c₀) (e : r ⬝ᵥ ω = 0) (z : qf H r ≤ 0) : r = 0 := by
  contrapose! z
  --> z : r ≠ 0  ⊢ 0 < qf H r
  exact (h.step r e z).trans_le' (mul_nonneg w0 (sum_nonneg fun _ _ =>
    (psd_qf h.gpsd _).trans (h.le_stepForm c1 ..)))

theorem dom (w0 : 0 ≤ w) (c1 : 1 ≤ c₀) : ∃ t ≥ 0, ∀ r, nsq r ≤ t * qf (plus H 1 ω) r :=
  exists_dom h.gpsd fun r e => by
    --> ⊢ r = 0
    rw [qf_plus] at e
    --> e : qf H r + 1 * (r ⬝ᵥ ω) ^ 2 ≤ 0
    exact h.definite w0 c1 ((sq_nonpos_iff _).1 (by linarith [psd_qf h.psd r]))
      (by linarith [sq_nonneg (r ⬝ᵥ ω)])

variable (g : Gap w c₀ μ₁ δ θ δ₁ τ k n)
include g

theorem decay (e : r ⬝ᵥ ω = 0) : ∑ o, qf (plus H 1 ω) (r ᵥ* A o) ≤ θ ^ 2 * qf H r ∧
    qf (plus H c₀ ω) (r ᵥ* A 0) ≤ θ ^ 2 * qf H r := by
  have p o (_ : o ∈ univ) := (psd_qf h.gpsd _).trans (h.le_stepForm g.c1 o (r ᵥ* A o))
  --> p : ∀ o ∈ univ, 0 ≤ qf (stepForm c₀ H ω o) (r ᵥ* A o)
  have := sum_nonneg p
  --> this : 0 ≤ ∑ i, qf (stepForm c₀ H ω i) (r ᵥ* A i)
  grw [← h.step_le e, ← mul_assoc, ← g.rate, one_mul]
  --> ⊢ ∑ o, qf (plus H 1 ω) (r ᵥ* A o) ≤ ∑ o, qf (stepForm c₀ H ω o) (r ᵥ* A o) ∧ qf (plus H c₀ ω) (r ᵥ* A 0) ≤ ∑ o, qf (stepForm c₀ H ω o) (r ᵥ* A o)
  exact ⟨sum_le_sum fun _ _ => h.le_stepForm g.c1 .., single_le_sum p (mem_univ 0)⟩

theorem mixed (fix : chan A A Z = Z) (t0 : 0 < t)
    (b : ∀ r r', CS (bf Z r r') (t * qf (plus H 1 ω) r) (t * qf (plus H 1 ω) r')) :
    ∀ r, r ⬝ᵥ ω = 0 → bf Z r v ^ 2 ≤ (t * k) ^ 2 * qf H r := by
  have ⟨_, θ0, k0, _, δ0, _, τ0, _, μ0, μ1, _, _, _⟩ := g
  --> c1✝ : 1 ≤ c₀;  θ0 : 0 < θ;  k0 : 0 < k;  n0✝ : 0 < n;  δ0 : 0 ≤ δ₁;  rate✝ : 1 ≤ θ ^ 2 * w
  --> τ0 : 0 ≤ τ;  τ1✝ : 1 ≤ τ ^ 2 * c₀;  μ0 : 0 ≤ μ₁;  μ1 : μ₁ ≤ 1;  leak✝ : δ ≤ δ₁ ^ 2
  --> mixed✝ : θ * (δ₁ + 1.00001 * k + τ) ≤ k;  all✝ : CS k (0.99999 - θ ^ 2) (0.99999 - n⁻¹)
  have gv : qf (plus H 1 ω) v = 1 := by simp [qf_plus, h.vac, h.one]
  refine boot (P := fun t => ∀ r, r ⬝ᵥ ω = 0 → bf Z r v ^ 2 ≤ (t * k) ^ 2 * qf H r) t0
    ⟨t / k, fun s hs r e => ?_⟩ fun s hs ih r e => ?_ <;> have h0 := psd_qf h.psd r
  --> s : ℝ;  hs : s ≥ t / k;  r : E → ℝ;  e : r ⬝ᵥ ω = 0;  h0 : 0 ≤ qf H r
  --> ⊢ bf Z r v ^ 2 ≤ (s * k) ^ 2 * qf H r
  · grw [(b r v).3, hs, gv, qf_plus, e]; field_simp; /-> ⊢ qf H r + 0 ^ 2 ≤ qf H r -/ simp
  --> s : ℝ;  hs : s ≥ t;  ih : ∀ (r : E → ℝ), r ⬝ᵥ ω = 0 → bf Z r v ^ 2 ≤ (1.00001 * s * k) ^ 2 * qf H r
  --> r : E → ℝ;  e : r ⬝ᵥ ω = 0;  h0 : 0 ≤ qf H r  ⊢ bf Z r v ^ 2 ≤ (s * k) ^ 2 * qf H r
  have s0 := t0.trans_le hs
  --> s0 : 0 < s
  obtain ⟨d1, d2⟩ := h.decay g e
  --> d1 : ∑ o, qf (plus H 1 ω) (r ᵥ* A o) ≤ θ ^ 2 * qf H r
  --> d2 : qf (plus H c₀ ω) (r ᵥ* A 0) ≤ θ ^ 2 * qf H r
  obtain ⟨r₁, a, e1, e2⟩ := h.split (r ᵥ* A 0)
  --> r₁ : E → ℝ;  a : ℝ;  e1 : r₁ ⬝ᵥ ω = 0;  e2 : r ᵥ* A 0 = r₁ + a • v
  simp only [e2, qf_plus, h.shift, add_dotProduct, e1, smul_dotProduct, h.one, smul_eq_mul] at d2
  --> d2 : qf H r₁ + c₀ * (0 + a * 1) ^ 2 ≤ θ ^ 2 * qf H r
  have c1 := (CS.sum fun o => (b (r ᵥ* A o) (v ᵥ* A o - if o = 0 then μ₁ • v else 0)).sign (jX_sq o)).mono
    (a' := s * (θ ^ 2 * qf H r)) (b' := s * δ₁ ^ 2) rfl (by grw [← mul_sum, d1, hs])
    (by grw [← mul_sum, sum_le_sum fun o _ => h.le_exitForm o _, ← leakage, h.leak, g.leak, hs])
  --> c1 : CS (∑ i, jX i * bf Z (r ᵥ* A i) (v ᵥ* A i - if i = 0 then μ₁ • v else 0)) (s * (θ ^ 2 * qf H r)) (s * δ₁ ^ 2)
  have c3 := (b v v).3
  --> c3 : bf Z v v ^ 2 ≤ t * qf (plus H 1 ω) v * (t * qf (plus H 1 ω) v)
  grw [gv, mul_one, ← sq, ← hs] at c3
  --> c3 : bf Z v v ^ 2 ≤ s ^ 2
  have a2 : a ^ 2 ≤ τ ^ 2 * (θ ^ 2 * qf H r) := by
    linear_combination τ ^ 2 * (d2 + psd_qf h.psd r₁) + a ^ 2 * g.τ1
  have h1 : qf H r₁ ≤ θ ^ 2 * qf H r := by linear_combination d2 + a ^ 2 * (zero_le_one.trans g.c1)
  have := (((cs_amp (c := s * θ * δ₁) (by positivity) h0 (c1.3.trans_eq (by ring))).add
    (cs_amp (x := μ₁ * bf Z r₁ v) (c := 1.00001 * s * k * θ) (by positivity) h0
      (by grw [mul_pow, μ1, ih r₁ e1, h1]; linarith))).add
    (cs_amp (x := μ₁ * (a * bf Z v v)) (c := τ * s * θ) (by positivity) h0
      (by grw [mul_pow, μ1, mul_pow, c3, a2]; linarith))).mono (y := bf Z r v) (a' := s * k * qf H r) (b' := s * k)
    (by rw [bf_fix fix r, Fin.sum_univ_four, Fin.sum_univ_four]
        simp [bf_sub', jX_zero, e2, bf_add, bf_smul, bf_smul']; /-> ⊢ bf Z r₁ (v ᵥ* A 0) + a * bf Z v (v ᵥ* A 0) + jX 1 * bf Z (r ᵥ* A 1) (v ᵥ* A 1) + jX 2 * bf Z (r ᵥ* A 2) (v ᵥ* A 2) + jX 3 * bf Z (r ᵥ* A 3) (v ᵥ* A 3) = bf Z r₁ (v ᵥ* A 0) + a * bf Z v (v ᵥ* A 0) - μ₁ * (bf Z r₁ v + a * bf Z v v) + jX 1 * bf Z (r ᵥ* A 1) (v ᵥ* A 1) + jX 2 * bf Z (r ᵥ* A 2) (v ᵥ* A 2) + jX 3 * bf Z (r ᵥ* A 3) (v ᵥ* A 3) + μ₁ * bf Z r₁ v + μ₁ * (a * bf Z v v) -/ ring)
    (by linear_combination s * qf H r * g.mixed) (by linear_combination s * g.mixed)
  --> this : CS (bf Z r v) (s * k * qf H r) (s * k)
  linear_combination this.3

omit g in
theorem inner (g : Gap w c₀ μ₁ δ θ δ₁ τ k n) (fix : chan A A Z = Z) (t0 : 0 < t)
    (b : ∀ r r', CS (bf Z r r') (t * qf (plus H 1 ω) r) (t * qf (plus H 1 ω) r'))
    {r'} (e : r ⬝ᵥ ω = 0) (e' : r' ⬝ᵥ ω = 0) :
    CS (bf Z r r') (t * (θ ^ 2 * qf H r)) (t * (θ ^ 2 * qf H r')) :=
  (CS.sum fun o => (b _ _).sign (jX_sq o)).mono (bf_fix fix r r')
    (by grw [← mul_sum, (h.decay g e).1]) (by grw [← mul_sum, (h.decay g e').1])

theorem bounded (fix : chan A A Z = Z) (t0 : 0 < t) (ha : |bf Z v v| ≤ n⁻¹ * t) :
    ∀ r r', CS (bf Z r r') (t * qf (plus H 1 ω) r) (t * qf (plus H 1 ω) r') := by
  have ⟨c1, θ0, k0, n0, δ0, rate, _, _, _, _, _, _, A0, B0, AB⟩ := g
  --> c1 : 1 ≤ c₀;  θ0 : 0 < θ;  k0 : 0 < k;  n0 : 0 < n;  δ0 : 0 ≤ δ₁;  rate : 1 ≤ θ ^ 2 * w;  τ0✝ : 0 ≤ τ
  --> τ1✝ : 1 ≤ τ ^ 2 * c₀;  μ0✝ : 0 ≤ μ₁;  μ1✝ : μ₁ ≤ 1;  leak✝ : δ ≤ δ₁ ^ 2
  --> mixed✝ : θ * (δ₁ + 1.00001 * k + τ) ≤ k;  A0 : 0 ≤ 0.99999 - θ ^ 2;  B0 : 0 ≤ 0.99999 - n⁻¹
  --> AB : k ^ 2 ≤ (0.99999 - θ ^ 2) * (0.99999 - n⁻¹)
  refine boot (P := fun t => ∀ r r', CS (bf Z r r') (t * qf _ r) (t * qf _ r')) t0 ?_
    fun s hs ih r r' => ?_
  --> ⊢ ∃ T, ∀ t ≥ T, ∀ (r r' : E → ℝ), CS (bf Z r r') (t * qf (plus H 1 ω) r) (t * qf (plus H 1 ω) r')
  · obtain ⟨c, c0, hc⟩ := h.dom (nonneg_of_mul_nonneg_right (zero_le_one.trans rate) (by positivity)) c1
    --> c : ℝ;  c0 : c ≥ 0;  hc : ∀ (r : E → ℝ), nsq r ≤ c * qf (plus H 1 ω) r
    refine ⟨c * √(frob Z), fun s hs r r' => ?_⟩
    --> s : ℝ;  hs : s ≥ c * √(frob Z);  r r' : E → ℝ
    --> ⊢ CS (bf Z r r') (s * qf (plus H 1 ω) r) (s * qf (plus H 1 ω) r')
    have p := psd_qf h.gpsd r
    --> p : 0 ≤ qf (plus H 1 ω) r
    have p' := psd_qf h.gpsd r'
    --> p' : 0 ≤ qf (plus H 1 ω) r'
    have f := frob_nonneg Z
    --> f : 0 ≤ frob Z
    refine CS.mono (a := c * √(frob Z) * qf (plus H 1 ω) r) (b := c * √(frob Z) * qf (plus H 1 ω) r')
      ⟨by positivity, by positivity, ?_⟩ rfl (by gcongr) (by gcongr)
    --> ⊢ bf Z r r' ^ 2 ≤ c * √(frob Z) * qf (plus H 1 ω) r * (c * √(frob Z) * qf (plus H 1 ω) r')
    have := nsq_nonneg r
    --> this : 0 ≤ nsq r
    grw [bf_sq_le, hc r', hc r]
    --> ⊢ c * qf (plus H 1 ω) r * (frob Z * (c * qf (plus H 1 ω) r')) ≤ …
    linear_combination -c ^ 2 * qf (plus H 1 ω) r * qf (plus H 1 ω) r' * Real.sq_sqrt f
  --> s : ℝ;  hs : s ≥ t
  --> ih : ∀ (r r' : E → ℝ), CS (bf Z r r') (1.00001 * s * qf (plus H 1 ω) r) (1.00001 * s * qf (plus H 1 ω) r')
  --> r r' : E → ℝ  ⊢ CS (bf Z r r') (s * qf (plus H 1 ω) r) (s * qf (plus H 1 ω) r')
  have s0 := t0.trans_le hs
  --> s0 : 0 < s
  have s1 : 0 < 1.00001 * s := by positivity
  grw [← hs] at ha
  --> ha : |bf Z v v| ≤ n⁻¹ * s
  obtain ⟨r, a, e, rfl⟩ := h.split r
  --> a : ℝ;  e : r ⬝ᵥ ω = 0
  --> ⊢ CS (bf Z (r + a • v) r') (s * qf (plus H 1 ω) (r + a • v)) (s * qf (plus H 1 ω) r')
  obtain ⟨r', a', e', rfl⟩ := h.split r'
  --> a' : ℝ;  e' : r' ⬝ᵥ ω = 0
  --> ⊢ CS (bf Z (r + a • v) (r' + a' • v)) (s * qf (plus H 1 ω) (r + a • v)) (s * qf (plus H 1 ω) (r' + a' • v))
  have m {x : ℝ} {r} (a : ℝ) (hx : x ^ 2 ≤ (1.00001 * s * k) ^ 2 * qf H r) :
      CS (a * x) (1.00001 * s * (0.99999 - θ ^ 2) * qf H r) (1.00001 * s * (0.99999 - n⁻¹) * a ^ 2) := by
    have := psd_qf h.psd r
    --> this : 0 ≤ qf H r
    exact ⟨by positivity, by positivity,
      by linear_combination a ^ 2 * hx + (1.00001 * s * a) ^ 2 * qf H r * AB⟩
  have c : CS (bf Z v v) (n⁻¹ * s) (n⁻¹ * s) := ⟨by positivity, by positivity, by grw [← sq_abs, ha, sq]⟩
  refine ((((h.inner g fix s1 ih e e').add (m a' (h.mixed g fix s1 ih r e))).add
    (m a (h.mixed g (fix_transpose fix) s1 (fun _ _ => by rw [bf_transpose]; /-> ⊢ CS (bf Z x✝ x✝¹) (1.00001 * s * qf (plus H 1 ω) x✝¹) (1.00001 * s * qf (plus H 1 ω) x✝) -/ exact (ih _ _).symm)
      r' e')).symm).add (c.mul (cs_mul a a'))).mono ?_ ?_ ?_
  --> ⊢ bf Z (r + a • v) (r' + a' • v) = bf Z r r' + a' * bf Z r v + a * bf Zᵀ r' v + bf Z v v * (a * a')
  · simp only [bf_add, bf_add', bf_smul, bf_smul', bf_transpose]; /-> ⊢ bf Z r r' + a * bf Z v r' + a' * (bf Z r v + a * bf Z v v) = bf Z r r' + a' * bf Z r v + a * bf Z v r' + bf Z v v * (a * a') -/ ring
  --> ⊢ 1.00001 * s * (θ ^ 2 * qf H r) + 1.00001 * s * (0.99999 - θ ^ 2) * qf H r + 1.00001 * s * (0.99999 - n⁻¹) * a ^ 2 + n⁻¹ * s * a ^ 2 ≤ s * qf (plus H 1 ω) (r + a • v)
  all_goals simp only [qf_plus, h.shift, add_dotProduct, e, e', smul_dotProduct, h.one, smul_eq_mul]
  --> ⊢ … ≤ s * (qf H r + 1 * (0 + a * 1) ^ 2)
  · linear_combination 1e-10 * s * psd_qf h.psd r + (1e-10 + 1e-5 * n⁻¹) * s * sq_nonneg a
  --> ⊢ 1.00001 * s * (θ ^ 2 * qf H r') + 1.00001 * s * (0.99999 - n⁻¹) * a' ^ 2 + 1.00001 * s * (0.99999 - θ ^ 2) * qf H r' + n⁻¹ * s * a' ^ 2 ≤ s * (qf H r' + 1 * (0 + a' * 1) ^ 2)
  · linear_combination 1e-10 * s * psd_qf h.psd r' + (1e-10 + 1e-5 * n⁻¹) * s * sq_nonneg a'

theorem unique {Z'} (fix : chan A A Z = Z) (fix' : chan A A Z' = Z') (e : bf Z v v = bf Z' v v) :
    Z = Z' := by
  suffices ∀ r r', bf (Z - Z') r r' = 0 by
    --> this : ∀ (r r' : E → ℝ), bf (Z - Z') r r' = 0
    classical
    ext i j; /-> i j : E  ⊢ Z i j = Z' i j -/ simpa [bf, sub_eq_zero] using this (Pi.single i 1) (Pi.single j 1)
  intro r r'
  --> r r' : E → ℝ
  have := le_at_zero (by fun_prop) fun t (t0 : 0 < t) => (h.bounded g (Z := Z - Z') (by simp [*]) t0
      (by simp only [bf] at e; simp only [bf, sub_mulVec, dotProduct_sub, e, sub_self, abs_zero]
          --> e : v ⬝ᵥ Z *ᵥ v = v ⬝ᵥ Z' *ᵥ v;  t : ℝ;  t0 : 0 < t  ⊢ 0 ≤ n⁻¹ * t
          positivity [g.n0]) r r').3
  --> this : bf (Z - Z') r r' ^ 2 ≤ 0 * qf (plus H 1 ω) r * (0 * qf (plus H 1 ω) r')
  simpa using this

end Lyap
end
end Kag.Dress
end

section -- Dress.Vac
/-! The exact vacuum `ω = Z v` of a flow, and Lyapunov forms for the flow projected with it. -/
namespace Kag.Dress
noncomputable section
open Finset Matrix

variable {E F : Type} [Fintype E] [Fintype F]

def cost (T : X → Matrix E E ℝ) (G : Matrix E E ℝ) (ω : E → ℝ) : Matrix E E ℝ :=
  ∑ o, T o * plus G (if o = 0 then 0 else 1) ω * (T o)ᵀ

def red (H : Matrix E E ℝ) (C f : ℝ) (d : E → ℝ) : Matrix E E ℝ := plus (C • H) (-f) d

def mid (T : X → Matrix E E ℝ) (ω : E → ℝ) (μ : ℝ) : E → ℝ := (1 + μ)⁻¹ • (ω + T 0 *ᵥ ω)

/-- `Z` is a fixed point, and `G ⊗ G'` dominates `Z - ω ω'ᵀ` -/
structure Pair (T : X → Matrix E E ℝ) (L : X → Matrix F F ℝ) (Z : Matrix E F ℝ) (ω : E → ℝ)
    (ω' : F → ℝ) (G : Matrix E E ℝ) (G' : Matrix F F ℝ) : Prop where
  fix : chan T L Z = Z
  le : ∀ r r', CS (bf Z r r' - r ⬝ᵥ ω * r' ⬝ᵥ ω') (qf G r) (qf G' r')

def spare (w w' ε : ℝ) : ℝ := 0.99998 * w - w' * (1 + ε)

structure Gain (w w' c₀ δ₁ f φ ε : ℝ) : Prop where
  w0 : 0 < w'
  φ0 : 0 ≤ φ
  ε0 : 0 < ε
  S0 : 0 < spare w w' ε
  le : (f + w' * (1 + ε⁻¹) * δ₁ ^ 2) * ((spare w w' ε)⁻¹ * δ₁ ^ 2 + (spare w w' ε * φ + 0.99998 * w * f)⁻¹ * 1.00003 + (0.99998 * w * c₀)⁻¹ * 1.00003) ≤ 1

structure Aux where
  (φ ε θ : ℝ)

/-- `red H C (f + φ)` dominates the fixed point, against a form of rate `θ⁻¹` -/
structure Tune (w w' c₀ μ₁ δ δ₁ C f : ℝ) (f' : Aux) : Prop where
  w0 : 0 < w
  w1 : 1 ≤ w'
  c1 : 1 ≤ c₀
  μ1 : |μ₁ - 1| ≤ 9e-6
  Cf : CS 1 (C - 1) (f - 1)
  δ0 : 0 ≤ δ₁
  δ1 : δ₁ ^ 2 ≤ 1e-4
  leak : C * δ ≤ δ₁ ^ 2
  gain : Gain w w' c₀ δ₁ f f'.φ f'.ε
  pair : Gain w f'.θ c₀ δ₁ (f + f'.φ) 0 0.003

structure Exact (T : X → Matrix E E ℝ) (v ω : E → ℝ) (G : Matrix E E ℝ) (w μ δ₁ : ℝ) : Prop where
  w1 : 1 ≤ w
  δ1 : δ₁ ^ 2 ≤ 1e-4
  μ1 : |μ - 1| ≤ 1e-5
  one : v ⬝ᵥ ω = 1
  mu : v ᵥ* T 0 ⬝ᵥ ω = μ
  psd : G.PosSemidef
  shift : ∀ r (t : ℝ), qf G (r + t • v) = qf G r
  leak : qf (cost T G ω) v ≤ δ₁ ^ 2
  drift : ∀ r, CS (r ⬝ᵥ ω - r ᵥ* T 0 ⬝ᵥ ω * μ) (qf (cost T G ω) r) (δ₁ ^ 2)
  step : ∀ r, r ⬝ᵥ mid T ω μ = 0 → w * qf (cost T G ω) r ≤ qf G r

variable {T : X → Matrix E E ℝ} {L : X → Matrix F F ℝ} {Z : Matrix E F ℝ} {v ω ω₀ r : E → ℝ}
  {v' ω' : F → ℝ} {G H : Matrix E E ℝ} {G' Z' : Matrix F F ℝ} {w w' w₂ c₀ μ₁ μ δ δ₁ C f a t : ℝ} {f' : Aux}

theorem qf_cost : qf (cost T G ω) r = ∑ o, qf (plus G (if o = 0 then 0 else 1) ω) (r ᵥ* T o) := by
  simp only [← qf_conj]; /-> ⊢ qf (cost T G ω) r = ∑ x, qf (T x * plus G (if x = 0 then 0 else 1) ω * (T x)ᵀ) r -/ simp only [cost, qf, sum_mulVec, dotProduct_sum]

theorem qf_red : qf (red H C f ω) r = C * qf H r - f * (r ⬝ᵥ ω) ^ 2 := by
  rw [red, qf_plus, smul_qf]; /-> ⊢ C * qf H r + -f * (r ⬝ᵥ ω) ^ 2 = C * qf H r - f * (r ⬝ᵥ ω) ^ 2 -/ ring

theorem dot_mid : r ⬝ᵥ mid T ω μ = (1 + μ)⁻¹ * (r ⬝ᵥ ω + r ᵥ* T 0 ⬝ᵥ ω) := by
  rw [mid, dotProduct_smul, dotProduct_add, dotProduct_mulVec, smul_eq_mul]

theorem red_le {c c' : ℝ} (h : CS c (c' - c) (f - c)) (H C) (ω ω₀ r : E → ℝ) :
    qf (red H C f (ω - ω₀)) r + c * (r ⬝ᵥ ω) ^ 2 ≤ C * qf H r + c' * (r ⬝ᵥ ω₀) ^ 2 := by
  rw [qf_red, dotProduct_sub]
  --> ⊢ C * qf H r - f * (r ⬝ᵥ ω - r ⬝ᵥ ω₀) ^ 2 + c * (r ⬝ᵥ ω) ^ 2 ≤ C * qf H r + c' * (r ⬝ᵥ ω₀) ^ 2
  linear_combination (h.mul (cs_mul (r ⬝ᵥ ω₀) (r ⬝ᵥ ω - r ⬝ᵥ ω₀))).two

theorem red_add : qf (red H C (f + a) ω) r = qf (red H C f ω) r - a * (r ⬝ᵥ ω) ^ 2 := by rw [qf_red, qf_red]; /-> ⊢ C * qf H r - (f + a) * (r ⬝ᵥ ω) ^ 2 = C * qf H r - f * (r ⬝ᵥ ω) ^ 2 - a * (r ⬝ᵥ ω) ^ 2 -/ ring

theorem red_anti (h : 0 ≤ a) : qf (red H C (f + a) ω) r ≤ qf (red H C f ω) r :=
  red_add.trans_le (sub_le_self _ (by positivity))

theorem cost_anti (h : 0 ≤ a) :
    qf (cost T (red H C (f + a) ω₀) ω) r ≤ qf (cost T (red H C f ω₀) ω) r - a * (r ᵥ* T 0 ⬝ᵥ ω₀) ^ 2 := by
  simp only [qf_cost, qf_plus, Fin.sum_univ_four]
  grw [red_add, red_anti h, red_anti h, red_anti h]; linarith

theorem Pair.weaken (p : Pair T L Z ω ω' (red H C (f + a) ω₀) G') (h : 0 ≤ a) : Pair T L Z ω ω' (red H C f ω₀) G' :=
  ⟨p.1, fun r r' => (p.2 r r').mono rfl (red_anti h) le_rfl⟩

theorem Pair.next (p : Pair T L Z ω ω' G G') (r r') :
    CS (bf Z r r' - r ᵥ* T 0 ⬝ᵥ ω * r' ᵥ* L 0 ⬝ᵥ ω') (qf (cost T G ω) r) (qf (cost L G' ω') r') := by
  rw [qf_cost, qf_cost, bf_fix p.fix, ← Fintype.sum_ite_eq' (0 : X) fun _ => r ᵥ* T 0 ⬝ᵥ ω * _,
    ← sum_sub_distrib]
  --> ⊢ CS (∑ x, (jX x * bf Z (r ᵥ* T x) (r' ᵥ* L x) - if x = 0 then r ᵥ* T 0 ⬝ᵥ ω * r' ᵥ* L 0 ⬝ᵥ ω' else 0)) (∑ o, qf (plus G (if o = 0 then 0 else 1) ω) (r ᵥ* T o)) (∑ o, qf (plus G' (if o = 0 then 0 else 1) ω') (r' ᵥ* L o))
  refine .sum fun o => ?_
  --> o : X
  --> ⊢ CS (jX o * bf Z (r ᵥ* T o) (r' ᵥ* L o) - if o = 0 then r ᵥ* T 0 ⬝ᵥ ω * r' ᵥ* L 0 ⬝ᵥ ω' else 0) (qf (plus G (if o = 0 then 0 else 1) ω) (r ᵥ* T o)) (qf … (r' ᵥ* L o))
  by_cases z : o = 0
  --> z : o = 0
  · simpa [z, qf_plus, jX_zero] using p.le _ _
  --> z : ¬o = 0
  · simpa [z, qf_plus] using
      ((p.le (r ᵥ* T o) (r' ᵥ* L o)).add (cs_mul (r ᵥ* T o ⬝ᵥ ω) (r' ᵥ* L o ⬝ᵥ ω'))).sign (jX_sq o)

theorem Pair.right (p : Pair T L Z ω ω' G G') (z : qf G' v' = 0) (o : v' ⬝ᵥ ω' = 1) (r) :
    bf Z r v' = r ⬝ᵥ ω := by simpa [z, o, sub_eq_zero] using (p.le r v').3

theorem Pair.left (p : Pair T L Z ω ω' G G') (z : qf G v = 0) (o : v ⬝ᵥ ω = 1) (r) :
    bf Z v r = r ⬝ᵥ ω' := by simpa [z, o, sub_eq_zero] using (p.le v r).3

theorem mu_pos (h : |μ - 1| ≤ 1e-5) : 0 < μ := by linarith [abs_le.1 h]

namespace Exact
variable (x : Exact T v ω G w μ δ₁)
include x

theorem vac : qf G v = 0 := by simpa [qf_zero] using x.shift 0 1

theorem mid_one : v ⬝ᵥ mid T ω μ = 1 := by
  rw [dot_mid, x.one, x.mu, inv_mul_cancel₀ (by linarith [mu_pos x.μ1])]

theorem split (r : E → ℝ) : ∃ (r₀ : _) (t : ℝ), r₀ ⬝ᵥ mid T ω μ = 0 ∧ r = r₀ + t • v :=
  ⟨r - (r ⬝ᵥ mid T ω μ) • v, r ⬝ᵥ mid T ω μ, by simp [x.mid_one], by simp⟩

theorem flip (e : r ⬝ᵥ mid T ω μ = 0) : r ᵥ* T 0 ⬝ᵥ ω = -(r ⬝ᵥ ω) := by
  have := mu_pos x.μ1
  --> this : 0 < μ
  rw [dot_mid] at e; field_simp at e; /-> e : r ⬝ᵥ ω + r ᵥ* T 0 ⬝ᵥ ω = (1 + μ) * 0 -/ linarith

theorem cost_le (e : r ⬝ᵥ mid T ω μ = 0) : qf (cost T G ω) r ≤ qf G r :=
  (le_mul_of_one_le_left (x.drift r).1 x.w1).trans (x.step r e)

theorem tilt (e : r ⬝ᵥ mid T ω μ = 0) : CS ((1 + μ) * r ⬝ᵥ ω) (qf G r) (δ₁ ^ 2) :=
  (x.drift r).mono (by rw [x.flip e]; ring) (x.cost_le e) le_rfl

end Exact

namespace Lyap
variable (h : Lyap T v ω₀ H w c₀ μ₁ δ) (u : Tune w w' c₀ μ₁ δ δ₁ C f f')
include h

theorem red_shift (e : v ⬝ᵥ ω = 0) (r) (t : ℝ) : qf (red H C f ω) (r + t • v) = qf (red H C f ω) r := by
  simp [qf_red, h.shift, e]

include u

theorem one_step {w' f φ ε} (g : Gain w w' c₀ δ₁ f φ ε) (Cf : CS 1 (C - 1) (f - 1))
    (ha : a ^ 2 ≤ t) (hG : G = red H (t * C) f (ω - a • ω₀)) (μ1 : |μ - 1| ≤ 1e-5)
    (e : r ⬝ᵥ ω₀ = 0) (d : CS (r ⬝ᵥ ω - r ᵥ* T 0 ⬝ᵥ ω * μ) (qf (cost T (red H (t * C) (f + φ) (ω - a • ω₀)) ω) r) (δ₁ ^ 2)) :
    1.00001 * (w' * (√(qf (cost T G ω) r) + δ₁ * |r ⬝ᵥ mid T ω μ|) ^ 2 + f * (r ⬝ᵥ ω) ^ 2) ≤
      t * C * qf H r := by
  obtain ⟨w1, φ0, ε0, S0, gain⟩ := g
  --> w1 : 0 < w';  φ0 : 0 ≤ φ;  ε0 : 0 < ε;  S0 : 0 < spare w w' ε
  --> gain : (f + w' * (1 + ε⁻¹) * δ₁ ^ 2) * ((spare w w' ε)⁻¹ * δ₁ ^ 2 + (spare w w' ε * φ + 0.99998 * w * f)⁻¹ * 1.00003 + (0.99998 * w * c₀)⁻¹ * 1.00003) ≤ 1
  have {w0, c1, ..} := u
  --> w0 : 0 < w;  w1✝ : 1 ≤ w'✝;  c1 : 1 ≤ c₀;  μ1✝ : |μ₁ - 1| ≤ 9e-6;  Cf✝ : CS 1 (C - 1) (f✝ - 1)
  --> δ0✝ : 0 ≤ δ₁;  δ1✝ : δ₁ ^ 2 ≤ 1e-4;  leak✝ : C * δ ≤ δ₁ ^ 2;  gain✝ : Gain w w'✝ c₀ δ₁ f✝ f'.φ f'.ε
  --> pair✝ : Gain w f'.θ c₀ δ₁ (f✝ + f'.φ) 0 3e-3
  have C1 := Cf.1
  --> C1 : 0 ≤ C - 1
  have C0 : 0 ≤ C := by linarith
  have f0 : 0 < f := by linarith [Cf.2]
  have t0 := (sq_nonneg a).trans ha
  --> t0 : 0 ≤ t
  have k : qf (cost T G ω) r + f * (r ᵥ* T 0 ⬝ᵥ (ω - a • ω₀)) ^ 2 + c₀ * (r ᵥ* T 0 ⬝ᵥ a • ω₀) ^ 2 ≤
      t * C * ∑ o, qf (stepForm c₀ H ω₀ o) (r ᵥ* T o) := by
    have k0 := (congrArg (qf · (r ᵥ* T 0)) hG).trans qf_red
    --> k0 : qf G (r ᵥ* T 0) = t * C * qf H (r ᵥ* T 0) - f * (r ᵥ* T 0 ⬝ᵥ (ω - a • ω₀)) ^ 2
    have k o : qf (plus G 1 ω) (r ᵥ* T o) ≤ t * C * qf (plus H 1 ω₀) (r ᵥ* T o) := by
      grw [qf_plus, qf_plus, hG, red_le Cf, dotProduct_smul, smul_eq_mul, mul_pow, ha]; /-> ⊢ t * C * qf H (r ᵥ* T o) + C * (t * (r ᵥ* T o ⬝ᵥ ω₀) ^ 2) ≤ t * C * (qf H (r ᵥ* T o) + 1 * (r ᵥ* T o ⬝ᵥ ω₀) ^ 2) -/ linarith
    grw [dotProduct_smul, smul_eq_mul, mul_pow, ha]
    --> ⊢ … + c₀ * (t * (r ᵥ* T 0 ⬝ᵥ ω₀) ^ 2) ≤ …
    simp only [qf_cost, Fin.sum_univ_four, stepForm, Fin.reduceEq, reduceIte]
    --> ⊢ qf (plus G 0 ω) (r ᵥ* T 0) + qf (plus G 1 ω) (r ᵥ* T 1) + qf (plus G 1 ω) (r ᵥ* T 2) + qf (plus G 1 ω) (r ᵥ* T 3) + f * (r ᵥ* T 0 ⬝ᵥ (ω - a • ω₀)) ^ 2 + c₀ * (t * (r ᵥ* T 0 ⬝ᵥ ω₀) ^ 2) ≤ t * C * (qf (plus H c₀ ω₀) (r ᵥ* T 0) + qf (plus H 1 ω₀) (r ᵥ* T 1) + qf (plus H 1 ω₀) (r ᵥ* T 2) + qf (plus H 1 ω₀) (r ᵥ* T 3))
    rw [qf_plus G _ _ 0, qf_plus H _ _ c₀]
    --> ⊢ qf G (r ᵥ* T 0) + 0 * (r ᵥ* T 0 ⬝ᵥ ω) ^ 2 + qf (plus G 1 ω) (r ᵥ* T 1) + qf (plus G 1 ω) (r ᵥ* T 2) + qf (plus G 1 ω) (r ᵥ* T 3) + f * (r ᵥ* T 0 ⬝ᵥ (ω - a • ω₀)) ^ 2 + c₀ * (t * (r ᵥ* T 0 ⬝ᵥ ω₀) ^ 2) ≤ t * C * (qf H (r ᵥ* T 0) + c₀ * (r ᵥ* T 0 ⬝ᵥ ω₀) ^ 2 + qf (plus H 1 ω₀) (r ᵥ* T 1) + qf (plus H 1 ω₀) (r ᵥ* T 2) + qf (plus H 1 ω₀) (r ᵥ* T 3))
    linear_combination k0 + k 1 + k 2 + k 3 + c₀ * t * (r ᵥ* T 0 ⬝ᵥ ω₀) ^ 2 * C1
  replace d := hG ▸ d.mono rfl (cost_anti φ0) le_rfl
  --> d : CS (r ⬝ᵥ ω - r ᵥ* T 0 ⬝ᵥ ω * μ) (qf (cost T G ω) r - φ * (r ᵥ* T 0 ⬝ᵥ (ω - a • ω₀)) ^ 2) (δ₁ ^ 2)
  rw [dot_mid]
  --> ⊢ 1.00001 * (w' * (√(qf (cost T G ω) r) + δ₁ * |(1 + μ)⁻¹ * (r ⬝ᵥ ω + r ᵥ* T 0 ⬝ᵥ ω)|) ^ 2 + f * (r ⬝ᵥ ω) ^ 2) ≤ t * C * qf H r
  rw [show r ᵥ* T 0 ⬝ᵥ ω = r ᵥ* T 0 ⬝ᵥ (ω - a • ω₀) + r ᵥ* T 0 ⬝ᵥ a • ω₀ by simp] at d ⊢
  --> d : CS (r ⬝ᵥ ω - (r ᵥ* T 0 ⬝ᵥ (ω - a • ω₀) + r ᵥ* T 0 ⬝ᵥ a • ω₀) * μ) … (δ₁ ^ 2)
  --> ⊢ 1.00001 * (w' * (√(qf (cost T G ω) r) + δ₁ * |(1 + μ)⁻¹ * (r ⬝ᵥ ω + (r ᵥ* T 0 ⬝ᵥ (ω - a • ω₀) + r ᵥ* T 0 ⬝ᵥ a • ω₀))|) ^ 2 + f * (r ⬝ᵥ ω) ^ 2) ≤ t * C * qf H r
  generalize qf (cost T G ω) r = c, r ᵥ* T 0 ⬝ᵥ (ω - _) = D, r ᵥ* T 0 ⬝ᵥ a • ω₀ = A at d k ⊢
  --> c D A : ℝ;  d : CS (r ⬝ᵥ ω - (D + A) * μ) (c - φ * D ^ 2) (δ₁ ^ 2)
  --> k : c + f * D ^ 2 + c₀ * A ^ 2 ≤ t * C * ∑ o, qf (stepForm c₀ H ω₀ o) (r ᵥ* T o)
  --> ⊢ 1.00001 * (w' * (√c + δ₁ * |(1 + μ)⁻¹ * (r ⬝ᵥ ω + (D + A))|) ^ 2 + f * (r ⬝ᵥ ω) ^ 2) ≤ t * C * qf H r
  have c0 := le_trans (by positivity) (sub_nonneg.1 d.1) (a := 0)
  --> c0 : 0 ≤ c
  have key y m (d : CS (y - (D + A) * m) (c - φ * D ^ 2) (δ₁ ^ 2)) (m1 : m ^ 2 ≤ 1.00003) :
      (f + w' * (1 + ε⁻¹) * δ₁ ^ 2) * y ^ 2 ≤ spare w w' ε * c + 0.99998 * w * (f * D ^ 2 + c₀ * A ^ 2) := by
    have k x := (cs_mul x m).mono rfl le_rfl m1
    --> k : ∀ (x : ℝ), CS (x * m) (x ^ 2) 1.00003
    have := (((d.scale S0).add ((k D).scale (y := spare w w' ε * φ + 0.99998 * w * f) (by positivity))).add
      ((k A).scale (y := 0.99998 * w * c₀) (by positivity))).mono (y := y) (by ring) le_rfl le_rfl
    --> this : CS y (spare w w' ε * (c - φ * D ^ 2) + (spare w w' ε * φ + 0.99998 * w * f) * D ^ 2 + 0.99998 * w * c₀ * A ^ 2) ((spare w w' ε)⁻¹ * δ₁ ^ 2 + (spare w w' ε * φ + 0.99998 * w * f)⁻¹ * 1.00003 + (0.99998 * w * c₀)⁻¹ * 1.00003)
    have _ := this.1
    --> x✝ : 0 ≤ spare w w' ε * (c - φ * D ^ 2) + (spare w w' ε * φ + 0.99998 * w * f) * D ^ 2 + 0.99998 * w * c₀ * A ^ 2
    grw [this.3, mul_left_comm, gain]; /-> ⊢ (spare w w' ε * (c - φ * D ^ 2) + (spare w w' ε * φ + 0.99998 * w * f) * D ^ 2 + 0.99998 * w * c₀ * A ^ 2) * 1 ≤ … -/ linarith only
  have μ0 := mu_pos μ1
  --> μ0 : 0 < μ
  have y1 := key _ _ d (by grw [sub_le_iff_le_add.1 (abs_le.1 μ1).2]; /-> ⊢ (1e-5 + 1) ^ 2 ≤ 1.00003 -/ norm_num)
  --> y1 : (f + w' * (1 + ε⁻¹) * δ₁ ^ 2) * (r ⬝ᵥ ω) ^ 2 ≤ spare w w' ε * c + 0.99998 * w * (f * D ^ 2 + c₀ * A ^ 2)
  have y2 := key ((1 + μ)⁻¹ * (r ⬝ᵥ ω + (D + A))) 1 ⟨d.1, d.2, d.3.trans' <|
    (div_le_self (b := (1 + μ) ^ 2) (sq_nonneg _) (one_le_pow₀ (by linarith only [μ0]))).trans_eq' (by field)⟩ (by norm_num)
  --> y2 : (f + w' * (1 + ε⁻¹) * δ₁ ^ 2) * ((1 + μ)⁻¹ * (r ⬝ᵥ ω + (D + A))) ^ 2 ≤ spare w w' ε * c + 0.99998 * w * (f * D ^ 2 + c₀ * A ^ 2)
  grw [peter (a := 1 + ε) (b := 1 + ε⁻¹) (by simpa using (cs_mul 1 1).scale ε0), Real.sq_sqrt c0, mul_pow, sq_abs, ← h.step_le e]
  --> ⊢ 1.00001 * (w' * ((1 + ε) * c + (1 + ε⁻¹) * (δ₁ ^ 2 * ((1 + μ)⁻¹ * (r ⬝ᵥ ω + (D + A))) ^ 2)) + f * (r ⬝ᵥ ω) ^ 2) ≤ t * C * (w * ∑ o, qf (stepForm c₀ H ω₀ o) (r ᵥ* T o))
  linear_combination w * k + 1.00001 * le_of_mul_le_mul_left (a := f + w' * (1 + ε⁻¹) * δ₁ ^ 2)
    (b := f * (r ⬝ᵥ ω) ^ 2 + w' * (1 + ε⁻¹) * δ₁ ^ 2 * ((1 + μ)⁻¹ * (r ⬝ᵥ ω + (D + A))) ^ 2)
    (c := 0.99998 * w * (c + f * D ^ 2 + c₀ * A ^ 2) - w' * (1 + ε) * c)
    (by rw [spare] at y1 y2; linear_combination f * y1 + w' * (1 + ε⁻¹) * δ₁ ^ 2 * y2) (by positivity) +
    1.00002e-5 * (c + f * D ^ 2 + c₀ * A ^ 2) * w0.le

theorem red_leak {c c' : ℝ} (hG : G = red H C f (ω - ω₀)) (o : v ⬝ᵥ ω = 1)
    (hc : CS c (c' - c) (f - c)) (hc' : c' ≤ 100 * C) :
    1e9 * (qf G (v ᵥ* T 0) + (v ᵥ* T 0 ⬝ᵥ ω - μ₁) ^ 2) + qf (plus G c ω) (v ᵥ* T 1) +
      qf (plus G c ω) (v ᵥ* T 2) + qf (plus G c ω) (v ᵥ* T 3) ≤ C * δ := by
  have C0 : 0 ≤ C := by linarith [u.Cf.1]
  have k0 := hG ▸ red_le u.Cf H C ω ω₀ (v ᵥ* T 0 - μ₁ • v)
  --> k0 : qf G (v ᵥ* T 0 - μ₁ • v) + 1 * ((v ᵥ* T 0 - μ₁ • v) ⬝ᵥ ω) ^ 2 ≤ C * qf H (v ᵥ* T 0 - μ₁ • v) + C * ((v ᵥ* T 0 - μ₁ • v) ⬝ᵥ ω₀) ^ 2
  have s := h.red_shift (C := C) (f := f) (ω := ω - ω₀) (by simp [o, h.one]) (v ᵥ* T 0 - μ₁ • v) μ₁
  --> s : qf (red H C f (ω - ω₀)) (v ᵥ* T 0 - μ₁ • v + μ₁ • v) = qf (red H C f (ω - ω₀)) (v ᵥ* T 0 - μ₁ • v)
  rw [← hG, sub_add_cancel] at s
  --> s : qf G (v ᵥ* T 0) = qf G (v ᵥ* T 0 - μ₁ • v)
  rw [← s, sub_dotProduct _ _ ω, smul_dotProduct, o, smul_eq_mul] at k0
  --> k0 : qf G (v ᵥ* T 0) + 1 * (v ᵥ* T 0 ⬝ᵥ ω - μ₁ * 1) ^ 2 ≤ …
  have k o := add_le_add (hG ▸ red_le hc H C ω ω₀ (v ᵥ* T o))
    (mul_le_mul_of_nonneg_right hc' (sq_nonneg (v ᵥ* T o ⬝ᵥ ω₀)))
  --> k : ∀ (o : X), qf G (v ᵥ* T o) + c * (v ᵥ* T o ⬝ᵥ ω) ^ 2 + c' * (v ᵥ* T o ⬝ᵥ ω₀) ^ 2 ≤ C * qf H (v ᵥ* T o) + c' * (v ᵥ* T o ⬝ᵥ ω₀) ^ 2 + 100 * C * (v ᵥ* T o ⬝ᵥ ω₀) ^ 2
  grw [← h.leak]
  --> ⊢ … ≤ C * leakage T v ω₀ H μ₁
  simp only [leakage, Fin.sum_univ_four, exitForm, Fin.reduceEq, reduceIte, smul_qf, qf_plus, sub_zero]
  --> ⊢ … + (qf G (v ᵥ* T 1) + c * (v ᵥ* T 1 ⬝ᵥ ω) ^ 2) + (qf G (v ᵥ* T 2) + c * (v ᵥ* T 2 ⬝ᵥ ω) ^ 2) + (qf G (v ᵥ* T 3) + c * (v ᵥ* T 3 ⬝ᵥ ω) ^ 2) ≤ C * (1e9 * (qf H (v ᵥ* T 0 - μ₁ • v) + 1 * ((v ᵥ* T 0 - μ₁ • v) ⬝ᵥ ω₀) ^ 2) + (qf H (v ᵥ* T 1) + 100 * (v ᵥ* T 1 ⬝ᵥ ω₀) ^ 2) + (qf H (v ᵥ* T 2) + 100 * (v ᵥ* T 2 ⬝ᵥ ω₀) ^ 2) + (qf H (v ᵥ* T 3) + 100 * (v ᵥ* T 3 ⬝ᵥ ω₀) ^ 2))
  linear_combination 1e9 * k0 + k 1 + k 2 + k 3

theorem cost_vac (hG : G = red H C f (ω - ω₀)) (o : v ⬝ᵥ ω = 1) (p : ∀ r, 0 ≤ qf G r) :
    qf (cost T G ω) v + 1e9 * (v ᵥ* T 0 ⬝ᵥ ω - μ₁) ^ 2 ≤ δ₁ ^ 2 := by
  grw [← u.leak, ← h.red_leak u hG o u.Cf (by linarith [u.Cf.1])]
  --> ⊢ … ≤ 1e9 * (qf G (v ᵥ* T 0) + (v ᵥ* T 0 ⬝ᵥ ω - μ₁) ^ 2) + qf (plus G 1 ω) (v ᵥ* T 1) + qf (plus G 1 ω) (v ᵥ* T 2) + qf (plus G 1 ω) (v ᵥ* T 3)
  simp only [qf_cost, Fin.sum_univ_four, Fin.reduceEq, reduceIte, qf_plus]
  --> ⊢ qf G (v ᵥ* T 0) + 0 * (v ᵥ* T 0 ⬝ᵥ ω) ^ 2 + (qf G (v ᵥ* T 1) + 1 * (v ᵥ* T 1 ⬝ᵥ ω) ^ 2) + (qf G (v ᵥ* T 2) + 1 * (v ᵥ* T 2 ⬝ᵥ ω) ^ 2) + (qf G (v ᵥ* T 3) + 1 * (v ᵥ* T 3 ⬝ᵥ ω) ^ 2) + 1e9 * (v ᵥ* T 0 ⬝ᵥ ω - μ₁) ^ 2 ≤ … + (qf G (v ᵥ* T 1) + 1 * (v ᵥ* T 1 ⬝ᵥ ω) ^ 2) + (qf G (v ᵥ* T 2) + 1 * (v ᵥ* T 2 ⬝ᵥ ω) ^ 2) + (qf G (v ᵥ* T 3) + 1 * (v ᵥ* T 3 ⬝ᵥ ω) ^ 2)
  linarith [p (v ᵥ* T 0)]

theorem exact (hG : G = red H C f (ω - ω₀)) (o : v ⬝ᵥ ω = 1) (mu : v ᵥ* T 0 ⬝ᵥ ω = μ)
    (p : ∀ r, 0 ≤ qf G r)
    (d' : ∀ r, CS (r ⬝ᵥ ω - r ᵥ* T 0 ⬝ᵥ ω * μ) (qf (cost T (red H C (f + f'.φ) (ω - ω₀)) ω) r) (δ₁ ^ 2)) :
    Exact T v ω G w' μ δ₁ := by
  have φ0 := u.gain.φ0
  --> φ0 : 0 ≤ f'.φ
  have d r := hG ▸ (d' r).mono rfl ((cost_anti φ0).trans (sub_le_self _ (by positivity))) le_rfl
  --> d : ∀ (r : E → ℝ), CS (r ⬝ᵥ ω - r ᵥ* T 0 ⬝ᵥ ω * μ) (qf (cost T G ω) r) (δ₁ ^ 2)
  have c := mu ▸ h.cost_vac u hG o p
  --> c : qf (cost T G ω) v + 1e9 * (μ - μ₁) ^ 2 ≤ δ₁ ^ 2
  have l : qf (cost T G ω) v ≤ δ₁ ^ 2 := by linarith [sq_nonneg (μ - μ₁)]
  have μ1 : |μ - μ₁| ≤ 1e-6 := abs_le_of_sq_le_sq (by linarith [(d v).1, u.δ1]) (by norm_num)
  replace μ1 : |μ - 1| ≤ 1e-5 := by linarith [abs_sub_le μ μ₁ 1, u.μ1]
  have s := hG ▸ h.red_shift (C := C) (f := f) (ω := ω - ω₀) (by simp [o, h.one])
  --> s : ∀ (r : E → ℝ) (t : ℝ), qf G (r + t • v) = qf G r
  refine ⟨u.w1, u.δ1, μ1, o, mu, .of_dotProduct_mulVec_nonneg ?_ p, s, l, d, fun r e => ?_⟩
  --> ⊢ G.IsHermitian
  · simp [hG, red, plus, IsHermitian, show Hᵀ = H from h.psd.1]
  --> r : E → ℝ;  e : r ⬝ᵥ mid T ω μ = 0  ⊢ w' * qf (cost T G ω) r ≤ qf G r
  obtain ⟨r, t, e0, rfl⟩ := h.split r
  --> t : ℝ;  e0 : r ⬝ᵥ ω₀ = 0;  e : (r + t • v) ⬝ᵥ mid T ω μ = 0
  --> ⊢ w' * qf (cost T G ω) (r + t • v) ≤ qf G (r + t • v)
  rw [add_dotProduct, smul_dotProduct, dot_mid (r := v), o, mu,
    inv_mul_cancel₀ (by linarith [mu_pos μ1]), smul_eq_mul, mul_one, add_eq_zero_iff_eq_neg] at e
  --> e : r ⬝ᵥ mid T ω μ = -t
  have k := h.one_step u (a := 1) (t := 1) (G := G) (ω := ω) u.gain u.Cf (by simp) (by simpa) μ1 e0 (by simpa using d' r)
  --> k : 1.00001 * (w' * (√(qf (cost T G ω) r) + δ₁ * |r ⬝ᵥ mid T ω μ|) ^ 2 + f * (r ⬝ᵥ ω) ^ 2) ≤ 1 * C * qf H r
  have w1 := u.w1
  --> w1 : 1 ≤ w'
  rw [e, abs_neg] at k
  --> k : 1.00001 * (w' * (√(qf (cost T G ω) r) + δ₁ * |t|) ^ 2 + f * (r ⬝ᵥ ω) ^ 2) ≤ 1 * C * qf H r
  grw [qf_tri r v t fun r => (d r).1, l, Real.sqrt_sq u.δ0, s]
  --> ⊢ w' * (√(qf (cost T G ω) r) + δ₁ * |t|) ^ 2 ≤ qf G r
  conv_rhs => rw [hG, qf_red, dotProduct_sub, e0]
  --> ⊢ w' * (√(qf (cost T G ω) r) + δ₁ * |t|) ^ 2 ≤ C * qf H r - f * (r ⬝ᵥ ω - 0) ^ 2
  linarith [mul_nonneg (by linarith [u.Cf.1] : 0 ≤ C) (psd_qf h.psd r)]

theorem exists_exact {θ δ' τ k n} (g : Gap w c₀ μ₁ δ θ δ' τ k n)
    (hC : n * θ ^ 2 + (1 + f + f'.φ) * (n * k) ^ 2 ≤ C) (hZ : ∃ Z ≠ 0, chan T T Z = Z) :
    ∃ Z ω μ, Exact T v ω (red H C f (ω - ω₀)) w' μ δ₁ ∧
      Pair T T Z ω ω (red H C f (ω - ω₀)) (red H C f (ω - ω₀)) ∧
      (∀ r, qf (plus (red H C f (ω - ω₀)) 1 ω) r ≤ 0 → r = 0) ∧
      ∀ Z', chan T T Z' = Z' → ∃ c : ℝ, c • Z = Z' := by
  have sm (c : ℝ) Z : bf (c • Z) v v = c * bf Z v v := smul_qf ..
  obtain ⟨Z, fix, o⟩ : ∃ Z, chan T T Z = Z ∧ bf Z v v = 1 := by
    obtain ⟨Z, z, fix⟩ := hZ
    --> Z : Matrix E E ℝ;  z : Z ≠ 0;  fix : (chan T T) Z = Z
    refine ⟨(bf Z v v)⁻¹ • Z, by simp [fix], ?_⟩
    --> ⊢ bf ((bf Z v v)⁻¹ • Z) v v = 1
    rw [sm, inv_mul_cancel₀ fun e => z (h.unique g fix (map_zero _) (by rw [e]; /-> e : bf Z v v = 0  ⊢ 0 = bf 0 v v -/ simp [bf]))]
  have sy r : bf Z v r = bf Z r v := by
    rw [← bf_transpose, h.unique g (fix_transpose fix) fix (bf_transpose ..)]
  have n0 := g.n0
  --> n0 : 0 < n
  have f0 : 0 ≤ f := by linarith [u.Cf.2]
  have b := h.bounded g fix n0 (by simp [o, n0.ne'])
  --> b : ∀ (r r' : E → ℝ), CS (bf Z r r') (n * qf (plus H 1 ω₀) r) (n * qf (plus H 1 ω₀) r')
  have φ0 := u.gain.φ0
  --> φ0 : 0 ≤ f'.φ
  have s f := h.red_shift (C := C) (f := f) (ω := Z *ᵥ v - ω₀) (by rw [dotProduct_sub, h.one, ← bf, o, sub_self])
  --> s : ∀ (f : ℝ) (r : E → ℝ) (t : ℝ), qf (red H C f (Z *ᵥ v - ω₀)) (r + t • v) = qf (red H C f (Z *ᵥ v - ω₀)) r
  have lo r (e : r ⬝ᵥ ω₀ = 0) : n * (θ ^ 2 * qf H r) + bf Z r v ^ 2 ≤ qf (red H C (f + f'.φ) (Z *ᵥ v - ω₀)) r := by
    have := psd_qf h.psd r
    --> this : 0 ≤ qf H r
    rw [qf_red, dotProduct_sub, e, ← bf]
    --> ⊢ n * (θ ^ 2 * qf H r) + bf Z r v ^ 2 ≤ C * qf H r - (f + f'.φ) * (bf Z r v - 0) ^ 2
    linear_combination (1 + f + f'.φ) * h.mixed g fix n0 b r e + qf H r * hC
  have p : Pair T T Z (Z *ᵥ v) (Z *ᵥ v) (red H C (f + f'.φ) (Z *ᵥ v - ω₀)) (red H C f (Z *ᵥ v - ω₀)) := by
    refine ⟨fix, fun r r' => ?_⟩
    --> r r' : E → ℝ
    --> ⊢ CS (bf Z r r' - r ⬝ᵥ Z *ᵥ v * r' ⬝ᵥ Z *ᵥ v) (qf (red H C (f + f'.φ) (Z *ᵥ v - ω₀)) r) (qf (red H C f (Z *ᵥ v - ω₀)) r')
    obtain ⟨r, a, e, rfl⟩ := h.split r
    --> a : ℝ;  e : r ⬝ᵥ ω₀ = 0
    --> ⊢ CS (bf Z (r + a • v) r' - (r + a • v) ⬝ᵥ Z *ᵥ v * r' ⬝ᵥ Z *ᵥ v) (qf (red H C (f + f'.φ) (Z *ᵥ v - ω₀)) (r + a • v)) (qf (red H C f (Z *ᵥ v - ω₀)) r')
    obtain ⟨r', a', e', rfl⟩ := h.split r'
    --> a' : ℝ;  e' : r' ⬝ᵥ ω₀ = 0
    --> ⊢ CS (bf Z (r + a • v) (r' + a' • v) - (r + a • v) ⬝ᵥ Z *ᵥ v * (r' + a' • v) ⬝ᵥ Z *ᵥ v) … (qf (red H C f (Z *ᵥ v - ω₀)) (r' + a' • v))
    rw [s, s, ← bf, ← bf]
    --> ⊢ CS (bf Z (r + a • v) (r' + a' • v) - bf Z (r + a • v) v * bf Z (r' + a' • v) v) (qf (red H C (f + f'.φ) (Z *ᵥ v - ω₀)) r) (qf (red H C f (Z *ᵥ v - ω₀)) r')
    refine ((h.inner g fix n0 b e e').add (cs_mul _ _).neg).mono ?_ (lo r e) ((lo r' e').trans (red_anti φ0))
    --> ⊢ bf Z (r + a • v) (r' + a' • v) - … = bf Z r r' + -(bf Z r v * bf Z r' v)
    simp only [bf_add, bf_add', bf_smul, bf_smul', o, sy r']; /-> ⊢ bf Z r r' + a * bf Z r' v + a' * (bf Z r v + a * 1) - (bf Z r v + a * 1) * (bf Z r' v + a' * 1) = bf Z r r' + -(bf Z r v * bf Z r' v) -/ ring
  have nn r := ((p.weaken φ0).le r r).1
  --> nn : ∀ (r : E → ℝ), 0 ≤ qf (red H C f (Z *ᵥ v - ω₀)) r
  have x := h.exact u rfl o rfl nn fun r => (p.next r v).mono rfl le_rfl
    ((le_add_of_nonneg_right (by positivity)).trans (h.cost_vac u rfl o nn))
  --> x : Exact T v (Z *ᵥ v) (red H C f (Z *ᵥ v - ω₀)) w' (v ᵥ* T 0 ⬝ᵥ Z *ᵥ v) δ₁
  refine ⟨Z, _, _, x, p.weaken φ0, fun r z => ?_,
    fun Z' e => ⟨bf Z' v v, h.unique g (by simp [fix]) e (by simp [sm, o])⟩⟩
  --> r : E → ℝ;  z : qf (plus (red H C f (Z *ᵥ v - ω₀)) 1 (Z *ᵥ v)) r ≤ 0  ⊢ r = 0
  obtain ⟨r, a, e, rfl⟩ := h.split r
  --> a : ℝ;  e : r ⬝ᵥ ω₀ = 0;  z : qf (plus (red H C f (Z *ᵥ v - ω₀)) 1 (Z *ᵥ v)) (r + a • v) ≤ 0
  --> ⊢ r + a • v = 0
  rw [qf_plus, s] at z
  --> z : qf (red H C f (Z *ᵥ v - ω₀)) r + 1 * ((r + a • v) ⬝ᵥ Z *ᵥ v) ^ 2 ≤ 0
  obtain rfl : r = 0 := h.definite u.w0.le u.c1 e <| nonpos_of_mul_nonpos_right (a := n * θ ^ 2)
    (by linarith [(lo r e).trans (red_anti φ0), sq_nonneg (bf Z r v), sq_nonneg ((r + a • v) ⬝ᵥ Z *ᵥ v)]) (by positivity [g.θ0])
  --> ⊢ 0 + a • v = 0
  simp [show a = 0 by simpa [qf_zero, x.one] using z]

variable (x : Exact L v' ω' G' w₂ μ δ₁) (df : ∀ r, qf (plus G' 1 ω') r ≤ 0 → r = 0) (hθ : 1 ≤ f'.θ * w₂)
include x df hθ

theorem pair (fix : chan T L Z = Z) (hv : ∀ r, bf Z v r = a * r ⬝ᵥ ω') (t0 : 0 < t) (ha : a ^ 2 ≤ t) :
    Pair T L Z (Z *ᵥ v') ω' (red H (t * C) (f + f'.φ) (Z *ᵥ v' - a • ω₀)) G' := by
  have Cf := u.Cf.mono (b' := f + f'.φ - 1) rfl le_rfl (by linarith [u.gain.φ0])
  --> Cf : CS 1 (C - 1) (f + f'.φ - 1)
  have g := u.pair
  --> g : Gain w f'.θ c₀ δ₁ (f + f'.φ) 0 3e-3
  generalize f + f'.φ = f at *
  --> u : Tune w w' c₀ μ₁ δ δ₁ C f✝ f';  Cf : CS 1 (C - 1) (f - 1);  g : Gain w f'.θ c₀ δ₁ f 0 3e-3
  --> ⊢ Pair T L Z (Z *ᵥ v') ω' (red H (t * C) f (Z *ᵥ v' - a • ω₀)) G'
  have C1 : 1 ≤ C := by linarith [Cf.1]
  have f0 : 0 ≤ f := by linarith [Cf.2]
  have wlog (m) (hm : v' ⬝ᵥ m = 1) t (k : ∀ r r', r ⬝ᵥ ω₀ = 0 → r' ⬝ᵥ m = 0 →
      CS (bf Z r r' - bf Z r v' * r' ⬝ᵥ ω') (t * C * qf H r - f * bf Z r v' ^ 2) (qf G' r')) :
      Pair T L Z (Z *ᵥ v') ω' (red H (t * C) f (Z *ᵥ v' - a • ω₀)) G' := by
    refine ⟨fix, fun r r' => ?_⟩
    --> r : E → ℝ;  r' : F → ℝ
    --> ⊢ CS (bf Z r r' - r ⬝ᵥ Z *ᵥ v' * r' ⬝ᵥ ω') (qf (red H (t * C) f (Z *ᵥ v' - a • ω₀)) r) (qf G' r')
    obtain ⟨r, b, e, rfl⟩ := h.split r
    --> b : ℝ;  e : r ⬝ᵥ ω₀ = 0
    --> ⊢ CS (bf Z (r + b • v) r' - (r + b • v) ⬝ᵥ Z *ᵥ v' * r' ⬝ᵥ ω') (qf … (r + b • v)) (qf G' r')
    rw [h.red_shift (by rw [dotProduct_sub, ← bf, hv]; simp [x.one, h.one]), ← bf]
    --> ⊢ CS (bf Z (r + b • v) r' - bf Z (r + b • v) v' * r' ⬝ᵥ ω') (qf … r) (qf G' r')
    refine (k r (r' + (-(r' ⬝ᵥ m)) • v') e (by simp [hm])).mono ?_ (by simp [qf_red, e, bf]) (x.shift ..).le
    --> ⊢ bf Z (r + b • v) r' - bf Z (r + b • v) v' * r' ⬝ᵥ ω' = bf Z r (r' + -(r' ⬝ᵥ m) • v') - bf Z r v' * (r' + -(r' ⬝ᵥ m) • v') ⬝ᵥ ω'
    simp only [bf_add, bf_add', bf_smul, bf_smul', hv, add_dotProduct, smul_dotProduct, x.one, smul_eq_mul]
    --> ⊢ bf Z r r' + b * (a * r' ⬝ᵥ ω') - (bf Z r v' + b * (a * 1)) * r' ⬝ᵥ ω' = bf Z r r' + -(r' ⬝ᵥ m) * bf Z r v' - bf Z r v' * (r' ⬝ᵥ ω' + -(r' ⬝ᵥ m) * 1)
    ring
  refine boot (P := fun t => Pair _ _ _ _ _ (red H (t * C) f _) _) t0 ?_ fun s hs ih => ?_
  --> ⊢ ∃ T_1, ∀ t ≥ T_1, Pair T L Z (Z *ᵥ v') ω' (red H (t * C) f (Z *ᵥ v' - a • ω₀)) G'
  · obtain ⟨c, c0, hc⟩ := h.dom u.w0.le u.c1
    --> c : ℝ;  c0 : c ≥ 0;  hc : ∀ (r : E → ℝ), nsq r ≤ c * qf (plus H 1 ω₀) r
    obtain ⟨c', c0', hc'⟩ := exists_dom (psd_plus _ _ x.psd zero_le_one) df
    --> c' : ℝ;  c0' : c' ≥ 0;  hc' : ∀ (r : F → ℝ), nsq r ≤ c' * qf (plus G' 1 ω') r
    have z0 := frob_nonneg Z
    --> z0 : 0 ≤ frob Z
    have n0 := nsq_nonneg (Z *ᵥ v')
    --> n0 : 0 ≤ nsq (Z *ᵥ v')
    refine ⟨c * (frob Z * c' + f * nsq (Z *ᵥ v')), fun s hs => wlog _ x.one s fun r r' e e' => ?_⟩
    --> s : ℝ;  hs : s ≥ c * (frob Z * c' + f * nsq (Z *ᵥ v'));  r : E → ℝ;  r' : F → ℝ;  e : r ⬝ᵥ ω₀ = 0
    --> e' : r' ⬝ᵥ ω' = 0
    --> ⊢ CS (bf Z r r' - bf Z r v' * r' ⬝ᵥ ω') (s * C * qf H r - f * bf Z r v' ^ 2) (qf G' r')
    replace hc : nsq r ≤ c * qf H r := by simpa [qf_plus, e] using hc r
    replace hc' : nsq r' ≤ c' * qf G' r' := by simpa [qf_plus, e'] using hc' r'
    have p := psd_qf h.psd r
    --> p : 0 ≤ qf H r
    have n := nsq_nonneg r
    --> n : 0 ≤ nsq r
    refine CS.mono (x := bf Z r r') (a := nsq r * frob Z * c') ⟨by positivity, psd_qf x.psd r', ?_⟩
      (by simp [e']) ?_ le_rfl
    --> ⊢ bf Z r r' ^ 2 ≤ nsq r * frob Z * c' * qf G' r'
    · grw [bf_sq_le, hc']; /-> ⊢ nsq r * (frob Z * (c' * qf G' r')) ≤ nsq r * frob Z * c' * qf G' r' -/ linarith
    --> ⊢ nsq r * frob Z * c' ≤ s * C * qf H r - f * bf Z r v' ^ 2
    · grw [hs, ← C1, bf, (cs_dot _ _).3, hc]; /-> ⊢ c * qf H r * frob Z * c' ≤ c * (frob Z * c' + f * nsq (Z *ᵥ v')) * 1 * qf H r - f * (c * qf H r * nsq (Z *ᵥ v')) -/ linarith
  --> s : ℝ;  hs : s ≥ t;  ih : Pair T L Z (Z *ᵥ v') ω' (red H (1.00001 * s * C) f (Z *ᵥ v' - a • ω₀)) G'
  --> ⊢ Pair T L Z (Z *ᵥ v') ω' (red H (s * C) f (Z *ᵥ v' - a • ω₀)) G'
  refine wlog _ x.mid_one s fun r r' e e' => ?_
  --> r : E → ℝ;  r' : F → ℝ;  e : r ⬝ᵥ ω₀ = 0;  e' : r' ⬝ᵥ mid L ω' μ = 0
  --> ⊢ CS (bf Z r r' - bf Z r v' * r' ⬝ᵥ ω') (s * C * qf H r - f * bf Z r v' ^ 2) (qf G' r')
  have d := (ih.next r v').mono rfl le_rfl x.leak
  --> d : CS (bf Z r v' - r ᵥ* T 0 ⬝ᵥ Z *ᵥ v' * v' ᵥ* L 0 ⬝ᵥ ω') (qf (cost T (red H (1.00001 * s * C) f (Z *ᵥ v' - a • ω₀)) (Z *ᵥ v')) r) (δ₁ ^ 2)
  rw [x.mu] at d
  --> d : CS (bf Z r v' - r ᵥ* T 0 ⬝ᵥ Z *ᵥ v' * μ) … (δ₁ ^ 2)
  have k := h.one_step u g Cf (a := a) (t := 1.00001 * s) (ω := Z *ᵥ v') (by linarith) rfl x.μ1 e (by rwa [add_zero])
  --> k : 1.00001 * (f'.θ * (√(qf (cost T (red H (1.00001 * s * C) f (Z *ᵥ v' - a • ω₀)) (Z *ᵥ v')) r) + δ₁ * |r ⬝ᵥ mid T (Z *ᵥ v') μ|) ^ 2 + f * (r ⬝ᵥ Z *ᵥ v') ^ 2) ≤ 1.00001 * s * C * qf H r
  have θ0 := g.w0
  --> θ0 : 0 < f'.θ
  refine ((CS.of_abs (sq_nonneg (√(qf (cost T (red H (1.00001 * s * C) f (Z *ᵥ v' - a • ω₀)) (Z *ᵥ v')) r) +
    δ₁ * |r ⬝ᵥ mid T (Z *ᵥ v') μ|)) (x.drift r').1 ?_).scale θ0).mono
    (x := bf Z r r' - r ᵥ* T 0 ⬝ᵥ Z *ᵥ v' * r' ᵥ* L 0 ⬝ᵥ ω' - r ⬝ᵥ mid T (Z *ᵥ v') μ * ((1 + μ) * r' ⬝ᵥ ω'))
    ?_ (by rw [bf]; linarith only [k]) (by
      --> ⊢ f'.θ⁻¹ * qf (cost L G' ω') r' ≤ qf G' r'
      grw [inv_mul_le_iff₀ θ0, ← x.step r' e', ← mul_assoc]; /-> ⊢ qf (cost L G' ω') r' ≤ f'.θ * w₂ * qf (cost L G' ω') r' -/ exact le_mul_of_one_le_left (x.drift r').1 hθ)
  --> ⊢ |bf Z r r' - r ᵥ* T 0 ⬝ᵥ Z *ᵥ v' * r' ᵥ* L 0 ⬝ᵥ ω' - r ⬝ᵥ mid T (Z *ᵥ v') μ * ((1 + μ) * r' ⬝ᵥ ω')| ≤ √((√(qf (cost T (red H (1.00001 * s * C) f (Z *ᵥ v' - a • ω₀)) (Z *ᵥ v')) r) + δ₁ * |r ⬝ᵥ mid T (Z *ᵥ v') μ|) ^ 2) * √(qf (cost L G' ω') r')
  · have δ0 := u.δ0
    --> δ0 : 0 ≤ δ₁
    grw [abs_sub, abs_mul, ((x.drift r').mono (y := (1 + μ) * r' ⬝ᵥ ω') (by rw [x.flip e']; ring) le_rfl le_rfl).abs,
      (ih.next r r').abs, Real.sqrt_sq δ0,
      Real.sqrt_sq (by positivity)]
    --> ⊢ … * √(qf (cost L G' ω') r') + |r ⬝ᵥ mid T (Z *ᵥ v') μ| * (√(qf (cost L G' ω') r') * δ₁) ≤ (√(qf (cost T (red H (1.00001 * s * C) f (Z *ᵥ v' - a • ω₀)) (Z *ᵥ v')) r) + δ₁ * |r ⬝ᵥ mid T (Z *ᵥ v') μ|) * √(qf (cost L G' ω') r')
    linarith
  --> ⊢ bf Z r r' - bf Z r v' * r' ⬝ᵥ ω' = bf Z r r' - r ᵥ* T 0 ⬝ᵥ Z *ᵥ v' * r' ᵥ* L 0 ⬝ᵥ ω' - r ⬝ᵥ mid T (Z *ᵥ v') μ * ((1 + μ) * r' ⬝ᵥ ω')
  · have := mu_pos x.μ1
    --> this : 0 < μ
    rw [x.flip e', dot_mid, bf, bf]; field_simp; /-> ⊢ r ⬝ᵥ Z *ᵥ r' - r ⬝ᵥ Z *ᵥ v' * r' ⬝ᵥ ω' = r ⬝ᵥ Z *ᵥ r' - -(r' ⬝ᵥ ω' * r ᵥ* T 0 ⬝ᵥ Z *ᵥ v') - r' ⬝ᵥ ω' * (r ⬝ᵥ Z *ᵥ v' + r ᵥ* T 0 ⬝ᵥ Z *ᵥ v') -/ ring

variable [DecidableEq F] {j : Matrix F E ℝ} {ω₀' : F → ℝ} (ext : Extends L ω₀' j T ω₀) (hv : v = v' ᵥ* j)
  (p : Pair L L Z' ω' ω' G' G')
include ext hv p

theorem exists_lift (un : ∀ Z, chan L L Z = Z → ∃ c : ℝ, c • Z' = Z) :
    ∃ Z : Matrix E F ℝ, chan T L Z = Z ∧ j * Z = Z' := by
  obtain ⟨j', hj⟩ := ext.inj
  --> j' : Matrix E F ℝ;  hj : j * j' = 1
  have c (Z : Matrix E F ℝ) : j * chan T L Z = chan L L (j * Z) := by
    simp [chan, Matrix.mul_sum, ← Matrix.mul_assoc, ext.comm]
  have l := p.left x.vac x.one
  --> l : ∀ (r : F → ℝ), bf Z' v' r = r ⬝ᵥ ω'
  obtain ⟨Z, z, fix⟩ := lift_eig (chan T L) (chan L L) (mulLeftLinearMap F ℝ j)
    (fun (Z : Matrix F F ℝ) => ⟨j' * Z, by simp [← Matrix.mul_assoc, hj]⟩) c (t := 1) (y := Z')
    (by simp [p.fix]) (by rintro rfl; /-> p : Pair L L 0 ω' ω' G' G';  un : ∀ (Z : Matrix F F ℝ), (chan L L) Z = Z → ∃ c, c • 0 = Z;  l : ∀ (r : F → ℝ), bf 0 v' r = r ⬝ᵥ ω'  ⊢ False -/ simpa [bf, x.one] using l v')
  --> Z : Matrix E F ℝ;  z : Z ≠ 0;  fix : (chan T L) Z = 1 • Z
  rw [one_smul] at fix
  --> fix : (chan T L) Z = Z
  obtain ⟨a, ha⟩ := un (j * Z) (by rw [← c, fix])
  --> a : ℝ;  ha : a • Z' = j * Z
  suffices a ≠ 0 from ⟨a⁻¹ • Z, by simp [fix], by simp [← ha, this]⟩
  rintro rfl
  --> ha : 0 • Z' = j * Z  ⊢ False
  suffices ∀ r r', bf Z r r' = 0 from z <| by
    --> this : ∀ (r : E → ℝ) (r' : F → ℝ), bf Z r r' = 0  ⊢ Z = 0
    classical
    ext i j; /-> ext : Extends L ω₀' j✝ T ω₀;  hv : v = v' ᵥ* j✝;  hj : j✝ * j' = 1;  c : ∀ (Z : Matrix E F ℝ), j✝ * (chan T L) Z = (chan L L) (j✝ * Z);  ha : 0 • Z' = j✝ * Z;  i : E;  j : F  ⊢ Z i j = 0 i j -/ simpa [bf] using this (Pi.single i 1) (Pi.single j 1)
  intro r r'
  --> r : E → ℝ;  r' : F → ℝ
  have k t (t0 : 0 < t) := (h.pair u x df hθ (a := 0) fix
    (fun r => by rw [hv, bf, ← dotProduct_mulVec, mulVec_mulVec, ← ha]; simp) t0 (by simpa using t0.le)).le r r'
  --> k : ∀ (t : ℝ), 0 < t → CS (bf Z r r' - r ⬝ᵥ Z *ᵥ v' * r' ⬝ᵥ ω') (qf (red H (t * C) (f + f'.φ) (Z *ᵥ v' - 0 • ω₀)) r) (qf G' r')
  simp only [qf_red, zero_smul, sub_zero] at k
  --> k : ∀ (t : ℝ), 0 < t → CS … (t * C * qf H r - (f + f'.φ) * (r ⬝ᵥ Z *ᵥ v') ^ 2) (qf G' r')
  have k1 := le_at_zero (by fun_prop) fun t t0 => (k t t0).1
  --> k1 : 0 ≤ 0 * C * qf H r - (f + f'.φ) * (r ⬝ᵥ Z *ᵥ v') ^ 2
  have k2 := le_at_zero (by fun_prop) fun t t0 => (k t t0).3
  --> k2 : (bf Z r r' - r ⬝ᵥ Z *ᵥ v' * r' ⬝ᵥ ω') ^ 2 ≤ (0 * C * qf H r - (f + f'.φ) * (r ⬝ᵥ Z *ᵥ v') ^ 2) * qf G' r'
  have : r ⬝ᵥ Z *ᵥ v' = 0 := (sq_nonpos_iff _).1 (by linear_combination k1 + (r ⬝ᵥ Z *ᵥ v') ^ 2 * (u.Cf.2 + u.gain.φ0))
  simpa [this] using k2

theorem lift (fix : chan T L Z = Z) (e : j * Z = Z') :
    Exact T v (Z *ᵥ v') (red H C f (Z *ᵥ v' - ω₀)) w' μ δ₁ ∧
      Pair T L Z (Z *ᵥ v') ω' (red H C f (Z *ᵥ v' - ω₀)) G' ∧ ∀ r, r ᵥ* j ⬝ᵥ Z *ᵥ v' = r ⬝ᵥ ω' := by
  have b r r' : bf Z (r ᵥ* j) r' = bf Z' r r' := by rw [bf, ← dotProduct_mulVec, mulVec_mulVec, e, bf]
  have o r := (b r v').trans (p.right x.vac x.one r)
  --> o : ∀ (r : F → ℝ), bf Z (r ᵥ* j) v' = r ⬝ᵥ ω'
  have q := h.pair u x df hθ (a := 1) fix (by simp [hv, b, p.left x.vac x.one]) one_pos (by simp)
  --> q : Pair T L Z (Z *ᵥ v') ω' (red H (1 * C) (f + f'.φ) (Z *ᵥ v' - 1 • ω₀)) G'
  rw [one_mul, one_smul] at q
  --> q : Pair T L Z (Z *ᵥ v') ω' (red H C (f + f'.φ) (Z *ᵥ v' - ω₀)) G'
  refine ⟨h.exact u rfl (hv ▸ (o _).trans x.one) ?_ (fun r => ((q.weaken u.gain.φ0).le r 0).1)
    fun r => (q.next r v').mono (by rw [x.mu, bf]) le_rfl x.leak, q.weaken u.gain.φ0, o⟩
  --> ⊢ v ᵥ* T 0 ⬝ᵥ Z *ᵥ v' = μ
  rw [hv, vecMul_vecMul, ext.comm, ← vecMul_vecMul, ← bf, o, x.mu]

end Lyap
end
end Kag.Dress
end

section -- Dress.Word
/-! The delay line: words, and the decoder made of two reflections. -/
namespace Kag.Dress
noncomputable section
open Finset Matrix

/-- index `0` is the newest cell -/
abbrev Word (k : ℕ) := Fin k → X

variable {k : ℕ} {o b : X} {s : Word k}

def push (o : X) (s : Word k) : Word (k + 1) := Fin.cons o s
def snoc (s : Word k) (b : X) : Word (k + 1) := Fin.snoc s b

/-- depth of the oldest non-vacuum cell -/
def len : {k : ℕ} → Word k → ℕ
  | 0, _ => 0
  | _ + 1, s => if s = 0 then 0 else len (Fin.tail s) + 1

/-- time until the newest non-vacuum cell leaves -/
def rem : {k : ℕ} → Word k → ℕ
  | 0, _ => 0
  | k + 1, s => if s 0 = 0 then rem (Fin.tail s) else k + 1

def JS (s : Word k) : ℝ := ∏ i, jX (s i)

@[simp] theorem push_head : push o s 0 = o := rfl
@[simp] theorem push_tail : Fin.tail (push o s) = s := rfl
@[simp] theorem push_eq_zero : push o s = 0 ↔ o = 0 ∧ s = 0 := cons_eq_zero_iff
@[simp] theorem push_zero : push 0 (0 : Word k) = 0 := by simp
theorem snoc_push : snoc (push o s) b = push o (snoc s b) := (Fin.cons_snoc_eq_snoc_cons ..).symm
theorem snoc_nil : snoc (0 : Word 0) b = push b 0 := by revert b; /-> ⊢ ∀ {b : X}, snoc 0 b = push b 0 -/ decide

theorem word_ind {P : ∀ k, Word k → Prop} (nil : P 0 0) (cons : ∀ k o s, P k s → P (k + 1) (push o s)) :
    ∀ k s, P k s
  | 0, s => Subsingleton.elim 0 s ▸ nil
  | k + 1, s => Fin.cons_self_tail s ▸ cons _ _ _ (word_ind nil cons k _)

@[simp] theorem snoc_eq_zero : snoc s b = 0 ↔ s = 0 ∧ b = 0 := by
  induction k, s using word_ind <;> simp only [snoc_nil, snoc_push, push_eq_zero, *] <;> tauto

theorem len_push : len (push o s) = if o = 0 ∧ s = 0 then 0 else len s + 1 := by simp [len]
theorem rem_push : rem (push o s) = if o = 0 then rem s else k + 1 := rfl

theorem len_rem (s : Word k) : len s ≤ k ∧ rem s ≤ k ∧ (s = 0 → len s = 0 ∧ rem s = 0) ∧
    (s ≠ 0 → k < len s + rem s) := by
  induction k, s using word_ind with
  --> ⊢ len 0 ≤ 0 ∧ rem 0 ≤ 0 ∧ (0 = 0 → len 0 = 0 ∧ rem 0 = 0) ∧ (0 ≠ 0 → 0 < len 0 + rem 0)
  | nil => simp [len, rem]
  --> o : X;  ih : len s ≤ k ∧ rem s ≤ k ∧ (s = 0 → len s = 0 ∧ rem s = 0) ∧ (s ≠ 0 → k < len s + rem s)
  --> ⊢ len (push o s) ≤ k + 1 ∧ rem (push o s) ≤ k + 1 ∧ (push o s = 0 → len (push o s) = 0 ∧ rem (push o s) = 0) ∧ (push o s ≠ 0 → k + 1 < len (push o s) + rem (push o s))
  | cons k o s ih => simp only [len_push, rem_push, ne_eq, push_eq_zero]; /-> ⊢ (if o = 0 ∧ s = 0 then 0 else len s + 1) ≤ k + 1 ∧ (if o = 0 then rem s else k + 1) ≤ k + 1 ∧ (o = 0 ∧ s = 0 → (if o = 0 ∧ s = 0 then 0 else len s + 1) = 0 ∧ (if o = 0 then rem s else k + 1) = 0) ∧ (¬(o = 0 ∧ s = 0) → k + 1 < (if o = 0 ∧ s = 0 then 0 else len s + 1) + if o = 0 then rem s else k + 1) -/ grind

@[simp] theorem len_zero : len (0 : Word k) = 0 := ((len_rem _).2.2.1 rfl).1
@[simp] theorem rem_zero : rem (0 : Word k) = 0 := ((len_rem _).2.2.1 rfl).2

theorem len_snoc : len (snoc s b) = if b = 0 then len s else k + 1 := by
  induction k, s using word_ind <;> simp only [snoc_nil, snoc_push, len_push, len_zero, snoc_eq_zero] <;> grind

theorem rem_snoc : rem (snoc s b) - 1 = rem s := by
  induction k, s using word_ind <;> simp only [snoc_nil, snoc_push, rem_push, rem_zero] <;> grind

theorem JS_push : JS (push o s) = jX o * JS s := Fin.prod_univ_succ _
theorem JS_snoc : JS (snoc s b) = jX b * JS s := by simp [JS, snoc, Fin.prod_univ_castSucc, mul_comm]
theorem JS_sq (s : Word k) : JS s ^ 2 = 1 := by simp [JS, ← prod_pow, jX_sq]
@[simp] theorem JS_zero : JS (0 : Word k) = 1 := by simp [JS, jX_zero]

theorem sum_push (F : Word (k + 1) → ℝ) : ∑ z, F z = ∑ o, ∑ s, F (push o s) :=
  ((Fin.consEquiv _).sum_comp F).symm.trans (Fintype.sum_prod_type _)

theorem sum_snoc (F : Word (k + 1) → ℝ) : ∑ z, F z = ∑ b, ∑ s, F (snoc s b) :=
  ((Fin.snocEquiv _).sum_comp F).symm.trans (Fintype.sum_prod_type _)

theorem sum_push_off {F : Word (k + 1) → ℝ} (G : X → Word k → ℝ)
    (h : ∀ o s, ¬(o = 0 ∧ s = 0) → F (push o s) = G o s) : ∑ z, F z = ∑ o, ∑ s, G o s + (F 0 - G 0 0) := by
  have this o s : F (push o s) = G o s + if s = 0 then if o = 0 then F 0 - G 0 0 else 0 else 0 := by
    split_ifs <;> simp_all
  simp [sum_push, this, sum_add_distrib]

section
variable {S : Type} [Fintype S] [DecidableEq S] (J n x y : S → ℝ)

def jp : ℝ := ∑ z, J z * (x z * y z)

theorem jp_comm : jp J x y = jp J y x := s1 fun _ => by ring

theorem jp_add_smul (t : ℝ) : jp J (x + t • n) y = jp J x y + t * jp J n y := by
  simp only [jp, mul_sum, ← sum_add_distrib]; /-> ⊢ ∑ z, J z * ((x + t • n) z * y z) = ∑ x_1, (J x_1 * (x x_1 * y x_1) + t * (J x_1 * (n x_1 * y x_1))) -/ exact s1 fun _ => by simp; /-> x✝ : S  ⊢ J x✝ * ((x x✝ + t * n x✝) * y x✝) = J x✝ * (x x✝ * y x✝) + t * (J x✝ * (n x✝ * y x✝)) -/ ring

def mirror : Matrix S S ℝ := 1 + (-2 / jp J n n) • vecMulVec (J * n) n

theorem vecMul_mirror : x ᵥ* mirror J n = x + (-2 / jp J n n * jp J x n) • n := by
  simp [mirror, vecMul_add, vecMul_smul, vecMul_vecMulVec, smul_smul, jp, dotProduct, mul_left_comm (x _)]

theorem mirror_mirror : x ᵥ* mirror J n ᵥ* mirror J n = x := by
  simp only [vecMul_mirror, jp_add_smul]
  --> ⊢ x + (-2 / jp J n n * jp J x n) • n + (-2 / jp J n n * (jp J x n + -2 / jp J n n * jp J x n * jp J n n)) • n = x
  by_cases z : jp J n n = 0
  --> z : jp J n n = 0
  · simp [z]
  --> z : ¬jp J n n = 0
  · match_scalars <;> field

theorem jp_mirror : jp J (x ᵥ* mirror J n) (y ᵥ* mirror J n) = jp J x y := by
  conv_rhs => rw [← mirror_mirror J n y, jp_comm]
  --> ⊢ jp J (x ᵥ* mirror J n) (y ᵥ* mirror J n) = jp J (y ᵥ* mirror J n ᵥ* mirror J n) x
  generalize y ᵥ* mirror J n = y
  --> ⊢ jp J (x ᵥ* mirror J n) y = jp J (y ᵥ* mirror J n) x
  simp only [vecMul_mirror, jp_add_smul, jp_comm J y, jp_comm J n x]; /-> ⊢ jp J x y + -2 / jp J n n * jp J x n * jp J n y = jp J x y + -2 / jp J n n * jp J n y * jp J x n -/ ring

theorem mirror_single (e : S) (h : J e = 1) (z) :
    (x ᵥ* mirror J (Pi.single e 1)) z = if z = e then -x z else x z := by
  by_cases q : z = e <;> simp [vecMul_mirror, jp, Pi.single_apply, h, q]; /-> q : z = e  ⊢ x e + -(2 * x e) = -x e -/ ring

/-- a decoder acting on cell ⊗ memory -/
def dc (D : X → X → Matrix S S ℝ) (x : X → S → ℝ) (o : X) (t : S) : ℝ := ∑ i, ∑ s, D i o s t * x i s

def Orth (D : X → X → Matrix S S ℝ) : Prop :=
  ∀ x y, ∑ o, jX o * jp J (dc D x o) (dc D y o) = ∑ o, jX o * jp J (x o) (y o)
end

variable (n : Word (k + 1) → ℝ)

def rot : Matrix (Word (k + 1)) (Word (k + 1)) ℝ := mirror JS (Pi.single 0 1) * mirror JS n

def line (i o : X) : Matrix (Word k) (Word k) ℝ := of fun s t => rot n (snoc s i) (push o t)

def join (x : X → Word k → ℝ) (z : Word (k + 1)) : ℝ := x (z (Fin.last k)) (Fin.init z)

theorem join_snoc (x) : join x (snoc s b) = x b s := by simp [join, snoc]

theorem dc_line (x) : dc (line n) x o s = (join x ᵥ* rot n) (push o s) := by
  simp only [vecMul, dotProduct, sum_snoc, join_snoc, mul_comm (x _ _)]; /-> ⊢ dc (line n) x o s = ∑ x_1, ∑ x_2, rot n (snoc x_2 x_1) (push o s) * x x_1 x_2 -/ rfl

theorem jp_rot (x y) : jp JS (x ᵥ* rot n) (y ᵥ* rot n) = jp JS x y := by
  simp only [rot, ← vecMul_vecMul, jp_mirror]

theorem orth_line : Orth JS (line n) := fun x y => by
  --> ⊢ ∑ o, jX o * jp JS (dc (line n) x o) (dc (line n) y o) = ∑ o, jX o * jp JS (x o) (y o)
  have := jp_rot n (join x) (join y)
  --> this : jp JS (join x ᵥ* rot n) (join y ᵥ* rot n) = jp JS (join x) (join y)
  rw [jp, sum_push, jp, sum_snoc] at this
  --> this : ∑ o, ∑ s, JS (push o s) * ((join x ᵥ* rot n) (push o s) * (join y ᵥ* rot n) (push o s)) = ∑ b, ∑ s, JS (snoc s b) * (join x (snoc s b) * join y (snoc s b))
  simpa only [jp, dc_line, mul_sum, JS_push, JS_snoc, join_snoc, mul_assoc] using this

/-- the decoder inequality; `ν` is the multiplier of the conserved form -/
theorem line_le (π T c : Word (k + 1) → ℝ) (ν l : ℝ) (l0 : 0 ≤ l) (h0 : π 0 ≤ ν - l) (h1 : ν + l ≤ T 0)
    (hc : ∀ z ≠ 0, CS (π z - ν * JS z) (T z - π z) (c z - (π z - ν * JS z)))
    (hn : ∑ z, c z * n z ^ 2 ≤ (c 0 + l / 2) * n 0 ^ 2) (x) :
    ∑ o, ∑ s, π (push o s) * dc (line n) x o s ^ 2 ≤ ∑ b, ∑ s, T (snoc s b) * x b s ^ 2 := by
  simp only [dc_line, ← join_snoc x]
  --> ⊢ ∑ x_1, ∑ x_2, π (push x_1 x_2) * (join x ᵥ* rot n) (push x_1 x_2) ^ 2 ≤ ∑ x_1, ∑ x_2, T (snoc x_2 x_1) * join x (snoc x_2 x_1) ^ 2
  generalize join x = x
  --> x : Word (k + 1) → ℝ
  --> ⊢ ∑ x_1, ∑ x_2, π (push x_1 x_2) * (x ᵥ* rot n) (push x_1 x_2) ^ 2 ≤ ∑ x_1, ∑ x_2, T (snoc x_2 x_1) * x (snoc x_2 x_1) ^ 2
  rw [← sum_push fun z => π z * (x ᵥ* rot n) z ^ 2, ← sum_snoc fun z => T z * x z ^ 2]
  --> ⊢ ∑ z, π z * (x ᵥ* rot n) z ^ 2 ≤ ∑ z, T z * x z ^ 2
  have j := jp_rot n x x
  --> j : jp JS (x ᵥ* rot n) (x ᵥ* rot n) = jp JS x x
  obtain ⟨t, ht⟩ : ∃ t, ∀ z, (x ᵥ* rot n) z = (if z = 0 then -x z else x z) + t * n z :=
    ⟨_, fun z => by rw [rot, ← vecMul_vecMul, vecMul_mirror _ n, Pi.add_apply, mirror_single _ _ _ JS_zero]; /-> z : Word (k + 1)  ⊢ (if z = 0 then -x z else x z) + ((-2 / jp JS n n * jp JS (x ᵥ* mirror JS (Pi.single 0 1)) n) • n) z = (if z = 0 then -x z else x z) + ?m.313 * n z -/ rfl⟩
  generalize x ᵥ* rot n = y at *
  --> y : Word (k + 1) → ℝ;  j : jp JS y y = jp JS x x
  --> ht : ∀ (z : Word (k + 1)), y z = (if z = 0 then -x z else x z) + t * n z
  --> ⊢ ∑ z, π z * y z ^ 2 ≤ ∑ z, T z * x z ^ 2
  have p z (_ : z ∈ univ) : π z * y z ^ 2 + ν * (JS z * (x z * x z)) +
      (if z = 0 then t ^ 2 * ((c 0 + l / 2) * n 0 ^ 2) else 0) ≤
      T z * x z ^ 2 + ν * (JS z * (y z * y z)) + t ^ 2 * (c z * n z ^ 2) := by
    rw [ht]
    --> ⊢ (π z * ((if z = 0 then -x z else x z) + t * n z) ^ 2 + ν * (JS z * (x z * x z)) + …) ≤ T z * x z ^ 2 + ν * (JS z * (((if z = 0 then -x z else x z) + t * n z) * ((if z = 0 then -x z else x z) + t * n z))) + t ^ 2 * (c z * n z ^ 2)
    split_ifs with e
    --> e : z = 0
    --> ⊢ π z * (-x z + t * n z) ^ 2 + ν * (JS z * (x z * x z)) + t ^ 2 * ((c 0 + l / 2) * n 0 ^ 2) ≤ T z * x z ^ 2 + ν * (JS z * ((-x z + t * n z) * (-x z + t * n z))) + t ^ 2 * (c z * n z ^ 2)
    · rw [e, JS_zero]
      --> ⊢ π 0 * (-x 0 + t * n 0) ^ 2 + ν * (1 * (x 0 * x 0)) + t ^ 2 * ((c 0 + l / 2) * n 0 ^ 2) ≤ T 0 * x 0 ^ 2 + ν * (1 * ((-x 0 + t * n 0) * (-x 0 + t * n 0))) + t ^ 2 * (c 0 * n 0 ^ 2)
      linear_combination (t * n 0 - x 0) ^ 2 * h0 + x 0 ^ 2 * h1 + (t * n 0 - 2 * x 0) ^ 2 / 2 * l0
    --> e : ¬z = 0
    --> ⊢ π z * (x z + t * n z) ^ 2 + ν * (JS z * (x z * x z)) + 0 ≤ T z * x z ^ 2 + ν * (JS z * ((x z + t * n z) * (x z + t * n z))) + t ^ 2 * (c z * n z ^ 2)
    · linear_combination ((hc z e).mul (cs_mul (x z) (t * n z))).two
  have := sum_le_sum p
  --> this : ∑ i, (π i * y i ^ 2 + ν * (JS i * (x i * x i)) + if i = 0 then t ^ 2 * ((c 0 + l / 2) * n 0 ^ 2) else 0) ≤ ∑ i, (T i * x i ^ 2 + ν * (JS i * (y i * y i)) + t ^ 2 * (c i * n i ^ 2))
  simp only [sum_add_distrib, ← mul_sum, Fintype.sum_ite_eq', jp] at this j
  --> j : ∑ z, JS z * (y z * y z) = ∑ z, JS z * (x z * x z)
  --> this : ∑ x, π x * y x ^ 2 + ν * ∑ i, JS i * (x i * x i) + t ^ 2 * ((c 0 + l / 2) * n 0 ^ 2) ≤ ∑ x_1, T x_1 * x x_1 ^ 2 + ν * ∑ i, JS i * (y i * y i) + t ^ 2 * ∑ i, c i * n i ^ 2
  linear_combination this + ν * j + t ^ 2 * hn

end
end Kag.Dress
end

section -- Dress.Emb
/-! The embedding of a flow in the delay line. -/
namespace Kag.Dress
noncomputable section
open Finset Matrix

variable {E F S : Type} [Fintype E] [Fintype F] [Fintype S] {k : ℕ}

def Gram (f : S → ℝ) (ι : S → E → ℝ) (C : ℝ) (G : Matrix E E ℝ) : Prop :=
  ∀ r, ∑ s, f s * (r ⬝ᵥ ι s) ^ 2 ≤ C * qf G r

/-- decoding `ι ⊗ 0 + O` gives one step of the flow -/
def Rel (D : X → X → Matrix S S ℝ) (T : X → Matrix E E ℝ) (ι : S → E → ℝ) (O : X → S → E → ℝ) : Prop :=
  ∀ r o s, dc D (fun i s => r ⬝ᵥ O i s + if i = 0 then r ⬝ᵥ ι s else 0) o s = r ᵥ* T o ⬝ᵥ ι s

structure Emb (D : X → X → Matrix S S ℝ) (T : X → Matrix E E ℝ) (ι : S → E → ℝ) (O : X → S → E → ℝ)
    (G : Matrix E E ℝ) (τ : ℝ) : Prop where
  rel : Rel D T ι O
  gram : Gram 1 ι 2 G
  deep : ∀ i, Gram 1 (O i) (8 * τ) G
  zero : Gram 1 (O 0) (2 * τ ^ 2) G

section
variable (T : X → Matrix E E ℝ) (v ω : E → ℝ) (μ : ℝ)

def emb : {k : ℕ} → Word k → E → ℝ
  | 0, _ => ω
  | _ + 1, s => if s = 0 then ω else
    T (s 0) *ᵥ emb (Fin.tail s) - (v ᵥ* T (s 0) ⬝ᵥ emb (Fin.tail s)) • mid T ω μ

def pushed (k : ℕ) : Matrix E (Word (k + 1)) ℝ := of fun i z => (T (z 0) *ᵥ emb T v ω μ (Fin.tail z)) i

def axis (k : ℕ) : Word (k + 1) → ℝ := Pi.single 0 1 + v ᵥ* pushed T v ω μ k

def spill (n : Word (k + 1) → ℝ) (b : X) (s : Word k) : E → ℝ :=
  (pushed T v ω μ k * mirror JS n * mirror JS (Pi.single (0 : Word (k + 1)) 1))ᵀ (snoc s b) -
    if b = 0 then emb T v ω μ s else 0
end

variable {T : X → Matrix E E ℝ} {L : X → Matrix F F ℝ} {Z : Matrix E F ℝ} {v ω r : E → ℝ}
  {v' ω' : F → ℝ} {G H : Matrix E E ℝ} {G' : Matrix F F ℝ} {w μ δ₁ t τ : ℝ} {o : X} {s : Word k}

theorem emb_zero : emb T v ω μ (0 : Word k) = ω := by cases k <;> simp [emb]

theorem emb_push (h : ¬(o = 0 ∧ s = 0)) : emb T v ω μ (push o s) =
    T o *ᵥ emb T v ω μ s - (v ᵥ* T o ⬝ᵥ emb T v ω μ s) • mid T ω μ := by simp [emb, h]

theorem emb_snoc : emb T v ω μ (snoc s 0) = emb T v ω μ s := by
  induction k, s using word_ind with
  --> ⊢ emb T v ω μ (snoc 0 0) = emb T v ω μ 0
  | nil => rw [snoc_nil, push_zero, emb_zero, emb_zero]
  --> s✝ : Word k✝;  o : X;  ih : emb T v ω μ (snoc s 0) = emb T v ω μ s
  --> ⊢ emb T v ω μ (snoc (push o s) 0) = emb T v ω μ (push o s)
  | cons k o s ih => simp [snoc_push, emb.eq_2 _ _ _ _ _ (push o _), ih]

theorem vecMul_pushed (z) : (r ᵥ* pushed T v ω μ k) z = r ᵥ* T (z 0) ⬝ᵥ emb T v ω μ (Fin.tail z) :=
  dotProduct_mulVec ..

theorem pushed_zero : (r ᵥ* pushed T v ω μ k) 0 = r ᵥ* T 0 ⬝ᵥ ω := by
  rw [← push_zero, vecMul_pushed, push_tail, emb_zero]; /-> ⊢ r ᵥ* T (push 0 0 0) ⬝ᵥ ω = r ᵥ* T 0 ⬝ᵥ ω -/ rfl

section
variable {j : Matrix F E ℝ} (c : ∀ o, j * T o = L o * j) (e : j *ᵥ ω = ω')
include c e

theorem emb_ext : j *ᵥ emb T (v' ᵥ* j) ω μ s = emb L v' ω' μ s := by
  have c o z : j *ᵥ T o *ᵥ z = L o *ᵥ j *ᵥ z := by simp [c]
  induction k with
  --> s : Word 0
  | zero => exact e
  | succ k ih =>
    --> ih : ∀ {s : Word k}, j *ᵥ emb T (v' ᵥ* j) ω μ s = emb L v' ω' μ s;  s : Word (k + 1)
    simp only [emb, apply_ite (j *ᵥ ·), mid, mulVec_sub, mulVec_smul, mulVec_add, ← dotProduct_mulVec, c, e, ih]

theorem pushed_ext : j * pushed T (v' ᵥ* j) ω μ k = pushed L v' ω' μ k := by
  ext i z
  --> i : F;  z : Word (k + 1)  ⊢ (j * pushed T (v' ᵥ* j) ω μ k) i z = pushed L v' ω' μ k i z
  conv_rhs => rw [pushed, of_apply, ← emb_ext c e, mulVec_mulVec, ← c, ← mulVec_mulVec]
  --> ⊢ (j * pushed T (v' ᵥ* j) ω μ k) i z = (j *ᵥ T (z 0) *ᵥ emb T (v' ᵥ* j) ω μ (Fin.tail z)) i
  rfl

theorem spill_ext (n) : j *ᵥ spill T (v' ᵥ* j) ω μ n o s = spill L v' ω' μ n o s := by
  rw [spill, spill, mulVec_sub, apply_ite (j *ᵥ ·), emb_ext c e, mulVec_zero, ← pushed_ext c e,
    Matrix.mul_assoc j, Matrix.mul_assoc j]
  --> ⊢ (j *ᵥ (pushed T (v' ᵥ* j) ω μ k * mirror JS n * mirror JS (Pi.single 0 1))ᵀ (snoc s o) - if o = 0 then emb L v' ω' μ s else 0) = (j * (pushed T (v' ᵥ* j) ω μ k * mirror JS n * mirror JS (Pi.single 0 1)))ᵀ (snoc s o) - if o = 0 then emb L v' ω' μ s else 0
  rfl
end

theorem rel_line (n : Word (k + 1) → ℝ) : Rel (line n) T (emb T v ω μ) (spill T v ω μ n) := fun r o s => by
  --> ⊢ dc (line n) (fun i s => r ⬝ᵥ spill T v ω μ n i s + if i = 0 then r ⬝ᵥ emb T v ω μ s else 0) o s = r ᵥ* T o ⬝ᵥ emb T v ω μ s
  have : join (fun i s => r ⬝ᵥ spill T v ω μ n i s + if i = 0 then r ⬝ᵥ emb T v ω μ s else 0) =
      r ᵥ* pushed T v ω μ k ᵥ* mirror JS n ᵥ* mirror JS (Pi.single 0 1) := by
    ext z; simp [-transpose_mul, join, spill, snoc, apply_ite (r ⬝ᵥ ·)]; /-> z : Word (k + 1)  ⊢ r ⬝ᵥ (pushed T v ω μ k * mirror JS n * mirror JS (Pi.single 0 1))ᵀ z = (r ᵥ* (pushed T v ω μ k * mirror JS n * mirror JS (Pi.single 0 1))) z -/ rfl
  rw [dc_line, this, rot, ← vecMul_vecMul, mirror_mirror, mirror_mirror, vecMul_pushed]; /-> ⊢ r ᵥ* T (push o s 0) ⬝ᵥ emb T v ω μ (Fin.tail (push o s)) = r ᵥ* T o ⬝ᵥ emb T v ω μ s -/ rfl

theorem sum_plus : ∑ o, qf (plus G 1 ω) (r ᵥ* T o) = qf (cost T G ω) r + (r ᵥ* T 0 ⬝ᵥ ω) ^ 2 := by
  simp [qf_cost, Fin.sum_univ_four, qf_plus]; /-> ⊢ qf G (r ᵥ* T 0) + (r ᵥ* T 0 ⬝ᵥ ω) ^ 2 + (qf G (r ᵥ* T 1) + (r ᵥ* T 1 ⬝ᵥ ω) ^ 2) + (qf G (r ᵥ* T 2) + (r ᵥ* T 2 ⬝ᵥ ω) ^ 2) + (qf G (r ᵥ* T 3) + (r ᵥ* T 3 ⬝ᵥ ω) ^ 2) = qf G (r ᵥ* T 0) + (qf G (r ᵥ* T 1) + (r ᵥ* T 1 ⬝ᵥ ω) ^ 2) + (qf G (r ᵥ* T 2) + (r ᵥ* T 2 ⬝ᵥ ω) ^ 2) + (qf G (r ᵥ* T 3) + (r ᵥ* T 3 ⬝ᵥ ω) ^ 2) + (r ᵥ* T 0 ⬝ᵥ ω) ^ 2 -/ ring

theorem sum_le_cost : ∑ o, qf G (r ᵥ* T o) ≤ qf (cost T G ω) r := by
  rw [qf_cost]; /-> ⊢ ∑ o, qf G (r ᵥ* T o) ≤ ∑ o, qf (plus G (if o = 0 then 0 else 1) ω) (r ᵥ* T o) -/ exact sum_le_sum fun _ _ => by rw [qf_plus]; /-> x✝¹ : X;  x✝ : x✝¹ ∈ univ  ⊢ qf G (r ᵥ* T x✝¹) ≤ qf G (r ᵥ* T x✝¹) + (if x✝¹ = 0 then 0 else 1) * (r ᵥ* T x✝¹ ⬝ᵥ ω) ^ 2 -/ exact le_add_of_nonneg_right (by positivity)

theorem jp_pushed (fix : chan T L Z = Z) (τ0 : 0 ≤ τ) (h : ∀ r r', CS (bf Z r r' -
      ∑ s : Word k, JS s * (r ⬝ᵥ emb T v ω μ s * r' ⬝ᵥ emb L v' ω' μ s)) (τ * qf G r) (τ * qf G' r')) (r r') :
    CS (bf Z r r' - jp JS (r ᵥ* pushed T v ω μ k) (r' ᵥ* pushed L v' ω' μ k))
      (τ * qf (cost T G ω) r) (τ * qf (cost L G' ω') r') := by
  refine (CS.sum fun o => (h (r ᵥ* T o) (r' ᵥ* L o)).sign (jX_sq o)).mono ?_
    (by grw [← mul_sum, sum_le_cost]) (by grw [← mul_sum, sum_le_cost])
  --> ⊢ bf Z r r' - … = ∑ i, jX i * (bf Z (r ᵥ* T i) (r' ᵥ* L i) - ∑ s, JS s * (r ᵥ* T i ⬝ᵥ emb T v ω μ s * r' ᵥ* L i ⬝ᵥ emb L v' ω' μ s))
  simp only [bf_fix fix r, jp, sum_push, vecMul_pushed, JS_push, mul_sub, sum_sub_distrib, mul_sum, mul_assoc]
  --> ⊢ ∑ o, jX o * bf Z (r ᵥ* T o) (r' ᵥ* L o) - ∑ x, ∑ x_1, jX x * (JS x_1 * (r ᵥ* T (push x x_1 0) ⬝ᵥ emb T v ω μ (Fin.tail (push x x_1)) * r' ᵥ* L (push x x_1 0) ⬝ᵥ emb L v' ω' μ (Fin.tail (push x x_1)))) = ∑ x, jX x * bf Z (r ᵥ* T x) (r' ᵥ* L x) - ∑ x, ∑ i, jX x * (JS i * (r ᵥ* T x ⬝ᵥ emb T v ω μ i * r' ᵥ* L x ⬝ᵥ emb L v' ω' μ i))
  rfl

namespace Exact
variable (x : Exact T v ω G w μ δ₁)
include x

theorem slower (t1 : 1 ≤ t) (h : t ≤ w) : Exact T v ω G t μ δ₁ :=
  { x with w1 := t1, step := fun r e => (mul_le_mul_of_nonneg_right h (x.drift r).1).trans (x.step r e) }

theorem dot_emb (e : r ⬝ᵥ mid T ω μ = 0) (h : ¬(o = 0 ∧ s = 0)) :
    (r + t • v) ⬝ᵥ emb T v ω μ (push o s) = r ᵥ* T o ⬝ᵥ emb T v ω μ s := by
  simp [emb_push h, ← dotProduct_mulVec, e, x.mid_one, mul_comm t]

theorem gram (k r) : ∑ s : Word k, w ^ len s * (r ⬝ᵥ emb T v ω μ s) ^ 2 ≤ qf (plus G 1 ω) r := by
  induction k generalizing r with
  | zero => simpa [len, emb, qf_plus] using psd_qf x.psd r
  | succ k ih =>
    --> ih : ∀ (r : E → ℝ), ∑ s, w ^ len s * (r ⬝ᵥ emb T v ω μ s) ^ 2 ≤ qf (plus G 1 ω) r
    obtain ⟨r, t, e, rfl⟩ := x.split r
    --> t : ℝ;  e : r ⬝ᵥ mid T ω μ = 0
    --> ⊢ ∑ s, w ^ len s * ((r + t • v) ⬝ᵥ emb T v ω μ s) ^ 2 ≤ qf (plus G 1 ω) (r + t • v)
    have w1 := x.w1
    --> w1 : 1 ≤ w
    rw [sum_push_off (fun o s => w * (w ^ len s * (r ᵥ* T o ⬝ᵥ emb T v ω μ s) ^ 2))
      fun o s h => by rw [x.dot_emb e h, len_push, if_neg h]; /-> o : X;  s : Word k;  h : ¬(o = 0 ∧ s = 0)  ⊢ w ^ (len s + 1) * (r ᵥ* T o ⬝ᵥ emb T v ω μ s) ^ 2 = w * (w ^ len s * (r ᵥ* T o ⬝ᵥ emb T v ω μ s) ^ 2) -/ ring]
    --> ⊢ ∑ o, ∑ s, w * (w ^ len s * (r ᵥ* T o ⬝ᵥ emb T v ω μ s) ^ 2) + (w ^ len 0 * ((r + t • v) ⬝ᵥ emb T v ω μ 0) ^ 2 - w * (w ^ len 0 * (r ᵥ* T 0 ⬝ᵥ emb T v ω μ 0) ^ 2)) ≤ qf (plus G 1 ω) (r + t • v)
    simp only [← mul_sum, emb_zero, len_zero]
    --> ⊢ w * ∑ i, ∑ i_1, w ^ len i_1 * (r ᵥ* T i ⬝ᵥ emb T v ω μ i_1) ^ 2 + (w ^ 0 * ((r + t • v) ⬝ᵥ ω) ^ 2 - w * (w ^ 0 * (r ᵥ* T 0 ⬝ᵥ ω) ^ 2)) ≤ qf (plus G 1 ω) (r + t • v)
    grw [sum_le_sum fun o _ => ih _, sum_plus, qf_plus, x.shift]
    --> ⊢ w * (qf (cost T G ω) r + (r ᵥ* T 0 ⬝ᵥ ω) ^ 2) + … ≤ qf G r + 1 * ((r + t • v) ⬝ᵥ ω) ^ 2
    linarith [x.step r e]

theorem gram_one (k r) : ∑ s : Word k, (r ⬝ᵥ emb T v ω μ s) ^ 2 ≤ qf (plus G 1 ω) r :=
  (sum_le_sum fun _ _ => le_mul_of_one_le_left (sq_nonneg _) (one_le_pow₀ x.w1)).trans (x.gram k r)

variable (y : Exact L v' ω' G' w μ δ₁) (p : Pair T L Z ω ω' G G')
include y p

theorem telescope (k r r') : CS (bf Z r r' - ∑ s : Word k, JS s * (r ⬝ᵥ emb T v ω μ s * r' ⬝ᵥ emb L v' ω' μ s))
    ((w ^ k)⁻¹ * qf G r) ((w ^ k)⁻¹ * qf G' r') := by
  induction k generalizing r r' with
  --> ⊢ CS … ((w ^ 0)⁻¹ * qf G r) ((w ^ 0)⁻¹ * qf G' r')
  | zero => simpa [JS, emb] using p.le r r'
  | succ k ih =>
    --> ih : ∀ (r : E → ℝ) (r' : F → ℝ), CS (bf Z r r' - ∑ s, JS s * (r ⬝ᵥ emb T v ω μ s * r' ⬝ᵥ emb L v' ω' μ s)) ((w ^ k)⁻¹ * qf G r) ((w ^ k)⁻¹ * qf G' r')
    --> ⊢ CS … ((w ^ (k + 1))⁻¹ * qf G r) ((w ^ (k + 1))⁻¹ * qf G' r')
    obtain ⟨r, t, e, rfl⟩ := x.split r
    --> t : ℝ;  e : r ⬝ᵥ mid T ω μ = 0
    --> ⊢ CS (bf Z (r + t • v) r' - ∑ s, JS s * ((r + t • v) ⬝ᵥ emb T v ω μ s * r' ⬝ᵥ emb L v' ω' μ s)) ((w ^ (k + 1))⁻¹ * qf G (r + t • v)) ((w ^ (k + 1))⁻¹ * qf G' r')
    obtain ⟨r', t', e', rfl⟩ := y.split r'
    --> t' : ℝ;  e' : r' ⬝ᵥ mid L ω' μ = 0
    --> ⊢ CS (bf Z (r + t • v) (r' + t' • v') - ∑ s, JS s * ((r + t • v) ⬝ᵥ emb T v ω μ s * (r' + t' • v') ⬝ᵥ emb L v' ω' μ s)) … ((w ^ (k + 1))⁻¹ * qf G' (r' + t' • v'))
    have w1 := x.w1
    --> w1 : 1 ≤ w
    refine (jp_pushed p.fix (by positivity) ih r r').mono ?_
      (by grw [x.shift, ← x.step r e, pow_succ]; field_simp; rfl) (by grw [y.shift, ← y.step r' e', pow_succ]; field_simp; /-> ⊢ qf (cost L G' ω') r' ≤ qf (cost L G' ω') r' -/ rfl)
    --> ⊢ bf Z (r + t • v) (r' + t' • v') - … = bf Z r r' - jp JS (r ᵥ* pushed T v ω μ k) (r' ᵥ* pushed L v' ω' μ k)
    rw [sum_push_off _ fun o s h => by rw [x.dot_emb e h, y.dot_emb e' h], jp, sum_push]
    --> ⊢ bf Z (r + t • v) (r' + t' • v') - (∑ o, ∑ s, JS (push o s) * (r ᵥ* T o ⬝ᵥ emb T v ω μ s * r' ᵥ* L o ⬝ᵥ emb L v' ω' μ s) + (JS 0 * ((r + t • v) ⬝ᵥ emb T v ω μ 0 * (r' + t' • v') ⬝ᵥ emb L v' ω' μ 0) - JS (push 0 0) * (r ᵥ* T 0 ⬝ᵥ emb T v ω μ 0 * r' ᵥ* L 0 ⬝ᵥ emb L v' ω' μ 0))) = bf Z r r' - ∑ o, ∑ s, JS (push o s) * ((r ᵥ* pushed T v ω μ k) (push o s) * (r' ᵥ* pushed L v' ω' μ k) (push o s))
    simp [vecMul_pushed, emb_zero, bf_add, bf_add', bf_smul, bf_smul', p.left x.vac x.one,
      p.right y.vac y.one, x.one, y.one, x.flip e, y.flip e']
    --> ⊢ bf Z r r' + t * r' ⬝ᵥ ω' + t' * (r ⬝ᵥ ω + t) - (… + ((r ⬝ᵥ ω + t) * (r' ⬝ᵥ ω' + t') - r ⬝ᵥ ω * r' ⬝ᵥ ω')) = bf Z r r' - ∑ o, ∑ s, JS (push o s) * (r ᵥ* T o ⬝ᵥ emb T v ω μ s * r' ᵥ* L o ⬝ᵥ emb L v' ω' μ s)
    ring

theorem jp_vac (k r) : (r ⬝ᵥ ω - jp JS (r ᵥ* pushed T v ω μ k) (v' ᵥ* pushed L v' ω' μ k)) ^ 2 ≤
    1e-4 * (w ^ k)⁻¹ ^ 2 * qf (cost T G ω) r := by
  have w1 := x.w1
  --> w1 : 1 ≤ w
  have := (x.drift r).1
  --> this : 0 ≤ qf (cost T G ω) r
  grw [← p.right y.vac y.one, (jp_pushed p.fix (by positivity) (x.telescope y p k) r v').3, y.leak, y.δ1]
  --> ⊢ (w ^ k)⁻¹ * qf (cost T G ω) r * ((w ^ k)⁻¹ * 1e-4) ≤ 1e-4 * (w ^ k)⁻¹ ^ 2 * qf (cost T G ω) r
  linarith

variable (hv : v ᵥ* pushed T v ω μ k = v' ᵥ* pushed L v' ω' μ k)
include hv

theorem error (r) : ∑ z, ((r ᵥ* pushed T v ω μ k ᵥ* mirror JS (axis L v' ω' μ k) ᵥ*
    mirror JS (Pi.single 0 1)) z - r ⬝ᵥ emb T v ω μ z) ^ 2 ≤ (w ^ k)⁻¹ ^ 2 * qf (plus G 1 ω) r := by
  obtain ⟨r, t, e, rfl⟩ := x.split r
  --> t : ℝ;  e : r ⬝ᵥ mid T ω μ = 0
  --> ⊢ ∑ z, (((r + t • v) ᵥ* pushed T v ω μ k ᵥ* mirror JS (axis L v' ω' μ k) ᵥ* mirror JS (Pi.single 0 1)) z - (r + t • v) ⬝ᵥ emb T v ω μ z) ^ 2 ≤ (w ^ k)⁻¹ ^ 2 * qf (plus G 1 ω) (r + t • v)
  have w1 := x.w1
  --> w1 : 1 ≤ w
  have τ1 : (w ^ k)⁻¹ ≤ 1 := inv_le_one_of_one_le₀ (one_le_pow₀ w1)
  have μ0 := mu_pos x.μ1
  --> μ0 : 0 < μ
  have ⟨μ1, μ2⟩ := abs_le.1 x.μ1
  --> μ1 : -1e-5 ≤ μ - 1;  μ2 : μ - 1 ≤ 1e-5
  have a := x.jp_vac y p k r
  --> a : (r ⬝ᵥ ω - jp JS (r ᵥ* pushed T v ω μ k) (v' ᵥ* pushed L v' ω' μ k)) ^ 2 ≤ 1e-4 * (w ^ k)⁻¹ ^ 2 * qf (cost T G ω) r
  have b := x.jp_vac y p k v
  --> b : (v ⬝ᵥ ω - jp JS (v ᵥ* pushed T v ω μ k) (v' ᵥ* pushed L v' ω' μ k)) ^ 2 ≤ 1e-4 * (w ^ k)⁻¹ ^ 2 * qf (cost T G ω) v
  grw [x.cost_le e] at a
  --> a : (r ⬝ᵥ ω - jp JS (r ᵥ* pushed T v ω μ k) (v' ᵥ* pushed L v' ω' μ k)) ^ 2 ≤ 1e-4 * (w ^ k)⁻¹ ^ 2 * qf G r
  grw [x.leak, x.δ1, hv] at b
  --> b : (v ⬝ᵥ ω - jp JS (v' ᵥ* pushed L v' ω' μ k) (v' ᵥ* pushed L v' ω' μ k)) ^ 2 ≤ 1e-4 * (w ^ k)⁻¹ ^ 2 * 1e-4
  have j0 (q : Word (k + 1) → ℝ) : jp JS q (axis L v' ω' μ k) = q 0 + jp JS q (v' ᵥ* pushed L v' ω' μ k) := by
    simp [jp, axis, mul_add, sum_add_distrib, Pi.single_apply]
  have n0 : axis L v' ω' μ k 0 = 1 + μ := by simp [axis, pushed_zero, y.mu]
  have n5 : nsq (axis L v' ω' μ k) ≤ 5 := by
    grw [axis, ← hv, nsq_add (a := 2) (b := 2) _ _ (by constructor <;> norm_num), nsq, nsq,
      sum_push fun z => (v ᵥ* _) z ^ 2]
    --> ⊢ 2 * ∑ i, Pi.single 0 1 i ^ 2 + 2 * ∑ o, ∑ s, (v ᵥ* pushed T v ω μ k) (push o s) ^ 2 ≤ 5
    simp only [vecMul_pushed, push_tail, push_head]
    --> ⊢ 2 * ∑ i, Pi.single 0 1 i ^ 2 + 2 * ∑ x, ∑ x_1, (v ᵥ* T x ⬝ᵥ emb T v ω μ x_1) ^ 2 ≤ 5
    grw [sum_le_sum fun o _ => x.gram_one k (v ᵥ* T o), sum_plus, x.leak, x.δ1, x.mu, sub_le_iff_le_add.1 μ2]
    --> ⊢ 2 * ∑ i, Pi.single 0 1 i ^ 2 + 2 * (1e-4 + (1e-5 + 1) ^ 2) ≤ 5
    norm_num [Pi.single_apply]
  have j1 := j0 (r ᵥ* pushed T v ω μ k)
  --> j1 : jp JS (r ᵥ* pushed T v ω μ k) (axis L v' ω' μ k) = (r ᵥ* pushed T v ω μ k) 0 + jp JS (r ᵥ* pushed T v ω μ k) (v' ᵥ* pushed L v' ω' μ k)
  have j2 := j0 (v' ᵥ* pushed L v' ω' μ k)
  --> j2 : jp JS (v' ᵥ* pushed L v' ω' μ k) (axis L v' ω' μ k) = (v' ᵥ* pushed L v' ω' μ k) 0 + jp JS (v' ᵥ* pushed L v' ω' μ k) (v' ᵥ* pushed L v' ω' μ k)
  have j3 := j0 (axis L v' ω' μ k)
  --> j3 : jp JS (axis L v' ω' μ k) (axis L v' ω' μ k) = axis L v' ω' μ k 0 + jp JS (axis L v' ω' μ k) (v' ᵥ* pushed L v' ω' μ k)
  rw [pushed_zero] at j1 j2
  --> j1 : … = r ᵥ* T 0 ⬝ᵥ ω + …;  j2 : … = v' ᵥ* L 0 ⬝ᵥ ω' + …
  rw [jp_comm _ _ (v' ᵥ* _), n0] at j3
  --> j3 : jp JS (axis L v' ω' μ k) (axis L v' ω' μ k) = 1 + μ + jp JS (v' ᵥ* pushed L v' ω' μ k) (axis L v' ω' μ k)
  generalize hn : axis L v' ω' μ k = n at *
  --> n : Word (k + 1) → ℝ;  hn : axis L v' ω' μ k = n
  --> j0 : ∀ (q : Word (k + 1) → ℝ), jp JS q n = q 0 + jp JS q (v' ᵥ* pushed L v' ω' μ k);  n0 : n 0 = 1 + μ
  --> n5 : nsq n ≤ 5
  --> j1 : jp JS (r ᵥ* pushed T v ω μ k) n = r ᵥ* T 0 ⬝ᵥ ω + jp JS (r ᵥ* pushed T v ω μ k) (v' ᵥ* pushed L v' ω' μ k)
  --> j2 : jp JS (v' ᵥ* pushed L v' ω' μ k) n = …
  --> j3 : jp JS n n = 1 + μ + jp JS (v' ᵥ* pushed L v' ω' μ k) n
  --> ⊢ ∑ z, (((r + t • v) ᵥ* pushed T v ω μ k ᵥ* mirror JS n ᵥ* mirror JS (Pi.single 0 1)) z - (r + t • v) ⬝ᵥ emb T v ω μ z) ^ 2 ≤ …
  have nn : 3 ≤ jp JS n n := by
    grw [τ1] at b
    --> b : (v ⬝ᵥ ω - jp JS (v' ᵥ* pushed L v' ω' μ k) (v' ᵥ* pushed L v' ω' μ k)) ^ 2 ≤ 1e-4 * 1 ^ 2 * 1e-4
    linarith [x.one, y.mu, abs_le.1 (abs_le_of_sq_le_sq (b := 1e-4) (b.trans (by norm_num)) (by norm_num))]
  obtain ⟨c, hc⟩ : ∃ c, -2 / jp JS n n * jp JS ((r + t • v) ᵥ* pushed T v ω μ k) n = c - t :=
    ⟨_, (add_sub_cancel_right _ t).symm⟩
  rw [vecMul_mirror _ n, hc]
  --> ⊢ ∑ z, ((((r + t • v) ᵥ* pushed T v ω μ k + (c - t) • n) ᵥ* mirror JS (Pi.single 0 1)) z - (r + t • v) ⬝ᵥ emb T v ω μ z) ^ 2 ≤ …
  trans c ^ 2 * nsq n
  --> ⊢ … ≤ c ^ 2 * nsq n
  · rw [nsq, mul_sum, sum_push, sum_push]
    --> ⊢ ∑ o, ∑ s, (… (push o s) - (r + t • v) ⬝ᵥ emb T v ω μ (push o s)) ^ 2 ≤ ∑ o, ∑ s, c ^ 2 * n (push o s) ^ 2
    refine (s1 fun o => s1 fun s => ?_).le
    --> o : X;  s : Word k  ⊢ … = c ^ 2 * n (push o s) ^ 2
    simp only [mirror_single _ _ _ JS_zero, push_eq_zero]
    --> ⊢ ((if o = 0 ∧ s = 0 then -… (push o s) else ((r + t • v) ᵥ* pushed T v ω μ k + (c - t) • n) (push o s)) - …) ^ 2 = c ^ 2 * n (push o s) ^ 2
    split_ifs with h
    --> h : o = 0 ∧ s = 0  ⊢ (… - …) ^ 2 = c ^ 2 * n (push o s) ^ 2
    · simp [h, pushed_zero, n0, emb_zero, add_vecMul, smul_vecMul, x.mu, x.one, x.flip e]; /-> ⊢ (-((c - t) * (1 + μ)) + (-(t * μ) + r ⬝ᵥ ω) - (r ⬝ᵥ ω + t)) ^ 2 = c ^ 2 * (1 + μ) ^ 2 -/ ring
    --> h : ¬(o = 0 ∧ s = 0)  ⊢ (… - …) ^ 2 = c ^ 2 * n (push o s) ^ 2
    · rw [x.dot_emb e h, ← hn, axis, ← hv]
      --> ⊢ (((r + t • v) ᵥ* pushed T v ω μ k + (c - t) • (Pi.single 0 1 + v ᵥ* pushed T v ω μ k)) (push o s) - r ᵥ* T o ⬝ᵥ emb T v ω μ s) ^ 2 = c ^ 2 * (Pi.single 0 1 + v ᵥ* pushed T v ω μ k) (push o s) ^ 2
      simp [h, add_vecMul, smul_vecMul, vecMul_pushed]; /-> ⊢ (r ᵥ* T o ⬝ᵥ emb T v ω μ s + t * v ᵥ* T o ⬝ᵥ emb T v ω μ s + (c - t) * v ᵥ* T o ⬝ᵥ emb T v ω μ s - r ᵥ* T o ⬝ᵥ emb T v ω μ s) ^ 2 = c ^ 2 * (v ᵥ* T o ⬝ᵥ emb T v ω μ s) ^ 2 -/ ring
  --> ⊢ c ^ 2 * nsq n ≤ (w ^ k)⁻¹ ^ 2 * qf (plus G 1 ω) (r + t • v)
  rw [add_vecMul, smul_vecMul, jp_add_smul, hv] at hc
  --> hc : -2 / jp JS n n * (jp JS (r ᵥ* pushed T v ω μ k) n + t * jp JS (v' ᵥ* pushed L v' ω' μ k) n) = c - t
  field_simp at hc
  --> hc : -(2 * (jp JS (r ᵥ* pushed T v ω μ k) n + t * jp JS (v' ᵥ* pushed L v' ω' μ k) n)) = jp JS n n * (c - t)
  generalize ha : r ⬝ᵥ ω - _ = A at a
  --> A : ℝ;  ha : r ⬝ᵥ ω - jp JS (r ᵥ* pushed T v ω μ k) (v' ᵥ* pushed L v' ω' μ k) = A
  --> a : A ^ 2 ≤ 1e-4 * (w ^ k)⁻¹ ^ 2 * qf G r
  generalize hb : v ⬝ᵥ ω - _ = B at b
  --> B : ℝ;  hb : v ⬝ᵥ ω - jp JS (v' ᵥ* pushed L v' ω' μ k) (v' ᵥ* pushed L v' ω' μ k) = B
  --> b : B ^ 2 ≤ 1e-4 * (w ^ k)⁻¹ ^ 2 * 1e-4
  have q : c * jp JS n n = 2 * A + t * B := by
    linear_combination -hc + 2 * (ha - j1 - x.flip e) + t * (hb + j3 - j2 - x.one - y.mu)
  have c2 : c ^ 2 * 3 ^ 2 ≤ (2 * A + t * B) ^ 2 := by grw [← q, mul_pow, ← nn]
  have tl := (x.tilt e).3
  --> tl : ((1 + μ) * r ⬝ᵥ ω) ^ 2 ≤ qf G r * δ₁ ^ 2
  have g0 := psd_qf x.psd r
  --> g0 : 0 ≤ qf G r
  grw [mul_pow, ← μ0.le, x.δ1] at tl
  --> tl : (1 + 0) ^ 2 * (r ⬝ᵥ ω) ^ 2 ≤ qf G r * 1e-4
  grw [n5, qf_plus, x.shift, add_dotProduct, smul_dotProduct, x.one, smul_eq_mul]
  --> ⊢ c ^ 2 * 5 ≤ (w ^ k)⁻¹ ^ 2 * (qf G r + 1 * (r ⬝ᵥ ω + t * 1) ^ 2)
  have : 1e-3 * qf G r + 1e-7 * t ^ 2 ≤ qf G r + 1 * (r ⬝ᵥ ω + t * 1) ^ 2 := by
    linarith only [tl, g0, sq_nonneg t, sq_nonneg (2 * r ⬝ᵥ ω + t)]
  grw [← this]
  --> ⊢ c ^ 2 * 5 ≤ (w ^ k)⁻¹ ^ 2 * (1e-3 * qf G r + 1e-7 * t ^ 2)
  linarith only [a, b, c2, sq_nonneg A, sq_nonneg (t * B), sq_nonneg (2 * A - t * B),
    mul_le_mul_of_nonneg_left b (sq_nonneg t)]

theorem embeds (hH : ∀ r, qf (plus G 1 ω) r ≤ 2 * qf H r) (hτ : (w ^ k)⁻¹ ≤ τ) (τ1 : τ ≤ 1) :
    Emb (line (axis L v' ω' μ k)) T (emb T v ω μ) (spill T v ω μ (axis L v' ω' μ k)) H τ := by
  have w1 := x.w1
  --> w1 : 1 ≤ w
  have τ0 : 0 ≤ τ := hτ.trans' (by positivity)
  have g0 := psd_qf (psd_plus ω 1 x.psd zero_le_one)
  --> g0 : ∀ (r : E → ℝ), 0 ≤ qf (plus G 1 ω) r
  have e r b : ∑ s, (r ⬝ᵥ spill T v ω μ (axis L v' ω' μ k) b s -
      if b = 0 then 0 else r ⬝ᵥ emb T v ω μ (snoc s b)) ^ 2 ≤ τ ^ 2 * qf (plus G 1 ω) r := by
    have := g0 r
    --> this : 0 ≤ qf (plus G 1 ω) r
    grw [← hτ, ← x.error y p hv, sum_snoc, ← single_le_sum (fun _ _ => by positivity) (mem_univ b)]
    --> ⊢ … ≤ ∑ s, ((r ᵥ* pushed T v ω μ k ᵥ* mirror JS (axis L v' ω' μ k) ᵥ* mirror JS (Pi.single 0 1)) (snoc s b) - r ⬝ᵥ emb T v ω μ (snoc s b)) ^ 2
    refine (s1 fun s => ?_).le
    --> s : Word k
    --> ⊢ (r ⬝ᵥ spill T v ω μ (axis L v' ω' μ k) b s - if b = 0 then 0 else r ⬝ᵥ emb T v ω μ (snoc s b)) ^ 2 = ((r ᵥ* pushed T v ω μ k ᵥ* mirror JS (axis L v' ω' μ k) ᵥ* mirror JS (Pi.single 0 1)) (snoc s b) - r ⬝ᵥ emb T v ω μ (snoc s b)) ^ 2
    by_cases z : b = 0 <;> simp [-transpose_mul, spill, z, emb_snoc] <;> rfl
  refine ⟨rel_line _, fun r => by simpa using (x.gram_one k r).trans (hH r), fun b r => ?_, fun r => ?_⟩
  --> b : X;  r : E → ℝ  ⊢ ∑ s, 1 s * (r ⬝ᵥ spill T v ω μ (axis L v' ω' μ k) b s) ^ 2 ≤ 8 * τ * qf H r
  · have := g0 r
    --> this : 0 ≤ qf (plus G 1 ω) r
    have o : ∑ s : Word k, (if b = 0 then 0 else r ⬝ᵥ emb T v ω μ (snoc s b)) ^ 2 ≤ τ * qf (plus G 1 ω) r := by
      grw [← hτ, ← x.gram (k + 1), sum_snoc, ← single_le_sum (fun _ _ => by positivity) (mem_univ b), mul_sum]
      --> ⊢ … ≤ ∑ i, (w ^ k)⁻¹ * (w ^ len (snoc i b) * (r ⬝ᵥ emb T v ω μ (snoc i b)) ^ 2)
      refine sum_le_sum fun s _ => ?_
      --> s : Word k;  x✝ : s ∈ univ
      --> ⊢ … ≤ (w ^ k)⁻¹ * (w ^ len (snoc s b) * (r ⬝ᵥ emb T v ω μ (snoc s b)) ^ 2)
      rw [len_snoc]; split
      --> h✝ : b = 0  ⊢ 0 ^ 2 ≤ (w ^ k)⁻¹ * (w ^ len s * (r ⬝ᵥ emb T v ω μ (snoc s b)) ^ 2)
      · rw [sq, zero_mul]; /-> ⊢ 0 ≤ (w ^ k)⁻¹ * (w ^ len s * (r ⬝ᵥ emb T v ω μ (snoc s b)) ^ 2) -/ positivity
      --> h✝ : ¬b = 0
      --> ⊢ (r ⬝ᵥ emb T v ω μ (snoc s b)) ^ 2 ≤ (w ^ k)⁻¹ * (w ^ (k + 1) * (r ⬝ᵥ emb T v ω μ (snoc s b)) ^ 2)
      · grw [← k.le_add_right 1, inv_mul_cancel_left₀ (by positivity)]
    have a := nsq_add (a := 2) (b := 2) (fun s => r ⬝ᵥ spill T v ω μ (axis L v' ω' μ k) b s -
      if b = 0 then 0 else r ⬝ᵥ emb T v ω μ (snoc s b))
      (fun s => if b = 0 then 0 else r ⬝ᵥ emb T v ω μ (snoc s b)) (by constructor <;> norm_num)
    --> a : nsq ((fun s => r ⬝ᵥ spill T v ω μ (axis L v' ω' μ k) b s - if b = 0 then 0 else r ⬝ᵥ emb T v ω μ (snoc s b)) + fun s => if b = 0 then 0 else r ⬝ᵥ emb T v ω μ (snoc s b)) ≤ (2 * nsq fun s => r ⬝ᵥ spill T v ω μ (axis L v' ω' μ k) b s - if b = 0 then 0 else r ⬝ᵥ emb T v ω μ (snoc s b)) + 2 * nsq fun s => if b = 0 then 0 else r ⬝ᵥ emb T v ω μ (snoc s b)
    simp only [nsq, Pi.add_apply, sub_add_cancel, Pi.one_apply, one_mul] at a ⊢
    --> a : ∑ x, (r ⬝ᵥ spill T v ω μ (axis L v' ω' μ k) b x) ^ 2 ≤ 2 * ∑ x, (r ⬝ᵥ spill T v ω μ (axis L v' ω' μ k) b x - if b = 0 then 0 else r ⬝ᵥ emb T v ω μ (snoc x b)) ^ 2 + 2 * ∑ x, (if b = 0 then 0 else r ⬝ᵥ emb T v ω μ (snoc x b)) ^ 2
    --> ⊢ ∑ x, (r ⬝ᵥ spill T v ω μ (axis L v' ω' μ k) b x) ^ 2 ≤ 8 * τ * qf H r
    linear_combination a + 2 * (o + e r b) + 4 * τ * hH r + 2 * τ * qf (plus G 1 ω) r * τ1
  --> r : E → ℝ  ⊢ ∑ s, 1 s * (r ⬝ᵥ spill T v ω μ (axis L v' ω' μ k) 0 s) ^ 2 ≤ 2 * τ ^ 2 * qf H r
  · have := e r 0
    --> this : ∑ s, (r ⬝ᵥ spill T v ω μ (axis L v' ω' μ k) 0 s - if 0 = 0 then 0 else r ⬝ᵥ emb T v ω μ (snoc s 0)) ^ 2 ≤ τ ^ 2 * qf (plus G 1 ω) r
    simp only [reduceIte, sub_zero, Pi.one_apply, one_mul] at this ⊢
    --> this : ∑ x, (r ⬝ᵥ spill T v ω μ (axis L v' ω' μ k) 0 x) ^ 2 ≤ τ ^ 2 * qf (plus G 1 ω) r
    --> ⊢ ∑ x, (r ⬝ᵥ spill T v ω μ (axis L v' ω' μ k) 0 x) ^ 2 ≤ 2 * τ ^ 2 * qf H r
    linear_combination this + τ ^ 2 * hH r

end Exact
end
end Kag.Dress
end

section -- Dress.Comp
/-! Algebra of the gate of a composite encoder, and of the states made from an embedded flow. -/
namespace Kag.Dress
noncomputable section
open Finset Matrix
set_option maxHeartbeats 400000

variable {M S V E : Type} [Fintype M] [DecidableEq M] [Fintype S] [DecidableEq S] [Fintype V]
  [DecidableEq V] [Fintype E]

section
variable (JM : M → ℝ) (u : Matrix (X × M) (M × X) ℝ) (D : X → X → Matrix M M ℝ) (J : S → ℝ)
  (D₂ : X → X → Matrix S S ℝ)

def decOf (i s : X) : Matrix M M ℝ := of fun n n' => dec JM u (n', s) (i, n)

def encOf : Matrix (X × M) (M × X) ℝ := of fun b c => JM c.1 * jX c.2 * D b.1 c.2 b.2 c.1 * jX b.1 * JM b.2

def dreg (y : X → Reg M → ℝ) (s : X) (w : Reg M) : ℝ := dc D (fun i n => y i (w.1, w.2.1, n)) s w.2.2

def core (x y : X → Reg M → ℝ) : ℝ :=
  ∑ n, ∑ m, JM n * JM m * ∑ p, ∑ z, ∑ r, ∑ s, R p z r s * jX p * gX z * (x p (n, z, m) * y s (m, r, n))

def gform (x y : X → Reg M → ℝ) : ℝ := pairing JM x (Poly.act (gate u (dec JM u)) y)

def J2 (p : M × S) : ℝ := JM p.1 * J p.2

def comp (i p : X) : Matrix (M × S) (M × S) ℝ := of fun b c => ∑ o, D₂ i o b.2 c.2 * D o p b.1 c.1

def dressed := encOf (J2 JM J) (comp (decOf JM u) D₂)

def sl (y : Reg (M × S) → ℝ) (s s' : S) (w : Reg M) : ℝ := y ((w.1, s), w.2.1, w.2.2, s')

def d2 (y : X → Reg (M × S) → ℝ) (o : X) (w : Reg (M × S)) : ℝ :=
  dc D₂ (fun i t => y i (w.1, w.2.1, w.2.2.1, t)) o w.2.2.2

def glue (γ : V × M × X → ℝ) (z : V × M → ℝ) (w : Reg M) : ℝ := ∑ j, γ (j, w.1, w.2.1) * z (j, w.2.2)

def ten (ι₁ : S → E → ℝ) (N : Matrix E (V × M × X) ℝ) (ι : S → V × M → ℝ) (w : Reg (M × S)) : ℝ :=
  glue (ι₁ w.1.2 ᵥ* N) (ι w.2.2.2) (w.1.1, w.2.1, w.2.2.1)

def rmul (Θ : Matrix M M ℝ) : (Reg M → ℝ) →ₗ[ℝ] Reg M → ℝ :=
  .pi fun w => ∑ n, Θ n w.2.2 • LinearMap.proj (w.1, w.2.1, n)

def extend (Θ : X → Matrix M M ℝ) : (Reg M → ℝ) →ₗ[ℝ] X → Reg M → ℝ :=
  .pi (fun i => rmul (Θ i)) + .single ℝ (fun _ => Reg M → ℝ) 0

def flat (ι : S → V × M → ℝ) : Matrix V (M × S) ℝ := of fun j p => ι p.2 (j, p.1)

def trM : Matrix (V × M) (V × M) ℝ →ₗ[ℝ] Matrix V V ℝ where
  toFun Z := of fun i j => ∑ m, JM m * Z (i, m) (j, m)
  map_add' _ _ := by ext; /-> i✝ j✝ : V  ⊢ of (fun i j => ∑ m, JM m * (x✝¹ + x✝) (i, m) (j, m)) i✝ j✝ = ((of fun i j => ∑ m, JM m * x✝¹ (i, m) (j, m)) + of fun i j => ∑ m, JM m * x✝ (i, m) (j, m)) i✝ j✝ -/ simp [mul_add, sum_add_distrib]
  map_smul' c _ := by ext; /-> i✝ j✝ : V  ⊢ of (fun i j => ∑ m, JM m * (c • x✝) (i, m) (j, m)) i✝ j✝ = ((RingHom.id ℝ) c • of fun i j => ∑ m, JM m * x✝ (i, m) (j, m)) i✝ j✝ -/ simp [mul_sum, mul_left_comm c]
end

variable {JM : M → ℝ} {u : Matrix (X × M) (M × X) ℝ} {D : X → X → Matrix M M ℝ} {J : S → ℝ}
  {D₂ : X → X → Matrix S S ℝ} {a : X → Matrix V V ℝ}

theorem form_mulVec (y w) : (form JM *ᵥ y) w = JM w.1 * gX w.2.1 * JM w.2.2 * y (w.2.2, w.2.1, w.1) := by
  simp [form, mulVec, dotProduct]

theorem form_eq (x y) : bf (form JM) x y = ∑ m, ∑ z, ∑ n, x (m, z, n) * (JM m * gX z * JM n * y (n, z, m)) := by
  simp only [bf, dotProduct, form_mulVec, Fintype.sum_prod_type]

theorem form_comm (x y) : bf (form JM) x y = bf (form JM) y x := by
  simp only [form_eq]; /-> ⊢ ∑ m, ∑ z, ∑ n, x (m, z, n) * (JM m * gX z * JM n * y (n, z, m)) = ∑ m, ∑ z, ∑ n, y (m, z, n) * (JM m * gX z * JM n * x (n, z, m)) -/ exact s3 fun _ => s2 fun _ => s1 fun _ => by ring

theorem pairing_eq (x y) : pairing JM x y = ∑ o, jX o * bf (form JM) (x o) (y o) := rfl

theorem act_gate (y o w) : Poly.act (gate u (dec JM u)) y o w =
    ∑ m, ∑ p, ∑ r, ∑ s, u (o, w.1) (m, p) * R p w.2.1 r s * dreg (decOf JM u) y s (m, r, w.2.2) := by
  simp only [Poly.act, gate, dreg, dc, decOf, of_apply, Fintype.sum_prod_type, sum_mul, mul_sum]
  --> ⊢ ∑ x, ∑ x_1, ∑ x_2, ∑ x_3, ∑ x_4, ∑ x_5, u (o, w.1) (x, x_4) * R x_4 w.2.1 x_1 x_5 * dec JM u (w.2.2, x_5) (x_3, x_2) * y x_3 (x, x_1, x_2) = ∑ x, ∑ x_1, ∑ x_2, ∑ s, ∑ x_3, ∑ i, u (o, w.1) (x, x_1) * R x_1 w.2.1 x_2 s * (dec JM u (w.2.2, s) (x_3, i) * y x_3 (x, x_2, i))
  exact s1 fun _ => s4 fun _ => s1 fun _ => s3 fun _ => s2 fun _ => s1 fun _ => by ring

theorem gform_eq (hM : ∀ m, JM m ^ 2 = 1) (x y) : gform JM u x y = core JM (dreg (decOf JM u) x) (dreg (decOf JM u) y) := by
  simp only [gform, pairing_eq, form_eq, act_gate]
  --> ⊢ ∑ x_1, jX x_1 * ∑ x_2, ∑ x_3, ∑ x_4, x x_1 (x_2, x_3, x_4) * (JM x_2 * gX x_3 * JM x_4 * ∑ x, ∑ x_5, ∑ x_6, ∑ x_7, u (x_1, x_4) (x, x_5) * R x_5 x_3 x_6 x_7 * dreg (decOf JM u) y x_7 (x, x_6, x_2)) = …
  generalize dreg _ y = y
  --> ⊢ ∑ x_1, jX x_1 * ∑ x_2, ∑ x_3, ∑ x_4, x x_1 (x_2, x_3, x_4) * (JM x_2 * gX x_3 * JM x_4 * ∑ x, ∑ x_5, ∑ x_6, ∑ x_7, … * y x_7 (x, x_6, x_2)) = core JM (dreg (decOf JM u) x) y
  simp only [core, dreg, dc, decOf, dec, of_apply, sum_mul, mul_sum]
  --> ⊢ ∑ x_1, ∑ x_2, ∑ x_3, ∑ x_4, ∑ x_5, ∑ x_6, ∑ x_7, ∑ i, jX x_1 * (x x_1 (x_2, x_3, x_4) * (JM x_2 * gX x_3 * JM x_4 * (u (x_1, x_4) (x_5, x_6) * R x_6 x_3 x_7 i * y i (x_5, x_7, x_2)))) = ∑ x_1, ∑ x_2, ∑ x_3, ∑ x_4, ∑ x_5, ∑ x_6, ∑ x_7, ∑ i, JM x_1 * JM x_2 * (R x_3 x_4 x_5 x_6 * jX x_3 * gX x_4 * (JM x_2 * jX x_3 * u (x_7, i) (x_2, x_3) * jX x_7 * JM i * x x_7 (x_1, x_4, i) * y x_6 (x_2, x_5, x_1)))
  refine s2 fun _ => s4 fun m => s4 fun p => s2 fun _ => s3 fun _ => s3 fun _ => s1 fun _ => s1 fun _ => ?_
  --> x✝⁵ m : M;  p x✝⁴ x✝³ x✝² x✝¹ : X;  x✝ : M
  --> ⊢ jX x✝¹ * (x x✝¹ (x✝⁵, x✝⁴, x✝) * (JM x✝⁵ * gX x✝⁴ * JM x✝ * (u (x✝¹, x✝) (m, p) * R p x✝⁴ x✝³ x✝² * y x✝² (m, x✝³, x✝⁵)))) = JM x✝⁵ * JM m * (R p x✝⁴ x✝³ x✝² * jX p * gX x✝⁴ * (JM m * jX p * u (x✝¹, x✝) (m, p) * jX x✝¹ * JM x✝ * x x✝¹ (x✝⁵, x✝⁴, x✝) * y x✝² (m, x✝³, x✝⁵)))
  ring_nf; simp only [hM, jX_sq]; /-> ⊢ jX x✝¹ * x x✝¹ (x✝⁵, x✝⁴, x✝) * JM x✝⁵ * gX x✝⁴ * JM x✝ * u (x✝¹, x✝) (m, p) * R p x✝⁴ x✝³ x✝² * y x✝² (m, x✝³, x✝⁵) = jX x✝¹ * x x✝¹ (x✝⁵, x✝⁴, x✝) * JM x✝⁵ * gX x✝⁴ * JM x✝ * u (x✝¹, x✝) (m, p) * R p x✝⁴ x✝³ x✝² * y x✝² (m, x✝³, x✝⁵) * 1 * 1 -/ ring

theorem gform_comm (hM : ∀ m, JM m ^ 2 = 1) (x y) : gform JM u x y = gform JM u y x := by
  have k : ∀ p z x s, R49 p z x s * ![1, 1, -1, -1] p * ![1, 1, 1, -1] z =
      R49 s x z p * ![1, 1, -1, -1] s * ![1, 1, 1, -1] x := by decide +kernel
  have j p : jX p = (![1, 1, -1, -1] p : ℤ) ∧ gX p = (![1, 1, 1, -1] p : ℤ) := by
    fin_cases p <;> simp [jX, gX]
  simp only [gform_eq hM, core]
  --> ⊢ ∑ n, ∑ m, JM n * JM m * ∑ p, ∑ z, ∑ r, ∑ s, R p z r s * jX p * gX z * (dreg (decOf JM u) x p (n, z, m) * dreg (decOf JM u) y s (m, r, n)) = ∑ n, ∑ m, JM n * JM m * ∑ p, ∑ z, ∑ r, ∑ s, R p z r s * jX p * gX z * (dreg (decOf JM u) y p (n, z, m) * dreg (decOf JM u) x s (m, r, n))
  refine s2 fun _ => s1 fun _ => congrArg₂ _ (mul_comm ..) <|
    s4 fun _ => s3 fun _ => s2 fun _ => s1 fun _ => congrArg₂ _ ?_ (mul_comm ..)
  --> x✝⁵ x✝⁴ : M;  x✝³ x✝² x✝¹ x✝ : X
  --> ⊢ R x✝ x✝¹ x✝² x✝³ * jX x✝ * gX x✝¹ = R x✝³ x✝² x✝¹ x✝ * jX x✝³ * gX x✝²
  simp only [R, j, div_mul_eq_mul_div, ← Int.cast_mul]; /-> ⊢ ↑(R49 x✝ x✝¹ x✝² x✝³ * ![1, 1, -1, -1] x✝ * ![1, 1, 1, -1] x✝¹) / 49 = ↑(R49 x✝³ x✝² x✝¹ x✝ * ![1, 1, -1, -1] x✝³ * ![1, 1, 1, -1] x✝²) / 49 -/ rw [k]

theorem decOf_encOf (hM : ∀ m, JM m ^ 2 = 1) : decOf JM (encOf JM D) = D := by
  ext i s n n'
  --> i s : X;  n n' : M  ⊢ decOf JM (encOf JM D) i s n n' = D i s n n'
  simp only [decOf, encOf, dec, of_apply]; ring_nf; /-> ⊢ JM n' ^ 2 * jX s ^ 2 * D i s n n' * jX i ^ 2 * JM n ^ 2 = D i s n n' -/ simp [hM, jX_sq]

theorem orth_iff (hM : ∀ m, JM m ^ 2 = 1) : Orth JM (decOf JM u) ↔ dec JM u * u = 1 := by
  have k (x y : X → M → ℝ) : ∑ o, jX o * jp JM (dc (decOf JM u) x o) (dc (decOf JM u) y o) =
      ∑ o, jX o * jp JM (x o) fun n => ((u * dec JM u) *ᵥ Function.uncurry y) (o, n) := by
    rw [← mulVec_mulVec, show dec JM u *ᵥ Function.uncurry y = fun c => dc (decOf JM u) y c.2 c.1 from
      funext fun _ => Fintype.sum_prod_type _]
    --> ⊢ … = ∑ o, jX o * jp JM (x o) fun n => (u *ᵥ fun c => dc (decOf JM u) y c.2 c.1) (o, n)
    generalize dc _ y = y
    --> ⊢ ∑ o, jX o * jp JM (dc (decOf JM u) x o) (y o) = ∑ o, jX o * jp JM (x o) fun n => (u *ᵥ fun c => y c.2 c.1) (o, n)
    simp only [jp, dc, decOf, dec, of_apply, mulVec, dotProduct, Fintype.sum_prod_type, sum_mul, mul_sum]
    --> ⊢ ∑ x_1, ∑ x_2, ∑ x_3, ∑ i, jX x_1 * (JM x_2 * (JM x_2 * jX x_1 * u (x_3, i) (x_2, x_1) * jX x_3 * JM i * x x_3 i * y x_1 x_2)) = ∑ x_1, ∑ x_2, ∑ x_3, ∑ i, jX x_1 * (JM x_2 * (x x_1 x_2 * (u (x_1, x_2) (x_3, i) * y i x_3)))
    exact s3 fun _ => s3 fun _ => s2 fun _ => s1 fun _ => by ring_nf; simp only [hM, jX_sq]; /-> x✝³ : X;  x✝² x✝¹ : M;  x✝ : X  ⊢ 1 * 1 * u (x✝³, x✝²) (x✝¹, x✝) * jX x✝³ * JM x✝² * x x✝³ x✝² * y x✝ x✝¹ = u (x✝³, x✝²) (x✝¹, x✝) * jX x✝³ * JM x✝² * x x✝³ x✝² * y x✝ x✝¹ -/ ring
  rw [mul_eq_one_comm_of_equiv (.prodComm M X)]
  --> ⊢ Orth JM (decOf JM u) ↔ u * dec JM u = 1
  refine ⟨fun h => ?_, fun h x y => by simp [k, h]⟩
  --> h : Orth JM (decOf JM u)  ⊢ u * dec JM u = 1
  ext ⟨o, m⟩ c
  --> o : X;  m : M;  c : X × M  ⊢ (u * dec JM u) (o, m) c = 1 (o, m) c
  have := (k ..).symm.trans (h (Pi.single o (Pi.single m 1)) (Function.curry (Pi.single c 1)))
  --> this : (∑ o_1, jX o_1 * jp JM (Pi.single o (Pi.single m 1) o_1) fun n => ((u * dec JM u) *ᵥ Function.uncurry (Function.curry (Pi.single c 1))) (o_1, n)) = ∑ o_1, jX o_1 * jp JM (Pi.single o (Pi.single m 1) o_1) (Function.curry (Pi.single c 1) o_1)
  have j : jX o ≠ 0 ∧ JM m ≠ 0 := by grind [jX_sq o]
  simp [j, Pi.single_apply o, Pi.single_apply m, ite_apply, jp] at this
  --> this : (u * dec JM u) (o, m) c = Pi.single c 1 (o, m)
  exact this.trans (Pi.single_apply ..)

theorem dc_comp (x p c) :
    dc (comp D D₂) x p c = dc D (fun o n => dc D₂ (fun i s => x i (n, s)) o c.2) p c.1 := by
  simp only [dc, comp, of_apply, Fintype.sum_prod_type, sum_mul, mul_sum]
  --> ⊢ ∑ x_1, ∑ x_2, ∑ x_3, ∑ x_4, D₂ x_1 x_4 x_3 c.2 * D x_4 p x_2 c.1 * x x_1 (x_2, x_3) = ∑ x_1, ∑ x_2, ∑ x_3, ∑ i, D x_1 p x_2 c.1 * (D₂ x_3 x_1 i c.2 * x x_3 (x_2, i))
  exact s4 fun _ => s2 fun _ => s1 fun _ => s1 fun _ => by ring

theorem Orth.comp (h : Orth JM D) (k : Orth J D₂) : Orth (J2 JM J) (comp D D₂) := fun x y => by
  --> ⊢ ∑ o, jX o * jp (J2 JM J) (dc (Dress.comp D D₂) x o) (dc (Dress.comp D D₂) y o) = ∑ o, jX o * jp (J2 JM J) (x o) (y o)
  have a (x y : X → M × S → ℝ) : ∑ o, jX o * jp (J2 JM J) (x o) (y o) =
      ∑ s, J s * ∑ o, jX o * jp JM (fun m => x o (m, s)) (fun m => y o (m, s)) := by
    simp only [jp, J2, Fintype.sum_prod_type, mul_sum]; /-> ⊢ ∑ x_1, ∑ x_2, ∑ i, jX x_1 * (JM x_2 * J i * (x x_1 (x_2, i) * y x_1 (x_2, i))) = ∑ x_1, ∑ x_2, ∑ i, J x_1 * (jX x_2 * (JM i * (x x_2 (i, x_1) * y x_2 (i, x_1)))) -/ exact s3 fun _ => s1 fun _ => s1 fun _ => by ring
  have b (x y : X → M → S → ℝ) : ∑ s, J s * ∑ o, jX o * jp JM (x o · s) (y o · s) =
      ∑ m, JM m * ∑ o, jX o * jp J (x o m) (y o m) := by
    simp only [jp, mul_sum]; /-> ⊢ ∑ x_1, ∑ x_2, ∑ i, J x_1 * (jX x_2 * (JM i * (x x_2 i x_1 * y x_2 i x_1))) = ∑ x_1, ∑ x_2, ∑ i, JM x_1 * (jX x_2 * (J i * (x x_2 x_1 i * y x_2 x_1 i))) -/ exact s3 fun _ => s2 fun _ => s1 fun _ => by ring
  simp only [a, dc_comp, h _ _]
  --> ⊢ (∑ x_1, J x_1 * ∑ o, jX o * jp JM (fun n => dc D₂ (fun i s => x i (n, s)) o x_1) fun n => dc D₂ (fun i s => y i (n, s)) o x_1) = ∑ s, J s * ∑ o, jX o * jp JM (fun m => x o (m, s)) fun m => y o (m, s)
  simp only [b, k _ _]

theorem form_sl (x y) :
    bf (form (J2 JM J)) x y = ∑ s, ∑ s', J s * J s' * bf (form JM) (sl x s s') (sl y s' s) := by
  simp only [form_eq, Fintype.sum_prod_type, mul_sum, J2, sl]
  --> ⊢ ∑ x_1, ∑ x_2, ∑ x_3, ∑ x_4, ∑ x_5, x ((x_1, x_2), x_3, x_4, x_5) * (JM x_1 * J x_2 * gX x_3 * (JM x_4 * J x_5) * y ((x_4, x_5), x_3, x_1, x_2)) = ∑ x_1, ∑ x_2, ∑ x_3, ∑ x_4, ∑ i, J x_1 * J x_2 * (x ((x_3, x_1), x_4, i, x_2) * (JM x_3 * gX x_4 * JM i * y ((i, x_2), x_4, x_3, x_1)))
  exact s2 fun _ => s4 fun _ => s1 fun _ => s1 fun _ => s1 fun _ => by ring

theorem J2_sq (hM : ∀ m, JM m ^ 2 = 1) (hJ : ∀ s, J s ^ 2 = 1) (p) : J2 JM J p ^ 2 = 1 := by
  simp only [J2, mul_pow, hM, hJ, mul_one]

theorem gform_sl (hM : ∀ m, JM m ^ 2 = 1) (hJ : ∀ s, J s ^ 2 = 1) (x y) :
    gform (J2 JM J) (dressed JM u J D₂) x y = ∑ s, ∑ s', J s * J s' *
      gform JM u (fun o => sl (d2 D₂ x o) s s') (fun o => sl (d2 D₂ y o) s' s) := by
  have k x p w : dreg (comp (decOf JM u) D₂) x p w =
    dreg (decOf JM u) (fun o => sl (d2 D₂ x o) w.1.2 w.2.2.2) p (w.1.1, w.2.1, w.2.2.1) := dc_comp ..
  simp only [gform_eq hM, gform_eq (J2_sq hM hJ), dressed, decOf_encOf (J2_sq hM hJ), core, k,
    Fintype.sum_prod_type, mul_sum (ι := M), J2]
  exact s2 fun _ => s3 fun _ => s1 fun _ => s1 fun _ => by ring

theorem flow_apply {I : Type} (U : X → X → Matrix I I ℝ) (o b c) :
    flow a U o b c = ∑ s, a s b.1 c.1 * U o s b.2 c.2 := Matrix.sum_apply ..

theorem dc_flow (h : dec JM u * u = 1) (z j s n) :
    dc (decOf JM u) (fun i m => (flow a (regL u) i *ᵥ z) (j, m)) s n = ∑ k, a s j k * z (k, n) := by
  trans (dec JM u *ᵥ u *ᵥ fun c => ∑ k, a c.2 j k * z (k, c.1)) (n, s)
  --> ⊢ … = (dec JM u *ᵥ u *ᵥ fun c => ∑ k, a c.2 j k * z (k, c.1)) (n, s)
  · simp only [dc, decOf, mulVec, dotProduct, flow_apply, regL, of_apply, Fintype.sum_prod_type, sum_mul, mul_sum]
    --> ⊢ ∑ x, ∑ s_1, ∑ x_1, ∑ x_2, ∑ i, dec JM u (n, s) (x, s_1) * (a i j x_1 * u (x, s_1) (x_2, i) * z (x_1, x_2)) = ∑ x, ∑ y, ∑ x_1, ∑ x_2, ∑ i, dec JM u (n, s) (x, y) * (u (x, y) (x_1, x_2) * (a x_2 j i * z (i, x_1)))
    exact s1 fun _ => s1 fun _ => s2 fun _ => s2 fun _ => s1 fun _ => by ring
  --> ⊢ (dec JM u *ᵥ u *ᵥ fun c => ∑ k, a c.2 j k * z (k, c.1)) (n, s) = ∑ k, a s j k * z (k, n)
  · simp [h]

theorem dc_sum (g : E → ℝ) (x : E → X → M → ℝ) (s n) :
    dc D (fun i m => ∑ j, g j * x j i m) s n = ∑ j, g j * dc D (x j) s n := by
  simp only [dc, mul_sum]; /-> ⊢ ∑ x_1, ∑ x_2, ∑ i, D x_1 s x_2 n * (g i * x i x_1 x_2) = ∑ j, ∑ x_1, ∑ i, g j * (D x_1 s i n * x j x_1 i) -/ exact s3 fun _ => s1 fun _ => s1 fun _ => by ring

theorem act_glue (h : dec JM u * u = 1) (γ z o) :
    Poly.act (gate u (dec JM u)) (fun i => glue γ (flow a (regL u) i *ᵥ z)) o = glue (γ ᵥ* flow a (regR u) o) z := by
  ext w
  --> w : Reg M  ⊢ Poly.act (gate u (dec JM u)) … o w = glue (γ ᵥ* flow a (regR u) o) z w
  simp only [act_gate, dreg, glue, dc_sum, dc_flow h]
  --> ⊢ ∑ x, ∑ x_1, ∑ x_2, ∑ x_3, u (o, w.1) (x, x_1) * R x_1 w.2.1 x_2 x_3 * ∑ x_4, γ (x_4, x, x_2) * ∑ k, a x_3 x_4 k * z (k, w.2.2) = ∑ j, (γ ᵥ* flow a (regR u) o) (j, w.1, w.2.1) * z (j, w.2.2)
  simp only [vecMul, dotProduct, flow_apply, regR, of_apply, Fintype.sum_prod_type, sum_mul, mul_sum]
  --> ⊢ ∑ x, ∑ x_1, ∑ x_2, ∑ x_3, ∑ x_4, ∑ i, … * (γ (x_4, x, x_2) * (a x_3 x_4 i * z (i, w.2.2))) = ∑ x, ∑ x_1, ∑ x_2, ∑ x_3, ∑ x_4, ∑ i, γ (x_1, x_2, x_3) * (a x_4 x_1 x * (u (o, w.1) (x_2, i) * R i w.2.1 x_3 x_4)) * z (x, w.2.2)
  exact s6 fun _ => s5 fun _ => s1 fun _ => s2 fun _ => s2 fun _ => s1 fun _ => by ring

theorem mulVec_glue (Q : Matrix (Reg M) (Reg M) ℝ) (γ : V × M × X → ℝ) (z w) :
    (Q *ᵥ glue γ z) w = γ ᵥ* slot Q w ⬝ᵥ z := by
  have k c : (γ ᵥ* slot Q w) c = ∑ m, ∑ x, γ (c.1, m, x) * Q w (m, x, c.2) := by
    simp [vecMul, dotProduct, slot, Fintype.sum_prod_type]
  simp only [mulVec, dotProduct, glue, k, Fintype.sum_prod_type, sum_mul, mul_sum]
  --> ⊢ ∑ x, ∑ x_1, ∑ x_2, ∑ x_3, Q w (x, x_1, x_2) * (γ (x_3, x, x_1) * z (x_3, x_2)) = ∑ x, ∑ x_1, ∑ x_2, ∑ x_3, γ (x, x_2, x_3) * Q w (x_2, x_3, x_1) * z (x, x_1)
  exact s4 fun _ => s3 fun _ => s1 fun _ => s1 fun _ => by ring

variable {T : X → Matrix E E ℝ} {ι₁ : S → E → ℝ} {O₁ : X → S → E → ℝ} {N : Matrix E (V × M × X) ℝ}
  {ι : S → V × M → ℝ} {O : X → S → V × M → ℝ}

theorem Rel.apply (h : Rel D₂ T ι₁ O₁) (o s p) :
    dc D₂ (fun i s => (O₁ i + if i = 0 then ι₁ else 0) s p) o s = (T o *ᵥ ι₁ s) p := by
  classical
  simpa [Pi.single_apply, ite_apply, mulVec, row] using h (Pi.single p 1) o s

theorem ten_add {N'} : ten ι₁ (N + N') ι = ten ι₁ N ι + ten ι₁ N' ι := by
  ext; /-> x✝ : Reg (M × S)  ⊢ ten ι₁ (N + N') ι x✝ = (ten ι₁ N ι + ten ι₁ N' ι) x✝ -/ simp [ten, glue, vecMul_add, add_mul, sum_add_distrib]

theorem ten_mul {F : Type} [Fintype F] (j : Matrix E F ℝ) (ι₂ : S → F → ℝ) :
    ten ι₂ (jᵀ * N) ι = ten (fun s => j *ᵥ ι₂ s) N ι := by
  ext; /-> x✝ : Reg (M × S)  ⊢ ten ι₂ (jᵀ * N) ι x✝ = ten (fun s => j *ᵥ ι₂ s) N ι x✝ -/ simp only [ten, ← vecMul_vecMul, vecMul_transpose]

theorem ten_eq (w) : ten ι₁ N ι w = ∑ p, glue (N p) (ι w.2.2.2) (w.1.1, w.2.1, w.2.2.1) * ι₁ w.1.2 p := by
  simp only [ten, glue, vecMul, dotProduct, sum_mul]; /-> ⊢ ∑ x, ∑ i, ι₁ w.1.2 i * N i (x, w.1.1, w.2.1) * ι w.2.2.2 (x, w.2.2.1) = ∑ x, ∑ i, N x (i, w.1.1, w.2.1) * ι w.2.2.2 (i, w.2.2.1) * ι₁ w.1.2 x -/ exact s2 fun _ => s1 fun _ => by ring

theorem zipper (hM : ∀ m, JM m ^ 2 = 1) (hJ : ∀ s, J s ^ 2 = 1) (hu : dec JM u * u = 1) (hD : Orth J D₂)
    (r : Rel D₂ (flow a (regL u)) ι O) (r₁ : Rel D₂ T ι₁ O₁) (κ : ℝ) (x) :
    κ⁻¹ * gform (J2 JM J) (dressed JM u J D₂) x ((fun i => ten ι₁ N (O i)) + Pi.single 0 (ten ι₁ N ι)) =
      pairing (J2 JM J) (d2 D₂ x) (fun o => ten ι₁ (res κ T N (flow a (regR u)) o) ι) +
      pairing (J2 JM J) x (fun b => ten (O₁ b) N ι) + bf (form (J2 JM J)) (x 0) (ten ι₁ N ι) := by
  have e1 o s s' : sl (d2 D₂ ((fun i => ten ι₁ N (O i)) + Pi.single 0 (ten ι₁ N ι)) o) s s' =
      glue (ι₁ s ᵥ* N) (flow a (regL u) o *ᵥ ι s') := by
    ext w
    --> w : Reg M  ⊢ sl … s s' w = glue (ι₁ s ᵥ* N) (flow a (regL u) o *ᵥ ι s') w
    simp only [glue, ← r.apply, ← dc_sum, sl, d2]
    --> ⊢ dc D₂ (fun i t => … i ((w.1, s), w.2.1, w.2.2, t)) o s' = dc D₂ (fun i m => ∑ j, (ι₁ s ᵥ* N) (j, w.1, w.2.1) * (O i + if i = 0 then ι else 0) m (j, w.2.2)) o s'
    congr! with i
    --> i : X
    --> ⊢ … i ((w.1, s), w.2.1, w.2.2, x✝) = ∑ j, (ι₁ s ᵥ* N) (j, w.1, w.2.1) * (O i + if i = 0 then ι else 0) x✝ (j, w.2.2)
    by_cases z : i = 0 <;> simp [z, ten, glue, mul_add, sum_add_distrib]
  have e2 (x y) : pairing (J2 JM J) x y = ∑ m, ∑ z, ∑ n, J2 JM J m * gX z * JM n *
      ∑ o, jX o * jp J (fun s => x o (m, z, n, s)) (fun s => y o ((n, s), z, m)) := by
    simp only [pairing_eq, form_eq, jp, mul_sum]
    --> ⊢ ∑ x_1, ∑ x_2, ∑ x_3, ∑ i, jX x_1 * (x x_1 (x_2, x_3, i) * (J2 JM J x_2 * gX x_3 * J2 JM J i * y x_1 (i, x_3, x_2))) = ∑ x_1, ∑ x_2, ∑ x_3, ∑ x_4, ∑ i, J2 JM J x_1 * gX x_2 * JM x_3 * (jX x_4 * (J i * (x x_4 (x_1, x_2, x_3, i) * y x_4 ((x_3, i), x_2, x_1))))
    refine s2 fun _ => s2 fun _ => ?_
    --> x✝¹ : M × S;  x✝ : X
    --> ⊢ ∑ a, ∑ i, jX a * (x a (x✝¹, x✝, i) * (J2 JM J x✝¹ * gX x✝ * J2 JM J i * y a (i, x✝, x✝¹))) = ∑ x_1, ∑ x_2, ∑ i, J2 JM J x✝¹ * gX x✝ * JM x_1 * (jX x_2 * (J i * (x x_2 (x✝¹, x✝, x_1, i) * y x_2 ((x_1, i), x✝, x✝¹))))
    simp only [Fintype.sum_prod_type, J2]
    --> ⊢ ∑ a, ∑ x_1, ∑ x_2, jX a * (x a (x✝¹, x✝, x_1, x_2) * (JM x✝¹.1 * J x✝¹.2 * gX x✝ * (JM x_1 * J x_2) * y a ((x_1, x_2), x✝, x✝¹))) = ∑ x_1, ∑ x_2, ∑ i, JM x✝¹.1 * J x✝¹.2 * gX x✝ * JM x_1 * …
    exact s2 fun _ => s1 fun _ => s1 fun _ => by ring
  have e3 : pairing (J2 JM J) (d2 D₂ x) (fun o => ten ι₁ ((T o)ᵀ * N) ι) =
      pairing (J2 JM J) x ((fun b => ten (O₁ b) N ι) + Pi.single 0 (ten ι₁ N ι)) := by
    simp only [e2, ten_mul]
    --> ⊢ (∑ m, ∑ z, ∑ n, J2 JM J m * gX z * JM n * ∑ o, jX o * jp J (fun s => d2 D₂ x o (m, z, n, s)) fun s => ten (fun s => T o *ᵥ ι₁ s) N ι ((n, s), z, m)) = ∑ m, ∑ z, ∑ n, J2 JM J m * gX z * JM n * ∑ o, jX o * jp J (fun s => x o (m, z, n, s)) fun s => … o ((n, s), z, m)
    refine s1 fun m => s1 fun z => s1 fun n => congrArg _ <| Eq.trans (s1 fun o => ?_) (hD _ _)
    --> m : M × S;  z : X;  n : M;  o : X
    --> ⊢ (jX o * …) = jX o * jp J (dc D₂ (fun o s => x o (m, z, n, s)) o) (dc D₂ (fun o s => …) o)
    congr! 3 with s
    --> x✝ : S  ⊢ ten (fun s => T o *ᵥ ι₁ s) N ι ((n, x✝), z, m) = dc D₂ … o x✝
    simp only [ten_eq, ← r₁.apply, ← dc_sum]
    --> ⊢ dc D₂ (fun i m_1 => ∑ j, glue (N j) (ι m.2) (n, z, m.1) * (O₁ i + if i = 0 then ι₁ else 0) m_1 j) o x✝ = …
    congr! with i
    --> i : X
    --> ⊢ ∑ j, glue (N j) (ι m.2) (n, z, m.1) * (O₁ i + if i = 0 then ι₁ else 0) x✝ j = … i ((n, x✝), z, m)
    by_cases z : i = 0 <;> simp [z, ten_eq, mul_add, sum_add_distrib]
  trans pairing (J2 JM J) (d2 D₂ x) fun o => ten ι₁ (res κ T N (flow a (regR u)) o + (T o)ᵀ * N) ι
  --> ⊢ … = pairing (J2 JM J) (d2 D₂ x) fun o => ten ι₁ (res κ T N (flow a (regR u)) o + (T o)ᵀ * N) ι
  · have k A s s' : sl (ten ι₁ (κ⁻¹ • (N * A)) ι) s s' = κ⁻¹ • glue (ι₁ s ᵥ* N ᵥ* A) (ι s') := by
      ext; /-> x✝ : Reg M  ⊢ sl (ten ι₁ (κ⁻¹ • (N * A)) ι) s s' x✝ = (κ⁻¹ • glue (ι₁ s ᵥ* N ᵥ* A) (ι s')) x✝ -/ simp [sl, ten, glue, vecMul_smul, mul_sum, mul_assoc]
    rw [gform_sl hM hJ]
    --> ⊢ (κ⁻¹ * ∑ s, ∑ s', J s * J s' * gform JM u (fun o => sl (d2 D₂ x o) s s') fun o => sl (d2 D₂ … o) s' s) = …
    simp only [e1, gform, pairing_eq, act_glue hu, form_sl, res, sub_add_cancel, k, bf_smul', mul_sum]
    --> ⊢ ∑ x_1, ∑ x_2, ∑ i, κ⁻¹ * (J x_1 * J x_2 * (jX i * bf (form JM) (sl (d2 D₂ x i) x_1 x_2) (glue (ι₁ x_2 ᵥ* N ᵥ* flow a (regR u) i) (ι x_1)))) = ∑ x_1, ∑ x_2, ∑ i, jX x_1 * (J x_2 * J i * (κ⁻¹ * bf (form JM) (sl (d2 D₂ x x_1) x_2 i) (glue (ι₁ i ᵥ* N ᵥ* flow a (regR u) x_1) (ι x_2))))
    exact s3 fun _ => s1 fun _ => s1 fun _ => by ring
  --> ⊢ (pairing (J2 JM J) (d2 D₂ x) fun o => ten ι₁ (res κ T N (flow a (regR u)) o + (T o)ᵀ * N) ι) = …
  simp only [pairing_eq, ten_add, Pi.add_apply, bf_add', mul_add, sum_add_distrib] at e3 ⊢
  --> e3 : ∑ o, jX o * bf (form (J2 JM J)) (d2 D₂ x o) (ten ι₁ ((T o)ᵀ * N) ι) = ∑ x_1, jX x_1 * bf (form (J2 JM J)) (x x_1) (ten (O₁ x_1) N ι) + ∑ x_1, jX x_1 * bf (form (J2 JM J)) (x x_1) (Pi.single 0 (ten ι₁ N ι) x_1)
  --> ⊢ ∑ x_1, jX x_1 * bf (form (J2 JM J)) (d2 D₂ x x_1) (ten ι₁ (res κ T N (flow a (regR u)) x_1) ι) + ∑ x_1, jX x_1 * bf (form (J2 JM J)) (d2 D₂ x x_1) (ten ι₁ ((T x_1)ᵀ * N) ι) = ∑ x_1, jX x_1 * bf (form (J2 JM J)) (d2 D₂ x x_1) (ten ι₁ (res κ T N (flow a (regR u)) x_1) ι) + ∑ o, jX o * bf (form (J2 JM J)) (x o) (ten (O₁ o) N ι) + …
  rw [e3, ← add_assoc, add_right_inj, Fintype.sum_eq_single 0] <;> simp +contextual [jX_zero, bf]

theorem rmul_apply (Θ : Matrix M M ℝ) (y w) : rmul Θ y w = ((fun n => y (w.1, w.2.1, n)) ᵥ* Θ) w.2.2 := by
  simp [rmul, vecMul, dotProduct, mul_comm]

theorem extend_ten {B : Matrix (M × S) V ℝ} (hB : flat ι * B = 1) :
    extend (fun i => B * flat (O i)) (ten ι₁ N ι) = (fun i => ten ι₁ N (O i)) + Pi.single 0 (ten ι₁ N ι) := by
  rw [extend, LinearMap.add_apply, LinearMap.coe_single, add_left_inj]
  --> ⊢ (LinearMap.pi fun i => rmul (B * flat (O i))) (ten ι₁ N ι) = fun i => ten ι₁ N (O i)
  funext i w
  --> i : X;  w : Reg (M × S)
  --> ⊢ (LinearMap.pi fun i => rmul (B * flat (O i))) (ten ι₁ N ι) i w = ten ι₁ N (O i) w
  rw [LinearMap.pi_apply, rmul_apply]
  --> ⊢ ((fun n => ten ι₁ N ι (w.1, w.2.1, n)) ᵥ* (B * flat (O i))) w.2.2 = ten ι₁ N (O i) w
  change ((fun j => (ι₁ w.1.2 ᵥ* N) (j, w.1.1, w.2.1)) ᵥ* flat ι ᵥ* _) _ = _
  --> ⊢ ((fun j => (ι₁ w.1.2 ᵥ* N) (j, w.1.1, w.2.1)) ᵥ* flat ι ᵥ* (B * flat (O i))) w.2.2 = ten ι₁ N (O i) w
  rw [vecMul_vecMul, ← Matrix.mul_assoc, hB, Matrix.one_mul]; /-> ⊢ ((fun j => (ι₁ w.1.2 ᵥ* N) (j, w.1.1, w.2.1)) ᵥ* flat (O i)) w.2.2 = ten ι₁ N (O i) w -/ rfl

def phi (l : X → Matrix M M ℝ) (a : X → Matrix V V ℝ) : (X → Matrix M V ℝ) →ₗ[ℝ] X → Matrix M V ℝ :=
  .pi fun z => ∑ p, ∑ x, ∑ s, R p z x s •
    (mulRightLinearMap M ℝ (a s) ∘ₗ mulLeftLinearMap V ℝ (l p) ∘ₗ LinearMap.proj x)

theorem diag_sq (hM : ∀ m, JM m ^ 2 = 1) (A : Matrix M V ℝ) : diagonal JM * (diagonal JM * A) = A := by
  simp [← Matrix.mul_assoc, ← sq, hM, diagonal_pow, Pi.pow_def]

theorem phi_lift {J : V → ℝ} {d : X → Matrix M M ℝ} {I : Matrix V M ℝ} {B : Matrix M V ℝ} {K} {t : ℝ}
    (hM : ∀ m, JM m ^ 2 = 1) (hJ : ∀ s, J s ^ 2 = 1) (hB : I * B = 1) (h : ∀ s, I * d s = a s * I)
    (e : Phi J a K = t • K) (K0 : K ≠ 0) : ∃ Y ≠ 0, Phi JM d Y = t • Y := by
  have h' s (A : Matrix M V ℝ) : I * (d s * A) = a s * (I * A) := by simp only [← Matrix.mul_assoc, h]
  obtain ⟨Y, Y0, e⟩ := lift_eig (phi (bra JM d) a) (phi (bra J a) a)
    ((mulLeftLinearMap V ℝ (diagonal J * I * diagonal JM)).compLeft X)
    (fun (K : X → Matrix V V ℝ) => ⟨fun x => diagonal JM * (B * (diagonal J * K x)), funext fun x => by
      --> e : Phi J a K✝ = t • K✝;  K0 : K✝ ≠ 0;  x : X
      --> ⊢ ((mulLeftLinearMap V ℝ (diagonal J * I * diagonal JM)).compLeft X) (fun x => diagonal JM * (B * (diagonal J * K x))) x = K x
      simp [diag_sq hM]; /-> ⊢ diagonal J * (I * (B * (diagonal J * K x))) = K x -/ simp [← Matrix.mul_assoc I, hB, diag_sq hJ]⟩)
    (fun Y => funext fun z => by simp [phi, bra, Matrix.mul_assoc, diag_sq hM, diag_sq hJ, h'])
    (Eq.trans (funext fun z => by simp [phi, Phi]) e) K0
  --> Y : X → Matrix M V ℝ;  Y0 : Y ≠ 0;  e : (phi (bra JM d) a) Y = t • Y
  refine ⟨fun x => Y x * I, fun z => Y0 (funext fun x => ?_), funext fun z => ?_⟩
  --> z : (fun x => Y x * I) = 0;  x : X  ⊢ Y x = 0 x
  · simpa [Matrix.mul_assoc, hB] using congrArg (fun Y : X → Matrix M M ℝ => Y x * B) z
  --> z : X  ⊢ Phi JM d (fun x => Y x * I) z = (t • fun x => Y x * I) z
  · simpa [phi, Phi, Matrix.sum_mul, Matrix.mul_assoc, h] using congrArg (fun Y : X → Matrix M V ℝ => Y z * I) e

theorem gform_extend (hM : ∀ m, JM m ^ 2 = 1) (Θ Y : X → Matrix M M ℝ) (x) :
    gform JM u (extend Θ x) (extend Θ fun w => Y w.2.1 w.1 w.2.2) = bf (form JM) x fun w =>
      Phi JM (fun s => ∑ i, (Θ i + if i = 0 then 1 else 0) * decOf JM u i s) Y w.2.1 w.1 w.2.2 := by
  generalize hd : (fun s => ∑ i, (Θ i + if i = 0 then 1 else 0) * decOf JM u i s) = d
  --> d : X → Matrix M M ℝ;  hd : (fun s => ∑ i, (Θ i + if i = 0 then 1 else 0) * decOf JM u i s) = d
  --> ⊢ … = bf (form JM) x fun w => Phi JM d Y w.2.1 w.1 w.2.2
  have e y i : extend Θ y i = rmul (Θ i + if i = 0 then 1 else 0) y := by
    ext; /-> x✝ : Reg M  ⊢ (extend Θ) y i x✝ = (rmul (Θ i + if i = 0 then 1 else 0)) y x✝ -/ by_cases z : i = 0 <;> simp [extend, z, rmul_apply, vecMul_add]
  have k y s w : dreg (decOf JM u) (extend Θ y) s w = ∑ n, y (w.1, w.2.1, n) * d s n w.2.2 := by
    simp only [← hd, dreg, dc, e, rmul_apply, vecMul, dotProduct, Matrix.sum_apply, Matrix.mul_apply, mul_sum]
    --> ⊢ ∑ x, ∑ x_1, ∑ i, decOf JM u x s x_1 w.2.2 * (y (w.1, w.2.1, i) * (Θ x + if x = 0 then 1 else 0) i x_1) = ∑ x, ∑ x_1, ∑ i, y (w.1, w.2.1, x) * ((Θ x_1 + if x_1 = 0 then 1 else 0) x i * decOf JM u x_1 s i w.2.2)
    exact s3 fun _ => s1 fun _ => s1 fun _ => by ring
  have b p m n : bra JM d p m n = jX p * (JM m * d p m n * JM n) := by simp [bra]
  simp only [gform_eq hM, core, k, form_eq, Phi, ← Matrix.mul_apply, Matrix.mul_assoc, Matrix.sum_apply,
    Matrix.smul_apply, smul_eq_mul]
  --> ⊢ ∑ x_1, ∑ x_2, JM x_1 * JM x_2 * ∑ x_3, ∑ x_4, ∑ x_5, ∑ x_6, R x_3 x_4 x_5 x_6 * jX x_3 * gX x_4 * ((∑ x_7, x (x_1, x_4, x_7) * d x_3 x_7 x_2) * (Y x_5 * d x_6) x_2 x_1) = ∑ x_1, ∑ x_2, ∑ x_3, x (x_1, x_2, x_3) * (JM x_1 * gX x_2 * JM x_3 * ∑ x, ∑ x_4, ∑ x_5, R x x_2 x_4 x_5 * (bra JM d x * (Y x_4 * d x_5)) x_3 x_1)
  simp only [Matrix.mul_apply (M := bra JM d _), b, sum_mul, mul_sum]
  --> ⊢ ∑ x_1, ∑ x_2, ∑ x_3, ∑ x_4, ∑ x_5, ∑ x_6, ∑ i, JM x_1 * JM x_2 * (R x_3 x_4 x_5 x_6 * jX x_3 * gX x_4 * (x (x_1, x_4, i) * d x_3 i x_2 * (Y x_5 * d x_6) x_2 x_1)) = ∑ x_1, ∑ x_2, ∑ x_3, ∑ x_4, ∑ x_5, ∑ x_6, ∑ i, x (x_1, x_2, x_3) * (JM x_1 * gX x_2 * JM x_3 * (R x_4 x_2 x_5 x_6 * (jX x_4 * (JM x_3 * d x_4 x_3 i * JM i) * (Y x_5 * d x_6) i x_1)))
  refine s1 fun _ => s3 fun _ => s5 fun _ => s2 fun _ => s2 fun _ => s2 fun _ => s1 fun _ => ?_
  --> x✝⁶ : M;  x✝⁵ : X;  x✝⁴ : M;  x✝³ x✝² x✝¹ : X;  x✝ : M
  --> ⊢ JM x✝⁶ * JM x✝ * (R x✝³ x✝⁵ x✝² x✝¹ * jX x✝³ * gX x✝⁵ * (x (x✝⁶, x✝⁵, x✝⁴) * d x✝³ x✝⁴ x✝ * (Y x✝² * d x✝¹) x✝ x✝⁶)) = x (x✝⁶, x✝⁵, x✝⁴) * (JM x✝⁶ * gX x✝⁵ * JM x✝⁴ * (R x✝³ x✝⁵ x✝² x✝¹ * (jX x✝³ * (JM x✝⁴ * d x✝³ x✝⁴ x✝ * JM x✝) * (Y x✝² * d x✝¹) x✝ x✝⁶)))
  ring_nf; simp only [hM]; /-> ⊢ JM x✝⁶ * JM x✝ * R x✝³ x✝⁵ x✝² x✝¹ * jX x✝³ * gX x✝⁵ * x (x✝⁶, x✝⁵, x✝⁴) * d x✝³ x✝⁴ x✝ * (Y x✝² * d x✝¹) x✝ x✝⁶ = JM x✝⁶ * JM x✝ * R x✝³ x✝⁵ x✝² x✝¹ * jX x✝³ * gX x✝⁵ * x (x✝⁶, x✝⁵, x✝⁴) * d x✝³ x✝⁴ x✝ * (Y x✝² * d x✝¹) x✝ x✝⁶ * 1 -/ ring

/-- an eigenvalue of `Phi` is one of the vacuum block of the gate, up to the overflow -/
theorem exists_eig {JV : V → ℝ} {B : Matrix (M × S) V ℝ} {K} {t : ℝ} (hM : ∀ m, J2 JM J m ^ 2 = 1)
    (hV : ∀ s, JV s ^ 2 = 1) (hu : dec JM u * u = 1) (r : Rel D₂ (flow a (regL u)) ι O)
    (hB : flat ι * B = 1) (e : Phi JV a K = t • K) (K0 : K ≠ 0) : ∃ y ≠ 0, ∀ x,
      gform (J2 JM J) (dressed JM u J D₂) (extend (fun i => B * flat (O i)) x)
        (extend (fun i => B * flat (O i)) y) = t * bf (form (J2 JM J)) x y := by
  obtain ⟨Y, Y0, e⟩ := phi_lift
    (d := fun s => ∑ i, (B * flat (O i) + if i = 0 then 1 else 0) * comp (decOf JM u) D₂ i s) hM hV hB (fun s => by
      --> s : X
      --> ⊢ flat ι * ∑ i, (B * flat (O i) + if i = 0 then 1 else 0) * comp (decOf JM u) D₂ i s = a s * flat ι
      have k i : flat ι * (B * flat (O i) + if i = 0 then 1 else 0) = flat (O i + if i = 0 then ι else 0) := by
        ext; by_cases z : i = 0 <;> simp [z, Matrix.mul_add, ← Matrix.mul_assoc, hB]; /-> i✝ : V;  j✝ : M × S;  z : i = 0  ⊢ flat (O 0) i✝ j✝ + flat ι i✝ j✝ = flat (O 0 + ι) i✝ j✝ -/ rfl
      ext j p
      --> j : V;  p : M × S
      --> ⊢ (flat ι * ∑ i, (B * flat (O i) + if i = 0 then 1 else 0) * comp (decOf JM u) D₂ i s) j p = (a s * flat ι) j p
      refine Eq.trans ?_ (dc_flow hu (ι p.2) j s p.1)
      --> ⊢ … = dc (decOf JM u) (fun i m => (flow a (regL u) i *ᵥ ι p.2) (j, m)) s p.1
      simp only [← r.apply, Matrix.mul_sum, ← Matrix.mul_assoc, k, Matrix.sum_apply]
      --> ⊢ ∑ c, (flat (O c + if c = 0 then ι else 0) * comp (decOf JM u) D₂ c s) j p = dc (decOf JM u) (fun i m => dc D₂ (fun i s => (O i + if i = 0 then ι else 0) s (j, m)) i p.2) s p.1
      refine Eq.trans ?_ (dc_comp (D := decOf JM u) (D₂ := D₂) (fun i => flat (O i + if i = 0 then ι else 0) j) s p)
      --> ⊢ … = dc (comp (decOf JM u) D₂) (fun i => flat (O i + if i = 0 then ι else 0) j) s p
      simp only [dc, Matrix.mul_apply, mul_comm]) e K0
  --> Y : X → Matrix (M × S) (M × S) ℝ;  Y0 : Y ≠ 0
  --> e : Phi (J2 JM J) (fun s => ∑ i, (B * flat (O i) + if i = 0 then 1 else 0) * comp (decOf JM u) D₂ i s) Y = t • Y
  refine ⟨fun w => Y w.2.1 w.1 w.2.2, fun z => Y0 (by ext x m n; exact congrFun z (m, x, n)), fun x => ?_⟩
  --> x : Reg (M × S) → ℝ
  --> ⊢ gform (J2 JM J) (dressed JM u J D₂) … ((extend fun i => B * flat (O i)) fun w => Y w.2.1 w.1 w.2.2) = t * bf (form (J2 JM J)) x fun w => Y w.2.1 w.1 w.2.2
  rw [gform_extend hM, dressed, decOf_encOf hM, e, ← bf_smul']; /-> ⊢ (bf (form (J2 JM J)) x fun w => (t • Y) w.2.1 w.1 w.2.2) = bf (form (J2 JM J)) x (t • fun w => Y w.2.1 w.1 w.2.2) -/ rfl

theorem trM_chan (hM : ∀ m, JM m ^ 2 = 1) (hu : dec JM u * u = 1) (Z) :
    trM JM (chan (flow a (regL u)) (flow a (regL u)) Z) = chan a a (trM JM Z) := by
  ext i j
  --> i j : V  ⊢ (trM JM) ((chan (flow a (regL u)) (flow a (regL u))) Z) i j = (chan a a) ((trM JM) Z) i j
  have k (z : V × M → ℝ) (c : V × M) : ∑ m, ∑ o, JM m * jX o * (flow a (regL u) o *ᵥ z) (i, m) *
      flow a (regL u) o (j, m) c = ∑ s, jX s * JM c.2 * a s j c.1 * ∑ k, a s i k * z (k, c.2) := by
    simp only [← dc_flow hu]
    --> ⊢ … = ∑ x, jX x * JM c.2 * a x j c.1 * dc (decOf JM u) (fun i_1 m => (flow a (regL u) i_1 *ᵥ z) (i, m)) x c.2
    simp only [dc, decOf, dec, flow_apply, regL, of_apply, mul_sum]
    --> ⊢ ∑ x, ∑ x_1, ∑ i_1, JM x * jX x_1 * (flow a (regL u) x_1 *ᵥ z) (i, x) * (a i_1 j c.1 * u (x_1, x) (c.2, i_1)) = ∑ x, ∑ x_1, ∑ i_1, jX x * JM c.2 * a x j c.1 * (JM c.2 * jX x * u (x_1, i_1) (c.2, x) * jX x_1 * JM i_1 * (flow a (regL u) x_1 *ᵥ z) (i, i_1))
    exact s3 fun _ => s2 fun _ => s1 fun _ => by ring_nf; simp only [hM, jX_sq]; /-> x✝² x✝¹ : X;  x✝ : M  ⊢ JM x✝ * jX x✝¹ * (flow a (regL u) x✝¹ *ᵥ z) (i, x✝) * a x✝² j c.1 * u (x✝¹, x✝) (c.2, x✝²) = JM x✝ * jX x✝¹ * (flow a (regL u) x✝¹ *ᵥ z) (i, x✝) * a x✝² j c.1 * u (x✝¹, x✝) (c.2, x✝²) * 1 * 1 -/ ring
  refine Eq.trans ?_ ((s1 fun c => k (Zᵀ c) c).trans ?_) <;>
    simp only [trM, chan, LinearMap.coe_mk, AddHom.coe_mk, of_apply, Matrix.sum_apply, Matrix.smul_apply,
      smul_eq_mul, Matrix.mul_apply, transpose_apply, mulVec, dotProduct, sum_mul, mul_sum]
  --> ⊢ ∑ x, ∑ x_1, ∑ x_2, ∑ i_1, JM x * (jX x_1 * (flow a (regL u) x_1 (i, x) i_1 * Z i_1 x_2 * flow a (regL u) x_1 (j, x) x_2)) = ∑ x, ∑ x_1, ∑ x_2, ∑ i_1, JM x_1 * jX x_2 * (flow a (regL u) x_2 (i, x_1) i_1 * Z i_1 x) * flow a (regL u) x_2 (j, x_1) x
  · exact s3 fun _ => s1 fun _ => s1 fun _ => s1 fun _ => by ring
  --> ⊢ ∑ x, ∑ s, ∑ i_1, jX s * JM x.2 * a s j x.1 * (a s i i_1 * Z (i_1, x.2) x) = ∑ x, ∑ x_1, ∑ x_2, ∑ i_1, jX x * (a x i x_2 * (JM i_1 * Z (x_2, i_1) (x_1, i_1)) * a x j x_1)
  · rw [Fintype.sum_prod_type]; /-> ⊢ ∑ x, ∑ y, ∑ s, ∑ i_1, jX s * JM (x, y).2 * a s j (x, y).1 * (a s i i_1 * Z (i_1, (x, y).2) (x, y)) = … -/ exact s3 fun _ => s1 fun _ => s2 fun _ => s1 fun _ => by ring

theorem trM_onto (hM : ∀ m, JM m ^ 2 = 1) (m : M) : Function.Surjective (trM (V := V) JM) := fun Y =>
  ⟨of fun b c => if b.2 = m then JM m * Y b.1 c.1 else 0, by ext; /-> i✝ j✝ : V  ⊢ (trM JM) (of fun b c => if b.2 = m then JM m * Y b.1 c.1 else 0) i✝ j✝ = Y i✝ j✝ -/ simp [trM, ← mul_assoc, ← sq, hM]⟩

theorem chan_iso {J : V → ℝ} (hJ : ∀ s, J s ^ 2 = 1) (h : IsIso J a) : chan a a (diagonal J) = diagonal J := by
  simpa [chan, bra, mul_sum, mul_assoc, diag_sq hJ] using congrArg (diagonal J * ·) h

end
end Kag.Dress
end

section -- Dress.Low
/-! Consequences of `Low`. -/
namespace Kag.Dress
noncomputable section
open Finset Matrix
set_option maxHeartbeats 400000

variable {M : Type} [Fintype M] [DecidableEq M] {JM : M → ℝ} {u : Matrix (X × M) (M × X) ℝ}
  {Q : Matrix (Reg M) (Reg M) ℝ} {e : Reg M} {κ η s z : ℝ}

/-- the vector whose `form` with `y` is `x ⬝ᵥ Q *ᵥ y` -/
def covec (JM : M → ℝ) (Q : Matrix (Reg M) (Reg M) ℝ) (x : Reg M → ℝ) : Reg M → ℝ := (form JM * Qᵀ) *ᵥ x

def bq (Q : Matrix (Reg M) (Reg M) ℝ) (e : Reg M) (η s z : ℝ) (y : X → Reg M → ℝ) : ℝ :=
  ∑ o, ∑ w, (if o = 0 then 1 else z⁻¹) * (if w = e then 1 + η else s) * (Q *ᵥ y o) w ^ 2

def gmap (JM : M → ℝ) (u : Matrix (X × M) (M × X) ℝ) (κ : ℝ) : (X → Reg M → ℝ) →ₗ[ℝ] (X → Reg M → ℝ) →ₗ[ℝ] ℝ := by
  refine .mk₂ ℝ (fun x y => κ⁻¹ * gform JM u x y) ?_ (fun c => ?_) ?_ fun c => ?_ <;>
    simp only [gform, pairing_eq, form_eq, Poly.act, Pi.add_apply, Pi.smul_apply, smul_eq_mul, mul_add, add_mul,
      sum_add_distrib, implies_true] <;> simp only [mul_sum, mul_assoc, mul_left_comm c, implies_true]

theorem gmap_apply (x y) : gmap JM u κ x y = κ⁻¹ * gform JM u x y := rfl

theorem nsq_close {E : Type} [Fintype E] (x y : E → ℝ) : nsq x ≤ (1 + 1e-8) * nsq y + (1 + 1e8) * nsq (x - y) := by
  simpa using nsq_add y (x - y) (a := 1 + 1e-8) (b := 1 + 1e8) (by constructor <;> norm_num)

namespace Low
variable (h : Low JM u Q e κ η s z)
include h

theorem form_covec (x y) : bf (form JM) (covec JM Q x) y = x ⬝ᵥ Q *ᵥ y := by
  rw [form_comm, ← bf, ← bf_transpose Q, covec, bf, ← mulVec_mulVec]
  --> ⊢ y ⬝ᵥ form JM *ᵥ form JM *ᵥ Qᵀ *ᵥ x = bf Qᵀ y x
  exact s1 fun w => by simp only [form_mulVec]; ring_nf; /-> w : Reg M  ⊢ y w * JM w.1 ^ 2 * gX w.2.1 ^ 2 * JM w.2.2 ^ 2 * (Qᵀ *ᵥ x) (w.1, w.2.1, w.2.2) = y w * (Qᵀ *ᵥ x) (w.1, w.2.1, w.2.2) -/ simp [h.sign, gX_sq]

theorem almost : ∃ JW : Reg M → ℝ, (∀ w, JW w ^ 2 = 1) ∧ JW e = 1 ∧
    ∀ x, nsq (Q *ᵥ covec JM Q x - JW * x) ≤ 1e-16 * nsq x := by
  obtain ⟨JW, a, b, c⟩ := h.frame
  --> JW : Reg M → ℝ;  a : ∀ (w : Reg M), JW w ^ 2 = 1;  b : JW e = 1
  --> c : frob (Q * form JM * Qᵀ - diagonal JW) ≤ 1e-16
  refine ⟨JW, a, b, fun x => ?_⟩
  --> x : Reg M → ℝ
  have := nsq_nonneg x
  --> this : 0 ≤ nsq x
  grw [← c, ← nsq_mulVec, sub_mulVec, covec, mulVec_mulVec, mul_assoc, funext (mulVec_diagonal JW x)]; /-> ⊢ nsq ((Q * (form JM * Qᵀ)) *ᵥ x - JW * x) ≤ nsq ((Q * (form JM * Qᵀ)) *ᵥ x - fun x_1 => JW x_1 * x x_1) -/ rfl

theorem covec_le (x) : nsq (Q *ᵥ covec JM Q x) ≤ (1 + 3e-8) * nsq x ∧
    nsq x ≤ (1 + 3e-8) * nsq (Q *ᵥ covec JM Q x) := by
  obtain ⟨JW, a, -, c⟩ := h.almost
  --> JW : Reg M → ℝ;  a : ∀ (w : Reg M), JW w ^ 2 = 1
  --> c : ∀ (x : Reg M → ℝ), nsq (Q *ᵥ covec JM Q x - JW * x) ≤ 1e-16 * nsq x
  have k : nsq (JW * x) = nsq x := by simp only [nsq, Pi.mul_apply, mul_pow, a, one_mul]
  have l : nsq (JW * x - Q *ᵥ covec JM Q x) = nsq (Q *ᵥ covec JM Q x - JW * x) := s1 fun _ => sub_sq_comm ..
  constructor <;> linarith [c x, nsq_close (JW * x) (Q *ᵥ covec JM Q x),
    nsq_close (Q *ᵥ covec JM Q x) (JW * x), nsq_nonneg x]

theorem onto : Function.Surjective (covec JM Q) ∧ Function.Surjective (Q *ᵥ ·) := by
  have : IsUnit (Q * (form JM * Qᵀ)) := mulVec_injective_iff_isUnit.1 <|
    (injective_iff_map_eq_zero (mulVecLin _)).2 fun x z => eq_zero_of_nsq <| by
      --> h : Low JM u Q e κ η s z✝;  x : Reg M → ℝ;  z : (Q * (form JM * Qᵀ)).mulVecLin x = 0  ⊢ nsq x ≤ 0
      grw [(h.covec_le x).2, covec, mulVec_mulVec, ← mulVecLin_apply, z, nsq_zero, mul_zero]
  exact ⟨mulVec_surjective_iff_isUnit.2 (isUnit_of_mul_isUnit_right this),
    mulVec_surjective_iff_isUnit.2 (isUnit_of_mul_isUnit_left this)⟩

theorem cs (x y) : CS (bf (form JM) x y) (1.0001 * nsq (Q *ᵥ x)) (nsq (Q *ᵥ y)) := by
  obtain ⟨x, rfl⟩ := h.onto.1 x
  --> ⊢ CS (bf (form JM) (covec JM Q x) y) (1.0001 * nsq (Q *ᵥ covec JM Q x)) (nsq (Q *ᵥ y))
  exact (cs_dot _ _).mono (h.form_covec ..) (by linarith [h.covec_le x, nsq_nonneg x]) le_rfl

theorem covec_wt {d D : Reg M → ℝ} {a b r : ℝ} (d0 : ∀ w, 0 ≤ d w) (l : ∀ w v, d w ≤ r * D v) (x)
    (k : CS 1 (a - 1) (b - 1) := by constructor <;> norm_num) :
    ∑ w, d w * (Q *ᵥ covec JM Q x) w ^ 2 ≤ a * ∑ w, d w * x w ^ 2 + b * (1e-16 * r * ∑ w, D w * x w ^ 2) ∧
    ∑ w, d w * x w ^ 2 ≤ a * ∑ w, d w * (Q *ᵥ covec JM Q x) w ^ 2 + b * (1e-16 * r * ∑ w, D w * x w ^ 2) := by
  obtain ⟨JW, j, -, c⟩ := h.almost
  --> JW : Reg M → ℝ;  j : ∀ (w : Reg M), JW w ^ 2 = 1
  --> c : ∀ (x : Reg M → ℝ), nsq (Q *ᵥ covec JM Q x - JW * x) ≤ 1e-16 * nsq x
  obtain ⟨m, hm⟩ := @Finite.exists_max _ _ _ ⟨e⟩ _ d
  --> m : Reg M;  hm : ∀ (x : Reg M), d x ≤ d m
  have b0 : 0 ≤ b := by linarith [k.2]
  have : ∑ w, d w * (Q *ᵥ covec JM Q x - JW * x) w ^ 2 ≤ 1e-16 * r * ∑ w, D w * x w ^ 2 := by
    grw [sum_le_sum fun w _ => mul_le_mul_of_nonneg_right (hm w) (sq_nonneg _), ← mul_sum, ← nsq, mul_le_mul_of_nonneg_left (c x) (d0 m)]
    --> ⊢ d m * (1e-16 * nsq x) ≤ 1e-16 * r * ∑ w, D w * x w ^ 2
    simp only [nsq, mul_sum]; /-> ⊢ ∑ i, d m * (1e-16 * x i ^ 2) ≤ ∑ i, 1e-16 * r * (D i * x i ^ 2) -/ exact sum_le_sum fun w _ => by linear_combination 1e-16 * x w ^ 2 * l m w
  grw [← this]
  --> ⊢ … ≤ a * ∑ w, d w * x w ^ 2 + b * ∑ w, d w * (Q *ᵥ covec JM Q x - JW * x) w ^ 2 ∧ ∑ w, d w * x w ^ 2 ≤ … + b * ∑ w, d w * (Q *ᵥ covec JM Q x - JW * x) w ^ 2
  generalize Q *ᵥ covec JM Q x = y
  --> y : Reg M → ℝ
  --> ⊢ ∑ w, d w * y w ^ 2 ≤ a * ∑ w, d w * x w ^ 2 + b * ∑ w, d w * (y - JW * x) w ^ 2 ∧ ∑ w, d w * x w ^ 2 ≤ a * ∑ w, d w * y w ^ 2 + b * ∑ w, d w * (y - JW * x) w ^ 2
  simp only [mul_sum, ← sum_add_distrib, mul_left_comm _ (d _), ← mul_add, Pi.sub_apply, Pi.mul_apply]
  --> ⊢ ∑ w, d w * y w ^ 2 ≤ ∑ x_1, d x_1 * (a * x x_1 ^ 2 + b * (y x_1 - JW x_1 * x x_1) ^ 2) ∧ ∑ w, d w * x w ^ 2 ≤ ∑ x_1, d x_1 * (a * y x_1 ^ 2 + b * (y x_1 - JW x_1 * x x_1) ^ 2)
  constructor <;> refine sum_le_sum fun w _ => mul_le_mul_of_nonneg_left ?_ (d0 w) <;> rw [← one_mul (x w ^ 2), ← j w] <;>
    linarith only [peter k (JW w * x w) (y w - JW w * x w), peter k (y w) (JW w * x w - y w)]

theorem cs_wt {d d' : Reg M → ℝ} (k : ∀ w, CS 1 (d w) (d' w)) (l : ∀ w v, d w ≤ 1e5 * d v) (x y) :
    CS (bf (form JM) x y) (1.0001 * ∑ w, d w * (Q *ᵥ x) w ^ 2) (∑ w, d' w * (Q *ᵥ y) w ^ 2) := by
  obtain ⟨x, rfl⟩ := h.onto.1 x
  --> ⊢ CS (bf (form JM) (covec JM Q x) y) (1.0001 * ∑ w, d w * (Q *ᵥ covec JM Q x) w ^ 2) (∑ w, d' w * (Q *ᵥ y) w ^ 2)
  have c := CS.sum fun w => (k w).mul (cs_mul (x w) ((Q *ᵥ y) w))
  --> c : CS (∑ i, 1 * (x i * (Q *ᵥ y) i)) (∑ i, d i * x i ^ 2) (∑ i, d' i * (Q *ᵥ y) i ^ 2)
  exact c.mono (by simp only [h.form_covec, one_mul]; /-> ⊢ x ⬝ᵥ Q *ᵥ y = ∑ x_1, x x_1 * (Q *ᵥ y) x_1 -/ rfl)
    (by linarith [(h.covec_wt (a := 1.00005) (b := 1e5) (k · |>.1) l x).2, c.1]) le_rfl

theorem le_nsq (y) : nsq (Q *ᵥ y) ≤ 1000 * nsq y := by
  have := nsq_nonneg y
  --> this : 0 ≤ nsq y
  grw [nsq_mulVec, h.small]

theorem nsq_le (y) : nsq y ≤ 1001 * nsq (Q *ᵥ y) := by
  obtain ⟨x, rfl⟩ := h.onto.1 y
  --> x : Reg M → ℝ  ⊢ nsq (covec JM Q x) ≤ 1001 * nsq (Q *ᵥ covec JM Q x)
  have k y : nsq (form JM *ᵥ y) = nsq y := by
    simp only [nsq, form_mulVec, mul_pow, h.sign, gX_sq, one_mul, Fintype.sum_prod_type]
    --> ⊢ ∑ x, ∑ x_1, ∑ x_2, y (x_2, x_1, x) ^ 2 = ∑ x, ∑ x_1, ∑ y_1, y (x, x_1, y_1) ^ 2
    exact s3 fun _ => sum_comm
  have := nsq_nonneg x
  --> this : 0 ≤ nsq x
  trans 1000 * nsq x
  --> ⊢ nsq (covec JM Q x) ≤ 1000 * nsq x
  · grw [covec, ← mulVec_mulVec, k, nsq_mulVec, frob_transpose, h.small]
  --> ⊢ 1000 * nsq x ≤ 1001 * nsq (Q *ᵥ covec JM Q x)
  · linarith [h.covec_le x]

theorem vac_le {x} (hx : Q *ᵥ covec JM Q x = Pi.single e 1) (y) : (x ⬝ᵥ y - y e) ^ 2 ≤ 2e-16 * nsq y := by
  obtain ⟨JW, a, b, c⟩ := h.almost
  --> JW : Reg M → ℝ;  a : ∀ (w : Reg M), JW w ^ 2 = 1;  b : JW e = 1
  --> c : ∀ (x : Reg M → ℝ), nsq (Q *ᵥ covec JM Q x - JW * x) ≤ 1e-16 * nsq x
  have k : nsq (x - Pi.single e 1) = nsq (Q *ᵥ covec JM Q x - JW * x) := s1 fun w => by
    --> w : Reg M  ⊢ (x - Pi.single e 1) w ^ 2 = (Q *ᵥ covec JM Q x - JW * x) w ^ 2
    by_cases z : w = e <;> simp [hx, z, b, mul_pow, a w, sub_sq_comm]
  have := nsq_nonneg y
  --> this : 0 ≤ nsq y
  grw [← single_one_dotProduct e y, ← sub_dotProduct, (cs_dot ..).3, k, c, (h.covec_le x).2, hx]
  --> ⊢ 1e-16 * ((1 + 3e-8) * nsq (Pi.single e 1)) * nsq y ≤ 2e-16 * nsq y
  gcongr; /-> ⊢ 1e-16 * ((1 + 3e-8) * nsq (Pi.single e 1)) ≤ 2e-16 -/ norm_num [nsq, Pi.single_apply]

theorem form_vac {x} (hx : Q *ᵥ x = Pi.single e 1) (y) :
    (bf (form JM) x y - (Q *ᵥ y) e) ^ 2 ≤ 2e-16 * nsq (Q *ᵥ y) := by
  obtain ⟨x, rfl⟩ := h.onto.1 x
  --> hx : Q *ᵥ covec JM Q x = Pi.single e 1
  --> ⊢ (bf (form JM) (covec JM Q x) y - (Q *ᵥ y) e) ^ 2 ≤ 2e-16 * nsq (Q *ᵥ y)
  exact h.form_covec .. ▸ h.vac_le hx _

theorem turn_vac {x} (hx : Q *ᵥ x = Pi.single e 1) : ∃ t : Matrix (M × X) (X × M) ℝ,
    0.999 ≤ (Q *ᵥ Kag.turn t *ᵥ x) e ∧ ∀ y, nsq (Q *ᵥ Kag.turn t *ᵥ y) ≤ 26 * nsq (Q *ᵥ y) := by
  obtain ⟨t, a, b⟩ := h.turn
  --> t : Matrix (M × X) (X × M) ℝ;  a : 1 ≤ (Q * Kag.turn t * form JM * Qᵀ) e e
  --> b : frob (Q * Kag.turn t * form JM * Qᵀ) ≤ 25
  have k x : Q *ᵥ Kag.turn t *ᵥ covec JM Q x = (Q * Kag.turn t * form JM * Qᵀ) *ᵥ x := by simp [covec, mul_assoc]
  generalize Q * Kag.turn t * form JM * Qᵀ = T at *
  --> T : Matrix (Reg M) (Reg M) ℝ;  a : 1 ≤ T e e;  b : frob T ≤ 25
  --> k : ∀ (x : Reg M → ℝ), Q *ᵥ Kag.turn t *ᵥ covec JM Q x = T *ᵥ x
  refine ⟨t, ?_, h.onto.1.forall.2 fun y => ?_⟩
  --> ⊢ 0.999 ≤ (Q *ᵥ Kag.turn t *ᵥ x) e
  · obtain ⟨x, rfl⟩ := h.onto.1 x
    --> hx : Q *ᵥ covec JM Q x = Pi.single e 1  ⊢ 0.999 ≤ (Q *ᵥ Kag.turn t *ᵥ covec JM Q x) e
    have := h.vac_le hx (T e)
    --> this : (x ⬝ᵥ T e - T e e) ^ 2 ≤ 2e-16 * nsq (T e)
    grw [show nsq (T e) ≤ frob T from single_le_sum (fun i _ => nsq_nonneg (T i)) (mem_univ e), b] at this
    --> this : (x ⬝ᵥ T e - T e e) ^ 2 ≤ 2e-16 * 25
    rw [k, mulVec, dotProduct_comm]
    --> ⊢ 0.999 ≤ x ⬝ᵥ fun j => T e j
    linarith [abs_le_of_sq_le_sq' (b := 1e-3) (this.trans (by norm_num)) (by norm_num)]
  --> y : Reg M → ℝ  ⊢ nsq (Q *ᵥ Kag.turn t *ᵥ covec JM Q y) ≤ 26 * nsq (Q *ᵥ covec JM Q y)
  · have := nsq_nonneg y
    --> this : 0 ≤ nsq y
    grw [k, nsq_mulVec, b]; /-> ⊢ 25 * nsq y ≤ 26 * nsq (Q *ᵥ covec JM Q y) -/ linarith [h.covec_le y]

theorem gate_cs (x y) : CS (gmap JM u κ x y) (bq Q e η s z x) (bq Q e η s z y) := by
  have k y : |gmap JM u κ y y| ≤ bq Q e η s z y := by
    rw [gmap_apply, abs_mul, abs_of_pos (inv_pos.2 h.pos), inv_mul_le_iff₀ h.pos]; /-> ⊢ |gform JM u y y| ≤ κ * bq Q e η s z y -/ exact h.bound y
  refine cs_of_quad (fun t => ?_) ((abs_nonneg _).trans (k y))
  --> t : ℝ  ⊢ 0 ≤ bq Q e η s z x + 2 * t * ((gmap JM u κ) x) y + t ^ 2 * bq Q e η s z y
  have a := (abs_le.1 (k (x + t • y))).1
  --> a : -bq Q e η s z (x + t • y) ≤ ((gmap JM u κ) (x + t • y)) (x + t • y)
  have b := (abs_le.1 (k (x - t • y))).2
  --> b : ((gmap JM u κ) (x - t • y)) (x - t • y) ≤ bq Q e η s z (x - t • y)
  have c : bq Q e η s z (x + t • y) + bq Q e η s z (x - t • y) = 2 * bq Q e η s z x + 2 * t ^ 2 * bq Q e η s z y := by
    simp only [bq, mul_sum, ← sum_add_distrib, Pi.add_apply, Pi.sub_apply, Pi.smul_apply, mulVec_add, mulVec_sub,
      mulVec_smul, smul_eq_mul]
    exact s1 fun _ => s1 fun _ => by ring
  simp only [map_add, map_sub, map_smul, LinearMap.add_apply, LinearMap.sub_apply, LinearMap.smul_apply, smul_eq_mul] at a b
  --> a : -bq Q e η s z (x + t • y) ≤ ((gmap JM u κ) x) x + t * ((gmap JM u κ) y) x + t * (((gmap JM u κ) x) y + t * ((gmap JM u κ) y) y)
  --> b : ((gmap JM u κ) x) x - t * ((gmap JM u κ) y) x - t * (((gmap JM u κ) x) y - t * ((gmap JM u κ) y) y) ≤ bq Q e η s z (x - t • y)
  simp only [gmap_apply, gform_comm h.sign y x] at a b ⊢
  --> a : -bq Q e η s z (x + t • y) ≤ κ⁻¹ * gform JM u x x + t * (κ⁻¹ * gform JM u x y) + t * (κ⁻¹ * gform JM u x y + t * (κ⁻¹ * gform JM u y y))
  --> b : κ⁻¹ * gform JM u x x - t * (κ⁻¹ * gform JM u x y) - t * (κ⁻¹ * gform JM u x y - t * (κ⁻¹ * gform JM u y y)) ≤ bq Q e η s z (x - t • y)
  --> ⊢ 0 ≤ bq Q e η s z x + 2 * t * (κ⁻¹ * gform JM u x y) + t ^ 2 * bq Q e η s z y
  linarith

/-- the vacuum is almost decoupled, so it can be rescaled -/
theorem bank_cs {t η' : ℝ} (t0 : 0.2 ≤ t) (t1 : 0.2 ≤ t⁻¹) (n : 0 ≤ η ∧ η ≤ η' ∧ η' ≤ 1e-3) (s0 : 0 < s) (z0 : 0 < z)
    (k : (η + 2.5e-5) * (t + t⁻¹ - 2) ≤ 1.99 * (η' - η)) (x y) : CS (gmap JM u κ x y)
    (bq Q e η' s z x + (t - 1) * (1 + η') * (Q *ᵥ x 0) e ^ 2) (bq Q e η' s z y + (t⁻¹ - 1) * (1 + η') * (Q *ᵥ y 0) e ^ 2) := by
  obtain ⟨η0, η1, η2⟩ := n
  --> η0 : 0 ≤ η;  η1 : η ≤ η';  η2 : η' ≤ 1e-3
  have := η0.trans η1
  --> this : 0 ≤ η'
  have tp : 0 < t := by linarith
  have q η x : bq Q e η s z x = bq Q e (-1) s z x + ∑ o : X, ∑ w, if w = e ∧ o = 0 then (1 + η) * (Q *ᵥ x o) w ^ 2 else
      if w = e then (1 + η) / z * (Q *ᵥ x o) w ^ 2 else 0 := by
    simp only [bq, ← sum_add_distrib]; /-> ⊢ ∑ o, ∑ w, ((if o = 0 then 1 else z⁻¹) * if w = e then 1 + η else s) * (Q *ᵥ x o) w ^ 2 = ∑ x_1, ∑ x_2, (((if x_1 = 0 then 1 else z⁻¹) * if x_2 = e then 1 + -1 else s) * (Q *ᵥ x x_1) x_2 ^ 2 + if x_2 = e ∧ x_1 = 0 then (1 + η) * (Q *ᵥ x x_1) x_2 ^ 2 else if x_2 = e then (1 + η) / z * (Q *ᵥ x x_1) x_2 ^ 2 else 0) -/ exact s1 fun _ => s1 fun _ => by grind
  have m {η} (l : η ≤ η') x : bq Q e η s z x + (η' - η) * (Q *ᵥ x 0) e ^ 2 ≤ bq Q e η' s z x := by
    rw [q, q η']; simp +contextual [Fin.sum_univ_four]
    --> ⊢ bq Q e (-1) s z x + ((1 + η) * (Q *ᵥ x 0) e ^ 2 + (1 + η) / z * (Q *ᵥ x 1) e ^ 2 + (1 + η) / z * (Q *ᵥ x 2) e ^ 2 + (1 + η) / z * (Q *ᵥ x 3) e ^ 2) + (η' - η) * (Q *ᵥ x 0) e ^ 2 ≤ bq Q e (-1) s z x + ((1 + η') * (Q *ᵥ x 0) e ^ 2 + (1 + η') / z * (Q *ᵥ x 1) e ^ 2 + (1 + η') / z * (Q *ᵥ x 2) e ^ 2 + (1 + η') / z * (Q *ᵥ x 3) e ^ 2)
    nth_grw 2 3 4 [l]; /-> ⊢ bq Q e (-1) s z x + ((1 + η) * (Q *ᵥ x 0) e ^ 2 + (1 + η') / z * (Q *ᵥ x 1) e ^ 2 + (1 + η') / z * (Q *ᵥ x 2) e ^ 2 + (1 + η') / z * (Q *ᵥ x 3) e ^ 2) + (η' - η) * (Q *ᵥ x 0) e ^ 2 ≤ … -/ linarith
  have nn {t} (t0 : 0 < t) x : 0 ≤ bq Q e η' s z x + (t - 1) * (1 + η') * (Q *ᵥ x 0) e ^ 2 := by
    have : 0 ≤ bq Q e (-1) s z x + t * (1 + η') * (Q *ᵥ x 0) e ^ 2 := by rw [bq, add_neg_cancel]; /-> ⊢ 0 ≤ ∑ o, ∑ w, ((if o = 0 then 1 else z⁻¹) * if w = e then 0 else s) * (Q *ᵥ x o) w ^ 2 + t * (1 + η') * (Q *ᵥ x 0) e ^ 2 -/ positivity
    linarith [m (η := -1) (by linarith) x]
  replace k : CS 0.999975 (t * (1 + η') - η - 2.5e-5) (t⁻¹ * (1 + η') - η - 2.5e-5) :=
    ⟨by grw [← t0]; linarith, by grw [← t1]; linarith, by
      --> ⊢ 0.999975 ^ 2 ≤ (t * (1 + η') - η - 25e-6) * (t⁻¹ * (1 + η') - η - 25e-6)
      linear_combination (1 + η') * k - (1 + η') ^ 2 * mul_inv_cancel₀ tp.ne' +
        mul_nonneg (sub_nonneg.2 η1) (by linarith : 0 ≤ 0.00995 - 0.99 * η' - η)⟩
  refine cs_of_quad (fun r => ?_) (nn (inv_pos.2 tp) y)
  --> r : ℝ  ⊢ 0 ≤ bq Q e η' s z x + … + 2 * r * ((gmap JM u κ) x) y + r ^ 2 * …
  have a : _ ≤ κ * bq .. := h.back (x + r • y)
  --> a : 1.99995 * κ * (Q *ᵥ (x + r • y) 0) e ^ 2 - pairing JM (x + r • y) (Poly.act (gate u (dec JM u)) (x + r • y)) ≤ κ * bq Q e η s z (x + r • y)
  have b : _ ≤ κ * bq .. := (abs_le.1 (h.bound (x - r • y))).2
  --> b : pairing JM (x - r • y) (Poly.act (gate u (dec JM u)) (x - r • y)) ≤ κ * bq Q e η s z (x - r • y)
  have g x : pairing JM x (Poly.act (gate u (dec JM u)) x) = κ * gmap JM u κ x x := (mul_inv_cancel_left₀ h.pos.ne' _).symm
  have c : bq Q e η s z (x + r • y) + bq Q e η s z (x - r • y) = 2 * bq Q e η s z x + 2 * r ^ 2 * bq Q e η s z y := by
    simp only [bq, mul_sum, ← sum_add_distrib]
    --> ⊢ ∑ x_1, ∑ x_2, (((if x_1 = 0 then 1 else z⁻¹) * if x_2 = e then 1 + η else s) * (Q *ᵥ (x + r • y) x_1) x_2 ^ 2 + ((if x_1 = 0 then 1 else z⁻¹) * if x_2 = e then 1 + η else s) * (Q *ᵥ (x - r • y) x_1) x_2 ^ 2) = ∑ x_1, ∑ x_2, (2 * (((if x_1 = 0 then 1 else z⁻¹) * if x_2 = e then 1 + η else s) * (Q *ᵥ x x_1) x_2 ^ 2) + 2 * r ^ 2 * (((if x_1 = 0 then 1 else z⁻¹) * if x_2 = e then 1 + η else s) * (Q *ᵥ y x_1) x_2 ^ 2))
    exact s1 fun _ => s1 fun _ => by simp [-ite_mul, -mul_ite, mulVec_add, mulVec_sub, mulVec_smul]; /-> x✝¹ : X  ⊢ ((if x✝¹ = 0 then 1 else z⁻¹) * if x✝ = e then 1 + η else s) * ((Q *ᵥ x x✝¹) x✝ + r * (Q *ᵥ y x✝¹) x✝) ^ 2 + ((if x✝¹ = 0 then 1 else z⁻¹) * if x✝ = e then 1 + η else s) * ((Q *ᵥ x x✝¹) x✝ - r * (Q *ᵥ y x✝¹) x✝) ^ 2 = 2 * (((if x✝¹ = 0 then 1 else z⁻¹) * if x✝ = e then 1 + η else s) * (Q *ᵥ x x✝¹) x✝ ^ 2) + 2 * r ^ 2 * (((if x✝¹ = 0 then 1 else z⁻¹) * if x✝ = e then 1 + η else s) * (Q *ᵥ y x✝¹) x✝ ^ 2) -/ ring
  simp [g, mulVec_add, mulVec_smul, show gmap JM u κ y x = gmap JM u κ x y from congrArg _ (gform_comm h.sign y x)] at a b
  --> a : 1.99995 * κ * ((Q *ᵥ x 0) e + r * (Q *ᵥ y 0) e) ^ 2 ≤ κ * bq Q e η s z (x + r • y) + κ * (((gmap JM u κ) x) x + r * ((gmap JM u κ) x) y + r * (((gmap JM u κ) x) y + r * ((gmap JM u κ) y) y))
  --> b : κ * (((gmap JM u κ) x) x - r * ((gmap JM u κ) x) y - r * (((gmap JM u κ) x) y - r * ((gmap JM u κ) y) y)) ≤ κ * bq Q e η s z (x - r • y)
  have κ0 := h.pos
  --> κ0 : 0 < κ
  refine le_of_mul_le_mul_left ?_ κ0
  --> ⊢ κ * 0 ≤ κ * (… + …)
  linear_combination (a + b + κ * c) / 2 + κ * (m η1 x + r ^ 2 * m η1 y + (k.mul (cs_mul ((Q *ᵥ x 0) e) (-r * (Q *ᵥ y 0) e))).two)

theorem op (η0 : 0 ≤ η) (s0 : 0 < s) (s1' : s ≤ 1 + η) (s2 : 1 + η ≤ 2 * s) (z0 : 0 < z) (y) :
    ∑ o, ∑ w, (Q *ᵥ Poly.act (gate u (dec JM u)) y o) w ^ 2 /
      ((if o = 0 then 1 else z⁻¹) * (if w = e then 1 + η else s)) ≤ (1 + 1e-7) * κ ^ 2 * bq Q e η s z y := by
  obtain ⟨JW, a, -, c⟩ := h.almost
  --> JW : Reg M → ℝ;  a : ∀ (w : Reg M), JW w ^ 2 = 1
  --> c : ∀ (x : Reg M → ℝ), nsq (Q *ᵥ covec JM Q x - JW * x) ≤ 1e-16 * nsq x
  have k (x : X → Reg M → ℝ) := (h.gate_cs (fun o => jX o • covec JM Q (x o)) y)
  --> k : ∀ (x : X → Reg M → ℝ), CS (((gmap JM u κ) fun o => jX o • covec JM Q (x o)) y) (bq Q e η s z fun o => jX o • covec JM Q (x o)) (bq Q e η s z y)
  simp only [gmap_apply, gform, pairing_eq, bf_smul, h.form_covec, ← mul_assoc, ← sq, jX_sq, one_mul] at k
  --> k : ∀ (x : X → Reg M → ℝ), CS (κ⁻¹ * ∑ x_1, x x_1 ⬝ᵥ Q *ᵥ Poly.act (gate u (dec JM u)) y x_1) … (bq Q e η s z y)
  generalize Poly.act _ y = g, bq Q e η s z y = Y at *
  --> g : X → Reg M → ℝ;  Y : ℝ
  --> k : ∀ (x : X → Reg M → ℝ), CS (κ⁻¹ * ∑ x_1, x x_1 ⬝ᵥ Q *ᵥ g x_1) (bq Q e η s z fun o => jX o • covec JM Q (x o)) Y
  --> ⊢ ∑ o, ∑ w, (Q *ᵥ g o) w ^ 2 / … ≤ (1 + 1e-7) * κ ^ 2 * Y
  obtain ⟨d, hd⟩ : ∃ d : Reg M → ℝ, ∀ w, (if w = e then 1 + η else s) = d w := ⟨_, fun _ => rfl⟩
  obtain ⟨n, hn⟩ : ∃ n : X → ℝ, ∀ o, (if o = 0 then 1 else z⁻¹) = n o := ⟨_, fun _ => rfl⟩
  have d1 w : s ≤ d w ∧ d w ≤ 2 * s := by rw [← hd]; /-> ⊢ (s ≤ if w = e then 1 + η else s) ∧ (if w = e then 1 + η else s) ≤ 2 * s -/ split <;> constructor <;> linarith
  have d0 w := s0.trans_le (d1 w).1
  --> d0 : ∀ (w : Reg M), 0 < d w
  have n0 o : 0 < n o := by rw [← hn]; /-> ⊢ 0 < if o = 0 then 1 else z⁻¹ -/ positivity
  simp only [bq, hd, hn, mulVec_smul, Pi.smul_apply, smul_eq_mul, mul_pow, jX_sq, one_mul, mul_assoc, ← mul_sum] at k ⊢
  --> k : ∀ (x : X → Reg M → ℝ), CS (κ⁻¹ * ∑ x_1, x x_1 ⬝ᵥ Q *ᵥ g x_1) (∑ x_1, n x_1 * ∑ i, d i * (Q *ᵥ covec JM Q (x x_1)) i ^ 2) Y
  --> ⊢ ∑ x, ∑ x_1, (Q *ᵥ g x) x_1 ^ 2 / (n x * d x_1) ≤ (1 + 1e-7) * (κ ^ 2 * Y)
  have m x : ∑ w, d w * (Q *ᵥ covec JM Q x) w ^ 2 ≤ (1 + 1e-7) * ∑ w, d w * x w ^ 2 := by
    have p : s * nsq x ≤ ∑ w, d w * x w ^ 2 := by rw [nsq, mul_sum]; gcongr; /-> i : Reg M;  a✝ : i ∈ univ  ⊢ s ≤ d i -/ exact (d1 _).1
    trans (1 + 1e-8) * ∑ w, d w * x w ^ 2 + 2 * s * (1 + 1e8) * nsq (Q *ᵥ covec JM Q x - JW * x)
    --> ⊢ … ≤ (1 + 1e-8) * ∑ w, d w * x w ^ 2 + 2 * s * (1 + 1e8) * nsq (Q *ᵥ covec JM Q x - JW * x)
    · simp only [nsq, mul_sum, ← sum_add_distrib, Pi.sub_apply, Pi.mul_apply]
      --> ⊢ … ≤ ∑ x_1, ((1 + 1e-8) * (d x_1 * x x_1 ^ 2) + 2 * s * (1 + 1e8) * ((Q *ᵥ covec JM Q x) x_1 - JW x_1 * x x_1) ^ 2)
      refine sum_le_sum fun w _ => ?_
      --> w : Reg M;  x✝ : w ∈ univ
      --> ⊢ d w * (Q *ᵥ covec JM Q x) w ^ 2 ≤ (1 + 1e-8) * (d w * x w ^ 2) + 2 * s * (1 + 1e8) * ((Q *ᵥ covec JM Q x) w - JW w * x w) ^ 2
      have := d0 w
      --> this : 0 < d w
      generalize (Q *ᵥ covec JM Q x) w = r
      --> r : ℝ  ⊢ d w * r ^ 2 ≤ (1 + 1e-8) * (d w * x w ^ 2) + 2 * s * (1 + 1e8) * (r - JW w * x w) ^ 2
      linear_combination d w * peter (a := 1 + 1e-8) (b := 1 + 1e8) (by constructor <;> norm_num) (JW w * x w)
        (r - JW w * x w) + (1 + 1e-8) * d w * x w ^ 2 * a w + (1 + 1e8) * (r - JW w * x w) ^ 2 * (d1 w).2
    --> ⊢ (1 + 1e-8) * ∑ w, d w * x w ^ 2 + 2 * s * (1 + 1e8) * nsq (Q *ᵥ covec JM Q x - JW * x) ≤ (1 + 1e-7) * ∑ w, d w * x w ^ 2
    · linarith [mul_le_mul_of_nonneg_left (c x) s0.le, mul_nonneg s0.le (nsq_nonneg x)]
  have := ((k fun o w => (Q *ᵥ g o) w / (n o * d w)).mono (y := κ⁻¹ * ∑ o, ∑ w, (Q *ᵥ g o) w ^ 2 / (n o * d w))
    (a' := (1 + 1e-7) * ∑ o, ∑ w, (Q *ᵥ g o) w ^ 2 / (n o * d w))
    (congrArg _ <| s1 fun _ => s1 fun _ => by ring) (by
      --> ⊢ ∑ x, n x * ∑ i, d i * (Q *ᵥ covec JM Q fun w => (Q *ᵥ g x) w / (n x * d w)) i ^ 2 ≤ (1 + 1e-7) * ∑ o, ∑ w, (Q *ᵥ g o) w ^ 2 / (n o * d w)
      rw [mul_sum]; refine sum_le_sum fun o _ => ?_
      --> o : X;  x✝ : o ∈ univ
      --> ⊢ n o * ∑ i, d i * (Q *ᵥ covec JM Q fun w => (Q *ᵥ g o) w / (n o * d w)) i ^ 2 ≤ (1 + 1e-7) * ∑ w, (Q *ᵥ g o) w ^ 2 / (n o * d w)
      have := n0 o
      --> this : 0 < n o
      grw [m, mul_left_comm, mul_sum]; gcongr with w; have := d0 w; field_simp; rfl) le_rfl)
  --> this : CS (κ⁻¹ * ∑ o, ∑ w, (Q *ᵥ g o) w ^ 2 / (n o * d w)) ((1 + 1e-7) * ∑ o, ∑ w, (Q *ᵥ g o) w ^ 2 / (n o * d w)) Y
  generalize ∑ o, ∑ w, (Q *ᵥ g o) w ^ 2 / (n o * d w) = A at this ⊢
  --> A : ℝ;  this : CS (κ⁻¹ * A) ((1 + 1e-7) * A) Y  ⊢ A ≤ (1 + 1e-7) * (κ ^ 2 * Y)
  obtain ⟨-, Y0, k⟩ := this
  --> Y0 : 0 ≤ Y;  k : (κ⁻¹ * A) ^ 2 ≤ (1 + 1e-7) * A * Y
  have := h.pos
  --> this : 0 < κ
  rcases le_or_gt A 0 with A0 | A0
  --> A0 : A ≤ 0
  · exact A0.trans (by positivity)
  --> A0 : 0 < A
  · field_simp at k; /-> k : A ≤ κ ^ 2 * (1 + 1e-7) * Y -/ linarith

end Low
end
end Kag.Dress
end

section -- Poly.Analysis
/-! Three analytic lemmas: Schwarz for sums of monomials, a second-order Borel–Carathéodory
estimate, and Dobrushin's zero-freeness criterion. -/
namespace Kag.Poly
noncomputable section
open Metric Finset Filter Topology

theorem schwarz_sum {ι : Type} (s : Finset ι) (c : ι → ℂ) (n : ι → ℕ) (m : ℕ) {r K : ℝ}
    (hr : 1 ≤ r) (hn : ∀ i ∈ s, m ≤ n i) (h : ∀ ζ : ℂ, ‖ζ‖ = r → ‖∑ i ∈ s, c i * ζ ^ n i‖ ≤ K) :
    ‖∑ i ∈ s, c i‖ ≤ K / r ^ m := by
  have r0 : 0 < r := by linarith
  have := Complex.norm_le_of_forall_mem_frontier_norm_le
    (f := fun ζ : ℂ => ∑ i ∈ s, c i * ζ ^ (n i - m)) (U := ball 0 r) (C := K / r ^ m) (z := 1)
    isBounded_ball (Differentiable.diffContOnCl (by fun_prop)) ?_ ?_
  --> this : ‖∑ i ∈ s, c i * 1 ^ (n i - m)‖ ≤ K / r ^ m
  · simpa using this
  --> ⊢ ∀ z ∈ frontier (ball 0 r), ‖∑ i ∈ s, c i * z ^ (n i - m)‖ ≤ K / r ^ m
  · intro ζ hζ
    --> ζ : ℂ;  hζ : ζ ∈ frontier (ball 0 r)  ⊢ ‖∑ i ∈ s, c i * ζ ^ (n i - m)‖ ≤ K / r ^ m
    rw [frontier_ball _ r0.ne', mem_sphere_zero_iff_norm] at hζ
    --> hζ : ‖ζ‖ = r
    rw [le_div_iff₀ (by positivity)]
    --> ⊢ ‖∑ i ∈ s, c i * ζ ^ (n i - m)‖ * r ^ m ≤ K
    refine le_of_eq_of_le ?_ (h ζ hζ)
    --> ⊢ ‖∑ i ∈ s, c i * ζ ^ (n i - m)‖ * r ^ m = ‖∑ i ∈ s, c i * ζ ^ n i‖
    rw [← hζ, ← norm_pow, ← norm_mul, sum_mul]
    --> ⊢ ‖∑ i ∈ s, c i * ζ ^ (n i - m) * ζ ^ m‖ = ‖∑ i ∈ s, c i * ζ ^ n i‖
    congr 1
    --> ⊢ ∑ i ∈ s, c i * ζ ^ (n i - m) * ζ ^ m = ∑ i ∈ s, c i * ζ ^ n i
    exact sum_congr rfl fun i hi => by rw [mul_assoc, ← pow_add, Nat.sub_add_cancel (hn i hi)]
  --> ⊢ 1 ∈ closure (ball 0 r)
  · simpa [closure_ball _ r0.ne'] using hr

theorem peel {g : ℂ → ℂ} {ρ K : ℝ} (hρ : 0 < ρ) (hg : DifferentiableOn ℂ g (ball 0 ρ))
    (h : ∀ z ∈ ball 0 ρ, ‖g z - g 0‖ ≤ K * ρ) :
    ∃ f : ℂ → ℂ, DifferentiableOn ℂ f (ball 0 ρ) ∧ (∀ z ∈ ball 0 ρ, ‖f z‖ ≤ K) ∧
      ∀ z, g z - g 0 = z * f z := by
  refine ⟨dslope g 0, (Complex.differentiableOn_dslope (ball_mem_nhds _ hρ)).2 hg,
    fun z hz => ?_, fun z => by simpa using (sub_smul_dslope g 0 z).symm⟩
  --> z : ℂ;  hz : z ∈ ball 0 ρ  ⊢ ‖dslope g 0 z‖ ≤ K
  simpa [hρ.ne'] using Complex.norm_dslope_le_div_of_mapsTo_ball hg
    (fun z hz => mem_closedBall_iff_norm.2 (h z hz)) hz

theorem slope_zero {f : ℂ → ℂ} {M : ℝ} (hf : ContinuousAt f 0)
    (h : ∀ᶠ z in 𝓝 0, (z * f z).re ≤ M * ‖z‖ ^ 2) : f 0 = 0 := by
  set a := (starRingEnd ℂ) (f 0) with ha
  have t0 : Tendsto (fun t : ℝ => t) (𝓝[>] 0) (𝓝 0) := nhdsWithin_le_nhds
  have t1 : Tendsto (fun t : ℝ => t * a) (𝓝[>] 0) (𝓝 0) := by simpa using t0.ofReal.mul_const a
  have : (a * f 0).re ≤ 0 * (M * ‖a‖ ^ 2) := by
    refine le_of_tendsto_of_tendsto ((Complex.continuous_re.tendsto _).comp
      ((hf.tendsto.comp t1).const_mul a)) (t0.mul_const _) ?_
    --> ⊢ (Complex.re ∘ fun x => a * (f ∘ fun t => ↑t * a) x) ≤ᶠ[𝓝[>] 0] fun x => x * (M * ‖a‖ ^ 2)
    filter_upwards [t1.eventually h, self_mem_nhdsWithin] with t ht (t0 : 0 < t)
    --> t : ℝ;  ht : (↑t * a * f (↑t * a)).re ≤ M * ‖↑t * a‖ ^ 2;  t0 : 0 < t
    --> ⊢ (Complex.re ∘ fun x => a * (f ∘ fun t => ↑t * a) x) t ≤ t * (M * ‖a‖ ^ 2)
    rw [mul_assoc, Complex.re_ofReal_mul, norm_mul, Complex.norm_of_nonneg t0.le] at ht
    --> ht : t * (a * f (↑t * a)).re ≤ M * (t * ‖a‖) ^ 2
    exact le_of_mul_le_mul_left (ht.trans_eq (by ring)) t0
  rw [ha, ← Complex.normSq_eq_conj_mul_self, Complex.ofReal_re, zero_mul] at this
  --> this : Complex.normSq (f 0) ≤ 0
  exact Complex.normSq_eq_zero.1 (this.antisymm (Complex.normSq_nonneg _))

theorem re_lower {f : ℂ → ℂ} {M ρ : ℝ} (hM : 0 < M) (hρ : 1 < ρ)
    (hf : DifferentiableOn ℂ f (ball 0 (2 * ρ))) (f0 : f 0 = 0)
    (h : ∀ z ∈ ball 0 (2 * ρ), (f z).re ≤ M * ‖z‖ ^ 2) : -((1 + 32 / ρ) * M) ≤ (f 1).re := by
  have ρ0 : 0 < ρ := by linarith
  have sub : ball (0 : ℂ) ρ ⊆ ball 0 (2 * ρ) := ball_subset_ball (by linarith)
  obtain ⟨f₁, d₁, b₁, e₁⟩ := peel (K := 8 * M * ρ) ρ0 (hf.mono sub) fun z hz => by
    --> z : ℂ;  hz : z ∈ ball 0 ρ  ⊢ ‖f z - f 0‖ ≤ 8 * M * ρ * ρ
    rw [f0, sub_zero]
    --> ⊢ ‖f z‖ ≤ 8 * M * ρ * ρ
    refine (Complex.borelCaratheodory_zero (M := M * (2 * ρ) ^ 2) (by positivity) hf
      (fun w hw => (h w hw).trans (by have := (mem_ball_zero_iff.1 hw).le; /-> w : ℂ;  hw : w ∈ ball 0 (2 * ρ);  this : ‖w‖ ≤ 2 * ρ  ⊢ M * ‖w‖ ^ 2 ≤ M * (2 * ρ) ^ 2 -/ gcongr))
      (by positivity) (sub hz) f0).trans ?_
    --> ⊢ 2 * (M * (2 * ρ) ^ 2) * ‖z‖ / (2 * ρ - ‖z‖) ≤ 8 * M * ρ * ρ
    rw [mem_ball_zero_iff] at hz
    --> hz : ‖z‖ < ρ
    rw [div_le_iff₀ (by linarith)]
    --> ⊢ 2 * (M * (2 * ρ) ^ 2) * ‖z‖ ≤ 8 * M * ρ * ρ * (2 * ρ - ‖z‖)
    linear_combination 16 * M * ρ ^ 2 * hz.le
  --> f₁ : ℂ → ℂ;  d₁ : DifferentiableOn ℂ f₁ (ball 0 ρ);  b₁ : ∀ z ∈ ball 0 ρ, ‖f₁ z‖ ≤ 8 * M * ρ
  --> e₁ : ∀ (z : ℂ), f z - f 0 = z * f₁ z
  have z₁ : f₁ 0 = 0 := slope_zero (M := M) (d₁.continuousOn.continuousAt (ball_mem_nhds _ ρ0)) <| by
    --> ⊢ ∀ᶠ (z : ℂ) in 𝓝 0, (z * f₁ z).re ≤ M * ‖z‖ ^ 2
    filter_upwards [ball_mem_nhds 0 ρ0] with z hz
    --> z : ℂ;  hz : z ∈ ball 0 ρ
    rw [← e₁, f0, sub_zero]; /-> ⊢ (f z).re ≤ M * ‖z‖ ^ 2 -/ exact h z (sub hz)
  obtain ⟨f₂, d₂, b₂, e₂⟩ := peel (K := 8 * M) ρ0 d₁ (by simpa only [z₁, sub_zero] using b₁)
  --> f₂ : ℂ → ℂ;  d₂ : DifferentiableOn ℂ f₂ (ball 0 ρ);  b₂ : ∀ z ∈ ball 0 ρ, ‖f₂ z‖ ≤ 8 * M
  --> e₂ : ∀ (z : ℂ), f₁ z - f₁ 0 = z * f₂ z
  obtain ⟨f₃, -, b₃, e₃⟩ := peel (K := 16 * M / ρ) ρ0 d₂ fun z hz => by
    --> z : ℂ;  hz : z ∈ ball 0 ρ  ⊢ ‖f₂ z - f₂ 0‖ ≤ 16 * M / ρ * ρ
    rw [div_mul_cancel₀ _ ρ0.ne']
    --> ⊢ ‖f₂ z - f₂ 0‖ ≤ 16 * M
    linarith [norm_sub_le (f₂ z) (f₂ 0), b₂ z hz, b₂ 0 (mem_ball_self ρ0)]
  --> f₃ : ℂ → ℂ;  b₃ : ∀ z ∈ ball 0 ρ, ‖f₃ z‖ ≤ 16 * M / ρ;  e₃ : ∀ (z : ℂ), f₂ z - f₂ 0 = z * f₃ z
  have e z : f z = z ^ 2 * (f₂ 0 + z * f₃ z) := by
    linear_combination e₁ z + f0 + z * (e₂ z + z₁) + z ^ 2 * e₃ z
  have mI : Complex.I ∈ ball 0 ρ := by simpa using hρ
  have h1 := (abs_le.1 ((Complex.abs_re_le_norm _).trans (b₃ 1 (by simpa using hρ)))).1
  --> h1 : -(16 * M / ρ) ≤ (f₃ 1).re
  have h2 := (abs_le.1 ((Complex.abs_im_le_norm _).trans (b₃ _ mI))).1
  --> h2 : -(16 * M / ρ) ≤ (f₃ Complex.I).im
  have h3 := h _ (sub mI)
  --> h3 : (f Complex.I).re ≤ M * ‖Complex.I‖ ^ 2
  simp [e] at h3 ⊢
  --> h3 : (f₃ Complex.I).im ≤ M + (f₂ 0).re  ⊢ -((1 + 32 / ρ) * M) ≤ (f₂ 0).re + (f₃ 1).re
  linear_combination h1 + h2 + h3

/-- A zero-free function cannot fall much faster than it is allowed to grow. -/
theorem lower_of_zero_free {Z : ℂ → ℂ} {M ρ : ℝ} (hM : 0 < M) (hρ : 1 < ρ)
    (hZ : Differentiable ℂ Z) (Z0 : Z 0 = 1)
    (h : ∀ s, ‖s‖ ≤ 2 * ρ → Z s ≠ 0 ∧ ‖Z s‖ ≤ Real.exp (M * ‖s‖ ^ 2)) :
    Real.exp (-((1 + 32 / ρ) * M)) ≤ ‖Z 1‖ := by
  have h' s (hs : s ∈ ball 0 (2 * ρ)) := h s (mem_ball_zero_iff.1 hs).le
  --> h' : ∀ s ∈ ball 0 (2 * ρ), Z s ≠ 0 ∧ ‖Z s‖ ≤ Real.exp (M * ‖s‖ ^ 2)
  have m1 : (1 : ℂ) ∈ ball 0 (2 * ρ) := by simp; /-> ⊢ 1 < 2 * ρ -/ linarith
  obtain ⟨F, d, F0, eF⟩ := Light.exists_log hZ Z0 fun s hs => (h' s hs).1
  --> F : ℂ → ℂ;  d : DifferentiableOn ℂ F (ball 0 (2 * ρ));  F0 : F 0 = 0
  --> eF : ∀ s ∈ ball 0 (2 * ρ), Complex.exp (F s) = Z s
  have e s hs := eF s hs ▸ (F s).norm_exp.symm
  --> e : ∀ s ∈ ball 0 (2 * ρ), Real.exp (F s).re = ‖Z s‖
  rw [← e 1 m1, Real.exp_le_exp]
  --> ⊢ -((1 + 32 / ρ) * M) ≤ (F 1).re
  refine re_lower hM hρ d F0 fun s hs => ?_
  --> s : ℂ;  hs : s ∈ ball 0 (2 * ρ)  ⊢ (F s).re ≤ M * ‖s‖ ^ 2
  rw [← Real.exp_le_exp, e s hs]; /-> ⊢ ‖Z s‖ ≤ Real.exp (M * ‖s‖ ^ 2) -/ exact (h' s hs).2

variable {ι : Type} [DecidableEq ι]

/-- every cell of `A` is active, those of `S` may be -/
def mob (Z : Finset ι → ℂ) (A S : Finset ι) : ℂ := ∑ B ∈ A.powerset, (-1) ^ #B * Z (A \ B ∪ S)

theorem mob_insert (Z : Finset ι → ℂ) {A : Finset ι} {x : ι} (hx : x ∉ A) (S : Finset ι) :
    mob Z A (insert x S) = mob Z A S + mob Z (insert x A) S := by
  simp only [mob, sum_powerset_insert hx, ← sum_add_distrib]
  --> ⊢ ∑ B ∈ A.powerset, (-1) ^ #B * Z (A \ B ∪ insert x S) = ∑ x_1 ∈ A.powerset, ((-1) ^ #x_1 * Z (A \ x_1 ∪ S) + ((-1) ^ #x_1 * Z (insert x A \ x_1 ∪ S) + (-1) ^ #(insert x x_1) * Z (insert x A \ insert x x_1 ∪ S)))
  refine sum_congr rfl fun B hB => ?_
  --> B : Finset ι;  hB : B ∈ A.powerset
  --> ⊢ (-1) ^ #B * Z (A \ B ∪ insert x S) = (-1) ^ #B * Z (A \ B ∪ S) + ((-1) ^ #B * Z (insert x A \ B ∪ S) + (-1) ^ #(insert x B) * Z (insert x A \ insert x B ∪ S))
  have xB : x ∉ B := fun h => hx (mem_powerset.1 hB h)
  rw [card_insert_of_notMem xB, insert_sdiff_insert, sdiff_insert_of_notMem hx,
    insert_sdiff_of_notMem _ xB, union_insert, insert_union]
  --> ⊢ (-1) ^ #B * Z (insert x (A \ B ∪ S)) = (-1) ^ #B * Z (A \ B ∪ S) + ((-1) ^ #B * Z (insert x (A \ B ∪ S)) + (-1) ^ (#B + 1) * Z (A \ B ∪ S))
  ring

theorem dobrushin (Z : Finset ι → ℂ) (nb : ι → Finset ι) (hnb : ∀ x, #(nb x) ≤ 9) (Z0 : Z ∅ = 1)
    (hmul : ∀ A B, (∀ a ∈ A, ∀ b ∈ B, b ∉ nb a) → Z (A ∪ B) = Z A * Z B)
    (hw : ∀ A, ‖mob Z A ∅‖ ≤ (1 / 68) ^ #A) (S : Finset ι) : Z S ≠ 0 := by
  suffices Z S ≠ 0 ∧ ∀ A T : Finset ι, Disjoint A S → (∀ a ∈ A, ∀ b ∈ S, b ∈ nb a → b ∈ T) →
    ∀ n, #T ≤ n → ‖mob Z A S‖ ≤ (1 / 68) ^ #A * (5 / 4) ^ n * ‖Z S‖ from this.1
  induction S using Finset.strongInduction with | H S ih => ?_
  --> ih : ∀ t ⊂ S, Z t ≠ 0 ∧ ∀ (A T : Finset ι), Disjoint A t → (∀ a ∈ A, ∀ b ∈ t, b ∈ nb a → b ∈ T) → ∀ (n : ℕ), #T ≤ n → ‖mob Z A t‖ ≤ (1 / 68) ^ #A * (5 / 4) ^ n * ‖Z t‖
  replace ih x (hx : x ∈ S) := ih _ (erase_ssubset hx)
  --> ih : ∀ x ∈ S, Z (S.erase x) ≠ 0 ∧ ∀ (A T : Finset ι), Disjoint A (S.erase x) → (∀ a ∈ A, ∀ b ∈ S.erase x, b ∈ nb a → b ∈ T) → ∀ (n : ℕ), #T ≤ n → ‖mob Z A (S.erase x)‖ ≤ (1 / 68) ^ #A * (5 / 4) ^ n * ‖Z (S.erase x)‖
  have ratio x (hx : x ∈ S) : ‖Z (S.erase x)‖ ≤ 9 / 8 * ‖Z S‖ := by
    have a := (ih x hx).2 {x} (nb x) (by simp) (by simp) 9 (hnb x)
    --> a : ‖mob Z {x} (S.erase x)‖ ≤ (1 / 68) ^ #{x} * (5 / 4) ^ 9 * ‖Z (S.erase x)‖
    have m0 S : mob Z ∅ S = Z S := by simp [mob]
    have b := mob_insert Z (notMem_empty x) (S.erase x)
    --> b : mob Z ∅ (insert x (S.erase x)) = mob Z ∅ (S.erase x) + mob Z (insert x ∅) (S.erase x)
    rw [m0, m0, insert_erase hx, insert_empty] at b
    --> b : Z S = Z (S.erase x) + mob Z {x} (S.erase x)
    have c := norm_sub_le (Z S) (mob Z {x} (S.erase x))
    --> c : ‖Z S - mob Z {x} (S.erase x)‖ ≤ ‖Z S‖ + ‖mob Z {x} (S.erase x)‖
    rw [sub_eq_of_eq_add b] at c
    --> c : ‖Z (S.erase x)‖ ≤ ‖Z S‖ + ‖mob Z {x} (S.erase x)‖
    rw [card_singleton] at a
    --> a : ‖mob Z {x} (S.erase x)‖ ≤ (1 / 68) ^ 1 * (5 / 4) ^ 9 * ‖Z (S.erase x)‖
    linarith [norm_nonneg (Z S)]
  refine ⟨fun h0 => ?_, fun A T dis hT n hn => ?_⟩
  --> h0 : Z S = 0  ⊢ False
  · obtain rfl | ⟨x, hx⟩ := S.eq_empty_or_nonempty
    --> ih : ∀ x ∈ ∅, Z (∅.erase x) ≠ 0 ∧ ∀ (A T : Finset ι), Disjoint A (∅.erase x) → (∀ a ∈ A, ∀ b ∈ ∅.erase x, b ∈ nb a → b ∈ T) → ∀ (n : ℕ), #T ≤ n → ‖mob Z A (∅.erase x)‖ ≤ (1 / 68) ^ #A * (5 / 4) ^ n * ‖Z (∅.erase x)‖
    --> ratio : ∀ x ∈ ∅, ‖Z (∅.erase x)‖ ≤ 9 / 8 * ‖Z ∅‖;  h0 : Z ∅ = 0
    · simp [Z0] at h0
    --> x : ι;  hx : x ∈ S
    · exact (ih x hx).1 (by simpa [h0] using ratio x hx)
  --> A T : Finset ι;  dis : Disjoint A S;  hT : ∀ a ∈ A, ∀ b ∈ S, b ∈ nb a → b ∈ T;  n : ℕ;  hn : #T ≤ n
  by_cases! sep : ∀ a ∈ A, ∀ b ∈ S, b ∉ nb a
  --> sep : ∀ a ∈ A, ∀ b ∈ S, b ∉ nb a
  · have : mob Z A S = mob Z A ∅ * Z S := by
      simp only [mob, sum_mul, union_empty, mul_assoc]
      --> ⊢ ∑ B ∈ A.powerset, (-1) ^ #B * Z (A \ B ∪ S) = ∑ x ∈ A.powerset, (-1) ^ #x * (Z (A \ x) * Z S)
      exact sum_congr rfl fun B _ => by rw [hmul _ _ fun a ha => sep a (sdiff_subset ha)]
    rw [this, norm_mul]; gcongr
    --> ⊢ ‖mob Z A ∅‖ ≤ (1 / 68) ^ #A * (5 / 4) ^ n
    exact (hw A).trans (le_mul_of_one_le_right (by positivity) (one_le_pow₀ (by norm_num)))
  --> sep : ∃ a ∈ A, ∃ b ∈ S, b ∈ nb a
  obtain ⟨a, ha, x, hx, ax⟩ := sep
  --> a : ι;  ha : a ∈ A;  x : ι;  hx : x ∈ S;  ax : x ∈ nb a
  have xA : x ∉ A := disjoint_right.1 dis hx
  have cT := card_erase_add_one (hT a ha x hx ax)
  --> cT : #(T.erase x) + 1 = #T
  obtain ⟨n, rfl⟩ : ∃ m, n = m + 1 := ⟨n - 1, by omega⟩
  --> ⊢ ‖mob Z A S‖ ≤ (1 / 68) ^ #A * (5 / 4) ^ (n + 1) * ‖Z S‖
  have dis' := dis.mono_right (erase_subset x S)
  --> dis' : Disjoint A (S.erase x)
  have b := (ih x hx).2 A (T.erase x) dis' (by clear * - hT; grind) n (by omega)
  --> b : ‖mob Z A (S.erase x)‖ ≤ (1 / 68) ^ #A * (5 / 4) ^ n * ‖Z (S.erase x)‖
  have c := (ih x hx).2 (insert x A) (T.erase x ∪ nb x) (by simpa using dis')
    (by clear * - hT; grind) (n + 9) (by have := card_union_le (T.erase x) (nb x); have := hnb x; /-> this✝ : #(T.erase x ∪ nb x) ≤ #(T.erase x) + #(nb x);  this : #(nb x) ≤ 9  ⊢ #(T.erase x ∪ nb x) ≤ n + 9 -/ omega)
  --> c : ‖mob Z (insert x A) (S.erase x)‖ ≤ (1 / 68) ^ #(insert x A) * (5 / 4) ^ (n + 9) * ‖Z (S.erase x)‖
  rw [card_insert_of_notMem xA] at c
  --> c : ‖mob Z (insert x A) (S.erase x)‖ ≤ (1 / 68) ^ (#A + 1) * (5 / 4) ^ (n + 9) * ‖Z (S.erase x)‖
  have d := norm_add_le (mob Z A (S.erase x)) (mob Z (insert x A) (S.erase x))
  --> d : ‖mob Z A (S.erase x) + mob Z (insert x A) (S.erase x)‖ ≤ ‖mob Z A (S.erase x)‖ + ‖mob Z (insert x A) (S.erase x)‖
  rw [← mob_insert Z xA, insert_erase hx] at d
  --> d : ‖mob Z A S‖ ≤ ‖mob Z A (S.erase x)‖ + ‖mob Z (insert x A) (S.erase x)‖
  have e : (1 + (5 / 4) ^ 9 / 68) * ‖Z (S.erase x)‖ ≤ 5 / 4 * ‖Z S‖ := by
    linarith [ratio x hx, norm_nonneg (Z S)]
  linear_combination b + c + d + (1 / 68) ^ #A * (5 / 4) ^ n * e

end
end Kag.Poly
end

section -- Poly.Circuit
/-! Circuits drawn in the plane, and their amplitudes as sums over histories. -/
namespace Kag.Poly
noncomputable section
open Finset Function
open scoped Classical

def near (m : ℕ) (x y : ℤ × ℤ) : Prop :=
  x.1 ≤ y.1 + m ∧ y.1 ≤ x.1 + m ∧ x.2 ≤ y.2 + m ∧ y.2 ≤ x.2 + m

/-- A basis state `b : S` puts the label `val b j` on the wire `j`; `0` is the vacuum.  Gate `t` sits
at `gp t`, touches the wires `act t`, reads them with `loc` and writes them with `put`. -/
structure Circuit (S J A : Type) [Zero S] [Zero A] where
  val : S → J → A
  act : ℕ → J → Prop
  loc : ℕ → S → A
  put : ℕ → A → S → S
  gp : ℕ → ℤ × ℤ
  pos : ℕ → J → ℤ × ℤ
  val_eq : ∀ b c, b = c ↔ ∀ j, val b j = val c j
  val_zero : ∀ j, val 0 j = 0
  mix : ∀ (P : J → Prop) b c, ∃ d, ∀ j, val d j = if P j then val b j else val c j
  loc_eq : ∀ t b c, loc t b = loc t c ↔ ∀ j, act t j → val b j = val c j
  loc_zero : ∀ t, loc t 0 = 0
  loc_put : ∀ t a b, loc t (put t a b) = a
  put_idle : ∀ t a b j, ¬ act t j → val (put t a b) j = val b j
  pos_act : ∀ t j, act t j → pos t j = gp t ∧ near 1 (pos (t + 1) j) (gp t)
  pos_idle : ∀ t j, ¬ act t j → pos (t + 1) j = pos t j

variable {S J A : Type} [Zero S] [Zero A] [Fintype S] [Fintype A]

/-- the operator norm is at most `exp e` -/
def Bound (G : A → A → ℂ) (e : ℝ) : Prop :=
  ∀ y : A → ℂ, ∑ a', ‖∑ a, G a' a * y a‖ ^ 2 ≤ Real.exp e ^ 2 * ∑ a, ‖y a‖ ^ 2

namespace Circuit
variable (C : Circuit S J A) {P Q : ℤ × ℤ → Prop} {G : ℕ → A → A → ℂ} {N t : ℕ} {b c : S}

theorem loc_eq_zero : C.loc t b = 0 ↔ ∀ j, C.act t j → C.val b j = 0 := by
  simpa only [C.loc_zero, C.val_zero] using C.loc_eq t b 0

theorem put_loc (h : ∀ j, ¬ C.act t j → C.val b j = C.val c j) : C.put t (C.loc t c) b = c :=
  (C.val_eq _ _).2 fun j => by
    --> ⊢ C.val (C.put t (C.loc t c) b) j = C.val c j
    by_cases a : C.act t j
    --> a : C.act t j
    · exact (C.loc_eq ..).1 (C.loc_put ..) j a
    --> a : ¬C.act t j
    · rw [C.put_idle _ _ _ _ a, h j a]

theorem put_put (a a' : A) : C.put t a (C.put t a' b) = C.put t a b := by
  simpa only [C.loc_put] using C.put_loc (t := t) (b := C.put t a' b) (c := C.put t a b)
    fun j h => by simp only [C.put_idle _ _ _ _ h]

theorem sum_put (t : ℕ) (f : S → ℝ) : ∑ b, ∑ a, f (C.put t a b) = Fintype.card A * ∑ b, f b := by
  have : Involutive fun x : S × A => (C.put t x.2 x.1, C.loc t x.1) := fun x => by
    --> x : S × A
    --> ⊢ (fun x => (C.put t x.2 x.1, C.loc t x.1)) ((fun x => (C.put t x.2 x.1, C.loc t x.1)) x) = x
    simp [C.put_put, C.loc_put, C.put_loc]
  simpa [Fintype.sum_prod_type, mul_sum] using this.bijective.sum_comp fun x => f x.1

/-- only wires in the region `P` are excited -/
def ok (P : ℤ × ℤ → Prop) (t : ℕ) (b : S) : Prop := ∀ j, ¬ P (C.pos t j) → C.val b j = 0

def IsHist (P : ℤ × ℤ → Prop) (N : ℕ) (b : S) (h : ℕ → S) : Prop :=
  h 0 = 0 ∧ h N = b ∧ (∀ t, N < t → h t = 0) ∧ (∀ t, C.ok P t (h t)) ∧
    ∀ t < N, ∀ j, ¬ C.act t j → C.val (h (t + 1)) j = C.val (h t) j

def hist (P : ℤ × ℤ → Prop) (N : ℕ) (b : S) : Finset (ℕ → S) :=
  Set.Finite.toFinset (s := {h | C.IsHist P N b h}) <|
    (Set.finite_range fun (f : Fin (N + 1) → S) t => if h : t < N + 1 then f ⟨t, h⟩ else 0).subset
      fun h hh => ⟨fun t => h t, funext fun t => by have := hh.2.2.1 t; /-> this : N < t → h t = 0  ⊢ (fun f t => if h : t < N + 1 then f ⟨t, h⟩ else 0) (fun t => h ↑t) t = h t -/ grind⟩

theorem mem_hist {h : ℕ → S} : h ∈ C.hist P N b ↔ C.IsHist P N b h := Set.Finite.mem_toFinset _

def wt (G : ℕ → A → A → ℂ) (N : ℕ) (h : ℕ → S) : ℂ :=
  ∏ t ∈ range N, G t (C.loc t (h (t + 1))) (C.loc t (h t))

def amp (P : ℤ × ℤ → Prop) (G : ℕ → A → A → ℂ) (N : ℕ) (b : S) : ℂ :=
  ∑ h ∈ C.hist P N b, C.wt G N h

theorem ok_zero (P t) : C.ok P t 0 := fun j _ => C.val_zero j

theorem amp_eq_one (hG : ∀ t, G t 0 0 = 1) (H : ∀ h, C.IsHist P N 0 h → ∀ t, h t = 0) :
    C.amp P G N 0 = 1 := by
  rw [amp, sum_eq_single_of_mem 0]
  --> ⊢ C.wt G N 0 = 1
  · simp [wt, C.loc_zero, hG]
  --> ⊢ 0 ∈ C.hist P N 0
  · simp [mem_hist, IsHist, ok_zero]
  --> ⊢ ∀ b ∈ C.hist P N 0, b ≠ 0 → C.wt G N b = 0
  · exact fun h hh n => (n (funext (H h (C.mem_hist.1 hh)))).elim

theorem amp_zero (hG : ∀ t, G t 0 0 = 1) : C.amp P G 0 b = if b = 0 then 1 else 0 := by
  split_ifs with e
  --> e : b = 0  ⊢ C.amp P G 0 b = 1
  · exact e ▸ C.amp_eq_one hG fun h hh t => by cases t; /-> h : ℕ → S;  hh : C.IsHist P 0 0 h  ⊢ h 0 = 0 -/ exacts [hh.1, hh.2.2.1 _ (by omega)]
  --> e : ¬b = 0  ⊢ C.amp P G 0 b = 0
  · exact sum_eq_zero fun h hh => (e ((C.mem_hist.1 hh).2.1 ▸ (C.mem_hist.1 hh).1)).elim

theorem amp_not_ok (n : ¬ C.ok P N b) : C.amp P G N b = 0 :=
  sum_eq_zero fun h hh => (n ((C.mem_hist.1 hh).2.1 ▸ (C.mem_hist.1 hh).2.2.2.1 N)).elim

theorem amp_succ (o : C.ok P (N + 1) b) :
    C.amp P G (N + 1) b = ∑ a, G N (C.loc N b) a * C.amp P G N (C.put N a b) := by
  rw [amp, ← sum_fiberwise _ fun h : ℕ → S => C.loc N (h N)]
  --> ⊢ ∑ j, ∑ i ∈ C.hist P (N + 1) b with C.loc N (i N) = j, C.wt G (N + 1) i = …
  refine sum_congr rfl fun a _ => ?_
  --> a : A;  x✝ : a ∈ univ  ⊢ ∑ i ∈ C.hist P (N + 1) b with C.loc N (i N) = a, C.wt G (N + 1) i = …
  rw [amp, mul_sum]
  --> ⊢ … = ∑ i ∈ C.hist P N (C.put N a b), G N (C.loc N b) a * C.wt G N i
  apply sum_nbij' (update · (N + 1) 0) (update · (N + 1) b) <;> simp only [mem_filter, mem_hist]
  --> ⊢ ∀ (a_1 : ℕ → S), C.IsHist P (N + 1) b a_1 ∧ C.loc N (a_1 N) = a → C.IsHist P N (C.put N a b) (update a_1 (N + 1) 0)
  · rintro h ⟨⟨h0, rfl, h1, h2, h3⟩, rfl⟩
    --> h : ℕ → S;  h0 : h 0 = 0;  o : C.ok P (N + 1) (h (N + 1));  h1 : ∀ (t : ℕ), N + 1 < t → h t = 0
    --> h2 : ∀ (t : ℕ), C.ok P t (h t)
    --> h3 : ∀ t < N + 1, ∀ (j : J), ¬C.act t j → C.val (h (t + 1)) j = C.val (h t) j
    --> x✝ : C.loc N (h N) ∈ univ  ⊢ C.IsHist P N (C.put N (C.loc N (h N)) (h (N + 1))) (update h (N + 1) 0)
    rw [C.put_loc (h3 N (by omega))]
    --> ⊢ C.IsHist P N (h N) (update h (N + 1) 0)
    have := C.ok_zero P (N + 1)
    --> this : C.ok P (N + 1) 0
    exact ⟨by simpa, by simp, by grind, by grind, by grind⟩
  --> ⊢ ∀ (a_1 : ℕ → S), C.IsHist P N (C.put N a b) a_1 → C.IsHist P (N + 1) b (update a_1 (N + 1) b) ∧ C.loc N (update a_1 (N + 1) b N) = a
  · rintro h ⟨h0, e, h1, h2, h3⟩
    --> h : ℕ → S;  h0 : h 0 = 0;  e : h N = C.put N a b;  h1 : ∀ (t : ℕ), N < t → h t = 0
    --> h2 : ∀ (t : ℕ), C.ok P t (h t)
    --> h3 : ∀ t < N, ∀ (j : J), ¬C.act t j → C.val (h (t + 1)) j = C.val (h t) j
    --> ⊢ C.IsHist P (N + 1) b (update h (N + 1) b) ∧ C.loc N (update h (N + 1) b N) = a
    have := C.put_idle N a b
    --> this : ∀ (j : J), ¬C.act N j → C.val (C.put N a b) j = C.val b j
    exact ⟨⟨by simpa, by simp, by grind, by grind, by grind⟩, by simp [e, C.loc_put]⟩
  --> ⊢ ∀ (a_1 : ℕ → S), C.IsHist P (N + 1) b a_1 ∧ C.loc N (a_1 N) = a → update (update a_1 (N + 1) 0) (N + 1) b = a_1
  · rintro h ⟨⟨-, rfl, -⟩, -⟩; /-> h : ℕ → S;  o : C.ok P (N + 1) (h (N + 1))  ⊢ update (update h (N + 1) 0) (N + 1) (h (N + 1)) = h -/ simp
  --> ⊢ ∀ (a_1 : ℕ → S), C.IsHist P N (C.put N a b) a_1 → update (update a_1 (N + 1) b) (N + 1) 0 = a_1
  · rintro h ⟨-, -, h1, -⟩; /-> h : ℕ → S;  h1 : ∀ (t : ℕ), N < t → h t = 0  ⊢ update (update h (N + 1) b) (N + 1) 0 = h -/ simp [h1 (N + 1)]
  --> ⊢ ∀ (a_1 : ℕ → S), C.IsHist P (N + 1) b a_1 ∧ C.loc N (a_1 N) = a → C.wt G (N + 1) a_1 = G N (C.loc N b) a * C.wt G N (update a_1 (N + 1) 0)
  · rintro h ⟨⟨-, rfl, -⟩, rfl⟩
    --> h : ℕ → S;  o : C.ok P (N + 1) (h (N + 1));  x✝ : C.loc N (h N) ∈ univ
    --> ⊢ C.wt G (N + 1) h = G N (C.loc N (h (N + 1))) (C.loc N (h N)) * C.wt G N (update h (N + 1) 0)
    rw [wt, prod_range_succ_comm]
    --> ⊢ … * ∏ x ∈ range N, G x (C.loc x (h (x + 1))) (C.loc x (h x)) = G N (C.loc N (h (N + 1))) (C.loc N (h N)) * C.wt G N (update h (N + 1) 0)
    exact congrArg _ (prod_congr rfl fun t ht => by grind)

theorem amp_far (hG : G N 0 0 = 1) (far : ∀ x, P x → ¬ near 1 x (C.gp N)) (o : C.ok P (N + 1) b) :
    C.amp P G (N + 1) b = C.amp P G N b := by
  have z : C.loc N b = 0 := C.loc_eq_zero.2 fun j a => o j fun p => far _ p (C.pos_act _ _ a).2
  rw [C.amp_succ o, Fintype.sum_eq_single (C.loc N b), C.put_loc fun _ _ => rfl, z, hG, one_mul]
  --> ⊢ ∀ (x : A), x ≠ C.loc N b → G N (C.loc N b) x * C.amp P G N (C.put N x b) = 0
  intro a n
  --> a : A;  n : a ≠ C.loc N b  ⊢ G N (C.loc N b) a * C.amp P G N (C.put N a b) = 0
  rw [C.amp_not_ok fun o => n ?_, mul_zero]
  --> o : C.ok P N (C.put N a b)  ⊢ a = C.loc N b
  rw [z, ← C.loc_put N a b]
  --> ⊢ C.loc N (C.put N a b) = 0
  exact C.loc_eq_zero.2 fun j a => o j fun p => far _ p (by simp [(C.pos_act _ _ a).1, near])

theorem amp_bound (hG : ∀ t, G t 0 0 = 1) (e : ℕ → ℝ) (e0 : ∀ t, 0 ≤ e t)
    (H : ∀ t x, P x → near 1 x (C.gp t) → Bound (G t) (e t)) (N : ℕ) (b : S) :
    ‖C.amp P G N b‖ ≤ Real.exp (∑ t ∈ range N, e t) := by
  refine le_of_sq_le_sq ((single_le_sum (f := fun b => ‖C.amp P G N b‖ ^ 2)
    (fun _ _ => sq_nonneg _) (mem_univ b)).trans ?_) (Real.exp_nonneg _)
  --> ⊢ ∑ x, ‖C.amp P G N x‖ ^ 2 ≤ Real.exp (∑ t ∈ range N, e t) ^ 2
  induction N with
  --> ⊢ ∑ x, ‖C.amp P G 0 x‖ ^ 2 ≤ Real.exp (∑ t ∈ range 0, e t) ^ 2
  | zero => simp [C.amp_zero hG, apply_ite norm]
  | succ N ih =>
    --> ih : ∑ x, ‖C.amp P G N x‖ ^ 2 ≤ Real.exp (∑ t ∈ range N, e t) ^ 2
    --> ⊢ ∑ x, ‖C.amp P G (N + 1) x‖ ^ 2 ≤ Real.exp (∑ t ∈ range (N + 1), e t) ^ 2
    rw [sum_range_succ_comm, Real.exp_add, mul_pow]
    --> ⊢ ∑ x, ‖C.amp P G (N + 1) x‖ ^ 2 ≤ Real.exp (e N) ^ 2 * Real.exp (∑ x ∈ range N, e x) ^ 2
    grw [← ih]
    --> ⊢ ∑ x, ‖C.amp P G (N + 1) x‖ ^ 2 ≤ Real.exp (e N) ^ 2 * ∑ x, ‖C.amp P G N x‖ ^ 2
    have cut (f : S → ℂ) (h : ∀ b, C.ok P (N + 1) b → C.amp P G (N + 1) b = f b) :
        ∑ b, ‖C.amp P G (N + 1) b‖ ^ 2 ≤ ∑ b, ‖f b‖ ^ 2 := sum_le_sum fun b _ => by
      --> f : S → ℂ;  h : ∀ (b : S), C.ok P (N + 1) b → C.amp P G (N + 1) b = f b;  x✝ : b ∈ univ
      --> ⊢ ‖C.amp P G (N + 1) b‖ ^ 2 ≤ ‖f b‖ ^ 2
      by_cases o : C.ok P (N + 1) b
      --> o : C.ok P (N + 1) b
      · rw [h b o]
      --> o : ¬C.ok P (N + 1) b
      · simp [C.amp_not_ok o]
    by_cases! far : ∀ x, P x → ¬ near 1 x (C.gp N)
    --> far : ∀ (x : ℤ × ℤ), P x → ¬near 1 x (C.gp N)
    · exact (cut _ fun b => C.amp_far (hG N) far).trans
        (le_mul_of_one_le_left (by positivity) (one_le_pow₀ (Real.one_le_exp (e0 N))))
    --> far : ∃ x, P x ∧ near 1 x (C.gp N)
    obtain ⟨x, p, n⟩ := far
    --> x : ℤ × ℤ;  p : P x;  n : near 1 x (C.gp N)
    refine (cut _ fun b => C.amp_succ).trans
      (le_of_mul_le_mul_left ?_ (Nat.cast_pos.2 (Fintype.card_pos (α := A))))
    --> ⊢ ↑(Fintype.card A) * ∑ b, ‖∑ a, G N (C.loc N b) a * C.amp P G N (C.put N a b)‖ ^ 2 ≤ ↑(Fintype.card A) * (Real.exp (e N) ^ 2 * ∑ x, ‖C.amp P G N x‖ ^ 2)
    rw [mul_left_comm, ← C.sum_put N, ← C.sum_put N, mul_sum]
    --> ⊢ ∑ b, ∑ a, ‖∑ a_1, G N (C.loc N (C.put N a b)) a_1 * C.amp P G N (C.put N a_1 (C.put N a b))‖ ^ 2 ≤ ∑ i, Real.exp (e N) ^ 2 * ∑ a, ‖C.amp P G N (C.put N a i)‖ ^ 2
    simp only [C.loc_put, C.put_put]
    --> ⊢ ∑ x, ∑ x_1, ‖∑ x_2, G N x_1 x_2 * C.amp P G N (C.put N x_2 x)‖ ^ 2 ≤ …
    exact sum_le_sum fun b _ => H N x p n _

theorem amp_mul (hG : ∀ t, G t 0 0 = 1) (sep : ∀ x y, P x → Q y → ¬ near 2 x y) :
    C.amp (fun x => P x ∨ Q x) G N 0 = C.amp P G N 0 * C.amp Q G N 0 := by
  choose mx hm using fun (f g : ℕ → S) t => C.mix (fun j => P (C.pos t j)) (f t) (g t)
  --> mx : (ℕ → S) → (ℕ → S) → ℕ → S
  --> hm : ∀ (f g : ℕ → S) (t : ℕ) (j : J), C.val (mx f g t) j = if P (C.pos t j) then C.val (f t) j else C.val (g t) j
  have dis x (p : P x) : ¬ Q x := fun q => sep x x p q (by simp [near])
  have mh {P₁ P₂ P₃ f g} (hf : C.IsHist P₁ N 0 f) (hg : C.IsHist P₂ N 0 g)
      (i : ∀ x, ¬ P₃ x → (P x → ¬ P₁ x) ∧ (¬ P x → ¬ P₂ x)) : C.IsHist P₃ N 0 (mx f g) := by
    have z t (a : f t = 0) (b : g t = 0) : mx f g t = 0 := (C.val_eq _ _).2 (by simp [hm, a, b])
    obtain ⟨f0, f1, f2, f3, f4⟩ := hf
    --> f0 : f 0 = 0;  f1 : f N = 0;  f2 : ∀ (t : ℕ), N < t → f t = 0;  f3 : ∀ (t : ℕ), C.ok P₁ t (f t)
    --> f4 : ∀ t < N, ∀ (j : J), ¬C.act t j → C.val (f (t + 1)) j = C.val (f t) j
    obtain ⟨g0, g1, g2, g3, g4⟩ := hg
    --> g0 : g 0 = 0;  g1 : g N = 0;  g2 : ∀ (t : ℕ), N < t → g t = 0;  g3 : ∀ (t : ℕ), C.ok P₂ t (g t)
    --> g4 : ∀ t < N, ∀ (j : J), ¬C.act t j → C.val (g (t + 1)) j = C.val (g t) j
    refine ⟨z _ f0 g0, z _ f1 g1, fun t h => z _ (f2 t h) (g2 t h), fun t j n => ?_,
      fun t h j n => by rw [hm, hm, f4 t h j n, g4 t h j n, C.pos_idle t j n]⟩
    --> t : ℕ;  j : J;  n : ¬P₃ (C.pos t j)  ⊢ C.val (mx f g t) j = 0
    rw [hm]; split_ifs with p
    --> p : P (C.pos t j)  ⊢ C.val (f t) j = 0
    exacts [f3 t j ((i _ n).1 p), g3 t j ((i _ n).2 p)]
  have z : C.IsHist (fun _ => False) N 0 0 := by simp [IsHist, ok_zero]
  --> z : C.IsHist (fun x => False) N 0 0
  rw [amp, amp, amp, sum_mul_sum, ← sum_product', eq_comm]
  --> ⊢ ∑ x ∈ C.hist P N 0 ×ˢ C.hist Q N 0, C.wt G N x.1 * C.wt G N x.2 = ∑ h ∈ C.hist (fun x => P x ∨ Q x) N 0, C.wt G N h
  apply sum_nbij' (fun x => mx x.1 x.2) (fun h => (mx h 0, mx 0 h)) <;>
    simp only [mem_product, mem_hist, Prod.forall, Prod.mk.injEq]
  --> ⊢ ∀ (a b : ℕ → S), C.IsHist P N 0 a ∧ C.IsHist Q N 0 b → C.IsHist (fun x => P x ∨ Q x) N 0 (mx a b)
  · exact fun f g h => mh h.1 h.2 (by simp +contextual)
  --> ⊢ ∀ (a : ℕ → S), C.IsHist (fun x => P x ∨ Q x) N 0 a → C.IsHist P N 0 (mx a 0) ∧ C.IsHist Q N 0 (mx 0 a)
  · exact fun f h => ⟨mh h z (by simp +contextual), mh z h (by simp +contextual)⟩
  --> ⊢ ∀ (a b : ℕ → S), C.IsHist P N 0 a ∧ C.IsHist Q N 0 b → mx (mx a b) 0 = a ∧ mx 0 (mx a b) = b
  · rintro f g ⟨hf, hg⟩
    --> f g : ℕ → S;  hf : C.IsHist P N 0 f;  hg : C.IsHist Q N 0 g  ⊢ mx (mx f g) 0 = f ∧ mx 0 (mx f g) = g
    constructor <;> refine funext fun t => (C.val_eq _ _).2 fun j => ?_ <;>
      by_cases p : P (C.pos t j) <;> simp only [hm, p, if_true, if_false, Pi.zero_apply, C.val_zero]
    --> t : ℕ;  j : J;  p : ¬P (C.pos t j)  ⊢ 0 = C.val (f t) j
    exacts [(hf.2.2.2.1 t j p).symm, (hg.2.2.2.1 t j (dis _ p)).symm]
  --> ⊢ ∀ (a : ℕ → S), C.IsHist (fun x => P x ∨ Q x) N 0 a → mx (mx a 0) (mx 0 a) = a
  · exact fun f _ => funext fun t => (C.val_eq _ _).2 fun j => by simp +contextual [hm]
  --> ⊢ ∀ (a b : ℕ → S), C.IsHist P N 0 a ∧ C.IsHist Q N 0 b → C.wt G N a * C.wt G N b = C.wt G N (mx a b)
  rintro f g ⟨⟨-, -, -, hf, -⟩, -, -, -, hg, -⟩
  --> f g : ℕ → S;  hf : ∀ (t : ℕ), C.ok P t (f t);  hg : ∀ (t : ℕ), C.ok Q t (g t)
  --> ⊢ C.wt G N f * C.wt G N g = C.wt G N (mx f g)
  rw [wt, wt, wt, ← prod_mul_distrib]
  --> ⊢ ∏ x ∈ range N, G x (C.loc x (f (x + 1))) (C.loc x (f x)) * G x (C.loc x (g (x + 1))) (C.loc x (g x)) = ∏ t ∈ range N, G t (C.loc t (mx f g (t + 1))) (C.loc t (mx f g t))
  refine prod_congr rfl fun t _ => ?_
  --> t : ℕ;  x✝ : t ∈ range N
  --> ⊢ G t (C.loc t (f (t + 1))) (C.loc t (f t)) * G t (C.loc t (g (t + 1))) (C.loc t (g t)) = …
  have key {R} (f g h : ℕ → S) (hf : ∀ t, C.ok R t (f t)) (far : ∀ x, R x → ¬ near 1 x (C.gp t))
      (e : ∀ t j, ¬ R (C.pos t j) → C.val (h t) j = C.val (g t) j) :
      G t (C.loc t (f (t + 1))) (C.loc t (f t)) * G t (C.loc t (g (t + 1))) (C.loc t (g t)) =
        G t (C.loc t (h (t + 1))) (C.loc t (h t)) := by
    have n0 j (a : C.act t j) : ¬ R (C.pos t j) := fun p => far _ p (by simp [(C.pos_act t j a).1, near])
    have n1 j (a : C.act t j) : ¬ R (C.pos (t + 1) j) := fun p => far _ p (C.pos_act t j a).2
    rw [C.loc_eq_zero.2 fun j a => hf _ j (n0 j a), C.loc_eq_zero.2 fun j a => hf _ j (n1 j a),
      (C.loc_eq ..).2 fun j a => e _ j (n0 j a), (C.loc_eq ..).2 fun j a => e _ j (n1 j a), hG, one_mul]
  by_cases! far : ∀ x, P x → ¬ near 1 x (C.gp t)
  --> far : ∀ (x : ℤ × ℤ), P x → ¬near 1 x (C.gp t)
  · exact key f g _ hf far fun t j n => by rw [hm, if_neg n]
  --> far : ∃ x, P x ∧ near 1 x (C.gp t)
  obtain ⟨x, p, n⟩ := far
  --> x : ℤ × ℤ;  p : P x;  n : near 1 x (C.gp t)
  rw [mul_comm]
  --> ⊢ … * G t (C.loc t (f (t + 1))) (C.loc t (f t)) = …
  refine key g f _ hg (fun y q m => sep x y p q (by unfold near at n m ⊢; omega)) fun t j n => ?_
  --> x✝ : t✝ ∈ range N
  --> key : ∀ {R : ℤ × ℤ → Prop} (f g h : ℕ → S), (∀ (t : ℕ), C.ok R t (f t)) → (∀ (x : ℤ × ℤ), R x → ¬near 1 x (C.gp t✝)) → … → G t✝ (C.loc t✝ (f (t✝ + 1))) (C.loc t✝ (f t✝)) * G t✝ (C.loc t✝ (g (t✝ + 1))) (C.loc t✝ (g t✝)) = G t✝ (C.loc t✝ (h (t✝ + 1))) (C.loc t✝ (h t✝))
  --> n✝ : near 1 x (C.gp t✝);  j : J;  n : ¬Q (C.pos t j)  ⊢ C.val (mx f g t) j = C.val (f t) j
  rw [hm, ite_eq_left_iff]
  --> ⊢ ¬P (C.pos t j) → C.val (g t) j = C.val (f t) j
  exact fun p => by rw [hf t j p, hg t j n]

end Circuit
end
end Kag.Poly
end

section -- Poly.Polymer
/-! The cluster expansion: a lower bound on the vacuum amplitude of a circuit with small leakage. -/
namespace Kag.Poly
noncomputable section
open Finset Function
open scoped Classical

def cell (D : ℕ) (x : ℤ × ℤ) : ℤ × ℤ := (x.1 / D, x.2 / D)

/-- the cell `c` comes within `k` of the point `y` -/
def touch (D k : ℕ) (c y : ℤ × ℤ) : Prop := ∃ x, cell D x = c ∧ near k x y

theorem ediv_near {D : ℕ} (hD : 0 < D) (x y : ℤ) (h : x ≤ y + D) : x / D ≤ y / D + 1 := by
  rw [← Int.add_mul_ediv_right _ _ (by omega)]
  --> ⊢ x / ↑D ≤ (y + 1 * ↑D) / ↑D
  exact Int.ediv_le_ediv (by omega) (by omega)

theorem card_touch {k : ℕ} (hk : 0 < k) (U : Finset (ℤ × ℤ)) (y : ℤ × ℤ) :
    #{c ∈ U | touch (2 * k) k c y} ≤ 4 := by
  have D0 : 0 < 2 * k := by omega
  refine (card_le_card (t := Icc (cell (2 * k) (y.1 - k, y.2 - k))
    (cell (2 * k) (y.1 - k, y.2 - k) + (1, 1))) fun c hc => ?_).trans (by simp [card_Icc_prod, add_assoc])
  --> c : ℤ × ℤ;  hc : c ∈ {c ∈ U | touch (2 * k) k c y}
  --> ⊢ c ∈ Icc (cell (2 * k) (y.1 - ↑k, y.2 - ↑k)) (cell (2 * k) (y.1 - ↑k, y.2 - ↑k) + (1, 1))
  obtain ⟨-, x, rfl, _, _, _, _⟩ := mem_filter.1 hc
  --> x : ℤ × ℤ;  hc : cell (2 * k) x ∈ {c ∈ U | touch (2 * k) k c y};  left✝² : x.1 ≤ y.1 + ↑k
  --> left✝¹ : y.1 ≤ x.1 + ↑k;  left✝ : x.2 ≤ y.2 + ↑k;  right✝ : y.2 ≤ x.2 + ↑k
  --> ⊢ cell (2 * k) x ∈ Icc (cell (2 * k) (y.1 - ↑k, y.2 - ↑k)) (cell (2 * k) (y.1 - ↑k, y.2 - ↑k) + (1, 1))
  exact mem_Icc.2 ⟨⟨Int.ediv_le_ediv (by omega) (by omega), Int.ediv_le_ediv (by omega) (by omega)⟩,
    ediv_near D0 _ _ (by omega), ediv_near D0 _ _ (by omega)⟩

variable {S J A : Type} [Zero S] [Zero A] [Fintype S] [Fintype A]

/-- `x` on the vacuum, `y` on a leak, `z` between excited states -/
def blocks {R : Type} (x y z : R) (a' a : A) : R :=
  if a' = 0 then (if a = 0 then x else y) else (if a = 0 then y else z)

def scale (σ ζ : ℂ) (G : A → A → ℝ) (a' a : A) : ℂ := G a' a * blocks 1 σ ζ a' a

namespace Circuit
variable (C : Circuit S J A) {P : ℤ × ℤ → Prop} {G : ℕ → A → A → ℝ} {N k : ℕ} {h : ℕ → S}

def ord (k : ℕ) (h : ℕ → S) (t : ℕ) : ℕ := blocks 0 k 1 (C.loc t (h (t + 1))) (C.loc t (h t))

theorem wt_scale (σ ζ : ℂ) : C.wt (fun t => scale (σ * ζ ^ k) ζ (G t)) N h =
    C.wt (fun t => scale σ 1 (G t)) N h * ζ ^ ∑ t ∈ range N, C.ord k h t := by
  rw [wt, wt, ← prod_pow_eq_pow_sum, ← prod_mul_distrib]
  --> ⊢ ∏ t ∈ range N, scale (σ * ζ ^ k) ζ (G t) (C.loc t (h (t + 1))) (C.loc t (h t)) = ∏ x ∈ range N, scale σ 1 (G x) (C.loc x (h (x + 1))) (C.loc x (h x)) * ζ ^ C.ord k h x
  exact prod_congr rfl fun t _ => by unfold scale ord blocks; /-> t : ℕ;  x✝ : t ∈ range N  ⊢ (long) -/ split_ifs <;> ring

/-- Follow an excitation both ways, for `k` steps or until it leaks. -/
theorem path (H : C.IsHist P N 0 h) (f : ℕ → ℕ) {t₀ : ℕ} {j₀ : J} (e : C.val (h t₀) j₀ ≠ 0)
    (hf : ∀ t, near k (C.pos t₀ j₀) (C.gp t) → f t = C.ord k h t) : 2 * k ≤ ∑ t ∈ range N, f t := by
  obtain ⟨h0, hN, h1, -, h2⟩ := H
  --> h0 : h 0 = 0;  hN : h N = 0;  h1 : ∀ (t : ℕ), N < t → h t = 0
  --> h2 : ∀ t < N, ∀ (j : J), ¬C.act t j → C.val (h (t + 1)) j = C.val (h t) j
  have le : t₀ ≤ N := not_lt.1 fun l => e (by rw [h1 _ l, C.val_zero])
  have n0 : near 0 (C.pos t₀ j₀) (C.pos t₀ j₀) := by simp [near]
  have back t : ∀ j m, t ≤ N → C.val (h t) j ≠ 0 → near m (C.pos t₀ j₀) (C.pos t j) →
      k ≤ m + ∑ i ∈ range t, f i := by
    induction t with
    --> ⊢ ∀ (j : J) (m : ℕ), 0 ≤ N → C.val (h 0) j ≠ 0 → near m (C.pos t₀ j₀) (C.pos 0 j) → k ≤ m + ∑ i ∈ range 0, f i
    | zero => simp [h0, C.val_zero]
    | succ t ih =>
      --> ih : ∀ (j : J) (m : ℕ), t ≤ N → C.val (h t) j ≠ 0 → near m (C.pos t₀ j₀) (C.pos t j) → k ≤ m + ∑ i ∈ range t, f i
      --> ⊢ ∀ (j : J) (m : ℕ), t + 1 ≤ N → C.val (h (t + 1)) j ≠ 0 → near m (C.pos t₀ j₀) (C.pos (t + 1) j) → k ≤ m + ∑ i ∈ range (t + 1), f i
      intro j m l e n
      --> j : J;  m : ℕ;  l : t + 1 ≤ N;  e : C.val (h (t + 1)) j ≠ 0
      --> n : near m (C.pos t₀ j₀) (C.pos (t + 1) j)
      rw [sum_range_succ]
      --> ⊢ k ≤ m + (∑ x ∈ range t, f x + f t)
      by_cases! a : ¬ C.act t j
      --> a : ¬C.act t j
      · have := ih j m (by omega) (h2 t l j a ▸ e) (C.pos_idle t j a ▸ n); /-> this : k ≤ m + ∑ i ∈ range t, f i -/ omega
      --> a : C.act t j
      by_contra w
      --> w : ¬k ≤ m + (∑ x ∈ range t, f x + f t)  ⊢ False
      have p := (C.pos_act t j a).2
      --> p : near 1 (C.pos (t + 1) j) (C.gp t)
      have v := hf t (by unfold near at n p ⊢; omega)
      --> v : f t = C.ord k h t
      rw [ord, blocks, if_neg fun z => e (C.loc_eq_zero.1 z j a)] at v
      --> v : f t = if C.loc t (h t) = 0 then k else 1
      split_ifs at v with z
      --> z : C.loc t (h t) = 0;  v : f t = k
      · omega
      --> z : ¬C.loc t (h t) = 0;  v : f t = 1
      obtain ⟨i, a, e⟩ := not_forall₂.1 (C.loc_eq_zero.not.1 z)
      --> i : J;  a : C.act t i;  e : ¬C.val (h t) i = 0
      have := ih i (m + 1) (by omega) e (by rw [(C.pos_act t i a).1]; unfold near at n p ⊢; omega)
      --> this : k ≤ m + 1 + ∑ i ∈ range t, f i
      omega
  have fwd t (l : t ≤ N) : ∀ j m, C.val (h t) j ≠ 0 → near m (C.pos t₀ j₀) (C.pos t j) →
      k + ∑ i ∈ range t, f i ≤ m + ∑ i ∈ range N, f i := by
    induction l using Nat.decreasingInduction with
    --> ⊢ ∀ (j : J) (m : ℕ), C.val (h N) j ≠ 0 → near m (C.pos t₀ j₀) (C.pos N j) → k + ∑ i ∈ range N, f i ≤ m + ∑ i ∈ range N, f i
    | self => simp [hN, C.val_zero]
    | of_succ t l ih =>
      --> l : t < N
      --> ih : ∀ (j : J) (m : ℕ), C.val (h (t + 1)) j ≠ 0 → near m (C.pos t₀ j₀) (C.pos (t + 1) j) → k + ∑ i ∈ range (t + 1), f i ≤ m + ∑ i ∈ range N, f i
      intro j m e n
      --> j : J;  m : ℕ;  e : C.val (h t) j ≠ 0;  n : near m (C.pos t₀ j₀) (C.pos t j)
      rw [sum_range_succ] at ih
      --> ih : ∀ (j : J) (m : ℕ), C.val (h (t + 1)) j ≠ 0 → … → k + (∑ x ∈ range t, f x + f t) ≤ m + ∑ i ∈ range N, f i
      by_cases! a : ¬ C.act t j
      --> a : ¬C.act t j
      · have := ih j m (h2 t l j a ▸ e) (C.pos_idle t j a ▸ n); /-> this : k + (∑ x ∈ range t, f x + f t) ≤ m + ∑ i ∈ range N, f i -/ omega
      --> a : C.act t j
      have : ∑ i ∈ range (t + 1), f i ≤ ∑ i ∈ range N, f i := sum_le_sum_of_subset (range_mono l)
      rw [sum_range_succ] at this
      --> this : ∑ x ∈ range t, f x + f t ≤ ∑ i ∈ range N, f i
      by_contra w
      --> w : ¬k + ∑ i ∈ range t, f i ≤ m + ∑ i ∈ range N, f i  ⊢ False
      rw [(C.pos_act t j a).1] at n
      --> n : near m (C.pos t₀ j₀) (C.gp t)
      have v := hf t (by unfold near at n ⊢; /-> n : (C.pos t₀ j₀).1 ≤ (C.gp t).1 + ↑m ∧ (C.gp t).1 ≤ (C.pos t₀ j₀).1 + ↑m ∧ (C.pos t₀ j₀).2 ≤ (C.gp t).2 + ↑m ∧ (C.gp t).2 ≤ (C.pos t₀ j₀).2 + ↑m  ⊢ (C.pos t₀ j₀).1 ≤ (C.gp t).1 + ↑k ∧ (C.gp t).1 ≤ (C.pos t₀ j₀).1 + ↑k ∧ (C.pos t₀ j₀).2 ≤ (C.gp t).2 + ↑k ∧ (C.gp t).2 ≤ (C.pos t₀ j₀).2 + ↑k -/ omega)
      --> v : f t = C.ord k h t
      simp only [ord, blocks, if_neg fun z => e (C.loc_eq_zero.1 z j a)] at v
      --> v : f t = if C.loc t (h (t + 1)) = 0 then k else 1
      split_ifs at v with z
      --> z : C.loc t (h (t + 1)) = 0;  v : f t = k
      · omega
      --> z : ¬C.loc t (h (t + 1)) = 0;  v : f t = 1
      obtain ⟨i, a, e⟩ := not_forall₂.1 (C.loc_eq_zero.not.1 z)
      --> i : J;  a : C.act t i;  e : ¬C.val (h (t + 1)) i = 0
      have p := (C.pos_act t i a).2
      --> p : near 1 (C.pos (t + 1) i) (C.gp t)
      have := ih i (m + 1) e (by unfold near at n p ⊢; omega)
      --> this : k + (∑ x ∈ range t, f x + f t) ≤ m + 1 + ∑ i ∈ range N, f i
      omega
  have := back _ _ _ le e n0
  --> this : k ≤ 0 + ∑ i ∈ range t₀, f i
  have := fwd _ le _ _ e n0
  --> this : k + ∑ i ∈ range t₀, f i ≤ 0 + ∑ i ∈ range N, f i
  omega

theorem ord_ge {m : ℕ} (hm : 0 < m) (H : C.IsHist P N 0 h) (U : Finset (ℤ × ℤ))
    (hU : ∀ c ∈ U, ∃ t j, cell (2 * (2 * m)) (C.pos t j) = c ∧ C.val (h t) j ≠ 0) :
    m * #U ≤ ∑ t ∈ range N, C.ord (2 * m) h t := by
  suffices #U * (2 * (2 * m)) ≤ ∑ t ∈ range N, 4 * C.ord (2 * m) h t by
    --> this : #U * (2 * (2 * m)) ≤ ∑ t ∈ range N, 4 * C.ord (2 * m) h t
    rw [← mul_sum] at this; /-> this : #U * (2 * (2 * m)) ≤ 4 * ∑ i ∈ range N, C.ord (2 * m) h i -/ linarith
  refine (card_nsmul_le_sum U (fun c => ∑ t ∈ range N,
    if touch (2 * (2 * m)) (2 * m) c (C.gp t) then C.ord (2 * m) h t else 0) _ fun c hc => ?_).trans ?_
  --> c : ℤ × ℤ;  hc : c ∈ U
  --> ⊢ 2 * (2 * m) ≤ ∑ t ∈ range N, if touch (2 * (2 * m)) (2 * m) c (C.gp t) then C.ord (2 * m) h t else 0
  · obtain ⟨t, j, c, e⟩ := hU c hc
    --> hc : c✝ ∈ U;  t : ℕ;  j : J;  c : cell (2 * (2 * m)) (C.pos t j) = c✝;  e : C.val (h t) j ≠ 0
    --> ⊢ 2 * (2 * m) ≤ ∑ t ∈ range N, if touch (2 * (2 * m)) (2 * m) c✝ (C.gp t) then C.ord (2 * m) h t else 0
    exact C.path H _ e fun t n => if_pos ⟨_, c, n⟩
  --> ⊢ (∑ c ∈ U, ∑ t ∈ range N, if touch (2 * (2 * m)) (2 * m) c (C.gp t) then C.ord (2 * m) h t else 0) ≤ …
  rw [sum_comm]
  --> ⊢ (∑ y ∈ range N, ∑ x ∈ U, if touch (2 * (2 * m)) (2 * m) x (C.gp y) then C.ord (2 * m) h y else 0) ≤ …
  refine sum_le_sum fun t _ => ?_
  --> t : ℕ;  x✝ : t ∈ range N
  --> ⊢ (∑ x ∈ U, if touch (2 * (2 * m)) (2 * m) x (C.gp t) then C.ord (2 * m) h t else 0) ≤ 4 * C.ord (2 * m) h t
  rw [← sum_filter, sum_const]
  --> ⊢ #({a ∈ U | touch (2 * (2 * m)) (2 * m) a (C.gp t)}) • C.ord (2 * m) h t ≤ 4 * C.ord (2 * m) h t
  exact Nat.mul_le_mul_right _ (card_touch (by omega) _ _)

theorem mob_eq (D : ℕ) (G : ℕ → A → A → ℂ) (U : Finset (ℤ × ℤ)) :
    mob (fun U => C.amp (cell D · ∈ U) G N 0) U ∅ = ∑ h ∈ C.hist (cell D · ∈ U) N 0 with
      ∀ c ∈ U, ∃ t j, cell D (C.pos t j) = c ∧ C.val (h t) j ≠ 0, C.wt G N h := by
  simp only [mob, amp, mul_sum]
  --> ⊢ ∑ B ∈ U.powerset, ∑ i ∈ C.hist (fun x => cell D x ∈ U \ B ∪ ∅) N 0, (-1) ^ #B * C.wt G N i = …
  rw [sum_comm' (t' := C.hist (cell D · ∈ U) N 0)
    (s' := fun h => powerset {c ∈ U | ∀ t j, cell D (C.pos t j) = c → C.val (h t) j = 0}), sum_filter]
  --> ⊢ ∑ y ∈ C.hist (fun x => cell D x ∈ U) N 0, ∑ x ∈ {c ∈ U | ∀ (t : ℕ) (j : J), cell D (C.pos t j) = c → C.val (y t) j = 0}.powerset, (-1) ^ #x * C.wt G N y = ∑ a ∈ C.hist (fun x => cell D x ∈ U) N 0, if ∀ c ∈ U, ∃ t j, cell D (C.pos t j) = c ∧ C.val (a t) j ≠ 0 then C.wt G N a else 0
  · refine sum_congr rfl fun h _ => ?_
    --> h : ℕ → S;  x✝ : h ∈ C.hist (fun x => cell D x ∈ U) N 0
    --> ⊢ ∑ x ∈ {c ∈ U | ∀ (t : ℕ) (j : J), cell D (C.pos t j) = c → C.val (h t) j = 0}.powerset, (-1) ^ #x * C.wt G N h = if ∀ c ∈ U, ∃ t j, cell D (C.pos t j) = c ∧ C.val (h t) j ≠ 0 then C.wt G N h else 0
    have (x : Finset (ℤ × ℤ)) := congrArg (Int.cast (R := ℂ)) (sum_powerset_neg_one_pow_card (x := x))
    --> this : ∀ (x : Finset (ℤ × ℤ)), ↑(∑ m ∈ x.powerset, (-1) ^ #m) = ↑(if x = ∅ then 1 else 0)
    push_cast at this
    --> this : ∀ (x : Finset (ℤ × ℤ)), ∑ x ∈ x.powerset, (-1) ^ #x = if x = ∅ then 1 else 0
    simp only [← sum_mul, this, filter_eq_empty_iff, not_forall, exists_prop, boole_mul]
  --> ⊢ ∀ (x : Finset (ℤ × ℤ)) (y : ℕ → S), x ∈ U.powerset ∧ y ∈ C.hist (fun x_1 => cell D x_1 ∈ U \ x ∪ ∅) N 0 ↔ x ∈ {c ∈ U | ∀ (t : ℕ) (j : J), cell D (C.pos t j) = c → C.val (y t) j = 0}.powerset ∧ y ∈ C.hist (fun x => cell D x ∈ U) N 0
  · intro B h
    --> B : Finset (ℤ × ℤ);  h : ℕ → S
    --> ⊢ B ∈ U.powerset ∧ h ∈ C.hist (fun x => cell D x ∈ U \ B ∪ ∅) N 0 ↔ B ∈ {c ∈ U | ∀ (t : ℕ) (j : J), cell D (C.pos t j) = c → C.val (h t) j = 0}.powerset ∧ h ∈ C.hist (fun x => cell D x ∈ U) N 0
    have : (∀ t, C.ok (cell D · ∈ U \ B ∪ ∅) t (h t)) ∧ B ⊆ U ↔ (∀ t, C.ok (cell D · ∈ U) t (h t)) ∧
        B ⊆ {c ∈ U | ∀ t j, cell D (C.pos t j) = c → C.val (h t) j = 0} := by
      simp only [ok, subset_iff, mem_filter, union_empty, mem_sdiff]
      --> ⊢ ((∀ (t : ℕ) (j : J), ¬(cell D (C.pos t j) ∈ U ∧ cell D (C.pos t j) ∉ B) → C.val (h t) j = 0) ∧ ∀ ⦃x : ℤ × ℤ⦄, x ∈ B → x ∈ U) ↔ (∀ (t : ℕ) (j : J), cell D (C.pos t j) ∉ U → C.val (h t) j = 0) ∧ ∀ ⦃x : ℤ × ℤ⦄, x ∈ B → x ∈ U ∧ ∀ (t : ℕ) (j : J), cell D (C.pos t j) = x → C.val (h t) j = 0
      exact ⟨fun a => ⟨fun t j n => a.1 t j fun m => n m.1, fun c b => ⟨a.2 b,
        fun t j e => a.1 t j fun m => m.2 (e ▸ b)⟩⟩, fun a => ⟨fun t j n => (not_and_or.1 n).elim
        (a.1 t j) fun m => (a.2 (not_not.1 m)).2 t j rfl, fun c b => (a.2 b).1⟩⟩
    simp only [mem_hist, IsHist, mem_powerset]
    --> ⊢ (B ⊆ U ∧ h 0 = 0 ∧ h N = 0 ∧ (∀ (t : ℕ), N < t → h t = 0) ∧ (∀ (t : ℕ), C.ok (fun x => cell D x ∈ U \ B ∪ ∅) t (h t)) ∧ ∀ t < N, ∀ (j : J), ¬C.act t j → C.val (h (t + 1)) j = C.val (h t) j) ↔ B ⊆ … ∧ h 0 = 0 ∧ h N = 0 ∧ (∀ (t : ℕ), N < t → h t = 0) ∧ (∀ (t : ℕ), C.ok (fun x => cell D x ∈ U) t (h t)) ∧ ∀ t < N, ∀ (j : J), ¬C.act t j → C.val (h (t + 1)) j = C.val (h t) j
    exact ⟨fun ⟨s, a, b, c, d, e⟩ => ⟨(this.1 ⟨d, s⟩).2, a, b, c, (this.1 ⟨d, s⟩).1, e⟩,
      fun ⟨s, a, b, c, d, e⟩ => ⟨(this.2 ⟨d, s⟩).2, a, b, c, (this.2 ⟨d, s⟩).1, e⟩⟩

def run (G : ℕ → A → A → ℝ) : ℕ → S → ℝ
  | 0, b => if b = 0 then 1 else 0
  | t + 1, b => ∑ a, G t (C.loc t b) a * run G t (C.put t a b)

theorem amp_leakless (hG : ∀ t, G t 0 0 = 1) (N : ℕ) (b : S) :
    C.amp P (fun t => scale 0 1 (G t)) N b = if b = 0 then 1 else 0 := by
  induction N generalizing b with
  --> ⊢ C.amp P (fun t => scale 0 1 (G t)) 0 b = if b = 0 then 1 else 0
  | zero => exact C.amp_zero (by simp [scale, blocks, hG])
  | succ N ih =>
    --> ih : ∀ (b : S), C.amp P (fun t => scale 0 1 (G t)) N b = if b = 0 then 1 else 0
    --> ⊢ C.amp P (fun t => scale 0 1 (G t)) (N + 1) b = if b = 0 then 1 else 0
    by_cases! o : ¬ C.ok P (N + 1) b
    --> o : ¬C.ok P (N + 1) b
    · rw [C.amp_not_ok o, if_neg fun e : b = 0 => o (e ▸ C.ok_zero _ _)]
    --> o : C.ok P (N + 1) b
    rw [C.amp_succ o, Fintype.sum_eq_single 0]
    --> ⊢ scale 0 1 (G N) (C.loc N b) 0 * C.amp P (fun t => scale 0 1 (G t)) N (C.put N 0 b) = if b = 0 then 1 else 0
    · by_cases z : C.loc N b = 0
      --> z : C.loc N b = 0
      · have := C.put_loc (t := N) (b := b) fun _ _ => rfl
        --> this : C.put N (C.loc N b) b = b
        rw [z] at this
        --> this : C.put N 0 b = b
        rw [this, ih]; /-> ⊢ (scale 0 1 (G N) (C.loc N b) 0 * if b = 0 then 1 else 0) = if b = 0 then 1 else 0 -/ simp [scale, blocks, z, hG]
      --> z : ¬C.loc N b = 0
      · rw [if_neg fun e : b = 0 => z (e ▸ C.loc_zero N)]; /-> ⊢ scale 0 1 (G N) (C.loc N b) 0 * C.amp P (fun t => scale 0 1 (G t)) N (C.put N 0 b) = 0 -/ simp [scale, blocks, z]
    --> ⊢ ∀ (x : A), x ≠ 0 → scale 0 1 (G N) (C.loc N b) x * C.amp P (fun t => scale 0 1 (G t)) N (C.put N x b) = 0
    · intro a n
      --> a : A;  n : a ≠ 0
      --> ⊢ scale 0 1 (G N) (C.loc N b) a * C.amp P (fun t => scale 0 1 (G t)) N (C.put N a b) = 0
      rw [ih, if_neg fun e => n (by rw [← C.loc_put N a b, e, C.loc_zero]), mul_zero]

theorem lower [Fintype J] {E : ℕ → ℝ} {r ρ : ℝ} {m : ℕ} (hN : 0 < N) (r1 : 1 ≤ r) (hr : r ^ m = 256)
    (hρ : 1 < ρ) (hE : ∀ t, 0 < E t) (hG : ∀ t, G t 0 0 = 1)
    (hB : ∀ t σ ζ, ‖σ‖ ≤ 2 ^ 17 * ρ → ‖ζ‖ ≤ r → Bound (scale σ ζ (G t)) (E t * ‖σ‖ ^ 2))
    (hc : ∀ c, (∑ t ∈ range N, if touch (2 * (2 * m)) 1 c (C.gp t) then E t else 0) *
      (2 ^ 17 * ρ) ^ 2 ≤ 3 / 5) :
    Real.exp (-((1 + 32 / ρ) * ∑ t ∈ range N, E t)) ≤ |C.run G N 0| := by
  have hm : 0 < m := Nat.pos_of_ne_zero (by rintro rfl; /-> hr : r ^ 0 = 256;  hc : ∀ (c : ℤ × ℤ), (∑ t ∈ range N, if touch (2 * (2 * 0)) 1 c (C.gp t) then E t else 0) * (2 ^ 17 * ρ) ^ 2 ≤ 3 / 5  ⊢ False -/ simp at hr)
  set D := 2 * (2 * m)
  have D0 : 0 < D := by omega
  have g1 σ ζ t : scale σ ζ (G t) 0 0 = 1 := by simp [scale, blocks, hG]
  obtain ⟨U, hU⟩ : ∃ U : Finset (ℤ × ℤ), ∀ t ≤ N, ∀ j, cell D (C.pos t j) ∈ U :=
    ⟨image₂ (fun t j => cell D (C.pos t j)) (Iic N) univ, fun t l j =>
      mem_image₂_of_mem (mem_Iic.2 l) (mem_univ j)⟩
  have full t : t ≤ N → ∀ b, C.amp (cell D · ∈ U) (fun t => scale 1 1 (G t)) t b = C.run G t b := by
    induction t with
    --> ⊢ 0 ≤ N → ∀ (b : S), C.amp (fun x => cell D x ∈ U) (fun t => scale 1 1 (G t)) 0 b = ↑(C.run G 0 b)
    | zero => simp [C.amp_zero (g1 1 1), run, apply_ite Complex.ofReal]
    | succ t ih =>
      --> ih : t ≤ N → ∀ (b : S), C.amp (fun x => cell D x ∈ U) (fun t => scale 1 1 (G t)) t b = ↑(C.run G t b)
      --> ⊢ t + 1 ≤ N → ∀ (b : S), C.amp (fun x => cell D x ∈ U) (fun t => scale 1 1 (G t)) (t + 1) b = ↑(C.run G (t + 1) b)
      intro l b
      --> l : t + 1 ≤ N;  b : S
      rw [C.amp_succ fun j n => (n (hU _ l j)).elim]
      --> ⊢ ∑ a, scale 1 1 (G t) (C.loc t b) a * C.amp (fun x => cell D x ∈ U) (fun t => scale 1 1 (G t)) t (C.put t a b) = ↑(C.run G (t + 1) b)
      simp only [ih (by omega)]; /-> ⊢ ∑ x, scale 1 1 (G t) (C.loc t b) x * ↑(C.run G t (C.put t x b)) = ↑(C.run G (t + 1) b) -/ simp [run, scale, blocks]
  rw [← Real.norm_eq_abs, ← Complex.norm_real, ← full N le_rfl]
  --> ⊢ … ≤ ‖C.amp (fun x => cell D x ∈ U) (fun t => scale 1 1 (G t)) N 0‖
  refine lower_of_zero_free (Z := fun s => C.amp (cell D · ∈ U) (fun t => scale s 1 (G t)) N 0)
    (sum_pos (fun t _ => hE t) (nonempty_range_iff.2 hN.ne')) hρ ?_
    (by simp [C.amp_leakless hG]) fun s hs => ⟨?_, ?_⟩
  --> ⊢ Differentiable ℂ fun s => C.amp (fun x => cell D x ∈ U) (fun t => scale s 1 (G t)) N 0
  · refine .fun_sum fun h _ => .fun_finsetProd fun t _ => ?_
    --> h : ℕ → S;  x✝¹ : h ∈ C.hist (fun x => cell D x ∈ U) N 0;  t : ℕ;  x✝ : t ∈ range N
    --> ⊢ Differentiable ℂ fun s => (fun t => scale s 1 (G t)) t (C.loc t (h (t + 1))) (C.loc t (h t))
    simp only [scale, blocks]; /-> ⊢ Differentiable ℂ fun s => ↑(G t (C.loc t (h (t + 1))) (C.loc t (h t))) * if C.loc t (h (t + 1)) = 0 then if C.loc t (h t) = 0 then 1 else s else if C.loc t (h t) = 0 then s else 1 -/ split_ifs <;> fun_prop
  swap
  --> s : ℂ;  hs : ‖s‖ ≤ 2 * ρ
  --> ⊢ ‖C.amp (fun x => cell D x ∈ U) (fun t => scale s 1 (G t)) N 0‖ ≤ Real.exp ((∑ t ∈ range N, E t) * ‖s‖ ^ 2)
  · rw [sum_mul]
    --> ⊢ ‖C.amp (fun x => cell D x ∈ U) (fun t => scale s 1 (G t)) N 0‖ ≤ Real.exp (∑ i ∈ range N, E i * ‖s‖ ^ 2)
    exact C.amp_bound (g1 _ _) _ (fun t => by positivity [hE t])
      (fun t _ _ _ => hB t _ _ (by linarith) (by simpa)) _ _
  --> s : ℂ;  hs : ‖s‖ ≤ 2 * ρ  ⊢ C.amp (fun x => cell D x ∈ U) (fun t => scale s 1 (G t)) N 0 ≠ 0
  refine dobrushin (fun U => C.amp (cell D · ∈ U) (fun t => scale s 1 (G t)) N 0)
    (fun c => Icc (c - (1, 1)) (c + (1, 1))) (fun c => by simp [card_Icc_prod, add_assoc]) ?_
    (fun U V sep => ?_) (fun U => ?_) U
  --> ⊢ C.amp (fun x => cell D x ∈ ∅) (fun t => scale s 1 (G t)) N 0 = 1
  · exact C.amp_eq_one (g1 _ _) fun h H t => (C.val_eq _ _).2 fun j => by
      --> h : ℕ → S;  H : C.IsHist (fun x => cell D x ∈ ∅) N 0 h;  t : ℕ;  j : J  ⊢ C.val (h t) j = C.val 0 j
      rw [C.val_zero, H.2.2.2.1 t j (notMem_empty _)]
  --> hU : ∀ t ≤ N, ∀ (j : J), cell D (C.pos t j) ∈ U✝
  --> full : ∀ t ≤ N, ∀ (b : S), C.amp (fun x => cell D x ∈ U✝) (fun t => scale 1 1 (G t)) t b = ↑(C.run G t b)
  --> V : Finset (ℤ × ℤ);  sep : ∀ a ∈ U, ∀ b ∈ V, b ∉ Icc (a - (1, 1)) (a + (1, 1))
  --> ⊢ C.amp (fun x => cell D x ∈ U ∪ V) (fun t => scale s 1 (G t)) N 0 = … * C.amp (fun x => cell D x ∈ V) (fun t => scale s 1 (G t)) N 0
  · simp only [mem_union]
    --> ⊢ C.amp (fun x => cell D x ∈ U ∨ cell D x ∈ V) (fun t => scale s 1 (G t)) N 0 = …
    refine C.amp_mul (g1 _ _) fun x y p q ⟨_, _, _, _⟩ => sep _ p _ q ?_
    --> x y : ℤ × ℤ;  p : cell D x ∈ U;  q : cell D y ∈ V;  x✝ : near 2 x y;  left✝² : x.1 ≤ y.1 + ↑2
    --> left✝¹ : y.1 ≤ x.1 + ↑2;  left✝ : x.2 ≤ y.2 + ↑2;  right✝ : y.2 ≤ x.2 + ↑2
    --> ⊢ cell D y ∈ Icc (cell D x - (1, 1)) (cell D x + (1, 1))
    refine mem_Icc.2 ⟨sub_le_iff_le_add.2 ⟨?_, ?_⟩, ?_, ?_⟩ <;> exact ediv_near D0 _ _ (by omega)
  --> hU : ∀ t ≤ N, ∀ (j : J), cell D (C.pos t j) ∈ U✝
  --> full : ∀ t ≤ N, ∀ (b : S), C.amp (fun x => cell D x ∈ U✝) (fun t => scale 1 1 (G t)) t b = ↑(C.run G t b)
  --> ⊢ ‖mob (fun U => C.amp (fun x => cell D x ∈ U) (fun t => scale s 1 (G t)) N 0) U ∅‖ ≤ (1 / 68) ^ #U
  rw [mob_eq]
  --> ⊢ ‖∑ h ∈ C.hist (fun x => cell D x ∈ U) N 0 with ∀ c ∈ U, ∃ t j, cell D (C.pos t j) = c ∧ C.val (h t) j ≠ 0, C.wt (fun t => scale s 1 (G t)) N h‖ ≤ (1 / 68) ^ #U
  refine (schwarz_sum _ _ (fun h => ∑ t ∈ range N, C.ord (2 * m) h t) (m * #U)
    (K := 2 ^ #U * Real.exp (3 / 5) ^ #U) r1 (fun h hh => ?_) fun ζ hζ => ?_).trans ?_
  --> h : ℕ → S
  --> hh : h ∈ {h ∈ C.hist (fun x => cell D x ∈ U) N 0 | ∀ c ∈ U, ∃ t j, cell D (C.pos t j) = c ∧ C.val (h t) j ≠ 0}
  --> ⊢ m * #U ≤ ∑ t ∈ range N, C.ord (2 * m) h t
  · rw [mem_filter, mem_hist] at hh
    --> hh : C.IsHist (fun x => cell D x ∈ U) N 0 h ∧ ∀ c ∈ U, ∃ t j, cell D (C.pos t j) = c ∧ C.val (h t) j ≠ 0
    exact C.ord_ge hm hh.1 U hh.2
  swap
  --> ⊢ 2 ^ #U * Real.exp (3 / 5) ^ #U / r ^ (m * #U) ≤ (1 / 68) ^ #U
  · rw [pow_mul, hr, ← mul_pow, ← div_pow]; gcongr ?_ ^ _
    --> ⊢ 2 * Real.exp (3 / 5) / 256 ≤ 1 / 68
    have := Real.exp_bound' (x := 3 / 5) (by norm_num) (by norm_num) (n := 2) (by norm_num)
    --> this : Real.exp (3 / 5) ≤ ∑ m ∈ range 2, (3 / 5) ^ m / ↑m.factorial + (3 / 5) ^ 2 * (↑2 + 1) / (↑(Nat.factorial 2) * ↑2)
    norm_num [sum_range_succ] at this
    --> this : Real.exp (3 / 5) ≤ 187 / 100
    linarith
  --> ζ : ℂ;  hζ : ‖ζ‖ = r
  --> ⊢ ‖∑ i ∈ C.hist (fun x => cell D x ∈ U) N 0 with ∀ c ∈ U, ∃ t j, cell D (C.pos t j) = c ∧ C.val (i t) j ≠ 0, C.wt (fun t => scale s 1 (G t)) N i * ζ ^ ∑ t ∈ range N, C.ord (2 * m) i t‖ ≤ 2 ^ #U * Real.exp (3 / 5) ^ #U
  simp only [← wt_scale]
  --> ⊢ ‖∑ x ∈ C.hist (fun x => cell D x ∈ U) N 0 with ∀ c ∈ U, ∃ t j, cell D (C.pos t j) = c ∧ C.val (x t) j ≠ 0, C.wt (fun t => scale (s * ζ ^ (2 * m)) ζ (G t)) N x‖ ≤ 2 ^ #U * Real.exp (3 / 5) ^ #U
  rw [← mob_eq]
  --> ⊢ ‖mob (fun U => C.amp (fun x => cell D x ∈ U) … N 0) U ∅‖ ≤ 2 ^ #U * Real.exp (3 / 5) ^ #U
  have hσ : ‖s * ζ ^ (2 * m)‖ ≤ 2 ^ 17 * ρ := by rw [norm_mul, norm_pow, hζ, pow_mul', hr]; /-> ⊢ ‖s‖ * 256 ^ 2 ≤ 2 ^ 17 * ρ -/ linarith
  refine (norm_sum_le_of_le _ (n := fun _ => Real.exp (3 / 5) ^ #U) fun B _ => ?_).trans (by simp)
  --> B : Finset (ℤ × ℤ);  x✝ : B ∈ U.powerset  ⊢ ‖(-1) ^ #B * … (U \ B ∪ ∅)‖ ≤ Real.exp (3 / 5) ^ #U
  rw [norm_mul, norm_pow, norm_neg, norm_one, one_pow, one_mul, ← Real.exp_nsmul]
  --> ⊢ ‖…‖ ≤ Real.exp (#U • (3 / 5))
  have nn t c (_ : c ∈ U) : 0 ≤ if touch D 1 c (C.gp t) then E t else 0 := ite_nonneg (hE t).le le_rfl
  refine (C.amp_bound (g1 _ _) (fun t => (∑ c ∈ U, if touch D 1 c (C.gp t) then E t else 0) *
    (2 ^ 17 * ρ) ^ 2) (fun t => mul_nonneg (sum_nonneg (nn t)) (sq_nonneg _))
    (fun t x p n y => (hB t _ _ hσ hζ.le y).trans ?_) _ _).trans (Real.exp_le_exp.2 ?_)
  --> t : ℕ;  x : ℤ × ℤ;  p : cell D x ∈ U \ B ∪ ∅;  n : near 1 x (C.gp t);  y : A → ℂ
  --> ⊢ Real.exp (E t * ‖s * ζ ^ (2 * m)‖ ^ 2) ^ 2 * ∑ a, ‖y a‖ ^ 2 ≤ Real.exp ((∑ c ∈ U, if touch D 1 c (C.gp t) then E t else 0) * (2 ^ 17 * ρ) ^ 2) ^ 2 * ∑ a, ‖y a‖ ^ 2
  · gcongr
    --> ⊢ 0 ≤ ∑ c ∈ U, if touch D 1 c (C.gp t) then E t else 0
    · exact sum_nonneg (nn t)
    --> ⊢ E t ≤ ∑ c ∈ U, if touch D 1 c (C.gp t) then E t else 0
    rw [union_empty] at p
    --> p : cell D x ∈ U \ B
    exact (if_pos ⟨x, rfl, n⟩).ge.trans (single_le_sum (nn t) (sdiff_subset p))
  --> ⊢ ∑ t ∈ range N, (∑ c ∈ U, if touch D 1 c (C.gp t) then E t else 0) * (2 ^ 17 * ρ) ^ 2 ≤ #U • (3 / 5)
  · rw [← sum_mul, sum_comm, sum_mul]
    --> ⊢ ∑ i ∈ U, (∑ x ∈ range N, if touch D 1 i (C.gp x) then E x else 0) * (2 ^ 17 * ρ) ^ 2 ≤ #U • (3 / 5)
    exact sum_le_card_nsmul _ _ _ fun c _ => hc c

end Circuit
end
end Kag.Poly
end

section -- Mach.Snake
/-! The snake circuit of a gate `G` and a turn `T`. -/
namespace Kag.Mach
noncomputable section
open Matrix

variable {K W : Type} [CommRing K] [Fintype W] [DecidableEq W]

/-- what a gate does to the register when it pops `i` and pushes `o` -/
def blk (G : Matrix (X × W) (W × X) K) (o i : X) : Matrix W W K := of fun w' w => G (o, w') (w, i)

/-- (register, stack); index `0` is the top of the stack -/
abbrev State (W : Type) (L : ℕ) := W × (Fin L → X)

/-- One row of `L` gates and then the turn, from state `c` to state `b`.
The first gate (the rightmost factor) pops `c.2 0` and pushes `b.2 (L - 1)`. -/
def step (G : Matrix (X × W) (W × X) K) (T : Matrix W W K) (L : ℕ) :
    Matrix (State W L) (State W L) K :=
  of fun b c => (T * (List.ofFn fun j => blk G (b.2 j) (c.2 j.rev)).prod) b.1 c.1

def prodVec (w : W → K) (e : X → K) (L : ℕ) : State W L → K := fun c => w c.1 * ∏ j, e (c.2 j)

/-- `n` rows of length `L` between the bra `l ⊗ top ⊗ top ⊗ ..` and the ket `r ⊗ bot ⊗ bot ⊗ ..` -/
def Z (G : Matrix (X × W) (W × X) K) (T : Matrix W W K) (l r : W → K) (top bot : X → K)
    (n L : ℕ) : K :=
  prodVec l top L ⬝ᵥ (step G T L ^ n) *ᵥ prodVec r bot L

end
end Kag.Mach
end

section -- Poly.Snake
/-! The snake as a plane circuit. -/
namespace Kag.Poly
noncomputable section
open Finset Function Matrix Mach

variable {W : Type} [Fintype W] [DecidableEq W]

theorem sweep (g : ℕ → X → X → Matrix W W ℝ) (L : ℕ) (ψ : ℕ → (Fin L → X) → W → ℝ)
    (h : ∀ (k : Fin L) x, ψ (k + 1) x = ∑ s, g k (x k) s *ᵥ ψ k (update x k s)) (x : Fin L → X) :
    ψ L x = ∑ y : Fin L → X, (List.ofFn fun j : Fin L => g j.rev (x j.rev) (y j.rev)).prod *ᵥ ψ 0 y := by
  induction L with
  --> ψ : ℕ → (Fin 0 → X) → W → ℝ
  --> h : ∀ (k : Fin 0) (x : Fin 0 → X), ψ (↑k + 1) x = ∑ s, g (↑k) (x k) s *ᵥ ψ (↑k) (update x k s)
  --> x : Fin 0 → X  ⊢ ψ 0 x = ∑ y, (List.ofFn fun j => g (↑j.rev) (x j.rev) (y j.rev)).prod *ᵥ ψ 0 y
  | zero => simp [Subsingleton.elim _ x]
  | succ L ih =>
    --> ih : ∀ (ψ : ℕ → (Fin L → X) → W → ℝ), (∀ (k : Fin L) (x : Fin L → X), ψ (↑k + 1) x = ∑ s, g (↑k) (x k) s *ᵥ ψ (↑k) (update x k s)) → ∀ (x : Fin L → X), ψ L x = ∑ y, (List.ofFn fun j => g (↑j.rev) (x j.rev) (y j.rev)).prod *ᵥ ψ 0 y
    --> ψ : ℕ → (Fin (L + 1) → X) → W → ℝ
    --> h : ∀ (k : Fin (L + 1)) (x : Fin (L + 1) → X), ψ (↑k + 1) x = ∑ s, g (↑k) (x k) s *ᵥ ψ (↑k) (update x k s)
    --> x : Fin (L + 1) → X
    --> ⊢ ψ (L + 1) x = ∑ y, (List.ofFn fun j => g (↑j.rev) (x j.rev) (y j.rev)).prod *ᵥ ψ 0 y
    induction x using Fin.snocCases with | snoc x o => ?_
    --> x : Fin L → X;  o : X
    --> ⊢ ψ (L + 1) (Fin.snoc x o) = ∑ y, (List.ofFn fun j => g (↑j.rev) (Fin.snoc x o j.rev) (y j.rev)).prod *ᵥ ψ 0 y
    rw [← (Fin.snocEquiv fun _ => X).sum_comp, Fintype.sum_prod_type]
    --> ⊢ ψ (L + 1) (Fin.snoc x o) = ∑ x_1, ∑ y, (List.ofFn fun j => g (↑j.rev) (Fin.snoc x o j.rev) ((Fin.snocEquiv fun x => X) (x_1, y) j.rev)).prod *ᵥ ψ 0 ((Fin.snocEquiv fun x => X) (x_1, y))
    refine (h (Fin.last L) _).trans (sum_congr rfl fun s _ => ?_)
    --> s : X;  x✝ : s ∈ univ
    --> ⊢ g (↑(Fin.last L)) (Fin.snoc x o (Fin.last L)) s *ᵥ ψ (↑(Fin.last L)) (update (Fin.snoc x o) (Fin.last L) s) = ∑ y, (List.ofFn fun j => g (↑j.rev) (Fin.snoc x o j.rev) ((Fin.snocEquiv fun x => X) (s, y) j.rev)).prod *ᵥ ψ 0 ((Fin.snocEquiv fun x => X) (s, y))
    have := ih (fun k x => ψ k (Fin.snoc x s)) (fun k x => by simpa using h k.castSucc (Fin.snoc x s)) x
    --> this : ψ L (Fin.snoc x s) = ∑ y, (List.ofFn fun j => g (↑j.rev) (x j.rev) (y j.rev)).prod *ᵥ ψ 0 (Fin.snoc y s)
    simp only [Fin.val_last, Fin.update_snoc_last, this, mulVec_sum, List.ofFn_succ, List.prod_cons,
      Fin.rev_zero, Fin.rev_succ, Fin.snocEquiv, Equiv.coe_fn_mk, Fin.snoc_last, Fin.snoc_castSucc,
      Fin.val_castSucc, mulVec_mulVec]

variable [Zero W] (L : ℕ) [NeZero L]

/-- stack position ↔ column, in row `i` -/
def flipAt (i : ℕ) (j : Fin L) : Fin L := if i % 2 = 0 then j else j.rev

theorem flipAt_inv (i : ℕ) : Involutive (flipAt L i) := fun j => by unfold flipAt; /-> ⊢ (if i % 2 = 0 then if i % 2 = 0 then j else j.rev else (if i % 2 = 0 then j else j.rev).rev) = j -/ split_ifs <;> simp

def colAt (t : ℕ) : Fin L := flipAt L (t / L) (Fin.ofNat L t)

def place (t : ℕ) : ℤ × ℤ := ((t / L : ℕ), (colAt L t : ℕ))

theorem flipAt_val (i : ℕ) (j : Fin L) :
    (flipAt L i j : ℕ) = if i % 2 = 0 then (j : ℕ) else L - (j + 1) := apply_ite ..

theorem succ_div_mod (t : ℕ) : (t + 1) / L = t / L ∧ (t + 1) % L = t % L + 1 ∧ t % L + 1 < L ∨
    (t + 1) / L = t / L + 1 ∧ (t + 1) % L = 0 ∧ t % L + 1 = L := by
  have := Nat.mod_lt t (NeZero.pos L)
  --> this : t % L < L
  have := Nat.mod_add_div t L
  --> this : t % L + L * (t / L) = t
  simp only [← and_assoc, Nat.div_mod_unique (NeZero.pos L), mul_add]
  --> ⊢ (t % L + 1 + L * (t / L) = t + 1 ∧ t % L + 1 < L) ∧ t % L + 1 < L ∨ (0 + (L * (t / L) + L * 1) = t + 1 ∧ 0 < L) ∧ t % L + 1 = L
  omega

theorem place_inj : Injective (place L) := fun s t h => by
  --> ⊢ s = t
  simp only [place, Prod.mk.injEq, Nat.cast_inj, Fin.val_inj, colAt] at h
  --> h : s / L = t / L ∧ flipAt L (s / L) (Fin.ofNat L s) = flipAt L (t / L) (Fin.ofNat L t)
  exact Nat.ext_div_mod h.1 (congrArg Fin.val ((flipAt_inv L _).injective (h.1 ▸ h.2)))

variable (W) in
def snake : Circuit (State W L) (Option (Fin L)) (X × W) where
  val b j := j.elim (0, b.1) fun j => (b.2 j, 0)
  act t j := j.elim True (· = colAt L t)
  loc t b := (b.2 (colAt L t), b.1)
  put t a b := (a.2, update b.2 (colAt L t) a.1)
  gp := place L
  pos t j := j.elim (place L t) fun j =>
    ((t / L : ℕ) + if flipAt L (t / L) j < t % L then 1 else 0, (j : ℕ))
  val_eq b c := by simp [Option.forall, Prod.ext_iff, funext_iff]
  val_zero j := by cases j <;> rfl
  mix P b c := by
    --> ⊢ ∃ d, ∀ (j : Option (Fin L)), (j.elim (0, d.1) fun j => (d.2 j, 0)) = if P j then j.elim (0, b.1) fun j => (b.2 j, 0) else j.elim (0, c.1) fun j => (c.2 j, 0)
    classical
    refine ⟨(if P none then b.1 else c.1, fun j => if P (some j) then b.2 j else c.2 j), fun j => ?_⟩
    --> j : Option (Fin L)
    --> ⊢ (j.elim (0, (if P none then b.1 else c.1, fun j => if P (some j) then b.2 j else c.2 j).1) fun j => ((if P none then b.1 else c.1, fun j => if P (some j) then b.2 j else c.2 j).2 j, 0)) = …
    cases j <;> dsimp only [Option.elim] <;> split_ifs <;> rfl
  loc_eq t b c := by simp [Option.forall, and_comm]
  loc_zero t := rfl
  loc_put t a b := by simp
  put_idle t a b j := by cases j <;> simp +contextual
  pos_act t j := by
    --> ⊢ (j.elim True fun x => x = colAt L t) → (j.elim (place L t) fun j => (↑(t / L) + if ↑(flipAt L (t / L) j) < t % L then 1 else 0, ↑↑j)) = place L t ∧ near 1 (j.elim (place L (t + 1)) fun j => (↑((t + 1) / L) + if ↑(flipAt L ((t + 1) / L) j) < (t + 1) % L then 1 else 0, ↑↑j)) (place L t)
    have := succ_div_mod L t
    --> this : (t + 1) / L = t / L ∧ (t + 1) % L = t % L + 1 ∧ t % L + 1 < L ∨ (t + 1) / L = t / L + 1 ∧ (t + 1) % L = 0 ∧ t % L + 1 = L
    cases j <;> simp only [Option.elim, near, place, colAt, Fin.ext_iff, flipAt_val, Fin.val_ofNat,
      Prod.mk.injEq, true_and] <;>
      rcases this with ⟨a, b, c⟩ | ⟨a, b, c⟩ <;> rw [a, b] <;> clear a b <;> split_ifs <;> omega
  pos_idle t j := by
    --> ⊢ (¬j.elim True fun x => x = colAt L t) → (j.elim (place L (t + 1)) fun j => (↑((t + 1) / L) + if ↑(flipAt L ((t + 1) / L) j) < (t + 1) % L then 1 else 0, ↑↑j)) = j.elim (place L t) fun j => (↑(t / L) + if ↑(flipAt L (t / L) j) < t % L then 1 else 0, ↑↑j)
    obtain _ | j := j
    --> ⊢ (¬none.elim True fun x => x = colAt L t) → (none.elim (place L (t + 1)) …) = none.elim (place L t) …
    · simp
    --> j : Fin L
    --> ⊢ (¬(some j).elim True fun x => x = colAt L t) → ((some j).elim (place L (t + 1)) …) = (some j).elim (place L t) …
    simp only [Option.elim, colAt, Fin.ext_iff, flipAt_val, Fin.val_ofNat, Prod.mk.injEq, and_true]
    --> ⊢ (¬↑j = if t / L % 2 = 0 then t % L else L - (t % L + 1)) → (↑((t + 1) / L) + if (if (t + 1) / L % 2 = 0 then ↑j else L - (↑j + 1)) < (t + 1) % L then 1 else 0) = ↑(t / L) + if (if t / L % 2 = 0 then ↑j else L - (↑j + 1)) < t % L then 1 else 0
    rcases succ_div_mod L t with ⟨a, b, c⟩ | ⟨a, b, c⟩ <;> rw [a, b] <;> clear a b <;> split_ifs <;> omega

/-- the gate followed by `T` on the register, as a square matrix -/
def mat (T : Matrix W W ℝ) (G : Matrix (X × W) (W × X) ℝ) : Matrix (X × W) (X × W) ℝ :=
  of fun a' a => (T * blk G a'.1 a.1) a'.2 a.2

theorem mat_mulVec (T : Matrix W W ℝ) (G : Matrix (X × W) (W × X) ℝ) (y : X × W → ℝ) (a : X × W) :
    (mat T G *ᵥ y) a = (∑ s, (T * blk G a.1 s) *ᵥ fun w => y (s, w)) a.2 := by
  simp only [mat, mulVec, dotProduct, Fintype.sum_prod_type, Finset.sum_apply, of_apply]

theorem run_snake (G : Matrix (X × W) (W × X) ℝ) (T : Matrix W W ℝ) (n : ℕ) (b : State W L) :
    (snake W L).run (fun t => mat (if t % L + 1 = L then T else 1) G) (L * n) (b.1, b.2 ∘ flipAt L n) =
      (step G T L ^ n *ᵥ prodVec (Pi.single 0 1) (Pi.single 0 1) L) b := by
  induction n generalizing b with
  | zero =>
    --> ⊢ (snake W L).run … (L * 0) (b.1, b.2 ∘ flipAt L 0) = (step G T L ^ 0 *ᵥ …) b
    simp [Circuit.run, prodVec, Pi.single_apply, Fintype.prod_boole, funext_iff, flipAt, ← ite_and, and_comm]
  | succ n ih =>
    --> ih : ∀ (b : State W L), (snake W L).run (fun t => mat (if t % L + 1 = L then T else 1) G) (L * n) (b.1, b.2 ∘ flipAt L n) = (step G T L ^ n *ᵥ prodVec (Pi.single 0 1) (Pi.single 0 1) L) b
    --> ⊢ (snake W L).run … (L * (n + 1)) (b.1, b.2 ∘ flipAt L (n + 1)) = (step G T L ^ (n + 1) *ᵥ …) b
    have := congrFun (sweep (fun k o s => (if k + 1 = L then T else 1) * blk G o s) L
      (fun k x w => (snake W L).run (fun t => mat (if t % L + 1 = L then T else 1) G) (L * n + k)
        (w, x ∘ flipAt L n)) (fun k x => funext fun w => ?_) (b.2 ∘ Fin.rev)) b.1
    --> this : (snake W L).run (fun t => mat (if t % L + 1 = L then T else 1) G) (L * n + L) (b.1, (b.2 ∘ Fin.rev) ∘ flipAt L n) = (∑ y, (List.ofFn fun j => (if ↑j.rev + 1 = L then T else 1) * blk G ((b.2 ∘ Fin.rev) j.rev) (y j.rev)).prod *ᵥ fun w => (snake W L).run (fun t => mat (if t % L + 1 = L then T else 1) G) (L * n + 0) (w, y ∘ flipAt L n)) b.1
    · have e : flipAt L (n + 1) = Fin.rev ∘ flipAt L n := funext fun j => by
        --> j : Fin L  ⊢ flipAt L (n + 1) j = (Fin.rev ∘ flipAt L n) j
        simp only [flipAt, Function.comp]; /-> ⊢ (if (n + 1) % 2 = 0 then j else j.rev) = (if n % 2 = 0 then j else j.rev).rev -/ split_ifs <;> first | omega | simp
      rw [e, pow_succ', ← mulVec_mulVec, mulVec, dotProduct, Fintype.sum_prod_type_right]
      --> ⊢ (snake W L).run … (L * (n + 1)) (b.1, b.2 ∘ Fin.rev ∘ flipAt L n) = ∑ y, ∑ x, step G T L b (x, y) * (step G T L ^ n *ᵥ …) (x, y)
      refine this.trans ((Finset.sum_apply ..).trans (sum_congr rfl fun y _ => sum_congr rfl fun w _ => ?_))
      --> y : Fin L → X;  x✝¹ : y ∈ univ;  w : W;  x✝ : w ∈ univ
      --> ⊢ (fun j => (List.ofFn fun j => (if ↑j.rev + 1 = L then T else 1) * blk G ((b.2 ∘ Fin.rev) j.rev) (y j.rev)).prod b.1 j) w * (fun w => (snake W L).run … (L * n + 0) (w, y ∘ flipAt L n)) w = step G T L b (w, y) * … (w, y)
      refine congrArg₂ _ (congrFun₂ (g := T * _) ?_ _ _) (ih (w, y))
      --> ⊢ … = T * (List.ofFn fun j => blk G (b.2 j) ((w, y).2 j.rev)).prod
      obtain ⟨L, rfl⟩ := Nat.exists_eq_add_one.2 (NeZero.pos L)
      --> ih : ∀ (b : State W (L + 1)), (snake W (L + 1)).run (fun t => mat (if t % (L + 1) + 1 = L + 1 then T else 1) G) ((L + 1) * n) (b.1, b.2 ∘ flipAt (L + 1) n) = (step G T (L + 1) ^ n *ᵥ prodVec (Pi.single 0 1) (Pi.single 0 1) (L + 1)) b
      --> b : State W (L + 1)
      --> this : (snake W (L + 1)).run (fun t => mat (if t % (L + 1) + 1 = L + 1 then T else 1) G) ((L + 1) * n + (L + 1)) (b.1, (b.2 ∘ Fin.rev) ∘ flipAt (L + 1) n) = (∑ y, (List.ofFn fun j => (if ↑j.rev + 1 = L + 1 then T else 1) * …).prod *ᵥ fun w => (snake W (L + 1)).run (fun t => mat (if t % (L + 1) + 1 = L + 1 then T else 1) G) ((L + 1) * n + 0) (w, y ∘ flipAt (L + 1) n)) b.1
      --> e : flipAt (L + 1) (n + 1) = Fin.rev ∘ flipAt (L + 1) n;  y : Fin (L + 1) → X
      --> ⊢ (List.ofFn fun j => (if ↑j.rev + 1 = L + 1 then T else 1) * …).prod = …
      have (j : Fin L) : L - (j + 1) ≠ L := by omega
      simp [mul_assoc, this]; /-> ⊢ T * (blk G (b.2 0) (y (Fin.last L)) * (List.ofFn fun i => blk G (b.2 i.succ) (y i.succ.rev)).prod) = T * (blk G (b.2 0) (y (Fin.last L)) * (List.ofFn fun i => blk G (b.2 i.succ) (y i.succ.rev)).prod) -/ rfl
    --> k : Fin L;  x : Fin L → X;  w : W
    --> ⊢ (snake W L).run … (L * n + (↑k + 1)) (w, x ∘ flipAt L n) = (∑ s, ((if ↑k + 1 = L then T else 1) * blk G (x k) s) *ᵥ fun w => (snake W L).run (fun t => mat (if t % L + 1 = L then T else 1) G) (L * n + ↑k) (w, update x k s ∘ flipAt L n)) w
    have m : (L * n + k) % L = k := by simp [Nat.mod_eq_of_lt]
    have c : colAt L (L * n + k) = flipAt L n k :=
      congrArg₂ _ (by simp [Nat.mul_add_div (NeZero.pos L)]) (Fin.ext m)
    refine (mat_mulVec _ G _ _).trans ?_
    --> ⊢ (∑ s, ((if (L * n).add ↑k % L + 1 = L then T else 1) * blk G ((snake W L).loc ((L * n).add ↑k) (w, x ∘ flipAt L n)).1 s) *ᵥ fun w_1 => (snake W L).run … ((L * n).add ↑k) ((snake W L).put ((L * n).add ↑k) (s, w_1) (w, x ∘ flipAt L n))) ((snake W L).loc ((L * n).add ↑k) (w, x ∘ flipAt L n)).2 = …
    have u s := update_comp_eq_of_injective x (flipAt_inv L n).injective (flipAt L n k) s
    --> u : ∀ (s : X), update x (flipAt L n (flipAt L n k)) s ∘ flipAt L n = update (x ∘ flipAt L n) (flipAt L n k) s
    rw [flipAt_inv] at u
    --> u : ∀ (s : X), update x k s ∘ flipAt L n = update (x ∘ flipAt L n) (flipAt L n k) s
    have l t b : (snake W L).loc t b = (b.2 (colAt L t), b.1) := rfl
    have p t a b : (snake W L).put t a b = (a.2, update b.2 (colAt L t) a.1) := rfl
    simp only [l, p, Nat.add_eq, m, c, u, Function.comp_apply, flipAt_inv L n k]

theorem touch_mem {D : ℕ} (D0 : 0 < D) {c y : ℤ × ℤ} (h : touch D 1 c y) :
    y.1 ∈ Ico (c.1 * D - 1) (c.1 * D - 1 + (D + 2 : ℕ)) ∧
      y.2 ∈ Ico (c.2 * D - 1) (c.2 * D - 1 + (D + 2 : ℕ)) := by
  obtain ⟨x, e, _, _, _, _⟩ := h
  --> x : ℤ × ℤ;  e : cell D x = c;  left✝² : x.1 ≤ y.1 + ↑1;  left✝¹ : y.1 ≤ x.1 + ↑1
  --> left✝ : x.2 ≤ y.2 + ↑1;  right✝ : y.2 ≤ x.2 + ↑1
  simp only [cell, Prod.ext_iff, Int.ediv_eq_iff_of_pos (Int.natCast_pos.2 D0)] at e
  --> e : (c.1 * ↑D ≤ x.1 ∧ x.1 < c.1 * ↑D + ↑D) ∧ c.2 * ↑D ≤ x.2 ∧ x.2 < c.2 * ↑D + ↑D
  simp only [mem_Ico]; /-> ⊢ (c.1 * ↑D - 1 ≤ y.1 ∧ y.1 < c.1 * ↑D - 1 + ↑(D + 2)) ∧ c.2 * ↑D - 1 ≤ y.2 ∧ y.2 < c.2 * ↑D - 1 + ↑(D + 2) -/ omega

theorem sum_rows {E E' : ℝ} (hE : 0 ≤ E) (hE' : 0 ≤ E') (s : Finset ℕ) (a b : Finset ℤ)
    (h : ∀ t ∈ s, (place L t).1 ∈ a ∧ (place L t).2 ∈ b) :
    ∑ t ∈ s, (E + if t % L + 1 = L then E' else 0) ≤ #a * #b * E + #a * E' := by
  rw [sum_add_distrib, ← sum_filter, sum_const, sum_const, nsmul_eq_mul, nsmul_eq_mul, ← Nat.cast_mul,
    ← card_product]
  --> ⊢ ↑(#s) * E + ↑(#({a ∈ s | a % L + 1 = L})) * E' ≤ ↑(#(a ×ˢ b)) * E + ↑(#a) * E'
  gcongr (?_ : ℕ) * _ + (?_ : ℕ) * _
  --> ⊢ #s ≤ #(a ×ˢ b)
  · exact card_le_card_of_injOn (place L) (fun t m => mem_product.2 (h t m)) (place_inj L).injOn
  --> ⊢ #({a ∈ s | a % L + 1 = L}) ≤ #a
  refine card_le_card_of_injOn (fun t => (place L t).1) (fun t m => (h t (mem_filter.1 m).1).1)
    fun x hx y hy e => Nat.ext_div_mod (Nat.cast_injective e) ?_
  --> x : ℕ;  hx : x ∈ ↑({a ∈ s | a % L + 1 = L});  y : ℕ;  hy : y ∈ ↑({a ∈ s | a % L + 1 = L})
  --> e : (fun t => (place L t).1) x = (fun t => (place L t).1) y  ⊢ x % L = y % L
  exact Nat.succ_injective ((mem_filter.1 hx).2.trans (mem_filter.1 hy).2.symm)

theorem snake_lower {G : Matrix (X × W) (W × X) ℝ} {T : Matrix W W ℝ} {E E' r ρ : ℝ} {m n : ℕ}
    (hn : 0 < n) (r1 : 1 ≤ r) (hr : r ^ m = 256) (hρ : 1 < ρ) (hE : 0 < E) (hE' : 0 ≤ E')
    (v : mat 1 G 0 0 = 1) (v' : mat T G 0 0 = 1)
    (hB : ∀ σ ζ, ‖σ‖ ≤ 2 ^ 17 * ρ → ‖ζ‖ ≤ r → Bound (scale σ ζ (mat 1 G)) (E * ‖σ‖ ^ 2) ∧
      Bound (scale σ ζ (mat T G)) ((E + E') * ‖σ‖ ^ 2))
    (hc : ((4 * m + 2) ^ 2 * E + (4 * m + 2) * E') * (2 ^ 17 * ρ) ^ 2 ≤ 3 / 5) :
    Real.exp (-((1 + 32 / ρ) * (n * L * E + n * E'))) ≤
      |Z G T (Pi.single 0 1) (Pi.single 0 1) (Pi.single 0 1) (Pi.single 0 1) n L| := by
  have hm : 0 < m := Nat.pos_of_ne_zero (by rintro rfl; /-> hr : r ^ 0 = 256;  hc : ((4 * ↑0 + 2) ^ 2 * E + (4 * ↑0 + 2) * E') * (2 ^ 17 * ρ) ^ 2 ≤ 3 / 5  ⊢ False -/ simp at hr)
  refine le_trans ?_ (((snake W L).lower (G := fun t => mat (if t % L + 1 = L then T else 1) G)
    (E := fun t => E + if t % L + 1 = L then E' else 0) (mul_pos (NeZero.pos L) hn) r1 hr hρ
    (fun t => by positivity) (fun t => by split_ifs <;> assumption) (fun t σ ζ a b => ?_)
    fun c => le_trans ?_ hc).trans_eq ?_)
  --> ⊢ … ≤ Real.exp (-((1 + 32 / ρ) * ∑ t ∈ range (L * n), (E + if t % L + 1 = L then E' else 0)))
  · gcongr Real.exp (-(_ * ?_))
    --> ⊢ ∑ t ∈ range (L * n), (E + if t % L + 1 = L then E' else 0) ≤ ↑n * ↑L * E + ↑n * E'
    refine (sum_rows L hE.le hE' _ (Ico 0 n) (Ico 0 L) fun t h => ?_).trans (by simp)
    --> t : ℕ;  h : t ∈ range (L * n)  ⊢ (place L t).1 ∈ Ico 0 ↑n ∧ (place L t).2 ∈ Ico 0 ↑L
    simp only [place, mem_Ico, Nat.cast_nonneg, Nat.cast_lt, Fin.is_lt, and_self,
      Nat.div_lt_of_lt_mul (mem_range.1 h)]
  --> t : ℕ;  σ ζ : ℂ;  a : ‖σ‖ ≤ 2 ^ 17 * ρ;  b : ‖ζ‖ ≤ r
  --> ⊢ Bound (scale σ ζ (mat (if t % L + 1 = L then T else 1) G)) ((E + if t % L + 1 = L then E' else 0) * ‖σ‖ ^ 2)
  · split_ifs
    --> h✝ : t % L + 1 = L  ⊢ Bound (scale σ ζ (mat T G)) ((E + E') * ‖σ‖ ^ 2)
    exacts [(hB σ ζ a b).2, by simpa only [add_zero] using (hB σ ζ a b).1]
  --> c : ℤ × ℤ
  --> ⊢ (∑ t ∈ range (L * n), if touch (2 * (2 * m)) 1 c ((snake W L).gp t) then E + if t % L + 1 = L then E' else 0 else 0) * (2 ^ 17 * ρ) ^ 2 ≤ ((4 * ↑m + 2) ^ 2 * E + (4 * ↑m + 2) * E') * (2 ^ 17 * ρ) ^ 2
  · gcongr
    --> ⊢ … ≤ (4 * ↑m + 2) ^ 2 * E + (4 * ↑m + 2) * E'
    classical
    rw [← sum_filter]
    --> ⊢ ∑ a ∈ range (L * n) with touch (2 * (2 * m)) 1 c ((snake W L).gp a), (E + if a % L + 1 = L then E' else 0) ≤ …
    refine (sum_rows L hE.le hE' _ _ _ fun t h => touch_mem (by omega) (mem_filter.1 h).2).trans_eq ?_
    --> ⊢ ↑(#(Ico (c.1 * ↑(2 * (2 * m)) - 1) (c.1 * ↑(2 * (2 * m)) - 1 + ↑(2 * (2 * m) + 2)))) * ↑(#(Ico (c.2 * ↑(2 * (2 * m)) - 1) (c.2 * ↑(2 * (2 * m)) - 1 + ↑(2 * (2 * m) + 2)))) * E + ↑(#(Ico (c.1 * ↑(2 * (2 * m)) - 1) (c.1 * ↑(2 * (2 * m)) - 1 + ↑(2 * (2 * m) + 2)))) * E' = …
    simp only [Int.card_Ico, add_sub_cancel_left, Int.toNat_natCast]; push_cast; /-> ⊢ (2 * (2 * ↑m) + 2) * (2 * (2 * ↑m) + 2) * E + (2 * (2 * ↑m) + 2) * E' = … -/ ring
  --> ⊢ |(snake W L).run (fun t => mat (if t % L + 1 = L then T else 1) G) (L * n) 0| = …
  · have (b : State W L) := run_snake L G T 0 b
    --> this : ∀ (b : State W L), (snake W L).run (fun t => mat (if t % L + 1 = L then T else 1) G) (L * 0) (b.1, b.2 ∘ flipAt L 0) = (step G T L ^ 0 *ᵥ prodVec (Pi.single 0 1) (Pi.single 0 1) L) b
    simp only [pow_zero, one_mulVec, mul_zero, Circuit.run] at this
    --> this : ∀ (b : State W L), (if (b.1, b.2 ∘ flipAt L 0) = 0 then 1 else 0) = prodVec (Pi.single 0 1) (Pi.single 0 1) L b
    rw [Z, dotProduct, Fintype.sum_eq_single 0, ← run_snake, ← this, if_pos (by rfl), one_mul]
    --> ⊢ … = |(snake W L).run (fun t => mat (if t % L + 1 = L then T else 1) G) (L * n) (0.1, 0.2 ∘ flipAt L n)|
    · rfl
    --> ⊢ ∀ (x : State W L), x ≠ 0 → prodVec (Pi.single 0 1) (Pi.single 0 1) L x * (step G T L ^ n *ᵥ prodVec (Pi.single 0 1) (Pi.single 0 1) L) x = 0
    · intro b n; /-> hn : 0 < n✝;  b : State W L;  n : b ≠ 0  ⊢ prodVec (Pi.single 0 1) (Pi.single 0 1) L b * (step G T L ^ n✝ *ᵥ …) b = 0 -/ rw [← this, if_neg (by exact n), zero_mul]

end
end Kag.Poly
end

section -- Poly.Turn
/-! Matrices that nearly preserve a vacuum `0`; padding makes any bounded turn one of them. -/
namespace Kag.Poly
noncomputable section
open Finset Matrix
open scoped Kronecker

variable {A O : Type} [Fintype A] [DecidableEq A] [Zero A] [Fintype O] [DecidableEq O] [Zero O]
  {F G : Matrix A A ℝ} {K ε φ K' ε' φ' τ : ℝ}

def exc (y : A → ℝ) : ℝ := ∑ a ∈ {0}ᶜ, y a ^ 2

theorem exc_nonneg (y : A → ℝ) : 0 ≤ exc y := sum_nonneg fun _ _ => sq_nonneg _

theorem sum_sq_eq (y : A → ℝ) : ∑ a, y a ^ 2 = y 0 ^ 2 + exc y := Fintype.sum_eq_add_sum_compl _ _

theorem exc_smul (c : ℝ) (y : A → ℝ) : exc (c • y) = c ^ 2 * exc y := by
  simp [exc, mul_sum, mul_pow]

theorem exc_add_vac (y : A → ℝ) (c : ℝ) : exc (y + c • Pi.single 0 1) = exc y :=
  sum_congr rfl fun a h => by simp_all

theorem exc_vac : exc (Pi.single 0 1 : A → ℝ) = 0 := sum_eq_zero fun a h => by simp_all

theorem add_sq_div (a b : ℝ) (h : 0 < ε) (h' : 0 < φ) : (a + b) ^ 2 / (ε + φ) ≤ a ^ 2 / ε + b ^ 2 / φ := by
  field_simp; /-> ⊢ (a + b) ^ 2 * ε * φ ≤ (ε + φ) * (a ^ 2 * φ + b ^ 2 * ε) -/ linear_combination sq_nonneg (a * φ - b * ε)

theorem add_sq_le' (a b : ℝ) (h : 0 < τ) : (a + b) ^ 2 ≤ (1 + τ) * (a ^ 2 + b ^ 2 / τ) := by
  simpa [div_le_iff₀' (add_pos one_pos h)] using add_sq_div a b one_pos h

theorem exc_add_le (x y : A → ℝ) (h : 0 < τ) : exc (x + y) ≤ (1 + τ) * (exc x + exc y / τ) := by
  simp only [exc, sum_div, ← sum_add_distrib, mul_sum]
  --> ⊢ ∑ a ∈ {0}ᶜ, (x + y) a ^ 2 ≤ ∑ i ∈ {0}ᶜ, (1 + τ) * (x i ^ 2 + y i ^ 2 / τ)
  exact sum_le_sum fun _ _ => add_sq_le' _ _ h

/-- the excited block has squared norm `≤ K`; `G` creates at most `ε` and absorbs at most `φ` -/
def Joint (G : Matrix A A ℝ) (K ε φ : ℝ) : Prop :=
  ∀ y, exc (G *ᵥ y) + K * (((G *ᵥ y) 0 - y 0) ^ 2 / φ) ≤ K * exc y + ε * y 0 ^ 2

/-- the same, one leak at a time, and without assuming `G 0 0 = 1` -/
structure Sep (G : Matrix A A ℝ) (K ε φ : ℝ) : Prop where
  K0 : 0 < K
  ε0 : 0 < ε
  φ0 : 0 < φ
  out : ∀ y, exc (G *ᵥ y) ≤ K * exc y + ε * y 0 ^ 2
  inn : ∀ y, y 0 = 0 → exc (G *ᵥ y) / K + (G *ᵥ y) 0 ^ 2 / φ ≤ exc y

theorem Joint.sep (h : Joint G K ε φ) (K0 : 0 < K) (ε0 : 0 < ε) (φ0 : 0 < φ) : Sep G K ε φ := by
  refine ⟨K0, ε0, φ0, fun y => (le_add_of_nonneg_right (by positivity)).trans (h y), fun y z => ?_⟩
  --> y : A → ℝ;  z : y 0 = 0  ⊢ exc (G *ᵥ y) / K + (G *ᵥ y) 0 ^ 2 / φ ≤ exc y
  rw [div_add' _ _ _ K0.ne', div_le_iff₀' K0, mul_comm]
  --> ⊢ exc (G *ᵥ y) + K * ((G *ᵥ y) 0 ^ 2 / φ) ≤ K * exc y
  simpa [z] using h y

theorem Joint.norm (h : Joint G K ε φ) {C : ℝ} (φ0 : 0 < φ) (τ0 : 0 < τ) (a : (1 + τ) * φ ≤ K * τ)
    (b : K ≤ C) (c : 1 + τ + ε ≤ C) (y : A → ℝ) : ∑ a, (G *ᵥ y) a ^ 2 ≤ C * ∑ a, y a ^ 2 := by
  rw [sum_sq_eq, sum_sq_eq y]
  --> ⊢ (G *ᵥ y) 0 ^ 2 + exc (G *ᵥ y) ≤ C * (y 0 ^ 2 + exc y)
  have := exc_nonneg y
  --> this : 0 ≤ exc y
  linear_combination h y + add_sq_le' (y 0) ((G *ᵥ y) 0 - y 0) τ0 + exc y * b + y 0 ^ 2 * c +
    ((G *ᵥ y) 0 - y 0) ^ 2 * (div_le_div_iff₀ τ0 φ0).2 a

namespace Sep

theorem mono (h : Sep G K ε φ) (a : K ≤ K') (b : ε ≤ ε') (c : φ ≤ φ') : Sep G K' ε' φ' := by
  obtain ⟨K0, ε0, φ0, o, i⟩ := h
  --> K0 : 0 < K;  ε0 : 0 < ε;  φ0 : 0 < φ;  o : ∀ (y : A → ℝ), exc (G *ᵥ y) ≤ K * exc y + ε * y 0 ^ 2
  --> i : ∀ (y : A → ℝ), y 0 = 0 → exc (G *ᵥ y) / K + (G *ᵥ y) 0 ^ 2 / φ ≤ exc y
  refine ⟨K0.trans_le a, ε0.trans_le b, φ0.trans_le c, fun y => (o y).trans ?_,
    fun y z => le_trans ?_ (i y z)⟩ <;> gcongr <;> exact exc_nonneg _

theorem smul (h : Sep G K ε φ) {c : ℝ} (c0 : c ≠ 0) :
    Sep (c • G) (c ^ 2 * K) (c ^ 2 * ε) (c ^ 2 * φ) := by
  obtain ⟨K0, ε0, φ0, o, i⟩ := h
  --> K0 : 0 < K;  ε0 : 0 < ε;  φ0 : 0 < φ;  o : ∀ (y : A → ℝ), exc (G *ᵥ y) ≤ K * exc y + ε * y 0 ^ 2
  --> i : ∀ (y : A → ℝ), y 0 = 0 → exc (G *ᵥ y) / K + (G *ᵥ y) 0 ^ 2 / φ ≤ exc y
  refine ⟨by positivity, by positivity, by positivity, fun y => ?_,
    fun y z => le_of_eq_of_le ?_ (i y z)⟩ <;> rw [smul_mulVec, exc_smul]
  --> y : A → ℝ  ⊢ c ^ 2 * exc (G *ᵥ y) ≤ c ^ 2 * K * exc y + c ^ 2 * ε * y 0 ^ 2
  · linear_combination c ^ 2 * o y
  --> y : A → ℝ;  z : y 0 = 0
  --> ⊢ c ^ 2 * exc (G *ᵥ y) / (c ^ 2 * K) + (c • G *ᵥ y) 0 ^ 2 / (c ^ 2 * φ) = exc (G *ᵥ y) / K + (G *ᵥ y) 0 ^ 2 / φ
  · rw [Pi.smul_apply, smul_eq_mul]; /-> ⊢ c ^ 2 * exc (G *ᵥ y) / (c ^ 2 * K) + (c * (G *ᵥ y) 0) ^ 2 / (c ^ 2 * φ) = … -/ field_simp

theorem inn' (h : Sep G K ε φ) (v : G 0 0 = 1) (y : A → ℝ) :
    exc (G *ᵥ (y + -y 0 • Pi.single 0 1)) / K + ((G *ᵥ y) 0 - y 0) ^ 2 / φ ≤ exc y := by
  refine le_of_eq_of_le ?_ ((h.inn _ (by simp)).trans_eq (exc_add_vac y (-y 0)))
  --> ⊢ … = exc (G *ᵥ (y + -y 0 • Pi.single 0 1)) / K + (G *ᵥ (y + -y 0 • Pi.single 0 1)) 0 ^ 2 / φ
  simp [mulVec_add, mulVec_neg, mulVec_smul, v, sub_eq_add_neg]

theorem leak (h : Sep G K ε φ) (v : G 0 0 = 1) (y : A → ℝ) : ((G *ᵥ y) 0 - y 0) ^ 2 ≤ φ * exc y :=
  (div_le_iff₀' h.φ0).1 ((le_add_of_nonneg_left (div_nonneg (exc_nonneg _) h.K0.le)).trans (h.inn' v y))

theorem out' (h : Sep G K ε φ) : exc (G *ᵥ Pi.single 0 1) ≤ ε :=
  (h.out _).trans (by simp [exc_vac])

theorem joint (h : Sep G K ε φ) (v : G 0 0 = 1) : Joint G K (2 * ε) (2 * φ) := fun y => by
  --> ⊢ exc (G *ᵥ y) + K * (((G *ᵥ y) 0 - y 0) ^ 2 / (2 * φ)) ≤ K * exc y + 2 * ε * y 0 ^ 2
  have a := h.inn' v y
  --> a : exc (G *ᵥ (y + -y 0 • Pi.single 0 1)) / K + ((G *ᵥ y) 0 - y 0) ^ 2 / φ ≤ exc y
  rw [div_add' _ _ _ h.K0.ne', div_le_iff₀ h.K0] at a
  --> a : exc (G *ᵥ (y + -y 0 • Pi.single 0 1)) + ((G *ᵥ y) 0 - y 0) ^ 2 / φ * K ≤ exc y * K
  have b := h.out (y + y 0 • Pi.single 0 1)
  --> b : exc (G *ᵥ (y + y 0 • Pi.single 0 1)) ≤ K * exc (y + y 0 • Pi.single 0 1) + ε * (y + y 0 • Pi.single 0 1) 0 ^ 2
  rw [exc_add_vac, Pi.add_apply, Pi.smul_apply, Pi.single_eq_same, smul_eq_mul] at b
  --> b : exc (G *ᵥ (y + y 0 • Pi.single 0 1)) ≤ K * exc y + ε * (y 0 + y 0 * 1) ^ 2
  have c := exc_add_le (G *ᵥ (y + y 0 • Pi.single 0 1)) (G *ᵥ (y + -y 0 • Pi.single 0 1)) one_pos
  --> c : exc (G *ᵥ (y + y 0 • Pi.single 0 1) + G *ᵥ (y + -y 0 • Pi.single 0 1)) ≤ (1 + 1) * (exc (G *ᵥ (y + y 0 • Pi.single 0 1)) + exc (G *ᵥ (y + -y 0 • Pi.single 0 1)) / 1)
  rw [← mulVec_add, show y + y 0 • Pi.single 0 1 + (y + -y 0 • Pi.single 0 1) = (2 : ℝ) • y by module,
    mulVec_smul, exc_smul] at c
  --> c : 2 ^ 2 * exc (G *ᵥ y) ≤ …
  linear_combination a / 2 + b / 2 + c / 4

theorem mul (f : Sep F K ε φ) (g : Sep G K' ε' φ') (vf : F 0 0 = 1) (vg : G 0 0 = 1) (τ0 : 0 < τ)
    (h : ε' * φ ≤ τ ^ 2 * (K * K')) :
    Sep (G * F) ((1 + τ) ^ 2 * (K * K')) ((1 + τ) ^ 2 * (K' * ε + ε')) ((1 + τ) ^ 2 * (K * φ' + φ)) := by
  have ⟨K0, _, φ0, _, _⟩ := f
  --> K0 : 0 < K;  ε0✝ : 0 < ε;  φ0 : 0 < φ;  out✝ : ∀ (y : A → ℝ), exc (F *ᵥ y) ≤ K * exc y + ε * y 0 ^ 2
  --> inn✝ : ∀ (y : A → ℝ), y 0 = 0 → exc (F *ᵥ y) / K + (F *ᵥ y) 0 ^ 2 / φ ≤ exc y
  have ⟨K0', _, φ0', _, _⟩ := g
  --> K0' : 0 < K';  ε0✝ : 0 < ε';  φ0' : 0 < φ'
  --> out✝ : ∀ (y : A → ℝ), exc (G *ᵥ y) ≤ K' * exc y + ε' * y 0 ^ 2
  --> inn✝ : ∀ (y : A → ℝ), y 0 = 0 → exc (G *ᵥ y) / K' + (G *ᵥ y) 0 ^ 2 / φ' ≤ exc y
  have k y : ε' * ((F *ᵥ y) 0 - y 0) ^ 2 / τ ≤ τ * K * K' * exc y := by
    have := exc_nonneg y
    --> this : 0 ≤ exc y
    rw [div_le_iff₀ τ0]; /-> ⊢ ε' * ((F *ᵥ y) 0 - y 0) ^ 2 ≤ τ * K * K' * exc y * τ -/ linear_combination ε' * f.leak vf y + exc y * h
  refine ⟨by positivity, by positivity, by positivity, fun y => ?_, fun y y0 => ?_⟩ <;>
    rw [← mulVec_mulVec]
  --> y : A → ℝ
  --> ⊢ exc (G *ᵥ F *ᵥ y) ≤ (1 + τ) ^ 2 * (K * K') * exc y + (1 + τ) ^ 2 * (K' * ε + ε') * y 0 ^ 2
  · have : 0 ≤ K * K' * exc y + (K' * ε * (2 + τ) + ε' * (1 + τ)) * y 0 ^ 2 := by
      positivity [exc_nonneg y]
    linear_combination g.out (F *ᵥ y) + K' * f.out y + ε' * add_sq_le' (y 0) ((F *ᵥ y) 0 - y 0) τ0 +
      (1 + τ) * k y + τ * this
  --> y : A → ℝ;  y0 : y 0 = 0
  --> ⊢ exc (G *ᵥ F *ᵥ y) / ((1 + τ) ^ 2 * (K * K')) + (G *ᵥ F *ᵥ y) 0 ^ 2 / ((1 + τ) ^ 2 * (K * φ' + φ)) ≤ exc y
  have a := f.inn y y0
  --> a : exc (F *ᵥ y) / K + (F *ᵥ y) 0 ^ 2 / φ ≤ exc y
  replace k := k y
  --> k : ε' * ((F *ᵥ y) 0 - y 0) ^ 2 / τ ≤ τ * K * K' * exc y
  generalize F *ᵥ y = z at *
  --> z : A → ℝ;  a : exc z / K + z 0 ^ 2 / φ ≤ exc y;  k : ε' * (z 0 - y 0) ^ 2 / τ ≤ τ * K * K' * exc y
  --> ⊢ exc (G *ᵥ z) / ((1 + τ) ^ 2 * (K * K')) + (G *ᵥ z) 0 ^ 2 / ((1 + τ) ^ 2 * (K * φ' + φ)) ≤ exc y
  have b := exc_add_le (G *ᵥ (z + -z 0 • Pi.single 0 1)) (G *ᵥ (z 0 • Pi.single 0 1)) τ0
  --> b : exc (G *ᵥ (z + -z 0 • Pi.single 0 1) + G *ᵥ z 0 • Pi.single 0 1) ≤ (1 + τ) * (exc (G *ᵥ (z + -z 0 • Pi.single 0 1)) + exc (G *ᵥ z 0 • Pi.single 0 1) / τ)
  rw [← mulVec_add, show z + -z 0 • Pi.single 0 1 + z 0 • Pi.single 0 1 = z by module,
    mulVec_smul, exc_smul] at b
  --> b : exc (G *ᵥ z) ≤ (1 + τ) * (exc (G *ᵥ (z + -z 0 • Pi.single 0 1)) + z 0 ^ 2 * exc (G *ᵥ Pi.single 0 1) / τ)
  rw [y0] at k
  --> k : ε' * (z 0 - 0) ^ 2 / τ ≤ τ * K * K' * exc y
  have c := add_sq_div ((G *ᵥ z) 0 - z 0) (z 0) (mul_pos K0 φ0') φ0
  --> c : ((G *ᵥ z) 0 - z 0 + z 0) ^ 2 / (K * φ' + φ) ≤ ((G *ᵥ z) 0 - z 0) ^ 2 / (K * φ') + z 0 ^ 2 / φ
  have d : 0 ≤ (G *ᵥ z) 0 ^ 2 / (K * φ' + φ) := by positivity
  rw [mul_comm, mul_comm (_ ^ 2), ← div_div, ← div_div _ (_ + _), ← add_div, div_le_iff₀ (by positivity)]
  --> ⊢ exc (G *ᵥ z) / (K * K') + (G *ᵥ z) 0 ^ 2 / (K * φ' + φ) ≤ exc y * (1 + τ) ^ 2
  linear_combination (K * K')⁻¹ * (b + (1 + τ) * (k + z 0 ^ 2 / τ * g.out')) + τ * d +
    (1 + τ) * (c + a + K⁻¹ * g.inn' vg z + τ * exc y * mul_inv_cancel₀ (mul_pos K0 K0').ne')

theorem comp (f : Sep F K ε φ) (g : Sep G K' ε' φ') (vf : F 0 0 = 1) (vg : G 0 0 = 1) (τ0 : 0 < τ)
    (τ1 : τ ≤ 1 / 10) (h : ε' * φ ≤ τ ^ 2 * (K * K')) (h' : φ' * ε ≤ τ ^ 2) :
    ∃ c : ℝ, (c • (G * F)) 0 0 = 1 ∧ Sep (c • (G * F)) ((1 + 5 * τ) * (K * K'))
      ((1 + 5 * τ) * (K' * ε + ε')) ((1 + 5 * τ) * (K * φ' + φ)) := by
  have ⟨_, _, _, _, _⟩ := f
  --> K0✝ : 0 < K;  ε0✝ : 0 < ε;  φ0✝ : 0 < φ;  out✝ : ∀ (y : A → ℝ), exc (F *ᵥ y) ≤ K * exc y + ε * y 0 ^ 2
  --> inn✝ : ∀ (y : A → ℝ), y 0 = 0 → exc (F *ᵥ y) / K + (F *ᵥ y) 0 ^ 2 / φ ≤ exc y
  have ⟨_, _, _, _, _⟩ := g
  --> K0✝ : 0 < K';  ε0✝ : 0 < ε';  φ0✝ : 0 < φ'
  --> out✝ : ∀ (y : A → ℝ), exc (G *ᵥ y) ≤ K' * exc y + ε' * y 0 ^ 2
  --> inn✝ : ∀ (y : A → ℝ), y 0 = 0 → exc (G *ᵥ y) / K' + (G *ᵥ y) 0 ^ 2 / φ' ≤ exc y
  have a := g.leak vg (F *ᵥ Pi.single 0 1)
  --> a : ((G *ᵥ F *ᵥ Pi.single 0 1) 0 - (F *ᵥ Pi.single 0 1) 0) ^ 2 ≤ φ' * exc (F *ᵥ Pi.single 0 1)
  grw [f.out', h', mulVec_mulVec] at a
  --> a : (((G * F) *ᵥ Pi.single 0 1) 0 - (F *ᵥ Pi.single 0 1) 0) ^ 2 ≤ τ ^ 2
  simp only [mulVec_single_one, col_apply, vf] at a
  --> a : ((G * F) 0 0 - 1) ^ 2 ≤ τ ^ 2
  replace a : 1 - τ ≤ (G * F) 0 0 := by linarith [(abs_le_of_sq_le_sq' a τ0.le).1]
  have t : 0 < 1 - τ := by linarith
  have a0 := t.trans_le a
  --> a0 : 0 < (G * F) 0 0
  have b : ((G * F) 0 0)⁻¹ ^ 2 * (1 + τ) ^ 2 ≤ 1 + 5 * τ := by
    grw [← a]
    --> ⊢ (1 - τ)⁻¹ ^ 2 * (1 + τ) ^ 2 ≤ 1 + 5 * τ
    field_simp; /-> ⊢ (1 + τ) ^ 2 ≤ (1 - τ) ^ 2 * (1 + τ * 5) -/ linear_combination 10 * τ * τ1 + 5 * τ ^ 2 * τ0.le
  refine ⟨((G * F) 0 0)⁻¹, inv_mul_cancel₀ a0.ne',
    ((f.mul g vf vg τ0 h).smul (inv_ne_zero a0.ne')).mono ?_ ?_ ?_⟩ <;> grw [← mul_assoc, b]

theorem of_norm (K0 : 0 < K) (h : ∀ y, ∑ a, (G *ᵥ y) a ^ 2 ≤ K * ∑ a, y a ^ 2) : Sep G K K K := by
  simp only [sum_sq_eq] at h
  --> h : ∀ (y : A → ℝ), (G *ᵥ y) 0 ^ 2 + exc (G *ᵥ y) ≤ K * (y 0 ^ 2 + exc y)
  refine ⟨K0, K0, K0, fun y => by linarith [h y, sq_nonneg ((G *ᵥ y) 0)], fun y z => ?_⟩
  --> y : A → ℝ;  z : y 0 = 0  ⊢ exc (G *ᵥ y) / K + (G *ᵥ y) 0 ^ 2 / K ≤ exc y
  rw [← add_div, div_le_iff₀ K0]; /-> ⊢ exc (G *ᵥ y) + (G *ᵥ y) 0 ^ 2 ≤ exc y * K -/ linear_combination h y + K * y 0 * z

theorem exc_prod (y : O × A → ℝ) : exc y = exc (fun a => y (0, a)) + ∑ o ∈ {0}ᶜ, ∑ a, y (o, a) ^ 2 := by
  apply add_left_cancel (a := y 0 ^ 2)
  --> ⊢ y 0 ^ 2 + exc y = y 0 ^ 2 + ((exc fun a => y (0, a)) + ∑ o ∈ {0}ᶜ, ∑ a, y (o, a) ^ 2)
  rw [← sum_sq_eq, Fintype.sum_prod_type, Fintype.sum_eq_add_sum_compl 0, sum_sq_eq, add_assoc]; /-> ⊢ y (0, 0) ^ 2 + ((exc fun y_1 => y (0, y_1)) + ∑ i ∈ {0}ᶜ, ∑ y_1, y (i, y_1) ^ 2) = … -/ rfl

theorem tensor (h : Sep G K ε φ) (n : ∀ y, ∑ a, (G *ᵥ y) a ^ 2 ≤ K * ∑ a, y a ^ 2) :
    Sep ((1 : Matrix O O ℝ) ⊗ₖ G) K ε φ := by
  have e (y : O × A → ℝ) b : ((1 ⊗ₖ G) *ᵥ y) b = (G *ᵥ fun a => y (b.1, a)) b.2 := by
    simp [mulVec, dotProduct, Fintype.sum_prod_type, one_apply]
  have s (y : O × A → ℝ) := sum_le_sum (s := {0}ᶜ) fun o _ => n fun a => y (o, a)
  --> s : ∀ (y : O × A → ℝ), ∑ i ∈ {0}ᶜ, ∑ a, (G *ᵥ fun a => y (i, a)) a ^ 2 ≤ ∑ i ∈ {0}ᶜ, K * ∑ a, y (i, a) ^ 2
  simp only [← mul_sum] at s
  --> s : ∀ (y : O × A → ℝ), ∑ i ∈ {0}ᶜ, ∑ a, (G *ᵥ fun a => y (i, a)) a ^ 2 ≤ K * ∑ i ∈ {0}ᶜ, ∑ a, y (i, a) ^ 2
  refine ⟨h.K0, h.ε0, h.φ0, fun y => ?_, fun y z => ?_⟩ <;> simp only [exc_prod, e, Prod.zero_eq_mk]
  --> y : O × A → ℝ
  --> ⊢ (exc fun a => (G *ᵥ fun a => y (0, a)) a) + ∑ x ∈ {0}ᶜ, ∑ x_1, (G *ᵥ fun a => y (x, a)) x_1 ^ 2 ≤ K * ((exc fun a => y (0, a)) + ∑ o ∈ {0}ᶜ, ∑ a, y (o, a) ^ 2) + ε * y (0, 0) ^ 2
  · linear_combination h.out (fun a => y (0, a)) + s y
  --> y : O × A → ℝ;  z : y 0 = 0
  --> ⊢ ((exc fun a => (G *ᵥ fun a => y (0, a)) a) + ∑ x ∈ {0}ᶜ, ∑ x_1, (G *ᵥ fun a => y (x, a)) x_1 ^ 2) / K + (G *ᵥ fun a => y (0, a)) 0 ^ 2 / φ ≤ (exc fun a => y (0, a)) + ∑ o ∈ {0}ᶜ, ∑ a, y (o, a) ^ 2
  · linear_combination h.inn (fun a => y (0, a)) z + (div_le_iff₀' h.K0).2 (s y)

theorem restrict {G : Matrix (O × A) (O × A) ℝ} (h : Sep G K ε φ) :
    Sep (G.submatrix (0, ·) (0, ·)) K ε φ := by
  have e (y : A → ℝ) : ∃ z : O × A → ℝ, z 0 = y 0 ∧ exc z = exc y ∧
      G.submatrix (0, ·) (0, ·) *ᵥ y = fun a => (G *ᵥ z) (0, a) :=
    ⟨fun b => if b.1 = 0 then y b.2 else 0, by simp, by simp [exc_prod], by
      --> y : A → ℝ  ⊢ … *ᵥ y = fun a => (G *ᵥ fun b => if b.1 = 0 then y b.2 else 0) (0, a)
      ext; /-> x✝ : A  ⊢ (… *ᵥ y) x✝ = … (0, x✝) -/ simp [mulVec, dotProduct, Fintype.sum_prod_type]⟩
  have l (z : O × A → ℝ) : exc (fun a => z (0, a)) ≤ exc z :=
    exc_prod z ▸ le_add_of_nonneg_right (by positivity)
  have K0 := h.K0
  --> K0 : 0 < K
  refine ⟨K0, h.ε0, h.φ0, fun y => ?_, fun y y0 => ?_⟩ <;> obtain ⟨z, a, b, c⟩ := e y <;> grw [c, l, ← b]
  --> y : A → ℝ;  z : O × A → ℝ;  a : z 0 = y 0;  b : exc z = exc y
  --> c : (G.submatrix (fun x => (0, x)) fun x => (0, x)) *ᵥ y = fun a => (G *ᵥ z) (0, a)
  --> ⊢ exc (G *ᵥ z) ≤ K * exc z + ε * y 0 ^ 2
  exacts [a ▸ h.out z, h.inn z (a.trans y0)]

end Sep

theorem good_turn {G : Matrix (O × A) (O × A) ℝ} {T : Matrix A A ℝ} {e B : ℝ}
    (P : Matrix A A ℝ → Prop) (smul : ∀ T (c : ℝ), P T → P (c • T))
    (pad : ∀ T, P T → P ((G * ((1 ⊗ₖ T) * G)).submatrix (0, ·) (0, ·)))
    (τ0 : 0 < τ) (τ1 : τ ≤ 1 / 250) (e0 : 0 < e) (e1 : e ≤ τ / 2) (B1 : 1 ≤ B) (hB : B * e ≤ τ / 10)
    (vg : G 0 0 = 1) (g : Sep G (1 - 22 * τ) (τ * e) (τ * e))
    (pt : P T) (vt : T 0 0 = 1) (t : Sep T B B B) :
    ∃ T, P T ∧ ((1 ⊗ₖ T) * G : Matrix (O × A) (O × A) ℝ) 0 0 = 1 ∧ Sep ((1 ⊗ₖ T) * G) (1 - 10 * τ) (2 * e) (2 * e) := by
  have l0 := g.K0
  --> l0 : 0 < 1 - 22 * τ
  have l1 : 9 / 10 ≤ 1 - 22 * τ := by linarith
  have l2 : 1 - 22 * τ ≤ 1 := by linarith
  have m1 : 1 ≤ 1 + 5 * τ := by linarith
  have m2 : 1 + 5 * τ ≤ 11 / 10 := by linarith
  have sq : (1 + 5 * τ) ^ 2 * (1 - 22 * τ) ≤ 1 - 10 * τ := by
    linear_combination (2 + 195 * τ + 550 * τ ^ 2) * τ0.le
  have cu : (1 + 5 * τ) ^ 3 * (1 - 20 * τ) ≤ 1 := by
    linear_combination (5 + 225 * τ + 1375 * τ ^ 2 + 2500 * τ ^ 3) * τ0.le
  have half (T : Matrix A A ℝ) K (K1 : 1 + 5 * τ ≤ K) (hK : K * e * e ≤ τ / 10) (vt : T 0 0 = 1)
      (t : Sep T K (K * e) (K * e)) := by
    have K1' := m1.trans K1
    --> K1' : 1 ≤ K
    have K0 := t.K0
    --> K0 : 0 < K
    refine g.comp (t.tensor ((t.joint vt).norm (τ := 3 * e) (by positivity) (by positivity) ?_ le_rfl ?_))
      vg (by simpa) τ0 (by linarith) ?_ ?_
    --> ⊢ (1 + 3 * e) * (2 * (K * e)) ≤ K * (3 * e)
    · linear_combination K * e * (by linarith : 6 * e ≤ 1)
    --> ⊢ 1 + 3 * e + 2 * (K * e) ≤ K
    · have : 0 ≤ 1 - 2 * e := by linarith
      linear_combination (1 - 2 * e) * K1 + 2 * e * m2 + 26 / 5 * e1 + 12 / 5 * τ0.le
    --> ⊢ K * e * (τ * e) ≤ τ ^ 2 * ((1 - 22 * τ) * K)
    · grw [show K * e * (τ * e) ≤ τ ^ 2 * (9 / 10 * 1) by linear_combination τ * (hK + 4 / 5 * τ0.le)]
      --> ⊢ τ ^ 2 * (9 / 10 * 1) ≤ τ ^ 2 * ((1 - 22 * τ) * K)
      gcongr
    --> ⊢ K * e * (τ * e) ≤ τ ^ 2
    · linear_combination τ * (hK + 9 / 10 * τ0.le)
  --> half : ∀ (T : Matrix A A ℝ) (K : ℝ), 1 + 5 * τ ≤ K → K * e * e ≤ τ / 10 → T 0 0 = 1 → Sep T K (K * e) (K * e) → ∃ c, (c • (kroneckerMap (fun x1 x2 => x1 * x2) 1 T * G)) 0 0 = 1 ∧ Sep (c • (kroneckerMap (fun x1 x2 => x1 * x2) 1 T * G)) ((1 + 5 * τ) * ((1 - 22 * τ) * K)) ((1 + 5 * τ) * (K * (τ * e) + K * e)) ((1 + 5 * τ) * ((1 - 22 * τ) * (K * e) + τ * e))
  have iter (n : ℕ) : ∀ T K, 1 + 5 * τ ≤ K → K ≤ (1 + 5 * τ) ^ n → K * e * e ≤ τ / 10 → P T → T 0 0 = 1 →
      Sep T K (K * e) (K * e) →
      ∃ T, P T ∧ T 0 0 = 1 ∧ Sep T (1 + 5 * τ) ((1 + 5 * τ) * e) ((1 + 5 * τ) * e) := by
    induction n with
    --> ⊢ ∀ (T : Matrix A A ℝ) (K : ℝ), 1 + 5 * τ ≤ K → K ≤ (1 + 5 * τ) ^ 0 → …
    | zero => intros; /-> a✝⁵ : 1 + 5 * τ ≤ K✝;  a✝⁴ : K✝ ≤ (1 + 5 * τ) ^ 0;  a✝³ : K✝ * e * e ≤ τ / 10;  a✝² : P T✝;  a✝¹ : T✝ 0 0 = 1;  a✝ : Sep T✝ K✝ (K✝ * e) (K✝ * e) -/ linarith
    | succ n ih =>
      --> ih : ∀ (T : Matrix A A ℝ) (K : ℝ), 1 + 5 * τ ≤ K → K ≤ (1 + 5 * τ) ^ n → K * e * e ≤ τ / 10 → P T → T 0 0 = 1 → Sep T K (K * e) (K * e) → ∃ T, P T ∧ T 0 0 = 1 ∧ Sep T (1 + 5 * τ) ((1 + 5 * τ) * e) ((1 + 5 * τ) * e)
      --> ⊢ ∀ (T : Matrix A A ℝ) (K : ℝ), 1 + 5 * τ ≤ K → K ≤ (1 + 5 * τ) ^ (n + 1) → …
      intro T K K1 Kn hK pt vt t
      --> pt✝ : P T✝;  vt✝ : T✝ 0 0 = 1;  t✝ : Sep T✝ B B B;  K : ℝ;  K1 : 1 + 5 * τ ≤ K
      --> Kn : K ≤ (1 + 5 * τ) ^ (n + 1);  hK : K * e * e ≤ τ / 10;  t : Sep T K (K * e) (K * e)
      obtain ⟨c, v, f⟩ := half T K K1 hK vt t
      --> c : ℝ;  v : (c • (kroneckerMap (fun x1 x2 => x1 * x2) 1 T * G)) 0 0 = 1
      --> f : Sep (c • (kroneckerMap (fun x1 x2 => x1 * x2) 1 T * G)) ((1 + 5 * τ) * ((1 - 22 * τ) * K)) ((1 + 5 * τ) * (K * (τ * e) + K * e)) ((1 + 5 * τ) * ((1 - 22 * τ) * (K * e) + τ * e))
      replace K1 := m1.trans K1
      --> K1 : 1 ≤ K
      have K0 := t.K0
      --> K0 : 0 < K
      obtain ⟨d, v, f⟩ := f.comp g v vg τ0 (by linarith) (by
        --> ⊢ τ * e * ((1 + 5 * τ) * ((1 - 22 * τ) * (K * e) + τ * e)) ≤ τ ^ 2 * ((1 + 5 * τ) * ((1 - 22 * τ) * K) * (1 - 22 * τ))
        have a : τ ≤ (1 - 22 * τ) * K := by grw [← K1]; /-> ⊢ τ ≤ (1 - 22 * τ) * 1 -/ linarith
        have b : e * e ≤ τ / 10 := by linear_combination hK + e * e * K1
        linear_combination τ * (1 + 5 * τ) *
          (e ^ 2 * a + (1 - 22 * τ) * K * (2 * b + τ * l1 + 7 / 10 * τ0.le))) (by
        --> ⊢ τ * e * ((1 + 5 * τ) * (K * (τ * e) + K * e)) ≤ τ ^ 2
        have : (1 + 5 * τ) * (1 + τ) ≤ 10 := by grw [τ1, τ1]; /-> ⊢ (1 + 5 * (1 / 250)) * (1 + 1 / 250) ≤ 10 -/ norm_num
        linear_combination τ * (1 + 5 * τ) * (1 + τ) * hK + τ ^ 2 / 10 * this)
      --> d : ℝ;  v : (d • (G * c • (kroneckerMap (fun x1 x2 => x1 * x2) 1 T * G))) 0 0 = 1
      --> f : Sep (d • (G * c • …)) ((1 + 5 * τ) * ((1 + 5 * τ) * ((1 - 22 * τ) * K) * (1 - 22 * τ))) ((1 + 5 * τ) * ((1 - 22 * τ) * … + τ * e)) ((1 + 5 * τ) * ((1 + 5 * τ) * ((1 - 22 * τ) * K) * (τ * e) + (1 + 5 * τ) * ((1 - 22 * τ) * (K * e) + τ * e)))
      obtain ⟨K, rfl⟩ : ∃ k, K = (1 + 5 * τ) * k := ⟨_, (mul_div_cancel₀ _ (by positivity)).symm⟩
      have K0' : 0 < K := pos_of_mul_pos_right K0 (by positivity)
      have pt' : P ((d • (G * c • ((1 ⊗ₖ T) * G))).submatrix (0, ·) (0, ·)) := by
        rw [Matrix.mul_smul]; /-> ⊢ P ((d • c • (G * (kroneckerMap (fun x1 x2 => x1 * x2) 1 T * G))).submatrix (fun x => (0, x)) fun x => (0, x)) -/ exact smul _ d (smul _ c (pad T pt))
      replace f := f.restrict.mono (K' := K) (ε' := K * e) (φ' := K * e)
        (by linear_combination K * (cu + (1 + 5 * τ) ^ 3 * ((1 - 22 * τ) * l2 + 2 * τ0.le)))
        (by linear_combination K * e * (cu + (1 + 5 * τ) ^ 3 * τ * l2) +
          (1 + 5 * τ) * τ * e * (m1 + (1 + 5 * τ) * K1))
        (by linear_combination K * e * (cu + (1 + 5 * τ) ^ 3 * τ * l2) + (1 + 5 * τ) ^ 2 * τ * e * K1)
      --> f : Sep (….submatrix (fun x => (0, x)) fun x => (0, x)) K (K * e) (K * e)
      obtain l | l := le_total K (1 + 5 * τ)
      --> l : K ≤ 1 + 5 * τ
      · exact ⟨_, pt', v, f.mono l (by gcongr) (by gcongr)⟩
      --> l : 1 + 5 * τ ≤ K
      refine ih _ K l (le_of_mul_le_mul_left (pow_succ' (1 + 5 * τ) n ▸ Kn) (by positivity)) ?_ pt' v f
      --> ⊢ K * e * e ≤ τ / 10
      linear_combination hK + K * e * e * m1
  obtain ⟨n, hn⟩ := pow_unbounded_of_one_lt (B / e) (by linarith : 1 < 1 + 5 * τ)
  --> n : ℕ;  hn : B / e < (1 + 5 * τ) ^ n
  have c := div_mul_cancel₀ B e0.ne'
  --> c : B / e * e = B
  have b : 2 * B ≤ B / e := (le_div_iff₀ e0).2 (by linear_combination B * (by linarith : 2 * e ≤ 1))
  obtain ⟨T, pt, vt, t⟩ := iter n T _ (by linarith) hn.le (by rwa [c]) pt vt (t.mono (by linarith) c.ge c.ge)
  --> pt✝ : P T✝;  vt✝ : T✝ 0 0 = 1;  t✝ : Sep T✝ B B B
  --> t : Sep T (1 + 5 * τ) ((1 + 5 * τ) * e) ((1 + 5 * τ) * e)
  obtain ⟨c, v, f⟩ := half T _ le_rfl (le_trans (by rw [← c]; gcongr; linarith) hB) vt t
  --> c : ℝ;  v : (c • (kroneckerMap (fun x1 x2 => x1 * x2) 1 T * G)) 0 0 = 1
  --> f : Sep (c • (kroneckerMap (fun x1 x2 => x1 * x2) 1 T * G)) ((1 + 5 * τ) * ((1 - 22 * τ) * (1 + 5 * τ))) ((1 + 5 * τ) * ((1 + 5 * τ) * (τ * e) + (1 + 5 * τ) * e)) ((1 + 5 * τ) * ((1 - 22 * τ) * ((1 + 5 * τ) * e) + τ * e))
  rw [← Matrix.smul_mul, ← kronecker_smul] at v f
  --> v : (kroneckerMap (fun x1 x2 => x1 * x2) 1 (c • T) * G) 0 0 = 1
  --> f : Sep (kroneckerMap (fun x1 x2 => x1 * x2) 1 (c • T) * G) … … …
  have : (1 + 5 * τ) ^ 2 * (1 + τ) ≤ 2 := by grw [τ1, τ1]; /-> ⊢ (1 + 5 * (1 / 250)) ^ 2 * (1 + 1 / 250) ≤ 2 -/ norm_num
  exact ⟨_, smul T c pt, v, f.mono (by linear_combination sq) (by linear_combination e * this)
    (by linear_combination e * (this + (1 + 5 * τ) ^ 2 * l2 + (1 + 5 * τ) * τ * m1))⟩

theorem Joint.bound (h : Joint G K ε φ) (v : G 0 0 = 1) (K0 : 0 < K) (ε0 : 0 ≤ ε) (φ0 : 0 < φ)
    {σ ζ : ℂ} {E : ℝ} (hζ : K * ‖ζ‖ ^ 2 ≤ 1) (hσ : φ * ‖σ‖ ^ 2 ≤ 1 / 10001)
    (hE : ε + 10001 / 10000 * φ ≤ 2 * E) : Bound (scale σ ζ G) (E * ‖σ‖ ^ 2) := fun y => by
  --> ⊢ ∑ a', ‖∑ a, scale σ ζ G a' a * y a‖ ^ 2 ≤ Real.exp (E * ‖σ‖ ^ 2) ^ 2 * ∑ a, ‖y a‖ ^ 2
  set x := fun a' => ∑ a ∈ {0}ᶜ, G a' a * y a
  have key (σ ζ : ℂ) : ∑ a ∈ {0}ᶜ, ‖G a 0 * (σ * y 0) + ζ * x a‖ ^ 2 + K * (‖ζ * x 0‖ ^ 2 / φ) ≤
      K * ∑ a ∈ {0}ᶜ, ‖ζ * y a‖ ^ 2 + ε * ‖σ * y 0‖ ^ 2 := by
    have (f : ℂ →ₗ[ℝ] ℝ) : exc (fun a => f (G a 0 * (σ * y 0) + ζ * x a)) + K * (f (ζ * x 0) ^ 2 / φ) ≤
        K * exc (fun a => f (ζ * y a)) + ε * f (σ * y 0) ^ 2 := by
      have e : (G *ᵥ fun a => f ((if a = 0 then σ else ζ) * y a)) =
          fun a => f (G a 0 * (σ * y 0) + ζ * x a) := funext fun a' => by
        --> a' : A
        --> ⊢ (G *ᵥ fun a => f ((if a = 0 then σ else ζ) * y a)) a' = f (↑(G a' 0) * (σ * y 0) + ζ * x a')
        simp only [mulVec, dotProduct, Fintype.sum_eq_add_sum_compl (0 : A), x, map_add, mul_sum,
          map_sum, ← Complex.real_smul, mul_smul_comm, map_smul, if_true]
        --> ⊢ G a' 0 * f (σ * y 0) + ∑ i ∈ {0}ᶜ, G a' i * f ((if i = 0 then σ else ζ) * y i) = G a' 0 • f (σ * y 0) + ∑ x ∈ {0}ᶜ, G a' x • f (ζ * y x)
        exact congrArg _ (sum_congr rfl fun a m => by rw [if_neg (by simpa using m)]; /-> a : A;  m : a ∈ {0}ᶜ  ⊢ G a' a * f (ζ * y a) = G a' a • f (ζ * y a) -/ rfl)
      convert e ▸ h _ using 3
      --> ⊢ f (ζ * x 0) ^ 2 / φ = ((fun a => f (↑(G a 0) * (σ * y 0) + ζ * x a)) 0 - f ((if 0 = 0 then σ else ζ) * y 0)) ^ 2 / φ
      · simp [v]
      --> ⊢ (exc fun a => f (ζ * y a)) = exc fun a => f ((if a = 0 then σ else ζ) * y a)
      · exact sum_congr rfl fun a m => by simp only [if_neg (by simpa using m : a ≠ 0)]
      --> ⊢ f (σ * y 0) ^ 2 = f ((if 0 = 0 then σ else ζ) * y 0) ^ 2
      · simp
    have a := add_le_add (this Complex.reLm) (this Complex.imLm)
    --> a : (exc fun a => Complex.reLm (↑(G a 0) * (σ * y 0) + ζ * x a)) + K * (Complex.reLm (ζ * x 0) ^ 2 / φ) + ((exc fun a => Complex.imLm (↑(G a 0) * (σ * y 0) + ζ * x a)) + K * (Complex.imLm (ζ * x 0) ^ 2 / φ)) ≤ (K * exc fun a => Complex.reLm (ζ * y a)) + ε * Complex.reLm (σ * y 0) ^ 2 + ((K * exc fun a => Complex.imLm (ζ * y a)) + ε * Complex.imLm (σ * y 0) ^ 2)
    simp only [exc, Complex.reLm_coe, Complex.imLm_coe] at a
    --> a : ∑ a ∈ {0}ᶜ, (↑(G a 0) * (σ * y 0) + ζ * x a).re ^ 2 + K * ((ζ * x 0).re ^ 2 / φ) + (∑ a ∈ {0}ᶜ, (↑(G a 0) * (σ * y 0) + ζ * x a).im ^ 2 + K * ((ζ * x 0).im ^ 2 / φ)) ≤ K * ∑ a ∈ {0}ᶜ, (ζ * y a).re ^ 2 + ε * (σ * y 0).re ^ 2 + (K * ∑ a ∈ {0}ᶜ, (ζ * y a).im ^ 2 + ε * (σ * y 0).im ^ 2)
    simp only [Complex.sq_norm, Complex.normSq_apply, ← sq, sum_add_distrib]
    --> ⊢ ∑ x_1 ∈ {0}ᶜ, (↑(G x_1 0) * (σ * y 0) + ζ * x x_1).re ^ 2 + ∑ x_1 ∈ {0}ᶜ, (↑(G x_1 0) * (σ * y 0) + ζ * x x_1).im ^ 2 + K * (((ζ * x 0).re ^ 2 + (ζ * x 0).im ^ 2) / φ) ≤ K * (∑ x ∈ {0}ᶜ, (ζ * y x).re ^ 2 + ∑ x ∈ {0}ᶜ, (ζ * y x).im ^ 2) + ε * ((σ * y 0).re ^ 2 + (σ * y 0).im ^ 2)
    linear_combination a
  have e a' : ∑ a, scale σ ζ G a' a * y a =
      if a' = 0 then y 0 + σ * x 0 else G a' 0 * (σ * y 0) + ζ * x a' := by
    rw [Fintype.sum_eq_add_sum_compl 0, mul_sum, mul_sum]
    --> ⊢ scale σ ζ G a' 0 * y 0 + ∑ i ∈ {0}ᶜ, scale σ ζ G a' i * y i = if a' = 0 then y 0 + ∑ i ∈ {0}ᶜ, σ * (↑(G 0 i) * y i) else ↑(G a' 0) * (σ * y 0) + ∑ i ∈ {0}ᶜ, ζ * (↑(G a' i) * y i)
    split_ifs with z <;> refine congrArg₂ _ ?_ (sum_congr rfl fun a => ?_) <;>
      simp +contextual [scale, blocks, z, v, mul_assoc, mul_left_comm]
  have a := key σ ζ
  --> a : ∑ a ∈ {0}ᶜ, ‖↑(G a 0) * (σ * y 0) + ζ * x a‖ ^ 2 + K * (‖ζ * x 0‖ ^ 2 / φ) ≤ K * ∑ a ∈ {0}ᶜ, ‖ζ * y a‖ ^ 2 + ε * ‖σ * y 0‖ ^ 2
  have b := (le_add_of_nonneg_left (by positivity)).trans (key 0 1)
  --> b : K * (‖1 * x 0‖ ^ 2 / φ) ≤ K * ∑ a ∈ {0}ᶜ, ‖1 * y a‖ ^ 2 + ε * ‖0 * y 0‖ ^ 2
  simp only [norm_mul, mul_pow, ← mul_sum] at a
  --> a : … + K * (‖ζ‖ ^ 2 * ‖x 0‖ ^ 2 / φ) ≤ K * (‖ζ‖ ^ 2 * ∑ i ∈ {0}ᶜ, ‖y i‖ ^ 2) + ε * (‖σ‖ ^ 2 * ‖y 0‖ ^ 2)
  simp only [one_mul, zero_mul, norm_zero, zero_pow two_ne_zero, mul_zero, add_zero] at b
  --> b : K * (‖x 0‖ ^ 2 / φ) ≤ K * ∑ x ∈ {0}ᶜ, ‖y x‖ ^ 2
  replace b := le_of_mul_le_mul_left b K0
  --> b : ‖x 0‖ ^ 2 / φ ≤ ∑ x ∈ {0}ᶜ, ‖y x‖ ^ 2
  have c : ‖y 0 + σ * x 0‖ ^ 2 - (1 + 10001 / 10000 * φ * ‖σ‖ ^ 2) * ‖y 0‖ ^ 2 ≤ ‖x 0‖ ^ 2 / φ := by
    grw [norm_add_le, norm_mul, le_div_iff₀ φ0]
    --> ⊢ ((‖y 0‖ + ‖σ‖ * ‖x 0‖) ^ 2 - (1 + 10001 / 10000 * φ * ‖σ‖ ^ 2) * ‖y 0‖ ^ 2) * φ ≤ ‖x 0‖ ^ 2
    linear_combination ‖x 0‖ ^ 2 * hσ + 10000 / 10001 * sq_nonneg (10001 / 10000 * φ * ‖σ‖ * ‖y 0‖ - ‖x 0‖)
  have E0 : 0 ≤ E := by linarith
  grw [← Real.exp_nat_mul, ← Real.add_one_le_exp]
  --> ⊢ ∑ a', ‖∑ a, scale σ ζ G a' a * y a‖ ^ 2 ≤ (↑2 * (E * ‖σ‖ ^ 2) + 1) * ∑ a, ‖y a‖ ^ 2
  simp only [e]
  --> ⊢ ∑ x_1, ‖if x_1 = 0 then y 0 + σ * x 0 else ↑(G x_1 0) * (σ * y 0) + ζ * x x_1‖ ^ 2 ≤ …
  rw [Fintype.sum_eq_add_sum_compl 0, Fintype.sum_eq_add_sum_compl 0, if_pos rfl,
    sum_congr rfl fun a m => by rw [if_neg (by simpa using m)]]
  --> ⊢ ‖y 0 + σ * x 0‖ ^ 2 + ∑ a ∈ {0}ᶜ, ‖↑(G a 0) * (σ * y 0) + ζ * x a‖ ^ 2 ≤ (↑2 * (E * ‖σ‖ ^ 2) + 1) * (‖y 0‖ ^ 2 + ∑ i ∈ {0}ᶜ, ‖y i‖ ^ 2)
  rw [← sub_nonneg] at hζ
  --> hζ : 0 ≤ 1 - K * ‖ζ‖ ^ 2
  linear_combination a + (1 - K * ‖ζ‖ ^ 2) * b + c + (‖σ‖ * ‖y 0‖) ^ 2 * hE +
    2 * E * ‖σ‖ ^ 2 * (by positivity : 0 ≤ ∑ a ∈ {0}ᶜ, ‖y a‖ ^ 2)

end
end Kag.Poly
end

section -- Poly.Frame
/-! The lower bound in orthonormal coordinates, and how to get them. -/
namespace Kag.Poly
noncomputable section
open Finset Matrix Mach
open scoped Kronecker

theorem exists_rate {τ : ℝ} (τ0 : 0 < τ) (τ1 : τ ≤ 1 / 250) : ∃ (m : ℕ) (r : ℝ),
    1 ≤ r ∧ r ^ m = 256 ∧ (1 - 10 * τ) * r ^ 2 ≤ 1 ∧ 4 * m + 2 ≤ 5 / τ := by
  have l : Real.log 256 ≤ 6 := by
    rw [show (256 : ℝ) = 2 ^ 8 by norm_num, Real.log_pow]; push_cast; /-> ⊢ 8 * Real.log 2 ≤ 6 -/ linarith [Real.log_two_lt_d9]
  have a := Nat.le_ceil (6 / (5 * τ))
  --> a : 6 / (5 * τ) ≤ ↑⌈6 / (5 * τ)⌉₊
  have b := Nat.ceil_lt_add_one (by positivity : 0 ≤ 6 / (5 * τ))
  --> b : ↑⌈6 / (5 * τ)⌉₊ < 6 / (5 * τ) + 1
  generalize ⌈6 / (5 * τ)⌉₊ = m at a b
  --> m : ℕ;  a : 6 / (5 * τ) ≤ ↑m;  b : ↑m < 6 / (5 * τ) + 1
  have m0 : (0 : ℝ) < m := a.trans_lt' (by positivity)
  refine ⟨m, Real.exp (Real.log 256 / m), Real.one_le_exp (by positivity), ?_, ?_, ?_⟩
  --> ⊢ Real.exp (Real.log 256 / ↑m) ^ m = 256
  · rw [← Real.exp_nat_mul, mul_div_cancel₀ _ m0.ne', Real.exp_log (by norm_num)]
  --> ⊢ (1 - 10 * τ) * Real.exp (Real.log 256 / ↑m) ^ 2 ≤ 1
  · rw [div_le_comm₀ (by positivity) m0] at a
    --> a : 6 / ↑m ≤ 5 * τ
    grw [Real.one_sub_le_exp_neg, l, a, sq, ← Real.exp_add, ← Real.exp_add, Real.exp_le_one_iff]
    --> ⊢ -(10 * τ) + (5 * τ + 5 * τ) ≤ 0
    linarith
  --> ⊢ 4 * ↑m + 2 ≤ 5 / τ
  · grw [b.le]; field_simp; /-> ⊢ 4 * (6 + 5 * τ) + 5 * τ * 2 ≤ 5 ^ 2 -/ linarith

theorem coord_lower {W : Type} [Fintype W] [DecidableEq W] [Zero W] {G : Matrix (X × W) (W × X) ℝ}
    {T : Matrix W W ℝ} {p E₁ E₂ B θ : ℝ} (P : Matrix W W ℝ → Prop) (smul : ∀ T (c : ℝ), P T → P (c • T))
    (pad : ∀ T, P T → P (∑ o, blk G 0 o * (T * blk G o 0))) (hs : Small p E₁ E₂ B θ)
    (vg : mat 1 G 0 0 = 1) (g : Joint (mat 1 G) (1 + p)⁻¹ E₁ E₂) (pt : P T) (vt : T 0 0 = 1)
    (t : ∀ y, ∑ a, (T *ᵥ y) a ^ 2 ≤ B * ∑ a, y a ^ 2) :
    ∃ T, P T ∧ ∃ C : ℝ, ∀ n > 0, ∀ L > 0, Real.exp (-((1 + θ) * ((E₁ + E₂) / 2))) ^ (n * L) ≤
      C ^ (n + L) * |Z G T (Pi.single 0 1) (Pi.single 0 1) (Pi.single 0 1) (Pi.single 0 1) n L| := by
  obtain ⟨p0, p1, θ0, θ1, E1, E2, hE, hB⟩ := hs
  --> p0 : 0 < p;  p1 : p ≤ 1 / 10;  θ0 : 1 / 1000 ≤ θ;  θ1 : θ ≤ 10;  E1 : 0 < E₁;  E2 : 0 < E₂
  --> hE : (E₁ + E₂) / 2 ≤ θ ^ 2 * p ^ 2 / 10 ^ 19;  hB : B * (E₁ + E₂) ≤ p ^ 2 / 10 ^ 4
  obtain ⟨τ, rfl⟩ : ∃ τ, p = 25 * τ := ⟨p / 25, by ring⟩
  have τ0 : 0 < τ := by linarith
  have τ1 : τ ≤ 1 / 250 := by linarith
  obtain ⟨e, e0, he⟩ : ∃ e, 0 < e ∧ τ * e = E₁ + E₂ := ⟨(E₁ + E₂) / τ, by positivity, by field_simp⟩
  rw [← he] at hE hB ⊢
  --> hB : B * (τ * e) ≤ (25 * τ) ^ 2 / 10 ^ 4;  hE : τ * e / 2 ≤ θ ^ 2 * (25 * τ) ^ 2 / 10 ^ 19
  --> ⊢ ∃ T, P T ∧ ∃ C, ∀ n > 0, ∀ L > 0, Real.exp (-((1 + θ) * (τ * e / 2))) ^ (n * L) ≤ …
  have B1 : 1 ≤ B := by
    have := t (Pi.single 0 1)
    --> this : ∑ a, (T *ᵥ Pi.single 0 1) a ^ 2 ≤ B * ∑ a, Pi.single 0 1 a ^ 2
    grw [sum_sq_eq, sum_sq_eq, exc_vac, ← exc_nonneg] at this
    --> this : (T *ᵥ Pi.single 0 1) 0 ^ 2 + 0 ≤ B * (Pi.single 0 1 0 ^ 2 + 0)
    simpa [vt] using this
  replace hB : B * e ≤ τ / 10 := le_of_mul_le_mul_left (by linarith [sq_nonneg τ]) τ0
  have K1 : (1 + 25 * τ)⁻¹ ≤ 1 - 22 * τ := by field_simp; /-> ⊢ 1 ≤ (1 + 25 * τ) * (1 - τ * 22) -/ linear_combination 550 * τ * τ1 + 4 / 5 * τ0.le
  have mt (T : Matrix W W ℝ) : (1 ⊗ₖ T) * mat 1 G = mat T G := by
    ext; /-> i✝ j✝ : X × W  ⊢ (kroneckerMap (fun x1 x2 => x1 * x2) 1 T * mat 1 G) i✝ j✝ = mat T G i✝ j✝ -/ simp [mat, Matrix.mul_apply, Fintype.sum_prod_type, one_apply]
  obtain ⟨T, pt, vt, t⟩ := good_turn P smul (fun T h => by
      --> pt : P T✝;  vt : T✝ 0 0 = 1;  t : ∀ (y : W → ℝ), ∑ a, (T✝ *ᵥ y) a ^ 2 ≤ B * ∑ a, y a ^ 2;  h : P T
      --> ⊢ P ((mat 1 G * (kroneckerMap (fun x1 x2 => x1 * x2) 1 T * mat 1 G)).submatrix (fun x => (0, x)) fun x => (0, x))
      convert pad T h; rw [mt]; ext
      --> i✝ j✝ : W
      --> ⊢ (mat 1 G * mat T G).submatrix (fun x => (0, x)) (fun x => (0, x)) i✝ j✝ = (∑ o, blk G 0 o * (T * blk G o 0)) i✝ j✝
      simp [mat, Matrix.mul_apply, Fintype.sum_prod_type, Matrix.sum_apply, one_apply])
    τ0 τ1 e0 (by linear_combination hB + e * B1 + 2 / 5 * τ0.le) B1 hB vg
    ((g.sep (by positivity) E1 E2).mono K1 (by linarith) (by linarith)) pt vt (.of_norm (by linarith) t)
  --> pt✝ : P T✝;  vt✝ : T✝ 0 0 = 1;  t✝ : ∀ (y : W → ℝ), ∑ a, (T✝ *ᵥ y) a ^ 2 ≤ B * ∑ a, y a ^ 2
  --> vt : (kroneckerMap (fun x1 x2 => x1 * x2) 1 T * mat 1 G) 0 0 = 1
  --> t : Sep (kroneckerMap (fun x1 x2 => x1 * x2) 1 T * mat 1 G) (1 - 10 * τ) (2 * e) (2 * e)
  rw [mt] at vt t
  --> vt : mat T G 0 0 = 1;  t : Sep (mat T G) (1 - 10 * τ) (2 * e) (2 * e)
  obtain ⟨m, r, r1, hr, Kr, hm⟩ := exists_rate τ0 τ1
  --> m : ℕ;  r : ℝ;  r1 : 1 ≤ r;  hr : r ^ m = 256;  Kr : (1 - 10 * τ) * r ^ 2 ≤ 1
  --> hm : 4 * ↑m + 2 ≤ 5 / τ
  have S : e * (2 ^ 17 * (40 / θ)) ^ 2 ≤ τ / 200 := by
    have : 0 ≤ θ ^ 2 * τ := by positivity
    field_simp at hE ⊢; /-> hE : e * 10 ^ 19 ≤ τ * 2 * θ ^ 2 * 25 ^ 2  ⊢ e * 2 ^ 34 * 40 ^ 2 * 200 ≤ τ * θ ^ 2 -/ linarith
  have ρ1 : 1 < 40 / θ := by field_simp; /-> ⊢ θ < 40 -/ linarith
  refine ⟨T, pt, Real.exp (45 * e), fun n n0 L L0 => ?_⟩
  --> n : ℕ;  n0 : n > 0;  L : ℕ;  L0 : L > 0  ⊢ … ≤ Real.exp (45 * e) ^ (n + L) * …
  have := NeZero.of_pos L0
  --> this : NeZero L
  grw [← snake_lower L (E := 10001 / 20000 * τ * e) (E' := 5 * e) n0 r1 hr ρ1 (by positivity)
    (by positivity) vg vt, ← Real.exp_nat_mul, ← Real.exp_nat_mul, ← Real.exp_add]
  --> ⊢ Real.exp (↑(n * L) * -((1 + θ) * (τ * e / 2))) ≤ Real.exp (↑(n + L) * (45 * e) + -((1 + 32 / (40 / θ)) * (↑n * ↑L * (10001 / 20000 * τ * e) + ↑n * (5 * e))))
  · rw [Real.exp_le_exp, div_div_eq_mul_div]; push_cast
    --> ⊢ ↑n * ↑L * -((1 + θ) * (τ * e / 2)) ≤ (↑n + ↑L) * (45 * e) + -((1 + 32 * θ / 40) * …)
    linear_combination n * L * τ * e / 2 * (by linarith : (1 + 32 * θ / 40) * (10001 / 10000) ≤ 1 + θ) +
      4 * n * e * θ1 + 45 * L * e0.le
  --> ⊢ ∀ (σ ζ : ℂ), ‖σ‖ ≤ 2 ^ 17 * (40 / θ) → ‖ζ‖ ≤ r → Bound (scale σ ζ (mat 1 G)) (10001 / 20000 * τ * e * ‖σ‖ ^ 2) ∧ Bound (scale σ ζ (mat T G)) ((10001 / 20000 * τ * e + 5 * e) * ‖σ‖ ^ 2)
  · intro σ ζ a b
    --> σ ζ : ℂ;  a : ‖σ‖ ≤ 2 ^ 17 * (40 / θ);  b : ‖ζ‖ ≤ r
    grw [← a] at S
    --> S : e * ‖σ‖ ^ 2 ≤ τ / 200
    have K0 := t.K0
    --> K0 : 0 < 1 - 10 * τ
    grw [← b] at Kr
    --> Kr : (1 - 10 * τ) * ‖ζ‖ ^ 2 ≤ 1
    refine ⟨g.bound vg (by positivity) E1.le E2 (le_trans (by gcongr; linarith) Kr) ?_ (by linarith),
      (t.joint vt).bound vt K0 (by positivity) (by positivity) Kr (by linarith) (by linarith)⟩
    --> ⊢ E₂ * ‖σ‖ ^ 2 ≤ 1 / 10001
    grw [show E₂ ≤ e by linear_combination E1.le + e * τ1 - he + 249 / 250 * e0.le]; /-> ⊢ e * ‖σ‖ ^ 2 ≤ 1 / 10001 -/ linarith
  --> ⊢ ((4 * ↑m + 2) ^ 2 * (10001 / 20000 * τ * e) + (4 * ↑m + 2) * (5 * e)) * (2 ^ 17 * (40 / θ)) ^ 2 ≤ 3 / 5
  · grw [hm, (le_div_iff₀' e0).2 S]; field_simp; /-> ⊢ 5 ^ 3 * (10001 + 20000) ≤ 20000 * 200 * 3 -/ norm_num

theorem exists_frame {V : Type} [AddCommGroup V] [Module ℝ V] [FiniteDimensional ℝ V]
    (Q : QuadraticForm ℝ V) (pos : ∀ x, 0 ≤ Q x) (df : ∀ x, Q x = 0 → x = 0) {c : V} (hc : Q c = 1) :
    ∃ (W : Type) (_ : Fintype W) (_ : DecidableEq W) (_ : Zero W) (e : V ≃ₗ[ℝ] W → ℝ),
      e c = Pi.single 0 1 ∧ ∀ x, ∑ i, e x i ^ 2 = Q x := by
  classical
  have self := QuadraticMap.associated_eq_self_apply ℝ Q
  --> self : ∀ (x : V), (((QuadraticMap.associatedHom ℝ) Q) x) x = Q x
  let core : InnerProductSpace.Core ℝ V :=
    { inner x y := QuadraticMap.associatedHom ℝ Q x y
      conj_inner_symm x y := QuadraticMap.associated_isSymm ℝ Q y x
      re_inner_nonneg x := (pos x).trans (self x).ge
      add_left x y z := LinearMap.map_add₂ ..
      smul_left x y r := LinearMap.map_smul₂ ..
      definite x h := df x ((self x).symm.trans h) }
  let _ := core.toNormedAddCommGroup
  let _ := InnerProductSpace.ofCore core.toCore
  have n x : ‖x‖ ^ 2 = Q x := (real_inner_self_eq_norm_sq x).symm.trans (self x)
  obtain ⟨u, b, m, hb⟩ := Orthonormal.exists_orthonormalBasis_extension (𝕜 := ℝ) (v := {c})
    (by simpa using (pow_eq_one_iff_of_nonneg (norm_nonneg c) two_ne_zero).1 ((n c).trans hc))
  --> u : Finset V;  b : OrthonormalBasis ↥u ℝ V;  m : {c} ⊆ ↑u;  hb : ⇑b = Subtype.val
  refine ⟨u, inferInstance, inferInstance, ⟨c, m rfl⟩, b.toBasis.equivFun, ?_, fun x => ?_⟩
  --> ⊢ b.toBasis.equivFun c = Pi.single 0 1
  · have := b.repr_self ⟨c, m rfl⟩
    --> this : b.repr (b ⟨c, ⋯⟩) = EuclideanSpace.single ⟨c, ⋯⟩ 1
    rw [hb] at this
    --> this : b.repr ↑⟨c, ⋯⟩ = EuclideanSpace.single ⟨c, ⋯⟩ 1
    ext; simp [this, Pi.single_apply]; /-> x✝ : ↥u  ⊢ (if x✝ = ⟨c, ⋯⟩ then 1 else 0) = if x✝ = 0 then 1 else 0 -/ rfl
  --> x : V  ⊢ ∑ i, b.toBasis.equivFun x i ^ 2 = Q x
  · simp [← n, ← b.repr.norm_map x, EuclideanSpace.real_norm_sq_eq, -norm_map]

theorem Frame.coords {V : Type} [Fintype V] [DecidableEq V] (F : Frame V) :
    ∃ (W : Type) (_ : Fintype W) (_ : DecidableEq W) (_ : Zero W) (N : Matrix W V ℝ) (N' : Matrix V W ℝ),
      N' * N = 1 ∧ N * N' = 1 ∧ N *ᵥ F.c = Pi.single 0 1 ∧ (∀ x, (N *ᵥ x) 0 = F.cb ⬝ᵥ x) ∧
        ∀ x, ∑ i, (N *ᵥ x) i ^ 2 = F.nrm x := by
  obtain ⟨Q, hQ⟩ : ∃ Q : QuadraticForm ℝ (V → ℝ), ∀ x, Q x = F.q x + (F.cb ⬝ᵥ x) ^ 2 :=
    ⟨F.q + QuadraticMap.sq.comp (dotProductBilin ℝ ℝ F.cb), by simp [sq]⟩
  obtain ⟨W, i1, i2, i3, e, hc, he⟩ := exists_frame Q (c := F.c)
    (fun x => by rw [hQ]; positivity [F.q_nonneg x]) (fun x h => by
      --> x : V → ℝ;  h : Q x = 0  ⊢ x = 0
      rw [hQ, add_eq_zero_iff_of_nonneg (F.q_nonneg x) (sq_nonneg _)] at h
      --> h : F.q x = 0 ∧ (F.cb ⬝ᵥ x) ^ 2 = 0
      exact F.definite x h.1 (by simpa using h.2)) (by simp [hQ, F.q_c, F.cb_c])
  --> W : Type;  i1 : Fintype W;  i2 : DecidableEq W;  i3 : Zero W;  e : (V → ℝ) ≃ₗ[ℝ] W → ℝ
  --> hc : e F.c = Pi.single 0 1;  he : ∀ (x : V → ℝ), ∑ i, e x i ^ 2 = Q x
  refine ⟨W, i1, i2, i3, e.toLinearMap.toMatrix', e.symm.toLinearMap.toMatrix',
    by simp [← LinearMap.toMatrix'_comp], by simp [← LinearMap.toMatrix'_comp], by simpa, fun x => ?_,
    by simp [he, hQ, nrm]⟩
  --> x : V → ℝ  ⊢ (LinearMap.toMatrix' ↑e *ᵥ x) 0 = F.cb ⬝ᵥ x
  have (t : ℝ) : (F.cb ⬝ᵥ x + t) ^ 2 ≤ (e x 0 + t) ^ 2 + Poly.exc (e x) := by
    have := (he (x + t • F.c)).ge
    --> this : Q (x + t • F.c) ≤ ∑ i, e (x + t • F.c) i ^ 2
    grw [hQ, ← F.q_nonneg, sum_sq_eq, map_add, map_smul, hc, exc_add_vac] at this
    --> this : 0 + (F.cb ⬝ᵥ (x + t • F.c)) ^ 2 ≤ (e x + t • Pi.single 0 1) 0 ^ 2 + Poly.exc (e x)
    simpa [F.cb_c] using this
  have := discrim_le_zero (a := 0) (b := 2 * (e x 0 - F.cb ⬝ᵥ x)) (c := e x 0 ^ 2 + Poly.exc (e x))
    fun t => by linarith [this t, sq_nonneg (F.cb ⬝ᵥ x)]
  --> this : discrim 0 (2 * (e x 0 - F.cb ⬝ᵥ x)) (e x 0 ^ 2 + Poly.exc (e x)) ≤ 0
  simpa [discrim, sub_eq_zero] using this

theorem pad_turn {M : Type} [Fintype M] [DecidableEq M] {u : Matrix (X × M) (M × X) ℝ}
    {v : Matrix (M × X) (X × M) ℝ} (huv : v * u = 1) (t : Matrix (M × X) (X × M) ℝ) :
    ∃ t', ∑ o, blk (gate u v) 0 o * (turn t * blk (gate u v) o 0) = turn t' := by
  let l s : Matrix (M × X) (M × X) ℝ := of fun b w => ∑ p, u (0, b.1) (w.1, p) * R p b.2 w.2 s
  let r p : Matrix (X × M) (X × M) ℝ := of fun w c => ∑ s, R p w.1 c.1 s * v (w.2, s) (0, c.2)
  let V s o : Matrix M M ℝ := of fun a b => v (a, s) (o, b)
  let e : Reg M ≃ M × M × X := (Equiv.prodAssoc ..).symm.trans (Equiv.prodComm ..)
  have a (t : Matrix (M × X) (X × M) ℝ) : turn t = (1 ⊗ₖ t).submatrix e (Equiv.refl _) := by
    ext; /-> i✝ j✝ : Reg M  ⊢ turn t i✝ j✝ = (kroneckerMap (fun x1 x2 => x1 * x2) 1 t).submatrix (⇑e) (⇑(Equiv.refl (M × X × M))) i✝ j✝ -/ simp [turn, e, one_apply]
  --> a : ∀ (t : Matrix (M × X) (X × M) ℝ), turn t = (kroneckerMap (fun x1 x2 => x1 * x2) 1 t).submatrix ⇑e ⇑(Equiv.refl (M × X × M))
  have b o : blk (gate u v) 0 o = ∑ s, (V s o ⊗ₖ l s).submatrix e e := by
    ext; rw [blk, gate, of_apply, of_apply, sum_comm]
    --> i✝ j✝ : Reg M
    --> ⊢ ∑ y, ∑ x, u ((0, i✝).1, (0, i✝).2.1) ((j✝, o).1.1, x) * R x (0, i✝).2.2.1 (j✝, o).1.2.1 y * v ((0, i✝).2.2.2, y) ((j✝, o).2, (j✝, o).1.2.2) = (∑ s, …) i✝ j✝
    simp [Matrix.sum_apply, V, l, e, mul_sum, mul_comm]
  have c o : blk (gate u v) o 0 = ∑ p, (regL u o p ⊗ₖ r p).submatrix (Equiv.refl _) (Equiv.refl _) := by
    ext; /-> i✝ j✝ : Reg M  ⊢ blk (gate u v) o 0 i✝ j✝ = (∑ p, …) i✝ j✝ -/ simp [blk, gate, Matrix.sum_apply, regL, r, mul_sum, mul_assoc]
  --> c : ∀ (o : X), blk (gate u v) o 0 = ∑ p, (kroneckerMap (fun x1 x2 => x1 * x2) (regL u o p) (r p)).submatrix ⇑(Equiv.refl (M × X × M)) ⇑(Equiv.refl (M × X × M))
  have d s p m n : ∑ o, (V s o * regL u o p) m n = (1 : Matrix _ _ ℝ) (m, s) (n, p) := by
    simp [← huv, Matrix.mul_apply, Fintype.sum_prod_type, V, regL]
  --> d : ∀ (s p : X) (m n : M), ∑ o, (V s o * regL u o p) m n = 1 (m, s) (n, p)
  refine ⟨∑ s, l s * (t * r s), ?_⟩
  --> ⊢ ∑ o, blk (gate u v) 0 o * (turn t * blk (gate u v) o 0) = turn (∑ s, l s * (t * r s))
  simp only [a, b, c, mul_sum, sum_mul, submatrix_mul_equiv, ← mul_kronecker_mul, one_mul]
  --> ⊢ ∑ x, ∑ x_1, ∑ x_2, (kroneckerMap (fun x1 x2 => x1 * x2) (V x_2 x * regL u x x_1) (l x_2 * (t * r x_1))).submatrix ⇑e ⇑(Equiv.refl (M × X × M)) = (kroneckerMap (fun x1 x2 => x1 * x2) 1 (∑ s, l s * (t * r s))).submatrix ⇑e ⇑(Equiv.refl (M × X × M))
  rw [← sum_comm_cycle]; ext
  --> i✝ j✝ : Reg M
  --> ⊢ (∑ x, ∑ y, ∑ z, (kroneckerMap (fun x1 x2 => x1 * x2) (V y z * regL u z x) (l y * (t * r x))).submatrix ⇑e ⇑(Equiv.refl (M × X × M))) i✝ j✝ = … (⇑e) (⇑(Equiv.refl (M × X × M))) i✝ j✝
  simp [Matrix.sum_apply, ← sum_mul, d, one_apply, ite_and]

end
end Kag.Poly
end

section -- Mach.Mpo
/-! Matrix product operators, and the growth rate of a family of row operators. -/
namespace Kag.Mach
noncomputable section
open Matrix
open scoped Kronecker

variable {α β γ W W' : Type} [Fintype W] [DecidableEq W] [Fintype W'] [DecidableEq W'] {L : ℕ}

theorem sum_tuple [Fintype α] [AddCommMonoid β] (f : (Fin (L + 1) → α) → β) :
    ∑ s, f s = ∑ s : Fin L → α, ∑ a, f (Fin.cons a s) := by
  rw [← (Fin.consEquiv fun _ => α).sum_comp, Fintype.sum_prod_type_right]
  --> ⊢ ∑ y, ∑ x, f ((Fin.consEquiv fun x => α) (x, y)) = ∑ s, ∑ a, f (Fin.cons a s)
  rfl

theorem sum_rev [AddCommMonoid β] (f : (Fin L → X) → β) : ∑ s : Fin L → X, f (fun j => s j.rev) = ∑ s, f s :=
  (Function.Involutive.bijective fun s => by simp).sum_comp f

theorem ofFn_sum [Fintype α] [Semiring β] (f : Fin L → α → β) :
    (List.ofFn fun j => ∑ a, f j a).prod = ∑ s : Fin L → α, (List.ofFn fun j => f j (s j)).prod := by
  induction L with
  --> f : Fin 0 → α → β
  | zero => simp
  --> ih : ∀ (f : Fin L → α → β), (List.ofFn fun j => ∑ a, f j a).prod = ∑ s, (List.ofFn fun j => f j (s j)).prod
  --> f : Fin (L + 1) → α → β
  | succ L ih => simp [sum_tuple, ih, ← Finset.sum_mul, ← Finset.mul_sum]

theorem ofFn_kron (A : Fin L → Matrix W W ℝ) (B : Fin L → Matrix W' W' ℝ) :
    (List.ofFn fun j => A j ⊗ₖ B j).prod = (List.ofFn A).prod ⊗ₖ (List.ofFn B).prod := by
  induction L with
  --> A : Fin 0 → Matrix W W ℝ;  B : Fin 0 → Matrix W' W' ℝ
  | zero => simp
  --> ih : ∀ (A : Fin L → Matrix W W ℝ) (B : Fin L → Matrix W' W' ℝ), (List.ofFn fun j => kroneckerMap (fun x1 x2 => x1 * x2) (A j) (B j)).prod = kroneckerMap (fun x1 x2 => x1 * x2) (List.ofFn A).prod (List.ofFn B).prod
  --> A : Fin (L + 1) → Matrix W W ℝ;  B : Fin (L + 1) → Matrix W' W' ℝ
  | succ L ih => simp [ih, mul_kronecker_mul]

theorem ofFn_smul (k : ℝ) (A : Fin L → Matrix W W ℝ) :
    (List.ofFn fun j => k • A j).prod = k ^ L • (List.ofFn A).prod := by
  induction L with
  --> A : Fin 0 → Matrix W W ℝ  ⊢ (List.ofFn fun j => k • A j).prod = k ^ 0 • (List.ofFn A).prod
  | zero => simp
  --> ih : ∀ (A : Fin L → Matrix W W ℝ), (List.ofFn fun j => k • A j).prod = k ^ L • (List.ofFn A).prod
  --> A : Fin (L + 1) → Matrix W W ℝ
  --> ⊢ (List.ofFn fun j => k • A j).prod = k ^ (L + 1) • (List.ofFn A).prod
  | succ L ih => simp [ih, smul_smul, pow_succ]

def mpo (A : X → X → Matrix W W ℝ) (o i : Fin L → X) : Matrix W W ℝ :=
  (List.ofFn fun j => A (o j) (i j)).prod

theorem mpo_zero (A : X → X → Matrix W W ℝ) (o i : Fin 0 → X) : mpo A o i = 1 := by simp [mpo]

theorem mpo_succ (A : X → X → Matrix W W ℝ) (o i : Fin (L + 1) → X) :
    mpo A o i = A (o 0) (i 0) * mpo A (fun j => o j.succ) (fun j => i j.succ) := by simp [mpo]

def bR (p s : X) : Matrix X X ℝ := of fun z x => R49 p z x s

/-- a physical row, whose register starts at `e.2` and ends at `e.1` -/
def rowP (L : ℕ) (e : X × X) : Matrix (Fin L → X) (Fin L → X) ℝ :=
  of fun p s => mpo bR p (fun j => s j.rev) e.1 e.2

def Bd (A : Matrix α β ℝ) (c : ℝ) : Prop := ∀ i j, |A i j| ≤ Real.exp c

theorem Bd.le {A : Matrix α β ℝ} {c c' : ℝ} (h : Bd A c) (hc : c ≤ c') : Bd A c' :=
  fun i j => (h i j).trans (Real.exp_le_exp.2 hc)

theorem le_exp (x : ℝ) : x ≤ Real.exp x := by linarith [Real.add_one_le_exp x]

theorem abs_sum_le_exp [Fintype α] {f : α → ℝ} {k c : ℝ} (hk : Fintype.card α ≤ Real.exp k)
    (h : ∀ a, |f a| ≤ Real.exp c) : |∑ a, f a| ≤ Real.exp (k + c) := by
  grw [Finset.abs_sum_le_sum_abs, Finset.sum_le_sum fun a _ => h a, Real.exp_add, ← hk]
  --> ⊢ ∑ i, Real.exp c ≤ ↑(Fintype.card α) * Real.exp c
  simp

theorem Bd.mul [Fintype β] {A : Matrix α β ℝ} {B : Matrix β γ ℝ} {k c c' : ℝ} (h : Bd A c) (h' : Bd B c')
    (hk : Fintype.card β ≤ Real.exp k) : Bd (A * B) (k + (c + c')) :=
  fun i j => abs_sum_le_exp hk fun a => by grw [abs_mul, h i a, h' a j, Real.exp_add]

theorem exists_bd [Finite α] [Finite β] [Finite γ] (A : γ → Matrix α β ℝ) : ∃ c, ∀ e, Bd (A e) c := by
  obtain ⟨c, h⟩ := Finite.exists_le fun p : γ × α × β => |A p.1 p.2.1 p.2.2|
  --> c : ℝ;  h : ∀ (i : γ × α × β), |A i.1 i.2.1 i.2.2| ≤ c
  exact ⟨c, fun e i j => (h (e, i, j)).trans (le_exp c)⟩

theorem bd_one : Bd (1 : Matrix W W ℝ) 0 := fun i j => by rw [one_apply]; /-> ⊢ |if i = j then 1 else 0| ≤ Real.exp 0 -/ split_ifs <;> simp

theorem exists_bd_ofFn [Finite α] (A : α → Matrix W W ℝ) :
    ∃ c, ∀ (L : ℕ) (e : Fin L → α), Bd (List.ofFn fun j => A (e j)).prod (L * c) := by
  obtain ⟨c, h⟩ := exists_bd A
  --> c : ℝ;  h : ∀ (e : α), Bd (A e) c
  refine ⟨Fintype.card W + c, fun L e => ?_⟩
  --> L : ℕ;  e : Fin L → α  ⊢ Bd (List.ofFn fun j => A (e j)).prod (↑L * (↑(Fintype.card W) + c))
  induction L with
  --> e : Fin 0 → α  ⊢ Bd (List.ofFn fun j => A (e j)).prod (↑0 * (↑(Fintype.card W) + c))
  | zero => simpa using bd_one
  | succ L ih =>
    --> ih : ∀ (e : Fin L → α), Bd (List.ofFn fun j => A (e j)).prod (↑L * (↑(Fintype.card W) + c))
    --> e : Fin (L + 1) → α  ⊢ Bd (List.ofFn fun j => A (e j)).prod (↑(L + 1) * (↑(Fintype.card W) + c))
    rw [List.ofFn_succ, List.prod_cons]
    --> ⊢ Bd (A (e 0) * (List.ofFn fun i => A (e i.succ)).prod) (↑(L + 1) * (↑(Fintype.card W) + c))
    exact ((h _).mul (ih _) (le_exp _)).le (by push_cast; /-> ⊢ ↑(Fintype.card W) + (c + ↑L * (↑(Fintype.card W) + c)) ≤ (↑L + 1) * (↑(Fintype.card W) + c) -/ linarith)

theorem card_tuple [Fintype α] : Fintype.card (Fin L → α) ≤ Real.exp (L * Fintype.card α) := by
  grw [Real.exp_nat_mul, ← le_exp]
  --> ⊢ ↑(Fintype.card (Fin L → α)) ≤ ↑(Fintype.card α) ^ L
  simp

theorem card_state : Fintype.card (State W L) ≤ Real.exp (Fintype.card W + L * 4) := by
  grw [Real.exp_add, Real.exp_nat_mul, ← le_exp, ← le_exp]
  --> ⊢ ↑(Fintype.card (State W L)) ≤ ↑(Fintype.card W) * 4 ^ L
  simp

/-- the entries of `S L ^ n` are at most `exp (n * L * a)`, up to boundary terms -/
def Growth (S : ∀ L, Matrix (State W L) (State W L) ℝ) (a : ℝ) : Prop :=
  ∃ C, ∀ n L : ℕ, Bd (S L ^ n) ((n + L + 1) * C + n * L * a)

def Tame (F : ∀ L, Matrix (State α L) (State β L) ℝ) : Prop := ∃ c c', ∀ L : ℕ, Bd (F L) (L * c + c')

theorem Growth.of {S : ∀ L, Matrix (State W L) (State W L) ℝ} {a : ℝ} (c₁ c₂ c₃ : ℝ)
    (h : ∀ n L : ℕ, 0 < n → Bd (S L ^ n) (n * c₁ + L * c₂ + c₃ + n * L * a)) : Growth S a := by
  obtain ⟨C, hC⟩ := Finite.exists_le ![0, c₁, c₂, c₃]
  --> C : ℝ;  hC : ∀ (i : Fin (Nat.succ 0).succ.succ.succ), ![0, c₁, c₂, c₃] i ≤ C
  obtain ⟨h0, h1, h2, h3⟩ : 0 ≤ C ∧ c₁ ≤ C ∧ c₂ ≤ C ∧ c₃ ≤ C := ⟨hC 0, hC 1, hC 2, hC 3⟩
  refine ⟨C, fun n L => ?_⟩
  --> n L : ℕ  ⊢ Bd (S L ^ n) ((↑n + ↑L + 1) * C + ↑n * ↑L * a)
  rcases n.eq_zero_or_pos with rfl | hn
  --> ⊢ Bd (S L ^ 0) ((↑0 + ↑L + 1) * C + ↑0 * ↑L * a)
  · exact bd_one.le (by simp; /-> ⊢ 0 ≤ (↑L + 1) * C -/ positivity)
  --> hn : n > 0
  · exact (h n L hn).le (by grw [h1, h2, h3]; /-> ⊢ ↑n * C + ↑L * C + C + ↑n * ↑L * a ≤ (↑n + ↑L + 1) * C + ↑n * ↑L * a -/ linarith)

theorem Growth.congr {S : ∀ L, Matrix (State W L) (State W L) ℝ} {S' : ∀ L, Matrix (State W' L) (State W' L) ℝ}
    {F : ∀ L, Matrix (State W' L) (State W L) ℝ} {F' : ∀ L, Matrix (State W L) (State W' L) ℝ} {a b : ℝ}
    (h : Growth S a) (hF : Tame F) (hF' : Tame F')
    (e : ∀ n L : ℕ, 0 < n → S' L ^ n = Real.exp (n * L * b) • (F L * S L ^ n * F' L)) : Growth S' (a + b) := by
  obtain ⟨⟨C, h⟩, ⟨c, d, hF⟩, c', d', hF'⟩ := And.intro h (And.intro hF hF')
  --> C : ℝ;  h : ∀ (n L : ℕ), Bd (S L ^ n) ((↑n + ↑L + 1) * C + ↑n * ↑L * a);  c d : ℝ
  --> hF : ∀ (L : ℕ), Bd (F L) (↑L * c + d);  c' d' : ℝ;  hF' : ∀ (L : ℕ), Bd (F' L) (↑L * c' + d')
  refine .of C (C + c + c' + 8) (C + d + d' + 2 * Fintype.card W) fun n L hn i j => ?_
  --> n L : ℕ;  hn : 0 < n;  i j : State W' L
  --> ⊢ |(S' L ^ n) i j| ≤ Real.exp (↑n * C + ↑L * (C + c + c' + 8) + (C + d + d' + 2 * ↑(Fintype.card W)) + ↑n * ↑L * (a + b))
  grw [e n L hn, Matrix.smul_apply, smul_eq_mul, abs_mul, ((hF L).mul (h n L) card_state).mul (hF' L) card_state i j,
    Real.abs_exp, ← Real.exp_add, Real.exp_le_exp]
  --> ⊢ ↑n * ↑L * b + (↑(Fintype.card W) + ↑L * 4 + (↑(Fintype.card W) + ↑L * 4 + (↑L * c + d + ((↑n + ↑L + 1) * C + ↑n * ↑L * a)) + (↑L * c' + d'))) ≤ … + ↑n * ↑L * (a + b)
  linarith

theorem growth_iff {S : ∀ L, Matrix (State W L) (State W L) ℝ} {S' : ∀ L, Matrix (State W' L) (State W' L) ℝ}
    {F : ∀ L, Matrix (State W' L) (State W L) ℝ} {F' : ∀ L, Matrix (State W L) (State W' L) ℝ} {k : ℝ}
    (hF : Tame F) (hF' : Tame F') (h1 : ∀ L, F' L * F L = 1) (hk : 0 < k)
    (e : ∀ L, S' L = k⁻¹ ^ L • (F L * S L * F' L)) (a : ℝ) : Growth S' a ↔ Growth S (a + Real.log k) := by
  have h2 (L : ℕ) {α : Type} (A : Matrix (State W L) α ℝ) : F' L * (F L * A) = A := by
    rw [← Matrix.mul_assoc, h1, Matrix.one_mul]
  have h3 (n L : ℕ) (hn : 0 < n) : S' L ^ n = Real.exp (n * L * -Real.log k) • (F L * S L ^ n * F' L) := by
    rw [mul_assoc, Real.exp_nat_mul, Real.exp_nat_mul, Real.exp_neg, Real.exp_log hk, e, smul_pow]
    --> ⊢ (k⁻¹ ^ L) ^ n • (F L * S L * F' L) ^ n = (k⁻¹ ^ L) ^ n • (F L * S L ^ n * F' L)
    congr 1
    --> ⊢ (F L * S L * F' L) ^ n = F L * S L ^ n * F' L
    induction n, hn using Nat.le_induction with
    --> ⊢ (F L * S L * F' L) ^ Nat.succ 0 = F L * S L ^ Nat.succ 0 * F' L
    | base => simp
    --> hmn✝ : Nat.succ 0 ≤ n;  ih : (F L * S L * F' L) ^ n = F L * S L ^ n * F' L
    --> ⊢ (F L * S L * F' L) ^ (n + 1) = F L * S L ^ (n + 1) * F' L
    | succ n _ ih => rw [pow_succ, ih]; /-> ⊢ F L * S L ^ n * F' L * (F L * S L * F' L) = F L * S L ^ (n + 1) * F' L -/ simp only [pow_succ, Matrix.mul_assoc, h2]
  refine ⟨fun h => h.congr hF' hF fun n L hn => ?_, fun h => by simpa using h.congr hF hF' h3⟩
  --> h : Growth S' a;  n L : ℕ;  hn : 0 < n
  --> ⊢ S L ^ n = Real.exp (↑n * ↑L * Real.log k) • (F' L * S' L ^ n * F L)
  simp [h3 n L hn, Matrix.mul_assoc, h1, h2, Real.exp_neg]

/-- a matrix on states from its blocks -/
def ofB (f : (Fin L → X) → (Fin L → X) → Matrix α β ℝ) : Matrix (State α L) (State β L) ℝ :=
  of fun b c => f b.2 c.2 b.1 c.1

theorem ofB_mul (f : (Fin L → X) → (Fin L → X) → Matrix α W ℝ) (g : (Fin L → X) → (Fin L → X) → Matrix W β ℝ) :
    ofB f * ofB g = ofB fun o i => ∑ p, f o p * g p i := by
  ext b c
  --> b : State α L;  c : State β L  ⊢ (ofB f * ofB g) b c = ofB (fun o i => ∑ p, f o p * g p i) b c
  simp only [ofB, mul_apply, of_apply, Matrix.sum_apply, Fintype.sum_prod_type_right]

theorem kron_ofB (N : Matrix α W ℝ) (N' : Matrix W β ℝ) (f : (Fin L → X) → (Fin L → X) → Matrix W W ℝ) :
    N ⊗ₖ (1 : Matrix (Fin L → X) (Fin L → X) ℝ) * ofB f * N' ⊗ₖ (1 : Matrix (Fin L → X) (Fin L → X) ℝ) =
      ofB fun o i => N * f o i * N' := by
  ext b c
  --> b : α × (Fin L → X);  c : β × (Fin L → X)  ⊢ (… * …) b c = ofB (fun o i => N * f o i * N') b c
  simp [ofB, mul_apply, Fintype.sum_prod_type, one_apply]

theorem smul_ofB (k : ℝ) (f : (Fin L → X) → (Fin L → X) → Matrix α β ℝ) :
    k • ofB f = ofB fun o i => k • f o i := rfl

theorem step_eq (G : Matrix (X × W) (W × X) ℝ) (T : Matrix W W ℝ) (L : ℕ) :
    step G T L = ofB fun o i => T * mpo (blk G) o fun j => i j.rev := rfl

theorem tame_kron [Finite α] [Finite β] (N : Matrix α β ℝ) : Tame fun L => N ⊗ₖ 1 := by
  obtain ⟨c, h⟩ := exists_bd fun _ : Unit => N
  --> c : ℝ;  h : ∀ (e : Unit), Bd N c
  refine ⟨0, c, fun L i j => ?_⟩
  --> L : ℕ;  i : State α L;  j : State β L
  --> ⊢ |(fun L => kroneckerMap (fun x1 x2 => x1 * x2) N 1) L i j| ≤ Real.exp (↑L * 0 + c)
  grw [show |(N ⊗ₖ 1) i j| = _ from abs_mul _ _, h () _ _, bd_one i.2 j.2]
  --> ⊢ Real.exp c * Real.exp 0 ≤ Real.exp (↑L * 0 + c)
  simp

theorem growth_frame {G : Matrix (X × W) (W × X) ℝ} {G' : Matrix (X × W') (W' × X) ℝ} {N : Matrix W' W ℝ}
    {N' : Matrix W W' ℝ} {k : ℝ} (hN : N' * N = 1) (hk : 0 < k)
    (hG : ∀ o i, blk G' o i = k⁻¹ • (N * blk G o i * N')) (T : Matrix W W ℝ) (a : ℝ) :
    Growth (step G' (N * T * N')) a ↔ Growth (step G T) (a + Real.log k) := by
  refine growth_iff (tame_kron N) (tame_kron N') (fun L => by simp [← mul_kronecker_mul, hN]) hk (fun L => ?_) a
  --> L : ℕ
  --> ⊢ step G' (N * T * N') L = k⁻¹ ^ L • (kroneckerMap (fun x1 x2 => x1 * x2) N 1 * step G T L * kroneckerMap (fun x1 x2 => x1 * x2) N' 1)
  have (o i : Fin L → X) : N' * mpo (blk G') o i = k⁻¹ ^ L • (mpo (blk G) o i * N') := by
    induction L with
    --> o i : Fin 0 → X  ⊢ N' * mpo (blk G') o i = k⁻¹ ^ 0 • (mpo (blk G) o i * N')
    | zero => simp [mpo_zero]
    | succ L ih =>
      --> ih : ∀ (o i : Fin L → X), N' * mpo (blk G') o i = k⁻¹ ^ L • (mpo (blk G) o i * N')
      --> o i : Fin (L + 1) → X  ⊢ N' * mpo (blk G') o i = k⁻¹ ^ (L + 1) • (mpo (blk G) o i * N')
      simp only [mpo_succ, hG, Matrix.smul_mul, Matrix.mul_smul, Matrix.mul_assoc, ih, smul_smul, pow_succ']
      --> ⊢ (k⁻¹ * k⁻¹ ^ L) • (N' * (N * (blk G (o 0) (i 0) * ((mpo (blk G) (fun j => o j.succ) fun j => i j.succ) * N')))) = (k⁻¹ * k⁻¹ ^ L) • (blk G (o 0) (i 0) * ((mpo (blk G) (fun j => o j.succ) fun j => i j.succ) * N'))
      rw [← Matrix.mul_assoc, hN, Matrix.one_mul]
  simp only [step_eq, kron_ofB, smul_ofB]
  --> ⊢ (ofB fun o i => N * T * N' * mpo (blk G') o fun j => i j.rev) = ofB fun o i => k⁻¹ ^ L • (N * (T * mpo (blk G) o fun j => i j.rev) * N')
  simp only [Matrix.mul_assoc, this, Matrix.mul_smul]

def nsq (y : W → ℝ) : ℝ := ∑ w, y w ^ 2

theorem nsq_mpo {G : Matrix (X × W) (W × X) ℝ} {c : ℝ} (h : ∀ y, nsq (G *ᵥ y) ≤ Real.exp c * nsq y)
    (y : (Fin L → X) → W → ℝ) : ∑ o, nsq (∑ i, mpo (blk G) o i *ᵥ y i) ≤ Real.exp c ^ L * ∑ i, nsq (y i) := by
  have h1 (y : X → W → ℝ) : ∑ o, nsq (∑ i, blk G o i *ᵥ y i) ≤ Real.exp c * ∑ i, nsq (y i) := by
    have := h fun c => y c.2 c.1
    --> this : nsq (G *ᵥ fun c => y c.2 c.1) ≤ Real.exp c * nsq fun c => y c.2 c.1
    rw [nsq, Fintype.sum_prod_type] at this
    --> this : ∑ x, ∑ y_1, (G *ᵥ fun c => y c.2 c.1) (x, y_1) ^ 2 ≤ Real.exp c * nsq fun c => y c.2 c.1
    simpa only [nsq, Finset.sum_apply, mulVec, dotProduct, blk, of_apply, Fintype.sum_prod_type_right] using this
  induction L with
  --> y : (Fin 0 → X) → W → ℝ  ⊢ ∑ o, nsq (∑ i, mpo (blk G) o i *ᵥ y i) ≤ Real.exp c ^ 0 * ∑ i, nsq (y i)
  | zero => simp [mpo_zero]
  | succ L ih =>
    --> ih : ∀ (y : (Fin L → X) → W → ℝ), ∑ o, nsq (∑ i, mpo (blk G) o i *ᵥ y i) ≤ Real.exp c ^ L * ∑ i, nsq (y i)
    --> y : (Fin (L + 1) → X) → W → ℝ
    --> ⊢ ∑ o, nsq (∑ i, mpo (blk G) o i *ᵥ y i) ≤ Real.exp c ^ (L + 1) * ∑ i, nsq (y i)
    simp only [sum_tuple, mpo_succ, Fin.cons_zero, Fin.cons_succ, ← mulVec_mulVec]
    --> ⊢ ∑ x, ∑ x_1, nsq (∑ x_2, ∑ x_3, blk G x_1 x_3 *ᵥ (mpo (blk G) (fun j => x j) fun j => x_2 j) *ᵥ y (Fin.cons x_3 x_2)) ≤ Real.exp c ^ (L + 1) * ∑ s, ∑ a, nsq (y (Fin.cons a s))
    conv_lhs => enter [2, o, 2, a]; rw [Finset.sum_comm]; simp only [← mulVec_sum]
    --> ⊢ ∑ o, ∑ a, nsq (∑ x, blk G a x *ᵥ ∑ i, (mpo (blk G) (fun j => o j) fun j => i j) *ᵥ y (Fin.cons x i)) ≤ …
    grw [Finset.sum_le_sum fun _ _ => h1 _, ← Finset.mul_sum, Finset.sum_comm, Finset.sum_le_sum fun _ _ => ih _,
      ← Finset.mul_sum, Finset.sum_comm, pow_succ', mul_assoc]

theorem growth_norm {G : Matrix (X × W) (W × X) ℝ} {a : ℝ} (h : ∀ y, nsq (G *ᵥ y) ≤ Real.exp (2 * a) * nsq y)
    (T : Matrix W W ℝ) : Growth (step G T) a := by
  obtain ⟨c, hT⟩ : ∃ c, ∀ y, nsq (T *ᵥ y) ≤ Real.exp c * nsq y := ⟨∑ w, nsq (T w), fun y => by
    --> y : W → ℝ  ⊢ nsq (T *ᵥ y) ≤ Real.exp (∑ w, nsq (T w)) * nsq y
    unfold nsq
    --> ⊢ ∑ w, (T *ᵥ y) w ^ 2 ≤ Real.exp (∑ w, ∑ w_1, T w w_1 ^ 2) * ∑ w, y w ^ 2
    grw [← le_exp, Finset.sum_mul]
    --> ⊢ ∑ w, (T *ᵥ y) w ^ 2 ≤ ∑ i, (∑ w, T i w ^ 2) * ∑ w, y w ^ 2
    exact Finset.sum_le_sum fun w _ => Finset.sum_mul_sq_le_sq_mul_sq ..⟩
  refine .of (c / 2) 0 0 fun n L hn i j => abs_le_of_sq_le_sq ?_ (Real.exp_nonneg _)
  --> n L : ℕ;  hn : 0 < n;  i j : State W L
  --> ⊢ (step G T L ^ n) i j ^ 2 ≤ Real.exp (↑n * (c / 2) + ↑L * 0 + 0 + ↑n * ↑L * a) ^ 2
  have h1 (y : State W L → ℝ) : nsq (step G T L *ᵥ y) ≤ Real.exp (c + L * (2 * a)) * nsq y := by
    have : nsq (step G T L *ᵥ y) = ∑ o, nsq (T *ᵥ ∑ i, mpo (blk G) o i *ᵥ fun w => y (w, fun j => i j.rev)) := by
      conv_rhs => enter [2, o]; rw [← sum_rev]
      --> ⊢ nsq (step G T L *ᵥ y) = ∑ o, nsq (T *ᵥ ∑ s, (mpo (blk G) o fun j => s j.rev) *ᵥ fun w => y (w, fun j => (fun j => s j.rev) j.rev))
      simp only [mulVec_sum, mulVec_mulVec, Fin.rev_rev]
      --> ⊢ nsq (step G T L *ᵥ y) = ∑ x, nsq (∑ x_1, (T * mpo (blk G) x fun j => x_1 j.rev) *ᵥ fun w => y (w, fun j => x_1 j))
      simp only [nsq, Finset.sum_apply, mulVec, dotProduct, step_eq, ofB, of_apply, Fintype.sum_prod_type_right]
    grw [this, Finset.sum_le_sum fun _ _ => hT _, ← Finset.mul_sum, nsq_mpo h, sum_rev fun i => nsq fun w => y (w, i),
      Real.exp_add, Real.exp_nat_mul, mul_assoc]
    --> ⊢ Real.exp c * (Real.exp (2 * a) ^ L * ∑ s, nsq fun w => y (w, s)) ≤ Real.exp c * (Real.exp (2 * a) ^ L * nsq y)
    simp only [nsq, Fintype.sum_prod_type_right, le_rfl]
  have h2 (n : ℕ) (y : State W L → ℝ) : nsq (step G T L ^ n *ᵥ y) ≤ Real.exp (c + L * (2 * a)) ^ n * nsq y := by
    induction n with
    --> hn : 0 < n  ⊢ nsq (step G T L ^ 0 *ᵥ y) ≤ Real.exp (c + ↑L * (2 * a)) ^ 0 * nsq y
    | zero => simp
    --> ih : nsq (step G T L ^ n *ᵥ y) ≤ Real.exp (c + ↑L * (2 * a)) ^ n * nsq y
    --> ⊢ nsq (step G T L ^ (n + 1) *ᵥ y) ≤ Real.exp (c + ↑L * (2 * a)) ^ (n + 1) * nsq y
    | succ n ih => grw [pow_succ', ← mulVec_mulVec, h1, ih, pow_succ', mul_assoc]
  have h3 := (Finset.single_le_sum (fun _ _ => sq_nonneg _) (Finset.mem_univ i)).trans (h2 n (Pi.single j 1))
  --> h3 : (step G T L ^ n *ᵥ Pi.single j 1) i ^ 2 ≤ Real.exp (c + ↑L * (2 * a)) ^ n * nsq (Pi.single j 1)
  rw [mulVec_single_one, show nsq (Pi.single j 1) = 1 by simp [nsq, Pi.single_apply], mul_one] at h3
  --> h3 : (step G T L ^ n).col j i ^ 2 ≤ Real.exp (c + ↑L * (2 * a)) ^ n
  refine h3.trans ?_
  --> ⊢ Real.exp (c + ↑L * (2 * a)) ^ n ≤ Real.exp (↑n * (c / 2) + ↑L * 0 + 0 + ↑n * ↑L * a) ^ 2
  rw [← Real.exp_nat_mul, ← Real.exp_nat_mul, Real.exp_le_exp]
  --> ⊢ ↑n * (c + ↑L * (2 * a)) ≤ ↑2 * (↑n * (c / 2) + ↑L * 0 + 0 + ↑n * ↑L * a)
  push_cast
  --> ⊢ ↑n * (c + ↑L * (2 * a)) ≤ 2 * (↑n * (c / 2) + ↑L * 0 + 0 + ↑n * ↑L * a)
  linarith

end
end Kag.Mach
end

section -- Mach.Decode
/-! Each row's decoder cancels the encoder of the row before. -/
namespace Kag.Mach
noncomputable section
open Matrix
open scoped Kronecker

variable {M W : Type} [Fintype M] [DecidableEq M] [Fintype W] [DecidableEq W]
  (u : Matrix (X × M) (M × X) ℝ) (v t : Matrix (M × X) (X × M) ℝ) (L : ℕ)

def regV (s i : X) : Matrix M M ℝ := of fun n' n => v (n', s) (i, n)

def kron3 (U : Matrix M M ℝ) (P : Matrix X X ℝ) (V : Matrix M M ℝ) : Matrix (Reg M) (Reg M) ℝ := U ⊗ₖ (P ⊗ₖ V)

theorem kron3_mul (U V U' V' : Matrix M M ℝ) (P P' : Matrix X X ℝ) :
    kron3 U P V * kron3 U' P' V' = kron3 (U * U') (P * P') (V * V') := by simp only [kron3, mul_kronecker_mul]

def encRow := ofB (L := L) fun o p => kron3 1 1 (mpo (regL u) o p)
def decRow := ofB (L := L) fun s i => kron3 1 1 (mpo (regV v) (fun j => s j.rev) fun j => i j.rev)
def phys := ofB (L := L) fun p s => turn t * kron3 (M := M) 1 (mpo bR p fun j => s j.rev) 1

theorem blk_gate (o i : X) :
    blk (gate u v) o i = (49 : ℝ)⁻¹ • ∑ s, ∑ p, regL u o p ⊗ₖ (bR p s ⊗ₖ regV v s i) := by
  rw [Finset.sum_comm]
  --> ⊢ blk (gate u v) o i = 49⁻¹ • ∑ y, ∑ x, kroneckerMap (fun x1 x2 => x1 * x2) (regL u o y) (kroneckerMap (fun x1 x2 => x1 * x2) (bR y x) (regV v x i))
  ext b c
  --> b c : Reg M  ⊢ blk (gate u v) o i b c = (49⁻¹ • …) b c
  simp only [blk, gate, R, regL, regV, bR, of_apply, Matrix.smul_apply, Matrix.sum_apply, kroneckerMap_apply,
    smul_eq_mul, Finset.mul_sum]
  --> ⊢ ∑ x, ∑ x_1, u (o, b.1) (c.1, x) * (↑(R49 x b.2.1 c.2.1 x_1) / 49) * v (b.2.2, x_1) (i, c.2.2) = ∑ x, ∑ i_1, 49⁻¹ * (u (o, b.1) (c.1, x) * (↑(R49 x b.2.1 c.2.1 i_1) * v (b.2.2, i_1) (i, c.2.2)))
  congr! 2
  --> a✝¹ : x✝¹ ∈ Finset.univ;  a✝ : x✝ ∈ Finset.univ
  --> ⊢ u (o, b.1) (c.1, x✝¹) * (↑(R49 x✝¹ b.2.1 c.2.1 x✝) / 49) * v (b.2.2, x✝) (i, c.2.2) = 49⁻¹ * (u (o, b.1) (c.1, x✝¹) * (↑(R49 x✝¹ b.2.1 c.2.1 x✝) * v (b.2.2, x✝) (i, c.2.2)))
  ring

theorem kron3_turn (U : Matrix M M ℝ) : kron3 1 1 U * turn t = turn t * kron3 U 1 1 := by
  ext b c
  --> b c : Reg M  ⊢ (kron3 1 1 U * turn t) b c = (turn t * kron3 U 1 1) b c
  simp [kron3, turn, mul_apply, Fintype.sum_prod_type, one_apply, mul_comm (U _ _)]

theorem step_gate : step (gate u v) (turn t) L = (49 : ℝ)⁻¹ ^ L • (encRow u L * phys t L * decRow v L) := by
  simp only [step_eq, encRow, decRow, phys, ofB_mul, smul_ofB, Finset.sum_mul, ← mul_assoc, kron3_turn]
  --> ⊢ (ofB fun o i => turn t * mpo (blk (gate u v)) o fun j => i j.rev) = ofB fun o i => 49⁻¹ ^ L • ∑ x, ∑ i_1, turn t * kron3 (mpo (regL u) o i_1) 1 1 * kron3 1 (mpo bR i_1 fun j => x j.rev) 1 * kron3 1 1 (mpo (regV v) (fun j => x j.rev) fun j => i j.rev)
  simp only [mul_assoc, kron3_mul, one_mul, mul_one, ← Finset.mul_sum]
  --> ⊢ … = ofB fun o i => 49⁻¹ ^ L • (turn t * ∑ i_1, ∑ i_2, kron3 (mpo (regL u) o i_2) (mpo bR i_2 fun j => i_1 j.rev) (mpo (regV v) (fun j => i_1 j.rev) fun j => i j.rev))
  congr! 3 with o i
  --> o i : Fin L → X  ⊢ (turn t * …) = …
  simp only [mpo, blk_gate, ofFn_smul, ofFn_sum, ofFn_kron, Matrix.mul_smul]
  rw [← sum_rev]
  rfl

theorem decRow_encRow (h : v * u = 1) : decRow v L * encRow u L = 1 := by
  have h1 (s p : X) : ∑ o, regV v s o * regL u o p = if s = p then 1 else 0 := by
    ext n m
    --> n m : M  ⊢ (∑ o, regV v s o * regL u o p) n m = (if s = p then 1 else 0) n m
    have := congrFun₂ h (n, s) (m, p)
    --> this : (v * u) (n, s) (m, p) = 1 (n, s) (m, p)
    rw [mul_apply, Fintype.sum_prod_type] at this
    --> this : ∑ x, ∑ y, v (n, s) (x, y) * u (x, y) (m, p) = 1 (n, s) (m, p)
    split_ifs with e <;> simpa [Matrix.sum_apply, mul_apply, regV, regL, one_apply, e] using this
  have h2 (s p : Fin L → X) : ∑ o : Fin L → X, mpo (regV v) (fun j => s j.rev) (fun j => o j.rev) * mpo (regL u) o p =
      if ∀ j, s j = p j then 1 else 0 := by
    induction L with
    --> s p : Fin 0 → X  ⊢ … = if ∀ (j : Fin 0), s j = p j then 1 else 0
    | zero => simp [mpo_zero]
    | succ L ih =>
      --> ih : ∀ (s p : Fin L → X), ∑ o, (mpo (regV v) (fun j => s j.rev) fun j => o j.rev) * mpo (regL u) o p = if ∀ (j : Fin L), s j = p j then 1 else 0
      --> s p : Fin (L + 1) → X  ⊢ … = if ∀ (j : Fin (L + 1)), s j = p j then 1 else 0
      have (a : X) (o : Fin L → X) : mpo (regV v) (fun j => s j.rev) (fun j => (Fin.cons a o : _ → X) j.rev) *
          mpo (regL u) (Fin.cons a o) p = mpo (regV v) (fun j => s j.rev.succ) (fun j => o j.rev) *
            (regV v (s 0) a * regL u a (p 0)) * mpo (regL u) o fun j => p j.succ := by
        rw [mpo, List.ofFn_succ', List.prod_concat]
        --> ⊢ (List.ofFn fun i => regV v (s i.castSucc.rev) (Fin.cons a o i.castSucc.rev)).prod * regV v (s (Fin.last L).rev) (Fin.cons a o (Fin.last L).rev) * mpo (regL u) (Fin.cons a o) p = …
        simp [mpo, mul_assoc, Fin.rev_castSucc]
      --> this : ∀ (a : X) (o : Fin L → X), (mpo (regV v) (fun j => s j.rev) fun j => Fin.cons a o j.rev) * mpo (regL u) (Fin.cons a o) p = (mpo (regV v) (fun j => s j.rev.succ) fun j => o j.rev) * (regV v (s 0) a * regL u a (p 0)) * mpo (regL u) o fun j => p j.succ
      simp only [sum_tuple, this, ← Finset.sum_mul, ← Finset.mul_sum, h1, Fin.forall_fin_succ, ite_and]
      --> ⊢ (∑ x, ((mpo (regV v) (fun j => s j.rev.succ) fun j => x j.rev) * if s 0 = p 0 then 1 else 0) * mpo (regL u) x fun j => p j.succ) = if s 0 = p 0 then if ∀ (i : Fin L), s i.succ = p i.succ then 1 else 0 else 0
      simp [ih (fun j => s j.succ)]
  simp only [encRow, decRow, ofB_mul, kron3_mul, one_mul]
  --> ⊢ (ofB fun o i => ∑ x, kron3 1 1 ((mpo (regV v) (fun j => o j.rev) fun j => x j.rev) * mpo (regL u) x i)) = 1
  ext b c
  --> b c : State (Reg M) L  ⊢ ofB (fun o i => …) b c = 1 b c
  have := congrFun₂ (h2 b.2 c.2) b.1.2.2 c.1.2.2
  --> this : (∑ o, (mpo (regV v) (fun j => b.2 j.rev) fun j => o j.rev) * mpo (regL u) o c.2) b.1.2.2 c.1.2.2 = (if ∀ (j : Fin L), b.2 j = c.2 j then 1 else 0) b.1.2.2 c.1.2.2
  simp only [ofB, of_apply, Matrix.sum_apply, kron3, kroneckerMap_apply, ← Finset.mul_sum, ← funext_iff] at this ⊢
  --> this : ∑ c_1, ((mpo (regV v) (fun j => b.2 j.rev) fun j => c_1 j.rev) * mpo (regL u) c_1 c.2) b.1.2.2 c.1.2.2 = (if b.2 = c.2 then 1 else 0) b.1.2.2 c.1.2.2
  --> ⊢ 1 b.1.1 c.1.1 * (1 b.1.2.1 c.1.2.1 * ∑ i, ((mpo (regV v) (fun j => b.2 j.rev) fun j => i j.rev) * mpo (regL u) i c.2) b.1.2.2 c.1.2.2) = 1 b c
  rw [this]
  --> ⊢ 1 b.1.1 c.1.1 * (1 b.1.2.1 c.1.2.1 * (if b.2 = c.2 then 1 else 0) b.1.2.2 c.1.2.2) = 1 b c
  split_ifs with e <;> simp only [one_apply, Prod.ext_iff, e, ite_zero_mul_ite_zero] <;> simp

theorem tame_row (A : X → X → Matrix M M ℝ) (r : ∀ L, Fin L → Fin L) :
    Tame fun L => ofB fun s i => kron3 1 1 (mpo A (fun j => s (r L j)) fun j => i (r L j)) := by
  obtain ⟨c, h⟩ := exists_bd_ofFn fun e : X × X => A e.1 e.2
  --> c : ℝ;  h : ∀ (L : ℕ) (e : Fin L → X × X), Bd (List.ofFn fun j => A (e j).1 (e j).2).prod (↑L * c)
  have (L : ℕ) (o i : Fin L → X) : Bd (mpo A o i) (L * c) := h L fun j => (o j, i j)
  refine ⟨c, 0, fun L i j => ?_⟩
  --> L : ℕ;  i j : State (Reg M) L  ⊢ |(fun L => …) L i j| ≤ Real.exp (↑L * c + 0)
  simp only [ofB, of_apply, kron3, kroneckerMap_apply, abs_mul]
  --> ⊢ |1 i.1.1 j.1.1| * (|1 i.1.2.1 j.1.2.1| * |mpo A (fun j => i.2 (r L j)) (fun j_1 => j.2 (r L j_1)) i.1.2.2 j.1.2.2|) ≤ Real.exp (↑L * c + 0)
  grw [bd_one i.1.1 _, bd_one i.1.2.1 _, this L _ _ _ _]
  --> ⊢ Real.exp 0 * (Real.exp 0 * Real.exp (↑L * c)) ≤ Real.exp (↑L * c + 0)
  simp

theorem growth_gate (h : v * u = 1) (a : ℝ) :
    Growth (step (gate u v) (turn t)) a ↔ Growth (phys t) (a + Real.log 49) :=
  growth_iff (tame_row _ fun _ => id) (tame_row _ fun _ => Fin.rev) (decRow_encRow u v · h) (by norm_num)
    (step_gate u v t) a

theorem growth_machine {u v} {N : Matrix W (Reg M) ℝ} {N' : Matrix (Reg M) W ℝ} {B B' : Matrix X X ℝ}
    {G : Matrix (X × W) (W × X) ℝ} {k : ℝ} (hG : G = k⁻¹ • ((B ⊗ₖ N) * gate (M := M) u v * (N' ⊗ₖ B')))
    (huv : v * u = 1) (hN : N' * N = 1) (hB : B' * B = 1) (hk : 0 < k) (a : ℝ) :
    Growth (step G (N * turn t * N')) a ↔ Growth (phys t) (Real.log (49 * k) + a) := by
  rw [growth_frame (G := gate (B ⊗ₖ (1 : Matrix M M ℝ) * u) (v * B' ⊗ₖ (1 : Matrix M M ℝ))) hN hk, growth_gate,
    Real.log_mul (by norm_num) hk.ne']
  --> ⊢ Growth (phys t) (a + Real.log k + Real.log 49) ↔ Growth (phys t) (Real.log 49 + Real.log k + a)
  · ring_nf
  --> ⊢ v * kroneckerMap (fun x1 x2 => x1 * x2) B' 1 * (kroneckerMap (fun x1 x2 => x1 * x2) B 1 * u) = 1
  · rw [Matrix.mul_assoc, ← Matrix.mul_assoc _ _ u, ← mul_kronecker_mul, hB]
    --> ⊢ v * (kroneckerMap (fun x1 x2 => x1 * x2) 1 (1 * 1) * u) = 1
    simpa
  --> ⊢ ∀ (o i : X), blk G o i = k⁻¹ • (N * blk (gate (kroneckerMap (fun x1 x2 => x1 * x2) B 1 * u) (v * kroneckerMap (fun x1 x2 => x1 * x2) B' 1)) o i * N')
  have h1 (v : Matrix (M × X) (X × M) ℝ) :
      gate (B ⊗ₖ (1 : Matrix M M ℝ) * u) v = B ⊗ₖ (1 : Matrix (Reg M) (Reg M) ℝ) * gate u v := by
    ext b c
    --> b : X × Reg M;  c : Reg M × X  ⊢ gate … v b c = (… * gate u v) b c
    simp [gate, mul_apply, Fintype.sum_prod_type (α₁ := X), one_apply]
    --> ⊢ ∑ x, ∑ x_1, (∑ x_2, B b.1 x_2 * u (x_2, b.2.1) (c.1.1, x)) * R x b.2.2.1 c.1.2.1 x_1 * v (b.2.2.2, x_1) (c.2, c.1.2.2) = ∑ x, B b.1 x * ∑ x_1, ∑ x_2, u (x, b.2.1) (c.1.1, x_1) * R x_1 b.2.2.1 c.1.2.1 x_2 * v (b.2.2.2, x_2) (c.2, c.1.2.2)
    simp only [Fin.sum_univ_four]
    ring
  have h2 : gate u (v * B' ⊗ₖ (1 : Matrix M M ℝ)) = gate u v * (1 : Matrix (Reg M) (Reg M) ℝ) ⊗ₖ B' := by
    ext b c
    --> b : X × Reg M;  c : Reg M × X  ⊢ gate u … b c = (gate u v * …) b c
    simp [gate, mul_apply, Fintype.sum_prod_type (α₁ := X), Fintype.sum_prod_type (α₂ := X), one_apply]
    --> ⊢ ∑ x, ∑ x_1, u (b.1, b.2.1) (c.1.1, x) * R x b.2.2.1 c.1.2.1 x_1 * ∑ x, v (b.2.2.2, x_1) (x, c.1.2.2) * B' x c.2 = ∑ x, (∑ x_1, ∑ x_2, u (b.1, b.2.1) (c.1.1, x_1) * R x_1 b.2.2.1 c.1.2.1 x_2 * v (b.2.2.2, x_2) (x, c.1.2.2)) * B' x c.2
    simp only [Fin.sum_univ_four]
    ring
  have h3 (G : Matrix (X × Reg M) (Reg M × X) ℝ) (o i : X) :
      N * blk G o i * N' = blk ((1 : Matrix X X ℝ) ⊗ₖ N * G * N' ⊗ₖ (1 : Matrix X X ℝ)) o i := by
    ext b c
    --> b c : W  ⊢ (N * blk G o i * N') b c = blk … o i b c
    simp [blk, mul_apply, Fintype.sum_prod_type (α₁ := X), Fintype.sum_prod_type (α₂ := X), one_apply]
  intro o i
  --> o i : X
  rw [h3, h1, h2, hG]
  --> ⊢ blk (k⁻¹ • (kroneckerMap (fun x1 x2 => x1 * x2) B N * gate u v * kroneckerMap (fun x1 x2 => x1 * x2) N' B')) o i = k⁻¹ • blk (kroneckerMap (fun x1 x2 => x1 * x2) 1 N * (… * (gate u v * kroneckerMap (fun x1 x2 => x1 * x2) 1 B')) * kroneckerMap (fun x1 x2 => x1 * x2) N' 1) o i
  simp only [← Matrix.mul_assoc, ← mul_kronecker_mul]
  --> ⊢ … = k⁻¹ • blk (kroneckerMap (fun x1 x2 => x1 * x2) (1 * B) (N * 1) * gate u v * … * …) o i
  simp only [Matrix.mul_assoc, ← mul_kronecker_mul, Matrix.one_mul, Matrix.mul_one]
  --> ⊢ blk (k⁻¹ • (… * (gate u v * …))) o i = k⁻¹ • blk (kroneckerMap (fun x1 x2 => x1 * x2) B N * (gate u v * kroneckerMap (fun x1 x2 => x1 * x2) N' B')) o i
  rfl

def turnPart (e : X × X) : Matrix (Reg M) (Reg M) ℝ :=
  of fun b c => if c.2.1 = e.2 then turn t b (c.1, e.1, c.2.2) else 0

theorem phys_eq : phys t L = ∑ e, turnPart t e ⊗ₖ rowP L e := by
  ext b c
  --> b c : State (Reg M) L
  --> ⊢ phys t L b c = (∑ e, kroneckerMap (fun x1 x2 => x1 * x2) (turnPart t e) (rowP L e)) b c
  simp [phys, ofB, kron3, turnPart, rowP, Matrix.sum_apply, mul_apply, Fintype.sum_prod_type, one_apply]

theorem phys_pow (n : ℕ) : phys t L ^ n = ∑ e : Fin n → X × X,
    (List.ofFn fun j => turnPart t (e j)).prod ⊗ₖ (List.ofFn fun j => rowP L (e j)).prod := by
  rw [← List.prod_replicate, ← List.ofFn_const, phys_eq]
  --> ⊢ (List.ofFn fun x => ∑ e, kroneckerMap (fun x1 x2 => x1 * x2) (turnPart t e) (rowP L e)).prod = …
  simp only [ofFn_sum, ofFn_kron]

theorem phys_single (m : M) (n : ℕ) (b : State (Reg M) L) (s : Fin L → X) :
    (phys (single (m, 0) (0, m) 1) L ^ n) b ((m, 0, m), s) = if b.1 = (m, 0, m) then (rowP L 0 ^ n) b.2 s else 0 := by
  have h (b : State (Reg M) L) (s : Fin L → X) :
      phys (single (m, 0) (0, m) 1) L b ((m, 0, m), s) = if b.1 = (m, 0, m) then rowP L 0 b.2 s else 0 := by
    have (e : X × X) : turnPart (single (m, 0) (0, m) 1) e b.1 (m, 0, m) =
        if e = 0 then if b.1 = (m, 0, m) then 1 else 0 else 0 := by
      simp only [turnPart, turn, of_apply, single_apply, ← ite_and, Prod.ext_iff, Prod.fst_zero, Prod.snd_zero]
      --> ⊢ (if 0 = e.2 ∧ b.1.2.2 = m ∧ (m = b.1.1 ∧ 0 = b.1.2.1) ∧ 0 = e.1 ∧ True then 1 else 0) = if (e.1 = 0 ∧ e.2 = 0) ∧ b.1.1 = m ∧ b.1.2.1 = 0 ∧ b.1.2.2 = m then 1 else 0
      exact if_congr (by grind) rfl rfl
    simp [phys_eq, Matrix.sum_apply, this]
  induction n generalizing s with
  --> ⊢ (phys (single (m, 0) (0, m) 1) L ^ 0) b ((m, 0, m), s) = if b.1 = (m, 0, m) then (rowP L 0 ^ 0) b.2 s else 0
  | zero => simp [one_apply, ← ite_and, Prod.ext_iff]
  --> ih : ∀ (s : Fin L → X), (phys (single (m, 0) (0, m) 1) L ^ n) b ((m, 0, m), s) = if b.1 = (m, 0, m) then (rowP L 0 ^ n) b.2 s else 0
  --> ⊢ (phys (single (m, 0) (0, m) 1) L ^ (n + 1)) b ((m, 0, m), s) = if b.1 = (m, 0, m) then (rowP L 0 ^ (n + 1)) b.2 s else 0
  | succ n ih => simp [pow_succ, mul_apply, h, Fintype.sum_prod_type (α₁ := Reg M), ih]

end
end Kag.Mach
end

section -- Mach.Grass
/-! Grassmann variables on a set of sites, axiomatically, and the local identities behind the gate `R49`. -/
namespace Kag.Mach
noncomputable section

/-- `θ v false = ψ_v`, `θ v true = ψbar_v`; `I v` integrates out the site `v`, and `E` all sites -/
structure Grass (S Λ : Type) [Ring Λ] [Algebra ℝ Λ] where
  θ : S → Bool → Λ
  I : S → Λ →ₗ[ℝ] Λ
  E : Λ →ₗ[ℝ] ℝ
  anti : ∀ v w b c, θ v b * θ w c = -(θ w c * θ v b)
  central : ∀ v w b c x, x * (θ v b * θ w c) = θ v b * θ w c * x
  I_left : ∀ {v w}, v ≠ w → ∀ b x, I v (θ w b * x) = θ w b * I v x
  I_right : ∀ {v w}, v ≠ w → ∀ b x, I v (x * θ w b) = I v x * θ w b
  I_one : ∀ v, I v 1 = 1
  I_θ : ∀ v b, I v (θ v b) = 0
  I_θθ : ∀ v, I v (θ v true * θ v false) = 1
  E_one : E 1 = 1
  E_I : ∀ v x, E (I v x) = E x

def cap : X → X → ℤ := ![![1, 0, 0, 0], ![0, 0, -1, 0], ![0, 1, 0, 0], ![0, 0, 0, -1]]
def mir : X → ℤ := ![1, 1, -1, 1]
def S7 (b c a : X) : ℤ := ![Y7 b a 0, -Y7 b a 2, Y7 b a 1, -Y7 b a 3] c

theorem R49_eq : ∀ p z x s, R49 p z x s * mir p = ∑ c, ∑ e, S7 p c x * S7 e z s * cap c e := by
  decide +kernel

theorem X_cases (a : X) : a = 0 ∨ a = 1 ∨ a = 2 ∨ a = 3 := by revert a; /-> ⊢ ∀ (a : X), a = 0 ∨ a = 1 ∨ a = 2 ∨ a = 3 -/ decide

namespace Grass
variable {S Λ : Type} [Ring Λ] [Algebra ℝ Λ] (g : Grass S Λ)

/-- the elements that do not involve the site `v` -/
def off (v : S) : Subalgebra ℝ Λ where
  carrier := {A | (∀ x, g.I v (A * x) = A * g.I v x) ∧ ∀ x, g.I v (x * A) = g.I v x * A}
  mul_mem' ha hb := ⟨fun x => by rw [mul_assoc, ha.1, hb.1, mul_assoc],
    fun x => by rw [← mul_assoc, hb.2, ha.2, mul_assoc]⟩
  add_mem' ha hb := ⟨fun x => by simp only [add_mul, map_add, ha.1, hb.1],
    fun x => by simp only [mul_add, map_add, ha.2, hb.2]⟩
  algebraMap_mem' r := by simp [Algebra.algebraMap_eq_smul_one]

theorem pullL {v : S} {A : Λ} (h : A ∈ g.off v) (x : Λ) : g.I v (A * x) = A * g.I v x := h.1 x
theorem pullR {v : S} {A : Λ} (h : A ∈ g.off v) (x : Λ) : g.I v (x * A) = g.I v x * A := h.2 x

theorem θ_off {v w : S} (h : v ≠ w) (b : Bool) : g.θ w b ∈ g.off v := ⟨g.I_left h b, g.I_right h b⟩

theorem E_ctx {v : S} {A B : Λ} (h : A ∈ g.off v ∧ B ∈ g.off v) (x : Λ) :
    g.E (A * g.I v x * B) = g.E (A * x * B) := by
  rw [← g.pullL h.1, ← g.pullR h.2, g.E_I]

theorem θ_sq (v : S) (b : Bool) : g.θ v b * g.θ v b = 0 := by
  linear_combination (norm := module) (1 / 2 : ℝ) • g.anti v v b b

theorem anti' (v w : S) (b c : Bool) (x : Λ) : g.θ v b * (g.θ w c * x) = -(g.θ w c * (g.θ v b * x)) := by
  rw [← mul_assoc, g.anti, neg_mul, mul_assoc]

/-- rewriting rules that put a polynomial in the variables of one site in normal form -/
theorem nf : (∀ v b, g.θ v b * g.θ v b = 0) ∧ (∀ v b x, g.θ v b * (g.θ v b * x) = 0) ∧
    (∀ v, g.θ v false * g.θ v true = -(g.θ v true * g.θ v false)) ∧
    (∀ v x, g.θ v false * (g.θ v true * x) = -(g.θ v true * (g.θ v false * x))) ∧
    (∀ x y z : Λ, x * y * z = x * (y * z) ∧ x * (y + z) = x * y + x * z ∧ (x + y) * z = x * z + y * z ∧
      x * (y - z) = x * y - x * z ∧ (x - y) * z = x * z - y * z) ∧
    (∀ x y : Λ, -x * y = -(x * y) ∧ x * -y = -(x * y)) ∧
    ∀ x : Λ, 1 * x = x ∧ x * 1 = x ∧ 0 * x = 0 ∧ x * 0 = 0 ∧ x + 0 = x ∧ 0 + x = x ∧ x - 0 = x :=
  ⟨g.θ_sq, fun v b x => by rw [← mul_assoc, g.θ_sq, zero_mul], fun v => g.anti .., fun v x => g.anti' ..,
    fun x y z => ⟨mul_assoc .., mul_add .., add_mul .., mul_sub .., sub_mul ..⟩, by simp, by simp⟩

/-- the basis of `X` at the site `v` -/
def loc (v : S) : X → Λ := ![1, g.θ v false, g.θ v true, 1 - g.θ v true * g.θ v false]

/-- the weight of a bond -/
def δ (v w : S) : Λ := 1 + g.θ v false * g.θ w true - g.θ v true * g.θ w false -
  (1 - g.θ v true * g.θ v false) * (1 - g.θ w true * g.θ w false)

theorem loc_off {v w : S} (h : v ≠ w) (a : X) : g.loc w a ∈ g.off v := by
  have := g.θ_off h
  --> this : ∀ (b : Bool), g.θ w b ∈ g.off v
  rcases X_cases a with rfl | rfl | rfl | rfl
  --> ⊢ g.loc w 0 ∈ g.off v
  exacts [one_mem _, this _, this _, sub_mem (one_mem _) (mul_mem (this _) (this _))]

theorem δ_off {v w z : S} (h : v ≠ w) (h' : v ≠ z) : g.δ w z ∈ g.off v :=
  have (b c : Bool) := mul_mem (g.θ_off h b) (g.θ_off h' c)
  sub_mem (sub_mem (add_mem (one_mem _) (this _ _)) (this _ _)) (mul_mem (g.loc_off h 3) (g.loc_off h' 3))

theorem δ_central (v w : S) : g.δ v w ∈ Subring.center Λ :=
  have (v w : S) (b c : Bool) : g.θ v b * g.θ w c ∈ Subring.center Λ := Subring.mem_center_iff.2 (g.central v w b c)
  sub_mem (sub_mem (add_mem (one_mem _) (this ..)) (this ..))
    (mul_mem (sub_mem (one_mem _) (this ..)) (sub_mem (one_mem _) (this ..)))

theorem δ_symm (v w : S) : g.δ v w = g.δ w v := by
  simp only [δ, g.nf, g.anti w v, g.anti' w v]
  --> ⊢ 1 + g.θ v false * g.θ w true - g.θ v true * g.θ w false - (1 - g.θ v true * g.θ v false - (g.θ w true * g.θ w false - g.θ v true * (g.θ v false * (g.θ w true * g.θ w false)))) = 1 + -(g.θ v true * g.θ w false) - -(g.θ v false * g.θ w true) - (1 - g.θ w true * g.θ w false - (g.θ v true * g.θ v false - - - - -(g.θ v true * (g.θ v false * (g.θ w true * g.θ w false)))))
  abel

theorem δ_self (v : S) : g.δ v v = 0 := by
  simp only [δ, g.nf]
  --> ⊢ 1 + -(g.θ v true * g.θ v false) - g.θ v true * g.θ v false - (1 - g.θ v true * g.θ v false - (g.θ v true * g.θ v false - -0)) = 0
  abel

theorem δ_θ (v w : S) (b : Bool) : g.δ v w * g.θ v b = g.δ v w * g.θ w b := by
  cases b <;> simp only [δ, g.nf, g.anti w v, g.anti' w v] <;> abel

/-- equality after multiplication by `δ v w` -/
def con (v w : S) : RingCon Λ where
  r x y := g.δ v w * x = g.δ v w * y
  iseqv := ⟨fun _ => rfl, Eq.symm, Eq.trans⟩
  add' {a b c d} (h : _ = _) (h' : _ = _) := show _ = _ by rw [mul_add, mul_add, h, h']
  mul' {a b c d} (h : _ = _) (h' : _ = _) := show _ = _ by
    rw [← mul_assoc, ← mul_assoc, h, ← Subring.mem_center_iff.1 (g.δ_central v w), mul_assoc, mul_assoc, h']

theorem δ_loc (v w : S) (a : X) : g.δ v w * g.loc v a = g.δ v w * g.loc w a := by
  have := g.δ_θ v w
  --> this : ∀ (b : Bool), g.δ v w * g.θ v b = g.δ v w * g.θ w b
  rcases X_cases a with rfl | rfl | rfl | rfl
  --> ⊢ g.δ v w * g.loc v 0 = g.δ v w * g.loc w 0
  exacts [rfl, this _, this _, (g.con v w).sub rfl ((g.con v w).mul (this _) (this _))]

theorem δ_δ (v w z : S) : g.δ v w * g.δ v z = g.δ v w * g.δ w z :=
  let c := g.con v w
  have (a : X) (x : Λ) : c (g.loc v a * x) (g.loc w a * x) := c.mul (g.δ_loc v w a) rfl
  c.sub (c.sub (c.add rfl (this 1 _)) (this 2 _)) (this 3 _)

theorem I_loc (v : S) (a : X) : g.I v (g.loc v a) = ![1, 0, 0, 0] a := by
  rcases X_cases a with rfl | rfl | rfl | rfl <;> simp [loc, g.I_one, g.I_θ, g.I_θθ]

theorem I_cap (v : S) (a b : X) : g.I v (g.loc v a * g.loc v b) = (cap a b : ℝ) • 1 := by
  rcases X_cases a with rfl | rfl | rfl | rfl <;> rcases X_cases b with rfl | rfl | rfl | rfl <;>
    simp [loc, cap, g.nf, g.I_one, g.I_θ, g.I_θθ]

theorem I_δ {v w : S} (h : v ≠ w) : g.I v (g.δ v w) = 1 := by
  have := g.pullR (A := 1 - g.θ w true * g.θ w false) (g.loc_off h 3)
  --> this : ∀ (x : Λ), (g.I v) (x * (1 - g.θ w true * g.θ w false)) = (g.I v) x * (1 - g.θ w true * g.θ w false)
  simp [δ, this, g.I_right h, g.I_one, g.I_θ, g.I_θθ]

/-- the weight of a triangle -/
def T (s y z : S) : Λ := (1 + g.δ y z) * ((1 + g.δ s y) * (1 + g.δ s z))

theorem T_off {v s y z : S} (hs : v ≠ s) (hy : v ≠ y) (hz : v ≠ z) : g.T s y z ∈ g.off v :=
  have {a b} (ha : v ≠ a) (hb : v ≠ b) := add_mem (one_mem _) (g.δ_off ha hb)
  mul_mem (this hy hz) (mul_mem (this hs hy) (this hs hz))

theorem I_split {s y z : S} (hy : s ≠ y) (hz : s ≠ z) (a : X) :
    g.I s (g.T s y z * g.loc s a) = ∑ b, ∑ c, (S7 b c a : ℝ) • (g.loc y b * g.loc z c) := by
  have h : (1 + g.δ s y) * (1 + g.δ s z) * g.loc s a =
      g.loc s a + g.δ s y * g.loc y a + g.δ s z * g.loc z a + g.δ s y * g.δ y z * g.loc z a := by
    rw [← g.δ_δ s y z, mul_assoc (g.δ s y), ← g.δ_loc s y, ← g.δ_loc s z]
    --> ⊢ … = g.loc s a + g.δ s y * g.loc s a + g.δ s z * g.loc s a + g.δ s y * (g.δ s z * g.loc s a)
    noncomm_ring
  rw [T, mul_assoc, h, g.pullL (add_mem (one_mem _) (g.δ_off hy hz))]
  --> ⊢ (1 + g.δ y z) * (g.I s) (g.loc s a + g.δ s y * g.loc y a + g.δ s z * g.loc z a + g.δ s y * g.δ y z * g.loc z a) = …
  simp only [map_add, g.pullR (g.loc_off hy _), g.pullR (g.loc_off hz _), g.pullR (g.δ_off hy hz),
    g.I_δ hy, g.I_δ hz, g.I_loc, one_mul, Fin.sum_univ_four, add_mul, mul_add, ← mul_assoc, g.δ_δ y z z,
    g.δ_self, g.δ_loc y z]
  rcases X_cases a with rfl | rfl | rfl | rfl <;>
    simp only [S7, Y7, loc, Matrix.cons_val, neg_zero, Int.cast_zero, zero_smul] <;>
    simp only [δ, g.nf, neg_zero] <;> module

theorem I_gate {x y z s p : S} (h : [s, x, y, z, p].Nodup) (a b : X) :
    g.I y (g.I x (g.I s (g.T x p y * g.loc x a * (g.T s y z * g.loc s b)))) =
      ∑ c, ∑ e, (R49 c e a b : ℝ) • ((mir c : ℝ) • g.loc p c * g.loc z e) := by
  simp only [List.nodup_cons, List.mem_cons, not_or] at h
  --> h : (¬s = x ∧ ¬s = y ∧ ¬s = z ∧ ¬s = p ∧ s ∉ []) ∧ (¬x = y ∧ ¬x = z ∧ ¬x = p ∧ x ∉ []) ∧ (¬y = z ∧ ¬y = p ∧ y ∉ []) ∧ (¬z = p ∧ z ∉ []) ∧ p ∉ [] ∧ [].Nodup
  obtain ⟨⟨sx, sy, sz, sp, -⟩, ⟨xy, xz, xp, -⟩, ⟨yz, yp, -⟩, -⟩ := h
  --> sx : ¬s = x;  sy : ¬s = y;  sz : ¬s = z;  sp : ¬s = p;  xy : ¬x = y;  xz : ¬x = z;  xp : ¬x = p
  --> yz : ¬y = z;  yp : ¬y = p
  rw [g.pullL (mul_mem (g.T_off sx sp sy) (g.loc_off sx _)), g.I_split sy sz,
    g.pullR (sum_mem fun _ _ => sum_mem fun _ _ => Subalgebra.smul_mem _
      (mul_mem (g.loc_off xy _) (g.loc_off xz _)) _), g.I_split xp xy]
  --> ⊢ (g.I y) ((∑ b, ∑ c, ↑(S7 b c a) • (g.loc p b * g.loc y c)) * ∑ c, ∑ c_1, ↑(S7 c c_1 b) • (g.loc y c * g.loc z c_1)) = …
  have (c c' e' e : X) : g.I y (g.loc p c * g.loc y c' * (g.loc y e' * g.loc z e)) =
      (cap c' e' : ℝ) • (g.loc p c * g.loc z e) := by
    rw [mul_assoc, g.pullL (g.loc_off yp _), ← mul_assoc, g.pullR (g.loc_off yz _), g.I_cap]
    --> ⊢ g.loc p c * (↑(cap c' e') • 1 * g.loc z e) = ↑(cap c' e') • (g.loc p c * g.loc z e)
    simp
  simp only [Finset.sum_mul]
  --> ⊢ (g.I y) (∑ x, ∑ i, ↑(S7 x i a) • (g.loc p x * g.loc y i) * …) = …
  simp only [Finset.mul_sum, map_sum, smul_mul_smul_comm, map_smul, this]
  --> ⊢ ∑ x, ∑ x_1, ∑ x_2, ∑ x_3, (↑(S7 x x_1 a) * ↑(S7 x_2 x_3 b)) • ↑(cap x_1 x_2) • (g.loc p x * g.loc z x_3) = …
  simp only [smul_mul_assoc, smul_smul, ← Int.cast_mul, R49_eq, Int.cast_sum, Finset.sum_smul]
  --> ⊢ ∑ x, ∑ x_1, ∑ x_2, ∑ x_3, ↑(S7 x x_1 a * S7 x_2 x_3 b * cap x_1 x_2) • (g.loc p x * g.loc z x_3) = ∑ x, ∑ x_1, ∑ x_2, ∑ i, ↑(S7 x x_2 a * S7 i x_1 b * cap x_2 i) • (g.loc p x * g.loc z x_1)
  exact Finset.sum_congr rfl fun c _ => Finset.sum_comm_cycle

open MulOpposite in
/-- the mirror image -/
def mirror : Grass S Λᵐᵒᵖ where
  θ v b := op (if b then -g.θ v b else g.θ v b)
  I v := (opLinearEquiv ℝ).toLinearMap ∘ₗ g.I v ∘ₗ (opLinearEquiv ℝ).symm.toLinearMap
  E := g.E ∘ₗ (opLinearEquiv ℝ).symm.toLinearMap
  anti v w b c := unop_injective <| by split_ifs <;> simp [g.anti v w]
  central v w b c x := unop_injective <| by split_ifs <;> simp [g.central w v c b x.unop]
  I_left h b x := unop_injective <| by split_ifs <;> simp [g.I_right h]
  I_right h b x := unop_injective <| by split_ifs <;> simp [g.I_left h]
  I_one v := by simp [g.I_one]
  I_θ v b := by split_ifs <;> simp [g.I_θ]
  I_θθ v := by simp [g.nf, g.I_θθ]
  E_one := g.E_one
  E_I v x := g.E_I v _

theorem mirror_E (x : Λᵐᵒᵖ) : g.mirror.E x = g.E x.unop := rfl

theorem mirror_loc (v : S) (a : X) : (g.mirror.loc v a).unop = (mir a : ℝ) • g.loc v a := by
  rcases X_cases a with rfl | rfl | rfl | rfl <;> simp [loc, mirror, mir, g.nf, sub_eq_add_neg]

theorem mirror_δ (v w : S) : (g.mirror.δ v w).unop = g.δ v w := by
  rw [g.δ_symm]
  --> ⊢ MulOpposite.unop (g.mirror.δ v w) = g.δ w v
  simp [δ, mirror, g.nf.2.2.1]
  --> ⊢ 1 + -(g.θ w true * g.θ v false) + g.θ w false * g.θ v true - (1 + -(g.θ w true * g.θ w false)) * (1 + -(g.θ v true * g.θ v false)) = 1 + g.θ w false * g.θ v true - g.θ w true * g.θ v false - (1 - g.θ w true * g.θ w false) * (1 - g.θ v true * g.θ v false)
  abel_nf

theorem mirror_off {v : S} {A : Λᵐᵒᵖ} (h : A ∈ g.mirror.off v) : A.unop ∈ g.off v :=
  ⟨fun x => congrArg MulOpposite.unop (h.2 (.op x)), fun x => congrArg MulOpposite.unop (h.1 (.op x))⟩

end Grass
end
end Kag.Mach
end

section -- Mach.Model
/-! The exterior algebra, with Wick's rule as the integral, satisfies the axioms of `Grass`. -/
namespace Kag.Mach
noncomputable section
open CliffordAlgebra

variable {S : Type} [DecidableEq S]

def Grass.ofDeriv {Λ : Type} [Ring Λ] [Algebra ℝ Λ] (θ : S → Bool → Λ) (D : S → Bool → Λ →ₗ[ℝ] Λ)
    (E : Λ →ₗ[ℝ] ℝ) (anti : ∀ v w b c, θ v b * θ w c = -(θ w c * θ v b))
    (central : ∀ v w b c x, x * (θ v b * θ w c) = θ v b * θ w c * x) (D1 : ∀ v b, D v b 1 = 0)
    (DL : ∀ v w b c x, D v b (θ w c * x) = (if v = w ∧ b = c then x else 0) - θ w c * D v b x)
    (DR : ∀ v w, v ≠ w → ∀ b c x, D v b (x * θ w c) = D v b x * θ w c)
    (DD : ∀ v b x, D v b (D v b x) = 0) (DC : ∀ v x, D v true (D v false x) = -D v false (D v true x))
    (E1 : E 1 = 1) (EL : ∀ v b x, E (θ v b * x) = (if b then 1 else -1) * E (D v (!b) x)) : Grass S Λ where
  θ := θ
  I v := let P (b : Bool) := LinearMap.id - LinearMap.mulLeft ℝ (θ v b) ∘ₗ D v b
    P false ∘ₗ P true + D v false ∘ₗ D v true
  E := E
  anti := anti
  central := central
  I_left {v w} h b x := by
    --> ⊢ (let P := fun b => LinearMap.id - LinearMap.mulLeft ℝ (θ v b) ∘ₗ D v b; P false ∘ₗ P true + D v false ∘ₗ D v true) (θ w b * x) = θ w b * (let P := fun b => LinearMap.id - LinearMap.mulLeft ℝ (θ v b) ∘ₗ D v b; P false ∘ₗ P true + D v false ∘ₗ D v true) x
    have (c : Bool) (y : Λ) : θ v c * (θ w b * y) = -(θ w b * (θ v c * y)) := by
      rw [← mul_assoc, anti, neg_mul, mul_assoc]
    simp [DL, h, this, mul_add, mul_sub]
  I_right {v w} h b x := by simp [DR v w h, DL, add_mul, sub_mul, mul_assoc]
  I_one v := by simp [D1]
  I_θ v b := by
    --> ⊢ (let P := fun b => LinearMap.id - LinearMap.mulLeft ℝ (θ v b) ∘ₗ D v b; P false ∘ₗ P true + D v false ∘ₗ D v true) (θ v b) = 0
    have (c : Bool) : D v c (θ v b) = if c = b then 1 else 0 := by simpa [D1] using DL v v c b 1
    cases b <;> simp [this, D1]
  I_θθ v := by
    --> ⊢ (let P := fun b => LinearMap.id - LinearMap.mulLeft ℝ (θ v b) ∘ₗ D v b; P false ∘ₗ P true + D v false ∘ₗ D v true) (θ v true * θ v false) = 1
    have (c b : Bool) : D v c (θ v b) = if c = b then 1 else 0 := by simpa [D1] using DL v v c b 1
    simp [this, DL]
  E_one := E1
  E_I v x := by simp [EL, DL, DD, DC]

abbrev Ext (S : Type) := ExteriorAlgebra ℝ (S × Bool →₀ ℝ)

def wick : LinearMap.BilinForm ℝ (S × Bool →₀ ℝ) :=
  Finsupp.linearCombination ℝ fun p => (if p.2 then -1 else 1 : ℝ) • Finsupp.lapply (p.1, !p.2)

theorem wick_alt : (wick (S := S)).toQuadraticMap = 0 - 0 := by
  have h : LinearMap.flip (wick (S := S)) = -wick := by
    ext ⟨v, b⟩ ⟨w, c⟩
    --> v : S;  b : Bool;  w : S;  c : Bool
    --> ⊢ ((LinearMap.flip wick ∘ₗ Finsupp.lsingle (v, b)) 1 ∘ₗ Finsupp.lsingle (w, c)) 1 = (((-wick) ∘ₗ Finsupp.lsingle (v, b)) 1 ∘ₗ Finsupp.lsingle (w, c)) 1
    cases b <;> cases c <;> simp [wick, Finsupp.single_apply, @eq_comm S w v, neg_ite]
  ext x
  --> x : S × Bool →₀ ℝ  ⊢ (LinearMap.BilinMap.toQuadraticMap wick) x = (0 - 0) x
  have : wick x x = -wick x x := LinearMap.congr_fun₂ h x x
  show wick x x = 0 - 0
  linarith

def model : Grass S (Ext S) := by
  have anti (x y : S × Bool →₀ ℝ) : (ι 0 x * ι 0 y : Ext S) = -(ι 0 y * ι 0 x) :=
    eq_neg_of_add_eq_zero_left (ExteriorAlgebra.ι_add_mul_swap x y)
  have h0 (x : S × Bool →₀ ℝ) : ExteriorAlgebra.algebraMapInv (ι 0 x : Ext S) = 0 :=
    ExteriorAlgebra.lift_ι_apply ..
  refine .ofDeriv (fun v b => ι 0 (.single (v, b) 1)) (fun v b => contractLeft (Finsupp.lapply (v, b)))
    (ExteriorAlgebra.algebraMapInv.toLinearMap ∘ₗ changeForm wick_alt) (fun _ _ _ _ => anti _ _)
    (fun v w b c x => ?_) (fun _ _ => contractLeft_one ..) (fun v w b c x => ?_) (fun v w h b c x => ?_)
    (fun _ _ _ => contractLeft_contractLeft ..) (fun _ _ => contractLeft_comm ..) (by simp) fun v b x => ?_
  --> v w : S;  b c : Bool;  x : Ext S
  --> ⊢ x * (((ι 0) fun₀ | (v, b) => 1) * (ι 0) fun₀ | (w, c) => 1) = (((ι 0) fun₀ | (v, b) => 1) * (ι 0) fun₀ | (w, c) => 1) * x
  · induction x using CliffordAlgebra.induction with
    --> r : ℝ  ⊢ (algebraMap ℝ (CliffordAlgebra 0)) r * … = … * (algebraMap ℝ (CliffordAlgebra 0)) r
    | algebraMap r => exact Algebra.commutes ..
    --> x : S × Bool →₀ ℝ  ⊢ (ι 0) x * … = … * (ι 0) x
    | ι x => rw [← mul_assoc, anti x, neg_mul, mul_assoc, anti x, mul_neg, neg_neg, mul_assoc]
    --> a✝ b✝ : CliffordAlgebra 0
    --> h : a✝ * (((ι 0) fun₀ | (v, b) => 1) * (ι 0) fun₀ | (w, c) => 1) = (((ι 0) fun₀ | (v, b) => 1) * (ι 0) fun₀ | (w, c) => 1) * a✝
    --> h' : b✝ * (((ι 0) fun₀ | (v, b) => 1) * (ι 0) fun₀ | (w, c) => 1) = (((ι 0) fun₀ | (v, b) => 1) * (ι 0) fun₀ | (w, c) => 1) * b✝
    --> ⊢ a✝ * b✝ * … = … * (a✝ * b✝)
    | mul _ _ h h' => exact Commute.mul_left h h'
    --> a✝ b✝ : CliffordAlgebra 0
    --> h : a✝ * (((ι 0) fun₀ | (v, b) => 1) * (ι 0) fun₀ | (w, c) => 1) = (((ι 0) fun₀ | (v, b) => 1) * (ι 0) fun₀ | (w, c) => 1) * a✝
    --> h' : b✝ * (((ι 0) fun₀ | (v, b) => 1) * (ι 0) fun₀ | (w, c) => 1) = (((ι 0) fun₀ | (v, b) => 1) * (ι 0) fun₀ | (w, c) => 1) * b✝
    --> ⊢ (a✝ + b✝) * … = … * (a✝ + b✝)
    | add _ _ h h' => exact Commute.add_left h h'
  --> v w : S;  b c : Bool;  x : Ext S
  --> ⊢ (CliffordAlgebra.contractLeft (Finsupp.lapply (v, b))) (((ι 0) fun₀ | (w, c) => 1) * x) = (if v = w ∧ b = c then x else 0) - ((ι 0) fun₀ | (w, c) => 1) * (CliffordAlgebra.contractLeft (Finsupp.lapply (v, b))) x
  · simp [contractLeft_ι_mul, Finsupp.single_apply, eq_comm]
  --> v w : S;  h : v ≠ w;  b c : Bool;  x : Ext S
  --> ⊢ (CliffordAlgebra.contractLeft (Finsupp.lapply (v, b))) (x * (ι 0) fun₀ | (w, c) => 1) = (CliffordAlgebra.contractLeft (Finsupp.lapply (v, b))) x * (ι 0) fun₀ | (w, c) => 1
  · induction x using CliffordAlgebra.left_induction with
    --> r : ℝ
    --> ⊢ … ((algebraMap ℝ (CliffordAlgebra 0)) r * (ι 0) fun₀ | (w, c) => 1) = … ((algebraMap ℝ (CliffordAlgebra 0)) r) * (ι 0) fun₀ | (w, c) => 1
    | algebraMap r => simp [contractLeft_algebraMap_mul, h]
    --> x✝ y✝ : CliffordAlgebra 0
    --> h : (CliffordAlgebra.contractLeft (Finsupp.lapply (v, b))) (x✝ * (ι 0) fun₀ | (w, c) => 1) = (CliffordAlgebra.contractLeft (Finsupp.lapply (v, b))) x✝ * (ι 0) fun₀ | (w, c) => 1
    --> h' : (CliffordAlgebra.contractLeft (Finsupp.lapply (v, b))) (y✝ * (ι 0) fun₀ | (w, c) => 1) = (CliffordAlgebra.contractLeft (Finsupp.lapply (v, b))) y✝ * (ι 0) fun₀ | (w, c) => 1
    --> ⊢ … ((x✝ + y✝) * (ι 0) fun₀ | (w, c) => 1) = … (x✝ + y✝) * (ι 0) fun₀ | (w, c) => 1
    | add _ _ h h' => simp only [add_mul, map_add, h, h']
    --> x✝ : CliffordAlgebra 0;  m✝ : S × Bool →₀ ℝ
    --> h : (CliffordAlgebra.contractLeft (Finsupp.lapply (v, b))) (x✝ * (ι 0) fun₀ | (w, c) => 1) = (CliffordAlgebra.contractLeft (Finsupp.lapply (v, b))) x✝ * (ι 0) fun₀ | (w, c) => 1
    --> ⊢ … ((ι 0) m✝ * x✝ * (ι 0) fun₀ | (w, c) => 1) = … ((ι 0) m✝ * x✝) * (ι 0) fun₀ | (w, c) => 1
    | ι_mul _ _ h => simp only [mul_assoc, contractLeft_ι_mul, h, sub_mul, smul_mul_assoc]
  --> v : S;  b : Bool;  x : Ext S
  --> ⊢ (ExteriorAlgebra.algebraMapInv.toLinearMap ∘ₗ changeForm ⋯) (((ι 0) fun₀ | (v, b) => 1) * x) = (if b = true then 1 else -1) * (ExteriorAlgebra.algebraMapInv.toLinearMap ∘ₗ changeForm ⋯) ((CliffordAlgebra.contractLeft (Finsupp.lapply (v, !b))) x)
  · cases b <;> simp [changeForm_ι_mul, changeForm_contractLeft, h0] <;> simp [wick]

end
end Kag.Mach
end

section -- Mach.Acyc
/-! The number of forests in a finite set of bonds. -/
namespace Kag.Mach
noncomputable section
open SimpleGraph Finset

variable {S S' : Type} {F F' s t : Finset (Sym2 S)}

/-- every bond is a bridge -/
def Acyc (F : Finset (Sym2 S)) : Prop :=
  ∀ a b, s(a, b) ∈ F → ¬Relation.ReflTransGen (fun x y => s(x, y) ∈ F ∧ s(x, y) ≠ s(a, b)) a b

theorem Acyc.ne (h : Acyc F) {a b : S} (hab : s(a, b) ∈ F) : a ≠ b := by
  rintro rfl
  --> hab : s(a, a) ∈ F  ⊢ False
  exact h a a hab .refl

theorem Acyc.comap {F' : Finset (Sym2 S')} (h : Acyc F') (f : S → S') (hf : Set.InjOn (Sym2.map f) F)
    (hF : ∀ e ∈ F, e.map f ∈ F') : Acyc F := fun a b hab hr =>
  h (f a) (f b) (hF _ hab) <| hr.lift f fun _ _ hxy => ⟨hF _ hxy.1, fun e => hxy.2 (hf hxy.1 hab e)⟩

theorem Acyc.mono (h : Acyc F') (hF : F ⊆ F') : Acyc F := h.comap id (by simp) (by simpa)

theorem acyc_iff {G : SimpleGraph S} (h : G.edgeSet = F) : Acyc F ↔ G.IsAcyclic := by
  have (e : Sym2 S) : (G.deleteEdges {e}).Adj = fun x y => G.Adj x y ∧ s(x, y) ≠ e := by ext; /-> x✝¹ x✝ : S  ⊢ (G.deleteEdges {e}).Adj x✝¹ x✝ ↔ G.Adj x✝¹ x✝ ∧ s(x✝¹, x✝) ≠ e -/ simp
  simp only [isAcyclic_iff_forall_adj_isBridge, isBridge_iff, reachable_iff_reflTransGen, Acyc, ← mem_coe, ← h,
    mem_edgeSet, this]

theorem Acyc.edgeSet (h : Acyc F) : (fromEdgeSet (F : Set (Sym2 S))).edgeSet = F := by
  ext ⟨a, b⟩
  --> x✝ : Sym2 S;  a b : S
  --> ⊢ Quot.mk (Sym2.Rel S) (a, b) ∈ (fromEdgeSet ↑F).edgeSet ↔ Quot.mk (Sym2.Rel S) (a, b) ∈ ↑F
  simpa using h.ne

theorem Acyc.leaf (h : Acyc F) (hF : F.Nonempty) : ∃ a b, s(a, b) ∈ F ∧ ∀ c, s(a, c) ∈ F → c = b := by
  obtain ⟨⟨x, y⟩, hxy⟩ := hF
  --> w✝ : Sym2 S;  x y : S;  hxy : Quot.mk (Sym2.Rel S) (x, y) ∈ F
  have : Nonempty S := ⟨x⟩
  have he := h.edgeSet
  --> he : (fromEdgeSet ↑F).edgeSet = ↑F
  generalize fromEdgeSet (F : Set (Sym2 S)) = G at he
  --> G : SimpleGraph S;  he : G.edgeSet = ↑F
  have : Finite G.edgeSet := by rw [he]; /-> ⊢ Finite ↑↑F -/ infer_instance
  have adj (a b : S) : s(a, b) ∈ F ↔ G.Adj a b := by rw [← mem_coe, ← he, mem_edgeSet]
  obtain ⟨a, z, p, hp, hm⟩ := Walk.exists_isPath_forall_isPath_length_le_length G
  --> a z : S;  p : G.Walk a z;  hp : p.IsPath
  --> hm : ∀ (u' v' : S) (p' : G.Walk u' v'), p'.IsPath → p'.length ≤ p.length
  have h1 := hm x y _ (Walk.IsPath.of_adj ((adj x y).1 hxy))
  --> h1 : ⋯.toWalk.length ≤ p.length
  refine ⟨a, p.snd, (adj _ _).2 (p.adj_snd (Walk.not_nil_iff_lt_length.2 h1)), fun c hc => ?_⟩
  --> c : S;  hc : s(a, c) ∈ F  ⊢ c = p.snd
  rw [adj] at hc
  --> hc : G.Adj a c
  refine ((acyc_iff he).1 h).eq_snd_of_adj_start hp hc (not_not.1 fun hn => ?_)
  --> hn : c ∉ p.support  ⊢ False
  simpa using hm c z (p.cons hc.symm) (hp.cons hn)

open Classical in
def forests (s : Finset (Sym2 S)) : Finset (Finset (Sym2 S)) := s.powerset.filter Acyc

theorem mem_forests : F ∈ forests s ↔ F ⊆ s ∧ Acyc F := by simp [forests]

theorem forests_pos (s : Finset (Sym2 S)) : 0 < #(forests s) :=
  card_pos.2 ⟨∅, by simp [mem_forests, Acyc]⟩

theorem forests_empty : forests (∅ : Finset (Sym2 S)) = {∅} := by
  ext F
  --> F : Finset (Sym2 S)  ⊢ F ∈ forests ∅ ↔ F ∈ {∅}
  simp +contextual [mem_forests, Acyc]

theorem forests_mono (h : s ⊆ t) : forests s ⊆ forests t := fun _ hF =>
  mem_forests.2 ((mem_forests.1 hF).imp_left (·.trans h))

theorem card_acyclic {G : SimpleGraph S} (h : G.edgeSet = s) :
    Nat.card {H : SimpleGraph S // H ≤ G ∧ H.IsAcyclic} = #(forests s) := by
  rw [← Set.ncard_coe_finset]
  --> ⊢ Nat.card { H // H ≤ G ∧ H.IsAcyclic } = (↑(forests s)).ncard
  refine (Set.BijOn.ncard_eq (f := fun F : Finset (Sym2 S) => fromEdgeSet (F : Set (Sym2 S)))
    (t := {H | H ≤ G ∧ H.IsAcyclic}) ⟨fun F hF => ?_, fun F hF F' hF' e => ?_, fun H hH => ?_⟩).symm
  --> F : Finset (Sym2 S);  hF : F ∈ ↑(forests s)
  --> ⊢ (fun F => fromEdgeSet ↑F) F ∈ {H | H ≤ G ∧ H.IsAcyclic}
  · obtain ⟨h1, h2⟩ := mem_forests.1 hF
    --> h1 : F ⊆ s;  h2 : Acyc F
    exact ⟨by rwa [← edgeSet_subset_edgeSet, h2.edgeSet, h], (acyc_iff h2.edgeSet).1 h2⟩
  --> F : Finset (Sym2 S);  hF : F ∈ ↑(forests s);  F' : Finset (Sym2 S);  hF' : F' ∈ ↑(forests s)
  --> e : (fun F => fromEdgeSet ↑F) F = (fun F => fromEdgeSet ↑F) F'  ⊢ F = F'
  · rw [← coe_inj, ← (mem_forests.1 hF).2.edgeSet, ← (mem_forests.1 hF').2.edgeSet]
    --> ⊢ (fromEdgeSet ↑F).edgeSet = (fromEdgeSet ↑F').edgeSet
    exact congrArg _ e
  --> H : SimpleGraph S;  hH : H ∈ {H | H ≤ G ∧ H.IsAcyclic}
  --> ⊢ H ∈ (fun F => fromEdgeSet ↑F) '' ↑(forests s)
  · have hs := h ▸ edgeSet_mono hH.1
    --> hs : H.edgeSet ⊆ ↑s
    obtain ⟨F, hF⟩ := (s.finite_toSet.subset hs).exists_finset_coe
    --> F : Finset (Sym2 S);  hF : ↑F = H.edgeSet
    exact ⟨F, mem_forests.2 ⟨by rwa [← hF] at hs, (acyc_iff hF.symm).2 hH.2⟩, by simp [hF]⟩

variable [DecidableEq S] [DecidableEq S']

theorem forests_union (s t : Finset (Sym2 S)) : #(forests (s ∪ t)) ≤ #(forests s) * #(forests t) := by
  refine (card_le_card fun F hF => ?_).trans (card_image₂_le (· ∪ ·) _ _)
  --> F : Finset (Sym2 S);  hF : F ∈ forests (s ∪ t)
  --> ⊢ F ∈ image₂ (fun x1 x2 => x1 ∪ x2) (forests s) (forests t)
  obtain ⟨h1, h2⟩ := mem_forests.1 hF
  --> h1 : F ⊆ s ∪ t;  h2 : Acyc F
  have (s : Finset (Sym2 S)) : F ∩ s ∈ forests s := mem_forests.2 ⟨inter_subset_right, h2.mono inter_subset_left⟩
  exact mem_image₂.2 ⟨_, this s, _, this t, by rwa [← inter_union_distrib_left, inter_eq_left]⟩

omit [DecidableEq S] in
theorem forests_image {f : S → S'} (hf : f.Injective) (s : Finset (Sym2 S)) :
    #(forests (s.image (Sym2.map f))) = #(forests s) := by
  have hi := Sym2.map.injective hf
  --> hi : Function.Injective (Sym2.map f)
  have (F : Finset (Sym2 S)) : Acyc (F.image (Sym2.map f)) ↔ Acyc F := by
    refine ⟨fun h => h.comap f hi.injOn fun _ => mem_image_of_mem _, fun h => ?_⟩
    --> h : Acyc F  ⊢ Acyc (image (Sym2.map f) F)
    rcases F.eq_empty_or_nonempty with rfl | ⟨⟨x, -⟩, -⟩
    --> h : Acyc ∅  ⊢ Acyc (image (Sym2.map f) ∅)
    · simp [Acyc]
    --> w✝ : Sym2 S;  x : S
    have : Nonempty S := ⟨x⟩
    have hl (e : Sym2 S) : (e.map f).map f.invFun = e := by rw [Sym2.map_map, Function.invFun_comp hf]; /-> ⊢ Sym2.map id e = e -/ simp
    exact h.comap f.invFun (by simp +contextual [Set.InjOn, hl]) (by simp [hl])
  classical
  rw [forests, powerset_image, filter_image, card_image_of_injective _ (image_injective hi), forests]
  --> ⊢ #({a ∈ s.powerset | Acyc (image (Sym2.map f) a)}) = #(filter Acyc s.powerset)
  simp only [this]

end
end Kag.Mach
end

section -- Mach.Forest
/-! The Grassmann integral of `∏ (1 + δ e)` counts forests. -/
namespace Kag.Mach.Grass
noncomputable section
open Finset

variable {S Λ : Type} [Ring Λ] [Algebra ℝ Λ] (g : Grass S Λ)

def mono (l : List (S × Bool)) : Λ := (l.map fun p => g.θ p.1 p.2).prod

theorem mono_cons (p : S × Bool) (l : List (S × Bool)) : g.mono (p :: l) = g.θ p.1 p.2 * g.mono l := rfl

theorem mono_off {v : S} {l : List (S × Bool)} (h : ∀ p ∈ l, v ≠ p.1) : g.mono l ∈ g.off v :=
  list_prod_mem (List.forall_mem_map.2 fun p hp => g.θ_off (h p hp) _)

/-- a product of at most `k` basis elements at sites in `V` -/
inductive Word (V : S → Prop) : ℕ → Λ → Prop
  | one (k : ℕ) : Word V k 1
  | gen {v : S} (hv : V v) {ε : ℝ} (hε : |ε| = 1) (a : X) : Word V 1 (ε • g.loc v a)
  | mul {k k' : ℕ} {x y : Λ} : Word V k x → Word V k' y → Word V (k + k') (x * y)

section
variable {g} {V V' : S → Prop} {k : ℕ} {x : Λ}

theorem Word.imp (h : g.Word V k x) (hV : ∀ v, V v → V' v) : g.Word V' k x := by
  induction h with
  --> ⊢ g.Word V' k 1
  | one k => exact .one k
  --> v✝ : S;  hv : V v✝;  ε✝ : ℝ;  hε : |ε✝| = 1;  a : X  ⊢ g.Word V' 1 (ε✝ • g.loc v✝ a)
  | gen hv hε a => exact .gen (hV _ hv) hε a
  --> a✝¹ : g.Word V k✝ x✝;  a✝ : g.Word V k'✝ y✝;  h : g.Word V' k✝ x✝;  h' : g.Word V' k'✝ y✝
  --> ⊢ g.Word V' (k✝ + k'✝) (x✝ * y✝)
  | mul _ _ h h' => exact h.mul h'

theorem Word.eq_one (h : g.Word V k x) (hV : ∀ v, ¬V v) : x = 1 := by
  induction h <;> simp_all

theorem Word.off (h : g.Word V k x) {v : S} (hV : ¬V v) : x ∈ g.off v := by
  induction h with
  --> ⊢ 1 ∈ g.off v
  | one k => exact one_mem _
  --> hv : V v✝;  ε✝ : ℝ;  hε : |ε✝| = 1;  a : X  ⊢ ε✝ • g.loc v✝ a ∈ g.off v
  | gen hv hε a => exact Subalgebra.smul_mem _ (g.loc_off (by rintro rfl; exact hV hv) a) _
  --> a✝¹ : g.Word V k✝ x✝;  a✝ : g.Word V k'✝ y✝;  h : x✝ ∈ g.off v;  h' : y✝ ∈ g.off v
  --> ⊢ x✝ * y✝ ∈ g.off v
  | mul _ _ h h' => exact mul_mem h h'

theorem Word.unop {x : Λᵐᵒᵖ} (h : g.mirror.Word V k x) : g.Word V k x.unop := by
  induction h with
  --> ⊢ g.Word V k (MulOpposite.unop 1)
  | one k => exact .one k
  | gen hv hε a =>
    --> v✝ : S;  hv : V v✝;  ε✝ : ℝ;  hε : |ε✝| = 1;  a : X
    --> ⊢ g.Word V 1 (MulOpposite.unop (ε✝ • g.mirror.loc v✝ a))
    rw [MulOpposite.unop_smul, mirror_loc, smul_smul]
    --> ⊢ g.Word V 1 ((ε✝ * ↑(mir a)) • g.loc v✝ a)
    exact .gen hv (by rcases X_cases a with rfl | rfl | rfl | rfl <;> simpa [mir] using hε) a
  --> a✝¹ : g.mirror.Word V k✝ x✝;  a✝ : g.mirror.Word V k'✝ y✝;  h : g.Word V k✝ (MulOpposite.unop x✝)
  --> h' : g.Word V k'✝ (MulOpposite.unop y✝)  ⊢ g.Word V (k✝ + k'✝) (MulOpposite.unop (x✝ * y✝))
  | mul _ _ h h' => rw [add_comm]; /-> ⊢ g.Word V (k'✝ + k✝) (MulOpposite.unop (x✝ * y✝)) -/ exact h'.mul h

theorem Word.bound (h : g.Word V k x) (f : Λ →ₗ[ℝ] ℝ) {c : ℝ} (hf : ∀ l, |f (g.mono l)| ≤ c) :
    |f x| ≤ 2 ^ k * c := by
  induction h generalizing f c with
  --> ⊢ |f 1| ≤ 2 ^ k * c
  | one k => exact (hf []).trans (le_mul_of_one_le_left ((abs_nonneg _).trans (hf [])) (one_le_pow₀ one_le_two))
  | @gen v hv ε hε a =>
    --> v : S;  hv : V v;  ε : ℝ;  hε : |ε| = 1;  a : X  ⊢ |f (ε • g.loc v a)| ≤ 2 ^ 1 * c
    have h0 : |f 1| ≤ c := hf []
    have h1 (b : Bool) : |f (g.θ v b)| ≤ c := by simpa [mono] using hf [(v, b)]
    have h2 : |f (g.θ v true * g.θ v false)| ≤ c := by simpa [mono] using hf [(v, true), (v, false)]
    rcases X_cases a with rfl | rfl | rfl | rfl <;> simp [loc, hε] <;>
      linarith [h1 true, h1 false, abs_nonneg (f 1), abs_sub (f 1) (f (g.θ v true * g.θ v false))]
  | @mul k k' x y _ _ h h' =>
    --> k' : ℕ;  y : Λ;  a✝ : g.Word V k' y
    --> h : ∀ (f : Λ →ₗ[ℝ] ℝ) {c : ℝ}, (∀ (l : List (S × Bool)), |f (g.mono l)| ≤ c) → |f x| ≤ 2 ^ k * c
    --> h' : ∀ (f : Λ →ₗ[ℝ] ℝ) {c : ℝ}, (∀ (l : List (S × Bool)), |f (g.mono l)| ≤ c) → |f y| ≤ 2 ^ k' * c
    --> ⊢ |f (x * y)| ≤ 2 ^ (k + k') * c
    rw [pow_add, mul_assoc]
    --> ⊢ |f (x * y)| ≤ 2 ^ k * (2 ^ k' * c)
    exact h (f ∘ₗ .mulRight ℝ y) fun l => h' (f ∘ₗ .mulLeft ℝ (g.mono l)) fun l' => by
      --> l l' : List (S × Bool)  ⊢ |(f ∘ₗ LinearMap.mulLeft ℝ (g.mono l)) (g.mono l')| ≤ c
      simpa [mono] using hf (l ++ l')
end

def bond : Sym2 S → Subring.center Λ :=
  Sym2.lift ⟨fun v w => ⟨g.δ v w, g.δ_central v w⟩, fun v w => Subtype.ext (g.δ_symm v w)⟩

theorem bond_mk (v w : S) : (g.bond s(v, w) : Λ) = g.δ v w := rfl

def weight (s : Finset (Sym2 S)) : Λ := (∏ e ∈ s, (1 + g.bond e) : Subring.center Λ)

theorem weight_comm (s : Finset (Sym2 S)) (x : Λ) : x * g.weight s = g.weight s * x :=
  Subring.mem_center_iff.1 (Subtype.prop _) x

variable [DecidableEq S]

theorem weight_union {s t : Finset (Sym2 S)} (h : Disjoint s t) :
    g.weight (s ∪ t) = g.weight s * g.weight t := congrArg Subtype.val (prod_union h)

theorem weight_insert {s : Finset (Sym2 S)} {a b : S} (h : s(a, b) ∉ s) :
    g.weight (insert s(a, b) s) = (1 + g.δ a b) * g.weight s := congrArg Subtype.val (prod_insert h)

theorem mirror_weight (s : Finset (Sym2 S)) : (g.mirror.weight s).unop = g.weight s := by
  induction s using Finset.induction with
  --> ⊢ MulOpposite.unop (g.mirror.weight ∅) = g.weight ∅
  | empty => rfl
  | insert e s he ih =>
    --> e : Sym2 S;  he : e ∉ s;  ih : MulOpposite.unop (g.mirror.weight s) = g.weight s
    --> ⊢ MulOpposite.unop (g.mirror.weight (insert e s)) = g.weight (insert e s)
    induction e
    --> x✝ y✝ : S;  he : s(x✝, y✝) ∉ s
    --> ⊢ MulOpposite.unop (g.mirror.weight (insert s(x✝, y✝) s)) = g.weight (insert s(x✝, y✝) s)
    simp [weight_insert _ he, ih, mirror_δ, weight_comm]

theorem mono_split (v : S) (l : List (S × Bool)) : ∃ i j k : ℕ,
    g.mono l = (-1 : ℝ) ^ k • (g.θ v true ^ i * g.θ v false ^ j * g.mono (l.filter (v ≠ ·.1))) := by
  have hp (w : S) (b c : Bool) (i : ℕ) (x : Λ) :
      g.θ w b * (g.θ v c ^ i * x) = (-1 : ℝ) ^ i • (g.θ v c ^ i * (g.θ w b * x)) := by
    induction i generalizing x with
    --> ⊢ g.θ w b * (g.θ v c ^ 0 * x) = (-1) ^ 0 • (g.θ v c ^ 0 * (g.θ w b * x))
    | zero => simp
    --> ih : ∀ (x : Λ), g.θ w b * (g.θ v c ^ i * x) = (-1) ^ i • (g.θ v c ^ i * (g.θ w b * x))
    --> ⊢ g.θ w b * (g.θ v c ^ (i + 1) * x) = (-1) ^ (i + 1) • (g.θ v c ^ (i + 1) * (g.θ w b * x))
    | succ i ih => simp [pow_succ, mul_assoc, ih, g.anti' w v b c]
  induction l with
  --> ⊢ ∃ i j k, g.mono [] = (-1) ^ k • (g.θ v true ^ i * g.θ v false ^ j * g.mono (List.filter (fun x => decide (v ≠ x.1)) []))
  | nil => exact ⟨0, 0, 0, by simp⟩
  | cons p l ih =>
    --> p : S × Bool
    --> ih : ∃ i j k, g.mono l = (-1) ^ k • (g.θ v true ^ i * g.θ v false ^ j * g.mono (List.filter (fun x => decide (v ≠ x.1)) l))
    --> ⊢ ∃ i j k, g.mono (p :: l) = (-1) ^ k • (g.θ v true ^ i * g.θ v false ^ j * g.mono (List.filter (fun x => decide (v ≠ x.1)) (p :: l)))
    obtain ⟨i, j, k, h⟩ := ih
    --> i j k : ℕ
    --> h : g.mono l = (-1) ^ k • (g.θ v true ^ i * g.θ v false ^ j * g.mono (List.filter (fun x => decide (v ≠ x.1)) l))
    rw [mono_cons, h]
    --> ⊢ ∃ i_1 j_1 k_1, g.θ p.1 p.2 * (-1) ^ k • (g.θ v true ^ i * g.θ v false ^ j * g.mono (List.filter (fun x => decide (v ≠ x.1)) l)) = (-1) ^ k_1 • (g.θ v true ^ i_1 * g.θ v false ^ j_1 * …)
    by_cases hv : v = p.1
    --> hv : v = p.1
    · rcases p with ⟨w, _ | _⟩ <;> obtain rfl : v = w := hv
      --> ⊢ ∃ i_1 j_1 k_1, g.θ (v, false).1 (v, false).2 * … = (-1) ^ k_1 • (… * g.mono (List.filter (fun x => decide (v ≠ x.1)) ((v, false) :: l)))
      · exact ⟨i, j + 1, k + i, by simp [mul_assoc, hp v false true, pow_succ', pow_add _ k, smul_smul]⟩
      --> ⊢ ∃ i_1 j_1 k_1, g.θ (v, true).1 (v, true).2 * … = (-1) ^ k_1 • (… * g.mono (List.filter (fun x => decide (v ≠ x.1)) ((v, true) :: l)))
      · exact ⟨i + 1, j, k, by simp [mul_assoc, pow_succ']⟩
    --> hv : ¬v = p.1
    · exact ⟨i, j, k + i + j, by simp [hv, mono_cons, mul_assoc, hp, pow_add, smul_smul]⟩

theorem E_mono (l : List (S × Bool)) : |g.E (g.mono l)| ≤ 1 := by
  induction' hn : l.length using Nat.strong_induction_on with n ih generalizing l
  --> n : ℕ;  ih : ∀ m < n, ∀ (l : List (S × Bool)), l.length = m → |g.E (g.mono l)| ≤ 1;  hn : l.length = n
  rcases l with _ | ⟨⟨v, b⟩, l⟩
  --> hn : [].length = n  ⊢ |g.E (g.mono [])| ≤ 1
  · simp [mono, g.E_one]
  --> v : S;  b : Bool;  hn : ((v, b) :: l).length = n  ⊢ |g.E (g.mono ((v, b) :: l))| ≤ 1
  obtain ⟨i, j, k, h⟩ := g.mono_split v ((v, b) :: l)
  --> i j k : ℕ
  --> h : g.mono ((v, b) :: l) = (-1) ^ k • (g.θ v true ^ i * g.θ v false ^ j * g.mono (List.filter (fun x => decide (v ≠ x.1)) ((v, b) :: l)))
  have h1 := ih _ (hn ▸ List.length_filter_lt_length_iff_exists.2 ⟨(v, b), by simp⟩)
    (((v, b) :: l).filter (v ≠ ·.1)) rfl
  --> h1 : |g.E (g.mono (List.filter (fun x => decide (v ≠ x.1)) ((v, b) :: l)))| ≤ 1
  have h2 : g.I v (g.θ v true ^ i * g.θ v false ^ j) = 0 ∨ g.I v (g.θ v true ^ i * g.θ v false ^ j) = 1 := by
    rcases i with _ | _ | i <;> rcases j with _ | _ | j <;>
      simp [pow_succ, mul_assoc, g.θ_sq, g.I_one, g.I_θ, g.I_θθ]
  rw [h, map_smul, ← g.E_I v, g.pullR (g.mono_off (by simp +contextual [-Prod.forall]))]
  --> ⊢ |(-1) ^ k • g.E ((g.I v) (g.θ v true ^ i * g.θ v false ^ j) * g.mono (List.filter (fun x => decide (v ≠ x.1)) ((v, b) :: l)))| ≤ 1
  rcases h2 with h2 | h2
  --> h2 : (g.I v) (g.θ v true ^ i * g.θ v false ^ j) = 0
  · simp [h2]
  --> h2 : (g.I v) (g.θ v true ^ i * g.θ v false ^ j) = 1
  · simpa [h2] using h1

theorem prod_bond_cyclic {F : Finset (Sym2 S)} (h : ¬Acyc F) : ∏ e ∈ F, g.bond e = 0 := by
  simp only [Acyc, not_forall, not_not] at h
  --> h : ∃ x x_1, ∃ (_ : s(x, x_1) ∈ F), Relation.ReflTransGen (fun x_2 y => s(x_2, y) ∈ F ∧ s(x_2, y) ≠ s(x, x_1)) x x_1
  obtain ⟨a, b, hab, h⟩ := h
  --> a b : S;  hab : s(a, b) ∈ F
  --> h : Relation.ReflTransGen (fun x y => s(x, y) ∈ F ∧ s(x, y) ≠ s(a, b)) a b
  rw [← prod_erase_mul _ _ hab]
  --> ⊢ (∏ x ∈ F.erase s(a, b), g.bond x) * g.bond s(a, b) = 0
  generalize he : s(a, b) = e at h ⊢
  --> e : Sym2 S;  he : s(a, b) = e;  h : Relation.ReflTransGen (fun x y => s(x, y) ∈ F ∧ s(x, y) ≠ e) a b
  --> ⊢ (∏ x ∈ F.erase e, g.bond x) * g.bond e = 0
  nth_rw 2 [← he]
  --> ⊢ (∏ x ∈ F.erase e, g.bond x) * g.bond s(a, b) = 0
  clear he hab
  induction h with
  --> ⊢ (∏ x ∈ F.erase e, g.bond x) * g.bond s(a, a) = 0
  | refl => rw [show g.bond s(a, a) = 0 from Subtype.ext (g.δ_self a), mul_zero]
  | @tail b c _ hbc ih =>
    --> c : S;  hbc : s(b, c) ∈ F ∧ s(b, c) ≠ e;  ih : (∏ x ∈ F.erase e, g.bond x) * g.bond s(a, b) = 0
    --> ⊢ (∏ x ∈ F.erase e, g.bond x) * g.bond s(a, c) = 0
    have : g.bond s(b, c) * g.bond s(b, a) = g.bond s(b, c) * g.bond s(c, a) := Subtype.ext (g.δ_δ b c a)
    rw [← prod_erase_mul _ _ (mem_erase.2 hbc.symm), mul_assoc, Sym2.eq_swap (a := a)] at ih ⊢
    --> ih : (∏ x ∈ (F.erase e).erase s(b, c), g.bond x) * (g.bond s(b, c) * g.bond s(b, a)) = 0
    --> ⊢ (∏ x ∈ (F.erase e).erase s(b, c), g.bond x) * (g.bond s(b, c) * g.bond s(c, a)) = 0
    rwa [← this]

theorem prod_bond_acyc {F : Finset (Sym2 S)} (h : Acyc F) (l : List (S × Bool)) :
    ∃ r, g.E ((∏ e ∈ F, g.bond e : Subring.center Λ) * g.mono l) = g.E (g.mono (l.map r)) := by
  induction' F using Finset.strongInduction with F ih generalizing l
  --> ih : ∀ t ⊂ F, Acyc t → ∀ (l : List (S × Bool)), ∃ r, g.E (↑(∏ e ∈ t, g.bond e) * g.mono l) = g.E (g.mono (List.map r l))
  rcases F.eq_empty_or_nonempty with rfl | hF
  --> ih : ∀ t ⊂ ∅, Acyc t → ∀ (l : List (S × Bool)), ∃ r, g.E (↑(∏ e ∈ t, g.bond e) * g.mono l) = g.E (g.mono (List.map r l))
  --> h : Acyc ∅  ⊢ ∃ r, g.E (↑(∏ e ∈ ∅, g.bond e) * g.mono l) = g.E (g.mono (List.map r l))
  · exact ⟨id, by simp⟩
  --> hF : F.Nonempty
  obtain ⟨a, b, hab, hl⟩ := h.leaf hF
  --> a b : S;  hab : s(a, b) ∈ F;  hl : ∀ (c : S), s(a, c) ∈ F → c = b
  let r (p : S × Bool) := (if a = p.1 then b else p.1, p.2)
  have h1 : g.δ a b * g.mono l = g.δ a b * g.mono (l.map r) := by
    induction' l with p l ih
    --> ⊢ g.δ a b * g.mono [] = g.δ a b * g.mono (List.map r [])
    · rfl
    --> p : S × Bool;  ih : g.δ a b * g.mono l = g.δ a b * g.mono (List.map r l)
    --> ⊢ g.δ a b * g.mono (p :: l) = g.δ a b * g.mono (List.map r (p :: l))
    refine (g.con a b).mul ?_ ih
    --> ⊢ (g.con a b) ((fun p => g.θ p.1 p.2) p) ((fun p => g.θ p.1 p.2) (r p))
    dsimp only [r]
    --> ⊢ (g.con a b) (g.θ p.1 p.2) (g.θ (if a = p.1 then b else p.1) p.2)
    split_ifs with hp
    --> hp : a = p.1  ⊢ (g.con a b) (g.θ p.1 p.2) (g.θ b p.2)
    exacts [hp ▸ g.δ_θ a b _, rfl]
  have h2 : g.mono (l.map r) ∈ g.off a :=
    g.mono_off <| List.forall_mem_map.2 fun p _ => by have := h.ne hab; dsimp only [r]; /-> p : S × Bool;  x✝ : p ∈ l;  this : a ≠ b  ⊢ a ≠ if a = p.1 then b else p.1 -/ split_ifs <;> assumption
  have h3 : ((∏ e ∈ F.erase s(a, b), g.bond e : Subring.center Λ) : Λ) ∈ g.off a := by
    have {x y : S} (h : s(x, y) ∈ F.erase s(a, b)) : a ≠ x := by
      rintro rfl
      --> h : s(a, y) ∈ F.erase s(a, b)  ⊢ False
      simp [hl y (mem_of_mem_erase h)] at h
    exact prod_induction _ (fun x : Subring.center Λ => (x : Λ) ∈ g.off a) (fun _ _ => mul_mem) (one_mem _)
      (Sym2.ind fun x y h => g.δ_off (this h) (this (Sym2.eq_swap (a := x) ▸ h)))
  obtain ⟨r', h4⟩ := ih _ (erase_ssubset hab) (h.mono (erase_subset _ _)) (l.map r)
  --> r' : S × Bool → S × Bool
  --> h4 : g.E (↑(∏ e ∈ F.erase s(a, b), g.bond e) * g.mono (List.map r l)) = g.E (g.mono (List.map r' (List.map r l)))
  refine ⟨r' ∘ r, ?_⟩
  --> ⊢ g.E (↑(∏ e ∈ F, g.bond e) * g.mono l) = g.E (g.mono (List.map (r' ∘ r) l))
  rw [← prod_erase_mul _ _ hab, Subring.coe_mul, bond_mk, mul_assoc, h1, ← g.E_I a, g.pullL h3, g.pullR h2,
    g.I_δ (h.ne hab), one_mul, h4, List.map_map]

theorem E_weight_mul (s : Finset (Sym2 S)) (x : Λ) :
    g.E (g.weight s * x) = ∑ F ∈ forests s, g.E ((∏ e ∈ F, g.bond e : Subring.center Λ) * x) := by
  classical
  rw [weight, prod_one_add, ← sum_filter_of_ne (p := Acyc) fun F _ => not_imp_comm.1 g.prod_bond_cyclic,
    AddSubmonoidClass.coe_finsetSum, sum_mul, map_sum]
  --> ⊢ ∑ x_1 ∈ s.powerset with Acyc x_1, g.E (↑(∏ e ∈ x_1, g.bond e) * x) = …
  rfl

theorem E_weight (s : Finset (Sym2 S)) : g.E (g.weight s) = #(forests s) := by
  rw [← mul_one (g.weight s), E_weight_mul, cast_card]
  --> ⊢ ∑ F ∈ forests s, g.E (↑(∏ e ∈ F, g.bond e) * 1) = ∑ x ∈ forests s, 1
  exact sum_congr rfl fun F hF => (g.prod_bond_acyc (mem_forests.1 hF).2 []).elim fun _ h => h.trans g.E_one

theorem E_weight_word (s : Finset (Sym2 S)) {V : S → Prop} {k : ℕ} {x : Λ} (h : g.Word V k x) :
    |g.E (g.weight s * x)| ≤ 2 ^ k * #(forests s) := by
  refine h.bound (g.E ∘ₗ .mulLeft ℝ (g.weight s)) fun l => ?_
  --> l : List (S × Bool)  ⊢ |(g.E ∘ₗ LinearMap.mulLeft ℝ (g.weight s)) (g.mono l)| ≤ ↑(#(forests s))
  rw [LinearMap.comp_apply, LinearMap.mulLeft_apply, E_weight_mul, cast_card]
  --> ⊢ |∑ F ∈ forests s, g.E (↑(∏ e ∈ F, g.bond e) * g.mono l)| ≤ ∑ x ∈ forests s, 1
  refine (abs_sum_le_sum_abs _ _).trans (sum_le_sum fun F hF => ?_)
  --> F : Finset (Sym2 S);  hF : F ∈ forests s  ⊢ |g.E (↑(∏ e ∈ F, g.bond e) * g.mono l)| ≤ 1
  obtain ⟨r, h⟩ := g.prod_bond_acyc (mem_forests.1 hF).2 l
  --> r : S × Bool → S × Bool;  h : g.E (↑(∏ e ∈ F, g.bond e) * g.mono l) = g.E (g.mono (List.map r l))
  exact h ▸ g.E_mono _

end
end Kag.Mach.Grass
end

section -- Mach.Count
/-! `value` is the growth rate of the forests of a parallelogram of triangles. -/
namespace Kag.Mach
noncomputable section
open Finset Filter Problem

def tri3 (a b c : Site) : Finset (Sym2 Site) := {s(b, c), s(a, b), s(a, c)}

/-- the triangle on the horizontal bond from `(t.1, 2 * t.2 + 1)` to the right -/
def tri (t : ℤ × ℤ) : Finset (Sym2 Site) :=
  tri3 (t.1 + 1 - t.1 % 2, 2 * t.2 + 2 - 2 * (t.1 % 2)) (t.1, 2 * t.2 + 1) (t.1 + 1, 2 * t.2 + 1)

theorem tri_disjoint {U V : Finset (ℤ × ℤ)} (h : Disjoint U V) : Disjoint (U.biUnion tri) (V.biUnion tri) := by
  simp only [disjoint_left, mem_biUnion, tri, tri3, mem_insert, mem_singleton]
  rintro e ⟨t, ht, he⟩ ⟨t', ht', he'⟩
  --> e : Sym2 Site;  t : ℤ × ℤ;  ht : t ∈ U
  --> he : e = s((t.1, 2 * t.2 + 1), (t.1 + 1, 2 * t.2 + 1)) ∨ e = s((t.1 + 1 - t.1 % 2, 2 * t.2 + 2 - 2 * (t.1 % 2)), (t.1, 2 * t.2 + 1)) ∨ e = s((t.1 + 1 - t.1 % 2, 2 * t.2 + 2 - 2 * (t.1 % 2)), (t.1 + 1, 2 * t.2 + 1))
  --> t' : ℤ × ℤ;  ht' : t' ∈ V
  --> he' : e = s((t'.1, 2 * t'.2 + 1), (t'.1 + 1, 2 * t'.2 + 1)) ∨ e = s((t'.1 + 1 - t'.1 % 2, 2 * t'.2 + 2 - 2 * (t'.1 % 2)), (t'.1, 2 * t'.2 + 1)) ∨ e = s((t'.1 + 1 - t'.1 % 2, 2 * t'.2 + 2 - 2 * (t'.1 % 2)), (t'.1 + 1, 2 * t'.2 + 1))
  --> ⊢ False
  refine disjoint_iff_ne.1 h t ht t' ht' (Prod.ext_iff.2 ?_)
  --> ⊢ t.1 = t'.1 ∧ t.2 = t'.2
  rcases he with rfl | rfl | rfl <;> simp only [Sym2.eq_iff, Prod.mk.injEq] at he' <;>
    rcases he' with (h | h) | (h | h) | h | h <;> omega

/-- `n` rows of `2 * L` triangles, from row `r` on, with slope `σ` -/
def par (σ r : ℤ) (n L : ℕ) : Finset (ℤ × ℤ) :=
  (Ico r (r + n)).biUnion fun y => Ico (σ * y) (σ * y + 2 * L) ×ˢ {y}

theorem mem_par {σ r : ℤ} {n L : ℕ} {t : ℤ × ℤ} :
    t ∈ par σ r n L ↔ (r ≤ t.2 ∧ t.2 < r + n) ∧ σ * t.2 ≤ t.1 ∧ t.1 < σ * t.2 + 2 * L := by
  simp only [par, mem_biUnion, mem_product, mem_singleton, mem_Ico, exists_eq_right_right']

def lf (U : Finset (ℤ × ℤ)) : ℝ := Real.log #(forests (U.biUnion tri))

theorem log_forests_mono {s t : Finset (Sym2 Site)} (h : s ⊆ t) :
    Real.log #(forests s) ≤ Real.log #(forests t) :=
  Real.log_le_log (mod_cast forests_pos s) (mod_cast card_le_card (forests_mono h))

theorem lf_biUnion {ι : Type} [DecidableEq ι] (s : Finset ι) (U : ι → Finset (ℤ × ℤ)) :
    lf (s.biUnion U) ≤ ∑ i ∈ s, lf (U i) := by
  induction s using Finset.induction with
  --> ⊢ lf (∅.biUnion U) ≤ ∑ i ∈ ∅, lf (U i)
  | empty => simp [lf, forests_empty]
  | insert i s hi ih =>
    --> i : ι;  hi : i ∉ s;  ih : lf (s.biUnion U) ≤ ∑ i ∈ s, lf (U i)
    --> ⊢ lf ((insert i s).biUnion U) ≤ ∑ i ∈ insert i s, lf (U i)
    have (s : Finset (Sym2 Site)) : (0 : ℝ) < #(forests s) := mod_cast forests_pos s
    grw [sum_insert hi, ← ih, biUnion_insert, lf, union_biUnion, lf, lf, ← Real.log_mul (this _).ne' (this _).ne']
    --> ⊢ Real.log ↑(#(forests ((U i).biUnion tri ∪ (s.biUnion U).biUnion tri))) ≤ Real.log (↑(#(forests ((U i).biUnion tri))) * ↑(#(forests ((s.biUnion U).biUnion tri))))
    exact Real.log_le_log (this _) (mod_cast forests_union _ _)

theorem lf_shift (U : Finset (ℤ × ℤ)) (i j : ℤ) : lf (U.image (· + (2 * i, j))) = lf U := by
  rw [lf, lf, ← forests_image (add_left_injective ((2 * i, 2 * j) : Site)) (U.biUnion tri), image_biUnion,
    biUnion_image]
  --> ⊢ Real.log ↑(#(forests (U.biUnion fun a => tri (a + (2 * i, j))))) = Real.log ↑(#(forests (U.biUnion fun a => image (Sym2.map fun x => x + (2 * i, 2 * j)) (tri a))))
  congr 5 with t : 1
  --> t : ℤ × ℤ  ⊢ tri (t + (2 * i, j)) = image (Sym2.map fun x => x + (2 * i, 2 * j)) (tri t)
  simp only [tri, tri3, image_insert, image_singleton, Sym2.map_mk, Prod.mk_add_mk, Prod.fst_add, Prod.snd_add,
    Int.add_mul_emod_self_left]
  ring_nf

theorem exists_div {k x : ℤ} {m : ℕ} (hk : 0 < k) (h0 : 0 ≤ x) (h : x < k * m) :
    ∃ j < m, ∃ y, (0 ≤ y ∧ y < k) ∧ x = k * j + y := by
  obtain ⟨j, hj⟩ := Int.eq_ofNat_of_zero_le (Int.ediv_nonneg h0 hk.le)
  --> j : ℕ;  hj : x / k = ↑j
  have := Int.ediv_lt_of_lt_mul hk (mul_comm k _ ▸ h)
  --> this : x / k < ↑m
  exact ⟨j, by omega, x % k, ⟨Int.emod_nonneg _ hk.ne', Int.emod_lt_of_pos _ hk⟩, by rw [← hj, Int.mul_ediv_add_emod]⟩

theorem lf_cover {σ σ' : ℤ} (hσ : |σ - σ'| ≤ 1) {k : ℕ} (hk : 0 < k) {a : ℝ}
    (h : lf (par σ' 0 k k) ≤ a * k ^ 2) (n L : ℕ) : lf (par σ 0 n L) ≤ a * ((L + 3 * k) * (n + k)) := by
  have h1 : par σ 0 n L ⊆ (range (L / k + 3) ×ˢ range (n / k + 1)).biUnion fun p =>
      (par σ' 0 k k).image (· + (2 * (σ * (k * p.2) / 2 - k + k * p.1), (k * p.2 : ℤ))) := by
    rintro ⟨x, y⟩ ht
    --> x y : ℤ;  ht : (x, y) ∈ par σ 0 n L
    --> ⊢ (x, y) ∈ (range (L / k + 3) ×ˢ range (n / k + 1)).biUnion fun p => image (fun x => x + (2 * (σ * (↑k * ↑p.2) / 2 - ↑k + ↑k * ↑p.1), ↑k * ↑p.2)) (par σ' 0 k k)
    simp only [mem_par] at ht
    --> ht : (0 ≤ y ∧ y < 0 + ↑n) ∧ σ * y ≤ x ∧ x < σ * y + 2 * ↑L
    have hd (m : ℕ) : (m : ℤ) < k * ((m / k + 1 : ℕ) : ℤ) := mod_cast Nat.lt_mul_div_succ m hk
    obtain ⟨j, hj, y, hy, rfl⟩ := exists_div (by omega) ht.1.1 (lt_trans (by omega) (hd n))
    --> j : ℕ;  hj : j < n / k + 1;  hy : 0 ≤ y ∧ y < ↑k
    --> ht : (0 ≤ ↑k * ↑j + y ∧ ↑k * ↑j + y < 0 + ↑n) ∧ σ * (↑k * ↑j + y) ≤ x ∧ x < σ * (↑k * ↑j + y) + 2 * ↑L
    --> ⊢ (x, ↑k * ↑j + y) ∈ …
    have h2 : |σ * y - σ' * y| ≤ y := by grw [← sub_mul, abs_mul, hσ, one_mul, abs_of_nonneg hy.1]
    rw [abs_le] at h2
    --> h2 : -y ≤ σ * y - σ' * y ∧ σ * y - σ' * y ≤ y
    rw [mul_add] at ht
    --> ht : (0 ≤ ↑k * ↑j + y ∧ ↑k * ↑j + y < 0 + ↑n) ∧ σ * (↑k * ↑j) + σ * y ≤ x ∧ x < σ * (↑k * ↑j) + σ * y + 2 * ↑L
    obtain ⟨i, hi, x', hx, e⟩ := exists_div (k := 2 * k) (m := L / k + 3)
      (x := x - σ' * y - 2 * (σ * (k * j) / 2) + 2 * k) (by omega) (by omega)
      (lt_of_le_of_lt (b := (2 * L + 4 * k : ℤ)) (by omega) (by have := hd L; push_cast at this ⊢; /-> this : ↑L < ↑k * (↑L / ↑k + 1)  ⊢ 2 * ↑L + 4 * ↑k < 2 * ↑k * (↑L / ↑k + 3) -/ linarith))
    --> i : ℕ;  hi : i < L / k + 3;  x' : ℤ;  hx : 0 ≤ x' ∧ x' < 2 * ↑k
    --> e : x - σ' * y - 2 * (σ * (↑k * ↑j) / 2) + 2 * ↑k = 2 * ↑k * ↑i + x'
    rw [mul_assoc] at e
    --> e : x - σ' * y - 2 * (σ * (↑k * ↑j) / 2) + 2 * ↑k = 2 * (↑k * ↑i) + x'
    refine mem_biUnion.2 ⟨(i, j), mem_product.2 ⟨mem_range.2 hi, mem_range.2 hj⟩,
      mem_image.2 ⟨(σ' * y + x', y), ?_⟩⟩
    --> ⊢ (σ' * y + x', y) ∈ par σ' 0 k k ∧ (σ' * y + x', y) + (2 * (σ * (↑k * ↑(i, j).2) / 2 - ↑k + ↑k * ↑(i, j).1), ↑k * ↑(i, j).2) = (x, ↑k * ↑j + y)
    simp only [mem_par, Prod.mk_add_mk, Prod.mk.injEq]
    --> ⊢ ((0 ≤ y ∧ y < 0 + ↑k) ∧ σ' * y ≤ σ' * y + x' ∧ σ' * y + x' < σ' * y + 2 * ↑k) ∧ σ' * y + x' + 2 * (σ * (↑k * ↑j) / 2 - ↑k + ↑k * ↑i) = x ∧ y + ↑k * ↑j = ↑k * ↑j + y
    omega
  have ha : 0 ≤ a := nonneg_of_mul_nonneg_left ((Real.log_natCast_nonneg _).trans h) (by positivity)
  refine (log_forests_mono (biUnion_subset_biUnion_of_subset_left tri h1)).trans ((lf_biUnion _ _).trans ?_)
  --> ⊢ ∑ i ∈ range (L / k + 3) ×ˢ range (n / k + 1), lf (image (fun x => x + (2 * (σ * (↑k * ↑i.2) / 2 - ↑k + ↑k * ↑i.1), ↑k * ↑i.2)) (par σ' 0 k k)) ≤ a * ((↑L + 3 * ↑k) * (↑n + ↑k))
  simp only [lf_shift, sum_const, card_product, card_range, nsmul_eq_mul]
  --> ⊢ ↑((L / k + 3) * (n / k + 1)) * lf (par σ' 0 k k) ≤ a * ((↑L + 3 * ↑k) * (↑n + ↑k))
  push_cast
  --> ⊢ (↑(L / k) + 3) * (↑(n / k) + 1) * lf (par σ' 0 k k) ≤ a * ((↑L + 3 * ↑k) * (↑n + ↑k))
  grw [h, Nat.cast_div_le, Nat.cast_div_le]
  --> ⊢ (↑L / ↑k + 3) * (↑n / ↑k + 1) * (a * ↑k ^ 2) ≤ a * ((↑L + 3 * ↑k) * (↑n + ↑k))
  exact le_of_eq (by field_simp)

theorem count_eq (L : ℕ) : ∃ s : Finset (Sym2 Site), count L = #(forests s) ∧
    ∀ a b, s(a, b) ∈ s ↔ a ∈ patch L ∧ b ∈ patch L ∧ (b - a ∈ steps ∨ a - b ∈ steps) := by
  obtain ⟨s, hs⟩ := (grid L).edgeSet.toFinite.exists_finset_coe
  --> s : Finset (Sym2 ↥(patch L));  hs : ↑s = (grid L).edgeSet
  refine ⟨_, (card_acyclic hs.symm).trans (forests_image Subtype.val_injective s).symm, fun a b => ?_⟩
  --> a b : Site
  --> ⊢ s(a, b) ∈ image (Sym2.map Subtype.val) s ↔ a ∈ patch L ∧ b ∈ patch L ∧ (b - a ∈ steps ∨ a - b ∈ steps)
  rw [← mem_coe, coe_image, hs]
  --> ⊢ s(a, b) ∈ Sym2.map Subtype.val '' (grid L).edgeSet ↔ …
  refine (Set.ext_iff.1 ((grid L).edgeSet_map (.subtype _)) s(a, b)).symm.trans ?_
  --> ⊢ s(a, b) ∈ (SimpleGraph.map (⇑(Function.Embedding.subtype fun x => x ∈ patch L)) (grid L)).edgeSet ↔ …
  rw [SimpleGraph.mem_edgeSet, SimpleGraph.map_adj]
  --> ⊢ (∃ u' v', (grid L).Adj u' v' ∧ … u' = a ∧ (Function.Embedding.subtype fun x => x ∈ patch L) v' = b) ↔ …
  refine ⟨?_, fun h => ⟨⟨a, h.1⟩, ⟨b, h.2.1⟩, ⟨fun e => ?_, h.2.2⟩, rfl, rfl⟩⟩
  --> ⊢ (∃ u' v', (grid L).Adj u' v' ∧ (Function.Embedding.subtype fun x => x ∈ patch L) u' = a ∧ (Function.Embedding.subtype fun x => x ∈ patch L) v' = b) → a ∈ patch L ∧ b ∈ patch L ∧ (b - a ∈ steps ∨ a - b ∈ steps)
  · rintro ⟨a, b, h, rfl, rfl⟩
    --> a b : ↥(patch L);  h : (grid L).Adj a b
    --> ⊢ … a ∈ patch L ∧ … b ∈ patch L ∧ ((Function.Embedding.subtype fun x => x ∈ patch L) b - (Function.Embedding.subtype fun x => x ∈ patch L) a ∈ steps ∨ (Function.Embedding.subtype fun x => x ∈ patch L) a - (Function.Embedding.subtype fun x => x ∈ patch L) b ∈ steps)
    exact ⟨a.2, b.2, h.2⟩
  --> h : a ∈ patch L ∧ b ∈ patch L ∧ (b - a ∈ steps ∨ a - b ∈ steps);  e : ⟨a, ⋯⟩ = ⟨b, ⋯⟩  ⊢ False
  · obtain rfl : a = b := congrArg Subtype.val e
    simp [steps, Prod.ext_iff] at h

theorem count_between (L : ℕ) :
    Real.log (count L) ≤ lf (par 0 0 L L) ∧ ∀ k < L, lf (par 0 0 k k) ≤ Real.log (count L) := by
  obtain ⟨s, h, hs⟩ := count_eq L
  --> s : Finset (Sym2 Site);  h : count L = #(forests s)
  --> hs : ∀ (a b : Site), s(a, b) ∈ s ↔ a ∈ patch L ∧ b ∈ patch L ∧ (b - a ∈ steps ∨ a - b ∈ steps)
  have hp (a : Site) : a ∈ patch L ↔
      ((0 ≤ a.1 ∧ a.1 < 2 * L) ∧ 0 ≤ a.2 ∧ a.2 < 2 * L) ∧ 0 < a.1 % 2 + a.2 % 2 := by
    simp only [patch, mem_filter, mem_product, mem_Ico, Int.odd_iff]
    --> ⊢ … ∧ (a.1 % 2 = 1 ∨ a.2 % 2 = 1) ↔ ((0 ≤ a.1 ∧ a.1 < 2 * ↑L) ∧ 0 ≤ a.2 ∧ a.2 < 2 * ↑L) ∧ 0 < a.1 % 2 + a.2 % 2
    omega
  rw [h]
  --> ⊢ Real.log ↑(#(forests s)) ≤ lf (par 0 0 L L) ∧ ∀ k < L, lf (par 0 0 k k) ≤ Real.log ↑(#(forests s))
  refine ⟨log_forests_mono fun e hab => ?_, fun k hk => log_forests_mono (biUnion_subset.2 fun t ht => ?_)⟩
  --> e : Sym2 Site;  hab : e ∈ s  ⊢ e ∈ (par 0 0 L L).biUnion tri
  · induction e with | _ a b
    --> a b : Site;  hab : s(a, b) ∈ s  ⊢ s(a, b) ∈ (par 0 0 L L).biUnion tri
    suffices ∀ a b, a ∈ patch L → b ∈ patch L → b - a ∈ steps → s(a, b) ∈ (par 0 0 L L).biUnion tri by
      --> this : ∀ (a b : Site), a ∈ patch L → b ∈ patch L → b - a ∈ steps → s(a, b) ∈ (par 0 0 L L).biUnion tri
      obtain ⟨ha, hb, h | h⟩ := (hs a b).1 hab
      --> ha : a ∈ patch L;  hb : b ∈ patch L;  h : b - a ∈ steps
      exacts [this a b ha hb h, Sym2.eq_swap (a := b) ▸ this b a hb ha h]
    rintro ⟨x, y⟩ ⟨x', y'⟩ ha hb h
    --> x y x' y' : ℤ;  ha : (x, y) ∈ patch L;  hb : (x', y') ∈ patch L;  h : (x', y') - (x, y) ∈ steps
    --> ⊢ s((x, y), (x', y')) ∈ (par 0 0 L L).biUnion tri
    simp only [hp, steps, mem_insert, mem_singleton, Prod.mk_sub_mk, Prod.mk.injEq] at ha hb h
    --> ha : ((0 ≤ x ∧ x < 2 * ↑L) ∧ 0 ≤ y ∧ y < 2 * ↑L) ∧ 0 < x % 2 + y % 2
    --> hb : ((0 ≤ x' ∧ x' < 2 * ↑L) ∧ 0 ≤ y' ∧ y' < 2 * ↑L) ∧ 0 < x' % 2 + y' % 2
    --> h : x' - x = 1 ∧ y' - y = 0 ∨ x' - x = 0 ∧ y' - y = 1 ∨ x' - x = 1 ∧ y' - y = 1
    refine mem_biUnion.2 ⟨(min x (x' - y % 2), y / 2), by simp only [mem_par]; omega, ?_⟩
    --> ⊢ s((x, y), (x', y')) ∈ tri (min x (x' - y % 2), y / 2)
    simp only [tri, tri3, mem_insert, mem_singleton, Sym2.eq_iff, Prod.mk.injEq]
    rcases h with h | h | h
    --> h : x' - x = 1 ∧ y' - y = 0  ⊢ (long)
    · left; left; /-> ⊢ (x = min x (x' - y % 2) ∧ y = 2 * (y / 2) + 1) ∧ x' = min x (x' - y % 2) + 1 ∧ y' = 2 * (y / 2) + 1 -/ omega
    --> h : x' - x = 0 ∧ y' - y = 1  ⊢ (long)
    all_goals right; rcases Int.emod_two_eq y with h | h
    --> h : y % 2 = 0  ⊢ (long)
    · left; left; /-> ⊢ (x = min x (x' - y % 2) + 1 - min x (x' - y % 2) % 2 ∧ y = 2 * (y / 2) + 2 - 2 * (min x (x' - y % 2) % 2)) ∧ x' = min x (x' - y % 2) ∧ y' = 2 * (y / 2) + 1 -/ omega
    --> h : y % 2 = 1  ⊢ (long)
    · right; right; /-> ⊢ (x = min x (x' - y % 2) + 1 ∧ y = 2 * (y / 2) + 1) ∧ x' = min x (x' - y % 2) + 1 - min x (x' - y % 2) % 2 ∧ y' = 2 * (y / 2) + 2 - 2 * (min x (x' - y % 2) % 2) -/ omega
    --> h✝ : x' - x = 1 ∧ y' - y = 1;  h : y % 2 = 0  ⊢ (long)
    · right; left; /-> ⊢ (x = min x (x' - y % 2) + 1 - min x (x' - y % 2) % 2 ∧ y = 2 * (y / 2) + 2 - 2 * (min x (x' - y % 2) % 2)) ∧ x' = min x (x' - y % 2) + 1 ∧ y' = 2 * (y / 2) + 1 -/ omega
    --> h✝ : x' - x = 1 ∧ y' - y = 1;  h : y % 2 = 1  ⊢ (long)
    · left; right; /-> ⊢ (x = min x (x' - y % 2) ∧ y = 2 * (y / 2) + 1) ∧ x' = min x (x' - y % 2) + 1 - min x (x' - y % 2) % 2 ∧ y' = 2 * (y / 2) + 2 - 2 * (min x (x' - y % 2) % 2) -/ omega
  --> k : ℕ;  hk : k < L;  t : ℤ × ℤ;  ht : t ∈ par 0 0 k k  ⊢ tri t ⊆ s
  · rw [mem_par] at ht
    --> ht : (0 ≤ t.2 ∧ t.2 < 0 + ↑k) ∧ 0 * t.2 ≤ t.1 ∧ t.1 < 0 * t.2 + 2 * ↑k
    rcases Int.emod_two_eq t.1 with h | h <;> simp [tri, tri3, insert_subset_iff, hs, hp, steps, h] <;> omega

theorem eventually_quadratic {a a' : ℝ} (h : a < a') (b c : ℝ) :
    ∀ᶠ k : ℕ in atTop, 0 < k ∧ a * k ^ 2 + b * k + c ≤ a' * k ^ 2 := by
  filter_upwards [eventually_gt_atTop 0,
    (tendsto_natCast_atTop_atTop.const_mul_atTop (sub_pos.2 h)).eventually_ge_atTop (b + |c|)] with k h0 hk
  --> k : ℕ;  h0 : 0 < k;  hk : b + |c| ≤ (a' - a) * ↑k
  have h1 : (1 : ℝ) ≤ k := mod_cast h0
  exact ⟨h0, by nlinarith [le_abs_self c, abs_nonneg c]⟩

theorem eventually_count {k : ℕ} (hk : 0 < k) {a a' : ℝ} (h : lf (par 1 0 k k) ≤ a * k ^ 2) (ha : a < a') :
    ∀ᶠ L : ℕ in atTop, Real.log (count L) / (3 * (L : ℝ) ^ 2) ≤ a' / 3 := by
  filter_upwards [eventually_quadratic ha (4 * a * k) (3 * a * k ^ 2)] with L ⟨h0, hL⟩
  --> L : ℕ;  h0 : 0 < L;  hL : a * ↑L ^ 2 + 4 * a * ↑k * ↑L + 3 * a * ↑k ^ 2 ≤ a' * ↑L ^ 2
  rw [div_le_iff₀ (by positivity)]
  --> ⊢ Real.log ↑(count L) ≤ a' / 3 * (3 * ↑L ^ 2)
  linarith [(count_between L).1, lf_cover (σ := 0) (by decide) hk h L L]

theorem value_le_of_lf {a b c : ℝ} (h : ∀ k, lf (par 1 0 k k) ≤ a * k ^ 2 + b * k + c) : 3 * value ≤ a := by
  refine le_of_forall_gt_imp_ge_of_dense fun a₁ h1 => le_of_forall_gt_imp_ge_of_dense fun a₂ h2 => ?_
  --> a₁ : ℝ;  h1 : a < a₁;  a₂ : ℝ;  h2 : a₁ < a₂  ⊢ 3 * value ≤ a₂
  obtain ⟨k, h0, hk⟩ := (eventually_quadratic h1 b c).exists
  --> k : ℕ;  h0 : 0 < k;  hk : a * ↑k ^ 2 + b * ↑k + c ≤ a₁ * ↑k ^ 2
  have : value ≤ a₂ / 3 := limsup_le_of_le (isCoboundedUnder_le_of_le _ (x := 0) fun L => by positivity)
    (eventually_count h0 ((h k).trans hk) h2)
  linarith

theorem lf_le_of_value {a : ℝ} (h : 3 * value < a) :
    ∃ C, ∀ n L, lf (par 1 0 n L) ≤ (n + L + 1) * C + n * L * a := by
  obtain ⟨b, hb, hba⟩ := exists_between h
  --> b : ℝ;  hb : 3 * value < b;  hba : b < a
  have h1 := eventually_lt_of_limsup_lt (show value < b / 3 by linarith)
    ⟨_, eventually_count (a := lf (par 1 0 1 1)) one_pos (by simp) (lt_add_one _)⟩
  --> h1 : ∀ᶠ (a : ℕ) in atTop, Real.log ↑(count a) / (3 * ↑a ^ 2) < b / 3
  obtain ⟨k, h1, h0, hk⟩ := (((tendsto_add_atTop_nat 1).eventually h1).and (eventually_quadratic hba (2 * b) b)).exists
  --> k : ℕ;  h1 : Real.log ↑(count (k + 1)) / (3 * ↑(k + 1) ^ 2) < b / 3;  h0 : 0 < k
  --> hk : b * ↑k ^ 2 + 2 * b * ↑k + b ≤ a * ↑k ^ 2
  rw [div_lt_iff₀ (by positivity), Nat.cast_succ] at h1
  --> h1 : Real.log ↑(count (k + 1)) < b / 3 * (3 * (↑k + 1) ^ 2)
  have h2 : lf (par 0 0 k k) ≤ a * k ^ 2 := by linarith [(count_between (k + 1)).2 k k.lt_succ_self]
  have ha : 0 ≤ a := nonneg_of_mul_nonneg_left ((Real.log_natCast_nonneg _).trans h2) (by positivity)
  refine ⟨3 * a * (k + k ^ 2), fun n L => (lf_cover (by decide) h0 h2 n L).trans (sub_nonneg.1 ?_)⟩
  --> n L : ℕ
  --> ⊢ 0 ≤ (↑n + ↑L + 1) * (3 * a * (↑k + ↑k ^ 2)) + ↑n * ↑L * a - a * ((↑L + 3 * ↑k) * (↑n + ↑k))
  ring_nf
  --> ⊢ 0 ≤ ↑n * a * ↑k ^ 2 * 3 + ↑L * a * ↑k * 2 + ↑L * a * ↑k ^ 2 * 3 + a * ↑k * 3
  positivity

end
end Kag.Mach
end

section -- Mach.Patch
/-! A product of physical rows is the Grassmann integral over a parallelogram, with insertions on its boundary. -/
namespace Kag.Mach
noncomputable section
open Finset Problem

namespace Grass
variable {S Λ : Type} [Ring Λ] [Algebra ℝ Λ] (g : Grass S Λ) {L : ℕ} {V : S → Prop}

def emb (c : Fin L → S) (s : Fin L → X) : Λ := (List.ofFn fun j => g.loc (c j) (s j)).prod

theorem T_comm (a b c : S) (x : Λ) : x * g.T a b c = g.T a b c * x :=
  have (a b : S) := add_mem (one_mem _) (g.δ_central a b)
  Subring.mem_center_iff.1 (mul_mem (this ..) (mul_mem (this ..) (this ..))) x

/-- the sites of gate `j` are `c j 0` (register), `c j 1` (input), `c j 2` (centre), `c j 3` (output) -/
theorem E_row (c : ℕ → Fin 4 → S) (hc : c.Injective2) (w : ℕ → Λ) (h0 : w 0 = 1)
    (hw : ∀ j, w (j + 1) = w j * g.T (c j 0) (c j 3) (c j 2) * g.T (c j 1) (c j 2) (c (j + 1) 0))
    (x : X) (s : Fin L → X) (A B : Λ) (h : ∀ j < L, ∀ k ≠ 3, A ∈ g.off (c j k) ∧ B ∈ g.off (c j k)) :
    g.E (A * w L * (g.loc (c 0 0) x * g.emb (fun j => c j 1) s) * B) = ∑ p, ∑ z,
      rowP L (z, x) p s * g.E (A * (g.mirror.emb (fun j => c j.rev 3) p).unop * g.loc (c L 0) z * B) := by
  induction L generalizing B with
  --> s : Fin 0 → X;  h : ∀ j < 0, ∀ (k : Fin 4), k ≠ 3 → A ∈ g.off (c j k) ∧ B ∈ g.off (c j k)
  --> ⊢ g.E (A * w 0 * … * B) = ∑ p, ∑ z, rowP 0 (z, x) p s * g.E (… * g.loc (c 0 0) z * B)
  | zero => simp [rowP, mpo_zero, emb, h0, Matrix.one_apply]
  | succ L ih =>
    --> ih : ∀ (s : Fin L → X) (B : Λ), (∀ j < L, ∀ (k : Fin 4), k ≠ 3 → A ∈ g.off (c j k) ∧ B ∈ g.off (c j k)) → g.E (A * w L * (g.loc (c 0 0) x * g.emb (fun j => c (↑j) 1) s) * B) = ∑ p, ∑ z, rowP L (z, x) p s * g.E (A * MulOpposite.unop (g.mirror.emb (fun j => c (↑j.rev) 3) p) * g.loc (c L 0) z * B)
    --> s : Fin (L + 1) → X;  h : ∀ j < L + 1, ∀ (k : Fin 4), k ≠ 3 → A ∈ g.off (c j k) ∧ B ∈ g.off (c j k)
    --> ⊢ g.E (A * w (L + 1) * … * B) = ∑ p, ∑ z, rowP (L + 1) (z, x) p s * g.E (… * g.loc (c (L + 1) 0) z * B)
    have h1 := ih (fun j => s j.castSucc) (g.T (c L 0) (c L 3) (c L 2) *
      (g.T (c L 1) (c L 2) (c (L + 1) 0) * g.loc (c L 1) (s (Fin.last L))) * B) fun j hj k hk =>
      (h j (by omega) k hk).imp_right <| mul_mem <| by
        --> j : ℕ;  hj : j < L;  k : Fin 4;  hk : k ≠ 3
        --> ⊢ g.T (c L 0) (c L 3) (c L 2) * (g.T (c L 1) (c L 2) (c (L + 1) 0) * g.loc (c L 1) (s (Fin.last L))) ∈ g.off (c j k)
        refine mul_mem (g.T_off ?_ ?_ ?_) (mul_mem (g.T_off ?_ ?_ ?_) (g.loc_off ?_ _)) <;>
          exact fun e => absurd (hc e).1 (by omega)
    have hT (a b c : S) (x y : Λ) : g.T a b c * (x * y) = x * (g.T a b c * y) := by
      rw [← mul_assoc, ← g.T_comm, mul_assoc]
    refine Eq.trans ?_ (h1.trans ?_)
    --> ⊢ … = g.E (A * w L * (g.loc (c 0 0) x * g.emb (fun j => c (↑j) 1) fun j => s j.castSucc) * (g.T (c L 0) (c L 3) (c L 2) * (g.T (c L 1) (c L 2) (c (L + 1) 0) * g.loc (c L 1) (s (Fin.last L))) * B))
    · rw [emb, List.ofFn_succ', List.prod_concat]
      --> ⊢ g.E (A * w (L + 1) * (g.loc (c 0 0) x * ((List.ofFn fun i => g.loc (c (↑i.castSucc) 1) (s i.castSucc)).prod * g.loc (c (↑(Fin.last L)) 1) (s (Fin.last L)))) * B) = …
      simp only [hw, emb, mul_assoc, hT _ _ _ (g.loc (c 0 0) x), hT _ _ _ (List.prod _), Fin.val_castSucc, Fin.val_last]
    --> ⊢ ∑ p, ∑ z, (rowP L (z, x) p fun j => s j.castSucc) * g.E (… * g.loc (c L 0) z * (g.T (c L 0) (c L 3) (c L 2) * (g.T (c L 1) (c L 2) (c (L + 1) 0) * g.loc (c L 1) (s (Fin.last L))) * B)) = ∑ p, ∑ z, rowP (L + 1) (z, x) p s * g.E (A * MulOpposite.unop (g.mirror.emb (fun j => c (↑j.rev) 3) p) * g.loc (c (L + 1) 0) z * B)
    rw [sum_tuple]
    --> ⊢ … = ∑ s_1, ∑ a, ∑ z, rowP (L + 1) (z, x) (Fin.cons a s_1) s * g.E (A * MulOpposite.unop (g.mirror.emb (fun j => c (↑j.rev) 3) (Fin.cons a s_1)) * g.loc (c (L + 1) 0) z * B)
    refine sum_congr rfl fun p _ => ?_
    --> p : Fin L → X;  x✝ : p ∈ univ
    --> ⊢ … = ∑ a, ∑ z, rowP (L + 1) (z, x) (Fin.cons a p) s * g.E (A * MulOpposite.unop (g.mirror.emb (fun j => c (↑j.rev) 3) (Fin.cons a p)) * g.loc (c (L + 1) 0) z * B)
    set O := (g.mirror.emb (fun j => c j.rev 3) p).unop
    --> ⊢ ∑ z, … * g.E (A * O * g.loc (c L 0) z * …) = …
    have hO (k : Fin 4) (hk : k ≠ 3) : A * O ∈ g.off (c L k) ∧ B ∈ g.off (c L k) :=
      (h L (by omega) k hk).imp_left fun hA => mul_mem hA <| g.mirror_off <| list_prod_mem <|
        List.forall_mem_ofFn_iff.2 fun j => loc_off _ (fun e => hk (hc e).2) _
    have h2 (a : X) : (g.mirror.emb (fun j => c j.rev 3) (Fin.cons a p)).unop = O * (mir a : ℝ) • g.loc (c L 3) a := by
      simp only [O, emb, List.ofFn_succ, List.prod_cons, MulOpposite.unop_mul, mirror_loc, Fin.cons_zero,
        Fin.cons_succ, Fin.rev_succ, Fin.rev_zero, Fin.val_castSucc, Fin.val_last]
    simp only [h2, rowP, Matrix.of_apply, mpo_succ, Matrix.mul_apply, sum_mul, Fin.cons_zero, Fin.cons_succ,
      Fin.rev_succ, Fin.rev_zero]
    --> ⊢ ∑ z, mpo bR p (fun j => s j.rev.castSucc) z x * … = ∑ x_1, ∑ x_2, ∑ i, bR x_1 (s (Fin.last L)) x_2 i * mpo bR (fun j => p j) (fun j => s j.rev.castSucc) i x * g.E (A * (O * ↑(mir x_1) • g.loc (c L 3) x_1) * g.loc (c (L + 1) 0) x_2 * B)
    rw [sum_comm_cycle]
    --> ⊢ … = ∑ z, ∑ x_1, ∑ y, bR x_1 (s (Fin.last L)) y z * mpo bR (fun j => p j) (fun j => s j.rev.castSucc) z x * g.E (… * g.loc (c (L + 1) 0) y * B)
    refine sum_congr rfl fun z _ => ?_
    --> z : X;  x✝ : z ∈ univ
    --> ⊢ mpo bR p (fun j => s j.rev.castSucc) z x * g.E (A * O * g.loc (c L 0) z * (g.T (c L 0) (c L 3) (c L 2) * (g.T (c L 1) (c L 2) (c (L + 1) 0) * g.loc (c L 1) (s (Fin.last L))) * B)) = ∑ x_1, ∑ y, bR x_1 (s (Fin.last L)) y z * mpo bR (fun j => p j) (fun j => s j.rev.castSucc) z x * g.E (A * (O * ↑(mir x_1) • g.loc (c L 3) x_1) * g.loc (c (L + 1) 0) y * B)
    have h3 := congrArg (fun y => g.E (A * O * y * B)) (g.I_gate (x := c L 0) (y := c L 2) (z := c (L + 1) 0)
      (s := c L 1) (p := c L 3) (by simp [hc.eq_iff]) z (s (Fin.last L)))
    --> h3 : g.E (A * O * (g.I (c L 2)) ((g.I (c L 0)) ((g.I (c L 1)) (g.T (c L 0) (c L 3) (c L 2) * g.loc (c L 0) z * (g.T (c L 1) (c L 2) (c (L + 1) 0) * g.loc (c L 1) (s (Fin.last L)))))) * B) = g.E ((A * O * ∑ c_1, ∑ e, ↑(R49 c_1 e z (s (Fin.last L))) • (↑(mir c_1) • g.loc (c L 3) c_1 * g.loc (c (L + 1) 0) e)) * B)
    simp only [g.E_ctx (hO 0 (by decide)), g.E_ctx (hO 1 (by decide)), g.E_ctx (hO 2 (by decide))] at h3
    --> h3 : g.E (A * O * … * B) = …
    simp only [mul_assoc, hT _ _ _ (g.loc (c L 0) z)] at h3 ⊢
    --> h3 : g.E (A * (O * (g.loc (c L 0) z * (g.T (c L 0) (c L 3) (c L 2) * (g.T (c L 1) (c L 2) (c (L + 1) 0) * (g.loc (c L 1) (s (Fin.last L)) * B)))))) = g.E (A * (O * ((∑ c_1, …) * B)))
    --> ⊢ … * g.E (A * (O * (g.loc (c L 0) z * (g.T (c L 0) (c L 3) (c L 2) * (g.T (c L 1) (c L 2) (c (L + 1) 0) * (g.loc (c L 1) (s (Fin.last L)) * B)))))) = ∑ x_1, ∑ x_2, bR x_1 (s (Fin.last L)) x_2 z * (… * g.E (A * (O * (↑(mir x_1) • g.loc (c L 3) x_1 * (g.loc (c (L + 1) 0) x_2 * B)))))
    simp only [h3, mul_sum, sum_mul, map_sum, smul_mul_assoc, mul_smul_comm, map_smul, mul_assoc, smul_eq_mul]
    --> ⊢ ∑ x_1, ∑ i, … * (↑(R49 x_1 i z (s (Fin.last L))) * (↑(mir x_1) * g.E (A * (O * (g.loc (c L 3) x_1 * (g.loc (c (L + 1) 0) i * B)))))) = ∑ x_1, ∑ x_2, bR x_1 (s (Fin.last L)) x_2 z * (… * (↑(mir x_1) * g.E (A * (O * (g.loc (c L 3) x_1 * (g.loc (c (L + 1) 0) x_2 * B))))))
    exact sum_congr rfl fun _ _ => sum_congr rfl fun _ _ => mul_left_comm ..

theorem word_loc {v : S} {a : X} (h : a ≠ 0 → V v) : g.Word V 1 (g.loc v a) := by
  rcases eq_or_ne a 0 with rfl | ha
  --> h : 0 ≠ 0 → V v  ⊢ g.Word V 1 (g.loc v 0)
  exacts [.one 1, by simpa using Word.gen (g := g) (h ha) abs_one a]

theorem exists_dual (v : S) (a : X) (h : a ≠ 0 → V v) : ∃ y, g.Word V 1 y ∧ (∀ w ≠ v, y ∈ g.off w) ∧
    ∀ A B, A ∈ g.off v ∧ B ∈ g.off v → ∀ b, g.E (A * g.loc v b * (y * B)) = if a = b then g.E (A * B) else 0 := by
  obtain ⟨a', h0, h1, h2⟩ : ∃ a', (a = 0 → a' = 0) ∧ |cap a a'| = 1 ∧
    ∀ b, cap a a' * cap b a' = if a = b then 1 else 0 := by clear h; revert a; /-> ⊢ ∀ (a : X), ∃ a', (a = 0 → a' = 0) ∧ |cap a a'| = 1 ∧ ∀ (b : X), cap a a' * cap b a' = if a = b then 1 else 0 -/ decide
  refine ⟨(cap a a' : ℝ) • g.loc v a', ?_, fun w hw => Subalgebra.smul_mem _ (g.loc_off hw _) _, fun A B hAB b => ?_⟩
  --> ⊢ g.Word V 1 (↑(cap a a') • g.loc v a')
  · by_cases ha : a = 0
    --> ha : a = 0
    · simpa [h0 ha, ha, cap, loc] using Word.one 1
    --> ha : ¬a = 0
    · exact .gen (h ha) (mod_cast h1) _
  --> A B : Λ;  hAB : A ∈ g.off v ∧ B ∈ g.off v;  b : X
  --> ⊢ g.E (A * g.loc v b * (↑(cap a a') • g.loc v a' * B)) = if a = b then g.E (A * B) else 0
  · rw [← mul_assoc, mul_assoc A, ← g.E_ctx hAB, mul_smul_comm, map_smul, g.I_cap, smul_smul, ← Int.cast_mul, h2]
    --> ⊢ g.E (A * ↑(if a = b then 1 else 0) • 1 * B) = if a = b then g.E (A * B) else 0
    split_ifs <;> simp

theorem exists_dual_emb (c : Fin L → S) (hc : c.Injective) (p : Fin L → X) (h : ∀ j, p j ≠ 0 → V (c j)) :
    ∃ y, g.Word V L y ∧ ∀ s A B, (∀ j, A ∈ g.off (c j) ∧ B ∈ g.off (c j)) →
      g.E (A * g.emb c s * (y * B)) = if ∀ j, p j = s j then g.E (A * B) else 0 := by
  induction L with
  --> c : Fin 0 → S;  p : Fin 0 → X;  h : ∀ (j : Fin 0), p j ≠ 0 → V (c j)
  --> ⊢ ∃ y, g.Word V 0 y ∧ ∀ (s : Fin 0 → X) (A B : Λ), (∀ (j : Fin 0), A ∈ g.off (c j) ∧ B ∈ g.off (c j)) → g.E (A * g.emb c s * (y * B)) = if ∀ (j : Fin 0), p j = s j then g.E (A * B) else 0
  | zero => exact ⟨1, .one 0, by simp [emb]⟩
  | succ L ih =>
    --> ih : ∀ (c : Fin L → S), Function.Injective c → ∀ (p : Fin L → X), (∀ (j : Fin L), p j ≠ 0 → V (c j)) → ∃ y, g.Word V L y ∧ ∀ (s : Fin L → X) (A B : Λ), (∀ (j : Fin L), A ∈ g.off (c j) ∧ B ∈ g.off (c j)) → g.E (A * g.emb c s * (y * B)) = if ∀ (j : Fin L), p j = s j then g.E (A * B) else 0
    --> c : Fin (L + 1) → S;  p : Fin (L + 1) → X;  h : ∀ (j : Fin (L + 1)), p j ≠ 0 → V (c j)
    --> ⊢ ∃ y, g.Word V (L + 1) y ∧ ∀ (s : Fin (L + 1) → X) (A B : Λ), (∀ (j : Fin (L + 1)), A ∈ g.off (c j) ∧ B ∈ g.off (c j)) → g.E (A * g.emb c s * (y * B)) = if ∀ (j : Fin (L + 1)), p j = s j then g.E (A * B) else 0
    obtain ⟨y, hy, h1⟩ := ih (fun j => c j.succ) (hc.comp (Fin.succ_injective _)) _ fun j => h j.succ
    --> y : Λ;  hy : g.Word V L y
    --> h1 : ∀ (s : Fin L → X) (A B : Λ), (∀ (j : Fin L), A ∈ g.off (c j.succ) ∧ B ∈ g.off (c j.succ)) → g.E (A * g.emb (fun j => c j.succ) s * (y * B)) = if ∀ (j : Fin L), p j.succ = s j then g.E (A * B) else 0
    obtain ⟨z, hz, h2, h3⟩ := g.exists_dual _ _ (h 0)
    --> z : Λ;  hz : g.Word V 1 z;  h2 : ∀ (w : S), w ≠ c 0 → z ∈ g.off w
    --> h3 : ∀ (A B : Λ), A ∈ g.off (c 0) ∧ B ∈ g.off (c 0) → ∀ (b : X), g.E (A * g.loc (c 0) b * (z * B)) = if p 0 = b then g.E (A * B) else 0
    refine ⟨y * z, hy.mul hz, fun s A B hAB => ?_⟩
    --> s : Fin (L + 1) → X;  A B : Λ;  hAB : ∀ (j : Fin (L + 1)), A ∈ g.off (c j) ∧ B ∈ g.off (c j)
    --> ⊢ g.E (A * g.emb c s * (y * z * B)) = if ∀ (j : Fin (L + 1)), p j = s j then g.E (A * B) else 0
    have := h1 (fun j => s j.succ) (A * g.loc (c 0) (s 0)) (z * B) fun j =>
      have := hc.ne j.succ_ne_zero
      ⟨mul_mem (hAB _).1 (g.loc_off this _), mul_mem (h2 _ this) (hAB _).2⟩
    --> this : g.E ((A * g.loc (c 0) (s 0) * g.emb (fun j => c j.succ) fun j => s j.succ) * (y * (z * B))) = if ∀ (j : Fin L), p j.succ = s j.succ then g.E (A * g.loc (c 0) (s 0) * (z * B)) else 0
    rw [h3 A B (hAB 0)] at this
    --> this : … = if ∀ (j : Fin L), p j.succ = s j.succ then if p 0 = s 0 then g.E (A * B) else 0 else 0
    simpa [emb, mul_assoc, Fin.forall_fin_succ, ← ite_and, and_comm] using this

end Grass

/-- the sites of gate `j` of row `r`; odd rows run from right to left -/
def lab (L : ℕ) (r : ℤ) (j : ℕ) : Fin 4 → Site :=
  let x := if r % 2 = 0 then r + 2 * j else r + 2 * L - 2 * j
  ![(x, 2 * r + 1), (x + 1 - 3 * (r % 2), 2 * r), (x + 1 - 2 * (r % 2), 2 * r + 1), (x + 1 - r % 2, 2 * r + 2)]

theorem lab_inj (L : ℕ) (r : ℤ) : (lab L r).Injective2 := by
  intro j j' k k'
  --> j j' : ℕ;  k k' : Fin 4  ⊢ lab L r j k = lab L r j' k' → j = j' ∧ k = k'
  rcases Int.emod_two_eq r with h | h <;> rcases X_cases k with rfl | rfl | rfl | rfl <;>
    rcases X_cases k' with rfl | rfl | rfl | rfl <;> simp [lab, h] <;> omega

theorem lab_rev {L : ℕ} (r : ℤ) (j : Fin L) : lab L (r + 1) j 1 = lab L r j.rev 3 := by
  simp [lab]
  --> ⊢ (if 2 ∣ r + 1 then r + 1 + 2 * ↑↑j else r + 1 + 2 * ↑L - 2 * ↑↑j) + 1 - 3 * ((r + 1) % 2) = (if 2 ∣ r then r + 2 * (↑L - (↑↑j + 1)) else r + 2 * ↑L - 2 * (↑L - (↑↑j + 1))) + 1 - r % 2 ∧ 2 * (r + 1) = 2 * r + 2
  split_ifs <;> omega

/-- the first `i` triangles of row `r` -/
def seg (L : ℕ) (r : ℤ) (i : ℕ) : Finset (ℤ × ℤ) :=
  (if r % 2 = 0 then Ico r (r + i) else Ico (r + 2 * L - i) (r + 2 * L)) ×ˢ {r}

namespace Grass
variable {Λ : Type} [Ring Λ] [Algebra ℝ Λ] (g : Grass Site Λ)

theorem weight_add {U V Y : Finset (ℤ × ℤ)} (h : ∀ t, (t ∈ Y ↔ t ∈ U ∨ t ∈ V) ∧ (t ∈ U → t ∉ V)) :
    g.weight (Y.biUnion tri) = g.weight (U.biUnion tri) * g.weight (V.biUnion tri) := by
  rw [show Y = U ∪ V from Finset.ext fun t => (h t).1.trans mem_union.symm, union_biUnion,
    g.weight_union (tri_disjoint (disjoint_left.2 fun t => (h t).2))]

theorem weight_tri (t : ℤ × ℤ) : g.weight (tri t) =
    g.T (t.1 + 1 - t.1 % 2, 2 * t.2 + 2 - 2 * (t.1 % 2)) (t.1, 2 * t.2 + 1) (t.1 + 1, 2 * t.2 + 1) := by
  rw [tri, tri3, weight_insert, weight_insert, weight, prod_singleton]
  --> ⊢ (1 + g.δ (t.1, 2 * t.2 + 1) (t.1 + 1, 2 * t.2 + 1)) * ((1 + g.δ … (t.1, 2 * t.2 + 1)) * ↑(1 + g.bond s((t.1 + 1 - t.1 % 2, 2 * t.2 + 2 - 2 * (t.1 % 2)), (t.1 + 1, 2 * t.2 + 1)))) = g.T (t.1 + 1 - t.1 % 2, 2 * t.2 + 2 - 2 * (t.1 % 2)) (t.1, 2 * t.2 + 1) (t.1 + 1, 2 * t.2 + 1)
  · rfl
  --> ⊢ s(…, (t.1, 2 * t.2 + 1)) ∉ {s((t.1 + 1 - t.1 % 2, 2 * t.2 + 2 - 2 * (t.1 % 2)), (t.1 + 1, 2 * t.2 + 1))}
  all_goals simp; omega

theorem T_swap (a b c : Site) : g.T a b c = g.T b a c ∧ g.T a b c = g.T a c b := by
  have (a b c : Site) : g.T a b c =
    ((1 + g.bond s(b, c)) * ((1 + g.bond s(a, b)) * (1 + g.bond s(a, c))) : Subring.center Λ) := rfl
  simp only [this, SetLike.coe_eq_coe, @Sym2.eq_swap _ b a, @Sym2.eq_swap _ c b]
  --> ⊢ (1 + g.bond s(b, c)) * ((1 + g.bond s(a, b)) * (1 + g.bond s(a, c))) = (1 + g.bond s(a, c)) * ((1 + g.bond s(a, b)) * (1 + g.bond s(b, c))) ∧ (1 + g.bond s(b, c)) * ((1 + g.bond s(a, b)) * (1 + g.bond s(a, c))) = (1 + g.bond s(b, c)) * ((1 + g.bond s(a, c)) * (1 + g.bond s(a, b)))
  constructor <;> ring

theorem weight_seg (L : ℕ) (r : ℤ) (j : ℕ) : g.weight ((seg L r (2 * (j + 1))).biUnion tri) =
    g.weight ((seg L r (2 * j)).biUnion tri) * g.T (lab L r j 0) (lab L r j 3) (lab L r j 2) *
      g.T (lab L r j 1) (lab L r j 2) (lab L r (j + 1) 0) := by
  have (i : ℕ) := g.weight_add (Y := seg L r (i + 1)) (U := seg L r i)
    (V := {(if r % 2 = 0 then r + i else r + 2 * L - 1 - i, r)}) fun t => by
      --> i : ℕ;  t : ℤ × ℤ
      --> ⊢ (t ∈ seg L r (i + 1) ↔ t ∈ seg L r i ∨ t ∈ {(if r % 2 = 0 then r + ↑i else r + 2 * ↑L - 1 - ↑i, r)}) ∧ (t ∈ seg L r i → t ∉ {(if r % 2 = 0 then r + ↑i else r + 2 * ↑L - 1 - ↑i, r)})
      unfold seg
      --> ⊢ (t ∈ (if r % 2 = 0 then Ico r (r + ↑(i + 1)) else Ico (r + 2 * ↑L - ↑(i + 1)) (r + 2 * ↑L)) ×ˢ {r} ↔ t ∈ (if r % 2 = 0 then Ico r (r + ↑i) else Ico (r + 2 * ↑L - ↑i) (r + 2 * ↑L)) ×ˢ {r} ∨ …) ∧ (t ∈ (if r % 2 = 0 then Ico r (r + ↑i) else Ico (r + 2 * ↑L - ↑i) (r + 2 * ↑L)) ×ˢ {r} → …)
      split_ifs <;> simp only [mem_product, mem_Ico, mem_singleton, Prod.ext_iff] <;> omega
  --> this : ∀ (i : ℕ), g.weight ((seg L r (i + 1)).biUnion tri) = g.weight ((seg L r i).biUnion tri) * g.weight ({(if r % 2 = 0 then r + ↑i else r + 2 * ↑L - 1 - ↑i, r)}.biUnion tri)
  rw [show 2 * (j + 1) = 2 * j + 1 + 1 from rfl, this, this]
  --> ⊢ … * g.weight ({(if r % 2 = 0 then r + ↑(2 * j) else r + 2 * ↑L - 1 - ↑(2 * j), r)}.biUnion tri) * g.weight ({(if r % 2 = 0 then r + ↑(2 * j + 1) else r + 2 * ↑L - 1 - ↑(2 * j + 1), r)}.biUnion tri) = g.weight ((seg L r (2 * j)).biUnion tri) * … * …
  simp only [singleton_biUnion, weight_tri]
  rcases Int.emod_two_eq r with h | h
  --> h : r % 2 = 0  ⊢ (long)
  · rw [(g.T_swap (lab L r j 0) _ _).1]
    congrm _ * g.T ?_ ?_ ?_ * g.T ?_ ?_ ?_ <;> simp [lab, h] <;> omega
  --> h : r % 2 = 1  ⊢ (long)
  · rw [(g.T_swap (lab L r j 0) _ _).1, (g.T_swap (lab L r j 3) _ _).2, (g.T_swap (lab L r j 1) _ _).2]
    congrm _ * g.T ?_ ?_ ?_ * g.T ?_ ?_ ?_ <;> simp [lab, h] <;> omega

theorem weight_off {r : ℤ} {v : Site} (h : ¬2 * r ≤ v.2) (n L : ℕ) :
    g.weight ((par 1 r n L).biUnion tri) ∈ g.off v := by
  refine prod_induction _ (fun x : Subring.center Λ => (x : Λ) ∈ g.off v) (fun _ _ => mul_mem) (one_mem _) ?_
  --> ⊢ ∀ x ∈ (par 1 r n L).biUnion tri, ↑(1 + g.bond x) ∈ g.off v
  simp only [mem_biUnion, mem_par, tri, tri3, mem_insert, mem_singleton]
  --> ⊢ ∀ (x : Sym2 Site), (∃ a, ((r ≤ a.2 ∧ a.2 < r + ↑n) ∧ 1 * a.2 ≤ a.1 ∧ a.1 < 1 * a.2 + 2 * ↑L) ∧ (x = s((a.1, 2 * a.2 + 1), (a.1 + 1, 2 * a.2 + 1)) ∨ x = s((a.1 + 1 - a.1 % 2, 2 * a.2 + 2 - 2 * (a.1 % 2)), (a.1, 2 * a.2 + 1)) ∨ x = s((a.1 + 1 - a.1 % 2, 2 * a.2 + 2 - 2 * (a.1 % 2)), (a.1 + 1, 2 * a.2 + 1)))) → ↑(1 + g.bond x) ∈ g.off v
  rintro e ⟨t, ht, rfl | rfl | rfl⟩ <;> refine add_mem (one_mem _) (g.δ_off ?_ ?_) <;> rintro rfl <;>
    dsimp only at h <;> omega

theorem rows_eq {L n : ℕ} (p : Fin L → X) (e : Fin n → X × X) (Q : Prop) (hp : ∀ j, p j ≠ 0 → Q)
    (he : ∀ j, (e j).1 ≠ 0 ∨ (e j).2 ≠ 0 → Q) (r : ℤ) :
    ∃ A B, g.Word (fun v => Q ∧ 2 * r ≤ v.2) (L + n) A ∧ g.Word (fun v => Q ∧ 2 * r ≤ v.2) (L + n) B ∧
      ∀ s, (List.ofFn fun j => rowP L (e j)).prod p s =
        g.E (g.weight ((par 1 r n L).biUnion tri) * (A * g.emb (fun j => lab L r j 1) s * B)) := by
  have hV (r : ℤ) (j : ℕ) (k : Fin 4) : 2 * r ≤ (lab L r j k).2 ∧ (k ≠ 3 → ¬2 * (r + 1) ≤ (lab L r j k).2) := by
    rcases X_cases k with rfl | rfl | rfl | rfl <;> simp [lab, mul_add]
  induction n generalizing Λ r with
  | zero =>
    --> e : Fin 0 → X × X;  he : ∀ (j : Fin 0), (e j).1 ≠ 0 ∨ (e j).2 ≠ 0 → Q
    --> ⊢ ∃ A B, g.Word (fun v => Q ∧ 2 * r ≤ v.2) (L + 0) A ∧ g.Word (fun v => Q ∧ 2 * r ≤ v.2) (L + 0) B ∧ ∀ (s : Fin L → X), … = g.E (g.weight ((par 1 r 0 L).biUnion tri) * …)
    obtain ⟨y, hy, h⟩ := g.exists_dual_emb (V := fun v => Q ∧ 2 * r ≤ v.2) (fun j => lab L r j 1)
      (fun _ _ h => Fin.ext (lab_inj L r h).1) p fun j hj => ⟨hp j hj, (hV ..).1⟩
    --> y : Λ;  hy : g.Word (fun v => Q ∧ 2 * r ≤ v.2) L y
    --> h : ∀ (s : Fin L → X) (A B : Λ), (∀ (j : Fin L), A ∈ g.off (lab L r (↑j) 1) ∧ B ∈ g.off (lab L r (↑j) 1)) → g.E (A * g.emb (fun j => lab L r (↑j) 1) s * (y * B)) = if ∀ (j : Fin L), p j = s j then g.E (A * B) else 0
    refine ⟨1, y, .one _, hy, fun s => ?_⟩
    --> s : Fin L → X  ⊢ … = g.E (… * (1 * g.emb (fun j => lab L r (↑j) 1) s * y))
    simpa [par, weight, Matrix.one_apply, funext_iff, g.E_one] using (h s 1 1 fun _ => ⟨one_mem _, one_mem _⟩).symm
  | succ n ih =>
    --> ih : ∀ {Λ : Type} [inst : Ring Λ] [inst_1 : Algebra ℝ Λ] (g : Grass Site Λ) (e : Fin n → X × X), (∀ (j : Fin n), (e j).1 ≠ 0 ∨ (e j).2 ≠ 0 → Q) → ∀ (r : ℤ), ∃ A B, g.Word (fun v => Q ∧ 2 * r ≤ v.2) (L + n) A ∧ g.Word (fun v => Q ∧ 2 * r ≤ v.2) (L + n) B ∧ ∀ (s : Fin L → X), (List.ofFn fun j => rowP L (e j)).prod p s = g.E (g.weight ((par 1 r n L).biUnion tri) * (A * g.emb (fun j => lab L r (↑j) 1) s * B))
    --> e : Fin (n + 1) → X × X;  he : ∀ (j : Fin (n + 1)), (e j).1 ≠ 0 ∨ (e j).2 ≠ 0 → Q
    --> ⊢ ∃ A B, g.Word (fun v => Q ∧ 2 * r ≤ v.2) (L + (n + 1)) A ∧ g.Word (fun v => Q ∧ 2 * r ≤ v.2) (L + (n + 1)) B ∧ ∀ (s : Fin L → X), … = g.E (g.weight ((par 1 r (n + 1) L).biUnion tri) * …)
    obtain ⟨B, A, hB, hA, h⟩ := ih g.mirror _ (fun j => he j.castSucc) (r + 1)
    --> B A : Λᵐᵒᵖ;  hB : g.mirror.Word (fun v => Q ∧ 2 * (r + 1) ≤ v.2) (L + n) B
    --> hA : g.mirror.Word (fun v => Q ∧ 2 * (r + 1) ≤ v.2) (L + n) A
    --> h : ∀ (s : Fin L → X), (List.ofFn fun j => rowP L (e j.castSucc)).prod p s = g.mirror.E (g.mirror.weight ((par 1 (r + 1) n L).biUnion tri) * (B * g.mirror.emb (fun j => lab L (r + 1) (↑j) 1) s * A))
    obtain ⟨y, hy, h1, h2⟩ := g.exists_dual (V := fun v => Q ∧ 2 * r ≤ v.2) (lab L r L 0) (e (.last n)).1
      fun h => ⟨he _ (.inl h), (hV ..).1⟩
    --> y : Λ;  hy : g.Word (fun v => Q ∧ 2 * r ≤ v.2) 1 y;  h1 : ∀ (w : Site), w ≠ lab L r L 0 → y ∈ g.off w
    --> h2 : ∀ (A B : Λ), A ∈ g.off (lab L r L 0) ∧ B ∈ g.off (lab L r L 0) → ∀ (b : X), g.E (A * g.loc (lab L r L 0) b * (y * B)) = if (e (Fin.last n)).1 = b then g.E (A * B) else 0
    have hr (v : Site) (h : Q ∧ 2 * (r + 1) ≤ v.2) : Q ∧ 2 * r ≤ v.2 := ⟨h.1, by omega⟩
    refine ⟨A.unop * g.loc (lab L r 0 0) (e (.last n)).2, y * B.unop,
      (hA.unop.imp hr).mul (g.word_loc fun h => ⟨he _ (.inr h), (hV ..).1⟩),
      (by omega : 1 + (L + n) = L + (n + 1)) ▸ hy.mul (hB.unop.imp hr), fun s => ?_⟩
    --> s : Fin L → X
    --> ⊢ … = g.E (… * (MulOpposite.unop A * g.loc (lab L r 0 0) (e (Fin.last n)).2 * g.emb (fun j => lab L r (↑j) 1) s * (y * MulOpposite.unop B)))
    have ho (j : ℕ) (k : Fin 4) (hk : k ≠ 3) :
        g.weight ((par 1 (r + 1) n L).biUnion tri) * A.unop ∈ g.off (lab L r j k) ∧ B.unop ∈ g.off (lab L r j k) :=
      have := (hV r j k).2 hk
      ⟨mul_mem (g.weight_off this n L) (hA.unop.off (this ·.2)), hB.unop.off (this ·.2)⟩
    have h3 := g.E_row _ (lab_inj L r) (fun j => g.weight ((seg L r (2 * j)).biUnion tri)) (by simp [seg, weight])
      (g.weight_seg L r) (e (.last n)).2 s _ _ fun j hj k hk =>
        (ho j k hk).imp_right (mul_mem (h1 _ fun h => hj.ne (lab_inj L r h).1))
    rw [g.weight_add (U := par 1 (r + 1) n L) (V := seg L r (2 * L)) fun t => by
      --> t : ℤ × ℤ
      --> ⊢ (t ∈ par 1 r (n + 1) L ↔ t ∈ par 1 (r + 1) n L ∨ t ∈ seg L r (2 * L)) ∧ (t ∈ par 1 (r + 1) n L → t ∉ seg L r (2 * L))
      unfold seg
      --> ⊢ (t ∈ par 1 r (n + 1) L ↔ t ∈ par 1 (r + 1) n L ∨ t ∈ (if r % 2 = 0 then Ico r (r + ↑(2 * L)) else Ico (r + 2 * ↑L - ↑(2 * L)) (r + 2 * ↑L)) ×ˢ {r}) ∧ (t ∈ par 1 (r + 1) n L → t ∉ (if r % 2 = 0 then Ico r (r + ↑(2 * L)) else Ico (r + 2 * ↑L - ↑(2 * L)) (r + 2 * ↑L)) ×ˢ {r})
      split_ifs <;> simp only [mem_product, mem_Ico, mem_singleton, mem_par] <;> omega]
    --> ⊢ … = g.E (g.weight ((par 1 (r + 1) n L).biUnion tri) * g.weight ((seg L r (2 * L)).biUnion tri) * …)
    refine Eq.trans ?_ (h3.symm.trans ?_)
    --> ⊢ … = ∑ p, ∑ z, rowP L (z, (e (Fin.last n)).2) p s * g.E (… * MulOpposite.unop A * MulOpposite.unop (g.mirror.emb (fun j => lab L r (↑j.rev) 3) p) * g.loc (lab L r L 0) z * (y * MulOpposite.unop B))
    · rw [List.ofFn_succ', List.prod_concat, Matrix.mul_apply]
      --> ⊢ ∑ j, (List.ofFn fun i => rowP L (e i.castSucc)).prod p j * rowP L (e (Fin.last n)) j s = …
      refine sum_congr rfl fun q _ => ?_
      --> q : Fin L → X;  x✝ : q ∈ univ
      --> ⊢ … p q * rowP L (e (Fin.last n)) q s = ∑ z, rowP L (z, (e (Fin.last n)).2) q s * g.E (… * MulOpposite.unop (g.mirror.emb (fun j => lab L r (↑j.rev) 3) q) * g.loc (lab L r L 0) z * (y * MulOpposite.unop B))
      have h4 : (g.mirror.emb (fun j => lab L r j.rev 3) q).unop ∈ g.off (lab L r L 0) :=
        g.mirror_off <| list_prod_mem <| List.forall_mem_ofFn_iff.2 fun j => loc_off _ (by simp [lab]) _
      simp only [h2 _ _ ((ho L 0 (by decide)).imp_left (mul_mem · h4)), mul_ite, mul_zero, sum_ite_eq, mem_univ,
        if_true, h, mirror_E, MulOpposite.unop_mul, mirror_weight, lab_rev]
      --> ⊢ g.E (MulOpposite.unop A * (… * MulOpposite.unop B) * g.weight ((par 1 (r + 1) n L).biUnion tri)) * rowP L (e (Fin.last n)) q s = rowP L ((e (Fin.last n)).1, (e (Fin.last n)).2) q s * g.E (g.weight ((par 1 (r + 1) n L).biUnion tri) * MulOpposite.unop A * MulOpposite.unop (g.mirror.emb (fun j => lab L r (↑j.rev) 3) q) * MulOpposite.unop B)
      rw [mul_comm, weight_comm, mul_assoc, mul_assoc]
    --> ⊢ g.E (… * MulOpposite.unop A * … * (… * g.emb (fun j => lab L r (↑j) 1) s) * (y * MulOpposite.unop B)) = g.E (g.weight ((par 1 (r + 1) n L).biUnion tri) * g.weight ((seg L r (2 * L)).biUnion tri) * (MulOpposite.unop A * g.loc (lab L r 0 0) (e (Fin.last n)).2 * g.emb (fun j => lab L r (↑j) 1) s * (y * MulOpposite.unop B)))
    · rw [mul_assoc _ A.unop, weight_comm _ _ A.unop]
      --> ⊢ g.E (… * (… * MulOpposite.unop A) * … * (y * MulOpposite.unop B)) = …
      simp only [mul_assoc]

theorem word_emb {L : ℕ} (c : Fin L → Site) (s : Fin L → X) : g.Word (fun _ => True) L (g.emb c s) := by
  induction L with
  --> c : Fin 0 → Site;  s : Fin 0 → X  ⊢ g.Word (fun x => True) 0 (g.emb c s)
  | zero => simpa [emb] using Word.one 0
  | succ L ih =>
    --> ih : ∀ (c : Fin L → Site) (s : Fin L → X), g.Word (fun x => True) L (g.emb c s)
    --> c : Fin (L + 1) → Site;  s : Fin (L + 1) → X  ⊢ g.Word (fun x => True) (L + 1) (g.emb c s)
    rw [emb, List.ofFn_succ', List.prod_concat]
    --> ⊢ g.Word (fun x => True) (L + 1) ((List.ofFn fun i => g.loc (c i.castSucc) (s i.castSucc)).prod * g.loc (c (Fin.last L)) (s (Fin.last L)))
    exact (ih _ _).mul (g.word_loc fun _ => trivial)

end Grass

theorem exp_lf (U : Finset (ℤ × ℤ)) : Real.exp (lf U) = #(forests (U.biUnion tri)) :=
  Real.exp_log (mod_cast forests_pos _)

theorem rows_count (n L : ℕ) : (rowP L 0 ^ n) 0 0 = Real.exp (lf (par 1 0 n L)) := by
  obtain ⟨A, B, hA, hB, h⟩ := model.rows_eq (L := L) (n := n) 0 0 False (by simp) (by simp) 0
  --> A B : Ext Site;  hA : model.Word (fun v => False ∧ 2 * 0 ≤ v.2) (L + n) A
  --> hB : model.Word (fun v => False ∧ 2 * 0 ≤ v.2) (L + n) B
  --> h : ∀ (s : Fin L → X), (List.ofFn fun j => rowP L (0 j)).prod 0 s = model.E (model.weight ((par 1 0 n L).biUnion tri) * (A * model.emb (fun j => lab L 0 (↑j) 1) s * B))
  simpa [hA.eq_one (by simp), hB.eq_one (by simp), Grass.emb, Grass.loc, Grass.E_weight, exp_lf] using h 0

theorem rows_bd {n : ℕ} (L : ℕ) (e : Fin n → X × X) :
    Bd (List.ofFn fun j => rowP L (e j)).prod ((L + n + L + (L + n) : ℕ) * 2 + lf (par 1 0 n L)) := by
  intro p s
  --> p s : Fin L → X
  --> ⊢ |(List.ofFn fun j => rowP L (e j)).prod p s| ≤ Real.exp (↑(L + n + L + (L + n)) * 2 + lf (par 1 0 n L))
  obtain ⟨A, B, hA, hB, h⟩ := model.rows_eq p e True (by simp) (by simp) 0
  --> A B : Ext Site;  hA : model.Word (fun v => True ∧ 2 * 0 ≤ v.2) (L + n) A
  --> hB : model.Word (fun v => True ∧ 2 * 0 ≤ v.2) (L + n) B
  --> h : ∀ (s : Fin L → X), (List.ofFn fun j => rowP L (e j)).prod p s = model.E (model.weight ((par 1 0 n L).biUnion tri) * (A * model.emb (fun j => lab L 0 (↑j) 1) s * B))
  grw [h, Real.exp_add, exp_lf, Real.exp_nat_mul, ← le_exp]
  --> ⊢ |model.E (model.weight ((par 1 0 n L).biUnion tri) * (A * model.emb (fun j => lab L 0 (↑j) 1) s * B))| ≤ 2 ^ (L + n + L + (L + n)) * ↑(#(forests ((par 1 0 n L).biUnion tri)))
  exact model.E_weight_word _ (((hA.imp (by simp)).mul (model.word_emb _ s)).mul (hB.imp (by simp)))

end
end Kag.Mach
end

section -- Mach.Rate
/-! The physical rows grow at the rate `3 * value`. -/
namespace Kag.Mach
noncomputable section
open Matrix

variable {M W : Type} [Fintype M] [DecidableEq M] [Fintype W] [DecidableEq W] {a : ℝ}

theorem growth_phys (t : Matrix (M × X) (X × M) ℝ) (h : 3 * value < a) : Growth (phys t) a := by
  obtain ⟨C, hC⟩ := lf_le_of_value h
  --> C : ℝ;  hC : ∀ (n L : ℕ), lf (par 1 0 n L) ≤ (↑n + ↑L + 1) * C + ↑n * ↑L * a
  obtain ⟨c, hc⟩ := exists_bd_ofFn (turnPart t)
  --> c : ℝ;  hc : ∀ (L : ℕ) (e : Fin L → X × X), Bd (List.ofFn fun j => turnPart t (e j)).prod (↑L * c)
  refine .of (c + C + 20) (C + 6) C fun n L _ =>
    Bd.le (c := n * Fintype.card (X × X) + (n * c + ((L + n + L + (L + n) : ℕ) * 2 + lf (par 1 0 n L))))
      (fun i j => ?_) (by norm_num; /-> n L : ℕ;  x✝ : 0 < n  ⊢ ↑n * 16 + (↑n * c + ((↑L + ↑n + ↑L + (↑L + ↑n)) * 2 + lf (par 1 0 n L))) ≤ ↑n * (c + C + 20) + ↑L * (C + 6) + C + ↑n * ↑L * a -/ linarith [hC n L])
  --> n L : ℕ;  x✝ : 0 < n;  i j : State (Reg M) L
  --> ⊢ |(phys t L ^ n) i j| ≤ Real.exp (↑n * ↑(Fintype.card (X × X)) + (↑n * c + (↑(L + n + L + (L + n)) * 2 + lf (par 1 0 n L))))
  rw [phys_pow, Matrix.sum_apply]
  --> ⊢ |∑ c, kroneckerMap (fun x1 x2 => x1 * x2) (List.ofFn fun j => turnPart t (c j)).prod (List.ofFn fun j => rowP L (c j)).prod i j| ≤ …
  refine abs_sum_le_exp card_tuple fun e => ?_
  --> e : Fin n → X × X
  --> ⊢ |kroneckerMap (fun x1 x2 => x1 * x2) (List.ofFn fun j => turnPart t (e j)).prod (List.ofFn fun j => rowP L (e j)).prod i j| ≤ Real.exp …
  grw [kroneckerMap_apply, abs_mul, hc n e _ _, rows_bd L e _ _, ← Real.exp_add]

theorem value_le_of_phys [Nonempty M] (h : ∀ t : Matrix (M × X) (X × M) ℝ, Growth (phys t) a) : 3 * value ≤ a := by
  obtain ⟨m⟩ := ‹Nonempty M›
  --> m : M
  obtain ⟨C, hC⟩ := h (single (m, 0) (0, m) 1)
  --> C : ℝ;  hC : ∀ (n L : ℕ), Bd (phys (single (m, 0) (0, m) 1) L ^ n) ((↑n + ↑L + 1) * C + ↑n * ↑L * a)
  refine value_le_of_lf (b := 2 * C) (c := C) fun k => ?_
  --> k : ℕ  ⊢ lf (par 1 0 k k) ≤ a * ↑k ^ 2 + 2 * C * ↑k + C
  have := hC k k ((m, 0, m), 0) ((m, 0, m), 0)
  --> this : |(phys (single (m, 0) (0, m) 1) k ^ k) ((m, 0, m), 0) ((m, 0, m), 0)| ≤ Real.exp ((↑k + ↑k + 1) * C + ↑k * ↑k * a)
  rw [phys_single, if_pos rfl, rows_count, Real.abs_exp, Real.exp_le_exp] at this
  --> this : lf (par 1 0 k k) ≤ (↑k + ↑k + 1) * C + ↑k * ↑k * a
  linarith

theorem Growth.Z_le {G : Matrix (X × W) (W × X) ℝ} {T : Matrix W W ℝ} (h : Growth (step G T) a)
    (l r : W → ℝ) (top bot : X → ℝ) :
    ∃ c₁ c₂ c₃, ∀ n L, |Z G T l r top bot n L| ≤ Real.exp (n * c₁ + L * c₂ + c₃ + n * L * a) := by
  have (w : W → ℝ) (e : X → ℝ) : ∃ c d, ∀ L b, |prodVec w e L b| ≤ Real.exp (c + L * d) := by
    obtain ⟨c, hc⟩ := Finite.exists_le fun i => |w i|
    --> c : ℝ;  hc : ∀ (i : W), |w i| ≤ c
    obtain ⟨d, hd⟩ := Finite.exists_le fun i => |e i|
    --> d : ℝ;  hd : ∀ (i : X), |e i| ≤ d
    refine ⟨c, d, fun L b => ?_⟩
    --> L : ℕ;  b : State W L
    grw [prodVec, abs_mul, Finset.abs_prod, (hc _).trans (le_exp c),
      Finset.prod_le_prod (fun _ _ => abs_nonneg _) fun _ _ => (hd _).trans (le_exp d)]
    --> ⊢ Real.exp c * ∏ i, Real.exp d ≤ Real.exp (c + ↑L * d)
    simp [Real.exp_add, Real.exp_nat_mul]
  obtain ⟨⟨C, h⟩, ⟨c, d, hl⟩, c', d', hr⟩ := And.intro h (And.intro (this l top) (this r bot))
  --> C : ℝ;  h : ∀ (n L : ℕ), Bd (step G T L ^ n) ((↑n + ↑L + 1) * C + ↑n * ↑L * a);  c d : ℝ
  --> hl : ∀ (L : ℕ) (b : State W L), |prodVec l top L b| ≤ Real.exp (c + ↑L * d);  c' d' : ℝ
  --> hr : ∀ (L : ℕ) (b : State W L), |prodVec r bot L b| ≤ Real.exp (c' + ↑L * d')
  refine ⟨C, C + d + d' + 8, C + c + c' + 2 * Fintype.card W, fun n L => ?_⟩
  --> n L : ℕ
  --> ⊢ |Z G T l r top bot n L| ≤ Real.exp (↑n * C + ↑L * (C + d + d' + 8) + (C + c + c' + 2 * ↑(Fintype.card W)) + ↑n * ↑L * a)
  exact (Bd.mul (A := fun (_ : Unit) => prodVec l top L) (fun _ => hl L)
    ((h n L).mul (B := fun b (_ : Unit) => prodVec r bot L b) (fun b _ => hr L b) card_state) card_state).le
    (by linarith) () ()

theorem Growth.log_le {G : Matrix (X × W) (W × X) ℝ} {T : Matrix W W ℝ} (hG : Growth (step G T) a)
    {l r : W → ℝ} {top bot : X → ℝ} {κ C : ℝ} (hκ : 0 < κ)
    (h : ∀ n₀ : ℕ, ∃ n ≥ n₀, ∃ L ≥ n₀, κ ^ (n * L) ≤ C ^ (n + L) * |Z G T l r top bot n L|) : Real.log κ ≤ a := by
  obtain ⟨c₁, c₂, c₃, hZ⟩ := hG.Z_le l r top bot
  --> c₁ c₂ c₃ : ℝ
  --> hZ : ∀ (n L : ℕ), |Z G T l r top bot n L| ≤ Real.exp (↑n * c₁ + ↑L * c₂ + c₃ + ↑n * ↑L * a)
  by_contra! hlt
  --> hlt : a < Real.log κ  ⊢ False
  have ev := (tendsto_natCast_atTop_atTop.const_mul_atTop (div_pos (sub_pos.2 hlt) three_pos)).eventually_gt_atTop
  --> ev : ∀ (c : ℝ), ∀ᶠ (x : ℕ) in Filter.atTop, c < (Real.log κ - a) / 3 * ↑x
  obtain ⟨n₀, h0⟩ := Filter.eventually_atTop.1 ((ev (c₁ + |C|)).and ((ev (c₂ + |C|)).and (ev c₃)))
  --> n₀ : ℕ
  --> h0 : ∀ (b : ℕ), n₀ ≤ b → c₁ + |C| < (Real.log κ - a) / 3 * ↑b ∧ c₂ + |C| < (Real.log κ - a) / 3 * ↑b ∧ c₃ < (Real.log κ - a) / 3 * ↑b
  obtain ⟨n, hn, L, hL, h⟩ := h n₀
  --> n : ℕ;  hn : n ≥ n₀;  L : ℕ;  hL : L ≥ n₀;  h : κ ^ (n * L) ≤ C ^ (n + L) * |Z G T l r top bot n L|
  grw [le_abs_self (C ^ _), hZ, abs_pow, le_exp |C|] at h
  --> h : κ ^ (n * L) ≤ Real.exp |C| ^ (n + L) * Real.exp (↑n * c₁ + ↑L * c₂ + c₃ + ↑n * ↑L * a)
  rw [← Real.exp_log hκ, ← Real.exp_nat_mul, ← Real.exp_nat_mul, ← Real.exp_add, Real.exp_le_exp] at h
  --> h : ↑(n * L) * Real.log κ ≤ ↑(n + L) * |C| + (↑n * c₁ + ↑L * c₂ + c₃ + ↑n * ↑L * a)
  have h1 := mul_le_mul_of_nonneg_left (h0 L hL).1.le n.cast_nonneg
  --> h1 : ↑n * (c₁ + |C|) ≤ ↑n * ((Real.log κ - a) / 3 * ↑L)
  have h2 := mul_le_mul_of_nonneg_left (h0 n hn).2.1.le L.cast_nonneg
  --> h2 : ↑L * (c₂ + |C|) ≤ ↑L * ((Real.log κ - a) / 3 * ↑n)
  have h3 := (h0 (n * L) (n₀.le_mul_self.trans (Nat.mul_le_mul hn hL))).2.2
  --> h3 : c₃ < (Real.log κ - a) / 3 * ↑(n * L)
  push_cast at h h3
  --> h : ↑n * ↑L * Real.log κ ≤ (↑n + ↑L) * |C| + (↑n * c₁ + ↑L * c₂ + c₃ + ↑n * ↑L * a)
  --> h3 : c₃ < (Real.log κ - a) / 3 * (↑n * ↑L)
  linarith

end
end Kag.Mach
end

section -- Mach.Main
/-! The two theorems of package Mach.  `G` is `gate u v / k` in any frame `N` of the register and `B` of the cell. -/
namespace Kag.Mach
noncomputable section
open Matrix
open scoped Kronecker

variable {M W : Type} [Fintype M] [DecidableEq M] [Fintype W] [DecidableEq W]
  {u : Matrix (X × M) (M × X) ℝ} {v : Matrix (M × X) (X × M) ℝ}
  {N : Matrix W (Reg M) ℝ} {N' : Matrix (Reg M) W ℝ} {B B' : Matrix X X ℝ}
  {G : Matrix (X × W) (W × X) ℝ} {k κ : ℝ}

theorem upper [Nonempty M] (huv : v * u = 1) (hN : N' * N = 1) (hB : B' * B = 1) (hk : 0 < k)
    (hG : G = k⁻¹ • ((B ⊗ₖ N) * gate u v * (N' ⊗ₖ B'))) (hκ : 0 < κ)
    (h : ∀ y, (G *ᵥ y) ⬝ᵥ (G *ᵥ y) ≤ κ ^ 2 * (y ⬝ᵥ y)) :
    3 * value ≤ Real.log (49 * k) + Real.log κ := by
  refine value_le_of_phys fun t => (growth_machine t hG huv hN hB hk _).1 (growth_norm (fun y => ?_) _)
  --> t : Matrix (M × X) (X × M) ℝ;  y : W × X → ℝ  ⊢ nsq (G *ᵥ y) ≤ Real.exp (2 * Real.log κ) * nsq y
  simpa only [nsq, dotProduct, sq, two_mul, Real.exp_add, Real.exp_log hκ] using h y

theorem lower (huv : v * u = 1) (hN : N' * N = 1) (hB : B' * B = 1) (hk : 0 < k)
    (hG : G = k⁻¹ • ((B ⊗ₖ N) * gate u v * (N' ⊗ₖ B'))) (hκ : 0 < κ)
    (t : Matrix (M × X) (X × M) ℝ) (l r : W → ℝ) (top bot : X → ℝ) (C : ℝ)
    (h : ∀ n₀ : ℕ, ∃ n ≥ n₀, ∃ L ≥ n₀,
      κ ^ (n * L) ≤ C ^ (n + L) * |Z G (N * turn t * N') l r top bot n L|) :
    Real.log (49 * k) + Real.log κ ≤ 3 * value := by
  refine le_of_forall_gt_imp_ge_of_dense fun a ha => le_sub_iff_add_le'.1 ?_
  --> a : ℝ;  ha : 3 * value < a  ⊢ Real.log κ ≤ a - Real.log (49 * k)
  exact ((growth_machine t hG huv hN hB hk _).2 (growth_phys t (by linarith))).log_le hκ h

end
end Kag.Mach
end

section -- Poly.Main
/-! A gate with tiny leakage determines the value. -/
namespace Kag.Poly
open Finset Matrix
open Mach (blk)
open scoped Kronecker

theorem value_near {M : Type} [Fintype M] [DecidableEq M] {u : Matrix (X × M) (M × X) ℝ}
    {v t : Matrix (M × X) (X × M) ℝ} {F : Frame (Reg M)} {κ p E₁ E₂ B θ : ℝ}
    (huv : v * u = 1) (hκ : 0 < κ) (h : Hyp F (κ⁻¹ • gate u v) (turn t) p E₁ E₂ B)
    (hs : Small p E₁ E₂ B θ) :
    |3 * value - Real.log (49 * κ)| ≤ (1 + θ) * ((E₁ + E₂) / 2) := by
  obtain ⟨W, _, _, _, N, N', hN, hN', Nc, N0, Nn⟩ := F.coords
  --> W : Type;  w✝² : Fintype W;  w✝¹ : DecidableEq W;  w✝ : Zero W;  N : Matrix W (Reg M) ℝ
  --> N' : Matrix (Reg M) W ℝ;  hN : N' * N = 1;  hN' : N * N' = 1;  Nc : N *ᵥ F.c = Pi.single 0 1
  --> N0 : ∀ (x : Reg M → ℝ), (N *ᵥ x) 0 = F.cb ⬝ᵥ x;  Nn : ∀ (x : Reg M → ℝ), ∑ i, (N *ᵥ x) i ^ 2 = F.nrm x
  have ⟨p0, p1, θ0, θ1, E1, E2, hE, _⟩ := hs
  --> p0 : 0 < p;  p1 : p ≤ 1 / 10;  θ0 : 1 / 1000 ≤ θ;  θ1 : θ ≤ 10;  E1 : 0 < E₁;  E2 : 0 < E₂
  --> hE : (E₁ + E₂) / 2 ≤ θ ^ 2 * p ^ 2 / 10 ^ 19;  turn✝ : B * (E₁ + E₂) ≤ p ^ 2 / 10 ^ 4
  have n0 s : √(F.n s) ≠ 0 := (Real.sqrt_pos.2 (F.n_pos s)).ne'
  have hB : diagonal (fun s => (√(F.n s))⁻¹) * diagonal (fun s => √(F.n s)) = 1 := by simp [n0]
  obtain ⟨G, hG⟩ : ∃ G, G = κ⁻¹ • (((diagonal fun s => √(F.n s)) ⊗ₖ N) * gate u v *
    (N' ⊗ₖ diagonal fun s => (√(F.n s))⁻¹)) := ⟨_, rfl⟩
  have bl o s : blk G o s = (κ⁻¹ * √(F.n o) / √(F.n s)) • (N * blk (gate u v) o s * N') := by
    ext
    --> i✝ j✝ : W  ⊢ blk G o s i✝ j✝ = ((κ⁻¹ * √(F.n o) / √(F.n s)) • (N * blk (gate u v) o s * N')) i✝ j✝
    simp [hG, blk, Matrix.mul_apply, Fintype.sum_prod_type (α₁ := Reg M),
      Fintype.sum_prod_type (α₂ := Reg M), diagonal_apply, mul_sum, sum_mul]
    --> ⊢ ∑ x, ∑ i, κ⁻¹ * (√(F.n o) * N i✝ i * gate u v (o, i) (x, s) * (N' x j✝ * (√(F.n s))⁻¹)) = ∑ x, ∑ i, κ⁻¹ * √(F.n o) / √(F.n s) * (N i✝ i * gate u v (o, i) (x, s) * N' x j✝)
    exact sum_congr rfl fun _ _ => sum_congr rfl fun _ _ => by ring
  let co (y : X → Reg M → ℝ) (a : X × W) := √(F.n a.1) * (N *ᵥ y a.1) a.2
  have c0 y : co y 0 = F.cb ⬝ᵥ y 0 := by simp [co, F.n_zero, N0]
  have ce y : exc (co y) = F.exc y := by
    rw [Frame.exc, ← c0, eq_sub_iff_add_eq', ← sum_sq_eq, Fintype.sum_prod_type]
    --> ⊢ ∑ x, ∑ y_1, co y (x, y_1) ^ 2 = ∑ s, F.n s * F.nrm (y s)
    simp only [co, mul_pow, ← mul_sum, Nn, Real.sq_sqrt (F.n_pos _).le]
  have cg y : mat 1 G *ᵥ co y = co (act (κ⁻¹ • gate u v) y) := funext fun a => by
    --> y : X → Reg M → ℝ;  a : X × W  ⊢ (mat 1 G *ᵥ co y) a = co (act (κ⁻¹ • gate u v) y) a
    have e s : (fun w => co y (s, w)) = √(F.n s) • N *ᵥ y s := rfl
    have f : act (κ⁻¹ • gate u v) y a.1 = ∑ s, (κ⁻¹ • blk (gate u v) a.1 s) *ᵥ y s := by
      ext; rw [act, Fintype.sum_prod_type_right, Finset.sum_apply]; /-> x✝ : Reg M  ⊢ ∑ y_1, ∑ x, (κ⁻¹ • gate u v) (a.1, x✝) (x, y_1) * y (x, y_1).2 (x, y_1).1 = ∑ c, ((κ⁻¹ • blk (gate u v) a.1 c) *ᵥ y c) x✝ -/ rfl
    simp only [mat_mulVec, e]
    --> ⊢ (∑ x, (1 * blk G a.1 x) *ᵥ √(F.n x) • N *ᵥ y x) a.2 = co (act (κ⁻¹ • gate u v) y) a
    simp only [co, f, bl, one_mul, mulVec_smul, smul_mulVec, mulVec_mulVec, Matrix.mul_assoc, hN,
      Matrix.smul_mul, mul_one, mulVec_sum, Finset.sum_apply, mul_sum, Pi.smul_apply, smul_eq_mul]
    --> ⊢ ∑ x, √(F.n x) * (κ⁻¹ * √(F.n a.1) / √(F.n x) * ((N * blk (gate u v) a.1 x) *ᵥ y x) a.2) = ∑ i, √(F.n a.1) * (κ⁻¹ * ((N * blk (gate u v) a.1 i) *ᵥ y i) a.2)
    exact sum_congr rfl fun s _ => by field_simp [n0 s]
  have vg : mat 1 G 0 0 = 1 := by
    have : co (Pi.single 0 F.c) = Pi.single 0 1 := funext fun a => by
      --> a : X × W  ⊢ co (Pi.single 0 F.c) a = Pi.single 0 1 a
      by_cases z : a.1 = 0 <;> simp [co, z, Nc, F.n_zero, Pi.single_apply, Prod.ext_iff]
    simpa [← c0, ← cg, this] using h.vac
  have g : Joint (mat 1 G) (1 + p)⁻¹ E₁ E₂ := fun y => by
    --> y : X × W → ℝ
    --> ⊢ exc (mat 1 G *ᵥ y) + (1 + p)⁻¹ * (((mat 1 G *ᵥ y) 0 - y 0) ^ 2 / E₂) ≤ (1 + p)⁻¹ * exc y + E₁ * y 0 ^ 2
    obtain ⟨y, rfl⟩ : ∃ x, co x = y := ⟨fun s => N' *ᵥ fun w => y (s, w) / √(F.n s),
      funext fun a => by simp [co, hN', mul_div_cancel₀, n0]⟩
    --> ⊢ exc (mat 1 G *ᵥ co y) + (1 + p)⁻¹ * (((mat 1 G *ᵥ co y) 0 - co y 0) ^ 2 / E₂) ≤ (1 + p)⁻¹ * exc (co y) + E₁ * co y 0 ^ 2
    have p' : 0 < 1 + p := by linarith
    rw [cg, ce, ce, c0, c0, ← mul_le_mul_iff_right₀ p']
    --> ⊢ (1 + p) * (F.exc (act (κ⁻¹ • gate u v) y) + (1 + p)⁻¹ * ((F.cb ⬝ᵥ act (κ⁻¹ • gate u v) y 0 - F.cb ⬝ᵥ y 0) ^ 2 / E₂)) ≤ (1 + p) * ((1 + p)⁻¹ * F.exc y + E₁ * (F.cb ⬝ᵥ y 0) ^ 2)
    simp only [mul_add, mul_inv_cancel_left₀ p'.ne']
    --> ⊢ (1 + p) * F.exc (act (κ⁻¹ • gate u v) y) + … / E₂ ≤ F.exc y + (1 + p) * (E₁ * (F.cb ⬝ᵥ y 0) ^ 2)
    linear_combination h.gate y + E₁ * (F.cb ⬝ᵥ y 0) ^ 2 * p0.le
  refine abs_le.2 ⟨?_, ?_⟩
  --> ⊢ -((1 + θ) * ((E₁ + E₂) / 2)) ≤ 3 * value - Real.log (49 * κ)
  · have sm (T : Matrix W W ℝ) (c : ℝ) : (∃ t : Matrix (M × X) _ ℝ, T = N * turn t * N') → ∃ t : Matrix (M × X) _ ℝ, c • T = N * turn t * N' := by
      rintro ⟨t, rfl⟩
      --> h : Hyp F (κ⁻¹ • gate u v) (turn t✝) p E₁ E₂ B  ⊢ ∃ t_1, c • (N * turn t * N') = N * turn t_1 * N'
      exact ⟨c • t, by rw [show turn (c • t) = c • turn t by ext; simp [turn]]; /-> ⊢ c • (N * turn t * N') = N * c • turn t * N' -/ simp⟩
    --> sm : ∀ (T : Matrix W W ℝ) (c : ℝ), (∃ t, T = N * turn t * N') → ∃ t, c • T = N * turn t * N'
    have tv := h.turn_vac
    --> tv : F.cb ⬝ᵥ turn t *ᵥ F.c ≠ 0
    have tt x : (N * turn t * N') *ᵥ N *ᵥ x = N *ᵥ turn t *ᵥ x := by simp [Matrix.mul_assoc, hN]
    obtain ⟨_, ⟨t, rfl⟩, C, hC⟩ := coord_lower (fun T => ∃ t : Matrix (M × X) _ ℝ, T = N * turn t * N') sm (by
        --> ⊢ ∀ (T : Matrix W W ℝ), (∃ t, T = N * turn t * N') → ∃ t, ∑ o, blk G 0 o * (T * blk G o 0) = N * turn t * N'
        rintro _ ⟨t, rfl⟩
        --> h : Hyp F (κ⁻¹ • gate u v) (turn t✝) p E₁ E₂ B;  tv : F.cb ⬝ᵥ turn t✝ *ᵥ F.c ≠ 0
        --> tt : ∀ (x : Reg M → ℝ), (N * turn t✝ * N') *ᵥ N *ᵥ x = N *ᵥ turn t✝ *ᵥ x
        --> ⊢ ∃ t_1, ∑ o, blk G 0 o * (N * turn t * N' * blk G o 0) = N * turn t_1 * N'
        obtain ⟨t', e⟩ := pad_turn huv t
        --> t' : Matrix (M × X) (X × M) ℝ;  e : ∑ o, blk (gate u v) 0 o * (turn t * blk (gate u v) o 0) = turn t'
        refine (sm _ (κ⁻¹ ^ 2) ⟨t', rfl⟩).imp fun _ => Eq.trans ?_
        --> ⊢ ∑ o, blk G 0 o * (N * turn t * N' * blk G o 0) = κ⁻¹ ^ 2 • (N * turn t' * N')
        simp only [← e, bl, Matrix.mul_sum, Matrix.sum_mul, smul_sum, Matrix.mul_smul, Matrix.smul_mul,
          smul_smul, Matrix.mul_assoc, ← Matrix.mul_assoc N' N, hN, Matrix.one_mul]
        --> ⊢ ∑ x, (κ⁻¹ * √(F.n x) / √(F.n 0) * (κ⁻¹ * √(F.n 0) / √(F.n x))) • (N * (blk (gate u v) 0 x * (turn t * (blk (gate u v) x 0 * N')))) = ∑ x, κ⁻¹ ^ 2 • (N * (blk (gate u v) 0 x * (turn t * (blk (gate u v) x 0 * N'))))
        exact sum_congr rfl fun o _ => by congr 1; /-> o : X;  x✝ : o ∈ univ  ⊢ κ⁻¹ * √(F.n o) / √(F.n 0) * (κ⁻¹ * √(F.n 0) / √(F.n o)) = κ⁻¹ ^ 2 -/ field_simp [n0 o, n0 0])
      hs vg g (sm _ (F.cb ⬝ᵥ turn t *ᵥ F.c)⁻¹ ⟨t, rfl⟩)
      ((inv_mul_eq_one₀ tv).2 (by rw [← N0, ← tt, Nc]; simp)) (fun y => by
        --> y : W → ℝ  ⊢ ∑ a, (((F.cb ⬝ᵥ turn t *ᵥ F.c)⁻¹ • (N * turn t * N')) *ᵥ y) a ^ 2 ≤ B * ∑ a, y a ^ 2
        obtain ⟨x, rfl⟩ : ∃ x, N *ᵥ x = y := ⟨N' *ᵥ y, by simp [hN']⟩
        --> ⊢ ∑ a, (((F.cb ⬝ᵥ turn t *ᵥ F.c)⁻¹ • (N * turn t * N')) *ᵥ N *ᵥ x) a ^ 2 ≤ B * ∑ a, (N *ᵥ x) a ^ 2
        simp only [smul_mulVec, tt, Pi.smul_apply, smul_eq_mul, mul_pow, ← mul_sum, Nn]
        --> ⊢ (F.cb ⬝ᵥ turn t *ᵥ F.c)⁻¹ ^ 2 * F.nrm (turn t *ᵥ x) ≤ B * F.nrm x
        grw [h.turn x]; field_simp; /-> ⊢ B * F.nrm x ≤ B * F.nrm x -/ rfl)
    --> h : Hyp F (κ⁻¹ • gate u v) (turn t✝) p E₁ E₂ B;  tv : F.cb ⬝ᵥ turn t✝ *ᵥ F.c ≠ 0
    --> tt : ∀ (x : Reg M → ℝ), (N * turn t✝ * N') *ᵥ N *ᵥ x = N *ᵥ turn t✝ *ᵥ x;  C : ℝ
    --> hC : ∀ n > 0, ∀ L > 0, Real.exp (-((1 + θ) * ((E₁ + E₂) / 2))) ^ (n * L) ≤ C ^ (n + L) * |Mach.Z G (N * turn t * N') (Pi.single 0 1) (Pi.single 0 1) (Pi.single 0 1) (Pi.single 0 1) n L|
    have := Mach.lower huv hN hB hκ hG (Real.exp_pos _) t _ _ _ _ C fun n =>
      ⟨n + 1, n.le_succ, n + 1, n.le_succ, hC _ n.succ_pos _ n.succ_pos⟩
    --> this : Real.log (49 * κ) + Real.log (Real.exp (-((1 + θ) * ((E₁ + E₂) / 2)))) ≤ 3 * value
    rw [Real.log_exp] at this; /-> this : Real.log (49 * κ) + -((1 + θ) * ((E₁ + E₂) / 2)) ≤ 3 * value -/ linarith
  --> ⊢ 3 * value - Real.log (49 * κ) ≤ (1 + θ) * ((E₁ + E₂) / 2)
  have : Nonempty M := not_isEmpty_iff.1 fun _ => by simpa using F.cb_c
  grw [θ1, p1] at hE
  --> hE : (E₁ + E₂) / 2 ≤ 10 ^ 2 * (1 / 10) ^ 2 / 10 ^ 19
  have := Mach.upper huv hN hB hκ hG (Real.exp_pos ((1 + θ) * ((E₁ + E₂) / 2))) fun y => by
    --> y : W × X → ℝ  ⊢ G *ᵥ y ⬝ᵥ G *ᵥ y ≤ Real.exp ((1 + θ) * ((E₁ + E₂) / 2)) ^ 2 * y ⬝ᵥ y
    have := g.bound vg (σ := 1) (ζ := 1) (E := (1 + θ) * ((E₁ + E₂) / 2)) (by positivity) E1.le E2
      (by grw [← p0.le]; simp) (by rw [norm_one]; linarith) (by grw [← θ0]; linarith) fun a => y a.swap
    --> this : ∑ a', ‖∑ a, scale 1 1 (mat 1 G) a' a * ↑(y a.swap)‖ ^ 2 ≤ Real.exp ((1 + θ) * ((E₁ + E₂) / 2) * ‖1‖ ^ 2) ^ 2 * ∑ a, ‖↑(y a.swap)‖ ^ 2
    simp only [scale, blocks, ite_self, mul_one, norm_one, one_pow, ← Complex.ofReal_mul,
      ← Complex.ofReal_sum, Complex.norm_real, Real.norm_eq_abs, sq_abs, mat, one_mul] at this
    --> this : ∑ x, (∑ i, of (fun a' a => blk G a'.1 a.1 a'.2 a.2) x i * y i.swap) ^ 2 ≤ Real.exp ((1 + θ) * ((E₁ + E₂) / 2)) ^ 2 * ∑ x, y x.swap ^ 2
    simp only [dotProduct, mulVec, ← (Equiv.prodComm X W).sum_comp, ← sq]
    --> ⊢ ∑ x, (∑ i, G x ((Equiv.prodComm X W) i) * y ((Equiv.prodComm X W) i)) ^ 2 ≤ … * ∑ i, y ((Equiv.prodComm X W) i) ^ 2
    exact this
  --> this : 3 * value ≤ Real.log (49 * κ) + Real.log (Real.exp ((1 + θ) * ((E₁ + E₂) / 2)))
  rw [Real.log_exp] at this; /-> this : 3 * value ≤ Real.log (49 * κ) + (1 + θ) * ((E₁ + E₂) / 2) -/ linarith

end Kag.Poly
end

section -- Dress.Hyp
/-! The two uses of `Close.gate`: the value, and an eigenvalue. -/
namespace Kag.Dress
noncomputable section
open Finset Matrix
set_option maxHeartbeats 400000

variable {M A : Type} [Fintype M] [DecidableEq M] [AddCommGroup A] [Module ℝ A] {ξ g χ p Λ Δ s E E₁ E₂ κ κ₁ t : ℝ}

def fmap (JM : M → ℝ) : (Reg M → ℝ) →ₗ[ℝ] (Reg M → ℝ) →ₗ[ℝ] ℝ :=
  .mk₂ ℝ (bf (form JM)) (bf_add _) (fun _ _ _ => bf_smul ..) (bf_add' _) fun _ _ _ => bf_smul' ..

theorem fmap_apply (JM : M → ℝ) (x y) : fmap JM x y = bf (form JM) x y := rfl

theorem Fit.pos (f : Fit ξ g χ p Λ Δ s E E₁ E₂) (h : Tilt ξ g χ) : E ≤ E₁ ∧ E ≤ E₂ ∧ 4e-7 ≤ p := by
  have {E0, s0, Λ0, Δ0, ..} := f
  --> E0 : 0 < E;  E1✝ : E ≤ 1e-30;  Λ0 : 1e-6 ≤ Λ;  Λ1✝ : Λ ≤ 1e-2;  Δ0 : 0 ≤ Δ;  s0 : 0 < s
  --> p0✝ : 4e-7 + Λ * ξ ^ 2 + 2.01 * Δ * χ ^ 2 / s ≤ p;  up✝ : 1.001 * E ≤ g * E₁
  --> down✝ : 1.001 * (1 + s) * E ≤ g * E₂
  have g0 : 0 < g := by linarith [h.g0]
  have g1 : g * E ≤ E := mul_le_of_le_one_left E0.le (by linarith [h.g1, h.ξ0, sq_nonneg ξ])
  refine ⟨le_of_mul_le_mul_left (by linarith [f.up]) g0,
    le_of_mul_le_mul_left (by linarith [f.down, mul_pos s0 E0]) g0, ?_⟩
  --> ⊢ 4e-7 ≤ p
  grw [← f.p0, add_assoc, le_add_iff_nonneg_right]; positivity

namespace Close
section
variable {ip Ω B : A →ₗ[ℝ] A →ₗ[ℝ] ℝ} {c e y : A} (h : Close ip Ω c e ξ g χ)
include h

theorem le_nrm (y) : al Ω c y ^ 2 ≤ nrm ip Ω c y ∧ ip y y ≤ 2 * nrm ip Ω c y ∧ nrm ip Ω c y ≤ 2 * ip y y := by
  have ⟨_, n0, _⟩ := h.pos
  --> left✝ : 0 < g;  n0 : 0 < (ip c) c;  right✝ : 0 < (Ω c) c
  have ⟨n1, n2, _⟩ := h.sizes
  --> n1 : g ≤ (ip c) c;  n2 : (ip c) c ≤ 1.15
  --> right✝ : 0.8 ≤ (Ω c) c ∧ (Ω c) c ≤ 1.2 ∧ g * (ip c) c ≤ (Ω c) c ^ 2
  have a : al Ω c y ^ 2 ≤ nrm ip Ω c y := by grw [nrm, (h.cs c y).3]; /-> ⊢ al Ω c y ^ 2 ≤ ((ip y) y - (ip c) c * (ip y) y / (ip c) c) / (ip c) c + al Ω c y ^ 2 -/ simp [n0.ne']
  have b := (sq_nonneg _).trans a
  --> b : 0 ≤ nrm ip Ω c y
  have k := h.skew_le y
  --> k : |skew ip Ω c y| ≤ (χ + χ ^ 2) * (ip y) y
  have χ0 := h.χ0
  --> χ0 : 0 ≤ χ
  have y0 := h.nn y
  --> y0 : 0 ≤ (ip y) y
  grw [h.χ1, abs_le, skew] at k
  --> k : -((0.16 + 0.16 ^ 2) * (ip y) y) ≤ (ip c) c * nrm ip Ω c y - (ip y) y ∧ (ip c) c * nrm ip Ω c y - (ip y) y ≤ (0.16 + 0.16 ^ 2) * (ip y) y
  exact ⟨a, by linarith [mul_le_mul_of_nonneg_right n2 b], by linarith [mul_le_mul_of_nonneg_right (h.g0.trans n1) b]⟩

theorem eig {n₀ : A → ℝ} {du : A → A} (f : Fit ξ g χ p Λ Δ s E E₁ E₂) (hB : ∀ x y, 2 * B x y ≤ n₀ x + n₀ y)
    (hN : ∀ y, n₀ y + (B c y - Ω c y) ^ 2 / E ≤ (1 - p) * ip y y + Λ * ip e y ^ 2)
    (d1 : ∀ x y, Ω (du x) y = ip x y) (d2 : ∀ x, ip (du x) (du x) ≤ (1 + 5e-8) * ip x x)
    (hκ : B c c = κ * Ω c c) (sy : ∀ x y, B x y = B y x) (hy : ∀ x, B x y = t * Ω x y) (y0 : 0 < ip y y)
    (ht : 1 - 2e-8 ≤ t) (hΔ : Λ ≤ Δ) : |t - κ| ≤ 0.5001 * (E₁ + E₂) := by
  have hs y : 0 + |skew ip Ω c y| ≤ (1 - 4e-7) * ip y y := by
    have χ0 := h.χ0
    --> χ0 : 0 ≤ χ
    have y0 := h.nn y
    --> y0 : 0 ≤ (ip y) y
    grw [h.skew_le y, h.χ1]; /-> ⊢ 0 + (0.16 + 0.16 ^ 2) * (ip y) y ≤ (1 - 4e-7) * (ip y) y -/ linarith
  let B' : (Fin 1 → A) →ₗ[ℝ] (Fin 1 → A) →ₗ[ℝ] ℝ := B.compl₁₂ (.proj 0) (.proj 0)
  have ⟨k1, k2⟩ := abs_le.1 (h.drift (B := B') (n₀ := fun y => n₀ (y 0)) (κ := κ) f (fun _ _ => hB _ _)
    (fun y => by simpa [B'] using hN (y 0)) hs d1 d2 (by simpa [B'] using hκ)).2
  --> k1 : -1e-15 ≤ κ - 1;  k2 : κ - 1 ≤ 1e-15
  have κ0 : 0 < κ := by linarith
  obtain ⟨t, rfl⟩ : ∃ r, t = κ * r := ⟨t / κ, by field⟩
  --> ⊢ |κ * t - κ| ≤ 0.5001 * (E₁ + E₂)
  have k := h.gate (B := B') (n₀ := fun y => n₀ (y 0)) (κ := κ) f (fun _ _ => hB _ _)
    (fun y => by simpa [B'] using hN (y 0)) hs d1 d2 (by simpa [B'] using hκ) (.inl hΔ) (fun _ _ => sy _ _)
    (fun x => by linarith [h.nn x]) (y := fun _ => y) (z := fun _ => t • y) (by simp [B', hy, mul_assoc])
  --> k : ((1 + 25e-8) * exc ip Ω c fun x => t • y) + (al Ω c (t • y) - al Ω c y) ^ 2 / E₂ ≤ (exc ip Ω c fun x => y) + E₁ * al Ω c y ^ 2
  have ⟨a, b, _⟩ := h.le_nrm y
  --> a : al Ω c y ^ 2 ≤ nrm ip Ω c y;  b : (ip y) y ≤ 2 * nrm ip Ω c y
  --> right✝ : nrm ip Ω c y ≤ 2 * (ip y) y
  have ⟨E1, E2, _⟩ := f.pos h.toTilt
  --> E1 : E ≤ E₁;  E2 : E ≤ E₂;  right✝ : 4e-7 ≤ p
  replace E1 := f.E0.trans_le E1
  --> E1 : 0 < E₁
  replace E2 := f.E0.trans_le E2
  --> E2 : 0 < E₂
  simp only [exc, Fin.sum_univ_one, show al Ω c (t • y) = t * al Ω c y by simp [al, mul_div],
    show nrm ip Ω c (t • y) = t ^ 2 * nrm ip Ω c y by simp [nrm, al]; ring] at k
  --> k : (1 + 25e-8) * (t ^ 2 * nrm ip Ω c y - (t * al Ω c y) ^ 2) + (t * al Ω c y - al Ω c y) ^ 2 / E₂ ≤ nrm ip Ω c y - al Ω c y ^ 2 + E₁ * al Ω c y ^ 2
  have t1 : 0.99999997 ≤ t := le_of_mul_le_mul_left (by linarith) κ0
  have t2 := mul_le_mul_of_nonneg_right (pow_le_pow_left₀ (by norm_num) t1 2) (sub_nonneg.2 a)
  --> t2 : 0.99999997 ^ 2 * (nrm ip Ω c y - al Ω c y ^ 2) ≤ t ^ 2 * (nrm ip Ω c y - al Ω c y ^ 2)
  replace k : 1e-7 * (nrm ip Ω c y - al Ω c y ^ 2) + al Ω c y ^ 2 * ((t - 1) ^ 2 / E₂) ≤ al Ω c y ^ 2 * E₁ := by
    simp only [div_eq_mul_inv] at k ⊢; /-> k : … + (t * al Ω c y - al Ω c y) ^ 2 * E₂⁻¹ ≤ …  ⊢ 1e-7 * (nrm ip Ω c y - al Ω c y ^ 2) + al Ω c y ^ 2 * ((t - 1) ^ 2 * E₂⁻¹) ≤ al Ω c y ^ 2 * E₁ -/ linarith only [k, t2, a]
  have a0 : al Ω c y ≠ 0 := fun z => by rw [z] at k; /-> k : 1e-7 * (nrm ip Ω c y - 0 ^ 2) + 0 ^ 2 * ((t - 1) ^ 2 / E₂) ≤ 0 ^ 2 * E₁;  z : al Ω c y = 0  ⊢ False -/ linarith only [k, b, y0]
  have r : CS (t - 1) E₁ E₂ := ⟨E1.le, E2.le, (div_le_iff₀ E2).1 <|
    le_of_mul_le_mul_left (a := al Ω c y ^ 2) (by linarith only [k, a]) (by positivity)⟩
  grw [← mul_sub_one, abs_mul, abs_of_pos κ0, show κ ≤ 1.0002 by linarith]
  --> ⊢ 1.0002 * |t - 1| ≤ 0.5001 * (E₁ + E₂)
  cases abs_choice (t - 1) <;> linarith [r.two, r.neg.two]

theorem turn_ge (T : A →ₗ[ℝ] A) (t1 : 0.999 ≤ ip e (T e)) (t2 : ∀ y, ip (T y) (T y) ≤ 26 * ip y y) :
    0.1 ≤ al Ω c (T c) := by
  have ⟨_, n2, _, _, _⟩ := h.sizes
  --> left✝² : g ≤ (ip c) c;  n2 : (ip c) c ≤ 1.15;  left✝¹ : 0.8 ≤ (Ω c) c;  left✝ : (Ω c) c ≤ 1.2
  --> right✝ : g * (ip c) c ≤ (Ω c) c ^ 2
  have ξ0 := h.ξ0
  --> ξ0 : 1e-3 ≤ ξ
  have a := (h.near (T c)).2.3
  --> a : ((Ω c) (T c) - (ip e) (T c)) ^ 2 ≤ ξ * (ip (T c)) (T c) * ξ
  have b := (h.cs e (T (c - e))).3
  --> b : (ip e) (T (c - e)) ^ 2 ≤ (ip e) e * (ip (T (c - e))) (T (c - e))
  grw [t2, n2, h.ξ1, h.ξ1] at a
  --> a : ((Ω c) (T c) - (ip e) (T c)) ^ 2 ≤ 7e-2 * (26 * 1.15) * 7e-2
  grw [h.one, t2, h.close, h.ξ1, map_sub, map_sub] at b
  --> b : ((ip e) (T c) - (ip e) (T e)) ^ 2 ≤ 1 * (26 * (0.998 * 7e-2 ^ 2))
  rw [al, le_div_iff₀ h.pos.2.2]
  --> ⊢ 0.1 * (Ω c) c ≤ (Ω c) (T c)
  linarith [abs_le_of_sq_le_sq' (b := 0.4) (a.trans (by norm_num)) (by norm_num),
    abs_le_of_sq_le_sq' (b := 0.4) (b.trans (by norm_num)) (by norm_num)]
end

variable {ip : (Reg M → ℝ) →ₗ[ℝ] (Reg M → ℝ) →ₗ[ℝ] ℝ} {c e : Reg M → ℝ} {JM : M → ℝ}
  (h : Close ip (fmap JM) c e ξ g χ) (df : ∀ y, ip y y ≤ 0 → y = 0)
include h df

theorem frame : ∃ F : Poly.Frame (Reg M), F.c = c ∧ (∀ y, F.cb ⬝ᵥ y = al (fmap JM) c y) ∧
    F.nrm = nrm ip (fmap JM) c ∧ F.exc = exc ip (fmap JM) c := by
  have ⟨_, n0, γ0⟩ := h.pos
  --> left✝ : 0 < g;  n0 : 0 < (ip c) c;  γ0 : 0 < ((fmap JM) c) c
  obtain ⟨cb, a⟩ : ∃ cb, ∀ y, cb ⬝ᵥ y = al (fmap JM) c y := ⟨(fmap JM c c)⁻¹ • (c ᵥ* form JM), fun y => by
    --> y : Reg M → ℝ  ⊢ (((fmap JM) c) c)⁻¹ • c ᵥ* form JM ⬝ᵥ y = al (fmap JM) c y
    rw [smul_dotProduct, ← dotProduct_mulVec]; /-> ⊢ (((fmap JM) c) c)⁻¹ • (c ⬝ᵥ form JM *ᵥ y) = al (fmap JM) c y -/ exact inv_mul_eq_div ..⟩
  obtain ⟨q, b⟩ : ∃ q : QuadraticForm ℝ (Reg M → ℝ), ∀ y, q y = nrm ip (fmap JM) c y - al (fmap JM) c y ^ 2 :=
    ⟨(ip c c)⁻¹ • (LinearMap.BilinMap.toQuadraticMap ip - (ip c c)⁻¹ • QuadraticMap.linMulLin (ip c) (ip c)),
      fun y => by simp [nrm]; /-> y : Reg M → ℝ  ⊢ ((ip c) c)⁻¹ * ((ip y) y - ((ip c) c)⁻¹ * ((ip c) y * (ip c) y)) = ((ip y) y - (ip c) y ^ 2 / (ip c) c) / (ip c) c -/ ring⟩
  refine ⟨⟨c, cb, q, 1, by rw [a, al, div_self γ0.ne'], by rw [b, nrm]; /-> ⊢ ((ip c) c - (ip c) c ^ 2 / (ip c) c) / (ip c) c + al (fmap JM) c c ^ 2 - al (fmap JM) c c ^ 2 = 0 -/ field,
    fun y => by linarith [b y, h.le_nrm y], fun y z z' => df y ?_, rfl, by simp⟩, rfl, a, ?_, ?_⟩
  --> y : Reg M → ℝ;  z : q y = 0;  z' : cb ⬝ᵥ y = 0  ⊢ (ip y) y ≤ 0
  · rw [b, ← a, z'] at z; /-> z : nrm ip (fmap JM) c y - 0 ^ 2 = 0 -/ linarith [h.le_nrm y]
  --> ⊢ { c := c, cb := cb, q := q, n := 1, cb_c := ⋯, q_c := ⋯, q_nonneg := ⋯, definite := ⋯, n_zero := ⋯, n_pos := ⋯ }.nrm = nrm ip (fmap JM) c
  all_goals ext; simp [Poly.Frame.exc, Poly.Frame.nrm, a, b, exc]

theorem value {u} {t : Matrix (M × X) (X × M) ℝ} {n₀ : (X → Reg M → ℝ) → ℝ} {N : (Reg M → ℝ) → ℝ}
    {du : (Reg M → ℝ) → Reg M → ℝ} (hM : ∀ m, JM m ^ 2 = 1) (hu : dec JM u * u = 1) (κ0 : 0 < κ)
    (f : Fit ξ g χ p Λ Δ s E E₁ E₂) (hE : E₁ + E₂ ≤ 1e-38) (hΔ : (κ₁ - 1) ^ 2 ≤ Δ * E) (hB : ∀ x y, 2 * gmap JM u κ x y ≤ n₀ x + n₀ y)
    (hN : ∀ y, n₀ y + (gmap JM u κ (Pi.single 0 c) y - fmap JM c (y 0)) ^ 2 / E ≤
      ∑ o, if o = 0 then (1 - p) * ip (y o) (y o) + Λ * ip e (y o) ^ 2 else N (y o))
    (hs : ∀ y, N y + |skew ip (fmap JM) c y| ≤ (1 - 4e-7) * ip y y)
    (d1 : ∀ x y, fmap JM (du x) y = ip x y) (d2 : ∀ x, ip (du x) (du x) ≤ (1 + 5e-8) * ip x x)
    (d3 : ∀ x, N (du x) ≤ N x + 5e-8 * ip x x)
    (hκ : gmap JM u κ (Pi.single 0 c) (Pi.single 0 c) = κ₁ * fmap JM c c)
    (t1 : 0.999 ≤ ip e (turn t *ᵥ e)) (t2 : ∀ y, ip (turn t *ᵥ y) (turn t *ᵥ y) ≤ 26 * ip y y) :
    |κ₁ - 1| ≤ 1e-15 ∧ |3 * _root_.value - Real.log (49 * (κ * κ₁))| ≤ 0.5005 * (E₁ + E₂) := by
  have k := (h.drift f hB hN hs d1 d2 hκ).2
  --> k : |κ₁ - 1| ≤ 1e-15
  have κ1 : 0 < κ₁ := by linarith [abs_le.1 k]
  obtain ⟨F, Fc, Fb, Fn, Fe⟩ := h.frame df
  --> F : Poly.Frame (Reg M);  Fc : F.c = c;  Fb : ∀ (y : Reg M → ℝ), F.cb ⬝ᵥ y = al (fmap JM) c y
  --> Fn : F.nrm = nrm ip (fmap JM) c;  Fe : F.exc = exc ip (fmap JM) c
  have ⟨E1, E2, _⟩ := f.pos h.toTilt
  --> E1 : E ≤ E₁;  E2 : E ≤ E₂;  right✝ : 4e-7 ≤ p
  have ⟨_, _, γ0⟩ := h.pos
  --> left✝¹ : 0 < g;  left✝ : 0 < (ip c) c;  γ0 : 0 < ((fmap JM) c) c
  have tv : 0.1 ≤ al (fmap JM) c (turn t *ᵥ c) := h.turn_ge (turn t).mulVecLin t1 t2
  have hz y x : gmap JM u κ x y = κ₁ * ∑ o, fmap JM (x o) (jX o • Poly.act ((κ * κ₁)⁻¹ • Kag.gate u (dec JM u)) y o) := by
    have k (r : ℝ) G o : Poly.act (r • G) y o = r • Poly.act G y o := by ext; /-> x✝ : Reg M  ⊢ Poly.act (r • G) y o x✝ = (r • Poly.act G y o) x✝ -/ simp [Poly.act, mul_sum, mul_assoc]
    simp only [k, gmap_apply, gform, pairing_eq, fmap_apply, bf_smul', mul_sum]
    --> ⊢ ∑ i, κ⁻¹ * (jX i * bf (form JM) (x i) (Poly.act (Kag.gate u (dec JM u)) y i)) = ∑ i, κ₁ * (jX i * ((κ * κ₁)⁻¹ * bf (form JM) (x i) (Poly.act (Kag.gate u (dec JM u)) y i)))
    exact s1 fun _ => by field
  refine ⟨k, (Poly.value_near (F := F) (t := t) (p := 2.5e-7) (B := 1e5) (θ := 1e-3) hu (mul_pos κ0 κ1)
    ⟨?_, fun y => ?_, ?_, fun y => ?_⟩ ⟨by norm_num, by norm_num, by norm_num, by norm_num, f.E0.trans_le E1,
      f.E0.trans_le E2, by linarith only [hE], by linarith only [hE]⟩).trans_eq (by ring)⟩ <;>
    simp only [Fc, Fb, Fn, Fe]
  --> ⊢ al (fmap JM) c (Poly.act ((κ * κ₁)⁻¹ • Kag.gate u (dec JM u)) (Pi.single 0 c) 0) = 1
  · rw [hz, Fintype.sum_eq_single 0 (by simp +contextual), mul_right_inj' κ1.ne', jX_zero, one_smul] at hκ
    --> hκ : ((fmap JM) (Pi.single 0 c 0)) (Poly.act ((κ * κ₁)⁻¹ • Kag.gate u (dec JM u)) (Pi.single 0 c) 0) = ((fmap JM) c) c
    exact (div_eq_one_iff_eq γ0.ne').2 hκ
  --> y : X → Reg M → ℝ
  --> ⊢ (1 + 25e-8) * exc ip (fmap JM) c (Poly.act ((κ * κ₁)⁻¹ • Kag.gate u (dec JM u)) y) + (al (fmap JM) c (Poly.act ((κ * κ₁)⁻¹ • Kag.gate u (dec JM u)) y 0) - al (fmap JM) c (y 0)) ^ 2 / E₂ ≤ exc ip (fmap JM) c y + E₁ * al (fmap JM) c (y 0) ^ 2
  · have s o y : nrm ip (fmap JM) c (jX o • y) = nrm ip (fmap JM) c y := by
      simp [nrm, al, div_pow, mul_pow, ← mul_assoc, ← sq, jX_sq]
    simpa only [exc, s, jX_zero, one_smul] using
      h.gate f hB hN hs d1 d2 hκ (.inr hΔ) (fun x y => by simp only [gmap_apply, gform_comm hM x]) d3 (hz y)
  --> ⊢ al (fmap JM) c (turn t *ᵥ c) ≠ 0
  · positivity
  --> y : Reg M → ℝ
  --> ⊢ nrm ip (fmap JM) c (turn t *ᵥ y) ≤ 1e5 * al (fmap JM) c (turn t *ᵥ c) ^ 2 * nrm ip (fmap JM) c y
  · have := (sq_nonneg _).trans (h.le_nrm y).1
    --> this : 0 ≤ nrm ip (fmap JM) c y
    grw [(h.le_nrm _).2.2, t2, (h.le_nrm _).2.1, ← tv]; /-> ⊢ 2 * (26 * (2 * nrm ip (fmap JM) c y)) ≤ 1e5 * 0.1 ^ 2 * nrm ip (fmap JM) c y -/ linarith only [this]

end Close
end
end Kag.Dress
end

section -- Dress.Norm
/-! Weighted norms on the dressed register. -/
namespace Kag.Dress
noncomputable section
open Finset Matrix
set_option maxHeartbeats 400000

variable {M S V E F : Type} [Fintype M] [DecidableEq M] [Fintype S] [DecidableEq S] [Zero S]
  [Fintype V] [DecidableEq V] [Fintype E] [Fintype F]

theorem sl_add (x y : Reg (M × S) → ℝ) (s s') : sl (x + y) s s' = sl x s s' + sl y s s' := rfl
theorem sl_sub (x y : Reg (M × S) → ℝ) (s s') : sl (x - y) s s' = sl x s s' - sl y s s' := rfl
theorem sl_smul (c : ℝ) (y : Reg (M × S) → ℝ) (s s') : sl (c • y) s s' = c • sl y s s' := rfl

def unsl (y : S → S → Reg M → ℝ) (w : Reg (M × S)) : ℝ := y w.1.2 w.2.2.2 (w.1.1, w.2.1, w.2.2.1)

theorem sl_unsl (y : S → S → Reg M → ℝ) : sl (unsl y) = y := rfl

section
variable (JM : M → ℝ) (J : S → ℝ) (Q : Matrix (Reg M) (Reg M) ℝ) (G : S → S → ℝ) (g : S → S → Reg M → ℝ) (f : Reg M → S → ℝ)

def wq (y : Reg (M × S) → ℝ) : ℝ := ∑ s, ∑ s', ∑ w, g s s' w * (Q *ᵥ sl y s s') w ^ 2

def quot (s s' : S) (w : Reg M) : ℝ := f w s / f w s'

def boost (e : Reg M) (b : ℝ) (w : Reg M) (s : S) : ℝ := if w = e ∧ s = 0 then b else 1

def part (y : Reg (M × S) → ℝ) := unsl fun s s' => G s s' • sl y s s'

structure Bank : Prop where
  pos : ∀ w s, 0 < f w s
  zero : ∀ w, f w 0 = 1
  le : ∀ s s' w v, quot f s s' w ≤ 5 * quot f s s' v

def wn (y : Reg (M × S) → ℝ) : ℝ := ∑ s, ∑ s', G s s' * nsq (Q *ᵥ sl y s s')

def ipw : (Reg (M × S) → ℝ) →ₗ[ℝ] (Reg (M × S) → ℝ) →ₗ[ℝ] ℝ := by
  refine .mk₂ ℝ (fun x y => ∑ s, ∑ s', ∑ w, quot f s s' w * ((Q *ᵥ sl x s s') w * (Q *ᵥ sl y s s') w)) ?_ (fun c => ?_) ?_
    fun c => ?_ <;> simp only [sl_add, sl_smul, mulVec_add, Pi.add_apply, add_mul, mul_add, sum_add_distrib,
      implies_true] <;> simp [mulVec_smul, mul_sum, mul_assoc, mul_left_comm c]

def empty (x : Reg M → ℝ) : Reg (M × S) → ℝ := unsl fun s s' => if s' = 0 ∧ s = 0 then x else 0

def dual (x : Reg (M × S) → ℝ) : Reg (M × S) → ℝ :=
  unsl fun s s' => (J s * J s') • covec JM Q (quot f s' s * Q *ᵥ sl x s' s)

def bigTurn (t : Matrix (M × X) (X × M) ℝ) : Matrix ((M × S) × X) (X × M × S) ℝ :=
  of fun b c => if c.2.2 = 0 ∧ b.1.2 = 0 then t (b.1.1, b.2) (c.1, c.2.1) else 0
end

variable {JM : M → ℝ} {J : S → ℝ} {f f' : Reg M → S → ℝ} {g g' : S → S → Reg M → ℝ} {Q : Matrix (Reg M) (Reg M) ℝ} {G G' : S → S → ℝ} {C C' : ℝ}
  {x y : Reg (M × S) → ℝ} {u : Matrix (X × M) (M × X) ℝ} {e : Reg M} {κ η σ z : ℝ} {ev : Reg M → ℝ}

theorem ipw_apply : ipw Q f x y = ∑ s, ∑ s', ∑ w, quot f s s' w * ((Q *ᵥ sl x s s') w * (Q *ᵥ sl y s s') w) := rfl

theorem ipw_self : ipw Q f y y = wq Q (quot f) y := by simp only [wq, sq]; /-> ⊢ ((ipw Q f) y) y = ∑ x, ∑ x_1, ∑ x_2, quot f x x_1 x_2 * ((Q *ᵥ sl y x x_1) x_2 * (Q *ᵥ sl y x x_1) x_2) -/ rfl

theorem Bank.q (p : Bank f) (s s' w) : 0 < quot f s s' w := div_pos (p.1 ..) (p.1 ..)

theorem quot_inv (s s' w) : quot f s s' w = (quot f s' s w)⁻¹ := (inv_div ..).symm

theorem wn_eq : wn Q G y = wq Q (fun s s' _ => G s s') y := by simp only [wn, nsq, mul_sum, wq]

theorem wq_le (h : ∀ s s' w, g s s' w ≤ g' s s' w) : wq Q g y ≤ wq Q g' y := by unfold wq; gcongr; /-> s : S;  a✝² : s ∈ univ;  s' : S;  a✝¹ : s' ∈ univ;  w : Reg M;  a✝ : w ∈ univ  ⊢ g s s' w ≤ g' s s' w -/ exact h ..

theorem mul_wq : C * wq Q g y = wq Q (C * g · · ·) y := by simp only [wq, mul_sum, mul_assoc]

theorem add_wq : wq Q g y + wq Q g' y = wq Q (fun s s' w => g s s' w + g' s s' w) y := by simp only [wq, add_mul, sum_add_distrib]

theorem wq_mono (h : ∀ s s' w, g s s' w ≤ C * g' s s' w) : wq Q g y ≤ C * wq Q g' y := (wq_le h).trans mul_wq.ge

theorem wq_zero (h : ∀ s s' w, 0 ≤ g s s' w) : ∑ w, g 0 0 w * (Q *ᵥ sl y 0 0) w ^ 2 ≤ wq Q g y :=
  (wq_le (g := fun s s' w => if s' = 0 ∧ s = 0 then g s s' w else 0) (by grind)).trans' (by simp [wq, ite_and])

theorem ipw_part : ipw Q f x (part G y) = ipw Q f (part G x) y := by
  simp [ipw_apply, part, sl_unsl, mulVec_smul, mul_assoc, mul_left_comm (G ..)]

theorem form_part (h : ∀ s s', G s s' = G s' s) : fmap (J2 JM J) x (part G y) = fmap (J2 JM J) (part G x) y := by
  simp only [fmap_apply, form_sl, part, sl_unsl, bf_smul, bf_smul', h]

theorem wn_nonneg (h : ∀ s s', 0 ≤ G s s') (y) : 0 ≤ wn Q G y :=
  sum_nonneg fun _ _ => sum_nonneg fun _ _ => mul_nonneg (h ..) (nsq_nonneg _)

theorem un_nonneg (Q) (y : Reg (M × S) → ℝ) : 0 ≤ wn Q 1 y := wn_nonneg (by simp) y

theorem wn_mono (h : ∀ s s', G s s' ≤ C * G' s s') : wn Q G y ≤ C * wn Q G' y := by
  simp only [wn, mul_sum, ← mul_assoc]; gcongr ∑ _, ∑ _, ?_ * _; /-> x✝¹ : S;  a✝¹ : x✝¹ ∈ univ;  x✝ : S;  a✝ : x✝ ∈ univ  ⊢ 0 ≤ nsq (Q *ᵥ sl y x✝¹ x✝) -/ exacts [nsq_nonneg _, h ..]

theorem wq_add {a b : ℝ} (G0 : ∀ s s' w, 0 ≤ g s s' w) (h : CS 1 (a - 1) (b - 1)) :
    wq Q g (x + y) ≤ a * wq Q g x + b * wq Q g y := by
  simp only [wq, mul_sum, ← sum_add_distrib, sl_add, mulVec_add, mul_left_comm _ (g ..), ← mul_add]
  --> ⊢ ∑ x_1, ∑ x_2, ∑ x_3, g x_1 x_2 x_3 * (Q *ᵥ sl x x_1 x_2 + Q *ᵥ sl y x_1 x_2) x_3 ^ 2 ≤ ∑ x_1, ∑ x_2, ∑ x_3, g x_1 x_2 x_3 * (a * (Q *ᵥ sl x x_1 x_2) x_3 ^ 2 + b * (Q *ᵥ sl y x_1 x_2) x_3 ^ 2)
  gcongr; /-> x✝¹ : S;  a✝² : x✝¹ ∈ univ;  x✝ : S;  a✝¹ : x✝ ∈ univ;  x : Reg M;  a✝ : x ∈ univ  ⊢ 0 ≤ g x✝¹ x✝ x -/ exacts [G0 .., peter h ..]

theorem wn_add {a b : ℝ} (G0 : ∀ s s', 0 ≤ G s s') (h : CS 1 (a - 1) (b - 1)) :
    wn Q G (x + y) ≤ a * wn Q G x + b * wn Q G y := by simp only [wn_eq]; /-> ⊢ wq Q (fun s s' x => G s s') (x + y) ≤ a * wq Q (fun s s' x => G s s') x + b * wq Q (fun s s' x => G s s') y -/ exact wq_add (fun _ _ _ => G0 ..) h

theorem ipw_empty (f0 : Bank f) (he : Q *ᵥ ev = Pi.single e 1) : ipw Q f (empty ev) y = (Q *ᵥ sl y 0 0) e := by
  rw [ipw_apply, Fintype.sum_eq_single 0, Fintype.sum_eq_single 0] <;> simp +contextual [empty, sl_unsl, quot, f0.2, he, Pi.single_apply]

theorem sl_turn (t : Matrix (M × X) (X × M) ℝ) (s s') :
    sl (turn (bigTurn t) *ᵥ y) s s' = if s = 0 then turn t *ᵥ sl y s' 0 else 0 := by
  ext w
  --> w : Reg M  ⊢ sl (turn (bigTurn t) *ᵥ y) s s' w = (if s = 0 then turn t *ᵥ sl y s' 0 else 0) w
  by_cases z : s = 0 <;> simp [z, sl, turn, bigTurn, mulVec, dotProduct, Fintype.sum_prod_type, ite_and]

theorem ipw_turn {t : Matrix (M × X) (X × M) ℝ} (p : Bank f) (f1 : ∀ w s, 1 ≤ f w s)
    (h : ∀ y, nsq (Q *ᵥ turn t *ᵥ y) ≤ 26 * nsq (Q *ᵥ y)) (y) :
    ipw Q f (turn (bigTurn t) *ᵥ y) (turn (bigTurn t) *ᵥ y) ≤ 26 * ipw Q f y y := by
  simp only [ipw_self]
  --> ⊢ wq Q (quot f) (turn (bigTurn t) *ᵥ y) ≤ 26 * wq Q (quot f) y
  trans wn Q (fun s _ => if s = 0 then 1 else 0) (turn (bigTurn t) *ᵥ y)
  --> ⊢ wq Q (quot f) (turn (bigTurn t) *ᵥ y) ≤ wn Q (fun s x => if s = 0 then 1 else 0) (turn (bigTurn t) *ᵥ y)
  · rw [wn_eq, wq, wq]; gcongr 3 with s _ s' _ w
    --> s : S;  a✝² : s ∈ univ;  s' : S;  a✝¹ : s' ∈ univ;  w : Reg M;  a✝ : w ∈ univ
    --> ⊢ quot f s s' w * (Q *ᵥ sl (turn (bigTurn t) *ᵥ y) s s') w ^ 2 ≤ (if s = 0 then 1 else 0) * (Q *ᵥ sl (turn (bigTurn t) *ᵥ y) s s') w ^ 2
    split_ifs with z
    --> z : s = 0
    --> ⊢ quot f s s' w * (Q *ᵥ sl (turn (bigTurn t) *ᵥ y) s s') w ^ 2 ≤ 1 * (Q *ᵥ sl (turn (bigTurn t) *ᵥ y) s s') w ^ 2
    · grw [quot, z, p.2, ← f1, div_one]
    --> z : ¬s = 0
    --> ⊢ quot f s s' w * (Q *ᵥ sl (turn (bigTurn t) *ᵥ y) s s') w ^ 2 ≤ 0 * (Q *ᵥ sl (turn (bigTurn t) *ᵥ y) s s') w ^ 2
    · simp [sl_turn, z]
  --> ⊢ wn Q (fun s x => if s = 0 then 1 else 0) (turn (bigTurn t) *ᵥ y) ≤ 26 * wq Q (quot f) y
  refine le_trans ?_ (wq_mono (g := fun _ s _ => if s = 0 then 26 else 0) fun s s' w => ?_)
  --> ⊢ … ≤ wq Q (fun x s x_1 => if s = 0 then 26 else 0) y
  · simpa [← wn_eq, wn, sl_turn] using sum_le_sum fun s _ => h (sl y s 0)
  --> s s' : S;  w : Reg M  ⊢ (if s' = 0 then 26 else 0) ≤ 26 * quot f s s' w
  · split; simp [*, quot, p.2]; /-> h✝ : ¬s' = 0  ⊢ 0 ≤ 26 * quot f s s' w -/ positivity [p.q s s' w]

theorem Low.equiv (h : Low JM u Q e κ η σ z) (y : Reg (M × S) → ℝ) :
    wn Q 1 y ≤ 1000 * nsq y ∧ nsq y ≤ 1001 * wn Q 1 y := by
  have : nsq y = ∑ s, ∑ s', nsq (sl y s s') := by
    simp only [nsq, Fintype.sum_prod_type]; /-> ⊢ ∑ x, ∑ y_1, ∑ x_1, ∑ x_2, ∑ y_2, y ((x, y_1), x_1, x_2, y_2) ^ 2 = ∑ x, ∑ s', ∑ x_1, ∑ x_2, ∑ y_1, sl y x s' (x_1, x_2, y_1) ^ 2 -/ exact s2 fun _ => s4 fun _ => rfl
  simp only [this, wn, mul_sum, Pi.one_apply, one_mul]
  --> ⊢ ∑ x, ∑ x_1, nsq (Q *ᵥ sl y x x_1) ≤ ∑ x, ∑ i, 1000 * nsq (sl y x i) ∧ ∑ s, ∑ s', nsq (sl y s s') ≤ ∑ x, ∑ i, 1001 * nsq (Q *ᵥ sl y x i)
  constructor <;> gcongr; /-> x✝ : S;  a✝¹ : x✝ ∈ univ;  x : S;  a✝ : x ∈ univ  ⊢ nsq (Q *ᵥ sl y x✝ x) ≤ 1000 * nsq (sl y x✝ x) -/ exacts [h.le_nsq _, h.nsq_le _]

namespace Low
variable (h : Low JM u Q e κ η σ z) (hJ : ∀ s, J s ^ 2 = 1)
include h hJ

theorem form_cs (k : ∀ s s' w, CS 1 (g s s' w) (g' s' s w)) (l : ∀ s s' w v, g s s' w ≤ 1e5 * g s s' v) (x y) :
    CS (bf (form (J2 JM J)) x y) (1.0001 * wq Q g x) (wq Q g' y) := by
  refine (CS.sum fun s => CS.sum fun s' =>
    ((h.cs_wt (k s s') (l s s') (sl x s s') (sl y s' s)).sign (hJ s')).sign (hJ s)).mono ?_ ?_ sum_comm.le
  --> ⊢ bf (form (J2 JM J)) x y = ∑ i, ∑ i_1, J i * (J i_1 * bf (form JM) (sl x i i_1) (sl y i_1 i))
  · simp only [form_sl, mul_assoc]
  --> ⊢ ∑ i, ∑ i_1, 1.0001 * ∑ w, g i i_1 w * (Q *ᵥ sl x i i_1) w ^ 2 ≤ 1.0001 * wq Q g x
  · simp only [wq, mul_sum, le_rfl]

variable (p : Bank f)
include p

theorem form_le (g1 : ∀ s s' w, 1 ≤ g s s' w ∧ g s s' w ≤ 1e4 ∧ g s' s w = g s s' w) (x y) :
    CS (ipw Q f x y) (wq Q (quot f * g) x) (wq Q (quot f / g) y) ∧
    CS (fmap (J2 JM J) x y) (1.0001 * wq Q (quot f * g) x) (wq Q (quot f / g) y) := by
  refine ⟨.sum fun s => .sum fun s' => .sum fun w => .mul ?_ (cs_mul ..), h.form_cs hJ (fun s s' w => ?_) (fun s s' w v => ?_) x y⟩ <;>
    have := p.q s s' w <;> have := p.q s' s w <;> have ⟨a, b, c⟩ := g1 s s' w <;> dsimp
  --> s s' : S;  w : Reg M;  this✝ : 0 < quot f s s' w;  this : 0 < quot f s' s w;  a : 1 ≤ g s s' w
  --> b : g s s' w ≤ 1e4;  c : g s' s w = g s s' w
  --> ⊢ CS (quot f s s' w) (quot f s s' w * g s s' w) (quot f s s' w / g s s' w)
  · exact ⟨by positivity, by positivity, le_of_eq (by field)⟩
  --> s s' : S;  w : Reg M;  this✝ : 0 < quot f s s' w;  this : 0 < quot f s' s w;  a : 1 ≤ g s s' w
  --> b : g s s' w ≤ 1e4;  c : g s' s w = g s s' w
  --> ⊢ CS 1 (quot f s s' w * g s s' w) (quot f s' s w / g s' s w)
  · rw [c]; /-> ⊢ CS 1 (quot f s s' w * g s s' w) (quot f s' s w / g s s' w) -/ exact ⟨by positivity, by positivity, le_of_eq (by rw [quot_inv s']; /-> ⊢ 1 ^ 2 = quot f s s' w * g s s' w * ((quot f s s' w)⁻¹ / g s s' w) -/ field)⟩
  --> s s' : S;  w v : Reg M;  this✝ : 0 < quot f s s' w;  this : 0 < quot f s' s w;  a : 1 ≤ g s s' w
  --> b : g s s' w ≤ 1e4;  c : g s' s w = g s s' w
  --> ⊢ quot f s s' w * g s s' w ≤ 1e5 * (quot f s s' v * g s s' v)
  · have := p.q s s' v
    --> this : 0 < quot f s s' v
    grw [b, ← (g1 s s' v).1]; /-> ⊢ quot f s s' w * 1e4 ≤ 1e5 * (quot f s s' v * 1) -/ linarith [p.le s s' w v]

theorem krein (he : Q *ᵥ ev = Pi.single e 1) : Krein (ipw Q f) (fmap (J2 JM J)) (empty ev) := by
  have k := h.form_le hJ p (g := 1) (by norm_num)
  --> k : ∀ (x y : Reg (M × S) → ℝ), CS (((ipw Q f) x) y) (wq Q (quot f * 1) x) (wq Q (quot f / 1) y) ∧ CS (((fmap (J2 JM J)) x) y) (1.0001 * wq Q (quot f * 1) x) (wq Q (quot f / 1) y)
  simp only [mul_one, div_one, ← ipw_self] at k
  --> k : ∀ (x y : Reg (M × S) → ℝ), CS (((ipw Q f) x) y) (((ipw Q f) x) x) (((ipw Q f) y) y) ∧ CS (((fmap (J2 JM J)) x) y) (1.0001 * ((ipw Q f) x) x) (((ipw Q f) y) y)
  refine ⟨(k · · |>.1), by simp [ipw_apply, mul_comm], (k · · |>.2), form_comm, ?_, fun y => cs_amp (by norm_num) (k y y).1.1 ?_⟩
  --> ⊢ ((ipw Q f) (empty ev)) (empty ev) = 1
  · rw [ipw_empty p he]; /-> ⊢ (Q *ᵥ sl (empty ev) 0 0) e = 1 -/ simp [empty, sl_unsl, he]
  --> y : Reg (M × S) → ℝ
  --> ⊢ (((fmap (J2 JM J)) (empty ev)) y - ((ipw Q f) (empty ev)) y) ^ 2 ≤ 1e-7 ^ 2 * ((ipw Q f) y) y
  grw [ipw_self, ← wq_zero (p.q · · · |>.le), ipw_empty p he, fmap_apply, form_sl, Fintype.sum_eq_single 0, Fintype.sum_eq_single 0]
  rotate_left
  --> ⊢ ∀ (x : S), x ≠ 0 → J 0 * J x * bf (form JM) (sl (empty ev) 0 x) (sl y x 0) = 0
  iterate 2 simp +contextual [empty, sl_unsl, bf]
  --> ⊢ (J 0 * J 0 * bf (form JM) (sl (empty ev) 0 0) (sl y 0 0) - (Q *ᵥ sl y 0 0) e) ^ 2 ≤ 1e-7 ^ 2 * ∑ w, quot f 0 0 w * (Q *ᵥ sl y 0 0) w ^ 2
  simp only [quot, p.2, ← mul_sum]
  --> ⊢ … ≤ 1e-7 ^ 2 * (1 / 1 * ∑ i, (Q *ᵥ sl y 0 0) i ^ 2)
  grw [← sq, hJ, one_mul, h.form_vac (by simpa [empty, sl_unsl]), ← nsq]
  --> ⊢ 2e-16 * nsq (Q *ᵥ sl y 0 0) ≤ 1e-7 ^ 2 * (1 / 1 * nsq (Q *ᵥ sl y 0 0))
  linarith [nsq_nonneg (Q *ᵥ sl y 0 0)]

theorem form_dual (x y) : fmap (J2 JM J) (dual JM J Q f x) y = ipw Q f x y := by
  simp only [fmap_apply, form_sl, dual, sl_unsl, bf_smul, h.form_covec, ipw_apply]
  --> ⊢ ∑ x_1, ∑ x_2, J x_1 * J x_2 * (J x_1 * J x_2 * (quot f x_2 x_1 * Q *ᵥ sl x x_2 x_1) ⬝ᵥ Q *ᵥ sl y x_2 x_1) = ∑ s, ∑ s', ∑ w, quot f s s' w * ((Q *ᵥ sl x s s') w * (Q *ᵥ sl y s s') w)
  exact s2 fun _ => s1 fun _ => by ring_nf; /-> x✝¹ x✝ : S  ⊢ J x✝ ^ 2 * J x✝¹ ^ 2 * (quot f x✝¹ x✝ * Q *ᵥ sl x x✝¹ x✝) ⬝ᵥ Q *ᵥ sl y x✝¹ x✝ = ∑ x_1, quot f x✝¹ x✝ x_1 * (Q *ᵥ sl x x✝¹ x✝) x_1 * (Q *ᵥ sl y x✝¹ x✝) x_1 -/ simp [hJ, dotProduct]

theorem wq_dual (g1 : ∀ s s' w, 0 ≤ g s s' w ∧ g s s' w ≤ 1 ∧ g s' s w = g s s' w) (x) :
    wq Q (quot f * g) (dual JM J Q f x) ≤ wq Q (quot f * g) x + 5e-8 * ipw Q f x x := by
  rw [ipw_self, mul_wq, add_wq, wq, sum_comm]
  --> ⊢ ∑ y, ∑ x_1, ∑ w, (quot f * g) x_1 y w * (Q *ᵥ sl (dual JM J Q f x) x_1 y) w ^ 2 ≤ wq Q (fun s s' w => (quot f * g) s s' w + 5e-8 * quot f s s' w) x
  refine sum_le_sum fun s _ => sum_le_sum fun s' _ => ?_
  --> s : S;  x✝¹ : s ∈ univ;  s' : S;  x✝ : s' ∈ univ
  --> ⊢ ∑ w, (quot f * g) s' s w * (Q *ᵥ sl (dual JM J Q f x) s' s) w ^ 2 ≤ ∑ w, … s s' w * (Q *ᵥ sl x s s') w ^ 2
  simp only [dual, sl_unsl, mulVec_smul, Pi.smul_apply, Pi.mul_apply, smul_eq_mul, mul_pow, hJ, one_mul]
  --> ⊢ ∑ x_1, quot f s' s x_1 * g s' s x_1 * (Q *ᵥ covec JM Q (quot f s s' * Q *ᵥ sl x s s')) x_1 ^ 2 ≤ ∑ x_1, (quot f s s' x_1 * g s s' x_1 + 5e-8 * quot f s s' x_1) * (Q *ᵥ sl x s s') x_1 ^ 2
  grw [(h.covec_wt (a := 1 + 2.5e-8) (b := 5e7) (fun w => mul_nonneg (p.q s' s w).le (g1 s' s w).1)
    (fun w v => (mul_le_of_le_one_right (p.q ..).le (g1 ..).2.1).trans (p.le s' s w v)) _).1]
  --> ⊢ (1 + 25e-9) * ∑ w, quot f s' s w * g s' s w * (quot f s s' * Q *ᵥ sl x s s') w ^ 2 + 5e7 * (1e-16 * 5 * ∑ w, quot f s' s w * (quot f s s' * Q *ᵥ sl x s s') w ^ 2) ≤ …
  simp only [mul_sum, ← sum_add_distrib, Pi.mul_apply, mul_pow, ← mul_assoc, ← add_mul]
  --> ⊢ ∑ x_1, ((1 + 25e-9) * quot f s' s x_1 * g s' s x_1 + 5e7 * 1e-16 * 5 * quot f s' s x_1) * quot f s s' x_1 ^ 2 * (Q *ᵥ sl x s s') x_1 ^ 2 ≤ …
  gcongr 2 with w
  --> w : Reg M;  a✝ : w ∈ univ
  --> ⊢ ((1 + 25e-9) * quot f s' s w * g s' s w + 5e7 * 1e-16 * 5 * quot f s' s w) * quot f s s' w ^ 2 ≤ quot f s s' w * g s s' w + 5e-8 * quot f s s' w
  have := p.q s s' w
  --> this : 0 < quot f s s' w
  rw [quot_inv s']; field_simp; /-> ⊢ (1 + 25e-9) * g s' s w + 5e7 * 1e-16 * 5 ≤ g s s' w + 5e-8 -/ linarith [g1 s s' w]

theorem ipw_dual (x) : ipw Q f (dual JM J Q f x) (dual JM J Q f x) ≤ (1 + 5e-8) * ipw Q f x x := by
  simpa [ipw_self, add_mul] using h.wq_dual hJ p (g := 1) (by simp) x

end Low

section
variable {H : Matrix E E ℝ} {H' : Matrix F F ℝ} {ι : S → E → ℝ} {ι' : S → F → ℝ} {f f' : S → ℝ}

theorem trace_psd {P : Matrix E E ℝ} (h : P.PosSemidef) : ∃ (m : ℕ) (p : Fin m → E → ℝ),
    (∀ H, trace (H * P) = ∑ i, qf H (p i)) ∧ ∀ r, qf P r = ∑ i, (p i ⬝ᵥ r) ^ 2 := by
  obtain ⟨m, p, rfl⟩ := Light.psd_fin h
  --> m : ℕ;  p : Fin m → E → ℝ;  h : (∑ k, vecMulVec (p k) (star (p k))).PosSemidef
  --> ⊢ ∃ m_1 p_1, (∀ (H : Matrix E E ℝ), (H * ∑ k, vecMulVec (p k) (star (p k))).trace = ∑ i, qf H (p_1 i)) ∧ ∀ (r : E → ℝ), qf (∑ k, vecMulVec (p k) (star (p k))) r = ∑ i, (p_1 i ⬝ᵥ r) ^ 2
  refine ⟨m, p, fun H => ?_, fun r => ?_⟩
  --> H : Matrix E E ℝ  ⊢ (H * ∑ k, vecMulVec (p k) (star (p k))).trace = ∑ i, qf H (p i)
  · simp [mul_sum, mul_vecMulVec, qf, dotProduct_comm]
  --> r : E → ℝ  ⊢ qf (∑ k, vecMulVec (p k) (star (p k))) r = ∑ i, (p i ⬝ᵥ r) ^ 2
  · simp [qf, sum_mulVec, dotProduct_sum, vecMulVec_mulVec, sq, dotProduct_comm]

theorem psd_conj (h : H'.PosSemidef) (N : Matrix E F ℝ) : (N * H' * Nᵀ).PosSemidef := h.mul_mul_conjTranspose_same N

theorem Gram.size (g : Gram f ι C H) (g' : Gram f' ι' C' H') (f0 : ∀ s, 0 ≤ f s) (C0 : 0 ≤ C')
    (h : H'.PosSemidef) (N) : ∑ s, ∑ s', f s * f' s' * bf N (ι s) (ι' s') ^ 2 ≤ C' * C * size H N H' := by
  obtain ⟨m, p, a, b⟩ := trace_psd (psd_conj h N)
  --> m : ℕ;  p : Fin m → E → ℝ;  a : ∀ (H : Matrix E E ℝ), (H * (N * H' * Nᵀ)).trace = ∑ i, qf H (p i)
  --> b : ∀ (r : E → ℝ), qf (N * H' * Nᵀ) r = ∑ i, (p i ⬝ᵥ r) ^ 2
  trans ∑ s, f s * (C' * qf H' (ι s ᵥ* N))
  --> ⊢ ∑ s, ∑ s', f s * f' s' * bf N (ι s) (ι' s') ^ 2 ≤ ∑ s, f s * (C' * qf H' (ι s ᵥ* N))
  · simp only [mul_assoc, ← mul_sum, bf, dotProduct_mulVec]; gcongr; /-> x : S;  a✝ : x ∈ univ  ⊢ 0 ≤ f x -/ exacts [f0 _, g' _]
  --> ⊢ ∑ s, f s * (C' * qf H' (ι s ᵥ* N)) ≤ C' * C * Dress.size H N H'
  grw [Dress.size, a, mul_assoc, mul_sum, ← sum_le_sum fun i _ => g (p i)]
  --> ⊢ ∑ s, f s * (C' * qf H' (ι s ᵥ* N)) ≤ C' * ∑ i, ∑ s, f s * (p i ⬝ᵥ ι s) ^ 2
  simp only [← qf_conj, b, mul_sum]
  --> ⊢ ∑ x, ∑ i, f x * (C' * (p i ⬝ᵥ ι x) ^ 2) ≤ ∑ x, ∑ i, C' * (f i * (p x ⬝ᵥ ι i) ^ 2)
  exact (s2 fun _ => s1 fun _ => by ring).le

theorem size_kraus {W : Type} [Fintype W] (N : Matrix E V ℝ) (A : W → Matrix V F ℝ) :
    size H N (kraus A H') = ∑ w, size H (N * A w) H' := by
  simp only [size, kraus, Matrix.mul_sum, Matrix.sum_mul, trace_sum, transpose_mul, Matrix.mul_assoc]

theorem Gram.wq {N : Reg M → Matrix E F ℝ} {f f' : Reg M → S → ℝ} {H : Reg M → _} {H' : Reg M → _} (g : ∀ w, Gram (f w) ι C (H w))
    (g' : ∀ w, Gram (f' w) ι' C' (H' w)) (f0 : ∀ w s, 0 ≤ f w s)
    (C0 : 0 ≤ C') (h : ∀ w, (H' w).PosSemidef) (e : ∀ s s' w, (Q *ᵥ sl y s s') w = bf (N w) (ι s) (ι' s')) :
    wq Q (fun s s' w => f w s * f' w s') y ≤ C' * C * ∑ w, Dress.size (H w) (N w) (H' w) := by
  grw [mul_sum, ← sum_le_sum fun w _ => (g w).size (g' w) (f0 w) C0 (h w) (N w)]
  --> ⊢ Dress.wq Q (fun s s' w => f w s * f' w s') y ≤ ∑ i, ∑ s, ∑ s', f i s * f' i s' * bf (N i) (ι s) (ι' s') ^ 2
  simp only [Dress.wq, e]
  --> ⊢ ∑ x, ∑ x_1, ∑ x_2, f x_2 x * f' x_2 x_1 * bf (N x_2) (ι x) (ι' x_1) ^ 2 ≤ …
  exact (s3 fun _ => rfl).le

theorem sl_ten (N : Matrix E (V × M × X) ℝ) (ι' : S → V × M → ℝ) (s s' w) :
    (Q *ᵥ sl (ten ι N ι') s s') w = bf (N * slot (V := V) Q w) (ι s) (ι' s') := by
  rw [bf, dotProduct_mulVec, ← vecMul_vecMul]; /-> ⊢ (Q *ᵥ sl (ten ι N ι') s s') w = ι s ᵥ* N ᵥ* slot Q w ⬝ᵥ ι' s' -/ exact mulVec_glue Q (ι s ᵥ* N) (ι' s') w

theorem Gram.ten {ι' : S → V × M → ℝ} {H'} (g : Gram f ι C H) (g' : Gram f' ι' C' H') (f0 : ∀ s, 0 ≤ f s)
    (C0 : 0 ≤ C') (h : H'.PosSemidef) (N) :
    Dress.wn Q (fun s s' => f s * f' s') (ten ι N ι') ≤ C' * C * Dress.size H N (kraus (slot Q) H') := by
  rw [size_kraus, wn_eq]; /-> ⊢ Dress.wq Q (fun s s' x => f s * f' s') (Dress.ten ι N ι') ≤ C' * C * ∑ w, Dress.size H (N * slot Q w) H' -/ exact Gram.wq (fun _ => g) (fun _ => g') (fun _ => f0) C0 (fun _ => h) (sl_ten N ι')

theorem Gram.un {ι' : S → V × M → ℝ} {H'} (g : Gram 1 ι C H) (g' : Gram 1 ι' C' H') (C0 : 0 ≤ C')
    (h : H'.PosSemidef) (N) : Dress.wn Q 1 (Dress.ten ι N ι') ≤ C' * C * Dress.size H N (kraus (slot Q) H') := by
  simpa [Pi.one_def] using g.ten g' (by simp) C0 h N
end

end
end Kag.Dress
end

section -- Dress.Weight
/-! The weight of a window.  It decays with the age of the newest cell, which pays for the
reflections on the other side; `t` and `κ` are released when the last cell of a group leaves. -/
namespace Kag.Dress
noncomputable section
open Finset

variable {ℓ : ℕ}

def price (W c w : ℝ) (o : X) (s : Word ℓ) : ℝ := (if o = 0 then W else if s = 0 then c else 1) * w ^ len s

structure Lag where
  (ν l πA πB πC m U UR B r₀ r₁ : ℝ)

structure Wt extends Lag where
  (t a β κ γ γ₁ γ₃ lo hi p h h' Λ η : ℝ)

def swap (P : Wt) (L : Lag) (t h : ℝ) : Wt := { P with toLag := L, t, h }

/-- what the two weight systems share: the gate, and the prices of the defect and of the leak -/
structure Env where
  (ℓ k : ℕ) (η s z W c w cR wR δ j σ : ℝ)

def Room (ν B π d c : ℝ) : Prop := 0 < d ∧ (π + ν) * (π + ν + d) ≤ (c - B) * d

structure Env.OK (e : Env) : Prop where
  k0 : 400 ≤ e.k
  k1 : 2 * e.k ≤ e.ℓ
  s0 : 0 < e.s
  s1 : e.s ≤ 1
  z0 : 0 < e.z
  η1 : 0 ≤ e.η
  σ0 : 20 ≤ e.σ
  σ1 : e.σ ≤ 100
  W1 : 1 ≤ e.W
  c1 : 1 ≤ e.c
  w1 : 1 ≤ e.w
  wR1 : 1 ≤ e.wR

structure Axis (e : Env) (n : Word (e.ℓ + 1) → ℝ) : Prop where
  vac : 1.9999 ≤ n 0
  leak : ∑ z, price 1e9 e.cR e.wR (z 0) (Fin.tail z) * n z ^ 2 ≤ 1e9 * n 0 ^ 2 + e.δ
  sign : n 0 ^ 2 + e.j ≤ ∑ z, JS z * n z ^ 2

namespace Wt
variable (P : Wt) (e : Env)

/-- the inverse weight `n` steps before the end; `a` pays for defects below an empty cell -/
def iv (n : ℕ) : ℝ := (P.γ ^ n)⁻¹ - P.a * e.w ^ n
def top : ℝ := P.iv e e.ℓ / (P.γ₃ * P.t)
def need (n : ℕ) : ℝ := P.γ₁ * P.r₁ / (P.t * P.γ ^ e.ℓ) * P.γ ^ n + P.m * e.w⁻¹ ^ n

structure OK : Prop where
  t0 : 0 < P.t
  κ1 : 1 ≤ P.κ
  γ0 : 1 ≤ P.γ
  γ1 : 1 ≤ P.γ₁
  γ3 : 1 ≤ P.γ₃
  U0 : 0 < P.U
  UR0 : 0 ≤ P.UR
  B0 : 0 ≤ P.B
  ν0 : 0 ≤ P.ν
  l0 : 0 ≤ P.l
  m0 : 0 ≤ P.m
  π0 : 0 ≤ P.πB
  π1 : 0 ≤ P.πC
  r0 : 0 ≤ P.r₁
  η0 : 0 ≤ P.η
  lo0 : 0.05 ≤ P.lo
  lo1 : P.lo ≤ 1
  β1 : 1 ≤ P.β
  β2 : 1 ≤ e.wR / P.β
  lo2 : P.lo * P.γ₁ * P.β ^ e.ℓ ≤ P.t
  hi0 : P.hi ≤ 2
  hi1 : 1 ≤ P.hi
  hi2 : P.t * P.κ ≤ P.hi * P.iv e e.ℓ
  a0 : 0 ≤ P.a
  w1 : 1 ≤ e.w
  dC : P.t * P.κ / (e.s * P.U * e.W) / e.w ^ e.ℓ ≤ P.a * (e.w - P.γ⁻¹)
  dm : (e.s * P.U)⁻¹ ≤ P.m + P.γ₁ * P.r₁ / P.t * P.a * e.w ^ e.ℓ
  d1 : P.r₀ + (e.s * P.U * e.c)⁻¹ ≤ P.πC
  dA : max (P.need e 0) (P.need e e.k) ≤ P.πA
  dB : max (P.need e e.k) (P.need e e.ℓ) ≤ P.πB
  rA : P.πA < P.top e
  rAm : (P.πA + P.ν) * (P.top e + P.ν) ≤ (P.UR + P.B) * (P.top e - P.πA)
  rAp : (P.πA - P.ν) * (P.top e - P.ν) ≤ (P.UR - P.B) * (P.top e - P.πA)
  r1 : Room P.ν P.B P.πC (P.top e - P.πC) (P.UR * e.cR)
  rB : Room P.ν P.B P.πB (P.top e / P.κ - P.πB) (P.UR * (e.wR / P.β) ^ e.k)
  rC : Room P.ν P.B (P.lo⁻¹ + (e.s * P.U * e.W)⁻¹) ((P.γ * P.β / (P.γ₁ * P.γ₃) - 1) / P.hi) (P.UR * 1e9)
  e0 : 1 + (e.s * P.U * e.W)⁻¹ ≤ P.ν - P.l
  e1 : P.UR * e.δ - P.B * e.j ≤ 1.999 * P.l
  f0 : 1 + P.η ≤ (1 - P.p) * P.γ₃
  f1 : 1 + P.η ≤ (1 - P.p - P.h) * (P.γ₃ * P.t)
  f2 : 1 + P.η ≤ (1 - P.p - P.h') * (P.γ₃ * P.κ)

def raw (s : Word ℓ) : ℝ := P.t / P.iv e (rem s) / P.β ^ len s * if ℓ + e.k < len s + rem s then P.κ else 1
def f (s : Word e.ℓ) : ℝ := if s = 0 then 1 else P.raw e s
def ft (s : Word e.ℓ) : ℝ := if s = 0 then 1 else P.raw e s / P.γ₁
def fin (z : Word (e.ℓ + 1)) : ℝ := if z = 0 then P.ν + P.l else P.iv e (rem z - 1) * P.β ^ len z / (P.γ₃ * P.t) / if e.ℓ + 1 + e.k < len z + rem z then P.κ else 1

def ini (o : X) (s : Word e.ℓ) : ℝ :=
  if o = 0 then (P.ft e s)⁻¹ + (e.s * P.U * e.W)⁻¹ / e.w ^ len s else if s = 0 then P.πC else (if len s < e.k then P.πA else P.πB) * P.β ^ len s

theorem cs_grow {π T c ν B J x T' c' : ℝ} (h : ∀ J, J ^ 2 = 1 → CS (π - ν * J) (T - π) (c - B * J - (π - ν * J))) (j : J ^ 2 = 1)
    (x1 : 1 ≤ x) (hT : T * x ≤ T') (hc : c * x ≤ c') : CS (π * x - ν * J) (T' - π * x) (c' - B * J - (π * x - ν * J)) := by
  have k y (h : 0 ≤ y) : CS y y y := ⟨h, h, (sq y).le⟩
  refine (((h J j).mul (k ((x + 1) / 2) ?_)).add ((h (-J) (by rwa [neg_sq])).mul (k ((x - 1) / 2) ?_))).mono ?_ ?_ ?_ <;> linarith

theorem cs_room {π T y c : ℝ} (d : π < T) (h : (π - y) * (T - y) ≤ c * (T - π)) :
    CS (π - y) (T - π) (c - (π - y)) :=
  ⟨by linarith, nonneg_of_mul_nonneg_right (a := T - π) (by linarith [sq_nonneg (π - y)]) (by linarith),
    by linarith⟩

variable {P e} (ok : P.OK e) (oe : e.OK)
include ok

theorem iv_le {n} (h : n ≤ e.ℓ) : P.iv e e.ℓ ≤ P.iv e n ∧ 0 < P.iv e n ∧ P.iv e n ≤ 1 := by
  have {t0, κ1, γ0, a0, w1, hi1, ..} := ok
  --> t0 : 0 < P.t;  κ1 : 1 ≤ P.κ;  γ0 : 1 ≤ P.γ;  γ1✝ : 1 ≤ P.γ₁;  γ3✝ : 1 ≤ P.γ₃;  U0✝ : 0 < P.U
  --> UR0✝ : 0 ≤ P.UR;  B0✝ : 0 ≤ P.B;  ν0✝ : 0 ≤ P.ν;  l0✝ : 0 ≤ P.l;  m0✝ : 0 ≤ P.m;  π0✝ : 0 ≤ P.πB
  --> π1✝ : 0 ≤ P.πC;  r0✝ : 0 ≤ P.r₁;  η0✝ : 0 ≤ P.η;  lo0✝ : 5e-2 ≤ P.lo;  lo1✝ : P.lo ≤ 1;  β1✝ : 1 ≤ P.β
  --> β2✝ : 1 ≤ e.wR / P.β;  lo2✝ : P.lo * P.γ₁ * P.β ^ e.ℓ ≤ P.t;  hi0✝ : P.hi ≤ 2;  hi1 : 1 ≤ P.hi
  --> hi2✝ : P.t * P.κ ≤ P.hi * P.iv e e.ℓ;  a0 : 0 ≤ P.a;  w1 : 1 ≤ e.w
  --> dC✝ : P.t * P.κ / (e.s * P.U * e.W) / e.w ^ e.ℓ ≤ P.a * (e.w - P.γ⁻¹)
  --> dm✝ : (e.s * P.U)⁻¹ ≤ P.m + P.γ₁ * P.r₁ / P.t * P.a * e.w ^ e.ℓ
  --> d1✝ : P.r₀ + (e.s * P.U * e.c)⁻¹ ≤ P.πC;  dA✝ : max (P.need e 0) (P.need e e.k) ≤ P.πA
  --> dB✝ : max (P.need e e.k) (P.need e e.ℓ) ≤ P.πB;  rA✝ : P.πA < P.top e
  --> rAm✝ : (P.πA + P.ν) * (P.top e + P.ν) ≤ (P.UR + P.B) * (P.top e - P.πA)
  --> rAp✝ : (P.πA - P.ν) * (P.top e - P.ν) ≤ (P.UR - P.B) * (P.top e - P.πA)
  --> r1✝ : Room P.ν P.B P.πC (P.top e - P.πC) (P.UR * e.cR)
  --> rB✝ : Room P.ν P.B P.πB (P.top e / P.κ - P.πB) (P.UR * (e.wR / P.β) ^ e.k)
  --> rC✝ : Room P.ν P.B (P.lo⁻¹ + (e.s * P.U * e.W)⁻¹) ((P.γ * P.β / (P.γ₁ * P.γ₃) - 1) / P.hi) (P.UR * 1e9)
  --> e0✝ : 1 + (e.s * P.U * e.W)⁻¹ ≤ P.ν - P.l;  e1✝ : P.UR * e.δ - P.B * e.j ≤ 1.999 * P.l
  --> f0✝ : 1 + P.η ≤ (1 - P.p) * P.γ₃;  f1✝ : 1 + P.η ≤ (1 - P.p - P.h) * (P.γ₃ * P.t)
  --> f2✝ : 1 + P.η ≤ (1 - P.p - P.h') * (P.γ₃ * P.κ)
  have : P.iv e e.ℓ ≤ P.iv e n := by unfold iv; /-> ⊢ (P.γ ^ e.ℓ)⁻¹ - P.a * e.w ^ e.ℓ ≤ (P.γ ^ n)⁻¹ - P.a * e.w ^ n -/ gcongr
  refine ⟨this, this.trans_lt' (pos_of_mul_pos_right (ok.hi2.trans_lt' (by positivity)) (by positivity)), ?_⟩
  --> ⊢ P.iv e n ≤ 1
  grw [iv, ← a0, ← γ0]; /-> ⊢ (1 ^ n)⁻¹ - 0 * e.w ^ n ≤ 1 -/ simp

theorem range (s) : P.lo ≤ P.ft e s ∧ P.ft e s ≤ P.f e s ∧ P.f e s ≤ P.hi := by
  have {t0, κ1, γ0, γ1, β1, ..} := ok
  --> t0 : 0 < P.t;  κ1 : 1 ≤ P.κ;  γ0 : 1 ≤ P.γ;  γ1 : 1 ≤ P.γ₁;  γ3✝ : 1 ≤ P.γ₃;  U0✝ : 0 < P.U
  --> UR0✝ : 0 ≤ P.UR;  B0✝ : 0 ≤ P.B;  ν0✝ : 0 ≤ P.ν;  l0✝ : 0 ≤ P.l;  m0✝ : 0 ≤ P.m;  π0✝ : 0 ≤ P.πB
  --> π1✝ : 0 ≤ P.πC;  r0✝ : 0 ≤ P.r₁;  η0✝ : 0 ≤ P.η;  lo0✝ : 5e-2 ≤ P.lo;  lo1✝ : P.lo ≤ 1;  β1 : 1 ≤ P.β
  --> β2✝ : 1 ≤ e.wR / P.β;  lo2✝ : P.lo * P.γ₁ * P.β ^ e.ℓ ≤ P.t;  hi0✝ : P.hi ≤ 2;  hi1✝ : 1 ≤ P.hi
  --> hi2✝ : P.t * P.κ ≤ P.hi * P.iv e e.ℓ;  a0✝ : 0 ≤ P.a;  w1✝ : 1 ≤ e.w
  --> dC✝ : P.t * P.κ / (e.s * P.U * e.W) / e.w ^ e.ℓ ≤ P.a * (e.w - P.γ⁻¹)
  --> dm✝ : (e.s * P.U)⁻¹ ≤ P.m + P.γ₁ * P.r₁ / P.t * P.a * e.w ^ e.ℓ
  --> d1✝ : P.r₀ + (e.s * P.U * e.c)⁻¹ ≤ P.πC;  dA✝ : max (P.need e 0) (P.need e e.k) ≤ P.πA
  --> dB✝ : max (P.need e e.k) (P.need e e.ℓ) ≤ P.πB;  rA✝ : P.πA < P.top e
  --> rAm✝ : (P.πA + P.ν) * (P.top e + P.ν) ≤ (P.UR + P.B) * (P.top e - P.πA)
  --> rAp✝ : (P.πA - P.ν) * (P.top e - P.ν) ≤ (P.UR - P.B) * (P.top e - P.πA)
  --> r1✝ : Room P.ν P.B P.πC (P.top e - P.πC) (P.UR * e.cR)
  --> rB✝ : Room P.ν P.B P.πB (P.top e / P.κ - P.πB) (P.UR * (e.wR / P.β) ^ e.k)
  --> rC✝ : Room P.ν P.B (P.lo⁻¹ + (e.s * P.U * e.W)⁻¹) ((P.γ * P.β / (P.γ₁ * P.γ₃) - 1) / P.hi) (P.UR * 1e9)
  --> e0✝ : 1 + (e.s * P.U * e.W)⁻¹ ≤ P.ν - P.l;  e1✝ : P.UR * e.δ - P.B * e.j ≤ 1.999 * P.l
  --> f0✝ : 1 + P.η ≤ (1 - P.p) * P.γ₃;  f1✝ : 1 + P.η ≤ (1 - P.p - P.h) * (P.γ₃ * P.t)
  --> f2✝ : 1 + P.η ≤ (1 - P.p - P.h') * (P.γ₃ * P.κ)
  unfold f ft raw; split
  --> h✝ : s = 0  ⊢ P.lo ≤ 1 ∧ 1 ≤ 1 ∧ 1 ≤ P.hi
  · exact ⟨ok.lo1, le_rfl, ok.hi1⟩
  --> h✝ : ¬s = 0
  --> ⊢ P.lo ≤ (P.t / P.iv e (rem s) / P.β ^ len s * if e.ℓ + e.k < len s + rem s then P.κ else 1) / P.γ₁ ∧ ((P.t / P.iv e (rem s) / P.β ^ len s * if e.ℓ + e.k < len s + rem s then P.κ else 1) / P.γ₁ ≤ P.t / P.iv e (rem s) / P.β ^ len s * if e.ℓ + e.k < len s + rem s then P.κ else 1) ∧ (P.t / P.iv e (rem s) / P.β ^ len s * if e.ℓ + e.k < len s + rem s then P.κ else 1) ≤ P.hi
  have ⟨a, b, c⟩ := iv_le ok (len_rem s).2.1
  --> a : P.iv e e.ℓ ≤ P.iv e (rem s);  b : 0 < P.iv e (rem s);  c : P.iv e (rem s) ≤ 1
  refine ⟨?_, div_le_self (by positivity) γ1, ?_⟩
  --> ⊢ P.lo ≤ (P.t / P.iv e (rem s) / P.β ^ len s * if e.ℓ + e.k < len s + rem s then P.κ else 1) / P.γ₁
  · grw [le_div_iff₀ (by positivity), (le_div_iff₀ (by positivity)).2 ok.lo2, c, pow_le_pow_right₀ β1 (len_rem s).1, div_one]
    --> ⊢ P.t / P.β ^ e.ℓ ≤ P.t / P.β ^ e.ℓ * if e.ℓ + e.k < len s + rem s then P.κ else 1
    exact le_mul_of_one_le_right (by positivity) (by split <;> simp [κ1])
  --> ⊢ (P.t / P.iv e (rem s) / P.β ^ len s * if e.ℓ + e.k < len s + rem s then P.κ else 1) ≤ P.hi
  · have := ok.hi1
    --> this : 1 ≤ P.hi
    grw [← β1, one_pow, div_one, div_mul_eq_mul_div, div_le_iff₀ b, ← a, ← ok.hi2]; /-> ⊢ (P.t * if e.ℓ + e.k < len s + rem s then P.κ else 1) ≤ P.t * P.κ -/ split <;> simp [t0, κ1]

theorem ft_pos (s) : 0 < P.ft e s := by linarith [range ok s, ok.lo0]
theorem f_pos (s) : 0 < P.f e s := by linarith [range ok s, ok.lo0]

theorem room {π T J c π' d c' : ℝ} (r : Room P.ν P.B π' d c') (j : J ^ 2 = 1) (π0 : 0 ≤ π) (π1 : π ≤ π')
    (hT : d ≤ T - π) (hc : c' ≤ c) : CS (π - P.ν * J) (T - π) (c - P.B * J - (π - P.ν * J)) := by
  have {ν0, B0, ..} := ok
  --> t0✝ : 0 < P.t;  κ1✝ : 1 ≤ P.κ;  γ0✝ : 1 ≤ P.γ;  γ1✝ : 1 ≤ P.γ₁;  γ3✝ : 1 ≤ P.γ₃;  U0✝ : 0 < P.U
  --> UR0✝ : 0 ≤ P.UR;  B0 : 0 ≤ P.B;  ν0 : 0 ≤ P.ν;  l0✝ : 0 ≤ P.l;  m0✝ : 0 ≤ P.m;  π0✝ : 0 ≤ P.πB
  --> π1✝ : 0 ≤ P.πC;  r0✝ : 0 ≤ P.r₁;  η0✝ : 0 ≤ P.η;  lo0✝ : 5e-2 ≤ P.lo;  lo1✝ : P.lo ≤ 1;  β1✝ : 1 ≤ P.β
  --> β2✝ : 1 ≤ e.wR / P.β;  lo2✝ : P.lo * P.γ₁ * P.β ^ e.ℓ ≤ P.t;  hi0✝ : P.hi ≤ 2;  hi1✝ : 1 ≤ P.hi
  --> hi2✝ : P.t * P.κ ≤ P.hi * P.iv e e.ℓ;  a0✝ : 0 ≤ P.a;  w1✝ : 1 ≤ e.w
  --> dC✝ : P.t * P.κ / (e.s * P.U * e.W) / e.w ^ e.ℓ ≤ P.a * (e.w - P.γ⁻¹)
  --> dm✝ : (e.s * P.U)⁻¹ ≤ P.m + P.γ₁ * P.r₁ / P.t * P.a * e.w ^ e.ℓ
  --> d1✝ : P.r₀ + (e.s * P.U * e.c)⁻¹ ≤ P.πC;  dA✝ : max (P.need e 0) (P.need e e.k) ≤ P.πA
  --> dB✝ : max (P.need e e.k) (P.need e e.ℓ) ≤ P.πB;  rA✝ : P.πA < P.top e
  --> rAm✝ : (P.πA + P.ν) * (P.top e + P.ν) ≤ (P.UR + P.B) * (P.top e - P.πA)
  --> rAp✝ : (P.πA - P.ν) * (P.top e - P.ν) ≤ (P.UR - P.B) * (P.top e - P.πA)
  --> r1✝ : Room P.ν P.B P.πC (P.top e - P.πC) (P.UR * e.cR)
  --> rB✝ : Room P.ν P.B P.πB (P.top e / P.κ - P.πB) (P.UR * (e.wR / P.β) ^ e.k)
  --> rC✝ : Room P.ν P.B (P.lo⁻¹ + (e.s * P.U * e.W)⁻¹) ((P.γ * P.β / (P.γ₁ * P.γ₃) - 1) / P.hi) (P.UR * 1e9)
  --> e0✝ : 1 + (e.s * P.U * e.W)⁻¹ ≤ P.ν - P.l;  e1✝ : P.UR * e.δ - P.B * e.j ≤ 1.999 * P.l
  --> f0✝ : 1 + P.η ≤ (1 - P.p) * P.γ₃;  f1✝ : 1 + P.η ≤ (1 - P.p - P.h) * (P.γ₃ * P.t)
  --> f2✝ : 1 + P.η ≤ (1 - P.p - P.h') * (P.γ₃ * P.κ)
  have k := cs_room (π := π') (T := π' + d) (y := -P.ν) (c := c' - P.B) (by linarith [r.1]) (by linarith [r.2])
  --> k : CS (π' - -P.ν) (π' + d - π') (c' - P.B - (π' - -P.ν))
  refine CS.mono ⟨k.1, k.2, (sq_le_sq' ?_ ?_).trans k.3⟩ rfl (by linarith) ?_ <;>
    rcases sq_eq_one_iff.1 j with rfl | rfl <;> linarith

include oe

theorem need_le {a n b : ℕ} (h : a ≤ n) (h' : n ≤ b) : P.need e n ≤ max (P.need e a) (P.need e b) := by
  have {t0, γ0, γ1, m0, r0, ..} := ok
  --> t0 : 0 < P.t;  κ1✝ : 1 ≤ P.κ;  γ0 : 1 ≤ P.γ;  γ1 : 1 ≤ P.γ₁;  γ3✝ : 1 ≤ P.γ₃;  U0✝ : 0 < P.U
  --> UR0✝ : 0 ≤ P.UR;  B0✝ : 0 ≤ P.B;  ν0✝ : 0 ≤ P.ν;  l0✝ : 0 ≤ P.l;  m0 : 0 ≤ P.m;  π0✝ : 0 ≤ P.πB
  --> π1✝ : 0 ≤ P.πC;  r0 : 0 ≤ P.r₁;  η0✝ : 0 ≤ P.η;  lo0✝ : 5e-2 ≤ P.lo;  lo1✝ : P.lo ≤ 1;  β1✝ : 1 ≤ P.β
  --> β2✝ : 1 ≤ e.wR / P.β;  lo2✝ : P.lo * P.γ₁ * P.β ^ e.ℓ ≤ P.t;  hi0✝ : P.hi ≤ 2;  hi1✝ : 1 ≤ P.hi
  --> hi2✝ : P.t * P.κ ≤ P.hi * P.iv e e.ℓ;  a0✝ : 0 ≤ P.a;  w1✝ : 1 ≤ e.w
  --> dC✝ : P.t * P.κ / (e.s * P.U * e.W) / e.w ^ e.ℓ ≤ P.a * (e.w - P.γ⁻¹)
  --> dm✝ : (e.s * P.U)⁻¹ ≤ P.m + P.γ₁ * P.r₁ / P.t * P.a * e.w ^ e.ℓ
  --> d1✝ : P.r₀ + (e.s * P.U * e.c)⁻¹ ≤ P.πC;  dA✝ : max (P.need e 0) (P.need e e.k) ≤ P.πA
  --> dB✝ : max (P.need e e.k) (P.need e e.ℓ) ≤ P.πB;  rA✝ : P.πA < P.top e
  --> rAm✝ : (P.πA + P.ν) * (P.top e + P.ν) ≤ (P.UR + P.B) * (P.top e - P.πA)
  --> rAp✝ : (P.πA - P.ν) * (P.top e - P.ν) ≤ (P.UR - P.B) * (P.top e - P.πA)
  --> r1✝ : Room P.ν P.B P.πC (P.top e - P.πC) (P.UR * e.cR)
  --> rB✝ : Room P.ν P.B P.πB (P.top e / P.κ - P.πB) (P.UR * (e.wR / P.β) ^ e.k)
  --> rC✝ : Room P.ν P.B (P.lo⁻¹ + (e.s * P.U * e.W)⁻¹) ((P.γ * P.β / (P.γ₁ * P.γ₃) - 1) / P.hi) (P.UR * 1e9)
  --> e0✝ : 1 + (e.s * P.U * e.W)⁻¹ ≤ P.ν - P.l;  e1✝ : P.UR * e.δ - P.B * e.j ≤ 1.999 * P.l
  --> f0✝ : 1 + P.η ≤ (1 - P.p) * P.γ₃;  f1✝ : 1 + P.η ≤ (1 - P.p - P.h) * (P.γ₃ * P.t)
  --> f2✝ : 1 + P.η ≤ (1 - P.p - P.h') * (P.γ₃ * P.κ)
  have {s0, z0, w1, ..} := oe
  --> k0✝ : 400 ≤ e.k;  k1✝ : 2 * e.k ≤ e.ℓ;  s0 : 0 < e.s;  s1✝ : e.s ≤ 1;  z0 : 0 < e.z;  η1✝ : 0 ≤ e.η
  --> σ0✝ : 20 ≤ e.σ;  σ1✝ : e.σ ≤ 100;  W1✝ : 1 ≤ e.W;  c1✝ : 1 ≤ e.c;  w1 : 1 ≤ e.w;  wR1✝ : 1 ≤ e.wR
  simpa only [Pi.add_apply, smul_eq_mul, Real.rpow_natCast, need] using
    (((convexOn_rpow_left (b := P.γ) (by positivity)).smul (c := P.γ₁ * P.r₁ / (P.t * P.γ ^ e.ℓ))
    (by positivity)).add ((convexOn_rpow_left (b := e.w⁻¹) (by positivity)).smul (c := P.m)
    (by positivity))).le_max_of_mem_Icc (x := (a : ℝ)) (y := b) (z := n) trivial trivial
    ⟨mod_cast h, mod_cast h'⟩

theorem le_ini (o s) : (if o = 0 then 1 else if s = 0 then P.r₀ else P.r₁) / P.ft e s + (e.s * P.U * price e.W e.c e.w o s)⁻¹ ≤
    P.ini e o s := by
  have {t0, κ1, γ0, γ1, U0, r0, a0, ..} := ok
  --> t0 : 0 < P.t;  κ1 : 1 ≤ P.κ;  γ0 : 1 ≤ P.γ;  γ1 : 1 ≤ P.γ₁;  γ3✝ : 1 ≤ P.γ₃;  U0 : 0 < P.U
  --> UR0✝ : 0 ≤ P.UR;  B0✝ : 0 ≤ P.B;  ν0✝ : 0 ≤ P.ν;  l0✝ : 0 ≤ P.l;  m0✝ : 0 ≤ P.m;  π0✝ : 0 ≤ P.πB
  --> π1✝ : 0 ≤ P.πC;  r0 : 0 ≤ P.r₁;  η0✝ : 0 ≤ P.η;  lo0✝ : 5e-2 ≤ P.lo;  lo1✝ : P.lo ≤ 1;  β1✝ : 1 ≤ P.β
  --> β2✝ : 1 ≤ e.wR / P.β;  lo2✝ : P.lo * P.γ₁ * P.β ^ e.ℓ ≤ P.t;  hi0✝ : P.hi ≤ 2;  hi1✝ : 1 ≤ P.hi
  --> hi2✝ : P.t * P.κ ≤ P.hi * P.iv e e.ℓ;  a0 : 0 ≤ P.a;  w1✝ : 1 ≤ e.w
  --> dC✝ : P.t * P.κ / (e.s * P.U * e.W) / e.w ^ e.ℓ ≤ P.a * (e.w - P.γ⁻¹)
  --> dm✝ : (e.s * P.U)⁻¹ ≤ P.m + P.γ₁ * P.r₁ / P.t * P.a * e.w ^ e.ℓ
  --> d1✝ : P.r₀ + (e.s * P.U * e.c)⁻¹ ≤ P.πC;  dA✝ : max (P.need e 0) (P.need e e.k) ≤ P.πA
  --> dB✝ : max (P.need e e.k) (P.need e e.ℓ) ≤ P.πB;  rA✝ : P.πA < P.top e
  --> rAm✝ : (P.πA + P.ν) * (P.top e + P.ν) ≤ (P.UR + P.B) * (P.top e - P.πA)
  --> rAp✝ : (P.πA - P.ν) * (P.top e - P.ν) ≤ (P.UR - P.B) * (P.top e - P.πA)
  --> r1✝ : Room P.ν P.B P.πC (P.top e - P.πC) (P.UR * e.cR)
  --> rB✝ : Room P.ν P.B P.πB (P.top e / P.κ - P.πB) (P.UR * (e.wR / P.β) ^ e.k)
  --> rC✝ : Room P.ν P.B (P.lo⁻¹ + (e.s * P.U * e.W)⁻¹) ((P.γ * P.β / (P.γ₁ * P.γ₃) - 1) / P.hi) (P.UR * 1e9)
  --> e0✝ : 1 + (e.s * P.U * e.W)⁻¹ ≤ P.ν - P.l;  e1✝ : P.UR * e.δ - P.B * e.j ≤ 1.999 * P.l
  --> f0✝ : 1 + P.η ≤ (1 - P.p) * P.γ₃;  f1✝ : 1 + P.η ≤ (1 - P.p - P.h) * (P.γ₃ * P.t)
  --> f2✝ : 1 + P.η ≤ (1 - P.p - P.h') * (P.γ₃ * P.κ)
  have {s0, z0, w1, W1, ..} := oe
  --> k0✝ : 400 ≤ e.k;  k1✝ : 2 * e.k ≤ e.ℓ;  s0 : 0 < e.s;  s1✝ : e.s ≤ 1;  z0 : 0 < e.z;  η1✝ : 0 ≤ e.η
  --> σ0✝ : 20 ≤ e.σ;  σ1✝ : e.σ ≤ 100;  W1 : 1 ≤ e.W;  c1✝ : 1 ≤ e.c;  w1 : 1 ≤ e.w;  wR1✝ : 1 ≤ e.wR
  by_cases o0 : o = 0
  --> o0 : o = 0
  · simp only [ini, price, o0, reduceIte]; /-> ⊢ 1 / P.ft e s + (e.s * P.U * (e.W * e.w ^ len s))⁻¹ ≤ (P.ft e s)⁻¹ + (e.s * P.U * e.W)⁻¹ / e.w ^ len s -/ exact le_of_eq (by ring)
  --> o0 : ¬o = 0
  by_cases z : s = 0
  --> z : s = 0
  · simpa [ini, price, o0, z, ft] using ok.d1
  --> z : ¬s = 0
  have ⟨l1, l3, _, l2⟩ := len_rem s
  --> l1 : len s ≤ e.ℓ;  l3 : rem s ≤ e.ℓ;  left✝ : s = 0 → len s = 0 ∧ rem s = 0
  --> l2 : s ≠ 0 → e.ℓ < len s + rem s
  simp only [ini, price, o0, z, ft, reduceIte]
  --> ⊢ P.r₁ / (P.raw e s / P.γ₁) + (e.s * P.U * (1 * e.w ^ len s))⁻¹ ≤ (if len s < e.k then P.πA else P.πB) * P.β ^ len s
  have b1 := one_le_pow₀ (n := len s) ok.β1
  --> b1 : 1 ≤ P.β ^ len s
  trans P.need e (len s) * P.β ^ len s
  --> ⊢ P.r₁ / (P.raw e s / P.γ₁) + (e.s * P.U * (1 * e.w ^ len s))⁻¹ ≤ P.need e (len s) * P.β ^ len s
  · have := (iv_le ok l3).2.1
    --> this : 0 < P.iv e (rem s)
    have k : P.iv e (rem s) ≤ (P.γ ^ e.ℓ / P.γ ^ len s)⁻¹ - P.a * (e.w ^ e.ℓ / e.w ^ len s) := by
      grw [pow_le_pow_right₀ γ0 (l2 z).le, pow_le_pow_right₀ w1 (l2 z).le, iv, pow_add, pow_add]; field_simp; /-> ⊢ 1 - P.γ ^ rem s * P.a * e.w ^ rem s ≤ 1 - P.γ ^ rem s * P.a * e.w ^ rem s -/ rfl
    grw [raw, ← show 1 ≤ ite (e.ℓ + e.k < len s + rem s) P.κ 1 by split <;> simp [κ1], mul_one, div_right_comm P.t, div_right_comm _ (P.iv e _),
      div_div_eq_mul_div, k, le_mul_of_one_le_right (a := (e.s * P.U * (1 * e.w ^ len s))⁻¹) (by positivity) b1, mul_inv, ok.dm, need, inv_pow]
    --> ⊢ P.r₁ * ((P.γ ^ e.ℓ / P.γ ^ len s)⁻¹ - P.a * (e.w ^ e.ℓ / e.w ^ len s)) / (P.t / P.β ^ len s / P.γ₁) + (P.m + P.γ₁ * P.r₁ / P.t * P.a * e.w ^ e.ℓ) * (1 * e.w ^ len s)⁻¹ * P.β ^ len s ≤ (P.γ₁ * P.r₁ / (P.t * P.γ ^ e.ℓ) * P.γ ^ len s + P.m * (e.w ^ len s)⁻¹) * P.β ^ len s
    exact le_of_eq (by field)
  --> ⊢ P.need e (len s) * P.β ^ len s ≤ (if len s < e.k then P.πA else P.πB) * P.β ^ len s
  gcongr; split
  --> h✝ : len s < e.k  ⊢ P.need e (len s) ≤ P.πA
  · exact (need_le ok oe (by omega) (by omega)).trans ok.dA
  --> h✝ : ¬len s < e.k  ⊢ P.need e (len s) ≤ P.πB
  · exact (need_le ok oe (by omega) l1).trans ok.dB

theorem ini_fin (o s) (h : ¬(o = 0 ∧ s = 0)) {J : ℝ} (j : J ^ 2 = 1) :
    CS (P.ini e o s - P.ν * J) (P.fin e (push o s) - P.ini e o s)
      (P.UR * price 1e9 e.cR e.wR o s - P.B * J - (P.ini e o s - P.ν * J)) := by
  have {t0, κ1, γ0, γ1, γ3, UR0, U0, lo0, hi1, a0, ..} := ok
  --> t0 : 0 < P.t;  κ1 : 1 ≤ P.κ;  γ0 : 1 ≤ P.γ;  γ1 : 1 ≤ P.γ₁;  γ3 : 1 ≤ P.γ₃;  U0 : 0 < P.U
  --> UR0 : 0 ≤ P.UR;  B0✝ : 0 ≤ P.B;  ν0✝ : 0 ≤ P.ν;  l0✝ : 0 ≤ P.l;  m0✝ : 0 ≤ P.m;  π0✝ : 0 ≤ P.πB
  --> π1✝ : 0 ≤ P.πC;  r0✝ : 0 ≤ P.r₁;  η0✝ : 0 ≤ P.η;  lo0 : 5e-2 ≤ P.lo;  lo1✝ : P.lo ≤ 1;  β1✝ : 1 ≤ P.β
  --> β2✝ : 1 ≤ e.wR / P.β;  lo2✝ : P.lo * P.γ₁ * P.β ^ e.ℓ ≤ P.t;  hi0✝ : P.hi ≤ 2;  hi1 : 1 ≤ P.hi
  --> hi2✝ : P.t * P.κ ≤ P.hi * P.iv e e.ℓ;  a0 : 0 ≤ P.a;  w1✝ : 1 ≤ e.w
  --> dC✝ : P.t * P.κ / (e.s * P.U * e.W) / e.w ^ e.ℓ ≤ P.a * (e.w - P.γ⁻¹)
  --> dm✝ : (e.s * P.U)⁻¹ ≤ P.m + P.γ₁ * P.r₁ / P.t * P.a * e.w ^ e.ℓ
  --> d1✝ : P.r₀ + (e.s * P.U * e.c)⁻¹ ≤ P.πC;  dA✝ : max (P.need e 0) (P.need e e.k) ≤ P.πA
  --> dB✝ : max (P.need e e.k) (P.need e e.ℓ) ≤ P.πB;  rA✝ : P.πA < P.top e
  --> rAm✝ : (P.πA + P.ν) * (P.top e + P.ν) ≤ (P.UR + P.B) * (P.top e - P.πA)
  --> rAp✝ : (P.πA - P.ν) * (P.top e - P.ν) ≤ (P.UR - P.B) * (P.top e - P.πA)
  --> r1✝ : Room P.ν P.B P.πC (P.top e - P.πC) (P.UR * e.cR)
  --> rB✝ : Room P.ν P.B P.πB (P.top e / P.κ - P.πB) (P.UR * (e.wR / P.β) ^ e.k)
  --> rC✝ : Room P.ν P.B (P.lo⁻¹ + (e.s * P.U * e.W)⁻¹) ((P.γ * P.β / (P.γ₁ * P.γ₃) - 1) / P.hi) (P.UR * 1e9)
  --> e0✝ : 1 + (e.s * P.U * e.W)⁻¹ ≤ P.ν - P.l;  e1✝ : P.UR * e.δ - P.B * e.j ≤ 1.999 * P.l
  --> f0✝ : 1 + P.η ≤ (1 - P.p) * P.γ₃;  f1✝ : 1 + P.η ≤ (1 - P.p - P.h) * (P.γ₃ * P.t)
  --> f2✝ : 1 + P.η ≤ (1 - P.p - P.h') * (P.γ₃ * P.κ)
  have {wR1, k0, s0, W1, w1, ..} := oe
  --> k0 : 400 ≤ e.k;  k1✝ : 2 * e.k ≤ e.ℓ;  s0 : 0 < e.s;  s1✝ : e.s ≤ 1;  z0✝ : 0 < e.z;  η1✝ : 0 ≤ e.η
  --> σ0✝ : 20 ≤ e.σ;  σ1✝ : e.σ ≤ 100;  W1 : 1 ≤ e.W;  c1✝ : 1 ≤ e.c;  w1 : 1 ≤ e.w;  wR1 : 1 ≤ e.wR
  have {β1, β2, ..} := ok
  --> β1 : 1 ≤ P.β;  β2 : 1 ≤ e.wR / P.β
  have b1 := one_le_pow₀ (n := len s) β1
  --> b1 : 1 ≤ P.β ^ len s
  by_cases o0 : o = 0
  --> o0 : o = 0
  · have z : s ≠ 0 := by tauto
    have ⟨r1, r2, r3⟩ := range ok s
    --> r1 : P.lo ≤ P.ft e s;  r2 : P.ft e s ≤ P.f e s;  r3 : P.f e s ≤ P.hi
    have p := ft_pos ok s
    --> p : 0 < P.ft e s
    have g := sub_pos.1 ((div_pos_iff_of_pos_right (by positivity)).1 ok.rC.1)
    --> g : 1 < P.γ * P.β / (P.γ₁ * P.γ₃)
    simp only [ini, price, o0, reduceIte]
    --> ⊢ CS ((P.ft e s)⁻¹ + (e.s * P.U * e.W)⁻¹ / e.w ^ len s - P.ν * J) (P.fin e (push 0 s) - ((P.ft e s)⁻¹ + (e.s * P.U * e.W)⁻¹ / e.w ^ len s)) (P.UR * (1e9 * e.wR ^ len s) - P.B * J - ((P.ft e s)⁻¹ + (e.s * P.U * e.W)⁻¹ / e.w ^ len s - P.ν * J))
    refine room ok ok.rC j (by positivity) (by grw [← r1, ← w1]; simp) ?_ (by grw [← wR1]; /-> ⊢ P.UR * 1e9 ≤ P.UR * (1e9 * 1 ^ len s) -/ simp)
    --> ⊢ (P.γ * P.β / (P.γ₁ * P.γ₃) - 1) / P.hi ≤ P.fin e (push 0 s) - …
    have ⟨_, l1, _, l2⟩ := len_rem s
    --> left✝¹ : len s ≤ e.ℓ;  l1 : rem s ≤ e.ℓ;  left✝ : s = 0 → len s = 0 ∧ rem s = 0
    --> l2 : s ≠ 0 → e.ℓ < len s + rem s
    specialize l2 z
    --> l2 : e.ℓ < len s + rem s
    obtain ⟨r, hr⟩ : ∃ r, rem s = r + 1 := ⟨rem s - 1, by omega⟩
    have i0 := (iv_le ok (hr ▸ l1)).2.1
    --> i0 : 0 < P.iv e (r + 1)
    have k : P.γ * (P.iv e (r + 1) + P.t * P.κ / (e.s * P.U * e.W) / e.w ^ (len s + r) * e.w ^ r) ≤ P.iv e r := by
      grw [← pow_le_pow_right₀ w1 (by omega : e.ℓ ≤ len s + r), ok.dC, iv, iv]; /-> ⊢ P.γ * ((P.γ ^ (r + 1))⁻¹ - P.a * e.w ^ (r + 1) + P.a * (e.w - P.γ⁻¹) * e.w ^ r) ≤ (P.γ ^ r)⁻¹ - P.a * e.w ^ r -/ exact le_of_eq (by field)
    have := sub_pos.2 g
    --> this : 0 < P.γ * P.β / (P.γ₁ * P.γ₃) - 1
    grw [← r2.trans r3]
    --> ⊢ (P.γ * P.β / (P.γ₁ * P.γ₃) - 1) / P.ft e s ≤ …
    simp only [fin, push_eq_zero, z, and_false, reduceIte, ft, raw, len_push, rem_push, hr, Nat.add_sub_cancel,
      add_right_comm _ 1, add_lt_add_iff_right]
    --> ⊢ (P.γ * P.β / (P.γ₁ * P.γ₃) - 1) / ((P.t / P.iv e (r + 1) / P.β ^ len s * if e.ℓ + e.k < len s + (r + 1) then P.κ else 1) / P.γ₁) ≤ (P.iv e r * P.β ^ (len s + 1) / (P.γ₃ * P.t) / if e.ℓ + e.k < len s + (r + 1) then P.κ else 1) - (((P.t / P.iv e (r + 1) / P.β ^ len s * if e.ℓ + e.k < len s + (r + 1) then P.κ else 1) / P.γ₁)⁻¹ + (e.s * P.U * e.W)⁻¹ / e.w ^ len s)
    generalize hx : ite (e.ℓ + e.k < len s + (r + 1)) P.κ 1 = x
    --> x : ℝ;  hx : (if e.ℓ + e.k < len s + (r + 1) then P.κ else 1) = x
    --> ⊢ (P.γ * P.β / (P.γ₁ * P.γ₃) - 1) / (P.t / P.iv e (r + 1) / P.β ^ len s * x / P.γ₁) ≤ … / x - ((P.t / P.iv e (r + 1) / P.β ^ len s * x / P.γ₁)⁻¹ + (e.s * P.U * e.W)⁻¹ / e.w ^ len s)
    have ⟨x0, x1⟩ : 1 ≤ x ∧ x ≤ P.κ := by subst hx; /-> ⊢ (1 ≤ if e.ℓ + e.k < len s + (r + 1) then P.κ else 1) ∧ (if e.ℓ + e.k < len s + (r + 1) then P.κ else 1) ≤ P.κ -/ split <;> simp [κ1]
    grw [← γ1] at g
    --> g : 1 < P.γ * P.β / (1 * P.γ₃)
    grw [← k, ← x1]
    --> ⊢ … ≤ P.γ * (P.iv e (r + 1) + P.t * x / (e.s * P.U * e.W) / e.w ^ (len s + r) * e.w ^ r) * P.β ^ (len s + 1) / (P.γ₃ * P.t) / x - …
    linear_combination (norm := exact le_of_eq (by field)) (e.s * P.U * e.W)⁻¹ / e.w ^ len s * one_le_mul_of_one_le_of_one_le g.le b1
  --> o0 : ¬o = 0
  have T : (if len s < e.k then P.top e else P.top e / P.κ) * P.β ^ len s ≤ P.fin e (push o s) := by
    have := (iv_le ok le_rfl).2.1
    --> this : 0 < P.iv e e.ℓ
    grw [top, pow_le_pow_right₀ β1 (Nat.le_add_right (len s) 1)]; apply le_of_eq
    --> ⊢ (if len s < e.k then P.iv e e.ℓ / (P.γ₃ * P.t) else P.iv e e.ℓ / (P.γ₃ * P.t) / P.κ) * P.β ^ (len s + 1) = P.fin e (push o s)
    simp only [fin, push_eq_zero, o0, false_and, reduceIte, len_push, rem_push, Nat.add_sub_cancel]
    --> ⊢ … = P.iv e e.ℓ * P.β ^ (len s + 1) / (P.γ₃ * P.t) / if e.ℓ + 1 + e.k < len s + 1 + (e.ℓ + 1) then P.κ else 1
    split_ifs <;> first | omega | field
  simp only [ini, price, o0, reduceIte]
  --> ⊢ CS ((if s = 0 then P.πC else (if len s < e.k then P.πA else P.πB) * P.β ^ len s) - P.ν * J) (P.fin e (push o s) - if s = 0 then P.πC else (if len s < e.k then P.πA else P.πB) * P.β ^ len s) (P.UR * ((if s = 0 then e.cR else 1) * e.wR ^ len s) - P.B * J - ((if s = 0 then P.πC else (if len s < e.k then P.πA else P.πB) * P.β ^ len s) - P.ν * J))
  by_cases z : s = 0
  --> z : s = 0
  · simpa [z] using room (T := P.fin e (push o s)) ok ok.r1 j ok.π1 le_rfl (by simpa [z, show 0 < e.k by omega] using T) le_rfl
  --> z : ¬s = 0
  simp only [z, reduceIte, one_mul]
  --> ⊢ CS (… - P.ν * J) (P.fin e (push o s) - …) (P.UR * e.wR ^ len s - P.B * J - (… - P.ν * J))
  have c n (h : n ≤ len s) : P.UR * (e.wR / P.β) ^ n * P.β ^ len s ≤ P.UR * e.wR ^ len s := by
    grw [pow_le_pow_right₀ β2 h, div_pow]; field_simp; /-> ⊢ P.UR ≤ P.UR -/ rfl
  split_ifs at T ⊢
  --> h✝ : len s < e.k;  T : P.top e * P.β ^ len s ≤ P.fin e (push o s)
  --> ⊢ CS (P.πA * P.β ^ len s - P.ν * J) (P.fin e (push o s) - P.πA * P.β ^ len s) (P.UR * e.wR ^ len s - P.B * J - (P.πA * P.β ^ len s - P.ν * J))
  · refine cs_grow (fun J j => cs_room ok.rA ?_) j b1 T (c 0 (by omega))
    --> j✝ : J✝ ^ 2 = 1
    --> ⊢ (P.πA - P.ν * J) * (P.top e - P.ν * J) ≤ (P.UR * (e.wR / P.β) ^ 0 - P.B * J) * (P.top e - P.πA)
    rcases sq_eq_one_iff.1 j with rfl | rfl <;> linarith only [ok.rAm, ok.rAp]
  --> h✝ : ¬len s < e.k;  T : P.top e / P.κ * P.β ^ len s ≤ P.fin e (push o s)
  --> ⊢ CS (P.πB * P.β ^ len s - P.ν * J) (P.fin e (push o s) - P.πB * P.β ^ len s) (P.UR * e.wR ^ len s - P.B * J - (P.πB * P.β ^ len s - P.ν * J))
  · exact cs_grow (fun J j => room ok ok.rB j ok.π0 le_rfl le_rfl le_rfl) j b1 T (c _ (by omega))

theorem fin_le (b s) (h : ¬(s = 0 ∧ b = 0)) :
    (1 + P.η) * P.fin e (snoc s b) ≤ (1 - P.p - if b ≠ 0 ∧ len s ≤ e.k then if s = 0 then P.h else P.h' else 0) *
      (if b = 0 then 1 else P.β ^ (e.ℓ + 1)) / P.f e s := by
  have {t0, κ1, γ0, γ3, f0, f1, f2, η0, β1, ..} := ok
  --> t0 : 0 < P.t;  κ1 : 1 ≤ P.κ;  γ0 : 1 ≤ P.γ;  γ1✝ : 1 ≤ P.γ₁;  γ3 : 1 ≤ P.γ₃;  U0✝ : 0 < P.U
  --> UR0✝ : 0 ≤ P.UR;  B0✝ : 0 ≤ P.B;  ν0✝ : 0 ≤ P.ν;  l0✝ : 0 ≤ P.l;  m0✝ : 0 ≤ P.m;  π0✝ : 0 ≤ P.πB
  --> π1✝ : 0 ≤ P.πC;  r0✝ : 0 ≤ P.r₁;  η0 : 0 ≤ P.η;  lo0✝ : 5e-2 ≤ P.lo;  lo1✝ : P.lo ≤ 1;  β1 : 1 ≤ P.β
  --> β2✝ : 1 ≤ e.wR / P.β;  lo2✝ : P.lo * P.γ₁ * P.β ^ e.ℓ ≤ P.t;  hi0✝ : P.hi ≤ 2;  hi1✝ : 1 ≤ P.hi
  --> hi2✝ : P.t * P.κ ≤ P.hi * P.iv e e.ℓ;  a0✝ : 0 ≤ P.a;  w1✝ : 1 ≤ e.w
  --> dC✝ : P.t * P.κ / (e.s * P.U * e.W) / e.w ^ e.ℓ ≤ P.a * (e.w - P.γ⁻¹)
  --> dm✝ : (e.s * P.U)⁻¹ ≤ P.m + P.γ₁ * P.r₁ / P.t * P.a * e.w ^ e.ℓ
  --> d1✝ : P.r₀ + (e.s * P.U * e.c)⁻¹ ≤ P.πC;  dA✝ : max (P.need e 0) (P.need e e.k) ≤ P.πA
  --> dB✝ : max (P.need e e.k) (P.need e e.ℓ) ≤ P.πB;  rA✝ : P.πA < P.top e
  --> rAm✝ : (P.πA + P.ν) * (P.top e + P.ν) ≤ (P.UR + P.B) * (P.top e - P.πA)
  --> rAp✝ : (P.πA - P.ν) * (P.top e - P.ν) ≤ (P.UR - P.B) * (P.top e - P.πA)
  --> r1✝ : Room P.ν P.B P.πC (P.top e - P.πC) (P.UR * e.cR)
  --> rB✝ : Room P.ν P.B P.πB (P.top e / P.κ - P.πB) (P.UR * (e.wR / P.β) ^ e.k)
  --> rC✝ : Room P.ν P.B (P.lo⁻¹ + (e.s * P.U * e.W)⁻¹) ((P.γ * P.β / (P.γ₁ * P.γ₃) - 1) / P.hi) (P.UR * 1e9)
  --> e0✝ : 1 + (e.s * P.U * e.W)⁻¹ ≤ P.ν - P.l;  e1✝ : P.UR * e.δ - P.B * e.j ≤ 1.999 * P.l
  --> f0 : 1 + P.η ≤ (1 - P.p) * P.γ₃;  f1 : 1 + P.η ≤ (1 - P.p - P.h) * (P.γ₃ * P.t)
  --> f2 : 1 + P.η ≤ (1 - P.p - P.h') * (P.γ₃ * P.κ)
  have m {x} (h : 1 + P.η ≤ x) := h.trans (le_mul_of_one_le_right (h.trans' (by positivity)) (one_le_pow₀ (n := len s) β1))
  --> m : ∀ {x : ℝ}, 1 + P.η ≤ x → 1 + P.η ≤ x * P.β ^ len s
  have {k0, k1, s0, s1, ..} := oe
  --> k0 : 400 ≤ e.k;  k1 : 2 * e.k ≤ e.ℓ;  s0 : 0 < e.s;  s1 : e.s ≤ 1;  z0✝ : 0 < e.z;  η1✝ : 0 ≤ e.η
  --> σ0✝ : 20 ≤ e.σ;  σ1✝ : e.σ ≤ 100;  W1✝ : 1 ≤ e.W;  c1✝ : 1 ≤ e.c;  wR1✝ : 1 ≤ e.wR
  have ⟨l1, l2, l3, l4⟩ := len_rem s
  --> l1 : len s ≤ e.ℓ;  l2 : rem s ≤ e.ℓ;  l3 : s = 0 → len s = 0 ∧ rem s = 0
  --> l4 : s ≠ 0 → e.ℓ < len s + rem s
  have r : rem (snoc s b) = rem s + 1 := by
    have ⟨a, _, _, c⟩ := len_rem (snoc s b)
    --> a : len (snoc s b) ≤ e.ℓ + 1;  left✝¹ : rem (snoc s b) ≤ e.ℓ + 1
    --> left✝ : snoc s b = 0 → len (snoc s b) = 0 ∧ rem (snoc s b) = 0
    --> c : snoc s b ≠ 0 → e.ℓ + 1 < len (snoc s b) + rem (snoc s b)
    have := c (mt snoc_eq_zero.1 h)
    --> this : e.ℓ + 1 < len (snoc s b) + rem (snoc s b)
    have := rem_snoc (s := s) (b := b)
    --> this : rem (snoc s b) - 1 = rem s
    omega
  have f3 := f0.trans (le_mul_of_one_le_right (by linarith only [f0, η0]) κ1)
  --> f3 : 1 + P.η ≤ (1 - P.p) * P.γ₃ * P.κ
  have ⟨_, i0, i1⟩ := iv_le ok l2
  --> left✝ : P.iv e e.ℓ ≤ P.iv e (rem s);  i0 : 0 < P.iv e (rem s);  i1 : P.iv e (rem s) ≤ 1
  replace i1 := mul_le_mul_of_nonneg_left i1 (a := 1 + P.η) (by positivity)
  --> i1 : (1 + P.η) * P.iv e (rem s) ≤ (1 + P.η) * 1
  simp only [fin, snoc_eq_zero, h, reduceIte, raw, f, r, len_snoc, Nat.add_sub_cancel]
  --> ⊢ (1 + P.η) * ((P.iv e (rem s) * P.β ^ if b = 0 then len s else e.ℓ + 1) / (P.γ₃ * P.t) / if e.ℓ + 1 + e.k < (if b = 0 then len s else e.ℓ + 1) + (rem s + 1) then P.κ else 1) ≤ … / if s = 0 then 1 else P.t / P.iv e (rem s) / P.β ^ len s * if e.ℓ + e.k < len s + rem s then P.κ else 1
  clear ok oe
  by_cases z : s = 0 <;> by_cases b0 : b = 0 <;>
    simp only [z, b0, reduceIte, len_zero, rem_zero, ne_eq, not_true_eq_false, not_false_eq_true, true_and,
      false_and, forall_const] at l4 h i1 ⊢ <;> split_ifs <;>
    first | omega | (field_simp; linarith only [f0, f1, f2, f3, m f0, m f2, m f3, i1])

/-- one left window `s` and one register state, which is the vacuum iff `vac` -/
theorem decode {n} (hn : Axis e n) (s) (vac : Prop) [Decidable vac]
    (f3 : (if vac then 1 + P.η else e.s) * (P.ν + P.l) ≤ if s = 0 then 1 - P.p + if vac then P.Λ else 0 else (1 - P.p) * P.γ₁) (x) :
    ∑ o, ∑ s', P.ft e s * ((if o = 0 then 1 else if s' = 0 then P.r₀ else P.r₁) * (if vac then 1 + P.η else e.s) / P.ft e s' +
      (P.U * price e.W e.c e.w o s')⁻¹) * dc (line n) x o s' ^ 2 ≤
    ∑ b, ∑ s', (P.f e s / P.f e s' * ((1 - P.p - if b ≠ 0 ∧ len s' ≤ e.k then if s' = 0 then P.h else P.h' else 0) * if b = 0 then 1 else P.β ^ (e.ℓ + 1)) +
      if b = 0 ∧ vac ∧ s' = 0 ∧ s = 0 then P.Λ else 0) * x b s' ^ 2 := by
  have {t0, κ1, γ0, γ1, γ3, U0, UR0, B0, l0, ν0, ..} := ok
  --> t0 : 0 < P.t;  κ1 : 1 ≤ P.κ;  γ0 : 1 ≤ P.γ;  γ1 : 1 ≤ P.γ₁;  γ3 : 1 ≤ P.γ₃;  U0 : 0 < P.U
  --> UR0 : 0 ≤ P.UR;  B0 : 0 ≤ P.B;  ν0 : 0 ≤ P.ν;  l0 : 0 ≤ P.l;  m0✝ : 0 ≤ P.m;  π0✝ : 0 ≤ P.πB
  --> π1✝ : 0 ≤ P.πC;  r0✝ : 0 ≤ P.r₁;  η0✝ : 0 ≤ P.η;  lo0✝ : 5e-2 ≤ P.lo;  lo1✝ : P.lo ≤ 1;  β1✝ : 1 ≤ P.β
  --> β2✝ : 1 ≤ e.wR / P.β;  lo2✝ : P.lo * P.γ₁ * P.β ^ e.ℓ ≤ P.t;  hi0✝ : P.hi ≤ 2;  hi1✝ : 1 ≤ P.hi
  --> hi2✝ : P.t * P.κ ≤ P.hi * P.iv e e.ℓ;  a0✝ : 0 ≤ P.a;  w1✝ : 1 ≤ e.w
  --> dC✝ : P.t * P.κ / (e.s * P.U * e.W) / e.w ^ e.ℓ ≤ P.a * (e.w - P.γ⁻¹)
  --> dm✝ : (e.s * P.U)⁻¹ ≤ P.m + P.γ₁ * P.r₁ / P.t * P.a * e.w ^ e.ℓ
  --> d1✝ : P.r₀ + (e.s * P.U * e.c)⁻¹ ≤ P.πC;  dA✝ : max (P.need e 0) (P.need e e.k) ≤ P.πA
  --> dB✝ : max (P.need e e.k) (P.need e e.ℓ) ≤ P.πB;  rA✝ : P.πA < P.top e
  --> rAm✝ : (P.πA + P.ν) * (P.top e + P.ν) ≤ (P.UR + P.B) * (P.top e - P.πA)
  --> rAp✝ : (P.πA - P.ν) * (P.top e - P.ν) ≤ (P.UR - P.B) * (P.top e - P.πA)
  --> r1✝ : Room P.ν P.B P.πC (P.top e - P.πC) (P.UR * e.cR)
  --> rB✝ : Room P.ν P.B P.πB (P.top e / P.κ - P.πB) (P.UR * (e.wR / P.β) ^ e.k)
  --> rC✝ : Room P.ν P.B (P.lo⁻¹ + (e.s * P.U * e.W)⁻¹) ((P.γ * P.β / (P.γ₁ * P.γ₃) - 1) / P.hi) (P.UR * 1e9)
  --> e0✝ : 1 + (e.s * P.U * e.W)⁻¹ ≤ P.ν - P.l;  e1✝ : P.UR * e.δ - P.B * e.j ≤ 1.999 * P.l
  --> f0✝ : 1 + P.η ≤ (1 - P.p) * P.γ₃;  f1✝ : 1 + P.η ≤ (1 - P.p - P.h) * (P.γ₃ * P.t)
  --> f2✝ : 1 + P.η ≤ (1 - P.p - P.h') * (P.γ₃ * P.κ)
  have {s0, s1, w1, W1, c1, ..} := oe
  --> k0✝ : 400 ≤ e.k;  k1✝ : 2 * e.k ≤ e.ℓ;  s0 : 0 < e.s;  s1 : e.s ≤ 1;  z0✝ : 0 < e.z;  η1✝ : 0 ≤ e.η
  --> σ0✝ : 20 ≤ e.σ;  σ1✝ : e.σ ≤ 100;  W1 : 1 ≤ e.W;  c1 : 1 ≤ e.c;  w1 : 1 ≤ e.w;  wR1✝ : 1 ≤ e.wR
  have p := ft_pos ok s
  --> p : 0 < P.ft e s
  have p' := f_pos ok s
  --> p' : 0 < P.f e s
  generalize hd : (if vac then 1 + P.η else e.s) = d at f3 ⊢
  --> d : ℝ;  hd : (if vac then 1 + P.η else e.s) = d
  --> f3 : d * (P.ν + P.l) ≤ if s = 0 then 1 - P.p + if vac then P.Λ else 0 else (1 - P.p) * P.γ₁
  --> ⊢ ∑ o, ∑ s', P.ft e s * (… * d / P.ft e s' + (P.U * price e.W e.c e.w o s')⁻¹) * dc (line n) x o s' ^ 2 ≤ …
  replace s1 := le_add_of_le_of_nonneg s1 ok.η0
  --> s1 : e.s ≤ 1 + P.η
  have ⟨d1, d2⟩ : e.s ≤ d ∧ d ≤ 1 + P.η := by subst hd; /-> f3 : (if vac then 1 + P.η else e.s) * (P.ν + P.l) ≤ …  ⊢ (e.s ≤ if vac then 1 + P.η else e.s) ∧ (if vac then 1 + P.η else e.s) ≤ 1 + P.η -/ split <;> simp [s1]
  have d0 := s0.trans_le d1
  --> d0 : 0 < d
  have k := line_le n (fun z => P.ini e (z 0) (Fin.tail z)) (P.fin e)
    (fun z => P.UR * price 1e9 e.cR e.wR (z 0) (Fin.tail z) - P.B * JS z) P.ν P.l l0
    (by rw [← push_zero, push_tail]; simpa [ini, ft] using ok.e0) (by simp [fin])
    (fun z h => by
      --> z : Word (e.ℓ + 1);  h : z ≠ 0
      --> ⊢ CS (P.ini e (z 0) (Fin.tail z) - P.ν * JS z) (P.fin e z - P.ini e (z 0) (Fin.tail z)) (P.UR * price 1e9 e.cR e.wR (z 0) (Fin.tail z) - P.B * JS z - (P.ini e (z 0) (Fin.tail z) - P.ν * JS z))
      obtain ⟨o, s, rfl⟩ : ∃ o s, push o s = z := ⟨_, _, Fin.cons_self_tail z⟩
      --> ⊢ CS (P.ini e (push o s 0) (Fin.tail (push o s)) - P.ν * JS (push o s)) (P.fin e (push o s) - P.ini e (push o s 0) (Fin.tail (push o s))) (P.UR * price 1e9 e.cR e.wR (push o s 0) (Fin.tail (push o s)) - P.B * JS (push o s) - (P.ini e (push o s 0) (Fin.tail (push o s)) - P.ν * JS (push o s)))
      exact ini_fin ok oe o s (mt push_eq_zero.2 h) (JS_sq _))
    (by rw [show price 1e9 e.cR e.wR ((0 : Word (e.ℓ + 1)) 0) (Fin.tail (0 : Word (e.ℓ + 1))) = 1e9 by
          rw [← push_zero, push_tail]; /-> ⊢ price 1e9 e.cR e.wR (push 0 0 0) 0 = 1e9 -/ simp [price]]
        --> ⊢ ∑ z, (P.UR * price 1e9 e.cR e.wR (z 0) (Fin.tail z) - P.B * JS z) * n z ^ 2 ≤ (P.UR * 1e9 - P.B * JS 0 + P.l / 2) * n 0 ^ 2
        simp only [sub_mul, sum_sub_distrib, mul_assoc, ← mul_sum, JS_zero]
        --> ⊢ P.UR * ∑ i, price 1e9 e.cR e.wR (i 0) (Fin.tail i) * n i ^ 2 - P.B * ∑ i, JS i * n i ^ 2 ≤ (P.UR * 1e9 - P.B * 1 + P.l / 2) * n 0 ^ 2
        have : 3.998 ≤ n 0 ^ 2 := by grw [← hn.vac]; /-> ⊢ 3.998 ≤ 1.9999 ^ 2 -/ norm_num
        linear_combination P.UR * hn.leak + P.B * hn.sign + ok.e1 + P.l / 2 * this) x
  --> k : ∑ o, ∑ s, P.ini e (push o s 0) (Fin.tail (push o s)) * dc (line n) x o s ^ 2 ≤ ∑ b, ∑ s, P.fin e (snoc s b) * x b s ^ 2
  replace k := mul_le_mul_of_nonneg_left k (mul_pos p d0).le
  --> k : P.ft e s * d * … ≤ P.ft e s * d * …
  simp only [mul_sum, ← mul_assoc, push_head, push_tail] at k
  --> k : ∑ x_1, ∑ x_2, P.ft e s * d * P.ini e x_1 x_2 * dc (line n) x x_1 x_2 ^ 2 ≤ ∑ x_1, ∑ x_2, P.ft e s * d * P.fin e (snoc x_2 x_1) * x x_1 x_2 ^ 2
  refine le_trans ?_ (k.trans ?_) <;> gcongr ∑ o, ∑ s', ?_ * _ with o _ s'
  --> o : X;  a✝¹ : o ∈ univ;  s' : Word e.ℓ;  a✝ : s' ∈ univ  ⊢ … ≤ P.ft e s * d * P.ini e o s'
  · have : 0 < price e.W e.c e.w o s' := by unfold price; /-> ⊢ 0 < (if o = 0 then e.W else if s' = 0 then e.c else 1) * e.w ^ len s' -/ positivity
    grw [← le_ini ok oe, d1]; field_simp; /-> ⊢ … * P.U * price e.W e.c e.w o s' / P.ft e s' + 1 ≤ (if o = 0 then 1 else if s' = 0 then P.r₀ else P.r₁) * d * P.U * price e.W e.c e.w o s' / P.ft e s' + 1 -/ rfl
  --> o : X;  a✝¹ : o ∈ univ;  s' : Word e.ℓ;  a✝ : s' ∈ univ
  --> ⊢ P.ft e s * d * P.fin e (snoc s' o) ≤ P.f e s / P.f e s' * ((1 - P.p - if o ≠ 0 ∧ len s' ≤ e.k then if s' = 0 then P.h else P.h' else 0) * if o = 0 then 1 else P.β ^ (e.ℓ + 1)) + if o = 0 ∧ vac ∧ s' = 0 ∧ s = 0 then P.Λ else 0
  by_cases z : s' = 0 ∧ o = 0
  --> z : s' = 0 ∧ o = 0
  · simp only [z, fin, snoc_eq_zero, and_self, reduceIte, ne_eq, not_true_eq_false, false_and, true_and]
    --> ⊢ P.ft e s * d * (P.ν + P.l) ≤ P.f e s / P.f e 0 * ((1 - P.p - 0) * 1) + if vac ∧ s = 0 then P.Λ else 0
    by_cases z : s = 0
    --> z : s = 0
    · simpa [z, f, ft] using f3
    --> z : ¬s = 0
    · simp only [f, ft, z, reduceIte, and_false] at p p' ⊢
      --> p : 0 < P.raw e s / P.γ₁;  p' : 0 < P.raw e s
      --> ⊢ P.raw e s / P.γ₁ * d * (P.ν + P.l) ≤ P.raw e s / 1 * ((1 - P.p - 0) * 1) + 0
      grw [mul_assoc, f3, if_neg z]; field_simp; /-> ⊢ P.raw e s * (1 - P.p) ≤ P.raw e s * (1 - P.p - 0) + 0 -/ simp
  --> z : ¬(s' = 0 ∧ o = 0)
  · have : 0 ≤ P.fin e (snoc s' o) := by unfold fin; /-> ⊢ 0 ≤ if snoc s' o = 0 then P.ν + P.l else P.iv e (rem (snoc s' o) - 1) * P.β ^ len (snoc s' o) / (P.γ₃ * P.t) / if e.ℓ + 1 + e.k < len (snoc s' o) + rem (snoc s' o) then P.κ else 1 -/ positivity [(iv_le ok (Nat.sub_le_of_le_add (len_rem (snoc s' o)).2.1)).2.1]
    grw [(range ok s).2.1, mul_assoc, d2, fin_le ok oe _ _ z, if_neg (c := o = 0 ∧ _) (by tauto)]
    --> ⊢ P.f e s * (… / P.f e s') ≤ P.f e s / P.f e s' * ((1 - P.p - if o ≠ 0 ∧ len s' ≤ e.k then if s' = 0 then P.h else P.h' else 0) * if o = 0 then 1 else P.β ^ (e.ℓ + 1)) + 0
    apply le_of_eq; /-> ⊢ P.f e s * (((1 - P.p - if o ≠ 0 ∧ len s' ≤ e.k then if s' = 0 then P.h else P.h' else 0) * if o = 0 then 1 else P.β ^ (e.ℓ + 1)) / P.f e s') = P.f e s / P.f e s' * ((1 - P.p - if o ≠ 0 ∧ len s' ≤ e.k then if s' = 0 then P.h else P.h' else 0) * if o = 0 then 1 else P.β ^ (e.ℓ + 1)) + 0 -/ ring

end Wt
end
end Kag.Dress
end

section -- Dress.Chain
/-! The dressed gate is a contraction off its approximate vacuum. -/
namespace Kag.Dress
noncomputable section
open Finset Matrix
set_option maxHeartbeats 400000

structure Sys extends Wt where
  (ξ g χ Δ s E E₁ E₂ b : ℝ) (L L' : Lag)

/-- The multipliers `L` are used when the left word is not empty, and `L'` when the register is excited.
Words then weigh `b` times more, which moves the gain of a group's last input to its first. -/
structure Sys.OK (P : Sys) (v : Env) (ε τ ξ : ℝ) : Prop where
  wt : Wt.OK P.toWt v
  wt' : Wt.OK (swap P.toWt P.L P.t P.h) v
  wx : Wt.OK (swap P.toWt P.L' (P.b * P.t) P.h') v
  f3 : (1 + P.η) * (P.ν + P.l) ≤ 1 - P.p + P.Λ ∧ (1 + P.η) * (P.L.ν + P.L.l) ≤ (1 - P.p) * P.γ₁
  f4 : v.s * (P.L'.ν + P.L'.l) ≤ 1 - P.p
  U1 : P.L.U ≤ P.lo * P.U * 300 ∧ P.L'.U ≤ P.lo * P.U * 300
  b0 : 1 ≤ P.b
  b1 : P.b ≤ 5
  η1 : v.η ≤ P.η ∧ P.η ≤ 1e-3
  η2 : (v.η + 2.5e-5) * (P.b + P.b⁻¹ - 2) ≤ 1.99 * (P.η - v.η)
  r : v.z⁻¹ ≤ P.r₀ ∧ v.z⁻¹ / P.b ≤ P.r₁ ∧ P.b * v.z⁻¹ ≤ P.L.r₀ ∧ v.z⁻¹ ≤ P.L.r₁ ∧ v.z⁻¹ ≤ P.L'.r₀ ∧ v.z⁻¹ ≤ P.L'.r₁
  tilt : Tilt P.ξ P.g P.χ
  fit : Fit P.ξ P.g P.χ (P.p - 3e-8) P.Λ P.Δ P.s P.E P.E₁ P.E₂
  E0 : P.U * ε ≤ 0.998 * P.E
  τ1 : τ ≤ 1e-17 * P.E
  ξ1 : P.hi / P.lo * ξ ≤ 0.998 * P.ξ ^ 2
  h0 : 1 - P.h ≤ 24 / P.β ^ (v.ℓ + 1) ∧ 1 - P.h' ≤ 24 / P.β ^ (v.ℓ + 1) ∧ 1 ≤ 24 / P.β ^ (v.ℓ + 1)
  h1 : P.h' ≤ 0.5
  p0 : 5e-7 ≤ P.p
  p1 : P.p ≤ 0.1

variable {M : Type} [Fintype M] [DecidableEq M] (JM : M → ℝ) (u : Matrix (X × M) (M × X) ℝ)
  (Q : Matrix (Reg M) (Reg M) ℝ) (e : Reg M) (κ : ℝ) (v : Env) (n : Word (v.ℓ + 1) → ℝ)

/-- the indicator of the states with an old cell -/
def old (s s' : Word v.ℓ) : ℝ := if len s ≤ v.k ∧ len s' ≤ v.k then 0 else 1

def sharp (s s' : Word v.ℓ) (w : Reg M) : ℝ := boost e v.σ w s * boost e v.σ w s'

def sector (P : Sys) (w : Reg M) (s : Word v.ℓ) : Wt := swap P.toWt
  (if w = e then if s = 0 then P.toLag else P.L else P.L') (if w = e then P.t else P.b * P.t) (if w = e then P.h else P.h')

def weight (P : Sys) (w : Reg M) : Word v.ℓ → ℝ := (sector e v P w 0).f v

/-- `c` is fixed by the gate, up to the defect `rs` and the overflows on either side -/
structure State (ev : Reg M → ℝ) (c : Reg (M × Word v.ℓ) → ℝ) (rs ol or : X → Reg (M × Word v.ℓ) → ℝ)
    (ε τ ξ : ℝ) : Prop where
  low : Low JM u Q e κ v.η v.s v.z
  env : v.OK
  axis : Axis v n
  vac : Q *ᵥ ev = Pi.single e 1
  zip : ∀ x, gmap (J2 JM JS) (dressed JM u JS (line n)) κ x (or + Pi.single 0 c) =
    pairing (J2 JM JS) (d2 (line n) x) rs + pairing (J2 JM JS) x ol + fmap (J2 JM JS) (x 0) c
  res : ∑ o, wq Q (fun s s' w => price v.W v.c v.w o s * if w = e ∧ s' = 0 then 1 else 300) (rs o) ≤ ε
  left : ∀ i, wn Q 1 (ol i) ≤ τ
  right : ∀ i, wn Q 1 (or i) ≤ τ
  zero : wn Q 1 (or 0) ≤ τ ^ 2
  near : wq Q (sharp e v) (c - empty ev) ≤ ξ
  tail : wn Q (old v) c ≤ 2e-20

def inner (P : Sys) (y : X → Reg (M × Word v.ℓ) → ℝ) : ℝ :=
  ∑ s, ∑ s', ∑ o, ∑ w, let R := sector e v P w s
    R.ft v s * ((if o = 0 then 1 else if s' = 0 then R.r₀ else R.r₁) * (if w = e then 1 + R.η else v.s) / R.ft v s') *
      (Q *ᵥ sl (d2 (line n) y o) s s') w ^ 2

def outer (P : Sys) (o : X) (y : Reg (M × Word v.ℓ) → ℝ) : ℝ :=
  if o = 0 then (1 - P.p) * ipw Q (weight e v P) y y + P.Λ * (Q *ᵥ sl y 0 0) e ^ 2
  else wq Q (fun s s' w => quot (weight e v P) s s' w *
    ((1 - P.p - if len s' ≤ v.k then if s' = 0 then if w = e then P.h else P.h' else P.h' else 0) * P.β ^ (v.ℓ + 1))) y

theorem Env.OK.sharp_le {v : Env} (oe : v.OK) (s s' w) : 1 ≤ sharp e v s s' w ∧ sharp e v s s' w ≤ 1e4 ∧ sharp e v s' s w = sharp e v s s' w := by
  have k (s : Word v.ℓ) : 1 ≤ boost e v.σ w s ∧ boost e v.σ w s ≤ 100 := by
    unfold boost; /-> ⊢ (1 ≤ if w = e ∧ s = 0 then v.σ else 1) ∧ (if w = e ∧ s = 0 then v.σ else 1) ≤ 100 -/ constructor <;> split <;> linarith only [oe.σ0, oe.σ1]
  refine ⟨?_, ?_, mul_comm ..⟩ <;> unfold sharp <;> nlinarith only [k s, k s']

theorem Low.close {v : Env} {JM : M → ℝ} {u Q e κ η s z f ξ g χ c ev} (h : Low JM u Q e κ η s z) (oe : v.OK) (p : Bank f) (t : Tilt ξ g χ)
    (vac : Q *ᵥ ev = Pi.single e 1) (l : wq Q (quot f * sharp e v) (c - empty ev) ≤ 0.998 * ξ ^ 2) :
    Close (ipw Q f) (fmap (J2 JM JS)) c (empty ev) ξ g χ := by
  have q := p.q
  --> q : ∀ (s s' : Word v.ℓ) (w : Reg M), 0 < quot f s s' w
  refine ⟨h.krein JS_sq p vac, t, ipw_self.trans_le <| l.trans' <|
    wq_le fun s s' w => le_mul_of_one_le_right (q ..).le (oe.sharp_le e ..).1, ?_⟩
  --> ⊢ ((ipw Q f) (empty ev)) (c - empty ev) ^ 2 ≤ (5e-2 * ξ) ^ 2
  replace q s s' w := mul_nonneg (q s s' w).le (zero_le_one.trans (oe.sharp_le e s s' w).1)
  --> q : ∀ (s s' : Word v.ℓ) (w : Reg M), 0 ≤ quot f s s' w * sharp e v s s' w
  have := (single_le_sum (fun w _ => mul_nonneg (q 0 0 w) (sq_nonneg _)) (mem_univ e)).trans ((wq_zero q).trans l)
  --> this : quot f 0 0 e * sharp e v 0 0 e * (Q *ᵥ sl (c - empty ev) 0 0) e ^ 2 ≤ 0.998 * ξ ^ 2
  have σ0 := oe.σ0
  --> σ0 : 20 ≤ v.σ
  simp only [quot, p.2, sharp, boost, and_self, reduceIte] at this
  --> this : 1 / 1 * (v.σ * v.σ) * (Q *ᵥ sl (c - empty ev) 0 0) e ^ 2 ≤ 0.998 * ξ ^ 2
  grw [← σ0, ← σ0] at this
  --> this : 1 / 1 * (20 * 20) * (Q *ᵥ sl (c - empty ev) 0 0) e ^ 2 ≤ 0.998 * ξ ^ 2
  rw [ipw_empty p vac]; /-> ⊢ (Q *ᵥ sl (c - empty ev) 0 0) e ^ 2 ≤ (5e-2 * ξ) ^ 2 -/ linarith only [this, sq_nonneg ξ]

namespace State
variable {JM u Q e κ v n} {ev : Reg M → ℝ} {c : Reg (M × Word v.ℓ) → ℝ} {rs ol or : X → Reg (M × Word v.ℓ) → ℝ}
  {ε τ ξ κ₁ : ℝ} {P : Sys} (h : State JM u Q e κ v n ev c rs ol or ε τ ξ) (ok : P.OK v ε τ ξ)

include ok

theorem sec (w s) : (sector e v P w s).OK v := by unfold sector; split_ifs; /-> h✝¹ : w = e;  h✝ : s = 0  ⊢ (swap P.toWt P.toLag P.t P.h).OK v -/ exacts [ok.wt, ok.wt', ok.wx]

theorem bank : Bank (weight e v P) := ⟨fun _ => Wt.f_pos (sec ok ..), fun _ => if_pos rfl, fun s s' w w' => by
  --> ⊢ quot (weight e v P) s s' w ≤ 5 * quot (weight e v P) s s' w'
  have k w s : weight e v P w s = (if w = e ∨ s = 0 then 1 else P.b) * P.f v s := by
    simp only [weight, sector, swap, Wt.f, Wt.raw, Wt.iv]; /-> ⊢ (if s = 0 then 1 else (if w = e then P.t else P.b * P.t) / ((P.γ ^ rem s)⁻¹ - P.a * v.w ^ rem s) / P.β ^ len s * if v.ℓ + v.k < len s + rem s then P.κ else 1) = (if w = e ∨ s = 0 then 1 else P.b) * if s = 0 then 1 else P.t / ((P.γ ^ rem s)⁻¹ - P.a * v.w ^ rem s) / P.β ^ len s * if v.ℓ + v.k < len s + rem s then P.κ else 1 -/ grind
  have := Wt.f_pos ok.wt s; have := Wt.f_pos ok.wt s'
  --> this✝ : 0 < P.f v s;  this : 0 < P.f v s'
  have {b0, b1, ..} := ok
  --> wt✝ : P.OK v;  wt'✝ : (swap P.toWt P.L P.t P.h).OK v;  wx✝ : (swap P.toWt P.L' (P.b * P.t) P.h').OK v
  --> f3✝ : (1 + P.η) * (P.ν + P.l) ≤ 1 - P.p + P.Λ ∧ (1 + P.η) * (P.L.ν + P.L.l) ≤ (1 - P.p) * P.γ₁
  --> f4✝ : v.s * (P.L'.ν + P.L'.l) ≤ 1 - P.p;  U1✝ : P.L.U ≤ P.lo * P.U * 300 ∧ P.L'.U ≤ P.lo * P.U * 300
  --> b0 : 1 ≤ P.b;  b1 : P.b ≤ 5;  η1✝ : v.η ≤ P.η ∧ P.η ≤ 1e-3
  --> η2✝ : (v.η + 25e-6) * (P.b + P.b⁻¹ - 2) ≤ 1.99 * (P.η - v.η)
  --> r✝ : v.z⁻¹ ≤ P.r₀ ∧ v.z⁻¹ / P.b ≤ P.r₁ ∧ P.b * v.z⁻¹ ≤ P.L.r₀ ∧ v.z⁻¹ ≤ P.L.r₁ ∧ v.z⁻¹ ≤ P.L'.r₀ ∧ v.z⁻¹ ≤ P.L'.r₁
  --> tilt✝ : Tilt P.ξ P.g P.χ;  fit✝ : Fit P.ξ P.g P.χ (P.p - 3e-8) P.Λ P.Δ P.s P.E P.E₁ P.E₂
  --> E0✝ : P.U * ε ≤ 0.998 * P.E;  τ1✝ : τ ≤ 1e-17 * P.E;  ξ1✝ : P.hi / P.lo * ξ ≤ 0.998 * P.ξ ^ 2
  --> h0✝ : 1 - P.h ≤ 24 / P.β ^ (v.ℓ + 1) ∧ 1 - P.h' ≤ 24 / P.β ^ (v.ℓ + 1) ∧ 1 ≤ 24 / P.β ^ (v.ℓ + 1)
  --> h1✝ : P.h' ≤ 0.5;  p0✝ : 5e-7 ≤ P.p;  p1✝ : P.p ≤ 0.1
  simp only [quot, k, ite_or]; /-> ⊢ (if w = e then 1 else if s = 0 then 1 else P.b) * P.f v s / ((if w = e then 1 else if s' = 0 then 1 else P.b) * P.f v s') ≤ 5 * ((if w' = e then 1 else if s = 0 then 1 else P.b) * P.f v s / ((if w' = e then 1 else if s' = 0 then 1 else P.b) * P.f v s')) -/ split_ifs <;> field_simp <;> linarith only [b0, b1]⟩

include h

theorem ratio (s s' w) : quot (weight e v P) s s' w ≤ P.hi / P.lo ∧ P.hi / P.lo ≤ 40 := by
  have {lo0, hi0, hi1, ..} := ok.wt
  --> t0✝ : 0 < P.t;  κ1✝ : 1 ≤ P.κ;  γ0✝ : 1 ≤ P.γ;  γ1✝ : 1 ≤ P.γ₁;  γ3✝ : 1 ≤ P.γ₃;  U0✝ : 0 < P.U
  --> UR0✝ : 0 ≤ P.UR;  B0✝ : 0 ≤ P.B;  ν0✝ : 0 ≤ P.ν;  l0✝ : 0 ≤ P.l;  m0✝ : 0 ≤ P.m;  π0✝ : 0 ≤ P.πB
  --> π1✝ : 0 ≤ P.πC;  r0✝ : 0 ≤ P.r₁;  η0✝ : 0 ≤ P.η;  lo0 : 5e-2 ≤ P.lo;  lo1✝ : P.lo ≤ 1;  β1✝ : 1 ≤ P.β
  --> β2✝ : 1 ≤ v.wR / P.β;  lo2✝ : P.lo * P.γ₁ * P.β ^ v.ℓ ≤ P.t;  hi0 : P.hi ≤ 2;  hi1 : 1 ≤ P.hi
  --> hi2✝ : P.t * P.κ ≤ P.hi * P.iv v v.ℓ;  a0✝ : 0 ≤ P.a;  w1✝ : 1 ≤ v.w
  --> dC✝ : P.t * P.κ / (v.s * P.U * v.W) / v.w ^ v.ℓ ≤ P.a * (v.w - P.γ⁻¹)
  --> dm✝ : (v.s * P.U)⁻¹ ≤ P.m + P.γ₁ * P.r₁ / P.t * P.a * v.w ^ v.ℓ
  --> d1✝ : P.r₀ + (v.s * P.U * v.c)⁻¹ ≤ P.πC;  dA✝ : max (P.need v 0) (P.need v v.k) ≤ P.πA
  --> dB✝ : max (P.need v v.k) (P.need v v.ℓ) ≤ P.πB;  rA✝ : P.πA < P.top v
  --> rAm✝ : (P.πA + P.ν) * (P.top v + P.ν) ≤ (P.UR + P.B) * (P.top v - P.πA)
  --> rAp✝ : (P.πA - P.ν) * (P.top v - P.ν) ≤ (P.UR - P.B) * (P.top v - P.πA)
  --> r1✝ : Room P.ν P.B P.πC (P.top v - P.πC) (P.UR * v.cR)
  --> rB✝ : Room P.ν P.B P.πB (P.top v / P.κ - P.πB) (P.UR * (v.wR / P.β) ^ v.k)
  --> rC✝ : Room P.ν P.B (P.lo⁻¹ + (v.s * P.U * v.W)⁻¹) ((P.γ * P.β / (P.γ₁ * P.γ₃) - 1) / P.hi) (P.UR * 1e9)
  --> e0✝ : 1 + (v.s * P.U * v.W)⁻¹ ≤ P.ν - P.l;  e1✝ : P.UR * v.δ - P.B * v.j ≤ 1.999 * P.l
  --> f0✝ : 1 + P.η ≤ (1 - P.p) * P.γ₃;  f1✝ : 1 + P.η ≤ (1 - P.p - P.h) * (P.γ₃ * P.t)
  --> f2✝ : 1 + P.η ≤ (1 - P.p - P.h') * (P.γ₃ * P.κ)
  have r := Wt.range (sec (e := e) ok w 0)
  --> r : ∀ (s : Word v.ℓ), (sector e v P w 0).lo ≤ (sector e v P w 0).ft v s ∧ (sector e v P w 0).ft v s ≤ (sector e v P w 0).f v s ∧ (sector e v P w 0).f v s ≤ (sector e v P w 0).hi
  exact ⟨div_le_div₀ (by positivity) (r s).2.2 (by positivity) ((r s').1.trans (r s').2.1), by grw [hi0, ← lo0]; /-> ⊢ 2 / 5e-2 ≤ 40 -/ norm_num⟩

theorem ip_le (y) : ipw Q (weight e v P) y y ≤ 40 * wn Q 1 y :=
  wn_eq (y := y) ▸ ipw_self.trans_le (wq_mono fun s s' w => by simpa using And.elim le_trans (h.ratio ok s s' w))

theorem le_ip (y) : wn Q 1 y ≤ 40 * ipw Q (weight e v P) y y := by
  rw [ipw_self, wn_eq]
  --> ⊢ wq Q (fun s s' x => 1 s s') y ≤ 40 * wq Q (quot (weight e v P)) y
  refine wq_mono fun s s' w => ?_
  --> s s' : Word v.ℓ;  w : Reg M  ⊢ 1 s s' ≤ 40 * quot (weight e v P) s s' w
  have := (bank (e := e) ok).q s s' w
  --> this : 0 < quot (weight e v P) s s' w
  grw [← And.elim le_trans (h.ratio ok s' s w), quot_inv]; field_simp; /-> ⊢ 1 s s' ≤ 1 -/ rfl

theorem fine : wq Q (quot (weight e v P) * sharp e v) (c - empty ev) ≤ 0.998 * P.ξ ^ 2 := by
  have {lo0, hi1, ..} := ok.wt
  --> t0✝ : 0 < P.t;  κ1✝ : 1 ≤ P.κ;  γ0✝ : 1 ≤ P.γ;  γ1✝ : 1 ≤ P.γ₁;  γ3✝ : 1 ≤ P.γ₃;  U0✝ : 0 < P.U
  --> UR0✝ : 0 ≤ P.UR;  B0✝ : 0 ≤ P.B;  ν0✝ : 0 ≤ P.ν;  l0✝ : 0 ≤ P.l;  m0✝ : 0 ≤ P.m;  π0✝ : 0 ≤ P.πB
  --> π1✝ : 0 ≤ P.πC;  r0✝ : 0 ≤ P.r₁;  η0✝ : 0 ≤ P.η;  lo0 : 5e-2 ≤ P.lo;  lo1✝ : P.lo ≤ 1;  β1✝ : 1 ≤ P.β
  --> β2✝ : 1 ≤ v.wR / P.β;  lo2✝ : P.lo * P.γ₁ * P.β ^ v.ℓ ≤ P.t;  hi0✝ : P.hi ≤ 2;  hi1 : 1 ≤ P.hi
  --> hi2✝ : P.t * P.κ ≤ P.hi * P.iv v v.ℓ;  a0✝ : 0 ≤ P.a;  w1✝ : 1 ≤ v.w
  --> dC✝ : P.t * P.κ / (v.s * P.U * v.W) / v.w ^ v.ℓ ≤ P.a * (v.w - P.γ⁻¹)
  --> dm✝ : (v.s * P.U)⁻¹ ≤ P.m + P.γ₁ * P.r₁ / P.t * P.a * v.w ^ v.ℓ
  --> d1✝ : P.r₀ + (v.s * P.U * v.c)⁻¹ ≤ P.πC;  dA✝ : max (P.need v 0) (P.need v v.k) ≤ P.πA
  --> dB✝ : max (P.need v v.k) (P.need v v.ℓ) ≤ P.πB;  rA✝ : P.πA < P.top v
  --> rAm✝ : (P.πA + P.ν) * (P.top v + P.ν) ≤ (P.UR + P.B) * (P.top v - P.πA)
  --> rAp✝ : (P.πA - P.ν) * (P.top v - P.ν) ≤ (P.UR - P.B) * (P.top v - P.πA)
  --> r1✝ : Room P.ν P.B P.πC (P.top v - P.πC) (P.UR * v.cR)
  --> rB✝ : Room P.ν P.B P.πB (P.top v / P.κ - P.πB) (P.UR * (v.wR / P.β) ^ v.k)
  --> rC✝ : Room P.ν P.B (P.lo⁻¹ + (v.s * P.U * v.W)⁻¹) ((P.γ * P.β / (P.γ₁ * P.γ₃) - 1) / P.hi) (P.UR * 1e9)
  --> e0✝ : 1 + (v.s * P.U * v.W)⁻¹ ≤ P.ν - P.l;  e1✝ : P.UR * v.δ - P.B * v.j ≤ 1.999 * P.l
  --> f0✝ : 1 + P.η ≤ (1 - P.p) * P.γ₃;  f1✝ : 1 + P.η ≤ (1 - P.p - P.h) * (P.γ₃ * P.t)
  --> f2✝ : 1 + P.η ≤ (1 - P.p - P.h') * (P.γ₃ * P.κ)
  grw [← ok.ξ1, ← h.near]
  --> ⊢ wq Q (quot (weight e v P) * sharp e v) (c - empty ev) ≤ P.hi / P.lo * wq Q (sharp e v) (c - empty ev)
  exact wq_mono fun s s' w => mul_le_mul_of_nonneg_right (h.ratio ok ..).1 (zero_le_one.trans (h.env.sharp_le e ..).1)

theorem close : Close (ipw Q (weight e v P)) (fmap (J2 JM JS)) c (empty ev) P.ξ P.g P.χ := h.low.close h.env (bank ok) ok.tilt h.vac (h.fine ok)

theorem gate_cs (x y) : CS (gmap (J2 JM JS) (dressed JM u JS (line n)) κ x y)
    (inner Q e v n P x) (inner Q e v n P y) := by
  have {b0, b1, η1, η2, r, ..} := ok
  --> wt✝ : P.OK v;  wt'✝ : (swap P.toWt P.L P.t P.h).OK v;  wx✝ : (swap P.toWt P.L' (P.b * P.t) P.h').OK v
  --> f3✝ : (1 + P.η) * (P.ν + P.l) ≤ 1 - P.p + P.Λ ∧ (1 + P.η) * (P.L.ν + P.L.l) ≤ (1 - P.p) * P.γ₁
  --> f4✝ : v.s * (P.L'.ν + P.L'.l) ≤ 1 - P.p;  U1✝ : P.L.U ≤ P.lo * P.U * 300 ∧ P.L'.U ≤ P.lo * P.U * 300
  --> b0 : 1 ≤ P.b;  b1 : P.b ≤ 5;  η1 : v.η ≤ P.η ∧ P.η ≤ 1e-3
  --> η2 : (v.η + 25e-6) * (P.b + P.b⁻¹ - 2) ≤ 1.99 * (P.η - v.η)
  --> r : v.z⁻¹ ≤ P.r₀ ∧ v.z⁻¹ / P.b ≤ P.r₁ ∧ P.b * v.z⁻¹ ≤ P.L.r₀ ∧ v.z⁻¹ ≤ P.L.r₁ ∧ v.z⁻¹ ≤ P.L'.r₀ ∧ v.z⁻¹ ≤ P.L'.r₁
  --> tilt✝ : Tilt P.ξ P.g P.χ;  fit✝ : Fit P.ξ P.g P.χ (P.p - 3e-8) P.Λ P.Δ P.s P.E P.E₁ P.E₂
  --> E0✝ : P.U * ε ≤ 0.998 * P.E;  τ1✝ : τ ≤ 1e-17 * P.E;  ξ1✝ : P.hi / P.lo * ξ ≤ 0.998 * P.ξ ^ 2
  --> h0✝ : 1 - P.h ≤ 24 / P.β ^ (v.ℓ + 1) ∧ 1 - P.h' ≤ 24 / P.β ^ (v.ℓ + 1) ∧ 1 ≤ 24 / P.β ^ (v.ℓ + 1)
  --> h1✝ : P.h' ≤ 0.5;  p0✝ : 5e-7 ≤ P.p;  p1✝ : P.p ≤ 0.1
  have {s0, z0, ..} := h.env
  --> k0✝ : 400 ≤ v.k;  k1✝ : 2 * v.k ≤ v.ℓ;  s0 : 0 < v.s;  s1✝ : v.s ≤ 1;  z0 : 0 < v.z;  η1✝ : 0 ≤ v.η
  --> σ0✝ : 20 ≤ v.σ;  σ1✝ : v.σ ≤ 100;  W1✝ : 1 ≤ v.W;  c1✝ : 1 ≤ v.c;  w1✝ : 1 ≤ v.w;  wR1✝ : 1 ≤ v.wR
  have η0 := ok.wt.η0
  --> η0 : 0 ≤ P.η
  let β (s : Word v.ℓ) := if s = 0 then 1 else P.b
  have p s : 0 < β s * P.ft v s := by positivity [Wt.ft_pos ok.wt s]
  have b s s' : 0.2 ≤ β s / β s' := by unfold β; /-> ⊢ 0.2 ≤ (if s = 0 then 1 else P.b) / if s' = 0 then 1 else P.b -/ split_ifs <;> field_simp <;> first | norm_num1 <;> linarith only [b0, b1]
  have k y : ∑ s, ∑ s', β s * P.ft v s / (β s' * P.ft v s') * (bq Q e P.η v.s v.z (fun o => sl (d2 (line n) y o) s s') +
      (β s' / β s - 1) * (1 + P.η) * (Q *ᵥ sl (d2 (line n) y 0) s s') e ^ 2) ≤ inner Q e v n P y := by
    refine sum_le_sum fun s _ => sum_le_sum fun s' _ => ?_
    --> s : Word v.ℓ;  x✝¹ : s ∈ univ;  s' : Word v.ℓ;  x✝ : s' ∈ univ
    --> ⊢ … ≤ ∑ o, ∑ w, have R := sector e v P w s; R.ft v s * (((if o = 0 then 1 else if s' = 0 then R.r₀ else R.r₁) * if w = e then 1 + R.η else v.s) / R.ft v s') * (Q *ᵥ sl (d2 (line n) y o) s s') w ^ 2
    have k w t : (sector e v P w s).ft v t = (if w = e then 1 else β t) * P.ft v t := by
      clear * -; simp only [β, sector, swap, Wt.ft, Wt.raw, Wt.iv]; /-> ⊢ (if t = 0 then 1 else ((if w = e then P.t else P.b * P.t) / ((P.γ ^ rem t)⁻¹ - P.a * v.w ^ rem t) / P.β ^ len t * if v.ℓ + v.k < len t + rem t then P.κ else 1) / P.γ₁) = (if w = e then 1 else if t = 0 then 1 else P.b) * if t = 0 then 1 else (P.t / ((P.γ ^ rem t)⁻¹ - P.a * v.w ^ rem t) / P.β ^ len t * if v.ℓ + v.k < len t + rem t then P.κ else 1) / P.γ₁ -/ split_ifs <;> ring
    rw [← Fintype.sum_ite_eq' ((0 : X), e) fun i => _ * (Q *ᵥ sl (d2 (line n) y i.1) s s') i.2 ^ 2]
    --> ⊢ β s * P.ft v s / (β s' * P.ft v s') * (… + ∑ j, if j = (0, e) then (β s' / β s - 1) * (1 + P.η) * (Q *ᵥ sl (d2 (line n) y j.1) s s') j.2 ^ 2 else 0) ≤ …
    simp only [Fintype.sum_prod_type (α₁ := X) (α₂ := Reg M), bq, ← sum_add_distrib, mul_sum, k, ← ite_zero_mul, ← add_mul, ← mul_assoc]
    gcongr ∑ o, ∑ w, ?_ * _ with o _ w
    --> o : X;  a✝¹ : o ∈ univ;  w : Reg M;  a✝ : w ∈ univ
    --> ⊢ β s * P.ft v s / (β s' * P.ft v s') * (((if o = 0 then 1 else v.z⁻¹) * if w = e then 1 + P.η else v.s) + (if (o, w) = (0, e) then β s' / β s - 1 else 0) * (1 + P.η)) ≤ (if w = e then 1 else β s) * P.ft v s * (((if o = 0 then 1 else if s' = 0 then (sector e v P w s).r₀ else (sector e v P w s).r₁) * if w = e then 1 + (sector e v P w s).η else v.s) / ((if w = e then 1 else β s') * P.ft v s'))
    have := Wt.ft_pos ok.wt s; have := Wt.ft_pos ok.wt s'
    --> this✝ : 0 < P.ft v s;  this : 0 < P.ft v s'
    simp only [β, sector, swap, Prod.ext_iff, ite_and]
    field_simp at r
    --> r : 1 ≤ v.z * P.r₀ ∧ 1 ≤ v.z * P.b * P.r₁ ∧ P.b ≤ v.z * P.L.r₀ ∧ 1 ≤ v.z * P.L.r₁ ∧ 1 ≤ v.z * P.L'.r₀ ∧ 1 ≤ v.z * P.L'.r₁
    --> ⊢ (long)
    split_ifs <;> field_simp <;> linarith only [r, mul_le_mul_of_nonneg_left r.2.2.2.2.1 s0.le,
      mul_le_mul_of_nonneg_left r.2.2.2.2.2 s0.le]
  refine (CS.sum fun s => CS.sum fun s' => (((h.low.bank_cs (b s' s) ((b s s').trans (inv_div ..).ge) ⟨h.env.η1, η1⟩ s0 z0 ?_
    (fun o => sl (d2 (line n) x o) s s') fun o => sl (d2 (line n) y o) s' s).scale
    (div_pos (p s) (p s'))).sign (JS_sq s')).sign (JS_sq s)).mono ?_ (k x) ?_
  --> s s' : Word v.ℓ  ⊢ (v.η + 25e-6) * (β s' / β s + (β s' / β s)⁻¹ - 2) ≤ 1.99 * (P.η - v.η)
  · have : P.b / P.b = 1 := by field
    unfold β; /-> ⊢ (v.η + 25e-6) * (((if s' = 0 then 1 else P.b) / if s = 0 then 1 else P.b) + ((if s' = 0 then 1 else P.b) / if s = 0 then 1 else P.b)⁻¹ - 2) ≤ 1.99 * (P.η - v.η) -/ split_ifs <;> simp only [this, one_div, inv_inv, div_one] <;> linarith only [η1, η2]
  --> ⊢ … y = ∑ i, ∑ i_1, JS i * (JS i_1 * ((gmap JM u κ) fun o => sl (d2 (line n) x o) i i_1) fun o => sl (d2 (line n) y o) i_1 i)
  · simp only [gmap_apply, gform_sl h.low.sign JS_sq, mul_sum, mul_assoc, mul_left_comm κ⁻¹]
  --> ⊢ ∑ i, ∑ i_1, (β i * P.ft v i / (β i_1 * P.ft v i_1))⁻¹ * ((bq Q e P.η v.s v.z fun o => sl (d2 (line n) y o) i_1 i) + ((β i_1 / β i)⁻¹ - 1) * (1 + P.η) * (Q *ᵥ sl (d2 (line n) y 0) i_1 i) e ^ 2) ≤ inner Q e v n P y
  · simp only [inv_div]; /-> ⊢ ∑ x, ∑ x_1, β x_1 * P.ft v x_1 / (β x * P.ft v x) * ((bq Q e P.η v.s v.z fun o => sl (d2 (line n) y o) x_1 x) + (β x / β x_1 - 1) * (1 + P.η) * (Q *ᵥ sl (d2 (line n) y 0) x_1 x) e ^ 2) ≤ inner Q e v n P y -/ exact sum_comm.trans_le (k y)

theorem contract (y) : inner Q e v n P y +
    ∑ o, wq Q (fun s s' w => (sector e v P w s).ft v s / ((sector e v P w s).U * price v.W v.c v.w o s')) (d2 (line n) y o) ≤
    ∑ o, outer Q e v P o (y o) := by
  have k o s s' w : (Q *ᵥ sl (d2 (line n) y o) s s') w = dc (line n) (fun i t => (Q *ᵥ sl (y i) s t) w) o s' :=
    (dc_sum (Q w) (fun w i t => sl (y i) s t w) o s').symm
  refine le_trans (le_of_eq ?_) ((sum_le_sum fun s (_ : s ∈ univ) => sum_le_sum fun w (_ : w ∈ univ) =>
    Wt.decode (sec (e := e) ok w s) h.env h.axis s (w = e) (by
      --> s : Word v.ℓ;  x✝¹ : s ∈ univ;  w : Reg M;  x✝ : w ∈ univ
      --> ⊢ (if w = e then 1 + (sector e v P w s).η else v.s) * ((sector e v P w s).ν + (sector e v P w s).l) ≤ if s = 0 then 1 - (sector e v P w s).p + if w = e then (sector e v P w s).Λ else 0 else (1 - (sector e v P w s).p) * (sector e v P w s).γ₁
      have : 1 - P.p ≤ (1 - P.p) * P.γ₁ := le_mul_of_one_le_right (by linarith only [ok.p1]) ok.wt.γ1
      simp only [sector, swap]; split_ifs <;> linarith only [ok.f3, ok.f4, this]) fun i t => (Q *ᵥ sl (y i) s t) w).trans_eq (.symm ?_))
  --> ⊢ … = ∑ i, ∑ i_1, ∑ o, ∑ s', (sector e v P i_1 i).ft v i * (((if o = 0 then 1 else if s' = 0 then (sector e v P i_1 i).r₀ else (sector e v P i_1 i).r₁) * if i_1 = e then 1 + (sector e v P i_1 i).η else v.s) / (sector e v P i_1 i).ft v s' + ((sector e v P i_1 i).U * price v.W v.c v.w o s')⁻¹) * dc (line n) (fun i_2 t => (Q *ᵥ sl (y i_2) i t) i_1) o s' ^ 2
  · simp only [inner, wq, k, mul_add, add_mul, sum_add_distrib]
    exact congrArg₂ _ (s1 fun _ => s3 fun _ => s2 fun _ => s1 fun _ => by ring)
      (s2 fun _ => s3 fun _ => s1 fun _ => s1 fun _ => by ring)
  --> ⊢ ∑ o, outer Q e v P o (y o) = ∑ i, ∑ i_1, ∑ b, ∑ s', ((sector e v P i_1 i).f v i / (sector e v P i_1 i).f v s' * ((1 - (sector e v P i_1 i).p - if b ≠ 0 ∧ len s' ≤ v.k then if s' = 0 then (sector e v P i_1 i).h else (sector e v P i_1 i).h' else 0) * if b = 0 then 1 else (sector e v P i_1 i).β ^ (v.ℓ + 1)) + if b = 0 ∧ i_1 = e ∧ s' = 0 ∧ i = 0 then (sector e v P i_1 i).Λ else 0) * (Q *ᵥ sl (y b) i s') i_1 ^ 2
  · refine Eq.trans (s1 fun o => ?_) (s3 fun _ => s1 fun _ => sum_comm).symm
    --> o : X
    --> ⊢ outer Q e v P o (y o) = ∑ x, ∑ y_1, ∑ x_1, ((sector e v P x_1 x).f v x / (sector e v P x_1 x).f v y_1 * ((1 - (sector e v P x_1 x).p - if o ≠ 0 ∧ len y_1 ≤ v.k then if y_1 = 0 then (sector e v P x_1 x).h else (sector e v P x_1 x).h' else 0) * if o = 0 then 1 else (sector e v P x_1 x).β ^ (v.ℓ + 1)) + if o = 0 ∧ x_1 = e ∧ y_1 = 0 ∧ x = 0 then (sector e v P x_1 x).Λ else 0) * (Q *ᵥ sl (y o) x y_1) x_1 ^ 2
    simp only [show ∀ w s, (sector e v P w s).f v = weight e v P w from fun _ _ => rfl]
    --> ⊢ outer Q e v P o (y o) = ∑ x, ∑ x_1, ∑ x_2, (weight e v P x_2 x / weight e v P x_2 x_1 * ((1 - (sector e v P x_2 x).p - if o ≠ 0 ∧ len x_1 ≤ v.k then if x_1 = 0 then (sector e v P x_2 x).h else (sector e v P x_2 x).h' else 0) * if o = 0 then 1 else (sector e v P x_2 x).β ^ (v.ℓ + 1)) + if o = 0 ∧ x_2 = e ∧ x_1 = 0 ∧ x = 0 then (sector e v P x_2 x).Λ else 0) * (Q *ᵥ sl (y o) x x_1) x_2 ^ 2
    by_cases z : o = 0
    --> z : o = 0
    · simp [outer, z, add_mul, sum_add_distrib, ite_and, ipw_self, wq, quot, sector, swap, mul_sum, mul_assoc, mul_left_comm]
    --> z : ¬o = 0
    · simp [outer, z, wq, quot, sector, swap]

theorem outer_le (o y) : outer Q e v P o y ≤ 24 * ipw Q (weight e v P) y y := by
  have cl := h.close ok
  --> cl : Close (ipw Q (weight e v P)) (fmap (J2 JM JS)) c (empty ev) P.ξ P.g P.χ
  have y0 := cl.nn y
  --> y0 : 0 ≤ ((ipw Q (weight e v P)) y) y
  unfold outer; split
  --> h✝ : o = 0
  --> ⊢ (1 - P.p) * ((ipw Q (weight e v P)) y) y + P.Λ * (Q *ᵥ sl y 0 0) e ^ 2 ≤ 24 * ((ipw Q (weight e v P)) y) y
  · grw [ok.fit.Λ1, ← ipw_empty (bank ok) h.vac, (cl.cs ..).3, cl.one, ← ok.p0]; /-> ⊢ (1 - 5e-7) * ((ipw Q (weight e v P)) y) y + 1e-2 * (1 * ((ipw Q (weight e v P)) y) y) ≤ 24 * ((ipw Q (weight e v P)) y) y -/ linarith
  --> h✝ : ¬o = 0
  --> ⊢ wq Q (fun s s' w => quot (weight e v P) s s' w * ((1 - P.p - if len s' ≤ v.k then if s' = 0 then if w = e then P.h else P.h' else P.h' else 0) * P.β ^ (v.ℓ + 1))) y ≤ 24 * ((ipw Q (weight e v P)) y) y
  rw [ipw_self]
  --> ⊢ … ≤ 24 * wq Q (quot (weight e v P)) y
  refine wq_mono fun s s' w => ?_
  --> s s' : Word v.ℓ;  w : Reg M  ⊢ … ≤ 24 * quot (weight e v P) s s' w
  have := (bank (e := e) ok).q s s' w
  --> this : 0 < quot (weight e v P) s s' w
  rw [mul_comm]; gcongr; rw [← le_div_iff₀ (by positivity [ok.wt.β1])]; /-> ⊢ … ≤ 24 / P.β ^ (v.ℓ + 1) -/ split_ifs <;> linarith [ok.p0, ok.h0]

theorem bound (y) {r Y : ℝ} (hY : ∑ o, ipw Q (weight e v P) (y o) (y o) ≤ Y) (hr : r ^ 2 ≤ 1e-12 * P.E * Y) :
    inner Q e v n P y + (gmap (J2 JM JS) (dressed JM u JS (line n)) κ y (or + Pi.single 0 c) -
      fmap (J2 JM JS) (y 0) c + r) ^ 2 / P.E ≤ ∑ o, outer Q e v P o (y o) + 5e-9 * Y := by
  have {U0, lo0, ..} := ok.wt
  --> t0✝ : 0 < P.t;  κ1✝ : 1 ≤ P.κ;  γ0✝ : 1 ≤ P.γ;  γ1✝ : 1 ≤ P.γ₁;  γ3✝ : 1 ≤ P.γ₃;  U0 : 0 < P.U
  --> UR0✝ : 0 ≤ P.UR;  B0✝ : 0 ≤ P.B;  ν0✝ : 0 ≤ P.ν;  l0✝ : 0 ≤ P.l;  m0✝ : 0 ≤ P.m;  π0✝ : 0 ≤ P.πB
  --> π1✝ : 0 ≤ P.πC;  r0✝ : 0 ≤ P.r₁;  η0✝ : 0 ≤ P.η;  lo0 : 5e-2 ≤ P.lo;  lo1✝ : P.lo ≤ 1;  β1✝ : 1 ≤ P.β
  --> β2✝ : 1 ≤ v.wR / P.β;  lo2✝ : P.lo * P.γ₁ * P.β ^ v.ℓ ≤ P.t;  hi0✝ : P.hi ≤ 2;  hi1✝ : 1 ≤ P.hi
  --> hi2✝ : P.t * P.κ ≤ P.hi * P.iv v v.ℓ;  a0✝ : 0 ≤ P.a;  w1✝ : 1 ≤ v.w
  --> dC✝ : P.t * P.κ / (v.s * P.U * v.W) / v.w ^ v.ℓ ≤ P.a * (v.w - P.γ⁻¹)
  --> dm✝ : (v.s * P.U)⁻¹ ≤ P.m + P.γ₁ * P.r₁ / P.t * P.a * v.w ^ v.ℓ
  --> d1✝ : P.r₀ + (v.s * P.U * v.c)⁻¹ ≤ P.πC;  dA✝ : max (P.need v 0) (P.need v v.k) ≤ P.πA
  --> dB✝ : max (P.need v v.k) (P.need v v.ℓ) ≤ P.πB;  rA✝ : P.πA < P.top v
  --> rAm✝ : (P.πA + P.ν) * (P.top v + P.ν) ≤ (P.UR + P.B) * (P.top v - P.πA)
  --> rAp✝ : (P.πA - P.ν) * (P.top v - P.ν) ≤ (P.UR - P.B) * (P.top v - P.πA)
  --> r1✝ : Room P.ν P.B P.πC (P.top v - P.πC) (P.UR * v.cR)
  --> rB✝ : Room P.ν P.B P.πB (P.top v / P.κ - P.πB) (P.UR * (v.wR / P.β) ^ v.k)
  --> rC✝ : Room P.ν P.B (P.lo⁻¹ + (v.s * P.U * v.W)⁻¹) ((P.γ * P.β / (P.γ₁ * P.γ₃) - 1) / P.hi) (P.UR * 1e9)
  --> e0✝ : 1 + (v.s * P.U * v.W)⁻¹ ≤ P.ν - P.l;  e1✝ : P.UR * v.δ - P.B * v.j ≤ 1.999 * P.l
  --> f0✝ : 1 + P.η ≤ (1 - P.p) * P.γ₃;  f1✝ : 1 + P.η ≤ (1 - P.p - P.h) * (P.γ₃ * P.t)
  --> f2✝ : 1 + P.η ≤ (1 - P.p - P.h') * (P.γ₃ * P.κ)
  have {W1, c1, w1, ..} := h.env
  --> k0✝ : 400 ≤ v.k;  k1✝ : 2 * v.k ≤ v.ℓ;  s0✝ : 0 < v.s;  s1✝ : v.s ≤ 1;  z0✝ : 0 < v.z;  η1✝ : 0 ≤ v.η
  --> σ0✝ : 20 ≤ v.σ;  σ1✝ : v.σ ≤ 100;  W1 : 1 ≤ v.W;  c1 : 1 ≤ v.c;  w1 : 1 ≤ v.w;  wR1✝ : 1 ≤ v.wR
  have E0 := ok.fit.E0
  --> E0 : 0 < P.E
  have p o (s : Word v.ℓ) : 0 < price v.W v.c v.w o s := by unfold price; /-> ⊢ 0 < (if o = 0 then v.W else if s = 0 then v.c else 1) * v.w ^ len s -/ positivity
  have a := CS.sum fun o => (h.low.form_cs JS_sq
    (g' := fun s s' w => (sector e v P w s).ft v s / ((sector e v P w s).U * price v.W v.c v.w o s'))
    (g := fun s s' w => P.U * (price v.W v.c v.w o s * if w = e ∧ s' = 0 then 1 else 300)) (fun s s' w => by
      --> o : X;  s s' : Word v.ℓ;  w : Reg M
      --> ⊢ CS 1 (P.U * (price v.W v.c v.w o s * if w = e ∧ s' = 0 then 1 else 300)) ((sector e v P w s').ft v s' / ((sector e v P w s').U * price v.W v.c v.w o s))
      have k := sec (e := e) ok w s'
      --> k : (sector e v P w s').OK v
      have := Wt.ft_pos k s'; have := k.U0; have := p o s
      --> this✝¹ : 0 < (sector e v P w s').ft v s';  this✝ : 0 < (sector e v P w s').U
      --> this : 0 < price v.W v.c v.w o s
      refine ⟨by positivity, by positivity, ?_⟩
      --> ⊢ 1 ^ 2 ≤ P.U * … * …
      split_ifs with z <;> field_simp
      --> z : w = e ∧ s' = 0  ⊢ (sector e v P w s').U ≤ P.U * (sector e v P w s').ft v s'
      · simp [Wt.ft, z, sector, swap]
      --> z : ¬(w = e ∧ s' = 0)  ⊢ (sector e v P w s').U ≤ P.U * 300 * (sector e v P w s').ft v s'
      · grw [← (Wt.range k s').1]; simp only [sector, swap]
        --> ⊢ (if w = e then if s' = 0 then P.toLag else P.L else P.L').U ≤ P.U * 300 * P.lo
        split_ifs <;> first | exact (z ⟨‹_›, ‹_›⟩).elim | linarith only [ok.U1])
    (fun s _ _ _ => by split_ifs <;> linarith only [mul_pos U0 (p o s)]) (rs o) (d2 (line n) y o)).sign (jX_sq o)
  --> a : CS (∑ i, jX i * bf (form (J2 JM JS)) (rs i) (d2 (line n) y i)) (∑ i, 1.0001 * wq Q (fun s s' w => P.U * (price v.W v.c v.w i s * if w = e ∧ s' = 0 then 1 else 300)) (rs i)) (∑ i, wq Q (fun s s' w => (sector e v P w s).ft v s / ((sector e v P w s).U * price v.W v.c v.w i s')) (d2 (line n) y i))
  simp only [form_comm (rs _)] at a
  --> a : CS (∑ x, jX x * bf (form (J2 JM JS)) (d2 (line n) y x) (rs x)) … …
  replace a := a.symm.mono (b' := 0.9981 * P.E) (pairing_eq ..) le_rfl <| by
    --> ⊢ ∑ i, 1.0001 * wq Q (fun s s' w => P.U * (price v.W v.c v.w i s * if w = e ∧ s' = 0 then 1 else 300)) (rs i) ≤ 0.9981 * P.E
    simp only [← mul_wq (C := P.U), ← mul_sum]; grw [h.res]; /-> ⊢ 1.0001 * (P.U * ε) ≤ 0.9981 * P.E -/ linarith [ok.E0]
  --> a : CS (pairing (J2 JM JS) (d2 (line n) y) rs) … (0.9981 * P.E)
  have b := (CS.sum fun o => ((h.close ok).Ωcs (y o) (ol o)).sign (jX_sq o)).mono
    (a' := 1.0001 * Y) (b' := 2e-15 * P.E) (pairing_eq ..) (by grw [← mul_sum, hY])
    (by grw [sum_le_sum fun o _ => (h.ip_le ok _).trans (by grw [h.left, ok.τ1]), Fin.sum_univ_four]; /-> ⊢ 40 * (1e-17 * P.E) + 40 * (1e-17 * P.E) + 40 * (1e-17 * P.E) + 40 * (1e-17 * P.E) ≤ 2e-15 * P.E -/ linarith)
  --> b : CS (pairing (J2 JM JS) y ol) (1.0001 * Y) (2e-15 * P.E)
  grw [← h.contract ok y, h.zip]
  --> ⊢ inner Q e v n P y + (pairing (J2 JM JS) (d2 (line n) y) rs + pairing (J2 JM JS) y ol + ((fmap (J2 JM JS)) (y 0)) c - ((fmap (J2 JM JS)) (y 0)) c + r) ^ 2 / P.E ≤ inner Q e v n P y + ∑ o, wq Q (fun s s' w => (sector e v P w s).ft v s / ((sector e v P w s).U * price v.W v.c v.w o s')) (d2 (line n) y o) + 5e-9 * Y
  generalize pairing _ _ rs = A, pairing _ _ ol = B, ∑ o, wn Q _ (d2 _ y o) = D at a b ⊢
  --> A B D : ℝ;  a : CS A … (0.9981 * P.E);  b : CS B (1.0001 * Y) (2e-15 * P.E)
  --> ⊢ inner Q e v n P y + (A + B + ((fmap (J2 JM JS)) (y 0)) c - ((fmap (J2 JM JS)) (y 0)) c + r) ^ 2 / P.E ≤ …
  field_simp
  --> ⊢ inner Q e v n P y * P.E + … ≤ P.E * (inner Q e v n P y + ∑ x, wq Q (fun s s' w => (sector e v P w s).ft v s / ((sector e v P w s).U * price v.W v.c v.w x s')) (d2 (line n) y x) + 5e-9 * Y)
  linarith only [a.3, b.3, hr, mul_nonneg a.1 a.2, mul_nonneg b.1 b.2, sq_nonneg (A - 1000 * (B + r)), sq_nonneg (B - r)]

theorem crude (y) : inner Q e v n P y + (gmap (J2 JM JS) (dressed JM u JS (line n)) κ y (or + Pi.single 0 c) -
    fmap (J2 JM JS) (y 0) c) ^ 2 / P.E ≤ 24.9 * ∑ o, ipw Q (weight e v P) (y o) (y o) := by
  have Y0 := sum_nonneg fun o (_ : o ∈ univ) => (h.close ok).nn (y o)
  --> Y0 : 0 ≤ ∑ i, ((ipw Q (weight e v P)) (y i)) (y i)
  have := h.bound ok y (r := 0) le_rfl (by rw [sq, zero_mul]; /-> ⊢ 0 ≤ 1e-12 * P.E * ∑ o, ((ipw Q (weight e v P)) (y o)) (y o) -/ positivity [ok.fit.E0])
  --> this : inner Q e v n P y + (((gmap (J2 JM JS) (dressed JM u JS (line n)) κ) y) (or + Pi.single 0 c) - ((fmap (J2 JM JS)) (y 0)) c + 0) ^ 2 / P.E ≤ ∑ o, outer Q e v P o (y o) + 5e-9 * ∑ o, ((ipw Q (weight e v P)) (y o)) (y o)
  grw [sum_le_sum fun o _ => h.outer_le ok o _, ← mul_sum, add_zero] at this
  --> this : inner Q e v n P y + (… - ((fmap (J2 JM JS)) (y 0)) c) ^ 2 / P.E ≤ 24 * ∑ i, ((ipw Q (weight e v P)) (y i)) (y i) + …
  linarith

theorem right_le : ∑ o, ipw Q (weight e v P) (or o) (or o) ≤ 1.6e-15 * P.E := by
  grw [sum_le_sum fun o _ => (h.ip_le ok _).trans (by grw [h.right, ok.τ1]), Fin.sum_univ_four]; /-> ⊢ 40 * (1e-17 * P.E) + 40 * (1e-17 * P.E) + 40 * (1e-17 * P.E) + 40 * (1e-17 * P.E) ≤ 16e-16 * P.E -/ linarith

theorem gate_right (y) : gmap (J2 JM JS) (dressed JM u JS (line n)) κ y or ^ 2 ≤
    1e-12 * P.E * ∑ o, ipw Q (weight e v P) (y o) (y o) := by
  have k y := (le_add_of_nonneg_right (by positivity [ok.fit.E0])).trans (h.crude ok y)
  --> k : ∀ (y : X → Reg (M × Word v.ℓ) → ℝ), inner Q e v n P y ≤ 24.9 * ∑ o, ((ipw Q (weight e v P)) (y o)) (y o)
  have := (h.gate_cs ok y or).mono rfl (k _) ((k _).trans (by grw [h.right_le ok]))
  --> this : CS (((gmap (J2 JM JS) (dressed JM u JS (line n)) κ) y) or) (24.9 * ∑ o, ((ipw Q (weight e v P)) (y o)) (y o)) (24.9 * (16e-16 * P.E))
  linarith [this.3, mul_nonneg this.1 this.2]

theorem comm (x y) : gmap (J2 JM JS) (dressed JM u JS (line n)) κ x y =
    gmap (J2 JM JS) (dressed JM u JS (line n)) κ y x := congrArg _ (gform_comm (J2_sq h.low.sign JS_sq) x y)

theorem value {l m : ℝ} (l1 : 1 ≤ P.lo ∧ P.β = 1) (hh : CS P.χ l (m - 3 * P.χ ^ 2) ∧ l / v.σ + m ≤ P.h ∧ l + m ≤ P.h')
    (hΔ : (κ₁ - 1) ^ 2 ≤ P.Δ * P.E) (hE : P.E₁ + P.E₂ ≤ 1e-38)
    (hκ : gmap (J2 JM JS) (dressed JM u JS (line n)) κ (Pi.single 0 c) (Pi.single 0 c) = κ₁ * fmap (J2 JM JS) c c) :
    |κ₁ - 1| ≤ 1e-15 ∧ |3 * _root_.value - Real.log (49 * (κ * κ₁))| ≤ 0.5005 * (P.E₁ + P.E₂) := by
  have cl := h.close ok
  --> cl : Close (ipw Q (weight e v P)) (fmap (J2 JM JS)) c (empty ev) P.ξ P.g P.χ
  have hM := J2_sq h.low.sign (JS_sq (k := v.ℓ))
  --> hM : ∀ (p : M × Word v.ℓ), J2 JM JS p ^ 2 = 1
  have fp := bank (e := e) ok
  --> fp : Bank (weight e v P)
  have {h1, p0, p1, ..} := ok
  --> wt✝ : P.OK v;  wt'✝ : (swap P.toWt P.L P.t P.h).OK v;  wx✝ : (swap P.toWt P.L' (P.b * P.t) P.h').OK v
  --> f3✝ : (1 + P.η) * (P.ν + P.l) ≤ 1 - P.p + P.Λ ∧ (1 + P.η) * (P.L.ν + P.L.l) ≤ (1 - P.p) * P.γ₁
  --> f4✝ : v.s * (P.L'.ν + P.L'.l) ≤ 1 - P.p;  U1✝ : P.L.U ≤ P.lo * P.U * 300 ∧ P.L'.U ≤ P.lo * P.U * 300
  --> b0✝ : 1 ≤ P.b;  b1✝ : P.b ≤ 5;  η1✝ : v.η ≤ P.η ∧ P.η ≤ 1e-3
  --> η2✝ : (v.η + 25e-6) * (P.b + P.b⁻¹ - 2) ≤ 1.99 * (P.η - v.η)
  --> r✝ : v.z⁻¹ ≤ P.r₀ ∧ v.z⁻¹ / P.b ≤ P.r₁ ∧ P.b * v.z⁻¹ ≤ P.L.r₀ ∧ v.z⁻¹ ≤ P.L.r₁ ∧ v.z⁻¹ ≤ P.L'.r₀ ∧ v.z⁻¹ ≤ P.L'.r₁
  --> tilt✝ : Tilt P.ξ P.g P.χ;  fit✝ : Fit P.ξ P.g P.χ (P.p - 3e-8) P.Λ P.Δ P.s P.E P.E₁ P.E₂
  --> E0✝ : P.U * ε ≤ 0.998 * P.E;  τ1✝ : τ ≤ 1e-17 * P.E;  ξ1✝ : P.hi / P.lo * ξ ≤ 0.998 * P.ξ ^ 2
  --> h0✝ : 1 - P.h ≤ 24 / P.β ^ (v.ℓ + 1) ∧ 1 - P.h' ≤ 24 / P.β ^ (v.ℓ + 1) ∧ 1 ≤ 24 / P.β ^ (v.ℓ + 1)
  --> h1 : P.h' ≤ 0.5;  p0 : 5e-7 ≤ P.p;  p1 : P.p ≤ 0.1
  have l0 := hh.1.1
  --> l0 : 0 ≤ l
  have m0 : 0 ≤ m := by linarith only [hh.1.2, sq_nonneg P.χ]
  have σ0 := h.env.σ0
  --> σ0 : 20 ≤ v.σ
  have sh s s' w : 0 ≤ l / sharp e v s s' w ∧ l / sharp e v s s' w ≤ l :=
    have := (h.env.sharp_le e s s' w).1; ⟨by positivity, div_le_self l0 this⟩
  have sy (s s') : old v s s' = old v s' s := by simp [old, and_comm]
  obtain ⟨t, t1, t2⟩ := h.low.turn_vac h.vac
  --> t : Matrix (M × X) (X × M) ℝ;  t1 : 0.999 ≤ (Q *ᵥ turn t *ᵥ ev) e
  --> t2 : ∀ (y : Reg M → ℝ), nsq (Q *ᵥ turn t *ᵥ y) ≤ 26 * nsq (Q *ᵥ y)
  refine cl.value (t := bigTurn t) (du := dual JM JS Q (weight e v P))
    (N := wq Q (quot (weight e v P) * fun s s' w => 1 - 4.1e-7 - (l / sharp e v s s' w + m) * (1 - old v s s'))) (fun y z => ?_) hM ?_
    h.low.pos ok.fit hE hΔ (fun x y => (h.gate_cs ok x y).two) (fun y => ?_) (fun y => ?_) (h.low.form_dual JS_sq fp)
    (h.low.ipw_dual JS_sq (bank ok)) (fun x => ?_) hκ ?_
    (ipw_turn fp (fun w s => have r := Wt.range (sec (e := e) ok w 0) s; l1.1.trans (r.1.trans r.2.1)) t2)
  --> y : Reg (M × Word v.ℓ) → ℝ;  z : ((ipw Q (weight e v P)) y) y ≤ 0  ⊢ y = 0
  · exact eq_zero_of_nsq (by linarith only [h.low.equiv y, h.le_ip ok y, z])
  --> ⊢ dec (J2 JM JS) (dressed JM u JS (line n)) * dressed JM u JS (line n) = 1
  · rw [← orth_iff hM, dressed, decOf_encOf hM]
    --> ⊢ Orth (J2 JM JS) (comp (decOf JM u) (line n))
    exact ((orth_iff h.low.sign).2 h.low.orth).comp (orth_line n)
  --> y : X → Reg (M × Word v.ℓ) → ℝ
  --> ⊢ inner Q e v n P y + (((gmap (J2 JM JS) (dressed JM u JS (line n)) κ) (Pi.single 0 c)) y - ((fmap (J2 JM JS)) c) (y 0)) ^ 2 / P.E ≤ ∑ o, if o = 0 then (1 - (P.p - 3e-8)) * ((ipw Q (weight e v P)) (y o)) (y o) + P.Λ * ((ipw Q (weight e v P)) (empty ev)) (y o) ^ 2 else wq Q (quot (weight e v P) * fun s s' w => 1 - 41e-8 - (l / sharp e v s s' w + m) * (1 - old v s s')) (y o)
  · have := h.bound ok y le_rfl ((neg_sq _).trans_le (h.gate_right ok y))
    --> this : inner Q e v n P y + (((gmap (J2 JM JS) (dressed JM u JS (line n)) κ) y) (or + Pi.single 0 c) - ((fmap (J2 JM JS)) (y 0)) c + -((gmap (J2 JM JS) (dressed JM u JS (line n)) κ) y) or) ^ 2 / P.E ≤ ∑ o, outer Q e v P o (y o) + 5e-9 * ∑ o, ((ipw Q (weight e v P)) (y o)) (y o)
    rw [map_add, h.comm ok y (Pi.single 0 c), cl.Ωcomm, mul_sum, ← sum_add_distrib] at this
    --> this : inner Q e v n P y + (… + ((gmap (J2 JM JS) (dressed JM u JS (line n)) κ) (Pi.single 0 c)) y - ((fmap (J2 JM JS)) c) (y 0) + -((gmap (J2 JM JS) (dressed JM u JS (line n)) κ) y) or) ^ 2 / P.E ≤ ∑ x, (outer Q e v P x (y x) + 5e-9 * ((ipw Q (weight e v P)) (y x)) (y x))
    refine le_trans (le_of_eq (by ring)) (this.trans (sum_le_sum fun o _ => ?_))
    --> o : X;  x✝ : o ∈ univ
    --> ⊢ outer Q e v P o (y o) + 5e-9 * … ≤ if o = 0 then (1 - (P.p - 3e-8)) * ((ipw Q (weight e v P)) (y o)) (y o) + … else …
    unfold outer; split
    --> h✝ : o = 0
    --> ⊢ (1 - P.p) * … + P.Λ * (Q *ᵥ sl (y o) 0 0) e ^ 2 + 5e-9 * … ≤ (1 - (P.p - 3e-8)) * ((ipw Q (weight e v P)) (y o)) (y o) + …
    · rw [ipw_empty fp h.vac]; /-> ⊢ … ≤ … + P.Λ * (Q *ᵥ sl (y o) 0 0) e ^ 2 -/ linarith only [cl.nn (y o)]
    --> h✝ : ¬o = 0
    --> ⊢ wq Q (fun s s' w => quot (weight e v P) s s' w * ((1 - P.p - if len s' ≤ v.k then if s' = 0 then if w = e then P.h else P.h' else P.h' else 0) * P.β ^ (v.ℓ + 1))) (y o) + … ≤ …
    rw [ipw_self, mul_wq, add_wq]
    --> ⊢ wq Q (fun s s' w => … + 5e-9 * quot (weight e v P) s s' w) (y o) ≤ …
    refine wq_le fun s s' w => ?_
    --> s s' : Word v.ℓ;  w : Reg M
    --> ⊢ quot (weight e v P) s s' w * ((1 - P.p - if len s' ≤ v.k then if s' = 0 then if w = e then P.h else P.h' else P.h' else 0) * P.β ^ (v.ℓ + 1)) + 5e-9 * quot (weight e v P) s s' w ≤ (quot (weight e v P) * fun s s' w => 1 - 41e-8 - (l / sharp e v s s' w + m) * (1 - old v s s')) s s' w
    rw [mul_comm 5e-9, ← mul_add]
    --> ⊢ quot (weight e v P) s s' w * (… * P.β ^ (v.ℓ + 1) + 5e-9) ≤ …
    refine mul_le_mul_of_nonneg_left ?_ (fp.q ..).le
    --> ⊢ … + 5e-9 ≤ (fun s s' w => …) s s' w
    have : l / sharp e v s 0 e ≤ l / v.σ := by gcongr; simp [sharp, boost]; /-> ⊢ v.σ ≤ if s = 0 then v.σ * v.σ else v.σ -/ split <;> nlinarith only [σ0]
    specialize sh s s' w
    --> sh : 0 ≤ l / sharp e v s s' w ∧ l / sharp e v s s' w ≤ l
    simp only [old, l1.2, one_pow]; /-> ⊢ … * 1 + 5e-9 ≤ 1 - 41e-8 - (l / sharp e v s s' w + m) * (1 - if len s ≤ v.k ∧ len s' ≤ v.k then 0 else 1) -/ split_ifs <;> first | omega | (subst_vars; linarith only [p0, m0, this, sh, hh.2])
  --> y : Reg (M × Word v.ℓ) → ℝ
  --> ⊢ wq Q (quot (weight e v P) * fun s s' w => 1 - 41e-8 - (l / sharp e v s s' w + m) * (1 - old v s s')) y + |skew (ipw Q (weight e v P)) (fmap (J2 JM JS)) c y| ≤ (1 - 4e-7) * ((ipw Q (weight e v P)) y) y
  · have z : y - part (1 - old v) y = part (old v) y := by ext; simp [part, unsl, sl]; /-> x✝ : Reg (M × Word v.ℓ)  ⊢ y x✝ - (1 - old v x✝.1.2 x✝.2.2.2) * y x✝ = old v x✝.1.2 x✝.2.2.2 * y x✝ -/ ring
    have t : ipw Q (weight e v P) (part (old v) c) (part (old v) c) ≤ 40 * 2e-20 := by
      grw [h.ip_le ok, ← h.tail]; simp only [wn, part, sl_unsl, mulVec_smul, nsq_smul, old]; gcongr 3; /-> x✝ : Word v.ℓ;  a✝¹ : x✝ ∈ univ;  x : Word v.ℓ;  a✝ : x ∈ univ  ⊢ 1 x✝ x * ((if len x✝ ≤ v.k ∧ len x ≤ v.k then 0 else 1) ^ 2 * nsq (Q *ᵥ sl c x✝ x)) ≤ (if len x✝ ≤ v.k ∧ len x ≤ v.k then 0 else 1) * nsq (Q *ᵥ sl c x✝ x) -/ split <;> simp
    have k := h.low.form_le JS_sq fp (h.env.sharp_le e) (c - empty ev) (part (1 - old v) y)
    --> k : CS (((ipw Q (weight e v P)) (c - empty ev)) (part (1 - old v) y)) (wq Q (quot (weight e v P) * sharp e v) (c - empty ev)) (wq Q (quot (weight e v P) / sharp e v) (part (1 - old v) y)) ∧ CS (((fmap (J2 JM JS)) (c - empty ev)) (part (1 - old v) y)) (1.0001 * wq Q (quot (weight e v P) * sharp e v) (c - empty ev)) (wq Q (quot (weight e v P) / sharp e v) (part (1 - old v) y))
    have f := h.fine ok
    --> f : wq Q (quot (weight e v P) * sharp e v) (c - empty ev) ≤ 0.998 * P.ξ ^ 2
    grw [cl.skew_trunc (y₁ := part (1 - old v) y), cl.skew_fine ⟨k.1.mono rfl (by linarith only [f, k.1.1]) le_rfl,
      k.2.mono rfl (by linarith only [f, k.1.1]) le_rfl⟩ hh.1]
    --> ⊢ … + (l * wq Q (quot (weight e v P) / sharp e v) (part (1 - old v) y) + (m - 3 * P.χ ^ 2 + 3 * P.χ ^ 2) * ((ipw Q (weight e v P)) (part (1 - old v) y)) (part (1 - old v) y) + 1e-8 * ((ipw Q (weight e v P)) y) y) ≤ …
    · simp only [ipw_self, wq, mul_sum, ← sum_add_distrib, part, sl_unsl, mulVec_smul]
      exact (s1 fun _ => s1 fun _ => s1 fun _ => by dsimp [old]; split <;> ring).le
    --> ⊢ ((ipw Q (weight e v P)) (part (1 - old v) y)) (part (1 - old v) y) ≤ ((ipw Q (weight e v P)) y) y
    · simp only [ipw_self, wq, part, sl_unsl, mulVec_smul]
      --> ⊢ ∑ x, ∑ x_1, ∑ x_2, quot (weight e v P) x x_1 x_2 * ((1 - old v) x x_1 • Q *ᵥ sl y x x_1) x_2 ^ 2 ≤ ∑ s, ∑ s', ∑ w, quot (weight e v P) s s' w * (Q *ᵥ sl y s s') w ^ 2
      gcongr 4; /-> x✝¹ : Word v.ℓ;  a✝² : x✝¹ ∈ univ;  x✝ : Word v.ℓ;  a✝¹ : x✝ ∈ univ;  x : Reg M;  a✝ : x ∈ univ  ⊢ 0 ≤ quot (weight e v P) x✝¹ x✝ x -/ exact (fp.q ..).le
      --> x✝¹ : Word v.ℓ;  a✝² : x✝¹ ∈ univ;  x✝ : Word v.ℓ;  a✝¹ : x✝ ∈ univ;  x : Reg M;  a✝ : x ∈ univ
      --> ⊢ ((1 - old v) x✝¹ x✝ • Q *ᵥ sl y x✝¹ x✝) x ^ 2 ≤ (Q *ᵥ sl y x✝¹ x✝) x ^ 2
      dsimp [old]; /-> ⊢ ((1 - if len x✝¹ ≤ v.k ∧ len x✝ ≤ v.k then 0 else 1) * (Q *ᵥ sl y x✝¹ x✝) x) ^ 2 ≤ (Q *ᵥ sl y x✝¹ x✝) x ^ 2 -/ split <;> simp [sq_nonneg]
    --> ⊢ ((ipw Q (weight e v P)) c) (y - part (1 - old v) y) ^ 2 ≤ 1e-18 * ((ipw Q (weight e v P)) y) y
    · rw [z, ipw_part]; /-> ⊢ ((ipw Q (weight e v P)) (part (old v) c)) y ^ 2 ≤ 1e-18 * ((ipw Q (weight e v P)) y) y -/ exact ((cl.cs ..).mono rfl (by linarith only [t]) le_rfl).3
    --> ⊢ ((fmap (J2 JM JS)) c) (y - part (1 - old v) y) ^ 2 ≤ 1e-18 * ((ipw Q (weight e v P)) y) y
    · rw [z, form_part sy]; /-> ⊢ ((fmap (J2 JM JS)) (part (old v) c)) y ^ 2 ≤ 1e-18 * ((ipw Q (weight e v P)) y) y -/ exact ((cl.Ωcs ..).mono rfl (by linarith only [t]) le_rfl).3
  --> x : Reg (M × Word v.ℓ) → ℝ
  --> ⊢ wq Q (quot (weight e v P) * fun s s' w => 1 - 41e-8 - (l / sharp e v s s' w + m) * (1 - old v s s')) (dual JM JS Q (weight e v P) x) ≤ wq Q (quot (weight e v P) * fun s s' w => 1 - 41e-8 - (l / sharp e v s s' w + m) * (1 - old v s s')) x + 5e-8 * ((ipw Q (weight e v P)) x) x
  · refine h.low.wq_dual JS_sq fp (fun s s' w => ⟨?_, ?_, by rw [sy, (h.env.sharp_le e ..).2.2]⟩) x <;>
      unfold old <;> split <;> linarith only [sh s s' w, hh.2, h1, m0]
  --> ⊢ 0.999 ≤ ((ipw Q (weight e v P)) (empty ev)) (turn (bigTurn t) *ᵥ empty ev)
  · rw [ipw_empty fp h.vac, sl_turn]; /-> ⊢ 0.999 ≤ (Q *ᵥ if 0 = 0 then turn t *ᵥ sl (empty ev) 0 0 else 0) e -/ simpa [empty, sl_unsl] using t1

theorem eig {Θ : X → Matrix (M × Word v.ℓ) (M × Word v.ℓ) ℝ} {y} {t : ℝ} (hc : extend Θ c = or + Pi.single 0 c)
    (Θ1 : ∀ i y, wn Q 1 (rmul (Θ i) y) ≤ 1e-24 * wn Q 1 y) (Θ0 : ∀ y, wn Q 1 (rmul (Θ 0) y) ≤ τ * wn Q 1 y)
    (hκ : gmap (J2 JM JS) (dressed JM u JS (line n)) κ (Pi.single 0 c) (Pi.single 0 c) = κ₁ * fmap (J2 JM JS) c c)
    (hy : ∀ x, gmap (J2 JM JS) (dressed JM u JS (line n)) κ (extend Θ x) (extend Θ y) = t * fmap (J2 JM JS) x y)
    (y0 : y ≠ 0) (ht : 1 - 2e-8 ≤ t) (hΔ : P.Λ ≤ P.Δ) : |t - κ₁| ≤ 0.5002 * (P.E₁ + P.E₂) := by
  have cl := h.close ok
  --> cl : Close (ipw Q (weight e v P)) (fmap (J2 JM JS)) c (empty ev) P.ξ P.g P.χ
  have ⟨_, n2, γ1, _⟩ := cl.sizes
  --> left✝ : P.g ≤ ((ipw Q (weight e v P)) c) c;  n2 : ((ipw Q (weight e v P)) c) c ≤ 1.15
  --> γ1 : 0.8 ≤ ((fmap (J2 JM JS)) c) c
  --> right✝ : ((fmap (J2 JM JS)) c) c ≤ 1.2 ∧ P.g * ((ipw Q (weight e v P)) c) c ≤ ((fmap (J2 JM JS)) c) c ^ 2
  have ⟨E1, E2, _⟩ := ok.fit.pos ok.tilt
  --> E1 : P.E ≤ P.E₁;  E2 : P.E ≤ P.E₂;  right✝ : 4e-7 ≤ P.p - 3e-8
  have {E0, Λ0, Λ1, ..} := ok.fit
  --> E0 : 0 < P.E;  E1✝ : P.E ≤ 1e-30;  Λ0 : 1e-6 ≤ P.Λ;  Λ1 : P.Λ ≤ 1e-2;  Δ0✝ : 0 ≤ P.Δ;  s0✝ : 0 < P.s
  --> p0✝ : 4e-7 + P.Λ * P.ξ ^ 2 + 2.01 * P.Δ * P.χ ^ 2 / P.s ≤ P.p - 3e-8;  up✝ : 1.001 * P.E ≤ P.g * P.E₁
  --> down✝ : 1.001 * (1 + P.s) * P.E ≤ P.g * P.E₂
  obtain ⟨κ₂, h2⟩ : ∃ κ₂, gmap (J2 JM JS) (dressed JM u JS (line n)) κ (extend Θ c) (extend Θ c) =
    κ₂ * fmap (J2 JM JS) c c := ⟨_, (div_mul_cancel₀ _ cl.pos.2.2.ne').symm⟩
  have k := cl.eig (B := (gmap (J2 JM JS) (dressed JM u JS (line n)) κ).compl₁₂ (extend Θ) (extend Θ))
    (n₀ := fun y => inner Q e v n P (extend Θ y)) ok.fit (fun x y => (h.gate_cs ok _ _).two) (fun y => ?_)
    (h.low.form_dual JS_sq (bank ok))
    (h.low.ipw_dual JS_sq (bank ok))
    h2 (fun _ _ => h.comm ok ..) hy
    (not_le.1 fun z => y0 (eq_zero_of_nsq (by linarith only [h.low.equiv y, h.le_ip ok y, z]))) ht hΔ
  --> k : |t - κ₂| ≤ 0.5001 * (P.E₁ + P.E₂)
  · suffices |κ₂ - κ₁| ≤ 1e-4 * P.E by linarith only [this, k, abs_sub_le t κ₂ κ₁, E0, E1, E2]
    have a := h.crude ok or
    --> a : inner Q e v n P or + (((gmap (J2 JM JS) (dressed JM u JS (line n)) κ) or) (or + Pi.single 0 c) - ((fmap (J2 JM JS)) (or 0)) c) ^ 2 / P.E ≤ 24.9 * ∑ o, ((ipw Q (weight e v P)) (or o)) (or o)
    have b := h.gate_right ok or
    --> b : ((gmap (J2 JM JS) (dressed JM u JS (line n)) κ) or) or ^ 2 ≤ 1e-12 * P.E * ∑ o, ((ipw Q (weight e v P)) (or o)) (or o)
    have d := ((cl.Ωcs (or 0) c).mono rfl (by grw [h.ip_le ok]) n2).3
    --> d : ((fmap (J2 JM JS)) (or 0)) c ^ 2 ≤ 1.0001 * (40 * wn Q 1 (or 0)) * 1.15
    have τ0 := (un_nonneg ..).trans (h.left 0)
    --> τ0 : 0 ≤ τ
    grw [h.right_le ok] at a b
    --> a : … ≤ 24.9 * (16e-16 * P.E)
    --> b : ((gmap (J2 JM JS) (dressed JM u JS (line n)) κ) or) or ^ 2 ≤ 1e-12 * P.E * (16e-16 * P.E)
    grw [← (h.gate_cs ok or or).1, zero_add, div_le_iff₀ E0] at a
    --> a : … ≤ 24.9 * (16e-16 * P.E) * P.E
    grw [h.zero, ok.τ1] at d
    --> d : ((fmap (J2 JM JS)) (or 0)) c ^ 2 ≤ 1.0001 * (40 * (1e-17 * P.E) ^ 2) * 1.15
    simp only [hc, map_add, LinearMap.add_apply, hκ, h.comm ok (Pi.single 0 c) or] at h2 a
    --> h2 : (… or) or + ((gmap (J2 JM JS) (dressed JM u JS (line n)) κ) or) (Pi.single 0 c) + (((gmap (J2 JM JS) (dressed JM u JS (line n)) κ) or) (Pi.single 0 c) + κ₁ * ((fmap (J2 JM JS)) c) c) = κ₂ * ((fmap (J2 JM JS)) c) c
    --> a : (… or + ((gmap (J2 JM JS) (dressed JM u JS (line n)) κ) or) (Pi.single 0 c) - ((fmap (J2 JM JS)) (or 0)) c) ^ 2 ≤ 24.9 * (16e-16 * P.E) * P.E
    generalize gmap _ _ κ or or = B, gmap _ _ κ or (Pi.single 0 c) = A, fmap _ (or 0) c = D at *
    --> B A D : ℝ;  b : B ^ 2 ≤ 1e-12 * P.E * (16e-16 * P.E)
    --> d : D ^ 2 ≤ 1.0001 * (40 * (1e-17 * P.E) ^ 2) * 1.15
    --> h2 : B + A + (A + κ₁ * ((fmap (J2 JM JS)) c) c) = κ₂ * ((fmap (J2 JM JS)) c) c
    --> a : (B + A - D) ^ 2 ≤ 24.9 * (16e-16 * P.E) * P.E
    have : ((κ₂ - κ₁) * fmap (J2 JM JS) c c) ^ 2 ≤ (2 * A + B) ^ 2 := le_of_eq (by congr 1; /-> ⊢ (κ₂ - κ₁) * ((fmap (J2 JM JS)) c) c = 2 * A + B -/ linarith only [h2])
    grw [mul_pow, ← γ1] at this
    --> this : (κ₂ - κ₁) ^ 2 * 0.8 ^ 2 ≤ (2 * A + B) ^ 2
    refine abs_le_of_sq_le_sq ?_ (by positivity)
    --> ⊢ (κ₂ - κ₁) ^ 2 ≤ (1e-4 * P.E) ^ 2
    linarith only [this, a, b, d, sq_nonneg P.E, sq_nonneg (B + A - 2 * D), sq_nonneg (2 * A + 3 * B)]
  --> hy : ∀ (x : Reg (M × Word v.ℓ) → ℝ), … ((extend Θ) y✝) = t * ((fmap (J2 JM JS)) x) y✝;  y0 : y✝ ≠ 0
  --> ⊢ inner Q e v n P ((extend Θ) y) + ((((gmap (J2 JM JS) (dressed JM u JS (line n)) κ).compl₁₂ (extend Θ) (extend Θ)) c) y - ((fmap (J2 JM JS)) c) y) ^ 2 / P.E ≤ (1 - (P.p - 3e-8)) * ((ipw Q (weight e v P)) y) y + P.Λ * ((ipw Q (weight e v P)) (empty ev)) y ^ 2
  have y0 := cl.nn y
  --> y0 : 0 ≤ ((ipw Q (weight e v P)) y) y
  have u0 := un_nonneg Q y
  --> u0 : 0 ≤ wn Q 1 y
  have s i : ipw Q (weight e v P) (rmul (Θ i) y) (rmul (Θ i) y) ≤ 2e-21 * ipw Q (weight e v P) y y := by
    linarith only [h.ip_le ok (rmul (Θ i) y), Θ1 i y, h.le_ip ok y, y0]
  have e0 : extend Θ y 0 = rmul (Θ 0) y + y := rfl
  have e1 i (z : i ≠ 0) : extend Θ y i = rmul (Θ i) y := by simp [extend, z]
  have a : ipw Q (weight e v P) (extend Θ y 0) (extend Θ y 0) ≤ (1 + 2e-9) * ipw Q (weight e v P) y y := by
    simp only [e0, map_add, LinearMap.add_apply, cl.comm y (rmul _ _)]
    --> ⊢ ((ipw Q (weight e v P)) ((rmul (Θ 0)) y)) ((rmul (Θ 0)) y) + ((ipw Q (weight e v P)) ((rmul (Θ 0)) y)) y + (((ipw Q (weight e v P)) ((rmul (Θ 0)) y)) y + ((ipw Q (weight e v P)) y) y) ≤ …
    linarith only [((cl.cs (rmul (Θ 0) y) y).scale (y := 1e9) (by norm_num)).two, s 0, y0]
  have b := h.bound ok (extend Θ y) (r := fmap (J2 JM JS) (rmul (Θ 0) y) c) (Y := 2 * ipw Q (weight e v P) y y)
    (by simp (disch := decide) only [Fin.sum_univ_four, e1]; /-> ⊢ ((ipw Q (weight e v P)) ((extend Θ) y 0)) ((extend Θ) y 0) + ((ipw Q (weight e v P)) ((rmul (Θ 1)) y)) ((rmul (Θ 1)) y) + ((ipw Q (weight e v P)) ((rmul (Θ 2)) y)) ((rmul (Θ 2)) y) + ((ipw Q (weight e v P)) ((rmul (Θ 3)) y)) ((rmul (Θ 3)) y) ≤ 2 * ((ipw Q (weight e v P)) y) y -/ linarith only [a, s 1, s 2, s 3, y0])
    (by grw [((cl.Ωcs _ c).mono rfl le_rfl n2).3, h.ip_le ok (rmul (Θ 0) y), Θ0, ok.τ1, h.le_ip ok]
        --> ⊢ 1.0001 * (40 * (1e-17 * P.E * (40 * ((ipw Q (weight e v P)) y) y))) * 1.15 ≤ 1e-12 * P.E * (2 * ((ipw Q (weight e v P)) y) y)
        linarith only [mul_nonneg E0.le y0])
  --> b : inner Q e v n P ((extend Θ) y) + (((gmap (J2 JM JS) (dressed JM u JS (line n)) κ) ((extend Θ) y)) (or + Pi.single 0 c) - ((fmap (J2 JM JS)) ((extend Θ) y 0)) c + ((fmap (J2 JM JS)) ((rmul (Θ 0)) y)) c) ^ 2 / P.E ≤ ∑ o, outer Q e v P o ((extend Θ) y o) + 5e-9 * (2 * ((ipw Q (weight e v P)) y) y)
  refine le_trans (le_of_eq ?_) (b.trans ?_)
  --> ⊢ … = inner Q e v n P ((extend Θ) y) + (((gmap (J2 JM JS) (dressed JM u JS (line n)) κ) ((extend Θ) y)) (or + Pi.single 0 c) - ((fmap (J2 JM JS)) ((extend Θ) y 0)) c + ((fmap (J2 JM JS)) ((rmul (Θ 0)) y)) c) ^ 2 / P.E
  · rw [LinearMap.compl₁₂_apply, hc, h.comm ok, e0, LinearMap.map_add₂, cl.Ωcomm c]; /-> ⊢ inner Q e v n P ((extend Θ) y) + (… - ((fmap (J2 JM JS)) y) c) ^ 2 / P.E = inner Q e v n P ((extend Θ) y) + (((gmap (J2 JM JS) (dressed JM u JS (line n)) κ) ((extend Θ) y)) (or + Pi.single 0 c) - (… + ((fmap (J2 JM JS)) y) c) + ((fmap (J2 JM JS)) ((rmul (Θ 0)) y)) c) ^ 2 / P.E -/ ring
  --> ⊢ ∑ o, outer Q e v P o ((extend Θ) y o) + 5e-9 * (2 * ((ipw Q (weight e v P)) y) y) ≤ …
  grw [Fin.sum_univ_four, h.outer_le ok 1, h.outer_le ok 2, h.outer_le ok 3, outer, if_pos rfl,
    ← ipw_empty (bank ok) h.vac]
  --> ⊢ (1 - P.p) * ((ipw Q (weight e v P)) ((extend Θ) y 0)) ((extend Θ) y 0) + P.Λ * ((ipw Q (weight ?m.2708 v P)) (empty ev)) ((extend Θ) y 0) ^ 2 + 24 * ((ipw Q (weight e v P)) ((extend Θ) y 1)) ((extend Θ) y 1) + 24 * ((ipw Q (weight e v P)) ((extend Θ) y 2)) ((extend Θ) y 2) + 24 * ((ipw Q (weight e v P)) ((extend Θ) y 3)) ((extend Θ) y 3) + … ≤ …
  have p1 : 0 ≤ 1 - P.p := by linarith only [ok.p1]
  have d x := (cl.cs (empty ev) x).3
  --> d : ∀ (x : Reg (M × Word v.ℓ) → ℝ), ((ipw Q (weight e v P)) (empty ev)) x ^ 2 ≤ ((ipw Q (weight e v P)) (empty ev)) (empty ev) * ((ipw Q (weight e v P)) x) x
  rw [cl.one] at d
  --> d : ∀ (x : Reg (M × Word v.ℓ) → ℝ), ((ipw Q (weight e v P)) (empty ev)) x ^ 2 ≤ 1 * ((ipw Q (weight e v P)) x) x
  have m : ipw Q (weight e v P) (empty ev) (extend Θ y 0) ^ 2 ≤ ipw Q (weight e v P) (empty ev) y ^ 2 + 2e-9 * ipw Q (weight e v P) y y := by
    rw [e0, map_add]
    --> ⊢ (((ipw Q (weight e v P)) (empty ev)) ((rmul (Θ 0)) y) + …) ^ 2 ≤ ((ipw Q (weight e v P)) (empty ev)) y ^ 2 + 2e-9 * ((ipw Q (weight e v P)) y) y
    linarith only [d y, d (rmul (Θ 0) y), s 0, y0,
      sq_nonneg (1e9 * ipw Q (weight e v P) (empty ev) (rmul (Θ 0) y) - ipw Q (weight e v P) (empty ev) y)]
  grw [a, m]
  simp (disch := decide) only [e1]
  linarith only [s 1, s 2, s 3, y0, mul_le_mul_of_nonneg_right Λ1 y0, mul_le_mul_of_nonneg_right ok.p0 y0]

end State
end
end Kag.Dress
end

section -- Dress.Inv
/-! Bounds on the embedding in terms of the given forms, and its right inverse. -/
namespace Kag.Dress
noncomputable section
open Finset Matrix
set_option maxHeartbeats 400000

variable {M S V E F : Type} [Fintype M] [DecidableEq M] [Fintype S] [DecidableEq S] [Zero S]
  [Fintype V] [DecidableEq V] [Fintype E] [Fintype F] {w w' c₀ μ₁ μ₂ μ δ δ₁ C f W c c' t : ℝ} {f' : Aux} {k : ℕ}

section
variable {T : X → Matrix E E ℝ} {v ω ω₀ : E → ℝ} {G H Z : Matrix E E ℝ}

theorem Tune.le (u : Tune w w' c₀ μ₁ δ δ₁ C f f') (r) :
    qf (plus (red H C f (ω - ω₀)) 1 ω) r ≤ C * qf (plus H 1 ω₀) r := by
  grw [qf_plus, qf_plus H, red_le u.Cf]; /-> ⊢ C * qf H r + C * (r ⬝ᵥ ω₀) ^ 2 ≤ C * (qf H r + 1 * (r ⬝ᵥ ω₀) ^ 2) -/ linarith

theorem Tune.C0 (u : Tune w w' c₀ μ₁ δ δ₁ C f f') : 0 ≤ C := by linarith [u.Cf.1]

theorem mulVec_eq {j : Matrix F E ℝ} {y} (h : ∀ r, r ᵥ* j ⬝ᵥ ω = r ⬝ᵥ y) : j *ᵥ ω = y :=
  dotProduct_eq _ _ fun r => by rw [dotProduct_comm, dotProduct_mulVec, h, dotProduct_comm]

namespace Exact

theorem gram_price (x : Exact T v ω G w μ δ₁) (W0 : 0 ≤ W) (o r) :
    ∑ s : Word k, price W c w o s * (r ⬝ᵥ emb T v ω μ s) ^ 2 ≤ qf (exitForm W c G ω o) r := by
  unfold price exitForm; split
  --> h✝ : o = 0  ⊢ ∑ x, W * w ^ len x * (r ⬝ᵥ emb T v ω μ x) ^ 2 ≤ qf (W • plus G 1 ω) r
  · grw [smul_qf, ← x.gram k]; /-> ⊢ ∑ x, W * w ^ len x * (r ⬝ᵥ emb T v ω μ x) ^ 2 ≤ W * ∑ s, w ^ len s * (r ⬝ᵥ emb T v ω μ s) ^ 2 -/ simp only [mul_assoc, mul_sum, le_rfl]
  --> h✝ : ¬o = 0
  --> ⊢ ∑ x, (if x = 0 then c else 1) * w ^ len x * (r ⬝ᵥ emb T v ω μ x) ^ 2 ≤ qf (plus G c ω) r
  trans qf (plus G 1 ω) r + ∑ s : Word k, if s = 0 then (c - 1) * (r ⬝ᵥ ω) ^ 2 else 0
  --> ⊢ … ≤ qf (plus G 1 ω) r + ∑ s, if s = 0 then (c - 1) * (r ⬝ᵥ ω) ^ 2 else 0
  · grw [← x.gram k, ← sum_add_distrib]
    --> ⊢ … ≤ ∑ x, (w ^ len x * (r ⬝ᵥ emb T v ω μ x) ^ 2 + if x = 0 then (c - 1) * (r ⬝ᵥ ω) ^ 2 else 0)
    exact (s1 fun s => by split <;> simp [*, emb_zero]; ring).le
  --> ⊢ (qf (plus G 1 ω) r + ∑ s, if s = 0 then (c - 1) * (r ⬝ᵥ ω) ^ 2 else 0) ≤ qf (plus G c ω) r
  · rw [Fintype.sum_ite_eq', qf_plus, qf_plus]; /-> ⊢ qf G r + 1 * (r ⬝ᵥ ω) ^ 2 + (c - 1) * (r ⬝ᵥ ω) ^ 2 ≤ qf G r + c * (r ⬝ᵥ ω) ^ 2 -/ linarith

theorem vac_emb (x : Exact T v ω G w μ δ₁) (s : Word k) : v ⬝ᵥ emb T v ω μ s = if s = 0 then 1 else 0 := by
  split_ifs with z
  --> z : s = 0  ⊢ v ⬝ᵥ emb T v ω μ s = 1
  · rw [z, emb_zero, x.one]
  --> z : ¬s = 0  ⊢ v ⬝ᵥ emb T v ω μ s = 0
  induction k, s using word_ind with
  --> z : ¬0 = 0  ⊢ v ⬝ᵥ emb T v ω μ 0 = 0
  | nil => tauto
  --> o✝ : X;  s✝ : Word k✝;  a✝ : ¬s✝ = 0 → v ⬝ᵥ emb T v ω μ s✝ = 0;  z : ¬push o✝ s✝ = 0
  --> ⊢ v ⬝ᵥ emb T v ω μ (push o✝ s✝) = 0
  | cons => simpa using x.dot_emb (t := 1) (zero_dotProduct _) (mt push_eq_zero.2 z)

variable (x : Exact T v ω (red H C f (ω - ω₀)) w' μ δ₁) (u : Tune w w' c₀ μ₁ δ δ₁ C f f')
include x u

theorem gram_len : Gram (fun s : Word k => w' ^ len s) (emb T v ω μ) C (plus H 1 ω₀) :=
  fun r => (x.gram k r).trans (u.le r)

theorem gram_un : Gram (S := Word k) 1 (emb T v ω μ) C (plus H 1 ω₀) :=
  fun r => by simpa using (x.gram_one k r).trans (u.le r)

theorem gram_exit (W0 : 0 ≤ W) (hc : CS c (C * c' - c) (f - c)) (o) :
    Gram (S := Word k) (price W c w' o) (emb T v ω μ) C (exitForm W c' H ω₀ o) := fun r => by
  --> ⊢ ∑ s, price W c w' o s * (r ⬝ᵥ emb T v ω μ s) ^ 2 ≤ C * qf (exitForm W c' H ω₀ o) r
  grw [x.gram_price W0]
  --> ⊢ qf (exitForm W c (red H C f (ω - ω₀)) ω o) r ≤ C * qf (exitForm W c' H ω₀ o) r
  unfold exitForm; split
  --> h✝ : o = 0  ⊢ qf (W • plus (red H C f (ω - ω₀)) 1 ω) r ≤ C * qf (W • plus H 1 ω₀) r
  · grw [smul_qf, smul_qf, u.le]; /-> ⊢ W * (C * qf (plus H 1 ω₀) r) ≤ C * (W * qf (plus H 1 ω₀) r) -/ linarith
  --> h✝ : ¬o = 0  ⊢ qf (plus (red H C f (ω - ω₀)) c ω) r ≤ C * qf (plus H c' ω₀) r
  · grw [qf_plus, qf_plus H, red_le hc]; /-> ⊢ C * qf H r + C * c' * (r ⬝ᵥ ω₀) ^ 2 ≤ C * (qf H r + c' * (r ⬝ᵥ ω₀) ^ 2) -/ linarith

theorem gram_boost (c0 : 0 ≤ c) (hc : CS c (C * c' - c) (f - c)) (e i : Reg M) :
    Gram (S := Word k) (boost e c i) (emb T v ω μ) C (plus H (if i = e then c' else 1) ω₀) := fun r => by
  --> ⊢ ∑ s, boost e c i s * (r ⬝ᵥ emb T v ω μ s) ^ 2 ≤ C * qf (plus H (if i = e then c' else 1) ω₀) r
  split_ifs with z
  --> z : i = e  ⊢ ∑ s, boost e c i s * (r ⬝ᵥ emb T v ω μ s) ^ 2 ≤ C * qf (plus H c' ω₀) r
  · refine (x.gram_exit (k := k) u le_rfl hc 1 r).trans' ?_
    --> ⊢ ∑ s, boost e c i s * (r ⬝ᵥ emb T v ω μ s) ^ 2 ≤ ∑ s, price 0 c w' 1 s * (r ⬝ᵥ emb T v ω μ s) ^ 2
    simp only [price]; grw [← x.w1]; /-> ⊢ … ≤ ∑ s, (if 1 = 0 then 0 else if s = 0 then c else 1) * 1 ^ len s * (r ⬝ᵥ emb T v ω μ s) ^ 2 -/ simp [boost, z]
  --> z : ¬i = e  ⊢ ∑ s, boost e c i s * (r ⬝ᵥ emb T v ω μ s) ^ 2 ≤ C * qf (plus H 1 ω₀) r
  · simpa [boost, z] using x.gram_un u r

theorem gram_slot (h : H.PosSemidef) (C2 : C ≤ 2) (e i : Reg M) : Gram (fun s : Word k => if i = e ∧ s = 0 then 1 else 300) (emb T v ω μ)
    ((299 + C) / 300) (slotForm e H ω₀ i) := fun r => by
  --> ⊢ ∑ s, (fun s => if i = e ∧ s = 0 then 1 else 300) s * (r ⬝ᵥ emb T v ω μ s) ^ 2 ≤ (299 + C) / 300 * qf (slotForm e H ω₀ i) r
  have ⟨a, b, c⟩ := u.Cf
  --> a : 0 ≤ C - 1;  b : 0 ≤ f - 1;  c : 1 ^ 2 ≤ (C - 1) * (f - 1)
  by_cases z : i = e <;> simp only [slotForm, z, true_and, false_and, reduceIte]
  swap
  --> z : ¬i = e  ⊢ ∑ x, 300 * (r ⬝ᵥ emb T v ω μ x) ^ 2 ≤ (299 + C) / 300 * qf (plus (600 • H) 600 ω₀) r
  · grw [← mul_sum, x.gram_one, u.le]; simp only [qf_plus, smul_qf]
    --> ⊢ 300 * (C * (qf H r + 1 * (r ⬝ᵥ ω₀) ^ 2)) ≤ (299 + C) / 300 * (600 * qf H r + 600 * (r ⬝ᵥ ω₀) ^ 2)
    linarith only [mul_le_mul_of_nonneg_left C2 (add_nonneg (psd_qf h r) (sq_nonneg (r ⬝ᵥ ω₀))), psd_qf h r, sq_nonneg (r ⬝ᵥ ω₀)]
  --> z : i = e
  --> ⊢ ∑ x, (if x = 0 then 1 else 300) * (r ⬝ᵥ emb T v ω μ x) ^ 2 ≤ (299 + C) / 300 * qf (plus (600 • H) 1 ω₀) r
  have g := x.gram_price (k := k) (c := 1 / 300) le_rfl 1 r
  --> g : ∑ s, price 0 (1 / 300) w' 1 s * (r ⬝ᵥ emb T v ω μ s) ^ 2 ≤ qf (exitForm 0 (1 / 300) (red H C f (ω - ω₀)) ω 1) r
  grw [exitForm, if_neg (by decide), qf_plus, red_le (c' := (299 + C) / 90000) (by constructor <;> linarith)] at g
  --> g : ∑ s, price 0 (1 / 300) w' 1 s * (r ⬝ᵥ emb T v ω μ s) ^ 2 ≤ C * qf H r + (299 + C) / 90000 * (r ⬝ᵥ ω₀) ^ 2
  have := psd_qf h r
  --> this : 0 ≤ qf H r
  refine le_trans ?_ ((mul_le_mul_of_nonneg_left g (a := 300) (by simp)).trans ?_)
  --> ⊢ … ≤ 300 * ∑ s, price 0 (1 / 300) w' 1 s * (r ⬝ᵥ emb T v ω μ s) ^ 2
  · simp only [mul_sum, ← mul_assoc, price]; grw [← x.w1]; gcongr; /-> x : Word k;  a✝ : x ∈ univ  ⊢ (if x = 0 then 1 else 300) ≤ (300 * if 1 = 0 then 0 else if x = 0 then 1 / 300 else 1) * 1 ^ len x -/ split <;> simp
  --> ⊢ 300 * (C * qf H r + (299 + C) / 90000 * (r ⬝ᵥ ω₀) ^ 2) ≤ (299 + C) / 300 * qf (plus (600 • H) 1 ω₀) r
  · rw [qf_plus, smul_qf]; /-> ⊢ 300 * (C * qf H r + (299 + C) / 90000 * (r ⬝ᵥ ω₀) ^ 2) ≤ (299 + C) / 300 * (600 * qf H r + 1 * (r ⬝ᵥ ω₀) ^ 2) -/ linarith [mul_le_mul_of_nonneg_left C2 this]

end Exact

theorem Lyap.axis {e : Env} (h : Lyap T v ω₀ H w c₀ μ₁ δ) (u : Tune w e.wR c₀ μ₁ δ δ₁ C f f')
    (x : Exact T v ω (red H C f (ω - ω₀)) e.wR μ δ₁) (y : Exact T v ω G w' μ δ₁) (p : Pair T T Z ω ω G G)
    (hτ : (w' ^ e.ℓ)⁻¹ ≤ 1e-6) (R0 : 0 ≤ e.cR) (hc : CS e.cR (100 * C - e.cR) (f - e.cR)) (hδ : C * δ ≤ e.δ) (j0 : μ₁ ≤ μ₂)
    (j1 : e.δ ≤ 1e9 * (μ₂ - μ₁) ^ 2) (j2 : e.j + 1e-10 + μ₂ ^ 2 ≤ 1) : Axis e (axis T v ω μ e.ℓ) := by
  have n0 : Dress.axis T v ω μ e.ℓ 0 = 1 + μ := by simp [Dress.axis, pushed_zero, x.mu]
  have k (g : Word (e.ℓ + 1) → ℝ) : ∑ z, g z * Dress.axis T v ω μ e.ℓ z ^ 2 =
      ∑ z, g z * (v ᵥ* pushed T v ω μ e.ℓ) z ^ 2 + g (push 0 0) * (1 + 2 * μ) := by
    rw [← Fintype.sum_ite_eq' (0 : Word (e.ℓ + 1)) fun _ => g _ * _, ← sum_add_distrib]
    --> ⊢ … = ∑ x, (g x * (v ᵥ* pushed T v ω μ e.ℓ) x ^ 2 + if x = 0 then g (push 0 0) * (1 + 2 * μ) else 0)
    exact s1 fun z => by by_cases q : z = 0 <;> simp [Dress.axis, q, pushed_zero, x.mu]; /-> z : Word (e.ℓ + 1);  q : z = 0  ⊢ g 0 * (1 + μ) ^ 2 = g 0 * μ ^ 2 + g 0 * (1 + 2 * μ) -/ ring
  have l := (h.red_leak u rfl x.one hc le_rfl).trans hδ
  --> l : 1e9 * (qf (red H C f (ω - ω₀)) (v ᵥ* T 0) + (v ᵥ* T 0 ⬝ᵥ ω - μ₁) ^ 2) + qf (plus (red H C f (ω - ω₀)) e.cR ω) (v ᵥ* T 1) + qf (plus (red H C f (ω - ω₀)) e.cR ω) (v ᵥ* T 2) + qf (plus (red H C f (ω - ω₀)) e.cR ω) (v ᵥ* T 3) ≤ e.δ
  rw [x.mu] at l
  --> l : 1e9 * (qf (red H C f (ω - ω₀)) (v ᵥ* T 0) + (μ - μ₁) ^ 2) + … + … + … ≤ e.δ
  generalize red H C f (ω - ω₀) = G' at x l
  --> G' : Matrix E E ℝ;  x : Exact T v ω G' e.wR μ δ₁
  --> l : 1e9 * (qf G' (v ᵥ* T 0) + (μ - μ₁) ^ 2) + qf (plus G' e.cR ω) (v ᵥ* T 1) + qf (plus G' e.cR ω) (v ᵥ* T 2) + qf (plus G' e.cR ω) (v ᵥ* T 3) ≤ e.δ
  refine ⟨by linarith [abs_le.1 x.μ1], ?_, ?_⟩ <;> rw [k, n0]
  --> ⊢ ∑ z, price 1e9 e.cR e.wR (z 0) (Fin.tail z) * (v ᵥ* pushed T v ω μ e.ℓ) z ^ 2 + price 1e9 e.cR e.wR (push 0 0 0) (Fin.tail (push 0 0)) * (1 + 2 * μ) ≤ 1e9 * (1 + μ) ^ 2 + e.δ
  · simp only [sum_push, vecMul_pushed, push_head, push_tail]
    --> ⊢ ∑ o, ∑ s, price 1e9 e.cR e.wR o s * (v ᵥ* T o ⬝ᵥ emb T v ω μ s) ^ 2 + price 1e9 e.cR e.wR 0 0 * (1 + 2 * μ) ≤ 1e9 * (1 + μ) ^ 2 + e.δ
    grw [sum_le_sum fun o _ => x.gram_price (by norm_num) o _]
    --> ⊢ ∑ i, qf (exitForm 1e9 e.cR G' ω i) (v ᵥ* T i) + … ≤ 1e9 * (1 + μ) ^ 2 + e.δ
    simp only [Fin.sum_univ_four, exitForm, price, Fin.reduceEq, reduceIte, smul_qf, qf_plus, x.mu, len_zero] at l ⊢
    --> l : … + (qf G' (v ᵥ* T 1) + e.cR * (v ᵥ* T 1 ⬝ᵥ ω) ^ 2) + (qf G' (v ᵥ* T 2) + e.cR * (v ᵥ* T 2 ⬝ᵥ ω) ^ 2) + (qf G' (v ᵥ* T 3) + e.cR * (v ᵥ* T 3 ⬝ᵥ ω) ^ 2) ≤ e.δ
    --> ⊢ 1e9 * (qf G' (v ᵥ* T 0) + 1 * μ ^ 2) + (qf G' (v ᵥ* T 1) + e.cR * (v ᵥ* T 1 ⬝ᵥ ω) ^ 2) + (qf G' (v ᵥ* T 2) + e.cR * (v ᵥ* T 2 ⬝ᵥ ω) ^ 2) + (qf G' (v ᵥ* T 3) + e.cR * (v ᵥ* T 3 ⬝ᵥ ω) ^ 2) + 1e9 * e.wR ^ 0 * (1 + 2 * μ) ≤ 1e9 * (1 + μ) ^ 2 + e.δ
    linarith [sq_nonneg (μ - μ₁)]
  --> ⊢ (1 + μ) ^ 2 + e.j ≤ ∑ z, JS z * (v ᵥ* pushed T v ω μ e.ℓ) z ^ 2 + JS (push 0 0) * (1 + 2 * μ)
  have a := y.jp_vac y p e.ℓ v
  --> a : (v ⬝ᵥ ω - jp JS (v ᵥ* pushed T v ω μ e.ℓ) (v ᵥ* pushed T v ω μ e.ℓ)) ^ 2 ≤ 1e-4 * (w' ^ e.ℓ)⁻¹ ^ 2 * qf (cost T G ω) v
  have w1 := y.w1
  --> w1 : 1 ≤ w'
  grw [y.leak, y.δ1, hτ, y.one] at a
  --> a : (1 - jp JS (v ᵥ* pushed T v ω μ e.ℓ) (v ᵥ* pushed T v ω μ e.ℓ)) ^ 2 ≤ 1e-4 * 1e-6 ^ 2 * 1e-4
  simp only [jp, ← sq] at a
  --> a : (1 - ∑ x, JS x * (v ᵥ* pushed T v ω μ e.ℓ) x ^ 2) ^ 2 ≤ 1e-4 * 1e-6 ^ 2 * 1e-4
  have q o := psd_qf (psd_plus ω e.cR x.psd R0) (v ᵥ* T o)
  --> q : ∀ (o : X), 0 ≤ qf (plus G' e.cR ω) (v ᵥ* T o)
  have := abs_le_of_sq_le_sq' (a := μ - μ₁) (by linarith [q 1, q 2, q 3, psd_qf x.psd (v ᵥ* T 0)]) (sub_nonneg.2 j0)
  --> this : -(μ₂ - μ₁) ≤ μ - μ₁ ∧ μ - μ₁ ≤ μ₂ - μ₁
  rw [push_zero, JS_zero]
  --> ⊢ (1 + μ) ^ 2 + e.j ≤ ∑ z, JS z * (v ᵥ* pushed T v ω μ e.ℓ) z ^ 2 + 1 * (1 + 2 * μ)
  linarith [abs_le_of_sq_le_sq' (b := 1e-10) (a.trans (by norm_num)) (by norm_num),
    pow_le_pow_left₀ (b := μ₂) (mu_pos x.μ1).le (by linarith) 2]
end

theorem Near.boost {Q e K H₀ H ξ} {v ω : V × M → ℝ} (h : Near Q e K (plus H₀ 1 ω) (plus H 1 ω) v ω ξ) (o : v ⬝ᵥ ω = 1)
    (p : H.PosSemidef) : ∑ w, size (plus H₀ (if w = e then 300 else 1) ω)
      (kink (M := M) K * slot (V := V) Q w - if w = e then vecMulVec v v else 0) (plus H (if w = e then 300 else 1) ω) ≤ 1.027 * ξ := by
  have k N : size (plus H₀ 300 ω) N (plus H 300 ω) = size (plus H₀ 1 ω) N (plus H 1 ω) +
      299 * (qf (plus H₀ 1 ω) (N *ᵥ ω) + qf (plus H 300 ω) (ω ᵥ* N)) := by
    have a G c G' : size (plus G c ω) N G' = size G N G' + c * qf G' (ω ᵥ* N) := by
      rw [← qf_conj]; /-> ⊢ size (plus G c ω) N G' = size G N G' + c * qf (N * G' * Nᵀ) ω -/ simp [size, plus, add_mul, vecMulVec_mul, qf, dotProduct_mulVec, dotProduct_comm]
    have b G c : size G N (plus H c ω) = size G N H + c * qf G (N *ᵥ ω) := by
      simp [size, plus, add_mul, mul_add, vecMulVec_mul, mul_vecMulVec, vecMul_transpose, qf, dotProduct_comm]
    simp only [a]; simp only [b, qf_plus, dotProduct_comm (N *ᵥ ω), dotProduct_mulVec]; /-> ⊢ size H₀ N H + 300 * qf H₀ (N *ᵥ ω) + 300 * (qf H (ω ᵥ* N) + 300 * (ω ᵥ* N ⬝ᵥ ω) ^ 2) = size H₀ N H + 1 * qf H₀ (N *ᵥ ω) + 1 * (qf H (ω ᵥ* N) + 1 * (ω ᵥ* N ⬝ᵥ ω) ^ 2) + 299 * (qf H₀ (N *ᵥ ω) + 1 * (ω ᵥ* N ⬝ᵥ ω) ^ 2 + (qf H (ω ᵥ* N) + 300 * (ω ᵥ* N ⬝ᵥ ω) ^ 2)) -/ ring
  obtain ⟨a, b, c⟩ := h
  --> a : ∑ w, size (plus H₀ 1 ω) (kink K * slot Q w - if w = e then vecMulVec v v else 0) (plus H 1 ω) ≤ ξ
  --> b : qf (plus H₀ 1 ω) (kink K *ᵥ slot Q e *ᵥ ω - v) ≤ 3e-5 * ξ
  --> c : qf (plus H 1 ω) (ω ᵥ* kink K ᵥ* slot Q e - v) ≤ 2e-7 * ξ
  rw [← add_sum_erase _ _ (mem_univ e)] at a ⊢
  --> a : size (plus H₀ 1 ω) (kink K * slot Q e - if e = e then vecMulVec v v else 0) (plus H 1 ω) + ∑ x ∈ univ.erase e, size (plus H₀ 1 ω) (kink K * slot Q x - if x = e then vecMulVec v v else 0) (plus H 1 ω) ≤ ξ
  --> ⊢ size (plus H₀ (if e = e then 300 else 1) ω) (kink K * slot Q e - if e = e then vecMulVec v v else 0) (plus H (if e = e then 300 else 1) ω) + ∑ x ∈ univ.erase e, size (plus H₀ (if x = e then 300 else 1) ω) (kink K * slot Q x - if x = e then vecMulVec v v else 0) (plus H (if x = e then 300 else 1) ω) ≤ 1.027 * ξ
  rw [sum_congr rfl fun w h => by rw [if_neg (ne_of_mem_erase h)]]
  --> ⊢ … + ∑ w ∈ univ.erase e, size (plus H₀ 1 ω) (kink K * slot Q w - if w = e then vecMulVec v v else 0) (plus H 1 ω) ≤ 1.027 * ξ
  simp only [reduceIte, k, sub_mulVec, vecMul_sub, vecMulVec_mulVec, vecMul_vecMulVec, dotProduct_comm ω, o, MulOpposite.op_one, one_smul, ← mulVec_mulVec, ← vecMul_vecMul] at a ⊢
  --> a : size (plus H₀ 1 ω) (kink K * slot Q e - vecMulVec v v) (plus H 1 ω) + … ≤ ξ
  --> ⊢ size (plus H₀ 1 ω) (kink K * slot Q e - vecMulVec v v) (plus H 1 ω) + 299 * (qf (plus H₀ 1 ω) (kink K *ᵥ slot Q e *ᵥ ω - v) + qf (plus H 300 ω) (ω ᵥ* kink K ᵥ* slot Q e - v)) + … ≤ 1.027 * ξ
  generalize _ ᵥ* slot Q e - v = r at *
  --> r : V × M → ℝ;  c : qf (plus H 1 ω) r ≤ 2e-7 * ξ
  --> ⊢ … + 299 * (… + qf (plus H 300 ω) r) + … ≤ 1.027 * ξ
  rw [qf_plus H] at c ⊢
  --> c : qf H r + 1 * (r ⬝ᵥ ω) ^ 2 ≤ 2e-7 * ξ
  --> ⊢ … + 299 * (… + (qf H r + 300 * (r ⬝ᵥ ω) ^ 2)) + … ≤ 1.027 * ξ
  linarith only [a, b, c, psd_qf p r, sq_nonneg (r ⬝ᵥ ω)]

theorem exists_inv {A : Matrix V F ℝ} (t0 : 0 ≤ t) (h : ∀ r, nsq r ≤ t * nsq (r ᵥ* A)) :
    ∃ B : Matrix F V ℝ, A * B = 1 ∧ ∀ x, nsq (x ᵥ* B) ≤ t * nsq x := by
  have k r x (e : r ᵥ* A ᵥ* Aᵀ = x ᵥ* Aᵀ) : nsq r ≤ t * nsq x := by
    replace e := congrArg (· ⬝ᵥ r) e
    --> e : r ᵥ* A ᵥ* Aᵀ ⬝ᵥ r = x ᵥ* Aᵀ ⬝ᵥ r
    simp only [← dotProduct_mulVec _ Aᵀ, mulVec_transpose] at e
    --> e : r ᵥ* A ⬝ᵥ r ᵥ* A = x ⬝ᵥ r ᵥ* A
    grw [h]; gcongr
    --> ⊢ nsq (r ᵥ* A) ≤ nsq x
    linarith [(cs_dot x (r ᵥ* A)).two, show nsq (r ᵥ* A) = r ᵥ* A ⬝ᵥ r ᵥ* A from s1 fun _ => sq _]
  obtain ⟨B, b1, b2⟩ := isUnit_iff_exists.1 <| (vecMul_injective_iff_isUnit (A := A * Aᵀ)).1 <|
    (injective_iff_map_eq_zero (vecMulLinear _)).2 fun r z => eq_zero_of_nsq <| by
      --> r : V → ℝ;  z : (A * Aᵀ).vecMulLinear r = 0  ⊢ nsq r ≤ 0
      simpa [nsq_zero] using k r 0 (by simpa using z)
  --> B : Matrix V V ℝ;  b1 : A * Aᵀ * B = 1;  b2 : B * (A * Aᵀ) = 1
  exact ⟨Aᵀ * B, by rwa [← Matrix.mul_assoc], fun x => k _ _ (by simp [Matrix.mul_assoc, b2])⟩

variable {ι : S → V × M → ℝ} {G Z : Matrix (V × M) (V × M) ℝ} {JM : M → ℝ}

theorem Gram.frob (g : Gram 1 ι C G) (C0 : 0 ≤ C) (h : trace G ≤ t) : frob (flat ι) ≤ C * t := by
  have k p : ∑ s, ι s p ^ 2 ≤ C * G.diag p := by simpa [qf] using g (Pi.single p 1)
  grw [← h, trace, mul_sum, ← sum_le_sum fun p _ => k p]
  --> ⊢ Dress.frob (flat ι) ≤ ∑ i, ∑ s, ι s i ^ 2
  simp [Dress.frob, flat, Fintype.sum_prod_type]

/-- The embedding preserves `α J`, and `α` is not small because the kink has a norm. -/
theorem flat_ge {J : V → ℝ} {J' : S → ℝ} {K : X → Matrix V V ℝ} {α : ℝ} (hM : ∀ m, JM m ^ 2 = 1)
    (hJ : ∀ i, J i ^ 2 = 1) (hJ' : ∀ s, J' s ^ 2 = 1) (hK : ∑ x, frob (K x) ≤ 100)
    (hc : 0.8 ≤ bf (form (J2 JM J')) (ten ι (kink K) ι) (ten ι (kink K) ι)) (hα : trM JM Z = α • diagonal J)
    (ht : ∀ r r', CS (bf Z r r' - ∑ s, J' s * (r ⬝ᵥ ι s * r' ⬝ᵥ ι s)) (t * qf G r) (t * qf G r'))
    (tr : t * trace G ≤ 0.01) (r) : nsq r ≤ 600 * (frob (flat ι) * nsq (r ᵥ* flat ι)) := by
  obtain ⟨A, hA⟩ : ∃ A : Matrix (M × S) V ℝ, ∀ p j, A p j = J2 JM J' p * flat ι j p := ⟨of _, fun _ _ => rfl⟩
  have a i j : CS ((trM JM Z - flat ι * A) i j) (∑ m, t * G (i, m) (i, m)) (∑ m, t * G (j, m) (j, m)) := by
    refine (CS.sum fun m => (ht (Pi.single (i, m) 1) (Pi.single (j, m) 1)).sign (hM m)).mono ?_ ?_ ?_ <;>
      simp [qf, bf, trM, mul_sub, Matrix.mul_apply, hA, flat, J2, Fintype.sum_prod_type, mul_sum]
    --> ⊢ ∑ x, ∑ x_1, ι x_1 (i, x) * (JM x * J' x_1 * ι x_1 (j, x)) = ∑ x, ∑ i_1, JM x * (J' i_1 * (ι i_1 (i, x) * ι i_1 (j, x)))
    exact s1 fun _ => s1 fun _ => by ring
  replace a : frob (trM JM Z - flat ι * A) ≤ 0.01 * 0.01 := by
    simp only [trace, mul_sum, Fintype.sum_prod_type, Matrix.diag] at tr
    --> tr : ∑ x, ∑ i, t * G (x, i) (x, i) ≤ 1e-2
    grw [← mul_self_le_mul_self (sum_nonneg fun i _ => (a i i).1) tr, sum_mul_sum]
    --> ⊢ frob ((trM JM) Z - flat ι * A) ≤ ∑ i, ∑ j, (∑ m, t * G (i, m) (i, m)) * ∑ m, t * G (j, m) (j, m)
    exact sum_le_sum fun i _ => sum_le_sum fun j _ => (a i j).3
  have b r : α ^ 2 * nsq r ≤ 2 * nsq (r ᵥ* (flat ι * A)) + 2e-4 * nsq r ∧
      nsq (r ᵥ* (flat ι * A)) ≤ (2 * α ^ 2 + 2e-4) * nsq r := by
    have := nsq_nonneg r
    --> this : 0 ≤ nsq r
    have e := nsq_vecMul (trM JM Z - flat ι * A) r
    --> e : nsq (r ᵥ* ((trM JM) Z - flat ι * A)) ≤ frob ((trM JM) Z - flat ι * A) * nsq r
    have d : nsq (r ᵥ* trM JM Z) = α ^ 2 * nsq r := by simp [hα, vecMul_smul, nsq, vecMul_diagonal, mul_pow, hJ, mul_sum]
    have k (x y : V → ℝ) : nsq x ≤ 2 * nsq y + 2 * nsq (x - y) ∧ nsq y ≤ 2 * nsq x + 2 * nsq (x - y) := by
      simp only [nsq, mul_sum, ← sum_add_distrib, Pi.sub_apply]
      --> ⊢ ∑ i, x i ^ 2 ≤ ∑ x_1, (2 * y x_1 ^ 2 + 2 * (x x_1 - y x_1) ^ 2) ∧ ∑ i, y i ^ 2 ≤ ∑ x_1, (2 * x x_1 ^ 2 + 2 * (x x_1 - y x_1) ^ 2)
      constructor <;> gcongr with i <;> linarith [sq_nonneg (x i - 2 * y i), sq_nonneg (y i - 2 * x i)]
    grw [a, vecMul_sub] at e
    --> e : nsq (r ᵥ* (trM JM) Z - r ᵥ* (flat ι * A)) ≤ 1e-2 * 1e-2 * nsq r
    constructor <;> linarith [k (r ᵥ* trM JM Z) (r ᵥ* (flat ι * A))]
  have e p x q : (A * (K x * flat ι)) p q = J2 JM J' p * ten ι (kink K) ι (p, x, q) := by
    rw [← Matrix.mul_assoc]
    --> ⊢ (A * K x * flat ι) p q = J2 JM J' p * ten ι (kink K) ι (p, x, q)
    simp [ten, glue, kink, vecMul, dotProduct, Matrix.mul_apply, Fintype.sum_prod_type, flat, hA, sum_mul, mul_sum, mul_assoc]
  have c := (CS.sum fun x => (CS.sum fun i => cs_dot ((K x * (flat ι * A)) i) ((K x * (flat ι * A))ᵀ i)).sign (gX_sq x)).mono
    (y := bf (form (J2 JM J')) (ten ι (kink K) ι) (ten ι (kink K) ι)) (a' := ∑ x, frob (K x * (flat ι * A)))
    (b' := ∑ x, frob (K x * (flat ι * A))) ((form_eq ..).trans <| s2 fun x => by
      --> x : X
      --> ⊢ ∑ a, ∑ n, ten ι (kink K) ι (a, x, n) * (J2 JM J' a * gX x * J2 JM J' n * ten ι (kink K) ι (n, x, a)) = gX x * ∑ i, (K x * (flat ι * A)) i ⬝ᵥ (K x * (flat ι * A))ᵀ i
      trans gX x * trace (A * (K x * flat ι) * (A * (K x * flat ι)))
      --> ⊢ … = gX x * (A * (K x * flat ι) * (A * (K x * flat ι))).trace
      · simp only [trace, Matrix.diag, Matrix.mul_apply (M := A * (K x * flat ι)), e, mul_sum]
        --> ⊢ … = ∑ x_1, ∑ i, gX x * (J2 JM J' x_1 * ten ι (kink K) ι (x_1, x, i) * (J2 JM J' i * ten ι (kink K) ι (i, x, x_1)))
        exact s1 fun _ => s1 fun _ => by ring
      --> ⊢ gX x * (A * (K x * flat ι) * (A * (K x * flat ι))).trace = …
      · rw [Matrix.mul_assoc, trace_mul_comm]
        --> ⊢ gX x * (K x * flat ι * (A * (K x * flat ι)) * A).trace = …
        exact congrArg (gX x * trace ·) (a₂ := K x * (flat ι * A) * (K x * (flat ι * A))) (by simp only [Matrix.mul_assoc]))
    le_rfl (s1 fun _ => frob_transpose _).le
  --> c : CS (bf (form (J2 JM J')) (ten ι (kink K) ι) (ten ι (kink K) ι)) (∑ x, frob (K x * (flat ι * A))) (∑ x, frob (K x * (flat ι * A)))
  have d : ∑ x, frob (K x * (flat ι * A)) ≤ (2 * α ^ 2 + 2e-4) * 100 := by
    grw [← hK, mul_sum]; gcongr with x
    --> x : X;  a✝ : x ∈ univ  ⊢ frob (K x * (flat ι * A)) ≤ (2 * α ^ 2 + 2e-4) * frob (K x)
    exact (sum_le_sum fun i _ => (b (K x i)).2).trans (mul_sum ..).ge
  have f := nsq_vecMul A (r ᵥ* flat ι)
  --> f : nsq (r ᵥ* flat ι ᵥ* A) ≤ frob A * nsq (r ᵥ* flat ι)
  rw [vecMul_vecMul, show frob A = frob (flat ι) from s2 fun _ => by simp only [hA, mul_pow, J2_sq hM hJ', one_mul]] at f
  --> f : nsq (r ᵥ* (flat ι * A)) ≤ frob (flat ι) * nsq (r ᵥ* flat ι)
  linarith [b r, nsq_nonneg r, mul_le_mul_of_nonneg_right (by linarith [c.two] : 0.0039 ≤ α ^ 2) (nsq_nonneg r)]

theorem Low.rmul_le {u Q e κ η s z} (h : Low JM u Q e κ η s z) {B : Matrix (M × S) V ℝ} {O : Matrix V (M × S) ℝ}
    (t0 : 0 ≤ t) (hB : ∀ x, nsq (x ᵥ* B) ≤ t * nsq x) (hO : frob O ≤ c) (hC : 1001000 * c * t ≤ C) (y) :
    wn Q 1 (rmul (B * O) y) ≤ C * wn Q 1 y := by
  have c0 := (frob_nonneg _).trans hO
  --> c0 : 0 ≤ c
  have := un_nonneg Q y
  --> this : 0 ≤ wn Q 1 y
  have k : nsq (rmul (B * O) y) ≤ c * (t * nsq y) := by
    simp only [nsq, Fintype.sum_prod_type (α₂ := _ × _), rmul_apply, ← vecMul_vecMul]
    --> ⊢ ∑ x, ∑ x_1, ∑ x_2, ((fun n => y (x, x_1, n)) ᵥ* B ᵥ* O) x_2 ^ 2 ≤ c * (t * ∑ x, ∑ x_1, ∑ y_1, y (x, x_1, y_1) ^ 2)
    iterate 2 rw [mul_sum, mul_sum]; refine sum_le_sum fun _ _ => ?_
    --> x✝³ : M × S;  x✝² : x✝³ ∈ univ;  x✝¹ : X;  x✝ : x✝¹ ∈ univ
    --> ⊢ ∑ x, ((fun n => y (x✝³, x✝¹, n)) ᵥ* B ᵥ* O) x ^ 2 ≤ c * (t * ∑ y_1, y (x✝³, x✝¹, y_1) ^ 2)
    exact (nsq_vecMul ..).trans (mul_le_mul hO (hB _) (nsq_nonneg _) c0)
  grw [(h.equiv _).1, k, (h.equiv _).2, ← hC]; /-> ⊢ 1000 * (c * (t * (1001 * wn Q 1 y))) ≤ 1001000 * c * t * wn Q 1 y -/ linarith

end
end Kag.Dress
end

section -- Dress.LowNum
/-! `Low` from num/Low.py. -/
namespace Kag.Dress
noncomputable section
open Numerics Matrix Finset
set_option maxHeartbeats 400000

def inputs : Inputs := ⟨low_par 0, low_par 1, low_par 2, low_par 3, low_par 4, low_par 5, low_par 6, low_par 7, low_par 8,
  low_par 9, low_par 10, low_par 11, low_par 12, low_par 13, low_par 14, low_par 15, low_par 16, low_par 17, low_par 18⟩
def lowJ (m : Fin 7) : ℝ := low_J m
def lowU : Matrix (X × Fin 7) (Fin 7 × X) ℝ := of fun b c => low_u b.1 b.2 c.1 c.2
def lowIx (w : Reg (Fin 7)) : ℕ := 28 * w.1 + 7 * w.2.1 + w.2.2
def lowQ : Matrix (Reg (Fin 7)) (Reg (Fin 7)) ℝ := of fun b c => low_Q (lowIx b) (lowIx c)

theorem low_jX_eq (x : X) : low_jX x = jX x := by fin_cases x <;> rfl
theorem low_gX_eq (x : X) : low_gX x = gX x := by fin_cases x <;> rfl

theorem low_R_eq (p z x s : X) : low_R p z x s = R p z x s := by
  rw [R, show R49 p z x s = low_code p z x s - 28 by revert p z x s; decide +kernel, low_R]; push_cast; /-> ⊢ (↑(low_code ↑p ↑z ↑x ↑s) - 28) / 49 = (↑(low_code ↑p ↑z ↑x ↑s) - 28) / 49 -/ rfl

theorem sum_mix (a b : ℕ) (f : ℕ → ℝ) : ∑ i ∈ range (b * a), f i = ∑ x : Fin a, ∑ y ∈ range b, f (b * x + y) := by
  induction a with
  --> ⊢ ∑ i ∈ range (b * 0), f i = ∑ x, ∑ y ∈ range b, f (b * ↑x + y)
  | zero => rfl
  --> ih : ∑ i ∈ range (b * a), f i = ∑ x, ∑ y ∈ range b, f (b * ↑x + y)
  --> ⊢ ∑ i ∈ range (b * (a + 1)), f i = ∑ x, ∑ y ∈ range b, f (b * ↑x + y)
  | succ a ih => rw [Nat.mul_succ, sum_range_add, ih, Fin.sum_univ_castSucc]; /-> ⊢ ∑ x, ∑ y ∈ range b, f (b * ↑x + y) + ∑ x ∈ range b, f (b * a + x) = ∑ i, ∑ y ∈ range b, f (b * ↑i.castSucc + y) + ∑ y ∈ range b, f (b * ↑(Fin.last a) + y) -/ rfl

theorem sum_lowIx (f : ℕ → ℝ) : ∑ i ∈ range 196, f i = ∑ w, f (lowIx w) := by
  simp only [sum_mix 7 28, sum_mix 4 7, sum_range (n := 7), Fintype.sum_prod_type, lowIx, add_assoc]

theorem lowIx_eq (w) : lowIx w % 7 = w.2.2 ∧ lowIx w / 7 % 4 = w.2.1 ∧ lowIx w / 28 = w.1 ∧
    ∀ o, (196 * o + lowIx w) / 196 = o ∧ (196 * o + lowIx w) % 196 = lowIx w := by
  unfold lowIx; /-> ⊢ (28 * ↑w.1 + 7 * ↑w.2.1 + ↑w.2.2) % 7 = ↑w.2.2 ∧ (28 * ↑w.1 + 7 * ↑w.2.1 + ↑w.2.2) / 7 % 4 = ↑w.2.1 ∧ (28 * ↑w.1 + 7 * ↑w.2.1 + ↑w.2.2) / 28 = ↑w.1 ∧ ∀ (o : ℕ), (196 * o + (28 * ↑w.1 + 7 * ↑w.2.1 + ↑w.2.2)) / 196 = o ∧ (196 * o + (28 * ↑w.1 + 7 * ↑w.2.1 + ↑w.2.2)) % 196 = 28 * ↑w.1 + 7 * ↑w.2.1 + ↑w.2.2 -/ refine ⟨?_, ?_, ?_, fun o => ?_⟩ <;> omega

theorem lowIx_inj {w v} : lowIx w = lowIx v ↔ w = v := by simp only [lowIx, Prod.ext_iff, Fin.ext_iff]; /-> ⊢ 28 * ↑w.1 + 7 * ↑w.2.1 + ↑w.2.2 = 28 * ↑v.1 + 7 * ↑v.2.1 + ↑v.2.2 ↔ ↑w.1 = ↑v.1 ∧ ↑w.2.1 = ↑v.2.1 ∧ ↑w.2.2 = ↑v.2.2 -/ grind

theorem low_QF_eq (w v) : low_QF (lowIx w) (lowIx v) = (form lowJ * lowQᵀ) v w := by
  simp only [low_QF, lowIx_eq, low_gX_eq]
  --> ⊢ low_Q (lowIx w) (28 * ↑v.2.2 + 7 * ↑v.2.1 + ↑v.1) * (low_J ↑v.2.2 * gX v.2.1 * low_J ↑v.1) = (form lowJ * lowQᵀ) v w
  exact .trans (by simp only [lowQ, lowIx, lowJ, of_apply]; ring) (form_mulVec (lowQ w) v).symm

theorem low_b_eq (h : ∀ m : Fin 7, low_J m ^ 2 = 1) (y) : pairing lowJ y (Poly.act (gate lowU (dec lowJ lowU)) y) =
    ∑ o : X, ∑ w, ∑ i : X, ∑ v, y o w * low_b o (lowIx w) i (lowIx v) * y i v := by
  simp only [pairing_eq, form_eq, Poly.act, gate, dec, of_apply, low_b, low_sg, lowIx_eq, low_uR, sum_range,
    low_jX_eq, low_gX_eq, low_R_eq, lowU, lowJ]
  simp only [Fintype.sum_prod_type]
  simp (maxSteps := 1000000) only [sum_mul, mul_sum]
  exact s1 fun _ => s1 fun _ => s1 fun _ => s1 fun _ => s4 fun _ => s1 fun _ => s1 fun _ => s1 fun _ =>
    s2 fun _ => s1 fun _ => by ring_nf; simp only [h, mul_one]

theorem low_q_eq (y) : ∑ w, ∑ v, y w * low_q (lowIx w) (lowIx v) * y v =
    low_kappa * ∑ k, (if k = 0 then 1 + low_par 0 else low_par 1) * (lowQ *ᵥ y) k ^ 2 := by
  have a w v : low_q (lowIx w) (lowIx v) =
      low_kappa * ∑ k, (low_par 1 + if k = 0 then 1 + low_par 0 - low_par 1 else 0) * (lowQ k w * lowQ k v) := by
    simp only [low_q, sum_lowIx, add_mul, ite_mul, zero_mul, sum_add_distrib, Fintype.sum_ite_eq', mul_sum]; /-> ⊢ low_kappa * (∑ i, low_par 1 * (low_Q (lowIx i) (lowIx w) * low_Q (lowIx i) (lowIx v)) + (1 + low_par 0 - low_par 1) * (low_Q 0 (lowIx w) * low_Q 0 (lowIx v))) = low_kappa * (∑ x, low_par 1 * (lowQ x w * lowQ x v) + (1 + low_par 0 - low_par 1) * (lowQ 0 w * lowQ 0 v)) -/ rfl
  simp only [a, sq, mulVec, dotProduct, sum_mul_sum]
  --> ⊢ ∑ x, ∑ x_1, y x * (low_kappa * ∑ k, (low_par 1 + if k = 0 then 1 + low_par 0 - low_par 1 else 0) * (lowQ k x * lowQ k x_1)) * y x_1 = low_kappa * ∑ x, (if x = 0 then 1 + low_par 0 else low_par 1) * ∑ i, ∑ j, lowQ x i * y i * (lowQ x j * y j)
  simp only [sum_mul, mul_sum]
  --> ⊢ ∑ x, ∑ x_1, ∑ i, y x * (low_kappa * ((low_par 1 + if i = 0 then 1 + low_par 0 - low_par 1 else 0) * (lowQ i x * lowQ i x_1))) * y x_1 = ∑ x, ∑ x_1, ∑ i, low_kappa * (… * (lowQ x x_1 * y x_1 * (lowQ x i * y i)))
  exact s3 fun _ => s1 fun _ => s1 fun _ => by split <;> ring

theorem low_of_facts (h : FactsLow) : Low lowJ lowU lowQ 0 low_kappa (low_par 0) (low_par 1) (low_par 2) := by
  obtain ⟨hJ, ⟨U0, κ0⟩, hu, hb, ⟨W1, W0⟩, fr, sm, ⟨t1, t2⟩, -⟩ := h
  --> hJ : ∀ m < 7, low_J m ^ 2 = 1;  U0 : 0 < low_U 784;  κ0 : 0 < low_kappa
  --> hu : ∀ m < 7, ∀ p < 4, ∀ n < 7, ∀ s < 4, ∑ o ∈ range 4, ∑ a ∈ range 7, low_J m * low_jX p * low_U (196 * o + 28 * a + 4 * m + p) * low_jX o * low_J a * low_U (196 * o + 28 * a + 4 * n + s) = if m = n ∧ p = s then low_U 784 ^ 2 else 0
  --> hb : ∀ t < 2, (∀ z < 9, psd (low_cnt z 784) fun i j => low_M t (low_nth z i) (low_nth z j)) ∧ ∀ i < 784, low_ch i < 9 ∧ ∀ j < 784, low_ch i = low_ch j ∨ low_M t i j = 0
  --> W1 : ∀ w < 196, low_JW w ^ 2 = 1;  W0 : low_JW 0 = 1
  --> fr : ∑ w ∈ range 196, ∑ v ∈ range 196, (∑ k ∈ range 196, low_QF w k * low_Q v k - if w = v then low_JW w else 0) ^ 2 ≤ 1e-16
  --> sm : ∑ w ∈ range 196, ∑ v ∈ range 196, low_Q w v ^ 2 ≤ 1000;  t1 : 1 ≤ low_T 0 0
  --> t2 : ∑ w ∈ range 196, ∑ v ∈ range 196, low_T w v ^ 2 ≤ 25
  simp only [sum_lowIx] at fr sm t2
  --> fr : ∑ w, ∑ w_1, (∑ w_2, low_QF (lowIx w) (lowIx w_2) * low_Q (lowIx w_1) (lowIx w_2) - if lowIx w = lowIx w_1 then low_JW (lowIx w) else 0) ^ 2 ≤ 1e-16
  --> sm : ∑ w, ∑ w_1, low_Q (lowIx w) (lowIx w_1) ^ 2 ≤ 1000
  --> t2 : ∑ w, ∑ w_1, low_T (lowIx w) (lowIx w_1) ^ 2 ≤ 25
  have k y t (ht : t < 2) : 1.99995 * t * low_kappa * (lowQ *ᵥ y 0) 0 ^ 2 + low_jX (2 * t) * pairing lowJ y (Poly.act (gate lowU (dec lowJ lowU)) y) ≤
      low_kappa * bq lowQ 0 (low_par 0) (low_par 1) (low_par 2) y := by
    refine sub_nonneg.1 <| (psd_blocks low_ch (low_M t) low_cnt low_nth (hb t ht).1 (hb t ht).2 rfl rfl fun i => y (.ofNat _ (i / 196))
      (.ofNat _ (i % 196 / 28), .ofNat _ (i % 196 / 7 % 4), .ofNat _ (i % 196 % 7))).trans_eq ?_
    --> ⊢ ∑ i ∈ range 784, ∑ j ∈ range 784, y (Fin.ofNat 4 (i / 196)) (Fin.ofNat 7 (i % 196 / 28), Fin.ofNat 4 (i % 196 / 7 % 4), Fin.ofNat 7 (i % 196 % 7)) * low_M t i j * y (Fin.ofNat 4 (j / 196)) (Fin.ofNat 7 (j % 196 / 28), Fin.ofNat 4 (j % 196 / 7 % 4), Fin.ofNat 7 (j % 196 % 7)) = … - (1.99995 * ↑t * low_kappa * (lowQ *ᵥ y 0) 0 ^ 2 + low_jX (2 * t) * pairing lowJ y (Poly.act (gate lowU (dec lowJ lowU)) y))
    rw [← sub_sub, ← Fintype.sum_ite_eq' 0 fun o => _ * (lowQ *ᵥ y o) 0 ^ 2, bq, mul_sum, ← sum_sub_distrib]
    --> ⊢ … = ∑ x, (low_kappa * ∑ w, ((if x = 0 then 1 else (low_par 2)⁻¹) * if w = 0 then 1 + low_par 0 else low_par 1) * (lowQ *ᵥ y x) w ^ 2 - if x = 0 then 1.99995 * ↑t * low_kappa * (lowQ *ᵥ y x) 0 ^ 2 else 0) - …
    conv_lhs => simp only [low_M, low_e, sum_mix 4 196, sum_lowIx, lowIx_eq, Fin.ofNat_val_eq_self, Prod.mk.eta, mul_sub, sub_mul, sum_sub_distrib]
    --> ⊢ ∑ x, ∑ x_1, ∑ x_2, ∑ x_3, (y x x_1 * if ↑x = ↑x_2 then if ↑x = 0 then low_q (lowIx x_1) (lowIx x_3) - 1.99995 * ↑t * low_kappa * low_Q 0 (lowIx x_1) * low_Q 0 (lowIx x_3) else low_q (lowIx x_1) (lowIx x_3) / low_par 2 else 0) * y x_2 x_3 - ∑ x, ∑ x_1, ∑ x_2, ∑ x_3, y x x_1 * (low_jX (2 * t) * low_b (↑x) (lowIx x_1) (↑x_2) (lowIx x_3)) * y x_2 x_3 = …
    simp only [low_b_eq fun m => hJ _ m.2, mul_sum (ι := X), Fin.val_inj, Fin.val_eq_zero_iff]
    --> ⊢ ∑ x, ∑ x_1, ∑ x_2, ∑ x_3, (y x x_1 * if x = x_2 then if x = 0 then … else … else 0) * y x_2 x_3 - … = … - ∑ i, low_jX (2 * t) * ∑ w, ∑ i_1, ∑ v, y i w * low_b (↑i) (lowIx w) (↑i_1) (lowIx v) * y i_1 v
    refine congrArg₂ _ (s1 fun o => ?_) (by simp only [mul_sum, mul_assoc, mul_left_comm (low_jX _)])
    --> o : Fin 4
    --> ⊢ ∑ x, ∑ x_1, ∑ x_2, (y o x * if o = x_1 then if o = 0 then low_q (lowIx x) (lowIx x_2) - 1.99995 * ↑t * low_kappa * low_Q 0 (lowIx x) * low_Q 0 (lowIx x_2) else low_q (lowIx x) (lowIx x_2) / low_par 2 else 0) * y x_1 x_2 = low_kappa * ∑ w, ((if o = 0 then 1 else (low_par 2)⁻¹) * …) * (lowQ *ᵥ y o) w ^ 2 - if o = 0 then 1.99995 * ↑t * low_kappa * (lowQ *ᵥ y o) 0 ^ 2 else 0
    rw [sum_comm, Fintype.sum_eq_single o (by simp +contextual [eq_comm])]
    --> ⊢ ∑ x, ∑ x_1, (y o x * if o = o then if o = 0 then low_q (lowIx x) (lowIx x_1) - … * low_Q 0 (lowIx x_1) else low_q (lowIx x) (lowIx x_1) / low_par 2 else 0) * y o x_1 = …
    conv_rhs => simp only [mul_assoc, ← mul_sum]; rw [mul_left_comm, ← low_q_eq]
    --> ⊢ … = … * ∑ w, ∑ v, y o w * low_q (lowIx w) (lowIx v) * y o v - if o = 0 then 1.99995 * (↑t * (low_kappa * (lowQ *ᵥ y o) 0 ^ 2)) else 0
    simp only [sq, mulVec, dotProduct, sum_mul_sum, lowQ, of_apply, show lowIx 0 = 0 from rfl]
    --> ⊢ ∑ x, ∑ x_1, (y o x * if True then … else 0) * y o x_1 = … - if o = 0 then 1.99995 * (↑t * (low_kappa * ∑ i, ∑ j, low_Q 0 (lowIx i) * y o i * (low_Q 0 (lowIx j) * y o j))) else 0
    by_cases z : o = 0 <;> simp only [z, mul_sum, reduceIte, ← sum_sub_distrib, sub_zero] <;> exact s1 fun _ => s1 fun _ => by ring
  refine ⟨fun m => hJ _ m.2, ?_, κ0, fun y => abs_le'.2 ⟨(k y 0 two_pos).trans' ?_, (k y 1 one_lt_two).trans' ?_⟩,
    fun y => (k y 1 one_lt_two).trans' (by simp [low_jX]), ⟨fun w => low_JW (lowIx w), fun w => W1 _ (by unfold lowIx; omega), W0,
    fr.trans_eq' (s2 fun w => s1 fun v => ?_)⟩, sm, single 0 0 1, ?_⟩
  --> ⊢ dec lowJ lowU * lowU = 1
  · ext b c
    --> b c : Fin 7 × X  ⊢ (dec lowJ lowU * lowU) b c = 1 b c
    have := hu _ b.1.2 _ b.2.2 _ c.1.2 _ c.2.2
    --> this : ∑ o ∈ range 4, ∑ a ∈ range 7, low_J ↑b.1 * low_jX ↑b.2 * low_U (196 * o + 28 * a + 4 * ↑b.1 + ↑b.2) * low_jX o * low_J a * low_U (196 * o + 28 * a + 4 * ↑c.1 + ↑c.2) = if ↑b.1 = ↑c.1 ∧ ↑b.2 = ↑c.2 then low_U 784 ^ 2 else 0
    simp only [sum_range, low_jX_eq, Fin.val_inj, ← Prod.ext_iff] at this
    --> this : ∑ x, ∑ x_1, low_J ↑b.1 * jX b.2 * low_U (196 * ↑x + 28 * ↑x_1 + 4 * ↑b.1 + ↑b.2) * jX x * low_J ↑x_1 * low_U (196 * ↑x + 28 * ↑x_1 + 4 * ↑c.1 + ↑c.2) = if b = c then low_U 784 ^ 2 else 0
    refine mul_right_cancel₀ (pow_pos U0 2).ne' ?_
    --> ⊢ (dec lowJ lowU * lowU) b c * low_U 784 ^ 2 = 1 b c * low_U 784 ^ 2
    rw [one_apply, boole_mul, ← this]
    --> ⊢ … = ∑ x, ∑ x_1, low_J ↑b.1 * jX b.2 * low_U (196 * ↑x + 28 * ↑x_1 + 4 * ↑b.1 + ↑b.2) * jX x * low_J ↑x_1 * low_U (196 * ↑x + 28 * ↑x_1 + 4 * ↑c.1 + ↑c.2)
    simp only [Matrix.mul_apply, Fintype.sum_prod_type, sum_mul, dec, of_apply, lowU, low_u, lowJ]
    --> ⊢ ∑ x, ∑ i, low_J ↑b.1 * jX b.2 * (low_U (196 * ↑x + 28 * ↑i + 4 * ↑b.1 + ↑b.2) / low_U 784) * jX x * low_J ↑i * (low_U (196 * ↑x + 28 * ↑i + 4 * ↑c.1 + ↑c.2) / low_U 784) * low_U 784 ^ 2 = …
    exact s1 fun _ => s1 fun _ => by field
  --> y : X → Reg (Fin 7) → ℝ
  --> ⊢ pairing lowJ y (Poly.act (gate lowU (dec lowJ lowU)) y) ≤ 1.99995 * ↑0 * low_kappa * (lowQ *ᵥ y 0) 0 ^ 2 + low_jX (2 * 0) * pairing lowJ y (Poly.act (gate lowU (dec lowJ lowU)) y)
  · simp [low_jX]
  --> y : X → Reg (Fin 7) → ℝ
  --> ⊢ -pairing lowJ y (Poly.act (gate lowU (dec lowJ lowU)) y) ≤ 1.99995 * ↑1 * low_kappa * (lowQ *ᵥ y 0) 0 ^ 2 + low_jX (2 * 1) * pairing lowJ y (Poly.act (gate lowU (dec lowJ lowU)) y)
  · simp [low_jX]; /-> ⊢ 0 ≤ 1.99995 * low_kappa * (lowQ *ᵥ y 0) 0 ^ 2 -/ positivity
  --> w v : Reg (Fin 7)
  --> ⊢ (∑ w_1, low_QF (lowIx v) (lowIx w_1) * low_Q (lowIx w) (lowIx w_1) - if lowIx v = lowIx w then low_JW (lowIx v) else 0) ^ 2 = (lowQ * form lowJ * lowQᵀ - diagonal fun w => low_JW (lowIx w)) w v ^ 2
  · simp only [low_QF_eq, lowIx_inj, Matrix.sub_apply, mul_assoc, Matrix.mul_apply (M := lowQ), mul_comm (lowQ _ _)]
    --> ⊢ (∑ x, (form lowJ * lowQᵀ) x v * low_Q (lowIx w) (lowIx x) - if v = w then low_JW (lowIx v) else 0) ^ 2 = (∑ x, (form lowJ * lowQᵀ) x v * lowQ w x - diagonal (fun w => low_JW (lowIx w)) w v) ^ 2
    rw [← diagonal_transpose]; /-> ⊢ … = (… - (diagonal fun w => low_JW (lowIx w))ᵀ w v) ^ 2 -/ rfl
  --> ⊢ 1 ≤ (lowQ * turn (single 0 0 1) * form lowJ * lowQᵀ) 0 0 ∧ frob (lowQ * turn (single 0 0 1) * form lowJ * lowQᵀ) ≤ 25
  rw [show lowQ * turn (single 0 0 1) * form lowJ * lowQᵀ = of fun w v => low_T (lowIx w) (lowIx v) from ?_]
  --> ⊢ 1 ≤ of (fun w v => low_T (lowIx w) (lowIx v)) 0 0 ∧ frob (of fun w v => low_T (lowIx w) (lowIx v)) ≤ 25
  · exact ⟨t1, t2⟩
  --> ⊢ lowQ * turn (single 0 0 1) * form lowJ * lowQᵀ = of fun w v => low_T (lowIx w) (lowIx v)
  ext w v
  --> w v : Reg (Fin 7)
  --> ⊢ (lowQ * turn (single 0 0 1) * form lowJ * lowQᵀ) w v = of (fun w v => low_T (lowIx w) (lowIx v)) w v
  have k (m : Fin 7) := low_QF_eq v (m, 0)
  --> k : ∀ (m : Fin 7), low_QF (lowIx v) (lowIx (m, 0)) = (form lowJ * lowQᵀ) (m, 0) v
  rw [mul_assoc, mul_assoc]
  --> ⊢ (lowQ * (turn (single 0 0 1) * (form lowJ * lowQᵀ))) w v = of (fun w v => low_T (lowIx w) (lowIx v)) w v
  generalize form lowJ * _ = A at k
  --> A : Matrix (Reg (Fin 7)) (Reg (Fin 7)) ℝ
  --> k : ∀ (m : Fin 7), low_QF (lowIx v) (lowIx (m, 0)) = A (m, 0) v
  --> ⊢ (lowQ * (turn (single 0 0 1) * A)) w v = of (fun w v => low_T (lowIx w) (lowIx v)) w v
  simp only [Matrix.mul_apply, turn, of_apply, low_T, sum_range]
  --> ⊢ ∑ j, lowQ w j * ∑ j_1, (if j.2.2 = j_1.1 then single 0 0 1 (j.1, j.2.1) j_1.2 else 0) * A j_1 v = ∑ i, low_Q (lowIx w) ↑i * low_QF (lowIx v) (28 * ↑i)
  simp [Fintype.sum_prod_type, single, ite_and, Prod.ext_iff]
  --> ⊢ ∑ x, lowQ w (0, 0, x) * A (x, 0, 0) v = ∑ i, low_Q (lowIx w) ↑i * low_QF (lowIx v) (28 * ↑i)
  exact s1 fun m => congrArg₂ _ (by simp [lowQ, lowIx]) (k m).symm

end
end Kag.Dress
end

section -- Dress.Main
/-! `Valid`, from inequalities between constants.  py/dress/tune.py translates them into num/Tune.py. -/
namespace Kag.Dress
noncomputable section
open Finset Matrix
set_option maxHeartbeats 800000

structure Loss where
  (w C f : ℝ) (f' : Aux)

/-- `a b c d` belong to the forms `crude fine sharp slow`; `P` bounds the value and `P'` the eigenvalue -/
structure Par where
  (θ δ' τ' k n δ₁ μ ε τ ξ τa τd l m : ℝ) (a b c d : Loss) (v : Env) (P P' : Sys)

structure Par.OK (p : Par) (I : Inputs) (r : ℝ) : Prop where
  gap : Gap I.w I.c₀ I.μ I.δ p.θ p.δ' p.τ' p.k p.n
  hC : p.n * p.θ ^ 2 + (1 + p.a.f + p.a.f'.φ) * (p.n * p.k) ^ 2 ≤ p.a.C
  a : Tune I.w p.a.w I.c₀ I.μ I.δ p.δ₁ p.a.C p.a.f p.a.f'
  b : Tune I.w₀ p.v.wR I.c₁ I.μ I.δ₀ p.δ₁ p.b.C p.b.f p.b.f'
  c : Tune I.w₁ p.v.w I.c₁ I.μ I.δ₀ p.δ₁ p.c.C p.c.f p.c.f'
  d : Tune I.w₂ p.d.w I.c₁ I.μ I.δ p.δ₁ p.d.C p.d.f p.d.f'
  θ : 1 ≤ p.b.f'.θ * p.a.w ∧ 1 ≤ p.c.f'.θ * p.a.w ∧ 1 ≤ p.d.f'.θ * p.a.w
  Ca : p.a.C ≤ 2
  Cd : p.d.C ≤ 2
  wd : p.d.w ≤ p.a.w
  env : Env.OK p.v
  η : I.η = p.v.η
  s : I.s = p.v.s
  z : I.z = p.v.z
  W : I.W = p.v.W
  cR0 : 0 ≤ p.v.cR
  cR : CS p.v.cR (100 * p.b.C - p.v.cR) (p.b.f - p.v.cR)
  cL : CS p.v.c (p.c.C * I.c - p.v.c) (p.c.f - p.v.c)
  σa : CS p.v.σ (p.a.C * 300 - p.v.σ) (p.a.f - p.v.σ)
  σb : CS p.v.σ (p.b.C * 300 - p.v.σ) (p.b.f - p.v.σ)
  δ : p.b.C * I.δ₀ ≤ p.v.δ
  j0 : I.μ ≤ p.μ
  j1 : p.v.δ ≤ 1e9 * (p.μ - I.μ) ^ 2
  j2 : p.v.j + 1e-10 + p.μ ^ 2 ≤ 1
  ε : (299 + p.a.C) / 300 * p.c.C * I.ε ≤ p.ε
  τa : (p.a.w ^ p.v.ℓ)⁻¹ ≤ p.τa
  τd : (p.d.w ^ p.v.ℓ)⁻¹ ≤ p.τd
  τ0 : p.τa ≤ p.τd
  τ1 : p.τd ≤ 1e-6
  τ2 : 32 * (p.τa * I.B + p.τd * (I.N * I.ε)) ≤ p.τ
  B : 1 ≤ I.B
  N0 : 0 ≤ I.N * I.ε
  N1 : I.N * I.ε ≤ 1e-21
  tr0 : 1 ≤ I.tr
  tr1 : p.τa * I.tr ^ 2 ≤ 1e-34
  ξ : 1.029 * (p.a.C * p.b.C * I.ξ) + 1e-13 ≤ p.ξ
  tail : (p.a.w ^ p.v.k)⁻¹ * I.B ≤ 1e-21
  P : Sys.OK p.P p.v p.ε p.τ p.ξ
  P' : Sys.OK p.P' p.v p.ε p.τ p.ξ
  lo : 1 ≤ p.P.lo ∧ p.P.β = 1
  h : CS p.P.χ p.l (p.m - 3 * p.P.χ ^ 2) ∧ p.l / p.v.σ + p.m ≤ p.P.h ∧ p.l + p.m ≤ p.P.h'
  Δ : (1e9 * I.ε + 0.5002 * (p.P'.E₁ + p.P'.E₂)) ^ 2 ≤ p.P.Δ * p.P.E
  Δ' : p.P'.Λ ≤ p.P'.Δ
  ε1 : I.ε ≤ 1e-17
  E : p.P.E₁ + p.P.E₂ ≤ 1e-38
  r : 0.5005 * (p.P.E₁ + p.P.E₂ + p.P'.E₁ + p.P'.E₂) ≤ r

namespace Par.OK
variable {M V E : Type} [Fintype M] [DecidableEq M] [Fintype V] [DecidableEq V] [Fintype E] {p : Par} {I : Inputs}
  {r κ : ℝ} {JM : M → ℝ} {J : V → ℝ} (ok : p.OK I r)
include ok

theorem state {u Q e a K v ω₀ H H₀ j} {T : X → Matrix E E ℝ} {ω' H₁ H₂ N} (low : Low JM u Q e κ I.η I.s I.z)
    (hJ : ∀ i, J i ^ 2 = 1) (iso : IsIso J a) (l : Left I (flow a (regL u)) Q e K v ω₀ H H₀)
    (ri : Right I u Q e κ a K v ω₀ H j T ω' H₁ H₂ N) :
    ∃ (n ev ι₁ N' ι O B rs ol : _), State JM u Q e κ p.v n ev (ten (E := E) ι₁ N' ι) rs ol (fun i => ten ι₁ N' (O i)) p.ε p.τ p.ξ ∧
      Rel (line n) (flow a (regL u)) ι O ∧ flat ι * (B : Matrix _ V ℝ) = 1 ∧
      (∀ i y, wn Q 1 (rmul (B * flat (O i)) y) ≤ 1e-24 * wn Q 1 y) ∧
      ∀ y, wn Q 1 (rmul (B * flat (O 0)) y) ≤ p.τ * wn Q 1 y := by
  have {Ca, Cd, τ0, τ1, τ2, B := B1, N0, N1, tr0, tr1, ..} := ok
  --> gap✝ : Gap I.w I.c₀ I.μ I.δ p.θ p.δ' p.τ' p.k p.n
  --> hC✝ : p.n * p.θ ^ 2 + (1 + p.a.f + p.a.f'.φ) * (p.n * p.k) ^ 2 ≤ p.a.C
  --> a✝ : Tune I.w p.a.w I.c₀ I.μ I.δ p.δ₁ p.a.C p.a.f p.a.f'
  --> b✝ : Tune I.w₀ p.v.wR I.c₁ I.μ I.δ₀ p.δ₁ p.b.C p.b.f p.b.f'
  --> c✝ : Tune I.w₁ p.v.w I.c₁ I.μ I.δ₀ p.δ₁ p.c.C p.c.f p.c.f'
  --> d✝ : Tune I.w₂ p.d.w I.c₁ I.μ I.δ p.δ₁ p.d.C p.d.f p.d.f'
  --> θ✝ : 1 ≤ p.b.f'.θ * p.a.w ∧ 1 ≤ p.c.f'.θ * p.a.w ∧ 1 ≤ p.d.f'.θ * p.a.w;  Ca : p.a.C ≤ 2
  --> Cd : p.d.C ≤ 2;  wd✝ : p.d.w ≤ p.a.w;  env✝ : p.v.OK;  η✝ : I.η = p.v.η;  s✝ : I.s = p.v.s
  --> z✝ : I.z = p.v.z;  W✝ : I.W = p.v.W;  cR0✝ : 0 ≤ p.v.cR
  --> cR✝ : CS p.v.cR (100 * p.b.C - p.v.cR) (p.b.f - p.v.cR)
  --> cL✝ : CS p.v.c (p.c.C * I.c - p.v.c) (p.c.f - p.v.c)
  --> σa✝ : CS p.v.σ (p.a.C * 300 - p.v.σ) (p.a.f - p.v.σ)
  --> σb✝ : CS p.v.σ (p.b.C * 300 - p.v.σ) (p.b.f - p.v.σ);  δ✝ : p.b.C * I.δ₀ ≤ p.v.δ;  j0✝ : I.μ ≤ p.μ
  --> j1✝ : p.v.δ ≤ 1e9 * (p.μ - I.μ) ^ 2;  j2✝ : p.v.j + 1e-10 + p.μ ^ 2 ≤ 1
  --> ε✝ : (299 + p.a.C) / 300 * p.c.C * I.ε ≤ p.ε;  τa✝ : (p.a.w ^ p.v.ℓ)⁻¹ ≤ p.τa
  --> τd✝ : (p.d.w ^ p.v.ℓ)⁻¹ ≤ p.τd;  τ0 : p.τa ≤ p.τd;  τ1 : p.τd ≤ 1e-6
  --> τ2 : 32 * (p.τa * I.B + p.τd * (I.N * I.ε)) ≤ p.τ;  B1 : 1 ≤ I.B;  N0 : 0 ≤ I.N * I.ε
  --> N1 : I.N * I.ε ≤ 1e-21;  tr0 : 1 ≤ I.tr;  tr1 : p.τa * I.tr ^ 2 ≤ 1e-34
  --> ξ✝ : 1.029 * (p.a.C * p.b.C * I.ξ) + 1e-13 ≤ p.ξ;  tail✝ : (p.a.w ^ p.v.k)⁻¹ * I.B ≤ 1e-21
  --> P✝ : p.P.OK p.v p.ε p.τ p.ξ;  P'✝ : p.P'.OK p.v p.ε p.τ p.ξ;  lo✝ : 1 ≤ p.P.lo ∧ p.P.β = 1
  --> h✝ : CS p.P.χ p.l (p.m - 3 * p.P.χ ^ 2) ∧ p.l / p.v.σ + p.m ≤ p.P.h ∧ p.l + p.m ≤ p.P.h'
  --> Δ✝ : (1e9 * I.ε + 0.5002 * (p.P'.E₁ + p.P'.E₂)) ^ 2 ≤ p.P.Δ * p.P.E;  Δ'✝ : p.P'.Λ ≤ p.P'.Δ
  --> ε1✝ : I.ε ≤ 1e-17;  E✝ : p.P.E₁ + p.P.E₂ ≤ 1e-38
  --> r✝ : 0.5005 * (p.P.E₁ + p.P.E₂ + p.P'.E₁ + p.P'.E₂) ≤ r
  have a0 := ok.a.C0; have b0 := ok.b.C0; have c0 := ok.c.C0
  --> a0 : 0 ≤ p.a.C;  b0 : 0 ≤ p.b.C;  c0 : 0 ≤ p.c.C
  have w1 := ok.a.w1
  --> w1 : 1 ≤ p.a.w
  have τa : 0 ≤ p.τa := ok.τa.trans' (by positivity)
  have τd := τa.trans τ0
  --> τd : 0 ≤ p.τd
  have J0 : diagonal J ≠ 0 := fun z => by
    --> z : diagonal J = 0  ⊢ False
    have : IsEmpty V := ⟨fun i => by simpa [diagonal_eq_zero.1 z] using hJ i⟩
    simpa using l.crude.one
  have onto := trM_onto (V := V) low.sign e.1
  --> onto : Function.Surjective ⇑(trM JM)
  have comm := trM_chan (a := a) low.sign low.orth
  --> comm : ∀ (Z : Matrix (V × M) (V × M) ℝ), (trM JM) ((chan (flow a (regL u)) (flow a (regL u))) Z) = (chan a a) ((trM JM) Z)
  obtain ⟨Z, ω, μ, x, pa, df, un⟩ := l.crude.exists_exact ok.a ok.gap ok.hC <| by
    --> ⊢ ∃ Z, Z ≠ 0 ∧ (chan (flow a (regL u)) (flow a (regL u))) Z = Z
    simpa using lift_eig _ _ _ onto comm (t := 1) (by simp [chan_iso hJ iso]) J0
  --> Z : Matrix (V × M) (V × M) ℝ;  ω : V × M → ℝ;  μ : ℝ
  --> x : Exact (flow a (regL u)) v ω (red H p.a.C p.a.f (ω - ω₀)) p.a.w μ p.δ₁
  --> pa : Pair (flow a (regL u)) (flow a (regL u)) Z ω ω (red H p.a.C p.a.f (ω - ω₀)) (red H p.a.C p.a.f (ω - ω₀))
  --> df : ∀ (r : V × M → ℝ), qf (plus (red H p.a.C p.a.f (ω - ω₀)) 1 ω) r ≤ 0 → r = 0
  --> un : ∀ (Z' : Matrix (V × M) (V × M) ℝ), (chan (flow a (regL u)) (flow a (regL u))) Z' = Z' → ∃ c, c • Z = Z'
  obtain ⟨α, hα⟩ := simple_eig _ _ _ onto comm pa.fix un (chan_iso hJ iso) J0
  --> α : ℝ;  hα : (trM JM) Z = α • diagonal J
  obtain ⟨xb, -, eb⟩ := l.fine.lift ok.b x df ok.θ.1 (j := 1) ⟨⟨1, by simp⟩, by simp, rfl⟩ (by simp) pa pa.fix (by simp)
  --> xb : Exact (flow a (regL u)) v (Z *ᵥ v) (red H₀ p.b.C p.b.f (Z *ᵥ v - ω₀)) p.v.wR μ p.δ₁
  --> eb : ∀ (r : V × M → ℝ), r ᵥ* 1 ⬝ᵥ Z *ᵥ v = r ⬝ᵥ ω
  rw [← one_mulVec (Z *ᵥ v), mulVec_eq eb] at xb
  --> xb : Exact (flow a (regL u)) v ω (red H₀ p.b.C p.b.f (ω - ω₀)) p.v.wR μ p.δ₁
  obtain ⟨Z₁, fix, jZ⟩ := ri.slow.exists_lift ok.d x df ok.θ.2.2 ri.ext rfl pa un
  --> Z₁ : Matrix E (V × M) ℝ;  fix : (chan T (flow a (regL u))) Z₁ = Z₁;  jZ : j * Z₁ = Z
  obtain ⟨xc, -⟩ := ri.sharp.lift ok.c x df ok.θ.2.1 ri.ext rfl pa fix jZ
  --> xc : Exact T (v ᵥ* j) (Z₁ *ᵥ v) (red H₁ p.c.C p.c.f (Z₁ *ᵥ v - ω')) p.v.w μ p.δ₁
  obtain ⟨xd, pd, ej⟩ := ri.slow.lift ok.d x df ok.θ.2.2 ri.ext rfl pa fix jZ
  --> xd : Exact T (v ᵥ* j) (Z₁ *ᵥ v) (red H₂ p.d.C p.d.f (Z₁ *ᵥ v - ω')) p.d.w μ p.δ₁
  --> pd : Pair T (flow a (regL u)) Z₁ (Z₁ *ᵥ v) ω (red H₂ p.d.C p.d.f (Z₁ *ᵥ v - ω')) (red H p.a.C p.a.f (ω - ω₀))
  --> ej : ∀ (r : V × M → ℝ), r ᵥ* j ⬝ᵥ Z₁ *ᵥ v = r ⬝ᵥ ω
  replace ej := mulVec_eq ej
  --> ej : j *ᵥ Z₁ *ᵥ v = ω
  generalize Z₁ *ᵥ v = ω₁ at *
  --> ω₁ : E → ℝ;  xc : Exact T (v ᵥ* j) ω₁ (red H₁ p.c.C p.c.f (ω₁ - ω')) p.v.w μ p.δ₁
  --> xd : Exact T (v ᵥ* j) ω₁ (red H₂ p.d.C p.d.f (ω₁ - ω')) p.d.w μ p.δ₁
  --> pd : Pair T (flow a (regL u)) Z₁ ω₁ ω (red H₂ p.d.C p.d.f (ω₁ - ω')) (red H p.a.C p.a.f (ω - ω₀))
  --> ej : j *ᵥ ω₁ = ω
  have g0 := l.crude.gpsd
  --> g0 : (plus H 1 ω₀).PosSemidef
  have A := x.embeds x pa rfl (H := plus H 1 ω₀) (fun r => by have := psd_qf g0 r; grw [ok.a.le, Ca]) ok.τa (by linarith only [τ0, τ1])
  --> A : Emb (line (axis (flow a (regL u)) v ω μ p.v.ℓ)) (flow a (regL u)) (emb (flow a (regL u)) v ω μ) (spill (flow a (regL u)) v ω μ (axis (flow a (regL u)) v ω μ p.v.ℓ)) (plus H 1 ω₀) p.τa
  have D := xd.embeds (x.slower ok.d.w1 ok.wd) pd (by rw [vecMul_vecMul, pushed_ext ri.ext.comm ej]) (H := plus H₂ 1 ω')
    (fun r => by have := psd_qf ri.slow.gpsd r; grw [ok.d.le, Cd]) ok.τd (by linarith only [τ1])
  --> D : Emb (line (axis (flow a (regL u)) v ω μ p.v.ℓ)) T (emb T (v ᵥ* j) ω₁ μ) (spill T (v ᵥ* j) ω₁ μ (axis (flow a (regL u)) v ω μ p.v.ℓ)) (plus H₂ 1 ω') p.τd
  have ax := l.fine.axis ok.b xb x pa (by linarith only [ok.τa, τ0, τ1]) ok.cR0 ok.cR ok.δ ok.j0 ok.j1 ok.j2
  --> ax : Axis p.v (axis (flow a (regL u)) v ω μ p.v.ℓ)
  have eι (s : Word p.v.ℓ) := emb_ext (v' := v) (μ := μ) (s := s) ri.ext.comm ej
  --> eι : ∀ (s : Word p.v.ℓ), j *ᵥ emb T (v ᵥ* j) ω₁ μ s = emb (flow a (regL u)) v ω μ s
  have eO n o (s : Word p.v.ℓ) := spill_ext (v' := v) (μ := μ) (s := s) (o := o) ri.ext.comm ej n
  --> eO : ∀ (n : Word (p.v.ℓ + 1) → ℝ) (o : X) (s : Word p.v.ℓ), j *ᵥ spill T (v ᵥ* j) ω₁ μ n o s = spill (flow a (regL u)) v ω μ n o s
  have two {f : Word p.v.ℓ → ℝ} {G t ι₁ ι₂ ι' C C₂ C'} (G0 : ∀ s s', 0 ≤ G s s') (G1 : ∀ s s', G s s' ≤ 1 * 1)
      (G2 : ∀ s s', G s s' ≤ t * (f s * f s')) (f0 : ∀ s, 0 ≤ f s) (t0 : 0 ≤ t) (C0 : 0 ≤ C) (C2 : 0 ≤ C₂) (C1 : 0 ≤ C')
      (e : ∀ s, j *ᵥ ι₂ s = ι₁ s) (g : Gram f ι₁ C (plus H 1 ω₀)) (g₂ : Gram 1 ι₂ C₂ (plus H₂ 1 ω'))
      (g' : Gram f ι' C' (plus H 1 ω₀)) (g₁ : Gram 1 ι' C' (plus H 1 ω₀)) :
      wn Q G (ten ι₂ (jᵀ * kink (M := M) K + N) ι') ≤ 2 * C' * (C * (t * I.B) + C₂ * (I.N * I.ε)) := by
    grw [ten_add, wn_add (a := 2) (b := 2) G0 (by constructor <;> norm_num), ten_mul, funext e,
      wn_mono (y := ten ι₁ _ _) G2, wn_mono (G' := 1) G1, g.ten g' f0 C1 g0, g₂.un g₁ C1 g0, l.size, ri.hN]
    --> ⊢ 2 * (t * (C' * C * I.B)) + 2 * (1 * (C' * C₂ * (I.N * I.ε))) ≤ 2 * C' * (C * (t * I.B) + C₂ * (I.N * I.ε))
    linarith only
  have one {ι₁ ι₂ ι' C C₂ C'} e g g₂ g' C0 C2 C1 :=
    @two 1 1 1 ι₁ ι₂ ι' C C₂ C' (by simp) (by simp) (by simp) (by simp) (by simp) C0 C2 C1 e g g₂ g' g'
  --> one : ∀ {ι₁ : Word p.v.ℓ → V × M → ℝ} {ι₂ : Word p.v.ℓ → E → ℝ} {ι' : Word p.v.ℓ → V × M → ℝ} {C C₂ C' : ℝ}, (∀ (s : Word p.v.ℓ), j *ᵥ ι₂ s = ι₁ s) → Gram 1 ι₁ C (plus H 1 ω₀) → Gram 1 ι₂ C₂ (plus H₂ 1 ω') → Gram 1 ι' C' (plus H 1 ω₀) → 0 ≤ C → 0 ≤ C₂ → 0 ≤ C' → wn Q 1 (ten ι₂ (jᵀ * kink K + N) ι') ≤ 2 * C' * (C * (1 * I.B) + C₂ * (I.N * I.ε))
  obtain ⟨ev, hev : Q *ᵥ ev = _⟩ := low.onto.2 (Pi.single e 1)
  --> ev : Reg M → ℝ;  hev : Q *ᵥ ev = Pi.single e 1
  have σ0 : 0 ≤ p.v.σ := by positivity [ok.env.σ0]
  have sh := ok.env.sharp_le e
  --> sh : ∀ (s s' : Word p.v.ℓ) (w : Reg M), 1 ≤ sharp e p.v s s' w ∧ sharp e p.v s s' w ≤ 1e4 ∧ sharp e p.v s' s w = sharp e p.v s s' w
  have near := Gram.wq (xb.gram_boost ok.b σ0 ok.σb e) (x.gram_boost (k := p.v.ℓ) ok.a σ0 ok.σa e)
    (fun _ _ => by unfold boost; positivity) a0 (fun _ => psd_plus _ _ l.crude.psd (by positivity)) (Q := Q)
    (y := ten (emb (flow a (regL u)) v ω μ) (kink K) (emb (flow a (regL u)) v ω μ) - empty ev)
    (N := fun w => kink (M := M) K * slot (V := V) Q w - if w = e then vecMulVec v v else 0) fun s s' w => by
      --> s s' : Word p.v.ℓ;  w : Reg M
      --> ⊢ (Q *ᵥ sl (ten (emb (flow a (regL u)) v ω μ) (kink K) (emb (flow a (regL u)) v ω μ) - empty ev) s s') w = bf (kink K * slot Q w - if w = e then vecMulVec v v else 0) (emb (flow a (regL u)) v ω μ s) (emb (flow a (regL u)) v ω μ s')
      rw [sl_sub, mulVec_sub, Pi.sub_apply, sl_ten, bf, bf, sub_mulVec, dotProduct_sub, sub_right_inj, empty, sl_unsl]
      --> ⊢ (Q *ᵥ if s' = 0 ∧ s = 0 then ev else 0) w = emb (flow a (regL u)) v ω μ s ⬝ᵥ (if w = e then vecMulVec v v else 0) *ᵥ emb (flow a (regL u)) v ω μ s'
      by_cases z : w = e <;> simp [z, vecMulVec_mulVec, x.vac_emb, apply_ite (Q *ᵥ ·), hev, ite_apply, ite_and]
      --> z : w = e
      --> ⊢ (if s' = 0 then if s = 0 then 1 else 0 else 0) = emb (flow a (regL u)) v ω μ s ⬝ᵥ if s' = 0 then v else 0
      split <;> simp [dotProduct_comm _ v, x.vac_emb]
  --> near : wq Q (fun s s' w => boost e p.v.σ w s * boost e p.v.σ w s') (ten (emb (flow a (regL u)) v ω μ) (kink K) (emb (flow a (regL u)) v ω μ) - empty ev) ≤ p.a.C * p.b.C * ∑ w, size (plus H₀ (if w = e then 300 else 1) ω₀) (kink K * slot Q w - if w = e then vecMulVec v v else 0) (plus H (if w = e then 300 else 1) ω₀)
  grw [l.near.boost l.crude.one l.crude.psd] at near
  --> near : … ≤ p.a.C * p.b.C * (1.027 * I.ξ)
  replace near : wq Q (sharp e p.v) _ ≤ _ := near
  --> near : wq Q (sharp e p.v) … ≤ p.a.C * p.b.C * (1.027 * I.ξ)
  have n0 := le_trans (a := 0) (by simp [wq]) ((wq_le (g := 0) fun _ _ _ => zero_le_one.trans (sh ..).1).trans near)
  --> n0 : 0 ≤ p.a.C * p.b.C * (1.027 * I.ξ)
  have cl := low.close (f := 1) ok.env ⟨by simp, by simp, by simp [quot]⟩ ok.P.tilt hev <|
    (wq_le (by simp [quot])).trans <| near.trans <| by
      --> ⊢ p.a.C * p.b.C * (1.027 * I.ξ) ≤ 0.998 * p.P.ξ ^ 2
      have {lo0, lo1, hi1, ..} := ok.P.wt
      --> t0✝ : 0 < p.P.t;  κ1✝ : 1 ≤ p.P.κ;  γ0✝ : 1 ≤ p.P.γ;  γ1✝ : 1 ≤ p.P.γ₁;  γ3✝ : 1 ≤ p.P.γ₃
      --> U0✝ : 0 < p.P.U;  UR0✝ : 0 ≤ p.P.UR;  B0✝ : 0 ≤ p.P.B;  ν0✝ : 0 ≤ p.P.ν;  l0✝ : 0 ≤ p.P.l
      --> m0✝ : 0 ≤ p.P.m;  π0✝ : 0 ≤ p.P.πB;  π1✝ : 0 ≤ p.P.πC;  r0✝ : 0 ≤ p.P.r₁;  η0✝ : 0 ≤ p.P.η
      --> lo0 : 5e-2 ≤ p.P.lo;  lo1 : p.P.lo ≤ 1;  β1✝ : 1 ≤ p.P.β;  β2✝ : 1 ≤ p.v.wR / p.P.β
      --> lo2✝ : p.P.lo * p.P.γ₁ * p.P.β ^ p.v.ℓ ≤ p.P.t;  hi0✝ : p.P.hi ≤ 2;  hi1 : 1 ≤ p.P.hi
      --> hi2✝ : p.P.t * p.P.κ ≤ p.P.hi * p.P.iv p.v p.v.ℓ;  a0✝ : 0 ≤ p.P.a;  w1✝ : 1 ≤ p.v.w
      --> dC✝ : p.P.t * p.P.κ / (p.v.s * p.P.U * p.v.W) / p.v.w ^ p.v.ℓ ≤ p.P.a * (p.v.w - p.P.γ⁻¹)
      --> dm✝ : (p.v.s * p.P.U)⁻¹ ≤ p.P.m + p.P.γ₁ * p.P.r₁ / p.P.t * p.P.a * p.v.w ^ p.v.ℓ
      --> d1✝ : p.P.r₀ + (p.v.s * p.P.U * p.v.c)⁻¹ ≤ p.P.πC
      --> dA✝ : max (p.P.need p.v 0) (p.P.need p.v p.v.k) ≤ p.P.πA
      --> dB✝ : max (p.P.need p.v p.v.k) (p.P.need p.v p.v.ℓ) ≤ p.P.πB;  rA✝ : p.P.πA < p.P.top p.v
      --> rAm✝ : (p.P.πA + p.P.ν) * (p.P.top p.v + p.P.ν) ≤ (p.P.UR + p.P.B) * (p.P.top p.v - p.P.πA)
      --> rAp✝ : (p.P.πA - p.P.ν) * (p.P.top p.v - p.P.ν) ≤ (p.P.UR - p.P.B) * (p.P.top p.v - p.P.πA)
      --> r1✝ : Room p.P.ν p.P.B p.P.πC (p.P.top p.v - p.P.πC) (p.P.UR * p.v.cR)
      --> rB✝ : Room p.P.ν p.P.B p.P.πB (p.P.top p.v / p.P.κ - p.P.πB) (p.P.UR * (p.v.wR / p.P.β) ^ p.v.k)
      --> rC✝ : Room p.P.ν p.P.B (p.P.lo⁻¹ + (p.v.s * p.P.U * p.v.W)⁻¹) ((p.P.γ * p.P.β / (p.P.γ₁ * p.P.γ₃) - 1) / p.P.hi) (p.P.UR * 1e9)
      --> e0✝ : 1 + (p.v.s * p.P.U * p.v.W)⁻¹ ≤ p.P.ν - p.P.l
      --> e1✝ : p.P.UR * p.v.δ - p.P.B * p.v.j ≤ 1.999 * p.P.l;  f0✝ : 1 + p.P.η ≤ (1 - p.P.p) * p.P.γ₃
      --> f1✝ : 1 + p.P.η ≤ (1 - p.P.p - p.P.h) * (p.P.γ₃ * p.P.t)
      --> f2✝ : 1 + p.P.η ≤ (1 - p.P.p - p.P.h') * (p.P.γ₃ * p.P.κ)
      grw [← ok.P.ξ1, ← ok.ξ, ← hi1, lo1] <;> linarith only [n0]
  --> cl : Close (ipw Q 1) (fmap (J2 JM JS)) (ten (emb (flow a (regL u)) v ω μ) (kink K) (emb (flow a (regL u)) v ω μ)) (empty ev) p.P.ξ p.P.g p.P.χ
  have fr := A.gram.frob zero_le_two l.tr
  --> fr : frob (flat (emb (flow a (regL u)) v ω μ)) ≤ 2 * I.tr
  obtain ⟨B, hB, b⟩ := exists_inv (t := 1200 * I.tr) (A := flat (emb (k := p.v.ℓ) (flow a (regL u)) v ω μ)) (by positivity) fun r =>
    (flat_ge low.sign hJ JS_sq l.hK cl.sizes.2.2.1 hα (x.telescope x pa _) (by
      --> ok : p.OK I r✝¹;  r✝ : 0.5005 * (p.P.E₁ + p.P.E₂ + p.P'.E₁ + p.P'.E₂) ≤ r✝¹;  r : V → ℝ
      --> ⊢ (p.a.w ^ p.v.ℓ)⁻¹ * (red H p.a.C p.a.f (ω - ω₀)).trace ≤ 1e-2
      have := x.psd.trace_nonneg
      --> this : 0 ≤ (red H p.a.C p.a.f (ω - ω₀)).trace
      grw [ok.τa, show trace _ ≤ p.a.C * trace (plus H 1 ω₀) from (sum_le_sum fun i _ => by
        --> i : V × M;  x✝ : i ∈ univ  ⊢ (red H p.a.C p.a.f (ω - ω₀)).diag i ≤ p.a.C * (plus H 1 ω₀).diag i
        simpa [qf] using ((le_add_of_nonneg_right (by positivity)).trans (qf_plus ..).ge).trans
          (ok.a.le (H := H) (ω := ω) (ω₀ := ω₀) (Pi.single i 1))).trans (mul_sum ..).ge, l.tr, Ca]
      --> ⊢ p.τa * (2 * I.tr) ≤ 1e-2
      linear_combination 2 * tr1 + 2 * p.τa * I.tr * tr0) r).trans
    (by linear_combination 600 * mul_le_mul_of_nonneg_right fr (nsq_nonneg (r ᵥ* flat (emb (k := p.v.ℓ) (flow a (regL u)) v ω μ))))
  --> B : Matrix (M × Word p.v.ℓ) V ℝ;  hB : flat (emb (flow a (regL u)) v ω μ) * B = 1
  --> b : ∀ (x : M × Word p.v.ℓ → ℝ), nsq (x ᵥ* B) ≤ 1200 * I.tr * nsq x
  have τ3 : 32 * (p.τa * (I.B + I.N * I.ε)) ≤ p.τ := by linear_combination τ2 + 32 * (I.N * I.ε) * τ0
  have τ4 : p.τa ≤ p.τ := by grw [← τ3, ← B1, ← N0]; /-> ⊢ p.τa ≤ 32 * (p.τa * (1 + 0)) -/ linarith only [τa]
  refine ⟨_, ev, _, _, _, _, B, _, _, ⟨ok.η ▸ ok.s ▸ ok.z ▸ low, ok.env, ax, hev,
    zipper (N := jᵀ * kink (M := M) K + N) low.sign JS_sq low.orth (orth_line _) A.rel D.rel κ, ?_, fun i => ?_, fun i => ?_, ?_, ?_, ?_⟩,
    A.rel, hB, fun i => low.rmul_le (by positivity) b ((A.deep i).frob (by positivity) l.tr) (by linarith only [tr1]),
    low.rmul_le (by positivity) b (A.zero.frob (by positivity) l.tr) (by linarith only [mul_le_mul_of_nonneg_left tr1 τa, τa, τ4])⟩
  --> ⊢ ∑ o, wq Q (fun s s' w => price p.v.W p.v.c p.v.w o s * if w = e ∧ s' = 0 then 1 else 300) (ten (emb T (v ᵥ* j) ω₁ μ) (res κ T (jᵀ * kink K + N) (flow a (regR u)) o) (emb (flow a (regL u)) v ω μ)) ≤ p.ε
  · grw [← ok.ε, ← ri.defect, mul_sum, ok.W]
    --> ⊢ … ≤ ∑ i, (299 + p.a.C) / 300 * p.c.C * ∑ w, size (exitForm p.v.W I.c H₁ ω' i) (res κ T (jᵀ * kink K + N) (flow a (regR u)) i * slot Q w) (slotForm e H ω₀ w)
    have {W1, c1, w1, ..} := ok.env
    --> k0✝ : 400 ≤ p.v.k;  k1✝ : 2 * p.v.k ≤ p.v.ℓ;  s0✝ : 0 < p.v.s;  s1✝ : p.v.s ≤ 1;  z0✝ : 0 < p.v.z
    --> η1✝ : 0 ≤ p.v.η;  σ0✝ : 20 ≤ p.v.σ;  σ1✝ : p.v.σ ≤ 100;  W1 : 1 ≤ p.v.W;  c1 : 1 ≤ p.v.c
    --> w1 : 1 ≤ p.v.w;  wR1✝ : 1 ≤ p.v.wR
    exact sum_le_sum fun o _ => Gram.wq (fun _ => xc.gram_exit ok.c (by positivity) ok.cL o) (x.gram_slot ok.a l.crude.psd Ca e)
      (fun _ _ => by unfold price; positivity) (by positivity) (fun _ => psd_plus _ _ (l.crude.psd.smul (by simp)) (by positivity)) (sl_ten _ _)
  --> i : X
  --> ⊢ wn Q 1 (ten (spill T (v ᵥ* j) ω₁ μ (axis (flow a (regL u)) v ω μ p.v.ℓ) i) (jᵀ * kink K + N) (emb (flow a (regL u)) v ω μ)) ≤ p.τ
  · exact (one (eO _ i) (A.deep i) (D.deep i) A.gram (by positivity) (by positivity) zero_le_two).trans (by linarith only [τ2])
  --> i : X
  --> ⊢ wn Q 1 (ten (emb T (v ᵥ* j) ω₁ μ) (jᵀ * kink K + N) (spill (flow a (regL u)) v ω μ (axis (flow a (regL u)) v ω μ p.v.ℓ) i)) ≤ p.τ
  · exact (one eι A.gram D.gram (A.deep i) zero_le_two zero_le_two (by positivity)).trans (by linarith only [τ3])
  --> ⊢ wn Q 1 (ten (emb T (v ᵥ* j) ω₁ μ) (jᵀ * kink K + N) (spill (flow a (regL u)) v ω μ (axis (flow a (regL u)) v ω μ p.v.ℓ) 0)) ≤ p.τ ^ 2
  · refine (one eι A.gram D.gram A.zero zero_le_two zero_le_two (by positivity)).trans ?_
    --> ⊢ 2 * (2 * p.τa ^ 2) * (2 * (1 * I.B) + 2 * (I.N * I.ε)) ≤ p.τ ^ 2
    linarith only [mul_le_mul τ3 τ4 τa (τa.trans τ4), sq_nonneg p.τ]
  --> ⊢ wq Q (sharp e p.v) (ten (emb T (v ᵥ* j) ω₁ μ) (jᵀ * kink K + N) (emb (flow a (regL u)) v ω μ) - empty ev) ≤ p.ξ
  · grw [ten_add, add_sub_right_comm, wq_add (a := 1.001) (b := 1001) (fun s s' w => zero_le_one.trans (sh s s' w).1) (by constructor <;> norm_num), ten_mul,
      funext eι, near, wq_mono (C := 1e4) (g' := fun s s' _ => (1 : Word p.v.ℓ → Word p.v.ℓ → ℝ) s s') (by simp [sh]), ← wn_eq, D.gram.un A.gram zero_le_two g0, ri.hN]
    --> ⊢ 1.001 * (p.a.C * p.b.C * (1.027 * I.ξ)) + 1001 * (1e4 * (2 * 2 * (I.N * I.ε))) ≤ p.ξ
    linarith only [ok.ξ, N1, n0]
  --> ⊢ wn Q (old p.v) (ten (emb T (v ᵥ* j) ω₁ μ) (jᵀ * kink K + N) (emb (flow a (regL u)) v ω μ)) ≤ 2e-20
  refine (two (t := (p.a.w ^ p.v.k)⁻¹) (fun _ _ => ?_) (fun _ _ => ?_) (fun _ _ => ?_) (fun _ => by positivity) (by positivity)
    a0 zero_le_two zero_le_two eι (x.gram_len ok.a) D.gram
    (fun r => (x.gram_len ok.a r).trans (mul_le_mul_of_nonneg_right Ca (psd_qf g0 r))) A.gram).trans
    (by grw [ok.tail, N1, Ca]; norm_num) <;> unfold old <;> split <;> first | positivity | try simp
  --> x✝¹ x✝ : Word p.v.ℓ;  h✝ : ¬(len x✝¹ ≤ p.v.k ∧ len x✝ ≤ p.v.k)
  --> ⊢ 1 ≤ (p.a.w ^ p.v.k)⁻¹ * (p.a.w ^ len x✝¹ * p.a.w ^ len x✝)
  rw [← pow_add, one_le_inv_mul₀ (by positivity)]; /-> ⊢ p.a.w ^ p.v.k ≤ p.a.w ^ (len x✝¹ + len x✝) -/ exact pow_le_pow_right₀ w1 (by omega)

theorem valid : Valid I r := by
  intro M V E _ _ _ _ _ JM u Q e κ κ' J a K K' v ω H H₀ j T ω' H₁ H₂ N low hJ iso eig K0 hκ l ri
  --> M V E : Type;  JM : M → ℝ;  u : Matrix (X × M) (M × X) ℝ;  Q : Matrix (Reg M) (Reg M) ℝ;  e : Reg M
  --> κ κ' : ℝ;  J : V → ℝ;  a K K' : X → Matrix V V ℝ;  v ω : V × M → ℝ;  H H₀ : Matrix (V × M) (V × M) ℝ
  --> j : Matrix (V × M) E ℝ;  T : X → Matrix E E ℝ;  ω' : E → ℝ;  H₁ H₂ : Matrix E E ℝ
  --> N : Matrix E (V × M × X) ℝ;  low : Low JM u Q e κ I.η I.s I.z;  hJ : ∀ (i : V), J i ^ 2 = 1
  --> iso : IsIso J a;  eig : Phi J a K' = κ' • K';  K0 : K' ≠ 0;  hκ : |κ' - κ| ≤ 1e9 * I.ε * κ
  --> l : Left I (flow a (regL u)) Q e K v ω H H₀;  ri : Right I u Q e κ a K v ω H j T ω' H₁ H₂ N
  --> ⊢ |3 * value - Real.log (49 * κ')| ≤ r
  obtain ⟨n, ev, ι₁, N', ι, O, B, rs, ol, h, rel, hB, Θ1, Θ0⟩ := ok.state low hJ iso l ri
  --> n : Word (p.v.ℓ + 1) → ℝ;  ev : Reg M → ℝ;  ι₁ : Word p.v.ℓ → E → ℝ;  N' : Matrix E (V × M × X) ℝ
  --> ι : Word p.v.ℓ → V × M → ℝ;  O : X → Word p.v.ℓ → V × M → ℝ;  B : Matrix (M × Word p.v.ℓ) V ℝ
  --> rs ol : X → Reg (M × Word p.v.ℓ) → ℝ
  --> h : State JM u Q e κ p.v n ev (ten ι₁ N' ι) rs ol (fun i => ten ι₁ N' (O i)) p.ε p.τ p.ξ
  --> rel : Rel (line n) (flow a (regL u)) ι O;  hB : flat ι * B = 1
  --> Θ1 : ∀ (i : X) (y : Reg (M × Word p.v.ℓ) → ℝ), wn Q 1 ((rmul (B * flat (O i))) y) ≤ 1e-24 * wn Q 1 y
  --> Θ0 : ∀ (y : Reg (M × Word p.v.ℓ) → ℝ), wn Q 1 ((rmul (B * flat (O 0))) y) ≤ p.τ * wn Q 1 y
  obtain ⟨y, y0, hy⟩ := exists_eig (J2_sq low.sign JS_sq) hJ low.orth rel hB eig K0
  --> y : Reg (M × Word p.v.ℓ) → ℝ;  y0 : y ≠ 0
  --> hy : ∀ (x : Reg (M × Word p.v.ℓ) → ℝ), gform (J2 JM JS) (dressed JM u JS (line n)) ((extend fun i => B * flat (O i)) x) ((extend fun i => B * flat (O i)) y) = κ' * bf (form (J2 JM JS)) x y
  have κ0 := low.pos
  --> κ0 : 0 < κ
  obtain ⟨t, rfl⟩ : ∃ t, κ' = κ * t := ⟨κ' / κ, by field⟩
  --> ⊢ |3 * value - Real.log (49 * (κ * t))| ≤ r
  rw [← mul_sub_one, abs_mul, abs_of_pos κ0, mul_comm, mul_le_mul_iff_left₀ κ0] at hκ
  --> hκ : |t - 1| ≤ 1e9 * I.ε
  have t1 : 1 - 2e-8 ≤ t := by linarith only [abs_le.1 hκ, ok.ε1]
  have k (x : ℝ) := (div_mul_cancel₀ x (h.close ok.P).pos.2.2.ne').symm
  --> k : ∀ (x : ℝ), x = x / ((fmap (J2 JM JS)) (ten ι₁ N' ι)) (ten ι₁ N' ι) * ((fmap (J2 JM JS)) (ten ι₁ N' ι)) (ten ι₁ N' ι)
  have k3 := h.eig ok.P' (extend_ten hB) Θ1 Θ0 (k _) (fun x => by rw [gmap_apply, hy, fmap_apply]; field) y0 t1 ok.Δ'
  --> k3 : |t - ((gmap (J2 JM JS) (dressed JM u JS (line n)) κ) (Pi.single 0 (ten ι₁ N' ι))) (Pi.single 0 (ten ι₁ N' ι)) / ((fmap (J2 JM JS)) (ten ι₁ N' ι)) (ten ι₁ N' ι)| ≤ 0.5002 * (p.P'.E₁ + p.P'.E₂)
  have ⟨k1, k2⟩ := h.value ok.P ok.lo ok.h (hκ := k _) (hE := ok.E)
    (ok.Δ.trans' (by apply sq_le_sq' <;> linarith only [abs_le.1 hκ, abs_le.1 k3]))
  --> k1 : |((gmap (J2 JM JS) (dressed JM u JS (line n)) κ) (Pi.single 0 (ten ι₁ N' ι))) (Pi.single 0 (ten ι₁ N' ι)) / ((fmap (J2 JM JS)) (ten ι₁ N' ι)) (ten ι₁ N' ι) - 1| ≤ 1e-15
  --> k2 : |3 * value - Real.log (49 * (κ * (((gmap (J2 JM JS) (dressed JM u JS (line n)) κ) (Pi.single 0 (ten ι₁ N' ι))) (Pi.single 0 (ten ι₁ N' ι)) / ((fmap (J2 JM JS)) (ten ι₁ N' ι)) (ten ι₁ N' ι))))| ≤ 0.5005 * (p.P.E₁ + p.P.E₂)
  generalize gmap (J2 JM JS) _ κ _ _ / _ = κ₁ at k1 k2 k3
  --> κ₁ : ℝ;  k1 : |κ₁ - 1| ≤ 1e-15
  --> k2 : |3 * value - Real.log (49 * (κ * κ₁))| ≤ 0.5005 * (p.P.E₁ + p.P.E₂)
  --> k3 : |t - κ₁| ≤ 0.5002 * (p.P'.E₁ + p.P'.E₂)
  have lg {x y : ℝ} (x1 : 0.9999 ≤ x) (y1 : 0.9999 ≤ y) :
      Real.log (49 * (κ * x)) - Real.log (49 * (κ * y)) ≤ 1.0002 * |x - y| := by
    grw [← Real.log_div (by positivity) (by positivity), Real.log_le_sub_one_of_pos (by positivity),
      show 49 * (κ * x) / (49 * (κ * y)) - 1 = (x - y) / y by field, div_le_iff₀ (by positivity)]
    --> ⊢ x - y ≤ 1.0002 * |x - y| * y
    linarith only [le_abs_self (x - y), abs_nonneg (x - y), mul_le_mul_of_nonneg_left y1 (abs_nonneg (x - y))]
  replace t1 : 0.9999 ≤ t := by linarith only [t1]
  replace k1 : 0.9999 ≤ κ₁ := by linarith only [abs_le.1 k1]
  rw [abs_le] at k2 ⊢
  --> k2 : -(0.5005 * (p.P.E₁ + p.P.E₂)) ≤ … ∧ 3 * value - Real.log (49 * (κ * κ₁)) ≤ 0.5005 * (p.P.E₁ + p.P.E₂)
  --> ⊢ -r ≤ 3 * value - Real.log (49 * (κ * t)) ∧ 3 * value - Real.log (49 * (κ * t)) ≤ r
  constructor <;> linarith only [k2, k3, lg t1 k1, lg k1 t1, ok.r, abs_sub_comm t κ₁, abs_nonneg (t - κ₁)]

end Par.OK
end
end Kag.Dress
end

section -- Kern.Bridge
/-! `kern_bridge` proves the equations that tools/frag.py states between a function with nested `let`s and its flat version.
It replaces one `let` at a time, so that the kernel only ever compares syntactically equal terms. -/
namespace Kag.Kern
open Lean Meta Elab Tactic

def eqRefl (t a : Expr) : Expr := mkApp2 (mkConst ``Eq.refl [1]) t a

/-- From `h : b = c` and `k : R c = v`, a proof of `R b = v`. -/
def eqStep (s t R b c v h k : Expr) : Expr :=
  mkApp6 (mkConst ``Eq.trans [1]) t (.app R b) (.app R c) v (mkApp6 (mkConst ``congrArg [1, 1]) s t b c R h) k

/-- The subterm of `e` at the place where `p` has its loose variable `i`. -/
def findVar : Expr → ℕ → Expr → Option Expr
  | .bvar j, i, e => if j = i then some e else none
  | .mdata _ p, i, e => findVar p i e
  | .app f a, i, e => match e.consumeMData with
    | .app g b => findVar f i g <|> findVar a i b
    | _ => none
  | .lam _ _ b _, i, e => match e.consumeMData with
    | .lam _ _ c _ => findVar b (i + 1) c
    | _ => none
  | .letE _ _ v b _, i, e => match e.consumeMData with
    | .letE _ _ w c _ => findVar v i w <|> findVar b (i + 1) c
    | _ => none
  | _, _, _ => none

/-- The function `f` that is visible in a scope. -/
def original (env : Environment) (f : String) : Name → Option ConstantInfo
  | .str p s => env.find? (.str (.str p s) f) <|> original env f p
  | _ => none

def bridge (recs : List Name) : ℕ → Name → Array Expr → Expr → Expr → Expr → MetaM Expr
  | 0, _, _, _, _, _ => throwError "kern_bridge: too deep"
  | fuel + 1, pre, args, t, e, v => do
    match e.consumeMData.headBeta with
    | .letE n s b body _ =>
      let step (c h : Expr) : MetaM Expr :=
        return eqStep s t (.lam n s body .default) b c v h (← bridge recs fuel pre args t (body.instantiate1 c) v)
      let env ← getEnv
      if let some info := if let f :: _ :: _ := n.toString.splitOn "__" then original env f pre else env.find? (pre ++ n) then
        let args := args.take (info.type.getForallArity - s.getForallArity)
        let c := mkAppN (mkConst info.name) args
        step c <| ← forallTelescope s fun xs r => do
          let mut (h, r) := (← bridge recs fuel info.name (args ++ xs) r (b.beta xs) (mkAppN c xs), r)
          for i in (List.range xs.size).reverse do
            let a ← inferType xs[i]!
            h := mkApp5 (mkConst ``funext [1, 1]) a (.lam `x a r .default) (b.beta (xs.take i)) (mkAppN c (xs.take i))
              (.lam `x a (h.abstract #[xs[i]!]) .default)
            r := .forallE `x a r .default
          return h
      else if let "K3" :: kind :: _ := n.toString.splitOn "_" then
        let info ← getConstInfo (.str `Kag.Kern ("m_" ++ kind))
        let some (_, l, c) := info.type.getForallBody.eq? | throwError "kern_bridge: bad lemma"
        let mut xs := (Array.range info.type.getForallArity).reverse.filterMap (findVar l · b)
        if xs.size < info.type.getForallArity then
          xs := xs.push (mkConst (← getUnfoldEqnFor? xs.back!.constName!).get!)
        step (c.instantiateRev xs) (mkAppN (mkConst info.name) xs)
      else bridge recs fuel pre args t (body.instantiate1 b) v
    | e =>
      for n in recs do
        if let some info := (← getEnv).find? n then
          if n.getPrefix.isPrefixOf pre then
            let xs := args.take info.value!.getNumHeadLambdas
            let (b, c) := (info.value!.beta xs, mkAppN (mkConst n) xs)
            if (e.find? (· == b)).isSome then
              let x := mkFVar (← mkFreshFVarId)
              let body := (e.replace fun y => if y == b then some x else none).abstract #[x]
              let s ← inferType c
              return eqStep s t (.lam `T s body .default) b c v (eqRefl s b) (← bridge recs fuel pre args t (body.instantiate1 c) v)
      if pre.getPrefix == `Numerics && v.isAppOf pre then
        if let some q ← if (← getEnv).contains (pre.appendAfter "_eq") then pure (some (pre.appendAfter "_eq")) else getUnfoldEqnFor? pre then
          return mkApp4 (mkConst ``Eq.symm [1]) t v e (mkAppN (mkConst q) args)
      return eqRefl t e

elab "kern_bridge" "[" recs:ident* "]" : tactic => liftMetaFinishingTactic fun g => do
  let some (t, l, v) := (← instantiateMVars (← g.getType)).consumeMData.eq? | throwError "kern_bridge: not an equation"
  let (recs, f, args) := (recs.toList.map (·.getId), l.getAppFn.constName!, l.getAppArgs)
  let e := (← getConstInfo f).value!.beta args
  let l' := if recs.contains f then e else l
  let (e, h) ← match ← getUnfoldEqnFor? l'.getAppFn.constName! with
    | some q => pure (((← getConstInfo q).type.getForallBody.instantiateRev l'.getAppArgs).appArg!, mkAppN (mkConst q) l'.getAppArgs)
    | none => pure (e, eqRefl t l)
  g.assign (mkApp6 (mkConst ``Eq.trans [1]) t l e v h (← bridge recs 100000 f args t e v))

end Kag.Kern
end

section -- Kern.Basic
namespace Kag.Kern
open Numerics Finset

/-- What a recursive table sees of itself while it computes entry `p`. -/
def below (T : ℕ → ℕ) (p i : ℕ) : ℕ := if i < p then T i else 0

theorem below_of_lt {T : ℕ → ℕ} {p i : ℕ} (h : i < p) : below T p i = T i := if_pos h

/-- The product of the two halves of a word. -/
def w (s : ℕ) : ℕ := s % 2 ^ 32 * (s / 2 ^ 32 % 2 ^ 32)

theorem stop_eq : K_stop = 0 := by simp only [K_stop]

theorem sub_of_le {x y : ℕ} (h : y ≤ x) : K_sub x y = x - y := by
  simp only [K_sub, K_s, K_s0, if_true, if_neg h.not_gt]

theorem sub_eq {x y : ℕ} (hx : x < 2 ^ 64) (hy : y < 2 ^ 64) : K_sub x y = (2 ^ 64 + x - y) % 2 ^ 64 := by
  simp only [K_sub, K_s, K_s0, if_true]; /-> ⊢ (if x < y then 18446744073709551615 - (y - x - 1) else x - y) = (2 ^ 64 + x - y) % 2 ^ 64 -/ split_ifs <;> omega

theorem add_eq {x y : ℕ} (hx : x < 2 ^ 64) (hy : y < 2 ^ 64) : K_add x y = (x + y) % 2 ^ 64 := by
  simp only [K_add, K_a, K_a0, K_s, K_s0]; /-> ⊢ (if 18446744073709551615 - y < x then if x < 18446744073709551615 - (y - 1) then 18446744073709551615 - (18446744073709551615 - (y - 1) - x - 1) else x - (18446744073709551615 - (y - 1)) else 18446744073709551615 - (18446744073709551615 - y - x)) = (x + y) % 2 ^ 64 -/ split_ifs <;> omega

theorem w_eq (s a b : ℕ) : K_w s a b = w s := by simp only [K_w, K_w0, w, Nat.reducePow]

theorem w_lt (s : ℕ) : w s < 2 ^ 64 :=
  (Nat.mul_lt_mul'' (c := 2 ^ 32) (d := 2 ^ 32) (by omega) (by omega)).trans_eq (by norm_num)

theorem or_below (i p z : ℕ) : i < p ∨ z / 2 < z / 4 ∨ z / 8 < z / 16 ↔ i < p := by omega

variable (A B : ℕ → ℕ) (a b m : ℕ)

def tot (n : ℕ) : ℕ := ∑ k ∈ range n, w (A (a + k) + B (b + k))

/-- What the macro `dot` computes. -/
def dot (n : ℕ) : ℕ := tot A B a b n % 2 ^ 64

/-- `L` adds the last `U` words. -/
def Spec (L : ℕ → ℕ → ℕ → ℕ → ℕ) (U : ℕ) : Prop :=
  ∀ a b m s, s = dot A B a b (m + 1 - U) → L a b m s = dot A B a b (m + 1)

def Tail (k x : ℕ) : Prop := k ≤ m → x = dot A B a b (m - k)

variable {A B a b m} {L : ℕ → ℕ → ℕ → ℕ → ℕ} {X : ℕ → ℕ → ℕ} {U m' k j s t x : ℕ}

theorem Tail.last (ht : t = dot A B a b (m + 1 - U)) (h : U = k + 1) : Tail A B a b m k t :=
  fun _ => ht.trans (congrArg _ (by omega))

section
variable (hX : ∀ k r, X k r = K_add (K_w (A (K_sub (a + m) k) + B (K_sub (b + m) k)) K_0 K_0) r)
include hX

theorem Tail.word (h : m = j + k) : X k (x % 2 ^ 64) = (x + w (A (a + j) + B (b + j))) % 2 ^ 64 := by
  have e (c) : K_sub (c + m) k = c + j := by rw [sub_of_le] <;> omega
  rw [hX, w_eq, e, e, add_eq (w_lt _) (by omega)]; /-> ⊢ (w (A (a + j) + B (b + j)) + x % 2 ^ 64) % 2 ^ 64 = (x + w (A (a + j) + B (b + j))) % 2 ^ 64 -/ omega

theorem Tail.next (h : Tail A B a b m j x) (hm : j ≤ m) : X j x = dot A B a b (m - j + 1) := by
  rw [h hm, dot, word hX (j := m - j) (by omega)]
  --> ⊢ (tot A B a b (m - j) + w (A (a + (m - j)) + B (b + (m - j)))) % 2 ^ 64 = dot A B a b (m - j + 1)
  simp only [dot, tot, sum_range_succ]

theorem Tail.step (hm : m' = m) (ht : t = dot A B a b (m + 1 - U)) (hk : j = k + 1 ∧ k < U) (h : Tail A B a b m j x) :
    Tail A B a b m k (if m' = k then t else X j x) := by
  intro _; split_ifs
  --> a✝ : k ≤ m;  h✝ : m' = k  ⊢ t = dot A B a b (m - k)
  exacts [ht.trans (congrArg _ (by omega)), (h.next hX (by omega)).trans (congrArg _ (by omega))]

end

theorem dot_zero (h : k = 0) : 0 = dot A B a b k := by simp [h, dot, tot]

theorem Spec.step (hL : Spec A B L U) (hk : j = k + U ∧ 0 < U) (h : x = dot A B a b (m - j + 1 - U)) :
    (if m < j then 0 else L a b (m - j) x) = dot A B a b (m - k + 1 - U) := by
  split_ifs
  --> h✝ : m < j  ⊢ 0 = dot A B a b (m - k + 1 - U)
  exacts [dot_zero (by omega), (hL _ _ _ _ h).trans (congrArg _ (by omega))]

theorem loop {T : ℕ → ℕ} (hU : 0 < U) (h : ∀ k : ℕ, (if k = 0 then 0 else T (k - 1)) = dot A B a b (m % U + k * U + 1 - U) →
    T k = dot A B a b (m % U + k * U + 1)) : T (m / U) = dot A B a b (m + 1) := by
  have (k : ℕ) : T k = dot A B a b (m % U + k * U + 1) := by
    induction k with
    --> ⊢ T 0 = dot A B a b (m % U + 0 * U + 1)
    | zero => exact h 0 (dot_zero (by have := m.mod_lt hU; /-> this : m % U < U  ⊢ m % U + 0 * U + 1 - U = 0 -/ omega))
    --> ih : T k = dot A B a b (m % U + k * U + 1)  ⊢ T (k + 1) = dot A B a b (m % U + (k + 1) * U + 1)
    | succ k ih => exact h _ (ih.trans (congrArg _ (by rw [add_one_mul]; /-> ⊢ m % U + k * U + 1 = m % U + (k * U + U) + 1 - U -/ omega)))
  rw [this, Nat.mod_add_div']

theorem Spec.top (hL : Spec A B L U) (hx : x = dot A B a b (m - 1 + 1)) :
    (if m = 0 then 0 else if m ≤ U then L a b (m - 1) 0 else x) = dot A B a b m := by
  split_ifs with h
  --> h : m = 0  ⊢ 0 = dot A B a b m
  exacts [dot_zero h, (hL _ _ _ _ (dot_zero (by omega))).trans (congrArg _ (by omega)), hx.trans (congrArg _ (by omega))]

theorem dot_def : dot A B a b m = (∑ k ∈ range m, w (A (a + k) + B (b + k))) % 2 ^ 64 := rfl

theorem dot_eq (h : ∀ k < m, A (a + k) + B (b + k) < 2 ^ 64) :
    dot A B a b m = (∑ k ∈ range m, (A (a + k) + B (b + k)) % 2 ^ 32 * ((A (a + k) + B (b + k)) / 2 ^ 32)) % 2 ^ 64 :=
  congrArg (· % _) (sum_congr rfl fun k hk => by have := h k (mem_range.1 hk); /-> this : A (a + k) + B (b + k) < 2 ^ 64  ⊢ w (A (a + k) + B (b + k)) = (A (a + k) + B (b + k)) % 2 ^ 32 * ((A (a + k) + B (b + k)) / 2 ^ 32) -/ rw [w, Nat.mod_eq_of_lt (a := _ / _) (by omega)])

theorem dot_below (h : b + m ≤ k) : dot A (below B k) a b m = dot A B a b m :=
  congrArg (· % _) (sum_congr rfl fun k hk => by rw [below_of_lt]; /-> ⊢ b + k < k✝ -/ grind)

set_option allowUnsafeReducibility true in attribute [irreducible] K_add K_sub K_w K_stop dot

end Kag.Kern
end

section -- Ten.Spec
/-! Index types and stored tensors. -/
namespace Kag.Ten
noncomputable section
open Numerics Finset

/-- `f` is a bijection onto `S` -/
structure Onto {E α : Type} (f : E → α) (S : Finset α) : Prop where
  inj : f.Injective
  mem : ∀ b, f b ∈ S
  surj : ∀ c ∈ S, ∃ b, f b = c

theorem Onto.sum {E α : Type} [Fintype E] {f : E → α} {S : Finset α} (h : Onto f S) (g : α → ℝ) :
    ∑ b, g (f b) = ∑ c ∈ S, g c :=
  sum_nbij f (fun b _ => h.mem b) h.inj.injOn (fun c hc => by simpa using h.surj c hc) fun _ _ => rfl

theorem mix_lt {a b m n : ℕ} (ha : a < m) (hb : b < n) : a * n + b < m * n := by nlinarith
theorem mix_div {a b n : ℕ} (hb : b < n) : (a * n + b) / n = a := Nat.div_eq_of_lt_le (by omega) (by linarith)
theorem mix_mod {a b n : ℕ} (hb : b < n) : (a * n + b) % n = b := Nat.mul_add_mod_of_lt hb

/-- a register, component or Kraus index, coded row-major -/
class Enum (I : Type) where
  dim : ℕ
  code : I → ℕ
  onto : Onto code (range dim)
export Enum (dim code)

section
variable {A B : Type} [Enum A] [Enum B]

theorem code_lt (x : A) : code x < dim A := mem_range.1 (Enum.onto.mem x)
theorem code_inj {x y : A} : code x = code y ↔ x = y := Enum.onto.inj.eq_iff
theorem sum_code [Fintype A] (g : ℕ → ℝ) : ∑ x : A, g (code x) = ∑ x ∈ range (dim A), g x := Enum.onto.sum g

instance enumFin (n : ℕ) : Enum (Fin n) := ⟨n, Fin.val, Fin.val_injective, by simp, fun c h => ⟨⟨c, mem_range.1 h⟩, rfl⟩⟩
instance enumUnit : Enum Unit := ⟨1, fun _ => 0, fun _ _ _ => rfl, by simp, by simp⟩
instance enumProd : Enum (A × B) := by
  refine ⟨dim A * dim B, fun x => code x.1 * dim B + code x.2, fun x y h => ?_,
    fun x => mem_range.2 (mix_lt (code_lt _) (code_lt _)), fun c h => ?_⟩
  --> x y : A × B;  h : code x.1 * dim B + code x.2 = code y.1 * dim B + code y.2  ⊢ x = y
  · have h1 := congr($h / dim B)
    --> h1 : (code x.1 * dim B + code x.2) / dim B = (code y.1 * dim B + code y.2) / dim B
    have h2 := congr($h % dim B)
    --> h2 : (code x.1 * dim B + code x.2) % dim B = (code y.1 * dim B + code y.2) % dim B
    simp only [mix_div (code_lt _), mix_mod (code_lt _), code_inj] at h1 h2
    --> h1 : x.1 = y.1;  h2 : x.2 = y.2
    exact Prod.ext h1 h2
  --> c : ℕ;  h : c ∈ range (dim A * dim B)  ⊢ ∃ b, code b.1 * dim B + code b.2 = c
  · rw [mem_range, mul_comm] at h
    --> h : c < dim B * dim A
    obtain ⟨a, ha⟩ := (Enum.onto (I := A)).surj _ (mem_range.2 (Nat.div_lt_of_lt_mul h))
    --> a : A;  ha : code a = c / dim B
    obtain ⟨b, hb⟩ := (Enum.onto (I := B)).surj _ (mem_range.2 (Nat.mod_lt c (Nat.pos_of_lt_mul_right h)))
    --> b : B;  hb : code b = c % dim B
    exact ⟨(a, b), by simp only [ha, hb, Nat.div_add_mod']⟩

@[simp] theorem dim_fin (n : ℕ) : dim (Fin n) = n := rfl
@[simp] theorem dim_unit : dim Unit = 1 := rfl
@[simp] theorem dim_prod : dim (A × B) = dim A * dim B := rfl
@[simp] theorem code_fin {n : ℕ} (x : Fin n) : code x = x := rfl
@[simp] theorem code_unit (x : Unit) : code x = 0 := rfl
theorem code_prod (x : A × B) : code x = code x.1 * dim B + code x.2 := rfl
@[simp] theorem code_div (x : A × B) {n : ℕ} (h : dim B = n) : code x / n = code x.1 := h ▸ mix_div (code_lt _)
@[simp] theorem code_mod (x : A × B) {n : ℕ} (h : dim B = n) : code x % n = code x.2 := h ▸ mix_mod (code_lt _)
end

/-- the pairs `(n, c)` with `n < N` and `c ∈ S n` -/
def fib {α : Type} [DecidableEq α] (N : ℕ) (S : ℕ → Finset α) : Finset (ℕ × α) := (range N).biUnion fun n => {n} ×ˢ S n

theorem mem_fib {α : Type} [DecidableEq α] {N : ℕ} {S : ℕ → Finset α} {b : ℕ × α} : b ∈ fib N S ↔ b.1 < N ∧ b.2 ∈ S b.1 := by
  simp only [fib, mem_biUnion, mem_product, mem_singleton, mem_range]; /-> ⊢ (∃ a < N, b.1 = a ∧ b.2 ∈ S a) ↔ b.1 < N ∧ b.2 ∈ S b.1 -/ grind

theorem sum_fib {α : Type} [DecidableEq α] (N : ℕ) (S : ℕ → Finset α) (f : ℕ × α → ℝ) :
    ∑ b ∈ fib N S, f b = ∑ n ∈ range N, ∑ c ∈ S n, f (n, c) := by
  rw [fib, sum_biUnion fun a _ b _ h => disjoint_product.2 (.inl (disjoint_singleton.2 h))]
  --> ⊢ ∑ x ∈ range N, ∑ i ∈ {x} ×ˢ S x, f i = ∑ n ∈ range N, ∑ c ∈ S n, f (n, c)
  simp only [sum_product, sum_singleton]

/-- (sector `j`, multiplicity `i`, spin `k`) -/
abbrev Ix := ℕ × ℕ × ℕ

@[irreducible] def sp (s : ℕ) : Finset Ix := fib (Tn_secs s) fun j => range (Tn_m s j) ×ˢ range (2 * j + 1)

theorem mem_sp {s : ℕ} {b : Ix} : b ∈ sp s ↔ b.1 < Tn_secs s ∧ b.2.1 < Tn_m s b.1 ∧ b.2.2 < 2 * b.1 + 1 := by
  simp only [sp, mem_fib, mem_product, mem_range]

theorem sum_sp (s : ℕ) (f : Ix → ℝ) :
    ∑ b ∈ sp s, f b = ∑ j ∈ range (Tn_secs s), ∑ i ∈ range (Tn_m s j), ∑ k ∈ range (2 * j + 1), f (j, i, k) := by
  simp only [sp, sum_fib, sum_product]

def Sp (s : ℕ) : Type := sp s
instance fintypeSp (s : ℕ) : Fintype (Sp s) := Finset.fintypeCoeSort _
instance decSp (s : ℕ) : DecidableEq (Sp s) := Classical.decEq _

abbrev V := Sp 1
abbrev G0 := Sp 2
abbrev M := Fin 7

class Space (W : Type) where
  sid : ℕ
  ix : W → Ix
  onto : Onto ix (sp sid)
export Space (sid ix)

instance spaceSp (s : ℕ) : Space (Sp s) := ⟨s, Subtype.val, Subtype.val_injective, Subtype.prop, fun c h => ⟨⟨c, h⟩, rfl⟩⟩
instance spaceUnit : Space Unit :=
  ⟨0, fun _ => (0, 0, 0), fun _ _ _ => rfl, by simp [mem_sp, Tn_secs, Tn_m], by simp +contextual [mem_sp, Tn_secs, Tn_m]⟩

variable {Θ W W' : Type} [Enum Θ] [Space W] [Space W']

def cl (b : W) : ℕ := Tn_cl (sid W) (ix b).1 (ix b).2.1

def J (b : V) : ℝ := Tn_J (ix b).1 (ix b).2.1 (ix b).2.2

def entry (T h : ℕ) (b c : Ix) : ℝ := Tn_entry T h b.1 b.2.1 b.2.2 c.1 c.2.1 c.2.2

def ten (T : ℕ) (x : Θ) : Matrix W W' ℝ := .of fun b c => entry T (code x) (ix b) (ix c)

/-- the shape of tensor `T` -/
abbrev Is (T : ℕ) (Θ W W' : Type) [Enum Θ] [Space W] [Space W'] : Prop :=
  T < S_tens ∧ S_th T = dim Θ ∧ S_row T = sid W ∧ S_col T = sid W'

/-- `T` is the inner product of `A` and `B` -/
abbrev Dot (T A B : ℕ) : Prop := T < S_tens ∧ S_op T = 6 ∧ S_fst T = A ∧ S_snd T = B ∧ T / 2 ≠ 23

end
end Kag.Ten
end

section -- VM.Spec
/-! What the machine proves about the data of num/Job.py.  The theorem is `Kag.VM.sound : … → ∃ G, Spec G`. -/
namespace Kag.VM
noncomputable section
open Numerics Finset

/-- (node, index, slot) -/
abbrev Ix := ℕ × ℕ × ℕ

def cls (t : ℕ) (b : Ix) : ℕ := L_cls (J_ty t b.1) b.2.1

def lab (t : ℕ) (b : Ix) : ℕ := J_lab (J_frame t) b.1 b.2.2

def live (t : ℕ) : Finset Ix :=
  (range (J_nodes (J_frame t))).biUnion fun n => {n} ×ˢ range (J_rows t n) ×ˢ range (J_slots (J_frame t) n)

theorem mem_live {t : ℕ} {b : Ix} :
    b ∈ live t ↔ b.1 < J_nodes (J_frame t) ∧ b.2.1 < J_rows t b.1 ∧ b.2.2 < J_slots (J_frame t) b.1 := by
  simp only [live, mem_biUnion, mem_product, mem_singleton, mem_range]; /-> ⊢ (∃ a < J_nodes (J_frame t), b.1 = a ∧ b.2.1 < J_rows t a ∧ b.2.2 < J_slots (J_frame t) a) ↔ … -/ grind

theorem sum_live {M : Type} [AddCommMonoid M] (t : ℕ) (f : Ix → M) : ∑ b ∈ live t, f b =
    ∑ n ∈ range (J_nodes (J_frame t)), ∑ i ∈ range (J_rows t n), ∑ r ∈ range (J_slots (J_frame t) n), f (n, i, r) := by
  rw [live, sum_biUnion fun a _ b _ h => disjoint_product.2 (.inl (disjoint_singleton.2 h))]
  --> ⊢ ∑ x ∈ range (J_nodes (J_frame t)), ∑ i ∈ {x} ×ˢ range (J_rows t x) ×ˢ range (J_slots (J_frame t) x), f i = …
  simp only [sum_product, sum_singleton]

/-- edge `e` of kind `s`, Kraus index `g`: from slot `r` to slot `r'` -/
def coef (s e g r' r : ℕ) : ℝ :=
  ∑ u ∈ range (J_mixed s (J_from s e)),
    if J_g s (J_from s e) u = g ∧ J_r s (J_from s e) u = r then J_coef s e r' u else 0

/-- `Â_{t,g}`, for `b ∈ live (t + 1)` and `c ∈ live (J_prev t)` -/
def op (t g : ℕ) (b c : Ix) : ℝ :=
  ∑ e ∈ range (J_edges (J_kind t)),
    if J_to (J_kind t) e = b.1 ∧ J_from (J_kind t) e = c.1 ∧
        J_lo t c.1 ≤ cls (J_prev t) c ∧ cls (J_prev t) c < J_keep t e (cls (t + 1) b) then
      L_view (J_view (J_kind t) e) b.2.1 c.2.1 * coef (J_kind t) e g b.2.2 c.2.2 else 0

def qf (S : Finset Ix) (G : Matrix Ix Ix ℝ) (y : Ix → ℝ) : ℝ := ∑ b ∈ S, ∑ c ∈ S, y b * G b c * y c

def cap (t : ℕ) (b : Ix) : ℝ := J_cap t b.1 (cls t b) (lab t b)

def cell (t : ℕ) (b : Ix) : Finset Ix := {c ∈ live t | c.1 = b.1 ∧ cls t c = cls t b ∧ lab t c = lab t b}

def pairing (a : ℕ) (G G' : Matrix Ix Ix ℝ) : ℝ :=
  ∑ b ∈ live (J_left a) ∩ live (J_right a), ∑ c ∈ live (J_left a) ∩ live (J_right a),
    if lab (J_left a) b = lab (J_left a) c then (lab (J_left a) b + 1) * G b c * G' b c else 0

structure Spec (G : ℕ → Matrix Ix Ix ℝ) : Prop where
  psd : ∀ t, (G t).PosSemidef
  prev : ∀ t < J_T, J_prev t ≤ t
  step : ∀ t < J_T, ∀ y : Ix → ℝ,
    J_gain t * ∑ g ∈ range (J_gs (J_kind t)), qf (live (J_prev t)) (G (J_prev t)) (fun c => ∑ b ∈ live (t + 1), y b * op t g b c) +
      ∑ b ∈ live (t + 1), J_src (t + 1) b.1 (cls (t + 1) b) * y b ^ 2 ≤ qf (live (t + 1)) (G (t + 1)) y
  box : ∀ t ≤ J_T, J_test t = 1 → ∀ b ∈ live t, ∑ c ∈ cell t b, G t c c ≤ cap t b
  sum : ∀ t ≤ J_T, J_test t = 2 → ∑ b ∈ live t, G t b b / cap t b ≤ 1
  pair : ∀ a < J_pairs, pairing a (G (J_left a)) (G (J_right a)) ≤ J_bound a

end
end Kag.VM
end

section -- VM.Ideal
/-! The machine, on unbounded integers.  helper7 proves
`∃ L : Layout, L.OK ∧ 1 / 10 ^ 9 < law.real {d | ∀ a < P_runs, L.Pass d a}`, and helper1 derives `Spec`.
Step `t` has five independent rounds of dithered rounding: `z1`, `wl`, `z2`, `wb`, `z3`.
Group `γ < P_G a` uses `part d γ`; the coefficients `wl`, `wb` use `part d 64` and are common to the groups. -/
namespace Kag.VM
noncomputable section
open Numerics Finset Chance

/-- (edge, band, output slot, mixed slot) -/
abbrev Lx := ℕ × ℕ × ℕ × ℕ

def cl (t n i : ℕ) : ℕ := L_cls (J_ty t n) i

def rows1 (t n : ℕ) : ℕ := L_start (J_ty (J_prev t) n) (P_hi t n)

/-- (input node, index, mixed slot) -/
def Live1 (t : ℕ) (b : Ix) : Prop :=
  b.1 < P_nodes (J_prev t) ∧ b.2.1 < rows1 t b.1 ∧ b.2.2 < P_mixed t b.1 ∧ J_lo t b.1 ≤ cl (J_prev t) b.1 b.2.1

def reach (t e : ℕ) : ℕ := L_start (J_ty (J_prev t) (P_from t e)) (P_reach t e)

/-- (edge, input index, output slot) -/
def Live2 (t : ℕ) (b : Ix) : Prop :=
  b.1 < P_edges t ∧ b.2.1 < reach t b.1 ∧ b.2.2 < P_slots (t + 1) (P_to t b.1) ∧ J_lo t (P_from t b.1) ≤ cl (J_prev t) (P_from t b.1) b.2.1

def band (t n j : ℕ) : ℕ := P_band t n (cl (J_prev t) n j)

def Q1 (t n j : ℕ) : ℕ := P_Q (J_prev t) n (cl (J_prev t) n j)

/-- 0 below `J_lo` -/
def Q2 (t e j : ℕ) : ℕ := P_Q2 t e (band t (P_from t e) j)

def d2 (t e j : ℕ) : ℕ := P_d2 t e (band t (P_from t e) j)

def d3 (t n i : ℕ) : ℕ := P_d (t + 1) n (cl (t + 1) n i)

def unit (t n i : ℕ) : ℝ := 2 ^ P_ex t n (cl t n i)

def unit2 (t e j : ℕ) : ℝ := unit (J_prev t) (P_from t e) j * 2 ^ (d2 t e j + 512) / 2 ^ P_sl t e (band t (P_from t e) j)

/-- the coefficients of LIN that are stored, for input digit `q`; the others vanish -/
def LiveL (t : ℕ) : Lx → ℕ → Prop
  | (e, v, r, u), q => u < P_mixed t (P_from t e) ∧ J_coef (J_kind t) e r u ≠ 0 ∧
    ∃ j, Live2 t (e, j, r) ∧ band t (P_from t e) j = v ∧ q < Q1 t (P_from t e) j

def xL (t : ℕ) : Lx → ℕ → ℝ
  | (e, v, r, u), q => J_coef (J_kind t) e r u * 2 ^ (P_sl t e v + 25 * q) / 2 ^ 512

def Kept (t e i j : ℕ) : Prop := cl (J_prev t) (P_from t e) j < J_keep t e (cl (t + 1) (P_to t e) i)

def LiveB (t : ℕ) : Ix → ℕ → Prop
  | (e, i, j), q => e < P_edges t ∧ i < J_rows (t + 1) (P_to t e) ∧ j < reach t e ∧ Kept t e i j ∧ q < Q2 t e j ∧
    L_view (J_view (J_kind t) e) i j ≠ 0

def xB (t : ℕ) : Ix → ℕ → ℝ
  | (e, i, j), q => L_view (J_view (J_kind t) e) i j * unit2 t e j * 2 ^ (d3 t (P_to t e) i + 25 * q) / unit (t + 1) (P_to t e) i

/-- rounding with the dither `u < 2 ^ 30` -/
def rnd (x : ℝ) (u : ℕ) : ℤ := ⌊x + u / 2 ^ 30⌋

def Rounds (x : ℝ) (f : ℕ → ℤ) : Prop :=
  ∃ (s : ℕ) (y : ℝ), |(-1) ^ s * y - x| ≤ 1 / 2 ^ 24 ∧ ∀ u, f u = (-1) ^ s * rnd y u

def dither (d : Draw) (R p : ℕ) : ℕ := if R = 1 then Rn_bits d p else Rn_bits (part d 0) (2 * (p / 256))

/-- the items in `S` have distinct addresses, in the range of stage `s` -/
structure Addr {ι : Type} (S : ι → ℕ → Prop) (pos : ι → ℕ → ℕ) (lo : ℕ → ℕ) (s : ℕ) : Prop where
  mem : ∀ b c, S b c → 256 * lo s ≤ pos b c ∧ pos b c < 256 * lo (s + 1)
  inj : ∀ b c b' c', S b c → S b' c' → pos b c = pos b' c' → b = b' ∧ c = c'

structure Layout where
  /-- `digit Q q z` -/
  digit : ℕ → ℕ → ℤ → ℤ
  (pos1 pos2 pos3 posB : ℕ → Ix → ℕ → ℕ)
  posL : ℕ → Lx → ℕ → ℕ
  /-- the coefficients, as functions of their dithers -/
  roundL : ℕ → Lx → ℕ → ℕ → ℤ
  roundB : ℕ → Ix → ℕ → ℕ → ℤ

namespace Layout
open Classical
variable (L : Layout) (d : Draw) (γ t : ℕ)

structure OK : Prop where
  digit : ∀ Q z, 0 < Q → ∑ q ∈ range Q, 2 ^ (25 * q) * L.digit Q q z = z
  pos1 : ∀ t < J_T, Addr (fun b c => Live1 t b ∧ c < P_k (t + 1)) (L.pos1 t) P_lo (3 * t)
  pos2 : ∀ t < J_T, Addr (fun b c => Live2 t b ∧ c < P_k (t + 1)) (L.pos2 t) P_lo (3 * t + 1)
  pos3 : ∀ t < J_T, Addr (fun b c => b ∈ live (t + 1) ∧ c < P_k (t + 1)) (L.pos3 t) P_lo (3 * t + 2)
  posL : ∀ t < J_T, Addr (LiveL t) (L.posL t) P_wlo (2 * t)
  posB : ∀ t < J_T, Addr (LiveB t) (L.posB t) P_wlo (2 * t + 1)
  roundL : ∀ t < J_T, ∀ b q, LiveL t b q → Rounds (xL t b q) (L.roundL t b q)
  roundB : ∀ t < J_T, ∀ b q, LiveB t b q → Rounds (xB t b q) (L.roundB t b q)

def wl (b : Lx) (q : ℕ) : ℤ :=
  if LiveL t b q then L.roundL t b q (dither (part d 64) (P_wR (2 * t)) (L.posL t b q)) else 0

def wb (b : Ix) (q : ℕ) : ℤ :=
  if LiveB t b q then L.roundB t b q (dither (part d 64) (P_wR (2 * t + 1)) (L.posB t b q)) else 0

def om (g c c' : ℕ) : ℤ := Rn_om (part d γ) t g c c' - 2 ^ 50

def add (n g c : ℕ) : ℤ := if P_add t n = 1 then Rn_add (part d γ) t g c - 2 ^ 50 else 0

def z1 (z : Ix → ℕ → ℤ) : Ix → ℕ → ℤ
  | (n, j, u), c =>
    rnd ((∑ c' ∈ range (P_k (J_prev t)), om d γ t (J_g (J_kind t) n u) c' c * z (n, j, J_r (J_kind t) n u) c' : ℤ) / 2 ^ P_d1 t)
      (dither (part d γ) (P_R (3 * t)) (L.pos1 t (n, j, u) c)) + add d γ t n (J_g (J_kind t) n u) c

def z2 (z : Ix → ℕ → ℤ) : Ix → ℕ → ℤ
  | (e, j, r), c =>
    rnd ((∑ u ∈ range (P_mixed t (P_from t e)), ∑ q ∈ range (Q1 t (P_from t e) j),
      L.wl d t (e, band t (P_from t e) j, r, u) q * L.digit (Q1 t (P_from t e) j) q (z (P_from t e, j, u) c) : ℤ) / 2 ^ d2 t e j)
      (dither (part d γ) (P_R (3 * t + 1)) (L.pos2 t (e, j, r) c))

def z3 (z : Ix → ℕ → ℤ) : Ix → ℕ → ℤ
  | (n, i, r), c =>
    rnd ((∑ e ∈ range (P_edges t) with P_to t e = n, ∑ j ∈ range (reach t e), ∑ q ∈ range (Q2 t e j),
      L.wb d t (e, i, j) q * L.digit (Q2 t e j) q (z (e, j, r) c) : ℤ) / 2 ^ d3 t n i)
      (Rn_bits (part d γ) (L.pos3 t (n, i, r) c) / 2 ^ 14 * 2 ^ 14) +
    P_w (t + 1) n (cl (t + 1) n i) * (Rn_noise (part d γ) (L.pos3 t (n, i, r) c) - 256)

/-- only the entries `b ∈ live t`, `c < P_k t` matter -/
def z : ℕ → Ix → ℕ → ℤ
  | 0 => 0
  | t + 1 => L.z3 d γ t (L.z2 d γ t (L.z1 d γ t (z (min (J_prev t) t))))

theorem z_succ (h : J_prev t ≤ t) : L.z d γ (t + 1) = L.z3 d γ t (L.z2 d γ t (L.z1 d γ t (L.z d γ (J_prev t)))) := by
  rw [z, min_eq_left h]

def Z (b : Ix) (c : ℕ) : ℝ := P_U t * unit t b.1 b.2.1 * L.z d γ t b c

def sq (Q : ℕ) (z : ℤ) : ℝ := ∑ q ∈ range Q, (L.digit Q q z : ℝ) ^ 2

structure Good : Prop where
  lin : ∀ n < P_nodes (J_prev t), ∀ v < P_hi t n, J_lo t n ≤ v →
    ∑ j ∈ range (rows1 t n) with band t n j = v, ∑ u ∈ range (P_mixed t n), ∑ c ∈ range (P_k (t + 1)),
      L.sq (Q1 t n j) (L.z1 d γ t (L.z d γ (J_prev t)) (n, j, u) c) ≤ P_N1 t n v
  big : ∀ n < P_nodes (t + 1),
    ∑ e ∈ range (P_edges t) with P_to t e = n, ∑ j ∈ range (reach t e), ∑ r ∈ range (P_slots (t + 1) n),
      ∑ c ∈ range (P_k (t + 1)), L.sq (Q2 t e j) (L.z2 d γ t (L.z1 d γ t (L.z d γ (J_prev t))) (e, j, r) c) ≤ P_N2 t n

/-- `X` bounds the normalised estimates at time `t` -/
structure Tests (X : ℝ) : Prop where
  box : J_test t = 1 → ∀ b ∈ live t, ∑ b' ∈ cell t b, ∑ c ∈ range (P_k t), L.Z d γ t b' c ^ 2 ≤ X * cap t b
  sum : J_test t = 2 → ∑ b ∈ live t, (∑ c ∈ range (P_k t), L.Z d γ t b c ^ 2) / cap t b ≤ X
  cap : J_test t ≠ 0 → ∀ b ∈ live t, 0 < cap t b
  pair : ∀ p < J_pairs, J_right p = t → 0 < J_bound p ∧ (∀ b ∈ live (J_left p), lab (J_left p) b < 16) ∧
    ∑ l ∈ range 16, (l + 1) * ∑ c ∈ range (P_k (J_left p)), ∑ c' ∈ range (P_k t),
      (∑ b ∈ live (J_left p) ∩ live t with lab (J_left p) b = l, L.Z d γ (J_left p) b c * L.Z d γ t b c') ^ 2 ≤ X * J_bound p

def Pass (a : ℕ) : Prop := ∃ X : ℕ → ℝ, ∏ γ ∈ range (P_G a), (X γ + P_eta a) ≤ P_thr a ∧
  ∀ γ < P_G a, 0 ≤ X γ ∧ ∀ t, P_first a ≤ t → t < P_first (a + 1) → L.Good d γ t ∧ L.Tests d γ (t + 1) (X γ)

end Layout
end
end Kag.VM
end

section -- VM.Lib
/-! What is known about num/Lib.py. -/
namespace Kag.Lib
open Numerics Finset

variable {y I J i m : ℕ}

theorem start_zero (h : FactsLib) (hy : y < L_types) : L_start y 0 = 0 := h.1 y hy

theorem start_mono (h : FactsLib) (hy : y < L_types) (hI : I ≤ J) (hJ : J ≤ L_nc) : L_start y I ≤ L_start y J := by
  induction J, hI using Nat.le_induction with
  --> hJ : I ≤ L_nc  ⊢ L_start y I ≤ L_start y I
  | base => rfl
  --> ih : J ≤ L_nc → L_start y I ≤ L_start y J;  hJ : J + 1 ≤ L_nc  ⊢ L_start y I ≤ L_start y (J + 1)
  | succ J _ ih => exact (ih (by omega)).trans (h.2.1 y hy J hJ)

theorem cls_eq (h : FactsLib) (hy : y < L_types) (hI : I < L_nc) (h1 : L_start y I ≤ i) (h2 : i < L_start y (I + 1)) :
    L_cls y i = I := by
  obtain ⟨i, rfl⟩ := Nat.exists_eq_add_of_le h1
  --> h1 : L_start y I ≤ L_start y I + i;  h2 : L_start y I + i < L_start y (I + 1)
  --> ⊢ L_cls y (L_start y I + i) = I
  exact h.2.2.1 y hy I hI i (by unfold L_count; /-> ⊢ i < L_start y (I + 1) - L_start y I -/ omega)

theorem cls_spec (h : FactsLib) (hy : y < L_types) (hI : I ≤ L_nc) (hi : i < L_start y I) :
    L_cls y i < I ∧ L_start y (L_cls y i) ≤ i ∧ i < L_start y (L_cls y i + 1) := by
  induction I with
  --> hI : 0 ≤ L_nc;  hi : i < L_start y 0
  --> ⊢ L_cls y i < 0 ∧ L_start y (L_cls y i) ≤ i ∧ i < L_start y (L_cls y i + 1)
  | zero => rw [start_zero h hy] at hi; /-> hi : i < 0 -/ omega
  | succ I ih =>
    --> ih : I ≤ L_nc → i < L_start y I → L_cls y i < I ∧ L_start y (L_cls y i) ≤ i ∧ i < L_start y (L_cls y i + 1)
    --> hI : I + 1 ≤ L_nc;  hi : i < L_start y (I + 1)
    --> ⊢ L_cls y i < I + 1 ∧ L_start y (L_cls y i) ≤ i ∧ i < L_start y (L_cls y i + 1)
    by_cases! h1 : i < L_start y I
    --> h1 : i < L_start y I
    · have := ih (by omega) h1; /-> this : L_cls y i < I ∧ L_start y (L_cls y i) ≤ i ∧ i < L_start y (L_cls y i + 1) -/ omega
    --> h1 : L_start y I ≤ i
    · rw [cls_eq h hy hI h1 hi]; /-> ⊢ I < I + 1 ∧ L_start y I ≤ i ∧ i < L_start y (I + 1) -/ omega

theorem lt_start (h : FactsLib) (hy : y < L_types) (hI : I ≤ L_nc) : i < L_start y I ↔ i < L_size y ∧ L_cls y i < I :=
  ⟨fun hi => ⟨hi.trans_le (start_mono h hy hI le_rfl), (cls_spec h hy hI hi).1⟩,
    fun hi => (cls_spec h hy le_rfl hi.1).2.2.trans_le (start_mono h hy hi.2 hI)⟩

/-- the indices of class `I` of type `y` -/
noncomputable def block (y I : ℕ) : Finset ℕ := {i ∈ range (L_start y L_nc) | L_cls y i = I}

theorem mem_block : i ∈ block y I ↔ i < L_size y ∧ L_cls y i = I := by simp only [block, L_size, mem_filter, mem_range]

theorem block_eq (h : FactsLib) (hy : y < L_types) (hI : I < L_nc) : block y I = Ico (L_start y I) (L_start y (I + 1)) := by
  ext i
  --> i : ℕ  ⊢ i ∈ block y I ↔ i ∈ Ico (L_start y I) (L_start y (I + 1))
  rw [mem_block, mem_Ico]
  --> ⊢ i < L_size y ∧ L_cls y i = I ↔ L_start y I ≤ i ∧ i < L_start y (I + 1)
  exact ⟨fun hi => hi.2 ▸ (cls_spec h hy le_rfl hi.1).2, fun hi => ⟨((lt_start h hy hI).1 hi.2).1, cls_eq h hy hI hi.1 hi.2⟩⟩

theorem sum_block {M : Type} [AddCommMonoid M] (h : FactsLib) (hy : y < L_types) (hI : I < L_nc) (f : ℕ → M) :
    ∑ i ∈ block y I, f i = ∑ i ∈ range (L_count y I), f (L_start y I + i) := by
  rw [block_eq h hy hI, sum_Ico_eq_sum_range, L_count]

theorem exp_eq (c : ℕ) : L_exp c = (-1) ^ c * 2 ^ ((c / 2 : ℕ) - 512 : ℤ) := by
  rw [L_exp, zpow_sub₀ two_ne_zero, zpow_natCast, ← neg_one_pow_eq_pow_mod_two, mul_div_assoc, zpow_ofNat]

theorem exp_even (c : ℕ) (e : ℤ) (h : c = 1024 + 2 * e) : L_exp c = 2 ^ e := by
  rw [exp_eq, Even.neg_one_pow (Nat.even_iff.2 (by omega)), one_mul]; congr 1; /-> ⊢ ↑(c / 2) - 512 = e -/ omega

theorem abs_exp (c : ℕ) : |L_exp c| = 2 ^ ((c / 2 : ℕ) - 512 : ℤ) := by
  rw [exp_eq, abs_mul, abs_neg_one_pow, one_mul, abs_of_pos (by positivity)]

theorem sc_zero (i : ℕ) : L_sc 0 i = 1 := (exp_even _ 0 rfl).trans (zpow_zero _)

theorem val_id (hm : m < 64) (i j : ℕ) : L_val m i j = if i = j then 1 else 0 := by
  by_cases h : i = j <;> simp [L_val, L_head, hm.not_ge, h, L_len, L_top, exp_even 1024 0]

/-- the fraction with `n` chunks of 50 bits -/
noncomputable def frac (c : ℕ → ℕ) (n : ℕ) : ℝ := ∑ q ∈ range n, (c (q + 1) % 2 ^ 50 : ℕ) / (2 ^ 50) ^ (q + 1)

theorem frac_succ (c : ℕ → ℕ) (n : ℕ) : frac c (n + 1) = ((c 1 % 2 ^ 50 : ℕ) + frac (fun q => c (q + 1)) n) / 2 ^ 50 := by
  simp only [frac, sum_range_succ', add_div, sum_div, div_div, ← pow_succ, zero_add, pow_one]; /-> ⊢ ∑ k ∈ range n, ↑(c (k + 1 + 1) % 2 ^ 50) / (2 ^ 50) ^ (k + 1 + 1) + ↑(c 1 % 2 ^ 50) / 2 ^ 50 = ↑(c 1 % 2 ^ 50) / 2 ^ 50 + ∑ x ∈ range n, ↑(c (x + 1 + 1) % 2 ^ 50) / (2 ^ 50) ^ (x + 1 + 1) -/ exact add_comm _ _

theorem frac_nonneg (c : ℕ → ℕ) (n : ℕ) : 0 ≤ frac c n := sum_nonneg fun _ _ => by positivity

theorem frac_lt (c : ℕ → ℕ) (n : ℕ) : frac c n < 1 := by
  induction n generalizing c with
  --> ⊢ frac c 0 < 1
  | zero => simp [frac]
  | succ n ih =>
    --> ih : ∀ (c : ℕ → ℕ), frac c n < 1  ⊢ frac c (n + 1) < 1
    have : ((c 1 % 2 ^ 50 : ℕ) : ℝ) + 1 ≤ 2 ^ 50 := by norm_cast; /-> ⊢ c 1 % 2 ^ 50 + 1 ≤ 2 ^ 50 -/ omega
    rw [frac_succ, div_lt_one (by positivity)]; /-> ⊢ ↑(c 1 % 2 ^ 50) + frac (fun q => c (q + 1)) n < 2 ^ 50 -/ linarith [ih fun q => c (q + 1)]

theorem val_eq (m i j : ℕ) :
    L_val m i j = L_exp (L_head m i j % 2048) * (L_top (L_head m i j) + frac (L_word m i j) (L_len (L_head m i j))) := by
  simp only [L_val, frac]; congr 1; split_ifs with h
  --> h : L_len (L_head m i j) = 0
  --> ⊢ ↑(L_top (L_head m i j)) = ↑(L_top (L_head m i j)) + ∑ q ∈ range (L_len (L_head m i j)), ↑(L_word m i j (q + 1) % 2 ^ 50) / (2 ^ 50) ^ (q + 1)
  · simp [h]
  --> h : ¬L_len (L_head m i j) = 0
  --> ⊢ ↑(L_top (L_head m i j)) + ∑ q ∈ range (L_len (L_head m i j)), ↑(L_word m i j (q + 1) % 1125899906842624) * L_exp (924 - 100 * q) = ↑(L_top (L_head m i j)) + ∑ q ∈ range (L_len (L_head m i j)), ↑(L_word m i j (q + 1) % 2 ^ 50) / (2 ^ 50) ^ (q + 1)
  · refine congrArg _ (sum_congr rfl fun q hq => ?_)
    --> q : ℕ;  hq : q ∈ range (L_len (L_head m i j))
    --> ⊢ ↑(L_word m i j (q + 1) % 1125899906842624) * L_exp (924 - 100 * q) = ↑(L_word m i j (q + 1) % 2 ^ 50) / (2 ^ 50) ^ (q + 1)
    rw [mem_range, L_len] at hq
    --> hq : q < L_head m i j / 2048 % 8
    rw [exp_even _ (-(50 * (q + 1) : ℕ)) (by omega), zpow_neg, zpow_natCast, pow_mul]; /-> ⊢ … * ((2 ^ 50) ^ (q + 1))⁻¹ = … -/ rfl

theorem upsq_le (m i j u : ℕ) (h : L_upsq (L_head m i j) u < 2 ^ 50) :
    L_val m i j ^ 2 ≤ L_upsq (L_head m i j) u * L_exp (2 * u) * L_exp (2 * u) := by
  rw [val_eq]
  --> ⊢ (L_exp (L_head m i j % 2048) * (↑(L_top (L_head m i j)) + frac (L_word m i j) (L_len (L_head m i j)))) ^ 2 ≤ …
  have h0 := frac_nonneg (L_word m i j) (L_len (L_head m i j))
  --> h0 : 0 ≤ frac (L_word m i j) (L_len (L_head m i j))
  have h1 : frac (L_word m i j) (L_len (L_head m i j)) ≤ (min (L_len (L_head m i j)) 1 : ℕ) := by
    cases L_len (L_head m i j); /-> ⊢ frac (L_word m i j) 0 ≤ ↑(min 0 1) -/ exacts [by simp [frac], (frac_lt _ _).le.trans (by simp)]
  have h2 := min_le_right (L_len (L_head m i j)) 1
  --> h2 : min (L_len (L_head m i j)) 1 ≤ 1
  rw [mul_pow, ← sq_abs, abs_exp, ← mul_pow, exp_even (2 * u) (u - 512) (by omega)]
  --> ⊢ (2 ^ (↑(L_head m i j % 2048 / 2) - 512) * …) ^ 2 ≤ ↑(L_upsq (L_head m i j) u) * 2 ^ (↑u - 512) * 2 ^ (↑u - 512)
  simp only [L_upsq_eq, L_pow] at h ⊢
  generalize frac _ _ = f, L_top _ = T, min (L_len _) 1 = l, L_head m i j % 2048 / 2 = e at *
  --> f : ℝ;  T l e : ℕ;  h0 : 0 ≤ f;  h1 : f ≤ ↑l;  h2 : l ≤ 1
  --> h : min (if e ≤ u then T / 2 ^ min (u - e) 50 + 1 else min (T + l) 33554432 * 2 ^ min (e - u) 25) 33554432 * min (if e ≤ u then T / 2 ^ min (u - e) 50 + 1 else min (T + l) 33554432 * 2 ^ min (e - u) 25) 33554432 < 2 ^ 50
  --> ⊢ (2 ^ (↑e - 512) * (↑T + f)) ^ 2 ≤ ↑(min (if e ≤ u then T / 2 ^ min (u - e) 50 + 1 else min (T + l) 33554432 * 2 ^ min (e - u) 25) 33554432 * min (if e ≤ u then T / 2 ^ min (u - e) 50 + 1 else min (T + l) 33554432 * 2 ^ min (e - u) 25) 33554432) * 2 ^ (↑u - 512) * 2 ^ (↑u - 512)
  generalize hx : ite (e ≤ u) _ _ = x at h ⊢
  --> x : ℕ
  --> hx : (if e ≤ u then T / 2 ^ min (u - e) 50 + 1 else min (T + l) 33554432 * 2 ^ min (e - u) 25) = x
  --> h : min x 33554432 * min x 33554432 < 2 ^ 50
  --> ⊢ (2 ^ (↑e - 512) * (↑T + f)) ^ 2 ≤ ↑(min x 33554432 * min x 33554432) * 2 ^ (↑u - 512) * 2 ^ (↑u - 512)
  have h3 : min x 33554432 < 33554432 := Nat.mul_self_lt_mul_self_iff.1 h
  rw [min_eq_left (by omega)]
  --> ⊢ (2 ^ (↑e - 512) * (↑T + f)) ^ 2 ≤ ↑(x * x) * 2 ^ (↑u - 512) * 2 ^ (↑u - 512)
  suffices 2 ^ e * (T + f) ≤ 2 ^ u * x by
    --> this : 2 ^ e * (↑T + f) ≤ 2 ^ u * ↑x
    simp only [zpow_sub₀ (two_ne_zero' ℝ), zpow_natCast, div_mul_eq_mul_div]
    --> ⊢ (2 ^ e * (↑T + f) / 2 ^ 512) ^ 2 ≤ ↑(x * x) * (2 ^ u / 2 ^ 512) * (2 ^ u / 2 ^ 512)
    grw [this]; generalize (2 : ℝ) ^ (512 : ℤ) = z; push_cast; /-> z : ℝ  ⊢ (2 ^ u * ↑x / z) ^ 2 ≤ ↑x * ↑x * (2 ^ u / z) * (2 ^ u / z) -/ exact le_of_eq (by ring)
  suffices 2 ^ e * (T + l) ≤ 2 ^ u * x by grw [h1]; /-> this : 2 ^ e * (T + l) ≤ 2 ^ u * x  ⊢ 2 ^ e * (↑T + ↑l) ≤ 2 ^ u * ↑x -/ exact_mod_cast this
  split_ifs at hx with he
  --> he : e ≤ u;  hx : T / 2 ^ min (u - e) 50 + 1 = x
  · obtain ⟨k, rfl⟩ := Nat.exists_eq_add_of_le he
    --> k : ℕ;  he : e ≤ e + k;  hx : T / 2 ^ min (e + k - e) 50 + 1 = x  ⊢ 2 ^ e * (T + l) ≤ 2 ^ (e + k) * x
    rw [pow_add, mul_assoc]; gcongr
    --> ⊢ T + l ≤ 2 ^ k * x
    have := Nat.lt_mul_div_succ T (Nat.two_pow_pos (min (e + k - e) 50))
    --> this : T < 2 ^ min (e + k - e) 50 * (T / 2 ^ min (e + k - e) 50 + 1)
    grw [hx, show min (e + k - e) 50 ≤ k by omega] at this <;> omega
  --> he : ¬e ≤ u;  hx : min (T + l) 33554432 * 2 ^ min (e - u) 25 = x
  · obtain ⟨k, rfl⟩ := Nat.exists_eq_add_of_le (le_of_not_ge he)
    --> k : ℕ;  he : ¬u + k ≤ u;  hx : min (T + l) 33554432 * 2 ^ min (u + k - u) 25 = x
    --> ⊢ 2 ^ (u + k) * (T + l) ≤ 2 ^ u * x
    rcases Nat.eq_zero_or_pos (T + l) with h | h
    --> h : T + l = 0
    · simp [h]
    --> h : T + l > 0
    have a : min (T + l) 33554432 ≤ x := hx ▸ Nat.le_mul_of_pos_right _ (by positivity)
    have b : 2 ^ min (u + k - u) 25 ≤ x := hx ▸ Nat.le_mul_of_pos_left _ (by omega)
    have c : min (u + k - u) 25 < 25 := (Nat.pow_lt_pow_iff_right one_lt_two).1 (by omega)
    rw [← hx, min_eq_left (by omega), show min (u + k - u) 25 = k by omega]; /-> ⊢ 2 ^ (u + k) * (T + l) ≤ 2 ^ u * ((T + l) * 2 ^ k) -/ exact le_of_eq (by ring)

theorem rowsq_le (m i a n : ℕ) : ∑ j ∈ range n, L_val m i (a + j) ^ 2 ≤ L_rowsq m i a n := by
  unfold L_rowsq; extract_lets v t u s
  --> v t u s : ℕ
  --> ⊢ … ≤ if s < 1125899906842624 then ↑s * L_exp (2 * u) * L_exp (2 * u) else ∑ j ∈ range n, L_val m i (a + j) ^ 2
  rw [show s = L_sum m i a n u from ite_eq_right_iff.2 (congrArg (L_sum m i a n))]; split_ifs with h
  --> h : L_sum m i a n u < 1125899906842624
  --> ⊢ ∑ j ∈ range n, L_val m i (a + j) ^ 2 ≤ ↑(L_sum m i a n u) * L_exp (2 * u) * L_exp (2 * u)
  · rw [L_sum, Nat.cast_sum, sum_mul, sum_mul]
    --> ⊢ … ≤ ∑ i_1 ∈ range n, ↑(L_upsq (L_head m i (a + i_1)) u) * L_exp (2 * u) * L_exp (2 * u)
    exact sum_le_sum fun j hj => upsq_le _ _ _ _ (lt_of_le_of_lt (single_le_sum (f := fun j => L_upsq (L_head m i (a + j)) u) (by simp) hj) h)
  --> h : ¬L_sum m i a n u < 1125899906842624
  --> ⊢ ∑ j ∈ range n, L_val m i (a + j) ^ 2 ≤ ∑ j ∈ range n, L_val m i (a + j) ^ 2
  · rfl

theorem frob_nonneg (m I J : ℕ) : 0 ≤ L_frob m I J := by unfold L_frob; /-> ⊢ 0 ≤ if L_count (L_col m) J = 0 then 0 else √(∑ i ∈ range (L_count (L_row m) I), L_rowsq m (L_start (L_row m) I + i) (L_start (L_col m) J) (L_count (L_col m) J)) -/ positivity

theorem amp_eq (hm : 64 ≤ m) : L_amp m I J = L_frob m I J := by
  rw [L_amp, if_neg hm.not_gt, L_cache, Nat.sub_add_cancel hm, ite_self]

theorem amp_nonneg (m I J : ℕ) : 0 ≤ L_amp m I J := by
  by_cases! hm : m < 64
  --> hm : m < 64
  · rw [L_amp, if_pos hm]; /-> ⊢ 0 ≤ ↑(if I ≠ J ∧ L_row m = L_col m then 0 else 1) -/ positivity
  --> hm : 64 ≤ m
  · exact amp_eq hm ▸ frob_nonneg m I J

theorem cauchy (S T : Finset ℕ) (A : ℕ → ℕ → ℝ) (x : ℕ → ℝ) {c : ℝ} (h : ∑ i ∈ S, ∑ j ∈ T, A i j ^ 2 ≤ c) :
    ∑ i ∈ S, (∑ j ∈ T, x j * A i j) ^ 2 ≤ c * ∑ j ∈ T, x j ^ 2 := by
  grw [← h, sum_mul]
  --> ⊢ ∑ i ∈ S, (∑ j ∈ T, x j * A i j) ^ 2 ≤ ∑ i ∈ S, (∑ j ∈ T, A i j ^ 2) * ∑ j ∈ T, x j ^ 2
  exact sum_le_sum fun i _ => (sum_mul_sq_le_sq_mul_sq _ _ _).trans_eq (mul_comm _ _)

theorem amp_id (hm : m < 64) (S T : Finset ℕ) (x : ℕ → ℝ) (h : S ∩ T = block (L_row m) I ∩ block (L_col m) J) :
    ∑ i ∈ S, (if i ∈ T then x i else 0) ^ 2 ≤ L_amp m I J ^ 2 * ∑ j ∈ T, x j ^ 2 := by
  simp only [ite_pow, zero_pow two_ne_zero, sum_ite_mem, L_amp, if_pos hm]
  --> ⊢ ∑ i ∈ S ∩ T, x i ^ 2 ≤ ↑(if I ≠ J ∧ L_row m = L_col m then 0 else 1) ^ 2 * ∑ i ∈ T, x i ^ 2
  split_ifs with h1
  --> h1 : I ≠ J ∧ L_row m = L_col m  ⊢ ∑ i ∈ S ∩ T, x i ^ 2 ≤ ↑0 ^ 2 * ∑ i ∈ T, x i ^ 2
  · rw [h, sum_eq_zero fun i hi => by simp only [mem_inter, mem_block] at hi; grind]; /-> ⊢ 0 ≤ ↑0 ^ 2 * ∑ i ∈ T, x i ^ 2 -/ positivity
  --> h1 : ¬(I ≠ J ∧ L_row m = L_col m)  ⊢ ∑ i ∈ S ∩ T, x i ^ 2 ≤ ↑1 ^ 2 * ∑ i ∈ T, x i ^ 2
  · simpa using sum_le_sum_of_subset_of_nonneg inter_subset_right fun i _ _ => sq_nonneg (x i)

variable (h : FactsLib) (hr : L_row m < L_types) (hc : L_col m < L_types) (hI : I < L_nc) (hJ : J < L_nc)
include h hr hc hI hJ

theorem frob_le (hm : 64 ≤ m) : ∑ i ∈ block (L_row m) I, ∑ j ∈ block (L_col m) J, L_val m i j ^ 2 ≤ L_amp m I J ^ 2 := by
  simp only [sum_block h hr hI, sum_block h hc hJ, amp_eq hm, L_frob]
  --> ⊢ ∑ i ∈ range (L_count (L_row m) I), ∑ i_1 ∈ range (L_count (L_col m) J), L_val m (L_start (L_row m) I + i) (L_start (L_col m) J + i_1) ^ 2 ≤ (if L_count (L_col m) J = 0 then 0 else √(∑ i ∈ range (L_count (L_row m) I), L_rowsq m (L_start (L_row m) I + i) (L_start (L_col m) J) (L_count (L_col m) J))) ^ 2
  split_ifs with h0
  --> h0 : L_count (L_col m) J = 0
  --> ⊢ ∑ i ∈ range (L_count (L_row m) I), ∑ i_1 ∈ range (L_count (L_col m) J), L_val m (L_start (L_row m) I + i) (L_start (L_col m) J + i_1) ^ 2 ≤ 0 ^ 2
  · simp [h0]
  --> h0 : ¬L_count (L_col m) J = 0
  --> ⊢ ∑ i ∈ range (L_count (L_row m) I), ∑ i_1 ∈ range (L_count (L_col m) J), L_val m (L_start (L_row m) I + i) (L_start (L_col m) J + i_1) ^ 2 ≤ √(∑ i ∈ range (L_count (L_row m) I), L_rowsq m (L_start (L_row m) I + i) (L_start (L_col m) J) (L_count (L_col m) J)) ^ 2
  · rw [Real.sq_sqrt']; /-> ⊢ ∑ i ∈ range (L_count (L_row m) I), ∑ i_1 ∈ range (L_count (L_col m) J), L_val m (L_start (L_row m) I + i) (L_start (L_col m) J + i_1) ^ 2 ≤ max (∑ i ∈ range (L_count (L_row m) I), L_rowsq m (L_start (L_row m) I + i) (L_start (L_col m) J) (L_count (L_col m) J)) 0 -/ exact le_max_of_le_left (sum_le_sum fun i _ => rowsq_le _ _ _ _)

theorem amp_row (x : ℕ → ℝ) : ∑ j ∈ block (L_col m) J, (∑ i ∈ block (L_row m) I, x i * L_val m i j) ^ 2 ≤
    L_amp m I J ^ 2 * ∑ i ∈ block (L_row m) I, x i ^ 2 := by
  by_cases! hm : m < 64
  --> hm : m < 64
  · simpa [val_id hm] using amp_id hm _ _ x (inter_comm _ _)
  --> hm : 64 ≤ m
  · exact cauchy _ _ (fun j i => L_val m i j) x (sum_comm.trans_le (frob_le h hr hc hI hJ hm))

theorem amp_col (x : ℕ → ℝ) : ∑ i ∈ block (L_row m) I, (∑ j ∈ block (L_col m) J, x j * L_val m i j) ^ 2 ≤
    L_amp m I J ^ 2 * ∑ j ∈ block (L_col m) J, x j ^ 2 := by
  by_cases! hm : m < 64
  --> hm : m < 64
  · simpa [val_id hm] using amp_id hm _ _ x rfl
  --> hm : 64 ≤ m
  · exact cauchy _ _ _ x (frob_le h hr hc hI hJ hm)

end Kag.Lib
end

section -- Num.JobF
def Kag.FactsJob : Prop :=
  True
end

section -- Num.VMFieldF
def Kag.FactsVMField : Prop :=
  True
end

section -- Num.VMDataF
def Kag.FactsVMData : Prop :=
  True
end

section -- Num.OmF
def Kag.FactsOm : Prop :=
  True
end

section -- VM.Arith
/-! Digits, carries, and Winograd's product. -/
namespace Kag.VM
noncomputable section
open Numerics Finset

def high (D z : ℤ) : ℕ → ℤ
  | 0 => z
  | q + 1 => (high D z q + 2 ^ 24 * D) / 2 ^ 25

def digit (Q q : ℕ) (z : ℤ) : ℤ := high 1 z q - if q + 1 < Q then 2 ^ 25 * high 1 z (q + 1) else 0

theorem telescope (R : ℕ → ℤ) (P : ℕ → Prop) [DecidablePred P] {L : ℕ} (hL : 0 < L) (h : ∀ l, l + 1 < L → P (l + 1) → P l) :
    ∑ l ∈ range L, 2 ^ (25 * l) * (if P l then R l - if l + 1 < L ∧ P (l + 1) then 2 ^ 25 * R (l + 1) else 0 else 0) =
      if P 0 then R 0 else 0 := by
  refine (sum_congr rfl fun l hl => ?_).trans
    ((sum_range_sub' (fun l => if l < L ∧ P l then 2 ^ (25 * l) * R l else 0) L).trans (by simp [hL]))
  --> l : ℕ;  hl : l ∈ range L
  --> ⊢ (2 ^ (25 * l) * …) = (if l < L ∧ P l then 2 ^ (25 * l) * R l else 0) - if l + 1 < L ∧ P (l + 1) then 2 ^ (25 * (l + 1)) * R (l + 1) else 0
  simp only [mem_range.1 hl, true_and]
  --> ⊢ … = (if P l then 2 ^ (25 * l) * R l else 0) - …
  split_ifs with a b b
  --> a : P l;  b : l + 1 < L ∧ P (l + 1)
  --> ⊢ 2 ^ (25 * l) * (R l - 2 ^ 25 * R (l + 1)) = 2 ^ (25 * l) * R l - 2 ^ (25 * (l + 1)) * R (l + 1)
  exacts [by ring, by ring, (a (h l b.1 b.2)).elim, by ring]

theorem sum_digit (Q : ℕ) (z : ℤ) (h : 0 < Q) : ∑ q ∈ range Q, 2 ^ (25 * q) * digit Q q z = z := by
  simpa only [and_true, if_true, digit, high] using telescope (high 1 z) (fun _ => True) h fun _ _ => id

theorem high_div {D : ℤ} (h : 0 < D) (z : ℤ) (q : ℕ) : high 1 (z / D) q = high D z q / D := by
  induction q with
  --> ⊢ high 1 (z / D) 0 = high D z 0 / D
  | zero => rfl
  | succ q ih =>
    --> ih : high 1 (z / D) q = high D z q / D  ⊢ high 1 (z / D) (q + 1) = high D z (q + 1) / D
    rw [high, high, ih, mul_one, ← Int.add_mul_ediv_right _ _ h.ne', Int.ediv_ediv_of_nonneg h.le,
      Int.ediv_ediv_of_nonneg (by positivity), mul_comm D]

def Rep (x : ℕ) (z : ℤ) : Prop := x = z % 2 ^ 64

variable {x y w l q n : ℕ} {z z' : ℤ} {H : ℕ → ℤ}

theorem Rep.add (h : Rep x z) (k : Rep y z') : Rep (K_add x y) (z + z') := by
  unfold Rep at *; /-> h : ↑x = z % 2 ^ 64;  k : ↑y = z' % 2 ^ 64  ⊢ ↑(K_add x y) = (z + z') % 2 ^ 64 -/ rw [Kern.add_eq] <;> omega

theorem Rep.sub (h : Rep x z) (k : Rep y z') : Rep (K_sub x y) (z - z') := by
  unfold Rep at *; /-> h : ↑x = z % 2 ^ 64;  k : ↑y = z' % 2 ^ 64  ⊢ ↑(K_sub x y) = (z - z') % 2 ^ 64 -/ rw [Kern.sub_eq] <;> omega

theorem Rep.self (x : ℕ) (h : x < 2 ^ 64) : Rep x x := by unfold Rep; /-> ⊢ ↑x = ↑x % 2 ^ 64 -/ omega

theorem Rep.mod (x : ℕ) : Rep (x % 2 ^ 64) x := by unfold Rep; /-> ⊢ ↑(x % 2 ^ 64) = ↑x % 2 ^ 64 -/ omega

theorem Rep.of (h : Rep x z) (k : z = z') : Rep x z' := k ▸ h

def den (w : ℕ) : ℕ := L_pow (V_drop w)

/-- `H l` is the sum of the levels from `l`, and `z` also includes the dither. -/
structure Chain (w : ℕ) (H : ℕ → ℤ) (z : ℤ) : Prop where
  digs : V_digs w ≤ V_levs w
  drop : V_drop w ≤ 32
  wide : V_digs w = 1 ∨ 25 ≤ V_drop w
  last : H (V_levs w) = 0
  lev : ∀ l < V_levs w, |H l - 2 ^ 25 * H (l + 1)| ≤ 7 * 2 ^ 60
  seed : |z - H 0| ≤ 2 ^ 59

def carry (w : ℕ) (H : ℕ → ℤ) (z : ℤ) (l : ℕ) : ℤ := if V_digs w ≤ l then 0 else high (den w) z l - H l

def IsSum (w : ℕ) (H : ℕ → ℤ) (z : ℤ) (l x : ℕ) : Prop := Rep x (H l - 2 ^ 25 * H (l + 1) + V_off w l (den w) + carry w H z l)

def IsVal (w : ℕ) (H : ℕ → ℤ) (z : ℤ) (l x : ℕ) : Prop :=
  if l + 1 < V_digs w then IsSum w H z l x else x < 2 * V_off w l (den w) → x = H l + V_off w l (den w) + carry w H z l

theorem den_pos (w : ℕ) : 0 < den w := Nat.two_pow_pos _

theorem den_le (h : V_drop w ≤ 32) : den w ≤ 2 ^ 32 := Nat.pow_le_pow_right two_pos h

namespace Chain
variable (h : Chain w H z)
include h

theorem carry_le (l : ℕ) : |carry w H z l| ≤ 2 ^ 59 := by
  induction l with
  --> ⊢ |carry w H z 0| ≤ 2 ^ 59
  | zero => unfold carry; split_ifs; /-> h✝ : V_digs w ≤ 0  ⊢ |0| ≤ 2 ^ 59 -/ exacts [by simp, h.seed]
  | succ l ih =>
    --> ih : |carry w H z l| ≤ 2 ^ 59  ⊢ |carry w H z (l + 1)| ≤ 2 ^ 59
    have := h.lev l; have := h.digs; have := den_le h.drop
    --> this✝¹ : l < V_levs w → |H l - 2 ^ 25 * H (l + 1)| ≤ 7 * 2 ^ 60;  this✝ : V_digs w ≤ V_levs w
    --> this : den w ≤ 2 ^ 32
    simp only [carry, high, abs_le] at *; split_ifs at * <;> omega

theorem off (l : ℕ) : Rep (V_off w l (den w)) (V_off w l (den w)) :=
  .self _ (by have := den_le h.drop; unfold V_off; /-> this : den w ≤ 2 ^ 32  ⊢ (if l + 1 < V_digs w then 9223372036854775808 + 16777216 * den w else if l < V_digs w then 1073741824 * den w else 137438953472) < 2 ^ 64 -/ split_ifs <;> omega)

theorem next (hl : l + 1 < V_digs w) (hx : IsSum w H z l x) : Rep (V_carry x) (carry w H z (l + 1)) := by
  have := h.lev l (by have := h.digs; omega); have := h.carry_le l; have := den_le h.drop
  --> this✝¹ : |H l - 2 ^ 25 * H (l + 1)| ≤ 7 * 2 ^ 60;  this✝ : |carry w H z l| ≤ 2 ^ 59
  --> this : den w ≤ 2 ^ 32
  unfold IsSum Rep at hx
  --> hx : ↑x = (H l - 2 ^ 25 * H (l + 1) + ↑(V_off w l (den w)) + carry w H z l) % 2 ^ 64
  refine (Rep.sub (.self _ (by omega)) (.self _ (by omega))).of ?_
  --> ⊢ ↑(x / 33554432) - ↑274877906944 = carry w H z (l + 1)
  simp only [V_off, carry, high, abs_le, if_pos hl, if_neg hl.not_ge, if_neg (Nat.lt_of_succ_lt hl).not_ge] at *; /-> hx : ↑x = (H l - 2 ^ 25 * H (l + 1) + ↑(9223372036854775808 + 16777216 * den w) + (high (↑(den w)) z l - H l)) % 2 ^ 64;  this✝ : -(7 * 2 ^ 60) ≤ H l - 2 ^ 25 * H (l + 1) ∧ H l - 2 ^ 25 * H (l + 1) ≤ 7 * 2 ^ 60;  this : -2 ^ 59 ≤ high (↑(den w)) z l - H l ∧ high (↑(den w)) z l - H l ≤ 2 ^ 59  ⊢ ↑(x / 33554432) - ↑274877906944 = (high (↑(den w)) z l + 2 ^ 24 * ↑(den w)) / 2 ^ 25 - H (l + 1) -/ omega

theorem val (hl : l < V_levs w) (k : l + 1 < V_digs w ∨ V_levs w ≤ l + 1) (hx : IsSum w H z l x) : IsVal w H z l x := by
  unfold IsVal; split_ifs with a
  --> a : l + 1 < V_digs w  ⊢ IsSum w H z l x
  · exact hx
  --> a : ¬l + 1 < V_digs w  ⊢ x < 2 * V_off w l (den w) → ↑x = H l + ↑(V_off w l (den w)) + carry w H z l
  have := h.lev l hl; have := h.carry_le l; have := den_le h.drop
  --> this✝¹ : |H l - 2 ^ 25 * H (l + 1)| ≤ 7 * 2 ^ 60;  this✝ : |carry w H z l| ≤ 2 ^ 59
  --> this : den w ≤ 2 ^ 32
  have : H (l + 1) = 0 := (congrArg H (by omega)).trans h.last
  simp only [IsSum, Rep, V_off, if_neg a, abs_le] at *; split_ifs at * <;> omega

theorem above (k : ¬(l + 1 < V_digs w ∨ V_levs w ≤ l + 1)) (hx : IsSum w H z l x) (hy : IsVal w H z (l + 1) y) :
    IsVal w H z l (V_above x y) := by
  have := h.lev l (by omega); have := h.carry_le l
  --> this✝ : |H l - 2 ^ 25 * H (l + 1)| ≤ 7 * 2 ^ 60;  this : |carry w H z l| ≤ 2 ^ 59
  have : V_off w l (den w) ≤ 2 ^ 62 := by have := den_le h.drop; unfold V_off; /-> this : den w ≤ 2 ^ 32  ⊢ (if l + 1 < V_digs w then 9223372036854775808 + 16777216 * den w else if l < V_digs w then 1073741824 * den w else 137438953472) ≤ 2 ^ 62 -/ split_ifs <;> omega
  rw [IsVal, if_neg (by omega), V_off, if_neg (by omega), if_neg (by omega), carry, if_pos (by omega)] at hy
  --> hy : y < 2 * 137438953472 → ↑y = H (l + 1) + ↑137438953472 + 0
  rw [IsVal, if_neg (by omega), V_above]; split_ifs with a
  --> a : y < 274877906944
  --> ⊢ K_add x (K_sub (33554432 * y) 4611686018427387904) < 2 * V_off w l (den w) → ↑(K_add x (K_sub (33554432 * y) 4611686018427387904)) = H l + ↑(V_off w l (den w)) + carry w H z l
  · have := Rep.add hx (.sub (.self (33554432 * y) (by omega)) (.self 4611686018427387904 (by omega)))
    --> this : Rep (K_add x (K_sub (33554432 * y) 4611686018427387904)) (H l - 2 ^ 25 * H (l + 1) + ↑(V_off w l (den w)) + carry w H z l + (↑(33554432 * y) - ↑4611686018427387904))
    simp only [Rep, abs_le] at *; /-> this✝¹ : ↑(K_add x (K_sub (33554432 * y) 4611686018427387904)) = (H l - 2 ^ 25 * H (l + 1) + ↑(V_off w l (den w)) + carry w H z l + (↑(33554432 * y) - ↑4611686018427387904)) % 2 ^ 64;  this✝ : -(7 * 2 ^ 60) ≤ H l - 2 ^ 25 * H (l + 1) ∧ H l - 2 ^ 25 * H (l + 1) ≤ 7 * 2 ^ 60;  this : -2 ^ 59 ≤ carry w H z l ∧ carry w H z l ≤ 2 ^ 59 -/ omega
  --> a : ¬y < 274877906944
  --> ⊢ 18446744073709551615 < 2 * V_off w l (den w) → ↑18446744073709551615 = H l + ↑(V_off w l (den w)) + carry w H z l
  · omega

omit h in
theorem top (hl : l + 1 = V_digs w) (hx : IsVal w H z l x) (k : x < 2 ^ 31 * den w) : x = high (den w) z l + 2 ^ 30 * den w := by
  rw [IsVal, if_neg (by omega), V_off, if_neg (by omega), if_pos (by omega), carry, if_neg (by omega)] at hx; /-> hx : x < 2 * (1073741824 * den w) → ↑x = H l + ↑(1073741824 * den w) + (high (↑(den w)) z l - H l) -/ omega

theorem digit (hq : q < V_digs w) (hx : IsVal w H z (V_digs w - 1) x) {x₁ x₂ : ℕ}
    (h1 : q + 2 < V_digs w → IsVal w H z (q + 1) x₁) (h2 : q + 3 < V_digs w → IsVal w H z (q + 2) x₂) (k : y < 2 ^ 31)
    (hy : y = if V_digs w - q ≤ 1 ∨ den w ≤ x / 2147483648 then x / den w else (if V_digs w - q ≤ 2 then x else
      x₁ % 33554432 + (if V_digs w - q = 3 then x else x₂) % 33554432 * 33554432) / (den w / 33554432) % 33554432 + 1056964608) :
    y - 2 ^ 30 = digit (V_digs w) q (z / den w) := by
  have hD : (0 : ℤ) < den w := by exact_mod_cast den_pos w
  have lt : x < 2 ^ 31 * den w := by
    by_contra a; rw [hy, if_pos (by omega), Nat.div_lt_iff_lt_mul (den_pos w)] at k; /-> k : x < 2 ^ 31 * den w;  a : ¬x < 2 ^ 31 * den w  ⊢ False -/ exact a k
  have top (l) (hl : l + 1 = V_digs w) := top hl (by rwa [← hl] at hx) lt
  --> top : ∀ (l : ℕ), l + 1 = V_digs w → ↑x = high (↑(den w)) z l + 2 ^ 30 * ↑(den w)
  unfold VM.digit; split_ifs with a
  swap
  --> a : ¬q + 1 < V_digs w  ⊢ ↑y - 2 ^ 30 = high 1 (z / ↑(den w)) q - 0
  · rw [hy, if_pos (by omega), high_div hD, Int.natCast_div, top q (by omega), Int.add_mul_ediv_right _ _ hD.ne']; /-> ⊢ high (↑(den w)) z q / ↑(den w) + 2 ^ 30 - 2 ^ 30 = high (↑(den w)) z q / ↑(den w) - 0 -/ ring
  --> a : q + 1 < V_digs w
  --> ⊢ ↑y - 2 ^ 30 = high 1 (z / ↑(den w)) q - 2 ^ 25 * high 1 (z / ↑(den w)) (q + 1)
  obtain ⟨E, hE⟩ : 2 ^ 25 ∣ den w := pow_dvd_pow 2 (by have := h.wide; /-> this : V_digs w = 1 ∨ 25 ≤ V_drop w  ⊢ 25 ≤ V_drop w -/ omega)
  obtain ⟨F, hF⟩ : den w ∣ 2 ^ 50 := pow_dvd_pow 2 (by have := h.drop; /-> this : V_drop w ≤ 32  ⊢ V_drop w ≤ 50 -/ omega)
  have low {l x} (hl : l + 1 < V_digs w) (hx : IsVal w H z l x) : x % 2 ^ 25 = high (den w) z l % 2 ^ 25 := by
    rw [IsVal, if_pos hl, IsSum, Rep, V_off, if_pos hl, carry, if_neg (by omega)] at hx; /-> hx : ↑x = (H l - 2 ^ 25 * H (l + 1) + ↑(9223372036854775808 + 16777216 * den w) + (high (↑(den w)) z l - H l)) % 2 ^ 64 -/ omega
  rw [if_neg (by omega), show den w / 33554432 = E by omega] at hy
  --> hy : y = … / E % 33554432 + 1056964608
  generalize hv : ite (V_digs w - q ≤ 2) _ _ = v at hy
  --> v : ℕ
  --> hv : (if V_digs w - q ≤ 2 then x else x₁ % 33554432 + (if V_digs w - q = 3 then x else x₂) % 33554432 * 33554432) = v
  --> hy : y = v / E % 33554432 + 1056964608
  obtain ⟨c, hc⟩ : ∃ c, v = high (den w) z (q + 1) + c * den w := by
    by_cases b : V_digs w - q ≤ 2
    --> b : V_digs w - q ≤ 2
    · exact ⟨_, by rw [← hv, if_pos b]; /-> ⊢ ↑x = high (↑(den w)) z (q + 1) + ?m.615 * ↑(den w) -/ exact top _ (by omega)⟩
    --> b : ¬V_digs w - q ≤ 2
    have e1 := low (by omega) (h1 (by omega))
    --> e1 : ↑x₁ % 2 ^ 25 = high (↑(den w)) z (q + 1) % 2 ^ 25
    have e2 : (if V_digs w - q = 3 then x else x₂ : ℕ) % 2 ^ 25 = high (den w) z (q + 1 + 1) % 2 ^ 25 := by
      split_ifs
      --> h✝ : V_digs w - q = 3  ⊢ ↑x % 2 ^ 25 = high (↑(den w)) z (q + 1 + 1) % 2 ^ 25
      exacts [by have := top (q + 1 + 1) (by omega); omega, low (by omega) (h2 (by omega))]
    rw [if_neg b] at hv; rw [high] at e2
    --> hv : x₁ % 33554432 + (if V_digs w - q = 3 then x else x₂) % 33554432 * 33554432 = v
    --> e2 : … = (high (↑(den w)) z (q + 1) + 2 ^ 24 * ↑(den w)) / 2 ^ 25 % 2 ^ 25
    obtain ⟨c, hc⟩ : 2 ^ 50 ∣ v - high (den w) z (q + 1) - 2 ^ 24 * den w := by omega
    zify at hF
    --> hF : 2 ^ 50 = ↑(den w) * ↑F
    exact ⟨F * c + 2 ^ 24, by linear_combination hc + c * hF⟩
  have : (v / E : ℕ) = high 1 (z / den w) q + 2 ^ 24 + c * 2 ^ 25 := by
    have e : (den w : ℤ) = 2 ^ 25 * E := by omega
    rw [Int.natCast_div, hc, high_div hD, ← Int.add_mul_ediv_right _ _ hD.ne', high]
    --> ⊢ ((high (↑(den w)) z q + 2 ^ 24 * ↑(den w)) / 2 ^ 25 + c * ↑(den w)) / ↑E = (high (↑(den w)) z q + 2 ^ 24 * ↑(den w)) / ↑(den w) + c * 2 ^ 25
    generalize high _ z q + _ = t
    --> t : ℤ  ⊢ (t / 2 ^ 25 + c * ↑(den w)) / ↑E = t / ↑(den w) + c * 2 ^ 25
    rw [e, ← mul_assoc, Int.add_mul_ediv_right _ _ (by omega), Int.ediv_ediv_of_nonneg (by positivity)]
  rw [high]; /-> ⊢ ↑y - 2 ^ 30 = high 1 (z / ↑(den w)) q - 2 ^ 25 * ((high 1 (z / ↑(den w)) q + 2 ^ 24 * 1) / 2 ^ 25) -/ omega

end Chain

def Valid (w : ℕ) : Prop := V_low w < 2 ^ 31 ∧ V_high w < 2 ^ 31

def dig (w x : ℕ) : ℤ := V_half w x - 2 ^ 30

theorem Valid.half (h : Valid w) (x : ℕ) : V_half w x < 2 ^ 31 := by unfold V_half; split_ifs; /-> h✝ : x % 2 = 0  ⊢ V_low w < 2 ^ 31 -/ exacts [h.1, h.2]

theorem Valid.pack (h : Valid (V_pack x y)) (q : ℕ) : V_half (V_pack x y) q = if q % 2 = 0 then x else y := by
  unfold Valid V_half V_pack V_low V_high at *; split_ifs at * <;> omega

theorem sq_low (h : w < 2 ^ 64) : V_sq w = ((w % 2 ^ 31 : ℕ) - 2 ^ 30) ^ 2 + dig w 1 ^ 2 := by
  have a : w % 2147483648 ≤ 2 ^ 31 := by omega
  have b : w / 4294967296 ≤ 2 ^ 32 - 1 := by omega
  simp only [V_sq, dig, V_half, V_high, Nat.reducePow, Nat.reduceMod, one_ne_zero, if_false]
  --> ⊢ ↑(K_sub (K_add (w / 4294967296 * (w / 4294967296)) (w % 2147483648 * (w % 2147483648) + 2305843009213693952)) (2147483648 * (w % 2147483648 + w / 4294967296))) = (↑(w % 2147483648) - 2 ^ 30) ^ 2 + (↑(w / 4294967296) - 2 ^ 30) ^ 2
  generalize w % _ = x, w / _ = y at a b
  --> x y : ℕ;  a : x ≤ 2 ^ 31;  b : y ≤ 2 ^ 32 - 1
  --> ⊢ ↑(K_sub (K_add (y * y) (x * x + 2305843009213693952)) (2147483648 * (x + y))) = (↑x - 2 ^ 30) ^ 2 + (↑y - 2 ^ 30) ^ 2
  have := Nat.mul_le_mul a a; have := Nat.mul_le_mul b b
  --> this✝ : x * x ≤ 2 ^ 31 * 2 ^ 31;  this : y * y ≤ (2 ^ 32 - 1) * (2 ^ 32 - 1)
  have r := (Rep.sub (.add (.self (y * y) (by omega)) (.self (x * x + 2305843009213693952) (by omega))) (.self (2147483648 * (x + y)) (by omega))).of
    (z' := (x - 2 ^ 30) ^ 2 + (y - 2 ^ 30) ^ 2) (by push_cast; /-> ⊢ ↑y * ↑y + (↑x * ↑x + 2305843009213693952) - 2147483648 * (↑x + ↑y) = (↑x - 1073741824) ^ 2 + (↑y - 1073741824) ^ 2 -/ ring)
  --> r : Rep (K_sub (K_add (y * y) (x * x + 2305843009213693952)) (2147483648 * (x + y))) ((↑x - 2 ^ 30) ^ 2 + (↑y - 2 ^ 30) ^ 2)
  have := sq_le_sq' (a := (x - 2 ^ 30 : ℤ)) (b := 2 ^ 30) (by omega) (by omega)
  --> this : (↑x - 2 ^ 30) ^ 2 ≤ (2 ^ 30) ^ 2
  have := sq_le_sq' (a := (y - 2 ^ 30 : ℤ)) (b := 3 * 2 ^ 30) (by omega) (by omega)
  --> this : (↑y - 2 ^ 30) ^ 2 ≤ (3 * 2 ^ 30) ^ 2
  have := sq_nonneg (x - 2 ^ 30 : ℤ); have := sq_nonneg (y - 2 ^ 30 : ℤ)
  --> this✝ : 0 ≤ (↑x - 2 ^ 30) ^ 2;  this : 0 ≤ (↑y - 2 ^ 30) ^ 2
  unfold Rep at r; /-> r : ↑… = … % 2 ^ 64 -/ omega

theorem sq_eq (h : Valid w) : V_sq w = dig w 0 ^ 2 + dig w 1 ^ 2 := by
  unfold Valid V_low V_high at h
  --> h : w % 4294967296 < 2 ^ 31 ∧ w / 4294967296 < 2 ^ 31
  rw [sq_low (by omega), show w % 2 ^ 31 = w % 4294967296 by omega]; /-> ⊢ (↑(w % 4294967296) - 2 ^ 30) ^ 2 + dig w 1 ^ 2 = dig w 0 ^ 2 + dig w 1 ^ 2 -/ rfl

theorem valid_pack (h : V_sq (V_pack x y) ≤ 7 * 2 ^ 60) : Valid (V_pack x y) := by
  unfold V_pack at *; split_ifs at *
  --> h✝ : x < 2147483648 ∧ y < 2147483648;  h : V_sq (x + 4294967296 * y) ≤ 7 * 2 ^ 60
  --> ⊢ Valid (x + 4294967296 * y)
  · unfold Valid V_low V_high; /-> ⊢ (x + 4294967296 * y) % 4294967296 < 2 ^ 31 ∧ (x + 4294967296 * y) / 4294967296 < 2 ^ 31 -/ omega
  --> h✝ : ¬(x < 2147483648 ∧ y < 2147483648);  h : V_sq 18446744073709551615 ≤ 7 * 2 ^ 60
  --> ⊢ Valid 18446744073709551615
  · zify at h; rw [sq_low (by simp)] at h; /-> h : (↑(18446744073709551615 % 2 ^ 31) - 2 ^ 30) ^ 2 + dig 18446744073709551615 1 ^ 2 ≤ 7 * 2 ^ 60 -/ simp [dig, V_half, V_high] at h

/-- `n` words of `X` from `a` that can be multiplied -/
structure Small (X : ℕ → ℕ) (a n : ℕ) : Prop where
  pack : ∀ k < n, ∃ x y, X (a + k) = V_pack x y
  le : ∑ k ∈ range n, V_sq (X (a + k)) ≤ 7 * 2 ^ 60

variable {X Y : ℕ → ℕ} {a b : ℕ}

theorem le_sum (f : ℕ → ℕ) (h : q < n) : f q ≤ ∑ k ∈ range n, f k := single_le_sum (fun _ _ => Nat.zero_le _) (mem_range.2 h)

theorem Small.valid (h : Small X a n) (k : ℕ) (hk : k < n) : Valid (X (a + k)) := by
  obtain ⟨x, y, e⟩ := h.pack k hk
  --> x y : ℕ;  e : X (a + k) = V_pack x y
  have := (le_sum _ hk).trans h.le
  --> this : V_sq (X (a + k)) ≤ 7 * 2 ^ 60
  rw [e] at this ⊢; /-> this : V_sq (V_pack x y) ≤ 7 * 2 ^ 60  ⊢ Valid (V_pack x y) -/ exact valid_pack this

theorem dot_rep (h : ∀ k < n, Valid (X (a + k))) (h' : ∀ k < n, Valid (Y (b + k))) : Rep (Kern.dot X Y a b n)
    (∑ k ∈ range n, (dig (X (a + k)) 0 + dig (Y (b + k)) 0 + 2 ^ 31) * (dig (X (a + k)) 1 + dig (Y (b + k)) 1 + 2 ^ 31)) := by
  simp only [Valid, V_low, V_high] at h h'
  --> h : ∀ k < n, X (a + k) % 4294967296 < 2 ^ 31 ∧ X (a + k) / 4294967296 < 2 ^ 31
  --> h' : ∀ k < n, Y (b + k) % 4294967296 < 2 ^ 31 ∧ Y (b + k) / 4294967296 < 2 ^ 31
  rw [Kern.dot_eq fun k hk => by have := h k hk; have := h' k hk; /-> k : ℕ;  hk : k < n;  this✝ : X (a + k) % 4294967296 < 2 ^ 31 ∧ X (a + k) / 4294967296 < 2 ^ 31;  this : Y (b + k) % 4294967296 < 2 ^ 31 ∧ Y (b + k) / 4294967296 < 2 ^ 31  ⊢ X (a + k) + Y (b + k) < 2 ^ 64 -/ omega]
  --> ⊢ Rep ((∑ k ∈ range n, (X (a + k) + Y (b + k)) % 2 ^ 32 * ((X (a + k) + Y (b + k)) / 2 ^ 32)) % 2 ^ 64) …
  refine (Rep.mod _).of ((Nat.cast_sum _ _).trans (sum_congr rfl fun k hk => ?_))
  --> k : ℕ;  hk : k ∈ range n
  --> ⊢ ↑((X (a + k) + Y (b + k)) % 2 ^ 32 * ((X (a + k) + Y (b + k)) / 2 ^ 32)) = …
  have := h k (mem_range.1 hk); have := h' k (mem_range.1 hk)
  --> this✝ : X (a + k) % 4294967296 < 2 ^ 31 ∧ X (a + k) / 4294967296 < 2 ^ 31
  --> this : Y (b + k) % 4294967296 < 2 ^ 31 ∧ Y (b + k) / 4294967296 < 2 ^ 31
  simp only [Nat.cast_mul, dig, V_half, V_low, V_high, Nat.reduceMod, one_ne_zero, if_true, if_false]
  --> ⊢ ↑((X (a + k) + Y (b + k)) % 2 ^ 32) * ↑((X (a + k) + Y (b + k)) / 2 ^ 32) = (↑(X (a + k) % 4294967296) - 2 ^ 30 + (↑(Y (b + k) % 4294967296) - 2 ^ 30) + 2 ^ 31) * (↑(X (a + k) / 4294967296) - 2 ^ 30 + (↑(Y (b + k) / 4294967296) - 2 ^ 30) + 2 ^ 31)
  congr 1 <;> omega

def inner (X Y : ℕ → ℕ) (a b n : ℕ) : ℤ :=
  ∑ k ∈ range n, (dig (X (a + k)) 1 * dig (Y (b + k)) 0 + dig (X (a + k)) 0 * dig (Y (b + k)) 1)

theorem Small.inner_le (h : Small X a n) (h' : Small Y b n) : |inner X Y a b n| ≤ 7 * 2 ^ 60 := by
  suffices 2 * |inner X Y a b n| ≤ (∑ k ∈ range n, V_sq (X (a + k)) + ∑ k ∈ range n, V_sq (Y (b + k)) : ℕ) by
    --> this : 2 * |inner X Y a b n| ≤ ↑(∑ k ∈ range n, V_sq (X (a + k)) + ∑ k ∈ range n, V_sq (Y (b + k)))
    have := h.le; have := h'.le; /-> this✝ : ∑ k ∈ range n, V_sq (X (a + k)) ≤ 7 * 2 ^ 60;  this : ∑ k ∈ range n, V_sq (Y (b + k)) ≤ 7 * 2 ^ 60 -/ omega
  grw [inner, abs_sum_le_sum_abs, ← sum_add_distrib, Nat.cast_sum, mul_sum]
  --> ⊢ ∑ i ∈ range n, 2 * |dig (X (a + i)) 1 * dig (Y (b + i)) 0 + dig (X (a + i)) 0 * dig (Y (b + i)) 1| ≤ ∑ x ∈ range n, ↑(V_sq (X (a + x)) + V_sq (Y (b + x)))
  refine sum_le_sum fun k hk => ?_
  --> k : ℕ;  hk : k ∈ range n
  --> ⊢ 2 * |dig (X (a + k)) 1 * dig (Y (b + k)) 0 + dig (X (a + k)) 0 * dig (Y (b + k)) 1| ≤ ↑(V_sq (X (a + k)) + V_sq (Y (b + k)))
  rw [mem_range] at hk
  --> hk : k < n
  rw [Nat.cast_add, sq_eq (h.valid k hk), sq_eq (h'.valid k hk)]
  --> ⊢ … ≤ dig (X (a + k)) 0 ^ 2 + dig (X (a + k)) 1 ^ 2 + (dig (Y (b + k)) 0 ^ 2 + dig (Y (b + k)) 1 ^ 2)
  generalize dig (X _) = u, dig (Y _) = v
  --> u v : ℕ → ℤ  ⊢ 2 * |u 1 * v 0 + u 0 * v 1| ≤ u 0 ^ 2 + u 1 ^ 2 + (v 0 ^ 2 + v 1 ^ 2)
  rcases abs_choice (u 1 * v 0 + u 0 * v 1) with e | e <;> rw [e]
  --> e : |u 1 * v 0 + u 0 * v 1| = u 1 * v 0 + u 0 * v 1
  --> ⊢ 2 * (u 1 * v 0 + u 0 * v 1) ≤ u 0 ^ 2 + u 1 ^ 2 + (v 0 ^ 2 + v 1 ^ 2)
  · linear_combination sq_nonneg (u 1 - v 0) + sq_nonneg (u 0 - v 1)
  --> e : |u 1 * v 0 + u 0 * v 1| = -(u 1 * v 0 + u 0 * v 1)
  --> ⊢ 2 * -(u 1 * v 0 + u 0 * v 1) ≤ u 0 ^ 2 + u 1 ^ 2 + (v 0 ^ 2 + v 1 ^ 2)
  · linear_combination sq_nonneg (u 1 + v 0) + sq_nonneg (u 0 + v 1)

theorem rnd_div (z : ℤ) (u : ℕ) (h : 0 < n) : rnd (z / n) u = (z + (u * n / 2 ^ 30 : ℕ)) / n := by
  have : (z / n + u / 2 ^ 30 : ℝ) = (z + ((u * n : ℕ) : ℤ) / (2 ^ 30 : ℕ)) / n := by push_cast; field_simp; /-> ⊢ (↑z * 2 ^ 30 + ↑n * ↑u) * 1073741824 = 2 ^ 30 * (↑z * 1073741824 + ↑n * ↑u) -/ ring
  rw [rnd, this, Int.floor_div_natCast, Int.floor_intCast_add, Int.floor_div_natCast, Int.floor_intCast, Int.natCast_div]

end
end Kag.VM
end

section -- VM.Limb
/-! Cutting a coefficient into limbs. -/
namespace Kag.VM
noncomputable section
open Numerics Finset Lib

/-- the limbs of `X` from level `l` -/
def limbs (X : ℝ) (l u : ℕ) : ℤ := (if X < 0 then -1 else 1) * ((⌊|X| * 2 ^ 25⌋₊ / (2 ^ 25) ^ l + u) / 2 ^ 25 : ℕ)

def round (X : ℝ) (u : ℕ) : ℤ := limbs X 0 (u / 32)

variable {X Y : ℝ} {m i j h l u n k top : ℕ}

theorem limbs_zero (hu : u < 2 ^ 25) : limbs 0 l u = 0 := by
  rw [limbs, abs_zero, zero_mul, Nat.floor_zero, Nat.zero_div, if_neg (lt_irrefl _)]; /-> ⊢ 1 * ↑((0 + u) / 2 ^ 25) = 0 -/ omega

theorem rounds (h : |X - Y| ≤ 1 / 2 ^ 25) : Rounds Y (round X) := by
  have a := Nat.floor_le (a := |X| * 2 ^ 25) (by positivity)
  --> a : ↑⌊|X| * 2 ^ 25⌋₊ ≤ |X| * 2 ^ 25
  have b := Nat.lt_floor_add_one (|X| * 2 ^ 25)
  --> b : |X| * 2 ^ 25 < ↑⌊|X| * 2 ^ 25⌋₊ + 1
  simp only [Rounds, round, limbs, pow_zero, Nat.div_one, abs_le] at h ⊢
  --> h : -(1 / 2 ^ 25) ≤ X - Y ∧ X - Y ≤ 1 / 2 ^ 25
  --> ⊢ ∃ s y, (-(1 / 2 ^ 24) ≤ (-1) ^ s * y - Y ∧ (-1) ^ s * y - Y ≤ 1 / 2 ^ 24) ∧ ∀ (u : ℕ), (if X < 0 then -1 else 1) * ↑((⌊|X| * 2 ^ 25⌋₊ + u / 32) / 2 ^ 25) = (-1) ^ s * rnd y u
  generalize ⌊|X| * 2 ^ 25⌋₊ = F at *
  --> F : ℕ;  a : ↑F ≤ |X| * 2 ^ 25;  b : |X| * 2 ^ 25 < ↑F + 1
  --> ⊢ ∃ s y, … ∧ ∀ (u : ℕ), (if X < 0 then -1 else 1) * ↑((F + u / 32) / 2 ^ 25) = (-1) ^ s * rnd y u
  have c (u) : rnd (F / 2 ^ 25) u = ((F + u / 32) / 2 ^ 25 : ℕ) :=
    Eq.trans (by norm_num) ((rnd_div F u (Nat.two_pow_pos 25)).trans (by omega))
  by_cases! e : X < 0
  --> e : X < 0
  · rw [abs_of_neg e] at a b; /-> a : ↑F ≤ -X * 2 ^ 25;  b : -X * 2 ^ 25 < ↑F + 1 -/ exact ⟨1, F / 2 ^ 25, by constructor <;> linarith, fun u => by rw [c, if_pos e]; /-> u : ℕ  ⊢ -1 * ↑((F + u / 32) / 2 ^ 25) = (-1) ^ 1 * ↑((F + u / 32) / 2 ^ 25) -/ rfl⟩
  --> e : 0 ≤ X
  · rw [abs_of_nonneg e] at a b; /-> a : ↑F ≤ X * 2 ^ 25;  b : X * 2 ^ 25 < ↑F + 1 -/ exact ⟨0, F / 2 ^ 25, by constructor <;> linarith, fun u => by rw [c, if_neg e.not_gt]; /-> u : ℕ  ⊢ 1 * ↑((F + u / 32) / 2 ^ 25) = (-1) ^ 0 * ↑((F + u / 32) / 2 ^ 25) -/ rfl⟩

theorem chunk_lt (m i j h q : ℕ) : V_chunk m i j h q < 2 ^ 50 := by unfold V_chunk L_top; /-> ⊢ (if q = 0 then h / 16384 % 1125899906842624 else if L_len h < q then 0 else (if m < 1048576 then L_word m i j q else V_cw m i j q) % 1125899906842624) < 2 ^ 50 -/ split_ifs <;> omega

theorem pre_zero : V_pre m i j h 0 = L_top h := by rw [V_pre]; /-> ⊢ (if 0 = 0 then L_top h else V_pre m i j h (0 - 1) * 1125899906842624 + V_chunk m i j h 0) = L_top h -/ rfl

theorem pre_succ : V_pre m i j h (n + 1) = V_pre m i j h n * 2 ^ 50 + V_chunk m i j h (n + 1) := by rw [V_pre]; /-> ⊢ (if n + 1 = 0 then L_top h else V_pre m i j h (n + 1 - 1) * 1125899906842624 + V_chunk m i j h (n + 1)) = … -/ rfl

def mant (m i j h : ℕ) : ℝ := V_pre m i j h (L_len h) / (2 ^ 50) ^ L_len h

theorem pre_sum (m i j h n : ℕ) : (V_pre m i j h n / (2 ^ 50) ^ n : ℝ) = ∑ q ∈ range (n + 1), (V_chunk m i j h q : ℝ) / (2 ^ 50) ^ q := by
  induction n with
  --> ⊢ ↑(V_pre m i j h 0) / (2 ^ 50) ^ 0 = ∑ q ∈ range (0 + 1), ↑(V_chunk m i j h q) / (2 ^ 50) ^ q
  | zero => simp [pre_zero, V_chunk]
  --> ih : ↑(V_pre m i j h n) / (2 ^ 50) ^ n = ∑ q ∈ range (n + 1), ↑(V_chunk m i j h q) / (2 ^ 50) ^ q
  --> ⊢ ↑(V_pre m i j h (n + 1)) / (2 ^ 50) ^ (n + 1) = ∑ q ∈ range (n + 1 + 1), ↑(V_chunk m i j h q) / (2 ^ 50) ^ q
  | succ n ih => rw [sum_range_succ, ← ih, pre_succ, pow_succ _ n]; push_cast; field_simp; /-> ⊢ ↑(V_pre m i j h n) * 1125899906842624 + ↑(V_chunk m i j h (n + 1)) = ↑(V_pre m i j h n) * 2 ^ 50 + ↑(V_chunk m i j h (n + 1)) -/ norm_num

theorem val_mant : V_val m i j h = L_exp (h % 2048) * mant m i j h := by
  rw [V_val, mant, pre_sum]
  --> ⊢ L_exp (h % 2048) * ∑ q ∈ range (L_len h + 1), ↑(V_chunk m i j h q) * L_exp (1024 - 100 * q) = L_exp (h % 2048) * ∑ q ∈ range (L_len h + 1), ↑(V_chunk m i j h q) / (2 ^ 50) ^ q
  refine congrArg _ (sum_congr rfl fun q hq => ?_)
  --> q : ℕ;  hq : q ∈ range (L_len h + 1)
  --> ⊢ ↑(V_chunk m i j h q) * L_exp (1024 - 100 * q) = ↑(V_chunk m i j h q) / (2 ^ 50) ^ q
  rw [mem_range, L_len] at hq
  --> hq : q < h / 2048 % 8 + 1
  rw [exp_even _ (-(50 * q : ℕ)) (by omega), zpow_neg, zpow_natCast, pow_mul]; /-> ⊢ ↑(V_chunk m i j h q) * ((2 ^ 50) ^ q)⁻¹ = ↑(V_chunk m i j h q) / (2 ^ 50) ^ q -/ rfl

theorem val_lib (hm : m < 1048576) : V_val m i j (L_head m i j) = L_val m i j := by
  rw [val_mant, val_eq, mant, pre_sum, sum_range_succ', add_comm, frac]
  --> ⊢ L_exp (L_head m i j % 2048) * (↑(V_chunk m i j (L_head m i j) 0) / (2 ^ 50) ^ 0 + ∑ k ∈ range (L_len (L_head m i j)), ↑(V_chunk m i j (L_head m i j) (k + 1)) / (2 ^ 50) ^ (k + 1)) = L_exp (L_head m i j % 2048) * (↑(L_top (L_head m i j)) + ∑ q ∈ range (L_len (L_head m i j)), ↑(L_word m i j (q + 1) % 2 ^ 50) / (2 ^ 50) ^ (q + 1))
  congr 2
  --> ⊢ ↑(V_chunk m i j (L_head m i j) 0) / (2 ^ 50) ^ 0 = ↑(L_top (L_head m i j))
  · simp [V_chunk]
  --> ⊢ ∑ k ∈ range (L_len (L_head m i j)), ↑(V_chunk m i j (L_head m i j) (k + 1)) / (2 ^ 50) ^ (k + 1) = ∑ q ∈ range (L_len (L_head m i j)), ↑(L_word m i j (q + 1) % 2 ^ 50) / (2 ^ 50) ^ (q + 1)
  · exact sum_congr rfl fun q hq => by rw [V_chunk, if_neg (by omega), if_neg (by grind), if_pos hm]; /-> q : ℕ;  hq : q ∈ range (L_len (L_head m i j))  ⊢ ↑(L_word m i j (q + 1) % 1125899906842624) / (2 ^ 50) ^ (q + 1) = … -/ rfl

theorem floor_shift (X : ℝ) (e : ℤ) (k : ℕ) : ⌊X * 2 ^ (e - k)⌋₊ = ⌊X * 2 ^ e⌋₊ / 2 ^ k := by
  rw [← Nat.floor_div_natCast, zpow_sub₀ two_ne_zero, mul_div_assoc]; /-> ⊢ ⌊X * (2 ^ e / 2 ^ ↑k)⌋₊ = ⌊X * (2 ^ e / ↑(2 ^ k))⌋₊ -/ simp

theorem floor_pre (n k : ℕ) {e : ℤ} (he : e = (50 * n : ℕ) - k) : ⌊mant m i j h * 2 ^ e⌋₊ = V_pre m i j h n / 2 ^ k := by
  rw [he, floor_shift]; congr 1; clear he
  --> ⊢ ⌊mant m i j h * 2 ^ ↑(50 * n)⌋₊ = V_pre m i j h n
  obtain ⟨k, hk⟩ : ∃ k, L_len h ≤ n + k := ⟨_, Nat.le_add_left _ _⟩
  induction k generalizing n with
  | zero =>
    --> hk : L_len h ≤ n + 0
    rw [mant, pre_sum, sum_subset (range_subset_range.2 (Nat.succ_le_succ hk)), ← pre_sum, zpow_natCast, pow_mul,
      div_mul_cancel₀ _ (by positivity), Nat.floor_natCast]
    --> ⊢ ∀ x ∈ range (n + 0).succ, x ∉ range (L_len h).succ → ↑(V_chunk m i j h x) / (2 ^ 50) ^ x = 0
    intro q _ hq; rw [V_chunk, if_neg (by grind), if_pos (by grind)]; /-> q : ℕ;  a✝ : q ∈ range (n + 0).succ;  hq : q ∉ range (L_len h).succ  ⊢ ↑0 / (2 ^ 50) ^ q = 0 -/ simp
  | succ k ih =>
    --> ih : ∀ (n : ℕ), L_len h ≤ n + k → ⌊mant m i j h * 2 ^ ↑(50 * n)⌋₊ = V_pre m i j h n
    --> hk : L_len h ≤ n + (k + 1)
    have := chunk_lt m i j h (n + 1)
    --> this : V_chunk m i j h (n + 1) < 2 ^ 50
    rw [show ((50 * n : ℕ) : ℤ) = (50 * (n + 1) : ℕ) - (50 : ℕ) by omega, floor_shift, ih _ (by omega), pre_succ]; /-> ⊢ (V_pre m i j h n * 2 ^ 50 + V_chunk m i j h (n + 1)) / 2 ^ 50 = V_pre m i j h n -/ omega

theorem deep_eq (s : ℕ) {F : ℕ} (hF : F = V_pre m i j h (s / 50 + 1) / 2 ^ (49 - s % 50)) :
    V_deep m i j h s top = if top = 1 then F else F % 2 ^ 50 := by
  have e : 2 ^ 50 = 2 ^ (s % 50 + 1) * 2 ^ (49 - s % 50) := by rw [← pow_add]; congr 1; /-> ⊢ 50 = s % 50 + 1 + (49 - s % 50) -/ omega
  have c := chunk_lt m i j h (s / 50 + 1)
  --> c : V_chunk m i j h (s / 50 + 1) < 2 ^ 50
  simp only [V_deep_eq, L_pow]
  --> ⊢ (if top = 1 then V_pre m i j h (s / 50) else V_chunk m i j h (s / 50) % 2 ^ (49 - s % 50)) * 2 ^ (s % 50 + 1) + V_chunk m i j h (s / 50 + 1) / 2 ^ (49 - s % 50) = if top = 1 then F else F % 2 ^ 50
  generalize 2 ^ (s % 50 + 1) = t, 2 ^ (49 - s % 50) = r, s / 50 = n at *
  --> t r n : ℕ;  hF : F = V_pre m i j h (n + 1) / r;  e : 2 ^ 50 = t * r
  --> c : V_chunk m i j h (n + 1) < 2 ^ 50
  --> ⊢ (if top = 1 then V_pre m i j h n else V_chunk m i j h n % r) * t + V_chunk m i j h (n + 1) / r = if top = 1 then F else F % 2 ^ 50
  obtain ⟨ht, hr⟩ : 0 < t ∧ 0 < r := CanonicallyOrderedAdd.mul_pos.1 (by omega)
  rw [e, ← Nat.div_lt_iff_lt_mul hr] at c
  --> c : V_chunk m i j h (n + 1) / r < t
  rw [hF, pre_succ, e, ← mul_assoc, add_comm (_ * r), Nat.add_mul_div_right _ _ hr, add_comm]
  --> ⊢ V_chunk m i j h (n + 1) / r + … = if top = 1 then V_chunk m i j h (n + 1) / r + V_pre m i j h n * t else (V_chunk m i j h (n + 1) / r + V_pre m i j h n * t) % (t * r)
  split_ifs
  --> h✝ : top = 1
  --> ⊢ V_chunk m i j h (n + 1) / r + V_pre m i j h n * t = V_chunk m i j h (n + 1) / r + V_pre m i j h n * t
  · rfl
  --> h✝ : ¬top = 1  ⊢ V_chunk m i j h (n + 1) / r + V_chunk m i j h n % r * t = …
  rw [Nat.mod_mul, Nat.add_mul_mod_self_right, Nat.add_mul_div_right _ _ ht, Nat.mod_eq_of_lt c, Nat.div_eq_of_lt c, zero_add, mul_comm]
  --> ⊢ V_chunk m i j h (n + 1) / r + t * (V_chunk m i j h n % r) = V_chunk m i j h (n + 1) / r + t * (V_pre m i j h n % r)
  cases n
  --> hF : F = V_pre m i j h (0 + 1) / r;  c : V_chunk m i j h (0 + 1) / r < t
  --> ⊢ V_chunk m i j h (0 + 1) / r + t * (V_chunk m i j h 0 % r) = V_chunk m i j h (0 + 1) / r + t * (V_pre m i j h 0 % r)
  · rw [pre_zero]; /-> ⊢ V_chunk m i j h (0 + 1) / r + t * (V_chunk m i j h 0 % r) = V_chunk m i j h (0 + 1) / r + t * (L_top h % r) -/ rfl
  --> hF : F = V_pre m i j h (n✝ + 1 + 1) / r;  c : V_chunk m i j h (n✝ + 1 + 1) / r < t
  --> ⊢ V_chunk m i j h (n✝ + 1 + 1) / r + t * (V_chunk m i j h (n✝ + 1) % r) = V_chunk m i j h (n✝ + 1 + 1) / r + t * (V_pre m i j h (n✝ + 1) % r)
  · rw [pre_succ, e, ← mul_assoc, Nat.mul_add_mod_self_right]

/-- `v` holds the limb of `X` at level `l`, and the higher ones if `top = 1` -/
def IsLimb (X : ℝ) (l top u v : ℕ) : Prop :=
  v < 2 ^ 31 → v - 2 ^ 30 = limbs X l u - if top = 1 then 0 else 2 ^ 25 * limbs X (l + 1) (2 ^ 24)

theorem isLimb_zero (hu : u < 2 ^ 25) : IsLimb 0 l top u 1073741824 := fun _ => by
  --> ⊢ ↑1073741824 - 2 ^ 30 = limbs 0 l u - if top = 1 then 0 else 2 ^ 25 * limbs 0 (l + 1) (2 ^ 24)
  rw [limbs_zero hu, limbs_zero (by simp)]; /-> ⊢ ↑1073741824 - 2 ^ 30 = 0 - if top = 1 then 0 else 2 ^ 25 * 0 -/ simp

theorem isLimb {sg ex : ℕ} (hu : u < 2 ^ 25) (hX : X = (-1) ^ sg * V_val m i j h * 2 ^ (ex + 25 * l - 3584 : ℤ)) :
    IsLimb X l top u (V_limb m i j h sg ex top u) := by
  rw [V_limb_eq]; extract_lets s r g f x n
  --> s r g f x n : ℕ
  --> ⊢ IsLimb X l top u (if x < 2147483648 then (1 - n) * x + n * (2147483648 - x) else x)
  have h0 : 0 ≤ mant m i j h * 2 ^ (s + 25 * l - 4096 : ℤ) := by unfold mant; /-> ⊢ 0 ≤ ↑(V_pre m i j h (L_len h)) / (2 ^ 50) ^ L_len h * 2 ^ (↑s + 25 * ↑l - 4096) -/ positivity
  replace hX : X = (-1) ^ n * (mant m i j h * 2 ^ (s + 25 * l - 4096 : ℤ)) := by
    rw [hX, val_mant, exp_eq, show n = (sg + h % 2048) % 2 by omega, ← neg_one_pow_eq_pow_mod_two, pow_add,
      show (s + 25 * l - 4096 : ℤ) = (h % 2048 / 2 : ℕ) - 512 + (ex + 25 * l - 3584) by omega, zpow_add₀ two_ne_zero]
    --> ⊢ (-1) ^ sg * ((-1) ^ (h % 2048) * 2 ^ (↑(h % 2048 / 2) - 512) * mant m i j h) * 2 ^ (↑ex + 25 * ↑l - 3584) = (-1) ^ sg * (-1) ^ (h % 2048) * (mant m i j h * (2 ^ (↑(h % 2048 / 2) - 512) * 2 ^ (↑ex + 25 * ↑l - 3584)))
    ac_rfl
  obtain ⟨F, hF⟩ : ∃ F, ⌊mant m i j h * 2 ^ (s - 4071 : ℤ)⌋₊ = F := ⟨_, rfl⟩
  have h1 : ⌊|X| * 2 ^ 25⌋₊ / (2 ^ 25) ^ l = F := by
    rw [← hF, hX, _root_.abs_mul, abs_neg_one_pow, one_mul, abs_of_nonneg h0, mul_assoc, ← zpow_natCast (2 : ℝ), ← zpow_add₀ two_ne_zero,
      ← pow_mul, ← floor_shift]
    --> ⊢ ⌊mant m i j h * 2 ^ (↑s + 25 * ↑l - 4096 + ↑25 - ↑(25 * l))⌋₊ = ⌊mant m i j h * 2 ^ (↑s - 4071)⌋₊
    congr 3; /-> ⊢ ↑s + 25 * ↑l - 4096 + ↑25 - ↑(25 * l) = ↑s - 4071 -/ omega
  obtain ⟨e, hf⟩ : ∃ e, f + e = (if top = 1 then F else F % 2 ^ 50) ∧ (f + u) % 2 ^ 25 + e < 2 ^ 25 ∧ f % 2 ^ 25 + e < 2 ^ 25 := by
    have t : L_top h < 2 ^ 50 := chunk_lt m i j h 0
    have z (x) : x % 2 ^ 25 + 0 < 2 ^ 25 := Nat.mod_lt _ (by simp)
    by_cases a : s ≤ 4071
    --> a : s ≤ 4071
    · refine ⟨0, ?_, z _, z _⟩
      --> ⊢ f + 0 = if top = 1 then F else F % 2 ^ 50
      unfold f g r L_pow
      rw [floor_pre 0 (4071 - s) (by omega), pre_zero] at hF
      --> hF : L_top h / 2 ^ (4071 - s) = F  ⊢ (long)
      rw [if_pos (.inl a), if_pos a, if_neg a.not_gt, ← hF, Nat.mod_eq_of_lt ((Nat.div_le_self _ _).trans_lt t), ite_self, add_zero]
      --> ⊢ L_top h / 2 ^ min (4071 - s) 50 = L_top h / 2 ^ (4071 - s)
      rcases le_total (4071 - s) 50 with b | b
      --> b : 4071 - s ≤ 50
      · rw [min_eq_left b]
      --> b : 50 ≤ 4071 - s
      · rw [min_eq_right b, Nat.div_eq_of_lt t, Nat.div_eq_of_lt (t.trans_le (Nat.pow_le_pow_right two_pos b))]
    --> a : ¬s ≤ 4071
    rw [← deep_eq (s - 4072) (hF.symm.trans (floor_pre _ _ (by omega)))]
    --> ⊢ ∃ e, f + e = V_deep m i j h (s - 4072) top ∧ (f + u) % 2 ^ 25 + e < 2 ^ 25 ∧ f % 2 ^ 25 + e < 2 ^ 25
    unfold f; split_ifs with b
    swap; /-> b : ¬(s ≤ 4071 ∨ (g + u) % 33554432 + r ≤ 33554432 ∨ L_len h = 0 ∧ s ≤ 4121)  ⊢ ∃ e, V_deep (m - 0) (i - 0) (j - 0) (h - 0) (s - 4072) (top - 0) + e = V_deep m i j h (s - 4072) top ∧ (V_deep (m - 0) (i - 0) (j - 0) (h - 0) (s - 4072) (top - 0) + u) % 2 ^ 25 + e < 2 ^ 25 ∧ V_deep (m - 0) (i - 0) (j - 0) (h - 0) (s - 4072) (top - 0) % 2 ^ 25 + e < 2 ^ 25 -/ exact ⟨0, rfl, z _, z _⟩
    --> b : s ≤ 4071 ∨ (g + u) % 33554432 + r ≤ 33554432 ∨ L_len h = 0 ∧ s ≤ 4121
    --> ⊢ ∃ e, g + e = V_deep m i j h (s - 4072) top ∧ (g + u) % 2 ^ 25 + e < 2 ^ 25 ∧ g % 2 ^ 25 + e < 2 ^ 25
    obtain ⟨⟨p, hp⟩, q, hq⟩ : (∃ p, s - 4072 = p) ∧ ∃ q, 4121 - s = q := ⟨⟨_, rfl⟩, _, rfl⟩
    have hr : r = 2 ^ min (p + 1) 50 := by unfold r L_pow; /-> ⊢ 2 ^ min (if 4071 < s then s - 4071 else 4071 - s) 50 = 2 ^ min (p + 1) 50 -/ rw [if_pos (not_le.1 a), show s - 4071 = p + 1 by omega]
    have c (h : r ≤ 2 ^ 25) : p < 25 := by rw [hr, Nat.pow_le_pow_iff_right one_lt_two] at h; clear * - h; /-> h : min (p + 1) 50 ≤ 25 -/ omega
    have k : p + q = 49 := by clear * - a b c hp hq; omega
    replace k : p + 1 ≤ 50 ∧ p / 50 = 0 ∧ 49 - p = q ∧ p % 50 = p ∧ q + (p + 1) = 50 := by clear * - k; omega
    rw [min_eq_left k.1] at hr
    --> hr : r = 2 ^ (p + 1)
    refine ⟨V_chunk m i j h 1 / 2 ^ q, by simp only [V_deep_eq, g, hr, L_pow, a, k, hp, hq, pre_zero, V_chunk.eq_1 m i j h 0, ↓reduceIte], ?_⟩
    --> ⊢ (g + u) % 2 ^ 25 + V_chunk m i j h 1 / 2 ^ q < 2 ^ 25 ∧ g % 2 ^ 25 + V_chunk m i j h 1 / 2 ^ q < 2 ^ 25
    obtain b | b := b.resolve_left a
    --> b : (g + u) % 33554432 + r ≤ 33554432
    · have : V_chunk m i j h 1 / 2 ^ q < r := Nat.div_lt_of_lt_mul ((chunk_lt ..).trans_eq (by rw [hr, ← pow_add, k.2.2.2.2]))
      have d : r ∣ 2 ^ 25 := hr ▸ pow_dvd_pow 2 (by omega)
      have := Nat.le_of_dvd (by omega) (Nat.dvd_sub d ((Nat.dvd_mod_iff d).2 (show r ∣ g by simp only [g, a, if_false, dvd_mul_left])))
      --> this : r ≤ 2 ^ 25 - g % 2 ^ 25
      omega
    --> b : L_len h = 0 ∧ s ≤ 4121
    · rw [V_chunk, if_neg one_ne_zero, b.1, if_pos one_pos, Nat.zero_div]; /-> ⊢ (g + u) % 2 ^ 25 + 0 < 2 ^ 25 ∧ g % 2 ^ 25 + 0 < 2 ^ 25 -/ exact ⟨z _, z _⟩
  have hx : x - 2 ^ 30 = ((F + u) / 2 ^ 25 : ℕ) - if top = 1 then (0 : ℤ) else 2 ^ 25 * ((F / 2 ^ 25 + 2 ^ 24) / 2 ^ 25 : ℕ) := by
    unfold x; /-> ⊢ ↑((f + u) / 33554432 + if top = 1 then 1073741824 else 1073741824 - f / 562949953421312 % 2 * 33554432) - 2 ^ 30 = … -/ split_ifs at hf ⊢ <;> omega
  have hn : n = 0 ∨ n = 1 := by omega
  rw [IsLimb, limbs, limbs, pow_succ _ l, ← Nat.div_div_eq_div_mul, h1]
  --> ⊢ … < 2 ^ 31 → ↑(if x < 2147483648 then (1 - n) * x + n * (2147483648 - x) else x) - 2 ^ 30 = (if X < 0 then -1 else 1) * ↑((F + u) / 2 ^ 25) - if top = 1 then 0 else 2 ^ 25 * ((if X < 0 then -1 else 1) * ↑((F / 2 ^ 25 + 2 ^ 24) / 2 ^ 25))
  clear_value x n; clear hf e f g r hF
  rcases h0.eq_or_lt with e | e
  --> e : 0 = mant m i j h * 2 ^ (↑s + 25 * ↑l - 4096)
  · rw [← e, mul_zero] at hX
    --> hX : X = 0
    obtain rfl : 0 = F := by simpa [hX] using h1
    --> ⊢ … → … = (if X < 0 then -1 else 1) * ↑((0 + u) / 2 ^ 25) - if top = 1 then 0 else 2 ^ 25 * ((if X < 0 then -1 else 1) * ↑((0 / 2 ^ 25 + 2 ^ 24) / 2 ^ 25))
    rcases hn with rfl | rfl <;> simp only [hX, lt_irrefl, if_false] <;> split_ifs at hx ⊢ <;> omega
  --> e : 0 < mant m i j h * 2 ^ (↑s + 25 * ↑l - 4096)
  · rcases hn with rfl | rfl <;> simp only [hX, pow_zero, pow_one, one_mul, neg_mul, neg_lt_zero, e, e.not_gt, if_true, if_false] <;> split_ifs at hx ⊢ <;> omega

end
end Kag.VM
end

section -- Num.ShapeF
def Kag.FactsShape : Prop :=
  True
end

section -- Num.TenF
def Kag.FactsTen : Prop :=
  True
end

section -- Relax.Op
/-! Operator norms of kernels on finite sets. -/
namespace Kag.Rx
noncomputable section
open Finset

variable {α β γ δ ε ι κ θ : Type} {S : Finset α} {T : Finset β} {U : Finset γ} {V : Finset δ}

section
variable {g : α → ℝ} {U : β → Finset γ} {V : β → Finset δ} {W : β → Finset ε} {X : β → Finset ι} {Y : β → Finset κ}
/-! `ck` matches the `k`-th sum on the left with the first on the right. -/
theorem c1 {f : α → ℝ} (h : ∀ x ∈ S, f x = g x) : ∑ x ∈ S, f x = ∑ x ∈ S, g x := sum_congr rfl h
theorem c2 {f : β → α → ℝ} (h : ∀ x ∈ S, ∑ a ∈ T, f a x = g x) : ∑ a ∈ T, ∑ x ∈ S, f a x = ∑ x ∈ S, g x :=
  sum_comm.trans (c1 h)
theorem c3 {f : β → γ → α → ℝ} (h : ∀ x ∈ S, ∑ a ∈ T, ∑ b ∈ U a, f a b x = g x) :
    ∑ a ∈ T, ∑ b ∈ U a, ∑ x ∈ S, f a b x = ∑ x ∈ S, g x := (c1 fun _ _ => sum_comm).trans (c2 h)
theorem c4 {f : β → γ → δ → α → ℝ} (h : ∀ x ∈ S, ∑ a ∈ T, ∑ b ∈ U a, ∑ c ∈ V a, f a b c x = g x) :
    ∑ a ∈ T, ∑ b ∈ U a, ∑ c ∈ V a, ∑ x ∈ S, f a b c x = ∑ x ∈ S, g x := (c1 fun _ _ => c3 fun _ _ => rfl).trans (c2 h)
theorem c5 {f : β → γ → δ → ε → α → ℝ} (h : ∀ x ∈ S, ∑ a ∈ T, ∑ b ∈ U a, ∑ c ∈ V a, ∑ d ∈ W a, f a b c d x = g x) :
    ∑ a ∈ T, ∑ b ∈ U a, ∑ c ∈ V a, ∑ d ∈ W a, ∑ x ∈ S, f a b c d x = ∑ x ∈ S, g x :=
  (c1 fun _ _ => c4 fun _ _ => rfl).trans (c2 h)
theorem c6 {f : β → γ → δ → ε → ι → α → ℝ}
    (h : ∀ x ∈ S, ∑ a ∈ T, ∑ b ∈ U a, ∑ c ∈ V a, ∑ d ∈ W a, ∑ e ∈ X a, f a b c d e x = g x) :
    ∑ a ∈ T, ∑ b ∈ U a, ∑ c ∈ V a, ∑ d ∈ W a, ∑ e ∈ X a, ∑ x ∈ S, f a b c d e x = ∑ x ∈ S, g x :=
  (c1 fun _ _ => c5 fun _ _ => rfl).trans (c2 h)
theorem c7 {f : β → γ → δ → ε → ι → κ → α → ℝ}
    (h : ∀ x ∈ S, ∑ a ∈ T, ∑ b ∈ U a, ∑ c ∈ V a, ∑ d ∈ W a, ∑ e ∈ X a, ∑ k ∈ Y a, f a b c d e k x = g x) :
    ∑ a ∈ T, ∑ b ∈ U a, ∑ c ∈ V a, ∑ d ∈ W a, ∑ e ∈ X a, ∑ k ∈ Y a, ∑ x ∈ S, f a b c d e k x = ∑ x ∈ S, g x :=
  (c1 fun _ _ => c6 fun _ _ => rfl).trans (c2 h)
end

/-- strips the same sums, in any order, off both sides -/
scoped macro "peel_sums" : tactic => `(tactic| repeat ((with_reducible first
  | apply c1 | apply c2 | apply c3 | apply c4 | apply c5 | apply c6 | apply c7); intro _ _))

scoped macro "ring_sums" : tactic => `(tactic| (simp -failIfUnchanged only
  [mul_sum, sum_mul, sum_product, sum_div, ite_sum_zero] <;> (peel_sums; first | ring1 | grind)))

theorem le_sum {f g : α → ℝ} {c : ℝ} (h : ∀ a ∈ S, f a ≤ c * g a) : ∑ a ∈ S, f a ≤ c * ∑ a ∈ S, g a :=
  mul_sum S g c ▸ sum_le_sum h

theorem sum_flat (m n : ℕ) (g : ℕ → ℝ) : ∑ a ∈ range m ×ˢ range n, g (a.1 * n + a.2) = ∑ i ∈ range (m * n), g i := by
  rw [sum_product]
  --> ⊢ ∑ x ∈ range m, ∑ y ∈ range n, g ((x, y).1 * n + (x, y).2) = ∑ i ∈ range (m * n), g i
  induction m with
  --> ⊢ ∑ x ∈ range 0, ∑ y ∈ range n, g ((x, y).1 * n + (x, y).2) = ∑ i ∈ range (0 * n), g i
  | zero => simp
  --> ih : ∑ x ∈ range m, ∑ y ∈ range n, g ((x, y).1 * n + (x, y).2) = ∑ i ∈ range (m * n), g i
  --> ⊢ ∑ x ∈ range (m + 1), ∑ y ∈ range n, g ((x, y).1 * n + (x, y).2) = ∑ i ∈ range ((m + 1) * n), g i
  | succ m ih => rw [sum_range_succ, ih, add_mul, one_mul, sum_range_add]

/-- a bijection, certified by counting -/
theorem sum_count [DecidableEq β] (f : α → β) (h : ∀ a ∈ S, f a ∈ T) (h1 : ∀ b ∈ T, ∑ a ∈ S, (if f a = b then 1 else 0) = 1)
    (g : β → ℝ) : ∑ a ∈ S, g (f a) = ∑ b ∈ T, g b := by
  rw [← sum_fiberwise_of_maps_to' h]
  --> ⊢ ∑ j ∈ T, ∑ i ∈ S with f i = j, g j = ∑ b ∈ T, g b
  exact c1 fun b hb => by rw [sum_const, card_filter, h1 b hb, one_smul]

def nrm (S : Finset α) (f : α → ℝ) : ℝ := √(∑ a ∈ S, f a ^ 2)

section
variable {f g : α → ℝ} {c : ℝ}
theorem nrm_nonneg : 0 ≤ nrm S f := Real.sqrt_nonneg _
theorem nrm_sq : nrm S f ^ 2 = ∑ a ∈ S, f a ^ 2 := Real.sq_sqrt (by positivity)
theorem nrm_le (h0 : 0 ≤ c) (h : ∑ a ∈ S, f a ^ 2 ≤ c ^ 2) : nrm S f ≤ c := Real.sqrt_le_iff.2 ⟨h0, h⟩
theorem sq_le_of_nrm (h : nrm S f ≤ c) : ∑ a ∈ S, f a ^ 2 ≤ c ^ 2 := (Real.sqrt_le_iff.1 h).2
theorem nrm_cs (S : Finset α) (f g : α → ℝ) : ∑ a ∈ S, f a * g a ≤ nrm S f * nrm S g := Real.sum_mul_le_sqrt_mul_sqrt ..

theorem nrm_add {k : α → ℝ} {d : ℝ} (hf : nrm S f ≤ c) (hg : nrm S g ≤ d) (e : ∀ a ∈ S, k a = f a + g a) : nrm S k ≤ c + d := by
  grw [← hf, ← hg]
  --> ⊢ nrm S k ≤ nrm S f + nrm S g
  refine nrm_le (add_nonneg nrm_nonneg nrm_nonneg) ?_
  --> ⊢ ∑ a ∈ S, k a ^ 2 ≤ (nrm S f + nrm S g) ^ 2
  simp +contextual only [e, add_sq, nrm_sq, sum_add_distrib, mul_assoc, ← mul_sum]
  --> ⊢ ∑ x ∈ S, f x ^ 2 + 2 * ∑ i ∈ S, f i * g i + ∑ x ∈ S, g x ^ 2 ≤ ∑ a ∈ S, f a ^ 2 + 2 * (nrm S f * nrm S g) + ∑ a ∈ S, g a ^ 2
  grw [nrm_cs S f g]

theorem nrm_sum {f : β → α → ℝ} {c : β → ℝ} (h : ∀ b ∈ T, nrm S (f b) ≤ c b) : nrm S (fun a => ∑ b ∈ T, f b a) ≤ ∑ b ∈ T, c b := by
  induction T using Finset.cons_induction with
  | empty => simp [nrm]
  | cons b T hb ih => rw [sum_cons]; exact nrm_add (h b (by simp)) (ih fun b hb => h b (by simp [hb])) (by simp)

/-- weighted Cauchy–Schwarz -/
theorem sq_sum_le {w : α → ℝ} (h : ∀ a ∈ S, 0 < w a) : (∑ a ∈ S, f a * g a) ^ 2 ≤ (∑ a ∈ S, f a ^ 2 / w a) * ∑ a ∈ S, w a * g a ^ 2 :=
  sum_sq_le_sum_mul_sum_of_sq_le_mul _ (fun a ha => by positivity [h a ha]) (fun a ha => by positivity [h a ha])
    fun a ha => by have := h a ha; field_simp; /-> this : 0 < w a  ⊢ f a ^ 2 * g a ^ 2 ≤ f a ^ 2 * g a ^ 2 -/ rfl

theorem sq_add_le {x y : ℝ} (h : 0 < c) : (x + y) ^ 2 ≤ (1 + c) * x ^ 2 + (1 + c⁻¹) * y ^ 2 := by
  field_simp; /-> ⊢ (x + y) ^ 2 * c ≤ x ^ 2 * c * (1 + c) + y ^ 2 * (c + 1) -/ linear_combination sq_nonneg (c * x - y)
end

/-- the operator norm of `M` is at most `c` -/
structure Op (S : Finset α) (T : Finset β) (M : α → β → ℝ) (c : ℝ) : Prop where
  pos : 0 ≤ c
  le : ∀ y : α → ℝ, ∑ b ∈ T, (∑ a ∈ S, y a * M a b) ^ 2 ≤ c ^ 2 * ∑ a ∈ S, y a ^ 2

namespace Op
variable {M N : α → β → ℝ} {c d e : ℝ}

theorem norm (h : Op S T M c) (y : α → ℝ) : nrm T (fun b => ∑ a ∈ S, y a * M a b) ≤ c * nrm S y :=
  nrm_le (mul_nonneg h.1 nrm_nonneg) (by rw [mul_pow, nrm_sq]; /-> ⊢ ∑ a ∈ T, (∑ a_1 ∈ S, y a_1 * M a_1 a) ^ 2 ≤ c ^ 2 * ∑ a ∈ S, y a ^ 2 -/ exact h.2 y)

theorem of_norm (h0 : 0 ≤ c) (h : ∀ y : α → ℝ, nrm T (fun b => ∑ a ∈ S, y a * M a b) ≤ c * nrm S y) : Op S T M c :=
  ⟨h0, fun y => by simpa only [mul_pow, nrm_sq] using sq_le_of_nrm (h y)⟩

theorem mono (h : Op S T M c) (l : c ≤ d) : Op S T M d := ⟨h.1.trans l, fun y => by have := h.1; /-> this : 0 ≤ c  ⊢ ∑ b ∈ T, (∑ a ∈ S, y a * M a b) ^ 2 ≤ d ^ 2 * ∑ a ∈ S, y a ^ 2 -/ grw [h.2, l]⟩

theorem congr (h : Op S T M c) (e : ∀ a ∈ S, ∀ b ∈ T, N a b = M a b) : Op S T N c :=
  ⟨h.1, by simpa +contextual only [e] using h.2⟩

theorem zero : Op S T (fun _ _ => 0) 0 := ⟨le_rfl, by simp⟩

theorem one [DecidableEq α] : Op S S (fun a b => if a = b then 1 else 0) 1 := ⟨zero_le_one, by simp +contextual⟩

theorem frob : Op S T M √(∑ a ∈ S, ∑ b ∈ T, M a b ^ 2) := ⟨by positivity, fun y => by
  --> ⊢ ∑ b ∈ T, (∑ a ∈ S, y a * M a b) ^ 2 ≤ √(∑ a ∈ S, ∑ b ∈ T, M a b ^ 2) ^ 2 * ∑ a ∈ S, y a ^ 2
  rw [Real.sq_sqrt (by positivity), sum_comm, mul_comm]; /-> ⊢ ∑ b ∈ T, (∑ a ∈ S, y a * M a b) ^ 2 ≤ (∑ a ∈ S, y a ^ 2) * ∑ y ∈ T, ∑ x ∈ S, M x y ^ 2 -/ exact le_sum fun _ _ => sum_mul_sq_le_sq_mul_sq ..⟩

theorem entry (n : ℕ) (h0 : 0 ≤ c) (hn : #S * #T ≤ n ^ 2) (h : ∀ a ∈ S, ∀ b ∈ T, |M a b| ≤ c) : Op S T M (n * c) := by
  refine frob.mono (Real.sqrt_le_iff.2 ⟨by positivity, ?_⟩)
  --> ⊢ ∑ a ∈ S, ∑ b ∈ T, M a b ^ 2 ≤ (↑n * c) ^ 2
  grw [sum_le_sum fun a ha => sum_le_sum fun b hb => sq_le_sq.2 ((h a ha b hb).trans (le_abs_self c))]
  --> ⊢ ∑ i ∈ S, ∑ i ∈ T, c ^ 2 ≤ (↑n * c) ^ 2
  rify at hn
  --> hn : ↑(#S) * ↑(#T) ≤ ↑n ^ 2
  simp only [sum_const, nsmul_eq_mul]; /-> ⊢ ↑(#S) * (↑(#T) * c ^ 2) ≤ (↑n * c) ^ 2 -/ linear_combination c ^ 2 * hn

theorem add (h : Op S T M c) (k : Op S T N d) : Op S T (fun a b => M a b + N a b) (c + d) :=
  of_norm (add_nonneg h.1 k.1) fun y => add_mul c d _ ▸ nrm_add (h.norm y) (k.norm y) (by simp [mul_add, sum_add_distrib])

theorem sum {M : γ → α → β → ℝ} {c : γ → ℝ} (h : ∀ i ∈ U, Op S T (M i) (c i)) : Op S T (fun a b => ∑ i ∈ U, M i a b) (∑ i ∈ U, c i) := by
  induction U using Finset.cons_induction with
  --> h : ∀ i ∈ ∅, Op S T (M i) (c i)  ⊢ Op S T (fun a b => ∑ i ∈ ∅, M i a b) (∑ i ∈ ∅, c i)
  | empty => exact zero
  --> b : γ;  hb : b ∉ U
  --> ih : (∀ i ∈ U, Op S T (M i) (c i)) → Op S T (fun a b => ∑ i ∈ U, M i a b) (∑ i ∈ U, c i)
  --> h : ∀ i ∈ cons b U hb, Op S T (M i) (c i)
  --> ⊢ Op S T (fun a b_1 => ∑ i ∈ cons b U hb, M i a b_1) (∑ i ∈ cons b U hb, c i)
  | cons b U hb ih => simp only [sum_cons]; /-> ⊢ Op S T (fun a b_1 => M b a b_1 + ∑ i ∈ U, M i a b_1) (c b + ∑ i ∈ U, c i) -/ exact (h b (by simp)).add (ih fun b hb => h b (by simp [hb]))

theorem comp {N : β → γ → ℝ} (h : Op S T M c) (k : Op T U N d) : Op S U (fun a x => ∑ b ∈ T, M a b * N b x) (c * d) := by
  refine ⟨mul_nonneg h.1 k.1, fun y => ?_⟩
  --> y : α → ℝ
  --> ⊢ ∑ b ∈ U, (∑ a ∈ S, y a * ∑ b_1 ∈ T, M a b_1 * N b_1 b) ^ 2 ≤ (c * d) ^ 2 * ∑ a ∈ S, y a ^ 2
  have e (x) : ∑ a ∈ S, y a * ∑ b ∈ T, M a b * N b x = ∑ b ∈ T, (∑ a ∈ S, y a * M a b) * N b x := by ring_sums
  simp only [e]; grw [k.2, h.2]; /-> ⊢ d ^ 2 * (c ^ 2 * ∑ a ∈ S, y a ^ 2) ≤ (c * d) ^ 2 * ∑ a ∈ S, y a ^ 2 -/ linarith

theorem tr (h : Op S T M c) : Op T S (fun b a => M a b) c := by
  refine of_norm h.1 fun y => ?_
  --> y : β → ℝ  ⊢ (nrm S fun b => ∑ a ∈ T, y a * M b a) ≤ c * nrm T y
  set x := fun a => ∑ b ∈ T, y b * M a b
  --> ⊢ nrm S x ≤ c * nrm T y
  have e : nrm S x ^ 2 ≤ ∑ b ∈ T, y b * ∑ a ∈ S, x a * M a b := by
    rw [nrm_sq, c1 (g := fun a => x a * ∑ b ∈ T, y b * M a b) fun _ _ => sq _]; apply le_of_eq; /-> ⊢ ∑ x_1 ∈ S, x x_1 * ∑ b ∈ T, y b * M x_1 b = ∑ b ∈ T, y b * ∑ a ∈ S, x a * M a b -/ ring_sums
  have := @nrm_nonneg _ T y
  --> this : 0 ≤ nrm T y
  grw [nrm_cs, h.norm] at e
  --> e : nrm S x ^ 2 ≤ nrm T y * (c * nrm S x)
  nlinarith [mul_nonneg h.1 this]

theorem le' (h : Op S T M c) (y : β → ℝ) : ∑ a ∈ S, (∑ b ∈ T, M a b * y b) ^ 2 ≤ c ^ 2 * ∑ b ∈ T, y b ^ 2 := by
  simpa only [mul_comm] using h.tr.2 y

theorem scale (h : Op S T M c) {w : α → ℝ} (h0 : 0 ≤ d) (hw : ∀ a ∈ S, |w a| ≤ d) : Op S T (fun a b => w a * M a b) (d * c) := by
  refine ⟨mul_nonneg h0 h.1, fun y => ?_⟩
  --> y : α → ℝ  ⊢ ∑ b ∈ T, (∑ a ∈ S, y a * (w a * M a b)) ^ 2 ≤ (d * c) ^ 2 * ∑ a ∈ S, y a ^ 2
  simp only [← mul_assoc]; grw [h.2, mul_sum]
  --> ⊢ ∑ i ∈ S, c ^ 2 * (y i * w i) ^ 2 ≤ (d * c) ^ 2 * ∑ a ∈ S, y a ^ 2
  exact le_sum fun a ha => by grw [mul_pow, ← sq_abs (w a), hw a ha]; /-> a : α;  ha : a ∈ S  ⊢ c ^ 2 * (y a ^ 2 * d ^ 2) ≤ (d * c) ^ 2 * y a ^ 2 -/ linarith

theorem cols (h : Op S T M c) (f : γ → β) (hf : ∀ g : β → ℝ, ∑ x ∈ U, g (f x) = ∑ b ∈ T, g b) : Op S U (fun a x => M a (f x)) c :=
  ⟨h.1, fun y => (hf _).trans_le (h.2 y)⟩

theorem flat {M : α → ℕ → ℝ} {m n : ℕ} (h : Op S (range (m * n)) M c) :
    Op (range m ×ˢ range n) S (fun b a => M a (b.1 * n + b.2)) c := (h.cols _ (sum_flat m n)).tr

theorem schur (h0 : 0 ≤ c) (hr : ∀ a ∈ S, ∑ b ∈ T, |M a b| ≤ c) (hc : ∀ b ∈ T, ∑ a ∈ S, |M a b| ≤ c) : Op S T M c := by
  refine ⟨h0, fun y => ?_⟩
  --> y : α → ℝ  ⊢ ∑ b ∈ T, (∑ a ∈ S, y a * M a b) ^ 2 ≤ c ^ 2 * ∑ a ∈ S, y a ^ 2
  have (b) (hb : b ∈ T) : (∑ a ∈ S, y a * M a b) ^ 2 ≤ c * ∑ a ∈ S, |M a b| * y a ^ 2 := by
    grw [← hc b hb]
    --> ⊢ (∑ a ∈ S, y a * M a b) ^ 2 ≤ (∑ a ∈ S, |M a b|) * ∑ a ∈ S, |M a b| * y a ^ 2
    exact sum_sq_le_sum_mul_sum_of_sq_le_mul _ (by simp) (fun _ _ => by positivity)
      fun a _ => by rw [← mul_assoc, abs_mul_abs_self]; /-> a : α;  x✝ : a ∈ S  ⊢ (y a * M a b) ^ 2 ≤ M a b * M a b * y a ^ 2 -/ linarith
  grw [le_sum this, sum_comm, sq, mul_assoc, le_sum fun a ha => by grw [← sum_mul, hr a ha]]

theorem small {Y : γ × β → δ → ℝ} (h : Op S T M c) (k : Op (U ×ˢ T) V Y d) :
    Op (U ×ˢ S) V (fun a x => ∑ b ∈ T, M a.2 b * Y (a.1, b) x) (c * d) := by
  refine ⟨mul_nonneg h.1 k.1, fun y => ?_⟩
  --> y : γ × α → ℝ
  --> ⊢ ∑ b ∈ V, (∑ a ∈ U ×ˢ S, y a * ∑ b_1 ∈ T, M a.2 b_1 * Y (a.1, b_1) b) ^ 2 ≤ (c * d) ^ 2 * ∑ a ∈ U ×ˢ S, y a ^ 2
  have e (x) : ∑ a ∈ U ×ˢ S, y a * ∑ b ∈ T, M a.2 b * Y (a.1, b) x = ∑ b ∈ U ×ˢ T, (∑ a ∈ S, y (b.1, a) * M a b.2) * Y b x := by
    ring_sums
  simp only [e]; grw [k.2]
  --> ⊢ d ^ 2 * ∑ a ∈ U ×ˢ T, (∑ a_1 ∈ S, y (a.1, a_1) * M a_1 a.2) ^ 2 ≤ (c * d) ^ 2 * ∑ a ∈ U ×ˢ S, y a ^ 2
  simp only [sum_product]
  --> ⊢ d ^ 2 * ∑ x ∈ U, ∑ x_1 ∈ T, (∑ x_2 ∈ S, y (x, x_2) * M x_2 x_1) ^ 2 ≤ (c * d) ^ 2 * ∑ x ∈ U, ∑ y_1 ∈ S, y (x, y_1) ^ 2
  linear_combination d ^ 2 * le_sum (S := U) fun i _ => h.2 fun a => y (i, a)

theorem small' {W : Finset ε} {Y : γ × δ × β → ε → ℝ} (h : Op S T M c) (k : Op (U ×ˢ V ×ˢ T) W Y d) :
    Op (U ×ˢ V ×ˢ S) W (fun a x => ∑ b ∈ T, M a.2.2 b * Y (a.1, a.2.1, b) x) (c * d) :=
  ((h.small (k.tr.cols (U := (U ×ˢ V) ×ˢ T) (fun b => (b.1.1, b.1.2, b.2)) (by simp [sum_product])).tr).tr.cols
    (fun b : γ × δ × α => ((b.1, b.2.1), b.2.2)) (by simp [sum_product])).tr

theorem blocks {T : α → Finset β} {M : α → β → γ → ℝ} {c w : α → ℝ} (hw : ∀ i ∈ S, 0 < w i) (h : ∀ i ∈ S, Op (T i) U (M i) (c i)) (z : α → β → ℝ) :
    ∑ x ∈ U, (∑ i ∈ S, ∑ a ∈ T i, z i a * M i a x) ^ 2 ≤ (∑ i ∈ S, c i ^ 2 / w i) * ∑ i ∈ S, w i * ∑ a ∈ T i, z i a ^ 2 := by
  simpa only [nrm_sq] using (sq_le_of_nrm (nrm_sum fun i hi => (h i hi).norm (z i))).trans (sq_sum_le hw)

theorem psd {S : Finset ℕ} {M : ℕ → β → ℝ} {p : ℕ → ℕ → Prop} [DecidableRel p] {g : ℕ → ℕ → ℝ} (h : ∀ y : ℕ → ℝ, 0 ≤ ∑ i ∈ S, ∑ j ∈ S,
      y i * ((if i = j then c ^ 2 else 0) - if i < j ∨ p i j then 0 else (if i = j then 1 else 2 : ℕ) * g i j) * y j)
    (h0 : 0 ≤ c) (e : ∀ i ∈ S, ∀ j ∈ S, ∑ b ∈ T, M i b * M j b = if p i j then 0 else g i j) : Op S T M c := by
  refine ⟨h0, fun y => ?_⟩
  --> y : ℕ → ℝ  ⊢ ∑ b ∈ T, (∑ a ∈ S, y a * M a b) ^ 2 ≤ c ^ 2 * ∑ a ∈ S, y a ^ 2
  have sym {f g : ℕ → ℕ → ℝ} (h : ∀ i ∈ S, ∀ j ∈ S, f i j + f j i = g i j + g j i) : ∑ i ∈ S, ∑ j ∈ S, f i j = ∑ i ∈ S, ∑ j ∈ S, g i j := by
    have := c1 fun i hi => c1 (h i hi)
    --> this : ∑ x ∈ S, ∑ x_1 ∈ S, (f x x_1 + f x_1 x) = ∑ x ∈ S, ∑ x_1 ∈ S, (g x x_1 + g x_1 x)
    simp only [sum_add_distrib] at this
    --> this : ∑ x ∈ S, ∑ x_1 ∈ S, f x x_1 + ∑ x ∈ S, ∑ x_1 ∈ S, f x_1 x = ∑ x ∈ S, ∑ x_1 ∈ S, g x x_1 + ∑ x ∈ S, ∑ x_1 ∈ S, g x_1 x
    linarith [sum_comm (s := S) (t := S) (f := f), sum_comm (s := S) (t := S) (f := g)]
  have := (h y).trans_eq <| sym (g := fun i j => (if i = j then c ^ 2 * y i ^ 2 else 0) - y i * y j * ∑ b ∈ T, M i b * M j b) fun i hi j hj => by
    --> i : ℕ;  hi : i ∈ S;  j : ℕ;  hj : j ∈ S
    --> ⊢ y i * ((if i = j then c ^ 2 else 0) - if i < j ∨ p i j then 0 else ↑(if i = j then 1 else 2) * g i j) * y j + y j * ((if j = i then c ^ 2 else 0) - if j < i ∨ p j i then 0 else ↑(if j = i then 1 else 2) * g j i) * y i = (if i = j then c ^ 2 * y i ^ 2 else 0) - y i * y j * ∑ b ∈ T, M i b * M j b + ((if j = i then c ^ 2 * y j ^ 2 else 0) - y j * y i * ∑ b ∈ T, M j b * M i b)
    have := e i hi j hj
    --> this : ∑ b ∈ T, M i b * M j b = if p i j then 0 else g i j
    have := e j hj i hi
    --> this : ∑ b ∈ T, M j b * M i b = if p j i then 0 else g j i
    have := c1 (S := T) fun b _ => mul_comm (M i b) (M j b)
    --> this : ∑ x ∈ T, M i x * M j x = ∑ x ∈ T, M j x * M i x
    clear h e sym; push_cast; /-> ⊢ y i * ((if i = j then c ^ 2 else 0) - if i < j ∨ p i j then 0 else (if i = j then 1 else 2) * g i j) * y j + y j * ((if j = i then c ^ 2 else 0) - if j < i ∨ p j i then 0 else (if j = i then 1 else 2) * g j i) * y i = … -/ grind
  --> this : 0 ≤ ∑ i ∈ S, ∑ j ∈ S, ((if i = j then c ^ 2 * y i ^ 2 else 0) - y i * y j * ∑ b ∈ T, M i b * M j b)
  simp +contextual only [sum_sub_distrib, sum_ite_eq, if_true, sub_nonneg, ← mul_sum] at this
  --> this : ∑ x ∈ S, ∑ x_1 ∈ S, y x * y x_1 * ∑ b ∈ T, M x b * M x_1 b ≤ c ^ 2 * ∑ i ∈ S, y i ^ 2
  refine le_trans (le_of_eq ?_) this
  --> ⊢ ∑ b ∈ T, (∑ a ∈ S, y a * M a b) ^ 2 = ∑ x ∈ S, ∑ x_1 ∈ S, y x * y x_1 * ∑ b ∈ T, M x b * M x_1 b
  simp only [sq]; /-> ⊢ ∑ x ∈ T, (∑ a ∈ S, y a * M a x) * ∑ a ∈ S, y a * M a x = … -/ ring_sums

/-- first `M` on the first index, then `X` on the second, then `Y` -/
theorem chain {W : Finset ε} {O : Finset ι} {X : γ → ι × δ → ℝ} {Y : β × δ → ε → ℝ} (hX : Op U (O ×ˢ V) X d)
    (hY : Op (T ×ˢ V) W Y e) (y : β → γ → ℝ) {z : ι × ε → ℝ}
    (hz : ∀ x, z x = ∑ b ∈ T ×ˢ V, (∑ k ∈ U, y b.1 k * X k (x.1, b.2)) * Y b x.2) :
    ∑ x ∈ O ×ˢ W, z x ^ 2 ≤ e ^ 2 * (d ^ 2 * ∑ k ∈ U, ∑ b ∈ T, y b k ^ 2) := by
  grw [sum_comm, ← le_sum fun b _ => hX.2 (y b), sum_product]
  --> ⊢ ∑ x ∈ O, ∑ y ∈ W, z (x, y) ^ 2 ≤ e ^ 2 * ∑ a ∈ T, ∑ b ∈ O ×ˢ V, (∑ a_1 ∈ U, y a a_1 * X a_1 b) ^ 2
  simp only [hz]; grw [le_sum fun o _ => hY.2 _]
  --> ⊢ e ^ 2 * ∑ a ∈ O, ∑ a_1 ∈ T ×ˢ V, (∑ x ∈ U, y a_1.1 x * X x (a, a_1.2)) ^ 2 ≤ …
  apply le_of_eq; congr 1; simp only [sum_product]; /-> ⊢ ∑ x ∈ O, ∑ x_1 ∈ T, ∑ x_2 ∈ V, (∑ x_3 ∈ U, y x_1 x_3 * X x_3 (x, x_2)) ^ 2 = ∑ x ∈ T, ∑ x_1 ∈ O, ∑ y_1 ∈ V, (∑ a ∈ U, y x a * X a (x_1, y_1)) ^ 2 -/ exact sum_comm

theorem step {W : Finset ε} {O : Finset ι} {X : γ → ι × δ → ℝ} {Y : β × δ → ε → ℝ} (h : Op S T M c) (hX : Op U (O ×ˢ V) X d)
    (hY : Op (T ×ˢ V) W Y e) :
    Op (S ×ˢ U) (O ×ˢ W) (fun a x => ∑ b ∈ T, M a.1 b * ∑ k ∈ V, X a.2 (x.1, k) * Y (b, k) x.2) (d * (c * e)) := by
  refine ⟨mul_nonneg hX.1 (mul_nonneg h.1 hY.1), fun y => ?_⟩
  --> y : α × γ → ℝ
  --> ⊢ ∑ b ∈ O ×ˢ W, (∑ a ∈ S ×ˢ U, y a * ∑ b_1 ∈ T, M a.1 b_1 * ∑ k ∈ V, X a.2 (b.1, k) * Y (b_1, k) b.2) ^ 2 ≤ (d * (c * e)) ^ 2 * ∑ a ∈ S ×ˢ U, y a ^ 2
  grw [hX.chain hY (fun b k => ∑ a ∈ S, y (a, k) * M a b) fun x => by ring_sums, le_sum fun _ _ => h.2 _, sum_product_right]
  --> ⊢ e ^ 2 * (d ^ 2 * (c ^ 2 * ∑ a ∈ U, ∑ a_1 ∈ S, y (a_1, a) ^ 2)) ≤ (d * (c * e)) ^ 2 * ∑ y_1 ∈ U, ∑ x ∈ S, y (x, y_1) ^ 2
  linarith

theorem err {W : Finset ε} {O H I I' K K' R R' : Finset ℕ} {X : ℕ × ℕ → ℕ × ℕ → ℝ} {Y : ℕ × ℕ × ℕ → ε → ℝ}
    (M : ℕ × ℕ → ℕ × ℕ × ℕ → ℝ) (h : Op (I' ×ˢ K') (H ×ˢ I ×ˢ K) M c) (hX : Op (R' ×ˢ H) (O ×ˢ R) X d) (hY : Op (I ×ˢ K ×ˢ R) W Y e) :
    Op (I' ×ˢ K' ×ˢ R') (O ×ˢ W) (fun a x => ∑ b ∈ I ×ˢ K ×ˢ R,
      (∑ h ∈ H, M (a.1, a.2.1) (h, b.1, b.2.1) * X (a.2.2, h) (x.1, b.2.2)) * Y b x.2) (d * (c * e)) := by
  refine ⟨mul_nonneg hX.1 (mul_nonneg h.1 hY.1), fun y => ?_⟩
  --> y : ℕ × ℕ × ℕ → ℝ
  --> ⊢ ∑ b ∈ O ×ˢ W, (∑ a ∈ I' ×ˢ K' ×ˢ R', y a * ∑ b_1 ∈ I ×ˢ K ×ˢ R, (∑ h ∈ H, M (a.1, a.2.1) (h, b_1.1, b_1.2.1) * X (a.2.2, h) (b.1, b_1.2.2)) * Y b_1 b.2) ^ 2 ≤ (d * (c * e)) ^ 2 * ∑ a ∈ I' ×ˢ K' ×ˢ R', y a ^ 2
  have hY := (hY.tr.cols (U := (I ×ˢ K) ×ˢ R) (fun b => (b.1.1, b.1.2, b.2)) (by simp only [sum_product, implies_true])).tr
  --> hY : Op ((I ×ˢ K) ×ˢ R) W (fun b a => Y (b.1.1, b.1.2, b.2) a) e
  grw [hX.chain hY (fun b k => ∑ a ∈ I' ×ˢ K', y (a.1, a.2, k.1) * M a (k.2, b)) fun x => by ring_sums]
  --> ⊢ e ^ 2 * (d ^ 2 * ∑ k ∈ R' ×ˢ H, ∑ b ∈ I ×ˢ K, (∑ a ∈ I' ×ˢ K', y (a.1, a.2, k.1) * M a (k.2, b)) ^ 2) ≤ …
  have := le_sum (S := R') fun k _ => h.2 fun a => y (a.1, a.2, k)
  --> this : ∑ a ∈ R', ∑ b ∈ H ×ˢ I ×ˢ K, (∑ a_1 ∈ I' ×ˢ K', y (a_1.1, a_1.2, a) * M a_1 b) ^ 2 ≤ c ^ 2 * ∑ a ∈ R', ∑ a_1 ∈ I' ×ˢ K', y (a_1.1, a_1.2, a) ^ 2
  rw [sum_comm (t := I' ×ˢ K')] at this
  --> this : … ≤ c ^ 2 * ∑ y_1 ∈ I' ×ˢ K', ∑ x ∈ R', y (y_1.1, y_1.2, x) ^ 2
  simp only [sum_product] at this ⊢
  --> this : ∑ x ∈ R', ∑ x_1 ∈ H, ∑ x_2 ∈ I, ∑ y_1 ∈ K, (∑ x_3 ∈ I', ∑ x_4 ∈ K', y (x_3, x_4, x) * M (x_3, x_4) (x_1, x_2, y_1)) ^ 2 ≤ c ^ 2 * ∑ x ∈ I', ∑ x_1 ∈ K', ∑ x_2 ∈ R', y (x, x_1, x_2) ^ 2
  --> ⊢ e ^ 2 * (d ^ 2 * ∑ x ∈ R', ∑ x_1 ∈ H, ∑ x_2 ∈ I, ∑ x_3 ∈ K, (∑ x_4 ∈ I', ∑ x_5 ∈ K', y (x_4, x_5, x) * M (x_4, x_5) (x_1, x_2, x_3)) ^ 2) ≤ (d * (c * e)) ^ 2 * ∑ x ∈ I', ∑ x_1 ∈ K', ∑ y_1 ∈ R', y (x, x_1, y_1) ^ 2
  linear_combination (e * d) ^ 2 * this

theorem gram [DecidableEq α] (p : α → Prop) [DecidablePred p]
    (h : Op S S (fun a c => ∑ b ∈ T, M a b * M c b - if a = c ∧ p a then 1 else 0) 1e-46) : Op S T M 1.000001 := by
  refine ⟨by norm_num, fun y => ?_⟩
  --> y : α → ℝ  ⊢ ∑ b ∈ T, (∑ a ∈ S, y a * M a b) ^ 2 ≤ 1.000001 ^ 2 * ∑ a ∈ S, y a ^ 2
  have h1 := (nrm_cs S y _).trans (mul_le_mul_of_nonneg_left (h.norm y) nrm_nonneg)
  --> h1 : ∑ a ∈ S, y a * ∑ a_1 ∈ S, y a_1 * (∑ b ∈ T, M a_1 b * M a b - if a_1 = a ∧ p a_1 then 1 else 0) ≤ nrm S y * (1e-46 * nrm S y)
  have h2 : ∑ c ∈ S, y c * ∑ a ∈ S, y a * (if a = c ∧ p a then 1 else 0) ≤ ∑ a ∈ S, y a ^ 2 :=
    sum_le_sum fun a ha => by by_cases hp : p a <;> simp [ite_and, ha, hp, sq, mul_self_nonneg]
  have h3 : ∑ c ∈ S, y c * ∑ a ∈ S, y a * ∑ b ∈ T, M a b * M c b = ∑ b ∈ T, (∑ a ∈ S, y a * M a b) ^ 2 := by
    simp only [sq]; /-> ⊢ ∑ c ∈ S, y c * ∑ a ∈ S, y a * ∑ b ∈ T, M a b * M c b = ∑ x ∈ T, (∑ a ∈ S, y a * M a x) * ∑ a ∈ S, y a * M a x -/ ring_sums
  simp only [mul_sub, sum_sub_distrib] at h1
  --> h1 : (∑ x ∈ S, y x * ∑ x_1 ∈ S, y x_1 * ∑ b ∈ T, M x_1 b * M x b - ∑ x ∈ S, y x * ∑ x_1 ∈ S, y x_1 * if x_1 = x ∧ p x_1 then 1 else 0) ≤ nrm S y * (1e-46 * nrm S y)
  linarith [@nrm_sq _ S y, sq_nonneg (nrm S y)]

theorem inverse [DecidableEq α] (h : Op S S (fun a c => ∑ b ∈ T, M a b * M c b - if a = c then 1 else 0) 1e-46) :
    ∃ D : α → β → ℝ, Op S T D 1e-45 ∧ ∀ a ∈ S, ∀ z : α → ℝ, ∑ b ∈ T, (M a b + D a b) * ∑ c ∈ S, M c b * z c = z a ∧
      ∀ b, (∀ c, M c b = 0) → D a b = 0 := by
  have hM : Op S T M _ := gram (fun _ => True) (by simpa using h)
  --> hM : Op S T M 1.000001
  obtain ⟨E, hE⟩ : ∃ E : α → α → ℝ, ∀ a c, ∑ b ∈ T, M a b * M c b = E a c + if a = c then 1 else 0 :=
    ⟨_, fun _ _ => (sub_add_cancel ..).symm⟩
  simp only [hE, add_sub_cancel_right] at h
  --> h : Op S S (fun a c => E a c) 1e-46
  have low (y x : α → ℝ) (e : ∀ c ∈ S, ∑ a ∈ S, y a * E a c + y c = x c) : nrm S y ≤ 2 * nrm S x := by
    have := nrm_add (k := y) (f := x) le_rfl (h.norm fun a => -y a) fun c hc => by simp [← e c hc]
    --> this : nrm S y ≤ nrm S x + 1e-46 * nrm S fun a => -y a
    rw [show nrm S (fun a => -y a) = nrm S y by simp [nrm]] at this
    --> this : nrm S y ≤ nrm S x + 1e-46 * nrm S y
    linarith [@nrm_nonneg _ S y]
  obtain ⟨R, hR⟩ : ∃ R : α → α → ℝ, ∀ a, ∀ c ∈ S, ∑ x ∈ S, R a x * E x c + R a c = if a = c then 1 else 0 := by
    let A := (Matrix.of (fun a c : S => E a c) + 1).vecMulLinear
    have hA (y : α → ℝ) (c : S) : A (y ∘ (↑)) c = ∑ a ∈ S, y a * E a c + y c := by
      simp only [A, Matrix.vecMulLinear_apply, Matrix.vecMul_add, Matrix.vecMul_one, ← sum_coe_sort S]; /-> ⊢ (Matrix.vecMul (y ∘ Subtype.val) (Matrix.of fun a c => E ↑a ↑c) + y ∘ Subtype.val) c = ∑ i, y ↑i * E ↑i ↑c + y ↑c -/ rfl
    have su := (Subtype.val_injective (p := (· ∈ S))).surjective_comp_right (γ := ℝ)
    --> su : Function.Surjective fun g => g ∘ Subtype.val
    have : Function.Surjective A := LinearMap.surjective_of_injective <| (injective_iff_map_eq_zero _).2 <| su.forall.2 fun y e => by
      --> y : α → ℝ;  e : A (y ∘ Subtype.val) = 0  ⊢ y ∘ Subtype.val = 0
      have := sq_le_of_nrm (low y 0 fun c hc => (hA y ⟨c, hc⟩).symm.trans (congrFun e _))
      --> this : ∑ a ∈ S, y a ^ 2 ≤ (2 * nrm S 0) ^ 2
      ext c
      --> c : ↥S  ⊢ (y ∘ Subtype.val) c = 0 c
      simpa [nrm] using (single_le_sum (fun a _ => sq_nonneg (y a)) c.2).trans this
    choose R hR using fun a : α => this.comp su fun c => if a = c then 1 else 0
    --> R : α → α → ℝ
    --> hR : ∀ (a : α), (⇑A ∘ fun g => g ∘ Subtype.val) (R a) = fun c => if a = ↑c then 1 else 0
    exact ⟨R, fun a c hc => (hA _ ⟨c, hc⟩).symm.trans (congrFun (hR a) _)⟩
  have oR : Op S S R 2 := of_norm (by norm_num) fun y => low _ _ fun c hc => by
    --> y : α → ℝ;  c : α;  hc : c ∈ S
    --> ⊢ ∑ a ∈ S, (∑ a_1 ∈ S, y a_1 * R a_1 a) * E a c + ∑ a ∈ S, y a * R a c = y c
    trans ∑ a ∈ S, y a * (∑ x ∈ S, R a x * E x c + R a c)
    --> ⊢ … = ∑ a ∈ S, y a * (∑ x ∈ S, R a x * E x c + R a c)
    · simp only [mul_add, sum_add_distrib, mul_sum, sum_mul, mul_assoc]; /-> ⊢ ∑ x ∈ S, ∑ x_1 ∈ S, y x_1 * (R x_1 x * E x c) + ∑ a ∈ S, y a * R a c = ∑ x ∈ S, ∑ i ∈ S, y x * (R x i * E i c) + ∑ a ∈ S, y a * R a c -/ rw [sum_comm]
    --> ⊢ ∑ a ∈ S, y a * (∑ x ∈ S, R a x * E x c + R a c) = y c
    · simp [hR _ c hc, hc]
  refine ⟨fun a b => ∑ x ∈ S, R a x * M x b - M a b, ?_, fun a ha z => ⟨?_, by simp +contextual⟩⟩
  --> ⊢ Op S T (fun a b => ∑ x ∈ S, R a x * M x b - M a b) 1e-45
  · refine ((((oR.comp h).comp hM).scale (w := fun _ => -1) zero_le_one (by simp)).mono (by norm_num)).congr fun a ha b _ => ?_
    --> a : α;  ha : a ∈ S;  b : β;  x✝ : b ∈ T
    --> ⊢ ∑ x ∈ S, R a x * M x b - M a b = -1 * ∑ b_1 ∈ S, (∑ b ∈ S, R a b * E b b_1) * M b_1 b
    simp +contextual [fun c hc => eq_sub_of_add_eq (hR a c hc), sub_mul, ha]
  --> a : α;  ha : a ∈ S;  z : α → ℝ
  --> ⊢ ∑ b ∈ T, (M a b + (fun a b => ∑ x ∈ S, R a x * M x b - M a b) a b) * ∑ c ∈ S, M c b * z c = z a
  · trans ∑ c ∈ S, (∑ x ∈ S, R a x * ∑ b ∈ T, M x b * M c b) * z c
    --> ⊢ … = ∑ c ∈ S, (∑ x ∈ S, R a x * ∑ b ∈ T, M x b * M c b) * z c
    · simp only [add_sub_cancel]; /-> ⊢ ∑ x ∈ T, (∑ x_1 ∈ S, R a x_1 * M x_1 x) * ∑ c ∈ S, M c x * z c = … -/ ring_sums
    --> ⊢ ∑ c ∈ S, (∑ x ∈ S, R a x * ∑ b ∈ T, M x b * M c b) * z c = z a
    · simp +contextual [hE, mul_add, sum_add_distrib, hR, ha]

end Op

open scoped MatrixOrder in
theorem factor [Fintype α] {G : Matrix α α ℝ} (h : G.PosSemidef) {f : α → β} (hf : f.Injective) :
    ∃ Z : β → α → ℝ, ∀ a b, G a b = ∑ x, Z (f a) x * Z (f b) x := by
  obtain ⟨g, rfl⟩ := Light.psd_sum h
  --> g : α → α → ℝ;  h : (∑ k, Matrix.vecMulVec (g k) (g k)).PosSemidef
  --> ⊢ ∃ Z, ∀ (a b : α), (∑ k, Matrix.vecMulVec (g k) (g k)) a b = ∑ x, Z (f a) x * Z (f b) x
  exact ⟨f.extend (flip g) 0, by simp [hf.extend_apply, Matrix.sum_apply, Matrix.vecMulVec, flip]⟩
theorem factor' {G : Matrix α α ℝ} (h : G.PosSemidef) (S : Finset α) :
    ∃ Z : α → S → ℝ, ∀ a ∈ S, ∀ b ∈ S, G a b = ∑ x, Z a x * Z b x :=
  (factor (h.submatrix ((↑) : S → α)) Subtype.val_injective).imp fun _ h a ha b hb => h ⟨a, ha⟩ ⟨b, hb⟩

theorem quad_eq {G : α → α → ℝ} {Z : α → β → ℝ} (h : ∀ a ∈ S, ∀ b ∈ S, G a b = ∑ x ∈ T, Z a x * Z b x) (y : α → ℝ) :
    ∑ a ∈ S, ∑ b ∈ S, y a * G a b * y b = ∑ x ∈ T, (∑ a ∈ S, y a * Z a x) ^ 2 := by
  simp +contextual only [h, sq]; /-> ⊢ ∑ x ∈ S, ∑ x_1 ∈ S, (y x * ∑ x_2 ∈ T, Z x x_2 * Z x_1 x_2) * y x_1 = ∑ x ∈ T, (∑ a ∈ S, y a * Z a x) * ∑ a ∈ S, y a * Z a x -/ ring_sums

/-- The Clebsch–Gordan matrix `W` is a contraction. -/
theorem recouple {L : Finset ℕ} {W : β → γ → ℕ → ℕ → ℕ → ℝ} {sig : γ → ℕ → ℕ} {la : α → ℕ} {lb : δ → ℕ} {A : γ → α → δ → ℝ} {c : ℝ}
    (hW : ∀ k ∈ L, ∃ M, Op ((L ×ˢ L) ×ˢ U) (T ×ˢ L) M c ∧ ∀ o g l m n, sig g l = k → W o g l m n = M ((l, m), g) (o, n))
    (hl : ∀ a ∈ S, la a ∈ L) (hA : ∀ g, ∀ a ∈ S, ∀ b ∈ V, lb b ≠ sig g (la a) → A g a b = 0) (z : α → ℕ → ℝ) (y : δ → ℝ) :
    ∑ k ∈ L, ∑ x ∈ T ×ˢ L, (∑ b ∈ V, (if lb b = k then ∑ a ∈ S, ∑ m ∈ L, z a m * ∑ g ∈ U, A g a b * W x.1 g (la a) m x.2 else 0) * y b) ^ 2 ≤
      c ^ 2 * ∑ x ∈ (L ×ˢ L) ×ˢ U, (∑ b ∈ V, (∑ a ∈ S, (if la a = x.1.1 then z a x.1.2 else 0) * A x.2 a b) * y b) ^ 2 := by
  let v (x : (ℕ × ℕ) × γ) := ∑ b ∈ V, (∑ a ∈ S, (if la a = x.1.1 then z a x.1.2 else 0) * A x.2 a b) * y b
  trans c ^ 2 * ∑ k ∈ L, ∑ x ∈ (L ×ˢ L) ×ˢ U, (if sig x.2 x.1.1 = k then v x else 0) ^ 2
  --> ⊢ … ≤ c ^ 2 * ∑ k ∈ L, ∑ x ∈ (L ×ˢ L) ×ˢ U, (if sig x.2 x.1.1 = k then v x else 0) ^ 2
  · refine le_sum fun k hk => ?_
    --> k : ℕ;  hk : k ∈ L
    --> ⊢ ∑ x ∈ T ×ˢ L, (∑ b ∈ V, (if lb b = k then ∑ a ∈ S, ∑ m ∈ L, z a m * ∑ g ∈ U, A g a b * W x.1 g (la a) m x.2 else 0) * y b) ^ 2 ≤ c ^ 2 * ∑ x ∈ (L ×ˢ L) ×ˢ U, (if sig x.2 x.1.1 = k then v x else 0) ^ 2
    obtain ⟨M, hM, e⟩ := hW k hk
    --> M : (ℕ × ℕ) × γ → β × ℕ → ℝ;  hM : Op ((L ×ˢ L) ×ˢ U) (T ×ˢ L) M c
    --> e : ∀ (o : β) (g : γ) (l m n : ℕ), sig g l = k → W o g l m n = M ((l, m), g) (o, n)
    refine (c1 fun x _ => congrArg (· ^ 2) (Eq.symm ?_)).trans_le (hM.2 _)
    --> x : β × ℕ;  x✝ : x ∈ T ×ˢ L
    --> ⊢ ∑ a ∈ (L ×ˢ L) ×ˢ U, (if sig a.2 a.1.1 = k then v a else 0) * M a x = ∑ b ∈ V, …
    simp only [v, mul_sum, sum_mul, sum_product, ite_sum_zero]
    --> ⊢ ∑ x_1 ∈ L, ∑ x_2 ∈ L, ∑ x_3 ∈ U, ∑ x_4 ∈ V, ∑ x_5 ∈ S, (if sig x_3 x_1 = k then (if la x_5 = x_1 then z x_5 x_2 else 0) * A x_3 x_5 x_4 * y x_4 else 0) * M ((x_1, x_2), x_3) x = ∑ x_1 ∈ V, ∑ x_2 ∈ S, ∑ x_3 ∈ L, ∑ i ∈ U, (if lb x_1 = k then z x_2 x_3 * (A i x_2 x_1 * W x.1 i (la x_2) x_3 x.2) else 0) * y x_1
    refine c4 fun b hb => c4 fun a ha => ?_
    --> b : δ;  hb : b ∈ V;  a : α;  ha : a ∈ S
    --> ⊢ ∑ a_1 ∈ L, ∑ b_1 ∈ L, ∑ c ∈ U, (if sig c a_1 = k then (if la a = a_1 then z a b_1 else 0) * A c a b * y b else 0) * M ((a_1, b_1), c) x = ∑ x_1 ∈ L, ∑ i ∈ U, (if lb b = k then z a x_1 * (A i a b * W x.1 i (la a) x_1 x.2) else 0) * y b
    rw [sum_eq_single_of_mem _ (hl a ha) fun l _ h => by simp [h.symm]]
    --> ⊢ ∑ b_1 ∈ L, ∑ c ∈ U, (if sig c (la a) = k then (if la a = la a then z a b_1 else 0) * A c a b * y b else 0) * M ((la a, b_1), c) x = …
    refine c1 fun m _ => c1 fun g _ => ?_
    --> m : ℕ;  x✝¹ : m ∈ L;  g : γ;  x✝ : g ∈ U
    --> ⊢ (if sig g (la a) = k then (if la a = la a then z a m else 0) * A g a b * y b else 0) * M ((la a, m), g) x = (if lb b = k then z a m * (A g a b * W x.1 g (la a) m x.2) else 0) * y b
    by_cases h : lb b = sig g (la a)
    --> h : lb b = sig g (la a)
    · rw [h, if_pos rfl]; split_ifs with h
      --> h : sig g (la a) = k
      --> ⊢ z a m * A g a b * y b * M ((la a, m), g) x = z a m * (A g a b * W x.1 g (la a) m x.2) * y b
      · rw [e _ _ _ _ _ h]; /-> ⊢ z a m * A g a b * y b * M ((la a, m), g) x = z a m * (A g a b * M ((la a, m), g) (x.1, x.2)) * y b -/ ring
      --> h : ¬sig g (la a) = k  ⊢ 0 * M ((la a, m), g) x = 0 * y b
      · ring
    --> h : ¬lb b = sig g (la a)
    · simp [hA g a ha b hb h]
  --> ⊢ c ^ 2 * ∑ k ∈ L, ∑ x ∈ (L ×ˢ L) ×ˢ U, (if sig x.2 x.1.1 = k then v x else 0) ^ 2 ≤ …
  · rw [sum_comm]; gcongr with x
    --> x : (ℕ × ℕ) × γ;  a✝ : x ∈ (L ×ˢ L) ×ˢ U
    --> ⊢ ∑ x_1 ∈ L, (if sig x.2 x.1.1 = x_1 then v x else 0) ^ 2 ≤ …
    simp only [ite_pow, zero_pow two_ne_zero, sum_ite_eq]; split_ifs
    --> h✝ : sig x.2 x.1.1 ∈ L
    --> ⊢ v x ^ 2 ≤ (∑ b ∈ V, (∑ a ∈ S, (if la a = x.1.1 then z a x.1.2 else 0) * A x.2 a b) * y b) ^ 2
    exacts [le_rfl, sq_nonneg _]

end
end Kag.Rx
end

section -- Ten.Digit
/-! The table of limbs. -/
namespace Kag.Ten
noncomputable section
open Finset Numerics Lib Rx
open VM (mant pre_zero)

variable {v w i z k l n j s t m a y B N : ℕ}

theorem flip_spec (v : ℕ) : L_mat (Tn_flip v) = L_mat v ∧ (L_tr (Tn_flip v) = 0 ↔ ¬L_tr v = 0) ∧
    L_rs (Tn_flip v) = L_cs v ∧ L_cs (Tn_flip v) = L_rs v := by
  have : L_tr v < 2 ∧ L_rs v < 1024 ∧ L_cs v < 1024 := by simp only [L_tr, L_rs, L_cs]; /-> ⊢ v / 1048576 % 2 < 2 ∧ v / 1024 % 1024 < 1024 ∧ v % 1024 < 1024 -/ omega
  rw [Tn_flip]; revert this; generalize L_mat v = a, L_tr v = b, L_rs v = c, L_cs v = d
  --> a b c d : ℕ
  --> ⊢ b < 2 ∧ c < 1024 ∧ d < 1024 → L_mat (((2 * a + 1 - b) * 1024 + d) * 1024 + c) = a ∧ (L_tr (((2 * a + 1 - b) * 1024 + d) * 1024 + c) = 0 ↔ ¬b = 0) ∧ L_rs (((2 * a + 1 - b) * 1024 + d) * 1024 + c) = d ∧ L_cs (((2 * a + 1 - b) * 1024 + d) * 1024 + c) = c
  simp only [L_mat, L_tr, L_rs, L_cs]; intro h
  --> h : b < 2 ∧ c < 1024 ∧ d < 1024
  --> ⊢ … / 2097152 = a ∧ (… / 1048576 % 2 = 0 ↔ ¬b = 0) ∧ … / 1024 % 1024 = d ∧ … % 1024 = c
  refine ⟨?_, ?_, ?_, ?_⟩ <;> omega

theorem view_flip : L_view (Tn_flip v) i j = L_view v j i := by simp only [L_view, flip_spec, ite_not]; /-> ⊢ (L_sc (L_cs v) i * if L_tr v = 0 then L_val (L_mat v) j i else L_val (L_mat v) i j) * L_sc (L_rs v) j = (L_sc (L_rs v) j * if L_tr v = 0 then L_val (L_mat v) j i else L_val (L_mat v) i j) * L_sc (L_cs v) i -/ ring
theorem rt_flip : Tn_rt (Tn_flip v) = Tn_ct v := by simp only [Tn_rt, Tn_ct, flip_spec, ite_not]
theorem ct_flip : Tn_ct (Tn_flip v) = Tn_rt v := by simp only [Tn_rt, Tn_ct, flip_spec, ite_not]

theorem exp_two (c : ℕ) : L_exp (2 * c) = 2 ^ (c - 512 : ℤ) := by simp [exp_eq]
theorem exp_one : L_exp 1024 = 1 := by simpa using exp_two 512
theorem exp_two_pos (c : ℕ) : 0 < L_exp (2 * c) := by rw [exp_two]; /-> ⊢ 0 < 2 ^ (↑c - 512) -/ positivity

theorem view_val : L_view v i j = L_sc (L_rs v) i * Tn_val v i j * L_sc (L_cs v) j := by rw [L_view, Tn_val]

theorem pre_eq {b h : ℕ} (n) : V_pre m a b h n = (if n = 0 then 0 else V_pre m a b h (n - 1)) * 2 ^ 50 + V_chunk m a b h n := by
  cases n; /-> ⊢ V_pre m a b h 0 = (if 0 = 0 then 0 else V_pre m a b h (0 - 1)) * 2 ^ 50 + V_chunk m a b h 0 -/ exacts [by simp [pre_zero, V_chunk], VM.pre_succ]

theorem limb_eq {b ex h} {Y : ℝ} (hm : m < 1048576) (hh : L_head m a b = h) (hY : Y = mant m a b h * 2 ^ ((h % 2048 / 2 + ex : ℕ) - 4096 : ℤ)) :
    0 < Id_limb m a b ex l s → (l = s % 16 → ⌊Y⌋₊ = Y) ∧
    (Id_limb m a b ex l s - 2 ^ 30 : ℤ) = (-1) ^ (h % 2048) * (if s / 16 ≤ l + 1 then ⌊Y⌋₊ else ⌊Y⌋₊ % 2 ^ 30 : ℕ) := by
  subst hh; rw [Id_limb_eq]; extract_lets h e q r c p x; intro g
  --> hY : Y = mant m a b (L_head m a b) * 2 ^ (↑(L_head m a b % 2048 / 2 + ex) - 4096);  e q r c p x : ℕ
  --> g : 0 < if l ≠ s % 16 ∨ L_len h ≤ q ∧ c % p = 0 then 1073741824 + x - x * (h % 2 * 2) else 0
  --> ⊢ (l = s % 16 → ↑⌊Y⌋₊ = Y) ∧ ↑(if l ≠ s % 16 ∨ L_len h ≤ q ∧ c % p = 0 then 1073741824 + x - x * (h % 2 * 2) else 0) - 2 ^ 30 = (-1) ^ (L_head m a b % 2048) * …
  have k := (ite_ne_right_iff.1 g.ne').1
  --> k : l ≠ s % 16 ∨ L_len h ≤ q ∧ c % p = 0
  obtain ⟨t, ht⟩ : ∃ t : ℕ, (e - 4096 : ℤ) = (50 * q : ℕ) - t := ⟨50 * q + 4096 - e, by omega⟩
  have hc : V_chunk m a b h q = c := by rw [V_chunk, if_pos hm]
  have hr : r = 50 ∧ q = 0 ∨ r = t ∧ r ≤ 50 := by omega
  let P := if q = 0 then 0 else V_pre m a b h (q - 1)
  have E : V_pre m a b h q = (c / p + P * 2 ^ (50 - r)) * 2 ^ t + c % p := by
    rw [pre_eq, hc]
    --> ⊢ (if q = 0 then 0 else V_pre m a b h (q - 1)) * 2 ^ 50 + c = (c / p + P * 2 ^ (50 - r)) * 2 ^ t + c % p
    obtain ⟨u, v⟩ | ⟨u, v⟩ := hr
    --> u : r = 50;  v : q = 0
    · have := hc ▸ VM.chunk_lt m a b h q
      --> this : c < 2 ^ 50
      simp only [P, p, L_pow, u, v, if_true, Nat.div_eq_of_lt this, Nat.mod_eq_of_lt this, zero_mul, zero_add]
    --> u : r = t;  v : r ≤ 50
    rw [← u, add_mul, mul_assoc, ← pow_add, Nat.sub_add_cancel v, add_right_comm, add_comm]
    --> ⊢ c + (if q = 0 then 0 else V_pre m a b h (q - 1)) * 2 ^ 50 = c / p * 2 ^ r + c % p + P * 2 ^ 50
    exact congrArg (· + _) (Nat.div_add_mod' ..).symm
  have hF : ⌊Y⌋₊ = c / p + P * 2 ^ (50 - r) := by
    rw [hY, VM.floor_pre q t ht, E, mix_div (b := c % p) ((Nat.mod_lt _ (Nat.two_pow_pos r)).trans_le (Nat.pow_le_pow_right two_pos (by omega)))]
  refine ⟨fun z => ?_, ?_⟩
  --> z : l = s % 16  ⊢ ↑⌊Y⌋₊ = Y
  · obtain ⟨u, v⟩ := k.neg_resolve_left z
    --> u : L_len h ≤ q;  v : c % p = 0
    rw [hF, hY, ht, mant, VM.pre_sum, sum_subset (range_subset_range.2 (Nat.succ_le_succ u)), ← VM.pre_sum, E, v, add_zero, zpow_sub₀ two_ne_zero, zpow_natCast, zpow_natCast, pow_mul]
    --> ⊢ ↑(c / p + P * 2 ^ (50 - r)) = ↑((c / p + P * 2 ^ (50 - r)) * 2 ^ t) / (2 ^ 50) ^ q * ((2 ^ 50) ^ q / 2 ^ t)
    · have : 0 < (2 ^ 50 : ℝ) ^ q := by positivity
      generalize c / p + _ = f, (2 ^ 50 : ℝ) ^ q = d at this ⊢
      --> f : ℕ;  d : ℝ;  this : 0 < d  ⊢ ↑f = ↑(f * 2 ^ t) / d * (d / 2 ^ t)
      push_cast; /-> ⊢ ↑f = ↑f * 2 ^ t / d * (d / 2 ^ t) -/ field_simp
    --> ⊢ ∀ x ∈ range q.succ, x ∉ range (L_len h).succ → ↑(V_chunk m a b (L_head m a b) x) / (2 ^ 50) ^ x = 0
    intro n _ hn; rw [mem_range, not_lt] at hn; rw [V_chunk, if_neg (Nat.ne_zero_of_lt hn), if_pos (by exact hn)]; /-> n : ℕ;  a✝ : n ∈ range q.succ;  hn : (L_len h).succ ≤ n  ⊢ ↑0 / (2 ^ 50) ^ n = 0 -/ simp
  --> ⊢ ↑(if l ≠ s % 16 ∨ L_len h ≤ q ∧ c % p = 0 then 1073741824 + x - x * (h % 2 * 2) else 0) - 2 ^ 30 = (-1) ^ (L_head m a b % 2048) * ↑(if s / 16 ≤ l + 1 then ⌊Y⌋₊ else ⌊Y⌋₊ % 2 ^ 30)
  have hx : x = if s / 16 ≤ l + 1 then ⌊Y⌋₊ else ⌊Y⌋₊ % 2 ^ 30 := by
    simp only [hF, x, P, L_pow]; clear * - hm; clear_value p c r q
    obtain _ | q := q
    · simp
    simp only [q.succ_ne_zero, if_false, false_or, Nat.add_sub_cancel, add_eq_right]
    --> ⊢ (if s / 16 ≤ l + 1 then c / p + (if q = 0 then L_top h else V_pre m a b h q) * 2 ^ (50 - r) else (if r ≤ 20 then c / p else c / p + (if q = 0 then L_top h else if L_len h < q then 0 else L_word m a b q) % 1073741824 * 2 ^ (50 - r)) % 1073741824) = if s / 16 ≤ l + 1 then c / p + V_pre m a b h q * 2 ^ (50 - r) else (c / p + V_pre m a b h q * 2 ^ (50 - r)) % 2 ^ 30
    refine congrArg₂ _ (by split <;> simp [*, pre_zero]) ?_
    --> ⊢ (if r ≤ 20 then c / p else c / p + (if q = 0 then L_top h else if L_len h < q then 0 else L_word m a b q) % 1073741824 * 2 ^ (50 - r)) % 1073741824 = (c / p + V_pre m a b h q * 2 ^ (50 - r)) % 2 ^ 30
    split
    --> h✝ : r ≤ 20  ⊢ c / p % 1073741824 = (c / p + V_pre m a b h q * 2 ^ (50 - r)) % 2 ^ 30
    · obtain ⟨d, e⟩ := (pow_dvd_pow 2 (show 30 ≤ 50 - r by omega)).mul_left (V_pre m a b h q); /-> d : ℕ;  e : V_pre m a b h q * 2 ^ (50 - r) = 2 ^ 30 * d -/ omega
    --> h✝ : ¬r ≤ 20  ⊢ (c / p + …) % 1073741824 = …
    refine Nat.ModEq.add_left _ (.mul_right _ ?_)
    --> ⊢ … ≡ V_pre m a b h q [MOD 1073741824]
    rw [Nat.ModEq, pre_eq, V_chunk, if_pos hm]; /-> ⊢ … % 1073741824 = ((if q = 0 then 0 else V_pre m a b h (q - 1)) * 2 ^ 50 + if q = 0 then L_top h else if L_len h < q then 0 else L_word m a b q % 1125899906842624) % 1073741824 -/ split_ifs <;> omega
  rw [if_pos k] at g ⊢
  --> g : 0 < 1073741824 + x - x * (h % 2 * 2)  ⊢ ↑(1073741824 + x - x * (h % 2 * 2)) - 2 ^ 30 = …
  rw [← hx, neg_one_pow_eq_pow_mod_two, Nat.mod_mod_of_dvd h (by decide)]
  --> ⊢ ↑(1073741824 + x - x * (h % 2 * 2)) - 2 ^ 30 = (-1) ^ (h % 2) * ↑x
  clear_value x; clear * - g
  obtain e | e := Nat.mod_two_eq_zero_or_one h <;> simp only [e, pow_zero, pow_one] at g ⊢ <;> omega

def dig30 (z i l j : ℕ) : ℕ := letI s := Id_span (64 * z + j / 64); if s % 16 ≤ l ∧ l < s / 16 then
  Id_limb (z / 128) (if z / 64 % 2 = 0 then i else j) (if z / 64 % 2 = 0 then j else i) (4096 - (Id_e z + 30 * l)) l s else 1073741824

abbrev Limb31 (x : ℕ) : Prop := 0 < x ∧ x < 2147483648

theorem dig_sum {v L : ℕ} (hv : L_mat v < 1048576) (hz : z / 128 = L_mat v ∧ z / 64 % 2 = L_tr v) (he : Id_e z + 30 * L ≤ 4096)
    (S : Id_span (64 * z + j / 64) = s) (hs : s % 16 < s / 16 ∧ s / 16 ≤ L) (g : ∀ l, s % 16 ≤ l ∧ l < s / 16 → 0 < dig30 z i l j) :
    ∑ l ∈ range L, (dig30 z i l j - 2 ^ 30 : ℤ) * L_exp (2 * (Id_e z + 30 * l)) = Tn_val v i j := by
  simp +contextual only [dig30, hz, S, and_self, if_true] at g ⊢
  --> g : ∀ (l : ℕ), s % 16 ≤ l ∧ l < s / 16 → 0 < Id_limb (L_mat v) (if L_tr v = 0 then i else j) (if L_tr v = 0 then j else i) (4096 - (Id_e z + 30 * l)) l s
  --> ⊢ ∑ x ∈ range L, ↑(↑(if s % 16 ≤ x ∧ x < s / 16 then Id_limb (L_mat v) (if L_tr v = 0 then i else j) (if L_tr v = 0 then j else i) (4096 - (Id_e z + 30 * x)) x s else 1073741824) - 2 ^ 30) * L_exp (2 * (Id_e z + 30 * x)) = Tn_val v i j
  rw [← sum_subset (s₁ := Ico (s % 16) (s / 16)) (fun _ => by simp; omega) fun l _ h => by rw [if_neg (mem_Ico.not.1 h)]; /-> l : ℕ;  x✝ : l ∈ range L;  h : l ∉ Ico (s % 16) (s / 16)  ⊢ ↑(↑1073741824 - 2 ^ 30) * L_exp (2 * (Id_e z + 30 * l)) = 0 -/ norm_num,
    Tn_val, ← apply_ite₂ (L_val _), ← VM.val_lib hv, sum_Ico_eq_sum_range, VM.val_mant]
  clear hz S
  generalize L_mat v = m, ite (L_tr v = 0) i j = a, ite (L_tr v = 0) j i = b, Id_e z = e at *
  --> m a b e : ℕ;  hv : m < 1048576;  he : e + 30 * L ≤ 4096
  --> g : ∀ (l : ℕ), s % 16 ≤ l ∧ l < s / 16 → 0 < Id_limb m a b (4096 - (e + 30 * l)) l s
  --> ⊢ ∑ k ∈ range (s / 16 - s % 16), ↑(↑(if s % 16 ≤ s % 16 + k ∧ s % 16 + k < s / 16 then Id_limb m a b (4096 - (e + 30 * (s % 16 + k))) (s % 16 + k) s else 1073741824) - 2 ^ 30) * L_exp (2 * (e + 30 * (s % 16 + k))) = L_exp (L_head m a b % 2048) * mant m a b (L_head m a b)
  generalize hh : L_head m a b = h
  --> h : ℕ;  hh : L_head m a b = h  ⊢ … = L_exp (h % 2048) * mant m a b h
  replace g l hl := limb_eq hv hh rfl (g l hl)
  have E := (g _ ⟨le_rfl, hs.1⟩).1 rfl
  --> E : ↑⌊mant m a b h * 2 ^ (↑(h % 2048 / 2 + (4096 - (e + 30 * (s % 16)))) - 4096)⌋₊ = mant m a b h * 2 ^ (↑(h % 2048 / 2 + (4096 - (e + 30 * (s % 16)))) - 4096)
  generalize hN : ⌊(_ : ℝ)⌋₊ = N at E
  --> N : ℕ;  hN : ⌊mant m a b h * 2 ^ (↑(h % 2048 / 2 + (4096 - (e + 30 * (s % 16)))) - 4096)⌋₊ = N
  --> E : ↑N = mant m a b h * 2 ^ (↑(h % 2048 / 2 + (4096 - (e + 30 * (s % 16)))) - 4096)
  have T := sum_range_sub' (fun l => (if s / 16 ≤ s % 16 + l then 0 else (N / 2 ^ (30 * l) : ℕ) * 2 ^ (30 * l) : ℝ)) (s / 16 - s % 16)
  --> T : ∑ i ∈ range (s / 16 - s % 16), ((if s / 16 ≤ s % 16 + i then 0 else ↑(N / 2 ^ (30 * i)) * 2 ^ (30 * i)) - if s / 16 ≤ s % 16 + (i + 1) then 0 else ↑(N / 2 ^ (30 * (i + 1))) * 2 ^ (30 * (i + 1))) = (if s / 16 ≤ s % 16 + 0 then 0 else ↑(N / 2 ^ (30 * 0)) * 2 ^ (30 * 0)) - if s / 16 ≤ s % 16 + (s / 16 - s % 16) then 0 else ↑(N / 2 ^ (30 * (s / 16 - s % 16))) * 2 ^ (30 * (s / 16 - s % 16))
  rw [if_neg (by omega), if_pos (by omega)] at T
  --> T : … = ↑(N / 2 ^ (30 * 0)) * 2 ^ (30 * 0) - 0
  trans (-1) ^ (h % 2048) * 2 ^ ((e + 30 * (s % 16) : ℕ) - 512 : ℤ) * ((N / 2 ^ (30 * 0) : ℕ) * 2 ^ (30 * 0) - 0)
  --> ⊢ … = (-1) ^ (h % 2048) * 2 ^ (↑(e + 30 * (s % 16)) - 512) * (↑(N / 2 ^ (30 * 0)) * 2 ^ (30 * 0) - 0)
  · rw [← T, mul_sum]; refine c1 fun l hl => ?_
    --> l : ℕ;  hl : l ∈ range (s / 16 - s % 16)
    --> ⊢ ↑(↑(if s % 16 ≤ s % 16 + l ∧ s % 16 + l < s / 16 then Id_limb m a b (4096 - (e + 30 * (s % 16 + l))) (s % 16 + l) s else 1073741824) - 2 ^ 30) * L_exp (2 * (e + 30 * (s % 16 + l))) = … * ((if s / 16 ≤ s % 16 + l then 0 else ↑(N / 2 ^ (30 * l)) * 2 ^ (30 * l)) - if s / 16 ≤ s % 16 + (l + 1) then 0 else ↑(N / 2 ^ (30 * (l + 1))) * 2 ^ (30 * (l + 1)))
    rw [mem_range] at hl
    --> hl : l < s / 16 - s % 16
    have : ⌊mant m a b h * 2 ^ ((h % 2048 / 2 + (4096 - (e + 30 * (s % 16 + l))) : ℕ) - 4096 : ℤ)⌋₊ = N / 2 ^ (30 * l) := by
      rw [← hN, ← VM.floor_shift]; congr 3; /-> ⊢ … - 4096 = ↑(h % 2048 / 2 + (4096 - (e + 30 * (s % 16)))) - 4096 - ↑(30 * l) -/ omega
    rw [if_pos (by omega), (g _ (by omega)).2, this, if_neg (c := _ ≤ _ + l) (by omega), add_assoc, exp_two, mul_add_one, pow_add _ (30 * l) 30, pow_add _ (30 * l) 30, ← Nat.div_div_eq_div_mul,
      show ((e + 30 * (s % 16 + l) : ℕ) - 512 : ℤ) = (e + 30 * (s % 16) : ℕ) - 512 + (30 * l : ℕ) by omega, zpow_add₀ two_ne_zero, zpow_natCast]
    --> ⊢ ↑((-1) ^ (h % 2048) * ↑(if s / 16 ≤ s % 16 + (l + 1) then N / 2 ^ (30 * l) else N / 2 ^ (30 * l) % 2 ^ 30)) * (2 ^ (↑(e + 30 * (s % 16)) - 512) * 2 ^ (30 * l)) = … * (↑(N / 2 ^ (30 * l)) * 2 ^ (30 * l) - if s / 16 ≤ s % 16 + (l + 1) then 0 else ↑(N / 2 ^ (30 * l) / 2 ^ 30) * (2 ^ (30 * l) * 2 ^ 30))
    generalize N / 2 ^ (30 * l) = F, (_ - 512 : ℤ) = x
    --> F : ℕ;  x : ℤ
    --> ⊢ ↑((-1) ^ (h % 2048) * ↑(if s / 16 ≤ s % 16 + (l + 1) then F else F % 2 ^ 30)) * (2 ^ x * 2 ^ (30 * l)) = (-1) ^ (h % 2048) * 2 ^ x * (↑F * 2 ^ (30 * l) - if s / 16 ≤ s % 16 + (l + 1) then 0 else ↑(F / 2 ^ 30) * (2 ^ (30 * l) * 2 ^ 30))
    have := congrArg (Nat.cast (R := ℝ)) (Nat.div_add_mod F (2 ^ 30))
    --> this : ↑(2 ^ 30 * (F / 2 ^ 30) + F % 2 ^ 30) = ↑F
    generalize F / _ = u, F % _ = w at this ⊢
    --> u w : ℕ;  this : ↑(2 ^ 30 * u + w) = ↑F
    --> ⊢ ↑((-1) ^ (h % 2048) * ↑(if s / 16 ≤ s % 16 + (l + 1) then F else w)) * (2 ^ x * 2 ^ (30 * l)) = (-1) ^ (h % 2048) * 2 ^ x * (↑F * 2 ^ (30 * l) - if s / 16 ≤ s % 16 + (l + 1) then 0 else ↑u * (2 ^ (30 * l) * 2 ^ 30))
    split <;> push_cast [← this] <;> ring
  --> ⊢ (-1) ^ (h % 2048) * 2 ^ (↑(e + 30 * (s % 16)) - 512) * (↑(N / 2 ^ (30 * 0)) * 2 ^ (30 * 0) - 0) = L_exp (h % 2048) * mant m a b h
  simp only [mul_zero, pow_zero, Nat.div_one, mul_one, sub_zero, E, exp_eq]
  --> ⊢ … * (mant m a b h * 2 ^ (↑(h % 2048 / 2 + (4096 - (e + 30 * (s % 16)))) - 4096)) = (-1) ^ (h % 2048) * 2 ^ (↑(h % 2048 / 2) - 512) * mant m a b h
  rw [mul_comm (mant ..), ← mul_assoc, mul_assoc (_ ^ _), ← zpow_add₀ two_ne_zero]; congr 3; /-> ⊢ ↑(e + 30 * (s % 16)) - 512 + (↑(h % 2048 / 2 + (4096 - (e + 30 * (s % 16)))) - 4096) = ↑(h % 2048 / 2) - 512 -/ omega

def wz (x : ℕ) : ℤ := Kern.w (0x4000000040000000 + x)

theorem acc_rep {p} {c : ℤ} (hs : VM.Rep s c) (h : Id_acc n p s ≠ 0) :
    VM.Rep (Id_acc n p s) (∑ k ∈ range (n + 1), wz (Id_digit (p + k)) + c) ∧ ∀ k ≤ n, Id_digit (p + k) ≠ 0 := by
  induction n using Nat.strong_induction_on generalizing s c with | _ n ih
  --> ih : ∀ m < n, ∀ {s : ℕ} {c : ℤ}, VM.Rep s c → Id_acc m p s ≠ 0 → VM.Rep (Id_acc m p s) (∑ k ∈ range (m + 1), wz (Id_digit (p + k)) + c) ∧ ∀ k ≤ m, Id_digit (p + k) ≠ 0
  have := (VM.Rep.self _ (Kern.w_lt (0x4000000040000000 + Id_digit (p + n)))).add hs
  --> this : VM.Rep (K_add (Kern.w (4611686019501129728 + Id_digit (p + n))) s) (↑(Kern.w (4611686019501129728 + Id_digit (p + n))) + c)
  rw [Id_acc_eq] at h ⊢
  --> h : (have w := Id_digit (p + n); have t := K_add (K_w (4611686019501129728 + w) 0 0) s; if w = 0 then 0 else if n = 0 then t else Id_acc (n - 1) p t) ≠ 0
  --> ⊢ VM.Rep (have w := Id_digit (p + n); have t := K_add (K_w (4611686019501129728 + w) 0 0) s; if w = 0 then 0 else if n = 0 then t else Id_acc (n - 1) p t) … ∧ ∀ k ≤ n, Id_digit (p + k) ≠ 0
  simp only [Kern.w_eq] at h ⊢
  --> h : (if Id_digit (p + n) = 0 then 0 else if n = 0 then K_add (Kern.w (4611686019501129728 + Id_digit (p + n))) s else Id_acc (n - 1) p (K_add (Kern.w (4611686019501129728 + Id_digit (p + n))) s)) ≠ 0
  --> ⊢ VM.Rep (if Id_digit (p + n) = 0 then 0 else if n = 0 then K_add (Kern.w (4611686019501129728 + Id_digit (p + n))) s else Id_acc (n - 1) p (K_add (Kern.w (4611686019501129728 + Id_digit (p + n))) s)) … ∧ ∀ k ≤ n, Id_digit (p + k) ≠ 0
  obtain ⟨w, h⟩ := ite_ne_left_iff.1 h
  --> w : ¬Id_digit (p + n) = 0
  --> h : 0 ≠ if n = 0 then K_add (Kern.w (4611686019501129728 + Id_digit (p + n))) s else Id_acc (n - 1) p (K_add (Kern.w (4611686019501129728 + Id_digit (p + n))) s)
  simp only [if_neg w, sum_range_succ _ n, add_assoc]
  --> ⊢ VM.Rep (if n = 0 then … else …) (∑ k ∈ range n, wz (Id_digit (p + k)) + (wz (Id_digit (p + n)) + c)) ∧ ∀ k ≤ n, Id_digit (p + k) ≠ 0
  cases n
  --> ih : ∀ m < 0, ∀ {s : ℕ} {c : ℤ}, VM.Rep s c → Id_acc m p s ≠ 0 → VM.Rep (Id_acc m p s) (∑ k ∈ range (m + 1), wz (Id_digit (p + k)) + c) ∧ ∀ k ≤ m, Id_digit (p + k) ≠ 0
  --> this : VM.Rep (K_add (Kern.w (4611686019501129728 + Id_digit (p + 0))) s) (↑(Kern.w (4611686019501129728 + Id_digit (p + 0))) + c)
  --> h✝ : (if Id_digit (p + 0) = 0 then 0 else if 0 = 0 then K_add (Kern.w (4611686019501129728 + Id_digit (p + 0))) s else Id_acc (0 - 1) p (K_add (Kern.w (4611686019501129728 + Id_digit (p + 0))) s)) ≠ 0
  --> w : ¬Id_digit (p + 0) = 0
  --> h : 0 ≠ if 0 = 0 then K_add (Kern.w (4611686019501129728 + Id_digit (p + 0))) s else Id_acc (0 - 1) p (K_add (Kern.w (4611686019501129728 + Id_digit (p + 0))) s)
  --> ⊢ VM.Rep (if 0 = 0 then K_add (Kern.w (4611686019501129728 + Id_digit (p + 0))) s else Id_acc (0 - 1) p (K_add (Kern.w (4611686019501129728 + Id_digit (p + 0))) s)) (∑ k ∈ range 0, wz (Id_digit (p + k)) + (wz (Id_digit (p + 0)) + c)) ∧ ∀ k ≤ 0, Id_digit (p + k) ≠ 0
  · exact ⟨this.of (zero_add _).symm, by simpa⟩
  --> ih : ∀ m < n✝ + 1, …
  --> this : VM.Rep (K_add (Kern.w (4611686019501129728 + Id_digit (p + (n✝ + 1)))) s) (↑(Kern.w (4611686019501129728 + Id_digit (p + (n✝ + 1)))) + c)
  --> h✝ : (if Id_digit (p + (n✝ + 1)) = 0 then 0 else if n✝ + 1 = 0 then K_add (Kern.w (4611686019501129728 + Id_digit (p + (n✝ + 1)))) s else Id_acc (n✝ + 1 - 1) p (K_add (Kern.w (4611686019501129728 + Id_digit (p + (n✝ + 1)))) s)) ≠ 0
  --> w : ¬Id_digit (p + (n✝ + 1)) = 0
  --> h : 0 ≠ if n✝ + 1 = 0 then K_add (Kern.w (4611686019501129728 + Id_digit (p + (n✝ + 1)))) s else Id_acc (n✝ + 1 - 1) p (K_add (Kern.w (4611686019501129728 + Id_digit (p + (n✝ + 1)))) s)
  --> ⊢ VM.Rep (if n✝ + 1 = 0 then K_add (Kern.w (4611686019501129728 + Id_digit (p + (n✝ + 1)))) s else Id_acc (n✝ + 1 - 1) p (K_add (Kern.w (4611686019501129728 + Id_digit (p + (n✝ + 1)))) s)) (∑ k ∈ range (n✝ + 1), wz (Id_digit (p + k)) + (wz (Id_digit (p + (n✝ + 1))) + c)) ∧ ∀ k ≤ n✝ + 1, Id_digit (p + k) ≠ 0
  exact (ih _ (Nat.lt_succ_self _) this h.symm).imp_right fun h k hk => (Nat.le_succ_iff.1 hk).elim (h k) (· ▸ w)

theorem get_le (p) : Id_get p ≤ 2 ^ 31 := by
  have (x y) (c) [Decidable c] : letI w := if c then Id_pack x y else 0x4000000040000000; (if p % 2 = 0 then V_low w else V_high w) ≤ 2 ^ 31 := by
    unfold Id_pack V_low V_high; /-> ⊢ (if p % 2 = 0 then (if c then if 0 < x ∧ x < 2147483648 ∧ 0 < y ∧ y < 2147483648 then x + 4294967296 * y else 0 else 4611686019501129728) % 4294967296 else (if c then if 0 < x ∧ x < 2147483648 ∧ 0 < y ∧ y < 2147483648 then x + 4294967296 * y else 0 else 4611686019501129728) / 4294967296) ≤ 2 ^ 31 -/ split_ifs <;> omega
  rw [Id_get_eq, Id_digit_eq]; exact this ..

theorem join_eq30 {x y : ℕ → ℕ} (hx : ∀ t, x t ≤ 2 ^ 31) (hy : ∀ t, y t ≤ 2 ^ 31) :
    Id_join n (∑ t ∈ range n, Id_cross (x t) (y t) 0) (∑ t ∈ range n, Id_cross (x t) (y t) 1) = ∑ t ∈ range n, (x t - 2 ^ 30 : ℝ) * (y t - 2 ^ 30) := by
  have {x y : ℕ} (hx : x ≤ 2 ^ 31) (hy : y ≤ 2 ^ 31) : (x - 2 ^ 30 : ℝ) * (y - 2 ^ 30) = Id_cross x y 0 + (Id_cross x y 1 - 268435456) * 2 ^ 32 := by
    have a := Nat.mul_le_mul hx hy
    --> a : x * y ≤ 2 ^ 31 * 2 ^ 31
    have b : 1073741824 * (x + y) ≤ 2 ^ 61 + x * y := by nlinarith [Nat.zero_le (x * y)]
    have r := ((VM.Rep.self (x * y) (by omega)).add (.self 0x2000000000000000 (by decide))).sub (.self (1073741824 * (x + y)) (by omega))
    --> r : VM.Rep (K_sub (K_add (x * y) 2305843009213693952) (1073741824 * (x + y))) (↑(x * y) + ↑2305843009213693952 - ↑(1073741824 * (x + y)))
    simp only [Id_cross, one_ne_zero, ↓reduceIte]; generalize K_sub .. = w at r
    --> w : ℕ;  r : VM.Rep w (↑(x * y) + ↑2305843009213693952 - ↑(1073741824 * (x + y)))
    --> ⊢ (↑x - 2 ^ 30) * (↑y - 2 ^ 30) = ↑(V_low w) + (↑(V_high w) - 268435456) * 2 ^ 32
    have : V_low w + 2 ^ 32 * V_high w + 2 ^ 30 * (x + y) = 2 ^ 61 + x * y := by unfold VM.Rep at r; unfold V_low V_high; /-> r : ↑w = (↑(x * y) + ↑2305843009213693952 - ↑(1073741824 * (x + y))) % 2 ^ 64  ⊢ w % 4294967296 + 2 ^ 32 * (w / 4294967296) + 2 ^ 30 * (x + y) = 2 ^ 61 + x * y -/ omega
    rify at this; /-> this : ↑(V_low w) + 2 ^ 32 * ↑(V_high w) + 2 ^ 30 * (↑x + ↑y) = 2 ^ 61 + ↑x * ↑y -/ linarith only [this]
  simp [this (hx _) (hy _), Id_join, exp_even 1088 32, sum_add_distrib, ← sum_mul, zpow_ofNat]

theorem sum_tiles {f g : ℕ → ℝ} (h : ∀ B < (n + 63) / 64, g B = ∑ t ∈ range (min (n - 64 * B) 64), f (64 * B + t)) :
    ∑ B ∈ range ((n + 63) / 64), g B = ∑ i ∈ range n, f i := by
  rw [sum_range_induction g (fun B => ∑ i ∈ range (min n (64 * B)), f i) (by simp) _ fun B b => by
    --> B : ℕ;  b : B < (n + 63) / 64
    --> ⊢ ∑ i ∈ range (min n (64 * (B + 1))), f i = ∑ i ∈ range (min n (64 * B)), f i + g B
    rw [h B b, min_eq_right (b := 64 * B) (by omega), ← sum_range_add]; congr 2; omega, min_eq_left (by omega)]

theorem line_eq30 (v i x l t) : Id_line v i x l 0 + t * (Id_line v i x l 1 - Id_line v i x l 0) = Id_line v i x l t := by
  simp only [Id_line, Id_at]; split
  --> h✝ : Id_own v = 0  ⊢ (long)
  · generalize Id_hi _ - _ = w
    --> w : ℕ  ⊢ (long)
    rw [Nat.sub_eq_of_eq_add (a := (_ + (1 * w + _)) * 64 + _) (c := 64 * w) (by ring)]; /-> ⊢ (64 * Id_y (Id_strip (16 * (x / 64) + (Id_span x % 16 + l))) + (0 * w + (x % 64 - Id_lo (Id_strip (16 * (x / 64) + (Id_span x % 16 + l)))))) * 64 + i % 64 + t * (64 * w) = (64 * Id_y (Id_strip (16 * (x / 64) + (Id_span x % 16 + l))) + (t * w + (x % 64 - Id_lo (Id_strip (16 * (x / 64) + (Id_span x % 16 + l)))))) * 64 + i % 64 -/ ring
  --> h✝ : ¬Id_own v = 0  ⊢ (long)
  · simp

theorem val_flip : Tn_val (Tn_flip v) i j = Tn_val v j i := by simp only [Tn_val, flip_spec, ite_not]

variable (F : FactsTenChk)
include F

theorem digit_eq (H : Id_holds z N l = 1) (hi : 64 * (z % 64) + i % 64 = i) {w} (hw : Id_strip (16 * z + l) = w)
    (hB : Id_lo w ≤ B ∧ B < Id_hi w) (hy : y / 32 = 64 * Id_y w + (i % 64 * (Id_hi w - Id_lo w) + (B - Id_lo w))) (hj : 64 * B + y % 32 * 2 = j) :
    y / 32 < 64 * Id_pages ∧ Id_digit y = Id_pack (dig30 z i l j) (dig30 z i l (j + 1)) ∧ Limb31 (dig30 z i l j) ∧ Limb31 (dig30 z i l (j + 1)) := by
  rw [Id_holds, Ne.ite_eq_left_iff one_ne_zero, hw] at H
  --> H : (∀ k < Id_hi w - Id_lo w, Id_y w + k < Id_pages ∧ Id_page (Id_y w + k) = 16 * z + l) ∧ (∀ B < N, l < Id_span (64 * z + B) % 16 ∨ Id_span (64 * z + B) / 16 ≤ l ∨ Id_lo w ≤ B ∧ B < Id_hi w) ∧ l < 16
  have b : B - Id_lo w < Id_hi w - Id_lo w := by omega
  obtain ⟨p, c⟩ : y / 32 < 64 * Id_pages ∧ Id_page (y / 2048) = 16 * z + l := by
    have := Nat.mul_le_mul_right (Id_hi w - Id_lo w) (show i % 64 ≤ 63 by omega)
    --> this : i % 64 * (Id_hi w - Id_lo w) ≤ 63 * (Id_hi w - Id_lo w)
    obtain ⟨p, c⟩ := H.1 (y / 2048 - Id_y w) (by omega)
    --> p : Id_y w + (y / 2048 - Id_y w) < Id_pages;  c : Id_page (Id_y w + (y / 2048 - Id_y w)) = 16 * z + l
    exact ⟨by omega, (congrArg _ (by omega)).trans c⟩
  refine ⟨p, (and_iff_left_of_imp fun e => ?_).2 ?_⟩
  --> e : Id_digit y = Id_pack (dig30 z i l j) (dig30 z i l (j + 1))
  --> ⊢ Limb31 (dig30 z i l j) ∧ Limb31 (dig30 z i l (j + 1))
  · have := (acc_rep (.self _ (by decide)) (F.2.2.2.2.2.1.2 _ p)).2 (y % 32) (by omega)
    --> this : Id_digit (32 * (y / 32) + y % 32) ≠ 0
    rw [Nat.div_add_mod, e] at this
    --> this : Id_pack (dig30 z i l j) (dig30 z i l (j + 1)) ≠ 0
    exact and_assoc.2 (ite_ne_right_iff.1 this).1
  --> ⊢ Id_digit y = Id_pack (dig30 z i l j) (dig30 z i l (j + 1))
  simp only [Id_digit_eq, c, hw, hj, show j / 64 = B ∧ (j + 1) / 64 = B by omega, Nat.sub_eq_of_eq_add' hy, mix_div b, mix_mod b,
    show (16 * z + l) / 16 = z ∧ (16 * z + l) % 16 = l by omega, Nat.add_sub_cancel' hB.1, hi, dig30]
  split <;> rfl

theorem wired (h : B < Id_wide z) : z < 2 ^ 27 ∧ Id_wired z (Id_wide z) = 1 ∧ ∀ l < Id_levs z, Id_holds z (Id_wide z) l = 1 := by
  have := (ite_ne_right_iff.1 (Nat.ne_zero_of_lt h)).1
  --> this : z < min Id_zs 134217728
  rw [Id_wide, if_pos this]; /-> ⊢ z < 2 ^ 27 ∧ Id_wired z (Id_wide0 z) = 1 ∧ ∀ l < Id_levs z, Id_holds z (Id_wide0 z) l = 1 -/ exact ⟨by omega, F.2.2.2.2.2.1.1 z (by omega)⟩

theorem get_eq (h : j / 64 < Id_wide z) (hz : v / 1048576 * 64 + i / 64 = z) (b : i < 4096 ∧ j < 4096) : letI x := z * 64 + j / 64
    ∑ l ∈ range (Id_levs z), (dig30 z i l j - 2 ^ 30 : ℤ) * L_exp (2 * (Id_e z + 30 * l)) = Tn_val v i j ∧
    ∑ l ∈ range (Id_span x / 16 - Id_span x % 16), Id_one x l * (Id_get (Id_at x l (i % 64) (j % 64)) - 2 ^ 30) = Tn_val v i j := by
  obtain ⟨Z, W, H⟩ := wired F h
  --> Z : z < 2 ^ 27;  W : Id_wired z (Id_wide z) = 1;  H : ∀ l < Id_levs z, Id_holds z (Id_wide z) l = 1
  rw [Id_wired, Ne.ite_eq_left_iff one_ne_zero] at W
  --> W : Id_e z + 30 * Id_levs z ≤ 4096 ∧ ∀ B < Id_wide z, Id_span (64 * z + B) % 16 < Id_span (64 * z + B) / 16 ∧ Id_span (64 * z + B) / 16 ≤ Id_levs z
  have S := W.2 _ h
  --> S : Id_span (64 * z + j / 64) % 16 < Id_span (64 * z + j / 64) / 16 ∧ Id_span (64 * z + j / 64) / 16 ≤ Id_levs z
  simp only [Id_one, Id_at, mix_div (Nat.div_lt_of_lt_mul (n := 64) (k := 64) b.2), mix_mod (Nat.div_lt_of_lt_mul (n := 64) (k := 64) b.2)]
  rw [mul_comm z]; generalize hs : Id_span (64 * z + j / 64) = s at S ⊢
  --> s : ℕ;  hs : Id_span (64 * z + j / 64) = s;  S : s % 16 < s / 16 ∧ s / 16 ≤ Id_levs z
  --> ⊢ … ∧ ∑ x ∈ range (s / 16 - s % 16), L_exp (2 * (Id_e z + 30 * (s % 16 + x))) * (↑(Id_get ((64 * Id_y (Id_strip (16 * z + (s % 16 + x))) + (i % 64 * (Id_hi (Id_strip (16 * z + (s % 16 + x))) - Id_lo (Id_strip (16 * z + (s % 16 + x)))) + (j / 64 - Id_lo (Id_strip (16 * z + (s % 16 + x)))))) * 64 + j % 64)) - 2 ^ 30) = Tn_val v i j
  have G (l p) (hl : s % 16 ≤ l ∧ l < s / 16) : letI w := Id_strip (16 * z + l)
      (64 * Id_y w + (i % 64 * (Id_hi w - Id_lo w) + (j / 64 - Id_lo w))) * 64 + j % 64 = p → 0 < dig30 z i l j ∧ Id_get p = dig30 z i l j := fun e => by
    --> l p : ℕ;  hl : s % 16 ≤ l ∧ l < s / 16
    --> e : (64 * Id_y (Id_strip (16 * z + l)) + (i % 64 * (Id_hi (Id_strip (16 * z + l)) - Id_lo (Id_strip (16 * z + l))) + (j / 64 - Id_lo (Id_strip (16 * z + l))))) * 64 + j % 64 = p
    --> ⊢ 0 < dig30 z i l j ∧ Id_get p = dig30 z i l j
    replace H := H l (by omega)
    --> H : Id_holds z (Id_wide z) l = 1
    have := hs ▸ ((Ne.ite_eq_left_iff one_ne_zero).1 H).2.1 _ h
    --> this : l < s % 16 ∨ s / 16 ≤ l ∨ Id_lo (Id_strip (16 * z + l)) ≤ j / 64 ∧ j / 64 < Id_hi (Id_strip (16 * z + l))
    obtain ⟨-, d, g⟩ := digit_eq (B := j / 64) (i := i) (j := j / 2 * 2) (y := p / 2) F H (by omega) rfl (by omega) (by clear * - e; omega) (by clear * - e; /-> ⊢ 64 * (j / 64) + p / 2 % 32 * 2 = j / 2 * 2 -/ omega)
    --> d : Id_digit (p / 2) = Id_pack (dig30 z i l (j / 2 * 2)) (dig30 z i l (j / 2 * 2 + 1))
    --> g : Limb31 (dig30 z i l (j / 2 * 2)) ∧ Limb31 (dig30 z i l (j / 2 * 2 + 1))
    replace e : p % 2 = 0 ∧ j / 2 * 2 = j ∨ p % 2 = 1 ∧ j / 2 * 2 + 1 = j := by clear * - e; omega
    simp only [Id_get_eq, d, Id_pack, if_pos (and_assoc.1 g), V_low, V_high]; clear * - e g
    --> ⊢ 0 < dig30 z i l j ∧ (if p % 2 = 0 then (dig30 z i l (j / 2 * 2) + 4294967296 * dig30 z i l (j / 2 * 2 + 1)) % 4294967296 else (dig30 z i l (j / 2 * 2) + 4294967296 * dig30 z i l (j / 2 * 2 + 1)) / 4294967296) = dig30 z i l j
    obtain e | e := e <;> simp only [e, one_ne_zero, ↓reduceIte] at g ⊢ <;> omega
  have E := dig_sum (v := v) (by rw [L_mat]; omega) (by rw [L_mat, L_tr]; omega) W.1 hs S fun l hl => (G l _ hl rfl).1
  --> E : ∑ l ∈ range (Id_levs z), ↑(↑(dig30 z i l j) - 2 ^ 30) * L_exp (2 * (Id_e z + 30 * l)) = Tn_val v i j
  refine ⟨E, ?_⟩
  --> ⊢ ∑ x ∈ range (s / 16 - s % 16), L_exp (2 * (Id_e z + 30 * (s % 16 + x))) * (↑(Id_get ((64 * Id_y (Id_strip (16 * z + (s % 16 + x))) + (i % 64 * (Id_hi (Id_strip (16 * z + (s % 16 + x))) - Id_lo (Id_strip (16 * z + (s % 16 + x)))) + (j / 64 - Id_lo (Id_strip (16 * z + (s % 16 + x)))))) * 64 + j % 64)) - 2 ^ 30) = Tn_val v i j
  rw [← E, ← sum_subset (s₁ := Ico (s % 16) (s / 16)) (s₂ := range (Id_levs z)) (fun _ => by simp; omega) fun l _ h => by rw [dig30, hs, if_neg (mem_Ico.not.1 h)]; /-> l : ℕ;  x✝ : l ∈ range (Id_levs z);  h : l ∉ Ico (s % 16) (s / 16)  ⊢ ↑(↑1073741824 - 2 ^ 30) * L_exp (2 * (Id_e z + 30 * l)) = 0 -/ norm_num,
    sum_Ico_eq_sum_range]
  --> ⊢ … = ∑ k ∈ range (s / 16 - s % 16), ↑(↑(dig30 z i (s % 16 + k) j) - 2 ^ 30) * L_exp (2 * (Id_e z + 30 * (s % 16 + k)))
  exact c1 fun l hl => by rw [mem_range] at hl; rw [(G _ _ (by omega) rfl).2]; push_cast; /-> l : ℕ;  hl : l < s / 16 - s % 16  ⊢ L_exp (2 * (Id_e z + 30 * (s % 16 + l))) * (↑(dig30 z i (s % 16 + l) j) - 2 ^ 30) = (↑(dig30 z i (s % 16 + l) j) - 1073741824) * L_exp (2 * (Id_e z + 30 * (s % 16 + l))) -/ ring

theorem line_sum {f : ℕ → ℝ} (h : Id_depth v i B ≠ 0) (hn : n ≤ 64) : ∑ l ∈ range (Id_depth v i B), Id_one (Id_find v i B) l *
    ∑ t ∈ range n, (Id_get (Id_line v i (Id_find v i B) l t) - 2 ^ 30) * f t = ∑ t ∈ range n, Tn_val v i (64 * B + t) * f t := by
  simp only [mul_sum, ← mul_assoc]
  --> ⊢ ∑ x ∈ range (Id_depth v i B), ∑ x_1 ∈ range n, Id_one (Id_find v i B) x * (↑(Id_get (Id_line v i (Id_find v i B) x x_1)) - 2 ^ 30) * f x_1 = …
  refine c2 fun t ht => ?_
  --> t : ℕ;  ht : t ∈ range n
  --> ⊢ ∑ a ∈ range (Id_depth v i B), Id_one (Id_find v i B) a * (↑(Id_get (Id_line v i (Id_find v i B) a t)) - 2 ^ 30) * f t = Tn_val v i (64 * B + t) * f t
  obtain ⟨e, f⟩ : (64 * B + t) / 64 = B ∧ (64 * B + t) % 64 = t := by rw [mem_range] at ht; /-> ht : t < n -/ omega
  --> ⊢ ∑ a ∈ range (Id_depth v i B), … * f✝ t = Tn_val v i (64 * B + t) * f✝ t
  generalize 64 * B + t = j at *; subst e f
  --> f : ℕ → ℝ;  j : ℕ;  h : Id_depth v i (j / 64) ≠ 0;  ht : j % 64 ∈ range n
  --> ⊢ ∑ a ∈ range (Id_depth v i (j / 64)), Id_one (Id_find v i (j / 64)) a * (↑(Id_get (Id_line v i (Id_find v i (j / 64)) a (j % 64))) - 2 ^ 30) * f (j % 64) = Tn_val v i j * f (j % 64)
  replace h := (ite_ne_right_iff.1 h).1
  --> h : i < 4096 ∧ j / 64 < 64 ∧ Id_find v i (j / 64) % 64 < Id_wide (Id_find v i (j / 64) / 64)
  simp only [← sum_mul, Id_depth, if_pos h]; congr 1
  --> ⊢ ∑ i_1 ∈ range (Id_span (Id_find v i (j / 64)) / 16 - Id_span (Id_find v i (j / 64)) % 16), Id_one (Id_find v i (j / 64)) i_1 * (↑(Id_get (Id_line v i (Id_find v i (j / 64)) i_1 (j % 64))) - 2 ^ 30) = Tn_val v i j
  unfold Id_line Id_find at *
  --> h : i < 4096 ∧ j / 64 < 64 ∧ (if Id_own v = 0 then (Tn_flip v / 1048576 * 64 + j / 64) * 64 + i / 64 else (v / 1048576 * 64 + i / 64) * 64 + j / 64) % 64 < Id_wide ((if Id_own v = 0 then (Tn_flip v / 1048576 * 64 + j / 64) * 64 + i / 64 else (v / 1048576 * 64 + i / 64) * 64 + j / 64) / 64)
  --> ⊢ (long)
  split_ifs at h ⊢ <;> obtain ⟨a, b, h⟩ := h <;> rw [mix_div (by omega), mix_mod (by omega)] at h
  --> h✝ : Id_own v = 0;  a : i < 4096;  b : j / 64 < 64
  --> h : i / 64 < Id_wide (Tn_flip v / 1048576 * 64 + j / 64)
  --> ⊢ ∑ x ∈ range (Id_span ((Tn_flip v / 1048576 * 64 + j / 64) * 64 + i / 64) / 16 - Id_span ((Tn_flip v / 1048576 * 64 + j / 64) * 64 + i / 64) % 16), Id_one ((Tn_flip v / 1048576 * 64 + j / 64) * 64 + i / 64) x * (↑(Id_get (Id_at ((Tn_flip v / 1048576 * 64 + j / 64) * 64 + i / 64) x (j % 64) (i % 64))) - 2 ^ 30) = Tn_val v i j
  exacts [(get_eq F h rfl (by omega)).2.trans val_flip, (get_eq F h rfl (by omega)).2]

theorem row_eq (d v n j) : Tn_test.row d v n j = ∑ i ∈ range n, Chance.randint d i 1000000000 * L_view v i j := sum_tiles fun B _ => by
  --> ⊢ Tn_test.tile d (Tn_flip v) j B (min (n - 64 * B) 64) = ∑ t ∈ range (min (n - 64 * B) 64), ↑(Chance.randint d (64 * B + t) 1000000000) * L_view v (64 * B + t) j
  simp only [← view_flip (v := v), Tn_test.tile]; generalize Tn_flip v = w
  --> w : ℕ  ⊢ (long)
  have e (h : w % 1048576 = 0) (i) : L_view w j i = Tn_val w j i := by simp [view_val, sc_zero, show L_rs w = 0 ∧ L_cs w = 0 by rw [L_rs, L_cs]; /-> ⊢ w / 1024 % 1024 = 0 ∧ w % 1024 = 0 -/ omega]
  split
  --> h✝ : Id_depth w j B = 0 ∨ w % 1048576 ≠ 0
  --> ⊢ (∑ t ∈ range (min (n - 64 * B) 64), ↑(Tn_test.x d (64 * B + t)) * if w % 1048576 = 0 then Tn_val w j (64 * B + t) else L_view w j (64 * B + t)) = ∑ x ∈ range (min (n - 64 * B) 64), ↑(Chance.randint d (64 * B + x) 1000000000) * L_view w j (64 * B + x)
  · exact c1 fun _ _ => congrArg _ (ite_eq_right_iff.2 fun h => (e h _).symm)
  --> h✝ : ¬(Id_depth w j B = 0 ∨ w % 1048576 ≠ 0)
  --> ⊢ ∑ l ∈ range (Id_depth w j B), Id_one (Id_find w j B) l * Tn_test.level d (Id_line w j (Id_find w j B) l 0) (Id_line w j (Id_find w j B) l 1) (64 * B) (min (n - 64 * B) 64) = ∑ x ∈ range (min (n - 64 * B) 64), ↑(Chance.randint d (64 * B + x) 1000000000) * L_view w j (64 * B + x)
  next h =>
  --> h : ¬(Id_depth w j B = 0 ∨ w % 1048576 ≠ 0)
  rw [not_or, not_not] at h
  --> h : ¬Id_depth w j B = 0 ∧ w % 1048576 = 0
  have x (i) : Tn_test.x d i % 1073741824 = _ := Nat.mod_eq_of_lt ((Nat.mod_lt _ (by decide)).trans (by decide))
  --> x : ∀ (i : ℕ), Tn_test.x d i % 1073741824 = Tn_test.x d i
  simp only [Tn_test.level, Tn_test.cross, line_eq30]
  --> ⊢ ∑ x ∈ range (Id_depth w j B), Id_one (Id_find w j B) x * Id_join (min (n - 64 * B) 64) (∑ x_1 ∈ range (min (n - 64 * B) 64), Id_cross (Id_get (Id_line w j (Id_find w j B) x x_1)) (1073741824 + Tn_test.x d (64 * B + x_1) % 1073741824) 0) (∑ x_1 ∈ range (min (n - 64 * B) 64), Id_cross (Id_get (Id_line w j (Id_find w j B) x x_1)) (1073741824 + Tn_test.x d (64 * B + x_1) % 1073741824) 1) = …
  rw [c1 fun _ _ => congrArg _ (join_eq30 (fun _ => get_le _) fun _ => by omega), line_sum F h.1 (min_le_right ..)]
  --> ⊢ ∑ t ∈ range (min (n - 64 * B) 64), Tn_val w j (64 * B + t) * (↑(1073741824 + Tn_test.x d (64 * B + t) % 1073741824) - 2 ^ 30) = …
  exact c1 fun _ _ => by rw [e h.2, x, Tn_test.x]; push_cast; /-> x✝ : x✝¹ ∈ range (min (n - 64 * B) 64)  ⊢ Tn_val w j (64 * B + x✝¹) * (1073741824 + ↑(Chance.randint d (64 * B + x✝¹) 1000000000) - 2 ^ 30) = ↑(Chance.randint d (64 * B + x✝¹) 1000000000) * Tn_val w j (64 * B + x✝¹) -/ ring

theorem quick_eq {T} (hT : T / 2 = 23) (h : Tn_ready v w m n ≠ 0) :
    Tn_quick v w m n = ∑ i ∈ range m, ∑ j ∈ range n, Tn_twice T i j * (L_view v i j * L_view w i j) := by
  obtain ⟨c, h⟩ := (ite_ne_right_iff.1 h).1
  --> c : ∀ j < n, L_code (L_cs v) j / 2 + L_code (L_cs w) j / 2 = 1024
  --> h : ∀ i < m, ∀ B < (n + 63) / 64, Id_depth v i B ≠ 0 ∧ Id_depth w i B ≠ 0
  have S (p j) : Tn_quick.sign v w m n (Id_get p) j ≤ 2 ^ 31 ∧ (Tn_quick.sign v w m n (Id_get p) j - 2 ^ 30 : ℤ) = (Id_get p - 2 ^ 30) * (-1) ^ Tn_quick.c v w m n j := by
    have := get_le p
    --> this : Id_get p ≤ 2 ^ 31
    obtain e | e : Tn_quick.c v w m n j = 0 ∨ Tn_quick.c v w m n j = 1 := Nat.mod_two_eq_zero_or_one _
    all_goals rw [Tn_quick.sign, add_comm, e, V_low, Kern.sub_eq (by omega) (by omega)]; simp only [pow_zero, pow_one]; omega
  refine (Tn_quick_eq ..).trans (c1 fun i hi => ?_)
  --> i : ℕ;  hi : i ∈ range m
  --> ⊢ (2 * L_sc (L_rs v) i * L_sc (L_rs w) i * ∑ B ∈ range ((min n i + 63) / 64), Tn_quick.tile v w m n i B (min (min n i - 64 * B) 64) + if i < n then L_view v i i * L_view w i i else 0) = …
  trans ∑ j ∈ range n with j < i, 2 * (L_view v i j * L_view w i j) + ∑ j ∈ range n, if i = j then L_view v i j * L_view w i j else 0
  swap; rw [sum_filter, ← sum_add_distrib]; /-> ⊢ ∑ x ∈ range n, ((if x < i then 2 * (L_view v i x * L_view w i x) else 0) + if i = x then L_view v i x * L_view w i x else 0) = … -/ exact c1 fun j _ => by clear * - hT; rw [Tn_twice]; /-> j : ℕ  ⊢ ((if j < i then 2 * (L_view v i j * L_view w i j) else 0) + if i = j then L_view v i j * L_view w i j else 0) = ↑(if T / 2 ≠ 23 ∨ i = j then 1 else if j < i then 2 else 0) * (L_view v i j * L_view w i j) -/ split_ifs <;> first | omega | simp
  --> ⊢ … = ∑ j ∈ range n with j < i, 2 * (L_view v i j * L_view w i j) + ∑ j ∈ range n, if i = j then L_view v i j * L_view w i j else 0
  rw [show {j ∈ range n | j < i} = range (min n i) by ext; simp, mul_sum]
  --> ⊢ (∑ i_1 ∈ range ((min n i + 63) / 64), … * Tn_quick.tile v w m n i i_1 (min (min n i - 64 * i_1) 64) + …) = ∑ j ∈ range (min n i), 2 * (L_view v i j * L_view w i j) + …
  refine congrArg₂ _ (sum_tiles fun B hB => ?_) (by simp)
  --> B : ℕ;  hB : B < (min n i + 63) / 64
  --> ⊢ … * Tn_quick.tile v w m n i B (min (min n i - 64 * B) 64) = ∑ t ∈ range (min (min n i - 64 * B) 64), 2 * (L_view v i (64 * B + t) * L_view w i (64 * B + t))
  replace h := h i (mem_range.1 hi) B (by omega)
  --> h : Id_depth v i B ≠ 0 ∧ Id_depth w i B ≠ 0
  simp only [Tn_quick.tile, Tn_quick.level, Tn_quick.cross, line_eq30]
  have e (x : ℝ) (p j) : x * (Tn_quick.sign v w m n (Id_get p) j - 2 ^ 30) = (Id_get p - 2 ^ 30) * (x * (-1) ^ Tn_quick.c v w m n j) := by
    have := (S p j).2; rify at this; /-> this : ↑(Tn_quick.sign v w m n (Id_get p) j) - 2 ^ 30 = (↑(Id_get p) - 2 ^ 30) * (-1) ^ Tn_quick.c v w m n j -/ linear_combination x * this
  simp only [join_eq30, get_le, S, implies_true, e, line_sum F h.2 (min_le_right ..), mul_left_comm (Tn_val w _ _) (_ - _)]
  --> ⊢ … * ∑ x ∈ range (Id_depth v i B), Id_one (Id_find v i B) x * ∑ x_1 ∈ range (min (min n i - 64 * B) 64), (↑(Id_get (Id_line v i (Id_find v i B) x x_1)) - 2 ^ 30) * (Tn_val w i (64 * B + x_1) * (-1) ^ Tn_quick.c v w m n (64 * B + x_1)) = …
  rw [line_sum F h.1 (min_le_right ..), mul_sum]
  --> ⊢ ∑ i_1 ∈ range (min (min n i - 64 * B) 64), … * (Tn_val v i (64 * B + i_1) * (Tn_val w i (64 * B + i_1) * (-1) ^ Tn_quick.c v w m n (64 * B + i_1))) = …
  refine c1 fun t ht => ?_
  --> t : ℕ;  ht : t ∈ range (min (min n i - 64 * B) 64)
  --> ⊢ … * (Tn_val v i (64 * B + t) * (Tn_val w i (64 * B + t) * (-1) ^ Tn_quick.c v w m n (64 * B + t))) = …
  replace c := c (64 * B + t) (by rw [mem_range] at ht; /-> ht : t < min (min n i - 64 * B) 64  ⊢ 64 * B + t < n -/ omega)
  --> c : L_code (L_cs v) (64 * B + t) / 2 + L_code (L_cs w) (64 * B + t) / 2 = 1024
  generalize 64 * B + t = j at c
  --> j : ℕ;  c : L_code (L_cs v) j / 2 + L_code (L_cs w) j / 2 = 1024
  --> ⊢ … * (Tn_val v i j * (Tn_val w i j * (-1) ^ Tn_quick.c v w m n j)) = 2 * (L_view v i j * L_view w i j)
  have : (-1) ^ Tn_quick.c v w m n j = L_sc (L_cs v) j * L_sc (L_cs w) j := by
    rw [Tn_quick.c, ← neg_one_pow_eq_pow_mod_two, pow_add, L_sc, L_sc, exp_eq, exp_eq, mul_mul_mul_comm, ← zpow_add₀ two_ne_zero,
      show (_ + _ : ℤ) = 0 from ?_, zpow_zero, mul_one]
    --> ⊢ ↑(L_code (L_cs v) j / 2) - 512 + (↑(L_code (L_cs w) j / 2) - 512) = 0
    clear * - c; omega
  rw [this, view_val, view_val]; /-> ⊢ … * (Tn_val v i j * (Tn_val w i j * (L_sc (L_cs v) j * L_sc (L_cs w) j))) = 2 * (L_sc (L_rs v) i * Tn_val v i j * L_sc (L_cs v) j * (L_sc (L_rs w) i * Tn_val w i j * L_sc (L_cs w) j)) -/ ring

end
end Kag.Ten
end

section -- Prob.Lin
/-! The tactic `multilinear`, which discharges the side condition of `freivalds`. -/
namespace Kag.Prob

structure Lin (f : (ℕ → ℝ) → ℝ) : Prop where
  eq : ∀ (v w : ℕ → ℝ) (t : ℝ), f (v + t • w) = f v + t * f w

namespace Lin
variable {f g : (ℕ → ℝ) → ℝ}
theorem zero : Lin fun _ => 0 := ⟨by simp⟩
theorem app (i : ℕ) : Lin fun v => v i := ⟨by simp⟩
theorem add (h : Lin f) (h' : Lin g) : Lin fun v => f v + g v := ⟨by intros; rw [h.eq, h'.eq]; /-> v✝ w✝ : ℕ → ℝ;  t✝ : ℝ  ⊢ f v✝ + t✝ * f w✝ + (g v✝ + t✝ * g w✝) = f v✝ + g v✝ + t✝ * (f w✝ + g w✝) -/ ring⟩
theorem sub (h : Lin f) (h' : Lin g) : Lin fun v => f v - g v := ⟨by intros; rw [h.eq, h'.eq]; /-> v✝ w✝ : ℕ → ℝ;  t✝ : ℝ  ⊢ f v✝ + t✝ * f w✝ - (g v✝ + t✝ * g w✝) = f v✝ - g v✝ + t✝ * (f w✝ - g w✝) -/ ring⟩
theorem neg (h : Lin f) : Lin fun v => -f v := ⟨by intros; rw [h.eq]; /-> v✝ w✝ : ℕ → ℝ;  t✝ : ℝ  ⊢ -(f v✝ + t✝ * f w✝) = -f v✝ + t✝ * -f w✝ -/ ring⟩
theorem mulL (c : ℝ) (h : Lin f) : Lin fun v => c * f v := ⟨by intros; rw [h.eq]; /-> v✝ w✝ : ℕ → ℝ  ⊢ c * (f v✝ + t✝ * f w✝) = c * f v✝ + t✝ * (c * f w✝) -/ ring⟩
theorem mulR (c : ℝ) (h : Lin f) : Lin fun v => f v * c := ⟨by intros; rw [h.eq]; /-> v✝ w✝ : ℕ → ℝ  ⊢ (f v✝ + t✝ * f w✝) * c = f v✝ * c + t✝ * (f w✝ * c) -/ ring⟩
theorem div (c : ℝ) (h : Lin f) : Lin fun v => f v / c := h.mulR c⁻¹
theorem cond (p : Prop) [Decidable p] (h : Lin f) (h' : Lin g) : Lin fun v => if p then f v else g v := by
  split_ifs <;> assumption
theorem sum {ι : Type} (s : Finset ι) {f : ι → (ℕ → ℝ) → ℝ} (h : ∀ i, Lin fun v => f i v) :
    Lin fun v => ∑ i ∈ s, f i v := ⟨by simp only [(h _).eq, Finset.sum_add_distrib, Finset.mul_sum, implies_true]⟩
end Lin

/-- `F x` is linear in each of the vectors `x 0, .., x (n-1)` -/
structure Multi {n : ℕ} (F : (Fin n → ℕ → ℝ) → ℝ) : Prop where
  meas : Measurable F
  lin : ∀ (x : Fin n → ℕ → ℝ) (a : Fin n), Lin fun v => F fun b => if b = a then v else x b

@[fun_prop] theorem measurable_if_const {α β : Type} [MeasurableSpace α] [MeasurableSpace β] (p : Prop) [Decidable p]
    {f g : α → β} (hf : Measurable f) (hg : Measurable g) : Measurable fun x => if p then f x else g x := by
  split_ifs <;> assumption

/-- proves `Multi F` if `F` is spelt out with `∑ + - * /`, `if` and entries `x a i` -/
macro "multilinear" : tactic => `(tactic| (
  refine ⟨by fun_prop, fun x a => ?_⟩
  fin_cases a <;>
  simp only [Fin.zero_eta, Fin.mk_one, Fin.reduceFinMk, Fin.reduceEq, Fin.isValue, ↓reduceIte] <;>
  repeat' with_reducible first
    | exact Lin.zero | exact Lin.app _ | refine Lin.sum _ fun _ => ?_ | apply Lin.add | apply Lin.sub
    | apply Lin.neg | apply Lin.mulL | apply Lin.mulR | apply Lin.div | apply Lin.cond))

end Kag.Prob
end

section -- Prob.Freivalds
/-! Testing an identity at random vectors.  Different tests may reuse the same random numbers. -/
namespace Kag.Prob
open Chance

def basis (j i : ℕ) : ℝ := if i = j then 1 else 0

@[simp] theorem basis_self (j : ℕ) : basis j j = 1 := if_pos rfl

/-- for `simp +contextual`: collapses any sum whose terms have a factor `basis j i` -/
theorem sum_basis {j m : ℕ} (hj : j < m) (f : ℕ → ℝ) (h : ∀ i, basis j i = 0 → f i = 0) :
    ∑ i ∈ Finset.range m, f i = f j :=
  Finset.sum_eq_single_of_mem j (Finset.mem_range.2 hj) fun i _ hi => h i (if_neg hi)

section
open MeasureTheory Function Set unitInterval

theorem law_resample (k : List ℕ × ℕ) {s : Set Draw} (hs : MeasurableSet s) : law s = ∫⁻ d, volume {t | update d k t ∈ s} ∂law := by
  have : (law.prod volume).map (fun p : Draw × I => update p.1 k p.2) = law := Measure.eq_infinitePi _ fun s t ht => by
    --> hs : MeasurableSet s✝;  s : Finset (List ℕ × ℕ);  t : List ℕ × ℕ → Set ↑I
    --> ht : ∀ (i : List ℕ × ℕ), MeasurableSet (t i)
    --> ⊢ (Measure.map (fun p => update p.1 k p.2) (law.prod volume)) ((↑s).pi t) = ∏ i ∈ s, volume (t i)
    have : (fun p : Draw × I => update p.1 k p.2) ⁻¹' pi s t = pi (s.erase k) t ×ˢ {u | k ∈ s → u ∈ t k} := by
      ext; simp only [mem_preimage, mem_pi, mem_prod, mem_ofPred, Finset.mem_coe]; /-> x✝ : Draw × ↑I  ⊢ (∀ i ∈ s, update x✝.1 k x✝.2 i ∈ t i) ↔ (∀ i ∈ s.erase k, x✝.1 i ∈ t i) ∧ (k ∈ s → x✝.2 ∈ t k) -/ grind
    rw [Measure.map_apply measurable_update' (.pi s.countable_toSet fun i _ => ht i), this, Measure.prod_prod, law,
      Measure.infinitePi_pi _ fun i _ => ht i]
    --> ⊢ (∏ i ∈ s.erase k, volume (t i)) * volume {u | k ∈ s → u ∈ t k} = ∏ i ∈ s, volume (t i)
    by_cases h : k ∈ s <;> simp [h, Finset.prod_erase_mul]
  rw [← congr($this s), Measure.map_apply measurable_update' hs, Measure.prod_apply (measurable_update' hs)]; rfl

theorem volume_line (a b ε : ℝ) : volume {t : I | |a + t * b| ≤ ε} ≤ volume {t : I | t * |b| ≤ 2 * ε} := by
  obtain e | e := {t : I | |a + t * b| ≤ ε}.eq_empty_or_nonempty
  --> e : {t | |a + ↑t * b| ≤ ε} = ∅
  · simp [e]
  --> e : {t | |a + ↑t * b| ≤ ε}.Nonempty
  have : IsCompact {t : I | |a + t * b| ≤ ε} := (isClosed_le (by fun_prop) (by fun_prop)).isCompact
  obtain ⟨x, hx : _ ≤ ε, h1⟩ := this.exists_isLeast e
  --> x : ↑I;  hx : |a + ↑x * b| ≤ ε;  h1 : x ∈ lowerBounds {t | |a + ↑t * b| ≤ ε}
  obtain ⟨y, hy : _ ≤ ε, h2⟩ := this.exists_isGreatest e
  --> y : ↑I;  hy : |a + ↑y * b| ≤ ε;  h2 : y ∈ upperBounds {t | |a + ↑t * b| ≤ ε}
  grw [measure_mono (t := Icc x y) fun t ht => ⟨h1 ht, h2 ht⟩, volume_Icc,
    ← volume_Iic ⟨y - x, sub_nonneg.2 (h1 hy), by linarith [x.2.1, y.2.2]⟩]
  --> ⊢ volume (Iic ⟨↑y - ↑x, ⋯⟩) ≤ volume {t | ↑t * |b| ≤ 2 * ε}
  refine measure_mono fun t (ht : t.1 ≤ y - x) => (mul_le_mul_of_nonneg_right ht (abs_nonneg b)).trans ?_
  --> t : ↑I;  ht : ↑t ≤ ↑y - ↑x  ⊢ (↑y - ↑x) * |b| ≤ 2 * ε
  rcases abs_choice b with e | e <;> rw [e] <;> linarith [abs_le.1 hx, abs_le.1 hy]

theorem small_ball {f g : Draw → ℝ} {c : ℝ} (hc : 0 ≤ c) (hf : Measurable f) (hg : Measurable g) (k : List ℕ × ℕ)
    (h : ∀ d, ∃ a, ∀ t, f (update d k t) = a + t * g d) (H : ∀ ε, law {d | |g d| ≤ ε} ≤ .ofReal (c * √ε)) (ε : ℝ) :
    law {d | |f d| ≤ ε} ≤ .ofReal (3 * c * √ε) := by
  choose a h using h
  have : MeasurableSet {p : Draw × I | p.2 * |g p.1| ≤ 2 * ε} := measurableSet_le (by fun_prop) (by fun_prop)
  simp only [law_resample k (measurableSet_le hf.abs measurable_const), mem_ofPred, h]
  --> ⊢ ∫⁻ (d : Draw), volume {t | |a d + ↑t * g d| ≤ ε} ∂law ≤ ENNReal.ofReal (3 * c * √ε)
  refine (lintegral_mono fun _ => volume_line ..).trans (((Measure.prod_apply this).symm.trans (Measure.prod_apply_symm this)).trans_le ?_)
  --> ⊢ ∫⁻ (y : ↑I), law ((fun x => (x, y)) ⁻¹' {p | ↑p.2 * |g p.1| ≤ 2 * ε}) ∂volume ≤ ENNReal.ofReal (3 * c * √ε)
  refine (measurePreserving_coe.lintegral_comp_emb measurableEmbedding_coe fun t => law {d | t * |g d| ≤ 2 * ε}).trans_le ?_
  --> ⊢ ∫⁻ (b : ℝ) in I, law {d | b * |g d| ≤ 2 * ε} ≤ ENNReal.ofReal (3 * c * √ε)
  grw [← restrict_Ioc_eq_restrict_Icc, setLIntegral_mono' (g := fun t => .ofReal (c * √(2 * ε) * t ^ (-(1 / 2) : ℝ))) measurableSet_Ioc,
    ← ofReal_integral_eq_lintegral_ofReal ((intervalIntegral.intervalIntegrable_rpow' (by norm_num)).const_mul _).1
      (ae_restrict_of_forall_mem measurableSet_Ioc fun t ⟨_, _⟩ => by dsimp; /-> t : ℝ;  x✝ : t ∈ Ioc 0 1;  left✝ : 0 < t;  right✝ : t ≤ 1  ⊢ 0 ≤ c * √(2 * ε) * t ^ (-(1 / 2)) -/ positivity),
    ← intervalIntegral.integral_of_le zero_le_one, intervalIntegral.integral_const_mul, integral_rpow (by norm_num)]
  --> ⊢ ENNReal.ofReal (c * √(2 * ε) * ((1 ^ (-(1 / 2) + 1) - 0 ^ (-(1 / 2) + 1)) / (-(1 / 2) + 1))) ≤ ENNReal.ofReal (3 * c * √ε)
  · exact ENNReal.ofReal_le_ofReal (by norm_num; /-> ⊢ c * (√2 * √ε) * 2 ≤ 3 * c * √ε -/ linear_combination 2 * c * √ε * Real.sqrt_two_lt_three_halves.le)
  --> ⊢ ∀ x ∈ Ioc 0 1, law {d | x * |g d| ≤ 2 * ε} ≤ ENNReal.ofReal (c * √(2 * ε) * x ^ (-(1 / 2)))
  intro t ⟨ht, _⟩
  --> t : ℝ;  ht : 0 < t;  right✝ : t ≤ 1
  --> ⊢ law {d | t * |g d| ≤ 2 * ε} ≤ ENNReal.ofReal (c * √(2 * ε) * t ^ (-(1 / 2)))
  simp only [← le_div_iff₀' ht]
  --> ⊢ law {d | |g d| ≤ 2 * ε / t} ≤ ENNReal.ofReal (c * √(2 * ε) * t ^ (-(1 / 2)))
  grw [H, Real.sqrt_div' _ ht.le, Real.rpow_neg ht.le, ← Real.sqrt_eq_rpow, mul_assoc, div_eq_mul_inv]
end

/-- Entry `i` of random vector `a` is `uniform(part(draw, a), i)`.  If the check bounds a multilinear form
at these vectors, then it is bounded at all basis vectors.  See the example below. -/
theorem freivalds {P : Draw → Prop} (h : (1 : ℝ) / 10 ^ 9 < law.real {d | P d}) {n : ℕ} (j : Fin n → ℕ)
    (F : (Fin n → ℕ → ℝ) → ℝ) {ε : ℝ} (hP : ∀ d, P d → |F fun a i => uniform (part d a) i| ≤ ε)
    (hF : Multi F := by multilinear) : |F fun a => basis (j a)| ≤ 10 ^ (18 + n) * ε := by
  let x (s : Finset (Fin n)) (d : Draw) (a : Fin n) (i : ℕ) := if a ∈ s then uniform (part d a) i else basis (j a) i
  obtain ⟨d, hd⟩ := MeasureTheory.nonempty_of_measureReal_ne_zero (h.trans' (by simp)).ne'
  --> d : Draw;  hd : d ∈ {d | P d}
  have h0 := (abs_nonneg _).trans (hP d hd)
  --> h0 : 0 ≤ ε
  generalize e : |F fun a => basis (j a)| = B
  --> B : ℝ;  e : |F fun a => basis (j a)| = B  ⊢ B ≤ 10 ^ (18 + n) * ε
  by_contra! h1
  --> h1 : 10 ^ (18 + n) * ε < B  ⊢ False
  have hB : 0 < B := h1.trans_le' (by positivity)
  have (s : Finset (Fin n)) : ∀ ε, law {d | |F (x s d)| ≤ ε} ≤ .ofReal (3 ^ s.card / √B * √ε) := by
    induction s using Finset.induction with
    --> ⊢ ∀ (ε : ℝ), law {d | |F (x ∅ d)| ≤ ε} ≤ ENNReal.ofReal (3 ^ ∅.card / √B * √ε)
    | empty => intro ε; by_cases h : B ≤ ε <;> simp [x, e, h]; /-> hP : ∀ (d : Draw), P d → |F fun a i => uniform (part d ↑a) i| ≤ ε✝;  h0 : 0 ≤ ε✝;  h1 : 10 ^ (18 + n) * ε✝ < B;  h : B ≤ ε  ⊢ 1 ≤ ENNReal.ofReal (√B)⁻¹ * ENNReal.ofReal √ε -/ grw [← h, ← ENNReal.ofReal_mul (by positivity), inv_mul_cancel₀ (by positivity), ENNReal.ofReal_one]
    | insert a s ha ih =>
      --> a : Fin n;  ha : a ∉ s
      --> ih : ∀ (ε : ℝ), law {d | |F (x s d)| ≤ ε} ≤ ENNReal.ofReal (3 ^ s.card / √B * √ε)
      --> ⊢ ∀ (ε : ℝ), law {d | |F (x (insert a s) d)| ≤ ε} ≤ ENNReal.ofReal (3 ^ (insert a s).card / √B * √ε)
      rw [s.card_insert_of_notMem ha, pow_succ', mul_div_assoc]
      --> ⊢ ∀ (ε : ℝ), law {d | |F (x (insert a s) d)| ≤ ε} ≤ ENNReal.ofReal (3 * (3 ^ s.card / √B) * √ε)
      refine small_ball (by positivity) (hF.1.comp (by fun_prop)) (hF.1.comp (by fun_prop)) ([a.1], j a) (fun d => ⟨F fun b => if b = a then
        fun i => if i = j a then 0 else uniform (part d a) i else x s d b, fun t => ?_⟩) ih
      --> ⊢ F (x (insert a s) (Function.update d ([↑a], j a) t)) = (F fun b => if b = a then fun i => if i = j a then 0 else uniform (part d ↑a) i else x s d b) + ↑t * (F ∘ x s) d
      refine (congrArg F ?_).trans (((hF.2 _ a).1 _ (basis (j a)) t).trans (congrArg _ (congrArg _ (congrArg F ?_))))
      --> ⊢ x (insert a s) (Function.update d ([↑a], j a) t) = fun b => if b = a then (fun i => …) + ↑t • basis (j a) else x s d b
      all_goals ext b i; by_cases h : b = a <;> by_cases h' : i = j a <;> simp [x, h, h', ha, uniform, part, basis, Fin.val_inj]
  refine h.not_ge (ENNReal.toReal_le_of_le_ofReal (by simp) (((MeasureTheory.measure_mono (t := {d | |F fun a i => uniform (part d a) i| ≤ ε}) hP).trans (by simpa [x] using this .univ ε)).trans
    (ENNReal.ofReal_le_ofReal (p := 3 ^ n / √B * √ε) (le_of_sq_le_sq ?_ (by simp)))))
  --> ⊢ (3 ^ n / √B * √ε) ^ 2 ≤ (1 / 10 ^ 9) ^ 2
  rw [mul_pow, div_pow, Real.sq_sqrt h0, Real.sq_sqrt hB.le, pow_right_comm, div_mul_eq_mul_div, div_le_iff₀ hB]
  --> ⊢ (3 ^ 2) ^ n * ε ≤ (1 / 10 ^ 9) ^ 2 * B
  grw [← h1, (by norm_num : (3 : ℝ) ^ 2 ≤ 10), pow_add _ 18]
  --> ⊢ 10 ^ n * ε ≤ (1 / 10 ^ 9) ^ 2 * (10 ^ 18 * 10 ^ n * ε)
  linarith

/-- the exact version, for integer kernels: one vector with entries `randint(draw, i, q)` -/
theorem freivalds_exact {P : Draw → Prop} (h : (1 : ℝ) / 10 ^ 9 < law.real {d | P d}) {q m : ℕ} (hq : 10 ^ 9 ≤ q)
    (c : ℕ → ℝ) {b : ℝ} (hP : ∀ d, P d → ∑ i ∈ Finset.range m, c i * randint d i q = b) : ∀ i < m, c i = 0 := by
  intro i hi
  --> i : ℕ;  hi : i < m
  by_contra hc
  --> hc : ¬c i = 0  ⊢ False
  refine h.not_ge (ENNReal.toReal_le_of_le_ofReal (by simp) ((MeasureTheory.measure_mono hP).trans
    ((law_resample ([], i) (measurableSet_eq_fun (by fun_prop) (by fun_prop))).trans_le (MeasureTheory.lintegral_le_const (.of_forall fun d => ?_)))))
  --> d : Draw
  --> ⊢ MeasureTheory.volume {t | Function.update d ([], i) t ∈ {x | ∑ i ∈ Finset.range m, c i * ↑(randint x i q) = b}} ≤ ENNReal.ofReal (1 / 10 ^ 9)
  refine (Set.eq_empty_or_nonempty _).elim (fun e => (congrArg _ e).trans_le (by simp)) fun ⟨t, ht⟩ => ?_
  --> x✝ : {t | Function.update d ([], i) t ∈ {x | ∑ i ∈ Finset.range m, c i * ↑(randint x i q) = b}}.Nonempty
  --> t : ↑unitInterval
  --> ht : t ∈ {t | Function.update d ([], i) t ∈ {x | ∑ i ∈ Finset.range m, c i * ↑(randint x i q) = b}}
  have := law_randint i (randint_lt (Function.update d ([], i) t) i (by omega : 0 < q))
  --> this : law.real {d_1 | randint d_1 i q = randint (Function.update d ([], i) t) i q} = 1 / ↑q
  grw [show (10 : ℝ) ^ 9 ≤ q from mod_cast hq, ← this, MeasureTheory.ofReal_measureReal]
  --> ⊢ … ≤ law {d_1 | randint d_1 i q = randint (Function.update d ([], i) t) i q}
  … (left out)
    (measurableSet_eq_fun (by fun_prop) (by fun_prop)).nullMeasurableSet).ge.trans (law.mono fun e he => ?_)
  --> e : Draw
  --> he : e ∈ Function.eval ([], i) ⁻¹' {x | ∑ i_1 ∈ Finset.range m, c i_1 * ↑(randint (Function.update d ([], i) x) i_1 q) = b}
  --> ⊢ e ∈ {d_1 | randint d_1 i q = randint (Function.update d ([], i) t) i q}
  have := sub_eq_zero.2 (Eq.trans he (Eq.symm ht))
  --> this : ∑ i_1 ∈ Finset.range m, c i_1 * ↑(randint (Function.update d ([], i) (Function.eval ([], i) e)) i_1 q) - ∑ i_1 ∈ Finset.range m, c i_1 * ↑(randint (Function.update d ([], i) t) i_1 q) = 0
  rw [← Finset.sum_sub_distrib, Finset.sum_eq_single_of_mem i (by simpa) (by simp +contextual [randint, uniform])] at this
  --> this : c i * ↑(randint … i q) - c i * ↑(randint (Function.update d ([], i) t) i q) = 0
  simpa [sub_eq_zero, hc, randint, uniform] using this

open Finset in
example (A B C : ℕ → ℕ → ℝ) (m i k : ℕ) (hi : i < m) (hk : k < m) (ε : ℝ) (h : (1 : ℝ) / 10 ^ 9 < law.real {d |
    |∑ j ∈ range m, (∑ i ∈ range m, uniform (part d 0) i * A i j) * (∑ k ∈ range m, B j k * uniform (part d 1) k) -
      ∑ i ∈ range m, ∑ k ∈ range m, (if i < k then C i k else 0) * uniform (part d 0) i * uniform (part d 1) k| ≤ ε}) :
    |∑ j ∈ range m, A i j * B j k - if i < k then C i k else 0| ≤ 10 ^ 20 * ε := by
  have := freivalds h ![i, k] (fun x => ∑ j ∈ range m, (∑ i ∈ range m, x 0 i * A i j) * (∑ k ∈ range m, B j k * x 1 k) -
    ∑ i ∈ range m, ∑ k ∈ range m, (if i < k then C i k else 0) * x 0 i * x 1 k) fun _ h => h
  simpa +contextual [sum_basis hi, sum_basis hk] using this

end Kag.Prob
end

section -- Ten.View
/-! Views, and the pieces of tensors. -/
namespace Kag.Ten
open Numerics Finset Lib Rx

variable {s y i j v I I' op T p : ℕ}

theorem amp_frob {m : ℕ} (h : FactsLib) (hr : L_row m < L_types) (hc : L_col m < L_types) (hI : I < L_nc) (hJ : I' < L_nc) (hm : 64 ≤ m) :
    ∑ i ∈ block (L_row m) I, ∑ j ∈ block (L_col m) I', L_val m i j ^ 2 ≤ L_amp m I I' ^ 2 := frob_le h hr hc hI hJ hm

theorem bad_spec (h : Tn_bad s y op = 0) (hi : i < L_size y) : |L_sc s i| = L_exp (2 * Tn_ex s y (L_cls y i)) ∧
    (op = 2 → 0 ≤ L_sc s i) ∧ (op = 7 → |L_sc s i| = 1) := by
  by_cases hs : s = 0
  --> hs : s = 0
  · simp [hs, sc_zero, Tn_ex, L_code, exp_one]
  --> hs : ¬s = 0
  simp only [Tn_bad, hs, if_false, sum_eq_zero_iff, mem_range] at h
  --> h : ∀ i < L_size y, (if L_code s i / 2 = Tn_ex s y (L_cls y i) ∧ (op ≠ 2 ∨ L_code s i % 2 = 0) ∧ (op ≠ 7 ∨ L_code s i / 2 = 512) then 0 else 1) = 0
  have := h i hi
  --> this : (if L_code s i / 2 = Tn_ex s y (L_cls y i) ∧ (op ≠ 2 ∨ L_code s i % 2 = 0) ∧ (op ≠ 7 ∨ L_code s i / 2 = 512) then 0 else 1) = 0
  have e : |L_sc s i| = L_exp (2 * (L_code s i / 2)) := by rw [exp_two, L_sc, exp_eq]; /-> ⊢ |(-1) ^ L_code s i * 2 ^ (↑(L_code s i / 2) - 512)| = 2 ^ (↑(L_code s i / 2) - 512) -/ simp [abs_mul, abs_zpow]
  refine ⟨by grind, fun h => ?_, fun h => ?_⟩
  --> h : op = 2  ⊢ 0 ≤ L_sc s i
  · rw [L_sc, show L_code s i = 2 * (L_code s i / 2) by grind]; /-> ⊢ 0 ≤ L_exp (2 * (L_code s i / 2)) -/ exact (exp_two_pos _).le
  --> h : op = 7  ⊢ |L_sc s i| = 1
  · rw [e, exp_two, show L_code s i / 2 = 512 by grind]; /-> ⊢ 2 ^ (↑512 - 512) = 1 -/ rfl

theorem amp_eq : Tn_amp v I I' = L_exp (2 * Tn_ex (L_rs v) (Tn_rt v) I) * (L_exp (2 * Tn_ex (L_cs v) (Tn_ct v) I') *
    L_amp (L_mat v) (if L_tr v = 0 then I else I') (if L_tr v = 0 then I' else I)) := by
  by_cases h : L_rs v = 0 ∧ L_cs v = 0
  --> h : L_rs v = 0 ∧ L_cs v = 0
  · simp [Tn_amp, h, Tn_ex, L_code, exp_one]
  --> h : ¬(L_rs v = 0 ∧ L_cs v = 0)
  · simp only [Tn_amp, if_neg h]; /-> ⊢ … * … * L_exp (2 * Tn_ex (L_cs v) (Tn_ct v) I') = L_exp (2 * Tn_ex (L_rs v) (Tn_rt v) I) * (L_exp (2 * Tn_ex (L_cs v) (Tn_ct v) I') * L_amp (L_mat v) (if L_tr v = 0 then I else I') (if L_tr v = 0 then I' else I)) -/ ring

theorem vamp_nonneg (v I I' : ℕ) : 0 ≤ Tn_amp v I I' :=
  amp_eq ▸ mul_nonneg (exp_two_pos _).le (mul_nonneg (exp_two_pos _).le (amp_nonneg ..))

structure Good (v y y' op : ℕ) : Prop where
  lib : FactsLib
  rt : Tn_rt v = y
  ct : Tn_ct v = y'
  rlt : y < L_types
  clt : y' < L_types
  rs : Tn_bad (L_rs v) y op = 0
  cs : Tn_bad (L_cs v) y' op = 0

theorem abs_sc (h : Tn_bad s y op = 0) (hi : i ∈ block y I) : |L_sc s i| = L_exp (2 * Tn_ex s y I) :=
  (mem_block.1 hi).2 ▸ (bad_spec h (mem_block.1 hi).1).1

theorem Good.norm {y' : ℕ} (h : Good v y y' op) (hI : I < L_nc) (hJ : I' < L_nc) : Op (block y I) (block y' I') (L_view v) (Tn_amp v I I') := by
  obtain ⟨h, rfl, rfl, hr, hc, rs, cs⟩ := h
  --> h : FactsLib;  hr : Tn_rt v < L_types;  rs : Tn_bad (L_rs v) (Tn_rt v) op = 0;  hc : Tn_ct v < L_types
  --> cs : Tn_bad (L_cs v) (Tn_ct v) op = 0
  --> ⊢ Op (block (Tn_rt v) I) (block (Tn_ct v) I') (L_view v) (Tn_amp v I I')
  rw [amp_eq]
  --> ⊢ Op (block (Tn_rt v) I) (block (Tn_ct v) I') (L_view v) (L_exp (2 * Tn_ex (L_rs v) (Tn_rt v) I) * (L_exp (2 * Tn_ex (L_cs v) (Tn_ct v) I') * L_amp (L_mat v) (if L_tr v = 0 then I else I') (if L_tr v = 0 then I' else I)))
  refine ((Op.scale (M := fun j i => if L_tr v = 0 then L_val (L_mat v) i j else L_val (L_mat v) j i) ?_ (exp_two_pos _).le
    fun _ h => (abs_sc cs h).le).tr.scale (exp_two_pos _).le fun _ h => (abs_sc rs h).le).congr fun _ _ _ _ => by rw [L_view]; /-> x✝² : x✝³ ∈ block (Tn_rt v) I;  x✝ : x✝¹ ∈ block (Tn_ct v) I'  ⊢ (L_sc (L_rs v) x✝³ * if L_tr v = 0 then L_val (L_mat v) x✝³ x✝¹ else L_val (L_mat v) x✝¹ x✝³) * L_sc (L_cs v) x✝¹ = L_sc (L_rs v) x✝³ * (L_sc (L_cs v) x✝¹ * if L_tr v = 0 then L_val (L_mat v) x✝³ x✝¹ else L_val (L_mat v) x✝¹ x✝³) -/ ring
  --> ⊢ Op (block (Tn_ct v) I') (block (Tn_rt v) I) (fun j i => if L_tr v = 0 then L_val (L_mat v) i j else L_val (L_mat v) j i) (L_amp (L_mat v) (if L_tr v = 0 then I else I') (if L_tr v = 0 then I' else I))
  unfold Tn_rt Tn_ct at *
  --> hr : (if L_tr v = 0 then L_row (L_mat v) else L_col (L_mat v)) < L_types
  --> rs : Tn_bad (L_rs v) (if L_tr v = 0 then L_row (L_mat v) else L_col (L_mat v)) op = 0
  --> hc : (if L_tr v = 0 then L_col (L_mat v) else L_row (L_mat v)) < L_types
  --> cs : Tn_bad (L_cs v) (if L_tr v = 0 then L_col (L_mat v) else L_row (L_mat v)) op = 0
  --> ⊢ Op (block (if L_tr v = 0 then L_col (L_mat v) else L_row (L_mat v)) I') (block (if L_tr v = 0 then L_row (L_mat v) else L_col (L_mat v)) I) … …
  split_ifs at *
  --> h✝ : L_tr v = 0;  hr : L_row (L_mat v) < L_types;  rs : Tn_bad (L_rs v) (L_row (L_mat v)) op = 0
  --> hc : L_col (L_mat v) < L_types;  cs : Tn_bad (L_cs v) (L_col (L_mat v)) op = 0
  --> ⊢ Op (block (L_col (L_mat v)) I') (block (L_row (L_mat v)) I) (fun j i => L_val (L_mat v) i j) (L_amp (L_mat v) I I')
  exacts [.tr ⟨amp_nonneg .., amp_row h hr hc hI hJ⟩, ⟨amp_nonneg .., amp_row h hc hr hJ hI⟩]

theorem Good.frob {y' : ℕ} (h : Good v y y' op) (hI : I < L_nc) (hJ : I' < L_nc) (hm : 64 ≤ L_mat v) :
    ∑ i ∈ block y I, ∑ j ∈ block y' I', L_view v i j ^ 2 ≤ Tn_amp v I I' ^ 2 := by
  obtain ⟨h, rfl, rfl, hr, hc, rs, cs⟩ := h
  --> h : FactsLib;  hr : Tn_rt v < L_types;  rs : Tn_bad (L_rs v) (Tn_rt v) op = 0;  hc : Tn_ct v < L_types
  --> cs : Tn_bad (L_cs v) (Tn_ct v) op = 0
  --> ⊢ ∑ i ∈ block (Tn_rt v) I, ∑ j ∈ block (Tn_ct v) I', L_view v i j ^ 2 ≤ Tn_amp v I I' ^ 2
  rw [c1 fun i hi => c1 fun j hj => by rw [L_view, mul_right_comm, mul_pow, ← sq_abs, abs_mul, abs_sc rs hi, abs_sc cs hj],
    amp_eq, ← mul_assoc, mul_pow (_ * _)]
  --> ⊢ ∑ x ∈ block (Tn_rt v) I, ∑ x_1 ∈ block (Tn_ct v) I', (L_exp (2 * Tn_ex (L_rs v) (Tn_rt v) I) * L_exp (2 * Tn_ex (L_cs v) (Tn_ct v) I')) ^ 2 * (if L_tr v = 0 then L_val (L_mat v) x x_1 else L_val (L_mat v) x_1 x) ^ 2 ≤ (L_exp (2 * Tn_ex (L_rs v) (Tn_rt v) I) * L_exp (2 * Tn_ex (L_cs v) (Tn_ct v) I')) ^ 2 * L_amp (L_mat v) (if L_tr v = 0 then I else I') (if L_tr v = 0 then I' else I) ^ 2
  simp only [← mul_sum]; gcongr
  --> ⊢ ∑ i ∈ block (Tn_rt v) I, ∑ i_1 ∈ block (Tn_ct v) I', (if L_tr v = 0 then L_val (L_mat v) i i_1 else L_val (L_mat v) i_1 i) ^ 2 ≤ …
  unfold Tn_rt Tn_ct at *
  --> hr : (if L_tr v = 0 then L_row (L_mat v) else L_col (L_mat v)) < L_types
  --> rs : Tn_bad (L_rs v) (if L_tr v = 0 then L_row (L_mat v) else L_col (L_mat v)) op = 0
  --> hc : (if L_tr v = 0 then L_col (L_mat v) else L_row (L_mat v)) < L_types
  --> cs : Tn_bad (L_cs v) (if L_tr v = 0 then L_col (L_mat v) else L_row (L_mat v)) op = 0
  --> ⊢ ∑ i ∈ block (if L_tr v = 0 then L_row (L_mat v) else L_col (L_mat v)) I, ∑ i_1 ∈ block (if L_tr v = 0 then L_col (L_mat v) else L_row (L_mat v)) I', … ≤ …
  split_ifs at *
  --> h✝ : L_tr v = 0;  hr : L_row (L_mat v) < L_types;  rs : Tn_bad (L_rs v) (L_row (L_mat v)) op = 0
  --> hc : L_col (L_mat v) < L_types;  cs : Tn_bad (L_cs v) (L_col (L_mat v)) op = 0
  --> ⊢ ∑ x ∈ block (L_row (L_mat v)) I, ∑ x_1 ∈ block (L_col (L_mat v)) I', L_val (L_mat v) x x_1 ^ 2 ≤ L_amp (L_mat v) I I' ^ 2
  exacts [amp_frob h hr hc hI hJ hm, sum_comm.trans_le (amp_frob h hc hr hJ hI hm)]

structure Hyp : Prop where
  lib : FactsLib
  chk : FactsTenChk

theorem shape : ∀ T < S_tens, (S_op T = 6 ↔ S_dots ≤ T) ∧ S_op (S_fst T) ≠ 6 ∧ S_op (S_snd T) ≠ 6 ∧ (3 ≤ S_op T → S_fst T < T ∧ S_snd T < T) ∧
    (S_op T = 6 → S_row T = 0) ∧ (S_op T = 5 → (S_row T, S_col T, S_row (S_snd T)) = (S_row (S_fst T), S_col (S_snd T), S_col (S_fst T)) ∧
      (S_col T = 0 ∨ S_row T = 0)) := by decide +kernel

theorem row_lt (T : ℕ) : S_row T < 4 := by rw [S_row]; /-> ⊢ S_word T % 4 < 4 -/ omega
theorem col_lt (T : ℕ) : S_col T < 4 := by rw [S_col]; /-> ⊢ S_word T / 4 % 4 < 4 -/ omega

theorem memo_eq (T p h k l : ℕ) : Tn_memo T p h k l = Tn_raw T p h k l := by
  simp +contextual only [Tn_memo, Tn_tab, ite_self]

theorem cg_eq (hT : S_op T ≠ 6) (p h k l : ℕ) : Tn_cg T p h k l = Tn_raw T p h k l := by rw [Tn_cg, if_neg hT, memo_eq]

theorem view_base (v i j) : L_view (v / 1048576 * 1048576) i j = Tn_val v i j := by
  generalize hw : v / 1048576 * 1048576 = w
  --> w : ℕ;  hw : v / 1048576 * 1048576 = w  ⊢ L_view w i j = Tn_val v i j
  have : L_rs w = 0 ∧ L_cs w = 0 ∧ L_tr w = L_tr v ∧ L_mat w = L_mat v := by simp only [L_mat, L_tr, L_rs, L_cs]; /-> ⊢ w / 1024 % 1024 = 0 ∧ w % 1024 = 0 ∧ w / 1048576 % 2 = v / 1048576 % 2 ∧ w / 2097152 = v / 2097152 -/ omega
  simp only [L_view, Tn_val, this, sc_zero, one_mul, mul_one]

theorem both_eq (T p q) : Tn_both T p q = ∑ i ∈ range (L_size (Tn_rt (Tn_view (S_fst T) p))), ∑ j ∈ range (L_size (Tn_ct (Tn_view (S_fst T) p))),
    Tn_twice T i j * (L_view (Tn_view (S_fst T) p) i j * L_view (Tn_view (S_snd T) q) i j) := by
  simp only [Tn_both]
  split_ifs with e
  --> e : T / 2 ≠ 23 ∧ Tn_vec (Tn_slot (S_fst T) p) = Tn_view (S_fst T) p ∧ Tn_vec (Tn_slot (S_snd T) q) = Tn_view (S_snd T) q ∧ Tn_rt (Tn_view (S_snd T) q) = Tn_rt (Tn_view (S_fst T) p) ∧ Tn_ct (Tn_view (S_snd T) q) = Tn_ct (Tn_view (S_fst T) p)
  --> ⊢ ∑ k ∈ range (L_size (Tn_rt (Tn_view (S_fst T) p)) * L_size (Tn_ct (Tn_view (S_fst T) p))), Tn_thin (Tn_slot (S_fst T) p) k * Tn_thin (Tn_slot (S_snd T) q) k = …
  · rw [← sum_flat, sum_product]
    --> ⊢ ∑ x ∈ …, ∑ y ∈ …, Tn_thin (Tn_slot (S_fst T) p) ((x, y).1 * L_size (Tn_ct (Tn_view (S_fst T) p)) + (x, y).2) * Tn_thin (Tn_slot (S_snd T) q) ((x, y).1 * L_size (Tn_ct (Tn_view (S_fst T) p)) + (x, y).2) = ∑ i ∈ range (L_size (Tn_rt (Tn_view (S_fst T) p))), ∑ j ∈ range (L_size (Tn_ct (Tn_view (S_fst T) p))), …
    refine c1 fun i hi => c1 fun j hj => ?_
    --> i : ℕ;  hi : i ∈ range (L_size (Tn_rt (Tn_view (S_fst T) p)));  j : ℕ
    --> hj : j ∈ range (L_size (Tn_ct (Tn_view (S_fst T) p)))
    --> ⊢ Tn_thin (Tn_slot (S_fst T) p) ((i, j).1 * … + (i, j).2) * Tn_thin (Tn_slot (S_snd T) q) ((i, j).1 * … + (i, j).2) = …
    rw [mem_range] at hi hj
    --> hi : i < L_size (Tn_rt (Tn_view (S_fst T) p));  hj : j < L_size (Tn_ct (Tn_view (S_fst T) p))
    simp only [Tn_thin, e, mix_lt hi hj, mix_div hj, mix_mod hj]; /-> ⊢ ((if True then L_view (Tn_view (S_fst T) p) i j else 0) * if True then L_view (Tn_view (S_snd T) q) i j else 0) = … -/ simp [Tn_twice, e.1]
  --> e : ¬(T / 2 ≠ 23 ∧ Tn_vec (Tn_slot (S_fst T) p) = Tn_view (S_fst T) p ∧ Tn_vec (Tn_slot (S_snd T) q) = Tn_view (S_snd T) q ∧ Tn_rt (Tn_view (S_snd T) q) = Tn_rt (Tn_view (S_fst T) p) ∧ Tn_ct (Tn_view (S_snd T) q) = Tn_ct (Tn_view (S_fst T) p))
  --> ⊢ Tn_inner T (Tn_view (S_fst T) p) (Tn_view (S_snd T) q) … … = ∑ i ∈ range (L_size (Tn_rt (Tn_view (S_fst T) p))), ∑ j ∈ range (L_size (Tn_ct (Tn_view (S_fst T) p))), …
  rw [Tn_inner]

theorem term_eq (hT : S_dots ≤ T) (p q c) : Tn_term T p q c = Tn_both T p q * c := by
  simp only [Tn_term, Tn_gram, Nat.add_sub_cancel' hT]; /-> ⊢ (if Tn_due T p q = 1 then (if Tn_due T p q = 1 then Tn_both T p q else 0) * c else if c = 0 then 0 else Tn_both T p q * c) = Tn_both T p q * c -/ grind

theorem dot2_eq (F : FactsTenChk) (T h) : Tn_dot2 T h = Tn_dot T h h := by
  have this (p q c) : Tn_term2 T p q c = Tn_term T p q c := ite_eq_right_iff.2 fun ⟨a, b⟩ => by
    --> p q : ℕ;  c : ℝ;  x✝ : T / 2 = 23 ∧ Tn_fit p q (T - 46) ≠ 0;  a : T / 2 = 23
    --> b : Tn_fit p q (T - 46) ≠ 0  ⊢ Tn_paired p q (T - 46) * c = Tn_term T p q c
    simp only [Tn_fit, Tn_paired, show 46 + (T - 46) = T by omega] at b ⊢
    --> b : (if p < Tn_np (S_fst T) ∧ q < Tn_np (S_snd T) ∧ Tn_r (S_fst T) p = Tn_r (S_snd T) q ∧ Tn_c (S_fst T) p = Tn_c (S_snd T) q ∧ (p = q ∨ Tn_r (S_fst T) p ≠ Tn_c (S_fst T) p) then Tn_ready (Tn_view (S_fst T) p) (Tn_view (S_snd T) q) (L_size (Tn_rt (Tn_view (S_fst T) p))) (L_size (Tn_ct (Tn_view (S_fst T) p))) else 0) ≠ 0
    --> ⊢ (long)
    rw [if_pos b, term_eq (by rw [S_dots]; omega), both_eq, quick_eq F a (ite_ne_right_iff.1 b).2]
  simp only [Tn_dot2, Tn_dot, this]

theorem z_eq (d a j c) : Tn_test.z d a j c = Tn_test.row d (Tn_big a) (L_size (Tn_rt (Tn_big a))) j * c := by
  simp only [Tn_test.z, Tn_test.y]; /-> ⊢ (if j < Tn_sup a then (if j < Tn_sup a then … else 0) * c else if c = 0 then 0 else Tn_test.row d (Tn_big a) (L_size (Tn_rt (Tn_big a))) j * c) = Tn_test.row d (Tn_big a) (L_size (Tn_rt (Tn_big a))) j * c -/ grind

structure Piece (T p : ℕ) : Prop where
  r : Tn_r T p < Tn_secs (S_row T)
  c : Tn_c T p < Tn_secs (S_col T)
  good : Good (Tn_view T p) (Tn_type (S_row T) (Tn_r T p)) (Tn_type (S_col T) (Tn_c T p)) (S_op T)
  diag : if S_op T = 1 ∨ S_op T = 2 ∨ S_op T = 6 then Tn_r T p = p ∧ Tn_c T p = p ∧ L_mat (Tn_view T p) < 64 ∧ L_cs (Tn_view T p) = 0 ∧
    (S_op T = 2 ∨ L_rs (Tn_view T p) = 0) else 64 ≤ L_mat (Tn_view T p)
  tr : S_op T = 3 → Tn_r T p = Tn_c (S_fst T) p ∧ Tn_c T p = Tn_r (S_fst T) p ∧ Tn_view T p = Tn_flip (Tn_view (S_fst T) p)
  sg : S_op T = 4 → Tn_r T p = Tn_r (S_fst T) p ∧ Tn_c T p = Tn_c (S_fst T) p ∧ Tn_view (S_fst T) p / 1048576 = Tn_view T p / 1048576 ∧
    L_cs (Tn_view (S_fst T) p) = 0 ∧ L_cs (Tn_view T p) = Tn_js (Tn_c T p) ∧
    L_rs (Tn_view (S_fst T) p) = (if S_fst T = 2 then Tn_js (Tn_r T p) else 0) ∧ L_rs (Tn_view T p) = if S_fst T = 2 then 0 else Tn_js (Tn_r T p)
  mul : S_op T = 5 → Tn_f T p < Tn_np (S_fst T) ∧ Tn_g T p < Tn_np (S_snd T) ∧ Tn_r T p = Tn_r (S_fst T) (Tn_f T p) ∧
    Tn_c T p = Tn_c (S_snd T) (Tn_g T p) ∧ Tn_c (S_fst T) (Tn_f T p) = Tn_r (S_snd T) (Tn_g T p) ∧
    Tn_big (Tn_h T p) = Tn_pick T (Tn_u T p) (Tn_v T p)

namespace Hyp
variable (h : Hyp) {b c : Ix}
include h

theorem type_lt (hs : s < 4) (hj : j < Tn_secs s) : Tn_type s j < L_types := (h.chk.2.1 s hs j hj).1

theorem size (hj : j < Tn_secs s) : L_size (Tn_type s j) = Tn_m s j := by
  have := h.chk.1.1
  --> this : L_size (Tn_type 0 0) = 1
  unfold Tn_m Tn_secs at *; /-> hj : j < if s = 0 then 1 else Tn_nsec  ⊢ L_size (Tn_type s j) = if s = 0 then 1 else L_size (Tn_type s j) -/ grind

theorem lt_size (hb : b ∈ sp s) : b.2.1 < L_size (Tn_type s b.1) := h.size (mem_sp.1 hb).1 ▸ (mem_sp.1 hb).2.1

theorem cls_lt (hs : s < 4) (hb : b ∈ sp s) : L_cls (Tn_type s b.1) b.2.1 < L_nc :=
  (cls_spec h.lib (h.type_lt hs (mem_sp.1 hb).1) le_rfl (h.lt_size hb)).1

theorem piece (hT : T < S_tens) (hp : p < Tn_np T) : Piece T p := by
  have := (h.chk.2.2.1 T hT).2.1 p hp
  --> this : Tn_piece T p (S_fst T) (S_snd T) (S_op T) (Tn_view T p) (Tn_r T p) (Tn_c T p) = 1
  rw [Tn_piece, Ne.ite_eq_left_iff one_ne_zero] at this
  obtain ⟨⟨r, c, rt, ct, rs, cs⟩, d, t, s, m⟩ := this
  --> r : Tn_r T p < Tn_secs (S_row T);  c : Tn_c T p < Tn_secs (S_col T)
  --> rt : Tn_rt (Tn_view T p) = Tn_type (S_row T) (Tn_r T p)
  --> ct : Tn_ct (Tn_view T p) = Tn_type (S_col T) (Tn_c T p)
  --> rs : Tn_bad (L_rs (Tn_view T p)) (Tn_rt (Tn_view T p)) (S_op T) = 0
  --> cs : Tn_bad (L_cs (Tn_view T p)) (Tn_ct (Tn_view T p)) (S_op T) = 0
  --> d : if S_op T = 1 ∨ S_op T = 2 ∨ S_op T = 6 then Tn_r T p = p ∧ Tn_c T p = p ∧ L_mat (Tn_view T p) < 64 ∧ L_cs (Tn_view T p) = 0 ∧ (S_op T = 2 ∨ L_rs (Tn_view T p) = 0) else 64 ≤ L_mat (Tn_view T p)
  --> t : S_op T ≠ 3 ∨ Tn_r T p = Tn_c (S_fst T) p ∧ Tn_c T p = Tn_r (S_fst T) p ∧ Tn_view T p = Tn_flip (Tn_view (S_fst T) p)
  --> s : S_op T ≠ 4 ∨ Tn_r T p = Tn_r (S_fst T) p ∧ Tn_c T p = Tn_c (S_fst T) p ∧ Tn_view (S_fst T) p / 1048576 = Tn_view T p / 1048576 ∧ L_cs (Tn_view (S_fst T) p) = 0 ∧ L_cs (Tn_view T p) = Tn_js (Tn_c T p) ∧ (L_rs (Tn_view (S_fst T) p) = if S_fst T = 2 then Tn_js (Tn_r T p) else 0) ∧ L_rs (Tn_view T p) = if S_fst T = 2 then 0 else Tn_js (Tn_r T p)
  --> m : S_op T ≠ 5 ∨ Tn_f T p < Tn_np (S_fst T) ∧ Tn_g T p < Tn_np (S_snd T) ∧ Tn_r T p = Tn_r (S_fst T) (Tn_f T p) ∧ Tn_c T p = Tn_c (S_snd T) (Tn_g T p) ∧ Tn_c (S_fst T) (Tn_f T p) = Tn_r (S_snd T) (Tn_g T p) ∧ Tn_big (Tn_h T p) = Tn_pick T (Tn_u T p) (Tn_v T p)
  exact ⟨r, c, ⟨h.lib, rt, ct, h.type_lt (row_lt _) r, h.type_lt (col_lt _) c, rt ▸ rs, ct ▸ cs⟩, d,
    t.neg_resolve_left, s.neg_resolve_left, m.neg_resolve_left⟩

theorem view_mul (hT : T < S_tens) (ho : S_op T = 5) (hp : p < Tn_np T) (hi : i < Tn_m (S_row T) (Tn_r T p))
    (hj : j < Tn_m (S_col T) (Tn_c T p)) : L_view (Tn_view T p) i j =
      ∑ n ∈ range (Tn_m (S_col (S_fst T)) (Tn_c (S_fst T) (Tn_f T p))), L_view (Tn_u T p) i n * L_view (Tn_v T p) n j := by
  have key := Prob.freivalds_exact h.chk.2.2.2.1 (q := 1000000000) (m := L_size (Tn_rt (Tn_big (Tn_h T p)))) le_rfl
    (fun i => L_view (Tn_pick T (Tn_view T p) (Tn_view T p)) i 0 - ∑ n ∈ range (L_size (Tn_ct (Tn_big (Tn_h T p)))),
      L_view (Tn_big (Tn_h T p)) i n * L_view (Tn_pick T (Tn_v T p) (Tn_u T p)) n 0) (b := 0) fun d hd => by
    --> d : Chance.Draw;  hd : Tn_test d = 0
    --> ⊢ ∑ i ∈ range (L_size (Tn_rt (Tn_big (Tn_h T p)))), (L_view (Tn_pick T (Tn_view T p) (Tn_view T p)) i 0 - ∑ n ∈ range (L_size (Tn_ct (Tn_big (Tn_h T p)))), L_view (Tn_big (Tn_h T p)) i n * L_view (Tn_pick T (Tn_v T p) (Tn_u T p)) n 0) * ↑(Chance.randint d i 1000000000) = 0
    simp only [Tn_test_eq, sum_eq_zero_iff, mem_range] at hd
    --> hd : ∀ i < S_tens, ∀ i_1 < Tn_np i, (if S_op i = 5 then Tn_test.bad d i i_1 (Tn_h i i_1) else 0) = 0
    have := hd T hT p hp
    --> this : (if S_op T = 5 then Tn_test.bad d T p (Tn_h T p) else 0) = 0
    rw [if_pos ho, Tn_test.bad, Ne.ite_eq_left_iff zero_ne_one] at this
    --> this : Tn_test.row d (Tn_pick T (Tn_view T p) (Tn_view T p)) (L_size (Tn_rt (Tn_big (Tn_h T p)))) 0 = ∑ j ∈ range (L_size (Tn_ct (Tn_big (Tn_h T p)))), Tn_test.z d (Tn_h T p) j (L_view (Tn_pick T (Tn_v T p) (Tn_u T p)) j 0)
    simp only [z_eq, row_eq h.chk] at this
    --> this : ∑ i ∈ range …, ↑(Chance.randint d i 1000000000) * L_view (Tn_pick T (Tn_view T p) (Tn_view T p)) i 0 = ∑ x ∈ …, (∑ i ∈ range (L_size (Tn_rt (Tn_big (Tn_h T p)))), ↑(Chance.randint d i 1000000000) * L_view (Tn_big (Tn_h T p)) i x) * L_view (Tn_pick T (Tn_v T p) (Tn_u T p)) x 0
    simp only [mul_comm (_ - _), mul_sub, sum_sub_distrib, sub_eq_zero, this]; /-> ⊢ ∑ x ∈ …, (∑ i ∈ range (L_size (Tn_rt (Tn_big (Tn_h T p)))), ↑(Chance.randint d i 1000000000) * L_view (Tn_big (Tn_h T p)) i x) * L_view (Tn_pick T (Tn_v T p) (Tn_u T p)) x 0 = ∑ x ∈ range (L_size (Tn_rt (Tn_big (Tn_h T p)))), ↑(Chance.randint d x 1000000000) * ∑ n ∈ range (L_size (Tn_ct (Tn_big (Tn_h T p)))), L_view (Tn_big (Tn_h T p)) x n * … -/ ring_sums
  --> key : ∀ i < L_size (Tn_rt (Tn_big (Tn_h T p))), L_view (Tn_pick T (Tn_view T p) (Tn_view T p)) i 0 - ∑ n ∈ range (L_size (Tn_ct (Tn_big (Tn_h T p)))), L_view (Tn_big (Tn_h T p)) i n * L_view (Tn_pick T (Tn_v T p) (Tn_u T p)) n 0 = 0
  obtain ⟨-, -, -, lt, -, sh⟩ := shape T hT
  --> lt : 3 ≤ S_op T → S_fst T < T ∧ S_snd T < T
  --> sh : S_op T = 5 → (S_row T, S_col T, S_row (S_snd T)) = (S_row (S_fst T), S_col (S_snd T), S_col (S_fst T)) ∧ (S_col T = 0 ∨ S_row T = 0)
  simp only [ho, Prod.mk.injEq, forall_const] at sh
  --> sh : (S_row T = S_row (S_fst T) ∧ S_col T = S_col (S_snd T) ∧ S_row (S_snd T) = S_col (S_fst T)) ∧ (S_col T = 0 ∨ S_row T = 0)
  obtain ⟨f, g, r, c, m, e⟩ := (h.piece hT hp).mul ho
  --> f : Tn_f T p < Tn_np (S_fst T);  g : Tn_g T p < Tn_np (S_snd T)
  --> r : Tn_r T p = Tn_r (S_fst T) (Tn_f T p);  c : Tn_c T p = Tn_c (S_snd T) (Tn_g T p)
  --> m : Tn_c (S_fst T) (Tn_f T p) = Tn_r (S_snd T) (Tn_g T p)
  --> e : Tn_big (Tn_h T p) = Tn_pick T (Tn_u T p) (Tn_v T p)
  have A := h.piece (by omega) f
  --> A : Piece (S_fst T) (Tn_f T p)
  have B := h.piece (by omega) g
  --> B : Piece (S_snd T) (Tn_g T p)
  simp only [e, Tn_pick, sub_eq_zero, Tn_u, Tn_v] at key ⊢
  --> ⊢ L_view (Tn_view T p) i j = ∑ n ∈ …, L_view (Tn_view (S_fst T) (Tn_f T p)) i n * L_view (Tn_view (S_snd T) (Tn_g T p)) n j
  split_ifs at key with h0
  --> h0 : S_col T = 0
  --> key : ∀ i < L_size (Tn_rt (Tn_view (S_fst T) (Tn_f T p))), L_view (Tn_view T p) i 0 = ∑ x ∈ range (L_size (Tn_ct (Tn_view (S_fst T) (Tn_f T p)))), L_view (Tn_view (S_fst T) (Tn_f T p)) i x * L_view (Tn_view (S_snd T) (Tn_g T p)) x 0
  · rw [A.good.rt, A.good.ct, h.size A.r, h.size A.c, ← r, ← sh.1.1] at key
    --> key : ∀ i < Tn_m (S_row T) (Tn_r T p), L_view (Tn_view T p) i 0 = ∑ x ∈ range (Tn_m (S_col (S_fst T)) (Tn_c (S_fst T) (Tn_f T p))), …
    obtain rfl : j = 0 := by simpa [Tn_m, h0] using hj
    --> ⊢ L_view (Tn_view T p) i 0 = ∑ n ∈ …, … * L_view (Tn_view (S_snd T) (Tn_g T p)) n 0
    exact key i hi
  --> h0 : ¬S_col T = 0
  --> key : ∀ i < L_size (Tn_rt (Tn_flip (Tn_view (S_snd T) (Tn_g T p)))), L_view (Tn_flip (Tn_view T p)) i 0 = ∑ x ∈ range (L_size (Tn_ct (Tn_flip (Tn_view (S_snd T) (Tn_g T p))))), L_view (Tn_flip (Tn_view (S_snd T) (Tn_g T p))) i x * L_view (Tn_flip (Tn_view (S_fst T) (Tn_f T p))) x 0
  · rw [rt_flip, ct_flip, B.good.rt, B.good.ct, h.size B.r, h.size B.c, ← c, ← sh.1.2.1, sh.1.2.2, ← m] at key
    --> key : ∀ i < Tn_m (S_col T) (Tn_c T p), L_view (Tn_flip (Tn_view T p)) i 0 = ∑ x ∈ range (Tn_m (S_col (S_fst T)) (Tn_c (S_fst T) (Tn_f T p))), …
    obtain rfl : i = 0 := by simpa [Tn_m, sh.2.resolve_left h0] using hi
    --> ⊢ L_view (Tn_view T p) 0 j = ∑ n ∈ …, L_view (Tn_view (S_fst T) (Tn_f T p)) 0 n * …
    simpa only [view_flip, mul_comm] using key j hj

theorem entry_diag (hT : T < S_tens) (ho : S_op T = 1 ∨ S_op T = 2 ∨ S_op T = 6) (hb : b ∈ sp (S_row T)) (x : ℕ) (c : Ix) :
    entry T x b c = if b.1 = c.1 ∧ b.2.1 = c.2.1 then
      (if S_op T = 2 then Tn_w T (Tn_cl (S_row T) b.1 b.2.1) else 1) * Tn_cg T b.1 x b.2.2 c.2.2 else 0 := by
  have hp : b.1 < Tn_np T := by have := (h.chk.2.2.1 T hT).2.2.1; have := (mem_sp.1 hb).1; /-> this✝ : S_op T = 0 ∨ S_op T = 5 ∨ Tn_np T = if S_op T = 3 ∨ S_op T = 4 then Tn_np (S_fst T) else Tn_secs (S_row T);  this : b.1 < Tn_secs (S_row T) -/ grind
  have d {p} (hp : p < Tn_np T) := (if_pos ho).mp (h.piece hT hp).diag
  --> d : ∀ {p : ℕ}, p < Tn_np T → Tn_r T p = p ∧ Tn_c T p = p ∧ L_mat (Tn_view T p) < 64 ∧ L_cs (Tn_view T p) = 0 ∧ (S_op T = 2 ∨ L_rs (Tn_view T p) = 0)
  have := bad_spec (h.piece hT hp).good.rs ((d hp).1.symm ▸ h.lt_size hb)
  --> this : |L_sc (L_rs (Tn_view T b.1)) b.2.1| = L_exp (2 * Tn_ex (L_rs (Tn_view T b.1)) (Tn_type (S_row T) (Tn_r T b.1)) (L_cls (Tn_type (S_row T) (Tn_r T b.1)) b.2.1)) ∧ (S_op T = 2 → 0 ≤ L_sc (L_rs (Tn_view T b.1)) b.2.1) ∧ (S_op T = 7 → |L_sc (L_rs (Tn_view T b.1)) b.2.1| = 1)
  have l := h.cls_lt (row_lt _) hb
  --> l : L_cls (Tn_type (S_row T) b.1) b.2.1 < L_nc
  rw [entry, Tn_entry, sum_eq_single_of_mem b.1 (mem_range.2 hp) fun p hp n => by simp [d (mem_range.1 hp), n]]
  --> ⊢ (if Tn_r T b.1 = b.1 ∧ Tn_c T b.1 = c.1 then L_view (Tn_view T b.1) b.2.1 c.2.1 * Tn_cg T b.1 x b.2.2 c.2.2 else 0) = …
  simp only [d hp, L_view, val_id (d hp).2.2.1, sc_zero, Tn_w, Tn_cl, mix_div l, mix_mod l] at this ⊢
  --> this : |L_sc (L_rs (Tn_view T b.1)) b.2.1| = L_exp (2 * Tn_ex (L_rs (Tn_view T b.1)) (Tn_type (S_row T) b.1) (L_cls (Tn_type (S_row T) b.1) b.2.1)) ∧ …
  --> ⊢ (if True ∧ b.1 = c.1 then (L_sc (L_rs (Tn_view T b.1)) b.2.1 * if L_tr (Tn_view T b.1) = 0 then if b.2.1 = c.2.1 then 1 else 0 else if c.2.1 = b.2.1 then 1 else 0) * 1 * Tn_cg T b.1 x b.2.2 c.2.2 else 0) = if b.1 = c.1 ∧ b.2.1 = c.2.1 then (if S_op T = 2 then L_exp (2 * Tn_ex (L_rs (Tn_view T b.1)) (Tn_type (S_row T) b.1) (L_cls (Tn_type (S_row T) b.1) b.2.1)) else 1) * Tn_cg T b.1 x b.2.2 c.2.2 else 0
  replace := fun e => (abs_of_nonneg (this.2.1 e)).symm.trans this.1
  --> this : S_op T = 2 → L_sc (L_rs (Tn_view T b.1)) b.2.1 = …
  have := (d hp).2.2.2.2
  --> this : S_op T = 2 ∨ L_rs (Tn_view T b.1) = 0
  have := sc_zero b.2.1
  --> this : L_sc 0 b.2.1 = 1
  grind

theorem np_eq (hT : T < S_tens) (ho : S_op T = 3 ∨ S_op T = 4) : Tn_np T = Tn_np (S_fst T) := by
  have := (h.chk.2.2.1 T hT).2.2.1
  --> this : S_op T = 0 ∨ S_op T = 5 ∨ Tn_np T = if S_op T = 3 ∨ S_op T = 4 then Tn_np (S_fst T) else Tn_secs (S_row T)
  rw [if_pos ho] at this; /-> this : S_op T = 0 ∨ S_op T = 5 ∨ Tn_np T = Tn_np (S_fst T) -/ omega

theorem entry_tr (hT : T < S_tens) (ho : S_op T = 3) (x : ℕ) (b c : Ix) : entry T x b c = entry (S_fst T) x c b := by
  obtain ⟨-, A, -, lt, -⟩ := shape T hT
  --> A : S_op (S_fst T) ≠ 6;  lt : 3 ≤ S_op T → S_fst T < T ∧ S_snd T < T
  simp only [entry, Tn_entry, ← h.np_eq hT (.inl ho)]
  --> ⊢ (∑ p ∈ range (Tn_np T), if Tn_r T p = b.1 ∧ Tn_c T p = c.1 then L_view (Tn_view T p) b.2.1 c.2.1 * Tn_cg T p x b.2.2 c.2.2 else 0) = ∑ x_1 ∈ range (Tn_np T), if Tn_r (S_fst T) x_1 = c.1 ∧ Tn_c (S_fst T) x_1 = b.1 then L_view (Tn_view (S_fst T) x_1) c.2.1 b.2.1 * Tn_cg (S_fst T) x_1 x c.2.2 b.2.2 else 0
  refine c1 fun p hp => ?_
  --> p : ℕ;  hp : p ∈ range (Tn_np T)
  --> ⊢ (if Tn_r T p = b.1 ∧ Tn_c T p = c.1 then … else 0) = if Tn_r (S_fst T) p = c.1 ∧ Tn_c (S_fst T) p = b.1 then L_view (Tn_view (S_fst T) p) c.2.1 b.2.1 * Tn_cg (S_fst T) p x c.2.2 b.2.2 else 0
  rw [cg_eq (by omega), cg_eq A, Tn_raw, if_neg (c := S_op T = 0) (by omega), if_neg (c := _ ∨ _) (by omega), if_pos ho]
  --> ⊢ (if Tn_r T p = b.1 ∧ Tn_c T p = c.1 then L_view (Tn_view T p) b.2.1 c.2.1 * Tn_raw (S_fst T) p x c.2.2 b.2.2 else 0) = if … then … * Tn_raw (S_fst T) p x c.2.2 b.2.2 else 0
  simp only [(h.piece hT (mem_range.1 hp)).tr ho, view_flip, and_comm]

theorem entry_sg (hT : T < S_tens) (ho : S_op T = 4) (e : Tn_J b.1 b.2.1 b.2.2 ^ 2 = 1) (x : ℕ) (c : Ix) :
    entry T x b c = Tn_J b.1 b.2.1 b.2.2 * entry (S_fst T) x b c * Tn_J c.1 c.2.1 c.2.2 := by
  obtain ⟨-, A, -, lt, -⟩ := shape T hT
  --> A : S_op (S_fst T) ≠ 6;  lt : 3 ≤ S_op T → S_fst T < T ∧ S_snd T < T
  simp only [entry, Tn_entry, mul_sum, sum_mul, ← h.np_eq hT (.inr ho)]
  --> ⊢ (∑ p ∈ range (Tn_np T), if Tn_r T p = b.1 ∧ Tn_c T p = c.1 then L_view (Tn_view T p) b.2.1 c.2.1 * Tn_cg T p x b.2.2 c.2.2 else 0) = ∑ i ∈ range (Tn_np T), (Tn_J b.1 b.2.1 b.2.2 * if Tn_r (S_fst T) i = b.1 ∧ Tn_c (S_fst T) i = c.1 then L_view (Tn_view (S_fst T) i) b.2.1 c.2.1 * Tn_cg (S_fst T) i x b.2.2 c.2.2 else 0) * Tn_J c.1 c.2.1 c.2.2
  refine c1 fun p hp => ?_
  --> p : ℕ;  hp : p ∈ range (Tn_np T)
  --> ⊢ (if Tn_r T p = b.1 ∧ Tn_c T p = c.1 then … else 0) = (Tn_J b.1 b.2.1 b.2.2 * if Tn_r (S_fst T) p = b.1 ∧ Tn_c (S_fst T) p = c.1 then L_view (Tn_view (S_fst T) p) b.2.1 c.2.1 * Tn_cg (S_fst T) p x b.2.2 c.2.2 else 0) * Tn_J c.1 c.2.1 c.2.2
  rw [cg_eq (by omega), cg_eq A, Tn_raw, if_neg (c := S_op T = 0) (by omega), if_neg (c := _ ∨ _) (by omega), if_neg (c := _ = 3) (by omega),
    if_pos ho, view_val, view_val]
  simp only [(h.piece hT (mem_range.1 hp)).sg ho, ← view_base, Tn_J, pow_add, apply_ite (L_sc · b.2.1), sc_zero]
  rw [Tn_J, mul_pow, pow_right_comm, neg_one_sq, one_pow] at e
  --> e : L_sc (Tn_js b.1) b.2.1 ^ 2 * 1 = 1  ⊢ (long)
  grind

theorem entry_conj (hb : b ∈ sp 1) (hc : c ∈ sp 1) (x) :
    Tn_w 11 (Tn_cl 1 b.1 b.2.1) * entry 13 x b c = entry 1 x b c * Tn_w 11 (Tn_cl 1 c.1 c.2.1) := by
  obtain ⟨n, -, k⟩ := h.chk.2.2.2.2.1
  --> n : Tn_np 13 = Tn_np 1
  --> k : ∀ p < Tn_np 1, (Tn_r 13 p = Tn_r 1 p ∧ Tn_c 13 p = Tn_c 1 p ∧ Tn_view 1 p = Tn_view 13 p / 1048576 * 1048576) ∧ (∀ i < Tn_m 1 (Tn_r 1 p), Tn_w 11 (Tn_cl 1 (Tn_r 1 p) i) * L_sc (L_rs (Tn_view 13 p)) i = 1) ∧ ∀ i < Tn_m 1 (Tn_c 1 p), L_sc (L_cs (Tn_view 13 p)) i = Tn_w 11 (Tn_cl 1 (Tn_c 1 p) i)
  simp only [entry, Tn_entry, mul_sum, sum_mul, n]
  --> ⊢ (∑ i ∈ range (Tn_np 1), Tn_w 11 (Tn_cl 1 b.1 b.2.1) * if Tn_r 13 i = b.1 ∧ Tn_c 13 i = c.1 then L_view (Tn_view 13 i) b.2.1 c.2.1 * Tn_cg 13 i x b.2.2 c.2.2 else 0) = ∑ i ∈ range (Tn_np 1), (if Tn_r 1 i = b.1 ∧ Tn_c 1 i = c.1 then L_view (Tn_view 1 i) b.2.1 c.2.1 * Tn_cg 1 i x b.2.2 c.2.2 else 0) * Tn_w 11 (Tn_cl 1 c.1 c.2.1)
  refine c1 fun p hp => ?_
  --> p : ℕ;  hp : p ∈ range (Tn_np 1)
  --> ⊢ (Tn_w 11 (Tn_cl 1 b.1 b.2.1) * if Tn_r 13 p = b.1 ∧ Tn_c 13 p = c.1 then L_view (Tn_view 13 p) b.2.1 c.2.1 * Tn_cg 13 p x b.2.2 c.2.2 else 0) = (if Tn_r 1 p = b.1 ∧ Tn_c 1 p = c.1 then L_view (Tn_view 1 p) b.2.1 c.2.1 * Tn_cg 1 p x b.2.2 c.2.2 else 0) * Tn_w 11 (Tn_cl 1 c.1 c.2.1)
  obtain ⟨e, r, l⟩ := k p (mem_range.1 hp)
  --> e : Tn_r 13 p = Tn_r 1 p ∧ Tn_c 13 p = Tn_c 1 p ∧ Tn_view 1 p = Tn_view 13 p / 1048576 * 1048576
  --> r : ∀ i < Tn_m 1 (Tn_r 1 p), Tn_w 11 (Tn_cl 1 (Tn_r 1 p) i) * L_sc (L_rs (Tn_view 13 p)) i = 1
  --> l : ∀ i < Tn_m 1 (Tn_c 1 p), L_sc (L_cs (Tn_view 13 p)) i = Tn_w 11 (Tn_cl 1 (Tn_c 1 p) i)
  rw [cg_eq (by decide), cg_eq (by decide), Tn_raw, Tn_raw.eq_1 1, if_pos (c := S_op 13 = 0) rfl, if_pos (c := S_op 1 = 0) rfl, view_val]
  --> ⊢ (Tn_w 11 (Tn_cl 1 b.1 b.2.1) * if Tn_r 13 p = b.1 ∧ Tn_c 13 p = c.1 then L_sc (L_rs (Tn_view 13 p)) b.2.1 * Tn_val (Tn_view 13 p) b.2.1 c.2.1 * L_sc (L_cs (Tn_view 13 p)) c.2.1 * Tn_base (if 13 = 13 then 1 else 13) p x b.2.2 c.2.2 else 0) = (if Tn_r 1 p = b.1 ∧ Tn_c 1 p = c.1 then L_view (Tn_view 1 p) b.2.1 c.2.1 * Tn_base (if 1 = 13 then 1 else 1) p x b.2.2 c.2.2 else 0) * Tn_w 11 (Tn_cl 1 c.1 c.2.1)
  simp only [e, view_base, ite_self, if_true]
  --> ⊢ (Tn_w 11 (Tn_cl 1 b.1 b.2.1) * if Tn_r 1 p = b.1 ∧ Tn_c 1 p = c.1 then … * Tn_base 1 p x b.2.2 c.2.2 else 0) = (if Tn_r 1 p = b.1 ∧ Tn_c 1 p = c.1 then Tn_val (Tn_view 13 p) b.2.1 c.2.1 * Tn_base 1 p x b.2.2 c.2.2 else 0) * Tn_w 11 (Tn_cl 1 c.1 c.2.1)
  split_ifs with e
  --> e : Tn_r 1 p = b.1 ∧ Tn_c 1 p = c.1
  --> ⊢ Tn_w 11 (Tn_cl 1 b.1 b.2.1) * (… * Tn_base 1 p x b.2.2 c.2.2) = … * Tn_w 11 (Tn_cl 1 c.1 c.2.1)
  · rw [e.1] at r; rw [e.2] at l
    --> r : ∀ i < Tn_m 1 b.1, Tn_w 11 (Tn_cl 1 b.1 i) * L_sc (L_rs (Tn_view 13 p)) i = 1
    --> l : ∀ i < Tn_m 1 c.1, L_sc (L_cs (Tn_view 13 p)) i = Tn_w 11 (Tn_cl 1 c.1 i)
    simp only [← mul_assoc, r _ (mem_sp.1 hb).2.1, l _ (mem_sp.1 hc).2.1]; /-> ⊢ 1 * Tn_val (Tn_view 13 p) b.2.1 c.2.1 * Tn_w 11 (Tn_cl 1 c.1 c.2.1) * Tn_base 1 p x b.2.2 c.2.2 = … -/ ring
  --> e : ¬(Tn_r 1 p = b.1 ∧ Tn_c 1 p = c.1)
  --> ⊢ Tn_w 11 (Tn_cl 1 b.1 b.2.1) * 0 = 0 * Tn_w 11 (Tn_cl 1 c.1 c.2.1)
  · ring

theorem entry_mul (hT : T < S_tens) (ho : S_op T = 5) (hb : b ∈ sp (S_row (S_fst T))) (hc : c ∈ sp (S_col (S_snd T))) (x : ℕ) :
    entry T x b c = ∑ d ∈ sp (S_col (S_fst T)), entry (S_fst T) (x / S_th (S_snd T)) b d * entry (S_snd T) (x % S_th (S_snd T)) d c := by
  obtain ⟨-, A, B, lt, -, sh⟩ := shape T hT
  --> A : S_op (S_fst T) ≠ 6;  B : S_op (S_snd T) ≠ 6;  lt : 3 ≤ S_op T → S_fst T < T ∧ S_snd T < T
  --> sh : S_op T = 5 → (S_row T, S_col T, S_row (S_snd T)) = (S_row (S_fst T), S_col (S_snd T), S_col (S_fst T)) ∧ (S_col T = 0 ∨ S_row T = 0)
  simp only [ho, Prod.mk.injEq, forall_const] at sh
  --> sh : (S_row T = S_row (S_fst T) ∧ S_col T = S_col (S_snd T) ∧ S_row (S_snd T) = S_col (S_fst T)) ∧ (S_col T = 0 ∨ S_row T = 0)
  have key := sum_count (S := range (Tn_np T)) (fun p => (Tn_f T p, Tn_g T p))
    (T := {a ∈ range (Tn_np (S_fst T)) ×ˢ range (Tn_np (S_snd T)) | Tn_c (S_fst T) a.1 = Tn_r (S_snd T) a.2})
    (fun p hp => by simp [(h.piece hT (mem_range.1 hp)).mul ho]) (fun a ha => by
      --> a : ℕ × ℕ
      --> ha : a ∈ {a ∈ range (Tn_np (S_fst T)) ×ˢ range (Tn_np (S_snd T)) | Tn_c (S_fst T) a.1 = Tn_r (S_snd T) a.2}
      --> ⊢ (∑ a_1 ∈ range (Tn_np T), if (Tn_f T a_1, Tn_g T a_1) = a then 1 else 0) = 1
      simp only [mem_filter, mem_product, mem_range] at ha
      --> ha : (a.1 < Tn_np (S_fst T) ∧ a.2 < Tn_np (S_snd T)) ∧ Tn_c (S_fst T) a.1 = Tn_r (S_snd T) a.2
      simpa only [Prod.ext_iff] using ((h.chk.2.2.1 T hT).2.2.2.neg_resolve_left ho _ ha.1.1 _ ha.1.2).neg_resolve_left ha.2)
    fun a => if Tn_r (S_fst T) a.1 = b.1 ∧ Tn_c (S_snd T) a.2 = c.1 then
      (∑ i ∈ range (Tn_m (S_col (S_fst T)) (Tn_c (S_fst T) a.1)), L_view (Tn_view (S_fst T) a.1) b.2.1 i * L_view (Tn_view (S_snd T) a.2) i c.2.1) *
      ∑ k ∈ range (2 * Tn_c (S_fst T) a.1 + 1), Tn_raw (S_fst T) a.1 (x / S_th (S_snd T)) b.2.2 k * Tn_raw (S_snd T) a.2 (x % S_th (S_snd T)) k c.2.2 else 0
  simp only [entry, Tn_entry]
  refine (c1 fun p hp => ?_).trans (key.trans ?_) <;> clear key
  --> p : ℕ;  hp : p ∈ range (Tn_np T)  ⊢ (long)
  · obtain ⟨-, -, r, l, -⟩ := (h.piece hT (mem_range.1 hp)).mul ho
    --> r : Tn_r T p = Tn_r (S_fst T) (Tn_f T p);  l : Tn_c T p = Tn_c (S_snd T) (Tn_g T p)  ⊢ (long)
    simp only [← r, ← l]
    refine if_ctx_congr .rfl (fun e => ?_) fun _ => rfl
    --> e : Tn_r T p = b.1 ∧ Tn_c T p = c.1
    --> ⊢ L_view (Tn_view T p) b.2.1 c.2.1 * Tn_cg T p x b.2.2 c.2.2 = (∑ x ∈ range (Tn_m (S_col (S_fst T)) (Tn_c (S_fst T) (Tn_f T p))), L_view (Tn_view (S_fst T) (Tn_f T p)) b.2.1 x * L_view (Tn_view (S_snd T) (Tn_g T p)) x c.2.1) * ∑ x_1 ∈ range (2 * Tn_c (S_fst T) (Tn_f T p) + 1), Tn_raw (S_fst T) (Tn_f T p) (x / S_th (S_snd T)) b.2.2 x_1 * Tn_raw (S_snd T) (Tn_g T p) (x % S_th (S_snd T)) x_1 c.2.2
    rw [h.view_mul hT ho (mem_range.1 hp) (by simp only [e, sh, mem_sp.1 hb]) (by simp only [e, sh, mem_sp.1 hc]), cg_eq (by omega), Tn_raw]
    iterate 4 rw [if_neg (by omega)]
    --> ⊢ (∑ n ∈ …, L_view (Tn_u T p) b.2.1 n * L_view (Tn_v T p) n c.2.1) * ∑ n ∈ …, Tn_raw (S_fst T) (Tn_f T p) (x / S_th (S_snd T)) b.2.2 n * Tn_raw (S_snd T) (Tn_g T p) (x % S_th (S_snd T)) n c.2.2 = (∑ x ∈ range (Tn_m (S_col (S_fst T)) (Tn_c (S_fst T) (Tn_f T p))), L_view (Tn_view (S_fst T) (Tn_f T p)) b.2.1 x * L_view (Tn_view (S_snd T) (Tn_g T p)) x c.2.1) * ∑ x_1 ∈ range (2 * Tn_c (S_fst T) (Tn_f T p) + 1), …
    rw [Tn_u, Tn_v]
  · symm; rw [c1 fun _ _ => sum_mul_sum .., sum_filter, sum_product]
    refine c2 fun f hf => c2 fun g _ => ?_
    --> f : ℕ;  hf : f ∈ range (Tn_np (S_fst T));  g : ℕ;  x✝ : g ∈ range (Tn_np (S_snd T))  ⊢ (long)
    rw [sum_sp, sum_eq_single_of_mem _ (mem_range.2 (h.piece (by omega) (mem_range.1 hf)).c) fun j _ n => by simp [n.symm]]
    simp only [cg_eq A, cg_eq B]; ring_sums

theorem entry_inner (hT : T < S_tens) (ho : S_op T = 6) (x y : ℕ) :
    ∑ b ∈ sp (S_row (S_fst T)), ∑ c ∈ sp (S_col (S_fst T)),
      Tn_twice T b.2.1 c.2.1 * (entry (S_fst T) x b c * entry (S_snd T) y b c) = Tn_dot T x y := by
  obtain ⟨d, -, -, lt, -⟩ := shape T hT
  --> d : S_op T = 6 ↔ S_dots ≤ T;  lt : 3 ≤ S_op T → S_fst T < T ∧ S_snd T < T
  have e (a b : ℝ) : (if a = 0 then 0 else a * b) = a * b := by simp +contextual
  simp only [entry, Tn_entry, sum_mul_sum, Tn_dot, e, memo_eq, cg_eq (shape T hT).2.1, cg_eq (shape T hT).2.2.1]
  simp only [fun (n : ℕ) s (f : ℕ → ℝ) => mul_sum s f n]
  refine c3 fun p hp => ?_
  --> p : ℕ;  hp : p ∈ range (Tn_np (S_fst T))  ⊢ (long)
  have P := h.piece (by omega) (mem_range.1 hp)
  --> P : Piece (S_fst T) p  ⊢ (long)
  rw [sum_sp, sum_eq_single_of_mem _ (mem_range.2 P.r) fun j _ n => by simp [n.symm]]
  refine c2 fun k _ => ?_
  --> k : ℕ;  x✝ : k ∈ range (2 * Tn_r (S_fst T) p + 1)  ⊢ (long)
  rw [sum_comm, sum_sp, sum_eq_single_of_mem _ (mem_range.2 P.c) fun j _ n => by simp [n.symm]]
  refine c2 fun l _ => ?_
  --> l : ℕ;  x✝ : l ∈ range (2 * Tn_c (S_fst T) p + 1)  ⊢ (long)
  rw [mul_sum]
  refine c3 fun q hq => ?_
  --> q : ℕ;  hq : q ∈ range (Tn_np (S_snd T))  ⊢ (long)
  simp only [term_eq (d.1 ho), both_eq, P.good.rt, P.good.ct, h.size P.r, h.size P.c]
  ring_sums

theorem entry_maj (hT : T < S_tens) (ho : ¬(S_op T = 1 ∨ S_op T = 2 ∨ S_op T = 6)) (I I' : ℕ) :
    ∑ a ∈ range (S_th T) ×ˢ {b ∈ sp (S_row T) | Tn_cl (S_row T) b.1 b.2.1 = I} ×ˢ {b ∈ sp (S_col T) | Tn_cl (S_col T) b.1 b.2.1 = I'},
      entry T a.1 a.2.1 a.2.2 ^ 2 ≤ Tn_maj T I I' ^ 2 := by
  have sub {s} (hs : s < 4) (I) : {b ∈ sp s | Tn_cl s b.1 b.2.1 = I} ⊆
      {I / L_nc} ×ˢ block (Tn_type s (I / L_nc)) (I % L_nc) ×ˢ range (2 * (I / L_nc) + 1) := fun b e => by
    --> s : ℕ;  hs : s < 4;  b : Ix;  e : b ∈ {b ∈ sp s | Tn_cl s b.1 b.2.1 = I}
    --> ⊢ b ∈ {I / L_nc} ×ˢ block (Tn_type s (I / L_nc)) (I % L_nc) ×ˢ range (2 * (I / L_nc) + 1)
    obtain ⟨hb, rfl⟩ := mem_filter.1 e
    --> hb : b ∈ sp s;  e : b ∈ {b_1 ∈ sp s | Tn_cl s b_1.1 b_1.2.1 = Tn_cl s b.1 b.2.1}
    --> ⊢ b ∈ {Tn_cl s b.1 b.2.1 / L_nc} ×ˢ block (Tn_type s (Tn_cl s b.1 b.2.1 / L_nc)) (Tn_cl s b.1 b.2.1 % L_nc) ×ˢ range (2 * (Tn_cl s b.1 b.2.1 / L_nc) + 1)
    simp only [Tn_cl, mix_div (h.cls_lt hs hb), mix_mod (h.cls_lt hs hb), mem_product, mem_singleton, mem_block, h.lt_size hb, mem_range,
      mem_sp.1 hb, and_self]
  have lt (I : ℕ) : I % L_nc < L_nc := Nat.mod_lt _ (h.cls_lt (by decide) (Space.onto.mem ())).pos
  refine (sum_le_sum_of_subset_of_nonneg (product_subset_product_right (product_subset_product (sub (row_lt T) I) (sub (col_lt T) I')))
    fun _ _ _ => sq_nonneg _).trans (sq_le_of_nrm ?_)
  --> ⊢ (nrm (range (S_th T) ×ˢ ({I / L_nc} ×ˢ block (Tn_type (S_row T) (I / L_nc)) (I % L_nc) ×ˢ range (2 * (I / L_nc) + 1)) ×ˢ {I' / L_nc} ×ˢ block (Tn_type (S_col T) (I' / L_nc)) (I' % L_nc) ×ˢ range (2 * (I' / L_nc) + 1)) fun i => entry T i.1 i.2.1 i.2.2) ≤ Tn_maj T I I'
  simp only [entry, Tn_entry, Tn_maj]
  --> ⊢ (nrm … fun i => ∑ p ∈ range (Tn_np T), if Tn_r T p = i.2.1.1 ∧ Tn_c T p = i.2.2.1 then L_view (Tn_view T p) i.2.1.2.1 i.2.2.2.1 * Tn_cg T p i.1 i.2.1.2.2 i.2.2.2.2 else 0) ≤ ∑ p ∈ range (Tn_np T), if Tn_r T p = I / L_nc ∧ Tn_c T p = I' / L_nc then Tn_amp (Tn_view T p) (I % L_nc) (I' % L_nc) * Tn_norm T p else 0
  refine nrm_sum fun p hp => ?_
  --> p : ℕ;  hp : p ∈ range (Tn_np T)  ⊢ (nrm … fun i => …) ≤ …
  have P := h.piece hT (mem_range.1 hp)
  --> P : Piece T p
  rw [Tn_norm, if_pos (mem_range.1 hp)]
  --> ⊢ … ≤ if … then … * √(∑ h ∈ range (S_th T), ∑ k ∈ range (2 * Tn_r T p + 1), ∑ l ∈ range (2 * Tn_c T p + 1), Tn_cg T p h k l ^ 2) else 0
  refine nrm_le (by positivity [vamp_nonneg (Tn_view T p) (I % L_nc) (I' % L_nc)]) ?_
  --> ⊢ ∑ a ∈ range (S_th T) ×ˢ …, (if Tn_r T p = a.2.1.1 ∧ Tn_c T p = a.2.2.1 then L_view (Tn_view T p) a.2.1.2.1 a.2.2.2.1 * Tn_cg T p a.1 a.2.1.2.2 a.2.2.2.2 else 0) ^ 2 ≤ (if … then … else 0) ^ 2
  simp only [sum_product, sum_singleton]
  --> ⊢ ∑ x ∈ range (S_th T), ∑ x_1 ∈ …, ∑ x_2 ∈ range (2 * (I / L_nc) + 1), ∑ x_3 ∈ …, ∑ x_4 ∈ range (2 * (I' / L_nc) + 1), (if … then L_view (Tn_view T p) x_1 x_3 * Tn_cg T p x x_2 x_4 else 0) ^ 2 ≤ (if Tn_r T p = I / L_nc ∧ Tn_c T p = I' / L_nc then … else 0) ^ 2
  split_ifs with e
  --> e : Tn_r T p = I / L_nc ∧ Tn_c T p = I' / L_nc
  --> ⊢ ∑ x ∈ range (S_th T), ∑ x_1 ∈ …, ∑ x_2 ∈ range (2 * (I / L_nc) + 1), ∑ x_3 ∈ …, ∑ x_4 ∈ range (2 * (I' / L_nc) + 1), (L_view (Tn_view T p) x_1 x_3 * Tn_cg T p x x_2 x_4) ^ 2 ≤ (… * …) ^ 2
  · grw [mul_pow, ← P.good.frob (lt I) (lt I') ((if_neg ho).mp P.diag), Real.sq_sqrt (by positivity), e.1, e.2]
    --> ⊢ … ≤ (∑ i ∈ block (Tn_type (S_row T) (I / L_nc)) (I % L_nc), ∑ j ∈ block (Tn_type (S_col T) (I' / L_nc)) (I' % L_nc), L_view (Tn_view T p) i j ^ 2) * ∑ h ∈ range (S_th T), ∑ k ∈ range (2 * (I / L_nc) + 1), ∑ l ∈ range (2 * (I' / L_nc) + 1), Tn_cg T p h k l ^ 2
    simp only [mul_pow]; apply le_of_eq; /-> ⊢ ∑ x ∈ range (S_th T), ∑ x_1 ∈ …, ∑ x_2 ∈ range (2 * (I / L_nc) + 1), ∑ x_3 ∈ …, ∑ x_4 ∈ range (2 * (I' / L_nc) + 1), L_view (Tn_view T p) x_1 x_3 ^ 2 * Tn_cg T p x x_2 x_4 ^ 2 = … -/ ring_sums
  --> e : ¬(Tn_r T p = I / L_nc ∧ Tn_c T p = I' / L_nc)
  --> ⊢ ∑ x ∈ range (S_th T), ∑ x ∈ …, ∑ x ∈ range (2 * (I / L_nc) + 1), ∑ x ∈ …, ∑ x ∈ range (2 * (I' / L_nc) + 1), 0 ^ 2 ≤ 0 ^ 2
  · simp

end Hyp
end Kag.Ten
end

section -- Ten.Main
/-! The algebra of stored tensors.  Ten/Names.lean has the instances for py/inst/spec.py. -/
namespace Kag.Ten
open Numerics Finset Matrix

variable {Θ Θ' Θ'' W W' W'' : Type} [Enum Θ] [Enum Θ'] [Enum Θ''] [Space W] [Space W'] [Space W''] (h : Hyp) (T A B : ℕ)
include h

theorem cl_lt (b : W) (hs : sid W < 4 := by decide) : cl b < Tn_ncl (sid W) := mix_lt (mem_sp.1 (Space.onto.mem b)).1 (h.cls_lt hs (Space.onto.mem b))

theorem J_sq (b : V) : J b ^ 2 = 1 := by
  have hb : ix b ∈ sp 1 := Space.onto.mem b
  have := (bad_spec ((h.chk.2.1 1 (by decide) _ (mem_sp.1 hb).1).2.neg_resolve_left rfl) (h.lt_size hb)).2.2 rfl
  --> this : |L_sc (Tn_js (ix b).1) (ix b).2.1| = 1
  rw [← sq_abs, J, Tn_J, abs_mul, this]; /-> ⊢ (1 * |(-1) ^ Tn_jr (ix b).1 (ix b).2.2|) ^ 2 = 1 -/ simp

omit h in
theorem w_pos (c : ℕ) : 0 < Tn_w T c := by rw [Tn_w]; /-> ⊢ 0 < L_exp (2 * Tn_ex (L_rs (Tn_view T (c / L_nc))) (Tn_type (S_row T) (c / L_nc)) (c % L_nc)) -/ apply exp_two_pos

omit h in
theorem maj_nonneg (b c : ℕ) : 0 ≤ Tn_maj T b c := by
  simp only [Tn_maj, Tn_norm]
  --> ⊢ 0 ≤ ∑ p ∈ range (Tn_np T), if Tn_r T p = b / L_nc ∧ Tn_c T p = c / L_nc then Tn_amp (Tn_view T p) (b % L_nc) (c % L_nc) * if p < Tn_np T then √(∑ h ∈ range (S_th T), ∑ k ∈ range (2 * Tn_r T p + 1), ∑ l ∈ range (2 * Tn_c T p + 1), Tn_cg T p h k l ^ 2) else 0 else 0
  exact sum_nonneg fun p _ => by positivity [vamp_nonneg (Tn_view T p) (b % L_nc) (c % L_nc)]

theorem ten_maj [Fintype Θ] [Fintype W] [Fintype W'] (I I' : ℕ) (hs : Is T Θ W W' ∧ S_op T ∉ [1, 2, 6] := by decide) :
    ∑ x : Θ, ∑ b : W with cl b = I, ∑ c : W' with cl c = I', ten T x b c ^ 2 ≤ Tn_maj T I I' ^ 2 := by
  simp only [sum_filter]
  --> ⊢ (∑ x, ∑ a, if cl a = I then ∑ a_1, if cl a_1 = I' then ten T x a a_1 ^ 2 else 0 else 0) ≤ Tn_maj T I I' ^ 2
  simpa only [hs.1, sum_product, sum_filter, ← sum_code, ← Space.onto.sum, ten, of_apply, cl] using!
    h.entry_maj hs.1.1 (by simpa using hs.2) I I'

theorem ten_one [DecidableEq W] (x : Θ) (hs : Is T Θ W W ∧ S_op T = 1 := by decide) : (ten T x : Matrix W W ℝ) = 1 := by
  ext b c
  --> b c : W  ⊢ ten T x b c = 1 b c
  rw [ten, of_apply, h.entry_diag hs.1.1 (by omega) (by simp only [hs.1, Space.onto.mem]), cg_eq (by omega), Tn_raw]
  simp [hs.2, one_apply, ← Space.onto.inj.eq_iff (a := b), Prod.ext_iff, ite_and]

theorem ten_weight [DecidableEq W] (x : Θ) (hs : Is T Θ W W ∧ S_op T = 2 := by decide) :
    ten T x = diagonal fun b : W => Tn_w T (cl b) := by
  ext b c
  --> b c : W  ⊢ ten T x b c = diagonal (fun b => Tn_w T (cl b)) b c
  rw [ten, of_apply, h.entry_diag hs.1.1 (by omega) (by simp only [hs.1, Space.onto.mem]), cg_eq (by omega), Tn_raw]
  simp [hs.1, hs.2, diagonal_apply, ← Space.onto.inj.eq_iff (a := b), Prod.ext_iff, ite_and, cl]

theorem ten_transpose (x : Θ) (hs : T < S_tens ∧ S_op T = 3 ∧ S_fst T = A := by decide) :
    (ten T x : Matrix W W' ℝ) = (ten A x)ᵀ := by
  ext; /-> i✝ : W;  j✝ : W'  ⊢ ten T x i✝ j✝ = (ten A x)ᵀ i✝ j✝ -/ simp only [ten, of_apply, transpose_apply, h.entry_tr hs.1 hs.2.1, hs]

theorem ten_J (x : Θ) (hs : T < S_tens ∧ S_op T = 4 ∧ S_fst T = A := by decide) :
    ten T x = diagonal J * (ten A x : Matrix V V ℝ) * diagonal J := by
  ext b; /-> b j✝ : V  ⊢ ten T x b j✝ = (diagonal J * ten A x * diagonal J) b j✝ -/ simp only [mul_diagonal, diagonal_mul, ten, of_apply, h.entry_sg hs.1 hs.2.1 (J_sq h b), hs, J]

theorem ten_conj (x : Θ) : diagonal (fun b : V => Tn_w 11 (cl b)) * (ten 13 x : Matrix V V ℝ) =
    (ten 1 x : Matrix V V ℝ) * diagonal fun b : V => Tn_w 11 (cl b) := by
  ext b c; rw [mul_diagonal, diagonal_mul]; /-> b c : V  ⊢ Tn_w 11 (cl b) * ten 13 x b c = ten 1 x b c * Tn_w 11 (cl c) -/ exact h.entry_conj (Space.onto.mem b) (Space.onto.mem c) _

theorem ten_mul [Fintype W'] (z : Θ'') (x : Θ) (y : Θ') (hz : code z = code x * dim Θ' + code y)
    (hs : T < S_tens ∧ S_op T = 5 ∧ S_fst T = A ∧ S_snd T = B ∧ Is A Θ W W' ∧ Is B Θ' W' W'' := by decide) :
    ten T z = (ten A x : Matrix W W' ℝ) * (ten B y : Matrix W' W'' ℝ) := by
  obtain ⟨hT, ho, rfl, rfl, hA, hB⟩ := hs
  --> hT : T < S_tens;  ho : S_op T = 5;  hA : Is (S_fst T) Θ W W';  hB : Is (S_snd T) Θ' W' W''
  --> ⊢ ten T z = ten (S_fst T) x * ten (S_snd T) y
  ext b c
  --> b : W;  c : W''  ⊢ ten T z b c = (ten (S_fst T) x * ten (S_snd T) y) b c
  rw [ten, of_apply, h.entry_mul hT ho (by simp only [hA, Space.onto.mem]) (by simp only [hB, Space.onto.mem])]
  --> ⊢ ∑ d ∈ sp (S_col (S_fst T)), entry (S_fst T) (code z / S_th (S_snd T)) (ix b) d * entry (S_snd T) (code z % S_th (S_snd T)) d (ix c) = …
  simp only [hA, hB, hz, mix_div (code_lt y), mix_mod (code_lt y), ← Space.onto.sum, mul_apply, ten, of_apply]

theorem ten_inner [Fintype W] [Fintype W'] (x : Θ) (y : Θ') (hs : Dot T A B ∧ Is A Θ W W' := by decide) :
    ∑ b : W, ∑ c : W', ten A x b c * ten B y b c = Tn_dot T (code x) (code y) := by
  simp only [← h.entry_inner hs.1.1 hs.1.2.1, hs.1, hs.2, ← Space.onto.sum, ten, of_apply, Tn_twice, if_pos (Or.inl hs.1.2.2.2.2),
    Nat.cast_one, one_mul]

theorem ten_dot [Fintype W] (z : Θ'') (x : Θ) (y : Θ') (hz : code z = code x * dim Θ' + code y)
    (hs : Dot T A (S_snd T) ∧ Is A Θ Unit W ∧ Is (S_snd T) Θ' Unit W ∧ S_op (S_snd T) = 3 ∧ S_fst (S_snd T) = B := by decide) :
    ten T z = (ten A x : Matrix Unit W ℝ) * (ten B y : Matrix W Unit ℝ) := by
  obtain ⟨hT, hA, hB, ho, e⟩ := hs
  --> hT : Dot T A (S_snd T);  hA : Is A Θ Unit W;  hB : Is (S_snd T) Θ' Unit W;  ho : S_op (S_snd T) = 3
  --> e : S_fst (S_snd T) = B
  ext b c
  --> b c : Unit  ⊢ ten T z b c = (ten A x * ten B y) b c
  rw [ten, of_apply, h.entry_diag hT.1 (by omega) (by rw [(shape T hT.1).2.2.2.2.1 hT.2.1]; /-> ⊢ ix b ∈ sp 0 -/ exact Space.onto.mem b)]
  --> ⊢ (if (ix b).1 = (ix c).1 ∧ (ix b).2.1 = (ix c).2.1 then (if S_op T = 2 then Tn_w T (Tn_cl (S_row T) (ix b).1 (ix b).2.1) else 1) * Tn_cg T (ix b).1 (code z) (ix b).2.2 (ix c).2.2 else 0) = (ten A x * ten B y) b c
  simp [-Nat.mul_add_mod_self_right, Tn_cg, hT, hB, hz, mix_div (code_lt y), mix_mod (code_lt y), ← ten_inner h T A _ x y ⟨hT, hA⟩,
    ten_transpose h _ B y ⟨hB.1, ho, e⟩, mul_apply]

theorem ten_diag [Fintype Θ] [Fintype W]
    (hs : Dot T A (S_snd T) ∧ Is A Θ Unit W ∧ S_snd T < S_tens ∧ S_op (S_snd T) = 3 ∧ S_fst (S_snd T) = B := by decide) :
    ∑ x : Θ, ∑ b : W, ten A x () b * ten B x b () = Tn_diag T := by
  simp [Tn_diag, hs.1, hs.2.1, ← sum_code, fun x : Θ => (ten_inner h T A _ x x ⟨hs.1, hs.2.1⟩).symm, fun x : Θ => ten_transpose (W := Unit) (W' := W) h _ B x hs.2.2]

theorem ten_pair (hs : (T < S_tens ∧ S_op T = 6 ∧ S_fst T = A ∧ T / 2 = 23) ∧ Is A X V V ∧ (S_snd T < S_tens ∧ S_op (S_snd T) = 3) ∧
      S_fst (S_snd T) < S_tens ∧ S_op (S_fst (S_snd T)) = 4 ∧ S_fst (S_fst (S_snd T)) = A := by decide) :
    pair J (ten A) (ten A) = Tn_pair T := by
  obtain ⟨hT, hA, hB, hC⟩ := hs
  --> hT : T < S_tens ∧ S_op T = 6 ∧ S_fst T = A ∧ T / 2 = 23;  hA : Is A X V V
  --> hB : S_snd T < S_tens ∧ S_op (S_snd T) = 3
  --> hC : S_fst (S_snd T) < S_tens ∧ S_op (S_fst (S_snd T)) = 4 ∧ S_fst (S_fst (S_snd T)) = A
  have (x : X) : trace ((ten A x : Matrix V V ℝ) * diagonal J * (ten A x : Matrix V V ℝ) * diagonal J) = Tn_dot T (code x) (code x) := by
    simp only [← h.entry_inner hT.1 hT.2.1, hT, hA, ← Space.onto.sum, h.entry_tr hB.1 hB.2, fun b => h.entry_sg hC.1 hC.2.1 (J_sq h b), hC]
    --> ⊢ … = ∑ b, ∑ x_1, ↑(Tn_twice T (ix b).2.1 (ix x_1).2.1) * (entry A (code x) (ix b) (ix x_1) * (Tn_J (ix x_1).1 (ix x_1).2.1 (ix x_1).2.2 * entry A (code x) (ix x_1) (ix b) * Tn_J (ix b).1 (ix b).2.1 (ix b).2.2))
    have sym {f g : V → V → ℝ} (e : ∀ b c, f b c + f c b = g b c + g c b) : ∑ b, ∑ c, f b c = ∑ b, ∑ c, g b c := by
      have := congr(∑ b, ∑ c, $(e b c))
      --> this : ∑ b, ∑ c, (f b c + f c b) = ∑ b, ∑ c, (g b c + g c b)
      simp only [sum_add_distrib] at this
      --> this : ∑ x, ∑ x_1, f x x_1 + ∑ x, ∑ x_1, f x_1 x = ∑ x, ∑ x_1, g x x_1 + ∑ x, ∑ x_1, g x_1 x
      linarith [sum_comm (s := univ) (t := univ) (f := f), sum_comm (s := univ) (t := univ) (f := g)]
    rw [mul_assoc]
    --> ⊢ (ten A x * diagonal J * (ten A x * diagonal J)).trace = …
    refine (sum_congr rfl fun _ _ => mul_apply).trans (sym fun b c => ?_)
    --> b c : V  ⊢ (long)
    have : (Tn_twice T (ix b).2.1 (ix c).2.1 + Tn_twice T (ix c).2.1 (ix b).2.1 : ℝ) = 2 := by
      norm_cast; simp [Tn_twice, hT]; /-> ⊢ ((if (ix b).2.1 = (ix c).2.1 then 1 else if (ix c).2.1 < (ix b).2.1 then 2 else 0) + if (ix c).2.1 = (ix b).2.1 then 1 else if (ix b).2.1 < (ix c).2.1 then 2 else 0) = 2 -/ split_ifs <;> omega
    simp only [mul_diagonal, ten, of_apply, J, eq_sub_of_add_eq this]; ring
  simp only [pair, this, Fin.sum_univ_four, Tn_pair, dot2_eq h.chk, hT, hA]
  --> ⊢ gX 0 * Tn_dot T (code 0) (code 0) + gX 1 * Tn_dot T (code 1) (code 1) + gX 2 * Tn_dot T (code 2) (code 2) + gX 3 * Tn_dot T (code 3) (code 3) = ∑ x ∈ range (dim X), Tn_dot T x x - 2 * Tn_dot T 3 3
  simp [gX, sum_range_succ]; /-> ⊢ Tn_dot T 0 0 + Tn_dot T 1 1 + Tn_dot T 2 2 + -Tn_dot T 3 3 = Tn_dot T 0 0 + Tn_dot T 1 1 + Tn_dot T 2 2 + Tn_dot T 3 3 - 2 * Tn_dot T 3 3 -/ ring

theorem ten_dist [Fintype Θ] [Fintype W]
    (hs : (Dot T A A ∧ Dot (T + 1) B A ∧ Dot (T + 2) B B) ∧ Is A Θ W Unit ∧ Is B Θ W Unit := by decide) :
    ∑ x : Θ, ∑ b : W, (ten A x b () - ten B x b ()) ^ 2 = Tn_dist T := by
  obtain ⟨⟨h0, h1, h2⟩, hA, hB⟩ := hs
  --> h0 : Dot T A A;  h1 : Dot (T + 1) B A;  h2 : Dot (T + 2) B B;  hA : Is A Θ W Unit;  hB : Is B Θ W Unit
  simp only [Tn_dist, Tn_diag, h0, h1, h2, hA, hB, ← sum_code, mul_sum, ← sum_sub_distrib, ← sum_add_distrib]
  --> ⊢ … = ∑ x, (Tn_dot T (code x) (code x) - 2 * Tn_dot (T + 1) (code x) (code x) + Tn_dot (T + 2) (code x) (code x))
  refine sum_congr rfl fun x _ => ?_
  --> x : Θ;  x✝ : x ∈ univ  ⊢ … = … + Tn_dot (T + 2) (code x) (code x)
  rw [← ten_inner h _ _ _ x x ⟨h0, hA⟩, ← ten_inner h _ _ _ x x ⟨h1, hB⟩, ← ten_inner h _ _ _ x x ⟨h2, hB⟩]
  --> ⊢ … = ∑ b, ∑ c, ten A x b c * ten A x b c - 2 * ∑ b, ∑ c, ten B x b c * ten A x b c + ∑ b, ∑ c, ten B x b c * ten B x b c
  simp only [mul_sum, ← sum_sub_distrib, ← sum_add_distrib, Fintype.sum_unique]
  --> ⊢ … = ∑ x_1, (ten A x x_1 default * ten A x x_1 default - 2 * (ten B x x_1 default * ten A x x_1 default) + ten B x x_1 default * ten B x x_1 default)
  exact sum_congr rfl fun b _ => by ring

end Kag.Ten
end

section -- Prob.Ge
/-! Negative moments on a finite uniform probability space, and how to get them from a Laplace transform. -/
namespace Kag.Prob
noncomputable section
open Finset Real MeasureTheory
open scoped BigOperators

variable {A ι : Type} [Fintype A] [Nonempty A] {τ κ a b c g h x y s : ℝ} {X Y : A → ℝ}

theorem expect_mono (h : ∀ a, X a ≤ Y a) : 𝔼 a, X a ≤ 𝔼 a, Y a := expect_le_expect fun a _ => h a

theorem rpow_anti (hτ : 1 ≤ τ) (hx : 0 < x) (h : x ≤ y) : y ^ (-τ) ≤ x ^ (-τ) :=
  rpow_le_rpow_of_nonpos hx h (by linarith)

theorem convexOn_rpow_neg (hτ : 1 ≤ τ) : ConvexOn ℝ (Set.Ioi 0) fun x : ℝ => x ^ (-τ) := by
  refine ⟨convex_Ioi 0, fun x hx y hy a b ha hb hab => ?_⟩
  --> x : ℝ;  hx : x ∈ Set.Ioi 0;  y : ℝ;  hy : y ∈ Set.Ioi 0;  a b : ℝ;  ha : 0 ≤ a;  hb : 0 ≤ b
  --> hab : a + b = 1
  --> ⊢ (fun x => x ^ (-τ)) (a • x + b • y) ≤ a • (fun x => x ^ (-τ)) x + b • (fun x => x ^ (-τ)) y
  have h1 := strictConcaveOn_log_Ioi.concaveOn.2 hx hy ha hb hab
  --> h1 : a • log x + b • log y ≤ log (a • x + b • y)
  have h2 := convex_Ioi 0 hx hy ha hb hab
  --> h2 : a • x + b • y ∈ Set.Ioi 0
  simp only [rpow_def_of_pos h2, rpow_def_of_pos hx, rpow_def_of_pos hy]
  --> ⊢ rexp (log (a • x + b • y) * -τ) ≤ a • rexp (log x * -τ) + b • rexp (log y * -τ)
  refine le_trans (exp_le_exp.2 ?_) (convexOn_exp.2 trivial trivial ha hb hab)
  --> ⊢ log (a • x + b • y) * -τ ≤ a • (log x * -τ) + b • (log y * -τ)
  simp only [smul_eq_mul] at h1 ⊢
  --> h1 : a * log x + b * log y ≤ log (a * x + b * y)
  --> ⊢ log (a * x + b * y) * -τ ≤ a * (log x * -τ) + b * (log y * -τ)
  linear_combination τ * h1

/-- Minkowski's inequality, for any exponent at which the power is convex -/
theorem minkowski {p : ℝ} (hp : ConvexOn ℝ (Set.Ioi 0) fun x : ℝ => x ^ p) (hg : 0 < g) (hh : 0 < h)
    (hX : ∀ a, 0 < X a) (hY : ∀ a, 0 < Y a) (h1 : 𝔼 a, X a ^ p ≤ g ^ p) (h2 : 𝔼 a, Y a ^ p ≤ h ^ p) :
    𝔼 a, (X a + Y a) ^ p ≤ (g + h) ^ p := by
  have (a : A) : (X a + Y a) ^ p ≤ (g / (g + h) * (X a ^ p / g ^ p) + h / (g + h) * (Y a ^ p / h ^ p)) * (g + h) ^ p := by
    have hX := hX a
    --> hX : 0 < X a
    have hY := hY a
    --> hY : 0 < Y a
    rw [← div_le_iff₀ (by positivity), ← div_rpow, ← div_rpow, ← div_rpow] <;> try positivity
    --> ⊢ ((X a + Y a) / (g + h)) ^ p ≤ g / (g + h) * (X a / g) ^ p + h / (g + h) * (Y a / h) ^ p
    refine le_trans (le_of_eq ?_) (hp.2 (div_pos hX hg) (div_pos hY hh) (by positivity) (by positivity) (by field_simp))
    --> ⊢ ((X a + Y a) / (g + h)) ^ p = (fun x => x ^ p) ((g / (g + h)) • (X a / g) + (h / (g + h)) • (Y a / h))
    simp only [smul_eq_mul]
    --> ⊢ ((X a + Y a) / (g + h)) ^ p = (g / (g + h) * (X a / g) + h / (g + h) * (Y a / h)) ^ p
    field_simp
  grw [expect_mono this]
  --> ⊢ 𝔼 a, (g / (g + h) * (X a ^ p / g ^ p) + h / (g + h) * (Y a ^ p / h ^ p)) * (g + h) ^ p ≤ (g + h) ^ p
  simp only [← expect_mul, expect_add_distrib, ← mul_expect, ← expect_div]
  --> ⊢ (g / (g + h) * ((𝔼 i, X i ^ p) / g ^ p) + h / (g + h) * ((𝔼 i, Y i ^ p) / h ^ p)) * (g + h) ^ p ≤ (g + h) ^ p
  grw [h1, h2]
  --> ⊢ (g / (g + h) * (g ^ p / g ^ p) + h / (g + h) * (h ^ p / h ^ p)) * (g + h) ^ p ≤ (g + h) ^ p
  exact le_of_eq (by field_simp)

/-- the `-τ` "norm" of `X` is at least `g` -/
structure Ge (τ : ℝ) (X : A → ℝ) (g : ℝ) : Prop where
  one : 1 ≤ τ
  nonneg : ∀ a, 0 ≤ X a
  nonneg' : 0 ≤ g
  le : ∀ c > 0, 𝔼 a, (X a + c) ^ (-τ) ≤ (g + c) ^ (-τ)

theorem Ge.const (hτ : 1 ≤ τ) (hg : 0 ≤ g) : Ge τ (fun _ : A => g) g := ⟨hτ, fun _ => hg, hg, by simp⟩

theorem Ge.mono (H : Ge τ X g) (hX : ∀ a, X a ≤ Y a) (h0 : 0 ≤ h) (hh : h ≤ g) : Ge τ Y h :=
  ⟨H.1, fun a => (H.2 a).trans (hX a), h0, fun c hc =>
    (expect_mono fun a => rpow_anti H.1 (by linarith [H.2 a]) (by linarith [hX a])).trans
      ((H.le c hc).trans (rpow_anti H.1 (by linarith) (by linarith)))⟩

theorem Ge.congr (H : Ge τ X g) (hX : ∀ a, X a = Y a) (hh : g = h) : Ge τ Y h := funext hX ▸ hh ▸ H

theorem Ge.add (H : Ge τ X g) (H' : Ge τ Y h) : Ge τ (fun a => X a + Y a) (g + h) := by
  refine ⟨H.1, fun a => add_nonneg (H.2 a) (H'.2 a), add_nonneg H.3 H'.3, fun c hc => ?_⟩
  --> c : ℝ;  hc : c > 0  ⊢ 𝔼 a, (X a + Y a + c) ^ (-τ) ≤ (g + h + c) ^ (-τ)
  have hc := half_pos hc
  --> hc : 0 < c / 2
  have p {x : ℝ} (hx : 0 ≤ x) := add_pos_of_nonneg_of_pos hx hc
  --> p : ∀ {x : ℝ}, 0 ≤ x → 0 < x + c / 2
  simpa only [add_add_add_comm _ (c / 2), add_halves] using minkowski (convexOn_rpow_neg H.1) (p H.3) (p H'.3)
    (fun a => p (H.2 a)) (fun a => p (H'.2 a)) (H.le _ hc) (H'.le _ hc)

theorem Ge.of_pos (hτ : 1 ≤ τ) (hX : ∀ a, 0 ≤ X a) (hg : 0 ≤ g)
    (H : 0 < g → ∀ c > 0, 𝔼 a, (X a + c) ^ (-τ) ≤ g ^ (-τ)) : Ge τ X g := by
  rcases hg.eq_or_lt with rfl | hg'
  --> hg : 0 ≤ 0;  H : 0 < 0 → ∀ c > 0, 𝔼 a, (X a + c) ^ (-τ) ≤ 0 ^ (-τ)  ⊢ Ge τ X 0
  · exact (Ge.const hτ hg).mono hX hg hg
  --> hg' : 0 < g
  refine ⟨hτ, hX, hg, fun c hc => ?_⟩
  --> c : ℝ;  hc : c > 0  ⊢ 𝔼 a, (X a + c) ^ (-τ) ≤ (g + c) ^ (-τ)
  have : ContinuousAt (fun c => (g + c) ^ (-τ)) c := ContinuousAt.rpow_const (by fun_prop) (.inl (by positivity))
  refine ge_of_tendsto (this.continuousWithinAt (s := Set.Iio c)) ?_
  --> ⊢ ∀ᶠ (c_1 : ℝ) in nhdsWithin c (Set.Iio c), 𝔼 a, (X a + c) ^ (-τ) ≤ (g + c_1) ^ (-τ)
  filter_upwards [Ioo_mem_nhdsLT hc] with e ⟨h0, h1⟩
  --> e : ℝ;  h0 : 0 < e;  h1 : e < c  ⊢ 𝔼 a, (X a + c) ^ (-τ) ≤ (g + e) ^ (-τ)
  simpa [add_assoc] using minkowski (convexOn_rpow_neg hτ) hg' h0 (fun a => by linarith [hX a]) (fun _ => h0)
    (H hg' (c - e) (by linarith)) (by simp)

theorem Ge.smul (H : Ge τ X g) (hb : 0 < b) : Ge τ (fun a => b * X a) (b * g) := by
  refine ⟨H.1, fun a => mul_nonneg hb.le (H.2 a), mul_nonneg hb.le H.3, fun c hc => ?_⟩
  --> c : ℝ;  hc : c > 0  ⊢ 𝔼 a, (b * X a + c) ^ (-τ) ≤ (b * g + c) ^ (-τ)
  have {x : ℝ} (hx : 0 ≤ x) : (b * x + c) ^ (-τ) = b ^ (-τ) * (x + c / b) ^ (-τ) := by
    rw [← mul_rpow hb.le (by positivity), mul_add, mul_div_cancel₀ _ hb.ne']
  simp only [this H.3, this (H.2 _), ← mul_expect]
  --> ⊢ b ^ (-τ) * 𝔼 i, (X i + c / b) ^ (-τ) ≤ b ^ (-τ) * (g + c / b) ^ (-τ)
  grw [H.le _ (div_pos hc hb)]

/-- the Laplace transform of `|u + √y g|²`, where `|u|² = x` and `g` is Gaussian in dimension `κ` -/
def lap (κ y x s : ℝ) : ℝ := exp (-(κ / 2) * log (1 + 2 * s * y) - s / (1 + 2 * s * y) * x)

def kummer (τ m x : ℝ) : ℝ := ∫ t in 0..1, t ^ (τ - 1) * (1 - t) ^ m * exp (-(x * t))

theorem kummer_cont {m : ℝ} (hτ : 1 ≤ τ) (hm : 0 ≤ m) (x : ℝ) :
    Continuous fun t : ℝ => t ^ (τ - 1) * (1 - t) ^ m * exp (-(x * t)) := by
  have := sub_nonneg.2 hτ
  --> this : 0 ≤ τ - 1
  fun_prop (disch := assumption)

theorem gamma_int (hτ : 1 ≤ τ) (hx : 0 < x) :
    ∫ t in Set.Ioi 0, t ^ (τ - 1) * exp (-(x * t)) = Gamma τ * x ^ (-τ) := by
  rw [integral_rpow_mul_exp_neg_mul_Ioi (by linarith) hx, mul_comm, one_div, inv_rpow hx.le, rpow_neg hx.le]

theorem gamma_integrable (hτ : 1 ≤ τ) (hx : 0 < x) :
    IntegrableOn (fun t : ℝ => t ^ (τ - 1) * exp (-(x * t))) (Set.Ioi 0) :=
  .of_integral_ne_zero (by rw [gamma_int hτ hx]; /-> ⊢ Gamma τ * x ^ (-τ) ≠ 0 -/ positivity)

theorem kummer_crude {m : ℝ} (hτ : 1 ≤ τ) (hm : 0 ≤ m) (hx : 0 < m + x) :
    kummer τ m x ≤ Gamma τ * (m + x) ^ (-τ) := by
  have hi := gamma_integrable hτ hx
  --> hi : IntegrableOn (fun t => t ^ (τ - 1) * rexp (-((m + x) * t))) (Set.Ioi 0) volume
  rw [← gamma_int hτ hx, kummer, intervalIntegral.integral_of_le zero_le_one]
  --> ⊢ ∫ (x_1 : ℝ) in Set.Ioc 0 1, x_1 ^ (τ - 1) * (1 - x_1) ^ m * rexp (-(x * x_1)) ∂volume ≤ ∫ (t : ℝ) in Set.Ioi 0, t ^ (τ - 1) * rexp (-((m + x) * t))
  refine (setIntegral_mono_on (kummer_cont hτ hm x).integrableOn_Ioc (hi.mono_set Set.Ioc_subset_Ioi_self)
    measurableSet_Ioc fun t ⟨h0, h1⟩ => ?_).trans (setIntegral_mono_set hi
    (ae_restrict_of_forall_mem measurableSet_Ioi fun t (ht : 0 < t) => by dsimp; /-> t : ℝ;  ht : 0 < t  ⊢ 0 ≤ t ^ (τ - 1) * rexp (-((m + x) * t)) -/ positivity)
    Set.Ioc_subset_Ioi_self.eventuallyLE)
  --> t : ℝ;  x✝ : t ∈ Set.Ioc 0 1;  h0 : 0 < t;  h1 : t ≤ 1
  --> ⊢ t ^ (τ - 1) * (1 - t) ^ m * rexp (-(x * t)) ≤ t ^ (τ - 1) * rexp (-((m + x) * t))
  grw [rpow_le_rpow (sub_nonneg.2 h1) (one_sub_le_exp_neg t) hm, ← exp_mul, mul_assoc, ← exp_add]
  --> ⊢ t ^ (τ - 1) * rexp (-t * m + -(x * t)) ≤ t ^ (τ - 1) * rexp (-((m + x) * t))
  exact le_of_eq (by ring_nf)

theorem le_kummer (hτ : 1 ≤ τ) (hκ : 0 ≤ κ / 2 - τ - 1) (hX : ∀ a, 0 < X a)
    (H : ∀ s > 0, 𝔼 a, exp (-(X a * s)) ≤ lap κ (1 / 2) x s) :
    Gamma τ * 𝔼 a, X a ^ (-τ) ≤ kummer τ (κ / 2 - τ - 1) x := by
  have hc t := ((kummer_cont hτ hκ x).integral_hasStrictDerivAt 0 t).hasDerivAt
  --> hc : ∀ (t : ℝ), HasDerivAt (fun u => ∫ (x_1 : ℝ) in 0..u, x_1 ^ (τ - 1) * (1 - x_1) ^ (κ / 2 - τ - 1) * rexp (-(x * x_1))) (t ^ (τ - 1) * (1 - t) ^ (κ / 2 - τ - 1) * rexp (-(x * t))) t
  have hd (s : ℝ) (hs : 0 ≤ s) := (hc _).comp s (h := fun s => s / (1 + s)) (h' := 1 / (1 + s) ^ 2)
    (((hasDerivAt_id s).div ((hasDerivAt_id s).const_add 1) (by dsimp; positivity)).congr_deriv (by simp))
  --> hd : ∀ (s : ℝ), 0 ≤ s → HasDerivAt ((fun u => ∫ (x_1 : ℝ) in 0..u, x_1 ^ (τ - 1) * (1 - x_1) ^ (κ / 2 - τ - 1) * rexp (-(x * x_1))) ∘ fun s => s / (1 + s)) ((s / (1 + s)) ^ (τ - 1) * (1 - s / (1 + s)) ^ (κ / 2 - τ - 1) * rexp (-(x * (s / (1 + s)))) * (1 / (1 + s) ^ 2)) s
  have hl := (hc 1).continuousAt.tendsto.comp (f := fun s => s / (1 + s)) (x := .atTop) <| .congr'
    (f₁ := fun s => (s⁻¹ + 1)⁻¹) ((Filter.eventually_gt_atTop 0).mono fun s hs => by dsimp; /-> s : ℝ;  hs : 0 < s  ⊢ (s⁻¹ + 1)⁻¹ = s / (1 + s) -/ field_simp)
    (by simpa using (tendsto_inv_atTop_zero.add_const (1 : ℝ)).inv₀)
  --> hl : Filter.Tendsto ((fun u => ∫ (x_1 : ℝ) in 0..u, x_1 ^ (τ - 1) * (1 - x_1) ^ (κ / 2 - τ - 1) * rexp (-(x * x_1))) ∘ fun s => s / (1 + s)) Filter.atTop (nhds (∫ (x_1 : ℝ) in 0..1, x_1 ^ (τ - 1) * (1 - x_1) ^ (κ / 2 - τ - 1) * rexp (-(x * x_1))))
  have hp (s : ℝ) (hs : 0 < s) : 0 ≤ (s / (1 + s)) ^ (τ - 1) * (1 - s / (1 + s)) ^ (κ / 2 - τ - 1) * exp (-(x * (s / (1 + s)))) * (1 / (1 + s) ^ 2) := by
    rw [one_sub_div (by positivity), add_sub_cancel_right]; /-> ⊢ 0 ≤ (s / (1 + s)) ^ (τ - 1) * (1 / (1 + s)) ^ (κ / 2 - τ - 1) * rexp (-(x * (s / (1 + s)))) * (1 / (1 + s) ^ 2) -/ positivity
  have hi := integral_Ioi_of_hasDerivAt_of_nonneg' hd hp hl
  --> hi : ∫ (x_1 : ℝ) in Set.Ioi 0, (x_1 / (1 + x_1)) ^ (τ - 1) * (1 - x_1 / (1 + x_1)) ^ (κ / 2 - τ - 1) * rexp (-(x * (x_1 / (1 + x_1)))) * (1 / (1 + x_1) ^ 2) = (∫ (x_1 : ℝ) in 0..1, x_1 ^ (τ - 1) * (1 - x_1) ^ (κ / 2 - τ - 1) * rexp (-(x * x_1))) - ((fun u => ∫ (x_1 : ℝ) in 0..u, x_1 ^ (τ - 1) * (1 - x_1) ^ (κ / 2 - τ - 1) * rexp (-(x * x_1))) ∘ fun s => s / (1 + s)) 0
  simp only [Function.comp, zero_div, intervalIntegral.integral_same, sub_zero] at hi
  --> hi : … = ∫ (x_1 : ℝ) in 0..1, …
  have : Gamma τ * 𝔼 a, X a ^ (-τ) = ∫ s in Set.Ioi 0, s ^ (τ - 1) * 𝔼 a, exp (-(X a * s)) := by
    simp only [mul_expect]
    --> ⊢ 𝔼 i, Gamma τ * X i ^ (-τ) = ∫ (s : ℝ) in Set.Ioi 0, 𝔼 i, s ^ (τ - 1) * rexp (-(X i * s))
    simp only [expect_eq_sum_div_card, integral_div, ← gamma_int hτ (hX _)]
    --> ⊢ (∑ i, ∫ (t : ℝ) in Set.Ioi 0, t ^ (τ - 1) * rexp (-(X i * t))) / ↑(#univ) = (∫ (a : ℝ) in Set.Ioi 0, ∑ i, a ^ (τ - 1) * rexp (-(X i * a))) / ↑(#univ)
    rw [integral_finsetSum _ fun a _ => gamma_integrable hτ (hX a)]
  rw [kummer, ← hi, this]
  --> ⊢ ∫ (s : ℝ) in Set.Ioi 0, s ^ (τ - 1) * 𝔼 a, rexp (-(X a * s)) ≤ ∫ (x_1 : ℝ) in Set.Ioi 0, (x_1 / (1 + x_1)) ^ (τ - 1) * (1 - x_1 / (1 + x_1)) ^ (κ / 2 - τ - 1) * rexp (-(x * (x_1 / (1 + x_1)))) * (1 / (1 + x_1) ^ 2)
  refine integral_mono_of_nonneg (ae_restrict_of_forall_mem measurableSet_Ioi fun s (hs : 0 < s) => by dsimp; /-> s : ℝ;  hs : 0 < s  ⊢ 0 ≤ s ^ (τ - 1) * 𝔼 a, rexp (-(X a * s)) -/ positivity)
    (integrableOn_Ioi_deriv_of_nonneg' hd hp hl)
    (ae_restrict_of_forall_mem measurableSet_Ioi fun s (hs : 0 < s) => ?_)
  --> s : ℝ;  hs : 0 < s  ⊢ (fun s => …) s ≤ (fun x_1 => …) s
  have h1 : 0 < 1 + s := by positivity
  dsimp only
  --> ⊢ … ≤ (s / (1 + s)) ^ (τ - 1) * (1 - s / (1 + s)) ^ (κ / 2 - τ - 1) * rexp (-(x * (s / (1 + s)))) * (1 / (1 + s) ^ 2)
  grw [H s hs, lap, show 1 - s / (1 + s) = (1 + s)⁻¹ by field_simp; /-> ⊢ 1 + s - s = 1 -/ ring,
    ← exp_log (x := 1 / (1 + s) ^ 2) (by positivity)]
  --> ⊢ s ^ (τ - 1) * rexp (-(κ / 2) * log (1 + 2 * s * (1 / 2)) - s / (1 + 2 * s * (1 / 2)) * x) ≤ (s / (1 + s)) ^ (τ - 1) * (1 + s)⁻¹ ^ (κ / 2 - τ - 1) * rexp (-(x * (s / (1 + s)))) * rexp (log (1 / (1 + s) ^ 2))
  simp only [rpow_def_of_pos hs, rpow_def_of_pos (inv_pos.2 h1), rpow_def_of_pos (div_pos hs h1),
    ← exp_add, log_div hs.ne' h1.ne', one_div, log_inv, log_pow]
  --> ⊢ rexp (log s * (τ - 1) + (-(κ / 2) * log (1 + 2 * s * 2⁻¹) - s / (1 + 2 * s * 2⁻¹) * x)) ≤ rexp ((log s - log (1 + s)) * (τ - 1) + -log (1 + s) * (κ / 2 - τ - 1) + -(x * (s / (1 + s))) + -(↑2 * log (1 + s)))
  exact le_of_eq (by ring_nf)

/-- Gaussian mixing in dimension `κ` keeps `a` of a fixed vector and `b` of the variance -/
structure MixOK (τ κ a b : ℝ) : Prop where
  one : 1 ≤ τ
  dim : 0 ≤ κ / 2 - τ - 1
  nonneg : 0 ≤ a
  pos : 0 < b
  le : ∀ x ≥ 0, kummer τ (κ / 2 - τ - 1) x ≤ Gamma τ * (a * x + b / 2) ^ (-τ)
  le_one : a ≤ 1

theorem MixOK.crude (hτ : 1 ≤ τ) (hκ : 0 < κ - 2 * τ - 2) : MixOK τ κ 1 (κ - 2 * τ - 2) :=
  ⟨hτ, by linarith, zero_le_one, hκ, fun x hx => (kummer_crude hτ (by linarith) (by linarith)).trans_eq (by ring_nf),
    le_rfl⟩

theorem MixOK.mono (H : MixOK τ κ a b) (hx : 0 ≤ x) (hy : 0 < y) (ha : x ≤ a) (hb : y ≤ b) : MixOK τ κ x y :=
  ⟨H.1, H.2, hx, hy, fun z hz => (H.le z hz).trans <| mul_le_mul_of_nonneg_left
    (rpow_anti H.1 (by positivity) (by gcongr)) (by positivity [H.1]), ha.trans H.le_one⟩

theorem Ge.of_kummer (hτ : 1 ≤ τ) (hκ : 0 ≤ κ / 2 - τ - 1) (hX : ∀ a, 0 ≤ X a) (hy : 0 < y) (hg : 0 ≤ g)
    (H : ∀ s > 0, 𝔼 a, exp (-(s * X a)) ≤ lap κ y x s)
    (hk : 0 < g → kummer τ (κ / 2 - τ - 1) (x / (2 * y)) ≤ Gamma τ * (g / (2 * y)) ^ (-τ)) : Ge τ X g := by
  refine (Ge.smul (X := fun a => X a / (2 * y)) (g := g / (2 * y)) ?_ (mul_pos two_pos hy)).congr
    (fun a => by field_simp) (by field_simp)
  --> ⊢ Ge τ (fun a => X a / (2 * y)) (g / (2 * y))
  refine .of_pos hτ (fun a => by positivity [hX a]) (by positivity) fun h0 c hc => le_of_mul_le_mul_left
    ((le_kummer hτ hκ (fun a => by positivity [hX a]) fun s hs => ?_).trans (hk ?_)) (by positivity)
  --> h0 : 0 < g / (2 * y);  c : ℝ;  hc : c > 0;  s : ℝ;  hs : s > 0
  --> ⊢ 𝔼 a, rexp (-((X a / (2 * y) + c) * s)) ≤ lap κ (1 / 2) (x / (2 * y)) s
  · refine (expect_mono fun a => exp_le_exp.2 (by linear_combination s * hc)).trans
      ((H (s / (2 * y)) (by positivity)).trans_eq ?_)
    --> ⊢ lap κ y x (s / (2 * y)) = lap κ (1 / 2) (x / (2 * y)) s
    rw [lap, lap, show 2 * (s / (2 * y)) * y = 2 * s * (1 / 2) by field_simp]
    --> ⊢ rexp (-(κ / 2) * log (1 + 2 * s * (1 / 2)) - s / (2 * y) / (1 + 2 * s * (1 / 2)) * x) = rexp (-(κ / 2) * log (1 + 2 * s * (1 / 2)) - s / (1 + 2 * s * (1 / 2)) * (x / (2 * y)))
    ring_nf
  --> h0 : 0 < g / (2 * y);  c : ℝ;  hc : c > 0  ⊢ 0 < g
  · simpa [hy] using h0

theorem MixOK.ge (H : MixOK τ κ a b) (hX : ∀ a, 0 ≤ X a) (hx : 0 ≤ x) (hy : 0 < y)
    (hl : ∀ s > 0, 𝔼 a, exp (-(s * X a)) ≤ lap κ y x s) : Ge τ X (a * x + b * y) :=
  .of_kummer H.1 H.2 hX hy (by positivity [H.3, H.4]) hl fun _ => (H.le _ (by positivity)).trans_eq (by field_simp)

theorem Ge.of_lap_zero (hτ : 1 ≤ τ) (hx : 0 ≤ x) (H : ∀ s > 0, 𝔼 a, exp (-(s * X a)) ≤ lap κ 0 x s) : Ge τ X x := by
  refine (Ge.const hτ hx).mono (fun a => not_lt.1 fun h => ?_) hx le_rfl
  --> a : A;  h : X a < x  ⊢ False
  have h := sub_pos.2 h
  --> h : 0 < x - X a
  obtain ⟨s, hs, e⟩ : ∃ s > 0, s * (x - X a) = Fintype.card A := ⟨_, by positivity, div_mul_cancel₀ _ h.ne'⟩
  have := single_le_sum (fun a _ => exp_nonneg (-(s * X a))) (mem_univ a)
  --> this : rexp (-(s * X a)) ≤ ∑ x, rexp (-(s * X x))
  grw [← Fintype.card_mul_expect, H s hs, lap, ← div_le_iff₀ (exp_pos _), ← exp_sub, ← add_one_le_exp] at this
  --> this : -(s * X a) - (-(κ / 2) * log (1 + 2 * s * 0) - s / (1 + 2 * s * 0) * x) + 1 ≤ ↑(Fintype.card A)
  simp at this
  --> this : -(s * X a) + s * x + 1 ≤ ↑(Fintype.card A)
  linarith

theorem Ge.of_lap (hτ : 1 ≤ τ) (hκ : 0 ≤ κ - 2 * τ - 2) (hX : ∀ a, 0 ≤ X a) (hx : 0 ≤ x) (hy : 0 ≤ y)
    (H : ∀ s > 0, 𝔼 a, exp (-(s * X a)) ≤ lap κ y x s) : Ge τ X x := by
  rcases hy.eq_or_lt with rfl | hy
  --> hy : 0 ≤ 0;  H : ∀ s > 0, 𝔼 a, rexp (-(s * X a)) ≤ lap κ 0 x s
  · exact .of_lap_zero hτ hx H
  --> hy : 0 < y
  have : 0 ≤ κ / 2 - τ - 1 := by linarith
  exact .of_kummer hτ this hX hy hx H fun h => (kummer_crude hτ this (by positivity)).trans <|
    mul_le_mul_of_nonneg_left (rpow_anti hτ (by positivity) (by linarith)) (by positivity)

end
end Kag.Prob
end

section -- Prob.SubG
/-! Random vectors that are as good as Gaussian ones up to a debt, and dithered rounding. -/
namespace Kag.Prob
noncomputable section
open Finset Real Matrix
open scoped BigOperators

section
variable {A A' A'' R R' : Type} [Fintype A] [Fintype A'] [Fintype A''] [Fintype R] [DecidableEq R] [Fintype R']
  [DecidableEq R']

theorem expect_pair (f : A × A' → ℝ) : 𝔼 p, f p = 𝔼 a, 𝔼 b, f (a, b) := expect_product ..

theorem expect_prod (f : R → A → ℝ) : 𝔼 y : R → A, ∏ i, f i (y i) = ∏ i, 𝔼 a, f i a := by
  simp [expect_eq_sum_div_card, Fintype.prod_sum]

/-- `h` takes the uniform law to the uniform law -/
def Unif (h : A → A') : Prop := ∀ f : A' → ℝ, 𝔼 a, f (h a) = 𝔼 b, f b

theorem Unif.equiv (e : A ≃ A') : Unif e := fun _ => Fintype.expect_equiv e _ _ fun _ => rfl

theorem Unif.comp {h : A → A'} {h' : A' → A''} (H : Unif h) (H' : Unif h') : Unif fun a => h' (h a) :=
  fun f => (H fun b => f (h' b)).trans (H' f)

theorem Unif.restrict [Nonempty A] {e : R' → R} (he : e.Injective) : Unif fun (y : R → A) i => y (e i) := by
  intro f
  --> f : (R' → A) → ℝ  ⊢ 𝔼 a, f ((fun y i => y (e i)) a) = 𝔼 b, f b
  have : Function.Involutive fun p : (R → A) × (R' → A) => (Function.extend e p.2 p.1, p.1 ∘ e) := fun p => by
    --> p : (R → A) × (R' → A)
    --> ⊢ (fun p => (Function.extend e p.2 p.1, p.1 ∘ e)) ((fun p => (Function.extend e p.2 p.1, p.1 ∘ e)) p) = p
    refine Prod.ext (funext fun i => ?_) (Function.extend_comp he ..)
    --> i : R  ⊢ (… …).1 i = p.1 i
    by_cases h : ∃ j, e j = i
    --> h : ∃ j, e j = i
    · obtain ⟨j, rfl⟩ := h
      --> j : R'  ⊢ … (e j) = p.1 (e j)
      exact he.extend_apply ..
    --> h : ¬∃ j, e j = i
    · simp only [Function.extend_apply' _ _ _ h]
  simpa [expect_pair, Function.comp_def] using Unif.equiv this.toPerm fun p => f p.2

theorem Unif.restrict₂ [Nonempty A] [DecidableEq A'] {e : A' → R' → R} (he : e.Injective2) :
    Unif fun (y : R → A) i j => y (e i j) := (Unif.restrict he.uncurry).comp (.equiv (.curry _ _ _))
end

variable {A A' C R : Type} [Fintype A] [Nonempty A] [Fintype A'] [Fintype C] [DecidableEq C] [Fintype R]
  [DecidableEq R] {τ κ a b v v' d d' s x y : ℝ}

def sqn (u : C → ℝ) : ℝ := u ⬝ᵥ u

omit [DecidableEq C] in
theorem sqn_eq (u : C → ℝ) : sqn u = ∑ c, u c ^ 2 := by simp only [sqn, dotProduct, sq]

omit [DecidableEq C] in
theorem sqn_nonneg (u : C → ℝ) : 0 ≤ sqn u := by rw [sqn_eq]; positivity

omit [DecidableEq C] in
theorem sqn_smul (u : C → ℝ) : sqn (a • u) = a ^ 2 * sqn u := by simp [sqn, sq, mul_assoc]

theorem sqn_vecMul {B : Matrix C C ℝ} (h : B * Bᵀ = y • 1) (u : C → ℝ) : sqn (u ᵥ* B) = y * sqn u := by
  rw [sqn, ← dotProduct_mulVec, mulVec_vecMul, h, smul_mulVec]
  --> ⊢ u ⬝ᵥ y • 1 *ᵥ u = y * sqn u
  simp [sqn]

theorem orth_comm {B : Matrix C C ℝ} (h : B * Bᵀ = y • 1) : Bᵀ * B = y • 1 := by
  rcases eq_or_ne y 0 with rfl | hy
  --> h : B * Bᵀ = 0 • 1  ⊢ Bᵀ * B = 0 • 1
  · simp [self_mul_conjTranspose_eq_zero.1 (h.trans (zero_smul _ _))]
  --> hy : y ≠ 0
  · rwa [← inv_smul_eq_iff₀ hy, ← Matrix.smul_mul, mul_eq_one_comm, Matrix.mul_smul, inv_smul_eq_iff₀ hy]

theorem lap_pos : 0 < lap κ v x s := exp_pos _

theorem lap_zero : lap κ 0 x s = exp (-(s * x)) := by simp [lap]

theorem lap_scale : lap κ (y * v) (y * x) s = lap κ v x (s * y) := by unfold lap; /-> ⊢ rexp (-(κ / 2) * log (1 + 2 * s * (y * v)) - s / (1 + 2 * s * (y * v)) * (y * x)) = rexp (-(κ / 2) * log (1 + 2 * (s * y) * v) - s * y / (1 + 2 * (s * y) * v) * x) -/ ring_nf

/-- adding a second independent variable -/
theorem expect_lap {X : A' → ℝ} (hs : 0 < s) (hv : 0 ≤ v) (hv' : 0 ≤ v') (hd : 0 ≤ d)
    (h : ∀ t > 0, 2 * t * v ≤ 1 → 𝔼 a, exp (-(t * X a)) ≤ exp (t * d) * lap κ v' x t) :
    𝔼 a, lap κ v (X a) s ≤ exp (s * d) * lap κ (v' + v) x s := by
  simp only [lap, sub_eq_add_neg, exp_add _ (-_), ← mul_expect]
  --> ⊢ rexp (-(κ / 2) * log (1 + 2 * s * v)) * 𝔼 i, rexp (-(s / (1 + 2 * s * v) * X i)) ≤ rexp (s * d) * (rexp (-(κ / 2) * log (1 + 2 * s * (v' + v))) * rexp (-(s / (1 + 2 * s * (v' + v)) * x)))
  grw [h _ (by positivity) (by field_simp; /-> ⊢ 2 * s * v ≤ 1 + 2 * s * v -/ linarith)]
  --> ⊢ … * (rexp (s / (1 + 2 * s * v) * d) * lap κ v' x (s / (1 + 2 * s * v))) ≤ …
  simp only [lap, ← exp_add, exp_le_exp]
  --> ⊢ -(κ / 2) * log (1 + 2 * s * v) + (s / (1 + 2 * s * v) * d + (-(κ / 2) * log (1 + 2 * (s / (1 + 2 * s * v)) * v') - s / (1 + 2 * s * v) / (1 + 2 * (s / (1 + 2 * s * v)) * v') * x)) ≤ s * d + (-(κ / 2) * log (1 + 2 * s * (v' + v)) + -(s / (1 + 2 * s * (v' + v)) * x))
  rw [show 1 + 2 * (s / (1 + 2 * s * v)) * v' = (1 + 2 * s * (v' + v)) / (1 + 2 * s * v) by field_simp; /-> ⊢ 1 + 2 * s * v + 2 * s * v' = 1 + 2 * s * (v' + v) -/ ring,
    log_div (by positivity) (by positivity), div_div_div_cancel_right₀ (by positivity)]
  --> ⊢ -(κ / 2) * log (1 + 2 * s * v) + (s / (1 + 2 * s * v) * d + (-(κ / 2) * (log (1 + 2 * s * (v' + v)) - log (1 + 2 * s * v)) - s / (1 + 2 * s * (v' + v)) * x)) ≤ …
  linear_combination d * div_le_self hs.le (le_add_of_nonneg_right (by positivity) : 1 ≤ 1 + 2 * s * v)

structure Sub1 (N : A → ℝ) (v d : ℝ) : Prop where
  pos : 0 < v
  nonneg : 0 ≤ d
  le : ∀ s > 0, ∀ x, 𝔼 a, exp (-(s * (x + N a) ^ 2)) ≤ exp (s * d) * lap 1 v (x ^ 2) s

def SubG (n : A → C → ℝ) (v d : ℝ) : Prop :=
  ∀ s > 0, ∀ u, 𝔼 a, exp (-(s * sqn (u + n a))) ≤ exp (s * d) * lap (Fintype.card C) v (sqn u) s

theorem Sub1.pi {N : A → ℝ} (h : Sub1 N v d) : SubG (fun (w : C → A) c => N (w c)) v (Fintype.card C * d) := by
  intro s hs u
  --> s : ℝ;  hs : s > 0;  u : C → ℝ
  --> ⊢ 𝔼 a, rexp (-(s * sqn (u + (fun w c => N (w c)) a))) ≤ rexp (s * (↑(Fintype.card C) * d)) * lap (↑(Fintype.card C)) v (sqn u) s
  simp only [sqn_eq, mul_sum, ← sum_neg_distrib, exp_sum, Pi.add_apply]
  --> ⊢ 𝔼 i, ∏ x, rexp (-(s * (u x + N (i x)) ^ 2)) ≤ rexp (s * (↑(Fintype.card C) * d)) * lap (↑(Fintype.card C)) v (∑ c, u c ^ 2) s
  grw [expect_prod fun c a => exp (-(s * (u c + N a) ^ 2)), prod_le_prod (fun _ _ => by positivity) fun c _ => h.le s hs (u c)]
  --> ⊢ ∏ i, rexp (s * d) * lap 1 v (u i ^ 2) s ≤ …
  simp only [lap, ← exp_add, ← exp_sum, exp_le_exp, sum_add_distrib, sum_sub_distrib, ← mul_sum, sum_const, card_univ,
    nsmul_eq_mul]
  --> ⊢ s * (↑(Fintype.card C) * d) + (-(1 / 2) * (↑(Fintype.card C) * log (1 + 2 * s * v)) - s / (1 + 2 * s * v) * ∑ i, u i ^ 2) ≤ s * (↑(Fintype.card C) * d) + (-(↑(Fintype.card C) / 2) * log (1 + 2 * s * v) - s / (1 + 2 * s * v) * ∑ i, u i ^ 2)
  linarith

theorem SubG.map {n : A → C → ℝ} (h : SubG n v d) {B : Matrix C C ℝ} (hB : B * Bᵀ = y • 1) (hy : 0 ≤ y) :
    SubG (fun a => n a ᵥ* B) (y * v) (y * d) := by
  intro s hs u
  --> s : ℝ;  hs : s > 0;  u : C → ℝ
  --> ⊢ 𝔼 a, rexp (-(s * sqn (u + (fun a => n a ᵥ* B) a))) ≤ rexp (s * (y * d)) * lap (↑(Fintype.card C)) (y * v) (sqn u) s
  rcases hy.eq_or_lt with rfl | hy
  --> hB : B * Bᵀ = 0 • 1;  hy : 0 ≤ 0
  --> ⊢ … ≤ rexp (s * (0 * d)) * lap (↑(Fintype.card C)) (0 * v) (sqn u) s
  · simp [self_mul_conjTranspose_eq_zero.1 (hB.trans (zero_smul _ _)), lap_zero]
  --> hy : 0 < y
  obtain ⟨u, rfl⟩ : ∃ w, w ᵥ* B = u := ⟨u ᵥ* (y⁻¹ • Bᵀ), by simp [orth_comm hB, hy.ne']⟩
  --> ⊢ 𝔼 a, rexp (-(s * sqn (u ᵥ* B + (fun a => n a ᵥ* B) a))) ≤ rexp (s * (y * d)) * lap (↑(Fintype.card C)) (y * v) (sqn (u ᵥ* B)) s
  simpa only [← add_vecMul, sqn_vecMul hB, lap_scale, mul_assoc] using h _ (mul_pos hs hy) u

theorem SubG.sum {n : R → A → C → ℝ} {v d : R → ℝ} (h : ∀ i, SubG (n i) (v i) (d i)) (hv : ∀ i, 0 ≤ v i)
    (hd : ∀ i, 0 ≤ d i) : SubG (fun w : R → A => ∑ i, n i (w i)) (∑ i, v i) (∑ i, d i) := by
  have (m : ℕ) (e : Fin m → R) : SubG (fun w : Fin m → A => ∑ i, n (e i) (w i)) (∑ i, v (e i)) (∑ i, d (e i)) := by
    induction m with
    --> e : Fin 0 → R
    | zero => simp [SubG, lap_zero]
    | succ m ih =>
      --> ih : ∀ (e : Fin m → R), SubG (fun w => ∑ i, n (e i) (w i)) (∑ i, v (e i)) (∑ i, d (e i))
      --> e : Fin (m + 1) → R
      intro s hs u
      --> s : ℝ;  hs : s > 0;  u : C → ℝ
      --> ⊢ 𝔼 a, rexp (-(s * sqn (u + (fun w => ∑ i, n (e i) (w i)) a))) ≤ rexp (s * ∑ i, d (e i)) * lap (↑(Fintype.card C)) (∑ i, v (e i)) (sqn u) s
      rw [← Unif.equiv (Fin.snocEquiv fun _ => A), expect_pair, expect_comm]
      --> ⊢ 𝔼 j, 𝔼 i, rexp (-(s * sqn (u + (fun w => ∑ i, n (e i) (w i)) ((Fin.snocEquiv fun x => A) (i, j))))) ≤ …
      simp only [Fin.sum_univ_castSucc, Fin.snocEquiv_apply, Fin.snoc_castSucc, Fin.snoc_last, ← add_assoc]
      --> ⊢ 𝔼 i, 𝔼 i_1, rexp (-(s * sqn (u + ∑ x, n (e x.castSucc) (i x) + n (e (Fin.last m)) i_1))) ≤ rexp (s * (∑ i, d (e i.castSucc) + d (e (Fin.last m)))) * lap (↑(Fintype.card C)) (∑ i, v (e i.castSucc) + v (e (Fin.last m))) (sqn u) s
      grw [expect_mono fun _ => h _ s hs _, ← mul_expect, expect_lap hs (hv _) (sum_nonneg fun _ _ => hv _)
        (sum_nonneg fun _ _ => hd _) fun t ht _ => ih (fun i => e i.castSucc) t ht u, mul_add, exp_add]
      --> ⊢ rexp (s * d (e (Fin.last m))) * (rexp (s * ∑ i, d (e i.castSucc)) * …) ≤ rexp (s * ∑ i, d (e i.castSucc)) * rexp (s * d (e (Fin.last m))) * lap (↑(Fintype.card C)) (∑ i, v (e i.castSucc) + v (e (Fin.last m))) (sqn u) s
      linarith
  intro s hs u
  --> s : ℝ;  hs : s > 0;  u : C → ℝ
  --> ⊢ 𝔼 a, rexp (-(s * sqn (u + (fun w => ∑ i, n i (w i)) a))) ≤ rexp (s * ∑ i, d i) * lap (↑(Fintype.card C)) (∑ i, v i) (sqn u) s
  have e := (Fintype.equivFin R).symm
  --> e : Fin (Fintype.card R) ≃ R
  simp only [← e.sum_comp]
  --> ⊢ 𝔼 i, rexp (-(s * sqn (u + ∑ i_1, n (e i_1) (i (e i_1))))) ≤ rexp (s * ∑ i, d (e i)) * lap (↑(Fintype.card C)) (∑ i, v (e i)) (sqn u) s
  exact (Unif.restrict e.injective _).trans_le (this _ e s hs u)

theorem Sub1.ge {N : A → ℝ} (h : Sub1 N v d) (hm : MixOK τ (Fintype.card C) a b) {B : R → Matrix C C ℝ} {y : R → ℝ}
    (hB : ∀ i, B i * (B i)ᵀ = y i • 1) (hy : ∀ i, 0 ≤ y i) (u : C → ℝ) :
    Ge τ (fun w : R → C → A => sqn (u + ∑ i, (fun c => N (w i c)) ᵥ* B i) + (∑ i, y i) * (Fintype.card C * d))
      (a * sqn u + b * ((∑ i, y i) * v)) := by
  have ⟨hv, hd, _⟩ := h
  --> hv : 0 < v;  hd : 0 ≤ d
  --> le✝ : ∀ s > 0, ∀ (x : ℝ), 𝔼 a, rexp (-(s * (x + N a) ^ 2)) ≤ rexp (s * d) * lap 1 v (x ^ 2) s
  have h1 := SubG.sum (fun i => h.pi.map (hB i) (hy i)) (fun i => by positivity [hy i]) fun i => by positivity [hy i]
  --> h1 : SubG (fun w => ∑ i, (fun c => N (w i c)) ᵥ* B i) (∑ i, y i * v) (∑ i, y i * (↑(Fintype.card C) * d))
  have h2 (s : ℝ) (hs : s > 0) := (inv_mul_le_iff₀' (exp_pos _)).2 ((h1 s hs u).trans_eq (mul_comm ..))
  --> h2 : ∀ s > 0, (rexp (s * ∑ i, y i * (↑(Fintype.card C) * d)))⁻¹ * 𝔼 a, rexp (-(s * sqn (u + (fun w => ∑ i, (fun c => N (w i c)) ᵥ* B i) a))) ≤ lap (↑(Fintype.card C)) (∑ i, y i * v) (sqn u) s
  simp only [← sum_mul, ← exp_neg, mul_expect, ← exp_add, ← neg_add_rev, ← mul_add] at h2
  --> h2 : ∀ s > 0, 𝔼 i, rexp (-(s * (sqn (u + ∑ i_1, (fun c => N (i i_1 c)) ᵥ* B i_1) + (∑ i, y i) * (↑(Fintype.card C) * d)))) ≤ lap (↑(Fintype.card C)) ((∑ i, y i) * v) (sqn u) s
  rcases (sum_nonneg fun i (_ : i ∈ univ) => hy i).eq_or_lt' with h0 | h0
  --> h0 : ∑ i, y i = 0
  · simp only [h0, zero_mul, mul_zero, add_zero] at h2 ⊢
    --> h2 : ∀ s > 0, 𝔼 i, rexp (-(s * …)) ≤ lap (↑(Fintype.card C)) 0 (sqn u) s
    --> ⊢ Ge τ (fun w => sqn (u + ∑ i, (fun c => N (w i c)) ᵥ* B i)) (a * sqn u)
    exact (Ge.of_lap_zero hm.1 (sqn_nonneg u) h2).mono (fun _ => le_rfl) (mul_nonneg hm.3 (sqn_nonneg u))
      (mul_le_of_le_one_left (sqn_nonneg u) hm.le_one)
  --> h0 : 0 < ∑ i, y i
  · exact hm.ge (fun _ => add_nonneg (sqn_nonneg _) (by positivity)) (sqn_nonneg u) (by positivity) h2

open MeasureTheory ProbabilityTheory in
theorem hoeffding_fin {X : A → ℝ} (h : ∀ a, |X a - x| ≤ y) : 𝔼 a, exp (X a) ≤ exp (𝔼 a, X a + y ^ 2 / 2) := Light.hoeffding h

/-- bounds the mgf of a test of squared norm `S` of `n` rounding errors with bias `b`, independent in blocks of `r` -/
def mgfB (r n : ℕ) (b S : ℝ) : ℝ := exp (√(n * b ^ 2 * S) + r * S / 8)

def cost (τ : ℝ) (r n : ℕ) (b : ℝ) : ℝ := r * (τ + 1) / 2 + 100000 * (n * b ^ 2)

theorem cost_nonneg (hτ : 1 ≤ τ) (r n : ℕ) (b : ℝ) : 0 ≤ cost τ r n b := by unfold cost; /-> ⊢ 0 ≤ ↑r * (τ + 1) / 2 + 100000 * (↑n * b ^ 2) -/ positivity

theorem ge_dither (hτ : 1 ≤ τ) {r k : ℕ} {n : A → C → ℝ} (hd : 0 ≤ d) (u : C → ℝ)
    (h : ∀ u, 𝔼 a, exp (u ⬝ᵥ n a) ≤ mgfB r k b (d * sqn u)) :
    Ge τ (fun a => sqn (u + n a) + cost τ r k b * d) (0.99999 * sqn u) := by
  have hu := sqn_nonneg u
  --> hu : 0 ≤ sqn u
  refine .of_lap (κ := 2 * τ + 2) (y := r * d / 4) hτ (by linarith)
    (fun _ => add_nonneg (sqn_nonneg _) (mul_nonneg (cost_nonneg hτ ..) hd)) (by positivity) (by positivity) fun s hs => ?_
  --> s : ℝ;  hs : s > 0
  --> ⊢ 𝔼 a, rexp (-(s * (sqn (u + n a) + cost τ r k b * d))) ≤ lap (2 * τ + 2) (↑r * d / 4) (0.99999 * sqn u) s
  have h0 : 0 < 1 + 2 * s * (r * d / 4) := by positivity
  obtain ⟨m, hm0, hm⟩ : ∃ m > 0, (1 + 2 * s * (r * d / 4)) * m = 1 := ⟨_, inv_pos.2 h0, mul_inv_cancel₀ h0.ne'⟩
  have hm1 : m ≤ 1 := by linarith [show 0 ≤ s * r * d * m by positivity]
  have h1 : √(k * b ^ 2 * (d * sqn ((-2 * s * m) • u))) ≤ s * m * (sqn u / 100000 + 100000 * (k * b ^ 2 * d)) :=
    sqrt_le_iff.2 ⟨by positivity, by
      --> ⊢ ↑k * b ^ 2 * (d * sqn ((-2 * s * m) • u)) ≤ (s * m * (sqn u / 100000 + 100000 * (↑k * b ^ 2 * d))) ^ 2
      rw [sqn_smul]; /-> ⊢ ↑k * b ^ 2 * (d * ((-2 * s * m) ^ 2 * sqn u)) ≤ (s * m * (sqn u / 100000 + 100000 * (↑k * b ^ 2 * d))) ^ 2 -/ linear_combination sq_nonneg (s * m * (sqn u / 100000 - 100000 * (k * b ^ 2 * d)))⟩
  replace h := h ((-2 * s * m) • u)
  --> h : 𝔼 a, rexp ((-2 * s * m) • u ⬝ᵥ n a) ≤ mgfB r k b (d * sqn ((-2 * s * m) • u))
  simp only [smul_dotProduct, smul_eq_mul, mgfB, sqn_smul] at h h1
  --> h : 𝔼 i, rexp (-2 * s * m * u ⬝ᵥ n i) ≤ rexp (√(↑k * b ^ 2 * (d * ((-2 * s * m) ^ 2 * sqn u))) + ↑r * (d * ((-2 * s * m) ^ 2 * sqn u)) / 8)
  --> h1 : √(↑k * b ^ 2 * (d * ((-2 * s * m) ^ 2 * sqn u))) ≤ s * m * (sqn u / 100000 + 100000 * (↑k * b ^ 2 * d))
  rw [lap, div_eq_mul_inv s, inv_eq_of_mul_eq_one_right hm]
  --> ⊢ … ≤ rexp (-((2 * τ + 2) / 2) * log (1 + 2 * s * (↑r * d / 4)) - s * m * (0.99999 * sqn u))
  have (n : C → ℝ) : exp (-(s * (sqn (u + n) + cost τ r k b * d))) ≤
      exp (-s * ((2 * m - m ^ 2) * sqn u + cost τ r k b * d)) * exp (-2 * s * m * (u ⬝ᵥ n)) := by
    have := sqn_nonneg ((1 - m) • u + n)
    --> this : 0 ≤ sqn ((1 - m) • u + n)
    rw [← exp_add, exp_le_exp]
    --> ⊢ -… ≤ -s * … + -2 * s * m * u ⬝ᵥ n
    simp only [sqn, dotProduct_add, add_dotProduct, dotProduct_smul, smul_dotProduct, smul_eq_mul,
      dotProduct_comm n u] at this ⊢
    --> this : 0 ≤ (1 - m) * ((1 - m) * u ⬝ᵥ u + u ⬝ᵥ n) + ((1 - m) * u ⬝ᵥ n + n ⬝ᵥ n)
    --> ⊢ -(s * (u ⬝ᵥ u + u ⬝ᵥ n + (u ⬝ᵥ n + n ⬝ᵥ n) + cost τ r k b * d)) ≤ -s * ((2 * m - m ^ 2) * u ⬝ᵥ u + cost τ r k b * d) + -2 * s * m * u ⬝ᵥ n
    linear_combination s * this
  grw [expect_mono fun _ => this _, ← mul_expect, h, ← exp_add, exp_le_exp, cost]
  --> ⊢ -s * ((2 * m - m ^ 2) * sqn u + (↑r * (τ + 1) / 2 + 100000 * (↑k * b ^ 2)) * d) + (√(↑k * b ^ 2 * (d * ((-2 * s * m) ^ 2 * sqn u))) + ↑r * (d * ((-2 * s * m) ^ 2 * sqn u)) / 8) ≤ … - s * m * (0.99999 * sqn u)
  linear_combination h1 + (τ + 1) * log_le_sub_one_of_pos h0 + s * m * sqn u * hm + s * 100000 * (k * b ^ 2 * d) * hm1

end
end Kag.Prob
end

section -- Prob.Gauss
/-! A truncated discrete Gaussian is as good as a continuous one, by Poisson summation. -/
namespace Kag.Prob
noncomputable section
open Finset Real HurwitzZeta
open scoped BigOperators
set_option maxHeartbeats 300000

variable {α s C z y : ℝ}

def theta (α x : ℝ) : ℝ := evenKernel x (α / π)

theorem theta_sum (h : 0 < α) (x : ℝ) : HasSum (fun n : ℤ => exp (-(α * (n + x) ^ 2))) (theta α x) :=
  (hasSum_int_evenKernel x (by positivity)).congr_fun fun n => by field_simp

theorem theta_one (h : 0 < α) : 1 ≤ theta α 0 := by simpa using le_hasSum (theta_sum h 0) 0 fun _ _ => exp_nonneg _

theorem theta_eq (h : 0 < α) (x : ℝ) : theta α x = √(π / α) * cosKernel x (π ^ 2 / α / π) := by
  rw [theta, evenKernel_functional_equation, ← sqrt_eq_rpow, one_div, ← sqrt_inv]; /-> ⊢ √(α / π)⁻¹ * cosKernel (↑x) (1 / (α / π)) = √(π / α) * cosKernel (↑x) (π ^ 2 / α / π) -/ field_simp

theorem theta_zero (h : 0 < α) : theta α 0 = √(π / α) * theta (π ^ 2 / α) 0 := by
  rw [theta_eq h, theta, AddCircle.coe_zero, evenKernel_eq_cosKernel_of_zero]

theorem theta_le (h : 0 < α) (x : ℝ) : theta α x ≤ √(π / α) * theta (π ^ 2 / α) 0 := by
  grw [theta_eq h, ← (hasSum_int_cosKernel x (t := π ^ 2 / α / π) (by positivity)).norm_le_of_bounded
    (theta_sum (α := π ^ 2 / α) (by positivity) 0) fun n => by
      --> n : ℤ
      --> ⊢ ‖Complex.exp (2 * ↑π * Complex.I * ↑x * ↑n) * ↑(rexp (-π * ↑n ^ 2 * (π ^ 2 / α / π)))‖ ≤ rexp (-(π ^ 2 / α * (↑n + 0) ^ 2))
      rw [norm_mul, Complex.norm_real, Complex.norm_exp]; simp; field_simp; /-> ⊢ ↑n ^ 2 ≤ ↑n ^ 2 -/ rfl]
  --> ⊢ √(π / α) * cosKernel (↑x) (π ^ 2 / α / π) ≤ √(π / α) * ‖↑(cosKernel (↑x) (π ^ 2 / α / π))‖
  gcongr; /-> ⊢ cosKernel (↑x) (π ^ 2 / α / π) ≤ ‖↑(cosKernel (↑x) (π ^ 2 / α / π))‖ -/ simp [le_abs_self]

theorem hasSum_zeta_int : HasSum (fun n : ℤ => 1 / (n : ℝ) ^ 2) (π ^ 2 / 3) := by
  have := HasSum.of_nat_of_neg (f := fun n : ℤ => 1 / (n : ℝ) ^ 2) hasSum_zeta_two (hasSum_zeta_two.congr_fun (by simp))
  --> this : HasSum (fun n => 1 / ↑n ^ 2) (π ^ 2 / 6 + π ^ 2 / 6 - 1 / ↑0 ^ 2)
  rwa [show π ^ 2 / 6 + _ - _ = π ^ 2 / 3 by simp; ring] at this

theorem theta_big (h : 18000 ≤ α) : theta α 0 ≤ 1 + 1e-30 := by
  refine (hasSum_le (fun n => ?_) (theta_sum (by positivity) 0)
    ((hasSum_ite_eq 0 1).add (hasSum_zeta_int.mul_left 1e-31))).trans (by grw [pi_le_four]; /-> ⊢ 1 + 1e-31 * (4 ^ 2 / 3) ≤ 1 + 1e-30 -/ norm_num)
  --> n : ℤ  ⊢ rexp (-(α * (↑n + 0) ^ 2)) ≤ (if n = 0 then 1 else 0) + 1e-31 * (1 / ↑n ^ 2)
  split_ifs with hn
  --> hn : n = 0  ⊢ rexp (-(α * (↑n + 0) ^ 2)) ≤ 1 + 1e-31 * (1 / ↑n ^ 2)
  · simp [hn]
  --> hn : ¬n = 0  ⊢ rexp (-(α * (↑n + 0) ^ 2)) ≤ 0 + 1e-31 * (1 / ↑n ^ 2)
  have : (1 : ℝ) ≤ n ^ 2 := mod_cast (by positivity : 0 < n ^ 2)
  grw [← h, exp_neg, add_zero, ← pow_div_factorial_le_exp _ (by positivity) 10, mul_pow, ← le_self_pow₀ this (by norm_num)]
  --> ⊢ (18000 ^ 10 * ↑n ^ 2 / ↑(Nat.factorial 10))⁻¹ ≤ 0 + 1e-31 * (1 / ↑n ^ 2)
  field_simp
  --> ⊢ ↑(Nat.factorial 10) / ↑n ^ 2 ≤ 18000 ^ 10 * (↑n ^ 2 * 0 + 1e-31) / ↑n ^ 2
  gcongr
  --> ⊢ ↑(Nat.factorial 10) ≤ 18000 ^ 10 * (↑n ^ 2 * 0 + 1e-31)
  norm_num [Nat.factorial]

theorem theta_lip (h : 0 < α) (hs : 0 < s) (hC : ∀ z ≥ π ^ 2 / (α + s), z ^ 2 * exp (-z) ≤ C) :
    theta (π ^ 2 / (α + s)) 0 ≤ theta (π ^ 2 / α) 0 * exp (s * (C / 3)) := by
  refine (hasSum_le (fun n => ?_) (theta_sum (by positivity) 0)
    ((theta_sum (α := π ^ 2 / α) (by positivity) 0).add (hasSum_zeta_int.mul_left (s * C / π ^ 2)))).trans ?_
  --> n : ℤ
  --> ⊢ rexp (-(π ^ 2 / (α + s) * (↑n + 0) ^ 2)) ≤ rexp (-(π ^ 2 / α * (↑n + 0) ^ 2)) + s * C / π ^ 2 * (1 / ↑n ^ 2)
  · by_cases hn : n = 0
    --> hn : n = 0
    · simp [hn]
    --> hn : ¬n = 0
    have h1 : (1 : ℝ) ≤ n ^ 2 := mod_cast (by positivity : 0 < n ^ 2)
    have (x : ℝ) (hx : α ≤ x) := (((hasDerivAt_inv (h.trans_le hx).ne').const_mul (π ^ 2)).mul_const (n ^ 2 : ℝ)).fun_neg.exp
    --> this : ∀ (x : ℝ), α ≤ x → HasDerivAt (fun x => rexp (-(π ^ 2 * x⁻¹ * ↑n ^ 2))) (rexp (-(π ^ 2 * x⁻¹ * ↑n ^ 2)) * -(π ^ 2 * -(x ^ 2)⁻¹ * ↑n ^ 2)) x
    obtain ⟨x, hx, e⟩ := exists_hasDerivAt_eq_slope _ _ (lt_add_of_pos_right α hs)
      (fun x hx => (this x hx.1).continuousAt.continuousWithinAt) fun x hx => this x hx.1.le
    --> x : ℝ;  hx : x ∈ Set.Ioo α (α + s)
    --> e : rexp (-(π ^ 2 * x⁻¹ * ↑n ^ 2)) * -(π ^ 2 * -(x ^ 2)⁻¹ * ↑n ^ 2) = (rexp (-(π ^ 2 * (α + s)⁻¹ * ↑n ^ 2)) - rexp (-(π ^ 2 * α⁻¹ * ↑n ^ 2))) / (α + s - α)
    have := h.trans hx.1
    --> this : 0 < x
    grw [← hC (π ^ 2 * x⁻¹ * n ^ 2) (by grw [← h1, ← hx.2, mul_one]; rfl), add_zero, div_eq_mul_inv,
      eq_add_of_sub_eq' ((eq_div_iff (by linarith)).1 e).symm]
    --> ⊢ rexp (-(π ^ 2 * α⁻¹ * ↑n ^ 2)) + rexp (-(π ^ 2 * x⁻¹ * ↑n ^ 2)) * -(π ^ 2 * -(x ^ 2)⁻¹ * ↑n ^ 2) * (α + s - α) ≤ rexp (-(π ^ 2 / α * ↑n ^ 2)) + s * ((π ^ 2 * x⁻¹ * ↑n ^ 2) ^ 2 * rexp (-(π ^ 2 * x⁻¹ * ↑n ^ 2))) / π ^ 2 * (1 / ↑n ^ 2)
    field_simp
    --> ⊢ rexp (-(π ^ 2 * ↑n ^ 2 / α)) * x ^ 2 + π ^ 2 * ↑n ^ 2 * rexp (-(π ^ 2 * ↑n ^ 2 / x)) * (α + s - α) ≤ rexp (-(π ^ 2 * ↑n ^ 2 / α)) * x ^ 2 + π ^ 2 * ↑n ^ 2 * rexp (-(π ^ 2 * ↑n ^ 2 / x)) * s
    linarith
  --> ⊢ theta (π ^ 2 / α) 0 + s * C / π ^ 2 * (π ^ 2 / 3) ≤ theta (π ^ 2 / α) 0 * rexp (s * (C / 3))
  · have : 0 ≤ C := le_trans (by positivity) (hC _ le_rfl)
    have h1 := theta_one (α := π ^ 2 / α) (by positivity)
    --> h1 : 1 ≤ theta (π ^ 2 / α) 0
    grw [← add_one_le_exp, div_mul_div_cancel₀ (by positivity)]
    --> ⊢ theta (π ^ 2 / α) 0 + s * C / 3 ≤ theta (π ^ 2 / α) 0 * (s * (C / 3) + 1)
    linear_combination s * C / 3 * h1

theorem sq_mul_exp (hz : 0 ≤ z) (hy : 0 < y) (h : 0 ≤ (z - y) * (y - 2)) : z ^ 2 * exp (-z) ≤ y ^ 2 / exp y := by
  grw [pow_le_pow_left₀ hz (by linarith : z ≤ y * ((z - y) / 2 + 1)) 2, pow_le_pow_left₀ (a := y * _) (by linarith)
    (mul_le_mul_of_nonneg_left (add_one_le_exp ((z - y) / 2)) hy.le) 2, mul_pow, exp_half, sq_sqrt (exp_nonneg _), exp_sub, exp_neg]
  --> ⊢ y ^ 2 * (rexp z / rexp y) * (rexp z)⁻¹ ≤ y ^ 2 / rexp y
  field_simp; /-> ⊢ 1 ≤ 1 -/ rfl

theorem exp_nat_ge (n : ℕ) [n.AtLeastTwo] : 2.718 ^ n ≤ exp (ofNat(n)) :=
  (pow_le_pow_left₀ (by norm_num) (by linarith [exp_one_gt_d9]) n).trans (exp_one_pow n).le

/-- `p` is acceptable as the probability of `n` -/
def Close (n p : ℝ) : Prop :=
  256 ^ 2 ≤ n ^ 2 ∧ p = 0 ∨ n ^ 2 ≤ 256 ^ 2 ∧ |exp (-n ^ 2 / 2048) / √(2048 * π) - p - 1e-20| ≤ 1e-20 - 1e-30

theorem Close.mass {n p : ℝ} (h : Close n p) : 0 ≤ exp (-(2048⁻¹ * n ^ 2)) - theta 2048⁻¹ 0 * p ∧
    (exp (-(2048⁻¹ * n ^ 2)) - theta 2048⁻¹ 0 * p) * n ^ 2 ≤ 7e-9 * exp (-(32768⁻¹ * n ^ 2)) := by
  obtain ⟨h, rfl⟩ | ⟨hn, h⟩ := h
  --> h : 256 ^ 2 ≤ n ^ 2
  --> ⊢ 0 ≤ rexp (-(2048⁻¹ * n ^ 2)) - theta 2048⁻¹ 0 * 0 ∧ (rexp (-(2048⁻¹ * n ^ 2)) - theta 2048⁻¹ 0 * 0) * n ^ 2 ≤ 7e-9 * rexp (-(32768⁻¹ * n ^ 2))
  · rw [mul_zero, sub_zero, show -(32768⁻¹ * n ^ 2) = -(2048⁻¹ * n ^ 2) + 30 + (15 / 32768 * n ^ 2 - 30) by ring]
    --> ⊢ 0 ≤ rexp (-(2048⁻¹ * n ^ 2)) ∧ rexp (-(2048⁻¹ * n ^ 2)) * n ^ 2 ≤ 7e-9 * rexp (-(2048⁻¹ * n ^ 2) + 30 + (15 / 32768 * n ^ 2 - 30))
    refine ⟨by positivity, ?_⟩
    --> ⊢ rexp (-(2048⁻¹ * n ^ 2)) * n ^ 2 ≤ 7e-9 * rexp (-(2048⁻¹ * n ^ 2) + 30 + (15 / 32768 * n ^ 2 - 30))
    grw [exp_add, exp_add, ← exp_nat_ge 30, ← add_one_le_exp (_ - _)]
    --> ⊢ rexp (-(2048⁻¹ * n ^ 2)) * n ^ 2 ≤ 7e-9 * (rexp (-(2048⁻¹ * n ^ 2)) * 2.718 ^ 30 * (15 / 32768 * n ^ 2 - 30 + 1))
    nlinarith [exp_pos (-(2048⁻¹ * n ^ 2))]
  --> hn : n ^ 2 ≤ 256 ^ 2;  h : |rexp (-n ^ 2 / 2048) / √(2048 * π) - p - 1e-20| ≤ 1e-20 - 1e-30
  have h1 := theta_one (α := π ^ 2 / 2048⁻¹) (by positivity)
  --> h1 : 1 ≤ theta (π ^ 2 / 2048⁻¹) 0
  have h2 := theta_big (α := π ^ 2 / 2048⁻¹) (by grw [← pi_gt_three]; /-> ⊢ 18000 ≤ 3 ^ 2 / 2048⁻¹ -/ norm_num)
  --> h2 : theta (π ^ 2 / 2048⁻¹) 0 ≤ 1 + 1e-30
  have h3 : 1 ≤ √(2048 * π) := one_le_sqrt.2 (by linarith [pi_gt_three])
  have h4 : √(2048 * π) ≤ 99 := sqrt_le_iff.2 ⟨by simp, by linarith [pi_le_four]⟩
  rw [show -n ^ 2 / 2048 = -(2048⁻¹ * n ^ 2) by ring, abs_le] at h
  --> h : -(1e-20 - 1e-30) ≤ rexp (-(2048⁻¹ * n ^ 2)) / √(2048 * π) - p - 1e-20 ∧ rexp (-(2048⁻¹ * n ^ 2)) / √(2048 * π) - p - 1e-20 ≤ 1e-20 - 1e-30
  rw [theta_zero (by simp), div_inv_eq_mul π, mul_comm π]
  --> ⊢ 0 ≤ rexp (-(2048⁻¹ * n ^ 2)) - √(2048 * π) * theta (π ^ 2 / 2048⁻¹) 0 * p ∧ (rexp (-(2048⁻¹ * n ^ 2)) - √(2048 * π) * theta (π ^ 2 / 2048⁻¹) 0 * p) * n ^ 2 ≤ 7e-9 * rexp (-(32768⁻¹ * n ^ 2))
  have h5 : exp (-(2048⁻¹ * n ^ 2)) ≤ 1 := by simp [sq_nonneg]
  have h6 := exp_pos (-(2048⁻¹ * n ^ 2))
  --> h6 : 0 < rexp (-(2048⁻¹ * n ^ 2))
  generalize √(2048 * π) = r, theta (π ^ 2 / 2048⁻¹) 0 = t, exp (-(2048⁻¹ * n ^ 2)) = e at *
  --> r t e : ℝ;  h : -(1e-20 - 1e-30) ≤ e / r - p - 1e-20 ∧ e / r - p - 1e-20 ≤ 1e-20 - 1e-30;  h1 : 1 ≤ t
  --> h2 : t ≤ 1 + 1e-30;  h3 : 1 ≤ r;  h4 : r ≤ 99;  h5 : e ≤ 1;  h6 : 0 < e
  --> ⊢ 0 ≤ e - r * t * p ∧ (e - r * t * p) * n ^ 2 ≤ 7e-9 * rexp (-(32768⁻¹ * n ^ 2))
  have h7 : r * (e / r) = e := by field_simp
  constructor
  --> ⊢ 0 ≤ e - r * t * p
  · linear_combination r * t * h.1 + t * h7 + e * h2 + 1e-30 * (h5 + t * h3 + h1)
  --> ⊢ (e - r * t * p) * n ^ 2 ≤ 7e-9 * rexp (-(32768⁻¹ * n ^ 2))
  · grw [show e - r * t * p ≤ r * t * 2e-20 by linear_combination r * t * h.2 - t * h7 + e * h1 + 1e-30 * (t * h3 + h1),
      h2, h4, hn, exp_neg, show (32768⁻¹ * 256 ^ 2 : ℝ) = 1 + 1 by norm_num, exp_add, ← sq, exp_one_lt_d9]
    --> ⊢ 99 * (1 + 1e-30) * 2e-20 * 256 ^ 2 ≤ 7e-9 * (2.7182818286 ^ 2)⁻¹
    norm_num

theorem sub_gauss {p : ℤ → ℝ} (h1 : HasSum p 1) (h2 : ∀ n, p (-n) = p n) (h3 : ∀ n : ℤ, n ≠ 0 → Close n (p n)) (hs : 0 < s)
    (hC : ∀ z ≥ π ^ 2 / (2048⁻¹ + s), z ^ 2 * exp (-z) ≤ C) {x T : ℝ} (hT : HasSum (fun n => p n * exp (-(s * (x + n) ^ 2))) T) :
    T ≤ exp (s * (C / 3 + 2.6e-6)) * lap 1 1024 (x ^ 2) s := by
  have h0 : 0 < 2048⁻¹ + s := by positivity
  have hS : HasSum (fun n : ℤ => exp (-(2048⁻¹ * n ^ 2)) * exp (-(s * (x + n) ^ 2))) _ :=
    ((theta_sum h0 (s * x / (2048⁻¹ + s))).mul_left (exp (-(s / (1 + 2 * s * 1024) * x ^ 2)))).congr_fun fun n => by
      --> n : ℤ
      --> ⊢ rexp (-(2048⁻¹ * ↑n ^ 2)) * rexp (-(s * (x + ↑n) ^ 2)) = rexp (-(s / (1 + 2 * s * 1024) * x ^ 2)) * rexp (-((2048⁻¹ + s) * (↑n + s * x / (2048⁻¹ + s)) ^ 2))
      simp only [← exp_add, exp_eq_exp]; field_simp; /-> ⊢ (-↑n ^ 2 + -(2048 * s * (x + ↑n) ^ 2)) * (1 + s * 2 * 1024) * (1 + 2048 * s) = -(2048 * s * x ^ 2 * (1 + 2048 * s)) + -((1 + s * 2 * 1024) * (↑n * (1 + 2048 * s) + 2048 * s * x) ^ 2) -/ ring
  --> hS : HasSum (fun n => rexp (-(2048⁻¹ * ↑n ^ 2)) * rexp (-(s * (x + ↑n) ^ 2))) (rexp (-(s / (1 + 2 * s * 1024) * x ^ 2)) * theta (2048⁻¹ + s) (s * x / (2048⁻¹ + s)))
  have h4 := hS.sub (hT.mul_left (theta 2048⁻¹ 0))
  --> h4 : HasSum (fun b => rexp (-(2048⁻¹ * ↑b ^ 2)) * rexp (-(s * (x + ↑b) ^ 2)) - theta 2048⁻¹ 0 * (p b * rexp (-(s * (x + ↑b) ^ 2)))) (rexp (-(s / (1 + 2 * s * 1024) * x ^ 2)) * theta (2048⁻¹ + s) (s * x / (2048⁻¹ + s)) - theta 2048⁻¹ 0 * T)
  have h5 := hasSum_le (fun n => ?_)
    (((theta_sum (α := 2048⁻¹) (by simp) 0).sub (h1.mul_left (theta 2048⁻¹ 0))).mul_left (2 * exp (-(s * x ^ 2))))
    ((h4.add ((Equiv.neg ℤ).hasSum_iff.2 h4)).add ((theta_sum (α := 32768⁻¹) (by simp) 0).mul_left (14e-9 * s * exp (-(s * x ^ 2)))))
  swap
  --> n : ℤ
  --> ⊢ 2 * rexp (-(s * x ^ 2)) * (rexp (-(2048⁻¹ * (↑n + 0) ^ 2)) - theta 2048⁻¹ 0 * p n) ≤ rexp (-(2048⁻¹ * ↑n ^ 2)) * rexp (-(s * (x + ↑n) ^ 2)) - theta 2048⁻¹ 0 * (p n * rexp (-(s * (x + ↑n) ^ 2))) + ((fun b => rexp (-(2048⁻¹ * ↑b ^ 2)) * rexp (-(s * (x + ↑b) ^ 2)) - theta 2048⁻¹ 0 * (p b * rexp (-(s * (x + ↑b) ^ 2)))) ∘ ⇑(Equiv.neg ℤ)) n + 14e-9 * s * rexp (-(s * x ^ 2)) * rexp (-(32768⁻¹ * (↑n + 0) ^ 2))
  · by_cases hn : n = 0
    --> hn : n = 0
    · simp [hn]; /-> ⊢ 2 * rexp (-(s * x ^ 2)) * (1 - theta 2048⁻¹ 0 * p 0) ≤ rexp (-(s * x ^ 2)) - theta 2048⁻¹ 0 * (p 0 * rexp (-(s * x ^ 2))) + (rexp (-(s * x ^ 2)) - theta 2048⁻¹ 0 * (p 0 * rexp (-(s * x ^ 2)))) + 14e-9 * s * rexp (-(s * x ^ 2)) -/ linear_combination 14e-9 * s * exp_pos (-(s * x ^ 2))
    --> hn : ¬n = 0
    have ⟨a, b⟩ := (h3 n hn).mass
    --> a : 0 ≤ rexp (-(2048⁻¹ * ↑n ^ 2)) - theta 2048⁻¹ 0 * p n
    --> b : (rexp (-(2048⁻¹ * ↑n ^ 2)) - theta 2048⁻¹ 0 * p n) * ↑n ^ 2 ≤ 7e-9 * rexp (-(32768⁻¹ * ↑n ^ 2))
    have (n : ℝ) : exp (-(s * x ^ 2)) * (-(s * n * (2 * x + n)) + 1) ≤ exp (-(s * (x + n) ^ 2)) := by
      grw [add_one_le_exp, ← exp_add, exp_le_exp]; /-> ⊢ -(s * x ^ 2) + -(s * n * (2 * x + n)) ≤ -(s * (x + n) ^ 2) -/ linarith
    simp only [Function.comp, Equiv.neg_apply, h2, Int.cast_neg, neg_sq, add_zero]
    --> ⊢ 2 * rexp (-(s * x ^ 2)) * (rexp (-(2048⁻¹ * ↑n ^ 2)) - theta 2048⁻¹ 0 * p n) ≤ … + (rexp (-(2048⁻¹ * ↑n ^ 2)) * rexp (-(s * (x + -↑n) ^ 2)) - theta 2048⁻¹ 0 * (p n * rexp (-(s * (x + -↑n) ^ 2)))) + 14e-9 * s * rexp (-(s * x ^ 2)) * rexp (-(32768⁻¹ * ↑n ^ 2))
    linear_combination mul_le_mul_of_nonneg_left (add_le_add (this n) (this (-n))) a + 2 * s * exp (-(s * x ^ 2)) * b
  --> h5 : 2 * rexp (-(s * x ^ 2)) * (theta 2048⁻¹ 0 - theta 2048⁻¹ 0 * 1) ≤ rexp (-(s / (1 + 2 * s * 1024) * x ^ 2)) * theta (2048⁻¹ + s) (s * x / (2048⁻¹ + s)) - theta 2048⁻¹ 0 * T + (rexp (-(s / (1 + 2 * s * 1024) * x ^ 2)) * theta (2048⁻¹ + s) (s * x / (2048⁻¹ + s)) - theta 2048⁻¹ 0 * T) + 14e-9 * s * rexp (-(s * x ^ 2)) * theta 32768⁻¹ 0
  have h6 := le_hasSum hS 0 fun _ _ => by positivity
  --> h6 : rexp (-(2048⁻¹ * ↑0 ^ 2)) * rexp (-(s * (x + ↑0) ^ 2)) ≤ rexp (-(s / (1 + 2 * s * 1024) * x ^ 2)) * theta (2048⁻¹ + s) (s * x / (2048⁻¹ + s))
  have h7 : theta 32768⁻¹ 0 ≤ 370 * (1 + 1e-30) := by
    grw [theta_zero (by simp), theta_big (by grw [← pi_gt_three]; norm_num), sqrt_le_iff (y := 370).2 ⟨by simp, by grw [pi_le_four]; /-> ⊢ 4 / 32768⁻¹ ≤ 370 ^ 2 -/ norm_num⟩]
  simp only [Int.cast_zero, zero_pow two_ne_zero, mul_zero, neg_zero, exp_zero, one_mul, add_zero] at h6
  --> h6 : rexp (-(s * x ^ 2)) ≤ rexp (-(s / (1 + 2 * s * 1024) * x ^ 2)) * theta (2048⁻¹ + s) (s * x / (2048⁻¹ + s))
  refine le_of_mul_le_mul_left (a := theta 2048⁻¹ 0) (le_trans ?_ ((mul_le_mul_of_nonneg_left (add_one_le_exp (s * 2.6e-6))
    ((exp_nonneg _).trans h6)).trans ?_)) (one_pos.trans_le (theta_one (by simp)))
  --> ⊢ theta 2048⁻¹ 0 * T ≤ rexp (-(s / (1 + 2 * s * 1024) * x ^ 2)) * theta (2048⁻¹ + s) (s * x / (2048⁻¹ + s)) * (s * 26e-7 + 1)
  · linear_combination h5 / 2 + 2.6e-6 * s * h6 + s * exp (-(s * x ^ 2)) * (by linarith : 7e-9 * theta 32768⁻¹ 0 ≤ 2.6e-6)
  --> ⊢ rexp (-(s / (1 + 2 * s * 1024) * x ^ 2)) * theta (2048⁻¹ + s) (s * x / (2048⁻¹ + s)) * rexp (s * 26e-7) ≤ theta 2048⁻¹ 0 * (rexp (s * (C / 3 + 26e-7)) * lap 1 1024 (x ^ 2) s)
  have : √(π / (2048⁻¹ + s)) = √(π / 2048⁻¹) * exp (-(1 / 2) * log (1 + 2 * s * 1024)) := by
    rw [neg_mul, exp_neg, one_div_mul_eq_div, exp_half, exp_log (by positivity), ← sqrt_inv, ← sqrt_mul (by positivity)]
    --> ⊢ √(π / (2048⁻¹ + s)) = √(π / 2048⁻¹ * (1 + 2 * s * 1024)⁻¹)
    congr 1; field_simp; /-> ⊢ 1 + s * 2 * 1024 = 1 + 2048 * s -/ ring
  grw [theta_le h0, theta_lip (by simp) hs hC, theta_zero (α := 2048⁻¹) (by simp), lap, sub_eq_add_neg, mul_add s, exp_add, exp_add, this]
  --> ⊢ … * (√(π / 2048⁻¹) * rexp (-(1 / 2) * log (1 + 2 * s * 1024)) * (theta (π ^ 2 / 2048⁻¹) 0 * rexp (s * (C / 3)))) * rexp (s * 26e-7) ≤ √(π / 2048⁻¹) * theta (π ^ 2 / 2048⁻¹) 0 * (rexp (s * (C / 3)) * rexp (s * 26e-7) * (rexp (-(1 / 2) * log (1 + 2 * s * 1024)) * rexp (-(s / (1 + 2 * s * 1024) * x ^ 2))))
  linarith

end
end Kag.Prob
end

section -- Prob.Test
/-! Quadratic tests of a sketch, and what one step of mixing, rounding or noise can do to them. -/
namespace Kag.Prob
noncomputable section
open Finset Real Matrix
open scoped BigOperators
set_option maxHeartbeats 300000

variable {A C E E' R : Type} [Fintype A] [Nonempty A] [Fintype C] [Fintype R] [Fintype E] [Fintype E']
  {τ a b v d ε : ℝ} {ρ ρ' G G' : Matrix E E ℝ} {D : E → ℝ}

def ip (ρ G : Matrix E E ℝ) : ℝ := trace (ρ * G)

theorem ip_comm : ip ρ G = ip G ρ := trace_mul_comm ..
theorem add_ip : ip (ρ + ρ') G = ip ρ G + ip ρ' G := by simp [ip, add_mul]
theorem ip_add : ip ρ (G + G') = ip ρ G + ip ρ G' := by simp [ip, mul_add]
theorem ip_sub : ip ρ (G - G') = ip ρ G - ip ρ G' := by simp [ip, mul_sub]
theorem smul_ip : ip (a • ρ) G = a * ip ρ G := by simp [ip]
theorem ip_smul : ip ρ (a • G) = a * ip ρ G := by simp [ip]
@[simp] theorem ip_zero : ip ρ 0 = 0 := by simp [ip]

theorem ip_gram (Z : Matrix E C ℝ) : ip ρ (Z * Zᵀ) = ∑ c, Zᵀ c ⬝ᵥ ρ *ᵥ Zᵀ c := by
  rw [ip, trace_mul_cycle']; /-> ⊢ (Zᵀ * (ρ * Z)).trace = ∑ c, Zᵀ c ⬝ᵥ ρ *ᵥ Zᵀ c -/ rfl

theorem rank_ip (y : E → ℝ) : ip (vecMulVec y y) G = y ⬝ᵥ G *ᵥ y := by
  rw [ip_comm, ip, mul_vecMulVec, trace_vecMulVec, dotProduct_comm]

theorem rank_ip_gram (y : E → ℝ) (Z : Matrix E C ℝ) : ip (vecMulVec y y) (Z * Zᵀ) = sqn (y ᵥ* Z) := by
  rw [rank_ip, ← mulVec_vecMul, dotProduct_mulVec, sqn]

theorem ip_kraus (M : R → Matrix E E' ℝ) (G : Matrix E' E' ℝ) : ip ρ (kraus M G) = ip (kraus (fun g => (M g)ᵀ) ρ) G := by
  simp only [ip, kraus, mul_sum, sum_mul, trace_sum, transpose_transpose, trace_mul_cycle' ρ]
  --> ⊢ ∑ x, ((M x)ᵀ * (ρ * (M x * G))).trace = ∑ i, ((M i)ᵀ * ρ * M i * G).trace
  simp only [Matrix.mul_assoc]

theorem psd_rank (y : E → ℝ) : (vecMulVec y y).PosSemidef := posSemidef_vecMulVec_self_star y

theorem psd_gram (Z : Matrix E C ℝ) : (Z * Zᵀ).PosSemidef := posSemidef_self_mul_conjTranspose Z

theorem psd_kraus (M : R → Matrix E' E ℝ) (h : G.PosSemidef) : (kraus M G).PosSemidef :=
  posSemidef_sum _ fun g _ => h.mul_mul_conjTranspose_same (M g)

@[elab_as_elim] theorem psd_induction {P : Matrix E E ℝ → Prop} (h : ρ.PosSemidef) (one : ∀ y, P (vecMulVec y y))
    (add : ∀ ρ ρ', P ρ → P ρ' → P (ρ + ρ')) : P ρ := by
  obtain ⟨m, y, rfl⟩ := Light.psd_fin h
  --> m : ℕ;  y : Fin m → E → ℝ;  h : (∑ k, vecMulVec (y k) (star (y k))).PosSemidef
  --> ⊢ P (∑ k, vecMulVec (y k) (star (y k)))
  exact sum_induction _ P add (by simpa using one 0) fun i _ => one (y i)

theorem ip_nonneg (h : ρ.PosSemidef) (hG : G.PosSemidef) : 0 ≤ ip ρ G :=
  psd_induction h (fun y => rank_ip y ▸ hG.dotProduct_mulVec_nonneg y) fun _ _ h h' => by rw [add_ip]; /-> ⊢ 0 ≤ ip x✝¹ G + ip x✝ G -/ positivity

variable [DecidableEq C] [DecidableEq E]

theorem ip_diag : ip ρ (diagonal D) = ∑ i, ρ i i * D i := by simp [ip, trace]

theorem ip_diag_nonneg (h : ρ.PosSemidef) (hD : ∀ i, 0 ≤ D i) : 0 ≤ ip ρ (diagonal D) := ip_nonneg h (.diagonal hD)

/-- a Hurwitz–Radon family for the form `ρ` -/
structure HR (B : E → Matrix C C ℝ) (ρ : Matrix E E ℝ) : Prop where
  psd : ρ.PosSemidef
  eq : ∀ y : E → ℝ, (∑ i, y i • B i) * (∑ i, y i • B i)ᵀ = (y ⬝ᵥ ρ *ᵥ y) • 1

def act (B : E → Matrix C C ℝ) : Matrix E C ℝ →ₗ[ℝ] C → ℝ where
  toFun Z := ∑ i, Z i ᵥ* B i
  map_add' _ _ := (sum_congr rfl fun _ _ => add_vecMul ..).trans sum_add_distrib
  map_smul' (a : ℝ) Z := (sum_congr rfl fun i _ => smul_vecMul a (Z i) (B i)).trans smul_sum.symm

theorem act_apply (B : E → Matrix C C ℝ) (Z : Matrix E C ℝ) : act B Z = ∑ i, Z i ᵥ* B i := rfl

theorem act_mul (B : E → Matrix C C ℝ) (Y : Matrix E R ℝ) (N : Matrix R C ℝ) :
    act B (Y * N) = ∑ r, N r ᵥ* ∑ i, Yᵀ r i • B i := by
  simp only [act_apply, vecMul_sum, vecMul_smul, mul_apply_eq_vecMul, vecMul_eq_sum _ N, sum_vecMul, smul_vecMul]
  --> ⊢ ∑ x, ∑ x_1, Y x x_1 • N x_1 ᵥ* B x = ∑ x, ∑ x_1, Yᵀ x x_1 • N x ᵥ* B x_1
  exact sum_comm


/-- `X` is a sum of squares, and its mean on Gaussian columns of covariance `G` is `ip ρ G` per column -/
inductive Test : (Matrix E C ℝ → ℝ) → Matrix E E ℝ → Prop
  | one {B ρ} : HR B ρ → Test (fun Z => sqn (act B Z)) ρ
  | add {X X' ρ ρ'} : Test X ρ → Test X' ρ' → Test (fun Z => X Z + X' Z) (ρ + ρ')

namespace Test
variable {X : Matrix E C ℝ → ℝ}

theorem psd (h : Test X ρ) : ρ.PosSemidef := by
  induction h with
  --> B✝ : E → Matrix C C ℝ;  h : HR B✝ ρ✝  ⊢ ρ✝.PosSemidef
  | one h => exact h.psd
  --> a✝¹ : Test X✝ ρ✝;  a✝ : Test X'✝ ρ'✝;  h : ρ✝.PosSemidef;  h' : ρ'✝.PosSemidef
  --> ⊢ (ρ✝ + ρ'✝).PosSemidef
  | add _ _ h h' => exact h.add h'

theorem nonneg (h : Test X ρ) (Z : Matrix E C ℝ) : 0 ≤ X Z := by
  induction h with
  --> B✝ : E → Matrix C C ℝ;  h : HR B✝ ρ✝  ⊢ 0 ≤ (fun Z => sqn ((act B✝) Z)) Z
  | one h => exact sqn_nonneg _
  --> a✝¹ : Test X✝ ρ✝;  a✝ : Test X'✝ ρ'✝;  h : 0 ≤ X✝ Z;  h' : 0 ≤ X'✝ Z  ⊢ 0 ≤ (fun Z => X✝ Z + X'✝ Z) Z
  | add _ _ h h' => exact add_nonneg h h'

theorem smul (h : Test X ρ) (ha : 0 ≤ a) : Test (fun Z => a * X Z) (a • ρ) := by
  induction h with
  | @one B ρ h =>
    --> B : E → Matrix C C ℝ;  h : HR B ρ  ⊢ Test (fun Z => a * (fun Z => sqn ((act B) Z)) Z) (a • ρ)
    obtain ⟨a, rfl⟩ := Real.isSquare_iff.2 ha
    --> ha : 0 ≤ a * a  ⊢ Test (fun Z => a * a * (fun Z => sqn ((act B) Z)) Z) ((a * a) • ρ)
    have : HR (fun i => a • B i) ((a * a) • ρ) := ⟨h.psd.smul ha, fun y => by
      --> y : E → ℝ  ⊢ (∑ i, y i • a • B i) * (∑ i, y i • a • B i)ᵀ = (y ⬝ᵥ ((a * a) • ρ) *ᵥ y) • 1
      simp only [smul_comm _ a, ← smul_sum, transpose_smul, smul_mul_smul_comm, h.eq]
      --> ⊢ (a * a) • (y ⬝ᵥ ρ *ᵥ y) • 1 = (y ⬝ᵥ ((a * a) • ρ) *ᵥ y) • 1
      simp [smul_mulVec, smul_smul]⟩
    simpa [act_apply, vecMul_smul, ← smul_sum, sqn, mul_assoc] using one this
  --> a✝¹ : Test X✝ ρ✝;  a✝ : Test X'✝ ρ'✝;  h : Test (fun Z => a * X✝ Z) (a • ρ✝)
  --> h' : Test (fun Z => a * X'✝ Z) (a • ρ'✝)
  --> ⊢ Test (fun Z => a * (fun Z => X✝ Z + X'✝ Z) Z) (a • (ρ✝ + ρ'✝))
  | add _ _ h h' => simpa only [mul_add, smul_add] using h.add h'

theorem dither (h : Test X ρ) (hτ : 1 ≤ τ) {r n : ℕ} {Δ : A → Matrix E C ℝ} (hD : ∀ i, 0 ≤ D i) (Z : Matrix E C ℝ)
    (hΔ : ∀ Λ : E → C → ℝ, 𝔼 a, exp (∑ i, Δ a i ⬝ᵥ Λ i) ≤ mgfB r n b (∑ i, D i * sqn (Λ i))) :
    Ge τ (fun a => X (Z + Δ a) + cost τ r n b * ip ρ (diagonal D)) (0.99999 * X Z) := by
  induction h with
  | @one B ρ h =>
    --> B : E → Matrix C C ℝ;  h : HR B ρ
    --> ⊢ Ge τ (fun a => (fun Z => sqn ((act B) Z)) (Z + Δ a) + cost τ r n b * ip ρ (diagonal D)) (0.99999 * (fun Z => sqn ((act B) Z)) Z)
    simp only [map_add]
    --> ⊢ Ge τ (fun a => sqn ((act B) Z + (act B) (Δ a)) + cost τ r n b * ip ρ (diagonal D)) (0.99999 * sqn ((act B) Z))
    refine ge_dither hτ (ip_diag_nonneg h.psd hD) _ fun u => ?_
    --> u : C → ℝ  ⊢ 𝔼 a, rexp (u ⬝ᵥ (act B) (Δ a)) ≤ mgfB r n b (ip ρ (diagonal D) * sqn u)
    have (i : E) : sqn (B i *ᵥ u) = ρ i i * sqn u := by
      rw [← vecMul_transpose]
      --> ⊢ sqn (u ᵥ* (B i)ᵀ) = ρ i i * sqn u
      exact sqn_vecMul (orth_comm (by simpa [Pi.single_apply] using h.eq (Pi.single i 1))) u
    simpa only [act_apply, dotProduct_comm u, sum_dotProduct, dotProduct_mulVec, this, ip_diag, sum_mul, mul_assoc,
      mul_left_comm] using hΔ fun i => B i *ᵥ u
  --> a✝¹ : Test X✝ ρ✝;  a✝ : Test X'✝ ρ'✝
  --> h : Ge τ (fun a => X✝ (Z + Δ a) + cost τ r n b * ip ρ✝ (diagonal D)) (0.99999 * X✝ Z)
  --> h' : Ge τ (fun a => X'✝ (Z + Δ a) + cost τ r n b * ip ρ'✝ (diagonal D)) (0.99999 * X'✝ Z)
  --> ⊢ Ge τ (fun a => (fun Z => X✝ Z + X'✝ Z) (Z + Δ a) + cost τ r n b * ip (ρ✝ + ρ'✝) (diagonal D)) (0.99999 * (fun Z => X✝ Z + X'✝ Z) Z)
  | add _ _ h h' => exact (h.add h').congr (fun _ => by rw [add_ip]; ring) (by ring)

variable [DecidableEq R]

theorem mix (h : Test X ρ) {N : A → ℝ} (hN : Sub1 N v d) (hm : MixOK τ (Fintype.card C) a b) (Z : Matrix E C ℝ)
    (Y : Matrix E R ℝ) :
    Ge τ (fun w : R → C → A => X (Z + Y * of fun r c => N (w r c)) + ip ρ (Y * Yᵀ) * (Fintype.card C * d))
      (a * X Z + b * (ip ρ (Y * Yᵀ) * v)) := by
  induction h with
  | one h =>
    --> B✝ : E → Matrix C C ℝ;  h : HR B✝ ρ✝
    --> ⊢ Ge τ (fun w => (fun Z => sqn ((act B✝) Z)) (Z + Y * of fun r c => N (w r c)) + ip ρ✝ (Y * Yᵀ) * (↑(Fintype.card C) * d)) (a * (fun Z => sqn ((act B✝) Z)) Z + b * (ip ρ✝ (Y * Yᵀ) * v))
    simp only [map_add, act_mul, ip_gram]
    --> ⊢ Ge τ (fun w => sqn ((act B✝) Z + ∑ r, of (fun r c => N (w r c)) r ᵥ* ∑ i, Yᵀ r i • B✝ i) + (∑ c, Yᵀ c ⬝ᵥ ρ✝ *ᵥ Yᵀ c) * (↑(Fintype.card C) * d)) (a * sqn ((act B✝) Z) + b * ((∑ c, Yᵀ c ⬝ᵥ ρ✝ *ᵥ Yᵀ c) * v))
    exact hN.ge hm (fun r => h.eq (Yᵀ r)) (fun r => h.psd.dotProduct_mulVec_nonneg (Yᵀ r)) _
  --> a✝¹ : Test X✝ ρ✝;  a✝ : Test X'✝ ρ'✝
  --> h : Ge τ (fun w => X✝ (Z + Y * of fun r c => N (w r c)) + ip ρ✝ (Y * Yᵀ) * (↑(Fintype.card C) * d)) (a * X✝ Z + b * (ip ρ✝ (Y * Yᵀ) * v))
  --> h' : Ge τ (fun w => X'✝ (Z + Y * of fun r c => N (w r c)) + ip ρ'✝ (Y * Yᵀ) * (↑(Fintype.card C) * d)) (a * X'✝ Z + b * (ip ρ'✝ (Y * Yᵀ) * v))
  --> ⊢ Ge τ (fun w => (fun Z => X✝ Z + X'✝ Z) (Z + Y * of fun r c => N (w r c)) + ip (ρ✝ + ρ'✝) (Y * Yᵀ) * (↑(Fintype.card C) * d)) (a * (fun Z => X✝ Z + X'✝ Z) Z + b * (ip (ρ✝ + ρ'✝) (Y * Yᵀ) * v))
  | add _ _ h h' => exact (h.add h').congr (fun _ => by rw [add_ip]; ring) (by rw [add_ip]; /-> ⊢ a * X✝ Z + b * (ip ρ✝ (Y * Yᵀ) * v) + (a * X'✝ Z + b * (ip ρ'✝ (Y * Yᵀ) * v)) = a * (fun Z => X✝ Z + X'✝ Z) Z + b * ((ip ρ✝ (Y * Yᵀ) + ip ρ'✝ (Y * Yᵀ)) * v) -/ ring)

theorem quat {ρ : Matrix E' E' ℝ} (h : ρ.PosSemidef) (M : R → Matrix E' E ℝ) {J : R → Matrix C C ℝ} (hJ : HR J 1) :
    Test (fun Z : Matrix E C ℝ => ip ρ ((∑ g, M g * Z * J g) * (∑ g, M g * Z * J g)ᵀ)) (kraus (fun g => (M g)ᵀ) ρ) := by
  refine psd_induction h (fun y => ?_) fun ρ ρ' h h' => ?_
  --> y : E' → ℝ  ⊢ Test (fun Z => ip (vecMulVec y y) …) (kraus (fun g => (M g)ᵀ) (vecMulVec y y))
  · let Y : Matrix R E ℝ := of fun g => y ᵥ* M g
    have : HR (fun i => ∑ g, Yᵀ i g • J g) (kraus (fun g => (M g)ᵀ) (vecMulVec y y)) := by
      refine ⟨psd_kraus _ (psd_rank y), fun z => ?_⟩
      --> z : E → ℝ
      --> ⊢ (∑ i, z i • ∑ g, Yᵀ i g • J g) * (∑ i, z i • ∑ g, Yᵀ i g • J g)ᵀ = (z ⬝ᵥ kraus (fun g => (M g)ᵀ) (vecMulVec y y) *ᵥ z) • 1
      have : ∑ i, z i • ∑ g, Yᵀ i g • J g = ∑ g, (z ⬝ᵥ y ᵥ* M g) • J g := by
        simp only [smul_sum, dotProduct, sum_smul, smul_smul]
        --> ⊢ ∑ x, ∑ x_1, (z x * Yᵀ x x_1) • J x_1 = ∑ g, ∑ i, (z i * (y ᵥ* M g) i) • J g
        exact sum_comm
      rw [this, hJ.eq, one_mulVec, dotProduct]
      --> ⊢ (∑ i, z ⬝ᵥ y ᵥ* M i * z ⬝ᵥ y ᵥ* M i) • 1 = (z ⬝ᵥ kraus (fun g => (M g)ᵀ) (vecMulVec y y) *ᵥ z) • 1
      simp [kraus, sum_mulVec, dotProduct_sum, mul_vecMulVec, vecMulVec_mul, mulVec_transpose, vecMulVec_mulVec,
        dotProduct_comm (y ᵥ* _)]
    convert one this using 2 with Z
    --> Z : Matrix E C ℝ
    --> ⊢ ip (vecMulVec y y) ((∑ g, M g * Z * J g) * (∑ g, M g * Z * J g)ᵀ) = sqn ((act fun i => ∑ g, Yᵀ i g • J g) Z)
    rw [rank_ip_gram, act_apply, ← act_mul, act_apply]
    --> ⊢ sqn (y ᵥ* ∑ g, M g * Z * J g) = sqn (∑ i, (Y * Z) i ᵥ* J i)
    simp only [vecMul_sum, ← vecMul_vecMul]
    --> ⊢ sqn (∑ x, y ᵥ* M x ᵥ* Z ᵥ* J x) = sqn (∑ i, (Y * Z) i ᵥ* J i)
    rfl
  --> h✝ : ρ✝.PosSemidef;  ρ' : Matrix E' E' ℝ
  --> h : Test (fun Z => ip ρ ((∑ g, M g * Z * J g) * (∑ g, M g * Z * J g)ᵀ)) (kraus (fun g => (M g)ᵀ) ρ)
  --> h' : Test (fun Z => ip ρ' ((∑ g, M g * Z * J g) * (∑ g, M g * Z * J g)ᵀ)) (kraus (fun g => (M g)ᵀ) ρ')
  --> ⊢ Test (fun Z => ip (ρ + ρ') ((∑ g, M g * Z * J g) * (∑ g, M g * Z * J g)ᵀ)) (kraus (fun g => (M g)ᵀ) (ρ + ρ'))
  · simpa only [add_ip, kraus, Matrix.mul_add, Matrix.add_mul, sum_add_distrib] using h.add h'

theorem weak (h : ρ.PosSemidef) : Test (fun Z : Matrix E C ℝ => ip ρ (Z * Zᵀ)) ρ := by
  have : HR (fun _ : Unit => (1 : Matrix C C ℝ)) 1 := ⟨.one, by simp [dotProduct, smul_smul]⟩
  --> this : HR (fun x => 1) 1
  have := quat (E := E) h (fun _ : Unit => (1 : Matrix E E ℝ)) this
  --> this : Test (fun Z => ip ρ ((∑ g, 1 * Z * 1) * (∑ g, 1 * Z * 1)ᵀ)) (kraus (fun g => 1ᵀ) ρ)
  simpa only [kraus, Fintype.sum_unique (ι := Unit), transpose_one, Matrix.one_mul, Matrix.mul_one] using this

end Test
end
end Kag.Prob
end

section -- Prob.Game
/-! The draw is revealed in layers.  At a level, `V x` is the chance that a group passes, given the part of its run `x`
revealed so far, and `r x x'` says that these parts agree. -/
namespace Kag.Prob
noncomputable section
open Finset Real MeasureTheory
open scoped BigOperators

structure Lv (Θ : Type) where
  V : Θ → ℝ
  r : Θ → Θ → Prop
  eqv : Equivalence r
  bdd : ∃ B ≥ 0, ∀ x, V x ≤ B

variable {Θ A A' : Type} [Fintype A] [Nonempty A] [Fintype A'] {τ c g δ : ℝ} {l l' l'' : Lv Θ} {p : ℕ} {w : Θ → A} {x : Θ}

structure Lv.Le (l l' : Lv Θ) : Prop where
  rel : ∀ {x x'}, l'.r x x' → l.r x x'
  le : ∀ x c, 0 ≤ c → (∀ x', l.r x x' → l'.V x' ≤ c) → l.V x ≤ c

/-- The uniform variable `w` is revealed; `p` groups share it. -/
structure Step (p : ℕ) (l l' : Lv Θ) (w : Θ → A) : Prop where
  one : 1 ≤ p
  rel : ∀ {x x'}, l'.r x x' → l.r x x' ∧ w x = w x'
  le : ∀ x (f : A → ℝ) c, (∀ a, 0 ≤ f a) → 0 ≤ c → 𝔼 a, f a ^ p ≤ c ^ p → (∀ x', l.r x x' → l'.V x' ≤ f (w x')) → l.V x ≤ c

theorem Lv.Le.refl : l.Le l := ⟨id, fun x _ _ h => h x (l.eqv.1 x)⟩

theorem Lv.Le.trans (h : l.Le l') (h' : l'.Le l'') : l.Le l'' :=
  ⟨fun e => h.1 (h'.1 e), fun x c hc H => h.2 x c hc fun y e => h'.2 y c hc fun z e' => H z (l.eqv.3 e (h.1 e'))⟩

theorem Step.toLe (h : Step p l l' w) : l.Le l' := ⟨fun e => (h.rel e).1, fun x c hc => h.le x _ c (fun _ => hc) hc (by simp)⟩

theorem Step.map (h : Step p l l' w) {e : A → A'} (he : Unif e) : Step p l l' fun x => e (w x) :=
  ⟨h.1, fun r => (h.rel r).imp id (congrArg e),
    fun x f c h0 hc h1 => h.le x (fun a => f (e a)) c (fun _ => h0 _) hc ((he fun b => f b ^ p).trans_le h1)⟩

def Lv.cond (l : Lv Θ) (s : Set Θ) : Lv Θ :=
  ⟨s.indicator l.V, l.r, l.eqv, l.bdd.imp fun _ h => ⟨h.1, fun x => Set.indicator_apply_le' (fun _ => h.2 x) fun _ => h.1⟩⟩

theorem Step.cond (h : Step p l l' w) (h' : l''.Le l) (x : Θ) : Step p (l.cond {y | l''.r x y}) (l'.cond {y | l''.r x y}) w :=
  ⟨h.1, h.2, fun y f c h0 hc h1 h2 => Set.indicator_apply_le' (fun hy => h.le y f c h0 hc h1 fun z hr =>
    (Set.indicator_of_mem (s := {y | l''.r x y}) (l''.eqv.3 hy (h'.1 hr)) _).ge.trans (h2 z hr)) fun _ => hc⟩

theorem Lv.Le.cond (h : l.Le l') (h' : l''.Le l) (x : Θ) : (l.cond {y | l''.r x y}).Le (l'.cond {y | l''.r x y}) :=
  (Step.cond (p := 1) (w := fun _ => ()) ⟨le_rfl, fun r => ⟨h.1 r, rfl⟩,
    fun x _ c _ hc e H => h.2 x c hc fun y r => (H y r).trans (by simpa using e)⟩ h' x).toLe

theorem Step.ge (h : Step p l l' w) {F : A → ℝ} (hF : Ge (τ * p) F g) (hδ : 0 < δ)
    (hc : 0 < c) (hV : ∀ x', l.r x x' → l'.V x' ≤ δ + (F (w x') + c) ^ (-τ)) : l.V x ≤ δ + (g + c) ^ (-τ) := by
  have h0 {x : ℝ} (hx : 0 ≤ x) : 0 < (x + c) ^ (-τ) := by positivity
  have h1 {x : ℝ} (hx : 0 ≤ x) : ((x + c) ^ (-τ)) ^ (p : ℝ) = (x + c) ^ (-(τ * p)) := by
    rw [← rpow_mul (by positivity), neg_mul]
  refine h.le x (fun a => δ + (F a + c) ^ (-τ)) _ (fun a => by positivity [hF.2 a]) (by positivity [hF.3]) ?_ hV
  --> ⊢ 𝔼 a, (δ + (F a + c) ^ (-τ)) ^ p ≤ (δ + (g + c) ^ (-τ)) ^ p
  simp only [← rpow_natCast]
  --> ⊢ 𝔼 i, (δ + (F i + c) ^ (-τ)) ^ ↑p ≤ (δ + (g + c) ^ (-τ)) ^ ↑p
  exact minkowski ((convexOn_rpow (mod_cast h.1)).subset Set.Ioi_subset_Ici_self (convex_Ioi 0)) hδ (h0 hF.3)
    (fun _ => hδ) (fun a => h0 (hF.2 a)) (by simp) (by simpa only [h1 hF.3, h1 (hF.2 _)] using hF.le c hc)

namespace Lv
variable (l) {s : Θ → Prop}

def top (s : Θ → Prop) : ℝ := ⨆ x : {x // s x}, max (l.V x) 0

theorem top_nonneg : 0 ≤ l.top s := iSup_nonneg fun _ => le_max_right ..

theorem top_le (hc : 0 ≤ c) (h : ∀ x, s x → l.V x ≤ c) : l.top s ≤ c := Real.iSup_le (fun x => max_le (h x x.2) hc) hc

theorem le_top (h : s x) : l.V x ≤ l.top s :=
  have ⟨B, h0, hB⟩ := l.bdd
  le_ciSup_of_le ⟨B, Set.forall_mem_range.2 fun _ => max_le (hB _) h0⟩ ⟨x, h⟩ (le_max_left ..)

def mean (p : ℕ) (w : Θ → A) (s : Θ → Prop) : ℝ := (𝔼 a, l.top (fun x => s x ∧ w x = a) ^ p) ^ (p : ℝ)⁻¹

theorem mean_nonneg : 0 ≤ l.mean p w s := rpow_nonneg (expect_nonneg fun _ _ => pow_nonneg l.top_nonneg p) _

theorem mean_le_iff (hp : 1 ≤ p) (hc : 0 ≤ c) : l.mean p w s ≤ c ↔ 𝔼 a, l.top (fun x => s x ∧ w x = a) ^ p ≤ c ^ p := by
  rw [mean, rpow_inv_le_iff_of_pos (expect_nonneg fun _ _ => pow_nonneg l.top_nonneg p) hc (by positivity), rpow_natCast]

theorem mean_le (hp : 1 ≤ p) (f : A → ℝ) (c : ℝ) (h0 : ∀ a, 0 ≤ f a) (hc : 0 ≤ c) (h1 : 𝔼 a, f a ^ p ≤ c ^ p)
    (h : ∀ x, s x → l.V x ≤ f (w x)) : l.mean p w s ≤ c :=
  (l.mean_le_iff hp hc).2 <| h1.trans' <| expect_mono fun a => by
    --> ⊢ (l.top fun x => s x ∧ w x = a) ^ p ≤ f a ^ p
    exact pow_le_pow_left₀ l.top_nonneg (l.top_le (h0 a) fun x e => by exact e.2 ▸ h x e.1) p

def back (hp : 1 ≤ p) (w : Θ → A) (r : Θ → Θ → Prop) (h : Equivalence r) : Lv Θ :=
  ⟨fun x => l.mean p w (r x), r, h, l.bdd.imp fun B h => ⟨h.1, fun _ => l.mean_le hp _ B (fun _ => h.1) h.1 (by simp) fun x _ => h.2 x⟩⟩
end Lv

theorem Step.split [Nonempty A'] {w' : Θ → A'} (h : Step 1 l l'' fun x => (w x, w' x)) : ∃ l', Step 1 l l' w ∧ Step 1 l' l'' w' := by
  have ⟨e1, e2, e3⟩ := l.eqv
  --> e1 : ∀ (x : Θ), l.r x x;  e2 : ∀ {x y : Θ}, l.r x y → l.r y x
  --> e3 : ∀ {x y z : Θ}, l.r x y → l.r y z → l.r x z
  refine ⟨l''.back h.1 w' (fun x y => l.r x y ∧ w x = w y) (by constructor <;> grind), ⟨h.1, id, fun x f c h0 hc h1 h2 => ?_⟩,
    h.1, fun r => by simpa [Lv.back, and_assoc] using h.rel r, fun _ => l''.mean_le h.1⟩
  --> x : Θ;  f : A → ℝ;  c : ℝ;  h0 : ∀ (a : A), 0 ≤ f a;  hc : 0 ≤ c;  h1 : 𝔼 a, f a ^ 1 ≤ c ^ 1
  --> h2 : ∀ (x' : Θ), l.r x x' → (l''.back ⋯ w' (fun x y => l.r x y ∧ w x = w y) ⋯).V x' ≤ f (w x')
  --> ⊢ l.V x ≤ c
  refine h.le x (fun a => l''.top fun y => l.r x y ∧ w y = a.1 ∧ w' y = a.2) c (fun _ => l''.top_nonneg) hc
    (h1.trans' <| (expect_pair _).trans_le <| expect_mono fun a => ?_) fun y r => l''.le_top ⟨r, rfl, rfl⟩
  --> a : A  ⊢ 𝔼 b, (l''.top fun y => l.r x y ∧ w y = (a, b).1 ∧ w' y = (a, b).2) ^ 1 ≤ f a ^ 1
  by_cases e : ∃ y, l.r x y ∧ w y = a
  --> e : ∃ y, l.r x y ∧ w y = a
  · obtain ⟨y, r, rfl⟩ := e
    --> y : Θ;  r : l.r x y
    --> ⊢ 𝔼 b, (l''.top fun y_1 => l.r x y_1 ∧ w y_1 = (w y, b).1 ∧ w' y_1 = (w y, b).2) ^ 1 ≤ f (w y) ^ 1
    exact ((l''.mean_le_iff h.1 (h0 _)).1 (h2 y r)).trans' <| expect_mono fun b =>
      pow_le_pow_left₀ l''.top_nonneg (l''.top_le l''.top_nonneg fun z e => l''.le_top (by grind)) 1
  --> e : ¬∃ y, l.r x y ∧ w y = a
  · exact expect_le univ_nonempty fun b _ => pow_le_pow_left₀ l''.top_nonneg (l''.top_le (h0 a) (by grind)) 1

theorem holder {G : ℕ} (hG : 1 ≤ G) {f : Fin G → A → ℝ} {c : Fin G → ℝ} (hf : ∀ γ a, 0 ≤ f γ a) (hc : ∀ γ, 0 ≤ c γ)
    (h : ∀ γ, 𝔼 a, f γ a ^ G ≤ c γ ^ G) : 𝔼 a, ∏ γ, f γ a ≤ ∏ γ, c γ := by
  have hG : G ≠ 0 := by omega
  have h0 (γ a) : f γ a = f γ a / c γ * c γ := (div_mul_cancel_of_imp fun e => (pow_eq_zero_iff hG).1 <|
    have h0 a (_ : a ∈ univ) := pow_nonneg (hf γ a) G
    (expect_eq_zero_iff_of_nonneg h0).1 (le_antisymm (by simpa [e, hG] using h γ) (expect_nonneg h0)) a (mem_univ _)).symm
  have h1 (γ a) := div_nonneg (hf γ a) (hc γ)
  --> h1 : ∀ (γ : Fin G) (a : A), 0 ≤ f γ a / c γ
  have (a : A) := geom_mean_le_arith_mean_weighted univ (fun _ => (G : ℝ)⁻¹) _ (by simp) (by simp [hG]) fun γ _ => pow_nonneg (h1 γ a) G
  --> this : ∀ (a : A), ∏ i, ((f i a / c i) ^ G) ^ (↑G)⁻¹ ≤ ∑ i, (↑G)⁻¹ * (f i a / c i) ^ G
  simp only [pow_rpow_inv_natCast (h1 ..) hG] at this
  --> this : ∀ (a : A), ∏ x, f x a / c x ≤ ∑ i, (↑G)⁻¹ * (f i a / c i) ^ G
  rw [expect_congr rfl fun a _ => (prod_congr rfl fun γ _ => h0 γ a).trans prod_mul_distrib, ← expect_mul]
  --> ⊢ (𝔼 i, ∏ x, f x i / c x) * ∏ x, c x ≤ ∏ γ, c γ
  refine mul_le_of_le_one_left (prod_nonneg fun γ _ => hc γ) ?_
  --> ⊢ 𝔼 i, ∏ x, f x i / c x ≤ 1
  grw [expect_mono this, expect_sum_comm]
  --> ⊢ ∑ j, 𝔼 i, (↑G)⁻¹ * (f j i / c j) ^ G ≤ 1
  simp only [div_pow, ← mul_expect, ← expect_div]
  --> ⊢ ∑ x, (↑G)⁻¹ * ((𝔼 i, f x i ^ G) / c x ^ G) ≤ 1
  grw [h, div_self_le_one]
  --> ⊢ ∑ x, (↑G)⁻¹ * 1 ≤ 1
  exacts [by simp [hG], pow_nonneg (hc _) G]

/-- layer `n` is the values at `K n` of the group's own part, or of part 64 if `sh n` -/
structure Game {Ω : Type} (P : Set Ω) (G : ℕ) (ι A : Type) where
  val : Ω → ℕ → ι → A
  K : ℕ → Finset ι
  sh : ℕ → Bool
  N : ℕ

namespace Game
variable {Ω ι : Type} [DecidableEq ι] {P : Set Ω} {G : ℕ} (Γ : Game P G ι A) (ψ : Lv (P × Fin G))

def view (n : ℕ) (x : P × Fin G) (i : Γ.K n) : A := Γ.val x.1 (if Γ.sh n then 64 else x.2.1) i

def users (n : ℕ) : ℕ := if Γ.sh n then max G 1 else 1

theorem users_pos (n : ℕ) : 1 ≤ Γ.users n := by grind [users]

def lv (n : ℕ) : Lv (P × Fin G) :=
  have h : Equivalence fun x y => ∀ m < n, Γ.view m x = Γ.view m y := by constructor <;> grind
  if n < Γ.N then (lv (n + 1)).back (Γ.users_pos n) (Γ.view n) _ h else ⟨ψ.V, _, h, ψ.bdd⟩

theorem lv_r (n : ℕ) (x y) : (Γ.lv ψ n).r x y ↔ ∀ m < n, Γ.view m x = Γ.view m y := by rw [lv]; /-> ⊢ (if n < Γ.N then (Γ.lv ψ (n + 1)).back ⋯ (Γ.view n) (fun x y => ∀ m < n, Γ.view m x = Γ.view m y) ⋯ else { V := ψ.V, r := fun x y => ∀ m < n, Γ.view m x = Γ.view m y, eqv := ⋯, bdd := ⋯ }).r x y ↔ ∀ m < n, Γ.view m x = Γ.view m y -/ split <;> rfl

theorem lv_end : (Γ.lv ψ Γ.N).V = ψ.V := by rw [lv]; /-> ⊢ (if Γ.N < Γ.N then (Γ.lv ψ (Γ.N + 1)).back ⋯ (Γ.view Γ.N) (fun x y => ∀ m < Γ.N, Γ.view m x = Γ.view m y) ⋯ else { V := ψ.V, r := fun x y => ∀ m < Γ.N, Γ.view m x = Γ.view m y, eqv := ⋯, bdd := ⋯ }).V = ψ.V -/ simp

theorem lv_V {n : ℕ} (h : n < Γ.N) (x) : (Γ.lv ψ n).V x = (Γ.lv ψ (n + 1)).mean (Γ.users n) (Γ.view n) ((Γ.lv ψ n).r x) := by
  rw [lv, if_pos h]; /-> ⊢ ((Γ.lv ψ (n + 1)).back ⋯ (Γ.view n) (fun x y => ∀ m < n, Γ.view m x = Γ.view m y) ⋯).V x = (Γ.lv ψ (n + 1)).mean (Γ.users n) (Γ.view n) (((Γ.lv ψ (n + 1)).back ⋯ (Γ.view n) (fun x y => ∀ m < n, Γ.view m x = Γ.view m y) ⋯).r x) -/ rfl

theorem step {n : ℕ} (h : n < Γ.N) : Step (Γ.users n) (Γ.lv ψ n) (Γ.lv ψ (n + 1)) (Γ.view n) :=
  ⟨Γ.users_pos n, by simp only [lv_r]; grind, fun x => Γ.lv_V ψ h x ▸ Lv.mean_le _ (Γ.users_pos n)⟩

theorem le {m n : ℕ} (h : m ≤ n) (hn : n ≤ Γ.N) : (Γ.lv ψ m).Le (Γ.lv ψ n) := by
  induction h with
  --> hn : m ≤ Γ.N  ⊢ (Γ.lv ψ m).Le (Γ.lv ψ m)
  | refl => exact .refl
  --> a✝ : m.le m✝;  ih : m✝ ≤ Γ.N → (Γ.lv ψ m).Le (Γ.lv ψ m✝);  hn : m✝.succ ≤ Γ.N
  --> ⊢ (Γ.lv ψ m).Le (Γ.lv ψ m✝.succ)
  | step _ ih => exact (ih (by omega)).trans (Γ.step ψ hn).toLe

theorem sound [MeasurableSpace Ω] (μ : Measure Ω) [IsFiniteMeasure μ]
    (hμ : ∀ (S : Finset (ℕ × ι)) e, μ.real {d | ∀ i ∈ S, Γ.val d i.1 i.2 = Γ.val e i.1 i.2} * Fintype.card A ^ #S ≤ 1)
    (hK : ∀ n < Γ.N, ∀ m < n, Γ.sh m = Γ.sh n → ∀ i ∈ Γ.K m, i ∉ Γ.K n)
    (hG : 1 ≤ G ∧ G ≤ 64) (h0 : ∀ x, 0 ≤ ψ.V x) (h1 : ∀ d, 1 ≤ ∏ γ, ψ.V (d, γ)) (hc : 0 ≤ c) (hV : ∀ x, (Γ.lv ψ 0).V x ≤ c) : μ.real P ≤ c ^ G := by
  let S (n : ℕ) := (range n).biUnion fun m => (if Γ.sh m then {64} else range G) ×ˢ Γ.K m
  suffices ∀ n ≤ Γ.N, ∀ (T : Set P) (c : Fin G → ℝ), (∀ γ, 0 ≤ c γ) → (∀ d ∈ T, ∀ e ∈ T, ∀ γ, (Γ.lv ψ n).r (d, γ) (e, γ)) →
      (∀ d ∈ T, ∀ γ, (Γ.lv ψ n).V (d, γ) ≤ c γ) → μ.real (Subtype.val '' T) * Fintype.card A ^ #(S n) ≤ ∏ γ, c γ by
    --> this : ∀ n ≤ Γ.N, ∀ (T : Set ↑P) (c : Fin G → ℝ), (∀ (γ : Fin G), 0 ≤ c γ) → (∀ d ∈ T, ∀ e ∈ T, ∀ (γ : Fin G), (Γ.lv ψ n).r (d, γ) (e, γ)) → (∀ d ∈ T, ∀ (γ : Fin G), (Γ.lv ψ n).V (d, γ) ≤ c γ) → μ.real (Subtype.val '' T) * ↑(Fintype.card A) ^ #(S n) ≤ ∏ γ, c γ
    simpa [S] using this 0 (by omega) .univ _ (fun _ => hc) (by simp [lv_r]) fun _ _ _ => hV _
  intro n hn
  --> n : ℕ;  hn : n ≤ Γ.N
  induction hn using Nat.decreasingInduction
  --> h✝ : k✝ < Γ.N
  --> a✝ : ∀ (T : Set ↑P) (c : Fin G → ℝ), (∀ (γ : Fin G), 0 ≤ c γ) → (∀ d ∈ T, ∀ e ∈ T, ∀ (γ : Fin G), (Γ.lv ψ (k✝ + 1)).r (d, γ) (e, γ)) → (∀ d ∈ T, ∀ (γ : Fin G), (Γ.lv ψ (k✝ + 1)).V (d, γ) ≤ c γ) → μ.real (Subtype.val '' T) * ↑(Fintype.card A) ^ #(S (k✝ + 1)) ≤ ∏ γ, c γ
  --> ⊢ ∀ (T : Set ↑P) (c : Fin G → ℝ), (∀ (γ : Fin G), 0 ≤ c γ) → (∀ d ∈ T, ∀ e ∈ T, ∀ (γ : Fin G), (Γ.lv ψ k✝).r (d, γ) (e, γ)) → (∀ d ∈ T, ∀ (γ : Fin G), (Γ.lv ψ k✝).V (d, γ) ≤ c γ) → μ.real (Subtype.val '' T) * ↑(Fintype.card A) ^ #(S k✝) ≤ ∏ γ, c γ
  all_goals
    intro T c hc hr hV
    obtain rfl | ⟨e, he⟩ := T.eq_empty_or_nonempty
    · simpa using prod_nonneg fun γ _ => hc γ
  case self =>
    --> hc✝ : 0 ≤ c✝;  hV✝ : ∀ (x : ↑P × Fin G), (Γ.lv ψ 0).V x ≤ c✝;  T : Set ↑P;  c : Fin G → ℝ
    --> hc : ∀ (γ : Fin G), 0 ≤ c γ;  hr : ∀ d ∈ T, ∀ e ∈ T, ∀ (γ : Fin G), (Γ.lv ψ Γ.N).r (d, γ) (e, γ)
    --> hV : ∀ d ∈ T, ∀ (γ : Fin G), (Γ.lv ψ Γ.N).V (d, γ) ≤ c γ;  e : ↑P;  he : e ∈ T
    --> ⊢ μ.real (Subtype.val '' T) * ↑(Fintype.card A) ^ #(S Γ.N) ≤ ∏ γ, c γ
    grw [← prod_le_prod (fun _ _ => h0 _) fun γ _ => Γ.lv_end ψ ▸ hV e he γ, ← h1, ← hμ (S Γ.N) e]
    --> ⊢ … ≤ μ.real {d | ∀ i ∈ S Γ.N, Γ.val d i.1 i.2 = Γ.val (↑e) i.1 i.2} * ↑(Fintype.card A) ^ #(S Γ.N)
    refine mul_le_mul_of_nonneg_right (measureReal_mono <| Set.image_subset_iff.2 fun d hd i hi => ?_) (by positivity)
    --> d : { x // x ∈ P };  hd : d ∈ T;  i : ℕ × ι;  hi : i ∈ S Γ.N
    --> ⊢ Γ.val (↑d) i.1 i.2 = Γ.val (↑e) i.1 i.2
    simp only [S, mem_biUnion, mem_range, mem_product] at hi
    --> hi : ∃ a < Γ.N, (i.1 ∈ if Γ.sh a = true then {64} else range G) ∧ i.2 ∈ Γ.K a
    obtain ⟨m, hm, h2, h3⟩ := hi
    --> m : ℕ;  hm : m < Γ.N;  h2 : i.1 ∈ if Γ.sh m = true then {64} else range G;  h3 : i.2 ∈ Γ.K m
    have := congrFun ((Γ.lv_r ..).1 (hr d hd e he ⟨i.1 % G, Nat.mod_lt _ hG.1⟩) m hm) ⟨_, h3⟩
    --> this : Γ.view m (d, ⟨i.1 % G, ⋯⟩) ⟨i.2, h3⟩ = Γ.view m (e, ⟨i.1 % G, ⋯⟩) ⟨i.2, h3⟩
    simpa only [view, show (if Γ.sh m then 64 else i.1 % G) = i.1 by
      split_ifs at h2 ⊢; exacts [(mem_singleton.1 h2).symm, Nat.mod_eq_of_lt (mem_range.1 h2)]] using this
  --> hc✝ : 0 ≤ c✝;  hV✝ : ∀ (x : ↑P × Fin G), (Γ.lv ψ 0).V x ≤ c✝;  T : Set ↑P;  c : Fin G → ℝ
  --> hc : ∀ (γ : Fin G), 0 ≤ c γ;  hr : ∀ d ∈ T, ∀ e ∈ T, ∀ (γ : Fin G), (Γ.lv ψ k✝).r (d, γ) (e, γ)
  --> hV : ∀ d ∈ T, ∀ (γ : Fin G), (Γ.lv ψ k✝).V (d, γ) ≤ c γ;  e : ↑P;  he : e ∈ T
  --> ⊢ μ.real (Subtype.val '' T) * ↑(Fintype.card A) ^ #(S k✝) ≤ ∏ γ, c γ
  case of_succ n hn ih =>
    --> hn : n < Γ.N
    --> ih : ∀ (T : Set ↑P) (c : Fin G → ℝ), (∀ (γ : Fin G), 0 ≤ c γ) → (∀ d ∈ T, ∀ e ∈ T, ∀ (γ : Fin G), (Γ.lv ψ (n + 1)).r (d, γ) (e, γ)) → (∀ d ∈ T, ∀ (γ : Fin G), (Γ.lv ψ (n + 1)).V (d, γ) ≤ c γ) → μ.real (Subtype.val '' T) * ↑(Fintype.card A) ^ #(S (n + 1)) ≤ ∏ γ, c γ
    --> hr : ∀ d ∈ T, ∀ e ∈ T, ∀ (γ : Fin G), (Γ.lv ψ n).r (d, γ) (e, γ)
    --> hV : ∀ d ∈ T, ∀ (γ : Fin G), (Γ.lv ψ n).V (d, γ) ≤ c γ
    --> ⊢ μ.real (Subtype.val '' T) * ↑(Fintype.card A) ^ #(S n) ≤ ∏ γ, c γ
    let U (γ : Fin G) (a : Γ.K n → A) := (Γ.lv ψ (n + 1)).top fun x => (Γ.lv ψ n).r (e, γ) x ∧ Γ.view n x = a
    have hU (γ) : 𝔼 a, U γ a ^ _ ≤ _ := (Lv.mean_le_iff _ (Γ.users_pos n) (hc γ)).1 (Γ.lv_V ψ hn _ ▸ hV e he γ)
    --> hU : ∀ (γ : Fin G), 𝔼 a, U γ a ^ Γ.users n ≤ c γ ^ Γ.users n
    have key (B : Type) [Fintype B] [Nonempty B] (f : B → Fin G → Γ.K n → A) (hf : ∀ d, ∃ b, ∀ γ, Γ.view n (d, γ) = f b γ)
        (hB : Fintype.card A ^ (#(Γ.K n) * #(if Γ.sh n then {64} else range G)) = Fintype.card B) :
        μ.real (Subtype.val '' T) * Fintype.card A ^ #(S n) ≤ 𝔼 b, ∏ γ, U γ (f b γ) := by
      have : #(S (n + 1)) = #(Γ.K n) * #(if Γ.sh n then {64} else range G) + #(S n) := by
        simp only [S, range_add_one (n := n), biUnion_insert]
        --> ⊢ #(… ×ˢ Γ.K n ∪ (range n).biUnion fun m => (if Γ.sh m = true then {64} else range G) ×ˢ Γ.K m) = #(Γ.K n) * #(if Γ.sh n = true then {64} else range G) + #((range n).biUnion fun m => (if Γ.sh m = true then {64} else range G) ×ˢ Γ.K m)
        rw [card_union_of_disjoint, card_product, mul_comm]
        --> ⊢ Disjoint (… ×ˢ Γ.K n) …
        simp only [disjoint_left, mem_biUnion, mem_product]
        --> ⊢ ∀ ⦃a : ℕ × ι⦄, (a.1 ∈ if Γ.sh n = true then {64} else range G) ∧ a.2 ∈ Γ.K n → ¬∃ a_2 ∈ range n, (a.1 ∈ if Γ.sh a_2 = true then {64} else range G) ∧ a.2 ∈ Γ.K a_2
        clear * - hK hn hG
        --> c : ℝ
        grind
      refine le_trans ?_ <| expect_mono fun b => ih {d ∈ T | ∀ γ, Γ.view n (d, γ) = f b γ} _ (fun _ => Lv.top_nonneg _)
        (fun d hd e he γ => (Γ.lv_r ..).2 <| Nat.forall_lt_succ_right.2 ⟨(Γ.lv_r ..).1 (hr d hd.1 e he.1 γ), by rw [hd.2, he.2]⟩)
        fun d hd γ => Lv.le_top _ ⟨hr e he d hd.1 γ, hd.2 γ⟩
      --> ⊢ … ≤ 𝔼 a, μ.real (Subtype.val '' {d | d ∈ T ∧ ∀ (γ : Fin G), Γ.view n (d, γ) = f a γ}) * ↑(Fintype.card A) ^ #(S (n + 1))
      rw [← expect_mul, this, pow_add, ← Nat.cast_pow _ (_ * _), hB, mul_left_comm, ← mul_assoc, Fintype.card_mul_expect]
      --> ⊢ … ≤ (∑ i, μ.real (Subtype.val '' {d | d ∈ T ∧ ∀ (γ : Fin G), Γ.view n (d, γ) = f i γ})) * ↑(Fintype.card A) ^ #(S n)
      grw [← measureReal_iUnion_fintype_le]
      --> ⊢ … ≤ μ.real (⋃ b, Subtype.val '' {d | d ∈ T ∧ ∀ (γ : Fin G), Γ.view n (d, γ) = f b γ}) * ↑(Fintype.card A) ^ #(S n)
      exact mul_le_mul_of_nonneg_right (measureReal_mono <| Set.image_subset_iff.2 fun d hd =>
        Set.mem_preimage.2 <| Set.mem_iUnion.2 <| (hf d).imp fun b hb => ⟨d, ⟨hd, hb⟩, rfl⟩) (by positivity)
    by_cases h : Γ.sh n
    --> h : Γ.sh n = true
    · exact (key _ (fun a _ => a) (fun d => ⟨Γ.view n (d, ⟨0, hG.1⟩), fun _ => by ext; simp [view, h]⟩) (by simp [h])).trans
        (holder hG.1 (fun _ _ => Lv.top_nonneg _) hc (by simpa [users, h, hG] using hU))
    --> h : ¬Γ.sh n = true
    · grw [key _ (fun b => b) (fun d => ⟨_, fun _ => rfl⟩) (by simp [h, pow_mul]), expect_prod]
      --> ⊢ ∏ i, 𝔼 a, U i a ≤ ∏ γ, c γ
      exact prod_le_prod (fun _ _ => expect_nonneg fun _ _ => Lv.top_nonneg _) (by simpa [users, h] using hU)

end Game
end
end Kag.Prob
end

section -- Prob.Cover
/-! `Z` covers `G` if the only way to make a test of `Z` small is to make that test of `G` small, or to be lucky. -/
namespace Kag.Prob
noncomputable section
open Finset Real Matrix
open scoped BigOperators
set_option maxHeartbeats 300000

variable {Θ A A' C C' E E' R : Type} [Fintype A] [Nonempty A] [Fintype A'] [Fintype C] [Fintype C'] [Fintype R] [Fintype E]
  [Fintype E'] [DecidableEq C] [DecidableEq C'] [DecidableEq R] [DecidableEq E] [DecidableEq E']
  {τ η a b v d ε v₀ g g' δ : ℝ} {Y Y' : Θ → ℝ} {l l' : Lv Θ} {p : ℕ}

def Dom (τ : ℝ) (l : Lv Θ) (v₀ : ℝ) (Y : Θ → ℝ) (g : ℝ) : Prop :=
  ∀ δ > 0, ∀ c ≥ (1 / 500 : ℝ), (∀ x, l.V x ≤ δ + (Y x + c) ^ (-τ)) → v₀ ≤ δ + (g + c) ^ (-τ)

theorem Dom.add (h : Dom τ l v₀ Y g) (ha : 0 ≤ a) : Dom τ l v₀ (fun x => Y x + a) (g + a) :=
  fun δ hδ c hc => by simpa only [add_assoc] using h δ hδ (a + c) (by linarith)

theorem Dom.mono (h : Dom τ l v₀ Y g) (hτ : 1 ≤ τ) (h0 : ∀ x, 0 ≤ Y x) (hY : ∀ x, Y x ≤ Y' x) (hg : g = g') :
    Dom τ l v₀ Y' g' := fun δ hδ c hc hV => hg ▸ h δ hδ c hc fun x => by
  --> ⊢ l.V x ≤ δ + (Y x + c) ^ (-τ)
  grw [hV x, rpow_anti (x := Y x + c) hτ (by linarith [h0 x]) (by linarith [hY x])]

theorem Dom.step (h : Dom τ l v₀ Y g) {w : Θ → A} (hs : Step p l l' w) {F : Θ → A → ℝ}
    (hF : ∀ x, Ge (τ * p) (F x) (Y x)) (hr : ∀ x x', l.r x x' → F x = F x') : Dom τ l' v₀ (fun x => F x (w x)) g :=
  fun δ hδ c hc hV => h δ hδ c hc fun x => hs.ge (hF x) hδ (by linarith) fun x' h => hr x x' h ▸ hV x'

/-- a debt that is a tiny multiple of the random value -/
theorem Dom.trunc (h : Dom τ l v₀ Y g) {w : Θ → A} (hs : Step 1 l l' w) {F : Θ → A → ℝ} (h0 : ∀ x a, 0 ≤ F x a)
    (hF : ∀ x, Ge τ (fun a => F x a + Y x * ε) (Y x * (1 + ε))) (hr : ∀ x x', l.r x x' → F x = F x') (hb : 0 < b)
    (hε : b * ε = 1 / 510) : Dom τ l' (v₀ - b ^ (-τ)) (fun x => F x (w x)) g := by
  intro δ hδ c hc hV
  --> δ : ℝ;  hδ : δ > 0;  c : ℝ;  hc : c ≥ 1 / 500
  --> hV : ∀ (x : Θ), l'.V x ≤ δ + ((fun x => F x (w x)) x + c) ^ (-τ)
  --> ⊢ v₀ - b ^ (-τ) ≤ δ + (g + c) ^ (-τ)
  suffices ∀ x, l.V x ≤ δ + b ^ (-τ) + (Y x + c) ^ (-τ) by linarith [h _ (by positivity) c hc this]
  intro x
  --> x : Θ
  have he := pos_of_mul_pos_right (hε.ge.trans_lt' (by simp)) hb.le
  --> he : 0 < ε
  have hY := nonneg_of_mul_nonneg_left (hF x).3 (by positivity)
  --> hY : 0 ≤ Y x
  have (a : ℝ) (ha : 0 < a) (h1 : a ≤ 1) (h2 : a * Y x ≤ b) : l.V x ≤ δ + (a * Y x + c) ^ (-τ) := by
    have h3 := (hF x).smul ha
    --> h3 : Ge τ (fun a_1 => a * (F x a_1 + Y x * ε)) (a * (Y x * (1 + ε)))
    replace h2 := mul_le_mul_of_nonneg_right h2 he.le
    --> h2 : a * Y x * ε ≤ b * ε
    rw [show a * Y x + c = a * (Y x * (1 + ε)) + (c - a * Y x * ε) by ring]
    --> ⊢ l.V x ≤ δ + (a * (Y x * (1 + ε)) + (c - a * Y x * ε)) ^ (-τ)
    refine hs.ge (by rwa [Nat.cast_one, mul_one]) hδ (by linarith)
      fun x' h => (hV x').trans (add_le_add_right (rpow_anti h3.1 (by linarith [h3.2 (w x')]) ?_) _)
    --> x' : Θ;  h : l.r x x'  ⊢ a * (F x (w x') + Y x * ε) + (c - a * Y x * ε) ≤ (fun x => F x (w x)) x' + c
    rw [hr x x' h]
    --> ⊢ a * (F x' (w x') + Y x * ε) + (c - a * Y x * ε) ≤ (fun x => F x (w x)) x' + c
    linear_combination mul_le_of_le_one_left (h0 x' (w x')) h1
  rcases le_or_gt (Y x) b with h1 | h1
  --> h1 : Y x ≤ b
  · grw [this 1 one_pos le_rfl (by linarith), ← rpow_nonneg hb.le, add_zero, one_mul]
  --> h1 : b < Y x
  · have e := div_mul_cancel₀ b (hb.trans h1).ne'
    --> e : b / Y x * Y x = b
    grw [this _ (div_pos hb (hb.trans h1)) (div_le_one_of_le₀ h1.le hY) e.le, e, ← rpow_nonneg (x := Y x + c) (by linarith), add_zero,
      rpow_anti (hF x).1 hb (by linarith)]

/-- `Z` covers `G` up to the debt `D`; for all tests if `st`, otherwise for the plain ones -/
structure Cov (τ η : ℝ) (l : Lv Θ) (v₀ : ℝ) (st : Prop) (Z : Θ → Matrix E C ℝ) (G D : Matrix E E ℝ) : Prop where
  one : 1 ≤ τ
  eta : 0 < η
  psd : G.PosSemidef
  nonneg : ∀ {ρ : Matrix E E ℝ}, ρ.PosSemidef → 0 ≤ ip ρ D + η * ip ρ G
  inv : ∀ {x x'}, l.r x x' → Z x = Z x'
  dom : ∀ X ρ, Test X ρ → (¬st → ∀ Z, X Z = ip ρ (Z * Zᵀ)) →
    Dom τ l v₀ (fun x => X (Z x) + (ip ρ D + η * ip ρ G)) (ip ρ G)

namespace Cov
variable {st st' : Prop} {Z Z' : Θ → Matrix E C ℝ} {G G' D ρ : Matrix E E ℝ} {X : Matrix E C ℝ → ℝ} {D' : E → ℝ}

theorem empty [IsEmpty E] (hτ : 1 ≤ τ) (hη : 0 < η) (h : Dom τ l v₀ (fun _ => 0) 0) : Cov τ η l v₀ st Z G D := by
  rw [Subsingleton.elim G 0, Subsingleton.elim D 0]
  --> ⊢ Cov τ η l v₀ st Z 0 0
  exact ⟨hτ, hη, .zero, by simp, fun _ => Subsingleton.elim ..,
    fun X ρ hX _ => h.mono hτ (fun _ => le_rfl) (fun x => by simpa using hX.nonneg _) (by simp)⟩

theorem base (h : Cov τ η l v₀ st Z G D) : Dom τ l v₀ (fun _ => 0) 0 := by
  simpa [ip] using h.dom _ _ (.weak .zero) fun _ _ => rfl

theorem imp (h : Cov τ η l v₀ st Z G D) (hs : st' → st) (hv : v ≤ v₀) : Cov τ η l v st' Z G D :=
  { h with dom X ρ hX hw δ hδ c hc hV := hv.trans (h.dom X ρ hX (fun h => hw (mt hs h)) δ hδ c hc hV) }

theorem congr {D' : Matrix E E ℝ} (h : Cov τ η l v₀ st Z G D) (hZ : ∀ x, Z x = Z' x) (hG : G = G') (hD : D = D') :
    Cov τ η l v₀ st Z' G' D' := funext hZ ▸ hG ▸ hD ▸ h

theorem skip (h : Cov τ η l v₀ st Z G D) (hl : l.Le l') : Cov τ η l' v₀ st Z G D :=
  ⟨h.1, h.2, h.3, h.4, fun r => h.inv (hl.1 r), fun X ρ hX hw δ hδ c hc hV => h.dom X ρ hX hw δ hδ c hc fun x =>
    hl.2 x _ (by positivity [hX.nonneg (Z x), h.nonneg hX.psd]) fun y r => by simpa only [h.inv r] using hV y⟩

theorem weaken {D' : Matrix E E ℝ} (h : Cov τ η l v₀ st Z G D) (hD : ∀ y, y ⬝ᵥ D *ᵥ y ≤ y ⬝ᵥ D' *ᵥ y) :
    Cov τ η l v₀ st Z G D' := by
  have {ρ : Matrix E E ℝ} (h : ρ.PosSemidef) : ip ρ D ≤ ip ρ D' :=
    psd_induction h (by simpa only [rank_ip]) fun _ _ h h' => by grw [add_ip, add_ip, h, h']
  exact ⟨h.1, h.2, h.3, fun hρ => by linarith [h.4 hρ, this hρ], h.5, fun X ρ hX hw => (h.dom X ρ hX hw).mono h.1
    (fun _ => add_nonneg (hX.nonneg _) (h.4 hX.psd)) (fun _ => by linarith [this hX.psd]) rfl⟩

theorem scaled (h : Cov τ η l v₀ st Z G D) (hX : Test X ρ) (hw : ¬st → ∀ Z, X Z = ip ρ (Z * Zᵀ)) (ha : 0 ≤ a)
    (hY : ∀ x, a * (X (Z x) + (ip ρ D + η * ip ρ G)) ≤ Y x) (hg : a * ip ρ G = g) : Dom τ l v₀ Y g :=
  have hX := hX.smul ha
  (h.dom _ _ hX fun h Z => by rw [hw h, smul_ip]).mono h.1 (fun x => add_nonneg (hX.nonneg _) (h.nonneg hX.psd))
    (fun x => by simp only [smul_ip]; linarith [hY x]) (smul_ip.trans hg)

theorem pull (h : Cov τ η l v₀ st Z G D) (M : R → Matrix E' E ℝ) (F : Matrix E C ℝ → Matrix E' C' ℝ)
    (H : ∀ X' ρ, Test X' ρ → (¬st' → ∀ Z, X' Z = ip ρ (Z * Zᵀ)) → ∃ X, Test X (kraus (fun g => (M g)ᵀ) ρ) ∧
      (¬st → ∀ Z, X Z = ip ρ (kraus M (Z * Zᵀ))) ∧ ∀ Z, X Z = X' (F Z)) :
    Cov τ η l v₀ st' (fun x => F (Z x)) (kraus M G) (kraus M D) := by
  refine ⟨h.1, h.2, psd_kraus M h.3, fun hρ => by simpa only [ip_kraus M] using h.4 (psd_kraus _ hρ),
    fun r => by rw [h.inv r], fun X' ρ hX hw => ?_⟩
  --> X' : Matrix E' C' ℝ → ℝ;  ρ : Matrix E' E' ℝ;  hX : Test X' ρ
  --> hw : ¬st' → ∀ (Z : Matrix E' C' ℝ), X' Z = ip ρ (Z * Zᵀ)
  --> ⊢ Dom τ l v₀ (fun x => X' (F (Z x)) + (ip ρ (kraus M D) + η * ip ρ (kraus M G))) (ip ρ (kraus M G))
  obtain ⟨X, h1, h2, h3⟩ := H X' ρ hX hw
  --> X : Matrix E C ℝ → ℝ;  h1 : Test X (kraus (fun g => (M g)ᵀ) ρ)
  --> h2 : ¬st → ∀ (Z : Matrix E C ℝ), X Z = ip ρ (kraus M (Z * Zᵀ))
  --> h3 : ∀ (Z : Matrix E C ℝ), X Z = X' (F Z)
  simpa only [ip_kraus M, h3, ip_zero] using h.dom _ _ h1 (by simpa only [ip_kraus M] using h2)

theorem lin (h : Cov τ η l v₀ st Z G D) (M : Matrix E' E ℝ) :
    Cov τ η l v₀ st (fun x => M * Z x) (M * G * Mᵀ) (M * D * Mᵀ) := by
  simp only [show ∀ G : Matrix E E ℝ, M * G * Mᵀ = kraus (fun _ : Unit => M) G by simp [kraus]]
  --> ⊢ Cov τ η l v₀ st (fun x => M * Z x) (kraus (fun x => M) G) (kraus (fun x => M) D)
  refine h.pull _ (fun Z => M * Z) fun X ρ hX hw => ⟨fun Z => X (M * Z), ?_, fun h Z => by simp [hw h, kraus, Matrix.mul_assoc], fun _ => rfl⟩
  --> X : Matrix E' C ℝ → ℝ;  ρ : Matrix E' E' ℝ;  hX : Test X ρ
  --> hw : ¬st → ∀ (Z : Matrix E' C ℝ), X Z = ip ρ (Z * Zᵀ)
  --> ⊢ Test (fun Z => X (M * Z)) (kraus (fun g => Mᵀ) ρ)
  clear hw
  induction hX with
  | @one B ρ h =>
    --> B : E' → Matrix C C ℝ;  h : HR B ρ
    --> ⊢ Test (fun Z => (fun Z => sqn ((act B) Z)) (M * Z)) (kraus (fun g => Mᵀ) ρ)
    simp only [act_mul]
    --> ⊢ Test (fun Z => sqn (∑ r, Z r ᵥ* ∑ i, Mᵀ r i • B i)) (kraus (fun g => Mᵀ) ρ)
    refine .one ⟨psd_kraus _ h.psd, fun y => ?_⟩
    --> y : E → ℝ
    --> ⊢ (∑ i, y i • ∑ i_1, Mᵀ i i_1 • B i_1) * (∑ i, y i • ∑ i_1, Mᵀ i i_1 • B i_1)ᵀ = (y ⬝ᵥ kraus (fun g => Mᵀ) ρ *ᵥ y) • 1
    have : ∑ r, y r • ∑ i, Mᵀ r i • B i = ∑ i, (y ᵥ* Mᵀ) i • B i := by
      simp only [smul_sum, vecMul, dotProduct, sum_smul, smul_smul]
      --> ⊢ ∑ x, ∑ x_1, (y x * Mᵀ x x_1) • B x_1 = ∑ x, ∑ i, (y i * Mᵀ i x) • B x
      exact sum_comm
    simp [this, h.eq, kraus, mulVec_vecMul, ← dotProduct_mulVec, Matrix.mul_assoc, -transpose_apply]
  --> a✝¹ : Test X✝ ρ✝;  a✝ : Test X'✝ ρ'✝;  h : Test (fun Z => X✝ (M * Z)) (kraus (fun g => Mᵀ) ρ✝)
  --> h' : Test (fun Z => X'✝ (M * Z)) (kraus (fun g => Mᵀ) ρ'✝)
  --> ⊢ Test (fun Z => (fun Z => X✝ Z + X'✝ Z) (M * Z)) (kraus (fun g => Mᵀ) (ρ✝ + ρ'✝))
  | add _ _ h h' => simpa only [kraus, Matrix.mul_add, Matrix.add_mul, sum_add_distrib] using h.add h'

theorem gram (h : Cov τ η l v₀ st Z G D) (M : R → Matrix E' E ℝ) (F : Matrix E C ℝ → Matrix E' C' ℝ) (ha : 0 ≤ a) (hG : G'.PosSemidef)
    (H : ∀ Z y, a * ip (vecMulVec y y) (kraus M (Z * Zᵀ + G')) ≤ sqn (y ᵥ* F Z)) :
    Cov τ η l v₀ False (fun x => F (Z x)) (a • kraus M (G + G')) (a • kraus M D) := by
  have p {ρ} := psd_kraus (G := ρ) fun g => (M g)ᵀ
  --> p : ∀ {ρ : Matrix E' E' ℝ}, ρ.PosSemidef → (kraus (fun g => (M g)ᵀ) ρ).PosSemidef
  have hη := h.2
  --> hη : 0 < η
  refine ⟨h.1, h.2, (psd_kraus M (h.3.add hG)).smul ha, fun hρ => ?_, fun r => by rw [h.inv r], fun X ρ hX hw => ?_⟩ <;>
    simp only [ip_smul, ip_kraus M, ip_add]
  --> ρ✝ : Matrix E' E' ℝ;  hρ : ρ✝.PosSemidef
  --> ⊢ 0 ≤ a * ip (kraus (fun g => (M g)ᵀ) ρ✝) D + η * (a * (ip (kraus (fun g => (M g)ᵀ) ρ✝) G + ip (kraus (fun g => (M g)ᵀ) ρ✝) G'))
  · linear_combination a * h.4 (p hρ) + a * η * ip_nonneg (p hρ) hG
  --> X : Matrix E' C' ℝ → ℝ;  ρ : Matrix E' E' ℝ;  hX : Test X ρ
  --> hw : ¬False → ∀ (Z : Matrix E' C' ℝ), X Z = ip ρ (Z * Zᵀ)
  --> ⊢ Dom τ l v₀ (fun x => X (F (Z x)) + (a * ip (kraus (fun g => (M g)ᵀ) ρ) D + η * (a * (ip (kraus (fun g => (M g)ᵀ) ρ) G + ip (kraus (fun g => (M g)ᵀ) ρ) G')))) (a * (ip (kraus (fun g => (M g)ᵀ) ρ) G + ip (kraus (fun g => (M g)ᵀ) ρ) G'))
  have hρ := p hX.psd
  --> hρ : (kraus (fun g => (M g)ᵀ) ρ).PosSemidef
  have h0 := mul_nonneg ha (ip_nonneg hρ hG)
  --> h0 : 0 ≤ a * ip (kraus (fun g => (M g)ᵀ) ρ) G'
  refine ((h.scaled (.weak hρ) (fun _ _ => rfl) ha (fun _ => le_rfl) rfl).add h0).mono h.1
    (fun x => add_nonneg (mul_nonneg ha (add_nonneg (ip_nonneg hρ (psd_gram _)) (h.4 hρ))) h0) (fun x => ?_) (mul_add ..).symm
  --> x : Θ
  --> ⊢ a * (ip (kraus (fun g => (M g)ᵀ) ρ) (Z x * (Z x)ᵀ) + (ip (kraus (fun g => (M g)ᵀ) ρ) D + η * ip (kraus (fun g => (M g)ᵀ) ρ) G)) + a * ip (kraus (fun g => (M g)ᵀ) ρ) G' ≤ …
  have : a * ip ρ (kraus M (Z x * (Z x)ᵀ + G')) ≤ ip ρ (F (Z x) * (F (Z x))ᵀ) :=
    psd_induction hX.psd (fun y => (H ..).trans (rank_ip_gram ..).ge) fun _ _ _ _ => by simp only [add_ip]; /-> x✝¹ : a * ip x✝³ (kraus M (Z x * (Z x)ᵀ + G')) ≤ ip x✝³ (F (Z x) * (F (Z x))ᵀ);  x✝ : a * ip x✝² (kraus M (Z x * (Z x)ᵀ + G')) ≤ ip x✝² (F (Z x) * (F (Z x))ᵀ)  ⊢ a * (ip x✝³ (kraus M (Z x * (Z x)ᵀ + G')) + ip x✝² (kraus M (Z x * (Z x)ᵀ + G'))) ≤ ip x✝³ (F (Z x) * (F (Z x))ᵀ) + ip x✝² (F (Z x) * (F (Z x))ᵀ) -/ linarith
  rw [ip_kraus, ip_add, ← hw id] at this
  --> this : a * (ip (kraus (fun g => (M g)ᵀ) ρ) (Z x * (Z x)ᵀ) + ip (kraus (fun g => (M g)ᵀ) ρ) G') ≤ X (F (Z x))
  linear_combination this + η * h0

theorem quat (h : Cov τ η l v₀ st Z G D) (hs : st) (M : R → Matrix E' E ℝ) {J : R → Matrix C C ℝ} (hJ : HR J 1) :
    Cov τ η l v₀ False (fun x => ∑ g, M g * Z x * J g) (kraus M G) (kraus M D) :=
  h.pull M (fun Z => ∑ g, M g * Z * J g) fun X ρ hX hw => ⟨_, .quat hX.psd M hJ, fun h => (h hs).elim, fun x => (hw id _).symm⟩

theorem mix {Z : Θ → Matrix E R ℝ} (h : Cov τ η l v₀ st Z G D) {w : Θ → R → C → A} (hs : Step 1 l l' w)
    {N : A → ℝ} (hN : Sub1 N v d) (hm : MixOK τ (Fintype.card C) a b) (hg0 : 0 ≤ g)
    (Ω : Matrix R C ℝ) (m o : R → ℝ) (hΩ : Ω * Ωᵀ = diagonal o) (hst : st' → Ω = 0)
    (hg : ∀ i, g + g * ε ≤ a * o i + b * v * m i ^ 2 ∧ m i ^ 2 * (Fintype.card C * d) ≤ g * ε) (hδ : 0 < δ) (hε : δ * ε = 1 / 510) :
    Cov τ η l' (v₀ - δ ^ (-τ)) st' (fun x => Z x * (Ω + diagonal m * of fun r c => N (w x r c))) (g • G) (g • D) := by
  have h0 {ρ : Matrix E E ℝ} (hρ : ρ.PosSemidef) : 0 ≤ ip ρ (g • D) + η * ip ρ (g • G) := by
    rw [ip_smul, ip_smul]; /-> ⊢ 0 ≤ g * ip ρ D + η * (g * ip ρ G) -/ linear_combination g * h.4 hρ
  refine ⟨h.1, h.2, h.3.smul hg0, h0, fun r => by rw [h.inv (hs.rel r).1, (hs.rel r).2], fun X ρ hX hw => ?_⟩
  --> X : Matrix E C ℝ → ℝ;  ρ : Matrix E E ℝ;  hX : Test X ρ
  --> hw : ¬st' → ∀ (Z : Matrix E C ℝ), X Z = ip ρ (Z * Zᵀ)
  --> ⊢ Dom τ l' (v₀ - δ ^ (-τ)) (fun x => X (Z x * …) + (ip ρ (g • D) + η * ip ρ (g • G))) (ip ρ (g • G))
  replace h0 := h0 hX.psd
  --> h0 : 0 ≤ ip ρ (g • D) + η * ip ρ (g • G)
  refine (h.scaled (Y := fun x => g * ip ρ (Z x * (Z x)ᵀ) + (ip ρ (g • D) + η * ip ρ (g • G))) (.weak hX.psd)
    (fun _ _ => rfl) hg0 (fun _ => by rw [ip_smul, ip_smul]; linarith) ip_smul.symm).trunc hs
    (F := fun x w => X (Z x * (Ω + diagonal m * of fun r c => N (w r c))) + _)
    (fun _ _ => add_nonneg (hX.nonneg _) h0) (fun x => ?_) (fun x x' r => by rw [h.inv r]) hδ hε
  --> x : Θ
  --> ⊢ Ge τ (fun a => X (Z x * (Ω + diagonal m * of fun r c => N (a r c))) + (ip ρ (g • D) + η * ip ρ (g • G)) + (g * ip ρ (Z x * (Z x)ᵀ) + (ip ρ (g • D) + η * ip ρ (g • G))) * ε) ((g * ip ρ (Z x * (Z x)ᵀ) + (ip ρ (g • D) + η * ip ρ (g • G))) * (1 + ε))
  have he := pos_of_mul_pos_right (hε.ge.trans_lt' (by simp)) hδ.le
  --> he : 0 < ε
  have h1 := hX.psd.conjTranspose_mul_mul_same (Z x)
  --> h1 : ((Z x)ᴴ * ρ * Z x).PosSemidef
  have h2 {C : Type} [Fintype C] (Y : Matrix R C ℝ) (o : R → ℝ) (h : Y * Yᵀ = diagonal o) :
      ip ρ (Z x * Y * (Z x * Y)ᵀ) = ∑ i, ((Z x)ᴴ * ρ * Z x) i i * o i := by
    rw [← ip_diag, ← h]
    --> ⊢ ip ρ (Z x * Y * (Z x * Y)ᵀ) = ip ((Z x)ᴴ * ρ * Z x) (Y * Yᵀ)
    simpa [kraus, Matrix.mul_assoc] using ip_kraus (ρ := ρ) (fun _ : Unit => Z x) (Y * Yᵀ)
  have h3 : ip ρ (Z x * Ω * (Z x * Ω)ᵀ) ≤ X (Z x * Ω) := by
    by_cases h : st'
    --> h : st'
    exacts [by simpa [hst h] using hX.nonneg 0, (hw h _).ge]
  have h4 := h2 (1 : Matrix R R ℝ) (fun _ => 1) (by simp)
  --> h4 : ip ρ (Z x * 1 * (Z x * 1)ᵀ) = ∑ i, ((Z x)ᴴ * ρ * Z x) i i * 1
  have h5 := h2 (diagonal m) (fun i => m i ^ 2) (by simp [sq])
  --> h5 : ip ρ (Z x * diagonal m * (Z x * diagonal m)ᵀ) = ∑ i, ((Z x)ᴴ * ρ * Z x) i i * m i ^ 2
  have h6 {f g : R → ℝ} (h : ∀ i, f i ≤ g i) := sum_le_sum (s := univ) fun i _ => mul_le_mul_of_nonneg_left (h i) (h1.diag_nonneg (i := i))
  --> h6 : ∀ {f g : R → ℝ}, (∀ (i : R), f i ≤ g i) → ∑ i, ((Z x)ᴴ * ρ * Z x) i i * f i ≤ ∑ i, ((Z x)ᴴ * ρ * Z x) i i * g i
  have h7 := h6 fun i => (hg i).1
  --> h7 : ∑ i, ((Z x)ᴴ * ρ * Z x) i i * (g + g * ε) ≤ ∑ i, ((Z x)ᴴ * ρ * Z x) i i * (a * o i + b * v * m i ^ 2)
  have h8 := h6 fun i => (hg i).2
  --> h8 : ∑ i, ((Z x)ᴴ * ρ * Z x) i i * (m i ^ 2 * (↑(Fintype.card C) * d)) ≤ ∑ i, ((Z x)ᴴ * ρ * Z x) i i * (g * ε)
  simp only [mul_add _ (a * _), mul_left_comm _ a, mul_left_comm _ (b * v), sum_add_distrib, ← mul_sum, ← sum_mul,
    ← mul_assoc _ (m _ ^ 2), mul_one, Matrix.mul_one, ← h5, ← h2 Ω o hΩ] at h4 h7 h8
  --> h4 : ip ρ (Z x * (Z x)ᵀ) = ∑ x_1, ((Z x)ᴴ * ρ * Z x) x_1 x_1
  --> h7 : (∑ i, ((Z x)ᴴ * ρ * Z x) i i) * (g + g * ε) ≤ a * ip ρ (Z x * Ω * (Z x * Ω)ᵀ) + b * v * ip ρ (Z x * diagonal m * (Z x * diagonal m)ᵀ)
  --> h8 : ip ρ (Z x * diagonal m * (Z x * diagonal m)ᵀ) * (↑(Fintype.card C) * d) ≤ (∑ i, ((Z x)ᴴ * ρ * Z x) i i) * (g * ε)
  rw [← h4] at h7 h8
  --> h7 : ip ρ (Z x * (Z x)ᵀ) * (g + g * ε) ≤ …
  --> h8 : ip ρ (Z x * diagonal m * (Z x * diagonal m)ᵀ) * (↑(Fintype.card C) * d) ≤ ip ρ (Z x * (Z x)ᵀ) * (g * ε)
  exact ((hX.mix hN hm (Z x * Ω) (Z x * diagonal m)).add (.const h.1 (mul_nonneg h0 (b := 1 + ε) (by positivity)))).mono
    (fun w => by rw [Matrix.mul_add, ← Matrix.mul_assoc]; linarith) (by positivity [ip_nonneg hX.psd (psd_gram (Z x))])
    (by linarith [mul_le_mul_of_nonneg_left h3 hm.3, mul_nonneg hg0 (ip_nonneg hX.psd (psd_gram (Z x)))])

theorem dither (h : Cov τ η l v₀ st Z G D) {w : Θ → A} (hs : Step p l l' w) {r n : ℕ} (Δ : Θ → A → Matrix E C ℝ)
    (hD : ∀ i, 0 ≤ D' i) (hr : ∀ {x x'}, l.r x x' → Δ x = Δ x')
    (hΔ : ∀ x (Λ : E → C → ℝ), 𝔼 a, exp (∑ i, Δ x a i ⬝ᵥ Λ i) ≤ mgfB r n b (∑ i, D' i * sqn (Λ i))) :
    Cov τ η l' v₀ st (fun x => Z x + Δ x (w x)) ((0.99999 : ℝ) • G) ((0.99999 : ℝ) • D + cost (τ * p) r n b • diagonal D') := by
  have hτ : 1 ≤ τ * p := one_le_mul_of_one_le_of_one_le h.1 (mod_cast hs.1)
  have he : (0 : ℝ) ≤ 0.99999 := by norm_num
  refine ⟨h.1, h.2, h.3.smul he, fun hρ => ?_, fun r => by rw [h.inv (hs.rel r).1, hr (hs.rel r).1, (hs.rel r).2],
    fun X ρ hX hw => ?_⟩ <;> simp only [ip_add, ip_smul]
  --> hρ : ρ✝.PosSemidef
  --> ⊢ 0 ≤ 0.99999 * ip ρ✝ D + cost (τ * ↑p) r n b * ip ρ✝ (diagonal D') + η * (0.99999 * ip ρ✝ G)
  · linarith [h.4 hρ, mul_nonneg (cost_nonneg hτ r n b) (ip_diag_nonneg hρ hD)]
  --> X : Matrix E C ℝ → ℝ;  ρ : Matrix E E ℝ;  hX : Test X ρ
  --> hw : ¬st → ∀ (Z : Matrix E C ℝ), X Z = ip ρ (Z * Zᵀ)
  --> ⊢ Dom τ l' v₀ (fun x => X (Z x + Δ x (w x)) + (0.99999 * ip ρ D + cost (τ * ↑p) r n b * ip ρ (diagonal D') + η * (0.99999 * ip ρ G))) (0.99999 * ip ρ G)
  refine (h.scaled hX hw he (fun _ => le_rfl) rfl).step hs (F := fun x a => X (Z x + Δ x a) + _) (fun x => ?_)
    fun x x' r => by rw [h.inv r, hr r]
  --> x : Θ  ⊢ Ge (τ * ↑p) (fun a => X (Z x + Δ x a) + …) (0.99999 * (X (Z x) + (ip ρ D + η * ip ρ G)))
  exact ((hX.dither hτ hD (Z x) (hΔ x)).add (.const hτ (mul_nonneg he (h.nonneg hX.psd)))).congr (fun _ => by ring) (by ring)

theorem noise (h : Cov τ η l v₀ st Z G (diagonal D')) {w : Θ → E → C → A} (hs : Step 1 l l' w)
    {N : A → ℝ} (hN : Sub1 N v d) (hm : MixOK τ (Fintype.card C) a b) (m S e : E → ℝ)
    (hS : ∀ i, S i + a * D' i ≤ b * v * m i ^ 2 ∧ Fintype.card C * d * m i ^ 2 ≤ e i + η * S i) (h0 : ∀ i, 0 ≤ S i) :
    Cov τ η l' v₀ st (fun x => Z x + diagonal m * of fun i c => N (w x i c)) (a • G + diagonal S) (diagonal e) := by
  refine ⟨h.1, h.2, (h.3.smul hm.3).add (.diagonal h0), fun hρ => ?_, fun r => by rw [h.inv (hs.rel r).1, (hs.rel r).2],
    fun X ρ hX hw => ?_⟩ <;> rw [ip_add, ip_smul]
  --> hρ : ρ✝.PosSemidef  ⊢ 0 ≤ ip ρ✝ (diagonal e) + η * (a * ip ρ✝ G + ip ρ✝ (diagonal S))
  · have := ip_diag_nonneg hρ fun i => le_trans (by positivity [hN.2]) (hS i).2
    --> this : 0 ≤ ip ρ✝ (diagonal fun i => e i + η * S i)
    rw [← diagonal_add, ip_add, show (fun i => η * S i) = η • S from rfl, diagonal_smul, ip_smul] at this
    --> this : 0 ≤ ip ρ✝ (diagonal e) + η * ip ρ✝ (diagonal S)
    linarith [mul_nonneg h.2.le (mul_nonneg hm.3 (ip_nonneg hρ h.3))]
  --> X : Matrix E C ℝ → ℝ;  ρ : Matrix E E ℝ;  hX : Test X ρ
  --> hw : ¬st → ∀ (Z : Matrix E C ℝ), X Z = ip ρ (Z * Zᵀ)
  --> ⊢ Dom τ l' v₀ (fun x => X (Z x + …) + (ip ρ (diagonal e) + η * (a * ip ρ G + ip ρ (diagonal S)))) (a * ip ρ G + ip ρ (diagonal S))
  have h1 := ip_diag_nonneg hX.psd h0
  --> h1 : 0 ≤ ip ρ (diagonal S)
  refine ((h.scaled hX hw hm.3 (fun _ => le_rfl) rfl).add h1).step hs
    (F := fun x w => X (Z x + diagonal m * of fun i c => N (w i c)) + _) (fun x => ?_) fun x x' r => by rw [h.inv r]
  --> x : Θ
  --> ⊢ Ge (τ * ↑1) (fun w => X (Z x + diagonal m * of fun i c => N (w i c)) + …) (a * (X (Z x) + (ip ρ (diagonal D') + η * ip ρ G)) + ip ρ (diagonal S))
  have h6 {f g : E → ℝ} (h : ∀ i, f i ≤ g i) :=
    sum_le_sum (s := univ) fun i _ => mul_le_mul_of_nonneg_left (h i) (hX.psd.diag_nonneg (i := i))
  --> h6 : ∀ {f g : E → ℝ}, (∀ (i : E), f i ≤ g i) → ∑ i, ρ i i * f i ≤ ∑ i, ρ i i * g i
  have h7 := h6 fun i => (hS i).1
  --> h7 : ∑ i, ρ i i * (S i + a * D' i) ≤ ∑ i, ρ i i * (b * v * m i ^ 2)
  have h8 := h6 fun i => (hS i).2
  --> h8 : ∑ i, ρ i i * (↑(Fintype.card C) * d * m i ^ 2) ≤ ∑ i, ρ i i * (e i + η * S i)
  simp only [mul_add, mul_left_comm (ρ _ _), sum_add_distrib, ← mul_sum, ← ip_diag] at h7 h8
  --> h7 : ip ρ (diagonal S) + a * ip ρ (diagonal D') ≤ b * v * ip ρ (diagonal fun i => m i ^ 2)
  --> h8 : ↑(Fintype.card C) * d * ip ρ (diagonal fun i => m i ^ 2) ≤ ip ρ (diagonal e) + η * ip ρ (diagonal S)
  have h9 := (hX.mix hN hm (Z x) (diagonal m)).add (.const h.1 (mul_nonneg h.2.le (mul_nonneg hm.3 (ip_nonneg hX.psd h.3))))
  --> h9 : Ge τ (fun a_1 => X (Z x + diagonal m * of fun r c => N (a_1 r c)) + ip ρ (diagonal m * (diagonal m)ᵀ) * (↑(Fintype.card C) * d) + η * (a * ip ρ G)) (a * X (Z x) + b * (ip ρ (diagonal m * (diagonal m)ᵀ) * v) + η * (a * ip ρ G))
  simp only [diagonal_transpose, diagonal_mul_diagonal, ← sq (m _)] at h9
  --> h9 : Ge τ (fun a_1 => … + ip ρ (diagonal fun i => m i ^ 2) * (↑(Fintype.card C) * d) + η * (a * ip ρ G)) (a * X (Z x) + b * (ip ρ (diagonal fun i => m i ^ 2) * v) + η * (a * ip ρ G))
  rw [Nat.cast_one, mul_one]
  --> ⊢ Ge τ (fun w => X (Z x + diagonal m * of fun i c => N (w i c)) + (ip ρ (diagonal e) + η * (a * ip ρ G + ip ρ (diagonal S)))) (a * (X (Z x) + (ip ρ (diagonal D') + η * ip ρ G)) + ip ρ (diagonal S))
  exact h9.mono (fun _ => by linarith) (add_nonneg (mul_nonneg hm.3 (add_nonneg (hX.nonneg _) (h.nonneg hX.psd))) h1) (by linarith)

theorem final (h : Cov τ η l v₀ st Z G 0) (hρ : ρ.PosSemidef) {K c : ℝ} (hδ : 0 ≤ δ) (hK : 0 ≤ K) (hc : 1 / 500 ≤ c)
    (hV : ∀ x, l.V x ≤ δ + (ip ρ (Z x * (Z x)ᵀ) + (η * K + c)) ^ (-τ)) : v₀ ≤ δ + (min K (ip ρ G) + c) ^ (-τ) := by
  have h0 := ip_nonneg hρ h.3
  --> h0 : 0 ≤ ip ρ G
  have h1 := le_min hK h0
  --> h1 : 0 ≤ min K (ip ρ G)
  have h2 := min_le_right K (ip ρ G)
  --> h2 : min K (ip ρ G) ≤ ip ρ G
  have h3 := div_mul_cancel_of_imp fun e : ip ρ G = 0 => le_antisymm (h2.trans_eq e) h1
  --> h3 : min K (ip ρ G) / ip ρ G * ip ρ G = min K (ip ρ G)
  have hη := h.2
  --> hη : 0 < η
  refine le_of_forall_pos_le_add fun ε hε => (h.scaled (.weak hρ) (fun _ _ => rfl) (div_nonneg h1 h0) (fun _ => le_rfl) h3
    (δ + ε) (by positivity) c hc fun x => (hV x).trans ?_).trans_eq (by ring)
  --> ε : ℝ;  hε : 0 < ε;  x : Θ
  --> ⊢ δ + (ip ρ (Z x * (Z x)ᵀ) + (η * K + c)) ^ (-τ) ≤ δ + ε + (min K (ip ρ G) / ip ρ G * (ip ρ (Z x * (Z x)ᵀ) + (ip ρ 0 + η * ip ρ G)) + c) ^ (-τ)
  have hx := ip_nonneg hρ (psd_gram (Z x))
  --> hx : 0 ≤ ip ρ (Z x * (Z x)ᵀ)
  simp only [ip_zero]
  --> ⊢ … ≤ δ + ε + (min K (ip ρ G) / ip ρ G * (ip ρ (Z x * (Z x)ᵀ) + (0 + η * ip ρ G)) + c) ^ (-τ)
  refine add_le_add (by linarith) (rpow_anti h.1 (by positivity) ?_)
  --> ⊢ min K (ip ρ G) / ip ρ G * (ip ρ (Z x * (Z x)ᵀ) + (0 + η * ip ρ G)) + c ≤ ip ρ (Z x * (Z x)ᵀ) + (η * K + c)
  linear_combination η * h3 + η * min_le_left K (ip ρ G) + mul_le_of_le_one_left hx (div_le_one_of_le₀ h2 h0)

end Cov
end
end Kag.Prob
end

section -- Prob.Round
/-! Covering for arrays on finite index sets, and a round of dithered rounding. -/
namespace Kag.Prob
noncomputable section
open Finset Real Matrix
open scoped BigOperators
set_option maxHeartbeats 300000

variable {Θ A A' α α' ι : Type} [Fintype A] [Nonempty A] [Fintype A'] {τ η v₀ β : ℝ} {l l' : Lv Θ} {st : Prop} {p k R : ℕ}
  {S : Finset α} {S' : Finset α'} {I : Finset ι} {K : Finset ℕ}

structure Near (β : ℝ) (ξ : A → ℝ) : Prop where
  mid : ∃ m, ∀ a, |ξ a - m| ≤ 1 / 2
  bias : |𝔼 a, ξ a| ≤ β

theorem Near.comp {ξ : A → ℝ} (h : Near β ξ) {e : A' → A} (he : Unif e) : Near β fun a => ξ (e a) :=
  ⟨h.1.imp fun _ h _ => h _, he ξ ▸ h.2⟩

theorem near_floor (q : ℕ) [NeZero q] (y : ℝ) : Near (1 / q) fun a : Fin q => ⌊y + a.1 / q⌋ - y := by
  have hq := NeZero.pos q
  --> hq : 0 < q
  refine ⟨⟨⌊y⌋ + 1 / 2 - y, fun a => ?_⟩, ?_⟩
  --> a : Fin q  ⊢ |↑⌊y + ↑↑a / ↑q⌋ - y - (↑⌊y⌋ + 1 / 2 - y)| ≤ 1 / 2
  · have h1 : (⌊y⌋ : ℝ) ≤ ⌊y + a.1 / q⌋ := by gcongr; /-> ⊢ y ≤ y + ↑↑a / ↑q -/ exact le_add_of_nonneg_right (by positivity)
    have h2 : (⌊y + a.1 / q⌋ : ℝ) ≤ ⌊y + 1⌋ := by gcongr; /-> ⊢ ↑↑a / ↑q ≤ 1 -/ exact div_le_one_of_le₀ (by simp) (by simp)
    rw [Int.floor_add_one, Int.cast_add, Int.cast_one] at h2
    --> h2 : ↑⌊y + ↑↑a / ↑q⌋ ≤ ↑⌊y⌋ + 1
    exact abs_le.2 ⟨by linarith, by linarith⟩
  --> ⊢ |𝔼 a, (↑⌊y + ↑↑a / ↑q⌋ - y)| ≤ 1 / ↑q
  let p := ⌊q * y⌋
  have (q : ℕ) (hq : (q : ℤ) ≠ 0) : ∑ a ∈ range q, (p + a) / q = p := by
    have (p : ℤ) : ∑ a ∈ range q, (p + 1 + a) / q = ∑ a ∈ range q, (p + a) / q + 1 := by
      have := sum_range_sub (fun a => (p + a) / q) q
      --> this : ∑ i ∈ range q, ((p + ↑(i + 1)) / ↑q - (p + ↑i) / ↑q) = (p + ↑q) / ↑q - (p + ↑0) / ↑q
      rw [sum_sub_distrib, Int.add_ediv_of_dvd_right dvd_rfl, Int.ediv_self hq] at this
      --> this : ∑ x ∈ range q, (p + ↑(x + 1)) / ↑q - ∑ x ∈ range q, (p + ↑x) / ↑q = p / ↑q + 1 - (p + ↑0) / ↑q
      simpa [sub_eq_iff_eq_add', ← add_assoc, add_right_comm p 1] using this
    induction p with
    --> ⊢ ∑ a ∈ range q, (0 + ↑a) / ↑q = 0
    | zero => exact sum_eq_zero fun a ha => Int.ediv_eq_zero_of_lt (by omega) (by simpa using ha)
    --> p : ℕ;  ih : ∑ a ∈ range q, (↑p + ↑a) / ↑q = ↑p  ⊢ ∑ a ∈ range q, (↑p + 1 + ↑a) / ↑q = ↑p + 1
    | succ p ih => rw [this, ih]
    --> p : ℕ;  ih : ∑ a ∈ range q, (-↑p + ↑a) / ↑q = -↑p  ⊢ ∑ a ∈ range q, (-↑p - 1 + ↑a) / ↑q = -↑p - 1
    | pred p ih => rw [eq_sub_iff_add_eq, ← this, sub_add_cancel, ih]
  have e (a : ℕ) : ⌊y + a / q⌋ = (p + a) / q := by
    rw [← Int.floor_add_natCast, ← Int.floor_div_natCast]; /-> ⊢ ⌊y + ↑a / ↑q⌋ = ⌊(↑q * y + ↑a) / ↑q⌋ -/ field_simp
  simp only [e, expect_sub_distrib, Fintype.expect_const, sum_range] at this ⊢
  --> this : ∀ (q : ℕ), ↑q ≠ 0 → ∑ i, (p + ↑↑i) / ↑q = p  ⊢ |𝔼 i, ↑((p + ↑↑i) / ↑q) - y| ≤ 1 / ↑q
  rw [Fintype.expect_eq_sum_div_card, ← Int.cast_sum, this q (by positivity), Fintype.card_fin, abs_le]
  --> ⊢ -(1 / ↑q) ≤ ↑p / ↑q - y ∧ ↑p / ↑q - y ≤ 1 / ↑q
  constructor <;> field_simp <;> linarith [Int.floor_le (q * y), Int.lt_floor_add_one (q * y)]

def ext (w : K → A) (k : ℕ) : A := if h : k ∈ K then w ⟨k, h⟩ else Classical.arbitrary A

theorem mgf_blocks {pos : ι → ℕ} (hm : ∀ i ∈ I, pos i ∈ K) (hi : Set.InjOn pos I) (hR : 0 < R) (ξ : ι → A → ℝ)
    (h : ∀ i ∈ I, Near β (ξ i)) (y : ι → ℝ) {s : ℝ} (hs : ∑ i ∈ I, y i ^ 2 ≤ s) :
    𝔼 w : K.image (· / R) → A, exp (∑ i ∈ I, ξ i (ext w (pos i / R)) * y i) ≤ mgfB R #K β s := by
  have fib (f : ι → ℕ → ℝ) : ∑ i ∈ I, f i (pos i / R) = ∑ k : K.image (· / R), ∑ i ∈ I with pos i / R = k, f i k := by
    rw [sum_coe_sort _ fun k => ∑ i ∈ I with pos i / R = k, f i k,
      ← sum_fiberwise_of_maps_to fun i hi => mem_image_of_mem (· / R) (hm i hi)]
    --> ⊢ ∑ j ∈ image (fun x => x / R) K, ∑ i ∈ I with pos i / R = j, f i (pos i / R) = ∑ i ∈ image (fun x => x / R) K, ∑ i_1 ∈ I with pos i_1 / R = i, f i_1 i
    exact sum_congr rfl fun _ _ => sum_congr rfl (by simp +contextual)
  choose! m h1 using fun i hi => (h i hi).1
  --> m : ι → ℝ;  h1 : ∀ i ∈ I, ∀ (a : A), |ξ i a - m i| ≤ 1 / 2
  have (k : ℕ) : 𝔼 a, exp (∑ i ∈ I with pos i / R = k, ξ i a * y i) ≤
      exp (∑ i ∈ I with pos i / R = k, ((𝔼 a, ξ i a) * y i + R * y i ^ 2 / 8)) := by
    have : #{i ∈ I | pos i / R = k} ≤ #(range R) := card_le_card_of_injOn (pos · % R) (fun _ _ => by simp [Nat.mod_lt _ hR])
      fun i h j h' e => hi (by grind) (by grind) (Nat.ext_div_mod (by grind) e)
    grw [hoeffding_fin (x := ∑ i ∈ I with pos i / R = k, m i * y i) (y := ∑ i ∈ I with pos i / R = k, 1 / 2 * |y i|) fun a => by
      --> a : A
      --> ⊢ |∑ i ∈ I with pos i / R = k, ξ i a * y i - ∑ i ∈ I with pos i / R = k, m i * y i| ≤ ∑ i ∈ I with pos i / R = k, 1 / 2 * |y i|
      grw [← sum_sub_distrib, abs_sum_le_sum_abs]
      --> ⊢ ∑ i ∈ I with pos i / R = k, |ξ i a * y i - m i * y i| ≤ ∑ i ∈ I with pos i / R = k, 1 / 2 * |y i|
      exact sum_le_sum fun i hi => by grw [← sub_mul, abs_mul, h1 i (mem_filter.1 hi).1],
      Light.sq_sum, this, card_range, expect_sum_comm, mul_sum, sum_div, ← sum_add_distrib, exp_le_exp]
    --> ⊢ ∑ x ∈ I with pos x / R = k, (𝔼 i, ξ x i * y x + ↑R * (1 / 2 * |y x|) ^ 2 / 2) ≤ ∑ i ∈ I with pos i / R = k, …
    exact sum_le_sum fun i _ => by rw [expect_mul, mul_pow, sq_abs]; /-> i : ι;  x✝ : i ∈ {i ∈ I | pos i / R = k}  ⊢ 𝔼 i_1, ξ i i_1 * y i + ↑R * ((1 / 2) ^ 2 * y i ^ 2) / 2 ≤ 𝔼 i_1, ξ i i_1 * y i + ↑R * y i ^ 2 / 8 -/ linarith
  simp only [fun w : K.image (· / R) → A => fib fun i k => ξ i (ext w k) * y i, exp_sum univ]
  --> ⊢ 𝔼 i, ∏ x, rexp (∑ i_1 ∈ I with pos i_1 / R = ↑x, ξ i_1 (ext i ↑x) * y i_1) ≤ mgfB R (#K) β s
  grw [expect_congr rfl (g := fun w => ∏ k : K.image (· / R), exp (∑ i ∈ I with pos i / R = k, ξ i (w k) * y i))
    (by simp only [ext, coe_mem, dite_true, implies_true]),
    expect_prod fun (k : K.image (· / R)) a => exp (∑ i ∈ I with pos i / R = k, ξ i a * y i),
    prod_le_prod (fun _ _ => by positivity) fun (k : K.image (· / R)) _ => this k, ← exp_sum,
    ← fib fun i _ => (𝔼 a, ξ i a) * y i + R * y i ^ 2 / 8, sum_add_distrib, ← sum_div, ← mul_sum, hs, mgfB, exp_le_exp,
    add_le_add_iff_right]
  --> ⊢ ∑ x ∈ I, (𝔼 a, ξ x a) * y x ≤ √(↑(#K) * β ^ 2 * s)
  apply le_sqrt_of_sq_le
  --> ⊢ (∑ x ∈ I, (𝔼 a, ξ x a) * y x) ^ 2 ≤ ↑(#K) * β ^ 2 * s
  grw [sum_mul_sq_le_sq_mul_sq, sum_le_card_nsmul _ _ (β ^ 2) fun i hi => by grw [← sq_abs, (h i hi).2], nsmul_eq_mul,
    card_le_card_of_injOn pos hm hi, hs]

def mat (S : Finset α) (S' : Finset α') (f : α → α' → ℝ) : Matrix S S' ℝ := of fun b c => f b c

variable {f g : α → α' → ℝ}

@[simp] theorem mat_apply (b : S) (c : S') : mat S S' f b c = f b c := rfl

theorem mat_eq : mat S S' f = mat S S' g ↔ ∀ b ∈ S, ∀ c ∈ S', f b c = g b c := by simp [← Matrix.ext_iff]

theorem mat_mul {g : α' → ι → ℝ} : mat S S' f * mat S' I g = mat S I fun b c => ∑ j ∈ S', f b j * g j c := by
  ext b c; /-> b : ↥S;  c : ↥I  ⊢ (mat S S' f * mat S' I g) b c = mat S I (fun b c => ∑ j ∈ S', f b j * g j c) b c -/ exact sum_coe_sort S' fun j => f b j * g j c

theorem mat_sum {f : ι → α → α' → ℝ} : ∑ i : I, mat S S' (f i) = mat S S' fun b c => ∑ i ∈ I, f i b c := by
  ext b c; rw [Matrix.sum_apply]; /-> b : ↥S;  c : ↥S'  ⊢ ∑ c_1, mat S S' (f ↑c_1) b c = mat S S' (fun b c => ∑ i ∈ I, f i b c) b c -/ exact sum_coe_sort I fun i => f i b c

theorem mat_transpose : (mat S S' f)ᵀ = mat S' S fun b c => f c b := rfl

theorem mat_smul (a : ℝ) : a • mat S S' f = mat S S' fun b c => a * f b c := rfl

variable [DecidableEq α] [DecidableEq α'] {Z Z' : Θ → α → ℕ → ℝ} {G : Matrix S S ℝ} {D D' : α → ℝ}

def CovF (τ η : ℝ) (l : Lv Θ) (v₀ : ℝ) (st : Prop) (S : Finset α) (k : ℕ) (Z : Θ → α → ℕ → ℝ) (G : Matrix S S ℝ)
    (D : α → ℝ) : Prop := Cov τ η l v₀ st (fun x => mat S (range k) (Z x)) G (diagonal fun b => D b)

namespace CovF

theorem agree (h : CovF τ η l v₀ st S k Z G D) {x x'} (r : l.r x x') {b c} (hb : b ∈ S) (hc : c < k) : Z x b c = Z x' b c :=
  mat_eq.1 (h.inv r) b hb c (mem_range.2 hc)

theorem mono (h : CovF τ η l v₀ st S k Z G D) (hD : ∀ b ∈ S, D b ≤ D' b) : CovF τ η l v₀ st S k Z G D' :=
  h.weaken fun y => sum_le_sum fun b _ => by simp only [mulVec_diagonal]; /-> ⊢ y b * (D ↑b * y b) ≤ y b * (D' ↑b * y b) -/ linear_combination y b ^ 2 * hD b b.2

theorem map (h : CovF τ η l v₀ st S k Z G D) (M : α' → α → ℝ) {D' : α' → ℝ}
    (hD : ∀ y : α' → ℝ, ∑ j ∈ S, D j * (∑ b ∈ S', y b * M b j) ^ 2 ≤ ∑ b ∈ S', D' b * y b ^ 2) :
    CovF τ η l v₀ st S' k (fun x b c => ∑ j ∈ S, M b j * Z x j c) (mat S' S M * G * (mat S' S M)ᵀ) D' := by
  refine ((h.lin (mat S' S M)).congr (fun _ => mat_mul) rfl rfl).weaken fun y => ?_
  --> y : ↥S' → ℝ
  --> ⊢ y ⬝ᵥ ((mat S' S M * diagonal fun b => D ↑b) * (mat S' S M)ᵀ) *ᵥ y ≤ y ⬝ᵥ (diagonal fun b => D' ↑b) *ᵥ y
  obtain ⟨y, rfl⟩ := Subtype.val_injective.surjective_comp_right y
  --> y : α' → ℝ
  --> ⊢ (fun g => g ∘ Subtype.val) y ⬝ᵥ … *ᵥ (fun g => g ∘ Subtype.val) y ≤ (fun g => g ∘ Subtype.val) y ⬝ᵥ (diagonal fun b => D' ↑b) *ᵥ (fun g => g ∘ Subtype.val) y
  rw [← mulVec_mulVec, ← mulVec_mulVec, dotProduct_mulVec, mulVec_transpose]
  --> ⊢ (fun g => g ∘ Subtype.val) y ᵥ* mat S' S M ⬝ᵥ (diagonal fun b => D ↑b) *ᵥ (fun g => g ∘ Subtype.val) y ᵥ* mat S' S M ≤ …
  simpa only [dotProduct, mulVec_diagonal, vecMul, ← sum_coe_sort S, ← sum_coe_sort S', mat_apply, Function.comp, sq,
    mul_left_comm] using hD y

/-- The entries in one `row` share the errors `ξ` of its terms `T`. -/
theorem round {Row M : Type} (h : CovF τ η l v₀ st S k Z G D) {w : Θ → ℕ → A}
    (hs : Step p l l' fun x (i : K.image (· / R)) => w x i) (hR : 0 < R) (row : α → ℕ → Row) (T : Row → Finset M)
    (Live : Row → M → Prop) (pos : Row → M → ℕ) (ξ : Θ → Row → M → A → ℝ) (P : Θ → α → ℕ → M → ℝ) (σ N : α → ℝ)
    (hN : ∀ b ∈ S, 0 ≤ N b) (hm : ∀ x ρ m, Live ρ m → pos ρ m ∈ K ∧ Near β (ξ x ρ m) ∧ ∀ x', l.r x x' → ξ x ρ m = ξ x' ρ m)
    (hi : ∀ ρ ρ', ∀ m ∈ T ρ, ∀ m' ∈ T ρ', Live ρ m → Live ρ' m' → pos ρ m = pos ρ' m' → ρ = ρ' ∧ m = m')
    (hr : ∀ x x', l.r x x' → ∀ b ∈ S, ∀ c < k, ∀ m ∈ T (row b c), Live (row b c) m → P x b c m = P x' b c m)
    (hP : ∀ x, ∀ b ∈ S, ∀ c, ∃ (J : Finset (ℕ × ℕ)) (e : ℕ → α),
      (∀ b' ∈ S, ∀ c' < k, row b' c' = row b c → ∃ j, (j, c') ∈ J ∧ e j = b') ∧
      ∑ j ∈ J, ∑ m ∈ T (row b c), P x (e j.1) j.2 m ^ 2 ≤ N b)
    (hZ : open Classical in ∀ x, ∀ b ∈ S, ∀ c < k, Z x b c + ∑ m ∈ T (row b c),
      (if Live (row b c) m then ξ x (row b c) m (w x (pos (row b c) m / R)) else 0) * (P x b c m * σ b) = Z' x b c) :
    CovF τ η l' v₀ st S k Z' ((0.99999 : ℝ) • G) fun b => 0.99999 * D b + cost (τ * p) R #K β * (N b * σ b ^ 2) := by
  classical
  refine (h.dither hs (r := R) (n := #K) (b := β) (fun x w => mat S _ fun b c => ∑ m ∈ T (row b c) with Live (row b c) m,
    ξ x (row b c) m (ext w (pos (row b c) m / R)) * (P x b c m * σ b)) (fun b => mul_nonneg (hN b b.2) (sq_nonneg (σ b)))
    (fun {x x'} r => ?_) fun x Λ => ?_).congr
    (fun x => ?_) rfl (by rw [← diagonal_smul, ← diagonal_smul, diagonal_add]; /-> ⊢ (diagonal fun i => (0.99999 • fun b => D ↑b) i + (cost (τ * ↑p) R (#K) β • fun b => N ↑b * σ ↑b ^ 2) i) = diagonal fun b => (fun b => …) ↑b -/ rfl)
  --> x x' : Θ;  r : l.r x x'
  --> ⊢ (fun w => mat S (range k) fun b c => ∑ m ∈ T (row b c) with Live (row b c) m, ξ x (row b c) m (ext w (pos (row b c) m / R)) * (P x b c m * σ b)) = fun w => mat S (range k) fun b c => ∑ m ∈ T (row b c) with Live (row b c) m, ξ x' (row b c) m (ext w (pos (row b c) m / R)) * (P x' b c m * σ b)
  · refine funext fun w => mat_eq.2 fun b hb c hc => sum_congr rfl fun m h => ?_
    --> hs : Step p l l' fun x i => w✝ x ↑i
    --> hZ : ∀ (x : Θ), ∀ b ∈ S, ∀ c < k, Z x b c + ∑ m ∈ T (row b c), (if Live (row b c) m then ξ x (row b c) m (w✝ x (pos (row b c) m / R)) else 0) * (P x b c m * σ b) = Z' x b c
    --> w : ↥(image (fun x => x / R) K) → A;  b : α;  hb : b ∈ S;  c : ℕ;  hc : c ∈ range k;  m : M
    --> h : m ∈ {m ∈ T (row b c) | Live (row b c) m}
    --> ⊢ ξ x (row b c) m (ext w (pos (row b c) m / R)) * (P x b c m * σ b) = ξ x' (row b c) m (ext w (pos (row b c) m / R)) * (P x' b c m * σ b)
    rw [(hm x _ m (mem_filter.1 h).2).2.2 x' r, hr x x' r b hb c (mem_range.1 hc) m (mem_filter.1 h).1 (mem_filter.1 h).2]
  swap
  --> x : Θ
  --> ⊢ (mat S (range k) (Z x) + mat S (range k) fun b c => ∑ m ∈ T (row b c) with Live (row b c) m, ξ x (row b c) m (ext (fun i => w x ↑i) (pos (row b c) m / R)) * (P x b c m * σ b)) = mat S (range k) (Z' x)
  · ext b c
    --> b : ↥S;  c : ↥(range k)  ⊢ … b c = mat S (range k) (Z' x) b c
    simp only [Matrix.add_apply, mat_apply, ← hZ x b b.2 c (mem_range.1 c.2), sum_filter, ite_mul, zero_mul]
    --> ⊢ (Z x ↑b ↑c + ∑ a ∈ T (row ↑b ↑c), if Live (row ↑b ↑c) a then ξ x (row ↑b ↑c) a (ext (fun i => w x ↑i) (pos (row ↑b ↑c) a / R)) * (P x (↑b) (↑c) a * σ ↑b) else 0) = Z x ↑b ↑c + ∑ x_1 ∈ T (row ↑b ↑c), if Live (row ↑b ↑c) x_1 then ξ x (row ↑b ↑c) x_1 (w x (pos (row ↑b ↑c) x_1 / R)) * (P x (↑b) (↑c) x_1 * σ ↑b) else 0
    congr! 5 with m _ h
    --> m : M;  a✝ : m ∈ T (row ↑b ↑c);  h : Live (row ↑b ↑c) m
    --> ⊢ ext (fun i => w x ↑i) (pos (row ↑b ↑c) m / R) = w x (pos (row ↑b ↑c) m / R)
    exact dif_pos (mem_image_of_mem _ (hm x _ m h).1)
  --> x : Θ;  Λ : ↥S → ↥(range k) → ℝ
  --> ⊢ 𝔼 a, rexp (∑ i, mat S (range k) (fun b c => ∑ m ∈ T (row b c) with Live (row b c) m, ξ x (row b c) m (ext a (pos (row b c) m / R)) * (P x b c m * σ b)) i ⬝ᵥ Λ i) ≤ mgfB R (#K) β (∑ i, N ↑i * σ ↑i ^ 2 * sqn (Λ i))
  let F (ρ : Row) : Finset (S × range k) := {b | row b.1 b.2 = ρ}
  let B := univ.image fun b : S × range k => row b.1 b.2
  have fib (f : Row → M → S × range k → ℝ) : ∑ i ∈ B.sigma fun ρ => {m ∈ T ρ | Live ρ m}, ∑ b ∈ F i.1, f i.1 i.2 b =
      ∑ b : S, ∑ c : range k, ∑ m ∈ T (row b c) with Live (row b c) m, f (row b c) m (b, c) := by
    rw [sum_sigma, ← Fintype.sum_prod_type']
    --> ⊢ ∑ a ∈ B, ∑ s ∈ T a with Live a s, ∑ b ∈ F ⟨a, s⟩.fst, f ⟨a, s⟩.fst ⟨a, s⟩.snd b = ∑ x, ∑ m ∈ T (row ↑x.1 ↑x.2) with Live (row ↑x.1 ↑x.2) m, f (row ↑x.1 ↑x.2) m (x.1, x.2)
    refine sum_image' _ fun b _ => ?_
    --> b : ↥S × ↥(range k);  x✝ : b ∈ univ
    --> ⊢ ∑ s ∈ T (row ↑b.1 ↑b.2) with Live (row ↑b.1 ↑b.2) s, ∑ b_1 ∈ F ⟨row ↑b.1 ↑b.2, s⟩.fst, f ⟨row ↑b.1 ↑b.2, s⟩.fst ⟨row ↑b.1 ↑b.2, s⟩.snd b_1 = ∑ j with row ↑j.1 ↑j.2 = row ↑b.1 ↑b.2, ∑ m ∈ T (row ↑j.1 ↑j.2) with Live (row ↑j.1 ↑j.2) m, f (row ↑j.1 ↑j.2) m (j.1, j.2)
    dsimp only
    --> ⊢ ∑ s ∈ T (row ↑b.1 ↑b.2) with Live (row ↑b.1 ↑b.2) s, ∑ b_1 ∈ F (row ↑b.1 ↑b.2), f (row ↑b.1 ↑b.2) s b_1 = …
    refine sum_comm.trans (sum_congr rfl fun b' h => ?_)
    --> b' : ↥S × ↥(range k);  h : b' ∈ {j | row ↑j.1 ↑j.2 = row ↑b.1 ↑b.2}
    --> ⊢ ∑ x ∈ T (row ↑b.1 ↑b.2) with Live (row ↑b.1 ↑b.2) x, f (row ↑b.1 ↑b.2) x b' = ∑ m ∈ T (row ↑b'.1 ↑b'.2) with Live (row ↑b'.1 ↑b'.2) m, f (row ↑b'.1 ↑b'.2) m (b'.1, b'.2)
    simp only [show row b'.1 b'.2 = row b.1 b.2 by simpa [F] using h]
  have L {i} (h : i ∈ B.sigma fun ρ => {m ∈ T ρ | Live ρ m}) := mem_filter.1 (mem_sigma.1 h).2
  --> L : ∀ {i : (_ : Row) × M}, (i ∈ B.sigma fun ρ => {m ∈ T ρ | Live ρ m}) → i.snd ∈ T i.fst ∧ Live i.fst i.snd
  refine le_trans (expect_mono fun w => exp_le_exp.2 ?_) (mgf_blocks (fun i h => (hm x _ _ (L h).2).1)
    (fun i h j h' e => by simpa [Sigma.ext_iff] using hi _ _ _ (L h).1 _ (L h').1 (L h).2 (L h').2 e) hR _
    (fun i h => (hm x _ _ (L h).2).2.1) (fun i => ∑ b ∈ F i.1, P x b.1 b.2 i.2 * (σ b.1 * Λ b.1 b.2)) ?_)
  --> hs : Step p l l' fun x i => w✝ x ↑i
  --> hZ : ∀ (x : Θ), ∀ b ∈ S, ∀ c < k, Z x b c + ∑ m ∈ T (row b c), (if Live (row b c) m then ξ x (row b c) m (w✝ x (pos (row b c) m / R)) else 0) * (P x b c m * σ b) = Z' x b c
  --> w : ↥(image (fun x => x / R) K) → A
  --> ⊢ ∑ i, mat S (range k) (fun b c => ∑ m ∈ T (row b c) with Live (row b c) m, ξ x (row b c) m (ext w (pos (row b c) m / R)) * (P x b c m * σ b)) i ⬝ᵥ Λ i ≤ ∑ i ∈ B.sigma fun ρ => {m ∈ T ρ | Live ρ m}, ξ x i.fst i.snd (ext w (pos i.fst i.snd / R)) * ∑ b ∈ F i.fst, P x (↑b.1) (↑b.2) i.snd * (σ ↑b.1 * Λ b.1 b.2)
  · simp only [mul_sum]
    --> ⊢ … ≤ ∑ x_1 ∈ …, ∑ i ∈ F x_1.fst, ξ x x_1.fst x_1.snd (ext w (pos x_1.fst x_1.snd / R)) * (P x (↑i.1) (↑i.2) x_1.snd * (σ ↑i.1 * Λ i.1 i.2))
    rw [fib fun ρ m b => ξ x ρ m (ext w (pos ρ m / R)) * (P x b.1 b.2 m * (σ b.1 * Λ b.1 b.2))]
    --> ⊢ … ≤ ∑ b, ∑ c, ∑ m ∈ T (row ↑b ↑c) with Live (row ↑b ↑c) m, ξ x (row ↑b ↑c) m (ext w (pos (row ↑b ↑c) m / R)) * (P x (↑(b, c).1) (↑(b, c).2) m * (σ ↑(b, c).1 * Λ (b, c).1 (b, c).2))
    simp only [dotProduct, mat_apply, sum_mul, mul_assoc, le_refl]
  --> ⊢ ∑ i ∈ B.sigma fun ρ => {m ∈ T ρ | Live ρ m}, (∑ b ∈ F i.fst, P x (↑b.1) (↑b.2) i.snd * (σ ↑b.1 * Λ b.1 b.2)) ^ 2 ≤ ∑ i, N ↑i * σ ↑i ^ 2 * sqn (Λ i)
  grw [sum_le_sum fun _ _ => (sum_mul_sq_le_sq_mul_sq ..).trans_eq (mul_sum ..),
    fib fun ρ m b => (∑ b ∈ F ρ, P x b.1 b.2 m ^ 2) * (σ b.1 * Λ b.1 b.2) ^ 2]
  --> ⊢ ∑ b, ∑ c, ∑ m ∈ T (row ↑b ↑c) with Live (row ↑b ↑c) m, (∑ b ∈ F (row ↑b ↑c), P x (↑b.1) (↑b.2) m ^ 2) * (σ ↑(b, c).1 * Λ (b, c).1 (b, c).2) ^ 2 ≤ ∑ i, N ↑i * σ ↑i ^ 2 * sqn (Λ i)
  simp only [sqn_eq, mul_sum, ← sum_mul, mul_pow, mul_assoc]
  --> ⊢ ∑ x_1, ∑ x_2, (∑ i ∈ T (row ↑x_1 ↑x_2) with Live (row ↑x_1 ↑x_2) i, ∑ b ∈ F (row ↑x_1 ↑x_2), P x (↑b.1) (↑b.2) i ^ 2) * (σ ↑x_1 ^ 2 * Λ x_1 x_2 ^ 2) ≤ ∑ x, ∑ x_1, N ↑x * (σ ↑x ^ 2 * Λ x x_1 ^ 2)
  gcongr with b _ c
  --> b : ↥S;  a✝¹ : b ∈ univ;  c : ↥(range k);  a✝ : c ∈ univ
  --> ⊢ ∑ i ∈ T (row ↑b ↑c) with Live (row ↑b ↑c) i, ∑ b ∈ F (row ↑b ↑c), P x (↑b.1) (↑b.2) i ^ 2 ≤ N ↑b
  obtain ⟨J, e, h1, h2⟩ := hP x b b.2 c
  --> J : Finset (ℕ × ℕ);  e : ℕ → α
  --> h1 : ∀ b' ∈ S, ∀ c' < k, row b' c' = row ↑b ↑c → ∃ j, (j, c') ∈ J ∧ e j = b'
  --> h2 : ∑ j ∈ J, ∑ m ∈ T (row ↑b ↑c), P x (e j.1) j.2 m ^ 2 ≤ N ↑b
  grw [filter_subset (Live _), sum_comm, ← h2]
  --> ⊢ ∑ y ∈ F (row ↑b ↑c), ∑ x_1 ∈ T (row ↑b ↑c), P x (↑y.1) (↑y.2) x_1 ^ 2 ≤ ∑ j ∈ J, ∑ m ∈ T (row ↑b ↑c), P x (e j.1) j.2 m ^ 2
  refine le_trans ?_ (sum_image_le_of_nonneg (g := fun j : ℕ × ℕ => (e j.1, j.2))
    (f := fun j => ∑ m ∈ T (row b c), P x j.1 j.2 m ^ 2) fun _ _ => by positivity)
  --> ⊢ … ≤ ∑ u ∈ image (fun j => (e j.1, j.2)) J, ∑ m ∈ T (row ↑b ↑c), P x u.1 u.2 m ^ 2
  refine (sum_map (F _) (.prodMap (.subtype _) (.subtype _)) fun j => ∑ m ∈ T (row b c), P x j.1 j.2 m ^ 2).ge.trans
    (sum_le_sum_of_subset_of_nonneg (forall_mem_map.2 fun b h => ?_) fun _ _ _ => by positivity)
  --> a✝¹ : b✝ ∈ univ;  h1 : ∀ b' ∈ S, ∀ c' < k, row b' c' = row ↑b✝ ↑c → ∃ j, (j, c') ∈ J ∧ e j = b'
  --> h2 : ∑ j ∈ J, ∑ m ∈ T (row ↑b✝ ↑c), P x (e j.1) j.2 m ^ 2 ≤ N ↑b✝;  b : ↥S × ↥(range k)
  --> h : b ∈ F (row ↑b✝ ↑c)
  --> ⊢ ((Function.Embedding.subtype fun x => x ∈ S).prodMap (Function.Embedding.subtype fun x => x ∈ range k)) b ∈ image (fun j => (e j.1, j.2)) J
  obtain ⟨j, hj, e⟩ := h1 b.1 b.1.2 b.2 (mem_range.1 b.2.2) (mem_filter.1 h).2
  --> h1 : ∀ b' ∈ S, ∀ c' < k, row b' c' = row ↑b✝ ↑c → ∃ j, (j, c') ∈ J ∧ e✝ j = b'
  --> h2 : ∑ j ∈ J, ∑ m ∈ T (row ↑b✝ ↑c), P x (e✝ j.1) j.2 m ^ 2 ≤ N ↑b✝;  j : ℕ;  hj : (j, ↑b.2) ∈ J
  --> e : e✝ j = ↑b.1  ⊢ … ∈ image (fun j => (e✝ j.1, j.2)) J
  exact mem_image.2 ⟨_, hj, Prod.ext e rfl⟩

theorem entrywise (h : CovF τ η l v₀ st S k Z G D) {w : Θ → ℕ → A} (hs : Step p l l' fun x (i : K.image (· / R)) => w x i)
    (hR : 0 < R) {pos : α → ℕ → ℕ} (hm : ∀ b c, b ∈ S ∧ c < k → pos b c ∈ K)
    (hi : ∀ b c b' c', b ∈ S ∧ c < k → b' ∈ S ∧ c' < k → pos b c = pos b' c' → b = b' ∧ c = c')
    {ξ : ℝ → A → ℝ} (hξ : ∀ y, Near β (ξ y)) (σ : α → ℝ)
    (hZ : ∀ x b c, Z x b c + ξ (Z x b c / σ b) (w x (pos b c / R)) * σ b = Z' x b c) :
    CovF τ η l' v₀ st S k Z' ((0.99999 : ℝ) • G) fun b => 0.99999 * D b + cost (τ * p) R #K β * (1 * σ b ^ 2) :=
  h.round hs hR Prod.mk (fun _ => {()}) (fun b _ => b.1 ∈ S ∧ b.2 < k) (fun b _ => pos b.1 b.2)
    (fun x b _ => ξ (Z x b.1 b.2 / σ b.1)) (fun _ _ _ _ => 1) σ _ (fun _ _ => zero_le_one)
    (fun x b _ e => ⟨hm _ _ e, hξ _, fun _ r => by rw [h.agree r e.1 e.2]⟩)
    (fun _ _ _ _ _ _ h h' e => ⟨Prod.ext_iff.2 (hi _ _ _ _ h h' e), rfl⟩) (by simp)
    (fun _ b _ c => ⟨{(0, c)}, fun _ => b, by simp +contextual⟩) fun x b hb c hc => by simp [hb, hc, hZ]

end CovF
end
end Kag.Prob
end

section -- Prob.Sample
/-! The laws of the random numbers of num/Rand.py. -/
namespace Kag.Prob
noncomputable section
open Finset Real Numerics Chance Matrix
open scoped BigOperators
set_option maxHeartbeats 300000

abbrev Seed := Fin 16384 × Fin (2 ^ 54 * 512)

abbrev Atom := Fin 65536 × Seed

def atom (d : Draw) (q : ℕ) : Atom :=
  (.ofNat _ (Rn_bits d q / 16384), .ofNat _ (Rn_bits d q), ⟨randint d (q + q / 2 + 1) 9223372036854775808, randint_lt d _ (by simp)⟩)

def bits (a : Atom) : Fin (65536 * 16384) := finProdFinEquiv (a.1, a.2.1)

def sample (a : Seed) : ℕ := if Rn_tab a.1 = 0 then Rn_slow a.2 else Rn_tab a.1

def noise (a : Seed) : ℝ := sample a - 256

def wide (a : Fin 2 → Atom) : ℝ := 32 * noise (a 1).2 + 1 * noise (a 0).2

theorem atom_fst (d : Draw) (q : ℕ) : (atom d q).1.1 = Rn_bits d q / 16384 :=
  Nat.mod_eq_of_lt (by have := @randint_lt d (3 * (q / 2)) 1152921504606846976; rw [Rn_bits]; /-> this : 0 < 1152921504606846976 → randint d (3 * (q / 2)) 1152921504606846976 < 1152921504606846976  ⊢ (if q % 2 = 0 then randint d (3 * (q / 2)) 1152921504606846976 % 1073741824 else randint d (3 * (q / 2)) 1152921504606846976 / 1073741824) / 16384 < 65536 -/ split_ifs <;> omega)

theorem bits_atom (d : Draw) (q : ℕ) : (bits (atom d q)).1 = Rn_bits d q := by
  rw [bits, finProdFinEquiv_apply_val, atom_fst]; /-> ⊢ ↑((atom d q).1, (atom d q).2.1).2 + 16384 * (Rn_bits d q / 16384) = Rn_bits d q -/ exact Nat.mod_add_div ..

theorem sample_atom (d : Draw) (q : ℕ) : sample (atom d q).2 = Rn_noise d q := rfl

section
variable {A B : Type} [Fintype A] [Fintype B]

theorem Unif.fst [Nonempty B] : Unif (@Prod.fst A B) := by simp [Unif, expect_pair]

theorem Unif.snd [Nonempty A] : Unif (@Prod.snd A B) := by simp [Unif, expect_pair]

theorem expect_cons {n : ℕ} (f : (Fin (n + 1) → A) → ℝ) : 𝔼 w, f w = 𝔼 w, 𝔼 a, f (vecCons a w) := by
  rw [← Unif.equiv (Fin.consEquiv fun _ => A), expect_pair, expect_comm]; /-> ⊢ 𝔼 j, 𝔼 i, f ((Fin.consEquiv fun x => A) (i, j)) = 𝔼 w, 𝔼 a, f (vecCons a w) -/ rfl
end

theorem unif_bits : Unif bits := ((Unif.equiv (Equiv.prodAssoc ..).symm).comp .fst).comp (.equiv finProdFinEquiv)

theorem sample_lt (h : FactsRand) (a : Seed) : sample a < 512 := by
  have := And.intro (h.1.1 _ a.1.2) (h.1.2 (a.2 % 512))
  --> this : Rn_tab ↑a.1 < 512 ∧ (↑a.2 % 512 < 512 → Rn_alt (↑a.2 % 512) < 512 ∧ Rn_thr (↑a.2 % 512) ≤ 2 ^ 54)
  unfold sample Rn_slow; /-> ⊢ (if Rn_tab ↑a.1 = 0 then if ↑a.2 / 512 < Rn_thr (↑a.2 % 512) then ↑a.2 % 512 else Rn_alt (↑a.2 % 512) else Rn_tab ↑a.1) < 512 -/ split_ifs <;> omega

theorem sample_law (h : FactsRand) (n : ℕ) : 𝔼 a, (if sample a = n then 1 else 0 : ℝ) = Rn_prob n := by
  have h1 (M t j a : ℕ) : ∑ i : Fin M, (if (if i.1 < t then j else a) = n then 1 else 0) =
      (if j = n then min t M else 0) + if a = n then M - t else 0 := by
    induction M with
    --> ⊢ … = (if j = n then min t 0 else 0) + if a = n then 0 - t else 0
    | zero => simp
    --> ih : (∑ i, if (if ↑i < t then j else a) = n then 1 else 0) = (if j = n then min t M else 0) + if a = n then M - t else 0
    --> ⊢ … = (if j = n then min t (M + 1) else 0) + if a = n then M + 1 - t else 0
    | succ M ih => simp only [Fin.sum_univ_castSucc, Fin.val_castSucc, ih]; clear ih; /-> ⊢ (((if j = n then min t M else 0) + if a = n then M - t else 0) + if (if ↑(Fin.last M) < t then j else a) = n then 1 else 0) = … -/ grind
  have h2 (M : ℕ) (h : ∀ j < 512, Rn_thr j ≤ M) : ∑ f : Fin (M * 512), (if Rn_slow f = n then 1 else 0) =
      ∑ j ∈ range 512, ((if j = n then Rn_thr j else 0) + if Rn_alt j = n then M - Rn_thr j else 0) := by
    rw [← finProdFinEquiv.sum_comp, Fintype.sum_prod_type_right, sum_range]
    --> ⊢ (∑ y, ∑ x, if Rn_slow ↑(finProdFinEquiv (x, y)) = n then 1 else 0) = ∑ i, ((if ↑i = n then Rn_thr ↑i else 0) + if Rn_alt ↑i = n then M - Rn_thr ↑i else 0)
    refine sum_congr rfl fun j _ => ?_
    --> j : Fin 512;  x✝ : j ∈ univ
    --> ⊢ (∑ x, if Rn_slow ↑(finProdFinEquiv (x, j)) = n then 1 else 0) = (if ↑j = n then Rn_thr ↑j else 0) + if Rn_alt ↑j = n then M - Rn_thr ↑j else 0
    simp only [Rn_slow, finProdFinEquiv_apply_val, show ∀ i, (j.1 + 512 * i) / 512 = i ∧ (j.1 + 512 * i) % 512 = j by omega,
      h1, min_eq_left (h j j.2)]
  have h3 (j : Fin 16384) : 𝔼 f, (if sample (j, f) = n then 1 else 0 : ℝ) = (if n = 0 then 0 else if Rn_tab j = n then 1 else 0) +
      (if Rn_tab j = 0 then 1 else 0) * 𝔼 f : Fin (2 ^ 54 * 512), if Rn_slow f = n then 1 else 0 := by
    by_cases e : Rn_tab j = 0 <;> simp only [sample, e, ↓reduceIte, Fintype.expect_const] <;> clear h1 h2 <;> grind
  rw [expect_pair, Fintype.expect_eq_sum_div_card]
  --> ⊢ (∑ i, 𝔼 b, if sample (i, b) = n then 1 else 0) / ↑(Fintype.card (Fin 16384)) = Rn_prob n
  simp only [h3, Rn_prob, ← h2 _ fun j hj => (h.1.2 j hj).2]
  --> ⊢ (∑ x, ((if n = 0 then 0 else if Rn_tab ↑x = n then 1 else 0) + (if Rn_tab ↑x = 0 then 1 else 0) * 𝔼 f, if Rn_slow ↑f = n then 1 else 0)) / ↑(Fintype.card (Fin 16384)) = (↑(if n = 0 then 0 else Rn_count n) + ↑(Rn_count 0) * (↑(∑ f, if Rn_slow ↑f = n then 1 else 0) / ↑(2 ^ 63))) / 16384
  simp only [Rn_count, Nat.cast_sum, Nat.cast_ite, Nat.cast_one, Nat.cast_zero, sum_range, sum_add_distrib, ← sum_mul,
    Fintype.expect_eq_sum_div_card, Fintype.card_fin, sum_ite_irrel, sum_const_zero, Nat.reducePow, Nat.reduceMul, Nat.cast_ofNat]

theorem noise_le (h : FactsRand) {s C : ℝ} (hs : 0 < s) (hC : ∀ z ≥ π ^ 2 / (2048⁻¹ + s), z ^ 2 * exp (-z) ≤ C) (x : ℝ) :
    𝔼 a, exp (-(s * (x + noise a) ^ 2)) ≤ exp (s * (C / 3 + 2.6e-6)) * lap 1 1024 (x ^ 2) s := by
  let p (n : ℤ) : ℝ := 𝔼 a, if n = sample a - 256 then 1 else 0
  have h1 (f : ℝ → ℝ) : HasSum (fun n => p n * f n) (𝔼 a, f (noise a)) := by
    simp only [p, expect_mul]
    --> ⊢ HasSum (fun n => 𝔼 i, (if n = ↑(sample i) - 256 then 1 else 0) * f ↑n) (𝔼 a, f (noise a))
    simp only [expect_eq_sum_div_card]
    --> ⊢ HasSum (fun n => (∑ i, …) / ↑(#univ)) ((∑ a, f (noise a)) / ↑(#univ))
    exact (hasSum_sum fun a _ => (hasSum_ite_eq (sample a - 256 : ℤ) _).congr_fun (by simp +contextual [noise])).div_const _
  have h2 (n : ℤ) (k : ℕ) (e : n = k - 256) : p n = Rn_prob k :=
    (expect_congr rfl fun _ _ => if_congr (by omega) rfl rfl).trans (sample_law h k)
  have h3 (n : ℤ) (hn : n ≤ -256 ∨ 256 ≤ n) : p n = 0 := by
    by_cases e : n = -256
    --> e : n = -256
    · exact (h2 n 0 e).trans h.2.1.1
    --> e : ¬n = -256
    exact expect_eq_zero fun a _ => if_neg (by have := sample_lt h a; /-> a : Seed;  x✝ : a ∈ univ;  this : sample a < 512  ⊢ ¬n = ↑(sample a) - 256 -/ omega)
  have h4 (k : ℕ) : p (-(k + 1)) = p (k + 1) ∧ Close (k + 1) (p (k + 1)) := by
    by_cases! hk : k < 255
    --> hk : k < 255
    · rw [h2 _ (255 - k) (by omega), h2 _ (257 + k) (by omega)]
      --> ⊢ Rn_prob (255 - k) = Rn_prob (257 + k) ∧ Close (↑k + 1) (Rn_prob (257 + k))
      exact (h.2.1.2 k hk).imp id fun e => .inr ⟨by grw [hk]; norm_num, by norm_num at e ⊢; /-> e : |rexp (-(↑k + 1) ^ 2 / 2048) / (√2048 * √π) - Rn_prob (257 + k) - 1 / 100000000000000000000| ≤ 9999999999 / 1000000000000000000000000000000  ⊢ |rexp (-(↑k + 1) ^ 2 / 2048) / (√2048 * √π) - Rn_prob (257 + k) - 1 / 100000000000000000000| ≤ 9999999999 / 1000000000000000000000000000000 -/ exact e⟩
    --> hk : 255 ≤ k
    · rw [h3 _ (by omega), h3 _ (by omega)]
      --> ⊢ 0 = 0 ∧ Close (↑k + 1) 0
      exact ⟨rfl, .inl ⟨by grw [← hk]; norm_num, rfl⟩⟩
  clear_value p
  have (n : ℤ) : p (-n) = p n ∧ (n ≠ 0 → Close n (p n)) := by
    obtain ⟨_ | k, rfl | rfl⟩ := n.eq_nat_or_neg
    --> ⊢ p (-↑0) = p ↑0 ∧ (↑0 ≠ 0 → Close (↑↑0) (p ↑0))
    iterate 2 simp
    --> k : ℕ  ⊢ p (-↑(k + 1)) = p ↑(k + 1) ∧ (↑(k + 1) ≠ 0 → Close (↑↑(k + 1)) (p ↑(k + 1)))
    all_goals simp only [Close, Nat.cast_succ, neg_neg, Int.cast_neg, neg_sq, Int.cast_add, Int.cast_natCast, Int.cast_one] at h4 ⊢; simp only [h4 k]; simp
  exact sub_gauss (by simpa only [mul_one, Fintype.expect_const] using h1 fun _ => 1) (fun n => (this n).1) (fun n => (this n).2)
    hs hC (h1 fun n => exp (-(s * (x + n) ^ 2)))

theorem sub1_noise (h : FactsRand) : Sub1 noise 1024 0.2 := by
  refine ⟨by simp, by norm_num, fun s hs x => ?_⟩
  --> s : ℝ;  hs : s > 0;  x : ℝ
  --> ⊢ 𝔼 a, rexp (-(s * (x + noise a) ^ 2)) ≤ rexp (s * 0.2) * lap 1 1024 (x ^ 2) s
  grw [noise_le h hs fun z hz => sq_mul_exp (le_trans (by positivity) hz) two_pos (by simp), lap, ← exp_nat_ge 2]
  --> ⊢ rexp (s * (2 ^ 2 / 2.718 ^ 2 / 3 + 26e-7)) * rexp (-(1 / 2) * log (1 + 2 * s * 1024) - s / (1 + 2 * s * 1024) * x ^ 2) ≤ rexp (s * 0.2) * rexp (-(1 / 2) * log (1 + 2 * s * 1024) - s / (1 + 2 * s * 1024) * x ^ 2)
  gcongr; /-> ⊢ 2 ^ 2 / 2.718 ^ 2 / 3 + 26e-7 ≤ 0.2 -/ norm_num

theorem sub1_wide (h : FactsRand) : Sub1 wide 1049600 0.204 := by
  have h1 {m s d : ℝ} (hm : m ≠ 0) (h : ∀ x, 𝔼 a, exp (-(s * m ^ 2 * (x + noise a) ^ 2)) ≤ exp (s * m ^ 2 * d) * lap 1 1024 (x ^ 2) (s * m ^ 2))
      (x : ℝ) : 𝔼 a : Atom, exp (-(s * (x + m * noise a.2) ^ 2)) ≤ exp (s * (m ^ 2 * d)) * lap 1 (m ^ 2 * 1024) (x ^ 2) s := by
    obtain ⟨x, rfl⟩ := mul_left_surjective₀ hm x
    --> ⊢ 𝔼 a, rexp (-(s * ((fun g => m * g) x + m * noise a.2) ^ 2)) ≤ rexp (s * (m ^ 2 * d)) * lap 1 (m ^ 2 * 1024) ((fun g => m * g) x ^ 2) s
    simpa only [← mul_add, mul_pow, lap_scale, mul_assoc] using (Unif.snd (A := Fin 65536) _).trans_le (h x)
  have h2 {m v : ℝ} (hm : m ≠ 0 ∧ m ^ 2 ≤ v) (x s : ℝ) (hs : s > 0) (e : 2 * s * v ≤ 1) :=
    h1 (s := s) hm.1 (noise_le h (C := 2.1e-6) (by positivity [hm.1]) fun z hz => by
      --> m v : ℝ;  hm : m ≠ 0 ∧ m ^ 2 ≤ v;  x s : ℝ;  hs : s > 0;  e : 2 * s * v ≤ 1;  z : ℝ
      --> hz : z ≥ π ^ 2 / (2048⁻¹ + s * m ^ 2)  ⊢ z ^ 2 * rexp (-z) ≤ 21e-7
      have : 19 ≤ z := by grw [hz, ← pi_gt_d2, (by linear_combination e / 2 + s * hm.2 : s * m ^ 2 ≤ 1 / 2)]; /-> ⊢ 19 ≤ 3.14 ^ 2 / (2048⁻¹ + 1 / 2) -/ norm_num
      grw [sq_mul_exp (y := 19) (by linarith) (by simp) (by linarith), ← exp_nat_ge 19]; norm_num) x
  --> h2 : ∀ {m v : ℝ}, m ≠ 0 ∧ m ^ 2 ≤ v → ∀ (x s : ℝ), s > 0 → 2 * s * v ≤ 1 → 𝔼 a, rexp (-(s * (x + m * noise a.2) ^ 2)) ≤ rexp (s * (m ^ 2 * (21e-7 / 3 + 26e-7))) * lap 1 (m ^ 2 * 1024) (x ^ 2) s
  refine ⟨by simp, by norm_num, fun s hs x => ?_⟩
  --> s : ℝ;  hs : s > 0;  x : ℝ
  --> ⊢ 𝔼 a, rexp (-(s * (x + wide a) ^ 2)) ≤ rexp (s * 0.204) * lap 1 1049600 (x ^ 2) s
  rw [expect_cons, expect_cons]
  --> ⊢ 𝔼 w, 𝔼 a, 𝔼 a_1, rexp (-(s * (x + wide (vecCons a_1 (vecCons a w))) ^ 2)) ≤ …
  simp only [wide, Matrix.cons_val, Fintype.expect_const, ← add_assoc]
  --> ⊢ 𝔼 i, 𝔼 i_1, rexp (-(s * (x + 32 * noise i.2 + 1 * noise i_1.2) ^ 2)) ≤ …
  grw [expect_mono fun _ => h1 one_ne_zero ((sub1_noise h).le _ (by positivity)) _]
  --> ⊢ 𝔼 a, rexp (s * (1 ^ 2 * 0.2)) * lap 1 (1 ^ 2 * 1024) ((x + 32 * noise a.2) ^ 2) s ≤ …
  simp only [← mul_expect]
  --> ⊢ rexp (s * (1 ^ 2 * 0.2)) * 𝔼 i, lap 1 (1 ^ 2 * 1024) ((x + 32 * noise i.2) ^ 2) s ≤ …
  grw [expect_lap hs ?_ ?_ ?_ (h2 ?_ _), ← mul_assoc, ← exp_add]
  --> ⊢ rexp (s * (1 ^ 2 * 0.2) + s * (32 ^ 2 * (21e-7 / 3 + 26e-7))) * lap 1 (32 ^ 2 * 1024 + 1 ^ 2 * 1024) (x ^ 2) s ≤ …
  all_goals norm_num [lap_pos]
  --> ⊢ s * (1 / 5) + s * (264 / 78125) ≤ s * (51 / 250)
  linarith

def subDraw (d : Draw) (p : List ℕ) : Draw := fun k => d (p ++ k.1, k.2)

def pair (d : Draw) (i : List ℕ × ℕ) (e : Fin 2) : Atom := atom (subDraw d i.1) (2 * i.2 + e)

open MeasureTheory ProbabilityTheory in
theorem law_cyl {ι : Type} (S : Finset ι) (f : ι → List ℕ × ℕ) (hf : f.Injective) (n : ι → ℕ) (hn : ∀ i, 0 < n i) (e : Draw) :
    law.real {d | ∀ i ∈ S, randint (subDraw d (f i).1) (f i).2 (n i) = randint (subDraw e (f i).1) (f i).2 (n i)} = ∏ i ∈ S, 1 / (n i : ℝ) := by
  have := … (left out)
  have : iIndepFun (fun i d => randint (subDraw d (f i).1) (f i).2 (n i)) law := by
    simp only [randint, uniform, subDraw, List.append_nil]
    exact this.comp _ fun i => (measurable_from_nat (f := … (left out)
  have := congrArg ENNReal.toReal (this.measure_inter_preimage_eq_mul S fun i _ =>
    measurableSet_singleton (randint (subDraw e (f i).1) (f i).2 (n i)))
  --> this : (law (⋂ i ∈ S, (fun d => …) ⁻¹' {randint (subDraw e (f i).1) (f i).2 (n i)})).toReal = (∏ i ∈ S, law ((fun d => randint (subDraw d (f i).1) (f i).2 (n i)) ⁻¹' {randint (subDraw e (f i).1) (f i).2 (n i)})).toReal
  refine (Eq.trans (congrArg law.real (by ext; simp)) this).trans ((ENNReal.toReal_prod ..).trans (prod_congr rfl fun i _ => ?_))
  --> i : ι;  x✝ : i ∈ S  ⊢ (law ((fun d => …) ⁻¹' {…})).toReal = 1 / ↑(n i)
  have : MeasurePreserving (subDraw · (f i).1) law law := … (left out)
  exact (this.measureReal_preimage (measurable_randint _ _ (measurableSet_singleton _)).nullMeasurableSet).trans
    (law_randint _ (randint_lt _ _ (hn i)))

theorem law_pair (S : Finset (ℕ × List ℕ × ℕ)) (e : Draw) :
    law.real {d | ∀ i ∈ S, pair (part d i.1) i.2 = pair (part e i.1) i.2} * Fintype.card (Fin 2 → Atom) ^ #S ≤ 1 := by
  let n := ![1152921504606846976, 9223372036854775808, 9223372036854775808]
  have (d e : Draw) (j : ℕ) (h : ∀ c : Fin 2, atom d (2 * j + c) = atom e (2 * j + c)) (c : Fin 3) :
      randint d (3 * j + c) (n c) = randint e (3 * j + c) (n c) := by
    have (c : Fin 2) := congrArg (fun a => ((bits a).1, a.2.2.1)) (h c)
    --> this : ∀ (c : Fin 2), (↑(bits (atom d (2 * j + ↑c))), ↑(atom d (2 * j + ↑c)).2.2) = (↑(bits (atom e (2 * j + ↑c))), ↑(atom e (2 * j + ↑c)).2.2)
    simp only [bits_atom] at this
    --> this : ∀ (c : Fin 2), (Rn_bits d (2 * j + ↑c), ↑(atom d (2 * j + ↑c)).2.2) = (Rn_bits e (2 * j + ↑c), ↑(atom e (2 * j + ↑c)).2.2)
    simp only [atom, Rn_bits, show ∀ c : Fin 2, (2 * j + c) / 2 = j ∧ 2 * j + c + j + 1 = 3 * j + (c + 1) by omega] at this
    --> this : ∀ (c : Fin 2), (if (2 * j + ↑c) % 2 = 0 then randint d (3 * j) 1152921504606846976 % 1073741824 else randint d (3 * j) 1152921504606846976 / 1073741824, randint d (3 * j + (↑c + 1)) 9223372036854775808) = (if (2 * j + ↑c) % 2 = 0 then randint e (3 * j) 1152921504606846976 % 1073741824 else randint e (3 * j) 1152921504606846976 / 1073741824, randint e (3 * j + (↑c + 1)) 9223372036854775808)
    simp at this
    --> this : (… = … ∧ randint d (3 * j + 1) 9223372036854775808 = randint e (3 * j + 1) 9223372036854775808) ∧ randint d (3 * j) 1152921504606846976 / 1073741824 = … ∧ randint d (3 * j + 2) 9223372036854775808 = randint e (3 * j + 2) 9223372036854775808
    fin_cases c <;> simp [n] <;> omega
  grw [(MeasureTheory.measureReal_mono ?_).trans_eq (law_cyl (S ×ˢ univ) (fun i : _ × Fin 3 => (i.1.1 :: i.1.2.1, 3 * i.1.2.2 + i.2))
    (fun _ _ => by clear this; grind) (n ·.2) (fun i => (by decide : ∀ c, 0 < n c) _) e)]
  --> ⊢ (∏ i ∈ S ×ˢ univ, 1 / ↑(n i.2)) * ↑(Fintype.card (Fin 2 → Atom)) ^ #S ≤ 1
  · simp only [prod_product, prod_const, ← mul_pow, Fintype.card_fun, Fintype.card_prod, Fintype.card_fin, Fin.prod_univ_three, n, Matrix.cons_val]
    --> ⊢ (1 / ↑1152921504606846976 * (1 / ↑9223372036854775808) * (1 / ↑9223372036854775808) * ↑((65536 * (16384 * (2 ^ 54 * 512))) ^ 2)) ^ #S ≤ 1
    norm_num
  --> ⊢ … ⊆ {d | ∀ i ∈ S ×ˢ univ, randint (subDraw d (i.1.1 :: i.1.2.1, 3 * i.1.2.2 + ↑i.2).1) (i.1.1 :: i.1.2.1, 3 * i.1.2.2 + ↑i.2).2 (n i.2) = randint (subDraw e (i.1.1 :: i.1.2.1, 3 * i.1.2.2 + ↑i.2).1) (i.1.1 :: i.1.2.1, 3 * i.1.2.2 + ↑i.2).2 (n i.2)}
  · exact fun d h i hi => this _ _ _ (congrFun (h i.1 (mem_product.1 hi).1)) i.2

variable {Θ : Type} {p : ℕ} {l l' : Lv Θ} {e : Θ → Draw} {K : Finset (List ℕ × ℕ)}

def Reads (p : ℕ) (l l' : Lv Θ) (e : Θ → Draw) (K : Finset (List ℕ × ℕ)) : Prop := Step p l l' fun x (i : K) => pair (e x) i

theorem Reads.step (h : Reads p l l' e K) {R : Type} [Fintype R] [DecidableEq R] (f : R → List ℕ) (q : R → ℕ)
    (hf : ∀ i j, f i = f j → q i = q j → i = j) (hK : ∀ i, (f i, q i / 2) ∈ K) :
    Step p l l' fun x i => atom (subDraw (e x) (f i)) (q i) := by
  have := (Step.map h (.equiv (Equiv.curry ..).symm)).map
    (Unif.restrict (e := fun i => ((⟨_, hK i⟩ : K), Fin.mk _ (Nat.mod_lt (q i) two_pos))) fun i j e => by simp at e; /-> h : Reads p l l' e✝ K;  i j : R;  e : (f i = f j ∧ q i / 2 = q j / 2) ∧ q i % 2 = q j % 2  ⊢ i = j -/ exact hf i j e.1.1 (by omega))
  --> this : Step p l l' fun x i => (Equiv.curry (↥K) (Fin 2) Atom).symm (fun i => pair (e x) ↑i) (⟨(f i, q i / 2), ⋯⟩, ⟨q i % 2, ⋯⟩)
  simpa only [Equiv.curry_symm_apply, Function.uncurry, pair, Nat.div_add_mod] using this

theorem octo_zero (c e : ℕ) : Rn_octo 0 c e = if c = e then 1 else 0 := by
  simp [Rn_octo, Rn_neg, show Rn_xor c 0 = c by unfold Rn_xor; omega, eq_comm (a := e)]

theorem octo_hr (H : FactsRand) {n k : ℕ} (h : n ≤ 2 ∧ k % 2 = 0 ∨ n ≤ 4 ∧ k % 4 = 0 ∨ n ≤ 8 ∧ k % 8 = 0) :
    HR (fun g : range n => mat (range k) (range k) fun c e => Rn_octo g c e) 1 := by
  have h2 (c g : ℕ) : Rn_xor c g = c / 8 * 8 + Rn_xor (c % 8) g ∧ Rn_xor (c % 8) g < 8 := by unfold Rn_xor; clear h; /-> ⊢ c / 8 * 8 + (c / 4 + g / 4) % 2 * 4 + (c / 2 + g / 2) % 2 * 2 + (c + g) % 2 = c / 8 * 8 + (c % 8 / 8 * 8 + (c % 8 / 4 + g / 4) % 2 * 4 + (c % 8 / 2 + g / 2) % 2 * 2 + (c % 8 + g) % 2) ∧ c % 8 / 8 * 8 + (c % 8 / 4 + g / 4) % 2 * 4 + (c % 8 / 2 + g / 2) % 2 * 2 + (c % 8 + g) % 2 < 8 -/ omega
  have h3 (g h c d : ℕ) : Rn_gram g h c d = if c / 8 = d / 8 then Rn_gram g h (c % 8) (d % 8) else 0 := by
    simp only [Rn_gram, Rn_octo, Rn_neg, Nat.mod_mod, mul_ite, mul_zero, ← ite_and]
    --> ⊢ (if Rn_xor c g = Rn_xor d h then (1 - 2 * ↑(if g = 0 then 0 else Rn_sign (c % 8) (g % 8) % 2)) * (1 - 2 * ↑(if h = 0 then 0 else Rn_sign (d % 8) (h % 8) % 2)) else 0) = if c / 8 = d / 8 ∧ Rn_xor (c % 8) g = Rn_xor (d % 8) h then (1 - 2 * ↑(if g = 0 then 0 else Rn_sign (c % 8) (g % 8) % 2)) * (1 - 2 * ↑(if h = 0 then 0 else Rn_sign (d % 8) (h % 8) % 2)) else 0
    exact if_congr (by have := h2 c g; have := h2 d h; omega) rfl rfl
  have h4 (g g' : range n) : mat (range k) (range k) (Rn_octo g) * (mat (range k) (range k) (Rn_octo g'))ᵀ =
      mat _ _ (Rn_gram g g') := by
    rw [mat_transpose, mat_mul, mat_eq]
    --> ⊢ ∀ b ∈ range k, ∀ c ∈ range k, ∑ j ∈ range k, Rn_octo (↑g) b j * Rn_octo (↑g') c j = Rn_gram (↑g) (↑g') b c
    intro c hc d _
    --> c : ℕ;  hc : c ∈ range k;  d : ℕ;  a✝ : d ∈ range k
    --> ⊢ ∑ j ∈ range k, Rn_octo (↑g) c j * Rn_octo (↑g') d j = Rn_gram (↑g) (↑g') c d
    have := And.intro (mem_range.1 g.2) (mem_range.1 hc)
    --> this : ↑g < n ∧ c < k
    have := And.intro (h2 c g) ((by decide : ∀ g < 8, ∀ c < 8, (g < 2 → Rn_xor c g / 2 = c / 2) ∧ (g < 4 → Rn_xor c g / 4 = c / 4))
      g (by omega) (c % 8) (by omega))
    --> this : (Rn_xor c ↑g = c / 8 * 8 + Rn_xor (c % 8) ↑g ∧ Rn_xor (c % 8) ↑g < 8) ∧ (↑g < 2 → Rn_xor (c % 8) ↑g / 2 = c % 8 / 2) ∧ (↑g < 4 → Rn_xor (c % 8) ↑g / 4 = c % 8 / 4)
    rw [sum_eq_single_of_mem (Rn_xor c g) (mem_range.2 (by omega)) (by simp +contextual [Rn_octo])]
    --> ⊢ Rn_octo (↑g) c (Rn_xor c ↑g) * Rn_octo (↑g') d (Rn_xor c ↑g) = Rn_gram (↑g) (↑g') c d
    simp [Rn_gram, Rn_octo]
  --> h4 : ∀ (g g' : ↥(range n)), mat (range k) (range k) (Rn_octo ↑g) * (mat (range k) (range k) (Rn_octo ↑g'))ᵀ = mat (range k) (range k) (Rn_gram ↑g ↑g')
  refine ⟨.one, fun y => smul_right_injective _ (two_ne_zero (α := ℝ)) ?_⟩
  --> y : ↥(range n) → ℝ
  --> ⊢ (fun x => 2 • x) ((∑ i, y i • mat (range k) (range k) fun c e => Rn_octo (↑i) c e) * (∑ i, y i • mat (range k) (range k) fun c e => Rn_octo (↑i) c e)ᵀ) = (fun x => 2 • x) ((y ⬝ᵥ 1 *ᵥ y) • 1)
  simp only [transpose_sum, sum_mul_sum, transpose_smul, smul_mul_smul_comm, h4, two_smul]
  --> ⊢ ∑ x, ∑ x_1, (y x * y x_1) • mat (range k) (range k) (Rn_gram ↑x ↑x_1) + ∑ x, ∑ x_1, (y x * y x_1) • mat (range k) (range k) (Rn_gram ↑x ↑x_1) = (y ⬝ᵥ 1 *ᵥ y) • 1 + (y ⬝ᵥ 1 *ᵥ y) • 1
  nth_rw 2 [sum_comm]
  --> ⊢ … + ∑ y_1, ∑ x, (y x * y y_1) • mat (range k) (range k) (Rn_gram ↑x ↑y_1) = …
  ext c d
  --> c d : ↥(range k)  ⊢ (… + …) c d = ((y ⬝ᵥ 1 *ᵥ y) • 1 + (y ⬝ᵥ 1 *ᵥ y) • 1) c d
  have (g g' : range n) : Rn_gram g g' c d + Rn_gram g' g c d = if c.1 = d ∧ g.1 = g' then 2 else 0 := by
    have := And.intro (mem_range.1 g.2) (mem_range.1 g'.2)
    --> this : ↑g < n ∧ ↑g' < n
    rw [h3, h3 g', ite_add_ite, H.2.2.1, Nat.cast_ite, Nat.cast_zero, add_zero, ← ite_and]
    --> ⊢ (if ↑c / 8 = ↑d / 8 ∧ ↑c % 8 = ↑d % 8 ∧ ↑g = ↑g' then ↑2 else 0) = if ↑c = ↑d ∧ ↑g = ↑g' then 2 else 0
    refine if_congr ?_ rfl rfl
    --> ⊢ ↑c / 8 = ↑d / 8 ∧ ↑c % 8 = ↑d % 8 ∧ ↑g = ↑g' ↔ ↑c = ↑d ∧ ↑g = ↑g'
    all_goals omega
  have (g g' : range n) : y g * y g' * Rn_gram g g' c d + y g' * y g * Rn_gram g' g c d = y g * y g' * if c.1 = d ∧ g.1 = g' then 2 else 0 := by
    rw [← this]; /-> ⊢ … = y g * y g' * (Rn_gram ↑g ↑g' ↑c ↑d + Rn_gram ↑g' ↑g ↑c ↑d) -/ ring
  simp only [Matrix.add_apply, Matrix.sum_apply, Matrix.smul_apply, mat_apply, smul_eq_mul, ← sum_add_distrib, this]
  --> ⊢ (∑ x, ∑ x_1, y x * y x_1 * if ↑c = ↑d ∧ ↑x = ↑x_1 then 2 else 0) = y ⬝ᵥ 1 *ᵥ y * 1 c d + y ⬝ᵥ 1 *ᵥ y * 1 c d
  by_cases e : c = d <;> simp [one_apply, e, dotProduct, ← mul_two, sum_mul]

end
end Kag.Prob
end

section -- Num.InstUF
def Kag.FactsInstU : Prop :=
  True
end

section -- Ident.Sketch
/-! A two-sided sketch is rarely much smaller than the Frobenius norm. -/
namespace Kag.Ident
noncomputable section
open Finset Real Numerics Chance Prob
open scoped BigOperators

variable {Ω I : Type} [Fintype I] {S : Finset Ω} {s u : ℝ} {k n : ℕ}

def lin (t : I → ℝ) (y : I → Seed) : ℝ := ∑ i, t i * noise (y i)

def stat (S : Finset Ω) (T : Ω → I → I → ℝ) (y x : Fin k → I → Seed) : ℝ :=
  ∑ a, ∑ b, ∑ ω ∈ S, lin (fun i => lin (T ω i) (x b)) (y a) ^ 2

def seed (d : Draw) (b a : ℕ) (i : Fin k) : Seed := (atom (part d (2 * a + b + 1)) (2 * i)).2

variable [DecidableEq I]

open MeasureTheory in
theorem markov {e : I → ℕ × List ℕ × ℕ} (he : e.Injective) (f : (I → Seed) → ℝ) (h0 : ∀ y, 0 ≤ f y) {P : Set Draw} (hu : 0 ≤ u)
    (h : ∀ d ∈ P, u ≤ f fun i => (Prob.pair (part d (e i).1) (e i).2 0).2) : law.real P * u ≤ 𝔼 y, f y := by
  classical
  let g (d : Draw) (i) := Prob.pair (part d (e i).1) (e i).2
  have : Unif fun (y : I → Fin 2 → Atom) i => (y i 0).2 :=
    (((Unif.equiv (Equiv.curry ..).symm).comp (.restrict (Prod.mk_left_injective 0))).comp (.equiv (.arrowProdEquivProdArrow ..))).comp .snd
  grw [← this f, Fintype.expect_eq_sum_div_card, sum_div, measureReal_mono (s₂ := ⋃ y, {d ∈ P | g d = y}) fun d h => by simpa,
    measureReal_iUnion_fintype_le, sum_mul]
  --> ⊢ ∑ i, law.real {d | d ∈ P ∧ g d = i} * u ≤ ∑ i, f ((fun y i => (y i 0).2) i) / ↑(Fintype.card (I → Fin 2 → Atom))
  refine sum_le_sum fun y _ => (le_div_iff₀ (by positivity)).2 ?_
  --> y : I → Fin 2 → Atom;  x✝ : y ∈ univ
  --> ⊢ law.real {d | d ∈ P ∧ g d = y} * u * ↑(Fintype.card (I → Fin 2 → Atom)) ≤ f ((fun y i => (y i 0).2) y)
  obtain e | ⟨d, hd, rfl⟩ := {d ∈ P | g d = y}.eq_empty_or_nonempty
  --> he : Function.Injective e✝;  h : ∀ d ∈ P, u ≤ f fun i => (Prob.pair (part d (e✝ i).1) (e✝ i).2 0).2
  --> e : {d | d ∈ P ∧ g d = y} = ∅
  · simp only [e, measureReal_empty, zero_mul, h0]
  --> d : Draw;  hd : d ∈ P;  x✝ : g d ∈ univ
  --> ⊢ law.real {d_1 | d_1 ∈ P ∧ g d_1 = g d} * u * ↑(Fintype.card (I → Fin 2 → Atom)) ≤ f ((fun y i => (y i 0).2) (g d))
  rw [mul_right_comm, Fintype.card_fun, Nat.cast_pow, ← card_univ (α := I), ← card_image_of_injective _ he]
  --> ⊢ … * ↑(Fintype.card (Fin 2 → Atom)) ^ #(image e univ) * u ≤ f ((fun y i => (y i 0).2) (g d))
  refine (mul_le_of_le_one_left hu (le_trans ?_ (law_pair (univ.image e) d))).trans (h d hd)
  --> ⊢ … ≤ law.real {d_1 | ∀ i ∈ image e univ, Prob.pair (part d_1 i.1) i.2 = Prob.pair (part d i.1) i.2} * ↑(Fintype.card (Fin 2 → Atom)) ^ #(image e univ)
  exact mul_le_mul_of_nonneg_right (measureReal_mono fun _ h => forall_mem_image.2 fun i _ => congrFun h.2 i) (by positivity)

variable (H : FactsRand)
include H

theorem lap_lin (t : I → ℝ) (hs : 0 < s) : 𝔼 y, exp (-(s * lin t y ^ 2)) ≤ Id_phi (s * 1024 * ∑ i, t i ^ 2) := by
  have h : SubG (fun a (_ : Unit) => Prob.noise a) 1024 0.2 := fun s hs u => by simpa [sqn_eq] using (sub1_noise H).le s hs (u ())
  --> h : SubG (fun a x => noise a) 1024 0.2
  have := SubG.sum (fun i => h.map (B := t i • 1) (by simp [sq, smul_smul]) (sq_nonneg (t i)))
    (fun _ => by positivity) (fun _ => by positivity) s hs 0
  --> this : 𝔼 a, rexp (-(s * sqn (0 + (fun w => ∑ i, Matrix.vecMul (fun x => noise (w i)) (t i • 1)) a))) ≤ rexp (s * ∑ i, t i ^ 2 * 0.2) * lap (↑(Fintype.card Unit)) (∑ i, t i ^ 2 * 1024) (sqn 0) s
  simp [sqn_eq, lap, ← exp_add, Matrix.vecMul_smul, ← sum_mul] at this
  --> this : 𝔼 i, rexp (-(s * (∑ x, t x * noise (i x)) ^ 2)) ≤ rexp (s * ((∑ i, t i ^ 2) * 0.2) + -(2⁻¹ * log (1 + 2 * s * ((∑ i, t i ^ 2) * 1024))))
  exact this.trans_eq (by rw [Id_phi]; /-> ⊢ rexp (s * ((∑ i, t i ^ 2) * 0.2) + -(2⁻¹ * log (1 + 2 * s * ((∑ i, t i ^ 2) * 1024)))) = rexp ((s * 1024 * ∑ i, t i ^ 2) / 5120 - log (1 + 2 * (s * 1024 * ∑ i, t i ^ 2)) / 2) -/ ring_nf)

theorem lap_mat (M : Ω → I → ℝ) (hs : 0 ≤ s) (hu : 0 ≤ u) (h : u ≤ s * 1024 * ∑ ω ∈ S, ∑ i, M ω i ^ 2) :
    𝔼 y : Fin k → I → Seed, exp (-(s * ∑ a, ∑ ω ∈ S, lin (M ω) (y a) ^ 2)) ≤ Id_phi u ^ k := by
  simp only [mul_sum, ← sum_neg_distrib, exp_sum univ]
  --> ⊢ 𝔼 i, ∏ x, rexp (∑ x_1 ∈ S, -(s * lin (M x_1) (i x) ^ 2)) ≤ Id_phi u ^ k
  rw [expect_prod fun _ y => exp (∑ ω ∈ S, -(s * lin (M ω) y ^ 2)), Fin.prod_const]
  --> ⊢ (𝔼 a, rexp (∑ ω ∈ S, -(s * lin (M ω) a ^ 2))) ^ k ≤ Id_phi u ^ k
  refine pow_le_pow_left₀ (by positivity) ?_ _
  --> ⊢ 𝔼 a, rexp (∑ ω ∈ S, -(s * lin (M ω) a ^ 2)) ≤ Id_phi u
  obtain rfl | hu := hu.eq_or_lt
  --> hu : 0 ≤ 0;  h : 0 ≤ s * 1024 * ∑ ω ∈ S, ∑ i, M ω i ^ 2
  --> ⊢ 𝔼 a, rexp (∑ ω ∈ S, -(s * lin (M ω) a ^ 2)) ≤ Id_phi 0
  · exact expect_le univ_nonempty fun _ _ => by simp [Id_phi]; /-> x✝¹ : I → Seed;  x✝ : x✝¹ ∈ univ  ⊢ 0 ≤ ∑ x ∈ S, s * lin (M x) x✝¹ ^ 2 -/ positivity
  --> hu : 0 < u
  have l ω := lap_lin H (M ω) (s := u / 1024 / ∑ i, M ω i ^ 2)
  --> l : ∀ (ω : Ω), 0 < u / 1024 / ∑ i, M ω i ^ 2 → 𝔼 y, rexp (-((u / 1024 / ∑ i, M ω i ^ 2) * lin (M ω) y ^ 2)) ≤ Id_phi ((u / 1024 / ∑ i, M ω i ^ 2) * 1024 * ∑ i, M ω i ^ 2)
  obtain ⟨w, w0, e⟩ : ∃ w : Ω → ℝ, (∀ ω, 0 ≤ w ω) ∧ ∀ ω, ∑ i, M ω i ^ 2 = w ω := ⟨_, .symm ⟨fun _ => rfl, fun _ => by positivity⟩⟩
  simp only [e] at l h
  --> l : ∀ (ω : Ω), 0 < u / 1024 / w ω → 𝔼 i, rexp (-(u / 1024 / w ω * lin (M ω) i ^ 2)) ≤ Id_phi (u / 1024 / w ω * 1024 * w ω)
  --> h : u ≤ s * 1024 * ∑ x ∈ S, w x
  have F := pos_of_mul_pos_right (hu.trans_le h) (by positivity)
  --> F : 0 < ∑ x ∈ S, w x
  have e : ∑ ω ∈ S, w ω / ∑ ω ∈ S, w ω = 1 := by rw [← sum_div, div_self F.ne']
  generalize ∑ ω ∈ S, w ω = F at *
  --> h : u ≤ s * 1024 * F✝;  F : 0 < F✝;  e : ∑ ω ∈ S, w ω / F✝ = 1
  have j y := convexOn_exp.map_sum_le (p := fun ω => -(u / 1024 / w ω * lin (M ω) y ^ 2)) (fun ω _ => by positivity [w0 ω]) e (by simp)
  --> j : ∀ (y : I → Seed), rexp (∑ i ∈ S, (w i / F✝) • -(u / 1024 / w i * lin (M i) y ^ 2)) ≤ ∑ i ∈ S, (w i / F✝) • rexp (-(u / 1024 / w i * lin (M i) y ^ 2))
  refine (expect_mono fun y => (exp_le_exp.2 (sum_le_sum fun ω _ => ?_)).trans (j y)).trans ?_
  --> y : I → Seed;  ω : Ω;  x✝ : ω ∈ S
  --> ⊢ -(s * lin (M ω) y ^ 2) ≤ (w ω / F✝) • -(u / 1024 / w ω * lin (M ω) y ^ 2)
  · obtain e | e := (w0 ω).eq_or_lt'
    --> e : w ω = 0
    · simp [e]; /-> ⊢ 0 ≤ s * lin (M ω) y ^ 2 -/ positivity
    --> e : 0 < w ω
    grw [smul_eq_mul, h]; field_simp; /-> ⊢ -(s * lin (M ω) y ^ 2) ≤ -(s * lin (M ω) y ^ 2) -/ rfl
  --> ⊢ 𝔼 a, ∑ i ∈ S, (w i / F✝) • rexp (-(u / 1024 / w i * lin (M i) a ^ 2)) ≤ Id_phi u
  rw [expect_sum_comm, ← one_mul (Id_phi u), ← e, sum_mul]
  --> ⊢ ∑ j ∈ S, 𝔼 i, (w j / F✝) • rexp (-(u / 1024 / w j * lin (M j) i ^ 2)) ≤ ∑ i ∈ S, w i / F✝ * Id_phi u
  refine sum_le_sum fun ω _ => (w0 ω).eq_or_lt'.elim (fun e => by simp [e]) fun e => ?_
  --> ω : Ω;  x✝ : ω ∈ S;  e : 0 < w ω
  --> ⊢ 𝔼 i, (w ω / F✝) • rexp (-(u / 1024 / w ω * lin (M ω) i ^ 2)) ≤ w ω / F✝ * Id_phi u
  grw [← smul_expect, smul_eq_mul, l ω (by positivity)]; field_simp; /-> ⊢ Id_phi u ≤ Id_phi u -/ rfl

theorem lap_stat (F : FactsId) (hn : n < Id_jobs) (T : Ω → I → I → ℝ) (h : Id_bound n ≤ ∑ ω ∈ S, ∑ i, ∑ j, T ω i j ^ 2) :
    𝔼 y : Fin 2 → Fin (Id_k n) → I → Seed, exp (-((Id_unit n)⁻¹ * stat S T (y 0) (y 1))) ≤ Id_mean n := by
  obtain ⟨-, _, _⟩ := F.2.2.1 n hn
  --> left✝ : 0 ≤ Id_bound n;  right✝ : 0 < Id_unit n
  have m (z) (hz : 0 ≤ z) : ∃ i, Id_grid i ≤ z ∧ Id_phi (Id_grid i) ^ Id_k n ≤ Id_above n z := by
    by_contra! c
    --> c : ∀ (i : ℕ), Id_grid i ≤ z → Id_above n z < Id_phi (Id_grid i) ^ Id_k n  ⊢ False
    suffices ∀ i ≤ 850, Id_grid i ≤ z from (c _ (this _ le_rfl)).not_ge (le_add_of_nonneg_right (by positivity))
    --> ⊢ ∀ i ≤ 850, Id_grid i ≤ z
    intro i hi; induction i with
    --> hi : 0 ≤ 850  ⊢ Id_grid 0 ≤ z
    | zero => simpa [Id_grid]
    --> i : ℕ;  ih : i ≤ 850 → Id_grid i ≤ z;  hi : i + 1 ≤ 850  ⊢ Id_grid (i + 1) ≤ z
    | succ i ih => exact le_of_not_gt fun l => (c i (ih (by omega))).not_ge ((F.2.1 i hi n hn).trans (by unfold Id_above Id_beta; /-> l : z < Id_grid (i + 1)  ⊢ Id_phi (Id_grid 850) ^ Id_k n + ∑ a ∈ range 10, |Id_alpha n a| * rexp (-(8 / 3 ^ a * Id_grid (i + 1))) ≤ Id_phi (Id_grid 850) ^ Id_k n + ∑ a ∈ range 10, |Id_alpha n a| * rexp (-(8 / 3 ^ a * z)) -/ gcongr))
  rw [expect_cons, expect_cons]
  --> ⊢ 𝔼 w, 𝔼 a, 𝔼 a_1, rexp (-((Id_unit n)⁻¹ * stat S T (Matrix.vecCons a_1 (Matrix.vecCons a w) 0) (Matrix.vecCons a_1 (Matrix.vecCons a w) 1))) ≤ Id_mean n
  simp only [Matrix.cons_val, Fintype.expect_const]
  --> ⊢ 𝔼 a, 𝔼 a_1, rexp (-((Id_unit n)⁻¹ * stat S T a_1 a)) ≤ Id_mean n
  trans 𝔼 x : Fin (Id_k n) → I → Seed, Id_above n ((Id_unit n)⁻¹ * 1024 * ∑ b, ∑ ω ∈ S ×ˢ univ, lin (T ω.1 ω.2) (x b) ^ 2)
  --> ⊢ … ≤ 𝔼 x, Id_above n ((Id_unit n)⁻¹ * 1024 * ∑ b, ∑ ω ∈ S ×ˢ univ, lin (T ω.1 ω.2) (x b) ^ 2)
  · refine expect_mono fun x => (m _ ?_).elim fun i h => le_trans ?_ h.2
    --> x : Fin (Id_k n) → I → Seed
    --> ⊢ 0 ≤ (Id_unit n)⁻¹ * 1024 * ∑ b, ∑ ω ∈ S ×ˢ univ, lin (T ω.1 ω.2) (x b) ^ 2
    · positivity
    --> x : Fin (Id_k n) → I → Seed;  i : ℕ
    --> h : Id_grid i ≤ (Id_unit n)⁻¹ * 1024 * ∑ b, ∑ ω ∈ S ×ˢ univ, lin (T ω.1 ω.2) (x b) ^ 2 ∧ Id_phi (Id_grid i) ^ Id_k n ≤ Id_above n ((Id_unit n)⁻¹ * 1024 * ∑ b, ∑ ω ∈ S ×ˢ univ, lin (T ω.1 ω.2) (x b) ^ 2)
    --> ⊢ 𝔼 a, rexp (-((Id_unit n)⁻¹ * stat S T a x)) ≤ Id_phi (Id_grid i) ^ Id_k n
    simpa only [sum_product, stat, Id_grid] using lap_mat H (S := univ ×ˢ S) (fun ω i => lin (T ω.2 i) (x ω.1)) (s := (Id_unit n)⁻¹) (by positivity)
      (div_nonneg (sub_nonneg.2 (one_le_pow₀ (by norm_num))) zero_le_two) (h.1.trans_eq (by simp only [sum_product]))
  --> ⊢ 𝔼 x, Id_above n ((Id_unit n)⁻¹ * 1024 * ∑ b, ∑ ω ∈ S ×ˢ univ, lin (T ω.1 ω.2) (x b) ^ 2) ≤ Id_mean n
  simp only [Id_above, Id_mean, expect_add_distrib, expect_sum_comm, ← mul_expect, Fintype.expect_const, ← mul_assoc, Id_beta]
  --> ⊢ Id_phi (Id_grid 850) ^ Id_k n + ∑ x ∈ range 10, |Id_alpha n x| * 𝔼 i, rexp (-(8 / 3 ^ x * (Id_unit n)⁻¹ * 1024 * ∑ b, ∑ ω ∈ S ×ˢ univ, lin (T ω.1 ω.2) (i b) ^ 2)) ≤ Id_phi (Id_grid 850) ^ Id_k n + ∑ a ∈ range 10, |Id_alpha n a| * Id_phi (min (8 / 3 ^ a * 1048576 * Id_bound n / Id_unit n) 2500) ^ Id_k n
  gcongr
  --> x : ℕ;  a✝ : x ∈ range 10
  --> ⊢ … ≤ Id_phi (min (8 / 3 ^ x * 1048576 * Id_bound n / Id_unit n) 2500) ^ Id_k n
  refine lap_mat H _ (by positivity) (by positivity) ?_
  --> ⊢ min … 2500 ≤ 8 / 3 ^ x * (Id_unit n)⁻¹ * 1024 * 1024 * ∑ ω ∈ S ×ˢ univ, ∑ i, T ω.1 ω.2 i ^ 2
  grw [min_le_left, h, sum_product]; apply le_of_eq; /-> ⊢ (8 / 3 ^ x * 1048576 * ∑ ω ∈ S, ∑ i, ∑ j, T ω i j ^ 2) / Id_unit n = … * ∑ x ∈ S, ∑ y, ∑ i, T (x, y).1 (x, y).2 i ^ 2 -/ ring

theorem sketch (F : FactsId) (hn : n < Id_jobs) (T : Ω → Fin k → Fin k → ℝ)
    (h : ∀ d, Id_trial d n (Id_kind n) = stat (k := Id_k n) S T (seed d 0 ·) (seed d 1 ·)) :
    ∑ ω ∈ S, ∑ i, ∑ j, T ω i j ^ 2 ≤ Id_bound n := by
  refine le_of_not_gt fun l => F.2.2.2.2.1.not_ge ?_
  --> l : Id_bound n < ∑ ω ∈ S, ∑ i, ∑ j, T ω i j ^ 2
  --> ⊢ law.real {draw | ∀ a < Id_jobs / 4 + 1, ∀ b < 4, Id_pass draw (4 * a + b) = 1} ≤ 1 / 10 ^ 9
  have : 0 < Id_mean n := by unfold Id_mean Id_phi; /-> ⊢ 0 < rexp (Id_grid 850 / 5120 - log (1 + 2 * Id_grid 850) / 2) ^ Id_k n + ∑ a ∈ range 10, |Id_alpha n a| * rexp (min (Id_beta a * 1048576 * Id_bound n / Id_unit n) 2500 / 5120 - log (1 + 2 * min (Id_beta a * 1048576 * Id_bound n / Id_unit n) 2500) / 2) ^ Id_k n -/ positivity
  refine le_of_mul_le_mul_right (a := 10 ^ 9 * Id_mean n ^ Id_G n) ?_ (by positivity)
  --> ⊢ … * (10 ^ 9 * Id_mean n ^ Id_G n) ≤ 1 / 10 ^ 9 * (10 ^ 9 * Id_mean n ^ Id_G n)
  let f (y : Fin 2 → Fin (Id_k n) → Fin k → Seed) := exp (-((Id_unit n)⁻¹ * stat S T (y 0) (y 1)))
  refine (markov (e := fun p : Fin (Id_G n) × Fin 2 × Fin (Id_k n) × Fin k => (p.1, [2 * p.2.2.1 + p.2.1 + 1], p.2.2.2))
    (fun _ _ => by simp [Prod.ext_iff]; omega) (fun y => ∏ g, f fun b a i => y (g, b, a, i)) (fun _ => by positivity)
    (by positivity) fun d hd => ?_).trans ?_
  --> d : Draw;  hd : d ∈ {draw | ∀ a < Id_jobs / 4 + 1, ∀ b < 4, Id_pass draw (4 * a + b) = 1}
  --> ⊢ 10 ^ 9 * Id_mean n ^ Id_G n ≤ ∏ g, f fun b a i => (fun i => (Prob.pair (part d (↑i.1, [2 * ↑i.2.2.1 + ↑i.2.1 + 1], ↑i.2.2.2).1) (↑i.1, [2 * ↑i.2.2.1 + ↑i.2.1 + 1], ↑i.2.2.2).2 0).2) (g, b, a, i)
  · have := hd (n / 4) (by omega) (n % 4) (by omega)
    --> this : Id_pass d (4 * (n / 4) + n % 4) = 1
    simp only [Nat.div_add_mod, Id_pass, Ne.ite_eq_left_iff one_ne_zero, hn.not_ge, false_or, V_show, ite_self, sum_range, h] at this
    --> this : rexp ((∑ i, stat S T (fun x => seed (part d ↑i) 0 ↑x) fun x => seed (part d ↑i) 1 ↑x) / Id_unit n) * Id_mean n ^ Id_G n ≤ 1e-9
    grw [(le_div_iff₀' (exp_pos _)).2 this, mul_div, show (10 ^ 9 * 1e-9 : ℝ) = 1 by norm_num, one_div, ← exp_neg, div_eq_inv_mul,
      mul_sum, ← sum_neg_distrib, exp_sum]; /-> ⊢ ∏ x, rexp (-((Id_unit n)⁻¹ * stat S T (fun x_1 => seed (part d ↑x) 0 ↑x_1) fun x_1 => seed (part d ↑x) 1 ↑x_1)) ≤ … -/ rfl
  --> ⊢ (𝔼 y, ∏ g, f fun b a i => y (g, b, a, i)) ≤ 1 / 10 ^ 9 * (10 ^ 9 * Id_mean n ^ Id_G n)
  rw [Fintype.expect_equiv ⟨fun y g b a i => y (g, b, a, i), fun y p => y p.1 p.2.1 p.2.2.1 p.2.2.2, fun _ => rfl, fun _ => rfl⟩ _
    (fun y => ∏ g, f (y g)) (by exact fun _ => rfl), expect_prod fun _ => f, Fin.prod_const]
  --> ⊢ (𝔼 a, f a) ^ Id_G n ≤ 1 / 10 ^ 9 * (10 ^ 9 * Id_mean n ^ Id_G n)
  exact (pow_le_pow_left₀ (by positivity) (lap_stat H F hn T l.le) _).trans_eq (by ring)

end
end Kag.Ident
end

section -- Ident.Exact
/-! The products of the matrices with the noise are exact. -/
namespace Kag.Ident
noncomputable section
open Finset Numerics Lib Rx
open Ten

variable {u i z k l n j s r m a y B N : ℕ}

theorem word_eq {a b c e : ℕ} (h : Limb31 a ∧ Limb31 b) (hc : c < 2 ^ 31) (he : e < 2 ^ 31) : letI w := e + 4294967296 * c
    Kern.w (Id_pack a b + w) - (wz (Id_pack a b) + wz w) = (a - 2 ^ 30) * (c - 2 ^ 30) + (b - 2 ^ 30) * (e - 2 ^ 30) - 2 ^ 62 := by
  have f {w} (a b) (h : w = a + 4294967296 * b ∧ a < 2 ^ 32 ∧ b < 2 ^ 32) : Kern.w w = a * b := by
    clear * - h; refine congrArg₂ _ ?_ ?_ <;> omega
  rw [Id_pack, if_pos (and_assoc.1 h), wz, wz, f (a + e) (b + c), f (a + 2 ^ 30) (b + 2 ^ 30), f (e + 2 ^ 30) (c + 2 ^ 30)]
  --> ⊢ ↑((a + e) * (b + c)) - (↑((a + 2 ^ 30) * (b + 2 ^ 30)) + ↑((e + 2 ^ 30) * (c + 2 ^ 30))) = …
  · push_cast; /-> ⊢ (↑a + ↑e) * (↑b + ↑c) - ((↑a + 1073741824) * (↑b + 1073741824) + (↑e + 1073741824) * (↑c + 1073741824)) = (↑a - 1073741824) * (↑c - 1073741824) + (↑b - 1073741824) * (↑e - 1073741824) - 4611686018427387904 -/ ring
  --> ⊢ 4611686019501129728 + (e + 4294967296 * c) = e + 2 ^ 30 + 4294967296 * (c + 2 ^ 30) ∧ e + 2 ^ 30 < 2 ^ 32 ∧ c + 2 ^ 30 < 2 ^ 32
  all_goals omega

theorem total_rep (C : FactsTenChk) (h : y ≤ 64 * Id_pages) : VM.Rep (Id_total y) (∑ k ∈ range (32 * y), wz (Id_digit k)) := by
  induction y <;> rw [Id_total]
  --> h : 0 ≤ 64 * Id_pages
  --> ⊢ VM.Rep (if 0 = 0 then 0 else K_add (Id_total (0 - 1)) (K_sub (Id_block (0 - 1)) 11400714819323198485)) (∑ k ∈ range (32 * 0), wz (Id_digit k))
  · rfl
  --> a✝ : n✝ ≤ 64 * Id_pages → VM.Rep (Id_total n✝) (∑ k ∈ range (32 * n✝), wz (Id_digit k))
  --> h : n✝ + 1 ≤ 64 * Id_pages
  --> ⊢ VM.Rep (if n✝ + 1 = 0 then 0 else K_add (Id_total (n✝ + 1 - 1)) (K_sub (Id_block (n✝ + 1 - 1)) 11400714819323198485)) (∑ k ∈ range (32 * (n✝ + 1)), wz (Id_digit k))
  next y ih =>
  --> ih : y ≤ 64 * Id_pages → VM.Rep (Id_total y) (∑ k ∈ range (32 * y), wz (Id_digit k))
  --> h : y + 1 ≤ 64 * Id_pages
  --> ⊢ VM.Rep (if y + 1 = 0 then 0 else K_add (Id_total (y + 1 - 1)) (K_sub (Id_block (y + 1 - 1)) 11400714819323198485)) (∑ k ∈ range (32 * (y + 1)), wz (Id_digit k))
  refine ((ih (by omega)).add ((acc_rep (.self _ (by decide)) (C.2.2.2.2.2.1.2 y h)).1.sub (.self _ (by decide)))).of ?_
  --> ⊢ ∑ k ∈ range (32 * y), wz (Id_digit k) + (∑ k ∈ range (31 + 1), wz (Id_digit (32 * y + k)) + ↑11400714819323198485 - ↑11400714819323198485) = ∑ k ∈ range (32 * (y + 1)), wz (Id_digit k)
  rw [add_sub_cancel_right, mul_add_one, sum_range_add _ (32 * y)]

theorem signed_eq {c : ℤ} (h : VM.Rep s (c - (32 * m : ℕ) * 2 ^ 62)) (hc : |c| < 2 ^ 63) : Id_signed (l + 2 * a + 2 * y) s = L_exp l * L_exp (2 * a) * L_exp (2 * y) * c := by
  rw [abs_lt] at hc; unfold VM.Rep at h
  --> h : ↑s = (c - ↑(32 * m) * 2 ^ 62) % 2 ^ 64;  hc : -2 ^ 63 < c ∧ c < 2 ^ 63
  obtain ⟨t, u, rfl⟩ : ∃ t, (s / 9223372036854775808 = t ∧ t < 2) ∧ c = (-1) ^ t * (min s (K_sub 0 s) : ℕ) := by
    rw [Kern.sub_eq (by decide) (by omega)]; by_cases c < 0
    --> h✝ : c < 0
    --> ⊢ ∃ t, (s / 9223372036854775808 = t ∧ t < 2) ∧ c = (-1) ^ t * ↑(min s ((2 ^ 64 + 0 - s) % 2 ^ 64))
    exacts [⟨1, by rw [pow_one]; omega⟩, ⟨0, by rw [pow_zero]; /-> h✝ : ¬c < 0  ⊢ (s / 9223372036854775808 = 0 ∧ 0 < 2) ∧ c = 1 * ↑(min s ((2 ^ 64 + 0 - s) % 2 ^ 64)) -/ omega⟩]
  --> ⊢ Id_signed (l + 2 * a + 2 * y) s = L_exp l * L_exp (2 * a) * L_exp (2 * y) * ↑((-1) ^ t * ↑(min s (K_sub 0 s)))
  clear h hc
  rw [Id_signed, Id_pow, u.1, ← Nat.div_div_eq_div_mul _ 2 2, mul_comm 2, mix_div u.2]; generalize min s _ = x
  --> x : ℕ
  --> ⊢ (-1) ^ ((l + 2 * a + 2 * y) * 2 + t + (l + 2 * a + 2 * y)) * 2 ^ ((l + 2 * a + 2 * y) / 2) * L_exp 0 ^ 3 * ↑x = … * ↑((-1) ^ t * ↑x)
  simp only [exp_eq, Nat.add_mul_div_left _ _ two_pos, Nat.mul_div_cancel_left _ two_pos, zpow_sub₀ (two_ne_zero' ℝ), zpow_natCast]
  --> ⊢ … * 2 ^ (l / 2 + a + y) * ((-1) ^ 0 * (2 ^ (0 / 2) / 2 ^ 512)) ^ 3 * ↑x = (-1) ^ l * (2 ^ (l / 2) / 2 ^ 512) * ((-1) ^ (2 * a) * (2 ^ a / 2 ^ 512)) * ((-1) ^ (2 * y) * (2 ^ y / 2 ^ 512)) * ↑((-1) ^ t * ↑x)
  generalize (512 : ℤ) = z
  --> z : ℤ
  --> ⊢ … * ((-1) ^ 0 * (2 ^ (0 / 2) / 2 ^ z)) ^ 3 * ↑x = (-1) ^ l * (2 ^ (l / 2) / 2 ^ z) * ((-1) ^ (2 * a) * (2 ^ a / 2 ^ z)) * ((-1) ^ (2 * y) * (2 ^ y / 2 ^ z)) * ↑((-1) ^ t * ↑x)
  simp [pow_add]; /-> ⊢ (-1) ^ t * (-1) ^ l * (2 ^ (l / 2) * 2 ^ a * 2 ^ y) * ((2 ^ z) ^ 3)⁻¹ * ↑x = (-1) ^ l * (2 ^ (l / 2) / 2 ^ z) * (2 ^ a / 2 ^ z) * (2 ^ y / 2 ^ z) * ((-1) ^ t * ↑x) -/ ring

def noise (d : Chance.Draw) (r a k : ℕ) : ℝ := Rn_noise (Chance.part d (2 * a + r % 2 + 1)) (2 * k) - 256

variable (R : FactsRand) (d : Chance.Draw)
include R

theorem half_eq (n r a k) : (Id_half d n r a k < 2 ^ 31 ∧ |(Id_half d n r a k - 2 ^ 30 : ℤ)| ≤ Id_abs n r k * 256) ∧
    (Id_half d n r a k - 2 ^ 30 : ℤ) = (Id_mult n r k - 2097152) * noise d r a k := by
  have hm : Id_mult n r k ≤ _ := min_le_right ..
  --> hm : Id_mult n r k ≤ 4194304
  have hx : Rn_noise (Chance.part d (2 * a + r % 2 + 1)) (2 * k) < _ := Prob.sample_lt R (Prob.atom _ _).2
  --> hx : Rn_noise (Chance.part d (2 * a + r % 2 + 1)) (2 * k) < 512
  simp only [Id_half, noise, Id_abs]; generalize Id_mult .. = m, Rn_noise .. = x at *
  --> m x : ℕ;  hm : m ≤ 4194304;  hx : x < 512
  --> ⊢ (m * x + 1610612736 - (256 * m + 2097152 * x) < 2 ^ 31 ∧ |↑(m * x + 1610612736 - (256 * m + 2097152 * x)) - 2 ^ 30| ≤ ↑(m - 2097152 + (2097152 - m)) * 256) ∧ ↑(↑(m * x + 1610612736 - (256 * m + 2097152 * x)) - 2 ^ 30) = (↑m - 2097152) * (↑x - 256)
  have b : |(m - 2097152 : ℤ) * (x - 256)| ≤ (m - 2097152 + (2097152 - m) : ℕ) * 256 := by 
    rw [abs_mul]; /-> ⊢ |↑m - 2097152| * |↑x - 256| ≤ ↑(m - 2097152 + (2097152 - m)) * 256 -/ exact mul_le_mul (abs_le.2 (by omega)) (abs_le.2 (by omega)) (abs_nonneg _) (Nat.cast_nonneg _)
  have e : (m - 2097152 : ℤ) * (x - 256) = (m * x : ℕ) + 2 ^ 29 - 256 * m - 2097152 * x := by push_cast; /-> ⊢ (↑m - 2097152) * (↑x - 256) = ↑m * ↑x + 536870912 - 256 * ↑m - 2097152 * ↑x -/ ring
  rw [abs_le] at b ⊢
  --> b : -(↑(m - 2097152 + (2097152 - m)) * 256) ≤ (↑m - 2097152) * (↑x - 256) ∧ (↑m - 2097152) * (↑x - 256) ≤ …
  --> ⊢ (… ∧ -(↑(m - 2097152 + (2097152 - m)) * 256) ≤ … ∧ … - 2 ^ 30 ≤ ↑(m - 2097152 + (2097152 - m)) * 256) ∧ ↑(↑(m * x + 1610612736 - (256 * m + 2097152 * x)) - 2 ^ 30) = (↑m - 2097152) * (↑x - 256)
  exact ⟨by omega, .trans (b := (((m - 2097152) * (x - 256) : ℤ) : ℝ)) (congrArg _ (by omega)) (by simp)⟩

variable (C : FactsTenChk) (F : FactsId) (ha : a < Id_k n) (hN : Id_hi (Id_win n r) ≤ N ∧ Id_mass n r < 33554432) (hi : 64 * (z % 64) + i % 64 = i)
include C F ha hN hi

theorem level_eq (H : Id_holds z N l = 1) (c e) : Id_trial.level d n j (Id_strip (16 * z + l)) (Id_win n r) (i % 64) (r * Id_k n + a) (c + 2 * e) =
    ∑ k ∈ range 4096, (dig30 z i l k - 2 ^ 30 : ℤ) * L_exp (2 * e) * (L_exp c * noise d r a k * Id_part n r k) := by
  have D {B y j} := @digit_eq i z l j y B N C H hi _ rfl
  --> D : ∀ {B y j : ℕ}, Id_lo (Id_strip (16 * z + l)) ≤ B ∧ B < Id_hi (Id_strip (16 * z + l)) → y / 32 = 64 * Id_y (Id_strip (16 * z + l)) + (i % 64 * (Id_hi (Id_strip (16 * z + l)) - Id_lo (Id_strip (16 * z + l))) + (B - Id_lo (Id_strip (16 * z + l)))) → 64 * B + y % 32 * 2 = j → y / 32 < 64 * Id_pages ∧ Id_digit y = Id_pack (dig30 z i l j) (dig30 z i l (j + 1)) ∧ Limb31 (dig30 z i l j) ∧ Limb31 (dig30 z i l (j + 1))
  rw [Id_holds, Ne.ite_eq_left_iff one_ne_zero] at H
  --> H : (∀ k < Id_hi (Id_strip (16 * z + l)) - Id_lo (Id_strip (16 * z + l)), Id_y (Id_strip (16 * z + l)) + k < Id_pages ∧ Id_page (Id_y (Id_strip (16 * z + l)) + k) = 16 * z + l) ∧ (∀ B < N, l < Id_span (64 * z + B) % 16 ∨ Id_span (64 * z + B) / 16 ≤ l ∨ Id_lo (Id_strip (16 * z + l)) ≤ B ∧ B < Id_hi (Id_strip (16 * z + l))) ∧ l < 16
  replace H := H.2.1
  --> H : ∀ B < N, l < Id_span (64 * z + B) % 16 ∨ Id_span (64 * z + B) / 16 ≤ l ∨ Id_lo (Id_strip (16 * z + l)) ≤ B ∧ B < Id_hi (Id_strip (16 * z + l))
  simp only [Id_trial.level, Id_part, Id_mass] at hN ⊢
  --> hN : Id_hi (Id_win n r) ≤ N ∧ ∑ k ∈ range (64 * Id_hi (Id_win n r)), Id_abs n r k < 33554432
  --> ⊢ (long)
  generalize Id_strip _ = w, hv : Id_win n r = v at *
  --> w v : ℕ;  hv : Id_win n r = v;  hN : Id_hi v ≤ N ∧ ∑ k ∈ range (64 * Id_hi v), Id_abs n r k < 33554432
  --> D : ∀ {B y j : ℕ}, Id_lo w ≤ B ∧ B < Id_hi w → y / 32 = 64 * Id_y w + (i % 64 * (Id_hi w - Id_lo w) + (B - Id_lo w)) → …
  --> H : ∀ B < N, l < Id_span (64 * z + B) % 16 ∨ Id_span (64 * z + B) / 16 ≤ l ∨ Id_lo w ≤ B ∧ B < Id_hi w
  --> ⊢ (long)
  have b : Id_hi v < 64 := Nat.mod_lt _ (by simp)
  generalize hB : max (Id_lo w) _ = B
  --> B : ℕ;  hB : max (Id_lo w) (Id_lo v) = B
  --> ⊢ (if min (Id_hi w) (Id_hi v) - B = 0 then 0 else Id_signed (c + 2 * e + 2 * Id_y v) (Id_trial.exact d n j (64 * Id_y w + (i % 64 * (Id_hi w - Id_lo w) + (B - Id_lo w))) (64 * (r * Id_k n + a) + B) (min (Id_hi w) (Id_hi v) - B))) = ∑ k ∈ range 4096, … * (L_exp c * noise d r a k * if Id_lo v ≤ k / 64 ∧ k / 64 < Id_hi v then L_exp (2 * Id_y v) * (↑(Id_mult n r k) - 2097152) else 0)
  generalize hm : min (Id_hi w) _ - B = m, hy : 64 * Id_y w + _ = y, hx : r * Id_k n + a = x
  --> m y x : ℕ;  hm : min (Id_hi w) (Id_hi v) - B = m
  --> hy : 64 * Id_y w + (i % 64 * (Id_hi w - Id_lo w) + (B - Id_lo w)) = y;  hx : r * Id_k n + a = x
  --> ⊢ (if m = 0 then 0 else Id_signed (c + 2 * e + 2 * Id_y v) (Id_trial.exact d n j y (64 * x + B) m)) = …
  clear hi
  rw [← sum_subset (s₁ := Ico (64 * B) (64 * B + 32 * m * 2)) (fun _ => by rw [mem_Ico, mem_range]; omega) fun k _ y => by
    --> hy : 64 * Id_y w + (i % 64 * (Id_hi w - Id_lo w) + (B - Id_lo w)) = y✝;  k : ℕ;  x✝ : k ∈ range 4096
    --> y : k ∉ Ico (64 * B) (64 * B + 32 * m * 2)
    --> ⊢ ↑(↑(dig30 z i l k) - 2 ^ 30) * L_exp (2 * e) * (L_exp c * noise d r a k * if Id_lo v ≤ k / 64 ∧ k / 64 < Id_hi v then L_exp (2 * Id_y v) * (↑(Id_mult n r k) - 2097152) else 0) = 0
    rw [mem_Ico] at y; split; swap; /-> y : ¬(64 * B ≤ k ∧ k < 64 * B + 32 * m * 2);  h✝ : ¬(Id_lo v ≤ k / 64 ∧ k / 64 < Id_hi v)  ⊢ ↑(↑(dig30 z i l k) - 2 ^ 30) * L_exp (2 * e) * (L_exp c * noise d r a k * 0) = 0 -/ simp
    --> y : ¬(64 * B ≤ k ∧ k < 64 * B + 32 * m * 2);  h✝ : Id_lo v ≤ k / 64 ∧ k / 64 < Id_hi v
    --> ⊢ … * (L_exp c * noise d r a k * (L_exp (2 * Id_y v) * (↑(Id_mult n r k) - 2097152))) = 0
    rw [dig30, if_neg (by have := H (k / 64); omega)]; /-> ⊢ ↑(↑1073741824 - 2 ^ 30) * L_exp (2 * e) * … = 0 -/ norm_num]
  --> ⊢ … = ∑ x ∈ Ico (64 * B) (64 * B + 32 * m * 2), ↑(↑(dig30 z i l x) - 2 ^ 30) * L_exp (2 * e) * (L_exp c * noise d r a x * if Id_lo v ≤ x / 64 ∧ x / 64 < Id_hi v then L_exp (2 * Id_y v) * (↑(Id_mult n r x) - 2097152) else 0)
  split; /-> h✝ : m = 0  ⊢ 0 = ∑ x ∈ Ico (64 * B) (64 * B + 32 * m * 2), ↑(↑(dig30 z i l x) - 2 ^ 30) * L_exp (2 * e) * (L_exp c * noise d r a x * if Id_lo v ≤ x / 64 ∧ x / 64 < Id_hi v then L_exp (2 * Id_y v) * (↑(Id_mult n r x) - 2097152) else 0) -/ simp [*]
  --> h✝ : ¬m = 0
  --> ⊢ Id_signed (c + 2 * e + 2 * Id_y v) (Id_trial.exact d n j y (64 * x + B) m) = ∑ x ∈ Ico (64 * B) (64 * B + 32 * m * 2), ↑(↑(dig30 z i l x) - 2 ^ 30) * L_exp (2 * e) * (L_exp c * noise d r a x * if Id_lo v ≤ x / 64 ∧ x / 64 < Id_hi v then L_exp (2 * Id_y v) * (↑(Id_mult n r x) - 2097152) else 0)
  replace D (k) (hk : k < 32 * m) := @D (B + k / 32) (32 * y + k) (64 * B + k * 2) (by omega) (by omega) (by omega)
  --> D : ∀ k < 32 * m, (32 * y + k) / 32 < 64 * Id_pages ∧ Id_digit (32 * y + k) = Id_pack (dig30 z i l (64 * B + k * 2)) (dig30 z i l (64 * B + k * 2 + 1)) ∧ Limb31 (dig30 z i l (64 * B + k * 2)) ∧ Limb31 (dig30 z i l (64 * B + k * 2 + 1))
  clear hy H
  let f k := (dig30 z i l k - 2 ^ 30 : ℤ) * (Id_half d n r a k - 2 ^ 30)
  have h := half_eq R d n r a
  --> h : ∀ (k : ℕ), (Id_half d n r a k < 2 ^ 31 ∧ |↑(Id_half d n r a k) - 2 ^ 30| ≤ ↑(Id_abs n r k) * 256) ∧ ↑(↑(Id_half d n r a k) - 2 ^ 30) = (↑(Id_mult n r k) - 2097152) * noise d r a k
  rw [signed_eq (c := ∑ k ∈ Ico (64 * B) (64 * B + 32 * m * 2), f k) (m := m), Int.cast_sum, mul_sum]
  --> ⊢ ∑ i ∈ Ico (64 * B) (64 * B + 32 * m * 2), L_exp c * L_exp (2 * e) * L_exp (2 * Id_y v) * ↑(f i) = …
  · refine c1 fun k hk => ?_
    --> k : ℕ;  hk : k ∈ Ico (64 * B) (64 * B + 32 * m * 2)
    --> ⊢ … * ↑(f k) = ↑(↑(dig30 z i l k) - 2 ^ 30) * L_exp (2 * e) * (L_exp c * noise d r a k * if Id_lo v ≤ k / 64 ∧ k / 64 < Id_hi v then L_exp (2 * Id_y v) * (↑(Id_mult n r k) - 2097152) else 0)
    rw [mem_Ico] at hk; rw [if_pos (by omega), Int.cast_mul, (h k).2]; /-> hk : 64 * B ≤ k ∧ k < 64 * B + 32 * m * 2  ⊢ … * (↑(↑(dig30 z i l k) - 2 ^ 30) * ((↑(Id_mult n r k) - 2097152) * noise d r a k)) = … * (L_exp c * noise d r a k * (L_exp (2 * Id_y v) * (↑(Id_mult n r k) - 2097152))) -/ ring
  --> ⊢ VM.Rep … (∑ k ∈ Ico (64 * B) (64 * B + 32 * m * 2), f k - ↑(32 * m) * 2 ^ 62)
  · have X (k) (hk : k < 32 * m) : Id_trial.X d n j (32 * (64 * x + B) + k) = Id_half d n r a (64 * B + k * 2 + 1) + 4294967296 * Id_half d n r a (64 * B + k * 2) := by
      generalize h : 32 * _ + k = q
      --> q : ℕ;  h : 32 * (64 * x + B) + k = q
      --> ⊢ Id_trial.X d n j q = Id_half d n r a (64 * B + k * 2 + 1) + 4294967296 * Id_half d n r a (64 * B + k * 2)
      simp only [Id_trial.X, Id_trial.K, show q / 2048 = x ∧ q % 2048 * 2 = 64 * B + k * 2 by omega, ← hx, mix_div ha, mix_mod ha, hv]
      --> ⊢ (if Id_lo v ≤ (64 * B + k * 2) / 64 ∧ (64 * B + k * 2) / 64 < Id_hi v then … else 0) = Id_half d n r a (64 * B + k * 2 + 1) + 4294967296 * Id_half d n r a (64 * B + k * 2)
      exact if_pos (by omega)
    have M (y q m) : VM.Rep (Id_trial.mul d n j y q m) (∑ k ∈ range m, Kern.w (Id_digit (y + k) + Id_trial.X d n j (q + k))) := by
      rw [Id_trial.mul, Kern.dot_def, ← Nat.cast_sum]; /-> ⊢ VM.Rep ((∑ k ∈ range m, Kern.w …) % 2 ^ 64) ↑(∑ x ∈ range m, Kern.w (Id_digit (y + x) + Id_trial.X d n j (q + x))) -/ exact .mod _
    have S (B) (h : B ≤ Id_hi v) : VM.Rep (Id_trial.S d n j (64 * x + B)) (∑ k ∈ range (32 * B), wz (Id_trial.X d n j (2048 * x + k))) := by
      simp only [Id_trial.S, Id_trial.K, show (64 * x + B) / 64 = x ∧ (64 * x + B) % 64 = B by omega, show x / Id_k n = r from hx ▸ mix_div ha, hv, if_pos h]
      --> ⊢ VM.Rep (Id_trial.mul d n j 256 (2048 * x) (32 * B)) …
      exact (M ..).of (sum_congr rfl fun k hk => by rw [mem_range] at hk; /-> k : ℕ;  hk : k < 32 * B  ⊢ ↑(Kern.w (Id_digit (256 + k) + Id_trial.X d n j (2048 * x + k))) = wz (Id_trial.X d n j (2048 * x + k)) -/ rw [F.1.2 k (by omega), wz])
    have := (D (32 * m - 1) (by omega)).1
    --> this : (32 * y + (32 * m - 1)) / 32 < 64 * Id_pages
    rw [Id_trial.exact, add_assoc]
    --> ⊢ VM.Rep (K_sub (Id_trial.mul d n j (32 * y) (32 * (64 * x + B)) (32 * m)) (K_add (K_sub (Id_total (y + m)) (Id_total y)) (K_sub (Id_trial.S d n j (64 * x + (B + m))) (Id_trial.S d n j (64 * x + B))))) …
    refine ((M ..).sub (((total_rep C (by omega)).sub (total_rep C (by omega))).add ((S _ (by omega)).sub (S _ (by omega))))).of ?_
    --> ⊢ ∑ k ∈ range (32 * m), ↑(Kern.w (Id_digit (32 * y + k) + Id_trial.X d n j (32 * (64 * x + B) + k))) - (∑ k ∈ range (32 * (y + m)), wz (Id_digit k) - ∑ k ∈ range (32 * y), wz (Id_digit k) + (∑ k ∈ range (32 * (B + m)), wz (Id_trial.X d n j (2048 * x + k)) - ∑ k ∈ range (32 * B), wz (Id_trial.X d n j (2048 * x + k)))) = … - ↑(32 * m) * 2 ^ 62
    simp only [mul_add 32 _ m, sum_range_add, add_sub_cancel_left]
    --> ⊢ … - (∑ x ∈ range (32 * m), wz (Id_digit (32 * y + x)) + ∑ x_1 ∈ range (32 * m), wz (Id_trial.X d n j (2048 * x + (32 * B + x_1)))) = …
    rw [← sum_add_distrib, ← sum_sub_distrib, sum_congr (g := fun k => f (64 * B + k * 2) + f (64 * B + k * 2 + 1) - 2 ^ 62) rfl fun k hk => ?_]
    --> ⊢ ∑ k ∈ range (32 * m), (f (64 * B + k * 2) + f (64 * B + k * 2 + 1) - 2 ^ 62) = …
    · clear_value f
      induction 32 * m; /-> ⊢ ∑ k ∈ range 0, … = ∑ k ∈ Ico (64 * B) (64 * B + 0 * 2), f k - ↑0 * 2 ^ 62 -/ simp
      --> a✝ : ∑ k ∈ range n✝, (f (64 * B + k * 2) + f (64 * B + k * 2 + 1) - 2 ^ 62) = ∑ k ∈ Ico (64 * B) (64 * B + n✝ * 2), f k - ↑n✝ * 2 ^ 62
      --> ⊢ ∑ k ∈ range (n✝ + 1), … = ∑ k ∈ Ico (64 * B) (64 * B + (n✝ + 1) * 2), f k - ↑(n✝ + 1) * 2 ^ 62
      next t ih => rw [sum_range_succ, ih]; simp only [sum_Ico_eq_sum_range, Nat.add_sub_cancel_left, add_one_mul, sum_range_succ]; push_cast; /-> t : ℕ;  ih : ∑ k ∈ range t, (f (64 * B + k * 2) + f (64 * B + k * 2 + 1) - 2 ^ 62) = ∑ k ∈ Ico (64 * B) (64 * B + t * 2), f k - ↑t * 2 ^ 62  ⊢ ∑ x ∈ range (t * 2), f (64 * B + x) - ↑t * 4611686018427387904 + (f (64 * B + t * 2) + f (64 * B + t * 2 + 1) - 4611686018427387904) = ∑ x ∈ range (t * 2), f (64 * B + x) + f (64 * B + t * 2) + f (64 * B + (t * 2 + 1)) - (↑t + 1) * 4611686018427387904 -/ ring_nf
    --> k : ℕ;  hk : k ∈ range (32 * m)
    --> ⊢ … - (wz (Id_digit (32 * y + k)) + wz (Id_trial.X d n j (2048 * x + (32 * B + k)))) = f (64 * B + k * 2) + f (64 * B + k * 2 + 1) - 2 ^ 62
    rw [mem_range] at hk
    --> hk : k < 32 * m
    rw [show 2048 * x + (32 * B + k) = 32 * (64 * x + B) + k by ring, X k hk, (D k hk).2.1]
    --> ⊢ ↑(Kern.w (Id_pack (dig30 z i l (64 * B + k * 2)) (dig30 z i l (64 * B + k * 2 + 1)) + (Id_half d n r a (64 * B + k * 2 + 1) + 4294967296 * Id_half d n r a (64 * B + k * 2)))) - (wz (Id_pack (dig30 z i l (64 * B + k * 2)) (dig30 z i l (64 * B + k * 2 + 1))) + wz (Id_half d n r a (64 * B + k * 2 + 1) + 4294967296 * Id_half d n r a (64 * B + k * 2))) = …
    exact word_eq (D k hk).2.2 (h _).1.1 (h _).1.1
  --> ⊢ |∑ k ∈ Ico (64 * B) (64 * B + 32 * m * 2), f k| < 2 ^ 63
  grw [abs_sum_le_sum_abs, sum_le_sum (g := fun k => (2 ^ 30 * (Id_abs n r k * 256) : ℤ)) fun k hk => ?_, ← mul_sum, ← sum_mul, ← Nat.cast_sum,
    sum_le_sum_of_subset (t := range (64 * Id_hi v)) fun _ => by rw [mem_Ico, mem_range]; /-> ⊢ 64 * B ≤ x✝ ∧ x✝ < 64 * B + 32 * m * 2 → x✝ < 64 * Id_hi v -/ omega]
  --> ⊢ 2 ^ 30 * (↑(∑ x ∈ range (64 * Id_hi v), Id_abs n r x) * 256) < 2 ^ 63
  · omega
  --> k : ℕ;  hk : k ∈ Ico (64 * B) (64 * B + 32 * m * 2)  ⊢ |f k| ≤ 2 ^ 30 * (↑(Id_abs n r k) * 256)
  rw [mem_Ico] at hk
  --> hk : 64 * B ≤ k ∧ k < 64 * B + 32 * m * 2
  have g := (D (k / 2 - 32 * B) (by omega)).2.2
  --> g : Limb31 (dig30 z i l (64 * B + (k / 2 - 32 * B) * 2)) ∧ Limb31 (dig30 z i l (64 * B + (k / 2 - 32 * B) * 2 + 1))
  generalize e : 64 * B + _ * 2 = t at g
  --> t : ℕ;  e : 64 * B + (k / 2 - 32 * B) * 2 = t
  --> g : Limb31 (dig30 z i l t) ∧ Limb31 (dig30 z i l (t + 1))
  refine (abs_mul _ _).trans_le (mul_le_mul ?_ (h k).1.2 (abs_nonneg _) (by decide))
  --> ⊢ |↑(dig30 z i l k) - 2 ^ 30| ≤ 2 ^ 30
  obtain rfl | rfl : k = t ∨ k = t + 1 := by omega
  all_goals clear * - g; rw [abs_le]; omega

theorem levels_eq {v} (hz : v / 1048576 * 64 + i / 64 = z) (b : i < 4096) (H : N = Id_wide z ∧ 0 < N) (c) :
    Id_trial.levels d n j z (Id_win n r) (i % 64) (r * Id_k n + a) c = ∑ k ∈ range 4096, Tn_val v i k * (L_exp c * noise d r a k * Id_part n r k) := by
  obtain ⟨rfl, H⟩ := H
  --> hN : Id_hi (Id_win n r) ≤ Id_wide z ∧ Id_mass n r < 33554432;  H : 0 < Id_wide z
  refine (c1 fun l hl => level_eq R d C F ha hN hi ((wired C H).2.2 l (mem_range.1 hl)) _ _).trans (c2 fun k hk => ?_)
  --> k : ℕ;  hk : k ∈ range 4096
  --> ⊢ ∑ a_1 ∈ range (Id_levs z), ↑(↑(dig30 z i a_1 k) - 2 ^ 30) * L_exp (2 * (Id_e z + 30 * a_1)) * … = Tn_val v i k * (L_exp c * noise d r a k * Id_part n r k)
  rw [← sum_mul, Id_part]; split; swap; /-> h✝ : ¬(Id_lo (Id_win n r) ≤ k / 64 ∧ k / 64 < Id_hi (Id_win n r))  ⊢ (∑ i_1 ∈ range (Id_levs z), ↑(↑(dig30 z i i_1 k) - 2 ^ 30) * L_exp (2 * (Id_e z + 30 * i_1))) * (L_exp c * noise d r a k * 0) = Tn_val v i k * (L_exp c * noise d r a k * 0) -/ simp
  --> h✝ : Id_lo (Id_win n r) ≤ k / 64 ∧ k / 64 < Id_hi (Id_win n r)
  --> ⊢ (∑ i_1 ∈ range (Id_levs z), ↑(↑(dig30 z i i_1 k) - 2 ^ 30) * L_exp (2 * (Id_e z + 30 * i_1))) * (L_exp c * noise d r a k * (L_exp (2 * Id_y (Id_win n r)) * (↑(Id_mult n r k) - 2097152))) = Tn_val v i k * (L_exp c * noise d r a k * (L_exp (2 * Id_y (Id_win n r)) * (↑(Id_mult n r k) - 2097152)))
  rw [(get_eq C (by omega) hz ⟨b, mem_range.1 hk⟩).1]

end
end Kag.Ident
end

section -- Ident.Main
/-! What num/Id.py certifies. -/
namespace Kag.Ident
noncomputable section
open Finset Numerics Lib Rx Ten

variable {n j s p i t : ℕ}

def wt (n b r i : ℕ) : ℝ := if i < Tn_m (Id_sp (Id_kind n) b) r then Id_w n b (Tn_cl (Id_sp (Id_kind n) b) r i) else 0

def term (j x : ℕ) (b c : Ix) (t : ℕ) : ℝ := ∑ f ∈ range (Tn_np (Id_T j (2 * t))), if Tn_r (Id_T j (2 * t)) f = b.1 then
  ∑ g ∈ range (Tn_np (Id_T j (2 * t + 1))), if Tn_c (Id_T j (2 * t + 1)) g = c.1 then
    (∑ i ∈ range (Tn_m (S_col (Id_T j (2 * t))) (Tn_c (Id_T j (2 * t)) f)), L_view (Tn_view (Id_T j (2 * t)) f) b.2.1 i *
      L_view (Tn_view (Id_T j (2 * t + 1)) g) i c.2.1) * Id_cg 1 j x b.2.2 c.2.2 t f g else 0 else 0

theorem shapes : ∀ j ∈ [0, 2, 4, 5], ∀ s < 4, Id_T j s < S_tens ∧
    Id_sp j (s % 2) = if s % 2 = 0 then S_row (Id_T j s) else S_col (Id_T j s) := by decide +kernel

theorem term_zero {x : ℕ} {b c : Ix} (h : Id_zero j x b.1 b.2.2 c.1 c.2.2 = 1) (l : x < S_th (Id_T j 3) ∧ b.2.2 ≤ 2 * b.1 ∧ c.2.2 ≤ 2 * c.1) :
    ∑ t ∈ range 2, term j x b c t = 0 := by
  simp only [Id_zero, Ne.ite_eq_left_iff one_ne_zero, Ne.ite_eq_left_iff zero_ne_one, sum_eq_zero_iff, l.1.not_ge, l.2.1.not_gt, l.2.2.not_gt, false_or] at h
  --> h : ∀ i ∈ range 2, ∀ i_1 ∈ range (Tn_np (Id_T j (2 * i))), ∀ i_2 ∈ range (Tn_np (Id_T j (2 * i + 1))), Tn_r (Id_T j (2 * i)) i_1 ≠ b.1 ∨ Tn_c (Id_T j (2 * i + 1)) i_2 ≠ c.1 ∨ Id_cg 2 j x b.2.2 c.2.2 i i_1 i_2 = 0
  refine sum_eq_zero fun t ht => sum_eq_zero fun f hf => ite_eq_right_iff.2 fun a => sum_eq_zero fun g hg => ite_eq_right_iff.2 fun b => mul_eq_zero_of_right _ ?_
  --> l : x < S_th (Id_T j 3) ∧ b✝.2.2 ≤ 2 * b✝.1 ∧ c.2.2 ≤ 2 * c.1
  --> h : ∀ i ∈ range 2, ∀ i_1 ∈ range (Tn_np (Id_T j (2 * i))), ∀ i_2 ∈ range (Tn_np (Id_T j (2 * i + 1))), Tn_r (Id_T j (2 * i)) i_1 ≠ b✝.1 ∨ Tn_c (Id_T j (2 * i + 1)) i_2 ≠ c.1 ∨ Id_cg 2 j x b✝.2.2 c.2.2 i i_1 i_2 = 0
  --> t : ℕ;  ht : t ∈ range 2;  f : ℕ;  hf : f ∈ range (Tn_np (Id_T j (2 * t)))
  --> a : Tn_r (Id_T j (2 * t)) f = b✝.1;  g : ℕ;  hg : g ∈ range (Tn_np (Id_T j (2 * t + 1)))
  --> b : Tn_c (Id_T j (2 * t + 1)) g = c.1  ⊢ Id_cg 1 j x b✝.2.2 c.2.2 t f g = 0
  replace h := ((h t ht f hf g hg).neg_resolve_left a).neg_resolve_left b
  --> h : Id_cg 2 j x b✝.2.2 c.2.2 t f g = 0
  simp only [Id_cg, ite_eq_right_iff, ← sum_product', sum_eq_zero_iff_of_nonneg fun _ _ => sq_nonneg (_ : ℝ), sq_eq_zero_iff, pow_one] at h ⊢
  --> h : f < Tn_np (Id_T j (2 * t)) ∧ g < Tn_np (Id_T j (2 * t + 1)) ∧ Tn_r (Id_T j (2 * t + 1)) g = Tn_c (Id_T j (2 * t)) f → ∀ i ∈ range (S_th (Id_T j (2 * t))) ×ˢ range (S_th (Id_T j (2 * t + 1))) ×ˢ range (2 * Tn_c (Id_T j (2 * t)) f + 1), Id_U j t x i.1 i.2.1 * Tn_cg (Id_T j (2 * t)) f i.1 b✝.2.2 i.2.2 * Tn_cg (Id_T j (2 * t + 1)) g i.2.1 i.2.2 c.2.2 = 0
  --> ⊢ f < Tn_np (Id_T j (2 * t)) ∧ g < Tn_np (Id_T j (2 * t + 1)) ∧ Tn_r (Id_T j (2 * t + 1)) g = Tn_c (Id_T j (2 * t)) f → ∑ x_1 ∈ range (S_th (Id_T j (2 * t))) ×ˢ range (S_th (Id_T j (2 * t + 1))) ×ˢ range (2 * Tn_c (Id_T j (2 * t)) f + 1), Id_U j t x x_1.1 x_1.2.1 * Tn_cg (Id_T j (2 * t)) f x_1.1 b✝.2.2 x_1.2.2 * Tn_cg (Id_T j (2 * t + 1)) g x_1.2.1 x_1.2.2 c.2.2 = 0
  exact fun e => sum_eq_zero (h e)

theorem nth_sum (j s r) (g : ℕ → ℝ) : ∑ i ∈ range (Id_cnt j s r), g (Id_nth j s r i) = ∑ f ∈ range (Tn_np (Id_T j s)), if Id_side j s f = r then g f else 0 := by
  rw [← sum_filter, ← Dress.sum_nth]; simp only [Id_cnt, Id_nth, Id_rank, Nat.count_eq_card_filter_range, card_filter]; congr!

variable (h : Hyp)
include h

theorem term_entry (hT : Id_T j (2 * t) < S_tens) (x b c) : term j x b c t = ∑ y ∈ range (S_th (Id_T j (2 * t))), ∑ z ∈ range (S_th (Id_T j (2 * t + 1))),
    Id_U j t x y z * ∑ d ∈ sp (S_col (Id_T j (2 * t))), entry (Id_T j (2 * t)) y b d * entry (Id_T j (2 * t + 1)) z d c := by
  simp only [entry, Tn_entry, sum_mul_sum]
  simp only [mul_sum _ _ (Id_U ..), term, ite_sum_zero _ (range (Tn_np _))]
  refine .symm (c4 fun f hf => c4 fun g hg => ?_)
  --> f : ℕ;  hf : f ∈ range (Tn_np (Id_T j (2 * t)));  g : ℕ;  hg : g ∈ range (Tn_np (Id_T j (2 * t + 1)))
  --> ⊢ (long)
  rw [c1 fun _ _ => c1 fun _ _ => (sum_sp ..).trans (sum_eq_single_of_mem _ (mem_range.2 (h.piece hT (mem_range.1 hf)).c) fun j _ n => by simp [n.symm])]
  simp only [Id_cg, mem_range.1 hf, mem_range.1 hg, true_and]; ring_sums

variable (R : FactsRand) (F : FactsId)
include R F

theorem U_eq (hn : n < Id_jobs) (hj : Id_kind n ∈ [0, 2, 4, 5]) (d) {a b M} (ha : a < Id_k n) (hM : M = 4096) (hs : s < 4 ∧ s % 2 = b) : letI T := Id_T (Id_kind n) s
    p < Tn_np T → i < (if b = 0 then Tn_m (S_col T) (Tn_c T p) else Tn_m (S_row T) (Tn_r T p)) → Id_trial.U d n j (64 * Id_y0 (128 * n + 32 * s + p) + i) a =
      lin (fun k : Fin M => L_view (if b = 0 then Tn_flip (Tn_view T p) else Tn_view T p) i k * wt n b (if b = 0 then Tn_r T p else Tn_c T p) k) (seed d b a) := by
  intro hp hi
  --> hp : p < Tn_np (Id_T (Id_kind n) s)
  --> hi : i < if b = 0 then Tn_m (S_col (Id_T (Id_kind n) s)) (Tn_c (Id_T (Id_kind n) s) p) else Tn_m (S_row (Id_T (Id_kind n) s)) (Tn_r (Id_T (Id_kind n) s) p)
  obtain ⟨hT, S⟩ := shapes _ hj s hs.1
  --> hT : Id_T (Id_kind n) s < S_tens
  --> S : Id_sp (Id_kind n) (s % 2) = if s % 2 = 0 then S_row (Id_T (Id_kind n) s) else S_col (Id_T (Id_kind n) s)
  have P := h.piece hT hp
  --> P : Piece (Id_T (Id_kind n) s) p
  have := (F.1.1 (128 * n + 32 * s) (by rw [Id_us]; omega)).imp_right (·.1.2)
  --> this : Tn_np (Id_ten (128 * n + 32 * s)) ≤ (128 * n + 32 * s) % 32 ∨ Tn_np (Id_ten (128 * n + 32 * s)) ≤ 32
  simp only [Id_ten, show (128 * n + 32 * s) / 128 = n ∧ (128 * n + 32 * s) / 32 % 4 = s by omega, hs] at this S
  --> this : Tn_np (Id_T (Id_kind n) s) ≤ (128 * n + 32 * s) % 32 ∨ Tn_np (Id_T (Id_kind n) s) ≤ 32
  --> S : Id_sp (Id_kind n) b = if b = 0 then S_row (Id_T (Id_kind n) s) else S_col (Id_T (Id_kind n) s)
  simp only [Id_trial.U]
  generalize hu : 128 * n + 32 * s + p = u
  --> u : ℕ;  hu : 128 * n + 32 * s + p = u
  --> ⊢ (if (Id_tile n ((64 * Id_y0 u + i) / 64) * 64 + (64 * Id_y0 u + i) % 64) % 4096 < Id_m ((Id_tile n ((64 * Id_y0 u + i) / 64) * 64 + (64 * Id_y0 u + i) % 64) / 4096) then Id_trial.row d n j ((Id_tile n ((64 * Id_y0 u + i) / 64) * 64 + (64 * Id_y0 u + i) % 64) / 4096) ((Id_tile n ((64 * Id_y0 u + i) / 64) * 64 + (64 * Id_y0 u + i) % 64) % 4096) a else 0) = …
  have e : u < Id_us ∧ u / 128 = n ∧ u / 32 % 4 = s ∧ u / 32 % 2 = b ∧ u % 32 = p := by rw [Id_us]; /-> ⊢ u < 128 * Id_jobs ∧ u / 128 = n ∧ u / 32 % 4 = s ∧ u / 32 % 2 = b ∧ u % 32 = p -/ omega
  have k := F.1.1 u e.1
  --> k : Tn_np (Id_ten u) ≤ u % 32 ∨ (Id_m u ≤ 4096 ∧ Tn_np (Id_ten u) ≤ 32) ∧ (∀ k < 4096, ∑ x ∈ range (Id_rs u), Id_part (u / 128) (Id_r u x) k = Id_col (u / 128) (u / 32 % 2) (Id_sec u) (L_cs (Id_view u)) k) ∧ (∀ x < Id_rs u, Id_hi (Id_win (u / 128) (Id_r u x)) ≤ Id_n u ∧ Id_mass (u / 128) (Id_r u x) < 33554432) ∧ ∀ A < (Id_m u + 63) / 64, Id_tile (u / 128) (Id_y0 u + A) = u * 64 + A ∧ max (Id_n u) 1 ≤ Id_wide (Id_z u A)
  have v := Id_view.eq_1 u
  --> v : Id_view u = if u / 32 % 2 = 0 then Tn_flip (if u % 32 < Tn_np (Id_ten u) then Tn_view (Id_ten u) (u % 32) else 0) else if u % 32 < Tn_np (Id_ten u) then Tn_view (Id_ten u) (u % 32) else 0
  simp only [Id_ten, Id_sec, e, hp, if_true, ← hM] at v k
  --> v : Id_view u = if b = 0 then Tn_flip (Tn_view (Id_T (Id_kind n) s) p) else Tn_view (Id_T (Id_kind n) s) p
  obtain ⟨l, c, N, H⟩ := k.resolve_left hp.not_ge
  --> l : Id_m u ≤ M ∧ Tn_np (Id_T (Id_kind n) s) ≤ 32
  --> c : ∀ k < M, ∑ x ∈ range (Id_rs u), Id_part n (Id_r u x) k = Id_col n b (if b = 0 then Tn_r (Id_T (Id_kind n) s) p else Tn_c (Id_T (Id_kind n) s) p) (L_cs (Id_view u)) k
  --> N : ∀ x < Id_rs u, Id_hi (Id_win n (Id_r u x)) ≤ Id_n u ∧ Id_mass n (Id_r u x) < 33554432
  --> H : ∀ A < (Id_m u + 63) / 64, Id_tile n (Id_y0 u + A) = u * 64 + A ∧ max (Id_n u) 1 ≤ Id_wide (Id_z u A)
  have m : i < Id_m u := by
    rw [Id_m, v]; /-> ⊢ i < L_size (Tn_rt (if b = 0 then Tn_flip (Tn_view (Id_T (Id_kind n) s) p) else Tn_view (Id_T (Id_kind n) s) p)) -/ split_ifs at hi ⊢ <;> simp only [rt_flip, P.good.rt, P.good.ct, h.size P.r, h.size P.c, hi]
  have z : Id_z u (i / 64) % 64 = i / 64 := mix_mod (by omega)
  replace H := H (i / 64) (by omega)
  --> H : Id_tile n (Id_y0 u + i / 64) = u * 64 + i / 64 ∧ max (Id_n u) 1 ≤ Id_wide (Id_z u (i / 64))
  have t x : Id_r u 0 + 2 * x = Id_r u x := by unfold Id_r; /-> ⊢ 2 * (Id_r0 u + 0) + u / 32 % 2 + 2 * x = 2 * (Id_r0 u + x) + u / 32 % 2 -/ ring
  simp only [Nat.mul_add_div (show 64 > 0 by decide), Nat.mul_add_mod, H.1, Id_trial.row, Id_trial.K, t, if_pos m,
    show (u * 64 + i / 64) * 64 + i % 64 = u * 4096 + i by clear * -; omega, mix_div (m.trans_le (hM ▸ l.1)), mix_mod (m.trans_le (hM ▸ l.1))]
  --> ⊢ ∑ x ∈ range (Id_rs u), Id_trial.levels d n j (Id_z u (i / 64)) (Id_win n (Id_r u x)) (i % 64) (Id_r u x * Id_k n + a) (L_code (L_rs (Id_view u)) i) = …
  rw [c1 fun x hx => levels_eq R d h.chk F ha ((N x (mem_range.1 hx)).imp_left (·.trans (max_le_iff.1 H.2).1)) (by rw [z, Nat.div_add_mod]) (v := Id_view u) (z := Id_z u (i / 64)) rfl
    (m.trans_le (hM ▸ l.1)) ⟨rfl, (max_le_iff.1 H.2).2⟩ _, ← v, ← hM, sum_comm, sum_range]
  --> ⊢ ∑ i_1, ∑ x ∈ range (Id_rs u), Tn_val (Id_view u) i ↑i_1 * (L_exp (L_code (L_rs (Id_view u)) i) * noise d (Id_r u x) a ↑i_1 * Id_part n (Id_r u x) ↑i_1) = lin (fun k => L_view (Id_view u) i ↑k * …) (seed d b a)
  refine c1 fun k _ => ?_
  --> k : Fin M;  x✝ : k ∈ univ
  --> ⊢ ∑ x ∈ range (Id_rs u), Tn_val (Id_view u) i ↑k * (L_exp (L_code (L_rs (Id_view u)) i) * noise d (Id_r u x) a ↑k * Id_part n (Id_r u x) ↑k) = … k * Prob.noise (seed d b a k)
  have o (x : ℕ) : noise d (Id_r u x) a k = Prob.noise (seed d b a k) := by rw [noise, show Id_r u x % 2 = b by rw [Id_r]; omega]; /-> ⊢ ↑(Rn_noise (Chance.part d (2 * a + b + 1)) (2 * ↑k)) - 256 = Prob.noise (seed d b a k) -/ rfl
  simp only [o, ← mul_sum, c k k.2, L_sc, Id_col, wt, view_val]
  generalize Tn_m _ _ = y; /-> y : ℕ  ⊢ (long) -/ split <;> ring

theorem job (hn : n < Id_jobs) (hj : Id_kind n ∈ [0, 2, 4, 5]) : letI j := Id_kind n
    ∑ x ∈ range (S_th (Id_T j 3)), ∑ b ∈ sp (Id_sp j 0), ∑ c ∈ sp (Id_sp j 1),
      (Id_w n 0 (Tn_cl (Id_sp j 0) b.1 b.2.1) * Id_w n 1 (Tn_cl (Id_sp j 1) c.1 c.2.1) * ∑ t ∈ range 2, term j x b c t) ^ 2 ≤ Id_bound n := by
  obtain ⟨M, hM⟩ : ∃ M, M = 4096 := ⟨_, rfl⟩
  have ns (b : ℕ) : Tn_secs (Id_sp (Id_kind n) b) = Id_ns := if_neg (by rw [Id_sp]; /-> b : ℕ  ⊢ ¬(if Id_kind n = 2 ∧ b = 1 then 2 else 1) = 0 -/ split <;> simp)
  have m (b : ℕ) {r} (hr : r ∈ range Id_ns) : range (Tn_m (Id_sp (Id_kind n) b) r) ⊆ range M :=
    range_subset_range.2 (hM ▸ F.2.2.2.2.2.1 _ (by rw [Id_sp]; split <;> simp) r (mem_range.1 hr))
  let Q := fib Id_ns fun r => range (2 * r + 1)
  refine le_trans ?_ (sketch R F hn (S := range (S_th (Id_T (Id_kind n) 3)) ×ˢ Q ×ˢ Q) (fun w (i k : Fin M) =>
    wt n 0 w.2.1.1 i * wt n 1 w.2.2.1 k * ∑ t ∈ range 2, term (Id_kind n) w.1 (w.2.1.1, i, w.2.1.2) (w.2.2.1, k, w.2.2.2) t) fun d => ?_)
  --> ⊢ … ≤ ∑ ω ∈ range (S_th (Id_T (Id_kind n) 3)) ×ˢ Q ×ˢ Q, ∑ i, ∑ j, (wt n 0 ω.2.1.1 ↑i * wt n 1 ω.2.2.1 ↑j * ∑ t ∈ range 2, term (Id_kind n) ω.1 (ω.2.1.1, ↑i, ω.2.1.2) (ω.2.2.1, ↑j, ω.2.2.2) t) ^ 2
  all_goals simp only [Id_trial_eq, sum_range (n := Id_k n), Id_trial.pair, stat, sum_product, Q, sum_fib, sum_sp, ns]
  · have le {m} {f : ℕ → ℝ} (g : ℕ → ℝ) (h : range m ⊆ range M) (l : ∀ i < m, f i ≤ g i) (p : ∀ i, 0 ≤ g i) : ∑ i ∈ range m, f i ≤ ∑ i : Fin M, g i :=
      sum_range g ▸ (sum_le_sum (by simpa)).trans (sum_le_sum_of_subset_of_nonneg h fun i _ _ => p i)
    gcongr 2 with x _ r hr
    --> x : ℕ;  a✝ : x ∈ range (S_th (Id_T (Id_kind n) 3));  r : ℕ;  hr : r ∈ range Id_ns  ⊢ (long)
    rw [sum_comm]; gcongr 1 with k
    --> k : ℕ;  a✝ : k ∈ range (2 * r + 1)  ⊢ (long)
    rw [sum_comm]; gcongr 1 with c hc
    --> c : ℕ;  hc : c ∈ range Id_ns  ⊢ (long)
    rw [c3 fun _ _ => rfl]; gcongr 1 with l
    --> l : ℕ;  a✝ : l ∈ range (2 * c + 1)
    --> ⊢ ∑ a ∈ range (Tn_m (Id_sp (Id_kind n) 0) r), ∑ b ∈ range (Tn_m (Id_sp (Id_kind n) 1) c), (Id_w n 0 (Tn_cl (Id_sp (Id_kind n) 0) r a) * Id_w n 1 (Tn_cl (Id_sp (Id_kind n) 1) c b) * ∑ t ∈ range 2, term (Id_kind n) x (r, a, k) (c, b, l) t) ^ 2 ≤ ∑ x_1, ∑ x_2, (wt n 0 r ↑x_1 * wt n 1 c ↑x_2 * ∑ x_3 ∈ range 2, term (Id_kind n) x (r, ↑x_1, k) (c, ↑x_2, l) x_3) ^ 2
    let g i j := (wt n 0 r i * wt n 1 c j * ∑ t ∈ range 2, term (Id_kind n) x (r, i, k) (c, j, l) t) ^ 2
    exact le (fun i => ∑ j : Fin M, g i j) (m 0 hr) (fun i a => le (g i) (m 1 hc) (fun j b => by simp [g, wt, a, b]) fun _ => sq_nonneg _) fun _ => by positivity
  --> d : Chance.Draw  ⊢ (long)
  refine c1 fun a _ => c1 fun b _ => c1 fun x hx => c1 fun r _ => c1 fun k hk => c1 fun c _ => c1 fun l hl => ?_
  --> a : Fin (Id_k n);  x✝³ : a ∈ univ;  b : Fin (Id_k n);  x✝² : b ∈ univ;  x : ℕ
  --> hx : x ∈ range (S_th (Id_T (Id_kind n) 3));  r : ℕ;  x✝¹ : r ∈ range Id_ns;  k : ℕ
  --> hk : k ∈ range (2 * r + 1);  c : ℕ;  x✝ : c ∈ range Id_ns;  l : ℕ;  hl : l ∈ range (2 * c + 1)
  --> ⊢ (if Id_zero (Id_kind n) x r k c l = 1 then 0 else Id_trial.pair.entry d n (Id_kind n) (↑a) (↑b) x r k c l ^ 2) = lin (fun i => lin (fun k_1 => wt n 0 r ↑i * wt n 1 c ↑k_1 * ∑ x_1 ∈ range 2, term (Id_kind n) x (r, ↑i, k) (c, ↑k_1, l) x_1) (seed d 1 ↑b)) (seed d 0 ↑a) ^ 2
  split_ifs with z
  --> z : Id_zero (Id_kind n) x r k c l = 1
  --> ⊢ 0 = lin (fun i => lin (fun k_1 => wt n 0 r ↑i * wt n 1 c ↑k_1 * ∑ x_1 ∈ range 2, term (Id_kind n) x (r, ↑i, k) (c, ↑k_1, l) x_1) (seed d 1 ↑b)) (seed d 0 ↑a) ^ 2
  · simp [lin, fun i j => term_zero (b := (r, i, k)) (c := (c, j, l)) z (by simp at hx hk hl ⊢; /-> i j : ℕ;  hx : x < S_th (Id_T (Id_kind n) 3);  hk : k ≤ 2 * r;  hl : l ≤ 2 * c  ⊢ x < S_th (Id_T (Id_kind n) 3) ∧ k ≤ 2 * r ∧ l ≤ 2 * c -/ omega)]
  --> z : ¬Id_zero (Id_kind n) x r k c l = 1
  --> ⊢ Id_trial.pair.entry d n (Id_kind n) (↑a) (↑b) x r k c l ^ 2 = lin (fun i => lin (fun k_1 => wt n 0 r ↑i * wt n 1 c ↑k_1 * ∑ x_1 ∈ range 2, term (Id_kind n) x (r, ↑i, k) (c, ↑k_1, l) x_1) (seed d 1 ↑b)) (seed d 0 ↑a) ^ 2
  simp only [lin, mul_sum _ _ (wt .. * _), sum_mul]
  --> ⊢ … = (∑ x_1, ∑ x_2, ∑ i ∈ range 2, wt n 0 r ↑x_1 * wt n 1 c ↑x_2 * term (Id_kind n) x (r, ↑x_1, k) (c, ↑x_2, l) i * Prob.noise (seed d 1 (↑b) x_2) * Prob.noise (seed d 0 (↑a) x_1)) ^ 2
  refine congrArg (· ^ 2) (Eq.symm <| c3 fun t ht => ?_)
  --> t : ℕ;  ht : t ∈ range 2
  --> ⊢ ∑ a_1, ∑ b_1, wt n 0 r ↑a_1 * wt n 1 c ↑b_1 * term (Id_kind n) x (r, ↑a_1, k) (c, ↑b_1, l) t * Prob.noise (seed d 1 (↑b) b_1) * Prob.noise (seed d 0 (↑a) a_1) = ∑ f ∈ range (Id_cnt (Id_kind n) (2 * t) r), ∑ g ∈ range (Id_cnt (Id_kind n) (2 * t + 1) c), Id_trial.pair.one d n (Id_kind n) (↑a) (↑b) x k l t (Id_nth (Id_kind n) (2 * t) r f) (Id_nth (Id_kind n) (2 * t + 1) c g)
  rw [c1 fun _ _ => nth_sum _ _ _ _, nth_sum _ _ _ fun f => ∑ g ∈ range (Tn_np (Id_T (Id_kind n) (2 * t + 1))),
    if Id_side (Id_kind n) (2 * t + 1) g = c then Id_trial.pair.one d n (Id_kind n) a b x k l t f g else 0]
  --> ⊢ … = ∑ f ∈ range (Tn_np (Id_T (Id_kind n) (2 * t))), if Id_side (Id_kind n) (2 * t) f = r then ∑ g ∈ range (Tn_np (Id_T (Id_kind n) (2 * t + 1))), if Id_side (Id_kind n) (2 * t + 1) g = c then Id_trial.pair.one d n (Id_kind n) (↑a) (↑b) x k l t f g else 0 else 0
  simp only [Id_side, Nat.mul_mod_right, Nat.mul_add_mod, Nat.reduceMod, one_ne_zero, ↓reduceIte, term, mul_sum _ _ (wt .. * _), sum_mul _ _ (Prob.noise _), ite_sum_zero _ (range (Tn_np _))]
  refine c3 fun f hf => c3 fun g hg => ?_
  --> f : ℕ;  hf : f ∈ range (Tn_np (Id_T (Id_kind n) (2 * t)));  g : ℕ
  --> hg : g ∈ range (Tn_np (Id_T (Id_kind n) (2 * t + 1)))  ⊢ (long)
  rw [mem_range] at ht hf hg
  --> ht : t < 2;  hf : f < Tn_np (Id_T (Id_kind n) (2 * t));  hg : g < Tn_np (Id_T (Id_kind n) (2 * t + 1))
  --> ⊢ (long)
  split_ifs with e1 e2
  rotate_left; simp; /-> e1 : ¬Tn_r (Id_T (Id_kind n) (2 * t)) f = r  ⊢ ∑ x, ∑ x_1, wt n 0 r ↑x * wt n 1 c ↑x_1 * 0 * Prob.noise (seed d 1 (↑b) x_1) * Prob.noise (seed d 0 (↑a) x) = 0 -/ simp
  --> e1 : Tn_r (Id_T (Id_kind n) (2 * t)) f = r;  e2 : Tn_c (Id_T (Id_kind n) (2 * t + 1)) g = c
  --> ⊢ ∑ x_1, ∑ x_2, wt n 0 r ↑x_1 * wt n 1 c ↑x_2 * ((∑ x ∈ range (Tn_m (S_col (Id_T (Id_kind n) (2 * t))) (Tn_c (Id_T (Id_kind n) (2 * t)) f)), L_view (Tn_view (Id_T (Id_kind n) (2 * t)) f) (↑x_1) x * L_view (Tn_view (Id_T (Id_kind n) (2 * t + 1)) g) x ↑x_2) * Id_cg 1 (Id_kind n) x k l t f g) * Prob.noise (seed d 1 (↑b) x_2) * Prob.noise (seed d 0 (↑a) x_1) = …
  simp only [Id_coef, e1, e2, z, if_false, Id_trial.pair.one, Id_trial.G, Id_trial.inner, hf, hg, true_and]
  --> ⊢ … = (if Tn_r (Id_T (Id_kind n) (2 * t + 1)) g = Tn_c (Id_T (Id_kind n) (2 * t)) f then ∑ i ∈ range (Tn_m (S_col (Id_T (Id_kind n) (2 * t))) (Tn_c (Id_T (Id_kind n) (2 * t)) f)), Id_trial.U d n (Id_kind n) (64 * Id_y0 (128 * n + 32 * (2 * t) + f) + i) ↑a * Id_trial.U d n (Id_kind n) (64 * Id_y0 (128 * n + 32 * (2 * t + 1) + g) + i) ↑b else 0) * Id_cg 1 (Id_kind n) x k l t f g
  split_ifs with e
  swap; /-> e : ¬Tn_r (Id_T (Id_kind n) (2 * t + 1)) g = Tn_c (Id_T (Id_kind n) (2 * t)) f  ⊢ … = 0 * Id_cg 1 (Id_kind n) x k l t f g -/ simp [Id_cg, e]
  --> e : Tn_r (Id_T (Id_kind n) (2 * t + 1)) g = Tn_c (Id_T (Id_kind n) (2 * t)) f
  --> ⊢ … = (∑ i ∈ …, …) * Id_cg 1 (Id_kind n) x k l t f g
  simp only [mul_sum, sum_mul]
  --> ⊢ ∑ x_1, ∑ x_2, ∑ i ∈ …, wt n 0 r ↑x_1 * wt n 1 c ↑x_2 * (L_view … (↑x_1) i * L_view … i ↑x_2 * Id_cg 1 (Id_kind n) x k l t f g) * Prob.noise (seed d 1 (↑b) x_2) * Prob.noise (seed d 0 (↑a) x_1) = ∑ i ∈ …, … * Id_cg 1 (Id_kind n) x k l t f g
  refine c3 fun i hi => ?_
  --> i : ℕ;  hi : i ∈ range (Tn_m (S_col (Id_T (Id_kind n) (2 * t))) (Tn_c (Id_T (Id_kind n) (2 * t)) f))
  --> ⊢ ∑ a_1, ∑ b_1, wt n 0 r ↑a_1 * wt n 1 c ↑b_1 * (L_view … (↑a_1) i * L_view … i ↑b_1 * Id_cg 1 (Id_kind n) x k l t f g) * Prob.noise (seed d 1 (↑b) b_1) * Prob.noise (seed d 0 (↑a) a_1) = …
  have := (by decide +kernel : ∀ j ∈ [0, 2, 4, 5], ∀ t < 2, S_row (Id_T j (2 * t + 1)) = S_col (Id_T j (2 * t))) _ hj t ht
  --> this : S_row (Id_T (Id_kind n) (2 * t + 1)) = S_col (Id_T (Id_kind n) (2 * t))
  rw [U_eq (b := 0) h R F hn hj d a.2 hM (by omega) hf (mem_range.1 hi), U_eq (b := 1) h R F hn hj d b.2 hM (by omega) hg (by simpa [e, this] using hi)]
  simp only [lin, if_true, one_ne_zero, if_false, view_flip, e1, e2, sum_mul_sum]; /-> ⊢ … = (∑ i_1, ∑ j, L_view (Tn_view (Id_T (Id_kind n) (2 * t)) f) (↑i_1) i * wt n 0 r ↑i_1 * Prob.noise (seed d 0 (↑a) i_1) * (L_view (Tn_view (Id_T (Id_kind n) (2 * t + 1)) g) i ↑j * wt n 1 c ↑j * Prob.noise (seed d 1 (↑b) j))) * Id_cg 1 (Id_kind n) x k l t f g -/ ring_sums

variable {Θ Θ' O W W' Z : Type} [Fintype Θ] [Fintype Θ'] [Fintype O] [Fintype W] [Fintype W'] [Fintype Z] [Enum Θ] [Enum Θ'] [Enum O] [Space W] [Space W'] [Space Z]

theorem main (j) (A : Θ → Matrix V W ℝ) (B : Θ' → Matrix W Z ℝ) (C : Matrix V W' ℝ) (D : O → Matrix W' Z ℝ) {T : O → Matrix V Z ℝ}
    (e : ∀ x, T x = ∑ y, ∑ z, Id_U j 0 (code x) (code y) (code z) • (A y * B z) - C * D x)
    (k : (A, B, C, D) = (ten (Id_T j 0), ten (Id_T j 1), ten (Id_T j 2) (), ten (Id_T j 3)) := by rfl)
    (hs : (j < 6 ∧ j ∈ [0, 2, 4, 5]) ∧ Id_sp j 0 = sid V ∧ Id_sp j 1 = sid Z ∧ Is (Id_T j 0) Θ V W ∧ S_th (Id_T j 1) = dim Θ' ∧ Is (Id_T j 2) Unit V W' ∧
      S_th (Id_T j 3) = dim O := by decide +kernel) : ∑ x, ∑ b, ∑ c, Id_W j (cl b) (cl c) * T x b c ^ 2 ≤ 1 := by
  have E x b c : T x b c = ∑ t ∈ range 2, term j (code x) (ix b) (ix c) t := by
    classical
    cases k
    --> e : ∀ (x : O), T x = ∑ y, ∑ z, Id_U j 0 (code x) (code y) (code z) • (ten (Id_T j 0) y * ten (Id_T j 1) z) - ten (Id_T j 2) () * ten (Id_T j 3) x
    rw [sum_range_succ, sum_range_one, term_entry h hs.2.2.2.1.1, term_entry h hs.2.2.2.2.2.1.1]
    simp only [Nat.reduceMul, Nat.reduceAdd, hs, ← sum_code, ← Space.onto.sum]
    --> ⊢ T x b c = ∑ x_1, ∑ x_2, Id_U j 0 (code x) (code x_1) (code x_2) * ∑ b_1, entry (Id_T j 0) (code x_1) (ix b) (ix b_1) * entry (Id_T j 1) (code x_2) (ix b_1) (ix c) + ∑ x_1, ∑ x_2, Id_U j 1 (code x) (code x_1) (code x_2) * ∑ b_1, entry (Id_T j 2) (code x_1) (ix b) (ix b_1) * entry (Id_T j 3) (code x_2) (ix b_1) (ix c)
    simp [e, Id_U.eq_1 j 1, I_d, code_inj, neg_ite, Matrix.sum_apply, Matrix.mul_apply, ten, sub_eq_add_neg]
  grw [← F.2.2.2.1 j hs.1.1]
  --> ⊢ … ≤ ∑ n ∈ range Id_jobs, if Id_kind n = j then Id_f n * Id_bound n else 0
  simp only [Id_W, sum_mul, sum_comm (t := range Id_jobs)]
  --> ⊢ ∑ y ∈ range Id_jobs, ∑ x, ∑ x_1, ∑ x_2, (if Id_kind y = j then Id_f y * (Id_w y 0 (cl x_1) * Id_w y 1 (cl x_2)) ^ 2 else 0) * T x x_1 x_2 ^ 2 ≤ …
  refine sum_le_sum fun n hn => ?_
  --> n : ℕ;  hn : n ∈ range Id_jobs
  --> ⊢ ∑ x, ∑ x_1, ∑ x_2, (if Id_kind n = j then Id_f n * (Id_w n 0 (cl x_1) * Id_w n 1 (cl x_2)) ^ 2 else 0) * T x x_1 x_2 ^ 2 ≤ …
  rw [mem_range] at hn
  --> hn : n < Id_jobs
  split_ifs with e
  swap; /-> e : ¬Id_kind n = j  ⊢ ∑ x, ∑ x_1, ∑ x_2, 0 * T x x_1 x_2 ^ 2 ≤ 0 -/ simp
  --> e : Id_kind n = j  ⊢ ∑ x, ∑ x_1, ∑ x_2, … * T x x_1 x_2 ^ 2 ≤ Id_f n * Id_bound n
  have := job h R F hn (e ▸ hs.1.2)
  --> this : ∑ x ∈ range (S_th (Id_T (Id_kind n) 3)), ∑ b ∈ sp (Id_sp (Id_kind n) 0), ∑ c ∈ sp (Id_sp (Id_kind n) 1), (Id_w n 0 (Tn_cl (Id_sp (Id_kind n) 0) b.1 b.2.1) * Id_w n 1 (Tn_cl (Id_sp (Id_kind n) 1) c.1 c.2.1) * ∑ t ∈ range 2, term (Id_kind n) x b c t) ^ 2 ≤ Id_bound n
  simp only [e, hs, mul_pow, ← sum_code (A := O), ← Space.onto.sum, ← E] at this
  --> this : ∑ x, ∑ x_1, ∑ x_2, Id_w n 0 (Tn_cl (sid V) (ix x_1).1 (ix x_1).2.1) ^ 2 * Id_w n 1 (Tn_cl (sid Z) (ix x_2).1 (ix x_2).2.1) ^ 2 * T x x_1 x_2 ^ 2 ≤ Id_bound n
  simpa only [mul_sum, mul_pow, mul_assoc, cl] using mul_le_mul_of_nonneg_left this (F.2.2.1 n hn).1

end
end Kag.Ident
end

section -- Inst.Forms
/-! The Loewner order, completely positive maps and their least fixed points. -/
namespace Kag.Inst
noncomputable section
open Finset Matrix
open Dress (qf bf nsq frob CS)
open scoped MatrixOrder

variable {E F D O : Type} [Fintype E] [Fintype F] [Fintype D] [Fintype O]

abbrev Form (E : Type) := Matrix E E ℝ

def out (x : E → ℝ) : Form E := vecMulVec x x

def cj (A : Matrix E F ℝ) : Form F →ₗ[ℝ] Form E where
  toFun G := A * G * Aᵀ
  map_add' _ _ := by rw [Matrix.mul_add, Matrix.add_mul]
  map_smul' _ _ := by simp

def cp (z : O → ℝ) (A : O → Matrix E F ℝ) : Form F →ₗ[ℝ] Form E := ∑ o, z o • cj (A o)

section
variable (A : Matrix E F ℝ) (B : Matrix F D ℝ) (G H : Form F) (z : O → ℝ) (T : O → Matrix E F ℝ)
  (r x : F → ℝ) (c : ℝ)

theorem cj_apply : cj A G = A * G * Aᵀ := rfl
theorem cp_apply : cp z T G = ∑ o, z o • cj (T o) G := by simp [cp]
theorem kraus_eq : kraus T G = cp 1 T G := by simp [cp, kraus, cj_apply]
theorem cj_cj (G) : cj A (cj B G) = cj (A * B) G := by simp [cj_apply, Matrix.mul_assoc]
theorem cj_smul : cj (c • A) G = c ^ 2 • cj A G := by simp [cj_apply, smul_smul, sq]
theorem cj_zero : cj (0 : Matrix E F ℝ) G = 0 := by simp [cj_apply]
theorem cj_one [DecidableEq F] : cj (1 : Form F) G = G := by simp [cj_apply]
theorem cj_out : cj A (out x) = out (A *ᵥ x) := by
  simp [cj_apply, out, mul_vecMulVec, vecMulVec_mul, vecMul_transpose]
theorem out_smul : out (c • x) = c ^ 2 • out x := by simp [out, smul_smul, sq]

theorem add_qf : qf (G + H) r = qf G r + qf H r := by simp [qf, add_mulVec]
theorem sub_qf : qf (G - H) r = qf G r - qf H r := by simp [qf, sub_mulVec]
theorem smul_qf : qf (c • G) r = c * qf G r := by simp [qf, smul_mulVec]
theorem zero_qf : qf 0 r = 0 := by simp [qf]
theorem sum_qf {ι : Type} (s : Finset ι) (G : ι → Form F) : qf (∑ i ∈ s, G i) r = ∑ i ∈ s, qf (G i) r := by
  simp [qf, sum_mulVec, dotProduct_sum]
theorem out_qf : qf (out x) r = (r ⬝ᵥ x) ^ 2 := by simp [qf, out, vecMulVec_mulVec, dotProduct_comm x, sq]
theorem cj_qf (r) : qf (cj A G) r = qf G (r ᵥ* A) := Dress.qf_conj ..
theorem cp_qf (r) : qf (cp z T G) r = ∑ o, z o * qf G (r ᵥ* T o) := by
  simp only [cp_apply, sum_qf, smul_qf, cj_qf]
theorem diag_qf [DecidableEq F] : qf (diagonal x) r = ∑ i, x i * r i ^ 2 :=
  sum_congr rfl fun i _ => by rw [mulVec_diagonal]; /-> ⊢ r i * (x i * r i) = x i * r i ^ 2 -/ ring
theorem one_qf [DecidableEq F] : qf 1 r = nsq r := by simp [qf, nsq, dotProduct, sq]

theorem trace_mul_out : trace (G * out x) = qf G x := by simp [out, mul_vecMulVec, qf, dotProduct_comm]
theorem trace_out : trace (out x) = nsq x := by simp [out, nsq, dotProduct, sq]
theorem trace_cj (H : Form E) : trace (H * cj A G) = trace (cj Aᵀ H * G) := by
  rw [cj_apply, ← Matrix.mul_assoc, trace_mul_comm]; /-> ⊢ (Aᵀ * (H * (A * G))).trace = ((cj Aᵀ) H * G).trace -/ simp [cj_apply, Matrix.mul_assoc]
theorem trace_cp (H : Form E) : trace (H * cp z T G) = trace (cp z (fun o => (T o)ᵀ) H * G) := by
  simp [cp_apply, mul_sum, sum_mul, trace_cj]
theorem cj_diag (i : E) : cj A G i i = qf G (A i) := by rw [cj_apply, Matrix.mul_assoc]; /-> ⊢ (A * (G * Aᵀ)) i i = qf G (A i) -/ rfl
end

section
variable {G H G' H' : Form F} {z z' : O → ℝ} {a b : ℝ}

theorem qf_nn (h : 0 ≤ G) (r) : 0 ≤ qf G r := Dress.psd_qf h.posSemidef r

@[gcongr] theorem qf_mono (h : G ≤ H) (r) : qf G r ≤ qf H r := by
  simpa [sub_qf] using Dress.psd_qf h r

theorem le_of_qf (g : 0 ≤ G) (h : 0 ≤ H) (l : ∀ r, qf G r ≤ qf H r) : G ≤ H :=
  .of_dotProduct_mulVec_nonneg (h.posSemidef.1.sub g.posSemidef.1) fun r =>
    (sub_nonneg.2 (l r)).trans (sub_qf ..).ge

theorem out_nn (x : E → ℝ) : 0 ≤ out x := (posSemidef_vecMulVec_self_star x).nonneg
theorem one_nn [DecidableEq E] : (0 : Form E) ≤ 1 := PosSemidef.one.nonneg

theorem diag_mono [DecidableEq E] {x y : E → ℝ} (h : ∀ i, x i ≤ y i) : diagonal x ≤ diagonal y := by
  rw [le_iff, diagonal_sub]; exact .diagonal fun i => sub_nonneg.2 (h i)

theorem diag_nn [DecidableEq E] {x : E → ℝ} (h : ∀ i, 0 ≤ x i) : 0 ≤ diagonal x :=
  (PosSemidef.diagonal h).nonneg

theorem map_nn {K : Form F →ₗ[ℝ] Form E} (m : Monotone K) (h : 0 ≤ G) : 0 ≤ K G := by simpa using m h

theorem cj_mono (A : Matrix E F ℝ) : Monotone (cj A) := fun G H h => by
  --> ⊢ (cj A) G ≤ (cj A) H
  rw [le_iff, ← map_sub]; /-> ⊢ ((cj A) (H - G)).PosSemidef -/ exact PosSemidef.mul_mul_conjTranspose_same h A

theorem cp_mono (z0 : 0 ≤ z) (A : O → Matrix E F ℝ) : Monotone (cp z A) := fun G H h => by
  --> ⊢ (cp z A) G ≤ (cp z A) H
  rw [cp_apply, cp_apply]
  --> ⊢ ∑ o, z o • (cj (A o)) G ≤ ∑ o, z o • (cj (A o)) H
  exact sum_le_sum fun o _ => smul_le_smul_of_nonneg_left (cj_mono _ h) (z0 o)

theorem cj_nn (A : Matrix E F ℝ) (h : 0 ≤ G) : 0 ≤ cj A G := map_nn (cj_mono A) h
theorem cp_nn (z0 : 0 ≤ z) (A : O → Matrix E F ℝ) (h : 0 ≤ G) : 0 ≤ cp z A G := map_nn (cp_mono z0 A) h

theorem kraus_nn (A : O → Matrix E F ℝ) (h : 0 ≤ G) : 0 ≤ kraus A G := sum_nonneg fun _ _ => cj_nn _ h
theorem kraus_mono (A : O → Matrix E F ℝ) (h : G ≤ H) : kraus A G ≤ kraus A H :=
  sum_le_sum fun _ _ => cj_mono _ h

theorem cp_le (l : ∀ o, z o ≤ a * z' o) (A : O → Matrix E F ℝ) (h : 0 ≤ G) : cp z A G ≤ a • cp z' A G := by
  simp only [cp_apply, smul_sum, smul_smul]
  --> ⊢ ∑ o, z o • (cj (A o)) G ≤ ∑ x, (a * z' x) • (cj (A x)) G
  exact sum_le_sum fun o _ => smul_le_smul_of_nonneg_right (l o) (cj_nn _ h)

theorem smul_mono {K : Form F →ₗ[ℝ] Form E} (a0 : 0 ≤ a) (m : Monotone K) : Monotone (a • K) :=
  m.const_smul a0

theorem pow_mono {K : Form F →ₗ[ℝ] Form F} (m : Monotone K) (n : ℕ) : Monotone (K ^ n) := by
  rw [Module.End.coe_pow]; /-> ⊢ Monotone (⇑K)^[n] -/ exact m.iterate n

theorem exists_out (h : 0 ≤ G) : ∃ g : F → F → ℝ, G = ∑ k, out (g k) := Light.psd_sum h.posSemidef

theorem trace_mono_left (l : G ≤ G') (h : 0 ≤ H) : trace (G * H) ≤ trace (G' * H) := by
  obtain ⟨g, rfl⟩ := exists_out h
  --> g : F → F → ℝ;  h : 0 ≤ ∑ k, out (g k)  ⊢ (G * ∑ k, out (g k)).trace ≤ (G' * ∑ k, out (g k)).trace
  simp only [mul_sum, trace_sum, trace_mul_out]; /-> ⊢ ∑ x, qf G (g x) ≤ ∑ x, qf G' (g x) -/ gcongr

theorem trace_mono_right (g : 0 ≤ G) (l : H ≤ H') : trace (G * H) ≤ trace (G * H') := by
  simpa only [trace_mul_comm G] using trace_mono_left l g

theorem trace_nn (g : 0 ≤ G) (h : 0 ≤ H) : 0 ≤ trace (G * H) := by simpa using trace_mono_left g h

theorem trace_mono (l : G ≤ H) : trace G ≤ trace H := by simpa using PosSemidef.trace_nonneg l

theorem le_trace [DecidableEq F] (h : 0 ≤ G) : G ≤ trace G • 1 :=
  le_of_qf h (smul_nonneg h.posSemidef.trace_nonneg one_nn) fun r => by
    --> ⊢ qf G r ≤ qf (trace G • 1) r
    obtain ⟨g, rfl⟩ := exists_out h
    --> g : F → F → ℝ;  h : 0 ≤ ∑ k, out (g k)  ⊢ qf (∑ k, out (g k)) r ≤ qf (trace (∑ k, out (g k)) • 1) r
    simp only [smul_qf, one_qf, sum_qf, out_qf, trace_sum, trace_out, sum_mul]
    --> ⊢ ∑ x, (r ⬝ᵥ g x) ^ 2 ≤ ∑ i, nsq (g i) * nsq r
    exact sum_le_sum fun _ _ => (Dress.cs_dot _ _).symm.3

theorem cs_bf (h : 0 ≤ G) (x y) : CS (bf G x y) (qf G x) (qf G y) := by
  simpa only [Dress.psd_symm x y h.posSemidef, add_self_div_two] using Dress.cs_qf x y (qf_nn h)

theorem qf_add_le (h : 0 ≤ G) (c : CS 1 (a - 1) (b - 1)) (x y) :
    qf G (x + y) ≤ a * qf G x + b * qf G y := by
  have := Dress.qf_add_smul G x y 1
  --> this : qf G (x + 1 • y) = qf G x + 2 * 1 * ((bf G x y + bf G y x) / 2) + 1 ^ 2 * qf G y
  rw [one_smul] at this; /-> this : qf G (x + y) = qf G x + 2 * 1 * ((bf G x y + bf G y x) / 2) + 1 ^ 2 * qf G y -/ linarith [(c.mul (Dress.cs_qf x y (qf_nn h))).two]

theorem cj_add_le (h : 0 ≤ G) (c : CS 1 (a - 1) (b - 1)) (A B : Matrix E F ℝ) :
    cj (A + B) G ≤ a • cj A G + b • cj B G :=
  le_of_qf (cj_nn _ h) (add_nonneg (smul_nonneg (by linarith [c.1]) (cj_nn _ h))
    (smul_nonneg (by linarith [c.2]) (cj_nn _ h))) fun r => by
    --> ⊢ qf ((cj (A + B)) G) r ≤ qf (a • (cj A) G + b • (cj B) G) r
    simpa only [add_qf, smul_qf, cj_qf, vecMul_add] using qf_add_le h c _ _

theorem closed : OrderClosedTopology (Form E) := ⟨by
  --> ⊢ IsClosed {p | p.1 ≤ p.2}
  simp only [le_iff, posSemidef_iff_dotProduct_mulVec, Set.ofPred_and, Set.ofPred_forall]
  --> ⊢ IsClosed ({a | (a.2 - a.1).IsHermitian} ∩ ⋂ i, {x | 0 ≤ star i ⬝ᵥ (x.2 - x.1) *ᵥ i})
  exact (isClosed_eq (by fun_prop) (by fun_prop)).inter
    (isClosed_iInter fun _ => isClosed_le (by fun_prop) (by fun_prop))⟩

theorem summable_of_trace {f : ℕ → Form E} (h : ∀ n, 0 ≤ f n) (b : ∀ N, trace (∑ n ∈ range N, f n) ≤ a) :
    Summable f := by
  simp only [trace_sum] at b
  --> b : ∀ (N : ℕ), ∑ i ∈ range N, trace (f i) ≤ a
  refine Pi.summable.2 fun i => Pi.summable.2 fun j =>
    (summable_of_sum_range_le (fun n => (h n).posSemidef.trace_nonneg) b).of_norm_bounded fun n => ?_
  --> i j : E;  n : ℕ  ⊢ ‖f n i j‖ ≤ trace (f n)
  obtain ⟨g, e⟩ := exists_out (h n)
  --> g : E → E → ℝ;  e : f n = ∑ k, out (g k)
  rw [e, trace_sum, Matrix.sum_apply]
  --> ⊢ ‖∑ c, out (g c) i j‖ ≤ ∑ i, trace (out (g i))
  refine norm_sum_le_of_le _ fun k _ => ?_
  --> k : E;  x✝ : k ∈ univ  ⊢ ‖out (g k) i j‖ ≤ trace (out (g k))
  rw [trace_out]
  --> ⊢ ‖out (g k) i j‖ ≤ nsq (g k)
  refine abs_le_of_sq_le_sq ?_ (Dress.nsq_nonneg _)
  --> ⊢ out (g k) i j ^ 2 ≤ nsq (g k) ^ 2
  exact ((Dress.cs_mul _ _).mono rfl (Dress.sq_le_nsq _ i) (Dress.sq_le_nsq _ j)).3.trans (sq _).ge

theorem sum_le {f : ℕ → Form F} (s : HasSum f G) (h : ∀ n, 0 ≤ f n) (N) : ∑ n ∈ range N, f n ≤ G :=
  have := closed (E := F); sum_le_hasSum _ (fun n _ => h n) s

theorem lim_le {f : ℕ → Form F} (s : HasSum f G) (h : ∀ N, ∑ n ∈ range N, f n ≤ H) : G ≤ H :=
  have := closed (E := F); le_of_tendsto' s.tendsto_sum_nat h

theorem exists_lim {f : ℕ → Form F} (h : ∀ n, 0 ≤ f n) (b : ∀ N, ∑ n ∈ range N, f n ≤ H) : Summable f :=
  summable_of_trace h fun N => trace_mono (b N)

variable {K K' : Form F →ₗ[ℝ] Form F} {S : Form F}

theorem sum_succ (d : ℕ → Form F) (N) :
    ∑ n ∈ range (N + 1), (K ^ n) (d n) = K (∑ n ∈ range N, (K ^ n) (d (n + 1))) + d 0 := by
  simp [sum_range_succ', pow_succ']

theorem lim_succ {d : ℕ → Form F} (g : HasSum (fun n => (K ^ n) (d n)) G)
    (h : HasSum (fun n => (K ^ n) (d (n + 1))) H) : G = K H + d 0 :=
  g.unique <| by
    --> ⊢ HasSum (fun n => (K ^ n) (d n)) (K H + d 0)
    rw [← hasSum_nat_add_iff' 1]
    --> ⊢ HasSum (fun n => (K ^ (n + 1)) (d (n + 1))) (K H + d 0 - ∑ i ∈ range 1, (K ^ i) (d i))
    simpa [pow_succ', Function.comp_def] using h.map K K.continuous_of_finiteDimensional

/-- `H` is the least solution of `H = K H + S` -/
def Least (K : Form F →ₗ[ℝ] Form F) (S H : Form F) : Prop := HasSum (fun n : ℕ => (K ^ n) S) H

theorem Least.eq (h : Least K S H) : H = K H + S := lim_succ (d := fun _ => S) h h

theorem Least.nn (h : Least K S H) (m : Monotone K) (s : 0 ≤ S) : 0 ≤ H :=
  sum_le h (fun n => map_nn (pow_mono m n) s) 0

theorem sum_le_super (m : Monotone K) (h : 0 ≤ H) (l : K H + S ≤ H) (N) : ∑ n ∈ range N, (K ^ n) S ≤ H := by
  induction N with
  --> ⊢ ∑ n ∈ range 0, (K ^ n) S ≤ H
  | zero => exact h
  --> ih : ∑ n ∈ range N, (K ^ n) S ≤ H  ⊢ ∑ n ∈ range (N + 1), (K ^ n) S ≤ H
  | succ N ih => rw [sum_succ]; /-> ⊢ K (∑ n ∈ range N, (K ^ n) S) + S ≤ H -/ exact (add_le_add (m ih) le_rfl).trans l

variable [DecidableEq F]

def Stable (K : Form F →ₗ[ℝ] Form F) : Prop := Monotone K ∧ ∃ H, 0 ≤ H ∧ K H + 1 ≤ H

theorem Stable.least (k : Stable K) (s : 0 ≤ S) : ∃ H, 0 ≤ H ∧ Least K S H := by
  obtain ⟨m, H, h, l⟩ := k
  --> m : Monotone ⇑K;  H : Form F;  h : 0 ≤ H;  l : K H + 1 ≤ H
  have t := s.posSemidef.trace_nonneg
  --> t : 0 ≤ trace S
  obtain ⟨G, g⟩ := exists_lim (fun n => map_nn (pow_mono m n) s) (sum_le_super m (smul_nonneg t h)
    ((add_le_add le_rfl (le_trace s)).trans (by rw [map_smul, ← smul_add]; /-> ⊢ trace S • (K H + 1) ≤ trace S • H -/ gcongr)))
  --> G : Form F;  g : HasSum (fun n => (K ^ n) S) G
  exact ⟨G, Least.nn g m s, g⟩

theorem Stable.mono (k : Stable (b • K)) (m : Monotone K) (a0 : 0 ≤ a) (l : a ≤ b) : Stable (a • K) :=
  ⟨smul_mono a0 m, k.2.imp fun _ h =>
    ⟨h.1, (add_le_add (smul_le_smul_of_nonneg_right l (map_nn m h.1)) le_rfl).trans h.2⟩⟩

theorem trace_pow (e : ∀ G H, trace (H * K G) = trace (K' H * G)) (n : ℕ) (G H) :
    trace (H * (K ^ n) G) = trace ((K' ^ n) H * G) := by
  induction n generalizing G with
  --> ⊢ (H * (K ^ 0) G).trace = ((K' ^ 0) H * G).trace
  | zero => rfl
  --> ih : ∀ (G : Form F), (H * (K ^ n) G).trace = ((K' ^ n) H * G).trace
  --> ⊢ (H * (K ^ (n + 1)) G).trace = ((K' ^ (n + 1)) H * G).trace
  | succ n ih => rw [pow_succ, pow_succ', Module.End.mul_apply, ih, e]; /-> ⊢ (K' ((K' ^ n) H) * G).trace = ((K' * K' ^ n) H * G).trace -/ rfl

theorem Stable.dual (k : Stable K) (m' : Monotone K') (e : ∀ G H, trace (H * K G) = trace (K' H * G)) :
    Stable K' := by
  obtain ⟨m, H, h, l⟩ := k
  --> m : Monotone ⇑K;  H : Form F;  h : 0 ≤ H;  l : K H + 1 ≤ H
  obtain ⟨G, g⟩ := summable_of_trace (a := trace H) (fun n => map_nn (pow_mono m' n) one_nn) fun N => by
    --> N : ℕ  ⊢ (∑ n ∈ range N, (K' ^ n) 1).trace ≤ trace H
    have := fun n => trace_pow e n 1 1
    --> this : ∀ (n : ℕ), (1 * (K ^ n) 1).trace = ((K' ^ n) 1 * 1).trace
    simp only [one_mul, mul_one] at this
    --> this : ∀ (n : ℕ), trace ((K ^ n) 1) = trace ((K' ^ n) 1)
    simpa [this] using trace_mono (sum_le_super m h l N)
  --> G : Form F;  g : HasSum (fun n => (K' ^ n) 1) G
  exact ⟨m', G, Least.nn g m' one_nn, (Least.eq g).ge⟩

end
end
end Kag.Inst
end

section -- Inst.Align
/-! Lyapunov forms of a flow, and of a left flow coupled to a reversed right flow. -/
namespace Kag.Inst
noncomputable section
open Finset Matrix Filter Topology
open Dress (qf bf nsq frob CS)
open scoped MatrixOrder

variable {E F : Type} [Fintype E] [Fintype F] [DecidableEq E] [DecidableEq F]

theorem Stable.compare {K : Form E →ₗ[ℝ] Form E} {S H G : Form E} (k : Stable K) (h : 0 ≤ H)
    (l : H ≤ K H + S) (g : ∀ N, ∑ n ∈ range N, (K ^ n) S ≤ G) : H ≤ G := by
  obtain ⟨_, -, s⟩ := k.least h
  --> s : Least K H w✝
  have := closed (E := E)
  --> this : OrderClosedTopology (Form E)
  refine (ge_of_tendsto' (s.summable.tendsto_atTop_zero.add_const G) fun N => ?_).trans (zero_add _).le
  --> N : ℕ  ⊢ H ≤ (K ^ N) H + G
  grw [← g N]
  --> ⊢ H ≤ (K ^ N) H + ∑ n ∈ range N, (K ^ n) S
  induction N with
  --> ⊢ H ≤ (K ^ 0) H + ∑ n ∈ range 0, (K ^ n) S
  | zero => simp
  --> ih : H ≤ (K ^ N) H + ∑ n ∈ range N, (K ^ n) S  ⊢ H ≤ (K ^ (N + 1)) H + ∑ n ∈ range (N + 1), (K ^ n) S
  | succ N ih => exact l.trans ((add_le_add (k.1 ih) le_rfl).trans_eq (by
      --> ⊢ K ((K ^ N) H + ∑ n ∈ range N, (K ^ n) S) + S = (K ^ (N + 1)) H + ∑ n ∈ range (N + 1), (K ^ n) S
      rw [sum_succ, map_add, add_assoc, pow_succ']; /-> ⊢ K ((K ^ N) H) + (K (∑ n ∈ range N, (K ^ n) S) + S) = (K * K ^ N) H + (K (∑ n ∈ range N, (K ^ n) S) + S) -/ rfl))

def bd (G : Form E) (G' : Form F) : Form (E ⊕ F) := fromBlocks G 0 0 G'

section
variable {G H : Form E} {G' H' : Form F}

theorem bd_qf (r) : qf (bd G G') r = qf G (r ∘ Sum.inl) + qf G' (r ∘ Sum.inr) := by
  simp [qf, bd, fromBlocks_mulVec, dotProduct]

theorem bd_add : bd G G' + bd H H' = bd (G + H) (G' + H') := by simp [bd, fromBlocks_add]
theorem bd_smul (c : ℝ) : c • bd G G' = bd (c • G) (c • G') := by simp [bd, fromBlocks_smul]

theorem bd_nn (g : 0 ≤ G) (g' : 0 ≤ G') : 0 ≤ bd G G' :=
  PosSemidef.nonneg <| .of_dotProduct_mulVec_nonneg (g.posSemidef.1.fromBlocks (by simp) g'.posSemidef.1)
    fun r => (add_nonneg (qf_nn g _) (qf_nn g' _)).trans (bd_qf r).ge

theorem bd_mono (g : G ≤ H) (g' : G' ≤ H') : bd G G' ≤ bd H H' := by
  simpa [bd_add] using le_add_of_nonneg_right (a := bd G G') (bd_nn (sub_nonneg.2 g) (sub_nonneg.2 g'))

variable (T : Form (E ⊕ F) →ₗ[ℝ] Form (E ⊕ F)) (P : Form E →ₗ[ℝ] Form E) (D : Form E →ₗ[ℝ] Form F)
  (Q : Form F →ₗ[ℝ] Form F)

/-- `T` is the channel of `[[P, 0], [D, Q]]`, as far as Cauchy–Schwarz can see -/
def Block : Prop := ∀ G G' (a b : ℝ), 0 ≤ G → 0 ≤ G' → 0 < a → 0 < b →
  T (bd ((a + b)⁻¹ • G) G') ≤ bd (a⁻¹ • P G) (b⁻¹ • D G + Q G')

variable {T P D Q}

theorem Block.smul (h : Block T P D Q) {w : ℝ} (w0 : 0 ≤ w) : Block (w • T) (w • P) (w • D) (w • Q) :=
  fun G G' a b g g' a0 b0 => (smul_le_smul_of_nonneg_left (h G G' a b g g' a0 b0) w0).trans_eq
    (by simp [bd_smul, smul_comm w])

theorem Block.pow (h : Block T P D Q) (t : Monotone T) (p : Monotone P) (d : Monotone D) (q : Monotone Q)
    {b : ℕ → ℝ} (b0 : ∀ n, 0 < b n) (g : 0 ≤ G) (g' : 0 ≤ G') (N) :
    (T ^ N) (bd ((∑ n ∈ range (N + 1), (b n)⁻¹)⁻¹ • G) G') ≤
      bd (b N • (P ^ N) G) (∑ n ∈ range N, b n • (Q ^ (N - (n + 1))) (D ((P ^ n) G)) + (Q ^ N) G') := by
  induction N generalizing b G G' with
  --> ⊢ (T ^ 0) (bd ((∑ n ∈ range (0 + 1), (b n)⁻¹)⁻¹ • G) G') ≤ bd (b 0 • (P ^ 0) G) (∑ n ∈ range 0, b n • (Q ^ (0 - (n + 1))) (D ((P ^ n) G)) + (Q ^ 0) G')
  | zero => simp
  | succ N ih =>
    --> ih : ∀ {G : Form E} {G' : Form F} {b : ℕ → ℝ}, (∀ (n : ℕ), 0 < b n) → 0 ≤ G → 0 ≤ G' → (T ^ N) (bd ((∑ n ∈ range (N + 1), (b n)⁻¹)⁻¹ • G) G') ≤ bd (b N • (P ^ N) G) (∑ n ∈ range N, b n • (Q ^ (N - (n + 1))) (D ((P ^ n) G)) + (Q ^ N) G')
    --> ⊢ (T ^ (N + 1)) (bd ((∑ n ∈ range (N + 1 + 1), (b n)⁻¹)⁻¹ • G) G') ≤ bd (b (N + 1) • (P ^ (N + 1)) G) (∑ n ∈ range (N + 1), b n • (Q ^ (N + 1 - (n + 1))) (D ((P ^ n) G)) + (Q ^ (N + 1)) G')
    have b1 n := inv_pos.2 (b0 n)
    --> b1 : ∀ (n : ℕ), 0 < (b n)⁻¹
    rw [sum_range_succ']
    --> ⊢ (T ^ (N + 1)) (bd ((∑ k ∈ range (N + 1), (b (k + 1))⁻¹ + (b 0)⁻¹)⁻¹ • G) G') ≤ …
    exact (pow_mono t N (h G G' _ _ g g' (sum_pos (fun _ _ => b1 _) (by simp)) (b1 0))).trans <|
      (ih (b0 <| · + 1) (map_nn p g) (by positivity [b0 0, map_nn d g, map_nn q g'])).trans_eq
      (by simp [sum_range_succ', pow_succ, add_assoc])

theorem Block.stable (h : Block T P D Q) (t : Monotone T) (d : Monotone D) {a : ℝ} (a0 : 0 < a) (a1 : a < 1)
    (p : Stable (a⁻¹ • P)) (q : Stable Q) : Stable T := by
  obtain ⟨-, H, h0, l⟩ := p
  --> H : Form E;  h0 : 0 ≤ H;  l : (a⁻¹ • P) H + 1 ≤ H
  have b0 := sub_pos.2 a1
  --> b0 : 0 < 1 - a
  obtain ⟨H', h', e⟩ := q.least (add_nonneg (smul_nonneg (inv_pos.2 b0).le (map_nn d h0)) one_nn)
  --> H' : Form F;  h' : 0 ≤ H';  e : Least Q ((1 - a)⁻¹ • D H + 1) H'
  have := h H H' _ _ h0 h' a0 b0
  --> this : T (bd ((a + (1 - a))⁻¹ • H) H') ≤ bd (a⁻¹ • P H) ((1 - a)⁻¹ • D H + Q H')
  rw [add_sub_cancel, inv_one, one_smul] at this
  --> this : T (bd H H') ≤ bd (a⁻¹ • P H) ((1 - a)⁻¹ • D H + Q H')
  refine ⟨t, _, bd_nn h0 h', ?_⟩
  --> ⊢ T (bd H H') + 1 ≤ bd H H'
  grw [this, ← fromBlocks_one, ← bd, bd_add]
  --> ⊢ bd (a⁻¹ • P H + 1) ((1 - a)⁻¹ • D H + Q H' + 1) ≤ bd H H'
  exact bd_mono l (e.eq.trans (by abel)).ge

theorem block {z : X → ℝ} (z0 : 0 ≤ z) (P : X → Form E) (D : X → Matrix F E ℝ) (Q : X → Form F) :
    Block (cp z fun o => fromBlocks (P o) 0 (D o) (Q o)) (cp z P) (cp z D) (cp z Q) := by
  intro G G' a b g g' a0 b0
  --> G : Form E;  G' : Form F;  a b : ℝ;  g : 0 ≤ G;  g' : 0 ≤ G';  a0 : 0 < a;  b0 : 0 < b
  --> ⊢ … (bd ((a + b)⁻¹ • G) G') ≤ bd (a⁻¹ • (cp z P) G) (b⁻¹ • (cp z D) G + (cp z Q) G')
  refine le_of_qf (cp_nn z0 _ (bd_nn (by positivity) g'))
    (bd_nn (by positivity [cp_nn z0 P g]) (by positivity [cp_nn z0 D g, cp_nn z0 Q g'])) fun r => ?_
  --> r : E ⊕ F → ℝ
  --> ⊢ qf (… (bd ((a + b)⁻¹ • G) G')) r ≤ qf (bd (a⁻¹ • (cp z P) G) (b⁻¹ • (cp z D) G + (cp z Q) G')) r
  simp only [bd_qf, cp_qf, add_qf, smul_qf, vecMul_fromBlocks, Sum.elim_comp_inl, Sum.elim_comp_inr,
    vecMul_zero, zero_add, mul_sum, ← sum_add_distrib]
  --> ⊢ ∑ x, z x * ((a + b)⁻¹ * qf G (r ∘ Sum.inl ᵥ* P x + r ∘ Sum.inr ᵥ* D x) + qf G' (r ∘ Sum.inr ᵥ* Q x)) ≤ ∑ x, (a⁻¹ * (z x * qf G (r ∘ Sum.inl ᵥ* P x)) + (b⁻¹ * (z x * qf G (r ∘ Sum.inr ᵥ* D x)) + z x * qf G' (r ∘ Sum.inr ᵥ* Q x)))
  refine sum_le_sum fun o _ => ?_
  --> o : X;  x✝ : o ∈ univ
  --> ⊢ z o * ((a + b)⁻¹ * qf G (r ∘ Sum.inl ᵥ* P o + r ∘ Sum.inr ᵥ* D o) + qf G' (r ∘ Sum.inr ᵥ* Q o)) ≤ a⁻¹ * (z o * qf G (r ∘ Sum.inl ᵥ* P o)) + (b⁻¹ * (z o * qf G (r ∘ Sum.inr ᵥ* D o)) + z o * qf G' (r ∘ Sum.inr ᵥ* Q o))
  have : 0 ≤ z o := z0 o
  grw [qf_add_le g (a := 1 + b / a) (b := 1 + a / b) (by
    --> ⊢ CS 1 (1 + b / a - 1) (1 + a / b - 1)
    simp only [add_sub_cancel_left]; /-> ⊢ CS 1 (b / a) (a / b) -/ exact ⟨by positivity, by positivity, by field_simp; rfl⟩)]
  --> ⊢ z o * ((a + b)⁻¹ * ((1 + b / a) * qf G (r ∘ Sum.inl ᵥ* P o) + (1 + a / b) * qf G (r ∘ Sum.inr ᵥ* D o)) + qf G' (r ∘ Sum.inr ᵥ* Q o)) ≤ …
  apply le_of_eq; /-> ⊢ z o * ((a + b)⁻¹ * ((1 + b / a) * qf G (r ∘ Sum.inl ᵥ* P o) + (1 + a / b) * qf G (r ∘ Sum.inr ᵥ* D o)) + qf G' (r ∘ Sum.inr ᵥ* Q o)) = a⁻¹ * (z o * qf G (r ∘ Sum.inl ᵥ* P o)) + (b⁻¹ * (z o * qf G (r ∘ Sum.inr ᵥ* D o)) + z o * qf G' (r ∘ Sum.inr ᵥ* Q o)) -/ field
end

/-- a flow with a vacuum: row `v`, column `ω` -/
structure Flow (E : Type) where
  A : X → Form E
  v : E → ℝ
  ω : E → ℝ

namespace Flow
variable (L : Flow E) (z c : X → ℝ)

def P : Form E := 1 - vecMulVec L.ω L.v

def K : Form E →ₗ[ℝ] Form E := cp z fun o => L.P * L.A o

def Kt : Form E →ₗ[ℝ] Form E := cp z fun o => (L.P * L.A o)ᵀ

def src (S : Form E) : Form E := L.K c (out L.ω) + cj L.P S

/-- the Lyapunov equation of rate `w`, with weights `z` on `H` and `c` on `ω ωᵀ`, and source `S` -/
def Sol (w : ℝ) (S H : Form E) : Prop := 0 ≤ H ∧ H = w • L.K z H + w • L.src c S

/-- `G` contains the terms of age `n` of the Lyapunov series with weight `f n` -/
def Ages (S : Form E) (C : ℝ) (f : ℕ → ℝ) (G : Form E) : Prop :=
  ∀ N, (C * f 0) • out L.ω + ∑ n ∈ range N, f (n + 1) • (L.K z ^ n) (L.src c S) ≤ G

theorem vecMul_P (r) : r ᵥ* L.P = r - (r ⬝ᵥ L.ω) • L.v := by simp [P, vecMul_sub, vecMul_vecMulVec]

def ext (A : Flow F) (D : X → Matrix E F ℝ) : Flow (E ⊕ F) :=
  ⟨fun o => fromBlocks (L.A o) 0 (D o)ᵀ (A.P * A.A o)ᵀ, Sum.elim L.v 0, Sum.elim L.ω 0⟩

variable {L z c} {S H G : Form E} {w C : ℝ} {f : ℕ → ℝ} {A : Flow F} {D : X → Matrix E F ℝ}

theorem src_nn (c0 : 0 ≤ c) (s : 0 ≤ S) : 0 ≤ L.src c S := add_nonneg (cp_nn c0 _ (out_nn _)) (cj_nn _ s)

theorem src_mono {c' S'} (l : c ≤ c') (s : S ≤ S') : L.src c S ≤ L.src c' S' :=
  add_le_add ((cp_le (a := 1) (fun o => (l o).trans (one_mul _).ge) _ (out_nn _)).trans (one_smul ..).le)
    (cj_mono _ s)

theorem Ages.mono {c' S'} (h : L.Ages z c' S' C f G) (z0 : 0 ≤ z) (f0 : ∀ n, 0 < f n) (l : c ≤ c')
    (s : S ≤ S') : L.Ages z c S C f G := fun N =>
  le_trans (add_le_add le_rfl (sum_le_sum fun n _ => smul_le_smul_of_nonneg_left
    (pow_mono (cp_mono z0 _) n (src_mono l s)) (f0 _).le)) (h N)

theorem Ages.smul (h : L.Ages z c S C f G) {u : ℝ} (u0 : 0 ≤ u) : L.Ages z c S C (u * f ·) (u • G) :=
  fun N => (smul_le_smul_of_nonneg_left (h N) u0).trans_eq' (by
    --> ⊢ u • ((C * f 0) • out L.ω + ∑ n ∈ range N, f (n + 1) • (L.K z ^ n) (L.src c S)) = (C * (fun x => u * f x) 0) • out L.ω + ∑ n ∈ range N, (fun x => u * f x) (n + 1) • (L.K z ^ n) (L.src c S)
    simp only [smul_add, smul_sum, smul_smul, mul_left_comm])

theorem Sol.le (h : L.Sol z c w S H) (z0 : 0 ≤ z) (c0 : 0 ≤ c) (s : 0 ≤ S) (C0 : 0 ≤ C)
    (k : Stable (w • L.K z)) (a : L.Ages z c S C f G) (l : ∀ n, w ^ n ≤ f n) : H + C • out L.ω ≤ G := by
  refine le_sub_iff_add_le.1 (k.compare h.1 h.2.le fun N => le_sub_iff_add_le'.2 (le_trans ?_ (a N)))
  --> N : ℕ
  --> ⊢ C • out L.ω + ∑ n ∈ range N, ((w • L.K z) ^ n) (w • L.src c S) ≤ (C * f 0) • out L.ω + ∑ n ∈ range N, f (n + 1) • (L.K z ^ n) (L.src c S)
  refine add_le_add (smul_le_smul_of_nonneg_right (le_mul_of_one_le_right C0 (by simpa using l 0)) (out_nn _))
    (sum_le_sum fun n _ => ?_)
  --> n : ℕ;  x✝ : n ∈ range N  ⊢ ((w • L.K z) ^ n) (w • L.src c S) ≤ f (n + 1) • (L.K z ^ n) (L.src c S)
  rw [smul_pow, map_smul, LinearMap.smul_apply, smul_smul, ← pow_succ']
  --> ⊢ w ^ (n + 1) • (L.K z ^ n) (L.src c S) ≤ f (n + 1) • (L.K z ^ n) (L.src c S)
  exact smul_le_smul_of_nonneg_right (l _) (map_nn (pow_mono (cp_mono z0 _) n) (src_nn c0 s))

theorem exists_sol (k : Stable (w • L.K z)) (w0 : 0 ≤ w) (c0 : 0 ≤ c) (s : 0 ≤ S) : ∃ H, L.Sol z c w S H :=
  (k.least (smul_nonneg w0 (src_nn c0 s))).imp fun _ h => ⟨h.1, h.2.eq⟩

/-- a small definite source costs nothing -/
theorem exists_strict (k : Stable (w • L.K z)) (w0 : 0 ≤ w) (c0 : 0 ≤ c) {p : Form E → Prop}
    (hp : ∀ H, L.Sol z c w 0 H → ∀ᶠ H' in 𝓝 H, p H') :
    ∀ᶠ t : ℝ in 𝓝[>] 0, ∃ H, L.Sol z c w (t • 1) H ∧ p H := by
  obtain ⟨H, h⟩ := exists_sol k w0 c0 le_rfl
  --> H : Form E;  h : L.Sol z c w 0 H
  obtain ⟨G, g, e⟩ := k.least (smul_nonneg w0 (cj_nn L.P one_nn))
  --> G : Form E;  g : 0 ≤ G;  e : Least (w • L.K z) (w • (cj L.P) 1) G
  have : Tendsto (fun t : ℝ => H + t • G) (𝓝 0) (𝓝 H) := Continuous.tendsto' (by fun_prop) _ _ (by simp)
  filter_upwards [nhdsWithin_le_nhds (this (hp H h)), self_mem_nhdsWithin] with t pt (t0 : 0 < t)
  --> t : ℝ;  pt : t ∈ (fun t => H + t • G) ⁻¹' {x | p x};  t0 : 0 < t
  refine ⟨H + t • G, ⟨by positivity [h.1], ?_⟩, pt⟩
  --> ⊢ H + t • G = w • (L.K z) (H + t • G) + w • L.src c (t • 1)
  have a := h.2
  --> a : H = w • (L.K z) H + w • L.src c 0
  have b := e.eq
  --> b : G = (w • L.K z) G + w • (cj L.P) 1
  simp only [src, map_zero, map_add, map_smul, LinearMap.smul_apply] at a b ⊢
  --> b : G = w • (L.K z) G + w • (cj L.P) 1;  a : H = w • (L.K z) H + w • ((L.K c) (out L.ω) + 0)
  --> ⊢ H + t • G = w • ((L.K z) H + t • (L.K z) G) + w • ((L.K c) (out L.ω) + t • (cj L.P) 1)
  linear_combination (norm := module) a + t • b

theorem Sol.eq_qf (h : L.Sol z c w S H) (r) : qf H r = w * (∑ o, (z o * qf H (r ᵥ* L.P ᵥ* L.A o) +
    c o * (r ᵥ* L.P ᵥ* L.A o ⬝ᵥ L.ω) ^ 2) + qf S (r ᵥ* L.P)) := by
  conv_lhs => rw [h.2]
  --> ⊢ qf (w • (L.K z) H + w • L.src c S) r = …
  simp only [add_qf, smul_qf, src, K, cp_qf, cj_qf, out_qf, vecMul_vecMul, sum_add_distrib]; /-> ⊢ w * ∑ o, z o * qf H (r ᵥ* (L.P * L.A o)) + w * (∑ x, c x * (r ᵥ* (L.P * L.A x) ⬝ᵥ L.ω) ^ 2 + qf S (r ᵥ* L.P)) = w * (∑ x, z x * qf H (r ᵥ* (L.P * L.A x)) + ∑ x, c x * (r ᵥ* (L.P * L.A x) ⬝ᵥ L.ω) ^ 2 + qf S (r ᵥ* L.P)) -/ ring

theorem Sol.ker (h : L.Sol z c w S H) (o : L.v ⬝ᵥ L.ω = 1) : H *ᵥ L.v = 0 :=
  Light.psd_ker h.1.posSemidef ((h.eq_qf L.v).trans (by
    --> ⊢ w * (∑ o, (z o * qf H (L.v ᵥ* L.P ᵥ* L.A o) + c o * (L.v ᵥ* L.P ᵥ* L.A o ⬝ᵥ L.ω) ^ 2) + qf S (L.v ᵥ* L.P)) = 0
    rw [vecMul_P, o]; /-> ⊢ w * (∑ o, (z o * qf H ((L.v - 1 • L.v) ᵥ* L.A o) + c o * ((L.v - 1 • L.v) ᵥ* L.A o ⬝ᵥ L.ω) ^ 2) + qf S (L.v - 1 • L.v)) = 0 -/ simp [Dress.qf_zero]))

theorem Sol.step (h : L.Sol z c w S H) {r} (o : r ⬝ᵥ L.ω = 0) :
    qf H r = w * (∑ o, (z o * qf H (r ᵥ* L.A o) + c o * (r ᵥ* L.A o ⬝ᵥ L.ω) ^ 2) + qf S r) := by
  rw [h.eq_qf r, vecMul_P, o, zero_smul, sub_zero]

theorem ext_P : (L.ext A D).P = bd L.P 1 := by
  ext (i | i) (j | j) <;> simp [P, ext, bd, vecMulVec, one_apply]

theorem ext_out : out (L.ext A D).ω = bd (out L.ω) 0 := by
  ext (i | i) (j | j) <;> simp [out, ext, bd, vecMulVec]

theorem ext_K : (L.ext A D).K z = cp z fun o => fromBlocks (L.P * L.A o) 0 (D o)ᵀ (A.P * A.A o)ᵀ := by
  rw [K, ext_P]; /-> ⊢ (cp z fun o => bd L.P 1 * (L.ext A D).A o) = cp z fun o => fromBlocks (L.P * L.A o) 0 (D o)ᵀ (A.P * A.A o)ᵀ -/ simp [ext, bd, fromBlocks_multiply]

theorem ext_block (z0 : 0 ≤ z) : Block ((L.ext A D).K z) (L.K z) (cp z fun o => (D o)ᵀ) (A.Kt z) := by
  rw [ext_K]; /-> ⊢ Block (cp z fun o => fromBlocks (L.P * L.A o) 0 (D o)ᵀ (A.P * A.A o)ᵀ) (L.K z) (cp z fun o => (D o)ᵀ) (A.Kt z) -/ exact block z0 _ _ _

theorem Sol.left {H} {t : ℝ} (h : (L.ext A D).Sol z c w (t • 1) H) :
    L.Sol z c w (t • 1) (cj (fromCols 1 0) H) := by
  refine ⟨cj_nn _ h.1, ?_⟩
  --> ⊢ (cj (fromCols 1 0)) H = w • (L.K z) ((cj (fromCols 1 0)) H) + w • L.src c (t • 1)
  have k z G : cj (fromCols 1 0) ((L.ext A D).K z G) = L.K z (cj (fromCols 1 0) G) := by
    rw [ext_K]; /-> ⊢ (cj (fromCols 1 0)) ((cp z fun o => fromBlocks (L.P * L.A o) 0 (D o)ᵀ (A.P * A.A o)ᵀ) G) = (L.K z) ((cj (fromCols 1 0)) G) -/ simp [K, cp_apply, cj_cj, fromCols_mul_fromBlocks]
  conv_lhs => rw [h.2]
  --> ⊢ (cj (fromCols 1 0)) (w • ((L.ext A D).K z) H + w • (L.ext A D).src c (t • 1)) = …
  simp only [src, map_add, map_smul, k, cj_cj, ext_P, cj_out]
  --> ⊢ w • (L.K z) ((cj (fromCols 1 0)) H) + w • ((L.K c) (out (fromCols 1 0 *ᵥ (L.ext A D).ω)) + t • (cj (fromCols 1 0 * bd L.P 1)) 1) = w • (L.K z) ((cj (fromCols 1 0)) H) + w • ((L.K c) (out L.ω) + t • (cj L.P) 1)
  simp [ext, bd, cj_apply, fromCols_mul_fromBlocks, transpose_fromCols, fromCols_mul_fromRows]

theorem stable_Kt (z0 : 0 ≤ z) (w0 : 0 ≤ w) (k : Stable (w • A.K z)) : Stable (w • A.Kt z) :=
  k.dual (smul_mono w0 (cp_mono z0 _)) fun G H => by simp [K, Kt, trace_cp]

theorem ext_stable {w' : ℝ} (z0 : 0 ≤ z) (w0 : 0 < w) (l : w < w') (kl : Stable (w' • L.K z))
    (kr : Stable (w • A.K z)) : Stable (w • (L.ext A D).K z) :=
  ((ext_block z0).smul w0.le).stable (smul_mono w0.le (cp_mono z0 _)) (smul_mono w0.le (cp_mono z0 _))
    (div_pos w0 (w0.trans l)) ((div_lt_one (w0.trans l)).2 l) (by simpa [smul_smul, w0.ne'])
    (stable_Kt z0 w0.le kr)

def term (L : Flow E) (z c : X → ℝ) (S : Form E) (C : ℝ) : ℕ → Form E
  | 0 => C • out L.ω
  | n + 1 => (L.K z ^ n) (L.src c S)

def exits (A : Flow F) (D : X → Matrix E F ℝ) (e : X → ℝ) (S : Form F) : Form (E ⊕ F) :=
  ∑ o, e o • out (Sum.elim (D o *ᵥ A.ω) ((A.P * A.A o) *ᵥ A.ω)) + cj (fromRows 0 A.P) S

theorem Ages.le (h : L.Ages z c S C f G) (N) : ∑ n ∈ range (N + 1), f n • L.term z c S C n ≤ G :=
  (h N).trans_eq' (by rw [sum_range_succ', add_comm, mul_comm, mul_smul]; /-> ⊢ ∑ n ∈ range N, f (n + 1) • (L.K z ^ n) (L.src c S) + f 0 • C • out L.ω = ∑ k ∈ range N, f (k + 1) • L.term z c S C (k + 1) + f 0 • L.term z c S C 0 -/ rfl)

theorem term_nn (z0 : 0 ≤ z) (c0 : 0 ≤ c) (s : 0 ≤ S) (C0 : 0 ≤ C) : ∀ n, 0 ≤ L.term z c S C n
  | 0 => smul_nonneg C0 (out_nn _)
  | n + 1 => map_nn (pow_mono (cp_mono z0 _) n) (src_nn c0 s)

variable {c' e : X → ℝ} {S' G' : Form F} {C' α β : ℝ} {f' : ℕ → ℝ}

theorem trace_exits (H) : trace (H * A.exits D e S') =
    ∑ o, e o * qf H (Sum.elim (D o *ᵥ A.ω) ((A.P * A.A o) *ᵥ A.ω)) + trace (H * cj (fromRows 0 A.P) S') := by
  simp [exits, mul_add, mul_sum, trace_mul_out]

theorem exits_le (eC : ∀ o, e o ≤ C' * z o) (g : 0 ≤ G) (G') :
    trace (bd G G' * A.exits D e S') ≤ trace (G * cp z D (A.term z e S' C' 0)) + trace (G' * A.src e S') := by
  have n : cj (fromRows 0 A.P)ᵀ (bd G G') = cj A.Pᵀ G' := by
    simp [cj_apply, bd, transpose_fromRows, transpose_fromCols, fromCols_mul_fromBlocks, fromCols_mul_fromRows]
  grw [term, map_smul, ← trace_mono_right g (cp_le eC D (out_nn _)), trace_exits, trace_cj, n, ← trace_cj]
  --> ⊢ ∑ o, e o * qf (bd G G') (D o *ᵥ A.ω ⊕ᵥ (A.P * A.A o) *ᵥ A.ω) + (G' * (cj A.P) S').trace ≤ (G * (cp e D) (out A.ω)).trace + (G' * A.src e S').trace
  simp [src, K, cp_apply, cj_out, mul_add, mul_sum, trace_mul_out, bd_qf, sum_add_distrib, add_assoc]

variable (z0 : 0 ≤ z) (c0 : 0 ≤ c) (c1 : 0 ≤ c') (α0 : 0 ≤ α) (β0 : 0 ≤ β)
  (cs : ∀ o, CS (c o) (α * c' o - c o) (β * z o - c o)) (eC : ∀ o, e o ≤ C' * z o)
include z0 c0 c1 α0 β0 cs eC

/-- Cauchy–Schwarz over the position of the defect in a word of length `N` -/
theorem term_le {N} (y : 0 ≤ A.exits D e S') (f0 : ∀ n, 0 < f n)
    (h : α * ∑ n ∈ range N, (f (n + 1))⁻¹ ≤ 1) (h' : β ≤ f 0 * C) : trace ((L.ext A D).term z c 0 β N * A.exits D e S') ≤
      ∑ n ∈ range (N + 1), f n * trace (L.term z c' 0 C n * cp z D (A.term z e S' C' (N - n))) := by
  have o := out_nn L.ω
  --> o : 0 ≤ out L.ω
  have C0 := β0.trans h'
  --> C0 : 0 ≤ f 0 * C
  obtain _ | N := N
  --> h : α * ∑ n ∈ range 0, (f (n + 1))⁻¹ ≤ 1
  --> ⊢ ((L.ext A D).term z c 0 β 0 * A.exits D e S').trace ≤ ∑ n ∈ range (0 + 1), f n * (L.term z c' 0 C n * (cp z D) (A.term z e S' C' (0 - n))).trace
  · exact (trace_mono_left ((smul_le_smul_of_nonneg_right h' (out_nn (L.ext A D).ω)).trans_eq
      ((congrArg _ ext_out).trans (bd_smul _))) y).trans
      ((exits_le eC (smul_nonneg C0 o) _).trans (by simp [term, mul_assoc, mul_left_comm C']))
  --> h : α * ∑ n ∈ range (N + 1), (f (n + 1))⁻¹ ≤ 1
  --> ⊢ ((L.ext A D).term z c 0 β (N + 1) * A.exits D e S').trace ≤ ∑ n ∈ range (N + 1 + 1), f n * (L.term z c' 0 C n * (cp z D) (A.term z e S' C' (N + 1 - n))).trace
  have d := cp_nn z0 (fun o => (D o)ᵀ) o
  --> d : 0 ≤ (cp z fun o => (D o)ᵀ) (out L.ω)
  have g := L.src_nn c1 le_rfl
  --> g : 0 ≤ L.src c' 0
  have s : (L.ext A D).src c 0 ≤ bd (α • L.src c' 0) (β • cp z (fun o => (D o)ᵀ) (out L.ω)) :=
    le_of_qf (src_nn c0 le_rfl) (bd_nn (by positivity) (by positivity)) fun r => by
      --> r : E ⊕ F → ℝ
      --> ⊢ qf ((L.ext A D).src c 0) r ≤ qf (bd (α • L.src c' 0) (β • (cp z fun o => (D o)ᵀ) (out L.ω))) r
      simp only [src, map_zero, add_zero, ext_K, ext_out]
      --> ⊢ qf ((cp c fun o => fromBlocks (L.P * L.A o) 0 (D o)ᵀ (A.P * A.A o)ᵀ) (bd (out L.ω) 0)) r ≤ qf (bd (α • (L.K c') (out L.ω)) …) r
      simp only [K, bd_qf, cp_qf, smul_qf, zero_qf, out_qf, vecMul_fromBlocks, Sum.elim_comp_inl, mul_sum,
        ← sum_add_distrib, add_dotProduct]
      --> ⊢ ∑ x, c x * ((r ∘ Sum.inl ᵥ* (L.P * L.A x) ⬝ᵥ L.ω + r ∘ Sum.inr ᵥ* (D x)ᵀ ⬝ᵥ L.ω) ^ 2 + 0) ≤ ∑ x, (α * (c' x * (r ∘ Sum.inl ᵥ* (L.P * L.A x) ⬝ᵥ L.ω) ^ 2) + β * (z x * (r ∘ Sum.inr ᵥ* (D x)ᵀ ⬝ᵥ L.ω) ^ 2))
      refine sum_le_sum fun o _ => ?_
      --> o : X;  x✝ : o ∈ univ
      --> ⊢ c o * ((r ∘ Sum.inl ᵥ* (L.P * L.A o) ⬝ᵥ L.ω + r ∘ Sum.inr ᵥ* (D o)ᵀ ⬝ᵥ L.ω) ^ 2 + 0) ≤ α * (c' o * (r ∘ Sum.inl ᵥ* (L.P * L.A o) ⬝ᵥ L.ω) ^ 2) + β * (z o * (r ∘ Sum.inr ᵥ* (D o)ᵀ ⬝ᵥ L.ω) ^ 2)
      generalize _ ᵥ* (L.P * _) ⬝ᵥ _ = x, _ ᵥ* (D o)ᵀ ⬝ᵥ _ = y
      --> x y : ℝ  ⊢ c o * ((x + y) ^ 2 + 0) ≤ α * (c' o * x ^ 2) + β * (z o * y ^ 2)
      linear_combination ((cs o).mul (Dress.cs_mul x y)).two
  replace s := s.trans (bd_mono (smul_le_smul_of_nonneg_right (((le_div_iff₀ (sum_pos (fun _ _ => inv_pos.2 (f0 _))
    (by simp))).2 h).trans (one_div _).le) g) (smul_le_smul_of_nonneg_right h' d))
  --> s : (L.ext A D).src c 0 ≤ bd ((∑ i ∈ range (N + 1), (f (i + 1))⁻¹)⁻¹ • L.src c' 0) ((f 0 * C) • (cp z fun o => (D o)ᵀ) (out L.ω))
  refine (trace_mono_left ((pow_mono (cp_mono z0 _) N s).trans ((ext_block z0).pow (cp_mono z0 _) (cp_mono z0 _)
    (cp_mono z0 _) (cp_mono z0 _) (f0 <| · + 1) g (smul_nonneg C0 d) N)) y).trans <|
    (exits_le eC (smul_nonneg (f0 _).le (L.term_nn z0 c1 le_rfl le_rfl (N + 1))) _).trans_eq ?_
  --> ⊢ (f (N + 1) • L.term z c' 0 0 (N + 1) * (cp z D) (A.term z e S' C' 0)).trace + ((∑ n ∈ range N, f (n + 1) • (A.Kt z ^ (N - (n + 1))) ((cp z fun o => (D o)ᵀ) ((L.K z ^ n) (L.src c' 0))) + (A.Kt z ^ N) ((f 0 * C) • (cp z fun o => (D o)ᵀ) (out L.ω))) * A.src e S').trace = …
  have k (n : ℕ) G : trace ((A.Kt z ^ n) G * A.src e S') = trace (G * A.term z e S' C' (n + 1)) :=
    (trace_pow (fun _ _ => trace_cp ..) ..).symm
  rw [sum_range_succ, sum_range_succ', add_comm]
  --> ⊢ … + (f (N + 1) • L.term z c' 0 0 (N + 1) * (cp z D) (A.term z e S' C' 0)).trace = ∑ k ∈ range N, f (k + 1) * (L.term z c' 0 C (k + 1) * (cp z D) (A.term z e S' C' (N + 1 - (k + 1)))).trace + f 0 * (L.term z c' 0 C 0 * (cp z D) (A.term z e S' C' (N + 1 - 0))).trace + f (N + 1) * (L.term z c' 0 C (N + 1) * (cp z D) (A.term z e S' C' (N + 1 - (N + 1)))).trace
  simp only [add_mul, sum_mul, trace_add, trace_sum, Matrix.smul_mul, trace_smul, k, ← trace_cp, Nat.sub_self]
  --> ⊢ ∑ x ∈ range N, f (x + 1) • ((L.K z ^ x) (L.src c' 0) * (cp z D) (A.term z e S' C' (N - (x + 1) + 1))).trace + (f 0 * C) • (out L.ω * (cp z D) (A.term z e S' C' (N + 1))).trace + f (N + 1) • (L.term z c' 0 0 (N + 1) * (cp z D) (A.term z e S' C' 0)).trace = … + f (N + 1) * (L.term z c' 0 C (N + 1) * (cp z D) (A.term z e S' C' 0)).trace
  refine congrArg (· + _) (congrArg₂ _ (sum_congr rfl fun n hn => ?_) ?_)
  --> n : ℕ;  hn : n ∈ range N
  --> ⊢ f (n + 1) • ((L.K z ^ n) (L.src c' 0) * (cp z D) (A.term z e S' C' (N - (n + 1) + 1))).trace = f (n + 1) * (L.term z c' 0 C (n + 1) * (cp z D) (A.term z e S' C' (N + 1 - (n + 1)))).trace
  · rw [Nat.sub_add_comm (mem_range.1 hn)]; /-> ⊢ … = f (n + 1) * (L.term z c' 0 C (n + 1) * (cp z D) (A.term z e S' C' (N - n.succ + 1))).trace -/ rfl
  --> ⊢ (f 0 * C) • (out L.ω * (cp z D) (A.term z e S' C' (N + 1))).trace = f 0 * (L.term z c' 0 C 0 * (cp z D) (A.term z e S' C' (N + 1 - 0))).trace
  · simp [term, mul_assoc]

/-- The exits of the right block, and its size, are bounded by one pairing. -/
theorem align {H} (h : (L.ext A D).Sol z c w 0 H) (e0 : 0 ≤ e) (w0 : 0 < w) (C0 : 0 ≤ C) (C1 : 0 ≤ C') (s0 : 0 ≤ S')
    (k : Stable (w • (L.ext A D).K z)) (a : L.Ages z c' 0 C f G) (a' : A.Ages z e S' C' f' G')
    (f0 : ∀ n, 0 < f n) (f1 : ∀ n, 0 < f' n)
    (hu : ∀ N, α * ∑ n ∈ range N, (f (n + 1) * f' (N - (n + 1)) / w ^ N)⁻¹ ≤ 1 ∧ β ≤ f 0 * f' N / w ^ N * C) :
    trace ((H + β • out (L.ext A D).ω) * A.exits D e S') ≤ trace (G * cp z D G') := by
  have y : 0 ≤ A.exits D e S' := add_nonneg (sum_nonneg fun o _ => smul_nonneg (e0 o) (out_nn _)) (cj_nn _ s0)
  have s := smul_nonneg w0.le ((L.ext A D).src_nn c0 le_rfl)
  --> s : 0 ≤ w • (L.ext A D).src c 0
  obtain ⟨H', -, l⟩ := k.least s
  --> H' : Form (E ⊕ F);  l : Least (w • (L.ext A D).K z) (w • (L.ext A D).src c 0) H'
  refine (trace_mono_left (add_le_add (k.compare h.1 h.2.le (sum_le l fun n => map_nn (pow_mono k.1 n) s)) le_rfl) y).trans <|
    le_of_tendsto' ((Continuous.tendsto (f := fun H => trace ((H + β • out (L.ext A D).ω) * A.exits D e S'))
      (by fun_prop) _).comp l.tendsto_sum_nat) fun M => ?_
  --> M : ℕ
  --> ⊢ ((fun H => …) ∘ fun n => ∑ i ∈ range n, ((w • (L.ext A D).K z) ^ i) (w • (L.ext A D).src c 0)) M ≤ (G * (cp z D) G').trace
  have p n := smul_nonneg (f0 n).le (L.term_nn z0 c1 le_rfl C0 n)
  --> p : ∀ (n : ℕ), 0 ≤ f n • L.term z c' 0 C n
  have q n := smul_nonneg (f1 n).le (A.term_nn z0 e0 s0 C1 n)
  --> q : ∀ (n : ℕ), 0 ≤ f' n • A.term z e S' C' n
  have t N (_ : N ∈ range (M + 1)) := mul_le_mul_of_nonneg_left (term_le (L := L) z0 c0 c1 α0 β0 cs eC y
    (f := fun n => f n * f' (N - n) / w ^ N) (fun n => by positivity [f0 n, f1 (N - n)]) (hu N).1 (hu N).2) (pow_pos w0 N).le
  --> t : ∀ N ∈ range (M + 1), w ^ N * ((L.ext A D).term z c 0 β N * A.exits D e S').trace ≤ w ^ N * ∑ n ∈ range (N + 1), f n * f' (N - n) / w ^ N * (L.term z c' 0 C n * (cp z D) (A.term z e S' C' (N - n))).trace
  have b n := (sum_le_sum_of_subset_of_nonneg (range_mono (Nat.sub_le _ n)) fun n _ _ => q n).trans (a'.le M)
  --> b : ∀ (n : ℕ), ∑ i ∈ range (M + 1 - n), f' i • A.term z e S' C' i ≤ G'
  grw [← trace_mono_left (a.le M) (cp_nn z0 D (by simpa using b (M + 1))), sum_mul, trace_sum,
    ← sum_le_sum fun n _ => trace_mono_right (p n) (cp_mono z0 D (b n))]
  --> ⊢ … ≤ ∑ i ∈ range (M + 1), (f i • L.term z c' 0 C i * (cp z D) (∑ i ∈ range (M + 1 - i), f' i • A.term z e S' C' i)).trace
  refine ((sum_le_sum t).trans_eq' ?_).trans_eq ?_
  --> ⊢ ∑ i ∈ range (M + 1), w ^ i * ((L.ext A D).term z c 0 β i * A.exits D e S').trace = …
  · simp [sum_range_succ', term, add_mul, sum_mul, smul_pow, pow_succ', mul_assoc]
  --> ⊢ ∑ i ∈ range (M + 1), w ^ i * ∑ n ∈ range (i + 1), f n * f' (i - n) / w ^ i * (L.term z c' 0 C n * (cp z D) (A.term z e S' C' (i - n))).trace = …
  · simp only [map_sum, mul_sum, trace_sum, ← sum_range_diag_flip]
    --> ⊢ ∑ x ∈ range (M + 1), ∑ i ∈ range (x + 1), w ^ x * (f i * f' (x - i) / w ^ x * (L.term z c' 0 C i * (cp z D) (A.term z e S' C' (x - i))).trace) = ∑ m ∈ range (M + 1), ∑ k ∈ range (m + 1), trace (f k • L.term z c' 0 C k * (cp z D) (f' (m - k) • A.term z e S' C' (m - k)))
    congr! 2; /-> a✝¹ : x✝¹ ∈ range (M + 1);  a✝ : x✝ ∈ range (x✝¹ + 1)  ⊢ w ^ x✝¹ * (f x✝ * f' (x✝¹ - x✝) / w ^ x✝¹ * (L.term z c' 0 C x✝ * (cp z D) (A.term z e S' C' (x✝¹ - x✝))).trace) = trace (f x✝ • L.term z c' 0 C x✝ * (cp z D) (f' (x✝¹ - x✝) • A.term z e S' C' (x✝¹ - x✝))) -/ simp [field]

end Flow
end
end Kag.Inst
end

section -- Relax.Spec
/-! True steps.  The theorems are in Relax/Main.lean. -/
namespace Kag.Relax
noncomputable section
open Numerics Finset Matrix Ten

/-- a space, or a space times a register -/
class Part (E : Type) where
  s : ℕ
  d : ℕ
  loc : E → Ix × ℕ
  onto : Onto loc (sp s ×ˢ range d)

instance partSpace {W : Type} [Space W] : Part W := ⟨sid W, 1, fun b => (ix b, 0),
  fun _ _ h => Space.onto.inj congr($h.1), by simp [Space.onto.mem], fun c h => by
    --> ⊢ ∃ b, (ix b, 0) = c
    obtain ⟨b, hb⟩ := Space.onto.surj _ (mem_product.1 h).1
    --> b : W;  hb : ix b = c.1
    exact ⟨b, by grind⟩⟩

instance partProd {W R : Type} [Space W] [Enum R] : Part (W × R) := ⟨sid W, dim R, fun b => (ix b.1, code b.2),
  Space.onto.inj.prodMap Enum.onto.inj, by simp [Space.onto.mem, code_lt], fun c h => by
    --> ⊢ ∃ b, (ix b.1, code b.2) = c
    obtain ⟨b, hb⟩ := Space.onto.surj _ (mem_product.1 h).1
    --> b : W;  hb : ix b = c.1
    obtain ⟨x, hx⟩ := Enum.onto.surj _ (mem_product.1 h).2
    --> x : R;  hx : code x = c.2
    exact ⟨(b, x), by grind⟩⟩

/-- the two factors of a part; the second is `Unit` for a bare space -/
class Split (E : Type) [Part E] (W R : outParam Type) [Space W] [Enum R] where
  vec : E → W
  reg : E → R
  s_eq : Part.s E = sid W
  loc_eq : ∀ b, Part.loc b = (ix (vec b), code (reg b))

instance splitSpace {W : Type} [Space W] : Split W W Unit := ⟨id, fun _ => (), rfl, fun _ => rfl⟩
instance splitProd {W R : Type} [Space W] [Enum R] : Split (W × R) W R := ⟨Prod.fst, Prod.snd, rfl, fun _ => rfl⟩
@[simp] theorem vec_space {W : Type} [Space W] (b : W) : Split.vec b = b := rfl
@[simp] theorem vec_prod {W R : Type} [Space W] [Enum R] (b : W × R) : Split.vec b = b.1 := rfl
@[simp] theorem reg_prod {W R : Type} [Space W] [Enum R] (b : W × R) : Split.reg b = b.2 := rfl

/-- (part, index in its space, register) -/
abbrev Loc := ℕ × Ix × ℕ

def lay (s d : ℕ → ℕ) : Finset Loc := fib 2 fun q => sp (s q) ×ˢ range (d q)

/-- a part, or a sum of two -/
class State (E : Type) where
  s : ℕ → ℕ
  d : ℕ → ℕ
  loc : E → Loc
  onto : Onto loc (lay s d)

instance stateOne {E : Type} [Part E] : State E :=
  ⟨fun q => if q = 0 then Part.s E else 0, fun q => if q = 0 then Part.d E else 0, fun b => (0, Part.loc b),
    fun _ _ h => Part.onto.inj congr($h.2), fun b => mem_fib.2 ⟨by simp, Part.onto.mem b⟩, by
      --> ⊢ ∀ c ∈ lay (fun q => if q = 0 then Part.s E else 0) fun q => if q = 0 then Part.d E else 0, ∃ b, (0, Part.loc b) = c
      rintro ⟨_ | q, c⟩ h
      --> c : Ix × ℕ
      --> h : (0, c) ∈ lay (fun q => if q = 0 then Part.s E else 0) fun q => if q = 0 then Part.d E else 0
      --> ⊢ ∃ b, (0, Part.loc b) = (0, c)
      · simpa using Part.onto.surj c (mem_fib.1 h).2
      --> c : Ix × ℕ;  q : ℕ
      --> h : (q + 1, c) ∈ lay (fun q => if q = 0 then Part.s E else 0) fun q => if q = 0 then Part.d E else 0
      --> ⊢ ∃ b, (0, Part.loc b) = (q + 1, c)
      · simpa using (mem_fib.1 h).2⟩

instance stateSum {E F : Type} [Part E] [Part F] : State (E ⊕ F) :=
  ⟨fun q => if q = 0 then Part.s E else Part.s F, fun q => if q = 0 then Part.d E else Part.d F,
    Sum.elim (fun b => (0, Part.loc b)) fun b => (1, Part.loc b),
    by rintro (a | a) (b | b) <;> simp [Part.onto.inj.eq_iff],
    by rintro (b | b) <;> exact mem_fib.2 ⟨by simp, Part.onto.mem b⟩, by
      --> ⊢ ∀ c ∈ lay (fun q => if q = 0 then Part.s E else Part.s F) fun q => if q = 0 then Part.d E else Part.d F, ∃ b, ((fun b => (0, Part.loc b)) ⊕ᵥ fun b => (1, Part.loc b)) b = c
      rintro ⟨_ | _ | q, c⟩ h
      --> c : Ix × ℕ
      --> h : (0, c) ∈ lay (fun q => if q = 0 then Part.s E else Part.s F) fun q => if q = 0 then Part.d E else Part.d F
      --> ⊢ ∃ b, ((fun b => (0, Part.loc b)) ⊕ᵥ fun b => (1, Part.loc b)) b = (0, c)
      · simpa using Part.onto.surj c (mem_fib.1 h).2
      --> c : Ix × ℕ
      --> h : (0 + 1, c) ∈ lay (fun q => if q = 0 then Part.s E else Part.s F) fun q => if q = 0 then Part.d E else Part.d F
      --> ⊢ ∃ b, ((fun b => (0, Part.loc b)) ⊕ᵥ fun b => (1, Part.loc b)) b = (0 + 1, c)
      · simpa using Part.onto.surj c (mem_fib.1 h).2
      --> c : Ix × ℕ;  q : ℕ
      --> h : (q + 1 + 1, c) ∈ lay (fun q => if q = 0 then Part.s E else Part.s F) fun q => if q = 0 then Part.d E else Part.d F
      --> ⊢ ∃ b, ((fun b => (0, Part.loc b)) ⊕ᵥ fun b => (1, Part.loc b)) b = (q + 1 + 1, c)
      · simpa using (mem_fib.1 h).1⟩

/-- a function of (part, class) as a function of the index -/
def dg {E : Type} [State E] (f : ℕ → ℕ → ℝ) (b : E) : ℝ :=
  f (State.loc b).1 (Tn_cl (State.s E (State.loc b).1) (State.loc b).2.1.1 (State.loc b).2.1.2.1)

section
variable {W R E F : Type} [Space W] [Enum R] [Part E] [Part F] (f : ℕ → ℕ → ℝ)
@[simp] theorem dg_space (b : W) : dg f b = f 0 (cl b) := rfl
@[simp] theorem dg_prod (b : W × R) : dg f b = f 0 (cl b.1) := rfl
@[simp] theorem dg_inl (b : E) : dg f (.inl b : E ⊕ F) = dg f b := rfl
@[simp] theorem dg_inr (b : F) : dg f (.inr b : E ⊕ F) = dg (fun _ => f 1) b := rfl
end

/-- entry of arrow `a` of kind `s` from space `v` to space `v'`, with error `Z` -/
def arrow (s a v' v : ℕ) (Z : ℕ → Ix → Ix → ℝ) (o : ℕ) (b c : Ix × ℕ) : ℝ :=
  if S_ten s a = 0 then 0 else ∑ h ∈ range (S_th (S_ten s a)), (entry (S_ten s a) h b.1 c.1 +
    Rx_er s a (Tn_cl v' b.1.1 b.1.2.1) * Z h b.1 c.1 * Rx_ec s a (Tn_cl v c.1.1 c.1.2.1)) * I_U s a o h b.2 c.2

def Ball (n v' v : ℕ) (Z : ℕ → Ix → Ix → ℝ) : Prop := ∑ h ∈ range n, ∑ b ∈ sp v', ∑ c ∈ sp v, Z h b c ^ 2 ≤ 1

section
variable {O Θ E E' F F' W W' R R' : Type} [Enum O] {s a : ℕ}

def Arrow [Part E'] [Part E] (s a : ℕ) (A : O → Matrix E' E ℝ) : Prop :=
  ∃ Z, Ball (S_th (S_ten s a)) (Part.s E') (Part.s E) Z ∧
    ∀ o b c, A o b c = arrow s a (Part.s E') (Part.s E) Z (code o) (Part.loc b) (Part.loc c)

abbrev Fits (l : ℕ) (E : Type) [State E] : Prop := ∀ q < 2, State.s E q = S_sp l q ∧ State.d E q = S_dim l q

abbrev Kind (s : ℕ) (O E' E : Type) [Enum O] [State E'] [State E] : Prop :=
  s < S_kinds ∧ dim O = S_os s ∧ Fits (3 * s + 1) E' ∧ Fits (3 * s) E

/-- `A` is a true step of kind `s` -/
structure Step [State E'] [State E] (s : ℕ) (A : O → Matrix E' E ℝ) : Prop where
  kind : Kind s O E' E
  eq : ∀ q < 2, ∀ p < 2, ∃ Z, Ball (S_th (S_ten s (2 * q + p))) (State.s E' q) (State.s E p) Z ∧
    ∀ o b c, (State.loc b).1 = q → (State.loc c).1 = p →
      A o b c = arrow s (2 * q + p) (State.s E' q) (State.s E p) Z (code o) (State.loc b).2 (State.loc c).2

variable [Part E] [Part E'] [Part F] [Part F']

theorem ball_zero (n v' v : ℕ) : Ball n v' v 0 := by simp [Ball]

theorem Arrow.zero {A : O → Matrix E' E ℝ} (hA : ∀ o b c, A o b c = 0) (hs : S_ten s a = 0 := by decide) : Arrow s a A :=
  ⟨0, ball_zero .., by simp [arrow, hs, hA]⟩

section
variable [Enum Θ] [Fintype Θ] [Space W] [Space W'] [Enum R] [Enum R'] [Split E W R] [Split E' W' R'] [Fintype W] [Fintype W']
  {A : O → Matrix E' E ℝ}

/-- The true tensor `T` is in the ellipsoid around the stored `T₀`. -/
theorem Arrow.near (T₀ T Z : Θ → Matrix W' W ℝ) (hZ : ∑ x, ∑ b, ∑ c, Z x b c ^ 2 ≤ 1)
    (hT : ∀ x b c, T x b c = T₀ x b c + Rx_er s a (cl b) * Z x b c * Rx_ec s a (cl c))
    (hA : ∀ o b c, A o b c = ∑ x, T x (Split.vec b) (Split.vec c) * I_U s a (code o) (code x) (code (Split.reg b)) (code (Split.reg c)))
    (h0 : T₀ = ten (S_ten s a) := by rfl) (hs : S_ten s a ≠ 0 ∧ S_th (S_ten s a) = dim Θ := by decide) : Arrow s a A := by
  have inj := (Enum.onto (I := Θ)).inj.prodMap ((Space.onto (W := W')).inj.prodMap (Space.onto (W := W)).inj)
  --> inj : Function.Injective (Prod.map code (Prod.map ix ix))
  obtain ⟨Y, hY⟩ := inj.surjective_comp_right fun x => Z x.1 x.2.1 x.2.2
  --> Y : ℕ × Ix × Ix → ℝ
  --> hY : (fun g => g ∘ Prod.map code (Prod.map ix ix)) Y = fun x => Z x.1 x.2.1 x.2.2
  have e (x b c) : Y (code x, ix b, ix c) = Z x b c := congrFun hY (x, b, c)
  refine ⟨fun h b c => Y (h, b, c), ?_, ?_⟩
  --> ⊢ Ball (S_th (S_ten s a)) (Part.s E') (Part.s E) fun h b c => Y (h, b, c)
  · simpa only [Ball, hs.2, Split.s_eq, ← sum_code, ← Space.onto.sum, e] using hZ
  --> ⊢ ∀ (o : O) (b : E') (c : E), A o b c = arrow s a (Part.s E') (Part.s E) (fun h b c => Y (h, b, c)) (code o) (Part.loc b) (Part.loc c)
  · simp [arrow, hs, Split.s_eq, Split.loc_eq, ← sum_code, e, hA, hT, h0, ten, cl]

theorem Arrow.stored (T : Θ → Matrix W' W ℝ)
    (hA : ∀ o b c, A o b c = ∑ x, T x (Split.vec b) (Split.vec c) * I_U s a (code o) (code x) (code (Split.reg b)) (code (Split.reg c)))
    (h0 : T = ten (S_ten s a) := by rfl) (hs : S_ten s a ≠ 0 ∧ S_th (S_ten s a) = dim Θ := by decide) : Arrow s a A :=
  .near T T 0 (by simp) (by simp) hA h0 hs
end

theorem Step.blocks {A : O → Matrix (E' ⊕ F') (E ⊕ F) ℝ} (h0 : Arrow s 0 fun o => (A o).toBlocks₁₁)
    (h1 : Arrow s 1 fun o => (A o).toBlocks₁₂) (h2 : Arrow s 2 fun o => (A o).toBlocks₂₁)
    (h3 : Arrow s 3 fun o => (A o).toBlocks₂₂) (hs : Kind s O (E' ⊕ F') (E ⊕ F) := by decide) : Step s A := by
  refine ⟨hs, fun q hq p hp => ?_⟩
  --> q : ℕ;  hq : q < 2;  p : ℕ;  hp : p < 2
  --> ⊢ ∃ Z, Ball (S_th (S_ten s (2 * q + p))) (State.s (E' ⊕ F') q) (State.s (E ⊕ F) p) Z ∧ ∀ (o : O) (b : E' ⊕ F') (c : E ⊕ F), (State.loc b).1 = q → (State.loc c).1 = p → A o b c = arrow s (2 * q + p) (State.s (E' ⊕ F') q) (State.s (E ⊕ F) p) Z (code o) (State.loc b).2 (State.loc c).2
  interval_cases q <;> interval_cases p <;> [apply h0.imp; apply h1.imp; apply h2.imp; apply h3.imp] <;>
    refine fun Z h => ⟨h.1, ?_⟩ <;> rintro o (b | b) (c | c) ⟨⟩ ⟨⟩ <;> exact h.2 o b c

theorem Step.rows {A : O → Matrix (E' ⊕ F') E ℝ} (h0 : Arrow s 0 fun o => (A o).toRows₁)
    (h2 : Arrow s 2 fun o => (A o).toRows₂) (hs : Kind s O (E' ⊕ F') E := by decide) : Step s A := by
  refine ⟨hs, fun q hq p hp => ?_⟩
  --> q : ℕ;  hq : q < 2;  p : ℕ;  hp : p < 2
  --> ⊢ ∃ Z, Ball (S_th (S_ten s (2 * q + p))) (State.s (E' ⊕ F') q) (State.s E p) Z ∧ ∀ (o : O) (b : E' ⊕ F') (c : E), (State.loc b).1 = q → (State.loc c).1 = p → A o b c = arrow s (2 * q + p) (State.s (E' ⊕ F') q) (State.s E p) Z (code o) (State.loc b).2 (State.loc c).2
  interval_cases p
  --> hp : 0 < 2
  --> ⊢ ∃ Z, Ball (S_th (S_ten s (2 * q + 0))) (State.s (E' ⊕ F') q) (State.s E 0) Z ∧ ∀ (o : O) (b : E' ⊕ F') (c : E), (State.loc b).1 = q → (State.loc c).1 = 0 → A o b c = arrow s (2 * q + 0) (State.s (E' ⊕ F') q) (State.s E 0) Z (code o) (State.loc b).2 (State.loc c).2
  · interval_cases q <;> [apply h0.imp; apply h2.imp] <;>
      refine fun Z h => ⟨h.1, ?_⟩ <;> rintro o (b | b) c ⟨⟩ - <;> exact h.2 o b c
  --> hp : 1 < 2
  --> ⊢ ∃ Z, Ball (S_th (S_ten s (2 * q + 1))) (State.s (E' ⊕ F') q) (State.s E 1) Z ∧ ∀ (o : O) (b : E' ⊕ F') (c : E), (State.loc b).1 = q → (State.loc c).1 = 1 → A o b c = arrow s (2 * q + 1) (State.s (E' ⊕ F') q) (State.s E 1) Z (code o) (State.loc b).2 (State.loc c).2
  · exact ⟨0, ball_zero .., nofun⟩

theorem Step.cols {A : O → Matrix E' (E ⊕ F) ℝ} (h0 : Arrow s 0 fun o => (A o).toCols₁)
    (h1 : Arrow s 1 fun o => (A o).toCols₂) (hs : Kind s O E' (E ⊕ F) := by decide) : Step s A := by
  refine ⟨hs, fun q hq p hp => ?_⟩
  --> q : ℕ;  hq : q < 2;  p : ℕ;  hp : p < 2
  --> ⊢ ∃ Z, Ball (S_th (S_ten s (2 * q + p))) (State.s E' q) (State.s (E ⊕ F) p) Z ∧ ∀ (o : O) (b : E') (c : E ⊕ F), (State.loc b).1 = q → (State.loc c).1 = p → A o b c = arrow s (2 * q + p) (State.s E' q) (State.s (E ⊕ F) p) Z (code o) (State.loc b).2 (State.loc c).2
  interval_cases q
  --> hq : 0 < 2
  --> ⊢ ∃ Z, Ball (S_th (S_ten s (2 * 0 + p))) (State.s E' 0) (State.s (E ⊕ F) p) Z ∧ ∀ (o : O) (b : E') (c : E ⊕ F), (State.loc b).1 = 0 → (State.loc c).1 = p → A o b c = arrow s (2 * 0 + p) (State.s E' 0) (State.s (E ⊕ F) p) Z (code o) (State.loc b).2 (State.loc c).2
  · interval_cases p <;> [apply h0.imp; apply h1.imp] <;>
      refine fun Z h => ⟨h.1, ?_⟩ <;> rintro o b (c | c) - ⟨⟩ <;> exact h.2 o b c
  --> hq : 1 < 2
  --> ⊢ ∃ Z, Ball (S_th (S_ten s (2 * 1 + p))) (State.s E' 1) (State.s (E ⊕ F) p) Z ∧ ∀ (o : O) (b : E') (c : E ⊕ F), (State.loc b).1 = 1 → (State.loc c).1 = p → A o b c = arrow s (2 * 1 + p) (State.s E' 1) (State.s (E ⊕ F) p) Z (code o) (State.loc b).2 (State.loc c).2
  · exact ⟨0, ball_zero .., nofun⟩

theorem Step.one {A : O → Matrix E' E ℝ} (h0 : Arrow s 0 A) (hs : Kind s O E' E := by decide) : Step s A := by
  refine ⟨hs, fun q hq p hp => ?_⟩
  --> q : ℕ;  hq : q < 2;  p : ℕ;  hp : p < 2
  --> ⊢ ∃ Z, Ball (S_th (S_ten s (2 * q + p))) (State.s E' q) (State.s E p) Z ∧ ∀ (o : O) (b : E') (c : E), (State.loc b).1 = q → (State.loc c).1 = p → A o b c = arrow s (2 * q + p) (State.s E' q) (State.s E p) Z (code o) (State.loc b).2 (State.loc c).2
  interval_cases q <;> interval_cases p
  --> hq hp : 0 < 2
  --> ⊢ ∃ Z, Ball (S_th (S_ten s (2 * 0 + 0))) (State.s E' 0) (State.s E 0) Z ∧ ∀ (o : O) (b : E') (c : E), (State.loc b).1 = 0 → (State.loc c).1 = 0 → A o b c = arrow s (2 * 0 + 0) (State.s E' 0) (State.s E 0) Z (code o) (State.loc b).2 (State.loc c).2
  · exact h0.imp fun Z h => ⟨h.1, fun o b c _ _ => h.2 o b c⟩
  --> hq : 0 < 2;  hp : 1 < 2
  --> ⊢ ∃ Z, Ball (S_th (S_ten s (2 * 0 + 1))) (State.s E' 0) (State.s E 1) Z ∧ ∀ (o : O) (b : E') (c : E), (State.loc b).1 = 0 → (State.loc c).1 = 1 → A o b c = arrow s (2 * 0 + 1) (State.s E' 0) (State.s E 1) Z (code o) (State.loc b).2 (State.loc c).2
  all_goals exact ⟨0, ball_zero .., by rintro o b c ⟨⟩ ⟨⟩⟩
end

end
end Kag.Relax
end

section -- Num.RxF
def Kag.FactsRx : Prop :=
  True
end

section -- Num.GaugeF
def Kag.FactsGauge : Prop :=
  True
end

section -- Relax.Node
/-! Frames and their nodes. -/
namespace Kag.Rx
noncomputable section
open Numerics Finset Ten Lib Relax

structure Cert : Prop where
  ten : Ten.Hyp
  vm : ∃ G, VM.Spec G
  sym : FactsRxSym
  chk : FactsRxChk

structure Frame (f : ℕ) : Prop extends Cert where
  frame : f < Rx_frames

structure Node (f n : ℕ) : Prop extends Frame f where
  node : n < J_nodes f

section
variable (f n : ℕ)
/-- (spin, register) -/
def Kx := range (2 * Rx_j f n + 1) ×ˢ range (Rx_d f n)
/-- (slot, copy) -/
def Sl := range (J_slots f n) ×ˢ range Rx_L
/-- (node, class) -/
def cells (k : ℕ → ℕ) := fib (J_nodes f) fun n => range (k n)
def B (c : ℕ × ℕ) := block (J_type f c.1) c.2
def pos (a : Ix) : Loc := (Rx_q f n, (Rx_j f n, a.1, a.2.1), a.2.2)
def cc (a b : ℕ × ℕ) := Rx_C f n a.1 a.2 b.1 b.2
def cw (a b : ℕ × ℕ) := Rx_w f n a.1 * cc f n a b
def sh (r : ℕ) := Rx_share f n (J_lab f n r)
def regauge (v : Loc → ℝ) (n : ℕ) (a : Ix) := ∑ x ∈ range (Rx_d f n), Rx_N f (Rx_q f n) a.2.2 x * v (pos f n (a.1, a.2.1, x))
def red (v : Loc → ℝ) (b : Ix) (m : ℕ) := ∑ a ∈ Kx f b.1, cw f b.1 (b.2.2, m) a * regauge f v b.1 (b.2.1, a)
def Lay (E : Type) [State E] := ∀ q < 2, State.s E q = Rx_sp f q ∧ State.d E q = Rx_dim f q
end

variable {f n z q i : ℕ} {a c : ℕ × ℕ} {k : ℕ → ℕ} {E : Type} [State E] [Fintype E]

theorem mem_Kx : a ∈ Kx f n ↔ a.1 < 2 * Rx_j f n + 1 ∧ a.2 < Rx_d f n := by simp only [Kx, mem_product, mem_range]
theorem mem_Sl : a ∈ Sl f n ↔ a.1 < J_slots f n ∧ a.2 < Rx_L := by simp [Sl]
theorem mem_cells : c ∈ cells f k ↔ c.1 < J_nodes f ∧ c.2 < k c.1 := by simp [cells, mem_fib]
theorem cls_B (h : i ∈ B f c) : L_cls (J_type f c.1) i = c.2 := (mem_block.1 h).2
theorem q_lt (f n : ℕ) : Rx_q f n < 2 := by grind [Rx_q]
theorem qj_inj : Rx_q f n = Rx_q f i ∧ Rx_j f n = Rx_j f i ↔ n = i := by grind [Rx_q, Rx_j]
omit [Fintype E] in
theorem loc_lt (e : E) : (State.loc e).1 < 2 := (mem_fib.1 (State.onto.mem e)).1

theorem div_mod (m : ℕ) {n : ℕ} {c : ℕ × ℕ} (h : c ∈ range m ×ˢ range n) : (c.1 * n + c.2) / n = c.1 ∧ (c.1 * n + c.2) % n = c.2 :=
  have := mem_range.1 (mem_product.1 h).2
  ⟨mix_div this, mix_mod this⟩

theorem Cert.orth (h : Cert) (hz : z < Rx_mats) : Op (range (Rx_rows z)) (range (Rx_rows z)) (fun a c =>
    ∑ b ∈ range (Rx_cols z), Rx_O z a b * Rx_O z c b - if a = c ∧ (z < Rx_full ∨ Rx_gone z a = 0) then 1 else 0) 1e-46 := by
  obtain ⟨d, hd⟩ := MeasureTheory.nonempty_of_measureReal_ne_zero (h.sym.2.1.trans' (by norm_num)).ne'
  --> d : Chance.Draw;  hd : d ∈ {draw | ∀ z < Rx_mats, Rx_rows z ≤ 10000 ∧ |Rx_orth draw z| ≤ Rx_tol}
  refine (Op.entry (c := 1e-50) 10000 (by norm_num) (by grw [card_range, (hd z hz).1, sq]) fun a ha c hc => ?_).mono (by norm_num)
  --> a : ℕ;  ha : a ∈ range (Rx_rows z);  c : ℕ;  hc : c ∈ range (Rx_rows z)  ⊢ |…| ≤ 1e-50
  have := Prob.freivalds h.sym.2.1 ![a, c] (ε := Rx_tol) (fun x => ∑ b ∈ range (Rx_cols z),
    (∑ a ∈ range (Rx_rows z), x 0 a * Rx_O z a b) * (∑ a ∈ range (Rx_rows z), x 1 a * Rx_O z a b) -
    ∑ a ∈ range (Rx_rows z), if z < Rx_full ∨ Rx_gone z a = 0 then x 0 a * x 1 a else 0)
    fun d hd => by simpa only [Rx_orth_eq] using! (hd z hz).2
  --> this : |∑ b ∈ range (Rx_cols z), (∑ a_1 ∈ range (Rx_rows z), (fun a_2 => Prob.basis (![a, c] a_2)) 0 a_1 * Rx_O z a_1 b) * ∑ a_1 ∈ range (Rx_rows z), (fun a_2 => Prob.basis (![a, c] a_2)) 1 a_1 * Rx_O z a_1 b - ∑ a_1 ∈ range (Rx_rows z), if z < Rx_full ∨ Rx_gone z a_1 = 0 then (fun a_2 => Prob.basis (![a, c] a_2)) 0 a_1 * (fun a_2 => Prob.basis (![a, c] a_2)) 1 a_1 else 0| ≤ 10 ^ (18 + (Nat.succ 0).succ) * Rx_tol
  simp +contextual [Prob.sum_basis (mem_range.1 ha)] at this
  --> this : |∑ x ∈ range (Rx_cols z), Rx_O z a x * ∑ x_1 ∈ range (Rx_rows z), Prob.basis c x_1 * Rx_O z x_1 x - if z < Rx_full ∨ Rx_gone z a = 0 then Prob.basis c a else 0| ≤ 10 ^ 20 * Rx_tol
  refine le_trans (le_of_eq ?_) (this.trans (by linarith [h.sym.1.2.1]))
  --> ⊢ … = |∑ x ∈ range (Rx_cols z), Rx_O z a x * ∑ x_1 ∈ range (Rx_rows z), Prob.basis c x_1 * Rx_O z x_1 x - if z < Rx_full ∨ Rx_gone z a = 0 then Prob.basis c a else 0|
  simp [Prob.basis, hc, ← ite_and, and_comm]

namespace Node
variable (h : Node f n)
include h

abbrev raw := (h.sym.2.2.1 f h.frame).2.2 n h.node
abbrev part := (h.sym.2.2.1 f h.frame).2.1 _ (q_lt f n)
abbrev more := h.raw.2.2.2.2.2.2
abbrev slot (ha : a ∈ Sl f n) := h.more.2.2.2 _ (mem_Sl.1 ha).1

theorem lab (hr : i ∈ range (J_slots f n)) : J_lab f n i ∈ range Rx_L := mem_range.2 (h.more.2.2.2 _ (mem_range.1 hr)).1

theorem j_lt : Rx_j f n < Tn_secs (Rx_sp f (Rx_q f n)) := by
  have := h.node.trans_eq (h.sym.2.2.1 f h.frame).1
  --> this : n < Tn_secs (Rx_sp f 0) + if Rx_dim f 1 = 0 then 0 else Tn_secs (Rx_sp f 1)
  grind [Rx_j, Rx_q]

theorem type_lt : J_type f n < L_types := h.raw.1 ▸ h.ten.type_lt h.part.1 h.j_lt

theorem sum_start (hi : i ≤ Rx_nc f n) (g : ℕ → ℝ) : ∑ I ∈ range i, ∑ j ∈ B f (n, I), g j = ∑ j ∈ range (L_start (J_type f n) i), g j := by
  replace hi := hi.trans h.raw.2.1
  --> hi : i ≤ L_nc
  induction i with
  --> hi : 0 ≤ L_nc  ⊢ ∑ I ∈ range 0, ∑ j ∈ B f (n, I), g j = ∑ j ∈ range (L_start (J_type f n) 0), g j
  | zero => simp [start_zero h.ten.lib h.type_lt]
  --> ih : i ≤ L_nc → ∑ I ∈ range i, ∑ j ∈ B f (n, I), g j = ∑ j ∈ range (L_start (J_type f n) i), g j
  --> hi : i + 1 ≤ L_nc
  --> ⊢ ∑ I ∈ range (i + 1), ∑ j ∈ B f (n, I), g j = ∑ j ∈ range (L_start (J_type f n) (i + 1)), g j
  | succ i ih => rw [sum_range_succ, ih (by omega), B, block_eq h.ten.lib h.type_lt hi,
      sum_range_add_sum_Ico _ (start_mono h.ten.lib h.type_lt i.le_succ hi)]

theorem gram : let S := range ((2 * Rx_j f n + 1) * Rx_d f n)
    Op S S (fun a c => ∑ b ∈ range (J_slots f n * Rx_L), Rx_O (Rx_id f n) a b * Rx_O (Rx_id f n) c b - if a = c then 1 else 0) 1e-46 := by
  obtain ⟨-, -, -, l, r, c, -⟩ := h.raw
  --> l : Rx_id f n < Rx_full;  r : Rx_rows (Rx_id f n) = (2 * Rx_j f n + 1) * Rx_d f n
  --> c : Rx_cols (Rx_id f n) = J_slots f n * Rx_L
  simpa only [l, r, c, true_or, and_true] using h.orth (l.trans_le h.sym.1.2.2)

theorem opC : Op (Kx f n) (Sl f n) (fun a b => cc f n b a) 1.000001 :=
  (Op.gram (M := Rx_O (Rx_id f n)) (fun _ => True) (by simpa only [and_true] using h.gram)).flat.flat

theorem op : Op (Sl f n) (Kx f n) (cw f n) (Rx_hi f n * 1.000001) :=
  h.opC.tr.scale h.more.2.1 fun _ ha => (abs_of_pos (h.slot ha).2.1).trans_le (h.slot ha).2.2.1

theorem zero (ha : a ∈ Sl f n) (l : J_lab f n a.1 < a.2) (i : ℕ) : Rx_O (Rx_id f n) i (a.1 * Rx_L + a.2) = 0 :=
  if_pos (((h.slot ha).2.2.2.2.2 _ (mem_Sl.1 ha).2).resolve_left l.not_ge)

theorem inverse : ∃ D, Op (Kx f n) (Sl f n) D 1e-45 ∧ ∀ a ∈ Kx f n,
    (∀ u : ℕ × ℕ → ℝ, ∑ b ∈ Sl f n, (cc f n b a + D a b) * ∑ c ∈ Kx f n, cc f n b c * u c = u a) ∧
    ∀ b ∈ Sl f n, J_lab f n b.1 < b.2 → D a b = 0 := by
  obtain ⟨D, hD, e⟩ := h.gram.inverse
  --> D : ℕ → ℕ → ℝ;  hD : Op (range ((2 * Rx_j f n + 1) * Rx_d f n)) (range (J_slots f n * Rx_L)) D 1e-45
  --> e : ∀ a ∈ range ((2 * Rx_j f n + 1) * Rx_d f n), ∀ (z : ℕ → ℝ), ∑ b ∈ range (J_slots f n * Rx_L), (Rx_O (Rx_id f n) a b + D a b) * ∑ c ∈ range ((2 * Rx_j f n + 1) * Rx_d f n), Rx_O (Rx_id f n) c b * z c = z a ∧ ∀ (b : ℕ), (∀ (c : ℕ), Rx_O (Rx_id f n) c b = 0) → D a b = 0
  refine ⟨_, hD.flat.flat, fun a ha => ?_⟩
  --> a : ℕ × ℕ;  ha : a ∈ Kx f n
  --> ⊢ (∀ (u : ℕ × ℕ → ℝ), ∑ b ∈ Sl f n, (cc f n b a + D (a.1 * Rx_d f n + a.2) (b.1 * Rx_L + b.2)) * ∑ c ∈ Kx f n, cc f n b c * u c = u a) ∧ ∀ b ∈ Sl f n, J_lab f n b.1 < b.2 → D (a.1 * Rx_d f n + a.2) (b.1 * Rx_L + b.2) = 0
  replace e := e _ (mem_range.2 (mix_lt (mem_Kx.1 ha).1 (mem_Kx.1 ha).2))
  --> e : ∀ (z : ℕ → ℝ), ∑ b ∈ range (J_slots f n * Rx_L), (Rx_O (Rx_id f n) (a.1 * Rx_d f n + a.2) b + D (a.1 * Rx_d f n + a.2) b) * … = z (a.1 * Rx_d f n + a.2) ∧ ∀ (b : ℕ), … → D (a.1 * Rx_d f n + a.2) b = 0
  refine ⟨fun u => ?_, fun b hb l => (e 0).2 _ (h.zero hb l)⟩
  --> u : ℕ × ℕ → ℝ
  --> ⊢ ∑ b ∈ Sl f n, (cc f n b a + D (a.1 * Rx_d f n + a.2) (b.1 * Rx_L + b.2)) * ∑ c ∈ Kx f n, cc f n b c * u c = u a
  simpa +contextual only [← sum_flat, @div_mod (2 * Rx_j f n + 1), div_mod _ ha] using! (e fun c => u (c / Rx_d f n, c % Rx_d f n)).1

theorem back : ∃ R, Op (Kx f n) (Sl f n) R (1.00001 * Rx_lo f n) ∧ ∀ v i, ∀ a ∈ Kx f n,
    regauge f v n (i, a) = ∑ b ∈ Sl f n, R a b * (red f v (n, i, b.1) b.2 / sh f n b.1) := by
  obtain ⟨D, hD, e⟩ := h.inverse
  --> D : ℕ × ℕ → ℕ × ℕ → ℝ;  hD : Op (Kx f n) (Sl f n) D 1e-45
  --> e : ∀ a ∈ Kx f n, (∀ (u : ℕ × ℕ → ℝ), ∑ b ∈ Sl f n, (cc f n b a + D a b) * ∑ c ∈ Kx f n, cc f n b c * u c = u a) ∧ ∀ b ∈ Sl f n, J_lab f n b.1 < b.2 → D a b = 0
  refine ⟨_, ((h.opC.add hD).tr.scale (w := fun b => sh f n b.1 / Rx_w f n b.1) h.more.2.2.1 fun b hb => ?_).tr.mono
    (by linarith [h.more.2.2.1]), fun v i a ha => ((e a ha).1 fun a => regauge f v n (i, a)).symm.trans (c1 fun b hb => ?_)⟩
  --> b : ℕ × ℕ;  hb : b ∈ Sl f n  ⊢ |sh f n b.1 / Rx_w f n b.1| ≤ Rx_lo f n
  all_goals obtain ⟨-, w, -, s, l, -⟩ := h.slot hb
  --> w : 0 < Rx_w f n b.1;  s : 0 < Rx_share f n (J_lab f n b.1)
  --> l : Rx_share f n (J_lab f n b.1) ≤ Rx_lo f n * Rx_w f n b.1
  · rwa [sh, abs_of_pos (by positivity), div_le_iff₀ w]
  --> v : Loc → ℝ;  i : ℕ;  a : ℕ × ℕ;  ha : a ∈ Kx f n;  w : 0 < Rx_w f n b.1
  --> s : 0 < Rx_share f n (J_lab f n b.1);  l : Rx_share f n (J_lab f n b.1) ≤ Rx_lo f n * Rx_w f n b.1
  --> ⊢ (cc f n b a + D a b) * ∑ c ∈ Kx f n, cc f n b c * regauge f v n (i, c) = sh f n b.1 / Rx_w f n b.1 * (cc f n b a + D a b) * (red f v (n, i, b.1) b.2 / sh f n b.1)
  · simp only [red, cw, mul_assoc, ← mul_sum, sh]; /-> ⊢ … = Rx_share f n (J_lab f n b.1) / Rx_w f n b.1 * ((cc f n b a + D a b) * ((Rx_w f n b.1 * ∑ i_1 ∈ Kx f n, cc f n (b.1, b.2) i_1 * regauge f v n (i, i_1)) / Rx_share f n (J_lab f n b.1))) -/ field_simp

theorem opN : Op (range (Rx_d f n)) (range (Rx_d f n)) (Rx_N f (Rx_q f n)) (Rx_nN f (Rx_q f n)) :=
  have k (x hx) := max_le_iff.1 (h.part.2.2.2 x (mem_range.1 hx)).2.1
  .schur h.part.2.1 (fun x hx => (k x hx).1) fun x hx => (k x hx).2

theorem opM : Op (range (Rx_d f n)) (range (Rx_d f n)) (Rx_M f (Rx_q f n)) (Rx_nM f (Rx_q f n)) :=
  have k (x hx) := max_le_iff.1 (h.part.2.2.2 x (mem_range.1 hx)).2.2.1
  .schur h.part.2.2.1 (fun x hx => (k x hx).1) fun x hx => (k x hx).2

theorem ungauge (v : Loc → ℝ) (i l : ℕ) {x : ℕ} (hx : x ∈ range (Rx_d f n)) :
    v (pos f n (i, l, x)) = ∑ y ∈ range (Rx_d f n), Rx_M f (Rx_q f n) x y * regauge f v n (i, l, y) := by
  have k (x) (hx : x ∈ range (Rx_d f n)) := h.part.2.2.2 x (mem_range.1 hx)
  --> k : ∀ x ∈ range (Rx_d f n), 0 < Rx_nu f (Rx_q f n) x ∧ max (Rx_schur f (Rx_q f n) x 0) (Rx_schur f (Rx_q f n) x 1) ≤ Rx_nN f (Rx_q f n) ∧ max (Rx_schur f (Rx_q f n) x 2) (Rx_schur f (Rx_q f n) x 3) ≤ Rx_nM f (Rx_q f n) ∧ ∀ z < Rx_dim f (Rx_q f n), ∑ y ∈ range (Rx_dim f (Rx_q f n)), Rx_M0 f (Rx_q f n) x y * Rx_N0 f (Rx_q f n) y z = ↑(if x = z then 1 else 0)
  trans ∑ z ∈ range (Rx_d f n), (if x = z then 1 else 0 : ℕ) * v (pos f n (i, l, z))
  --> ⊢ v (pos f n (i, l, x)) = ∑ z ∈ range (Rx_d f n), ↑(if x = z then 1 else 0) * v (pos f n (i, l, z))
  · simp [hx]
  --> ⊢ ∑ z ∈ range (Rx_d f n), ↑(if x = z then 1 else 0) * v (pos f n (i, l, z)) = …
  simp only [regauge, mul_sum]
  --> ⊢ … = ∑ x_1 ∈ range (Rx_d f n), ∑ i_1 ∈ range (Rx_d f n), Rx_M f (Rx_q f n) x x_1 * (Rx_N f (Rx_q f n) x_1 i_1 * v (pos f n (i, l, i_1)))
  refine (c2 fun z hz => ?_).symm
  --> z : ℕ;  hz : z ∈ range (Rx_d f n)
  --> ⊢ ∑ a ∈ range (Rx_d f n), Rx_M f (Rx_q f n) x a * (Rx_N f (Rx_q f n) a z * v (pos f n (i, l, z))) = …
  rw [← (k x hx).2.2.2 z (mem_range.1 hz), sum_mul]
  --> ⊢ … = ∑ i_1 ∈ range (Rx_dim f (Rx_q f n)), Rx_M0 f (Rx_q f n) x i_1 * Rx_N0 f (Rx_q f n) i_1 z * v (pos f n (i, l, z))
  exact c1 fun y hy => by have := (k y hy).1; rw [Rx_M, Rx_N]; /-> y : ℕ;  hy : y ∈ range (Rx_d f n);  this : 0 < Rx_nu f (Rx_q f n) y  ⊢ Rx_M0 f (Rx_q f n) x y / Rx_nu f (Rx_q f n) y * (Rx_N0 f (Rx_q f n) y z * Rx_nu f (Rx_q f n) y * v (pos f n (i, l, z))) = Rx_M0 f (Rx_q f n) x y * Rx_N0 f (Rx_q f n) y z * v (pos f n (i, l, z)) -/ field_simp
end Node

namespace Frame
variable (h : Frame f)
include h

theorem cell (hc : c ∈ cells f k) : Node f c.1 := ⟨h, (mem_cells.1 hc).1⟩

theorem cl_eq (hc : c ∈ cells f k) {i : ℕ} (hi : i ∈ B f c) : Tn_cl (Rx_sp f (Rx_q f c.1)) (Rx_j f c.1) i = Rx_cl f c.1 c.2 := by
  rw [Tn_cl, ← (h.cell hc).raw.1, cls_B hi, Rx_cl]

theorem sum_part (hq : q < 2) (g : Ix → ℝ) :
    ∑ c ∈ cells f (Rx_nc f) with Rx_q f c.1 = q, ∑ a ∈ B f c ×ˢ range (2 * Rx_j f c.1 + 1), g (Rx_j f c.1, a) =
      if q = 1 ∧ Rx_dim f 1 = 0 then 0 else ∑ b ∈ sp (Rx_sp f q), g b := by
  obtain ⟨G, hG⟩ : ∃ G : ℕ → ℝ, ∀ j, ∑ i ∈ range (Tn_m (Rx_sp f q) j), ∑ k ∈ range (2 * j + 1), g (j, i, k) = G j := ⟨_, fun _ => rfl⟩
  rw [sum_filter, cells, sum_fib, sum_sp, c1 (g := fun n => if Rx_q f n = q then G (Rx_j f n) else 0), (h.sym.2.2.1 f h.frame).1, sum_range_add,
    c1 fun n hn => by rw [Rx_q, Rx_j, if_pos (mem_range.1 hn), if_pos (mem_range.1 hn)]]
  --> ⊢ ((∑ x ∈ range (Tn_secs (Rx_sp f 0)), if 0 = q then G x else 0) + ∑ x ∈ range (if Rx_dim f 1 = 0 then 0 else Tn_secs (Rx_sp f 1)), if Rx_q f (Tn_secs (Rx_sp f 0) + x) = q then G (Rx_j f (Tn_secs (Rx_sp f 0) + x)) else 0) = if q = 1 ∧ Rx_dim f 1 = 0 then 0 else ∑ j ∈ range (Tn_secs (Rx_sp f q)), ∑ i ∈ range (Tn_m (Rx_sp f q) j), ∑ k ∈ range (2 * j + 1), g (j, i, k)
  · interval_cases q <;> by_cases e : Rx_dim f 1 = 0 <;> simp [e, hG, Rx_q, Rx_j]
  --> ⊢ ∀ x ∈ range (J_nodes f), (∑ c ∈ range (Rx_nc f x), if Rx_q f (x, c).1 = q then ∑ a ∈ B f (x, c) ×ˢ range (2 * Rx_j f (x, c).1 + 1), g (Rx_j f (x, c).1, a) else 0) = if Rx_q f x = q then G (Rx_j f x) else 0
  intro n hn
  --> n : ℕ;  hn : n ∈ range (J_nodes f)
  --> ⊢ (∑ c ∈ range (Rx_nc f n), if Rx_q f (n, c).1 = q then ∑ a ∈ B f (n, c) ×ˢ range (2 * Rx_j f (n, c).1 + 1), g (Rx_j f (n, c).1, a) else 0) = if Rx_q f n = q then G (Rx_j f n) else 0
  have N : Node f n := ⟨h, mem_range.1 hn⟩
  simp only [← ite_sum_zero, sum_product, N.sum_start le_rfl, N.raw.2.2.1]
  --> ⊢ (if Rx_q f n = q then ∑ x ∈ range (L_size (J_type f n)), ∑ y ∈ range (2 * Rx_j f n + 1), g (Rx_j f n, x, y) else 0) = …
  rw [N.raw.1, h.ten.size N.j_lt]
  --> ⊢ (if Rx_q f n = q then ∑ x ∈ range (Tn_m (Rx_sp f (Rx_q f n)) (Rx_j f n)), … else 0) = …
  simp +contextual only [hG]

theorem part_le (hq : q < 2) (g : Ix → ℝ) (h0 : ∀ b, 0 ≤ g b) :
    ∑ c ∈ cells f (Rx_nc f) with Rx_q f c.1 = q, ∑ a ∈ B f c ×ˢ range (2 * Rx_j f c.1 + 1), g (Rx_j f c.1, a) ≤ ∑ b ∈ sp (Rx_sp f q), g b := by
  rw [h.sum_part hq]; split_ifs
  --> h✝ : q = 1 ∧ Rx_dim f 1 = 0  ⊢ 0 ≤ ∑ b ∈ sp (Rx_sp f q), g b
  exacts [sum_nonneg fun _ _ => h0 _, le_rfl]

theorem sum (hE : Lay f E) (g : Loc → ℝ) : ∑ e : E, g (State.loc e) = ∑ c ∈ cells f (Rx_nc f), ∑ a ∈ B f c ×ˢ Kx f c.1, g (pos f c.1 a) := by
  rw [State.onto.sum, lay, sum_fib, ← sum_fiberwise_of_maps_to fun (c : ℕ × ℕ) _ => mem_range.2 (q_lt f c.1)]
  --> ⊢ ∑ n ∈ range 2, ∑ c ∈ sp (State.s E n) ×ˢ range (State.d E n), g (n, c) = ∑ j ∈ range 2, ∑ i ∈ cells f (Rx_nc f) with Rx_q f i.1 = j, ∑ a ∈ B f i ×ˢ Kx f i.1, g (pos f i.1 a)
  refine c1 fun q hq => Eq.trans ?_ <| (h.sum_part (mem_range.1 hq) fun b => ∑ x ∈ range (Rx_dim f q), g (q, b, x)).symm.trans <| c1 fun c hc => ?_
  --> q : ℕ;  hq : q ∈ range 2
  --> ⊢ ∑ c ∈ sp (State.s E q) ×ˢ range (State.d E q), g (q, c) = if q = 1 ∧ Rx_dim f 1 = 0 then 0 else ∑ b ∈ sp (Rx_sp f q), ∑ x ∈ range (Rx_dim f q), g (q, b, x)
  · split_ifs with e
    --> e : q = 1 ∧ Rx_dim f 1 = 0  ⊢ ∑ c ∈ sp (State.s E q) ×ˢ range (State.d E q), g (q, c) = 0
    · simp [hE 1, e]
    --> e : ¬(q = 1 ∧ Rx_dim f 1 = 0)
    --> ⊢ ∑ c ∈ sp (State.s E q) ×ˢ range (State.d E q), g (q, c) = ∑ b ∈ sp (Rx_sp f q), ∑ x ∈ range (Rx_dim f q), g (q, b, x)
    · simp only [hE q (mem_range.1 hq), sum_product]
  --> q : ℕ;  hq : q ∈ range 2;  c : ℕ × ℕ;  hc : c ∈ {c ∈ cells f (Rx_nc f) | Rx_q f c.1 = q}
  --> ⊢ ∑ a ∈ B f c ×ˢ range (2 * Rx_j f c.1 + 1), ∑ x ∈ range (Rx_dim f q), g (q, (Rx_j f c.1, a), x) = ∑ a ∈ B f c ×ˢ Kx f c.1, g (pos f c.1 a)
  · simp only [Kx, sum_product, pos, Rx_d, (mem_filter.1 hc).2]

theorem sum_dg (hE : Lay f E) (w : ℕ → ℕ → ℝ) (g : Loc → ℝ) : ∑ e : E, dg w e * g (State.loc e) =
    ∑ c ∈ cells f (Rx_nc f), w (Rx_q f c.1) (Rx_cl f c.1 c.2) * ∑ a ∈ B f c ×ˢ Kx f c.1, g (pos f c.1 a) := by
  simp only [dg, hE _ (loc_lt (E := E) _), mul_sum]
  --> ⊢ ∑ x, w (State.loc x).1 (Tn_cl (Rx_sp f (State.loc x).1) (State.loc x).2.1.1 (State.loc x).2.1.2.1) * g (State.loc x) = ∑ x ∈ cells f (Rx_nc f), ∑ i ∈ B f x ×ˢ Kx f x.1, w (Rx_q f x.1) (Rx_cl f x.1 x.2) * g (pos f x.1 i)
  exact (h.sum hE fun b => w b.1 (Tn_cl (Rx_sp f b.1) b.2.1.1 b.2.1.2.1) * g b).trans <|
    c1 fun c hc => c1 fun a ha => by simp only [pos, h.cl_eq hc (mem_product.1 ha).1]

end Frame
end
end Kag.Rx
end

section -- Relax.Edge
/-! Kinds and their edges. -/
namespace Kag.Rx
noncomputable section
open Numerics Finset Ten Lib Relax

structure Rule (s : ℕ) : Prop extends Cert where
  kind : s < S_kinds

structure Edge (s e : ℕ) : Prop extends Rule s where
  edge : e < J_edges s

section
variable (s e : ℕ)
def ar (N n : ℕ) := 2 * Rx_q (Rx_out s) N + Rx_q (Rx_in s) n
def into (N : ℕ) := {e ∈ range (J_edges s) | J_to s e = N}
def uu (a : ℕ) (b c : ℕ × ℕ) := if S_ten s a = 0 then 0 else Rx_U s a c.1 b.2 b.1 c.2
/-- the small factor of an edge: true, reduced, and the difference -/
def tw (a : ℕ × ℕ) (b : Ix) :=
  ∑ h ∈ range (S_th (S_ten s (Rx_a s e))), Tn_cg (S_ten s (Rx_a s e)) (Rx_pc s e) h a.1 b.2.1 * uu s (Rx_a s e) (a.2, h) (b.1, b.2.2)
def cf (a : ℕ × ℕ) (b : Ix) := ∑ g ∈ range (J_gs s), VM.coef s e g a.1 b.2.1 * Rx_W s b.1 g (J_lab (Rx_out s) (J_to s e) a.1) a.2 b.2.2
def dd (a : ℕ × ℕ) (b : Ix) := ∑ c ∈ Kx (Rx_out s) (J_to s e), cw (Rx_out s) (J_to s e) a c * tw s e c b -
  ∑ c ∈ Sl (Rx_in s) (J_from s e), cf s e a (b.1, c) * cw (Rx_in s) (J_from s e) c b.2

variable (Z : ℕ → ℕ → Ix → Ix → ℝ) (o : ℕ) (v : Loc → ℝ)
def act (b : Loc) := ∑ c ∈ cells (Rx_in s) (Rx_nc (Rx_in s)), ∑ a ∈ B (Rx_in s) c ×ˢ Kx (Rx_in s) c.1,
  let p := pos (Rx_in s) c.1 a
  arrow s (2 * b.1 + p.1) (Rx_sp (Rx_out s) b.1) (Rx_sp (Rx_in s) p.1) (Z (2 * b.1 + p.1)) o b.2 p.2 * v p
def gen (N : ℕ) (c : ℕ × ℕ) (a : Ix) := ∑ b ∈ B (Rx_in s) c ×ˢ Kx (Rx_in s) c.1, (∑ h ∈ range (S_th (S_ten s (ar s N c.1))),
  Z (ar s N c.1) h (Rx_j (Rx_out s) N, a.1, a.2.1) (Rx_j (Rx_in s) c.1, b.1, b.2.1) * uu s (ar s N c.1) (a.2.2, h) (o, b.2.2)) * regauge (Rx_in s) v c.1 b
def erc (C c : ℕ × ℕ) := Rx_er s (ar s C.1 c.1) (Rx_cl (Rx_out s) C.1 C.2) * Rx_ec s (ar s C.1 c.1) (Rx_cl (Rx_in s) c.1 c.2)
def blk (V : Finset (ℕ × ℕ)) (X : ℕ × ℕ → Ix → ℝ) (Y : Ix → ℝ) (a : Ix) (I : ℕ) :=
  ∑ j ∈ B (Rx_in s) (J_from s e, I), L_view (J_view s e) a.1 j * ∑ b ∈ V, X a.2 (o, b) * Y (j, b)
def blkC := blk s e o (Sl (Rx_in s) (J_from s e)) (cf s e) fun b => red (Rx_in s) v (J_from s e, b.1, b.2.1) b.2.2
def blkD := blk s e o (Kx (Rx_in s) (J_from s e)) (dd s e) (regauge (Rx_in s) v (J_from s e))
end

variable {s e N n a r r' u : ℕ}

theorem ar_eq : ar s N n = a ↔ Rx_q (Rx_out s) N = a / 2 ∧ Rx_q (Rx_in s) n = a % 2 := by
  have := q_lt (Rx_in s) n; rw [ar]; /-> this : Rx_q (Rx_in s) n < 2  ⊢ 2 * Rx_q (Rx_out s) N + Rx_q (Rx_in s) n = a ↔ Rx_q (Rx_out s) N = a / 2 ∧ Rx_q (Rx_in s) n = a % 2 -/ omega
theorem ar_spec (s N n : ℕ) : ar s N n < 4 ∧ ar s N n / 2 = Rx_q (Rx_out s) N ∧ ar s N n % 2 = Rx_q (Rx_in s) n := by
  have := q_lt (Rx_in s) n; have := q_lt (Rx_out s) N; rw [ar]; /-> this✝ : Rx_q (Rx_in s) n < 2;  this : Rx_q (Rx_out s) N < 2  ⊢ 2 * Rx_q (Rx_out s) N + Rx_q (Rx_in s) n < 4 ∧ (2 * Rx_q (Rx_out s) N + Rx_q (Rx_in s) n) / 2 = Rx_q (Rx_out s) N ∧ (2 * Rx_q (Rx_out s) N + Rx_q (Rx_in s) n) % 2 = Rx_q (Rx_in s) n -/ omega
theorem a_eq (s e : ℕ) : Rx_a s e = ar s (J_to s e) (J_from s e) := rfl

theorem U_eq (s a o h y x : ℕ) : Rx_U s a o h y x = ∑ z ∈ range (Rx_dim (Rx_out s) (a / 2)), Rx_N (Rx_out s) (a / 2) y z *
    ∑ w ∈ range (Rx_dim (Rx_in s) (a % 2)), I_U s a o h z w * Rx_M (Rx_in s) (a % 2) w x := by
  have (i y : ℕ) : Rx_hit i s a o h y x = 1 ↔ _ := Ne.ite_eq_left_iff one_ne_zero
  --> this : ∀ (i y : ℕ), Rx_hit i s a o h y x = 1 ↔ Rx_key i 0 = s ∧ Rx_key i 1 = a ∧ Rx_key i 2 = o ∧ Rx_key i 3 = h ∧ Rx_key i 4 = y ∧ Rx_key i 5 = x
  simp +contextual only [Rx_U, this, Rx_tab2, ite_self]
  --> ⊢ Rx_raw2 s a o h y x = …
  simp +contextual only [Rx_raw2, Rx_U1, this, Rx_tab1, ite_self]
  --> ⊢ (∑ x_1 ∈ range (Rx_dim (Rx_out s) (a / 2)), if Rx_N0 (Rx_out s) (a / 2) y x_1 = 0 then 0 else Rx_N (Rx_out s) (a / 2) y x_1 * Rx_raw1 s a o h x_1 x) = …
  refine c1 fun z _ => ?_
  --> z : ℕ;  x✝ : z ∈ range (Rx_dim (Rx_out s) (a / 2))
  --> ⊢ (if Rx_N0 (Rx_out s) (a / 2) y z = 0 then 0 else Rx_N (Rx_out s) (a / 2) y z * Rx_raw1 s a o h z x) = …
  rw [Rx_raw1, c1 fun w _ => ite_eq_right_iff.2 (by simp +contextual [Rx_M])]
  --> ⊢ (if Rx_N0 (Rx_out s) (a / 2) y z = 0 then 0 else Rx_N (Rx_out s) (a / 2) y z * ∑ x_1 ∈ range (Rx_dim (Rx_in s) (a % 2)), I_U s a o h z x_1 * Rx_M (Rx_in s) (a % 2) x_1 x) = …
  simp +contextual [Rx_N]

namespace Rule
variable (h : Rule s)
include h

abbrev raw := h.sym.2.2.2.1 s h.kind
theorem inp : Frame (Rx_in s) := ⟨h.1, h.raw.1⟩
theorem out : Frame (Rx_out s) := ⟨h.1, h.raw.2.1⟩
theorem of_into (he : e ∈ into s N) : Edge s e ∧ J_to s e = N := (mem_filter.1 he).imp_left fun he => ⟨h, mem_range.1 he⟩

theorem opW (k : ℕ) (hk : k ∈ range Rx_L) : ∃ M, Op ((range Rx_L ×ˢ range Rx_L) ×ˢ range (J_gs s)) (range (S_os s) ×ˢ range Rx_L) M 1.000001 ∧
    ∀ o g l m n, Rx_sig s g l = k → Rx_W s o g l m n = M ((l, m), g) (o, n) := by
  obtain ⟨l, r, c⟩ := h.raw.2.2.2.1 k (mem_range.1 hk)
  --> l : Rx_wid s k < Rx_mats;  r : Rx_rows (Rx_wid s k) = Rx_L * Rx_L * J_gs s
  --> c : Rx_cols (Rx_wid s k) = S_os s * Rx_L
  have := (h.orth l).gram _
  --> this : Op (range (Rx_rows (Rx_wid s k))) (range (Rx_cols (Rx_wid s k))) (Rx_O (Rx_wid s k)) 1.000001
  rw [r, c] at this
  --> this : Op (range (Rx_L * Rx_L * J_gs s)) (range (S_os s * Rx_L)) (Rx_O (Rx_wid s k)) 1.000001
  exact ⟨_, (this.flat.cols (fun a => (a.1.1 * Rx_L + a.1.2) * J_gs s + a.2) fun _ => by simp only [← sum_flat, sum_product]).tr,
    fun _ _ _ _ _ e => e ▸ rfl⟩

theorem opU (N n : ℕ) : Op (range (Rx_d (Rx_out s) N) ×ˢ range (S_th (S_ten s (ar s N n)))) (range (S_os s) ×ˢ range (Rx_d (Rx_in s) n))
    (uu s (ar s N n)) (Rx_nU s (ar s N n)) := by
  have l := (ar_spec s N n).1
  --> l : ar s N n < 4
  have := h.sym.2.2.2.2.1 s h.kind (ar s N n) (by omega)
  --> this : psd (if ar s N n < 4 then S_os s * Rx_dim (Rx_in s) (ar s N n % 2) else J_slots (Rx_out s) (J_to s (ar s N n - 4))) fun i j => if ar s N n < 4 then Rx_gramU s (ar s N n) i j else Rx_gramE s (ar s N n - 4) i j
  simp only [ar_spec, if_true, Rx_gramU] at this
  refine (Op.psd (M := fun i b => uu s (ar s N n) b (i / Rx_d (Rx_in s) n, i % Rx_d (Rx_in s) n)) this (h.raw.2.2.2.2.2.1 _ l).1
    fun i _ j _ => ?_).tr.flat.tr.congr fun _ _ b hb => by simp only [Rx_d, div_mod _ hb]
  --> i : ℕ;  x✝¹ : i ∈ range (S_os s * Rx_dim (Rx_in s) (Rx_q (Rx_in s) n));  j : ℕ
  --> x✝ : j ∈ range (S_os s * Rx_dim (Rx_in s) (Rx_q (Rx_in s) n))  ⊢ (long)
  simp only [uu, sum_product_right, Rx_d]; split_ifs <;> simp

end Rule

namespace Edge
variable (h : Edge s e)
include h

abbrev data := h.raw.2.2.2.2.2.2 e h.edge
abbrev mixed (hu : u ∈ range (J_mixed s (J_from s e))) := h.raw.2.2.2.2.1 _ h.data.2.1 u (mem_range.1 hu)
theorem head : Node (Rx_out s) (J_to s e) := ⟨h.out, h.data.1⟩
theorem tail : Node (Rx_in s) (J_from s e) := ⟨h.inp, h.data.2.1⟩

theorem ne : S_ten s (Rx_a s e) ≠ 0 := fun e => by simpa [e, h.ten.chk.1.2] using h.data.2.2.1

theorem opV (hI : N < Rx_nc (Rx_out s) (J_to s e)) (hJ : n < Rx_nc (Rx_in s) (J_from s e)) :
    Op (B (Rx_out s) (J_to s e, N)) (B (Rx_in s) (J_from s e, n)) (L_view (J_view s e)) (Tn_amp (J_view s e) N n) := by
  obtain ⟨-, -, p, r, c, v, -⟩ := h.data
  --> p : Rx_pc s e < Tn_np (S_ten s (Rx_a s e))
  --> r : Tn_r (S_ten s (Rx_a s e)) (Rx_pc s e) = Rx_j (Rx_out s) (J_to s e)
  --> c : Tn_c (S_ten s (Rx_a s e)) (Rx_pc s e) = Rx_j (Rx_in s) (J_from s e)
  --> v : Tn_view (S_ten s (Rx_a s e)) (Rx_pc s e) = J_view s e
  have : ∀ s < S_kinds, ∀ a < 4, S_ten s a ≠ 0 → S_ten s a < S_tens ∧ S_row (S_ten s a) = S_sp (3 * s + 1) (a / 2) ∧
    S_col (S_ten s a) = S_sp (3 * s) (a % 2) := by decide +kernel
  replace := this s h.kind (Rx_a s e) (ar_spec ..).1 h.ne
  --> this : S_ten s (Rx_a s e) < S_tens ∧ S_row (S_ten s (Rx_a s e)) = S_sp (3 * s + 1) (Rx_a s e / 2) ∧ S_col (S_ten s (Rx_a s e)) = S_sp (3 * s) (Rx_a s e % 2)
  have k := a_eq s e ▸ ar_spec s (J_to s e) (J_from s e)
  --> k : Rx_a s e < 4 ∧ Rx_a s e / 2 = Rx_q (Rx_out s) (J_to s e) ∧ Rx_a s e % 2 = Rx_q (Rx_in s) (J_from s e)
  simpa only [B, h.head.raw.1, h.tail.raw.1, r, c, v, this, k, h.raw.2.2.1 _ (q_lt ..)] using
    (h.ten.piece this.1 p).good.norm (hI.trans_le h.head.raw.2.1) (hJ.trans_le h.tail.raw.2.1)

theorem coef_zero (g : ℕ) (hr : r ∈ range (J_slots (Rx_out s) (J_to s e)))
    (n : J_lab (Rx_in s) (J_from s e) r' ≠ Rx_sig s g (J_lab (Rx_out s) (J_to s e) r)) : VM.coef s e g r r' = 0 :=
  sum_eq_zero fun u hu => ite_eq_right_iff.2 fun ⟨a, b⟩ =>
    (h.data.2.2.2.2.2.2.2 r (mem_range.1 hr) u (mem_range.1 hu)).resolve_left (by rwa [Rx_lab, a, b])

theorem coef_eq (hu : u ∈ range (J_mixed s (J_from s e))) : VM.coef s e (J_g s (J_from s e) u) r (J_r s (J_from s e) u) = J_coef s e r u := by
  rw [VM.coef, sum_eq_single_of_mem u hu fun v hv n => if_neg ?_, if_pos ⟨rfl, rfl⟩]
  --> v : ℕ;  hv : v ∈ range (J_mixed s (J_from s e));  n : v ≠ u
  --> ⊢ ¬(J_g s (J_from s e) v = J_g s (J_from s e) u ∧ J_r s (J_from s e) v = J_r s (J_from s e) u)
  have := (h.mixed hu).2.2 v; have := (h.mixed hv).2.2 u; /-> this✝ : v < u → J_g s (J_from s e) u ≠ J_g s (J_from s e) v ∨ J_r s (J_from s e) u ≠ J_r s (J_from s e) v;  this : u < v → J_g s (J_from s e) v ≠ J_g s (J_from s e) u ∨ J_r s (J_from s e) v ≠ J_r s (J_from s e) u -/ omega

theorem sum_coef (F : ℕ → ℕ → ℝ) : ∑ b ∈ range (J_slots (Rx_in s) (J_from s e)), ∑ g ∈ range (J_gs s), VM.coef s e g r b * F g b =
    ∑ u ∈ range (J_mixed s (J_from s e)), J_coef s e r u * F (J_g s (J_from s e) u) (J_r s (J_from s e) u) := by
  simp only [VM.coef, sum_mul]
  --> ⊢ ∑ x ∈ …, ∑ g ∈ range (J_gs s), ∑ i ∈ range (J_mixed s (J_from s e)), (if J_g s (J_from s e) i = g ∧ J_r s (J_from s e) i = x then J_coef s e r i else 0) * F g x = …
  exact c3 fun u hu => by simp [ite_and, h.mixed hu]

theorem opE : Op (range (J_slots (Rx_out s) (J_to s e))) (range Rx_L ×ˢ range (J_slots (Rx_in s) (J_from s e)) ×ˢ range (J_gs s))
    (fun i b => VM.coef s e b.2.2 i b.2.1 * if J_lab (Rx_out s) (J_to s e) i = b.1 then sh (Rx_in s) (J_from s e) b.2.1 else 0) (Rx_nE s e) := by
  have := h.sym.2.2.2.2.1 s h.kind (e + 4) (by simp [h.edge])
  --> this : psd (if e + 4 < 4 then S_os s * Rx_dim (Rx_in s) ((e + 4) % 2) else J_slots (Rx_out s) (J_to s (e + 4 - 4))) fun i j => if e + 4 < 4 then Rx_gramU s (e + 4) i j else Rx_gramE s (e + 4 - 4) i j
  simp only [show ¬e + 4 < 4 by omega, if_false, Nat.add_sub_cancel, Rx_gramE] at this
  --> this : psd (J_slots (Rx_out s) (J_to s e)) fun i j => (if i = j then Rx_nE s e ^ 2 else 0) - if i < j ∨ J_lab (Rx_out s) (J_to s e) i ≠ J_lab (Rx_out s) (J_to s e) j then 0 else ↑(if i = j then 1 else 2) * ∑ x ∈ range (J_mixed s (J_from s e)), J_coef s e i x * J_coef s e j x * Rx_share (Rx_in s) (J_from s e) (Rx_lab s e x) ^ 2
  refine .psd this h.data.2.2.2.2.2.2.1 fun i _ j hj => ?_
  --> i : ℕ;  x✝ : i ∈ range (J_slots (Rx_out s) (J_to s e));  j : ℕ
  --> hj : j ∈ range (J_slots (Rx_out s) (J_to s e))
  --> ⊢ ∑ b ∈ range Rx_L ×ˢ …, (VM.coef s e b.2.2 i b.2.1 * …) * (VM.coef s e b.2.2 j b.2.1 * if J_lab (Rx_out s) (J_to s e) j = b.1 then sh (Rx_in s) (J_from s e) b.2.1 else 0) = if J_lab (Rx_out s) (J_to s e) i ≠ J_lab (Rx_out s) (J_to s e) j then 0 else ∑ x ∈ range (J_mixed s (J_from s e)), J_coef s e i x * J_coef s e j x * Rx_share (Rx_in s) (J_from s e) (Rx_lab s e x) ^ 2
  simp +contextual only [sum_product, mul_assoc, h.sum_coef, h.coef_eq]
  --> ⊢ ∑ x ∈ range Rx_L, ∑ x_1 ∈ range (J_mixed s (J_from s e)), J_coef s e i x_1 * ((if J_lab (Rx_out s) (J_to s e) i = x then sh (Rx_in s) (J_from s e) (J_r s (J_from s e) x_1) else 0) * (J_coef s e j x_1 * if J_lab (Rx_out s) (J_to s e) j = x then sh (Rx_in s) (J_from s e) (J_r s (J_from s e) x_1) else 0)) = if … then 0 else ∑ x ∈ range (J_mixed s (J_from s e)), J_coef s e i x * (J_coef s e j x * …)
  rw [sum_eq_single_of_mem _ (h.head.lab hj) fun l _ n => by simp [n.symm], ite_not]
  --> ⊢ ∑ x ∈ range (J_mixed s (J_from s e)), J_coef s e i x * ((if J_lab (Rx_out s) (J_to s e) i = J_lab (Rx_out s) (J_to s e) j then sh (Rx_in s) (J_from s e) (J_r s (J_from s e) x) else 0) * (J_coef s e j x * if J_lab (Rx_out s) (J_to s e) j = J_lab (Rx_out s) (J_to s e) j then sh (Rx_in s) (J_from s e) (J_r s (J_from s e) x) else 0)) = if J_lab (Rx_out s) (J_to s e) i = J_lab (Rx_out s) (J_to s e) j then … else 0
  simp only [sh, Rx_lab]; ring_sums

theorem opC : Op (Sl (Rx_out s) (J_to s e)) (range (S_os s) ×ˢ Sl (Rx_in s) (J_from s e))
    (fun a b => cf s e a b * sh (Rx_in s) (J_from s e) b.2.1) (1.000001 * Rx_nE s e) := by
  refine ⟨by positivity [h.opE.1], fun z => ?_⟩
  --> z : ℕ × ℕ → ℝ
  --> ⊢ ∑ b ∈ range (S_os s) ×ˢ Sl (Rx_in s) (J_from s e), (∑ a ∈ Sl (Rx_out s) (J_to s e), z a * (cf s e a b * sh (Rx_in s) (J_from s e) b.2.1)) ^ 2 ≤ (1.000001 * Rx_nE s e) ^ 2 * ∑ a ∈ Sl (Rx_out s) (J_to s e), z a ^ 2
  have := le_sum (S := range (J_slots (Rx_in s) (J_from s e))) fun b _ => recouple (V := {b}) h.opW (fun _ => h.head.lab)
    (fun g _ hr b _ => h.coef_zero (r' := b) g hr) (fun a m => z (a, m)) (sh (Rx_in s) (J_from s e))
  grw [mul_pow, mul_assoc, Sl.eq_1 (Rx_out s), sum_product_right _ _ fun a => z a ^ 2, ← le_sum fun m _ => h.opE.2 _]
  --> ⊢ ∑ b ∈ …, (∑ a ∈ range (J_slots (Rx_out s) (J_to s e)) ×ˢ range Rx_L, …) ^ 2 ≤ 1.000001 ^ 2 * ∑ a ∈ range Rx_L, ∑ b ∈ range Rx_L ×ˢ range (J_slots (Rx_in s) (J_from s e)) ×ˢ range (J_gs s), (∑ a_1 ∈ range (J_slots (Rx_out s) (J_to s e)), z (a_1, a) * (VM.coef s e b.2.2 a_1 b.2.1 * if J_lab (Rx_out s) (J_to s e) a_1 = b.1 then sh (Rx_in s) (J_from s e) b.2.1 else 0)) ^ 2
  simp only [sum_singleton, sum_product, Sl, cf] at this ⊢
  convert! this using 1
  · refine c2 fun b hb => ?_
    --> b : ℕ;  hb : b ∈ range (J_slots (Rx_in s) (J_from s e))  ⊢ (long)
    rw [sum_eq_single_of_mem _ (h.tail.lab hb) fun l _ n => by simp [n.symm]]
    simp only [if_true, sum_mul, mul_assoc]
  · congr 1; rw [sum_comm]; peel_sums; congr 1; /-> a✝³ : x✝³ ∈ range (J_slots (Rx_in s) (J_from s e));  a✝² : x✝² ∈ range Rx_L;  a✝¹ : x✝¹ ∈ range Rx_L;  a✝ : x✝ ∈ range (J_gs s)  ⊢ ∑ x ∈ …, z (x, x✝¹) * (VM.coef s e x✝ x x✝³ * if J_lab (Rx_out s) (J_to s e) x = x✝² then sh (Rx_in s) (J_from s e) x✝³ else 0) = (∑ x ∈ …, (if J_lab (Rx_out s) (J_to s e) x = x✝² then z (x, x✝¹) else 0) * VM.coef s e x✝ x x✝³) * sh (Rx_in s) (J_from s e) x✝³ -/ ring_sums

theorem twine {r m o l x : ℕ} (hr : r < J_slots (Rx_out s) (J_to s e)) (hm : m < Rx_L) (ho : o < S_os s)
    (hl : l < 2 * Rx_j (Rx_in s) (J_from s e) + 1) (hx : x < Rx_d (Rx_in s) (J_from s e)) : |dd s e (r, m) (o, l, x)| ≤ 10 ^ 23 * Rx_tol := by
  have lt (u hu) := (h.mixed (u := u) hu).2.1
  --> lt : ∀ u ∈ range (J_mixed s (J_from s e)), J_r s (J_from s e) u < J_slots (Rx_in s) (J_from s e)
  refine le_of_eq_of_le (congrArg _ ?_) <| Prob.freivalds h.sym.2.2.2.2.2.1 ![r, m, o, l, x] (fun v =>
    letI f := Rx_in s; letI F := Rx_out s; letI n := J_from s e; letI N := J_to s e; letI a := Rx_a s e
    ∑ h ∈ range (S_th (S_ten s a)), ∑ y ∈ range (Rx_d F N), (∑ o ∈ range (S_os s), v 2 o * ∑ x ∈ range (Rx_d f n), v 4 x * Rx_U s a o h y x) *
      ∑ k ∈ range (2 * Rx_j F N + 1), (∑ r ∈ range (J_slots F N), v 0 r * Rx_w F N r * ∑ m ∈ range Rx_L, v 1 m * Rx_C F N r m k y) *
        ∑ l ∈ range (2 * Rx_j f n + 1), v 3 l * Tn_cg (S_ten s a) (Rx_pc s e) h k l -
    ∑ r ∈ range (J_slots F N), v 0 r * ∑ u ∈ range (J_mixed s n), J_coef s e r u * ∑ i ∈ range Rx_L,
      (∑ o ∈ range (S_os s), v 2 o * ∑ m ∈ range Rx_L, v 1 m * Rx_W s o (J_g s n u) (J_lab F N r) m i) * (Rx_w f n (J_r s n u) *
        ∑ k ∈ range (2 * Rx_j f n + 1), v 3 k * ∑ x ∈ range (Rx_d f n), v 4 x * Rx_C f n (J_r s n u) i k x)) fun d hd => ?_
  · simp +contextual only [Matrix.cons_val, Prob.sum_basis hr, Prob.sum_basis hm, Prob.sum_basis ho, Prob.sum_basis hl, Prob.sum_basis hx,
      Prob.basis_self, zero_mul, one_mul, implies_true, dd, Sl, sum_product_right]
    simp only [Kx, tw, cf, cw, cc, uu, if_neg h.ne, sum_mul, mul_assoc, h.sum_coef]
    congr 1 <;> ring_sums
  --> d : Chance.Draw
  --> hd : ∀ a < S_kinds / 7 + 1, ∀ b < 7, S_kinds ≤ 7 * a + b ∨ Rx_twine d (7 * a + b) (Rx_in (7 * a + b)) (Rx_out (7 * a + b)) ≤ Rx_tol
  --> ⊢ (long)
  · have := hd (s / 7) (by have := h.kind; omega) (s % 7) (by omega)
    --> this : S_kinds ≤ 7 * (s / 7) + s % 7 ∨ Rx_twine d (7 * (s / 7) + s % 7) (Rx_in (7 * (s / 7) + s % 7)) (Rx_out (7 * (s / 7) + s % 7)) ≤ Rx_tol
    --> ⊢ (long)
    simp only [Nat.div_add_mod, h.kind.not_ge, false_or] at this
    --> this : Rx_twine d s (Rx_in s) (Rx_out s) ≤ Rx_tol  ⊢ (long)
    grw [Rx_twine_eq, ← single_le_sum (by simp) (mem_range.2 h.edge)] at this
    --> this : |Rx_twine.edge d s (Rx_in s) (Rx_out s) e (Rx_a s e) (J_from s e) (J_to s e)| ≤ Rx_tol
    --> ⊢ (long)
    simpa +contextual only [Rx_twine.edge, Rx_twine.left, Rx_twine.right, Rx_twine.mid, Rx_twine.v, lt, if_true, and_self, mem_range.1] using! this

theorem opD : Op (Sl (Rx_out s) (J_to s e)) (range (S_os s) ×ˢ Kx (Rx_in s) (J_from s e)) (dd s e) (1e27 * Rx_tol) := by
  refine (Op.entry (c := 10 ^ 23 * Rx_tol) 10000 (by positivity [h.sym.1.1]) ?_ fun a ha b hb => ?_).mono (by linarith)
  --> ⊢ #(Sl (Rx_out s) (J_to s e)) * #(range (S_os s) ×ˢ Kx (Rx_in s) (J_from s e)) ≤ 10000 ^ 2
  · obtain ⟨d, hd⟩ := MeasureTheory.nonempty_of_measureReal_ne_zero (h.sym.2.1.trans' (by norm_num)).ne'
    --> d : Chance.Draw;  hd : d ∈ {draw | ∀ z < Rx_mats, Rx_rows z ≤ 10000 ∧ |Rx_orth draw z| ≤ Rx_tol}
    obtain ⟨-, -, -, l, r, -⟩ := h.tail.raw
    --> l : Rx_id (Rx_in s) (J_from s e) < Rx_full
    --> r : Rx_rows (Rx_id (Rx_in s) (J_from s e)) = (2 * Rx_j (Rx_in s) (J_from s e) + 1) * Rx_d (Rx_in s) (J_from s e)
    have : ∀ s < S_kinds, S_os s ≤ 10 := by decide +kernel
    simp only [Sl, Kx, card_product, card_range, ← r]
    --> ⊢ J_slots (Rx_out s) (J_to s e) * Rx_L * (S_os s * Rx_rows (Rx_id (Rx_in s) (J_from s e))) ≤ 10000 ^ 2
    grw [h.head.more.1, this s h.kind, (hd _ (l.trans_le h.sym.1.2.2)).1]; /-> ⊢ 1000 * (10 * 10000) ≤ 10000 ^ 2 -/ rfl
  --> a : ℕ × ℕ;  ha : a ∈ Sl (Rx_out s) (J_to s e);  b : ℕ × ℕ × ℕ
  --> hb : b ∈ range (S_os s) ×ˢ Kx (Rx_in s) (J_from s e)  ⊢ |dd s e a b| ≤ 10 ^ 23 * Rx_tol
  · simp only [mem_Sl, mem_Kx, mem_product, mem_range] at ha hb
    --> ha : a.1 < J_slots (Rx_out s) (J_to s e) ∧ a.2 < Rx_L
    --> hb : b.1 < S_os s ∧ b.2.1 < 2 * Rx_j (Rx_in s) (J_from s e) + 1 ∧ b.2.2 < Rx_d (Rx_in s) (J_from s e)
    exact h.twine ha.1 ha.2 hb.1 hb.2.1 hb.2.2

end Edge

namespace Rule
variable (h : Rule s) (Z : ℕ → ℕ → Ix → Ix → ℝ) (o : ℕ) (v : Loc → ℝ) {C : ℕ × ℕ} {k : ℕ → ℕ}
include h

theorem entry_eq (N n x : ℕ) (a b : ℕ × ℕ) : entry (S_ten s (ar s N n)) x (Rx_j (Rx_out s) N, a) (Rx_j (Rx_in s) n, b) =
    ∑ e ∈ into s N, if J_from s e = n then L_view (J_view s e) a.1 b.1 * Tn_cg (S_ten s (ar s N n)) (Rx_pc s e) x a.2 b.2 else 0 := by
  rw [entry, Tn_entry, ← sum_count (S := {e ∈ range (J_edges s) | Rx_a s e = ar s N n}) (Rx_pc s), into, sum_filter, sum_filter]
  · refine c1 fun e he => ?_
    --> e : ℕ;  he : e ∈ range (J_edges s)
    --> ⊢ (if Rx_a s e = ar s N n then if Tn_r (S_ten s (ar s N n)) (Rx_pc s e) = (Rx_j (Rx_out s) N, a).1 ∧ Tn_c (S_ten s (ar s N n)) (Rx_pc s e) = (Rx_j (Rx_in s) n, b).1 then L_view (Tn_view (S_ten s (ar s N n)) (Rx_pc s e)) (Rx_j (Rx_out s) N, a).2.1 (Rx_j (Rx_in s) n, b).2.1 * Tn_cg (S_ten s (ar s N n)) (Rx_pc s e) x (Rx_j (Rx_out s) N, a).2.2 (Rx_j (Rx_in s) n, b).2.2 else 0 else 0) = if J_to s e = N then … else 0
    obtain ⟨-, -, -, r, c, v, -⟩ := Edge.data ⟨h, mem_range.1 he⟩
    --> r : Tn_r (S_ten s (Rx_a s e)) (Rx_pc s e) = Rx_j (Rx_out s) (J_to s e)
    --> c : Tn_c (S_ten s (Rx_a s e)) (Rx_pc s e) = Rx_j (Rx_in s) (J_from s e)
    --> v : Tn_view (S_ten s (Rx_a s e)) (Rx_pc s e) = J_view s e
    have : Rx_a s e = ar s N n ↔ _ := ar_eq
    --> this : Rx_a s e = ar s N n ↔ Rx_q (Rx_out s) (J_to s e) = ar s N n / 2 ∧ Rx_q (Rx_in s) (J_from s e) = ar s N n % 2
    simp only [← ite_and, ar_spec] at this ⊢
    --> this : Rx_a s e = ar s N n ↔ Rx_q (Rx_out s) (J_to s e) = Rx_q (Rx_out s) N ∧ Rx_q (Rx_in s) (J_from s e) = Rx_q (Rx_in s) n
    --> ⊢ (if Rx_a s e = ar s N n ∧ … = Rx_j (Rx_out s) N ∧ … = Rx_j (Rx_in s) n then L_view … a.1 b.1 * … else 0) = if J_to s e = N ∧ J_from s e = n then L_view (J_view s e) a.1 b.1 * Tn_cg (S_ten s (ar s N n)) (Rx_pc s e) x a.2 b.2 else 0
    refine if_ctx_congr ?_ (fun e => by rw [← v, a_eq, e.1, e.2]) fun _ => rfl
    --> ⊢ … ↔ J_to s e = N ∧ J_from s e = n
    rw [and_congr_right fun k => by rw [← k, r, c], this, and_and_and_comm, qj_inj, qj_inj]
  --> ⊢ ∀ a ∈ {e ∈ range (J_edges s) | Rx_a s e = ar s N n}, Rx_pc s a ∈ range (Tn_np (S_ten s (ar s N n)))
  · exact fun e he => (mem_filter.1 he).2 ▸ mem_range.2 (Edge.data ⟨h, mem_range.1 (mem_filter.1 he).1⟩).2.2.1
  --> ⊢ ∀ b ∈ range (Tn_np (S_ten s (ar s N n))), (∑ a ∈ range (J_edges s) with Rx_a s a = ar s N n, if Rx_pc s a = b then 1 else 0) = 1
  · exact fun p hp => by simpa only [sum_filter, ← ite_and, and_comm] using (h.raw.2.2.2.2.2.1 _ (ar_spec s N n).1).2 p (mem_range.1 hp)

theorem gen_entry (N : ℕ) (a : Ix) : ∑ c ∈ cells (Rx_in s) (Rx_nc (Rx_in s)), gen s (fun a => entry (S_ten s a)) o v N c a =
    ∑ e ∈ into s N, ∑ I ∈ range (Rx_nc (Rx_in s) (J_from s e)), blk s e o (Kx (Rx_in s) (J_from s e)) (tw s e) (regauge (Rx_in s) v (J_from s e)) a I := by
  simp only [gen, h.entry_eq, sum_mul]
  --> ⊢ ∑ c ∈ cells (Rx_in s) (Rx_nc (Rx_in s)), ∑ x ∈ B (Rx_in s) c ×ˢ Kx (Rx_in s) c.1, ∑ x_1 ∈ range (S_th (S_ten s (ar s N c.1))), ∑ i ∈ into s N, (if J_from s i = c.1 then L_view (J_view s i) a.1 x.1 * Tn_cg (S_ten s (ar s N c.1)) (Rx_pc s i) x_1 a.2.1 x.2.1 else 0) * uu s (ar s N c.1) (a.2.2, x_1) (o, x.2.2) * regauge (Rx_in s) v c.1 x = …
  refine c4 fun e he => ?_
  --> e : ℕ;  he : e ∈ into s N
  --> ⊢ ∑ a_1 ∈ cells (Rx_in s) (Rx_nc (Rx_in s)), ∑ b ∈ B (Rx_in s) a_1 ×ˢ Kx (Rx_in s) a_1.1, ∑ c ∈ range (S_th (S_ten s (ar s N a_1.1))), (if J_from s e = a_1.1 then L_view (J_view s e) a.1 b.1 * Tn_cg (S_ten s (ar s N a_1.1)) (Rx_pc s e) c a.2.1 b.2.1 else 0) * uu s (ar s N a_1.1) (a.2.2, c) (o, b.2.2) * regauge (Rx_in s) v a_1.1 b = …
  obtain ⟨E, rfl⟩ := h.of_into he
  --> E : Edge s e;  he : e ∈ into s (J_to s e)
  --> ⊢ ∑ a_1 ∈ cells (Rx_in s) (Rx_nc (Rx_in s)), ∑ b ∈ …, ∑ c ∈ range (S_th (S_ten s (ar s (J_to s e) a_1.1))), (if J_from s e = a_1.1 then L_view (J_view s e) a.1 b.1 * Tn_cg (S_ten s (ar s (J_to s e) a_1.1)) (Rx_pc s e) c a.2.1 b.2.1 else 0) * uu s (ar s (J_to s e) a_1.1) (a.2.2, c) (o, b.2.2) * regauge (Rx_in s) v a_1.1 b = …
  rw [cells, sum_fib, sum_eq_single_of_mem _ (mem_range.2 E.tail.node) fun _ _ n => by simp [n.symm]]
  simp only [blk, tw, a_eq, if_true]; ring_sums

theorem gauge_act (hC : C ∈ cells (Rx_out s) k) (hi : r ∈ B (Rx_out s) C) (a : ℕ × ℕ) : regauge (Rx_out s) (act s Z o v) C.1 (r, a) =
    ∑ c ∈ cells (Rx_in s) (Rx_nc (Rx_in s)), (gen s (fun a => entry (S_ten s a)) o v C.1 c (r, a) + erc s C c * gen s Z o v C.1 c (r, a)) := by
  rw [regauge]; simp only [act, gen, mul_sum, ← sum_add_distrib]
  simp only [Kx, sum_product]
  refine c2 fun c hc => c2 fun j hj => c2 fun l _ => ?_
  --> c : ℕ × ℕ;  hc : c ∈ cells (Rx_in s) (Rx_nc (Rx_in s));  j : ℕ;  hj : j ∈ B (Rx_in s) c;  l : ℕ
  --> x✝ : l ∈ range (2 * Rx_j (Rx_in s) c.1 + 1)  ⊢ (long)
  simp +contextual only [(h.inp.cell hc).ungauge v]
  simp only [arrow, pos, ← ar.eq_1, h.out.cl_eq hC hi, h.inp.cl_eq hc hj, uu, U_eq, ar_spec, Rx_d, erc]
  by_cases e : S_ten s (ar s C.1 c.1) = 0
  --> e : S_ten s (ar s C.1 c.1) = 0  ⊢ (long)
  · simp [e]
  --> e : ¬S_ten s (ar s C.1 c.1) = 0  ⊢ (long)
  simp only [e, if_false, mul_sum, sum_mul, ← sum_add_distrib]
  exact (c3 fun _ _ => c3 fun _ _ => by ring_sums).symm

theorem red_act (hC : C ∈ cells (Rx_out s) k) {a : Ix} (hi : a.1 ∈ B (Rx_out s) C) : red (Rx_out s) (act s Z o v) (C.1, a.1, a.2.1) a.2.2 =
    ∑ e ∈ into s C.1, ∑ I ∈ range (Rx_nc (Rx_in s) (J_from s e)), (blkC s e o v a I + blkD s e o v a I) +
    ∑ c ∈ cells (Rx_in s) (Rx_nc (Rx_in s)), erc s C c * ∑ b ∈ Kx (Rx_out s) C.1, cw (Rx_out s) C.1 a.2 b * gen s Z o v C.1 c (a.1, b) := by
  conv_lhs => simp only [red, h.gauge_act Z o v hC hi, sum_add_distrib, mul_add, h.gen_entry]
  --> ⊢ ∑ x ∈ Kx (Rx_out s) C.1, cw (Rx_out s) C.1 (a.2.1, a.2.2) x * ∑ e ∈ into s C.1, ∑ I ∈ …, blk s e o (Kx (Rx_in s) (J_from s e)) (tw s e) (regauge (Rx_in s) v (J_from s e)) (a.1, x) I + ∑ x ∈ Kx (Rx_out s) C.1, cw (Rx_out s) C.1 (a.2.1, a.2.2) x * ∑ x_1 ∈ cells (Rx_in s) (Rx_nc (Rx_in s)), erc s C x_1 * gen s Z o v C.1 x_1 (a.1, x) = ∑ e ∈ into s C.1, ∑ I ∈ range (Rx_nc (Rx_in s) (J_from s e)), … + …
  simp only [mul_sum]; congr 1
  --> ⊢ ∑ x ∈ Kx (Rx_out s) C.1, ∑ x_1 ∈ into s C.1, ∑ i ∈ range (Rx_nc (Rx_in s) (J_from s x_1)), cw (Rx_out s) C.1 (a.2.1, a.2.2) x * blk s x_1 o (Kx (Rx_in s) (J_from s x_1)) (tw s x_1) (regauge (Rx_in s) v (J_from s x_1)) (a.1, x) i = …
  · refine c2 fun e he => c2 fun _ _ => ?_
    --> e : ℕ;  he : e ∈ into s C.1;  x✝ : x✝¹ ∈ range (Rx_nc (Rx_in s) (J_from s e))
    --> ⊢ ∑ a_1 ∈ Kx (Rx_out s) C.1, cw (Rx_out s) C.1 (a.2.1, a.2.2) a_1 * blk s e o (Kx (Rx_in s) (J_from s e)) (tw s e) (regauge (Rx_in s) v (J_from s e)) (a.1, a_1) x✝¹ = blkC s e o v a x✝¹ + blkD s e o v a x✝¹
    simp only [h.of_into he, blkC, blkD, blk, dd, sub_mul, mul_sub, sum_sub_distrib, red]
    have {a b c d : ℝ} (h : a = c) (k : b = d) : a = b + (c - d) := by linarith
    apply this <;> ring_sums
  --> ⊢ ∑ x ∈ Kx (Rx_out s) C.1, ∑ i ∈ cells (Rx_in s) (Rx_nc (Rx_in s)), cw (Rx_out s) C.1 (a.2.1, a.2.2) x * (erc s C i * gen s Z o v C.1 i (a.1, x)) = ∑ x ∈ cells (Rx_in s) (Rx_nc (Rx_in s)), ∑ i ∈ Kx (Rx_out s) C.1, erc s C x * (cw (Rx_out s) C.1 a.2 i * gen s Z o v C.1 x (a.1, i))
  · ring_sums

end Rule
end
end Kag.Rx
end

section -- Relax.Time
/-! The machine's forms, and what a test says about the vectors they dominate. -/
namespace Kag.Rx
noncomputable section
open Numerics Finset Ten Lib Relax
open VM (live cls lab)

@[irreducible] def GG := Classical.epsilon VM.Spec
theorem Cert.spec (h : Cert) : VM.Spec GG := by rw [GG]; /-> ⊢ VM.Spec (Classical.epsilon VM.Spec) -/ exact Classical.epsilon_spec h.vm

section
variable (t : ℕ) (w : ℕ → ℕ → ℝ) (z Y : Ix → ℕ → ℝ)
def qq := VM.qf (live t) (GG t)
def Q := ∑ x ∈ range Rx_L ×ˢ range Rx_L, qq t fun b => if lab t b = x.1 then z b x.2 else 0
def Q' := ∑ x ∈ (range Rx_L ×ˢ range Rx_L) ×ˢ range (J_gs (J_kind t)),
  qq (J_prev t) fun c => ∑ b ∈ live (t + 1), (if lab (t + 1) b = x.1.1 then z b x.1.2 else 0) * VM.op t x.2 b c
def dot := ∑ b ∈ live t, ∑ m ∈ range Rx_L, z b m * Y b m
def wt := ∑ b ∈ live t, ∑ m ∈ range Rx_L, w b.1 (cls t b) * z b m ^ 2
def mass (x : (ℕ × ℕ) × ℕ) := ∑ b ∈ live t with ((b.1, cls t b), lab t b) = x, GG t b b
end

structure Time (t f : ℕ) : Prop extends Cert where
  le : t ≤ J_T
  eq : J_frame t = f

structure Test (t f : ℕ) : Prop extends Time t f where
  test : Rx_test t ≠ 0

variable {t f i l : ℕ} {b : Ix} {c : ℕ × ℕ} {E ε : Type} [State E] [Fintype E] {W W' : Finset ε} {v v' : ε → Loc → ℝ}

structure Crude (t f : ℕ) (W : Finset ε) (v : ε → Loc → ℝ) : Prop extends Test t f where
  dom : ∀ z, ∑ x ∈ W, dot t z (red f (v x)) ^ 2 ≤ Q t z

theorem Cert.root (h : Cert) (t : ℕ) : ∃ Z : Ix → live t → ℝ, (∀ a ∈ live t, ∀ b ∈ live t, GG t a b = ∑ x, Z a x * Z b x) ∧
    ∀ y, qq t y = ∑ x, (∑ a ∈ live t, y a * Z a x) ^ 2 := (factor' (h.spec.psd t) _).imp fun _ h => ⟨h, quad_eq h⟩

namespace Time
variable (h : Time t f) (w : ℕ → ℕ → ℝ) (z Y : Ix → ℕ → ℝ)
include h

abbrev raw := h.eq ▸ h.chk.1 t (Nat.lt_succ_of_le h.le)
abbrev node (hn : i < J_nodes f) := h.raw.2.1 i hn
abbrev data (hc : c ∈ cells f (Rx_nc f)) := (h.node (mem_cells.1 hc).1).2.2.2 _ (mem_cells.1 hc).2
theorem frame : Frame f := ⟨h.1, h.raw.1⟩

theorem sub : cells f (J_cut t) ⊆ cells f (Rx_nc f) := fun _ hc =>
  have ⟨a, b⟩ := mem_cells.1 hc
  mem_cells.2 ⟨a, b.trans_le (h.node a).1⟩

abbrev alive (hc : c ∈ cells f (J_cut t)) := (h.data (h.sub hc)).2.1.resolve_left (mem_cells.1 hc).2.not_ge
theorem rest (c) (hc : c ∈ cells f (J_cut t)) : 0 < Rx_rest t c.1 c.2 := (h.alive hc).1
theorem cls_eq (hi : i ∈ B f c) : cls t (c.1, i, l) = c.2 := by rw [cls, J_ty, h.eq, cls_B hi]
theorem lab_eq : lab t b = J_lab f b.1 b.2.2 := by rw [lab, h.eq]

theorem mem (hb : b ∈ live t) : (b.1, cls t b) ∈ cells f (J_cut t) ∧ lab t b ∈ range Rx_L ∧ Node f b.1 ∧ b.2.2 < J_slots f b.1 := by
  obtain rfl := h.eq
  --> h : Time t (J_frame t)
  --> ⊢ (b.1, cls t b) ∈ cells (J_frame t) (J_cut t) ∧ lab t b ∈ range Rx_L ∧ Node (J_frame t) b.1 ∧ b.2.2 < J_slots (J_frame t) b.1
  obtain ⟨n, i, r⟩ := VM.mem_live.1 hb
  --> n : b.1 < J_nodes (J_frame t);  i : b.2.1 < J_rows t b.1;  r : b.2.2 < J_slots (J_frame t) b.1
  have N : Node _ _ := ⟨h.frame, n⟩
  --> N : Node (J_frame t) b.1
  exact ⟨mem_cells.2 ⟨n, (cls_spec h.ten.lib N.type_lt ((h.node n).1.trans N.raw.2.1) i).1⟩, N.lab (mem_range.2 r), N, r⟩

theorem sum (g : Ix → ℝ) : ∑ b ∈ live t, g b = ∑ c ∈ cells f (J_cut t), ∑ i ∈ B f c, ∑ r ∈ range (J_slots f c.1), g (c.1, i, r) := by
  simp only [VM.sum_live, cells, sum_fib, J_rows, J_ty, h.eq]
  --> ⊢ ∑ x ∈ range (J_nodes f), ∑ x_1 ∈ range (L_start (J_type f x) (J_cut t x)), ∑ x_2 ∈ range (J_slots f x), g (x, x_1, x_2) = ∑ x ∈ range (J_nodes f), ∑ x_1 ∈ range (J_cut t x), ∑ x_2 ∈ B f (x, x_1), ∑ x_3 ∈ range (J_slots f x), g (x, x_2, x_3)
  exact c1 fun n hn => (Node.sum_start ⟨h.frame, mem_range.1 hn⟩ (h.node (mem_range.1 hn)).1 _).symm

theorem dot_eq : dot t z Y = ∑ c ∈ cells f (J_cut t), ∑ a ∈ B f c ×ˢ Sl f c.1, z (c.1, a.1, a.2.1) a.2.2 * Y (c.1, a.1, a.2.1) a.2.2 := by
  simp only [dot, h.sum, Sl, sum_product]

theorem wt_eq : wt t w z = ∑ c ∈ cells f (J_cut t), w c.1 c.2 * ∑ a ∈ B f c ×ˢ Sl f c.1, z (c.1, a.1, a.2.1) a.2.2 ^ 2 := by
  simp +contextual only [wt, h.sum, Sl, sum_product, h.cls_eq, mul_sum]

theorem wt_pos : 0 ≤ wt t (Rx_rest t) z := h.wt_eq .. ▸ sum_nonneg fun c hc => by positivity [h.rest c hc]

theorem sum_lab : ∑ b ∈ live t, ∑ m ∈ range Rx_L, z b m = ∑ x ∈ range Rx_L ×ˢ range Rx_L, ∑ b ∈ live t, if lab t b = x.1 then z b x.2 else 0 :=
  (c2 fun b hb => by simp only [sum_product_right, sum_ite_eq, h.mem hb, if_true]).symm

omit h in
theorem step (h : Time (t + 1) f) : J_gain t * Q' t z + wt (t + 1) (J_src (t + 1)) z ≤ Q (t + 1) z := by
  rw [wt, h.sum_lab, Q', sum_product, mul_sum, ← sum_add_distrib]
  --> ⊢ ∑ x ∈ range Rx_L ×ˢ range Rx_L, ((J_gain t * ∑ y ∈ range (J_gs (J_kind t)), qq (J_prev t) fun c => ∑ b ∈ live (t + 1), (if lab (t + 1) b = (x, y).1.1 then z b (x, y).1.2 else 0) * VM.op t (x, y).2 b c) + ∑ b ∈ live (t + 1), if lab (t + 1) b = x.1 then J_src (t + 1) b.1 (cls (t + 1) b) * z b x.2 ^ 2 else 0) ≤ Q (t + 1) z
  exact sum_le_sum fun x _ => le_of_eq_of_le (by simp [qq]) (h.spec.step t h.le _)

theorem src : wt t (J_src t) z ≤ Q t z := by
  obtain ⟨Z, -, e⟩ := h.root (if t = 0 then 0 else J_prev (t - 1))
  --> Z : Ix → ↥(live (if t = 0 then 0 else J_prev (t - 1))) → ℝ
  --> e : ∀ (y : VM.Ix → ℝ), qq (if t = 0 then 0 else J_prev (t - 1)) y = ∑ x, (∑ a ∈ live (if t = 0 then 0 else J_prev (t - 1)), y a * Z a x) ^ 2
  obtain _ | t := t
  --> h : Time 0 f;  Z : Ix → ↥(live (if 0 = 0 then 0 else J_prev (0 - 1))) → ℝ
  --> e : ∀ (y : VM.Ix → ℝ), qq (if 0 = 0 then 0 else J_prev (0 - 1)) y = ∑ x, (∑ a ∈ live (if 0 = 0 then 0 else J_prev (0 - 1)), y a * Z a x) ^ 2
  --> ⊢ wt 0 (J_src 0) z ≤ Q 0 z
  · rw [h.wt_eq, sum_eq_zero fun c hc => by have := mem_cells.1 hc; have := (h.node this.1).2.1; /-> c : ℕ × ℕ;  hc : c ∈ cells f (J_cut 0);  this✝ : c.1 < J_nodes f ∧ c.2 < J_cut 0 c.1;  this : 0 ≠ 0 ∨ J_cut 0 c.1 = 0  ⊢ J_src 0 c.1 c.2 * ∑ a ∈ B f c ×ˢ Sl f c.1, z (c.1, a.1, a.2.1) a.2.2 ^ 2 = 0 -/ omega]
    --> ⊢ 0 ≤ Q 0 z
    simp only [Q, show ∀ y, qq 0 y = _ from e]; /-> ⊢ 0 ≤ ∑ x ∈ range Rx_L ×ˢ range Rx_L, ∑ x_1, (∑ x_2 ∈ live (if True then 0 else J_prev (0 - 1)), (if lab 0 x_2 = x.1 then z x_2 x.2 else 0) * Z x_2 x_1) ^ 2 -/ positivity
  --> h : Time (t + 1) f;  Z : Ix → ↥(live (if t + 1 = 0 then 0 else J_prev (t + 1 - 1))) → ℝ
  --> e : ∀ (y : VM.Ix → ℝ), qq (if t + 1 = 0 then 0 else J_prev (t + 1 - 1)) y = ∑ x, (∑ a ∈ live (if t + 1 = 0 then 0 else J_prev (t + 1 - 1)), y a * Z a x) ^ 2
  --> ⊢ wt (t + 1) (J_src (t + 1)) z ≤ Q (t + 1) z
  · refine le_trans (le_add_of_nonneg_left ?_) (h.step z)
    --> ⊢ 0 ≤ J_gain t * Q' t z
    simp only [Q', show ∀ y, qq (J_prev t) y = _ from e]; /-> ⊢ 0 ≤ J_gain t * ∑ x ∈ (range Rx_L ×ˢ range Rx_L) ×ˢ range (J_gs (J_kind t)), ∑ x_1, (∑ a ∈ live (if t + 1 = 0 then 0 else J_prev (t + 1 - 1)), (∑ b ∈ live (t + 1), (if lab (t + 1) b = x.1.1 then z b x.1.2 else 0) * VM.op t x.2 b a) * Z a x_1) ^ 2 -/ positivity [(h.chk.2.1 t h.le).2.1]

theorem pull (hE : Lay f E) : ∃ y : E → ℝ, (∀ v, ∑ e, y e * v (State.loc e) = dot t z (red f v)) ∧
    ∑ e, dg (Rx_s t) e * y e ^ 2 ≤ wt t (J_src t) z - wt t (Rx_rest t) z := by
  have inj : (fun p : ℕ × Ix => pos f p.1 p.2).Injective := fun a b => by have := @qj_inj f a.1 b.1; /-> a b : ℕ × Ix;  this : Rx_q f a.1 = Rx_q f b.1 ∧ Rx_j f a.1 = Rx_j f b.1 ↔ a.1 = b.1  ⊢ (fun p => pos f p.1 p.2) a = (fun p => pos f p.1 p.2) b → a = b -/ grind [pos]
  obtain ⟨y, e⟩ := inj.surjective_comp_right fun (n, a) => if (n, L_cls (J_type f n) a.1) ∈ cells f (J_cut t) then
    ∑ x ∈ range (Rx_d f n), (∑ b ∈ Sl f n, z (n, a.1, b.1) b.2 * cw f n b (a.2.1, x)) * Rx_N f (Rx_q f n) x a.2.2 else 0
  --> y : Loc → ℝ
  --> e : (fun g => g ∘ fun p => pos f p.1 p.2) y = fun x => match x with | (n, a) => if (n, L_cls (J_type f n) a.1) ∈ cells f (J_cut t) then ∑ x ∈ range (Rx_d f n), (∑ b ∈ Sl f n, z (n, a.1, b.1) b.2 * cw f n b (a.2.1, x)) * Rx_N f (Rx_q f n) x a.2.2 else 0
  replace e (n a) : y (pos f n a) = _ := congrFun e (n, a)
  --> e : ∀ (n : ℕ) (a : Ix), y (pos f n a) = match (n, a) with | (n, a) => …
  refine ⟨fun e => y (State.loc e), fun v => (h.frame.sum hE fun b => y b * v b).trans ?_, (h.frame.sum_dg hE _ fun b => y b ^ 2).trans_le ?_⟩
  --> v : Loc → ℝ
  --> ⊢ ∑ c ∈ cells f (Rx_nc f), ∑ a ∈ B f c ×ˢ Kx f c.1, y (pos f c.1 a) * v (pos f c.1 a) = dot t z (red f v)
  all_goals
    simp +contextual only [h.dot_eq, h.wt_eq, sum_product, e, cls_B, ← sum_sub_distrib, ← sub_mul]
    rw [← sum_subset h.sub (by simp +contextual)]
    simp +contextual only [if_true, red, Kx, sum_product]
  · refine c1 fun _ _ => c1 fun _ _ => ?_
    --> x✝³ : ℕ × ℕ;  x✝² : x✝³ ∈ cells f (J_cut t);  x✝ : x✝¹ ∈ B f x✝³
    --> ⊢ ∑ x ∈ range (2 * Rx_j f x✝³.1 + 1), ∑ x_1 ∈ range (Rx_d f x✝³.1), (∑ x_2 ∈ range (Rx_d f x✝³.1), (∑ x_3 ∈ Sl f x✝³.1, z (x✝³.1, x✝¹, x_3.1) x_3.2 * cw f x✝³.1 x_3 (x, x_2)) * Rx_N f (Rx_q f x✝³.1) x_2 x_1) * v (pos f x✝³.1 (x✝¹, x, x_1)) = ∑ x ∈ Sl f x✝³.1, z (x✝³.1, x✝¹, x.1) x.2 * ∑ x_1 ∈ range (2 * Rx_j f x✝³.1 + 1), ∑ y ∈ range (Rx_d f x✝³.1), cw f x✝³.1 (x.1, x.2) (x_1, y) * regauge f v x✝³.1 (x✝¹, x_1, y)
    simp only [regauge, mul_sum, sum_mul]
    exact c4 fun _ _ => c1 fun _ _ => c2 fun _ _ => by ring_sums
  --> ⊢ ∑ x ∈ cells f (J_cut t), Rx_s t (Rx_q f x.1) (Rx_cl f x.1 x.2) * ∑ x_1 ∈ B f x, ∑ x_2 ∈ range (2 * Rx_j f x.1 + 1), ∑ x_3 ∈ range (Rx_d f x.1), (∑ x_4 ∈ range (Rx_d f x.1), (∑ x_5 ∈ Sl f x.1, z (x.1, x_1, x_5.1) x_5.2 * cw f x.1 x_5 (x_2, x_4)) * Rx_N f (Rx_q f x.1) x_4 x_3) ^ 2 ≤ ∑ x ∈ cells f (J_cut t), (J_src t x.1 x.2 - Rx_rest t x.1 x.2) * ∑ x_1 ∈ B f x, ∑ x_2 ∈ Sl f x.1, z (x.1, x_1, x_2.1) x_2.2 ^ 2
  · refine sum_le_sum fun c hc => ?_
    --> c : ℕ × ℕ;  hc : c ∈ cells f (J_cut t)
    --> ⊢ Rx_s t (Rx_q f c.1) (Rx_cl f c.1 c.2) * ∑ x ∈ B f c, ∑ x_1 ∈ range (2 * Rx_j f c.1 + 1), ∑ x_2 ∈ range (Rx_d f c.1), (∑ x_3 ∈ range (Rx_d f c.1), (∑ x_4 ∈ Sl f c.1, z (c.1, x, x_4.1) x_4.2 * cw f c.1 x_4 (x_1, x_3)) * Rx_N f (Rx_q f c.1) x_3 x_2) ^ 2 ≤ (J_src t c.1 c.2 - Rx_rest t c.1 c.2) * ∑ x ∈ B f c, ∑ x_1 ∈ Sl f c.1, z (c.1, x, x_1.1) x_1.2 ^ 2
    have N := h.frame.cell hc
    --> N : Node f c.1
    have := (h.data (h.sub hc)).1
    --> this : 0 ≤ Rx_s t (Rx_q f c.1) (Rx_cl f c.1 c.2)
    have k := N.op.2
    --> k : ∀ (y : ℕ × ℕ → ℝ), ∑ b ∈ Kx f c.1, (∑ a ∈ Sl f c.1, y a * cw f c.1 a b) ^ 2 ≤ (Rx_hi f c.1 * 1.000001) ^ 2 * ∑ a ∈ Sl f c.1, y a ^ 2
    simp only [Kx, sum_product, Rx_rest, h.eq] at k ⊢
    --> k : ∀ (y : ℕ × ℕ → ℝ), ∑ x ∈ range (2 * Rx_j f c.1 + 1), ∑ y_1 ∈ range (Rx_d f c.1), (∑ a ∈ Sl f c.1, y a * cw f c.1 a (x, y_1)) ^ 2 ≤ …
    --> ⊢ … ≤ (J_src t c.1 c.2 - (J_src t c.1 c.2 - (Rx_hi f c.1 * 1.000001 * Rx_nN f (Rx_q f c.1)) ^ 2 * Rx_s t (Rx_q f c.1) (Rx_cl f c.1 c.2))) * …
    grw [le_sum fun _ _ => le_sum fun _ _ => N.opN.2 _, le_sum fun _ _ => k _]; /-> ⊢ … * (Rx_nN f (Rx_q f c.1) ^ 2 * ((Rx_hi f c.1 * 1.000001) ^ 2 * ∑ a ∈ B f c, ∑ a_1 ∈ Sl f c.1, z (c.1, a, a_1.1) a_1.2 ^ 2)) ≤ … -/ linarith

omit h in
theorem copies {Y : ε → Ix → ℕ → ℝ} {k : ℝ} (dom : ∀ z, ∑ x ∈ W, dot t z (Y x) ^ 2 ≤ k * Q t z)
    (h0 : ∀ x, ∀ b ∈ live t, ∀ m ∈ range Rx_L, lab t b < m → Y x b m = 0) (hl : l ∈ range Rx_L) (y : Ix → ℝ) :
    ∑ m ∈ range Rx_L, ∑ x ∈ W, (∑ b ∈ live t, (if lab t b = l then y b else 0) * Y x b m) ^ 2 ≤
      k * ((l + 1) * qq t fun b => if lab t b = l then y b else 0) := by
  have sub : range (l + 1) ⊆ range Rx_L := by simpa using hl
  rw [← sum_subset sub fun m hm n => sum_eq_zero fun x _ => by
    --> m : ℕ;  hm : m ∈ range Rx_L;  n : m ∉ range (l + 1);  x : ε;  x✝ : x ∈ W
    --> ⊢ (∑ b ∈ live t, (if lab t b = l then y b else 0) * Y x b m) ^ 2 = 0
    rw [sum_eq_zero fun b hb => by have := h0 x b hb m hm; clear dom h0; grind, zero_pow two_ne_zero], mul_left_comm]
  --> ⊢ ∑ x ∈ range (l + 1), ∑ x_1 ∈ W, (∑ b ∈ live t, (if lab t b = l then y b else 0) * Y x_1 b x) ^ 2 ≤ (↑l + 1) * (k * …)
  refine (sum_le_card_nsmul _ _ _ fun m hm => ?_).trans_eq (by rw [card_range, nsmul_eq_mul, Nat.cast_succ])
  --> m : ℕ;  hm : m ∈ range (l + 1)
  --> ⊢ ∑ x ∈ W, (∑ b ∈ live t, (if lab t b = l then y b else 0) * Y x b m) ^ 2 ≤ k * …
  convert! dom fun b n => if n = m then if lab t b = l then y b else 0 else 0
  --> x✝ : ε;  a✝ : x✝ ∈ W
  --> ⊢ ∑ b ∈ live t, (if lab t b = l then y b else 0) * Y x✝ b m = dot t (fun b n => if n = m then if lab t b = l then y b else 0 else 0) (Y x✝)
  · exact c1 fun b _ => by simp only [ite_mul, zero_mul, sum_ite_eq', sub hm, if_true]
  --> ⊢ (qq t …) = Q t fun b n => if n = m then if lab t b = l then y b else 0 else 0
  · rw [Q, sum_eq_single_of_mem (l, m) (mk_mem_product hl (sub hm))]
    --> ⊢ … = qq t fun b => if lab t b = (l, m).1 then if (l, m).2 = m then if lab t b = l then y b else 0 else 0 else 0
    · simp +contextual
    --> ⊢ ∀ b ∈ range Rx_L ×ˢ range Rx_L, b ≠ (l, m) → (qq t fun b_1 => if lab t b_1 = b.1 then if b.2 = m then if lab t b_1 = l then y b_1 else 0 else 0 else 0) = 0
    · exact fun x _ n => sum_eq_zero fun b _ => sum_eq_zero fun c _ => by clear dom h0; /-> x : ℕ × ℕ;  x✝² : x ∈ range Rx_L ×ˢ range Rx_L;  n : x ≠ (l, m);  b : VM.Ix;  x✝¹ : b ∈ live t;  c : VM.Ix;  x✝ : c ∈ live t  ⊢ (fun b => if lab t b = x.1 then if x.2 = m then if lab t b = l then y b else 0 else 0 else 0) b * GG t b c * (fun b => if lab t b = x.1 then if x.2 = m then if lab t b = l then y b else 0 else 0 else 0) c = 0 -/ grind

theorem red_zero (v : Loc → ℝ) (b) (hb : b ∈ live t) (m) (hm : m ∈ range Rx_L) (l : lab t b < m) : red f v b m = 0 := by
  obtain ⟨-, -, N, r⟩ := h.mem hb
  --> N : Node f b.1;  r : b.2.2 < J_slots f b.1
  simp [red, cw, cc, Rx_C, N.zero (mk_mem_product (mem_range.2 r) hm) (h.lab_eq ▸ l)]

theorem rest_le : wt t (Rx_rest t) z ≤ wt t (J_src t) z := by
  simp only [h.wt_eq, Rx_rest, h.eq]; gcongr with c hc
  --> c : ℕ × ℕ;  hc : c ∈ cells f (J_cut t)
  --> ⊢ J_src t c.1 c.2 - (Rx_hi f c.1 * 1.000001 * Rx_nN f (Rx_q f c.1)) ^ 2 * Rx_s t (Rx_q f c.1) (Rx_cl f c.1 c.2) ≤ J_src t c.1 c.2
  exact sub_le_self _ (by positivity [(h.data (h.sub hc)).1])

theorem mass_le (e : J_test t = 1) {x} {k : ℝ} (h0 : 0 ≤ k) (le : J_cap t x.1.1 x.1.2 x.2 ≤ k) : mass t x ≤ k := by
  by_cases n : mass t x = 0
  --> n : mass t x = 0
  · rwa [n]
  --> n : ¬mass t x = 0
  obtain ⟨b, m, -⟩ := exists_ne_zero_of_sum_ne_zero n
  --> b : VM.Ix;  m : b ∈ {b ∈ live t | ((b.1, cls t b), lab t b) = x}
  obtain ⟨hb, rfl⟩ := mem_filter.1 m
  --> hb : b ∈ live t
  --> le : J_cap t ((b.1, cls t b), lab t b).1.1 ((b.1, cls t b), lab t b).1.2 ((b.1, cls t b), lab t b).2 ≤ k
  --> n : ¬mass t ((b.1, cls t b), lab t b) = 0
  --> m : b ∈ {b_1 ∈ live t | ((b_1.1, cls t b_1), lab t b_1) = ((b.1, cls t b), lab t b)}
  --> ⊢ mass t ((b.1, cls t b), lab t b) ≤ k
  simpa only [mass, Prod.mk.injEq, and_assoc] using! (h.spec.box t h.le e b hb).trans le

theorem Q_le {k : ℕ → ℝ} (le : ∀ l ∈ range Rx_L, mass t (c, l) ≤ k l) (hz : ∀ b m, (b.1, cls t b) = c ∨ z b m = 0) :
    Q t z ≤ dot t z fun b m => k (lab t b) * z b m := by
  obtain ⟨Z, hZ, e⟩ := h.root t
  --> Z : Ix → ↥(live t) → ℝ;  hZ : ∀ a ∈ live t, ∀ b ∈ live t, GG t a b = ∑ x, Z a x * Z b x
  --> e : ∀ (y : VM.Ix → ℝ), qq t y = ∑ x, (∑ a ∈ live t, y a * Z a x) ^ 2
  rw [dot, h.sum_lab]
  --> ⊢ Q t z ≤ ∑ x ∈ range Rx_L ×ˢ range Rx_L, ∑ b ∈ live t, if lab t b = x.1 then z b x.2 * (k (lab t b) * z b x.2) else 0
  refine sum_le_sum fun x hx => ?_
  --> x : ℕ × ℕ;  hx : x ∈ range Rx_L ×ˢ range Rx_L
  --> ⊢ (qq t fun b => if lab t b = x.1 then z b x.2 else 0) ≤ …
  replace le := le _ (mem_product.1 hx).1
  --> le : mass t (c, x.1) ≤ k x.1
  have := (Op.frob (S := {b ∈ live t | ((b.1, cls t b), lab t b) = (c, x.1)}) (T := univ) (M := Z)).2 (z · x.2)
  --> this : ∑ b, (∑ a ∈ live t with ((a.1, cls t a), lab t a) = (c, x.1), z a x.2 * Z a b) ^ 2 ≤ √(∑ a ∈ live t with ((a.1, cls t a), lab t a) = (c, x.1), ∑ b, Z a b ^ 2) ^ 2 * ∑ a ∈ live t with ((a.1, cls t a), lab t a) = (c, x.1), z a x.2 ^ 2
  simp +contextual only [mass, c1 fun b hb => hZ b (mem_filter.1 hb).1 b (mem_filter.1 hb).1, ← sq] at le
  --> le : ∑ x ∈ live t with ((x.1, cls t x), lab t x) = (c, x.1), ∑ x_1, Z x x_1 ^ 2 ≤ k x.1
  grw [Real.sq_sqrt (by positivity), le] at this
  --> this : … ≤ k x.1 * …
  simp only [e, sum_filter, mul_sum] at this ⊢
  --> this : ∑ x_1, (∑ a ∈ live t, if … then z a x.2 * Z a x_1 else 0) ^ 2 ≤ ∑ i ∈ live t, k x.1 * if ((i.1, cls t i), lab t i) = (c, x.1) then z i x.2 ^ 2 else 0
  --> ⊢ ∑ x_1, (∑ a ∈ live t, (if lab t a = x.1 then z a x.2 else 0) * Z a x_1) ^ 2 ≤ …
  refine le_of_eq_of_le (c1 fun _ _ => congrArg (· ^ 2) (c1 fun b _ => ?_)) (this.trans_eq (c1 fun b _ => ?_)) <;>
    (have := hz b x.2; clear * - this; grind)

theorem op {Y : ε → Ix → ℕ → ℝ} {k : ℝ} (u : ℕ → ℝ) (hc : c ∈ cells f (J_cut t)) (dom : ∀ z, ∑ x ∈ W, dot t z (Y x) ^ 2 ≤ Q t z) (h0 : 0 ≤ k)
    (hu : ∀ a ∈ Sl f c.1, 0 < u (J_lab f c.1 a.1)) (le : ∀ l ∈ range Rx_L, mass t (c, l) ≤ (k * u l) ^ 2) :
    Op (B f c ×ˢ Sl f c.1) W (fun a x => Y x (c.1, a.1, a.2.1) a.2.2 / u (J_lab f c.1 a.2.1)) k := by
  refine ⟨h0, fun y => ?_⟩
  --> y : ℕ × ℕ × ℕ → ℝ
  --> ⊢ ∑ b ∈ W, (∑ a ∈ B f c ×ˢ Sl f c.1, y a * (Y b (c.1, a.1, a.2.1) a.2.2 / u (J_lab f c.1 a.2.1))) ^ 2 ≤ k ^ 2 * ∑ a ∈ B f c ×ˢ Sl f c.1, y a ^ 2
  let z (b : Ix) (m : ℕ) := if (b.1, cls t b) = c then y (b.2.1, b.2.2, m) / u (lab t b) else 0
  have e (Y) : dot t z Y = ∑ a ∈ B f c ×ˢ Sl f c.1, y a * (Y (c.1, a.1, a.2.1) a.2.2 / u (J_lab f c.1 a.2.1)) := by
    simp +contextual only [z, h.dot_eq, sum_product, h.cls_eq, h.lab_eq]
    --> ⊢ ∑ x ∈ cells f (J_cut t), ∑ x_1 ∈ B f x, ∑ x_2 ∈ Sl f x.1, (if (x.1, x.2) = c then y (x_1, x_2.1, x_2.2) / u (J_lab f x.1 x_2.1) else 0) * Y (x.1, x_1, x_2.1) x_2.2 = ∑ x ∈ B f c, ∑ x_1 ∈ Sl f c.1, y (x, x_1) * (Y (c.1, x, x_1.1) x_1.2 / u (J_lab f c.1 x_1.1))
    simp [hc, div_mul_eq_mul_div, mul_div]
  have := (dom z).trans (h.Q_le z le fun b m => or_iff_not_imp_left.2 fun n => if_neg n)
  --> this : ∑ x ∈ W, dot t z (Y x) ^ 2 ≤ dot t z fun b m => (k * u (lab t b)) ^ 2 * z b m
  simp only [e, mul_sum, h.lab_eq] at this ⊢
  --> this : ∑ x ∈ W, (∑ a ∈ B f c ×ˢ Sl f c.1, y a * (Y x (c.1, a.1, a.2.1) a.2.2 / u (J_lab f c.1 a.2.1))) ^ 2 ≤ ∑ x ∈ B f c ×ˢ Sl f c.1, y x * ((k * u (J_lab f c.1 x.2.1)) ^ 2 * z (c.1, x.1, x.2.1) x.2.2 / u (J_lab f c.1 x.2.1))
  --> ⊢ … ≤ ∑ i ∈ B f c ×ˢ Sl f c.1, k ^ 2 * y i ^ 2
  exact this.trans_eq <| c1 fun a ha => by
    --> a : ℕ × ℕ × ℕ;  ha : a ∈ B f c ×ˢ Sl f c.1
    --> ⊢ y a * ((k * u (J_lab f c.1 a.2.1)) ^ 2 * z (c.1, a.1, a.2.1) a.2.2 / u (J_lab f c.1 a.2.1)) = k ^ 2 * y a ^ 2
    have := hu _ (mem_product.1 ha).2
    --> this : 0 < u (J_lab f c.1 a.2.1)
    simp only [z, h.cls_eq (mem_product.1 ha).1, if_true, h.lab_eq]; /-> ⊢ y a * ((k * u (J_lab f c.1 a.2.1)) ^ 2 * (y (a.1, a.2.1, a.2.2) / u (J_lab f c.1 a.2.1)) / u (J_lab f c.1 a.2.1)) = k ^ 2 * y a ^ 2 -/ field_simp

end Time

namespace Test
variable (h : Test t f)
include h

abbrev more (hc : c ∈ cells f (Rx_nc f)) := (h.data hc).2.2.resolve_left h.test
abbrev caps {x} (hx : x ∈ cells f (Rx_nc f) ×ˢ range Rx_L) := (h.more (mem_product.1 hx).1).2.2.2 _ (mem_range.1 (mem_product.1 hx).2)
theorem cut (hn : i < J_nodes f) : J_cut t i = Rx_nc f i := (h.node hn).2.2.1.resolve_left h.test
theorem all : cells f (J_cut t) = cells f (Rx_nc f) := by ext; /-> a✝ : ℕ × ℕ  ⊢ a✝ ∈ cells f (J_cut t) ↔ a✝ ∈ cells f (Rx_nc f) -/ simp +contextual [mem_cells, h.cut]

theorem fiber (w : (ℕ × ℕ) × ℕ → ℝ) :
    ∑ x ∈ cells f (Rx_nc f) ×ˢ range Rx_L, mass t x * w x = ∑ b ∈ live t, GG t b b * w ((b.1, cls t b), lab t b) := by
  rw [← sum_fiberwise_of_maps_to fun b hb => mk_mem_product (h.mem hb).1 (h.mem hb).2.1, h.all]
  --> ⊢ … = ∑ j ∈ cells f (Rx_nc f) ×ˢ range Rx_L, ∑ i ∈ live t with ((i.1, cls t i), lab t i) = j, GG t i i * w ((i.1, cls t i), lab t i)
  exact c1 fun x _ => (sum_mul ..).trans <| c1 fun b hb => by rw [(mem_filter.1 hb).2]

theorem box : (∀ x ∈ cells f (Rx_nc f) ×ˢ range Rx_L, mass t x / J_cap t x.1.1 x.1.2 x.2 ≤ 1) ∧
    ∑ x ∈ cells f (Rx_nc f) ×ˢ range Rx_L, mass t x / J_cap t x.1.1 x.1.2 x.2 * Rx_weight t x.1.1 x.1.2 x.2 ≤ 1 := by
  have pos (x) (hx) : 0 ≤ mass t x / J_cap t x.1.1 x.1.2 x.2 := div_nonneg (sum_nonneg fun _ _ => (h.spec.psd t).diag_nonneg) (h.caps hx).1.le
  obtain e | ⟨e, le⟩ := (h.raw.2.2.resolve_left h.test).2
  --> e : J_test t = 2
  · have := (h.fiber fun x => (J_cap t x.1.1 x.1.2 x.2)⁻¹).trans_le (h.spec.sum t h.le e)
    --> this : ∑ x ∈ cells f (Rx_nc f) ×ˢ range Rx_L, mass t x * (J_cap t x.1.1 x.1.2 x.2)⁻¹ ≤ 1
    exact ⟨fun x hx => (single_le_sum pos hx).trans this, (sum_le_sum fun x hx => mul_le_of_le_one_right (pos x hx) (h.caps hx).2.2).trans this⟩
  --> e : J_test t = 1;  le : Rx_sum t 0 6 ≤ 1
  have (x) (hx : x ∈ cells f (Rx_nc f) ×ˢ range Rx_L) : mass t x / J_cap t x.1.1 x.1.2 x.2 ≤ 1 :=
    (div_le_one (h.caps hx).1).2 (h.mass_le e (h.caps hx).1.le le_rfl)
  refine ⟨this, (sum_le_sum fun x hx => mul_le_of_le_one_left ?_ (this x hx)).trans ?_⟩
  --> x : (ℕ × ℕ) × ℕ;  hx : x ∈ cells f (Rx_nc f) ×ˢ range Rx_L  ⊢ 0 ≤ Rx_weight t x.1.1 x.1.2 x.2
  · simp only [Rx_weight, h.eq]; /-> ⊢ 0 ≤ ↑(x.2 + 1) * (Rx_p t (Rx_q f x.1.1) (Rx_cl f x.1.1 x.1.2) * (Rx_nM f (Rx_q f x.1.1) * (1.00001 * Rx_lo f x.1.1) / Rx_share f x.1.1 x.2) ^ 2) * J_cap t x.1.1 x.1.2 x.2 -/ positivity [(h.caps hx).1, (h.more (mem_product.1 hx).1).2.2.1]
  --> ⊢ ∑ i ∈ cells f (Rx_nc f) ×ˢ range Rx_L, Rx_weight t i.1.1 i.1.2 i.2 ≤ 1
  · simpa [Rx_sum, h.eq, sum_product, cells, sum_fib] using le

end Test

namespace Crude
variable (h : Crude t f W v)
include h

theorem opY (hc : c ∈ cells f (Rx_nc f)) :
    Op (B f c ×ˢ Sl f c.1) W (fun a x => red f (v x) (c.1, a.1, a.2.1) a.2.2 / sh f c.1 a.2.1) (Rx_c t c.1 c.2) :=
  h.op (Rx_share f c.1) (h.all ▸ hc) h.dom (h.more hc).1 (fun _ ha => ((h.frame.cell hc).slot ha).2.2.2.1) fun _ hl =>
    have hx := mk_mem_product hc hl
    ((div_le_one (h.caps hx).1).1 (h.box.1 _ hx)).trans (h.caps hx).2.1

theorem opG (hc : c ∈ cells f (Rx_nc f)) : Op (B f c ×ˢ Kx f c.1) W (fun a x => regauge f (v x) c.1 a) (Rx_g t c.1 c.2) := by
  obtain ⟨R, hR, e⟩ := (h.frame.cell hc).back
  --> R : ℕ × ℕ → ℕ × ℕ → ℝ;  hR : Op (Kx f c.1) (Sl f c.1) R (1.00001 * Rx_lo f c.1)
  --> e : ∀ (v : Loc → ℝ) (i : ℕ), ∀ a ∈ Kx f c.1, regauge f v c.1 (i, a) = ∑ b ∈ Sl f c.1, R a b * (red f v (c.1, i, b.1) b.2 / sh f c.1 b.1)
  rw [Rx_g, h.eq]
  --> ⊢ Op (B f c ×ˢ Kx f c.1) W (fun a x => regauge f (v x) c.1 a) (1.00001 * Rx_lo f c.1 * Rx_c t c.1 c.2)
  exact (hR.small (h.opY hc)).congr fun a ha x _ => e _ _ _ (mem_product.1 ha).2

theorem le_gam (hE : Lay f E) (y : E → ℝ) : ∑ x ∈ W, (∑ e, y e * v x (State.loc e)) ^ 2 ≤ ∑ b, dg (Rx_gam t) b * y b ^ 2 := by
  obtain ⟨y, rfl⟩ := State.onto.inj.surjective_comp_right y
  --> y : Loc → ℝ
  --> ⊢ ∑ x ∈ W, (∑ e, (fun g => g ∘ State.loc) y e * v x (State.loc e)) ^ 2 ≤ ∑ b, dg (Rx_gam t) b * (fun g => g ∘ State.loc) y b ^ 2
  simp only [Function.comp, fun x => h.frame.sum hE fun b => y b * v x b, h.frame.sum_dg hE _ fun b => y b ^ 2]
  --> ⊢ ∑ x ∈ W, (∑ c ∈ cells f (Rx_nc f), ∑ a ∈ B f c ×ˢ Kx f c.1, y (pos f c.1 a) * v x (pos f c.1 a)) ^ 2 ≤ ∑ c ∈ cells f (Rx_nc f), Rx_gam t (Rx_q f c.1) (Rx_cl f c.1 c.2) * ∑ a ∈ B f c ×ˢ Kx f c.1, y (pos f c.1 a) ^ 2
  refine (Op.blocks (fun c hc => (h.more hc).2.1) (fun c hc => ((h.frame.cell hc).opM.small' (h.opG hc)).congr fun a ha x _ =>
    (h.frame.cell hc).ungauge _ _ _ (mem_product.1 (mem_product.1 ha).2).2) _).trans
    (mul_le_of_le_one_left (sum_nonneg fun c hc => by positivity [(h.more hc).2.1]) ?_)
  --> ⊢ ∑ i ∈ cells f (Rx_nc f), (Rx_nM f (Rx_q f i.1) * Rx_g t i.1 i.2) ^ 2 / Rx_gam t (Rx_q f i.1) (Rx_cl f i.1 i.2) ≤ 1
  simpa [Rx_sum, h.eq, cells, sum_fib] using (h.raw.2.2.resolve_left h.test).1

theorem trace (hE : Lay f E) : ∑ x ∈ W, ∑ e : E, dg (Rx_p t) e * v x (State.loc e) ^ 2 ≤ 1 := by
  let w (n I l : ℕ) := Rx_p t (Rx_q f n) (Rx_cl f n I) * (Rx_nM f (Rx_q f n) * (1.00001 * Rx_lo f n) / Rx_share f n l) ^ 2
  have (v : Loc → ℝ) : ∑ e : E, dg (Rx_p t) e * v (State.loc e) ^ 2 ≤ ∑ b ∈ live t, ∑ m ∈ range Rx_L, red f v b m ^ 2 * w b.1 (cls t b) (lab t b) := by
    rw [h.frame.sum_dg hE _ fun b => v b ^ 2, h.sum, h.all]
    --> ⊢ ∑ c ∈ cells f (Rx_nc f), Rx_p t (Rx_q f c.1) (Rx_cl f c.1 c.2) * ∑ a ∈ B f c ×ˢ Kx f c.1, v (pos f c.1 a) ^ 2 ≤ ∑ c ∈ cells f (Rx_nc f), ∑ i ∈ B f c, ∑ r ∈ range (J_slots f c.1), ∑ m ∈ range Rx_L, red f v (c.1, i, r) m ^ 2 * w (c.1, i, r).1 (cls t (c.1, i, r)) (lab t (c.1, i, r))
    refine sum_le_sum fun c hc => ?_
    --> c : ℕ × ℕ;  hc : c ∈ cells f (Rx_nc f)
    --> ⊢ Rx_p t (Rx_q f c.1) (Rx_cl f c.1 c.2) * ∑ a ∈ B f c ×ˢ Kx f c.1, v (pos f c.1 a) ^ 2 ≤ ∑ i ∈ B f c, ∑ r ∈ range (J_slots f c.1), ∑ m ∈ range Rx_L, red f v (c.1, i, r) m ^ 2 * w (c.1, i, r).1 (cls t (c.1, i, r)) (lab t (c.1, i, r))
    have N := h.frame.cell hc
    --> N : Node f c.1
    obtain ⟨R, hR, e⟩ := N.back
    --> R : ℕ × ℕ → ℕ × ℕ → ℝ;  hR : Op (Kx f c.1) (Sl f c.1) R (1.00001 * Rx_lo f c.1)
    --> e : ∀ (v : Loc → ℝ) (i : ℕ), ∀ a ∈ Kx f c.1, regauge f v c.1 (i, a) = ∑ b ∈ Sl f c.1, R a b * (red f v (c.1, i, b.1) b.2 / sh f c.1 b.1)
    have := (h.more hc).2.2.1
    --> this : 0 ≤ Rx_p t (Rx_q f c.1) (Rx_cl f c.1 c.2)
    rw [sum_product, mul_sum]
    --> ⊢ ∑ i ∈ B f c, … * ∑ y ∈ Kx f c.1, v (pos f c.1 (i, y)) ^ 2 ≤ …
    refine sum_le_sum fun i hi => ?_
    --> i : ℕ;  hi : i ∈ B f c
    --> ⊢ Rx_p t (Rx_q f c.1) (Rx_cl f c.1 c.2) * ∑ y ∈ Kx f c.1, v (pos f c.1 (i, y)) ^ 2 ≤ ∑ r ∈ range (J_slots f c.1), ∑ m ∈ range Rx_L, red f v (c.1, i, r) m ^ 2 * w (c.1, i, r).1 (cls t (c.1, i, r)) (lab t (c.1, i, r))
    have k := (c1 fun a ha => congrArg (· ^ 2) (e v i a ha)).trans_le (hR.le' _)
    --> k : ∑ x ∈ Kx f c.1, regauge f v c.1 (i, x) ^ 2 ≤ (1.00001 * Rx_lo f c.1) ^ 2 * ∑ b ∈ Sl f c.1, (red f v (c.1, i, b.1) b.2 / sh f c.1 b.1) ^ 2
    simp +contextual only [Kx, Sl, sum_product, N.ungauge v, h.cls_eq hi, h.lab_eq, w, sh] at k ⊢
    --> k : ∑ x ∈ range (2 * Rx_j f c.1 + 1), ∑ y ∈ range (Rx_d f c.1), regauge f v c.1 (i, x, y) ^ 2 ≤ (1.00001 * Rx_lo f c.1) ^ 2 * ∑ x ∈ range (J_slots f c.1), ∑ x_1 ∈ range Rx_L, (red f v (c.1, i, x) x_1 / Rx_share f c.1 (J_lab f c.1 x)) ^ 2
    --> ⊢ … * ∑ x ∈ range (2 * Rx_j f c.1 + 1), ∑ x_1 ∈ range (Rx_d f c.1), (∑ y ∈ range (Rx_d f c.1), Rx_M f (Rx_q f c.1) x_1 y * regauge f v c.1 (i, x, y)) ^ 2 ≤ ∑ x ∈ range (J_slots f c.1), ∑ x_1 ∈ range Rx_L, red f v (c.1, i, x) x_1 ^ 2 * (Rx_p t (Rx_q f c.1) (Rx_cl f c.1 c.2) * (Rx_nM f (Rx_q f c.1) * (1.00001 * Rx_lo f c.1) / Rx_share f c.1 (J_lab f c.1 x)) ^ 2)
    grw [le_sum fun _ _ => N.opM.le' _, k]
    --> ⊢ … * (Rx_nM f (Rx_q f c.1) ^ 2 * ((1.00001 * Rx_lo f c.1) ^ 2 * ∑ x ∈ range (J_slots f c.1), ∑ x_1 ∈ range Rx_L, (red f v (c.1, i, x) x_1 / Rx_share f c.1 (J_lab f c.1 x)) ^ 2)) ≤ …
    apply le_of_eq; ring_sums
  grw [sum_le_sum fun x _ => this (v x), ← h.box.2, c1 (S := _ ×ˢ _) (g := fun x => mass t x * ((x.2 + 1) * w x.1.1 x.1.2 x.2)), h.fiber, sum_comm]
  --> ⊢ ∑ y ∈ live t, ∑ x ∈ W, ∑ m ∈ range Rx_L, red f (v x) y m ^ 2 * w y.1 (cls t y) (lab t y) ≤ ∑ b ∈ live t, GG t b b * ((↑((b.1, cls t b), lab t b).2 + 1) * w ((b.1, cls t b), lab t b).1.1 ((b.1, cls t b), lab t b).1.2 ((b.1, cls t b), lab t b).2)
  · refine sum_le_sum fun b hb => ?_
    --> b : VM.Ix;  hb : b ∈ live t
    --> ⊢ ∑ x ∈ W, ∑ m ∈ range Rx_L, red f (v x) b m ^ 2 * w b.1 (cls t b) (lab t b) ≤ …
    have := Time.copies (k := 1) (by simpa using h.dom) (fun x => h.red_zero (v x)) (h.mem hb).2.1 fun c => if c = b then 1 else 0
    --> this : ∑ m ∈ range Rx_L, ∑ x ∈ W, (∑ b_1 ∈ live t, (if lab t b_1 = lab t b then if b_1 = b then 1 else 0 else 0) * red f (v x) b_1 m) ^ 2 ≤ 1 * ((↑(lab t b) + 1) * qq t fun b_1 => if lab t b_1 = lab t b then if b_1 = b then 1 else 0 else 0)
    have e (c) : (if lab t c = lab t b then if c = b then 1 else 0 else 0) = if c = b then (1 : ℝ) else 0 := by clear * -; grind
    rw [sum_comm]; simp only [← sum_mul, ← mul_assoc, e] at this ⊢
    --> this : ∑ x ∈ range Rx_L, ∑ x_1 ∈ W, (∑ x_2 ∈ live t, (if x_2 = b then 1 else 0) * red f (v x_1) x_2 x) ^ 2 ≤ 1 * (↑(lab t b) + 1) * qq t fun b_1 => if b_1 = b then 1 else 0
    --> ⊢ (∑ i ∈ range Rx_L, ∑ i_1 ∈ W, red f (v i_1) b i ^ 2) * w b.1 (cls t b) (lab t b) ≤ GG t b b * (↑(lab t b) + 1) * w b.1 (cls t b) (lab t b)
    exact mul_le_mul_of_nonneg_right (by simpa [hb, qq, VM.qf, mul_comm] using this) (mul_nonneg (h.more (h.sub (h.mem hb).1)).2.2.1 (sq_nonneg _))
  --> ⊢ ∀ x ∈ cells f (Rx_nc f) ×ˢ range Rx_L, mass t x / J_cap t x.1.1 x.1.2 x.2 * Rx_weight t x.1.1 x.1.2 x.2 = mass t x * ((↑x.2 + 1) * w x.1.1 x.1.2 x.2)
  · intro x hx
    --> x : (ℕ × ℕ) × ℕ;  hx : x ∈ cells f (Rx_nc f) ×ˢ range Rx_L
    have := (h.caps hx).1
    --> this : 0 < J_cap t x.1.1 x.1.2 x.2
    simp only [Rx_weight, h.eq, w, Nat.cast_succ]; /-> ⊢ mass t x / J_cap t x.1.1 x.1.2 x.2 * ((↑x.2 + 1) * (Rx_p t (Rx_q f x.1.1) (Rx_cl f x.1.1 x.1.2) * (Rx_nM f (Rx_q f x.1.1) * (1.00001 * Rx_lo f x.1.1) / Rx_share f x.1.1 x.2) ^ 2) * J_cap t x.1.1 x.1.2 x.2) = mass t x * ((↑x.2 + 1) * (Rx_p t (Rx_q f x.1.1) (Rx_cl f x.1.1 x.1.2) * (Rx_nM f (Rx_q f x.1.1) * (1.00001 * Rx_lo f x.1.1) / Rx_share f x.1.1 x.2) ^ 2)) -/ field_simp

/-- in a plain frame, the exact dual of `red` is dominated too -/
theorem dual (hE : Lay f E) (pl : Rx_plain f = 1) (le : Rx_sum t 0 7 ≤ 10 ^ 80) : ∃ Y : ε → Ix → ℕ → ℝ,
    (∀ z, ∑ x ∈ W, dot t z (Y x) ^ 2 ≤ 1.0001 * Q t z) ∧ (∀ x, ∀ b ∈ live t, ∀ m ∈ range Rx_L, lab t b < m → Y x b m = 0) ∧
    ∀ x u, ∑ e : E, v x (State.loc e) * u (State.loc e) = dot t (Y x) (red f u) := by
  choose! D hD e using fun n => @Node.inverse f n
  --> D : ℕ → ℕ × ℕ → ℕ × ℕ → ℝ;  hD : ∀ (n : ℕ), Node f n → Op (Kx f n) (Sl f n) (D n) 1e-45
  --> e : ∀ (n : ℕ), Node f n → ∀ a ∈ Kx f n, (∀ (u : ℕ × ℕ → ℝ), ∑ b ∈ Sl f n, (cc f n b a + D n a b) * ∑ c ∈ Kx f n, cc f n b c * u c = u a) ∧ ∀ b ∈ Sl f n, J_lab f n b.1 < b.2 → D n a b = 0
  let d (x) (b : Ix) (m) := ∑ a ∈ Kx f b.1, D b.1 a (b.2.2, m) * regauge f (v x) b.1 (b.2.1, a)
  refine ⟨fun x b m => red f (v x) b m + d x b m, fun z => ?_, fun x b hb m hm l => ?_, fun x u => ?_⟩
  --> z : Ix → ℕ → ℝ  ⊢ ∑ x ∈ W, dot t z ((fun x b m => red f (v x) b m + d x b m) x) ^ 2 ≤ 1.0001 * Q t z
  · have p := h.wt_pos z
    --> p : 0 ≤ wt t (Rx_rest t) z
    have q := h.rest_le z
    --> q : wt t (Rx_rest t) z ≤ wt t (J_src t) z
    have : ∑ x ∈ W, dot t z (d x) ^ 2 ≤ Rx_sum t 0 7 * wt t (Rx_rest t) z * 1e-90 := by
      simp only [h.dot_eq, h.wt_eq]
      --> ⊢ ∑ x ∈ W, (∑ c ∈ cells f (J_cut t), ∑ a ∈ B f c ×ˢ Sl f c.1, z (c.1, a.1, a.2.1) a.2.2 * d x (c.1, a.1, a.2.1) a.2.2) ^ 2 ≤ (Rx_sum t 0 7 * ∑ c ∈ cells f (J_cut t), Rx_rest t c.1 c.2 * ∑ a ∈ B f c ×ˢ Sl f c.1, z (c.1, a.1, a.2.1) a.2.2 ^ 2) * 1e-90
      refine (Op.blocks h.rest (fun c hc => (hD _ (h.frame.cell hc)).tr.small (h.opG (h.sub hc))) _).trans_eq ?_
      --> ⊢ (∑ i ∈ cells f (J_cut t), (1e-45 * Rx_g t i.1 i.2) ^ 2 / Rx_rest t i.1 i.2) * ∑ i ∈ cells f (J_cut t), Rx_rest t i.1 i.2 * ∑ a ∈ B f i ×ˢ Sl f i.1, z (i.1, a.1, a.2.1) a.2.2 ^ 2 = …
      rw [mul_right_comm, h.all]; congr 1
      --> ⊢ ∑ i ∈ cells f (Rx_nc f), (1e-45 * Rx_g t i.1 i.2) ^ 2 / Rx_rest t i.1 i.2 = Rx_sum t 0 7 * 1e-90
      simp only [Rx_sum, h.eq, cells, sum_fib]; norm_num; ring_sums
    have k := sum_le_sum (s := W) fun x _ => @sq_add_le 1e-5 (dot t z (red f (v x))) (dot t z (d x)) (by norm_num)
    --> k : ∑ i ∈ W, (dot t z (red f (v i)) + dot t z (d i)) ^ 2 ≤ ∑ i ∈ W, ((1 + 1e-5) * dot t z (red f (v i)) ^ 2 + (1 + 1e-5⁻¹) * dot t z (d i) ^ 2)
    grw [le] at this
    --> this : ∑ x ∈ W, dot t z (d x) ^ 2 ≤ 10 ^ 80 * wt t (Rx_rest t) z * 1e-90
    refine le_of_eq_of_le (by simp only [dot, mul_add, sum_add_distrib]) (k.trans ?_)
    --> ⊢ ∑ i ∈ W, ((1 + 1e-5) * dot t z (red f (v i)) ^ 2 + (1 + 1e-5⁻¹) * dot t z (d i) ^ 2) ≤ 1.0001 * Q t z
    simp only [sum_add_distrib, ← mul_sum]; norm_num
    --> ⊢ 100001 / 100000 * ∑ i ∈ W, dot t z (red f (v i)) ^ 2 + 100001 * ∑ i ∈ W, dot t z (d i) ^ 2 ≤ 10001 / 10000 * Q t z
    linarith [h.dom z, h.src z]
  --> x : ε;  b : VM.Ix;  hb : b ∈ live t;  m : ℕ;  hm : m ∈ range Rx_L;  l : lab t b < m
  --> ⊢ (fun x b m => red f (v x) b m + d x b m) x b m = 0
  · obtain ⟨-, -, N, r⟩ := h.mem hb
    --> N : Node f b.1;  r : b.2.2 < J_slots f b.1
    simp +contextual [h.red_zero _ b hb m hm l, d, fun a ha => (e _ N a ha).2 _ (mk_mem_product (mem_range.2 r) hm) (h.lab_eq ▸ l)]
  --> x : ε;  u : Loc → ℝ
  --> ⊢ ∑ e, v x (State.loc e) * u (State.loc e) = dot t ((fun x b m => red f (v x) b m + d x b m) x) (red f u)
  · rw [h.frame.sum hE fun b => v x b * u b, h.dot_eq, h.all]; simp only [sum_product]
    --> ⊢ ∑ x_1 ∈ cells f (Rx_nc f), ∑ x_2 ∈ B f x_1, ∑ y ∈ Kx f x_1.1, v x (pos f x_1.1 (x_2, y)) * u (pos f x_1.1 (x_2, y)) = ∑ x_1 ∈ cells f (Rx_nc f), ∑ x_2 ∈ B f x_1, ∑ x_3 ∈ Sl f x_1.1, (red f (v x) (x_1.1, x_2, x_3.1) x_3.2 + d x (x_1.1, x_2, x_3.1) x_3.2) * red f u (x_1.1, x_2, x_3.1) x_3.2
    refine c1 fun c hc => c1 fun i _ => ?_
    --> c : ℕ × ℕ;  hc : c ∈ cells f (Rx_nc f);  i : ℕ;  x✝ : i ∈ B f c
    --> ⊢ ∑ y ∈ Kx f c.1, v x (pos f c.1 (i, y)) * u (pos f c.1 (i, y)) = ∑ x_1 ∈ Sl f c.1, (red f (v x) (c.1, i, x_1.1) x_1.2 + d x (c.1, i, x_1.1) x_1.2) * red f u (c.1, i, x_1.1) x_1.2
    obtain ⟨w, n⟩ := (Ne.ite_eq_left_iff one_ne_zero).1 pl _ (mem_cells.1 hc).1
    --> w : ∀ r < J_slots f c.1, Rx_w f c.1 r = 1
    --> n : ∀ y < Rx_d f c.1, ∀ x < Rx_d f c.1, Rx_N f (Rx_q f c.1) y x = ↑(if y = x then 1 else 0)
    have k (v a) (ha : a ∈ Kx f c.1) : v (pos f c.1 (i, a)) = regauge f v c.1 (i, a) := by
      rw [regauge, c1 fun x hx => by rw [n _ (mem_Kx.1 ha).2 x (mem_range.1 hx)]]; /-> ⊢ v (pos f c.1 (i, a)) = ∑ x ∈ range (Rx_d f c.1), ↑(if a.2 = x then 1 else 0) * v (pos f c.1 ((i, a).1, (i, a).2.1, x)) -/ simp [mem_Kx.1 ha]
    rw [c1 fun a ha => by rw [k (v x) a ha, k u a ha, ← (e _ (h.frame.cell hc) a ha).1 fun a => regauge f u c.1 (i, a), mul_sum]]
    --> ⊢ ∑ x_1 ∈ Kx f c.1, ∑ i_1 ∈ Sl f c.1, regauge f (v x) c.1 (i, x_1) * ((cc f c.1 i_1 x_1 + D c.1 x_1 i_1) * ∑ c_1 ∈ Kx f c.1, cc f c.1 i_1 c_1 * regauge f u c.1 (i, c_1)) = …
    refine c2 fun b hb => ?_
    --> b : ℕ × ℕ;  hb : b ∈ Sl f c.1
    --> ⊢ ∑ a ∈ Kx f c.1, regauge f (v x) c.1 (i, a) * ((cc f c.1 b a + D c.1 a b) * ∑ c_1 ∈ Kx f c.1, cc f c.1 b c_1 * regauge f u c.1 (i, c_1)) = (red f (v x) (c.1, i, b.1) b.2 + d x (c.1, i, b.1) b.2) * red f u (c.1, i, b.1) b.2
    simp only [red, d, cw, w _ (mem_Sl.1 hb).1, one_mul, ← sum_add_distrib, sum_mul]
    --> ⊢ … = ∑ i_1 ∈ Kx f c.1, (cc f c.1 (b.1, b.2) i_1 * regauge f (v x) c.1 (i, i_1) + D c.1 i_1 (b.1, b.2) * regauge f (v x) c.1 (i, i_1)) * ∑ x ∈ Kx f c.1, cc f c.1 (b.1, b.2) x * regauge f u c.1 (i, x)
    exact c1 fun _ _ => by ring

theorem pair {t' a : ℕ} (h' : Crude t' f W' v') (hE : Lay f E) (ha : a < J_pairs) (el : J_left a = t) (er : J_right a = t') :
    ∑ x' ∈ W', ∑ x ∈ W, (∑ e : E, v' x' (State.loc e) * v x (State.loc e)) ^ 2 ≤ 1.0001 * J_bound a := by
  have k := (h.chk.2.2.1 a ha).2.2.2
  rw [el, er, h.eq] at k
  obtain ⟨Y, dom, h0, e⟩ := h'.dual hE k.1 (by linarith)
  obtain ⟨Z, hZ, q⟩ := h.root t
  have li : live t' = live t := by ext; simp +contextual [VM.mem_live, J_rows, J_ty, h.eq, h'.eq, h.cut, h'.cut]
  simp only [e, show dot t' = dot t by ext; rw [dot, li, dot]]
  grw [sum_le_sum fun _ _ => h.dom _, ← h.spec.pair a ha]
  have := le_sum fun l hl => le_sum (S := univ) fun i _ => Time.copies dom h0 (l := l) hl (Z · i)
  simp only [Q, q, VM.pairing, el, er, li, inter_self, h.lab_eq, h'.lab_eq, sum_product] at this ⊢
  convert! this using 1
  · peel_sums; congr 1; peel_sums; split_ifs <;> ring
  congr 1; symm; simp only [qq, VM.qf, li, mul_sum]
  refine c3 fun b hb => c3 fun c hc => ?_
  rw [sum_eq_single_of_mem _ (h.lab_eq ▸ (h.mem hb).2.1) fun l _ n => by simp [n.symm], hZ b hb c hc]
  clear * -; /-> Z : Ix → ↥(live t) → ℝ;  b c : VM.Ix  ⊢ ∑ b_1, (↑(J_lab f b.1 b.2.2) + 1) * ((if J_lab f b.1 b.2.2 = J_lab f b.1 b.2.2 then Z b b_1 else 0) * GG t' b c * if J_lab f c.1 c.2.2 = J_lab f b.1 b.2.2 then Z c b_1 else 0) = if J_lab f b.1 b.2.2 = J_lab f c.1 c.2.2 then ((↑(J_lab f b.1 b.2.2) + 1) * ∑ x, Z b x * Z c x) * GG t' b c else 0 -/ ring_sums

end Crude
end
end Kag.Rx
end

section -- Relax.Step
/-! One step: the kept blocks, and the budget for the rest. -/
namespace Kag.Rx
noncomputable section
open Numerics Finset Ten Lib Relax
open VM (live cls lab)

section
variable (t s : ℕ) (Z : ℕ → ℕ → Ix → Ix → ℝ) (C c : ℕ × ℕ)
def kept (o : ℕ) (b : Ix) (m : ℕ) (c : Ix) (n : ℕ) := ∑ g ∈ range (J_gs s), VM.op t g b c * Rx_W s o g (lab (t + 1) b) m n
def Balls := ∀ a < 4, Ball (S_th (S_ten s a)) (Rx_sp (Rx_out s) (a / 2)) (Rx_sp (Rx_in s) (a % 2)) (Z a)
def zf (a : ℕ) := √(∑ x ∈ B (Rx_out s) C ×ˢ range (2 * Rx_j (Rx_out s) C.1 + 1),
  ∑ y ∈ range (S_th (S_ten s a)) ×ˢ B (Rx_in s) c ×ˢ range (2 * Rx_j (Rx_in s) c.1 + 1), Z a y.1 (Rx_j (Rx_out s) C.1, x) (Rx_j (Rx_in s) c.1, y.2) ^ 2)
def Next {ε : Type} (W : Finset ε) (v : ε → Loc → ℝ) := t + 1 < Rx_ref t → Rx_lam (t + 1) ≤ Rx_lam t → ∀ z,
  ∑ x ∈ range (S_os s) ×ˢ W, dot (Rx_ref t) z (red (J_frame (Rx_ref t)) (act s Z x.1 (v x.2))) ^ 2 ≤ Q (Rx_ref t) z
def lost := Rx_lost t s C.1 C.2 + Rx_all s * (1e27 * Rx_tol * √(Rx_sum (Rx_ref t) 0 4))
def slip (a : ℕ) := |Rx_er s a (Rx_cl (Rx_out s) C.1 C.2) * Rx_ec s a (Rx_cl (Rx_in s) c.1 c.2)| *
  (Rx_hi (Rx_out s) C.1 * 1.000001 * (Rx_nU s a * (zf s Z C c a * Rx_g (Rx_ref t) c.1 c.2)))

structure Move : Prop extends Rule s where
  lt : t < J_T
  eq : Rx_kind t = s

structure Link (u : ℕ) : Prop extends Rule s where
  eq : J_kind t = s
  prev : J_prev t = u
  now : Time u (Rx_in s)
  next : Time (t + 1) (Rx_out s)
end

variable {t s o u : ℕ} {Z : ℕ → ℕ → Ix → Ix → ℝ} {C : ℕ × ℕ} {ε : Type} {W : Finset ε} {v : ε → Loc → ℝ}

theorem Rule.zf_le (h : Rule s) (hZ : Balls s Z) {a : ℕ} (ha : a < 4) : ∑ C ∈ cells (Rx_out s) (Rx_nc (Rx_out s)) with Rx_q (Rx_out s) C.1 = a / 2,
    ∑ c ∈ cells (Rx_in s) (Rx_nc (Rx_in s)) with Rx_q (Rx_in s) c.1 = a % 2, zf s Z C c a ^ 2 ≤ 1 := by
  refine le_trans ?_ (hZ a ha)
  --> ⊢ … ≤ ∑ h ∈ range (S_th (S_ten s a)), ∑ b ∈ sp (Rx_sp (Rx_out s) (a / 2)), ∑ c ∈ sp (Rx_sp (Rx_in s) (a % 2)), Z a h b c ^ 2
  grw [← sum_le_sum fun x _ => sum_le_sum fun b _ => h.inp.part_le (by omega) (Z a x b · ^ 2) fun _ => sq_nonneg _,
    ← sum_le_sum (s := range _) fun x _ => h.out.part_le (by omega) _ fun _ => by positivity]
  --> ⊢ … ≤ ∑ i ∈ range (S_th (S_ten s a)), ∑ c ∈ cells (Rx_out s) (Rx_nc (Rx_out s)) with Rx_q (Rx_out s) c.1 = a / 2, ∑ a_1 ∈ B (Rx_out s) c ×ˢ range (2 * Rx_j (Rx_out s) c.1 + 1), ∑ c_1 ∈ cells (Rx_in s) (Rx_nc (Rx_in s)) with Rx_q (Rx_in s) c_1.1 = a % 2, ∑ a_2 ∈ B (Rx_in s) c_1 ×ˢ range (2 * Rx_j (Rx_in s) c_1.1 + 1), Z a i (Rx_j (Rx_out s) c.1, a_1) (Rx_j (Rx_in s) c_1.1, a_2) ^ 2
  refine (c2 fun C _ => c3 fun c _ => ?_).ge
  --> C : ℕ × ℕ;  x✝¹ : C ∈ {C ∈ cells (Rx_out s) (Rx_nc (Rx_out s)) | Rx_q (Rx_out s) C.1 = a / 2}
  --> c : ℕ × ℕ;  x✝ : c ∈ {c ∈ cells (Rx_in s) (Rx_nc (Rx_in s)) | Rx_q (Rx_in s) c.1 = a % 2}
  --> ⊢ ∑ a_1 ∈ range (S_th (S_ten s a)), ∑ b ∈ B (Rx_out s) C ×ˢ range (2 * Rx_j (Rx_out s) C.1 + 1), ∑ a_2 ∈ B (Rx_in s) c ×ˢ range (2 * Rx_j (Rx_in s) c.1 + 1), Z a a_1 (Rx_j (Rx_out s) C.1, b) (Rx_j (Rx_in s) c.1, a_2) ^ 2 = zf s Z C c a ^ 2
  rw [zf, Real.sq_sqrt (by positivity)]; /-> ⊢ … = ∑ x ∈ B (Rx_out s) C ×ˢ range (2 * Rx_j (Rx_out s) C.1 + 1), ∑ y ∈ range (S_th (S_ten s a)) ×ˢ B (Rx_in s) c ×ˢ range (2 * Rx_j (Rx_in s) c.1 + 1), Z a y.1 (Rx_j (Rx_out s) C.1, x) (Rx_j (Rx_in s) c.1, y.2) ^ 2 -/ ring_sums

theorem Rule.widen (h : Rule s) {k : ℕ → ℕ} (hk : ∀ n < J_nodes (Rx_in s), k n ≤ Rx_nc (Rx_in s) n) (g : ℕ → ℕ → ℝ) :
    ∑ e ∈ into s o, ∑ J ∈ range (k (J_from s e)), g e J = ∑ J ∈ range L_nc, ∑ e ∈ into s o, if J < k (J_from s e) then g e J else 0 :=
  .symm <| c2 fun e he => by
    --> ⊢ (∑ a ∈ range L_nc, if a < k (J_from s e) then g e a else 0) = ∑ J ∈ range (k (J_from s e)), g e J
    have N := (h.of_into he).1.tail
    --> N : Node (Rx_in s) (J_from s e)
    have := (hk _ N.node).trans N.raw.2.1
    --> this : k (J_from s e) ≤ L_nc
    rw [← sum_filter]; congr; ext; simp; /-> ⊢ a✝ < k (J_from s e) → a✝ < L_nc -/ omega

namespace Link
variable (h : Link t s u)
include h

theorem kept_eq (v : Loc → ℝ) {a : Ix} (hi : a.1 ∈ B (Rx_out s) C) : dot u (kept t s o (C.1, a.1, a.2.1) a.2.2) (red (Rx_in s) v) =
    ∑ J ∈ range L_nc, ∑ e ∈ into s C.1, if Rx_kept t s e C.2 J = 0 then 0 else blkC s e o v a J := by
  refine Eq.trans ?_ <| (h.widen (fun _ hn => (h.now.node hn).1) fun e J =>
    if J_lo t (J_from s e) ≤ J ∧ J < J_keep t e C.2 then blkC s e o v a J else 0).trans (by simp only [Rx_kept, h.prev]; /-> ⊢ (∑ J ∈ range L_nc, ∑ e ∈ into s ?m.57, if J < J_cut u (J_from s e) then if J_lo t (J_from s e) ≤ J ∧ J < J_keep t e C.2 then blkC s e o v a J else 0 else 0) = ∑ x ∈ range L_nc, ∑ x_1 ∈ into s C.1, if (if x < J_cut u (J_from s x_1) ∧ J_lo t (J_from s x_1) ≤ x ∧ x < J_keep t x_1 C.2 then 1 else 0) = 0 then 0 else blkC s x_1 o v a x -/ ring_sums)
  --> ⊢ … = ∑ e ∈ into s C.1, ∑ J ∈ range (J_cut u (J_from s e)), if J_lo t (J_from s e) ≤ J ∧ J < J_keep t e C.2 then blkC s e o v a J else 0
  simp only [h.now.dot_eq, kept, VM.op, h.eq, h.prev, h.next.cls_eq hi, h.next.lab_eq, sum_mul, into, sum_filter]
  refine c4 fun e he => ?_
  --> e : ℕ;  he : e ∈ range (J_edges s)  ⊢ (long)
  rw [cells, sum_fib, sum_eq_single_of_mem _ (mem_range.2 (Edge.tail ⟨h.1, mem_range.1 he⟩).node) fun _ _ n => by simp [n.symm]]
  have (n I i l) (hi : i ∈ B (Rx_in s) (n, I)) : cls u (n, i, l) = I := h.now.cls_eq hi
  simp +contextual (disch := assumption) only [blkC, blk, cf, sum_product, this]
  clear * -; ring_sums

theorem main {Y : ε → Ix → ℕ → ℝ} {l : ℝ} (dom : ∀ z, l * ∑ x ∈ W, dot u z (Y x) ^ 2 ≤ Q u z) (z : Ix → ℕ → ℝ) :
    l * ∑ x ∈ range (S_os s) ×ˢ W, dot (t + 1) z (fun b m => dot u (kept t s x.1 b m) (Y x.2)) ^ 2 ≤ 1.000001 ^ 2 * Q' t z := by
  have e (o Y) : dot (t + 1) z (fun b m => dot u (kept t s o b m) Y) = dot u (fun c n => dot (t + 1) z fun b m => kept t s o b m c n) Y := by
    simp only [dot, mul_sum, sum_mul]; /-> ⊢ ∑ x ∈ live (t + 1), ∑ m ∈ range Rx_L, ∑ x_1 ∈ live u, ∑ i ∈ range Rx_L, z x m * (kept t s o x m x_1 i * Y x_1 i) = ∑ x ∈ live u, ∑ x_1 ∈ range Rx_L, ∑ x_2 ∈ live (t + 1), ∑ i ∈ range Rx_L, z x_2 i * kept t s o x_2 i x x_1 * Y x x_1 -/ exact c3 fun _ _ => c3 fun _ _ => by ring_sums
  obtain ⟨Z, -, q⟩ := h.root u
  --> Z : Ix → ↥(live u) → ℝ;  q : ∀ (y : VM.Ix → ℝ), qq u y = ∑ x, (∑ a ∈ live u, y a * Z a x) ^ 2
  have := le_sum (S := univ) fun i _ => recouple (S := live (t + 1)) (V := live u) (lb := lab u) (A := VM.op t) h.opW
    (fun _ hb => (h.next.mem hb).2.1) (fun g b hb c _ n => sum_eq_zero fun e he => ite_eq_right_iff.2 fun k => by
      --> i : ↥(live u);  x✝¹ : i ∈ univ;  g : ℕ;  b : VM.Ix;  hb : b ∈ live (t + 1);  c : VM.Ix
      --> x✝ : c ∈ live u;  n : lab u c ≠ Rx_sig s g (lab (t + 1) b);  e : ℕ
      --> he : e ∈ range (J_edges (J_kind t))
      --> k : J_to (J_kind t) e = b.1 ∧ J_from (J_kind t) e = c.1 ∧ J_lo t c.1 ≤ cls (J_prev t) c ∧ cls (J_prev t) c < J_keep t e (cls (t + 1) b)
      --> ⊢ L_view (J_view (J_kind t) e) b.2.1 c.2.1 * VM.coef (J_kind t) e g b.2.2 c.2.2 = 0
      rw [h.eq] at he k ⊢
      --> he : e ∈ range (J_edges s);  k : J_to s e = b.1 ∧ J_from s e = c.1 ∧ …
      --> ⊢ L_view (J_view s e) b.2.1 c.2.1 * VM.coef s e g b.2.2 c.2.2 = 0
      rw [Edge.coef_zero ⟨h.1, mem_range.1 he⟩ g (by simp [k, h.next.mem hb]) (by rwa [k.1, k.2.1, ← h.now.lab_eq, ← h.next.lab_eq]), mul_zero]) z (Z · i)
  simp only [e, sum_product]
  --> ⊢ l * ∑ x ∈ range (S_os s), ∑ x_1 ∈ W, dot u (fun c n => dot (t + 1) z fun b m => kept t s x b m c n) (Y x_1) ^ 2 ≤ 1.000001 ^ 2 * Q' t z
  grw [mul_sum, sum_le_sum fun _ _ => dom _]
  --> ⊢ (∑ i ∈ range (S_os s), Q u fun c n => dot (t + 1) z fun b m => kept t s i b m c n) ≤ 1.000001 ^ 2 * Q' t z
  simp only [Q, Q', q, sum_product, dot, kept, h.eq, h.prev] at this ⊢
  convert! this using 1 <;> [skip; congr 1] <;> (peel_sums; rfl)

theorem probe (k : Crude u (Rx_in s) W v) (hC : C ∈ cells (Rx_out s) (J_cut (t + 1))) (e : J_test (t + 1) = 1) (g : 1.000003 ≤ J_gain t) :
    Op (B (Rx_out s) C ×ˢ Sl (Rx_out s) C.1) (range (S_os s) ×ˢ W)
      (fun a x => dot u (kept t s x.1 (C.1, a.1, a.2.1) a.2.2) (red (Rx_in s) (v x.2)) / 1) (Rx_c (t + 1) C.1 C.2) := by
  obtain ⟨c0, le⟩ := (h.next.alive hC).2.neg_resolve_left e
  --> c0 : 0 ≤ Rx_c (t + 1) C.1 C.2;  le : ∀ l < Rx_L, J_cap (t + 1) C.1 C.2 l ≤ Rx_c (t + 1) C.1 C.2 ^ 2
  refine h.next.op (Y := fun (x : ℕ × ε) b m => dot u (kept t s x.1 b m) (red _ (v x.2))) 1 hC (fun z => ?_) c0 (by simp)
    fun l hl => h.next.mass_le e (sq_nonneg _) (by simpa using le l (mem_range.1 hl))
  --> z : Ix → ℕ → ℝ
  --> ⊢ ∑ x ∈ range (S_os s) ×ˢ W, (dot (t + 1) z fun b m => dot u (kept t s x.1 b m) (red (Rx_in s) (v x.2))) ^ 2 ≤ Q (t + 1) z
  have m := h.main (l := 1) (by simpa using k.dom) z
  --> m : 1 * ∑ x ∈ range (S_os s) ×ˢ W, (dot (t + 1) z fun b m => dot u (kept t s x.1 b m) (red (Rx_in s) (v x.2))) ^ 2 ≤ 1.000001 ^ 2 * Q' t z
  have : (0 : ℝ) ≤ _ := m.trans' (by positivity)
  --> this : 0 ≤ 1.000001 ^ 2 * Q' t z
  nlinarith only [m, this, g, h.next.step z, h.next.rest_le z, h.next.wt_pos z]

end Link

namespace Move
variable (h : Move t s)
include h

abbrev data := (Ne.ite_eq_left_iff one_ne_zero).1 ((h.eq ▸ (h.chk.2.1 t h.lt).2.2).resolve_left h.kind.not_ge)
theorem now : Time t (Rx_in s) := ⟨h.1.1, h.lt.le, h.data.1⟩
theorem next : Time (t + 1) (Rx_out s) := ⟨h.1.1, h.lt, h.data.2.1⟩
theorem link : Link t s t := have k := h.data.2.2.2.2.2.2; ⟨h.1, k.1, k.2, h.now, h.next⟩

theorem drop (k : Crude (Rx_ref t) (Rx_in s) W v) (hC : C ∈ cells (Rx_out s) (Rx_nc (Rx_out s))) (J p : ℕ) :
    Op (B (Rx_out s) C ×ˢ Sl (Rx_out s) C.1) (range (S_os s) ×ˢ W) (fun a x => ∑ e ∈ into s C.1,
      if J < Rx_nc (Rx_in s) (J_from s e) ∧ Rx_kept t s e C.2 J = 0 then blkC s e x.1 (v x.2) a J else 0) (Rx_drop t s C.1 C.2 J p) := by
  obtain ⟨N, I⟩ := C
  --> N I : ℕ;  hC : (N, I) ∈ cells (Rx_out s) (Rx_nc (Rx_out s))
  --> ⊢ Op (B (Rx_out s) (N, I) ×ˢ Sl (Rx_out s) (N, I).1) (range (S_os s) ×ˢ W) (fun a x => ∑ e ∈ into s (N, I).1, if J < Rx_nc (Rx_in s) (J_from s e) ∧ Rx_kept t s e (N, I).2 J = 0 then blkC s e x.1 (v x.2) a J else 0) (Rx_drop t s (N, I).1 (N, I).2 J p)
  have list (g : ℕ → ℝ) : ∑ i ∈ range (Rx_rank s N (J_edges s)), g (Rx_into s N i) = ∑ e ∈ range (J_edges s), if J_to s e = N then g e else 0 := by
    rw [← sum_filter, ← filter_congr fun _ h => and_iff_right (mem_range.1 h), ← Dress.sum_nth]
    --> ⊢ … = ∑ i ∈ range (Nat.count (fun x => x < J_edges s ∧ J_to s x = N) (J_edges s)), g (∑ b ∈ range (J_edges s), if (b < J_edges s ∧ J_to s b = N) ∧ Nat.count (fun x => x < J_edges s ∧ J_to s x = N) b = i then b else 0)
    simp only [Rx_rank, Rx_into, Nat.count_eq_card_filter_range, card_filter]; congr!
  rw [Rx_drop, list]; unfold Rx_one; split_ifs with q
  --> q : p < J_T ∧ J_kind p = s ∧ J_prev p = Rx_ref t ∧ J_frame (p + 1) = Rx_out s ∧ (N, I).2 < J_cut (p + 1) (N, I).1 ∧ J_test (p + 1) = 1 ∧ (∀ e < J_edges s, J_to s e ≠ (N, I).1 ∨ Rx_kept t s e (N, I).2 J = 0 ∧ J_lo p (J_from s e) = J ∧ J_keep p e (N, I).2 = J + 1) ∧ 1.000003 ≤ J_gain p
  --> ⊢ Op … (range (S_os s) ×ˢ W) … (Rx_c (p + 1) (N, I).1 (N, I).2)
  · obtain ⟨lt, eq, prev, f, cut, test, q, g⟩ := q
    --> lt : p < J_T;  eq : J_kind p = s;  prev : J_prev p = Rx_ref t;  f : J_frame (p + 1) = Rx_out s
    --> cut : (N, I).2 < J_cut (p + 1) (N, I).1;  test : J_test (p + 1) = 1;  q : ∀ e < J_edges s, …
    --> g : 1.000003 ≤ J_gain p
    have L : Link p s _ := ⟨h.1, eq, prev, k.toTime, h.1.1, lt, f⟩
    --> L : Link p s (Rx_ref t)
    refine (L.probe k (mem_cells.2 ⟨(mem_cells.1 hC).1, cut⟩) test g).congr fun a ha x _ => ?_
    --> a : ℕ × ℕ × ℕ;  ha : a ∈ B (Rx_out s) (N, I) ×ˢ Sl (Rx_out s) (N, I).1;  x : ℕ × ε
    --> x✝ : x ∈ range (S_os s) ×ˢ W
    --> ⊢ (∑ e ∈ into s (N, I).1, …) = dot (Rx_ref t) (kept p s x.1 ((N, I).1, a.1, a.2.1) a.2.2) (red (Rx_in s) (v x.2)) / 1
    rw [div_one, L.kept_eq _ (mem_product.1 ha).1]
    --> ⊢ … = ∑ J ∈ range L_nc, ∑ e ∈ into s (N, I).1, if Rx_kept p s e (N, I).2 J = 0 then 0 else blkC s e x.1 (v x.2) a J
    refine (c2 fun e he => ?_).symm
    --> e : ℕ;  he : e ∈ into s (N, I).1
    --> ⊢ (∑ a_1 ∈ range L_nc, if Rx_kept p s e (N, I).2 a_1 = 0 then 0 else blkC s e x.1 (v x.2) a a_1) = …
    obtain ⟨E, n⟩ := h.of_into he
    --> E : Edge s e;  n : J_to s e = (N, I).1
    replace q := (q e E.edge).neg_resolve_left n
    --> q : Rx_kept t s e (N, I).2 J = 0 ∧ J_lo p (J_from s e) = J ∧ J_keep p e (N, I).2 = J + 1
    have l := E.tail.raw.2.1
    --> l : Rx_nc (Rx_in s) (J_from s e) ≤ L_nc
    simp only [Rx_kept.eq_1 p, q, prev, k.cut E.tail.node]
    --> ⊢ (∑ x_1 ∈ range L_nc, if (if x_1 < Rx_nc (Rx_in s) (J_from s e) ∧ J ≤ x_1 ∧ x_1 < J + 1 then 1 else 0) = 0 then 0 else blkC s e x.1 (v x.2) a x_1) = if J < Rx_nc (Rx_in s) (J_from s e) ∧ True then blkC s e x.1 (v x.2) a J else 0
    clear * - l; rw [sum_eq_single J] <;> grind
  --> q : ¬(p < J_T ∧ J_kind p = s ∧ J_prev p = Rx_ref t ∧ J_frame (p + 1) = Rx_out s ∧ (N, I).2 < J_cut (p + 1) (N, I).1 ∧ J_test (p + 1) = 1 ∧ (∀ e < J_edges s, J_to s e ≠ (N, I).1 ∨ Rx_kept t s e (N, I).2 J = 0 ∧ J_lo p (J_from s e) = J ∧ J_keep p e (N, I).2 = J + 1) ∧ 1.000003 ≤ J_gain p)
  --> ⊢ Op … (range (S_os s) ×ˢ W) … (∑ e ∈ range (J_edges s), if J_to s e = N then if J < Rx_nc (Rx_in s) (J_from s e) ∧ Rx_kept t s e (N, I).2 J = 0 then 1.000001 * Rx_nE s e * (Tn_amp (J_view s e) (N, I).2 J * Rx_c (Rx_ref t) (J_from s e) J) else 0 else 0)
  simp only [into, sum_filter]
  refine .sum fun e he => ?_
  --> e : ℕ;  he : e ∈ range (J_edges s)
  --> ⊢ Op (B (Rx_out s) (N, I) ×ˢ Sl (Rx_out s) N) (range (S_os s) ×ˢ W) (fun a x => if J_to s e = N then if J < Rx_nc (Rx_in s) (J_from s e) ∧ Rx_kept t s e I J = 0 then blkC s e x.1 (v x.2) a J else 0 else 0) (if J_to s e = N then if J < Rx_nc (Rx_in s) (J_from s e) ∧ Rx_kept t s e I J = 0 then 1.000001 * Rx_nE s e * (Tn_amp (J_view s e) I J * Rx_c (Rx_ref t) (J_from s e) J) else 0 else 0)
  have E : Edge s e := ⟨h.1, mem_range.1 he⟩
  split_ifs with n hn <;> try exact .zero
  --> n : J_to s e = N;  hn : J < Rx_nc (Rx_in s) (J_from s e) ∧ Rx_kept t s e I J = 0
  --> ⊢ Op … (range (S_os s) ×ˢ W) (fun a x => blkC s e x.1 (v x.2) a J) (1.000001 * Rx_nE s e * …)
  subst n
  --> hC : (J_to s e, I) ∈ cells (Rx_out s) (Rx_nc (Rx_out s))
  --> list : ∀ (g : ℕ → ℝ), ∑ i ∈ range (Rx_rank s (J_to s e) (J_edges s)), g (Rx_into s (J_to s e) i) = ∑ e_1 ∈ range (J_edges s), if J_to s e_1 = J_to s e then g e_1 else 0
  --> q : ¬(p < J_T ∧ J_kind p = s ∧ J_prev p = Rx_ref t ∧ J_frame (p + 1) = Rx_out s ∧ (J_to s e, I).2 < J_cut (p + 1) (J_to s e, I).1 ∧ J_test (p + 1) = 1 ∧ (∀ e_1 < J_edges s, J_to s e_1 ≠ (J_to s e, I).1 ∨ Rx_kept t s e_1 (J_to s e, I).2 J = 0 ∧ J_lo p (J_from s e_1) = J ∧ J_keep p e_1 (J_to s e, I).2 = J + 1) ∧ 1.000003 ≤ J_gain p)
  --> ⊢ Op (B (Rx_out s) (J_to s e, I) ×ˢ Sl (Rx_out s) (J_to s e)) (range (S_os s) ×ˢ W) … …
  refine ((E.opV (mem_cells.1 hC).2 hn.1).step E.opC (k.opY (mem_cells.2 ⟨E.tail.node, hn.1⟩))).congr fun _ _ _ _ => ?_
  --> x✝³ : ℕ × ℕ × ℕ;  x✝² : x✝³ ∈ B (Rx_out s) (J_to s e, (J_to s e, I).2) ×ˢ Sl (Rx_out s) (J_to s e)
  --> x✝¹ : ℕ × ε;  x✝ : x✝¹ ∈ range (S_os s) ×ˢ W
  --> ⊢ blkC s e x✝¹.1 (v x✝¹.2) x✝³ J = ∑ b ∈ B (Rx_in s) (J_from s e, J), L_view (J_view s e) x✝³.1 b * ∑ k ∈ Sl (Rx_in s) (J_from s e), cf s e x✝³.2 (x✝¹.1, k) * sh (Rx_in s) (J_from s e) (x✝¹.1, k).2.1 * (red (Rx_in s) (v x✝¹.2) ((J_from s e, J).1, (b, k).1, (b, k).2.1) (b, k).2.2 / sh (Rx_in s) (J_from s e, J).1 (b, k).2.1)
  simp only [blkC, blk, mul_sum]
  --> ⊢ ∑ x ∈ B (Rx_in s) (J_from s e, J), ∑ i ∈ Sl (Rx_in s) (J_from s e), L_view (J_view s e) x✝³.1 x * (cf s e x✝³.2 (x✝¹.1, i) * red (Rx_in s) (v x✝¹.2) (J_from s e, x, i.1) i.2) = ∑ x ∈ B (Rx_in s) (J_from s e, J), ∑ i ∈ Sl (Rx_in s) (J_from s e), L_view (J_view s e) x✝³.1 x * (cf s e x✝³.2 (x✝¹.1, i) * sh (Rx_in s) (J_from s e) i.1 * (red (Rx_in s) (v x✝¹.2) (J_from s e, x, i.1) i.2 / sh (Rx_in s) (J_from s e) i.1))
  exact c1 fun _ _ => c1 fun b hb => by have : 0 < sh .. := (E.tail.slot hb).2.2.2.1; field_simp

theorem cell (k : Crude (Rx_ref t) (Rx_in s) W v) (hC : C ∈ cells (Rx_out s) (Rx_nc (Rx_out s))) :
    Op (B (Rx_out s) C ×ˢ Sl (Rx_out s) C.1) (range (S_os s) ×ˢ W) (fun a x => red (Rx_out s) (act s Z x.1 (v x.2)) (C.1, a.1, a.2.1) a.2.2 -
      dot t (kept t s x.1 (C.1, a.1, a.2.1) a.2.2) (red (Rx_in s) (v x.2)))
      (∑ J ∈ range L_nc, Rx_drop t s C.1 C.2 J (Rx_pick t s C.1 C.2 J) + Rx_all s * (1e27 * Rx_tol * √(Rx_sum (Rx_ref t) 0 4)) +
        ∑ c ∈ cells (Rx_in s) (Rx_nc (Rx_in s)), slip t s Z C c (ar s C.1 c.1)) := by
  have hI := (mem_cells.1 hC).2
  --> hI : C.2 < Rx_nc (Rx_out s) C.1
  have := h.sym.1.1
  --> this : 0 ≤ Rx_tol
  have edge (e) (he : e ∈ into s C.1) : let S := range (Rx_nc (Rx_in s) (J_from s e))
      Op (B (Rx_out s) C ×ˢ Sl (Rx_out s) C.1) (range (S_os s) ×ˢ W) (fun a x => ∑ I ∈ S, blkD s e x.1 (v x.2) a I)
        (∑ I ∈ S, Tn_amp (J_view s e) C.2 I * (1e27 * Rx_tol * √(Rx_sum (Rx_ref t) 0 4))) := .sum fun n hn => by
    --> e : ℕ;  he : e ∈ into s C.1;  n : ℕ;  hn : n ∈ range (Rx_nc (Rx_in s) (J_from s e))
    --> ⊢ Op … (range (S_os s) ×ˢ W) (fun a x => blkD s e x.1 (v x.2) a n) (Tn_amp (J_view s e) C.2 n * …)
    obtain ⟨N, I⟩ := C
    --> N I : ℕ;  hC : (N, I) ∈ cells (Rx_out s) (Rx_nc (Rx_out s))
    --> hI : (N, I).2 < Rx_nc (Rx_out s) (N, I).1;  he : e ∈ into s (N, I).1
    --> ⊢ Op (B (Rx_out s) (N, I) ×ˢ Sl (Rx_out s) (N, I).1) (range (S_os s) ×ˢ W) … (Tn_amp (J_view s e) (N, I).2 n * …)
    obtain ⟨E, rfl⟩ := h.of_into he
    --> E : Edge s e;  hC : (J_to s e, I) ∈ cells (Rx_out s) (Rx_nc (Rx_out s))
    --> hI : (J_to s e, I).2 < Rx_nc (Rx_out s) (J_to s e, I).1;  he : e ∈ into s (J_to s e, I).1
    --> ⊢ Op (B (Rx_out s) (J_to s e, I) ×ˢ Sl (Rx_out s) (J_to s e, I).1) (range (S_os s) ×ˢ W) … (Tn_amp (J_view s e) (J_to s e, I).2 n * …)
    rw [mem_range] at hn
    --> hn : n < Rx_nc (Rx_in s) (J_from s e)
    have hc : (J_from s e, n) ∈ cells _ _ := mem_cells.2 ⟨E.tail.node, hn⟩
    --> hc : (J_from s e, n) ∈ cells (Rx_in s) (Rx_nc (Rx_in s))
    refine ((E.opV hI hn).step E.opD ((k.opG hc).mono (Real.le_sqrt_of_sq_le ?_))).mono (mul_left_comm ..).le
    --> ⊢ Rx_g (Rx_ref t) (J_from s e, n).1 (J_from s e, n).2 ^ 2 ≤ Rx_sum (Rx_ref t) 0 4
    simpa [Rx_sum, k.eq, cells, sum_fib] using single_le_sum (fun c _ => sq_nonneg (Rx_g (Rx_ref t) c.1 c.2)) hc
  have err (c : ℕ × ℕ) (hc) := (((h.out.cell hC).op.small <| Op.err (I' := B (Rx_out s) C)
    (fun x y => Z (ar s C.1 c.1) y.1 (Rx_j (Rx_out s) C.1, x) (Rx_j (Rx_in s) c.1, y.2)) .frob (h.opU C.1 c.1) (k.opG (c := c) hc)).scale
    (abs_nonneg (erc s C c)) fun _ _ => le_rfl)
  refine ((((Op.sum (U := range L_nc) fun J _ => h.drop k hC J (Rx_pick t s C.1 C.2 J)).add (.sum edge)).add (.sum err)).mono (add_le_add ?_ le_rfl)).congr fun a ha x _ => ?_
  --> ⊢ ∑ i ∈ range L_nc, Rx_drop t s C.1 C.2 i (Rx_pick t s C.1 C.2 i) + ∑ i ∈ into s C.1, ∑ I ∈ range (Rx_nc (Rx_in s) (J_from s i)), Tn_amp (J_view s i) C.2 I * … ≤ ∑ J ∈ range L_nc, Rx_drop t s C.1 C.2 J (Rx_pick t s C.1 C.2 J) + Rx_all s * (1e27 * Rx_tol * √(Rx_sum (Rx_ref t) 0 4))
  · simp only [← sum_mul]; gcongr
    --> ⊢ ∑ i ∈ into s C.1, ∑ i_1 ∈ range (Rx_nc (Rx_in s) (J_from s i)), Tn_amp (J_view s i) C.2 i_1 ≤ Rx_all s
    refine (sum_filter ..).trans_le (sum_le_sum fun e _ => ?_)
    --> e : ℕ;  x✝ : e ∈ range (J_edges s)
    --> ⊢ (if J_to s e = C.1 then ∑ i ∈ range (Rx_nc (Rx_in s) (J_from s e)), Tn_amp (J_view s e) C.2 i else 0) ≤ ∑ I ∈ range (Rx_nc (Rx_out s) (J_to s e)), ∑ J ∈ range (Rx_nc (Rx_in s) (J_from s e)), Tn_amp (J_view s e) I J
    split_ifs with e
    --> x✝ : e✝ ∈ range (J_edges s);  e : J_to s e✝ = C.1
    --> ⊢ ∑ i ∈ range (Rx_nc (Rx_in s) (J_from s e✝)), Tn_amp (J_view s e✝) C.2 i ≤ ∑ I ∈ range (Rx_nc (Rx_out s) (J_to s e✝)), ∑ J ∈ range (Rx_nc (Rx_in s) (J_from s e✝)), Tn_amp (J_view s e✝) I J
    exacts [single_le_sum (f := fun I => ∑ n ∈ _, Tn_amp _ I n) (fun _ _ => sum_nonneg fun _ _ => vamp_nonneg ..) (mem_range.2 (e ▸ hI)),
      sum_nonneg fun _ _ => sum_nonneg fun _ _ => vamp_nonneg ..]
  --> a : ℕ × ℕ × ℕ;  ha : a ∈ B (Rx_out s) C ×ˢ Sl (Rx_out s) C.1;  x : ℕ × ε
  --> x✝ : x ∈ range (S_os s) ×ˢ W  ⊢ (long)
  · simp only [h.red_act Z _ _ hC (mem_product.1 ha).1, h.link.kept_eq _ (mem_product.1 ha).1, sum_add_distrib, gen, Kx, add_sub_right_comm]
    congr 2; rw [h.widen fun _ _ => le_rfl]; simp only [← sum_sub_distrib, Rx_kept, h.link.prev]
    refine c1 fun _ _ => c1 fun e he => ?_
    --> x✝ : x✝¹ ∈ range L_nc;  e : ℕ;  he : e ∈ into s C.1
    --> ⊢ ((if x✝¹ < Rx_nc (Rx_in s) (J_from s e) then blkC s e x.1 (v x.2) a x✝¹ else 0) - if (if x✝¹ < J_cut t (J_from s e) ∧ J_lo t (J_from s e) ≤ x✝¹ ∧ x✝¹ < J_keep t e C.2 then 1 else 0) = 0 then 0 else blkC s e x.1 (v x.2) a x✝¹) = if x✝¹ < Rx_nc (Rx_in s) (J_from s e) ∧ (if x✝¹ < J_cut t (J_from s e) ∧ J_lo t (J_from s e) ≤ x✝¹ ∧ x✝¹ < J_keep t e C.2 then 1 else 0) = 0 then blkC s e x.1 (v x.2) a x✝¹ else 0
    have l := (h.now.node (h.of_into he).1.tail.node).1
    --> l : J_cut t (J_from s e) ≤ Rx_nc (Rx_in s) (J_from s e)
    clear * - l; /-> ⊢ ((if x✝ < Rx_nc (Rx_in s) (J_from s e) then blkC s e x.1 (v x.2) a x✝ else 0) - if (if x✝ < J_cut t (J_from s e) ∧ J_lo t (J_from s e) ≤ x✝ ∧ x✝ < J_keep t e C.2 then 1 else 0) = 0 then 0 else blkC s e x.1 (v x.2) a x✝) = if x✝ < Rx_nc (Rx_in s) (J_from s e) ∧ (if x✝ < J_cut t (J_from s e) ∧ J_lo t (J_from s e) ≤ x✝ ∧ x✝ < J_keep t e C.2 then 1 else 0) = 0 then blkC s e x.1 (v x.2) a x✝ else 0 -/ grind

theorem rest (k : Crude (Rx_ref t) (Rx_in s) W v) (n : Next t s Z W v) (hC : C ∈ cells (Rx_out s) (Rx_nc (Rx_out s))) :
    Op (B (Rx_out s) C ×ˢ Sl (Rx_out s) C.1) (range (S_os s) ×ˢ W) (fun a x => red (Rx_out s) (act s Z x.1 (v x.2)) (C.1, a.1, a.2.1) a.2.2 -
      dot t (kept t s x.1 (C.1, a.1, a.2.1) a.2.2) (red (Rx_in s) (v x.2)))
      (lost t s C + ∑ c ∈ cells (Rx_in s) (Rx_nc (Rx_in s)), slip t s Z C c (ar s C.1 c.1)) := by
  simp only [lost, Rx_lost]; split_ifs with q
  swap; /-> q : ¬(t + 1 < Rx_ref t ∧ Rx_lam (t + 1) ≤ Rx_lam t ∧ Rx_in s = Rx_out s ∧ J_test (Rx_ref t) = 1 ∧ (∑ e ∈ range (J_edges s), if J_to s e = C.1 then J_keep t e C.2 else 0) = 0)  ⊢ Op … (range (S_os s) ×ˢ W) … (∑ J ∈ range L_nc, Rx_drop t s C.1 C.2 J (Rx_pick t s C.1 C.2 J) + Rx_all s * (1e27 * Rx_tol * √(Rx_sum (Rx_ref t) 0 4)) + …) -/ exact h.cell k hC
  --> q : t + 1 < Rx_ref t ∧ Rx_lam (t + 1) ≤ Rx_lam t ∧ Rx_in s = Rx_out s ∧ J_test (Rx_ref t) = 1 ∧ (∑ e ∈ range (J_edges s), if J_to s e = C.1 then J_keep t e C.2 else 0) = 0
  --> ⊢ Op … (range (S_os s) ×ˢ W) … (Rx_c (Rx_ref t) C.1 C.2 + Rx_all s * (1e27 * Rx_tol * √(Rx_sum (Rx_ref t) 0 4)) + …)
  obtain ⟨lt, l, e, test, z⟩ := q
  --> lt : t + 1 < Rx_ref t;  l : Rx_lam (t + 1) ≤ Rx_lam t;  e : Rx_in s = Rx_out s
  --> test : J_test (Rx_ref t) = 1
  --> z : (∑ e ∈ range (J_edges s), if J_to s e = C.1 then J_keep t e C.2 else 0) = 0
  have T := e ▸ k.toTest
  --> T : Test (Rx_ref t) (Rx_out s)
  obtain ⟨c0, le⟩ := (T.alive (T.all ▸ hC)).2.neg_resolve_left test
  --> c0 : 0 ≤ Rx_c (Rx_ref t) C.1 C.2
  --> le : ∀ l < Rx_L, J_cap (Rx_ref t) C.1 C.2 l ≤ Rx_c (Rx_ref t) C.1 C.2 ^ 2
  refine ((T.op 1 (T.all ▸ hC) (n lt l) c0 (by simp) fun l hl =>
    T.mass_le test (sq_nonneg _) (by simpa using le l (mem_range.1 hl))).mono ?_).congr fun a ha x _ => ?_
  --> ⊢ Rx_c (Rx_ref t) C.1 C.2 ≤ … + …
  · have := h.sym.1.1
    --> this : 0 ≤ Rx_tol
    have : 0 ≤ Rx_all s := sum_nonneg fun _ _ => sum_nonneg fun _ _ => sum_nonneg fun _ _ => vamp_nonneg ..
    exact le_add_of_le_of_nonneg (le_add_of_nonneg_right (by positivity)) (sum_nonneg fun c hc => (((h.out.cell hC).op.small <| Op.err (I' := B (Rx_out s) C)
      (fun x y => Z (ar s C.1 c.1) y.1 (Rx_j (Rx_out s) C.1, x) (Rx_j (Rx_in s) c.1, y.2)) .frob (h.opU C.1 c.1) (k.opG hc)).scale
      (abs_nonneg (erc s C c)) fun _ _ => le_rfl).1)
  --> a : ℕ × ℕ × ℕ;  ha : a ∈ B (Rx_out s) C ×ˢ Sl (Rx_out s) C.1;  x : ℕ × ε
  --> x✝ : x ∈ range (S_os s) ×ˢ W
  --> ⊢ … = red (J_frame (Rx_ref t)) (act s Z x.1 (v x.2)) (C.1, a.1, a.2.1) a.2.2 / 1 (J_lab (Rx_out s) C.1 a.2.1)
  rw [h.link.kept_eq _ (mem_product.1 ha).1, sum_eq_zero fun _ _ => sum_eq_zero fun e he => ?_, T.eq]
  --> ⊢ … - 0 = red (Rx_out s) (act s Z x.1 (v x.2)) (C.1, a.1, a.2.1) a.2.2 / 1 (J_lab (Rx_out s) C.1 a.2.1)
  · simp
  --> x✝ : x✝¹ ∈ range L_nc;  e : ℕ;  he : e ∈ into s C.1
  --> ⊢ (if Rx_kept t s e C.2 x✝¹ = 0 then 0 else blkC s e x.1 (v x.2) a x✝¹) = 0
  rw [← sum_filter, sum_eq_zero_iff] at z
  --> z : ∀ i ∈ {a ∈ range (J_edges s) | J_to s a = C.1}, J_keep t i C.2 = 0
  --> ⊢ (fun e => if Rx_kept t s e C.2 x✝¹ = 0 then 0 else blkC s e x.1 (v x.2) a x✝¹) e = 0
  simp [Rx_kept, z e he]

theorem loss (hZ : Balls s Z) : ∑ C ∈ cells (Rx_out s) (J_cut (t + 1)),
    (lost t s C + ∑ c ∈ cells (Rx_in s) (Rx_nc (Rx_in s)), slip t s Z C c (ar s C.1 c.1)) ^ 2 / Rx_rest (t + 1) C.1 C.2 ≤ Rx_loss t s ^ 2 := by
  obtain ⟨E0, F0⟩ := h.next.eq ▸ h.data.2.2.2.2.1
  --> E0 : ∀ a < 4, 0 < Rx_E t a
  --> F0 : ∀ n < J_nodes (Rx_out s), ∀ I < J_cut (t + 1) n, 0 < Rx_spare t s n I
  let x (C : ℕ × ℕ) a := if Rx_q (Rx_out s) C.1 = a / 2 then Rx_E t a * Rx_nU s a * ∑ c ∈ cells (Rx_in s) (Rx_nc (Rx_in s)) with Rx_q (Rx_in s) c.1 = a % 2,
    |Rx_ec s a (Rx_cl (Rx_in s) c.1 c.2)| * Rx_g (Rx_ref t) c.1 c.2 * zf s Z C c a else 0
  rw [Rx_loss, Real.sq_sqrt']
  --> ⊢ … ≤ max (∑ n ∈ range (J_nodes (Rx_out s)), ∑ I ∈ range (J_cut (t + 1) n), (Rx_lost t s n I + Rx_all s * (1000000000000000000000000000 * Rx_tol * √(Rx_sum (Rx_ref t) 0 4))) ^ 2 / Rx_spare t s n I + ∑ a ∈ range 4, (Rx_E t a * Rx_nU s a) ^ 2 * Rx_sum (Rx_ref t) s a) 0
  refine le_max_of_le_left <| (sum_le_sum (g := fun C => lost t s C ^ 2 / Rx_spare t s C.1 C.2 + ∑ a ∈ range 4, x C a ^ 2) fun C hC => ?_).trans <|
    sum_add_distrib.trans_le <| add_le_add (by norm_num [cells, sum_fib, lost]) <| sum_comm.trans_le <| sum_le_sum fun a ha => ?_
  --> C : ℕ × ℕ;  hC : C ∈ cells (Rx_out s) (J_cut (t + 1))
  --> ⊢ … ≤ lost t s C ^ 2 / Rx_spare t s C.1 C.2 + ∑ a ∈ range 4, x C a ^ 2
  · have F := F0 _ (mem_cells.1 hC).1 _ (mem_cells.1 hC).2
    --> F : 0 < Rx_spare t s C.1 C.2
    have := sq_sum_le (S := (range 4).insertNone) (f := (·.elim (lost t s C) (x C))) (g := (·.elim 1 (Rx_ball t s C.1 C.2)))
      (w := (·.elim (Rx_spare t s C.1 C.2) 1)) (by rintro (_ | _) -; /-> ⊢ 0 < none.elim (Rx_spare t s C.1 C.2) 1 -/ exacts [F, one_pos])
    --> this : (∑ a ∈ insertNone (range 4), a.elim (lost t s C) (x C) * a.elim 1 (Rx_ball t s C.1 C.2)) ^ 2 ≤ (∑ a ∈ insertNone (range 4), a.elim (lost t s C) (x C) ^ 2 / a.elim (Rx_spare t s C.1 C.2) 1) * ∑ a ∈ insertNone (range 4), a.elim (Rx_spare t s C.1 C.2) 1 * a.elim 1 (Rx_ball t s C.1 C.2) ^ 2
    simp only [sum_insertNone, Option.elim, Pi.one_apply, mul_one, one_mul, div_one, one_pow] at this
    --> this : (lost t s C + ∑ x_1 ∈ range 4, x C x_1 * Rx_ball t s C.1 C.2 x_1) ^ 2 ≤ (lost t s C ^ 2 / Rx_spare t s C.1 C.2 + ∑ x_1 ∈ range 4, x C x_1 ^ 2) * (Rx_spare t s C.1 C.2 + ∑ x ∈ range 4, Rx_ball t s C.1 C.2 x ^ 2)
    rw [div_le_iff₀ (h.next.rest C hC)]
    --> ⊢ … ≤ (… + ∑ a ∈ range 4, x C a ^ 2) * Rx_rest (t + 1) C.1 C.2
    refine le_trans (le_of_eq ?_) (this.trans_eq (congrArg _ (sub_add_cancel ..)))
    --> ⊢ … = (lost t s C + ∑ x_1 ∈ range 4, x C x_1 * Rx_ball t s C.1 C.2 x_1) ^ 2
    congr 2; rw [← sum_fiberwise_of_maps_to (g := fun c : ℕ × ℕ => ar s C.1 c.1) fun _ _ => mem_range.2 (ar_spec ..).1]
    --> ⊢ ∑ j ∈ range 4, ∑ i ∈ cells (Rx_in s) (Rx_nc (Rx_in s)) with ar s C.1 i.1 = j, slip t s Z C i (ar s C.1 i.1) = …
    refine c1 fun a ha => ?_
    --> a : ℕ;  ha : a ∈ range 4
    --> ⊢ ∑ i ∈ cells (Rx_in s) (Rx_nc (Rx_in s)) with ar s C.1 i.1 = a, slip t s Z C i (ar s C.1 i.1) = x C a * Rx_ball t s C.1 C.2 a
    have := E0 a (mem_range.1 ha)
    --> this : 0 < Rx_E t a
    by_cases q : Rx_q (Rx_out s) C.1 = a / 2
    --> q : Rx_q (Rx_out s) C.1 = a / 2
    · simp only [x, Rx_ball, ar_eq, q, true_and, if_true, mul_sum, sum_mul]
      --> ⊢ ∑ x ∈ cells (Rx_in s) (Rx_nc (Rx_in s)) with Rx_q (Rx_in s) x.1 = a % 2, slip t s Z C x (ar s C.1 x.1) = ∑ i ∈ cells (Rx_in s) (Rx_nc (Rx_in s)) with Rx_q (Rx_in s) i.1 = a % 2, Rx_E t a * Rx_nU s a * (|Rx_ec s a (Rx_cl (Rx_in s) i.1 i.2)| * Rx_g (Rx_ref t) i.1 i.2 * zf s Z C i a) * (Rx_hi (Rx_out s) C.1 * 1.000001 * |Rx_er s a (Rx_cl (Rx_out s) C.1 C.2)| / Rx_E t a)
      exact c1 fun c hc => by rw [ar_eq.2 ⟨q, (mem_filter.1 hc).2⟩, slip, abs_mul]; field_simp
    --> q : ¬Rx_q (Rx_out s) C.1 = a / 2
    · simp [x, ar_eq, q]
  --> a : ℕ;  ha : a ∈ range 4
  --> ⊢ ∑ x_1 ∈ cells (Rx_out s) (J_cut (t + 1)), x x_1 a ^ 2 ≤ (Rx_E t a * Rx_nU s a) ^ 2 * Rx_sum (Rx_ref t) s a
  have k : Rx_sum (Rx_ref t) s a = ∑ c ∈ cells (Rx_in s) (Rx_nc (Rx_in s)) with Rx_q (Rx_in s) c.1 = a % 2,
      (|Rx_ec s a (Rx_cl (Rx_in s) c.1 c.2)| * Rx_g (Rx_ref t) c.1 c.2) ^ 2 := by
    simp only [Rx_sum, mem_range.1 ha, if_true, h.data.2.2.1, sum_filter, cells, sum_fib, mul_pow, sq_abs]
  refine le_trans ?_ (mul_le_of_le_one_right (by rw [k]; positivity) (h.zf_le hZ (mem_range.1 ha)))
  --> ⊢ … ≤ … * ∑ C ∈ cells (Rx_out s) (Rx_nc (Rx_out s)) with Rx_q (Rx_out s) C.1 = a / 2, ∑ c ∈ cells (Rx_in s) (Rx_nc (Rx_in s)) with Rx_q (Rx_in s) c.1 = a % 2, zf s Z C c a ^ 2
  grw [sum_filter, sum_le_sum_of_subset_of_nonneg h.next.sub fun _ _ _ => sq_nonneg _]
  --> ⊢ ∑ i ∈ cells (Rx_out s) (Rx_nc (Rx_out s)), x i a ^ 2 ≤ … * ∑ a_1 ∈ cells (Rx_out s) (Rx_nc (Rx_out s)), if Rx_q (Rx_out s) a_1.1 = a / 2 then ∑ c ∈ cells (Rx_in s) (Rx_nc (Rx_in s)) with Rx_q (Rx_in s) c.1 = a % 2, zf s Z a_1 c a ^ 2 else 0
  refine le_sum fun C _ => ?_
  --> C : ℕ × ℕ;  x✝ : C ∈ cells (Rx_out s) (Rx_nc (Rx_out s))
  --> ⊢ x C a ^ 2 ≤ … * if Rx_q (Rx_out s) C.1 = a / 2 then ∑ c ∈ cells (Rx_in s) (Rx_nc (Rx_in s)) with Rx_q (Rx_in s) c.1 = a % 2, zf s Z C c a ^ 2 else 0
  dsimp only [x]; split_ifs
  --> h✝ : Rx_q (Rx_out s) C.1 = a / 2
  --> ⊢ (Rx_E t a * Rx_nU s a * ∑ c ∈ cells (Rx_in s) (Rx_nc (Rx_in s)) with Rx_q (Rx_in s) c.1 = a % 2, |Rx_ec s a (Rx_cl (Rx_in s) c.1 c.2)| * Rx_g (Rx_ref t) c.1 c.2 * zf s Z C c a) ^ 2 ≤ … * …
  · grw [mul_pow, sum_mul_sq_le_sq_mul_sq, k, mul_assoc]
  --> h✝ : ¬Rx_q (Rx_out s) C.1 = a / 2  ⊢ 0 ^ 2 ≤ (Rx_E t a * Rx_nU s a) ^ 2 * Rx_sum (Rx_ref t) s a * 0
  · simp

theorem step (k : Crude (Rx_ref t) (Rx_in s) W v) (hZ : Balls s Z) (n : Next t s Z W v) (dom : ∀ z, Rx_lam t * ∑ x ∈ W, dot t z (red (Rx_in s) (v x)) ^ 2 ≤ Q t z)
    (z : Ix → ℕ → ℝ) : Rx_lam t * ∑ x ∈ range (S_os s) ×ˢ W, dot (t + 1) z (red (Rx_out s) (act s Z x.1 (v x.2))) ^ 2 ≤
      J_gain t * Q' t z + wt (t + 1) (Rx_rest (t + 1)) z := by
  have p := h.next.wt_pos z
  --> p : 0 ≤ wt (t + 1) (Rx_rest (t + 1)) z
  have h1 := h.link.main dom z
  --> h1 : Rx_lam t * ∑ x ∈ range (S_os s) ×ˢ W, (dot (t + 1) z fun b m => dot t (kept t s x.1 b m) (red (Rx_in s) (v x.2))) ^ 2 ≤ 1.000001 ^ 2 * Q' t z
  have h2 := Op.blocks h.next.rest (fun C hC => h.rest k n (h.next.sub hC)) fun C a => z (C.1, a.1, a.2.1) a.2.2
  obtain ⟨l, g, -⟩ := h.chk.2.1 t h.lt
  --> l : 0 < Rx_lam t;  g : 0 < J_gain t
  grw [← h.next.wt_eq, h.loss hZ, ← Real.sq_sqrt p, ← sq_abs (Rx_loss ..), ← mul_pow] at h2
  --> h2 : ∑ x ∈ range (S_os s) ×ˢ W, (∑ i ∈ cells (Rx_out s) (J_cut (t + 1)), ∑ a ∈ B (Rx_out s) i ×ˢ Sl (Rx_out s) i.1, z (i.1, a.1, a.2.1) a.2.2 * (red (Rx_out s) (act s Z x.1 (v x.2)) (i.1, a.1, a.2.1) a.2.2 - dot t (kept t s x.1 (i.1, a.1, a.2.1) a.2.2) (red (Rx_in s) (v x.2)))) ^ 2 ≤ (|Rx_loss t s| * √(wt (t + 1) (Rx_rest (t + 1)) z)) ^ 2
  rw [← nrm_sq, ← div_le_iff₀' (by norm_num)] at h1
  --> h1 : Rx_lam t * (nrm (range (S_os s) ×ˢ W) fun x => dot (t + 1) z …) ^ 2 / 1.000001 ^ 2 ≤ Q' t z
  generalize hx : nrm _ _ = x at h1
  --> x : ℝ
  --> hx : (nrm (range (S_os s) ×ˢ W) fun x => dot (t + 1) z fun b m => dot t (kept t s x.1 b m) (red (Rx_in s) (v x.2))) = x
  --> h1 : Rx_lam t * x ^ 2 / 1.000001 ^ 2 ≤ Q' t z
  have := sq_sum_le (S := univ) (f := ![1.000001, |Rx_loss t s|]) (g := ![x / 1.000001, √(wt (t + 1) (Rx_rest (t + 1)) z)])
    (w := ![J_gain t, (Rx_lam t)⁻¹]) (by simp [l, g])
  --> this : (∑ a, ![1.000001, |Rx_loss t s|] a * ![x / 1.000001, √(wt (t + 1) (Rx_rest (t + 1)) z)] a) ^ 2 ≤ (∑ a, ![1.000001, |Rx_loss t s|] a ^ 2 / ![J_gain t, (Rx_lam t)⁻¹] a) * ∑ a, ![J_gain t, (Rx_lam t)⁻¹] a * ![x / 1.000001, √(wt (t + 1) (Rx_rest (t + 1)) z)] a ^ 2
  simp only [Fin.sum_univ_two, Matrix.cons_val, sq_abs, div_inv_eq_mul, Real.sq_sqrt p] at this
  --> this : (1.000001 * (x / 1.000001) + |Rx_loss t s| * √(wt (t + 1) (Rx_rest (t + 1)) z)) ^ 2 ≤ (1.000001 ^ 2 / J_gain t + Rx_loss t s ^ 2 * Rx_lam t) * (J_gain t * (x / 1.000001) ^ 2 + (Rx_lam t)⁻¹ * wt (t + 1) (Rx_rest (t + 1)) z)
  grw [mul_comm _ (Rx_lam t), h.data.2.2.2.2.2.1, mul_div_cancel₀ _ (by norm_num)] at this
  --> this : (x + …) ^ 2 ≤ 1 * …
  grw [← h1, sq_le_of_nrm (nrm_add hx.le (nrm_le (by positivity) h2) fun _ _ => by simp [h.next.dot_eq, mul_sub]), this]
  --> ⊢ Rx_lam t * (1 * (J_gain t * (x / 1.000001) ^ 2 + (Rx_lam t)⁻¹ * wt (t + 1) (Rx_rest (t + 1)) z)) ≤ J_gain t * (Rx_lam t * x ^ 2 / 1.000001 ^ 2) + wt (t + 1) (Rx_rest (t + 1)) z
  apply le_of_eq; /-> ⊢ Rx_lam t * (1 * (J_gain t * (x / 1.000001) ^ 2 + (Rx_lam t)⁻¹ * wt (t + 1) (Rx_rest (t + 1)) z)) = J_gain t * (Rx_lam t * x ^ 2 / 1.000001 ^ 2) + wt (t + 1) (Rx_rest (t + 1)) z -/ field_simp

end Move
end
end Kag.Rx
end

section -- Relax.Main
/-! `Inv t G`: the machine's state at time `t` dominates the true form `G`. -/
namespace Kag.Relax
open Numerics Finset Matrix Ten Dress Rx
export Rx (Cert)

structure Inv {E : Type} [Fintype E] [State E] (t : ℕ) (G : Matrix E E ℝ) : Prop where
  time : Time t (J_frame t)
  lay : Lay (J_frame t) E
  ex : ∀ z, ∃ y, (∀ v, ∑ e, y e * v (State.loc e) = dot t z (red (J_frame t) v)) ∧ qf G y ≤ Q t z

variable {O E E' : Type} [Fintype O] [Enum O] [Fintype E] [State E] [Fintype E'] [State E'] {t s : ℕ}
  {G G' : Matrix E E ℝ} {A : O → Matrix E' E ℝ}

theorem exists_root (hG : G.PosSemidef) : ∃ v : E → Loc → ℝ, (∀ a b, G a b = ∑ x, v x (State.loc a) * v x (State.loc b)) ∧
    (∀ y, qf G y = ∑ x, (∑ e, y e * v x (State.loc e)) ^ 2) ∧ ∀ {t}, Inv t G → Rx_test t ≠ 0 → Crude t (J_frame t) univ v := by
  obtain ⟨Z, e⟩ := factor hG State.onto.inj
  --> Z : Loc → E → ℝ;  e : ∀ (a b : E), G a b = ∑ x, Z (State.loc a) x * Z (State.loc b) x
  have q (y) : qf G y = _ := Eq.trans (by simp only [qf, dotProduct, mulVec, mul_sum, mul_assoc]) (quad_eq (S := univ) (fun a _ b _ => e a b) y)
  --> q : ∀ (y : E → ℝ), qf G y = ∑ x, (∑ a, y a * Z (State.loc a) x) ^ 2
  refine ⟨fun x b => Z b x, e, q, fun h ht => ⟨⟨h.time, ht⟩, fun z => ?_⟩⟩
  --> t✝ : ℕ;  h : Inv t✝ G;  ht : Rx_test t✝ ≠ 0;  z : Ix → ℕ → ℝ
  --> ⊢ ∑ x, dot t✝ z (red (J_frame t✝) fun b => Z b x) ^ 2 ≤ Q t✝ z
  obtain ⟨y, e, l⟩ := h.ex z
  --> y : E → ℝ;  e : ∀ (v : Loc → ℝ), ∑ e, y e * v (State.loc e) = dot t✝ z (red (J_frame t✝) v)
  --> l : qf G y ≤ Q t✝ z
  simpa only [← e, q] using l

omit [Fintype O] [Fintype E] [Fintype E'] in
theorem Step.lay (hA : Step s A) (h : Rule s) : Lay (Rx_in s) E ∧ Lay (Rx_out s) E' := by
  simp +contextual [Lay, h.raw.2.2.1, hA.kind.2.2.1 _, hA.kind.2.2.2 _]

omit [Fintype O] [Fintype E'] in
theorem Step.exists_act (hA : Step s A) (h : Rule s) :
    ∃ Z, Balls s Z ∧ ∀ o b v, act s Z (code o) v (State.loc b) = ∑ c, A o b c * v (State.loc c) := by
  choose! Z hZ e using hA.eq
  --> Z : ℕ → ℕ → ℕ → Ix → Ix → ℝ
  --> hZ : ∀ q < 2, ∀ p < 2, Ball (S_th (S_ten s (2 * q + p))) (State.s E' q) (State.s E p) (Z q p)
  --> e : ∀ q < 2, ∀ p < 2, ∀ (o : O) (b : E') (c : E), (State.loc b).1 = q → (State.loc c).1 = p → A o b c = arrow s (2 * q + p) (State.s E' q) (State.s E p) (Z q p) (code o) (State.loc b).2 (State.loc c).2
  obtain ⟨l, l'⟩ := hA.lay h
  --> l : Lay (Rx_in s) E;  l' : Lay (Rx_out s) E'
  refine ⟨fun a => Z (a / 2) (a % 2), fun a ha => ?_, fun o b v => ?_⟩
  --> a : ℕ;  ha : a < 4
  --> ⊢ Ball (S_th (S_ten s a)) (Rx_sp (Rx_out s) (a / 2)) (Rx_sp (Rx_in s) (a % 2)) ((fun a => Z (a / 2) (a % 2)) a)
  · rw [← (l _ (by omega)).1, ← (l' _ (by omega)).1]; /-> ⊢ Ball (S_th (S_ten s a)) (State.s E' (a / 2)) (State.s E (a % 2)) ((fun a => Z (a / 2) (a % 2)) a) -/ simpa only [Nat.div_add_mod] using hZ (a / 2) (by omega) (a % 2) (by omega)
  --> o : O;  b : E';  v : Loc → ℝ
  --> ⊢ act s (fun a => Z (a / 2) (a % 2)) (code o) v (State.loc b) = ∑ c, A o b c * v (State.loc c)
  · refine (h.inp.sum l fun p => letI a := 2 * (State.loc b).1 + p.1
      arrow s a _ (Rx_sp _ p.1) (Z (a / 2) (a % 2)) _ _ p.2 * v p).symm.trans (c1 fun c _ => ?_)
    --> c : E;  x✝ : c ∈ univ
    --> ⊢ arrow s (2 * (State.loc b).1 + (State.loc c).1) (Rx_sp (Rx_out s) (State.loc b).1) (Rx_sp (Rx_in s) (State.loc c).1) (Z ((2 * (State.loc b).1 + (State.loc c).1) / 2) ((2 * (State.loc b).1 + (State.loc c).1) % 2)) (code o) (State.loc b).2 (State.loc c).2 * v (State.loc c) = A o b c * v (State.loc c)
    simp only [e _ (loc_lt b) _ (loc_lt c) o b c rfl rfl, l _ (loc_lt c), l' _ (loc_lt b), mul_comm 2, mix_div (loc_lt c), mix_mod (loc_lt c)]

theorem Inv.mono (h : Inv t G) (le : ∀ y, qf G' y ≤ qf G y) : Inv t G' := ⟨h.1, h.2, fun z => (h.3 z).imp fun y => .imp_right (le y).trans⟩

theorem Inv.of {f : ℕ} (h : Time t f) (l : Lay f E) (k : ∀ z y, (∀ v, ∑ e, y e * v (State.loc e) = dot t z (red f v)) →
    ∑ e, dg (Rx_s t) e * y e ^ 2 ≤ wt t (J_src t) z - wt t (Rx_rest t) z → qf G y ≤ Q t z) : Inv t G := by
  obtain rfl := h.eq
  --> h : Time t (J_frame t);  l : Lay (J_frame t) E
  --> k : ∀ (z : Ix → ℕ → ℝ) (y : E → ℝ), (∀ (v : Loc → ℝ), ∑ e, y e * v (State.loc e) = dot t z (red (J_frame t) v)) → …
  exact ⟨h, l, fun z => (h.pull z l).imp fun y e => ⟨e.1, k z y e.1 e.2⟩⟩

omit [State E] in
theorem qf_dg [DecidableEq E] (w y : E → ℝ) : qf (diagonal w) y = ∑ e, w e * y e ^ 2 := by
  simp only [qf, dotProduct, mulVec_diagonal]; /-> ⊢ ∑ x, y x * (w x * y x) = ∑ e, w e * y e ^ 2 -/ ring_sums

omit [Fintype O] [Fintype E'] in
theorem Inv.free (c : Cert) (hA : Step s A) (ht : t < J_T) (hs : Rx_kind t = s) (h0 : Rx_live t = 0) : Inv t G := by
  have m : Move t s := ⟨⟨c, hA.kind.1⟩, ht, hs⟩
  have e : VM.live t = ∅ := eq_empty_of_forall_notMem fun b hb => by
    --> b : VM.Ix;  hb : b ∈ VM.live t  ⊢ False
    have := mem_cells.1 (Time.mem ⟨c, ht.le, rfl⟩ hb).1
    --> this : (b.1, VM.cls t b).1 < J_nodes (J_frame t) ∧ (b.1, VM.cls t b).2 < J_cut t (b.1, VM.cls t b).1
    have := sum_eq_zero_iff.1 h0 _ (mem_range.2 this.1); /-> this : J_cut t (b.1, VM.cls t b).1 = 0 -/ omega
  exact ⟨⟨c, ht.le, rfl⟩, m.now.eq ▸ (hA.lay m.1).1, fun z => ⟨0, by simp [dot, Q, qq, VM.qf, qf, e]⟩⟩

omit [Fintype O] [Fintype E'] in
theorem Inv.start [DecidableEq E] (c : Cert) (hA : Step s A) (ht : t < J_T) (hs : Rx_kind t = s) :
    Inv t (diagonal (dg (Rx_s t) : E → ℝ)) :=
  have m : Move t s := ⟨⟨c, hA.kind.1⟩, ht, hs⟩
  .of m.now (hA.lay m.1).1 fun z y _ l => by linarith [qf_dg (dg (Rx_s t)) y, m.now.src z, m.now.wt_pos z]

/-- The crude bound comes from the test at time `Rx_ref t`.  Outside a loop `Rx_ref t = t` and `Rx_lam t = 1`. -/
theorem Inv.step [DecidableEq E'] (h : Inv t G) (hG : G.PosSemidef) (crude : Inv (Rx_ref t) ((Rx_lam t)⁻¹ • G))
    (hA : Step s A) (ht : t < J_T) (hs : Rx_kind t = s)
    (next : t + 1 < Rx_ref t → Rx_lam (t + 1) ≤ Rx_lam t → Inv (Rx_ref t) ((Rx_lam t)⁻¹ • kraus A G) := by intro; omega) :
    Inv (t + 1) (kraus A G + diagonal (dg (Rx_s (t + 1)))) := by
  have m : Move t s := ⟨⟨h.1.1, hA.kind.1⟩, ht, hs⟩
  have l := (m.chk.2.1 t ht).1
  --> l : 0 < Rx_lam t
  obtain ⟨v, e, q, k⟩ := exists_root (hG.smul (inv_pos.2 l).le)
  --> v : E → Loc → ℝ;  e : ∀ (a b : E), ((Rx_lam t)⁻¹ • G) a b = ∑ x, v x (State.loc a) * v x (State.loc b)
  --> q : ∀ (y : E → ℝ), qf ((Rx_lam t)⁻¹ • G) y = ∑ x, (∑ e, y e * v x (State.loc e)) ^ 2
  --> k : ∀ {t_1 : ℕ}, Inv t_1 ((Rx_lam t)⁻¹ • G) → Rx_test t_1 ≠ 0 → Crude t_1 (J_frame t_1) univ v
  obtain ⟨Z, hZ, a⟩ := hA.exists_act m.1
  --> Z : ℕ → ℕ → Ix → Ix → ℝ;  hZ : Balls s Z
  --> a : ∀ (o : O) (b : E') (v : Loc → ℝ), act s Z (code o) v (State.loc b) = ∑ c, A o b c * v (State.loc c)
  simp only [qf, smul_mulVec, dotProduct_smul, smul_eq_mul, inv_mul_eq_iff_eq_mul₀ l.ne'] at q
  --> q : ∀ (y : E → ℝ), y ⬝ᵥ G *ᵥ y = Rx_lam t * ∑ x, (∑ e, y e * v x (State.loc e)) ^ 2
  refine .of m.next (hA.lay m.1).2 fun z y hy src => ?_
  --> z : Ix → ℕ → ℝ;  y : E' → ℝ
  --> hy : ∀ (v : Loc → ℝ), ∑ e, y e * v (State.loc e) = dot (t + 1) z (red (Rx_out s) v)
  --> src : ∑ e, dg (Rx_s (t + 1)) e * y e ^ 2 ≤ wt (t + 1) (J_src (t + 1)) z - wt (t + 1) (Rx_rest (t + 1)) z
  --> ⊢ qf (kraus A G + diagonal (dg (Rx_s (t + 1)))) y ≤ Q (t + 1) z
  have e {u f z y} (hy : ∀ v, ∑ e, y e * v (State.loc e) = dot u z (red f v)) :
      qf (kraus A G) y = Rx_lam t * ∑ x ∈ range (S_os s) ×ˢ univ, dot u z (red f (act s Z x.1 (v x.2))) ^ 2 := by
    simp only [qf, kraus, sum_mulVec, dotProduct_sum, ← mulVec_mulVec, mulVec_transpose, dotProduct_mulVec y, q, ← mul_sum,
      sum_product, ← hA.kind.2.1, ← sum_code, ← hy, a]
    --> ⊢ Rx_lam t * ∑ i, ∑ x, (∑ e, (y ᵥ* A i) e * v x (State.loc e)) ^ 2 = Rx_lam t * ∑ x, ∑ x_1, (∑ x_2, y x_2 * ∑ c, A x x_2 c * v x_1 (State.loc c)) ^ 2
    simp only [vecMul, dotProduct]; congr 1; peel_sums; congr 1; /-> x✝¹ : O;  a✝¹ : x✝¹ ∈ univ;  x✝ : E;  a✝ : x✝ ∈ univ  ⊢ ∑ x, (∑ x_1, y x_1 * A x✝¹ x_1 x) * v x✝ (State.loc x) = ∑ x, y x * ∑ c, A x✝¹ x c * v x✝ (State.loc c) -/ ring_sums
  have := m.step (m.data.2.2.1 ▸ k crude m.data.2.2.2.1) hZ (fun a b z => by
    --> hy : ∀ (v : Loc → ℝ), ∑ e, y e * v (State.loc e) = dot (t + 1) z✝ (red (Rx_out s) v)
    --> src : ∑ e, dg (Rx_s (t + 1)) e * y e ^ 2 ≤ wt (t + 1) (J_src (t + 1)) z✝ - wt (t + 1) (Rx_rest (t + 1)) z✝
    --> a : t + 1 < Rx_ref t;  b : Rx_lam (t + 1) ≤ Rx_lam t
    --> ⊢ ∑ x ∈ range (S_os s) ×ˢ univ, dot (Rx_ref t) z (red (J_frame (Rx_ref t)) (act s Z x.1 (v x.2))) ^ 2 ≤ Q (Rx_ref t) z
    obtain ⟨y, hy, le⟩ := (next a b).ex z
    --> hy✝ : ∀ (v : Loc → ℝ), ∑ e, y✝ e * v (State.loc e) = dot (t + 1) z✝ (red (Rx_out s) v)
    --> src : ∑ e, dg (Rx_s (t + 1)) e * y✝ e ^ 2 ≤ wt (t + 1) (J_src (t + 1)) z✝ - wt (t + 1) (Rx_rest (t + 1)) z✝
    --> hy : ∀ (v : Loc → ℝ), ∑ e, y e * v (State.loc e) = dot (Rx_ref t) z (red (J_frame (Rx_ref t)) v)
    --> le : qf ((Rx_lam t)⁻¹ • kraus A G) y ≤ Q (Rx_ref t) z
    rwa [qf, smul_mulVec, dotProduct_smul, ← qf, e hy, smul_eq_mul, inv_mul_cancel_left₀ l.ne'] at le) (fun z => by
    --> hy : ∀ (v : Loc → ℝ), ∑ e, y e * v (State.loc e) = dot (t + 1) z✝ (red (Rx_out s) v)
    --> src : ∑ e, dg (Rx_s (t + 1)) e * y e ^ 2 ≤ wt (t + 1) (J_src (t + 1)) z✝ - wt (t + 1) (Rx_rest (t + 1)) z✝
    --> ⊢ Rx_lam t * ∑ x, dot t z (red (Rx_in s) (v x)) ^ 2 ≤ Q t z
    obtain ⟨y, e, l⟩ := h.ex z
    --> hy : ∀ (v : Loc → ℝ), ∑ e, y✝ e * v (State.loc e) = dot (t + 1) z✝ (red (Rx_out s) v)
    --> src : ∑ e, dg (Rx_s (t + 1)) e * y✝ e ^ 2 ≤ wt (t + 1) (J_src (t + 1)) z✝ - wt (t + 1) (Rx_rest (t + 1)) z✝
    --> y : E → ℝ;  e : ∀ (v : Loc → ℝ), ∑ e, y e * v (State.loc e) = dot t z (red (J_frame t) v)
    --> l : qf G y ≤ Q t z
    simpa only [← m.now.eq, ← e, qf, q] using l) z
  --> this : Rx_lam t * ∑ x ∈ range (S_os s) ×ˢ univ, dot (t + 1) z (red (Rx_out s) (act s Z x.1 (v x.2))) ^ 2 ≤ J_gain t * Q' t z + wt (t + 1) (Rx_rest (t + 1)) z
  rw [← e hy] at this
  --> this : qf (kraus A G) y ≤ J_gain t * Q' t z + wt (t + 1) (Rx_rest (t + 1)) z
  rw [qf, add_mulVec, dotProduct_add, ← qf, ← qf, qf_dg]; /-> ⊢ qf (kraus A G) y + ∑ e, dg (Rx_s (t + 1)) e * y e ^ 2 ≤ Q (t + 1) z -/ linarith [m.next.step z]

theorem Inv.le (h : Inv t G) (hG : G.PosSemidef) (ht : Rx_test t = 1) (y : E → ℝ) :
    qf G y ≤ ∑ b, dg (Rx_gam t) b * y b ^ 2 :=
  have ⟨_, _, q, k⟩ := exists_root hG
  q y ▸ (k h (by omega)).le_gam h.lay y

theorem Inv.trace (h : Inv t G) (hG : G.PosSemidef) (ht : Rx_test t ≠ 0) : ∑ b, dg (Rx_p t) b * G b b ≤ 1 := by
  obtain ⟨v, e, -, k⟩ := exists_root hG
  --> v : E → Loc → ℝ;  e : ∀ (a b : E), G a b = ∑ x, v x (State.loc a) * v x (State.loc b)
  --> k : ∀ {t : ℕ}, Inv t G → Rx_test t ≠ 0 → Crude t (J_frame t) univ v
  exact ((k h ht).trace h.lay).trans_eq' (by simp only [e, mul_sum]; /-> ⊢ ∑ x, ∑ e, dg (Rx_p t) e * v x (State.loc e) ^ 2 = ∑ x, ∑ i, dg (Rx_p t) x * (v i (State.loc x) * v i (State.loc x)) -/ exact c2 fun _ _ => by ring_sums)

theorem Inv.pair {a : ℕ} (h : Inv (J_left a) G) (h' : Inv (J_right a) G') (hG : G.PosSemidef) (hG' : G'.PosSemidef)
    (ha : a < J_pairs) : (G * G').trace ≤ 1.0001 * J_bound a := by
  obtain ⟨v, e, -, k⟩ := exists_root hG
  --> v : E → Loc → ℝ;  e : ∀ (a b : E), G a b = ∑ x, v x (State.loc a) * v x (State.loc b)
  --> k : ∀ {t : ℕ}, Inv t G → Rx_test t ≠ 0 → Crude t (J_frame t) univ v
  obtain ⟨v', e', -, k'⟩ := exists_root hG'
  --> v' : E → Loc → ℝ;  e' : ∀ (a b : E), G' a b = ∑ x, v' x (State.loc a) * v' x (State.loc b)
  --> k' : ∀ {t : ℕ}, Inv t G' → Rx_test t ≠ 0 → Crude t (J_frame t) univ v'
  obtain ⟨f, l, r, -⟩ := h.1.chk.2.2.1 a ha
  --> f : J_frame (J_right a) = J_frame (J_left a);  l : Rx_test (J_left a) ≠ 0
  --> r : Rx_test (J_right a) ≠ 0
  exact ((k h l).pair (f ▸ k' h' r) h.lay ha rfl rfl).trans_eq' (by
    --> ⊢ ∑ x', ∑ x, (∑ e, v' x' (State.loc e) * v x (State.loc e)) ^ 2 = (G * G').trace
    simp only [Matrix.trace, Matrix.diag, mul_apply, e, e', sq, mul_sum, sum_mul]
    --> ⊢ ∑ x, ∑ x_1, ∑ x_2, ∑ i, v' x (State.loc i) * v x_1 (State.loc i) * (v' x (State.loc x_2) * v x_1 (State.loc x_2)) = ∑ i, ∑ x, ∑ x_1, ∑ i_1, v i_1 (State.loc i) * v i_1 (State.loc x) * (v' x_1 (State.loc x) * v' x_1 (State.loc i))
    exact c3 fun _ _ => c3 fun _ _ => by ring_sums)

theorem Inv.all (h : Inv t G) (b : E) {p : ℝ → Prop} {w : ℕ → ℕ → ℝ}
    (k : ∀ c ∈ cells (J_frame t) (Rx_nc (J_frame t)), p (w (Rx_q (J_frame t) c.1) (Rx_cl (J_frame t) c.1 c.2))) : p (dg w b) := by
  classical
  have := (h.1.frame.sum_dg h.lay (fun q c => if p (w q c) then 0 else 1) 1).trans (sum_eq_zero fun c hc => by simp [k c hc])
  --> this : ∑ e, dg (fun q c => if p (w q c) then 0 else 1) e * 1 (State.loc e) = 0
  simpa [dg] using (sum_eq_zero_iff_of_nonneg fun _ _ => by simp only [dg, Pi.one_apply]; positivity).1 this b (mem_univ b)

theorem Inv.s_nonneg (h : Inv t G) (b : E) : 0 ≤ dg (Rx_s t) b := h.all b fun _ hc => (h.1.data hc).1
theorem Inv.gam_pos (h : Inv t G) (ht : Rx_test t = 1) (b : E) : 0 < dg (Rx_gam t) b := h.all b fun _ hc => (Test.more ⟨h.1, by omega⟩ hc).2.1
theorem Inv.p_nonneg (h : Inv t G) (ht : Rx_test t ≠ 0) (b : E) : 0 ≤ dg (Rx_p t) b := h.all b fun _ hc => (Test.more ⟨h.1, ht⟩ hc).2.2.1
theorem lam_pos (c : Cert) (ht : t < J_T) : 0 < Rx_lam t := (c.chk.2.1 t ht).1

/-- `T = TID['res'+f]`, `A = aw`, `B = w`, `s` the kind of the flow (whose arrow 1 is `-reg`) -/
theorem ten_res {Θ R W : Type} [Enum Θ] [Fintype Θ] [Enum R] [Fintype R] [Space W] [Fintype W] (h : Ten.Hyp) (s T A B : ℕ) (μ : ℝ)
    (hs : (Dot T A A ∧ Dot (T + 1) B A ∧ Dot (T + 2) B B) ∧ Is A Θ W Unit ∧ Is B R W Unit := by decide) :
    ∑ y : R, ∑ b : W, (∑ x : Θ, I_U s 1 0 (code x) (code y) 0 * ten A x b () + μ * ten B y b ()) ^ 2 = Rx_res s T μ := by
  obtain ⟨⟨h0, h1, h2⟩, hA, hB⟩ := hs
  --> h0 : Dot T A A;  h1 : Dot (T + 1) B A;  h2 : Dot (T + 2) B B;  hA : Is A Θ W Unit;  hB : Is B R W Unit
  simp only [Rx_res, Tn_diag, h0, h1, h2, hA, hB, ← sum_code, fun x (y : Θ) => (ten_inner h _ _ _ x y ⟨h0, hA⟩).symm,
    fun x (y : Θ) => (ten_inner h _ _ _ x y ⟨h1, hB⟩).symm, fun x (y : R) => (ten_inner h _ _ _ x y ⟨h2, hB⟩).symm,
    Fintype.sum_unique, show ∀ a b : ℝ, (a + b) ^ 2 = b * b + (2 * b * a + a * a) by intros; ring, sum_add_distrib]
  refine congr($(?_) + ($(?_) + $(?_))) <;> ring_sums

end Kag.Relax
end

section -- VM.Static
/-! The layout, as num/VMChk.py checks it. -/
namespace Kag.VM
noncomputable section
open Numerics Finset

class Static : Prop where
  lib : FactsLib
  plan : FactsPlan
  rand : FactsRand
  chk : FactsVMChk

theorem ok {p : Prop} {_ : Decidable p} (h : (if p then 1 else 0) = 1) : p := by by_contra k; simp [k] at h

variable {a f x x' e e' j j' q q' B u u' v v' R R' i i' l s s' p n n' I I' : ℕ}

theorem grid_lt (hu : u < n) (hv : v < l) : u * l + v < n * l := by grw [← Nat.succ_le_of_lt hu, Nat.succ_mul]; /-> ⊢ u * l + v < u * l + l -/ omega

theorem grid_div (hv : v < l) : (u * l + v) / l = u := by rw [mul_comm, Nat.mul_add_div (by omega), Nat.div_eq_of_lt hv, add_zero]

theorem grid_inj (hv : v < l) (hv' : v' < l) (h : u * l + v = u' * l + v') : u = u' ∧ v = v' := by
  obtain rfl : u = u' := by rw [← grid_div (u := u) hv, h, grid_div hv']
  --> ⊢ u = u ∧ v = v'
  omega

/-- half `x` of format `f` is digit `q` of entry `(e, j)` -/
structure At (f x e j q : ℕ) : Prop where
  lo : 2 * V_d0 f ≤ x
  hi : x < 2 * V_d1 f
  k : V_k (V_ins (f + x)) ≠ 3
  e : V_e (V_ins (f + x)) = e
  j : V_j (V_ins (f + x)) = j
  q : V_q (V_ins (f + x)) = q

structure Has (B e j q : ℕ) : Prop where
  lt : B < V_blocks
  he : e < V_E B
  hj : j < V_cnt B e
  hq : q < V_Q B e j

def e2 (B y : ℕ) : ℕ := V_e2 (V_low (V_b2 B) + y)

structure Digit (B f x y w q : ℕ) : Prop where
  hy : V_y (V_ins (f + x)) = y
  hq : q < V_digs w
  wf : V_digs w ≤ V_levs w ∧ V_drop w ≤ 32 ∧ (V_digs w = 1 ∨ 25 ≤ V_drop w) ∧ V_w B * L_pow (V_drop w) ≤ 2 ^ 50
  quick : V_k (V_ins (f + x / 2 * 2)) ≠ 0 ∨ y = x ∧ V_levs w = 1
  top : (if V_k (V_ins (f + x)) = 2 then V_stored f y w (V_digs w - 1) (x / 2) else V_ready f y w (V_digs w - 1) (x / 2)) = 1
  low : ∀ l < 2, V_digs w ≤ q + l + 2 ∨ V_stored f y w (q + l + 1) (x / 2) = 1
  k : V_k (V_ins (f + x)) < 3

def halves (f : ℕ) : Finset ℕ := Ico (2 * V_d0 f) (2 * V_d1 f)

structure Line (a B u v : ℕ) : Prop where
  lt : B < V_blocks
  fb : V_fb a ≤ B ∧ B < V_fb (a + 1)
  org : 128 * V_org a ≤ V_base B
  hu : u < V_nu B
  hv : v < V_nv (V_b1 B)

def addr (B u v : ℕ) : ℕ := V_base B + (u * V_nv (V_b1 B) + v) * V_len (V_fmt B)

def line (a B u v : ℕ) : ℕ := addr B u v - 128 * V_org a

theorem Line.eq (h : Line a B u v) : 128 * V_org a + line a B u v = addr B u v := by have := h.org; unfold line addr; /-> this : 128 * V_org a ≤ V_base B  ⊢ 128 * V_org a + (V_base B + (u * V_nv (V_b1 B) + v) * V_len (V_fmt B) - 128 * V_org a) = V_base B + (u * V_nv (V_b1 B) + v) * V_len (V_fmt B) -/ omega

structure Row (R i : ℕ) : Prop where
  lt : R < V_mats
  hi : i < V_Rn R

def seg (R i l : ℕ) : ℕ := V_Rs R + i * V_RL R + l

abbrev Win (s x : ℕ) : Prop := V_lo (V_seg s) ≤ x / 2 ∧ x / 2 < V_lo (V_seg s) + V_n (V_seg s)

def wpos (s x : ℕ) : ℕ := 2 * V_base s + (x - 2 * V_lo (V_seg s))

structure Seg (R f a k s l : ℕ) : Prop where
  fs : V_fs a ≤ s ∧ s < V_fs (a + 1)
  lt : s < V_all
  key : V_key s = R
  base : 128 * V_worg a + 65792 ≤ V_base s ∧ V_base s + V_n (V_seg s) ≤ V_base (s + 1)
  win : V_d0 f ≤ V_lo (V_seg s) ∧ V_lo (V_seg s) + V_n (V_seg s) ≤ V_d1 f
  cp : V_d1 f ≤ V_cp (V_seg s) ∧ V_cp (V_seg s) < V_len f ∧ V_ins (f + 2 * V_cp (V_seg s)) = 8 * (V_seg s % 2 ^ 34) + 5
  fmt : V_high (V_s1 s) = f
  st : V_st (V_s1 s) = k % 3
  lev : V_lev (V_s1 s) = l
  more : if l + 1 < V_RL R then V_more (V_s1 s) = 1 ∧ V_lo (V_seg s) ≤ V_lo (V_seg (s + 1)) ∧
    V_lo (V_seg (s + 1)) + V_n (V_seg (s + 1)) ≤ V_lo (V_seg s) + V_n (V_seg s) else V_more (V_s1 s) = 0
  dith : k % 3 = 0 ∨ 128 * P_wlo (k - k / 3 - 1) ≤ V_base s ∧ V_base s + V_n (V_seg s) ≤ 128 * P_wlo (k - k / 3) ∧
    V_fresh (V_s1 s) = if P_wR (k - k / 3 - 1) = 1 then 1 else 0

structure Blk (a s n I nu nv E : ℕ) : Prop where
  fb : V_fb a ≤ V_blk s n I ∧ V_blk s n I < V_fb (a + 1)
  lt : V_blk s n I < V_blocks
  key : V_low (V_key (V_blk s n I)) = I ∧ V_high (V_key (V_blk s n I)) = n
  lo : 128 * P_lo s ≤ V_base (V_blk s n I)
  hi : V_base (V_blk s n I + 1) ≤ 128 * P_lo (s + 1)
  gs : V_gs (V_b2 (V_blk s n I)) = if s % 3 = 0 then nu else 0
  nu : V_nu (V_blk s n I) = nu
  nv : V_nv (V_b1 (V_blk s n I)) = nv
  E : V_E (V_blk s n I) = E
  mode : V_mode (V_b2 (V_blk s n I)) = if s % 3 = 2 then 2 else if P_R s = 1 then 1 else 0
  add : V_add (V_b2 (V_blk s n I)) = if s % 3 = 0 ∧ P_add (s / 3) n = 1 then s / 3 + 1 else 0
  org : V_org a ≤ P_lo s

theorem Blk.line {nu nv E : ℕ} (h : Blk a s n I nu nv E) (hu : u < nu) (hv : v < nv) : Line a (V_blk s n I) u v :=
  ⟨h.lt, h.fb, by grw [h.org, h.lo], h.nu ▸ hu, h.nv ▸ hv⟩

def fpos (f e j q : ℕ) : ℕ := Classical.epsilon fun x => At f x e j q

variable [S : Static]

theorem base_lt (hs : s ≤ V_all) (h : V_base s < V_base s') : s < s' := by
  contrapose! h
  --> h : s' ≤ s  ⊢ V_base s' ≤ V_base s
  induction s, h using Nat.le_induction with
  --> hs : s' ≤ V_all  ⊢ V_base s' ≤ V_base s'
  | base => rfl
  --> ih : s ≤ V_all → V_base s' ≤ V_base s;  hs : s + 1 ≤ V_all  ⊢ V_base s' ≤ V_base (s + 1)
  | succ s _ ih => exact (ih (by omega)).trans (S.chk.1.2 s hs)

theorem base_inj (hs : s < V_all) (hs' : s' < V_all) (h : V_base s < V_base (s' + 1) ∧ V_base s' < V_base (s + 1)) : s = s' := by
  have := base_lt hs.le h.1; have := base_lt hs'.le h.2; /-> this✝ : s < s' + 1;  this : s' < s + 1 -/ omega

theorem block_ok (h : B < V_blocks) : V_lo (V_b1 B) = V_len (V_fmt B) ∧ V_d0 (V_fmt B) ≤ V_d1 (V_fmt B) ∧ V_d1 (V_fmt B) ≤ V_len (V_fmt B) :=
  have := ok (S.chk.2.2.1 B h); ⟨this.1, this.2.1, this.2.2.1⟩

theorem Line.le (h : Line a B u v) : V_base B ≤ addr B u v ∧ addr B u v + V_len (V_fmt B) ≤ V_base (B + 1) := by
  refine ⟨Nat.le_add_right _ _, le_trans ?_ (ok (S.chk.2.2.1 B h.lt)).2.2.2.1⟩
  --> ⊢ addr B u v + V_len (V_fmt B) ≤ V_base B + V_nu B * V_nv (V_b1 B) * V_len (V_fmt B)
  grw [← Nat.succ_le_of_lt (grid_lt h.hu h.hv), addr, Nat.succ_mul, add_assoc]

theorem Has.at (h : Has B e j q) : At (V_fmt B) (V_pos B e j q) e j q :=
  have ⟨a, b, c, d, e, f⟩ := ok ((ok (S.chk.2.2.1 B h.lt)).2.2.2.2.1 e h.he j h.hj q h.hq); ⟨a, b, c, d, e, f⟩

theorem raw_ready (h : B < V_blocks) (hi : i < V_d1 (V_fmt B)) {o : ℕ} (ho : V_ins (V_fmt B + 2 * i) = o) (k : V_k o = 4) :
    V_ready (V_fmt B) (V_y o) (e2 B (V_y o)) (V_q o) i = 1 := by
  subst ho
  --> k : V_k (V_ins (V_fmt B + 2 * i)) = 4
  --> ⊢ V_ready (V_fmt B) (V_y (V_ins (V_fmt B + 2 * i))) (e2 B (V_y (V_ins (V_fmt B + 2 * i)))) (V_q (V_ins (V_fmt B + 2 * i))) i = 1
  simpa [e2] using (ok ((ok (S.chk.2.2.1 B h)).2.2.2.2.2 (2 * i) (by omega))).1.neg_resolve_left k

theorem even_digit (h : B < V_blocks) (lo : V_d0 (V_fmt B) ≤ i) (hi : i < V_d1 (V_fmt B)) : V_k (V_ins (V_fmt B + 2 * i)) < 3 :=
  (ok (((ok ((ok (S.chk.2.2.1 B h)).2.2.2.2.2 (2 * i) (by omega))).2.resolve_left (by omega)).resolve_left (by omega))).1

theorem At.digit (h : At (V_fmt B) x e j q) (hB : B < V_blocks) : Has B e j q ∧ V_pos B e j q = x ∧
    V_digs (e2 B (V_pos B e j 0)) = V_Q B e j ∧ Digit B (V_fmt B) x (V_pos B e j 0) (e2 B (V_pos B e j 0)) q := by
  obtain ⟨lo, hi, k, rfl, rfl, rfl⟩ := h
  --> lo : 2 * V_d0 (V_fmt B) ≤ x;  hi : x < 2 * V_d1 (V_fmt B);  k : V_k (V_ins (V_fmt B + x)) ≠ 3
  --> ⊢ (long)
  obtain ⟨a, b, c, d, e, f, g, h, i, j, k⟩ := ok (((ok ((ok (S.chk.2.2.1 B hB)).2.2.2.2.2 x hi)).2.resolve_left (by omega)).resolve_left (k ·.1))
  --> a : V_k (V_ins (V_fmt B + x)) < 3;  b : V_e (V_ins (V_fmt B + x)) < V_E B
  --> c : V_j (V_ins (V_fmt B + x)) < V_cnt B (V_e (V_ins (V_fmt B + x)))
  --> d : V_digs (V_e2 (V_low (V_b2 B) + V_y (V_ins (V_fmt B + x)))) = V_Q B (V_e (V_ins (V_fmt B + x))) (V_j (V_ins (V_fmt B + x)))
  --> e : V_pos B (V_e (V_ins (V_fmt B + x))) (V_j (V_ins (V_fmt B + x))) (V_q (V_ins (V_fmt B + x))) = x
  --> f : V_pos B (V_e (V_ins (V_fmt B + x))) (V_j (V_ins (V_fmt B + x))) 0 = V_y (V_ins (V_fmt B + x))
  --> g : V_q (V_ins (V_fmt B + x)) < V_digs (V_e2 (V_low (V_b2 B) + V_y (V_ins (V_fmt B + x))))
  --> h : V_digs (V_e2 (V_low (V_b2 B) + V_y (V_ins (V_fmt B + x)))) ≤ V_levs (V_e2 (V_low (V_b2 B) + V_y (V_ins (V_fmt B + x)))) ∧ V_drop (V_e2 (V_low (V_b2 B) + V_y (V_ins (V_fmt B + x)))) ≤ 32 ∧ (V_digs (V_e2 (V_low (V_b2 B) + V_y (V_ins (V_fmt B + x)))) = 1 ∨ 25 ≤ V_drop (V_e2 (V_low (V_b2 B) + V_y (V_ins (V_fmt B + x))))) ∧ V_w B * L_pow (V_drop (V_e2 (V_low (V_b2 B) + V_y (V_ins (V_fmt B + x))))) ≤ 1125899906842624
  --> i : V_k (V_ins (V_fmt B + x / 2 * 2)) ≠ 0 ∨ V_y (V_ins (V_fmt B + x)) = x ∧ V_levs (V_e2 (V_low (V_b2 B) + V_y (V_ins (V_fmt B + x)))) = 1
  --> j : (if V_k (V_ins (V_fmt B + x)) = 2 then V_stored (V_fmt B) (V_y (V_ins (V_fmt B + x))) (V_e2 (V_low (V_b2 B) + V_y (V_ins (V_fmt B + x)))) (V_digs (V_e2 (V_low (V_b2 B) + V_y (V_ins (V_fmt B + x)))) - 1) (x / 2) else V_ready (V_fmt B) (V_y (V_ins (V_fmt B + x))) (V_e2 (V_low (V_b2 B) + V_y (V_ins (V_fmt B + x)))) (V_digs (V_e2 (V_low (V_b2 B) + V_y (V_ins (V_fmt B + x)))) - 1) (x / 2)) = 1
  --> k : ∀ l < 2, V_digs (V_e2 (V_low (V_b2 B) + V_y (V_ins (V_fmt B + x)))) ≤ V_q (V_ins (V_fmt B + x)) + l + 2 ∨ V_stored (V_fmt B) (V_y (V_ins (V_fmt B + x))) (V_e2 (V_low (V_b2 B) + V_y (V_ins (V_fmt B + x)))) (V_q (V_ins (V_fmt B + x)) + l + 1) (x / 2) = 1
  --> ⊢ (long)
  rw [f]; /-> ⊢ Has B (V_e (V_ins (V_fmt B + x))) (V_j (V_ins (V_fmt B + x))) (V_q (V_ins (V_fmt B + x))) ∧ V_pos B (V_e (V_ins (V_fmt B + x))) (V_j (V_ins (V_fmt B + x))) (V_q (V_ins (V_fmt B + x))) = x ∧ V_digs (e2 B (V_y (V_ins (V_fmt B + x)))) = V_Q B (V_e (V_ins (V_fmt B + x))) (V_j (V_ins (V_fmt B + x))) ∧ Digit B (V_fmt B) x (V_y (V_ins (V_fmt B + x))) (e2 B (V_y (V_ins (V_fmt B + x)))) (V_q (V_ins (V_fmt B + x))) -/ exact ⟨⟨hB, b, c, d ▸ g⟩, e, d, rfl, g, h, i, j, k, a⟩

theorem Has.fpos (h : Has B e j q) : fpos (V_fmt B) e j q = V_pos B e j q :=
  (At.digit (Classical.epsilon_spec (p := (At (V_fmt B) · e j q)) ⟨_, h.at⟩) h.lt).2.1.symm

theorem sum_halves {M : Type} [AddCommMonoid M] (h : B < V_blocks) (F : ℕ → M) :
    ∑ e ∈ range (V_E B), ∑ j ∈ range (V_cnt B e), ∑ q ∈ range (V_Q B e j), F (V_pos B e j q) =
      ∑ x ∈ halves (V_fmt B) with V_k (V_ins (V_fmt B + x)) ≠ 3, F x := by
  simp only [sum_sigma']
  --> ⊢ ∑ x ∈ (range (V_E B)).sigma fun a => (range (V_cnt B a)).sigma fun a_1 => range (V_Q B a a_1), F (V_pos B x.fst x.snd.fst x.snd.snd) = …
  refine sum_nbij' (fun b => V_pos B b.1 b.2.1 b.2.2) (fun x => let o := V_ins (V_fmt B + x); ⟨V_e o, V_j o, V_q o⟩) ?_ ?_ ?_ ?_ fun _ _ => rfl <;>
    simp only [mem_sigma, mem_range, mem_filter, halves, mem_Ico]
  --> ⊢ ∀ (a : (_ : ℕ) × (_ : ℕ) × ℕ), a.fst < V_E B ∧ a.snd.fst < V_cnt B a.fst ∧ a.snd.snd < V_Q B a.fst a.snd.fst → (2 * V_d0 (V_fmt B) ≤ V_pos B a.fst a.snd.fst a.snd.snd ∧ V_pos B a.fst a.snd.fst a.snd.snd < 2 * V_d1 (V_fmt B)) ∧ V_k (V_ins (V_fmt B + V_pos B a.fst a.snd.fst a.snd.snd)) ≠ 3
  · exact fun b k => have k := Has.at ⟨h, k.1, k.2.1, k.2.2⟩; ⟨⟨k.lo, k.hi⟩, k.k⟩
  --> ⊢ ∀ (a : ℕ), (2 * V_d0 (V_fmt B) ≤ a ∧ a < 2 * V_d1 (V_fmt B)) ∧ V_k (V_ins (V_fmt B + a)) ≠ 3 → V_e (V_ins (V_fmt B + a)) < V_E B ∧ V_j (V_ins (V_fmt B + a)) < V_cnt B (V_e (V_ins (V_fmt B + a))) ∧ V_q (V_ins (V_fmt B + a)) < V_Q B (V_e (V_ins (V_fmt B + a))) (V_j (V_ins (V_fmt B + a)))
  · exact fun x k => have k := (At.digit ⟨k.1.1, k.1.2, k.2, rfl, rfl, rfl⟩ h).1; ⟨k.he, k.hj, k.hq⟩
  --> ⊢ ∀ (a : (_ : ℕ) × (_ : ℕ) × ℕ), a.fst < V_E B ∧ a.snd.fst < V_cnt B a.fst ∧ a.snd.snd < V_Q B a.fst a.snd.fst → ⟨V_e (V_ins (V_fmt B + V_pos B a.fst a.snd.fst a.snd.snd)), ⟨V_j (V_ins (V_fmt B + V_pos B a.fst a.snd.fst a.snd.snd)), V_q (V_ins (V_fmt B + V_pos B a.fst a.snd.fst a.snd.snd))⟩⟩ = a
  · intro b k; have k := Has.at ⟨h, k.1, k.2.1, k.2.2⟩; /-> b : (_ : ℕ) × (_ : ℕ) × ℕ;  k✝ : b.fst < V_E B ∧ b.snd.fst < V_cnt B b.fst ∧ b.snd.snd < V_Q B b.fst b.snd.fst;  k : At (V_fmt B) (V_pos B b.fst b.snd.fst b.snd.snd) b.fst b.snd.fst b.snd.snd  ⊢ ⟨V_e (V_ins (V_fmt B + V_pos B b.fst b.snd.fst b.snd.snd)), ⟨V_j (V_ins (V_fmt B + V_pos B b.fst b.snd.fst b.snd.snd)), V_q (V_ins (V_fmt B + V_pos B b.fst b.snd.fst b.snd.snd))⟩⟩ = b -/ rw [k.e, k.j, k.q]
  --> ⊢ ∀ (a : ℕ), (2 * V_d0 (V_fmt B) ≤ a ∧ a < 2 * V_d1 (V_fmt B)) ∧ V_k (V_ins (V_fmt B + a)) ≠ 3 → V_pos B (V_e (V_ins (V_fmt B + a))) (V_j (V_ins (V_fmt B + a))) (V_q (V_ins (V_fmt B + a))) = a
  · exact fun x k => (At.digit ⟨k.1.1, k.1.2, k.2, rfl, rfl, rfl⟩ h).2.1

theorem Row.ok (h : Row R i) : V_matok R (V_Rk R) (V_Rf R) (V_Ra R) (V_Rs R) (V_RL R) = 1 :=
  (S.chk.2.2.2.2.2.1 R h.lt).resolve_left (Nat.ne_zero_of_lt h.hi)

theorem Row.pos (h : Row R i) : 0 < V_RL R := (VM.ok h.ok).1

theorem Row.seg (h : Row R i) (hl : l < V_RL R) : Seg R (V_Rf R) (V_Ra R) (V_Rk R) (seg R i l) l :=
  have ⟨a, b, c, d, e, f, g, h, i, j, k, l, m, n⟩ := VM.ok ((VM.ok h.ok).2.1 i h.hi l hl)
  ⟨⟨a, b⟩, c, d, ⟨e, f⟩, ⟨g, h⟩, i, j, k, l, m, n⟩

theorem Row.inj (h : Row R i) (h' : Row R' i') (w : Win (VM.seg R i 0) x) (w' : Win (VM.seg R' i' 0) x')
    (e : wpos (VM.seg R i 0) x = wpos (VM.seg R' i' 0) x') : R = R' ∧ i = i' ∧ x = x' := by
  have s := h.seg h.pos; have s' := h'.seg h'.pos
  --> s : Seg R (V_Rf R) (V_Ra R) (V_Rk R) (VM.seg R i 0) 0
  --> s' : Seg R' (V_Rf R') (V_Ra R') (V_Rk R') (VM.seg R' i' 0) 0
  unfold wpos Win at *
  --> w : V_lo (V_seg (VM.seg R i 0)) ≤ x / 2 ∧ x / 2 < V_lo (V_seg (VM.seg R i 0)) + V_n (V_seg (VM.seg R i 0))
  --> w' : V_lo (V_seg (VM.seg R' i' 0)) ≤ x' / 2 ∧ x' / 2 < V_lo (V_seg (VM.seg R' i' 0)) + V_n (V_seg (VM.seg R' i' 0))
  --> e : 2 * V_base (VM.seg R i 0) + (x - 2 * V_lo (V_seg (VM.seg R i 0))) = 2 * V_base (VM.seg R' i' 0) + (x' - 2 * V_lo (V_seg (VM.seg R' i' 0)))
  have k := base_inj s.lt s'.lt (by have := s.base; have := s'.base; /-> this✝ : 128 * V_worg (V_Ra R) + 65792 ≤ V_base (VM.seg R i 0) ∧ V_base (VM.seg R i 0) + V_n (V_seg (VM.seg R i 0)) ≤ V_base (VM.seg R i 0 + 1);  this : 128 * V_worg (V_Ra R') + 65792 ≤ V_base (VM.seg R' i' 0) ∧ V_base (VM.seg R' i' 0) + V_n (V_seg (VM.seg R' i' 0)) ≤ V_base (VM.seg R' i' 0 + 1)  ⊢ V_base (VM.seg R i 0) < V_base (VM.seg R' i' 0 + 1) ∧ V_base (VM.seg R' i' 0) < V_base (VM.seg R i 0 + 1) -/ omega)
  --> k : VM.seg R i 0 = VM.seg R' i' 0
  obtain rfl : R = R' := by rw [← s.key, k, s'.key]
  --> ⊢ R = R ∧ i = i' ∧ x = x'
  obtain rfl := (grid_inj h.pos h.pos (by simpa only [VM.seg, add_assoc, add_right_inj] using k)).1
  --> h' : Row R i
  --> w' : V_lo (V_seg (VM.seg R i 0)) ≤ x' / 2 ∧ x' / 2 < V_lo (V_seg (VM.seg R i 0)) + V_n (V_seg (VM.seg R i 0))
  --> e : … = 2 * V_base (VM.seg R i 0) + (x' - 2 * V_lo (V_seg (VM.seg R i 0)))
  --> s' : Seg R (V_Rf R) (V_Ra R) (V_Rk R) (VM.seg R i 0) 0;  k : VM.seg R i 0 = VM.seg R i 0
  --> ⊢ R = R ∧ i = i ∧ x = x'
  omega

theorem Row.out (h : Row R i) (k : At (V_Rf R) x e j q) (w : ¬Win (VM.seg R i 0) x) :
    ∃ y < V_outs (V_Rf R) (V_seg (VM.seg R i 0)), V_out (V_Rf R) (V_seg (VM.seg R i 0)) y = V_ins (V_Rf R + x) := by
  have := (h.seg h.pos).win; have := k.lo; have := k.hi
  --> this✝¹ : V_d0 (V_Rf R) ≤ V_lo (V_seg (VM.seg R i 0)) ∧ V_lo (V_seg (VM.seg R i 0)) + V_n (V_seg (VM.seg R i 0)) ≤ V_d1 (V_Rf R)
  --> this✝ : 2 * V_d0 (V_Rf R) ≤ x;  this : x < 2 * V_d1 (V_Rf R)
  simp only [V_outs, V_out, Win] at *; generalize V_seg _ = s at *
  --> s : ℕ;  w : ¬(V_lo s ≤ x / 2 ∧ x / 2 < V_lo s + V_n s)
  --> this : V_d0 (V_Rf R) ≤ V_lo s ∧ V_lo s + V_n s ≤ V_d1 (V_Rf R)
  --> ⊢ ∃ y < 2 * (V_d1 (V_Rf R) - V_d0 (V_Rf R) - V_n s), V_ins (V_Rf R + if 2 * V_d0 (V_Rf R) + y < 2 * V_lo s then 2 * V_d0 (V_Rf R) + y else 2 * V_d0 (V_Rf R) + y + 2 * V_n s) = V_ins (V_Rf R + x)
  refine ⟨x - 2 * V_d0 (V_Rf R) - if x < 2 * V_lo s then 0 else 2 * V_n s, ?_, congrArg _ ?_⟩ <;> split_ifs <;> omega

end
end Kag.VM
end

section -- VM.Rows
/-! What the table `W` holds. -/
namespace Kag.VM
noncomputable section
open Numerics Finset Chance Lib
open Layout (om)

variable {d : Draw} {a f k x e j q R i l s p n t v I : ℕ}

theorem omg_eq (d : Draw) (a : ℕ) : V_run.omg d a = V_om d := by
  funext t y g c e; /-> t y g c e : ℕ  ⊢ V_run.omg d a t y g c e = V_om d t y g c e -/ exact ite_eq_right_iff.2 fun h => by simp only [V_run.oms, h]

theorem coef_eq (d : Draw) (a : ℕ) : V_run.coef d a = V_run.coef d 0 := by unfold V_run.coef V_run.d4; rw [omg_eq, omg_eq]

theorem om_eq (h : V_om d t v e j i < 2 ^ 31) :
    V_om d t v e j i - 2 ^ 30 = if j = 0 then (Rn_add (part d v) t e i - 2 ^ 50 : ℤ) else om d v t e (j - 1) i := by
  simp only [V_om, om] at *; split_ifs at * <;> omega

def whalf (d : Draw) (s x : ℕ) : ℕ := V_run.coef d 0 (V_ins (V_high (V_s1 s) + x)) (V_s1 s) (V_s2 s)
  (if V_more (V_s1 s) = 1 ∧ Win (s + V_more (V_s1 s)) x then 0 else 1) (wpos s x) (Rn_bits (part (part d 64) 0) (2 * (wpos s x / 256)))

def limb (d : Draw) (s x : ℕ) : ℤ := if Win s x then whalf d s x - 2 ^ 30 else 0

/-- the coefficient of half `x` in row `i` of matrix `R` -/
def wt (d : Draw) (R i x : ℕ) : ℤ := ∑ l ∈ range (V_RL R), 2 ^ (25 * l) * limb d (seg R i l) x

def Terms (d : Draw) (a : ℕ) : Prop := ∀ s < V_fs (a + 1) - V_fs a, V_run.term d a s ≤ 18446744073709551615

theorem bits_lt (d : Draw) (p : ℕ) : Rn_bits d p < 2 ^ 30 := by
  have := randint_lt d (3 * (p / 2)) (n := 1152921504606846976) (by omega)
  --> this : randint d (3 * (p / 2)) 1152921504606846976 < 1152921504606846976
  simp only [Rn_bits]; /-> ⊢ (if p % 2 = 0 then randint d (3 * (p / 2)) 1152921504606846976 % 1073741824 else randint d (3 * (p / 2)) 1152921504606846976 / 1073741824) < 2 ^ 30 -/ split_ifs <;> omega

theorem two_coefs {o y top r : ℕ} (hr : r < 2 ^ 30) (h : V_st x = 2 ∧ V_e n = V_e o ∧ V_k n ≠ 3 ∧ V_k o ≠ 3) :
    V_two o n (V_row x) y top (if V_lev x ≠ 0 then 576460752840294400 else if V_fresh x = 1 then randint (V_run.d4 d a) (3 * p) 1152921504606846976 else 1073741825 * r) =
      V_pack (V_run.coef d 0 n x y top (2 * p + 1) r) (V_run.coef d 0 o x y top (2 * p) r) := by
  simp only [V_two_eq, V_run.coef, V_big, L_code, h, if_true, if_false, Rn_bits, V_run.d4, Nat.mul_add_div two_pos, Nat.mul_div_right _ two_pos, Nat.reduceDiv, add_zero]
  have {o i u v w c} (h : u = v) : V_entry o i y top u w c = V_entry o i y top v w c := by rw [h]
  have e : 1073741825 * r / 32 % 33554432 = r / 32 := by rw [show 1073741825 * r / 32 = r / 32 + 33554432 * r by omega]; /-> ⊢ (r / 32 + 33554432 * r) % 33554432 = r / 32 -/ omega
  apply congrArg₂ <;> apply this <;> split_ifs <;> first | with_reducible exact e | (clear e; omega)

theorem dither_lt (d : Draw) (R p : ℕ) : dither d R p < 2 ^ 30 := by unfold dither; /-> ⊢ (if R = 1 then Rn_bits d p else Rn_bits (part d 0) (2 * (p / 256))) < 2 ^ 30 -/ split_ifs <;> apply bits_lt

theorem round_zero (d : Draw) (R p : ℕ) : round 0 (dither d R p) = 0 := limbs_zero (by have := dither_lt d R p; /-> this : dither d R p < 2 ^ 30  ⊢ dither d R p / 32 < 2 ^ 25 -/ omega)

theorem Seg.term (h : Seg R f a k s l) (T : Terms d a) :
    ∑ i ∈ range (V_n (V_seg s)), V_sq (V_run.W d a (V_base s - V_run.worg d a + i)) ≤ 7 * 2 ^ 60 ∧ V_run.term d a (s - V_fs a) =
      K_sub (V_n (V_seg s) % 4 * 2 ^ 62) (Kern.dot (V_run.W d a) (V_run.W d a) (V_base s - V_run.worg d a) 256 (V_n (V_seg s))) := by
  have := T (s - V_fs a) (by have := h.fs; /-> this : V_fs a ≤ s ∧ s < V_fs (a + 1)  ⊢ s - V_fs a < V_fs (a + 1) - V_fs a -/ omega)
  --> this : V_run.term d a (s - V_fs a) ≤ 18446744073709551615
  simp only [V_run.term, V_run.fs, Nat.add_sub_cancel' h.fs.1] at this ⊢
  --> this : (if ∑ x ∈ range (V_n (V_seg s)), V_sq (V_run.W d a (V_base s - V_run.worg d a + x)) ≤ 8070450532247928832 then K_sub (V_n (V_seg s) % 4 * 4611686018427387904) (Kern.dot (V_run.W d a) (V_run.W d a) (V_base s - V_run.worg d a) 256 (V_n (V_seg s))) else 18446744073709551615 + 1) ≤ 18446744073709551615
  --> ⊢ … ∧ (if ∑ i ∈ range (V_n (V_seg s)), V_sq (V_run.W d a (V_base s - V_run.worg d a + i)) ≤ 8070450532247928832 then K_sub (V_n (V_seg s) % 4 * 4611686018427387904) … else 18446744073709551615 + 1) = K_sub (V_n (V_seg s) % 4 * 2 ^ 62) (Kern.dot (V_run.W d a) (V_run.W d a) (V_base s - V_run.worg d a) 256 (V_n (V_seg s)))
  split_ifs at this ⊢ with k
  --> h : Seg R f a k✝ s l
  --> k : ∑ i ∈ range (V_n (V_seg s)), V_sq (V_run.W d a (V_base s - V_run.worg d a + i)) ≤ 8070450532247928832
  --> this : … ≤ 18446744073709551615
  --> ⊢ ∑ i ∈ range (V_n (V_seg s)), V_sq (V_run.W d a (V_base s - V_run.worg d a + i)) ≤ 7 * 2 ^ 60 ∧ K_sub (V_n (V_seg s) % 4 * 4611686018427387904) (Kern.dot (V_run.W d a) (V_run.W d a) (V_base s - V_run.worg d a) 256 (V_n (V_seg s))) = K_sub (V_n (V_seg s) % 4 * 2 ^ 62) (Kern.dot (V_run.W d a) (V_run.W d a) (V_base s - V_run.worg d a) 256 (V_n (V_seg s)))
  exacts [⟨k, rfl⟩, by omega]

def approx (t : ℕ) : Lx → ℕ → ℝ
  | (e, v, r, u), q => V_val (V_cm (J_kind t) e) r u (V_cw (V_cm (J_kind t) e) r u 0) * 2 ^ (P_sl t e v + 25 * q - 512 : ℤ)

theorem val_zero {m h : ℕ} (k : h < 2048) : V_val m i j h = 0 := by
  simp [V_val, V_chunk, show L_len h = 0 by unfold L_len; omega, show L_top h = 0 by unfold L_top; /-> ⊢ h / 16384 % 1125899906842624 = 0 -/ omega]

variable [S : Static]

theorem find_eq (hs : s < V_all) (h : V_base s ≤ p ∧ p < V_base (s + 1)) : V_region p = s := by
  have find (n r) (k : r ≤ s ∧ s ≤ r + n ∧ r + n < V_all) : V_find n r p = s := by
    induction n using Nat.strong_induction_on generalizing r with | _ n ih
    --> ih : ∀ m < n, ∀ (r : ℕ), r ≤ s ∧ s ≤ r + m ∧ r + m < V_all → V_find m r p = s
    have := @base_lt s (r + n / 2 + 1) _; have := @base_lt (r + n / 2 + 1) (s + 1) _
    --> this✝ : s ≤ V_all → V_base s < V_base (r + n / 2 + 1) → s < r + n / 2 + 1
    --> this : r + n / 2 + 1 ≤ V_all → V_base (r + n / 2 + 1) < V_base (s + 1) → r + n / 2 + 1 < s + 1
    rw [V_find_eq]; split_ifs
    --> h✝ : n = 0  ⊢ r = s
    exacts [by omega, ih _ (by omega) _ (by omega), ih _ (by omega) _ (by omega)]
  have := @base_lt V_all (s + 1) _; have := S.chk.2.1 (p / 512) (by omega)
  --> this✝ : V_all ≤ V_all → V_base V_all < V_base (s + 1) → V_all < s + 1
  --> this : V_base (V_low (V_page (p / 512))) ≤ 512 * (p / 512) ∧ V_low (V_page (p / 512)) + V_high (V_page (p / 512)) < V_all ∧ min (512 * (p / 512) + 512) (V_base V_all) ≤ V_base (V_low (V_page (p / 512)) + V_high (V_page (p / 512)) + 1)
  simp only [V_region_eq]; generalize V_low _ = r, V_high _ = n at *
  --> r n : ℕ
  --> this : V_base r ≤ 512 * (p / 512) ∧ r + n < V_all ∧ min (512 * (p / 512) + 512) (V_base V_all) ≤ V_base (r + n + 1)
  --> ⊢ (if n = 0 then r else V_find n r p) = s
  have := @base_lt s (r + n + 1) _; have := @base_lt r (s + 1) _
  --> this✝ : s ≤ V_all → V_base s < V_base (r + n + 1) → s < r + n + 1
  --> this : r ≤ V_all → V_base r < V_base (s + 1) → r < s + 1
  split; omega; apply find; /-> h✝ : ¬n = 0  ⊢ r ≤ s ∧ s ≤ r + n ∧ r + n < V_all -/ omega

theorem Seg.W (h : Seg R f a k s l) (hi : i < V_n (V_seg s)) : V_run.W d a (V_base s - V_run.worg d a + i) =
    V_pack (whalf d s (2 * (V_lo (V_seg s) + i) + 1)) (whalf d s (2 * (V_lo (V_seg s) + i))) := by
  have := h.base
  --> this : 128 * V_worg a + 65792 ≤ V_base s ∧ V_base s + V_n (V_seg s) ≤ V_base (s + 1)
  have e : V_run.worg d a = 128 * V_worg a := rfl
  rw [V_run.W, if_neg (by omega), ← add_assoc, Nat.add_sub_cancel' (by omega), V_run.wdith, V_run.word, coef_eq]
  simp only [find_eq (p := V_base s + i) h.lt (by omega), Nat.add_sub_cancel_left, if_pos hi, tsub_zero]
  rw [ite_eq_right_iff.2 (two_coefs (bits_lt _ _))]
  by_cases m : V_more (V_s1 s) = 1 <;>
  simp only [m, if_true, false_and, whalf, Win, wpos, V_run.d40, V_run.d4, Nat.mul_add_div two_pos, Nat.mul_div_right _ two_pos, Nat.reduceDiv, add_zero] <;>
  congr 2 <;> (try apply congrArg (Rn_bits _)) <;> omega

theorem Seg.small (h : Seg R f a k s l) (T : Terms d a) : Small (V_run.W d a) (V_base s - V_run.worg d a) (V_n (V_seg s)) :=
  ⟨fun _ hi => ⟨_, _, h.W hi⟩, (h.term T).1⟩

theorem Seg.half (h : Seg R f a k s l) (T : Terms d a) (hi : i < V_n (V_seg s)) (hx : x / 2 = V_lo (V_seg s) + i ∧ x % 2 + q = 1) :
    V_half (V_run.W d a (V_base s - V_run.worg d a + i)) q = whalf d s x := by
  have := (h.small T).valid i hi
  --> this : Valid (V_run.W d a (V_base s - V_run.worg d a + i))
  rw [h.W hi] at this ⊢; rw [this.pack]; /-> this : Valid (V_pack (whalf d s (2 * (V_lo (V_seg s) + i) + 1)) (whalf d s (2 * (V_lo (V_seg s) + i))))  ⊢ (if q % 2 = 0 then whalf d s (2 * (V_lo (V_seg s) + i) + 1) else whalf d s (2 * (V_lo (V_seg s) + i))) = whalf d s x -/ split_ifs <;> congr 1 <;> omega

theorem Row.wt (h : Row R i) (T : Terms d (V_Ra R)) (F : ℕ → ℤ)
    (k : ∀ l < V_RL R, ∀ top, (V_RL R ≤ l + 1 → top = 1) → (l + 1 < V_RL R → Win (VM.seg R i (l + 1)) x → top ≠ 1) →
      ∀ v < 2 ^ 31, v = V_run.coef d 0 (V_ins (V_Rf R + x)) (V_s1 (VM.seg R i l)) (V_s2 (VM.seg R i l)) top (wpos (VM.seg R i l) x)
        (Rn_bits (part (part d 64) 0) (2 * (wpos (VM.seg R i l) x / 256))) → v - 2 ^ 30 = F l - if top = 1 then 0 else 2 ^ 25 * F (l + 1)) :
    wt d R i x = if Win (VM.seg R i 0) x then F 0 else 0 := by
  have e (l) : VM.seg R i l + 1 = VM.seg R i (l + 1) := rfl
  refine (sum_congr rfl fun l hl => congrArg _ (ite_congr rfl (fun w => ?_) fun _ => rfl)).trans
    (telescope F (fun l => Win (VM.seg R i l) x) h.pos fun l hl => ?_)
  --> l : ℕ;  hl : l ∈ range (V_RL R);  w : Win (VM.seg R i l) x
  --> ⊢ ↑(whalf d (VM.seg R i l) x) - 2 ^ 30 = F l - if l + 1 < V_RL R ∧ Win (VM.seg R i (l + 1)) x then 2 ^ 25 * F (l + 1) else 0
  · have s := h.seg (mem_range.1 hl)
    --> s : Seg R (V_Rf R) (V_Ra R) (V_Rk R) (VM.seg R i l) l
    have lt : x / 2 - V_lo (V_seg (VM.seg R i l)) < V_n (V_seg (VM.seg R i l)) := by unfold Win at w; /-> w : V_lo (V_seg (VM.seg R i l)) ≤ x / 2 ∧ x / 2 < V_lo (V_seg (VM.seg R i l)) + V_n (V_seg (VM.seg R i l)) -/ omega
    rw [k l (mem_range.1 hl) (if l + 1 < V_RL R ∧ Win (VM.seg R i (l + 1)) x then 0 else 1) (by grind) (by grind) (whalf d _ x)]
    --> ⊢ (F l - if (if … then 0 else 1) = 1 then 0 else 2 ^ 25 * F (l + 1)) = F l - if l + 1 < V_RL R ∧ Win (VM.seg R i (l + 1)) x then 2 ^ 25 * F (l + 1) else 0
    · split_ifs <;> trivial
    --> ⊢ whalf d (VM.seg R i l) x < 2 ^ 31
    · rw [← s.half T lt (q := 1 - x % 2) (by unfold Win at w; omega)]; /-> ⊢ V_half (V_run.W d (V_Ra R) (V_base (VM.seg R i l) - V_run.worg d (V_Ra R) + (x / 2 - V_lo (V_seg (VM.seg R i l))))) (1 - x % 2) < 2 ^ 31 -/ exact ((s.small T).valid _ lt).half _
    --> ⊢ whalf d (VM.seg R i l) x = V_run.coef d 0 (V_ins (V_Rf R + x)) (V_s1 (VM.seg R i l)) (V_s2 (VM.seg R i l)) (if … then 0 else 1) (wpos (VM.seg R i l) x) (Rn_bits (part (part d 64) 0) (2 * (wpos (VM.seg R i l) x / 256)))
    · have := s.more
      --> this : if l + 1 < V_RL R then V_more (V_s1 (VM.seg R i l)) = 1 ∧ V_lo (V_seg (VM.seg R i l)) ≤ V_lo (V_seg (VM.seg R i l + 1)) ∧ V_lo (V_seg (VM.seg R i l + 1)) + V_n (V_seg (VM.seg R i l + 1)) ≤ V_lo (V_seg (VM.seg R i l)) + V_n (V_seg (VM.seg R i l)) else V_more (V_s1 (VM.seg R i l)) = 0
      rw [whalf, s.fmt]; congr 2; /-> ⊢ (V_more (V_s1 (VM.seg R i l)) = 1 ∧ Win (VM.seg R i l + V_more (V_s1 (VM.seg R i l))) x) = (l + 1 < V_RL R ∧ Win (VM.seg R i (l + 1)) x) -/ split_ifs at this with a <;> simp [this, a, e]
  --> l : ℕ;  hl : l + 1 < V_RL R  ⊢ Win (VM.seg R i (l + 1)) x → Win (VM.seg R i l) x
  · have := (h.seg (Nat.lt_of_succ_lt hl)).more
    --> this : if l + 1 < V_RL R then V_more (V_s1 (VM.seg R i l)) = 1 ∧ V_lo (V_seg (VM.seg R i l)) ≤ V_lo (V_seg (VM.seg R i l + 1)) ∧ V_lo (V_seg (VM.seg R i l + 1)) + V_n (V_seg (VM.seg R i l + 1)) ≤ V_lo (V_seg (VM.seg R i l)) + V_n (V_seg (VM.seg R i l)) else V_more (V_s1 (VM.seg R i l)) = 0
    rw [if_pos hl, e] at this; unfold Win; /-> this : V_more (V_s1 (VM.seg R i l)) = 1 ∧ V_lo (V_seg (VM.seg R i l)) ≤ V_lo (V_seg (VM.seg R i (l + 1))) ∧ V_lo (V_seg (VM.seg R i (l + 1))) + V_n (V_seg (VM.seg R i (l + 1))) ≤ …  ⊢ V_lo (V_seg (VM.seg R i (l + 1))) ≤ x / 2 ∧ x / 2 < V_lo (V_seg (VM.seg R i (l + 1))) + V_n (V_seg (VM.seg R i (l + 1))) → V_lo (V_seg (VM.seg R i l)) ≤ x / 2 ∧ x / 2 < V_lo (V_seg (VM.seg R i l)) + V_n (V_seg (VM.seg R i l)) -/ omega

theorem Row.pad (h : Row R i) (k : V_k (V_ins (V_Rf R + x)) = 3) : VM.wt d R i x = 0 :=
  sum_eq_zero fun l hl => by simp [limb, whalf, V_run.coef, (h.seg (mem_range.1 hl)).fmt, k]

theorem Row.mix {g γ c : ℕ} (h : Row R i) (T : Terms d (V_Ra R)) (hk : V_Rk R = 3 * t) (k : At (V_Rf R) x e j q) (hq : q < V_RL R)
    (hi : i = (g * V_G t + γ) * P_k (t + 1) + c) (hγ : γ < V_G t) (hc : c < P_k (t + 1)) :
    VM.wt d R i x = om d γ t g j c * 2 ^ (25 * q) := by
  have m := (VM.ok h.ok).2.2
  --> m : (if V_Rk R % 3 = 0 then V_mixok R (V_Rk R / 3) (V_Rf R) (V_Rs R) (V_RL R) else if V_Rk R % 3 = 1 then V_linok R (V_Rk R / 3) (V_Rf R) (V_Rs R) (V_RL R) else V_bigok R (V_Rk R / 3) (V_Rf R) (V_Rs R) (V_RL R)) = 1
  rw [if_pos (by omega), show V_Rk R / 3 = t by omega] at m
  --> m : V_mixok R t (V_Rf R) (V_Rs R) (V_RL R) = 1
  replace m := VM.ok m i h.hi; simp only [← VM.seg.eq_1] at m
  --> m : ∀ l < V_RL R, V_row (V_s1 (VM.seg R i l)) = i % P_k (t + 1) ∧ V_low (V_s2 (VM.seg R i l)) = t ∧ V_high (V_s2 (VM.seg R i l)) = i / P_k (t + 1) ∧ V_lo (V_seg (VM.seg R i l)) = V_d0 (V_Rf R) ∧ V_d0 (V_Rf R) + V_n (V_seg (VM.seg R i l)) = V_d1 (V_Rf R)
  have w (l) (hl : l < V_RL R) : Win (VM.seg R i l) x := by have := (m l hl).2.2.2; have := k.lo; have := k.hi; unfold Win; /-> this✝¹ : V_lo (V_seg (VM.seg R i l)) = V_d0 (V_Rf R) ∧ V_d0 (V_Rf R) + V_n (V_seg (VM.seg R i l)) = V_d1 (V_Rf R);  this✝ : 2 * V_d0 (V_Rf R) ≤ x;  this : x < 2 * V_d1 (V_Rf R)  ⊢ V_lo (V_seg (VM.seg R i l)) ≤ x / 2 ∧ x / 2 < V_lo (V_seg (VM.seg R i l)) + V_n (V_seg (VM.seg R i l)) -/ omega
  refine (h.wt T (fun l => if l ≤ q then om d γ t g j c * 2 ^ (25 * (q - l)) else 0) ?_).trans (by simp [w 0 h.pos])
  intro l hl top _ ht v hv e
  --> k : At (V_Rf R) x e✝ j q;  l : ℕ;  hl : l < V_RL R;  top : ℕ;  a✝ : V_RL R ≤ l + 1 → top = 1
  --> ht : l + 1 < V_RL R → Win (VM.seg R i (l + 1)) x → top ≠ 1;  v : ℕ;  hv : v < 2 ^ 31
  --> e : v = V_run.coef d 0 (V_ins (V_Rf R + x)) (V_s1 (VM.seg R i l)) (V_s2 (VM.seg R i l)) top (wpos (VM.seg R i l) x) (Rn_bits (part (part d 64) 0) (2 * (wpos (VM.seg R i l) x / 256)))
  --> ⊢ ↑v - 2 ^ 30 = (if l ≤ q then om d γ t g j c * 2 ^ (25 * (q - l)) else 0) - if top = 1 then 0 else 2 ^ 25 * if l + 1 ≤ q then om d γ t g j c * 2 ^ (25 * (q - (l + 1))) else 0
  obtain ⟨m1, m2, m3, -⟩ := m l hl
  --> m1 : V_row (V_s1 (VM.seg R i l)) = i % P_k (t + 1);  m2 : V_low (V_s2 (VM.seg R i l)) = t
  --> m3 : V_high (V_s2 (VM.seg R i l)) = i / P_k (t + 1)
  rw [show i % P_k (t + 1) = c by rw [hi, Nat.mul_add_mod_of_lt hc]] at m1
  --> m1 : V_row (V_s1 (VM.seg R i l)) = c
  rw [show i / P_k (t + 1) = g * V_G t + γ by rw [hi, grid_div hc]] at m3
  --> m3 : V_high (V_s2 (VM.seg R i l)) = g * V_G t + γ
  simp only [V_run.coef, k.k, (h.seg hl).st, (h.seg hl).lev, hk, Nat.mul_mod_right, Nat.reduceEqDiff, if_false, k.q, k.j, m1, m2, m3, omg_eq,
    grid_div hγ, Nat.mul_add_mod_of_lt hγ] at e
  --> e : v = if q = l then V_om d t γ g (j + 1) c else 1073741824
  rcases lt_trichotomy l q with a | rfl | a
  --> a : l < q
  · rw [e, if_neg a.ne', if_pos a.le, if_neg (ht (by omega) (w _ (by omega))), if_pos (by omega), show q - l = q - (l + 1) + 1 by omega]; /-> ⊢ ↑1073741824 - 2 ^ 30 = om d γ t g j c * 2 ^ (25 * (q - (l + 1) + 1)) - 2 ^ 25 * (om d γ t g j c * 2 ^ (25 * (q - (l + 1)))) -/ ring
  --> k : At (V_Rf R) x e✝ j l;  hq : l < V_RL R
  --> e : v = if l = l then V_om d t γ g (j + 1) c else 1073741824
  --> ⊢ ↑v - 2 ^ 30 = (if l ≤ l then om d γ t g j c * 2 ^ (25 * (l - l)) else 0) - if top = 1 then 0 else 2 ^ 25 * if l + 1 ≤ l then om d γ t g j c * 2 ^ (25 * (l - (l + 1))) else 0
  · rw [if_pos rfl] at e; subst e; rw [om_eq hv]; /-> e : ℕ;  k : At (V_Rf R) x e j l;  hv : V_om d t γ g (j + 1) c < 2 ^ 31  ⊢ (if j + 1 = 0 then ↑(Rn_add (part d γ) t g c) - 2 ^ 50 else om d γ t g (j + 1 - 1) c) = … -/ simp
  --> a : q < l
  · simp [e, a.ne, a.not_ge, a.not_gt]

theorem Row.round {X : ℝ} (h : Row R i) (T : Terms d (V_Ra R)) (hk : V_Rk R = 3 * t + s + 1 ∧ s < 2) (k : At (V_Rf R) x e j q)
    (h0 : ¬Win (VM.seg R i 0) x → X = 0) (h1 : ∀ l < V_RL R, ∀ top, ∀ u < 2 ^ 25, IsLimb X l top u
      ((if s = 0 then V_lin else V_big) (V_ins (V_Rf R + x)) (V_row (V_s1 (VM.seg R i l))) (V_s2 (VM.seg R i l)) top u)) :
    VM.wt d R i x = round X (dither (part d 64) (P_wR (2 * t + s)) (wpos (VM.seg R i 0) x)) := by
  have hU := dither_lt (part d 64) (P_wR (2 * t + s)) (wpos (VM.seg R i 0) x)
  --> hU : dither (part d 64) (P_wR (2 * t + s)) (wpos (VM.seg R i 0) x) < 2 ^ 30
  refine (h.wt T (fun l => limbs X l (if l = 0 then dither (part d 64) (P_wR (2 * t + s)) (wpos (VM.seg R i 0) x) / 32 else 2 ^ 24)) ?_).trans
    (ite_eq_left_iff.2 fun w => (h0 w ▸ round_zero _ _ _).symm)
  intro l hl top _ _ v hv e
  --> k : At (V_Rf R) x e✝ j q;  l : ℕ;  hl : l < V_RL R;  top : ℕ;  a✝¹ : V_RL R ≤ l + 1 → top = 1
  --> a✝ : l + 1 < V_RL R → Win (VM.seg R i (l + 1)) x → top ≠ 1;  v : ℕ;  hv : v < 2 ^ 31
  --> e : v = V_run.coef d 0 (V_ins (V_Rf R + x)) (V_s1 (VM.seg R i l)) (V_s2 (VM.seg R i l)) top (wpos (VM.seg R i l) x) (Rn_bits (part (part d 64) 0) (2 * (wpos (VM.seg R i l) x / 256)))
  --> ⊢ ↑v - 2 ^ 30 = limbs X l (if l = 0 then dither (part d 64) (P_wR (2 * t + s)) (wpos (VM.seg R i 0) x) / 32 else 2 ^ 24) - if top = 1 then 0 else 2 ^ 25 * limbs X (l + 1) (if l + 1 = 0 then dither (part d 64) (P_wR (2 * t + s)) (wpos (VM.seg R i 0) x) / 32 else 2 ^ 24)
  refine (?_ : IsLimb X l top _ v) hv
  --> ⊢ IsLimb X l top … v
  convert h1 l hl top _ _
  swap; /-> ⊢ (if l = 0 then dither (part d 64) (P_wR (2 * t + s)) (wpos (VM.seg R i 0) x) / 32 else 2 ^ 24) < 2 ^ 25 -/ split_ifs <;> omega
  --> ⊢ v = (if s = 0 then V_lin else V_big) (V_ins (V_Rf R + x)) (V_row (V_s1 (VM.seg R i l))) (V_s2 (VM.seg R i l)) top …
  have f := ((h.seg hl).dith.resolve_left (by omega)).2.2
  --> f : V_fresh (V_s1 (VM.seg R i l)) = if P_wR (V_Rk R - V_Rk R / 3 - 1) = 1 then 1 else 0
  rw [show V_Rk R - V_Rk R / 3 - 1 = 2 * t + s by omega] at f
  --> f : V_fresh (V_s1 (VM.seg R i l)) = if P_wR (2 * t + s) = 1 then 1 else 0
  simp only [e, V_run.coef, k.k, (h.seg hl).st, (h.seg hl).lev, f, show V_Rk R % 3 = s + 1 by omega]
  obtain rfl | rfl : s = 0 ∨ s = 1 := by omega
  all_goals cases l <;> simp [dither, V_run.d4]

theorem coef_ok (ht : t < J_T) (he : e < P_edges t) (hi : i < V_slots (J_kind t) e) (hj : j < P_mixed t (P_from t e)) :
    V_coefok (J_kind t) e i j = 1 := by
  have := S.chk.2.2.2.1 t ht
  --> this : J_kind t < V_kinds ∧ P_edges t ≤ 1024
  have h := S.chk.2.2.2.2.1 (J_kind t * 1024 + e) (by omega)
  --> h : J_edges ((J_kind t * 1024 + e) / 1024) ≤ (J_kind t * 1024 + e) % 1024 ∨ ∀ r < V_slots ((J_kind t * 1024 + e) / 1024) ((J_kind t * 1024 + e) % 1024), ∀ u < J_mixed ((J_kind t * 1024 + e) / 1024) (J_from ((J_kind t * 1024 + e) / 1024) ((J_kind t * 1024 + e) % 1024)), V_coefok ((J_kind t * 1024 + e) / 1024) ((J_kind t * 1024 + e) % 1024) r u = 1
  rw [grid_div (by omega), Nat.mul_add_mod_of_lt (by omega)] at h
  --> h : J_edges (J_kind t) ≤ e ∨ ∀ r < V_slots (J_kind t) e, ∀ u < J_mixed (J_kind t) (J_from (J_kind t) e), V_coefok (J_kind t) e r u = 1
  exact h.resolve_left he.not_ge i hi j hj

theorem Row.lin {e' : ℕ} (h : Row R i) (hk : V_Rk R = 3 * t + 1) (he : V_Rx R = e) (hv : V_Ry R = v) (k : At (V_Rf R) x e' j q) :
    (¬Win (VM.seg R i 0) x → V_cw (V_cm (J_kind t) e) i j 0 = 0) ∧ ∀ d, Terms d (V_Ra R) →
      VM.wt d R i x = VM.round (approx t (e, v, i, j) q) (dither (part d 64) (P_wR (2 * t)) (wpos (VM.seg R i 0) x)) := by
  have m := (VM.ok h.ok).2.2
  --> m : (if V_Rk R % 3 = 0 then V_mixok R (V_Rk R / 3) (V_Rf R) (V_Rs R) (V_RL R) else if V_Rk R % 3 = 1 then V_linok R (V_Rk R / 3) (V_Rf R) (V_Rs R) (V_RL R) else V_bigok R (V_Rk R / 3) (V_Rf R) (V_Rs R) (V_RL R)) = 1
  rw [if_neg (by omega), if_pos (by omega), show V_Rk R / 3 = t by omega] at m
  --> m : V_linok R t (V_Rf R) (V_Rs R) (V_RL R) = 1
  obtain ⟨m, m'⟩ := VM.ok m i h.hi
  --> m : ∀ l < V_RL R, V_row (V_s1 (V_Rs R + i * V_RL R + l)) = i ∧ V_low (V_s2 (V_Rs R + i * V_RL R + l)) = V_cm (J_kind t) (V_Rx R) ∧ V_high (V_s2 (V_Rs R + i * V_RL R + l)) + 25 * l = P_sl t (V_Rx R) (V_Ry R) + 3072
  --> m' : ∀ x < V_outs (V_Rf R) (V_seg (V_Rs R + i * V_RL R)), V_linout (V_cm (J_kind t) (V_Rx R)) i (V_out (V_Rf R) (V_seg (V_Rs R + i * V_RL R)) x) = 0
  simp only [← VM.seg.eq_1, he, hv] at m m'
  --> m : ∀ l < V_RL R, V_row (V_s1 (VM.seg R i l)) = i ∧ V_low (V_s2 (VM.seg R i l)) = V_cm (J_kind t) e ∧ V_high (V_s2 (VM.seg R i l)) + 25 * l = P_sl t e v + 3072
  --> m' : ∀ x < …, V_linout (V_cm (J_kind t) e) i … = 0
  refine (fun a b => ⟨a, b a⟩ : ∀ {a b}, a → (a → b) → a ∧ b) (fun w => ?_) fun h0 d T =>
    h.round T (s := 0) ⟨hk, two_pos⟩ k (fun w => by rw [approx, h0 w, val_zero (by omega), zero_mul]) fun l hl top u hu => ?_
  --> w : ¬Win (VM.seg R i 0) x  ⊢ V_cw (V_cm (J_kind t) e) i j 0 = 0
  · obtain ⟨y, hy, e⟩ := h.out k w
    --> he : V_Rx R = e✝
    --> m : ∀ l < V_RL R, V_row (V_s1 (VM.seg R i l)) = i ∧ V_low (V_s2 (VM.seg R i l)) = V_cm (J_kind t) e✝ ∧ … = P_sl t e✝ v + 3072
    --> m' : ∀ x < …, V_linout (V_cm (J_kind t) e✝) i … = 0;  y : ℕ
    --> hy : y < V_outs (V_Rf R) (V_seg (VM.seg R i 0))
    --> e : V_out (V_Rf R) (V_seg (VM.seg R i 0)) y = V_ins (V_Rf R + x)
    --> ⊢ V_cw (V_cm (J_kind t) e✝) i j 0 = 0
    have := (congrArg _ e).symm.trans (m' y hy)
    --> this : V_linout (V_cm (J_kind t) e✝) i (V_ins (V_Rf R + x)) = 0
    rwa [V_linout, if_neg k.k, k.j] at this
  --> h0 : ¬Win (VM.seg R i 0) x → V_cw (V_cm (J_kind t) e) i j 0 = 0;  d : Draw;  T : Terms d (V_Ra R)
  --> l : ℕ;  hl : l < V_RL R;  top u : ℕ;  hu : u < 2 ^ 25
  --> ⊢ IsLimb (approx t (e, v, i, j) q) l top u ((if 0 = 0 then V_lin else V_big) (V_ins (V_Rf R + x)) (V_row (V_s1 (VM.seg R i l))) (V_s2 (VM.seg R i l)) top u)
  · obtain ⟨m1, m2, m3⟩ := m l hl
    --> m1 : V_row (V_s1 (VM.seg R i l)) = i;  m2 : V_low (V_s2 (VM.seg R i l)) = V_cm (J_kind t) e
    --> m3 : V_high (V_s2 (VM.seg R i l)) + 25 * l = P_sl t e v + 3072
    simp only [if_true, V_lin, m1, m2, k.j, k.q]
    --> ⊢ IsLimb (approx t (e, v, i, j) q) l top u (V_limb (V_cm (J_kind t) e) i j (V_cw (V_cm (J_kind t) e) i j 0) 0 (25 * q + V_high (V_s2 (VM.seg R i l))) top u)
    refine isLimb hu ?_
    --> ⊢ approx t (e, v, i, j) q = (-1) ^ 0 * V_val (V_cm (J_kind t) e) i j (V_cw (V_cm (J_kind t) e) i j 0) * 2 ^ (↑… + 25 * ↑l - 3584)
    rw [approx, pow_zero, one_mul]; congr 2; /-> ⊢ ↑(P_sl t e v) + 25 * ↑q - 512 = ↑(25 * q + V_high (V_s2 (VM.seg R i l))) + 25 * ↑l - 3584 -/ omega

open Classical in
theorem Row.big {r : ℕ} (h : Row R i) (hk : V_Rk R = 3 * t + 2) (hn : V_Rx R = P_to t e) (hI : V_Ry R = cl (t + 1) (P_to t e) r)
    (k : At (V_Rf R) x e j q) (he : e < P_edges t) (hr : L_start (J_ty (t + 1) (P_to t e)) (cl (t + 1) (P_to t e) r) + i = r)
    (hK : j < L_start (J_ty (J_prev t) (P_from t e)) (min (J_keep t e (cl (t + 1) (P_to t e) r)) (P_reach t e)) ↔ Kept t e r j)
    (ho : V_ins (V_Rf R + x) / 2 ^ 49 + 2 * P_sl t e (band t (P_from t e) j) =
      L_code (L_cs (J_view (J_kind t) e)) j + 2 * (P_ex (J_prev t) (P_from t e) (cl (J_prev t) (P_from t e) j) + d2 t e j + 25 * q + 1024)) :
    (¬Win (VM.seg R i 0) x → Kept t e r j → L_view (J_view (J_kind t) e) r j = 0) ∧ ∀ d, Terms d (V_Ra R) → VM.wt d R i x =
      VM.round (if Kept t e r j then xB t (e, r, j) q else 0) (dither (part d 64) (P_wR (2 * t + 1)) (wpos (VM.seg R i 0) x)) := by
  have m := (VM.ok h.ok).2.2
  --> m : (if V_Rk R % 3 = 0 then V_mixok R (V_Rk R / 3) (V_Rf R) (V_Rs R) (V_RL R) else if V_Rk R % 3 = 1 then V_linok R (V_Rk R / 3) (V_Rf R) (V_Rs R) (V_RL R) else V_bigok R (V_Rk R / 3) (V_Rf R) (V_Rs R) (V_RL R)) = 1
  rw [if_neg (by omega), if_neg (by omega), show V_Rk R / 3 = t by omega] at m
  --> m : V_bigok R t (V_Rf R) (V_Rs R) (V_RL R) = 1
  obtain ⟨m, m1, m'⟩ := VM.ok m
  --> m : ∀ i < V_Rn R, V_seg (V_Rs R + i * V_RL R) = V_seg (V_Rs R) ∧ ∀ l < V_RL R, V_row (V_s1 (V_Rs R + i * V_RL R + l)) = L_start (J_ty (t + 1) (V_Rx R)) (V_Ry R) + i ∧ V_low (V_s2 (V_Rs R + i * V_RL R + l)) = V_low (V_s2 (V_Rs R)) ∧ V_high (V_s2 (V_Rs R + i * V_RL R + l)) + 25 * l + P_ex (t + 1) (V_Rx R) (V_Ry R) = P_d (t + 1) (V_Rx R) (V_Ry R) + 2048
  --> m1 : ∀ e < P_edges t, P_to t e ≠ V_Rx R ∨ V_high (V_edge (V_low (V_s2 (V_Rs R)) + e)) = J_view (J_kind t) e ∧ L_mat (J_view (J_kind t) e) < 1048576 ∧ V_low (V_edge (V_low (V_s2 (V_Rs R)) + e)) = L_start (J_ty (J_prev t) (P_from t e)) (min (J_keep t e (V_Ry R)) (P_reach t e))
  --> m' : ∀ x < V_outs (V_Rf R) (V_seg (V_Rs R)), V_bigout (V_low (V_s2 (V_Rs R))) (L_start (J_ty (t + 1) (V_Rx R)) (V_Ry R)) (L_start (J_ty (t + 1) (V_Rx R)) (V_Ry R) + V_Rn R) (V_out (V_Rf R) (V_seg (V_Rs R)) x) = 1
  obtain ⟨m0, m⟩ := m i h.hi
  --> m0 : V_seg (V_Rs R + i * V_RL R) = V_seg (V_Rs R)
  --> m : ∀ l < V_RL R, V_row (V_s1 (V_Rs R + i * V_RL R + l)) = L_start (J_ty (t + 1) (V_Rx R)) (V_Ry R) + i ∧ V_low (V_s2 (V_Rs R + i * V_RL R + l)) = V_low (V_s2 (V_Rs R)) ∧ V_high (V_s2 (V_Rs R + i * V_RL R + l)) + 25 * l + P_ex (t + 1) (V_Rx R) (V_Ry R) = P_d (t + 1) (V_Rx R) (V_Ry R) + 2048
  obtain ⟨e1, e2, e3⟩ := (m1 e he).neg_resolve_left hn.symm
  --> e1 : V_high (V_edge (V_low (V_s2 (V_Rs R)) + e)) = J_view (J_kind t) e
  --> e2 : L_mat (J_view (J_kind t) e) < 1048576
  --> e3 : V_low (V_edge (V_low (V_s2 (V_Rs R)) + e)) = L_start (J_ty (J_prev t) (P_from t e)) (min (J_keep t e (V_Ry R)) (P_reach t e))
  simp only [← VM.seg.eq_1, hn, hI, hr, ← m0] at m m' e3
  --> m : ∀ l < V_RL R, V_row (V_s1 (VM.seg R i l)) = r ∧ V_low (V_s2 (VM.seg R i l)) = V_low (V_s2 (V_Rs R)) ∧ V_high (V_s2 (VM.seg R i l)) + 25 * l + P_ex (t + 1) (P_to t e) (cl (t + 1) (P_to t e) r) = P_d (t + 1) (P_to t e) (cl (t + 1) (P_to t e) r) + 2048
  --> m' : ∀ x < V_outs (V_Rf R) (V_seg (V_Rs R + i * V_RL R)), V_bigout (V_low (V_s2 (V_Rs R))) (L_start (J_ty (t + 1) (P_to t e)) (cl (t + 1) (P_to t e) r)) (L_start (J_ty (t + 1) (P_to t e)) (cl (t + 1) (P_to t e) r) + V_Rn R) (V_out (V_Rf R) (V_seg (V_Rs R + i * V_RL R)) x) = 1
  --> e3 : … = L_start (J_ty (J_prev t) (P_from t e)) (min (J_keep t e (cl (t + 1) (P_to t e) r)) (P_reach t e))
  clear m0 m1
  refine (fun a b => ⟨a, b a⟩ : ∀ {a b}, a → (a → b) → a ∧ b) (fun w K => ?_) fun h0 d T =>
    h.round T (s := 1) ⟨hk, one_lt_two⟩ k (fun w => ite_eq_right_iff.2 fun K => by simp [xB, h0 w K]) fun l hl top u hu => ?_
  --> w : ¬Win (VM.seg R i 0) x;  K : Kept t e r j  ⊢ L_view (J_view (J_kind t) e) r j = 0
  · obtain ⟨y, hy, e⟩ := h.out k w
    --> hn : V_Rx R = P_to t e✝;  hI : V_Ry R = cl (t + 1) (P_to t e✝) r;  k : At (V_Rf R) x e✝ j q
    --> he : e✝ < P_edges t;  hr : L_start (J_ty (t + 1) (P_to t e✝)) (cl (t + 1) (P_to t e✝) r) + i = r
    --> hK : j < L_start (J_ty (J_prev t) (P_from t e✝)) (min (J_keep t e✝ (cl (t + 1) (P_to t e✝) r)) (P_reach t e✝)) ↔ Kept t e✝ r j
    --> ho : V_ins (V_Rf R + x) / 2 ^ 49 + 2 * P_sl t e✝ (band t (P_from t e✝) j) = L_code (L_cs (J_view (J_kind t) e✝)) j + 2 * (P_ex (J_prev t) (P_from t e✝) (cl (J_prev t) (P_from t e✝) j) + d2 t e✝ j + 25 * q + 1024)
    --> e1 : V_high (V_edge (V_low (V_s2 (V_Rs R)) + e✝)) = J_view (J_kind t) e✝
    --> e2 : L_mat (J_view (J_kind t) e✝) < 1048576
    --> m : ∀ l < V_RL R, V_row (V_s1 (VM.seg R i l)) = r ∧ … ∧ … + P_ex (t + 1) (P_to t e✝) (cl (t + 1) (P_to t e✝) r) = P_d (t + 1) (P_to t e✝) (cl (t + 1) (P_to t e✝) r) + 2048
    --> m' : ∀ x < …, V_bigout (V_low (V_s2 (V_Rs R))) (L_start (J_ty (t + 1) (P_to t e✝)) (cl (t + 1) (P_to t e✝) r)) (L_start (J_ty (t + 1) (P_to t e✝)) (cl (t + 1) (P_to t e✝) r) + V_Rn R) … = 1
    --> e3 : V_low (V_edge (V_low (V_s2 (V_Rs R)) + e✝)) = L_start (J_ty (J_prev t) (P_from t e✝)) (min (J_keep t e✝ (cl (t + 1) (P_to t e✝) r)) (P_reach t e✝))
    --> K : Kept t e✝ r j;  y : ℕ;  hy : y < V_outs (V_Rf R) (V_seg (VM.seg R i 0))
    --> e : V_out (V_Rf R) (V_seg (VM.seg R i 0)) y = V_ins (V_Rf R + x)
    --> ⊢ L_view (J_view (J_kind t) e✝) r j = 0
    have := (VM.ok ((congrArg (V_bigout _ _ _) e).symm.trans (m' y hy))).resolve_left k.k
    --> this : V_low (V_edge (V_low (V_s2 (V_Rs R)) + V_e (V_ins (V_Rf R + x)))) ≤ V_j (V_ins (V_Rf R + x)) ∨ L_mat (V_high (V_edge (V_low (V_s2 (V_Rs R)) + V_e (V_ins (V_Rf R + x))))) < 64 ∧ (V_j (V_ins (V_Rf R + x)) < L_start (J_ty (t + 1) (P_to t e✝)) (cl (t + 1) (P_to t e✝) r) ∨ L_start (J_ty (t + 1) (P_to t e✝)) (cl (t + 1) (P_to t e✝) r) + V_Rn R ≤ V_j (V_ins (V_Rf R + x)))
    rw [k.e, k.j, e1, e3] at this
    --> this : L_start (J_ty (J_prev t) (P_from t e✝)) (min (J_keep t e✝ (cl (t + 1) (P_to t e✝) r)) (P_reach t e✝)) ≤ j ∨ L_mat (J_view (J_kind t) e✝) < 64 ∧ (j < … ∨ … ≤ j)
    obtain ⟨a, b⟩ := this.resolve_left (hK.2 K).not_ge
    --> a : L_mat (J_view (J_kind t) e✝) < 64
    --> b : j < L_start (J_ty (t + 1) (P_to t e✝)) (cl (t + 1) (P_to t e✝) r) ∨ L_start (J_ty (t + 1) (P_to t e✝)) (cl (t + 1) (P_to t e✝) r) + V_Rn R ≤ j
    have : r ≠ j := by have := h.hi; /-> this : i < V_Rn R -/ omega
    simp [L_view, val_id a, this, this.symm]
  --> h0 : ¬Win (VM.seg R i 0) x → Kept t e r j → L_view (J_view (J_kind t) e) r j = 0;  d : Draw
  --> T : Terms d (V_Ra R);  l : ℕ;  hl : l < V_RL R;  top u : ℕ;  hu : u < 2 ^ 25
  --> ⊢ IsLimb … l top u ((if 1 = 0 then V_lin else V_big) (V_ins (V_Rf R + x)) (V_row (V_s1 (VM.seg R i l))) (V_s2 (VM.seg R i l)) top u)
  obtain ⟨m1, m2, m3⟩ := m l hl
  --> m1 : V_row (V_s1 (VM.seg R i l)) = r;  m2 : V_low (V_s2 (VM.seg R i l)) = V_low (V_s2 (V_Rs R))
  --> m3 : V_high (V_s2 (VM.seg R i l)) + 25 * l + P_ex (t + 1) (P_to t e) (cl (t + 1) (P_to t e) r) = P_d (t + 1) (P_to t e) (cl (t + 1) (P_to t e) r) + 2048
  simp only [one_ne_zero, if_false, V_big, V_entry_eq, m1, m2, k.j, k.e, e1, e3, hK]
  by_cases K : Kept t e r j
  swap; rw [if_neg K, if_neg K]; /-> K : ¬Kept t e r j  ⊢ IsLimb 0 l top u 1073741824 -/ exact isLimb_zero hu
  --> K : Kept t e r j  ⊢ (long)
  rw [if_pos K, if_pos K]; refine isLimb hu ?_
  rw [val_lib e2, xB, L_view, unit2, unit, unit, L_sc, L_sc, exp_eq, exp_eq, apply_ite₂ (L_val _), pow_add (-1), d3]
  generalize V_ins _ = o, L_code (L_cs _) j = c, L_code (L_rs _) r = b, ite (L_tr _ = 0) (L_val _ _ _) _ = y at *
  --> o c b : ℕ;  y : ℝ;  ho : o / 2 ^ 49 + … = c + …  ⊢ (long)
  rw [show V_sg o = c % 2 by unfold V_sg; omega, ← neg_one_pow_eq_pow_mod_two]
  have (A B C : ℤ) (D E F G H : ℕ) (h : C = A + B + D + E + G - F - H) : ((-1) ^ b * 2 ^ A * y * ((-1) ^ c * 2 ^ B) *
      (2 ^ D * 2 ^ E / 2 ^ F) * 2 ^ G / 2 ^ H : ℝ) = (-1) ^ b * (-1) ^ c * y * 2 ^ C := by
    simp only [h, zpow_add₀ (two_ne_zero' ℝ), zpow_sub₀ (two_ne_zero' ℝ), zpow_natCast]; /-> ⊢ … = (-1) ^ b * (-1) ^ c * y * (2 ^ A * 2 ^ B * 2 ^ D * 2 ^ E * 2 ^ G / 2 ^ F / 2 ^ H) -/ ring
  apply this; unfold V_ex; /-> ⊢ ↑(b / 2 + o / 1125899906842624 + V_high (V_s2 (VM.seg R i l))) + 25 * ↑l - 3584 = ↑(b / 2) - 512 + (↑(c / 2) - 512) + ↑(P_ex (J_prev t) (P_from t e) (cl (J_prev t) (P_from t e) j)) + ↑(d2 t e j + 512) + ↑(P_d (t + 1) (P_to t e) (cl (t + 1) (P_to t e) r) + 25 * q) - ↑(P_sl t e (band t (P_from t e) j)) - ↑(P_ex (t + 1) (P_to t e) (cl (t + 1) (P_to t e) r)) -/ omega

end
end Kag.VM
end

section -- VM.Core
/-! What the table `mem` holds: each entry is a rounded product of a row and an earlier line. -/
namespace Kag.VM
noncomputable section
open Numerics Finset Chance V_run.group

variable {d : Draw} {a g B C u v u' v' f k x y w e j q R i l s p n m : ℕ} {z : ℤ} {H : ℕ → ℤ}

theorem mem_digits {b : ℕ} (h : V_k (mem.op d b a g p) < 3) : mem d b a g p = if V_k (mem.op d b a g p) = 0 then
    mem.pair d b a g p (mem.rand d b a g p p) else mem.both d b a g p (V_ins (V_high (mem.b1 d b a g p) + (2 * mem.i d b a g p + 1))) := by
  rw [mem_eq, if_pos (c := _ < 5) (by omega), mem.slow, if_neg (c := _ = 4) (by omega)]

structure Fits (d : Draw) (a g : ℕ) : Prop where
  lt : g < P_G a
  adds : ∀ t < P_first (a + 1) - P_first a, adds d (V_batch a) a g (P_first a + t) = 1
  terms : Terms d (V_batch a)
  norms : ∀ b < V_fb (a + 1) - V_fb a, norms d (V_batch a) a g b < 18446744073709551615

def zd (d : Draw) (a g B u v x : ℕ) : ℤ := dig (mem d (V_batch a) a g (line a B u v + x / 2)) x

def lineSq (d : Draw) (a g B u v : ℕ) : ℕ := V_run.group.norm d (V_batch a) a g (line a B u v + V_d0 (V_fmt B)) (V_d1 (V_fmt B) - V_d0 (V_fmt B))

def Holds (d : Draw) (a g B u v e j Q : ℕ) (z : ℤ) : Prop := V_Q B e j = Q ∧ ∀ q < Q, zd d a g B u v (V_pos B e j q) = digit Q q z

def out (d : Draw) (B p : ℕ) (x : ℝ) : ℤ :=
  if V_mode (V_b2 B) = 2 then rnd x (Rn_bits d p / 2 ^ 14 * 2 ^ 14) + V_w B * (Rn_noise d p - 256)
  else rnd x (dither d (if V_mode (V_b2 B) = 0 then 0 else 1) p)

def added (d : Draw) (a g B u y : ℕ) : ℤ := if V_mode (V_b2 B) = 2 ∨ V_add (V_b2 B) = 0 then 0 else plus d (V_batch a) a g B u y - 2 ^ 30

theorem sum_grid {M : Type} [AddCommMonoid M] (F : ℕ → M) (n m : ℕ) : ∑ i ∈ range (n * m), F i = ∑ u ∈ range n, ∑ v ∈ range m, F (u * m + v) := by
  induction n with
  | zero => simp
  | succ n ih => rw [add_one_mul, sum_range_add, ih, sum_range_succ]

theorem sum_pairs (F : ℕ → ℤ) (a n : ℕ) : ∑ x ∈ Ico (2 * a) (2 * (a + n)), F x = ∑ k ∈ range n, (F (2 * (a + k)) + F (2 * (a + k) + 1)) := by
  rw [sum_Ico_eq_sum_range, show 2 * (a + n) - 2 * a = n * 2 by omega, sum_grid]
  --> ⊢ ∑ u ∈ range n, ∑ v ∈ range 2, F (2 * a + (u * 2 + v)) = ∑ k ∈ range n, (F (2 * (a + k)) + F (2 * (a + k) + 1))
  simp [sum_range_succ, add_mul, mul_comm, add_assoc]

theorem zd_pair : zd d a g B u v (2 * (i + k)) = dig (mem d (V_batch a) a g (line a B u v + i + k)) 0 ∧
    zd d a g B u v (2 * (i + k) + 1) = dig (mem d (V_batch a) a g (line a B u v + i + k)) 1 := by
  simp [zd, dig, V_half, add_assoc, Nat.mul_add_div]

theorem norms_eq (h : V_fb a ≤ B) (k : 128 * V_org a ≤ V_base B) :
    norms d (V_batch a) a g (B - V_fb a) = ∑ u ∈ range (V_nu B), ∑ v ∈ range (V_nv (V_b1 B)), coarse d (V_batch a) a g (lineSq d a g B u v) := by
  simp only [norms, Nat.add_sub_cancel' h, sum_grid, lineSq, line, addr, V_run.group.org, Nat.sub_add_comm k, add_right_comm]

theorem W_zero (h : k < V_n w) : V_run.W d (V_batch a) (256 + k) = 4611686019501129728 := if_pos (by unfold V_n at h; /-> h : k < w / 262144 % 65536  ⊢ 256 + k < 65792 -/ omega)

theorem valid_zero : ∀ k < V_n w, Valid (V_run.W d (V_batch a) (256 + k)) := fun _ h => by simp [W_zero h, Valid, V_low, V_high]

theorem dig_zero (h : k < V_n w) (x : ℕ) : dig (V_run.W d (V_batch a) (256 + k)) x = 0 := by simp [W_zero h, dig, V_half, V_low, V_high]

variable [S : Static]

theorem noise_lt (d : Draw) (p : ℕ) : Rn_noise d p < 512 := by
  simp only [Rn_noise, Rn_slow]; split_ifs
  --> h✝¹ : Rn_tab (Rn_bits d p % 16384) = 0
  --> h✝ : randint d (p + p / 2 + 1) 9223372036854775808 / 512 < Rn_thr (randint d (p + p / 2 + 1) 9223372036854775808 % 512)
  --> ⊢ randint d (p + p / 2 + 1) 9223372036854775808 % 512 < 512
  exacts [by omega, (S.rand.1.2 _ (by omega)).1, S.rand.1.1 _ (by omega)]

namespace Line
variable (h : Line a B u v)
include h

theorem decode (hi : i < V_len (V_fmt B)) (d : Draw) (g : ℕ) : letI p := line a B u v + i
    mem.B d (V_batch a) a g p = B ∧ mem.b1 d (V_batch a) a g p = V_b1 B ∧ mem.b2 d (V_batch a) a g p = V_b2 B ∧ mem.i d (V_batch a) a g p = i ∧ mem.at d (V_batch a) a g p = line a B u v ∧
    mem.op d (V_batch a) a g p = V_ins (V_fmt B + 2 * i) ∧ mem.u d (V_batch a) a g p = u ∧ mem.v d (V_batch a) a g p = v := by
  have e : V_run.group.org d (V_batch a) a g + (line a B u v + i) = addr B u v + i := by rw [← h.eq, add_assoc, V_run.group.org]
  have b : mem.B d (V_batch a) a g (line a B u v + i) = B := find_eq (h.lt.trans_le S.chk.1.1) (by have := h.le; /-> this : V_base B ≤ addr B u v ∧ addr B u v + V_len (V_fmt B) ≤ V_base (B + 1)  ⊢ V_base B ≤ V_run.group.org d (V_batch a) a g + (line a B u v + i) ∧ V_run.group.org d (V_batch a) a g + (line a B u v + i) < V_base (B + 1) -/ omega)
  simp only [mem.at, mem.op, mem.i, mem.u, mem.v, mem.off, mem.b1, mem.b2, b, e, addr, add_assoc, Nat.add_sub_cancel_left, (block_ok h.lt).1,
    grid_div hi, Nat.mul_add_mod_of_lt hi, grid_div h.hv, Nat.mul_add_mod_of_lt h.hv, Nat.add_sub_cancel, ← V_fmt.eq_1, and_self]

omit S in
theorem le_lim (F : Fits d a g) : lineSq d a g B u v ≤ 8070450532247928832 := by
  have := F.norms (B - V_fb a) (by have := h.fb; /-> this : V_fb a ≤ B ∧ B < V_fb (a + 1)  ⊢ B - V_fb a < V_fb (a + 1) - V_fb a -/ omega)
  --> this : norms d (V_batch a) a g (B - V_fb a) < 18446744073709551615
  rw [norms_eq h.fb.1 h.org] at this
  --> this : ∑ u ∈ range (V_nu B), ∑ v ∈ range (V_nv (V_b1 B)), coarse d (V_batch a) a g (lineSq d a g B u v) < 18446744073709551615
  have := ((le_sum _ h.hv).trans_lt ((le_sum _ h.hu).trans_lt this)).ne
  --> this : coarse d (V_batch a) a g (lineSq d a g B u v) ≠ 18446744073709551615
  contrapose this; /-> this : ¬lineSq d a g B u v ≤ 8070450532247928832  ⊢ coarse d (V_batch a) a g (lineSq d a g B u v) = 18446744073709551615 -/ exact if_neg this

theorem small (F : Fits d a g) (w : V_d0 (V_fmt B) ≤ i ∧ i + n ≤ V_d1 (V_fmt B)) : Small (mem d (V_batch a) a g) (line a B u v + i) n := by
  refine ⟨fun k hk => ?_, le_trans ?_ (h.le_lim F)⟩
  --> k : ℕ;  hk : k < n  ⊢ ∃ x y, mem d (V_batch a) a g (line a B u v + i + k) = V_pack x y
  · rw [add_assoc, mem_digits <| by
      --> ⊢ V_k (mem.op d (V_batch a) a g (line a B u v + (i + k))) < 3
      simp only [h.decode (i := i + k) (by have := block_ok h.lt; omega), even_digit (i := i + k) h.lt (by omega) (by omega)]]
    --> ⊢ ∃ x y, (if V_k (mem.op d (V_batch a) a g (line a B u v + (i + k))) = 0 then mem.pair d (V_batch a) a g (line a B u v + (i + k)) (mem.rand d (V_batch a) a g (line a B u v + (i + k)) (line a B u v + (i + k))) else mem.both d (V_batch a) a g (line a B u v + (i + k)) (V_ins (V_high (mem.b1 d (V_batch a) a g (line a B u v + (i + k))) + (2 * mem.i d (V_batch a) a g (line a B u v + (i + k)) + 1)))) = V_pack x y
    split_ifs <;> exact ⟨_, _, rfl⟩
  --> ⊢ ∑ k ∈ range n, V_sq (mem d (V_batch a) a g (line a B u v + i + k)) ≤ lineSq d a g B u v
  · have this (b n : ℕ) := (sum_Ico_eq_sum_range (fun x => V_sq (mem d (V_batch a) a g x)) b (b + n)).symm
    --> this : ∀ (b n : ℕ), ∑ k ∈ range (b + n - b), V_sq (mem d (V_batch a) a g (b + k)) = ∑ k ∈ Ico b (b + n), V_sq (mem d (V_batch a) a g k)
    simp only [Nat.add_sub_cancel_left] at this
    --> this : ∀ (b n : ℕ), ∑ x ∈ range n, V_sq (mem d (V_batch a) a g (b + x)) = …
    rw [lineSq, V_run.group.norm, this, this]; /-> ⊢ ∑ k ∈ Ico (line a B u v + i) (line a B u v + i + n), V_sq (mem d (V_batch a) a g k) ≤ ∑ k ∈ Ico (line a B u v + V_d0 (V_fmt B)) (line a B u v + V_d0 (V_fmt B) + (V_d1 (V_fmt B) - V_d0 (V_fmt B))), V_sq (mem d (V_batch a) a g k) -/ exact sum_le_sum_of_subset (Ico_subset_Ico (by omega) (by omega))

theorem valid (F : Fits d a g) (k : At (V_fmt B) x e j q) : Valid (mem d (V_batch a) a g (line a B u v + x / 2)) :=
  (h.small F (by have := k.lo; have := k.hi; omega)).valid 0 one_pos

omit h in
theorem inner_eq (F : Fits d a g) (hs : Seg R (V_fmt B) (V_batch a) k s l) : ∑ x ∈ halves (V_fmt B), limb d s x * zd d a g B u v x =
    inner (V_run.W d (V_batch a)) (mem d (V_batch a) a g) (V_base s - V_run.worg d (V_batch a)) (line a B u v + V_lo (V_seg s)) (V_n (V_seg s)) := by
  have := hs.win
  --> this : V_d0 (V_fmt B) ≤ V_lo (V_seg s) ∧ V_lo (V_seg s) + V_n (V_seg s) ≤ V_d1 (V_fmt B)
  rw [halves, ← sum_subset (s₁ := Ico (2 * V_lo (V_seg s)) (2 * (V_lo (V_seg s) + V_n (V_seg s)))) (Ico_subset_Ico (by omega) (by omega))
    fun x _ hx => by rw [mem_Ico] at hx; rw [limb, if_neg (by omega), zero_mul], sum_pairs]
  --> ⊢ ∑ k ∈ range (V_n (V_seg s)), (limb d s (2 * (V_lo (V_seg s) + k)) * zd d a g B u v (2 * (V_lo (V_seg s) + k)) + limb d s (2 * (V_lo (V_seg s) + k) + 1) * zd d a g B u v (2 * (V_lo (V_seg s) + k) + 1)) = …
  refine sum_congr rfl fun i hi => ?_
  --> i : ℕ;  hi : i ∈ range (V_n (V_seg s))  ⊢ (long)
  rw [mem_range] at hi
  --> hi : i < V_n (V_seg s)  ⊢ (long)
  rw [zd_pair.1, zd_pair.2, limb, limb, if_pos (by omega), if_pos (by omega), ← hs.half F.terms hi (q := 1) (by omega),
    ← hs.half F.terms hi (q := 0) (by omega)]; rfl

theorem level (F : Fits d a g) (hs : Seg R (V_fmt B) (V_batch a) k s l) (hp : line a B u v + V_len (V_fmt B) ≤ p)
    (he : V_low e + mem.col d (V_batch a) a g p * V_high e = line a B u v) :
    Rep (mem.level d (V_batch a) a g p e s) (∑ x ∈ halves (V_fmt B), limb d s x * zd d a g B u v x) := by
  obtain ⟨c1, c2, c3⟩ := hs.cp
  --> c1 : V_d1 (V_fmt B) ≤ V_cp (V_seg s);  c2 : V_cp (V_seg s) < V_len (V_fmt B)
  --> c3 : V_ins (V_fmt B + 2 * V_cp (V_seg s)) = 8 * (V_seg s % 2 ^ 34) + 5
  have w := hs.win; have X := (hs.small F.terms).valid; have Y := (h.small F w).valid
  --> w : V_d0 (V_fmt B) ≤ V_lo (V_seg s) ∧ V_lo (V_seg s) + V_n (V_seg s) ≤ V_d1 (V_fmt B)
  --> X : ∀ k < V_n (V_seg s), Valid (V_run.W d (V_batch a) (V_base s - V_run.worg d (V_batch a) + k))
  --> Y : ∀ k < V_n (V_seg s), Valid (mem d (V_batch a) a g (line a B u v + V_lo (V_seg s) + k))
  have this (w : ℕ) : V_k (8 * (w % 2 ^ 34) + 5) = 5 ∧ V_lo ((8 * (w % 2 ^ 34) + 5) / 8) = V_lo w ∧ V_n ((8 * (w % 2 ^ 34) + 5) / 8) = V_n w := by
    unfold V_k V_lo V_n; /-> ⊢ (8 * (w % 2 ^ 34) + 5) % 8 = 5 ∧ (8 * (w % 2 ^ 34) + 5) / 8 % 262144 = w % 262144 ∧ (8 * (w % 2 ^ 34) + 5) / 8 / 262144 % 65536 = w / 262144 % 65536 -/ omega
  simp only [mem.level, he, V_run.fs, Kern.sub_of_le hs.fs.1, (hs.term F.terms).2, inner_eq F hs,
    Kern.sub_of_le (show V_run.worg d (V_batch a) ≤ _ from le_of_add_le_left hs.base.1)]
  rw [Kern.below_of_lt (by omega), mem_eq]
  simp only [h.decode c2, c3, this, Nat.reduceEqDiff, Nat.reduceLT, if_false, mem.mul]
  rw [Kern.dot_below (by omega), Kern.dot_below (by omega)]
  refine ((dot_rep X Y).add (.sub (.sub (z := ∑ _ ∈ range (V_n (V_seg s)), 2 ^ 62) ?_ (dot_rep X valid_zero)) (dot_rep valid_zero Y))).of ?_
  --> ⊢ Rep (V_n (V_seg s) % 4 * 2 ^ 62) (∑ x ∈ range (V_n (V_seg s)), 2 ^ 62)
  · rw [Rep, sum_const, card_range, nsmul_eq_mul]; /-> ⊢ ↑(V_n (V_seg s) % 4 * 2 ^ 62) = ↑(V_n (V_seg s)) * 2 ^ 62 % 2 ^ 64 -/ omega
  simp only [← sum_sub_distrib, ← sum_add_distrib]
  exact sum_congr rfl fun i hi => by simp only [dig_zero (mem_range.1 hi)]; /-> i : ℕ;  hi : i ∈ range (V_n (V_seg s))  ⊢ (long) -/ ring

theorem start (d : Draw) (g y : ℕ) (hd : V_drop w ≤ 32) (hw : V_w B * den w ≤ 2 ^ 50)
    (hA : added d a g B u y = 0 ∨ (|added d a g B u y| + 1) * den w ≤ 2 ^ 59) : ∃ c, |c| ≤ 2 ^ 59 ∧
    (∀ i < V_len (V_fmt B), Rep (mem.start d (V_batch a) a g (line a B u v + i) y (den w)) c) ∧
    ∀ x : ℤ, out (part d g) B (2 * addr B u v + y) (x / den w) + added d a g B u y = (x + c) / den w := by
  have e := h.eq
  --> e : 128 * V_org a + line a B u v = addr B u v
  have r (i) (hi : i < V_len (V_fmt B)) (r) (hr : r = mem.rand d (V_batch a) a g (line a B u v + i) (line a B u v + y / 2)) :
      (if y % 2 = 0 then r % 1073741824 else r / 1073741824) = dither (part d g) (if V_mode (V_b2 B) = 0 then 0 else 1) (2 * addr B u v + y) := by
    simp only [mem.rand, h.decode hi, dith, dg0, dg, V_run.group.org] at hr
    --> hr : r = if V_mode (V_b2 B) = 0 then 1073741825 * Rn_bits (part (part d g) 0) (2 * (128 * V_org a / 128 + (line a B u v + y / 2) / 128)) else randint (part d g) (3 * (128 * V_org a + (line a B u v + y / 2))) 1152921504606846976
    split_ifs at hr with m
    --> m : V_mode (V_b2 B) = 0
    --> hr : r = 1073741825 * Rn_bits (part (part d g) 0) (2 * (128 * V_org a / 128 + (line a B u v + y / 2) / 128))
    · have := bits_lt (part (part d g) 0) (2 * ((2 * addr B u v + y) / 256))
      --> this : Rn_bits (part (part d g) 0) (2 * ((2 * addr B u v + y) / 256)) < 2 ^ 30
      rw [show 128 * V_org a / 128 + (line a B u v + y / 2) / 128 = (2 * addr B u v + y) / 256 by omega] at hr
      --> hr : r = 1073741825 * Rn_bits (part (part d g) 0) (2 * ((2 * addr B u v + y) / 256))
      rw [if_pos m, dither, if_neg zero_ne_one]; /-> ⊢ … = Rn_bits (part (part d g) 0) (2 * ((2 * addr B u v + y) / 256)) -/ split_ifs <;> omega
    --> m : ¬V_mode (V_b2 B) = 0
    --> hr : r = randint (part d g) (3 * (128 * V_org a + (line a B u v + y / 2))) 1152921504606846976
    · rw [show 128 * V_org a + (line a B u v + y / 2) = (2 * addr B u v + y) / 2 by omega] at hr
      --> hr : r = randint (part d g) (3 * ((2 * addr B u v + y) / 2)) 1152921504606846976
      rw [if_neg m, dither, if_pos rfl, Rn_bits, Nat.mul_add_mod, hr]
  have D := den_le hd
  --> D : den w ≤ 2 ^ 32
  simp +contextual only [mem.start, h.decode, r _ _ _ rfl, mem.seed, out, rnd_div _ _ (den_pos w), mem.noisy, V_run.group.org, e, dg]
  generalize 2 * addr B u v + y = p
  --> p : ℕ  ⊢ (long)
  by_cases m : V_mode (V_b2 B) = 2 <;> simp only [m, if_true, if_false, two_ne_zero, added, true_or, false_or, add_zero] at hA ⊢
  --> m : V_mode (V_b2 B) = 2;  hA : True  ⊢ (long)
  · have n : (if Rn_tab (Rn_bits (part d g) p % 16384) = 0 then Rn_noise (part d g) p else Rn_tab (Rn_bits (part d g) p % 16384)) =
      Rn_noise (part d g) p := ite_eq_left_iff.2 fun k => (if_neg k).symm
    have := Nat.mul_le_mul_left (V_w B * den w) (noise_lt (part d g) p).le
    --> this : V_w B * den w * Rn_noise (part d g) p ≤ V_w B * den w * 512  ⊢ (long)
    have := Nat.mul_le_mul (Nat.div_le_div_right (c := 16384) (bits_lt (part d g) p).le) D
    --> this : Rn_bits (part d g) p / 16384 * den w ≤ 2 ^ 30 / 16384 * 2 ^ 32  ⊢ (long)
    simp only [dither, if_true, n]
    --> ⊢ ∃ c, |c| ≤ 2 ^ 59 ∧ (∀ i < V_len (V_fmt B), Rep (K_sub (Rn_bits (part d g) p / 16384 * den w / 65536 + V_w B * den w * Rn_noise (part d g) p) (256 * (V_w B * den w))) c) ∧ ∀ (x : ℤ), (x + ↑(Rn_bits (part d g) p / 2 ^ 14 * 2 ^ 14 * den w / 2 ^ 30)) / ↑(den w) + ↑(V_w B) * (↑(Rn_noise (part d g) p) - 256) = (x + c) / ↑(den w)
    refine ⟨_, ?_, fun _ _ => .sub (.self _ (by omega)) (.self _ (by omega)), fun x => ?_⟩
    --> ⊢ |↑… - ↑(256 * (V_w B * den w))| ≤ 2 ^ 59
    · generalize V_w B * den w = t at *; rw [abs_le]; /-> t : ℕ;  hw : t ≤ 2 ^ 50;  this : t * Rn_noise (part d g) p ≤ t * 512  ⊢ -2 ^ 59 ≤ ↑(… + t * Rn_noise (part d g) p) - ↑(256 * t) ∧ ↑(Rn_bits (part d g) p / 16384 * den w / 65536 + t * Rn_noise (part d g) p) - ↑(256 * t) ≤ 2 ^ 59 -/ omega
    --> x : ℤ
    --> ⊢ … = (x + (↑(Rn_bits (part d g) p / 16384 * den w / 65536 + V_w B * den w * Rn_noise (part d g) p) - ↑(256 * (V_w B * den w)))) / ↑(den w)
    · rw [← Int.add_mul_ediv_right _ _ (by have := den_pos w; omega), mul_right_comm,
        show 2 ^ 30 = 65536 * 2 ^ 14 from rfl, Nat.mul_div_mul_right _ _ (by omega)]
      --> ⊢ (x + ↑(Rn_bits (part d g) p / 2 ^ 14 * den w / 65536) + … * ↑(den w)) / ↑(den w) = …
      congr 1; push_cast; /-> ⊢ x + ↑(Rn_bits (part d g) p) / 16384 * ↑(den w) / 65536 + … = x + (↑(Rn_bits (part d g) p) / 16384 * ↑(den w) / 65536 + ↑(V_w B) * ↑(den w) * ↑(Rn_noise (part d g) p) - 256 * (↑(V_w B) * ↑(den w))) -/ ring
  --> m : ¬V_mode (V_b2 B) = 2
  --> hA : (if V_add (V_b2 B) = 0 then 0 else ↑(plus d (V_batch a) a g B u y) - 2 ^ 30) = 0 ∨ (|if V_add (V_b2 B) = 0 then 0 else ↑(plus d (V_batch a) a g B u y) - 2 ^ 30| + 1) * ↑(den w) ≤ 2 ^ 59
  --> ⊢ (long)
  · have := Nat.mul_le_mul_right (den w) (dither_lt (part d g) (if V_mode (V_b2 B) = 0 then 0 else 1) p).le
    --> this : dither (part d g) (if V_mode (V_b2 B) = 0 then 0 else 1) p * den w ≤ 2 ^ 30 * den w  ⊢ (long)
    by_cases k : V_add (V_b2 B) = 0 <;> simp only [k, if_true, if_false] at hA ⊢
    --> k : V_add (V_b2 B) = 0;  hA : True ∨ (|0| + 1) * ↑(den w) ≤ 2 ^ 59
    --> ⊢ ∃ c, |c| ≤ 2 ^ 59 ∧ (∀ i < V_len (V_fmt B), Rep (dither (part d g) (if V_mode (V_b2 B) = 0 then 0 else 1) p * den w / 1073741824) c) ∧ ∀ (x : ℤ), (x + ↑(dither (part d g) (if V_mode (V_b2 B) = 0 then 0 else 1) p * den w / 2 ^ 30)) / ↑(den w) + 0 = (x + c) / ↑(den w)
    · exact ⟨_, by rw [abs_le]; omega, fun _ _ => .self _ (by omega), fun _ => add_zero _⟩
    --> k : ¬V_add (V_b2 B) = 0;  hA : … = 0 ∨ (|…| + 1) * ↑(den w) ≤ 2 ^ 59
    --> ⊢ ∃ c, |c| ≤ 2 ^ 59 ∧ (∀ i < V_len (V_fmt B), Rep (K_sub (dither (part d g) (if V_mode (V_b2 B) = 0 then 0 else 1) p * den w / 1073741824 + plus d (V_batch a) a g B u y * den w) (1073741824 * den w)) c) ∧ ∀ (x : ℤ), (x + ↑(dither (part d g) (if V_mode (V_b2 B) = 0 then 0 else 1) p * den w / 2 ^ 30)) / ↑(den w) + (↑(plus d (V_batch a) a g B u y) - 2 ^ 30) = (x + c) / ↑(den w)
    generalize plus d _ a g B u y = A, dither _ _ p * den w = r at *
    --> A r : ℕ;  this : r ≤ 2 ^ 30 * den w;  hA : ↑A - 2 ^ 30 = 0 ∨ (|↑A - 2 ^ 30| + 1) * ↑(den w) ≤ 2 ^ 59
    --> ⊢ ∃ c, |c| ≤ 2 ^ 59 ∧ (∀ i < V_len (V_fmt B), Rep (K_sub (r / 1073741824 + A * den w) (1073741824 * den w)) c) ∧ ∀ (x : ℤ), (x + ↑(r / 2 ^ 30)) / ↑(den w) + (↑A - 2 ^ 30) = (x + c) / ↑(den w)
    replace hA : |(A * den w - 2 ^ 30 * den w : ℤ)| ≤ 2 ^ 59 - (den w : ℤ) := by
      rw [← sub_mul, _root_.abs_mul, Nat.abs_cast]; rcases hA with e | e
      --> e : ↑A - 2 ^ 30 = 0  ⊢ |↑A - 2 ^ 30| * ↑(den w) ≤ 2 ^ 59 - ↑(den w)
      exacts [by rw [e, abs_zero]; omega, by linarith]
    rw [abs_le, ← Nat.cast_mul] at hA
    --> hA : -(2 ^ 59 - ↑(den w)) ≤ ↑(A * den w) - 2 ^ 30 * ↑(den w) ∧ ↑(A * den w) - 2 ^ 30 * ↑(den w) ≤ 2 ^ 59 - ↑(den w)
    refine ⟨_, ?_, fun _ _ => .sub (.self _ (by omega)) (.self _ (by omega)), fun x => ?_⟩
    --> ⊢ |↑(r / 1073741824 + A * den w) - ↑(1073741824 * den w)| ≤ 2 ^ 59
    · rw [abs_le]; /-> ⊢ -2 ^ 59 ≤ … ∧ ↑(r / 1073741824 + A * den w) - ↑(1073741824 * den w) ≤ 2 ^ 59 -/ omega
    --> x : ℤ  ⊢ … = (x + (↑(r / 1073741824 + A * den w) - ↑(1073741824 * den w))) / ↑(den w)
    · rw [← Int.add_mul_ediv_right _ _ (by have := den_pos w; omega)]; congr 1; push_cast; /-> ⊢ x + ↑r / 1073741824 + (↑A - 1073741824) * ↑(den w) = x + (↑r / 1073741824 + ↑A * ↑(den w) - 1073741824 * ↑(den w)) -/ ring

section
variable (c : Chain w H z) (hw : e2 B y = w)
  (st : ∀ i < V_len (V_fmt B), Rep (mem.start d (V_batch a) a g (line a B u v + i) y (den w)) (z - H 0))
  (lev : ∀ i < V_len (V_fmt B), ∀ l < V_levs w, Rep (mem.level d (V_batch a) a g (line a B u v + i) (V_e1 (V_low (V_b2 B) + y))
    (V_high w + mem.row d (V_batch a) a g (line a B u v + i) * V_levs w + l)) (H l - 2 ^ 25 * H (l + 1)))
include c hw st lev

theorem value (hi : i < V_d1 (V_fmt B)) : ∀ l < V_levs w,
    (V_stored (V_fmt B) y w l i = 1 → IsVal w H z l (mem.load d (V_batch a) a g (line a B u v + i) w l)) ∧
    (V_ready (V_fmt B) y w l i = 1 → IsVal w H z l (mem.value d (V_batch a) a g (line a B u v + i) y l)) := by
  induction i using Nat.strong_induction_on with | _ i ih
  --> ih : ∀ m < i, m < V_d1 (V_fmt B) → ∀ l < V_levs w, (V_stored (V_fmt B) y w l m = 1 → IsVal w H z l (mem.load d (V_batch a) a g (line a B u v + m) w l)) ∧ (V_ready (V_fmt B) y w l m = 1 → IsVal w H z l (mem.value d (V_batch a) a g (line a B u v + m) y l))
  have len := (block_ok h.lt).2.2
  --> len : V_d1 (V_fmt B) ≤ V_len (V_fmt B)
  have ld (l) (hl : l < V_levs w) (k : V_stored (V_fmt B) y w l i = 1) : IsVal w H z l (mem.load d (V_batch a) a g (line a B u v + i) w l) := by
    obtain ⟨k1, k2, k3, k4⟩ := ok k
    --> k1 : V_raw w l < i;  k2 : V_k (V_ins (V_fmt B + 2 * V_raw w l)) = 4
    --> k3 : V_y (V_ins (V_fmt B + 2 * V_raw w l)) = y;  k4 : V_q (V_ins (V_fmt B + 2 * V_raw w l)) = l
    have := raw_ready h.lt (by omega) rfl k2
    --> this : V_ready (V_fmt B) (V_y (V_ins (V_fmt B + 2 * V_raw w l))) (e2 B (V_y (V_ins (V_fmt B + 2 * V_raw w l)))) (V_q (V_ins (V_fmt B + 2 * V_raw w l))) (V_raw w l) = 1
    rw [k3, k4, hw] at this
    --> this : V_ready (V_fmt B) y w l (V_raw w l) = 1
    rw [mem.load, (h.decode (by omega) d g).2.2.2.2.1, Kern.below_of_lt (by omega), mem_eq]
    simp only [h.decode (i := V_raw w l) (by omega), mem.slow, k2, k3, k4, Nat.reduceEqDiff, Nat.reduceLT, if_false, if_true]
    --> ⊢ IsVal w H z l (mem.value d (V_batch a) a g (line a B u v + V_raw w l) y l)
    exact (ih _ k1 (by omega) l hl).2 this
  refine fun l hl => ⟨ld l hl, fun k => ?_⟩
  --> l : ℕ;  hl : l < V_levs w;  k : V_ready (V_fmt B) y w l i = 1
  --> ⊢ IsVal w H z l (mem.value d (V_batch a) a g (line a B u v + i) y l)
  obtain ⟨k1, k2⟩ := ok k
  --> k1 : l ≤ 1 ∨ V_digs w ≤ l ∨ V_stored (V_fmt B) y w (l - 1) i = 1
  --> k2 : l + 1 < V_digs w ∨ V_levs w ≤ l + 2 ∨ V_stored (V_fmt B) y w (l + 1) i = 1
  replace hi := hi.trans_le len; replace st := st i hi; replace lev := lev i hi
  --> hi : i < V_len (V_fmt B)
  --> st : Rep (mem.start d (V_batch a) a g (line a B u v + i) y (den w)) (z - H 0)
  --> lev : ∀ l < V_levs w, Rep (mem.level d (V_batch a) a g (line a B u v + i) (V_e1 (V_low (V_b2 B) + y)) (V_high w + mem.row d (V_batch a) a g (line a B u v + i) * V_levs w + l)) (H l - 2 ^ 25 * H (l + 1))
  rw [e2] at hw
  --> hw : V_e2 (V_low (V_b2 B) + y) = w
  simp only [mem.value, h.decode hi, hw, ← den.eq_1]
  generalize hx : K_add (K_add _ (V_off w l _)) _ = x
  --> x : ℕ
  --> ⊢ IsVal w H z l (if l + 1 < V_digs w ∨ V_levs w ≤ l + 1 then x else V_above x (if l + 2 = V_levs w then K_add (mem.level d (V_batch a) a g (line a B u v + i) (V_e1 (V_low (V_b2 B) + y)) (V_high w + mem.row d (V_batch a) a g (line a B u v + i) * V_levs w + (l + 1))) 137438953472 else mem.load d (V_batch a) a g (line a B u v + i) w (l + 1)))
  have : IsSum w H z l x := by
    refine hx ▸ ((lev l hl).add (c.off l)).add ?_
    split_ifs with a b e
    --> h : Line a✝ B u v
    --> ih : ∀ m < i, m < V_d1 (V_fmt B) → ∀ l < V_levs w, (V_stored (V_fmt B) y w l m = 1 → IsVal w H z l (mem.load d (V_batch a✝) a✝ g (line a✝ B u v + m) w l)) ∧ (V_ready (V_fmt B) y w l m = 1 → IsVal w H z l (mem.value d (V_batch a✝) a✝ g (line a✝ B u v + m) y l))
    --> ld : ∀ l < V_levs w, V_stored (V_fmt B) y w l i = 1 → IsVal w H z l (mem.load d (V_batch a✝) a✝ g (line a✝ B u v + i) w l)
    --> st : Rep (mem.start d (V_batch a✝) a✝ g (line a✝ B u v + i) y (den w)) (z - H 0)
    --> lev : ∀ l < V_levs w, Rep (mem.level d (V_batch a✝) a✝ g (line a✝ B u v + i) (V_e1 (V_low (V_b2 B) + y)) (V_high w + mem.row d (V_batch a✝) a✝ g (line a✝ B u v + i) * V_levs w + l)) (H l - 2 ^ 25 * H (l + 1))
    --> a : V_digs w ≤ l  ⊢ Rep 0 (carry w H z l)
    · rw [carry, if_pos a]; /-> ⊢ Rep 0 0 -/ rfl
    --> h : Line a✝ B u v
    --> ih : ∀ m < i, m < V_d1 (V_fmt B) → ∀ l < V_levs w, (V_stored (V_fmt B) y w l m = 1 → IsVal w H z l (mem.load d (V_batch a✝) a✝ g (line a✝ B u v + m) w l)) ∧ (V_ready (V_fmt B) y w l m = 1 → IsVal w H z l (mem.value d (V_batch a✝) a✝ g (line a✝ B u v + m) y l))
    --> ld : ∀ l < V_levs w, V_stored (V_fmt B) y w l i = 1 → IsVal w H z l (mem.load d (V_batch a✝) a✝ g (line a✝ B u v + i) w l)
    --> st : Rep (mem.start d (V_batch a✝) a✝ g (line a✝ B u v + i) y (den w)) (z - H 0)
    --> lev : ∀ l < V_levs w, Rep (mem.level d (V_batch a✝) a✝ g (line a✝ B u v + i) (V_e1 (V_low (V_b2 B) + y)) (V_high w + mem.row d (V_batch a✝) a✝ g (line a✝ B u v + i) * V_levs w + l)) (H l - 2 ^ 25 * H (l + 1))
    --> a : ¬V_digs w ≤ l;  b : l = 0
    --> ⊢ Rep (mem.start d (V_batch a✝) a✝ g (line a✝ B u v + i) y (den w)) (carry w H z l)
    · rwa [carry, if_neg a, b]
    --> h : Line a✝ B u v
    --> ih : ∀ m < i, m < V_d1 (V_fmt B) → ∀ l < V_levs w, (V_stored (V_fmt B) y w l m = 1 → IsVal w H z l (mem.load d (V_batch a✝) a✝ g (line a✝ B u v + m) w l)) ∧ (V_ready (V_fmt B) y w l m = 1 → IsVal w H z l (mem.value d (V_batch a✝) a✝ g (line a✝ B u v + m) y l))
    --> ld : ∀ l < V_levs w, V_stored (V_fmt B) y w l i = 1 → IsVal w H z l (mem.load d (V_batch a✝) a✝ g (line a✝ B u v + i) w l)
    --> st : Rep (mem.start d (V_batch a✝) a✝ g (line a✝ B u v + i) y (den w)) (z - H 0)
    --> lev : ∀ l < V_levs w, Rep (mem.level d (V_batch a✝) a✝ g (line a✝ B u v + i) (V_e1 (V_low (V_b2 B) + y)) (V_high w + mem.row d (V_batch a✝) a✝ g (line a✝ B u v + i) * V_levs w + l)) (H l - 2 ^ 25 * H (l + 1))
    --> a : ¬V_digs w ≤ l;  b : ¬l = 0;  e : l = 1
    --> ⊢ Rep (V_carry (K_add (K_add (mem.level d (V_batch a✝) a✝ g (line a✝ B u v + i) (V_e1 (V_low (V_b2 B) + y)) (V_high w + mem.row d (V_batch a✝) a✝ g (line a✝ B u v + i) * V_levs w)) (V_off w 0 (den w))) (mem.start d (V_batch a✝) a✝ g (line a✝ B u v + i) y (den w)))) (carry w H z l)
    · subst e; /-> hl : 1 < V_levs w;  k : V_ready (V_fmt B) y w 1 i = 1;  k1 : 1 ≤ 1 ∨ V_digs w ≤ 1 ∨ V_stored (V_fmt B) y w (1 - 1) i = 1;  k2 : 1 + 1 < V_digs w ∨ V_levs w ≤ 1 + 2 ∨ V_stored (V_fmt B) y w (1 + 1) i = 1;  a : ¬V_digs w ≤ 1;  b : ¬1 = 0  ⊢ Rep … (carry w H z 1) -/ exact c.next (by omega) (((lev 0 (by omega)).add (c.off 0)).add (by rwa [carry, if_neg (by omega)]))
    --> h : Line a✝ B u v
    --> ih : ∀ m < i, m < V_d1 (V_fmt B) → ∀ l < V_levs w, (V_stored (V_fmt B) y w l m = 1 → IsVal w H z l (mem.load d (V_batch a✝) a✝ g (line a✝ B u v + m) w l)) ∧ (V_ready (V_fmt B) y w l m = 1 → IsVal w H z l (mem.value d (V_batch a✝) a✝ g (line a✝ B u v + m) y l))
    --> ld : ∀ l < V_levs w, V_stored (V_fmt B) y w l i = 1 → IsVal w H z l (mem.load d (V_batch a✝) a✝ g (line a✝ B u v + i) w l)
    --> st : Rep (mem.start d (V_batch a✝) a✝ g (line a✝ B u v + i) y (den w)) (z - H 0)
    --> lev : ∀ l < V_levs w, Rep (mem.level d (V_batch a✝) a✝ g (line a✝ B u v + i) (V_e1 (V_low (V_b2 B) + y)) (V_high w + mem.row d (V_batch a✝) a✝ g (line a✝ B u v + i) * V_levs w + l)) (H l - 2 ^ 25 * H (l + 1))
    --> a : ¬V_digs w ≤ l;  b : ¬l = 0;  e : ¬l = 1
    --> ⊢ Rep (V_carry (mem.load d (V_batch a✝) a✝ g (line a✝ B u v + i) w (l - 1))) (carry w H z l)
    · obtain ⟨l, rfl⟩ := Nat.exists_eq_add_one_of_ne_zero b
      --> hl : l + 1 < V_levs w;  k : V_ready (V_fmt B) y w (l + 1) i = 1
      --> k1 : l + 1 ≤ 1 ∨ V_digs w ≤ l + 1 ∨ V_stored (V_fmt B) y w (l + 1 - 1) i = 1
      --> k2 : l + 1 + 1 < V_digs w ∨ V_levs w ≤ l + 1 + 2 ∨ V_stored (V_fmt B) y w (l + 1 + 1) i = 1
      --> a : ¬V_digs w ≤ l + 1;  b : ¬l + 1 = 0;  e : ¬l + 1 = 1
      --> ⊢ Rep (V_carry (mem.load d (V_batch a✝) a✝ g (line a✝ B u v + i) w (l + 1 - 1))) (carry w H z (l + 1))
      have := ld l (by omega) ((k1.resolve_left (by omega)).resolve_left a)
      --> this : IsVal w H z l (mem.load d (V_batch a✝) a✝ g (line a✝ B u v + i) w l)
      rw [IsVal, if_pos (by omega)] at this
      --> this : IsSum w H z l (mem.load d (V_batch a✝) a✝ g (line a✝ B u v + i) w l)
      exact c.next (by omega) this
  split_ifs with a b
  --> h : Line a✝ B u v
  --> ih : ∀ m < i, m < V_d1 (V_fmt B) → ∀ l < V_levs w, (V_stored (V_fmt B) y w l m = 1 → IsVal w H z l (mem.load d (V_batch a✝) a✝ g (line a✝ B u v + m) w l)) ∧ (V_ready (V_fmt B) y w l m = 1 → IsVal w H z l (mem.value d (V_batch a✝) a✝ g (line a✝ B u v + m) y l))
  --> ld : ∀ l < V_levs w, V_stored (V_fmt B) y w l i = 1 → IsVal w H z l (mem.load d (V_batch a✝) a✝ g (line a✝ B u v + i) w l)
  --> st : Rep (mem.start d (V_batch a✝) a✝ g (line a✝ B u v + i) y (den w)) (z - H 0)
  --> lev : ∀ l < V_levs w, Rep (mem.level d (V_batch a✝) a✝ g (line a✝ B u v + i) (V_e1 (V_low (V_b2 B) + y)) (V_high w + mem.row d (V_batch a✝) a✝ g (line a✝ B u v + i) * V_levs w + l)) (H l - 2 ^ 25 * H (l + 1))
  --> a : l + 1 < V_digs w ∨ V_levs w ≤ l + 1  ⊢ IsVal w H z l x
  · exact c.val hl a this
  --> h : Line a✝ B u v
  --> ih : ∀ m < i, m < V_d1 (V_fmt B) → ∀ l < V_levs w, (V_stored (V_fmt B) y w l m = 1 → IsVal w H z l (mem.load d (V_batch a✝) a✝ g (line a✝ B u v + m) w l)) ∧ (V_ready (V_fmt B) y w l m = 1 → IsVal w H z l (mem.value d (V_batch a✝) a✝ g (line a✝ B u v + m) y l))
  --> ld : ∀ l < V_levs w, V_stored (V_fmt B) y w l i = 1 → IsVal w H z l (mem.load d (V_batch a✝) a✝ g (line a✝ B u v + i) w l)
  --> st : Rep (mem.start d (V_batch a✝) a✝ g (line a✝ B u v + i) y (den w)) (z - H 0)
  --> lev : ∀ l < V_levs w, Rep (mem.level d (V_batch a✝) a✝ g (line a✝ B u v + i) (V_e1 (V_low (V_b2 B) + y)) (V_high w + mem.row d (V_batch a✝) a✝ g (line a✝ B u v + i) * V_levs w + l)) (H l - 2 ^ 25 * H (l + 1))
  --> a : ¬(l + 1 < V_digs w ∨ V_levs w ≤ l + 1);  b : l + 2 = V_levs w
  --> ⊢ IsVal w H z l (V_above x (K_add (mem.level d (V_batch a✝) a✝ g (line a✝ B u v + i) (V_e1 (V_low (V_b2 B) + y)) (V_high w + mem.row d (V_batch a✝) a✝ g (line a✝ B u v + i) * V_levs w + (l + 1))) 137438953472))
  · refine c.above a this (c.val (by omega) (by omega) (((lev _ (by omega)).add (.self _ (by omega))).of ?_))
    --> ⊢ H (l + 1) - 2 ^ 25 * H (l + 1 + 1) + ↑137438953472 = H (l + 1) - 2 ^ 25 * H (l + 1 + 1) + ↑(V_off w (l + 1) (den w)) + carry w H z (l + 1)
    rw [V_off, carry, if_neg (by omega), if_neg (by omega), if_pos (by omega), add_zero]
  --> h : Line a✝ B u v
  --> ih : ∀ m < i, m < V_d1 (V_fmt B) → ∀ l < V_levs w, (V_stored (V_fmt B) y w l m = 1 → IsVal w H z l (mem.load d (V_batch a✝) a✝ g (line a✝ B u v + m) w l)) ∧ (V_ready (V_fmt B) y w l m = 1 → IsVal w H z l (mem.value d (V_batch a✝) a✝ g (line a✝ B u v + m) y l))
  --> ld : ∀ l < V_levs w, V_stored (V_fmt B) y w l i = 1 → IsVal w H z l (mem.load d (V_batch a✝) a✝ g (line a✝ B u v + i) w l)
  --> st : Rep (mem.start d (V_batch a✝) a✝ g (line a✝ B u v + i) y (den w)) (z - H 0)
  --> lev : ∀ l < V_levs w, Rep (mem.level d (V_batch a✝) a✝ g (line a✝ B u v + i) (V_e1 (V_low (V_b2 B) + y)) (V_high w + mem.row d (V_batch a✝) a✝ g (line a✝ B u v + i) * V_levs w + l)) (H l - 2 ^ 25 * H (l + 1))
  --> a : ¬(l + 1 < V_digs w ∨ V_levs w ≤ l + 1);  b : ¬l + 2 = V_levs w
  --> ⊢ IsVal w H z l (V_above x (mem.load d (V_batch a✝) a✝ g (line a✝ B u v + i) w (l + 1)))
  · exact c.above a this (ld _ (by omega) (by omega))

theorem digit (F : Fits d a g) (k : Has B e j q) (hy : V_pos B e j 0 = y) :
    zd d a g B u v (V_pos B e j q) = VM.digit (V_Q B e j) q (z / den w) := by
  have A := k.at
  --> A : At (V_fmt B) (V_pos B e j q) e j q
  obtain ⟨-, -, hQ, D⟩ := A.digit h.lt
  --> hQ : V_digs (e2 B (V_pos B e j 0)) = V_Q B e j
  --> D : Digit B (V_fmt B) (V_pos B e j q) (V_pos B e j 0) (e2 B (V_pos B e j 0)) q
  rw [hy, hw] at hQ D
  --> hQ : V_digs w = V_Q B e j;  D : Digit B (V_fmt B) (V_pos B e j q) y w q
  generalize V_pos B e j q = x at *
  --> x : ℕ;  A : At (V_fmt B) x e j q;  D : Digit B (V_fmt B) x y w q
  --> ⊢ zd d a g B u v x = VM.digit (V_Q B e j) q (z / ↑(den w))
  have hi : x / 2 < V_d1 (V_fmt B) := by have := A.hi; /-> this : x < 2 * V_d1 (V_fmt B) -/ omega
  have val := h.value c hw st lev hi
  --> val : ∀ l < V_levs w, (V_stored (V_fmt B) y w l (x / 2) = 1 → IsVal w H z l (mem.load d (V_batch a) a g (line a B u v + x / 2) w l)) ∧ (V_ready (V_fmt B) y w l (x / 2) = 1 → IsVal w H z l (mem.value d (V_batch a) a g (line a B u v + x / 2) y l))
  have dec := h.decode (hi.trans_le (block_ok h.lt).2.2) d g
  have le := c.digs; have hq := D.hq
  --> le : V_digs w ≤ V_levs w;  hq : q < V_digs w
  have ev := even_digit h.lt (by have := A.lo; omega) hi
  --> ev : V_k (V_ins (V_fmt B + 2 * (x / 2))) < 3
  have top {x' q} (D : Digit B (V_fmt B) x' y w q) (e : x' / 2 = x / 2) :
      IsVal w H z (V_digs w - 1) (mem.top d (V_batch a) a g (line a B u v + x / 2) (V_ins (V_fmt B + x'))) := by
    have := D.top
    --> this : (if V_k (V_ins (V_fmt B + x')) = 2 then V_stored (V_fmt B) y w (V_digs w - 1) (x' / 2) else V_ready (V_fmt B) y w (V_digs w - 1) (x' / 2)) = 1
    simp only [mem.top, dec, D.hy, ← e2.eq_1, hw, e] at this ⊢
    --> this : (if V_k (V_ins (V_fmt B + x')) = 2 then V_stored (V_fmt B) y w (V_digs w - 1) (x / 2) else V_ready (V_fmt B) y w (V_digs w - 1) (x / 2)) = 1
    --> ⊢ IsVal w H z (V_digs w - 1) (if V_k (V_ins (V_fmt B + x')) = 2 then mem.load d (V_batch a) a g (line a B u v + x / 2) w (V_digs w - 1) else mem.value d (V_batch a) a g (line a B u v + x / 2) y (V_digs w - 1))
    split_ifs at this ⊢
    --> h✝ : V_k (V_ins (V_fmt B + x')) = 2;  this : V_stored (V_fmt B) y w (V_digs w - 1) (x / 2) = 1
    --> ⊢ IsVal w H z (V_digs w - 1) (mem.load d (V_batch a) a g (line a B u v + x / 2) w (V_digs w - 1))
    exacts [(val _ (by omega)).1 this, (val _ (by omega)).2 this]
  have V := h.valid F A
  --> V : Valid (mem d (V_batch a) a g (line a B u v + x / 2))
  obtain ⟨t, ht, e⟩ : ∃ t, IsVal w H z (V_digs w - 1) t ∧
      V_half (mem d (V_batch a) a g (line a B u v + x / 2)) x = mem.digit d (V_batch a) a g (line a B u v + x / 2) (V_ins (V_fmt B + x)) t := by
    have x0 (h : x % 2 = 0) : 2 * (x / 2) = x := by omega
    have x1 (h : ¬x % 2 = 0) : 2 * (x / 2) + 1 = x := by omega
    rw [mem_digits (by simp only [dec, ev])] at V ⊢; simp only [dec, ← V_fmt.eq_1] at V ⊢
    --> V : Valid (if V_k (V_ins (V_fmt B + 2 * (x / 2))) = 0 then mem.pair d (V_batch a) a g (line a B u v + x / 2) (mem.rand d (V_batch a) a g (line a B u v + x / 2) (line a B u v + x / 2)) else mem.both d (V_batch a) a g (line a B u v + x / 2) (V_ins (V_fmt B + (2 * (x / 2) + 1))))
    --> ⊢ ∃ t, IsVal w H z (V_digs w - 1) t ∧ V_half (if V_k (V_ins (V_fmt B + 2 * (x / 2))) = 0 then mem.pair d (V_batch a) a g (line a B u v + x / 2) (mem.rand d (V_batch a) a g (line a B u v + x / 2) (line a B u v + x / 2)) else mem.both d (V_batch a) a g (line a B u v + x / 2) (V_ins (V_fmt B + (2 * (x / 2) + 1)))) x = …
    split_ifs at V ⊢ with k
    --> k : V_k (V_ins (V_fmt B + 2 * (x / 2))) = 0
    --> V : Valid (mem.pair d (V_batch a) a g (line a B u v + x / 2) …)
    --> ⊢ ∃ t, IsVal w H z (V_digs w - 1) t ∧ V_half (mem.pair d (V_batch a) a g (line a B u v + x / 2) …) x = …
    · obtain ⟨rfl, l⟩ := D.quick.neg_resolve_left (by rwa [mul_comm])
      --> l : V_levs w = 1;  A : At (V_fmt B) y e j q;  D : Digit B (V_fmt B) y y w q
      --> hi : y / 2 < V_d1 (V_fmt B)
      --> val : ∀ l < V_levs w, (V_stored (V_fmt B) y w l (y / 2) = 1 → IsVal w H z l (mem.load d (V_batch a) a g (line a B u v + y / 2) w l)) ∧ (V_ready (V_fmt B) y w l (y / 2) = 1 → IsVal w H z l (mem.value d (V_batch a) a g (line a B u v + y / 2) y l))
      --> ev : V_k (V_ins (V_fmt B + 2 * (y / 2))) < 3
      --> top : ∀ {x' q : ℕ}, Digit B (V_fmt B) x' y w q → x' / 2 = y / 2 → IsVal w H z (V_digs w - 1) (mem.top d (V_batch a) a g (line a B u v + y / 2) (V_ins (V_fmt B + x')))
      --> x0 : y % 2 = 0 → 2 * (y / 2) = y;  x1 : ¬y % 2 = 0 → 2 * (y / 2) + 1 = y
      --> k : V_k (V_ins (V_fmt B + 2 * (y / 2))) = 0
      --> V : Valid (mem.pair d (V_batch a) a g (line a B u v + y / 2) (mem.rand d (V_batch a) a g (line a B u v + y / 2) (line a B u v + y / 2)))
      --> ⊢ ∃ t, IsVal w H z (V_digs w - 1) t ∧ V_half (mem.pair d (V_batch a) a g (line a B u v + y / 2) (mem.rand d (V_batch a) a g (line a B u v + y / 2) (line a B u v + y / 2))) y = mem.digit d (V_batch a) a g (line a B u v + y / 2) (V_ins (V_fmt B + y)) t
      have Q : V_digs w = 1 := by omega
      refine ⟨_, (val _ (by omega)).2 (if_pos (by omega)), (V.pack y).trans ?_⟩
      simp only [mem.digit, mem.value, mem.start, dec, D.hy, ← e2.eq_1, hw, Q, l]
      by_cases b : y % 2 = 0 <;> simp only [b, x0, x1, not_false_eq_true, if_true, if_false] <;> simp [mem.quick, dec, ← e2.eq_1, hw, V_off, Q]
    --> k : ¬V_k (V_ins (V_fmt B + 2 * (x / 2))) = 0
    --> V : Valid (mem.both d (V_batch a) a g (line a B u v + x / 2) (V_ins (V_fmt B + (2 * (x / 2) + 1))))
    --> ⊢ ∃ t, IsVal w H z (V_digs w - 1) t ∧ V_half (mem.both d (V_batch a) a g (line a B u v + x / 2) …) x = …
    · rw [mem.both, V.pack]; simp only [dec]
      by_cases b : x % 2 = 0
      --> b : x % 2 = 0  ⊢ (long)
      · rw [if_pos b, x0 b]; /-> ⊢ ∃ t, IsVal w H z (V_digs w - 1) t ∧ mem.digit d (V_batch a) a g (line a B u v + x / 2) (V_ins (V_fmt B + x)) (mem.top d (V_batch a) a g (line a B u v + x / 2) (V_ins (V_fmt B + x))) = … -/ exact ⟨_, top D rfl, rfl⟩
      --> b : ¬x % 2 = 0  ⊢ (long)
      rw [if_neg b, x1 b, if_neg A.k]; refine ⟨_, ?_, rfl⟩
      --> ⊢ IsVal w H z (V_digs w - 1) (if V_y (V_ins (V_fmt B + x)) = V_y (V_ins (V_fmt B + 2 * (x / 2))) then mem.top d (V_batch a) a g (line a B u v + x / 2) (V_ins (V_fmt B + 2 * (x / 2))) else mem.top d (V_batch a) a g (line a B u v + x / 2) (V_ins (V_fmt B + x)))
      split_ifs with e
      swap; /-> k✝ : Has B e✝ j q;  hy : V_pos B e✝ j 0 = y;  hQ : V_digs w = V_Q B e✝ j;  A : At (V_fmt B) x e✝ j q;  e : ¬V_y (V_ins (V_fmt B + x)) = V_y (V_ins (V_fmt B + 2 * (x / 2)))  ⊢ IsVal w H z (V_digs w - 1) (mem.top d (V_batch a) a g (line a B u v + x / 2) (V_ins (V_fmt B + x))) -/ exact top D rfl
      --> k✝ : Has B e✝ j q;  hy : V_pos B e✝ j 0 = y;  hQ : V_digs w = V_Q B e✝ j;  A : At (V_fmt B) x e✝ j q
      --> e : V_y (V_ins (V_fmt B + x)) = V_y (V_ins (V_fmt B + 2 * (x / 2)))
      --> ⊢ IsVal w H z (V_digs w - 1) (mem.top d (V_batch a) a g (line a B u v + x / 2) (V_ins (V_fmt B + 2 * (x / 2))))
      have E := (At.digit (x := 2 * (x / 2)) ⟨by have := A.lo; omega, by omega, ev.ne, rfl, rfl, rfl⟩ h.lt).2.2.2
      --> E : Digit B (V_fmt B) (2 * (x / 2)) (V_pos B (V_e (V_ins (V_fmt B + 2 * (x / 2)))) (V_j (V_ins (V_fmt B + 2 * (x / 2)))) 0) (e2 B (V_pos B (V_e (V_ins (V_fmt B + 2 * (x / 2)))) (V_j (V_ins (V_fmt B + 2 * (x / 2)))) 0)) (V_q (V_ins (V_fmt B + 2 * (x / 2))))
      rw [← E.hy, ← e, D.hy, hw] at E; /-> E : Digit B (V_fmt B) (2 * (x / 2)) y w (V_q (V_ins (V_fmt B + 2 * (x / 2)))) -/ exact top E (by omega)
  --> ⊢ zd d a g B u v x = VM.digit (V_Q B e✝ j) q (z / ↑(den w))
  simp only [mem.digit, dec, D.hy, ← e2.eq_1, hw, A.q] at e
  --> e : … = if V_digs w - q ≤ 1 ∨ L_pow (V_drop w) ≤ t / 2147483648 then t / L_pow (V_drop w) else (if V_digs w - q ≤ 2 then t else mem.load d (V_batch a) a g (line a B u v + x / 2) w (q + 1) % 33554432 + (if V_digs w - q = 3 then t else mem.load d (V_batch a) a g (line a B u v + x / 2) w (q + 2)) % 33554432 * 33554432) / (L_pow (V_drop w) / 33554432) % 33554432 + 1056964608
  exact hQ ▸ c.digit hq ht (fun _ => (val _ (by omega)).1 ((D.low 0 two_pos).resolve_left (by omega)))
    (fun _ => (val _ (by omega)).1 ((D.low 1 one_lt_two).resolve_left (by omega))) (V.half x) e

end

theorem holds {Q b r : ℕ} (F : Fits d a g) (he : e < V_E B) (hj : j < V_cnt B e) (hC : Line a C u' v') (hR : V_ismat a s R C n = 1)
    (hE : V_isent (128 * V_org a) B e j Q b C l m R i = 1) (lt : V_base (C + 1) ≤ V_base B)
    (col : l + (if V_gs (V_b2 B) = 0 then u else v) * m = u' * V_nv (V_b1 C) + v')
    (row : i + (if V_gs (V_b2 B) = 0 then v else g * V_gs (V_b2 B) + u) = r) (hr : r < n)
    (hA : added d a g B u (V_pos B e j 0) = 0 ∨ (|added d a g B u (V_pos B e j 0)| + 1) * L_pow b ≤ 2 ^ 59)
    (hz : Row R r → Terms d (V_Ra R) → V_Rk R = s → V_Rf R = V_fmt C → Q ≤ V_RL R →
      out (part d g) B (2 * addr B u v + V_pos B e j 0) ((∑ e ∈ range (V_E C), ∑ j ∈ range (V_cnt C e), ∑ q ∈ range (V_Q C e j),
        wt d R r (V_pos C e j q) * zd d a g C u' v' (V_pos C e j q) : ℤ) / 2 ^ b) + added d a g B u (V_pos B e j 0) = z) :
    Holds d a g B u v e j Q z := by
  obtain ⟨r1, r2, r3, r4, rfl⟩ := ok hR
  --> r1 : R < V_mats;  r2 : V_Ra R = V_batch a;  r3 : V_Rk R = s;  r4 : V_Rf R = V_fmt C
  --> hR : V_ismat a s R C (V_Rn R) = 1;  hr : r < V_Rn R
  obtain ⟨rfl, rfl, e3, e4, e5, e6⟩ := ok hE
  --> hA : added d a g B u (V_pos B e j 0) = 0 ∨ … * ↑(L_pow (V_drop (V_e2 (V_low (V_b2 B) + V_pos B e j 0)))) ≤ 2 ^ 59
  --> hE : V_isent (128 * V_org a) B e j (V_Q B e j) (V_drop (V_e2 (V_low (V_b2 B) + V_pos B e j 0))) C l m R i = 1
  --> hz : Row R r → Terms d (V_Ra R) → V_Rk R = s → V_Rf R = V_fmt C → V_Q B e j ≤ V_RL R → out (part d g) B (2 * addr B u v + V_pos B e j 0) (… / 2 ^ V_drop (V_e2 (V_low (V_b2 B) + V_pos B e j 0))) + added d a g B u (V_pos B e j 0) = z
  --> e3 : 128 * V_org a + V_low (V_e1 (V_low (V_b2 B) + V_pos B e j 0)) = V_base C + l * V_len (V_fmt C)
  --> e4 : V_high (V_e1 (V_low (V_b2 B) + V_pos B e j 0)) = m * V_len (V_fmt C)
  --> e5 : V_levs (V_e2 (V_low (V_b2 B) + V_pos B e j 0)) = V_RL R
  --> e6 : V_high (V_e2 (V_low (V_b2 B) + V_pos B e j 0)) = V_Rs R + i * V_RL R
  --> ⊢ Holds d a g B u v e j (V_Q B e j) z
  refine ⟨rfl, fun q hq => ?_⟩
  --> q : ℕ;  hq : q < V_Q B e j  ⊢ zd d a g B u v (V_pos B e j q) = VM.digit (V_Q B e j) q z
  have k : Has B e j q := ⟨h.lt, he, hj, hq⟩
  have hR : Row R r := ⟨r1, hr⟩
  obtain ⟨-, -, hQ, -, -, ⟨w1, w2, w3, w4⟩, -⟩ := k.at.digit h.lt
  --> hQ : V_digs (e2 B (V_pos B e j 0)) = V_Q B e j
  --> top✝ : (if V_k (V_ins (V_fmt B + V_pos B e j q)) = 2 then V_stored (V_fmt B) (V_pos B e j 0) (e2 B (V_pos B e j 0)) (V_digs (e2 B (V_pos B e j 0)) - 1) (V_pos B e j q / 2) else V_ready (V_fmt B) (V_pos B e j 0) (e2 B (V_pos B e j 0)) (V_digs (e2 B (V_pos B e j 0)) - 1) (V_pos B e j q / 2)) = 1
  --> low✝ : ∀ l < 2, V_digs (e2 B (V_pos B e j 0)) ≤ q + l + 2 ∨ V_stored (V_fmt B) (V_pos B e j 0) (e2 B (V_pos B e j 0)) (q + l + 1) (V_pos B e j q / 2) = 1
  --> k✝ : V_k (V_ins (V_fmt B + V_pos B e j q)) < 3
  --> w1 : V_digs (e2 B (V_pos B e j 0)) ≤ V_levs (e2 B (V_pos B e j 0))
  --> w2 : V_drop (e2 B (V_pos B e j 0)) ≤ 32
  --> w3 : V_digs (e2 B (V_pos B e j 0)) = 1 ∨ 25 ≤ V_drop (e2 B (V_pos B e j 0))
  --> w4 : V_w B * L_pow (V_drop (e2 B (V_pos B e j 0))) ≤ 2 ^ 50
  simp only [← e2.eq_1] at e5 e6 hz
  --> e5 : V_levs (e2 B (V_pos B e j 0)) = V_RL R;  e6 : V_high (e2 B (V_pos B e j 0)) = V_Rs R + i * V_RL R
  --> hz : Row R r → Terms d (V_Ra R) → V_Rk R = s → V_Rf R = V_fmt C → V_Q B e j ≤ V_RL R → out (part d g) B (2 * addr B u v + V_pos B e j 0) (… / 2 ^ V_drop (e2 B (V_pos B e j 0))) + added d a g B u (V_pos B e j 0) = z
  clear hE
  generalize hy : V_pos B e j 0 = y at *
  --> y : ℕ;  hy : V_pos B e j 0 = y
  --> hA : added d a g B u y = 0 ∨ (|added d a g B u y| + 1) * ↑(L_pow (V_drop (V_e2 (V_low (V_b2 B) + y)))) ≤ 2 ^ 59
  --> e3 : 128 * V_org a + V_low (V_e1 (V_low (V_b2 B) + y)) = V_base C + l * V_len (V_fmt C)
  --> e4 : V_high (V_e1 (V_low (V_b2 B) + y)) = m * V_len (V_fmt C);  hQ : V_digs (e2 B y) = V_Q B e j
  --> top✝ : (if … then V_stored (V_fmt B) y (e2 B y) (V_digs (e2 B y) - 1) (V_pos B e j q / 2) else V_ready (V_fmt B) y (e2 B y) (V_digs (e2 B y) - 1) (V_pos B e j q / 2)) = 1
  --> low✝ : ∀ l < 2, V_digs (e2 B y) ≤ q + l + 2 ∨ V_stored (V_fmt B) y (e2 B y) (q + l + 1) (V_pos B e j q / 2) = 1
  --> w1 : V_digs (e2 B y) ≤ V_levs (e2 B y);  w2 : V_drop (e2 B y) ≤ 32
  --> w3 : V_digs (e2 B y) = 1 ∨ 25 ≤ V_drop (e2 B y);  w4 : V_w B * L_pow (V_drop (e2 B y)) ≤ 2 ^ 50
  --> e5 : V_levs (e2 B y) = V_RL R;  e6 : V_high (e2 B y) = V_Rs R + i * V_RL R
  --> hz : Row R r → Terms d (V_Ra R) → V_Rk R = s → V_Rf R = V_fmt C → V_Q B e j ≤ V_RL R → out (part d g) B (2 * addr B u v + y) (… / 2 ^ V_drop (e2 B y)) + added d a g B u y = z
  generalize hw : e2 B y = w at *
  --> w : ℕ;  hw : e2 B y = w;  hQ : V_digs w = V_Q B e j
  --> top✝ : (if … then V_stored (V_fmt B) y w (V_digs w - 1) (V_pos B e j q / 2) else V_ready (V_fmt B) y w (V_digs w - 1) (V_pos B e j q / 2)) = 1
  --> low✝ : ∀ l < 2, V_digs w ≤ q + l + 2 ∨ V_stored (V_fmt B) y w (q + l + 1) (V_pos B e j q / 2) = 1
  --> w1 : V_digs w ≤ V_levs w;  w2 : V_drop w ≤ 32;  w3 : V_digs w = 1 ∨ 25 ≤ V_drop w
  --> w4 : V_w B * L_pow (V_drop w) ≤ 2 ^ 50;  e5 : V_levs w = V_RL R;  e6 : V_high w = V_Rs R + i * V_RL R
  --> hz : Row R r → Terms d (V_Ra R) → V_Rk R = s → V_Rf R = V_fmt C → V_Q B e j ≤ V_RL R → out (part d g) B (2 * addr B u v + y) (… / 2 ^ V_drop w) + added d a g B u y = z
  obtain ⟨c, c1, c2, c3⟩ := h.start d g y w2 w4 (hw ▸ hA)
  --> c : ℤ;  c1 : |c| ≤ 2 ^ 59
  --> c2 : ∀ i < V_len (V_fmt B), Rep (mem.start d (V_batch a) a g (line a B u v + i) y (den w)) c
  --> c3 : ∀ (x : ℤ), out (part d g) B (2 * addr B u v + y) (↑x / ↑(den w)) + added d a g B u y = (x + c) / ↑(den w)
  have sg (l) (hl : l < V_levs w) := r2 ▸ r4 ▸ hR.seg (e5 ▸ hl)
  --> sg : ∀ l < V_levs w, Seg R (V_fmt C) (V_batch a) (V_Rk R) (seg R r l) l
  let T (l) := ∑ x ∈ halves (V_fmt C), limb d (seg R r l) x * zd d a g C u' v' x
  let H (l) := ∑ m ∈ range (V_levs w - l), 2 ^ (25 * m) * T (l + m)
  have hH (l) (hl : l < V_levs w) : H l - 2 ^ 25 * H (l + 1) = T l := by
    unfold H; clear H; clear_value T; rw [show V_levs w - l = V_levs w - (l + 1) + 1 by omega, sum_range_succ', mul_sum, add_sub_right_comm, ← sum_sub_distrib,
      sum_eq_zero fun _ _ => by ring_nf]; /-> ⊢ 0 + 2 ^ (25 * 0) * T (l + 0) = T l -/ simp
  rw [h.digit (H := H) (z := H 0 + c) ⟨w1, w2, w3, by simp [H], fun l hl => ?_, by simpa⟩ hw (by simpa) (fun i hi l hl => ?_) F k hy,
    ← c3, ← hz hR (r2 ▸ F.terms) r3 r4 (by omega), sum_halves hC.lt fun x => wt d R r x * zd d a g C u' v' x,
    sum_filter_of_ne (by exact fun x _ a b => a (by rw [hR.pad (r4 ▸ b), zero_mul]))]
  --> ⊢ VM.digit (V_Q B e j) q (out (part d g) B (2 * addr B u v + y) (↑(H 0) / ↑(den w)) + added d a g B u y) = VM.digit (V_Q B e j) q (out (part d g) B (2 * addr B u v + y) (↑(∑ x ∈ halves (V_fmt C), wt d R r x * zd d a g C u' v' x) / 2 ^ V_drop w) + added d a g B u y)
  · simp only [H, T, wt, mul_sum, sum_mul, mul_assoc, zero_add, Nat.sub_zero, e5, den, L_pow]
    rw [sum_comm, Nat.cast_pow]; rfl
  --> col : l✝ + (if V_gs (V_b2 B) = 0 then u else v) * m = u' * V_nv (V_b1 C) + v'
  --> e3 : 128 * V_org a + V_low (V_e1 (V_low (V_b2 B) + y)) = V_base C + l✝ * V_len (V_fmt C)
  --> hl : l < V_levs w  ⊢ |H l - 2 ^ 25 * H (l + 1)| ≤ 7 * 2 ^ 60
  · rw [hH l hl]; unfold T; rw [inner_eq F (sg l hl)]
    --> ⊢ |inner (V_run.W d (V_batch a)) (mem d (V_batch a) a g) (V_base (seg R r l) - V_run.worg d (V_batch a)) (line a C u' v' + V_lo (V_seg (seg R r l))) (V_n (V_seg (seg R r l)))| ≤ 7 * 2 ^ 60
    exact ((sg l hl).small F.terms).inner_le (hC.small F (sg l hl).win)
  --> col : l✝ + (if V_gs (V_b2 B) = 0 then u else v) * m = u' * V_nv (V_b1 C) + v'
  --> row : (i✝ + if V_gs (V_b2 B) = 0 then v else g * V_gs (V_b2 B) + u) = r
  --> e3 : 128 * V_org a + V_low (V_e1 (V_low (V_b2 B) + y)) = V_base C + l✝ * V_len (V_fmt C)
  --> e6 : V_high w = V_Rs R + i✝ * V_RL R;  hi : i < V_len (V_fmt B);  hl : l < V_levs w
  --> ⊢ Rep (mem.level d (V_batch a) a g (line a B u v + i) (V_e1 (V_low (V_b2 B) + y)) (V_high w + mem.row d (V_batch a) a g (line a B u v + i) * V_levs w + l)) (H l - 2 ^ 25 * H (l + 1))
  · have := h.eq; have := hC.eq
    --> this✝ : 128 * V_org a + line a B u v = addr B u v
    --> this : 128 * V_org a + line a C u' v' = addr C u' v'
    rw [hH l hl]
    --> ⊢ Rep (mem.level d (V_batch a) a g (line a B u v + i) (V_e1 (V_low (V_b2 B) + y)) (V_high w + mem.row d (V_batch a) a g (line a B u v + i) * V_levs w + l)) (T l)
    convert hC.level F (sg l hl) _ _ using 2
    --> ⊢ V_high w + mem.row d (V_batch a) a g (line a B u v + i) * V_levs w + l = seg R r l
    · simp only [mem.row, h.decode hi, seg, ← row, e5, e6]; /-> ⊢ V_Rs R + i✝ * V_RL R + (if V_gs (V_b2 B) = 0 then v else g * V_gs (V_b2 B) + u) * V_RL R + l = V_Rs R + (i✝ + if V_gs (V_b2 B) = 0 then v else g * V_gs (V_b2 B) + u) * V_RL R + l -/ ring
    --> ⊢ line a C u' v' + V_len (V_fmt C) ≤ line a B u v + i
    · have := h.le; have := hC.le; /-> this✝ : V_base B ≤ addr B u v ∧ addr B u v + V_len (V_fmt B) ≤ V_base (B + 1);  this : V_base C ≤ addr C u' v' ∧ addr C u' v' + V_len (V_fmt C) ≤ V_base (C + 1) -/ omega
    --> ⊢ V_low (V_e1 (V_low (V_b2 B) + y)) + mem.col d (V_batch a) a g (line a B u v + i) * V_high (V_e1 (V_low (V_b2 B) + y)) = line a C u' v'
    · simp only [mem.col, h.decode hi, e4]
      --> ⊢ V_low (V_e1 (V_low (V_b2 B) + y)) + (if V_gs (V_b2 B) = 0 then u else v) * (m * V_len (V_fmt C)) = line a C u' v'
      rw [addr, ← col, add_mul, mul_assoc] at this; /-> this : 128 * V_org a + line a C u' v' = V_base C + (l✝ * V_len (V_fmt C) + (if V_gs (V_b2 B) = 0 then u else v) * (m * V_len (V_fmt C))) -/ omega

theorem sq_le (F : Fits d a g) : ∑ e ∈ range (V_E B), ∑ j ∈ range (V_cnt B e), ∑ q ∈ range (V_Q B e j),
    (zd d a g B u v (V_pos B e j q) : ℝ) ^ 2 ≤ lineSq d a g B u v := by
  obtain ⟨n, hn⟩ := Nat.exists_eq_add_of_le (block_ok h.lt).2.1
  --> n : ℕ;  hn : V_d1 (V_fmt B) = V_d0 (V_fmt B) + n
  norm_cast
  --> ⊢ ∑ x ∈ range (V_E B), ∑ x_1 ∈ range (V_cnt B x), ∑ x_2 ∈ range (V_Q B x x_1), zd d a g B u v (V_pos B x x_1 x_2) ^ 2 ≤ ↑(lineSq d a g B u v)
  rw [sum_halves h.lt (zd d a g B u v · ^ 2)]
  --> ⊢ ∑ x ∈ halves (V_fmt B) with V_k (V_ins (V_fmt B + x)) ≠ 3, zd d a g B u v x ^ 2 ≤ ↑(lineSq d a g B u v)
  refine (sum_le_sum_of_subset_of_nonneg (filter_subset _ _) fun _ _ _ => sq_nonneg _).trans_eq ?_
  --> ⊢ ∑ i ∈ halves (V_fmt B), zd d a g B u v i ^ 2 = ↑(lineSq d a g B u v)
  rw [halves, lineSq, V_run.group.norm, hn, sum_pairs, Nat.add_sub_cancel_left, Nat.cast_sum]
  --> ⊢ ∑ k ∈ range n, (zd d a g B u v (2 * (V_d0 (V_fmt B) + k)) ^ 2 + zd d a g B u v (2 * (V_d0 (V_fmt B) + k) + 1) ^ 2) = ∑ x ∈ range n, ↑(V_sq (mem d (V_batch a) a g (line a B u v + V_d0 (V_fmt B) + x)))
  exact sum_congr rfl fun i hi => by
    --> i : ℕ;  hi : i ∈ range n
    --> ⊢ zd d a g B u v (2 * (V_d0 (V_fmt B) + i)) ^ 2 + zd d a g B u v (2 * (V_d0 (V_fmt B) + i) + 1) ^ 2 = ↑(V_sq (mem d (V_batch a) a g (line a B u v + V_d0 (V_fmt B) + i)))
    rw [zd_pair.1, zd_pair.2, sq_eq ((h.small F ⟨le_rfl, hn.ge⟩).valid i (mem_range.1 hi))]

end Line

omit S in
theorem Blk.sq_le {I nu nv E : ℕ} {G : ℕ → ℕ → ℝ} (h : Blk a s n I nu nv E) (F : Fits d a g)
    (k : ∀ u < nu, ∀ v < nv, G u v ≤ lineSq d a g (V_blk s n I) u v) :
    ∑ u ∈ range nu, ∑ v ∈ range nv, G u v ≤ 1048576 * norms d (V_batch a) a g (V_blk s n I - V_fb a) := by
  simp only [norms_eq h.fb.1 (by grw [h.org, h.lo]), Nat.cast_sum, mul_sum, h.nu, h.nv]
  --> ⊢ … ≤ ∑ x ∈ range nu, ∑ i ∈ range nv, 1048576 * ↑(coarse d (V_batch a) a g (lineSq d a g (V_blk s n I) x i))
  gcongr with u hu v hv
  --> u : ℕ;  hu : u ∈ range nu;  v : ℕ;  hv : v ∈ range nv
  --> ⊢ G u v ≤ 1048576 * ↑(coarse d (V_batch a) a g (lineSq d a g (V_blk s n I) u v))
  rw [mem_range] at hu hv
  --> hu : u < nu;  hv : v < nv
  grw [k u hu v hv, coarse, if_pos ((h.line hu hv).le_lim F)]; norm_cast; /-> ⊢ lineSq d a g (V_blk s n I) u v ≤ 1048576 * (lineSq d a g (V_blk s n I) u v / 1048576 + 1) -/ omega

end
end Kag.VM
end

section -- VM.Layout
/-! The machine's `Layout`, and why it is `OK`. -/
namespace Kag.VM
noncomputable section
open Numerics Finset Chance Lib

variable {a t s n I J K i j e r u q x R nu nv E : ℕ}

structure In (a t : ℕ) : Prop where
  run : a < P_runs
  lo : P_first a ≤ t
  hi : t < P_first (a + 1)

structure Cls (t n I : ℕ) : Prop where
  ht : t ≤ J_T
  hn : n < P_nodes t
  hI : I < J_cut t n

structure Idx (t n I i : ℕ) : Prop extends Cls t n I where
  hi : i < V_count t n I

structure Loc where
  (n I u v e j : ℕ)

def Loc.pos (s : ℕ) (x : Loc) : ℕ := 2 * addr (V_blk s x.n x.I) x.u x.v + V_pos (V_blk s x.n x.I) x.e x.j 0

def rel (t n i : ℕ) : ℕ := i - L_start (J_ty t n) (cl t n i)

def mpos (R i e j q : ℕ) : ℕ := wpos (seg R i 0) (fpos (V_Rf R) e j q)

def layout : Layout where
  digit := digit
  pos1 t b c := Loc.pos (3 * t) ⟨b.1, cl (J_prev t) b.1 b.2.1, c, rel (J_prev t) b.1 b.2.1, 0, b.2.2⟩
  pos2 t b c := Loc.pos (3 * t + 1) ⟨P_to t b.1, 0, c, b.2.2, b.1, b.2.1⟩
  pos3 t b c := Loc.pos (3 * t + 2) ⟨b.1, cl (t + 1) b.1 b.2.1, b.2.2, rel (t + 1) b.1 b.2.1, 0, c⟩
  posL t b := mpos (V_mat (3 * t + 1) b.1 b.2.1) b.2.2.1 0 b.2.2.2
  posB t b := mpos (V_mat (3 * t + 2) (P_to t b.1) (cl (t + 1) (P_to t b.1) b.2.1)) (rel (t + 1) (P_to t b.1) b.2.1) b.1 b.2.2
  roundL t b q := round (approx t b q)
  roundB t b q := round (xB t b q)

/-- row `i` of matrix `R = V_mat k x y` has the coefficient `w` for digit `q` of entry `(e, j)` of block `C`, stored if `live` -/
structure Coef (R k x y i C e j q : ℕ) (live : Prop) (w : Draw → ℤ) : Prop where
  row : Row R i
  key : V_Rk R = k ∧ V_Rx R = x ∧ V_Ry R = y
  pos : fpos (V_Rf R) e j q = V_pos C e j q
  ins : At (V_Rf R) (V_pos C e j q) e j q
  win : live → Win (seg R i 0) (V_pos C e j q)
  wt : ∀ d, Terms d (V_Ra R) → wt d R i (V_pos C e j q) = w d

variable [S : Static]

theorem node_ok (ht : t ≤ J_T) (hn : n < P_nodes t) : J_ty t n < L_types ∧ J_cut t n ≤ L_nc ∧ ∀ I < J_cut t n, 0 < P_Q t n I :=
  S.plan.1 t (by omega) n hn

theorem Cls.pos (h : Cls t n I) : 0 < P_Q t n I := (node_ok h.ht h.hn).2.2 I h.hI

theorem Idx.eq (h : Idx t n I i) : cl t n (L_start (J_ty t n) I + i) = I ∧ rel t n (L_start (J_ty t n) I + i) = i := by
  obtain ⟨a, b, -⟩ := node_ok h.ht h.hn
  --> a : J_ty t n < L_types;  b : J_cut t n ≤ L_nc
  have := cls_eq S.lib a (h.hI.trans_le b) (Nat.le_add_right _ i) (Nat.add_lt_of_lt_sub' h.hi)
  --> this : L_cls (J_ty t n) (L_start (J_ty t n) I + i) = I
  simp [rel, cl, this]

theorem idx (ht : t ≤ J_T) (hn : n < P_nodes t) (hK : K ≤ J_cut t n) (hi : i < L_start (J_ty t n) K) :
    ∃ I j, Idx t n I j ∧ I < K ∧ i = L_start (J_ty t n) I + j := by
  obtain ⟨a, b, -⟩ := node_ok ht hn
  --> a : J_ty t n < L_types;  b : J_cut t n ≤ L_nc
  have := cls_spec S.lib a (hK.trans b) hi
  --> this : L_cls (J_ty t n) i < K ∧ L_start (J_ty t n) (L_cls (J_ty t n) i) ≤ i ∧ i < L_start (J_ty t n) (L_cls (J_ty t n) i + 1)
  obtain ⟨j, hj⟩ := Nat.exists_eq_add_of_le this.2.1
  --> j : ℕ;  hj : i = L_start (J_ty t n) (L_cls (J_ty t n) i) + j
  exact ⟨_, j, ⟨⟨ht, hn, by omega⟩, by unfold V_count L_count; omega⟩, this.1, hj⟩

theorem run_ok (h : a < P_runs) : P_first a < P_first (a + 1) ∧ P_first (a + 1) ≤ J_T ∧ ∀ n < P_nodes (P_first a), J_cut (P_first a) n = 0 :=
  have := S.plan.2.2.2.2.2.2.2.1 a h; ⟨this.1, this.2.1, this.2.2.1⟩

theorem prev_le (ht : t < J_T) : J_prev t ≤ J_T := (S.plan.2.1 t ht).1.trans ht.le

theorem lo_mono {x y : ℕ} (h : x ≤ y) : y ≤ 3 * J_T → P_lo x ≤ P_lo y :=
  h.rec (fun _ => le_rfl) fun _ ih hs => (ih (Nat.le_of_succ_le hs)).trans (S.plan.2.2.2.2.1 _ hs).1

theorem hi_le (ht : t < J_T) (hn : n < P_nodes (J_prev t)) : P_hi t n ≤ J_cut (J_prev t) n := ((S.plan.2.1 t ht).2 n hn).2.1

/-- step `t` mixes class `I` of node `n` -/
structure Mixed (t n I : ℕ) : Prop where
  hn : n < P_nodes (J_prev t)
  lo : J_lo t n ≤ I
  hi : I < P_hi t n

theorem mixed (ht : t < J_T) (he : e < P_edges t) (hJ : J < P_reach t e) (lo : J_lo t (P_from t e) ≤ J) : Mixed t (P_from t e) J :=
  have := S.plan.2.2.2.1 t ht e he; ⟨this.1, lo, hJ.trans_le this.2.2.1⟩

theorem exists_in (ht : t < J_T) : ∃ a, In a t := by
  have h := S.plan.2.2.2.2.2.2.1
  --> h : P_first 0 = 0 ∧ P_first P_runs = J_T
  suffices ∀ a ≤ P_runs, t < P_first a → ∃ a, In a t from this _ le_rfl (by omega)
  --> ⊢ ∀ a ≤ P_runs, t < P_first a → ∃ a, In a t
  intro a; induction a with
  --> ⊢ 0 ≤ P_runs → t < P_first 0 → ∃ a, In a t
  | zero => omega
  --> a : ℕ;  ih : a ≤ P_runs → t < P_first a → ∃ a, In a t
  --> ⊢ a + 1 ≤ P_runs → t < P_first (a + 1) → ∃ a, In a t
  | succ a ih => exact fun h k => (lt_or_ge t (P_first a)).elim (ih (by omega)) (⟨a, h, ·, k⟩)

theorem addr_of {ι : Type} {P : ι → ℕ → Prop} {f : ι → ℕ → Loc} (g : Loc → ι × ℕ) (h : ∀ b c, P b c → g (f b c) = (b, c) ∧ ∃ nu nv E,
    Blk a s (f b c).n (f b c).I nu nv E ∧ (f b c).u < nu ∧ (f b c).v < nv ∧ Has (V_blk s (f b c).n (f b c).I) (f b c).e (f b c).j 0) :
    Addr P (fun b c => (f b c).pos s) P_lo s := by
  have lt {B e j} (h : Has B e j 0) : V_pos B e j 0 < 2 * V_len (V_fmt B) := by have := h.at.hi; have := block_ok h.lt; /-> this✝ : V_pos B e j 0 < 2 * V_d1 (V_fmt B);  this : V_lo (V_b1 B) = V_len (V_fmt B) ∧ V_d0 (V_fmt B) ≤ V_d1 (V_fmt B) ∧ V_d1 (V_fmt B) ≤ V_len (V_fmt B) -/ omega
  refine ⟨fun b c k => ?_, fun b c b' c' k k' e => ?_⟩ <;> obtain ⟨g1, _, _, _, B, u, v, H⟩ := h b c k <;>
    have := (B.line u v).le <;> have := lt H <;> unfold Loc.pos at *
  --> b : ι;  c : ℕ;  k : P b c;  g1 : g (f b c) = (b, c);  B : Blk a s (f b c).n (f b c).I w✝² w✝¹ w✝
  --> u : (f b c).u < w✝²;  v : (f b c).v < w✝¹
  --> H : Has (V_blk s (f b c).n (f b c).I) (f b c).e (f b c).j 0
  --> this✝ : V_base (V_blk s (f b c).n (f b c).I) ≤ addr (V_blk s (f b c).n (f b c).I) (f b c).u (f b c).v ∧ addr (V_blk s (f b c).n (f b c).I) (f b c).u (f b c).v + V_len (V_fmt (V_blk s (f b c).n (f b c).I)) ≤ V_base (V_blk s (f b c).n (f b c).I + 1)
  --> this : V_pos (V_blk s (f b c).n (f b c).I) (f b c).e (f b c).j 0 < 2 * V_len (V_fmt (V_blk s (f b c).n (f b c).I))
  --> ⊢ 256 * P_lo s ≤ 2 * addr (V_blk s (f b c).n (f b c).I) (f b c).u (f b c).v + V_pos (V_blk s (f b c).n (f b c).I) (f b c).e (f b c).j 0 ∧ 2 * addr (V_blk s (f b c).n (f b c).I) (f b c).u (f b c).v + V_pos (V_blk s (f b c).n (f b c).I) (f b c).e (f b c).j 0 < 256 * P_lo (s + 1)
  · have := B.lo; have := B.hi; /-> this✝ : 128 * P_lo s ≤ V_base (V_blk s (f b c).n (f b c).I);  this : V_base (V_blk s (f b c).n (f b c).I + 1) ≤ 128 * P_lo (s + 1) -/ omega
  --> b : ι;  c : ℕ;  b' : ι;  c' : ℕ;  k : P b c;  k' : P b' c'
  --> e : 2 * addr (V_blk s (f b c).n (f b c).I) (f b c).u (f b c).v + V_pos (V_blk s (f b c).n (f b c).I) (f b c).e (f b c).j 0 = 2 * addr (V_blk s (f b' c').n (f b' c').I) (f b' c').u (f b' c').v + V_pos (V_blk s (f b' c').n (f b' c').I) (f b' c').e (f b' c').j 0
  --> g1 : g (f b c) = (b, c);  B : Blk a s (f b c).n (f b c).I w✝² w✝¹ w✝;  u : (f b c).u < w✝²
  --> v : (f b c).v < w✝¹;  H : Has (V_blk s (f b c).n (f b c).I) (f b c).e (f b c).j 0
  --> this✝ : V_base (V_blk s (f b c).n (f b c).I) ≤ addr (V_blk s (f b c).n (f b c).I) (f b c).u (f b c).v ∧ addr (V_blk s (f b c).n (f b c).I) (f b c).u (f b c).v + V_len (V_fmt (V_blk s (f b c).n (f b c).I)) ≤ V_base (V_blk s (f b c).n (f b c).I + 1)
  --> this : V_pos (V_blk s (f b c).n (f b c).I) (f b c).e (f b c).j 0 < 2 * V_len (V_fmt (V_blk s (f b c).n (f b c).I))
  --> ⊢ b = b' ∧ c = c'
  obtain ⟨g2, _, _, _, B', u', v', H'⟩ := h b' c' k'
  --> B : Blk a s (f b c).n (f b c).I w✝⁵ w✝⁴ w✝³;  u : (f b c).u < w✝⁵;  v : (f b c).v < w✝⁴
  --> g2 : g (f b' c') = (b', c');  B' : Blk a s (f b' c').n (f b' c').I w✝² w✝¹ w✝;  u' : (f b' c').u < w✝²
  --> v' : (f b' c').v < w✝¹;  H' : Has (V_blk s (f b' c').n (f b' c').I) (f b' c').e (f b' c').j 0
  have := (B'.line u' v').le; have := lt H'
  --> this✝ : V_base (V_blk s (f b' c').n (f b' c').I) ≤ addr (V_blk s (f b' c').n (f b' c').I) (f b' c').u (f b' c').v ∧ addr (V_blk s (f b' c').n (f b' c').I) (f b' c').u (f b' c').v + V_len (V_fmt (V_blk s (f b' c').n (f b' c').I)) ≤ V_base (V_blk s (f b' c').n (f b' c').I + 1)
  --> this : V_pos (V_blk s (f b' c').n (f b' c').I) (f b' c').e (f b' c').j 0 < 2 * V_len (V_fmt (V_blk s (f b' c').n (f b' c').I))
  have eB := base_inj (B.lt.trans_le S.chk.1.1) (B'.lt.trans_le S.chk.1.1) (by omega)
  --> eB : V_blk s (f b c).n (f b c).I = V_blk s (f b' c').n (f b' c').I
  have K := B.key; have K' := B'.key; have L := B.line u v; have L' := B'.line u' v'
  --> K : V_low (V_key (V_blk s (f b c).n (f b c).I)) = (f b c).I ∧ V_high (V_key (V_blk s (f b c).n (f b c).I)) = (f b c).n
  --> K' : V_low (V_key (V_blk s (f b' c').n (f b' c').I)) = (f b' c').I ∧ V_high (V_key (V_blk s (f b' c').n (f b' c').I)) = (f b' c').n
  --> L : Line a (V_blk s (f b c).n (f b c).I) (f b c).u (f b c).v
  --> L' : Line a (V_blk s (f b' c').n (f b' c').I) (f b' c').u (f b' c').v
  rw [eB] at e H K L
  --> e : 2 * addr (V_blk s (f b' c').n (f b' c').I) (f b c).u (f b c).v + V_pos (V_blk s (f b' c').n (f b' c').I) (f b c).e (f b c).j 0 = …
  --> H : Has (V_blk s (f b' c').n (f b' c').I) (f b c).e (f b c).j 0
  --> K : V_low (V_key (V_blk s (f b' c').n (f b' c').I)) = (f b c).I ∧ V_high (V_key (V_blk s (f b' c').n (f b' c').I)) = (f b c).n
  --> L : Line a (V_blk s (f b' c').n (f b' c').I) (f b c).u (f b c).v
  obtain ⟨e1, e2⟩ := grid_inj (lt H) (lt H') (by simpa only [addr, mul_add, mul_left_comm 2, add_assoc, add_right_inj] using e)
  --> e1 : (f b c).u * V_nv (V_b1 (V_blk s (f b' c').n (f b' c').I)) + (f b c).v = (f b' c').u * V_nv (V_b1 (V_blk s (f b' c').n (f b' c').I)) + (f b' c').v
  --> e2 : V_pos (V_blk s (f b' c').n (f b' c').I) (f b c).e (f b c).j 0 = V_pos (V_blk s (f b' c').n (f b' c').I) (f b' c').e (f b' c').j 0
  have e3 := grid_inj L.hv L'.hv e1
  --> e3 : (f b c).u = (f b' c').u ∧ (f b c).v = (f b' c').v
  obtain ⟨-, -, -, e4, e5, -⟩ := e2 ▸ H.at
  --> e4 : V_e (V_ins (V_fmt (V_blk s (f b' c').n (f b' c').I) + V_pos (V_blk s (f b' c').n (f b' c').I) (f b' c').e (f b' c').j 0)) = (f b c).e
  --> e5 : V_j (V_ins (V_fmt (V_blk s (f b' c').n (f b' c').I) + V_pos (V_blk s (f b' c').n (f b' c').I) (f b' c').e (f b' c').j 0)) = (f b c).j
  obtain ⟨-, -, -, e6, e7, -⟩ := H'.at
  --> e6 : V_e (V_ins (V_fmt (V_blk s (f b' c').n (f b' c').I) + V_pos (V_blk s (f b' c').n (f b' c').I) (f b' c').e (f b' c').j 0)) = (f b' c').e
  --> e7 : V_j (V_ins (V_fmt (V_blk s (f b' c').n (f b' c').I) + V_pos (V_blk s (f b' c').n (f b' c').I) (f b' c').e (f b' c').j 0)) = (f b' c').j
  rw [← Prod.mk.injEq, ← g1, ← g2]
  --> ⊢ g (f b c) = g (f b' c')
  exact congrArg g ((Loc.mk.injEq ..).mpr (by omega))

namespace Coef
variable {k y C R' x' y' i' C' e' j' q' : ℕ} {l l' : Prop} {w w' : Draw → ℤ} (h : Coef R k x y i C e j q l w) (hl : l)
include h hl

theorem mem (hs : k % 3 ≠ 0 ∧ k - k / 3 = s + 1) : 256 * P_wlo s ≤ mpos R i e j q ∧ mpos R i e j q < 256 * P_wlo (s + 1) := by
  have := (h.row.seg h.row.pos).dith
  --> this : V_Rk R % 3 = 0 ∨ 128 * P_wlo (V_Rk R - V_Rk R / 3 - 1) ≤ V_base (seg R i 0) ∧ V_base (seg R i 0) + V_n (V_seg (seg R i 0)) ≤ 128 * P_wlo (V_Rk R - V_Rk R / 3) ∧ V_fresh (V_s1 (seg R i 0)) = if P_wR (V_Rk R - V_Rk R / 3 - 1) = 1 then 1 else 0
  rw [h.key.1, hs.2, Nat.add_sub_cancel] at this
  --> this : k % 3 = 0 ∨ 128 * P_wlo s ≤ V_base (seg R i 0) ∧ … ≤ 128 * P_wlo (s + 1) ∧ V_fresh (V_s1 (seg R i 0)) = if P_wR s = 1 then 1 else 0
  have := h.win hl; rw [mpos, h.pos, wpos]; /-> this : Win (seg R i 0) (V_pos C e j q)  ⊢ 256 * P_wlo s ≤ 2 * V_base (seg R i 0) + (V_pos C e j q - 2 * V_lo (V_seg (seg R i 0))) ∧ 2 * V_base (seg R i 0) + (V_pos C e j q - 2 * V_lo (V_seg (seg R i 0))) < 256 * P_wlo (s + 1) -/ omega

theorem inj (h' : Coef R' k x' y' i' C' e' j' q' l' w') (hl' : l') (p : mpos R i e j q = mpos R' i' e' j' q') :
    x = x' ∧ y = y' ∧ i = i' ∧ e = e' ∧ j = j' ∧ q = q' := by
  rw [mpos, mpos, h.pos, h'.pos] at p
  --> p : wpos (seg R i 0) (V_pos C e j q) = wpos (seg R' i' 0) (V_pos C' e' j' q')
  obtain ⟨rfl, rfl, p'⟩ := h.row.inj h'.row (h.win hl) (h'.win hl') p
  --> p' : V_pos C e j q = V_pos C' e' j' q';  h' : Coef R k x' y' i C' e' j' q' l' w'
  --> p : wpos (seg R i 0) (V_pos C e j q) = wpos (seg R i 0) (V_pos C' e' j' q')
  --> ⊢ x = x' ∧ y = y' ∧ i = i ∧ e = e' ∧ j = j' ∧ q = q'
  obtain ⟨-, -, -, _, _, _⟩ := p' ▸ h.ins
  --> e✝ : V_e (V_ins (V_Rf R + V_pos C' e' j' q')) = e;  j✝ : V_j (V_ins (V_Rf R + V_pos C' e' j' q')) = j
  --> q✝ : V_q (V_ins (V_Rf R + V_pos C' e' j' q')) = q
  obtain ⟨-, -, -, _, _, _⟩ := h'.ins
  --> e✝ : V_e (V_ins (V_Rf R + V_pos C' e' j' q')) = e'
  --> j✝ : V_j (V_ins (V_Rf R + V_pos C' e' j' q')) = j'
  --> q✝ : V_q (V_ins (V_Rf R + V_pos C' e' j' q')) = q'
  have := h.key; have := h'.key; /-> this✝ : V_Rk R = k ∧ V_Rx R = x ∧ V_Ry R = y;  this : V_Rk R = k ∧ V_Rx R = x' ∧ V_Ry R = y' -/ omega

end Coef

theorem Live2.idx (ht : t < J_T) (he : e < P_edges t) (hj : j < reach t e) :
    ∃ J i, Idx (J_prev t) (P_from t e) J i ∧ J < P_reach t e ∧ j = L_start (J_ty (J_prev t) (P_from t e)) J + i :=
  have := S.plan.2.2.2.1 t ht e he; VM.idx (prev_le ht) this.1 (this.2.2.1.trans (hi_le ht this.1)) hj

theorem Q2_pos (ht : t < J_T) (he : e < P_edges t) (hj : j < reach t e) : 0 < Q2 t e j ↔ J_lo t (P_from t e) ≤ cl (J_prev t) (P_from t e) j := by
  obtain ⟨J, j, k, hJ, rfl⟩ := Live2.idx ht he hj
  --> J : ℕ;  k : Idx (J_prev t) (P_from t e) J j;  hJ : J < P_reach t e
  --> hj : L_start (J_ty (J_prev t) (P_from t e)) J + j < reach t e
  --> ⊢ 0 < Q2 t e (L_start (J_ty (J_prev t) (P_from t e)) J + j) ↔ J_lo t (P_from t e) ≤ cl (J_prev t) (P_from t e) (L_start (J_ty (J_prev t) (P_from t e)) J + j)
  have := (S.plan.2.2.2.1 t ht e he).2.2.2.2 J hJ
  --> this : if J < J_lo t (P_from t e) then P_Q2 t e (P_band t (P_from t e) J) = 0 else 0 < P_Q2 t e (P_band t (P_from t e) J)
  simp only [Q2, band, k.eq]; /-> ⊢ 0 < P_Q2 t e (P_band t (P_from t e) J) ↔ J_lo t (P_from t e) ≤ J -/ split_ifs at this <;> omega

namespace In
variable (h : In a t)
include h

theorem lt : t < J_T := h.hi.trans_le (run_ok h.run).2.1

theorem wire : V_wire a (128 * V_org a) t = 1 := ((S.chk.2.2.2.2.2.2.1 t h.lt a h.run).resolve_left h.lo.not_gt).resolve_left h.hi.not_ge

theorem wire0 (k : Mixed t n I) : V_wire0 a (128 * V_org a) t n I = 1 := ((ok h.wire).1 n k.hn I k.hi).resolve_left k.lo.not_gt

theorem wire1 (he : e < P_edges t) (hJ : J < P_reach t e) (lo : J_lo t (P_from t e) ≤ J) : V_wire1 a (128 * V_org a) t e J = 1 :=
  (if_neg lo.not_gt).mp ((ok h.wire).2.2.1 e he J hJ)

theorem zero (he : e < P_edges t) (hj : j < reach t e) (lo : cl (J_prev t) (P_from t e) j < J_lo t (P_from t e)) :
    V_Q (V_blk (3 * t + 1) (P_to t e) 0) e j = 0 := by
  obtain ⟨J, j, k, hJ, rfl⟩ := Live2.idx h.lt he hj
  --> J : ℕ;  k : Idx (J_prev t) (P_from t e) J j;  hJ : J < P_reach t e
  --> hj : L_start (J_ty (J_prev t) (P_from t e)) J + j < reach t e
  --> lo : cl (J_prev t) (P_from t e) (L_start (J_ty (J_prev t) (P_from t e)) J + j) < J_lo t (P_from t e)
  --> ⊢ V_Q (V_blk (3 * t + 1) (P_to t e) 0) e (L_start (J_ty (J_prev t) (P_from t e)) J + j) = 0
  rw [k.eq.1] at lo; /-> lo : J < J_lo t (P_from t e) -/ exact (if_pos lo).mp ((ok h.wire).2.2.1 e he J hJ) j k.hi

theorem wire2 (k : Cls (t + 1) n I) : V_wire2 a (128 * V_org a) t n I = 1 := (ok h.wire).2.2.2.1 n k.hn I k.hI

theorem blk (k : V_isblk a s n I nu nv E = 1) (hs : s / 3 = t := by omega) : Blk a s n I nu nv E := by
  obtain ⟨a1, a2, b, c1, c2, lo, hi, u, v, e, g, m, x⟩ := ok k
  --> a1 : V_fb a ≤ V_blk s n I;  a2 : V_blk s n I < V_fb (a + 1);  b : V_blk s n I < V_blocks
  --> c1 : V_low (V_key (V_blk s n I)) = I;  c2 : V_high (V_key (V_blk s n I)) = n
  --> lo : 128 * P_lo s ≤ V_base (V_blk s n I);  hi : V_base (V_blk s n I + 1) ≤ 128 * P_lo (s + 1)
  --> u : V_nu (V_blk s n I) = nu;  v : V_nv (V_b1 (V_blk s n I)) = nv;  e : V_E (V_blk s n I) = E
  --> g : V_gs (V_b2 (V_blk s n I)) = if s % 3 = 0 then nu else 0
  --> m : V_mode (V_b2 (V_blk s n I)) = if s % 3 = 2 then 2 else if P_R s = 1 then 1 else 0
  --> x : V_add (V_b2 (V_blk s n I)) = if s % 3 = 0 ∧ P_add (s / 3) n = 1 then s / 3 + 1 else 0
  refine ⟨⟨a1, a2⟩, b, ⟨c1, c2⟩, lo, hi, g, u, v, e, m, x, ?_⟩
  --> ⊢ V_org a ≤ P_lo s
  have := h.lo; have := h.lt
  --> this✝ : P_first a ≤ t;  this : t < J_T
  exact lo_mono (by omega) (by omega)

theorem blk1 (hn : n < P_nodes (t + 1)) : Blk a (3 * t + 1) n 0 (P_k (t + 1)) (P_slots (t + 1) n) (P_edges t) ∧
    ∀ e < P_edges t, V_cnt (V_blk (3 * t + 1) n 0) e = if P_to t e = n then reach t e else 0 :=
  ((ok h.wire).2.1 n hn).imp_left (h.blk ·)

theorem to_lt (he : e < P_edges t) : P_to t e < P_nodes (t + 1) := (S.plan.2.2.2.1 t h.lt e he).2.1

theorem has0 (k : Mixed t n I) (hu : u < P_mixed t n) (hq : q < P_Q (J_prev t) n I) : Has (V_blk (3 * t) n I) 0 u q :=
  have ⟨B, c, _, _, _, e⟩ := ok (h.wire0 k); have B := h.blk B
  ⟨B.lt, B.E ▸ one_pos, c ▸ hu, (ok (e u hu)).1 ▸ hq⟩

theorem has1 (he : e < P_edges t) (hj : j < reach t e) (hq : q < Q2 t e j) : Has (V_blk (3 * t + 1) (P_to t e) 0) e j q := by
  have lo := (Q2_pos h.lt he hj).1 (by omega)
  --> lo : J_lo t (P_from t e) ≤ cl (J_prev t) (P_from t e) j
  obtain ⟨B, c⟩ := h.blk1 (h.to_lt he)
  --> B : Blk a (3 * t + 1) (P_to t e) 0 (P_k (t + 1)) (P_slots (t + 1) (P_to t e)) (P_edges t)
  --> c : ∀ e_1 < P_edges t, V_cnt (V_blk (3 * t + 1) (P_to t e) 0) e_1 = if P_to t e_1 = P_to t e then reach t e_1 else 0
  refine ⟨B.lt, B.E ▸ he, by rwa [c e he, if_pos rfl], ?_⟩
  --> ⊢ q < V_Q (V_blk (3 * t + 1) (P_to t e) 0) e j
  obtain ⟨J, j, k, hJ, rfl⟩ := Live2.idx h.lt he hj
  --> J : ℕ;  k : Idx (J_prev t) (P_from t e) J j;  hJ : J < P_reach t e
  --> hj : L_start (J_ty (J_prev t) (P_from t e)) J + j < reach t e
  --> hq : q < Q2 t e (L_start (J_ty (J_prev t) (P_from t e)) J + j)
  --> lo : J_lo t (P_from t e) ≤ cl (J_prev t) (P_from t e) (L_start (J_ty (J_prev t) (P_from t e)) J + j)
  --> ⊢ q < V_Q (V_blk (3 * t + 1) (P_to t e) 0) e (L_start (J_ty (J_prev t) (P_from t e)) J + j)
  rw [Q2, band, k.eq.1] at hq; rw [k.eq.1] at lo
  --> hq : q < P_Q2 t e (P_band t (P_from t e) J);  lo : J_lo t (P_from t e) ≤ J
  rwa [(ok ((ok (h.wire1 he hJ lo)).2.2.2.2.2 j k.hi).1).1]

theorem lin (L : Live2 t (e, j, r)) (hu : u < P_mixed t (P_from t e)) (hq : q < Q1 t (P_from t e) j) : letI v := band t (P_from t e) j
    Coef (V_mat (3 * t + 1) e v) (3 * t + 1) e v r (V_blk (3 * t) (P_from t e) (cl (J_prev t) (P_from t e) j)) 0 u q (J_coef (J_kind t) e r u ≠ 0)
      (layout.wl · t (e, v, r, u) q) ∧ |approx t (e, v, r, u) q - xL t (e, v, r, u) q| ≤ 1 / 2 ^ 25 := by
  have live : LiveL t (e, band t (P_from t e) j, r, u) q ↔ J_coef (J_kind t) e r u ≠ 0 := ⟨(·.2.1), (⟨hu, ·, j, L, rfl, hq⟩)⟩
  obtain ⟨he, hj, hr, lo⟩ := L; dsimp only at he hj hr lo
  --> he : e < P_edges t;  hj : j < reach t e;  hr : r < P_slots (t + 1) (P_to t e)
  --> lo : J_lo t (P_from t e) ≤ cl (J_prev t) (P_from t e) j
  obtain ⟨J, j, k, hJ, rfl⟩ := Live2.idx h.lt he hj
  --> J : ℕ;  k : Idx (J_prev t) (P_from t e) J j;  hJ : J < P_reach t e
  --> hq : q < Q1 t (P_from t e) (L_start (J_ty (J_prev t) (P_from t e)) J + j)
  --> live : LiveL t (e, band t (P_from t e) (L_start (J_ty (J_prev t) (P_from t e)) J + j), r, u) q ↔ J_coef (J_kind t) e r u ≠ 0
  --> hj : L_start (J_ty (J_prev t) (P_from t e)) J + j < reach t e
  --> lo : J_lo t (P_from t e) ≤ cl (J_prev t) (P_from t e) (L_start (J_ty (J_prev t) (P_from t e)) J + j)
  --> ⊢ (long)
  simp only [Q1, band, k.eq] at hq live lo ⊢
  --> hq : q < P_Q (J_prev t) (P_from t e) J
  --> live : LiveL t (e, P_band t (P_from t e) J, r, u) q ↔ J_coef (J_kind t) e r u ≠ 0
  --> lo : J_lo t (P_from t e) ≤ J
  --> ⊢ (Coef (V_mat (3 * t + 1) e (P_band t (P_from t e) J)) (3 * t + 1) e (P_band t (P_from t e) J) r (V_blk (3 * t) (P_from t e) J) 0 u q (J_coef (J_kind t) e r u ≠ 0) fun x => layout.wl x t (e, P_band t (P_from t e) J, r, u) q) ∧ |approx t (e, P_band t (P_from t e) J, r, u) q - xL t (e, P_band t (P_from t e) J, r, u) q| ≤ 1 / 2 ^ 25
  obtain ⟨M, x, y, sl, pr, -⟩ := ok (h.wire1 he hJ lo)
  --> M : V_ismat a (3 * t + 1) (V_mat (3 * t + 1) e (P_band t (P_from t e) J)) (V_blk (3 * t) (P_from t e) J) (P_slots (t + 1) (P_to t e)) = 1
  --> x : V_Rx (V_mat (3 * t + 1) e (P_band t (P_from t e) J)) = e
  --> y : V_Ry (V_mat (3 * t + 1) e (P_band t (P_from t e) J)) = P_band t (P_from t e) J
  --> sl : P_slots (t + 1) (P_to t e) ≤ V_slots (J_kind t) e
  --> pr : P_sl t e (P_band t (P_from t e) J) + 25 * P_Q (J_prev t) (P_from t e) J ≤ V_prec (J_kind t) e
  obtain ⟨m1, -, m2, m3, m4⟩ := ok M
  --> m1 : V_mat (3 * t + 1) e (P_band t (P_from t e) J) < V_mats
  --> m2 : V_Rk (V_mat (3 * t + 1) e (P_band t (P_from t e) J)) = 3 * t + 1
  --> m3 : V_Rf (V_mat (3 * t + 1) e (P_band t (P_from t e) J)) = V_fmt (V_blk (3 * t) (P_from t e) J)
  --> m4 : V_Rn (V_mat (3 * t + 1) e (P_band t (P_from t e) J)) = P_slots (t + 1) (P_to t e)
  generalize P_band t _ J = v at *
  --> v : ℕ;  live : LiveL t (e, v, r, u) q ↔ J_coef (J_kind t) e r u ≠ 0
  --> M : V_ismat a (3 * t + 1) (V_mat (3 * t + 1) e v) (V_blk (3 * t) (P_from t e) J) (P_slots (t + 1) (P_to t e)) = 1
  --> x : V_Rx (V_mat (3 * t + 1) e v) = e;  y : V_Ry (V_mat (3 * t + 1) e v) = v
  --> pr : P_sl t e v + 25 * P_Q (J_prev t) (P_from t e) J ≤ V_prec (J_kind t) e
  --> m1 : V_mat (3 * t + 1) e v < V_mats;  m2 : V_Rk (V_mat (3 * t + 1) e v) = 3 * t + 1
  --> m3 : V_Rf (V_mat (3 * t + 1) e v) = V_fmt (V_blk (3 * t) (P_from t e) J)
  --> m4 : V_Rn (V_mat (3 * t + 1) e v) = P_slots (t + 1) (P_to t e)
  --> ⊢ (Coef (V_mat (3 * t + 1) e v) (3 * t + 1) e v r (V_blk (3 * t) (P_from t e) J) 0 u q (J_coef (J_kind t) e r u ≠ 0) fun x => layout.wl x t (e, v, r, u) q) ∧ |approx t (e, v, r, u) q - xL t (e, v, r, u) q| ≤ 1 / 2 ^ 25
  have H := h.has0 (mixed h.lt he hJ lo) hu hq
  --> H : Has (V_blk (3 * t) (P_from t e) J) 0 u q
  have R : Row _ r := ⟨m1, m4 ▸ hr⟩
  --> R : Row (V_mat (3 * t + 1) e v) r
  obtain ⟨w, W⟩ := R.lin m2 x y (m3 ▸ H.at)
  --> w : ¬Win (seg (V_mat (3 * t + 1) e v) r 0) (V_pos (V_blk (3 * t) (P_from t e) J) 0 u q) → V_cw (V_cm (J_kind t) e) r u 0 = 0
  --> W : ∀ (d : Draw), Terms d (V_Ra (V_mat (3 * t + 1) e v)) → wt d (V_mat (3 * t + 1) e v) r (V_pos (V_blk (3 * t) (P_from t e) J) 0 u q) = round (approx t (e, v, r, u) q) (dither (part d 64) (P_wR (2 * t)) (wpos (seg (V_mat (3 * t + 1) e v) r 0) (V_pos (V_blk (3 * t) (P_from t e) J) 0 u q)))
  have c := ok (coef_ok h.lt he (hr.trans_le sl) hu)
  --> c : if V_cw (V_cm (J_kind t) e) r u 0 = 0 then J_coef (J_kind t) e r u = 0 else |V_val (V_cm (J_kind t) e) r u (V_cw (V_cm (J_kind t) e) r u 0) - J_coef (J_kind t) e r u| * L_exp (2 * V_prec (J_kind t) e) ≤ 1 ∧ (V_cw (V_cm (J_kind t) e) r u 0 < 2048 ∨ J_coef (J_kind t) e r u ≠ 0)
  have z (k : J_coef (J_kind t) e r u = 0) : approx t (e, v, r, u) q = 0 := by rw [approx, val_zero (by grind), zero_mul]
  refine ⟨⟨R, ⟨m2, x, y⟩, m3 ▸ H.fpos, m3 ▸ H.at, Not.imp_symm fun k => by rwa [if_pos (w k)] at c, fun d T => ?_⟩, ?_⟩
  --> d : Draw;  T : Terms d (V_Ra (V_mat (3 * t + 1) e v))
  --> ⊢ wt d (V_mat (3 * t + 1) e v) r (V_pos (V_blk (3 * t) (P_from t e) J) 0 u q) = layout.wl d t (e, v, r, u) q
  · rw [W d T, Layout.wl, live]; split_ifs with k
    --> k : J_coef (J_kind t) e r u ≠ 0
    --> ⊢ round (approx t (e, v, r, u) q) (dither (part d 64) (P_wR (2 * t)) (wpos (seg (V_mat (3 * t + 1) e v) r 0) …)) = layout.roundL t (e, v, r, u) q (dither (part d 64) (P_wR (2 * t)) (layout.posL t (e, v, r, u) q))
    exacts [by rw [← H.fpos, ← m3]; rfl, by rw [z (not_not.1 k), round_zero]]
  --> ⊢ |approx t (e, v, r, u) q - xL t (e, v, r, u) q| ≤ 1 / 2 ^ 25
  split_ifs at c
  --> h✝ : V_cw (V_cm (J_kind t) e) r u 0 = 0;  c : J_coef (J_kind t) e r u = 0
  · simp [z c, xL, c]
  --> h✝ : ¬V_cw (V_cm (J_kind t) e) r u 0 = 0
  --> c : |V_val (V_cm (J_kind t) e) r u (V_cw (V_cm (J_kind t) e) r u 0) - J_coef (J_kind t) e r u| * L_exp (2 * V_prec (J_kind t) e) ≤ 1 ∧ (V_cw (V_cm (J_kind t) e) r u 0 < 2048 ∨ J_coef (J_kind t) e r u ≠ 0)
  rw [exp_even _ (V_prec (J_kind t) e - 512) (by omega)] at c
  --> c : … * 2 ^ (↑(V_prec (J_kind t) e) - 512) ≤ 1 ∧ …
  rw [approx, xL, mul_div_assoc, ← zpow_natCast_sub_natCast₀ two_ne_zero]; push_cast
  --> ⊢ |V_val (V_cm (J_kind t) e) r u (V_cw (V_cm (J_kind t) e) r u 0) * 2 ^ (↑(P_sl t e v) + 25 * ↑q - 512) - J_coef (J_kind t) e r u * 2 ^ (↑(P_sl t e v) + 25 * ↑q - 512)| ≤ 1 / 2 ^ 25
  grw [← sub_mul, _root_.abs_mul, abs_zpow, abs_two, ← c.1, mul_div_assoc, ← zpow_natCast, ← zpow_sub₀ two_ne_zero]
  --> ⊢ |… - J_coef (J_kind t) e r u| * 2 ^ (↑(P_sl t e v) + 25 * ↑q - 512) ≤ |V_val (V_cm (J_kind t) e) r u (V_cw (V_cm (J_kind t) e) r u 0) - J_coef (J_kind t) e r u| * 2 ^ (↑(V_prec (J_kind t) e) - 512 - ↑25)
  gcongr _ * 2 ^ ?_; /-> ⊢ 1 ≤ 2 -/ exacts [one_le_two, by omega]

theorem big (he : e < P_edges t) (k : Idx (t + 1) (P_to t e) I i) (hj : j < reach t e) (hq : q < Q2 t e j) :
    letI b := (e, L_start (J_ty (t + 1) (P_to t e)) I + i, j)
    Coef (V_mat (3 * t + 2) (P_to t e) I) (3 * t + 2) (P_to t e) I i (V_blk (3 * t + 1) (P_to t e) 0) e j q (LiveB t b q) (layout.wb · t b q) := by
  obtain ⟨-, -, -, M, x, y, -⟩ := ok (h.wire2 k.1)
  --> M : V_ismat a (3 * t + 2) (V_mat (3 * t + 2) (P_to t e) I) (V_blk (3 * t + 1) (P_to t e) 0) (V_count (t + 1) (P_to t e) I) = 1
  --> x : V_Rx (V_mat (3 * t + 2) (P_to t e) I) = P_to t e;  y : V_Ry (V_mat (3 * t + 2) (P_to t e) I) = I
  obtain ⟨m1, -, m2, m3, m4⟩ := ok M
  --> m1 : V_mat (3 * t + 2) (P_to t e) I < V_mats;  m2 : V_Rk (V_mat (3 * t + 2) (P_to t e) I) = 3 * t + 2
  --> m3 : V_Rf (V_mat (3 * t + 2) (P_to t e) I) = V_fmt (V_blk (3 * t + 1) (P_to t e) 0)
  --> m4 : V_Rn (V_mat (3 * t + 2) (P_to t e) I) = V_count (t + 1) (P_to t e) I
  have H := h.has1 he hj hq; have lo := (Q2_pos h.lt he hj).1 (by omega)
  --> H : Has (V_blk (3 * t + 1) (P_to t e) 0) e j q
  --> lo : J_lo t (P_from t e) ≤ cl (J_prev t) (P_from t e) j
  have R : Row _ i := ⟨m1, m4 ▸ k.hi⟩
  --> R : Row (V_mat (3 * t + 2) (P_to t e) I) i
  obtain ⟨w, W⟩ := R.big m2 x (y.trans k.eq.1.symm) (m3 ▸ H.at) he (by rw [k.eq.1]) (by
    --> ⊢ j < L_start (J_ty (J_prev t) (P_from t e)) (min (J_keep t e (cl (t + 1) (P_to t e) (L_start (J_ty (t + 1) (P_to t e)) I + i))) (P_reach t e)) ↔ Kept t e (L_start (J_ty (t + 1) (P_to t e)) I + i) j
    obtain ⟨a, -, b, -⟩ := S.plan.2.2.2.1 t h.lt e he
    --> h : In a✝ t
    --> M : V_ismat a✝ (3 * t + 2) (V_mat (3 * t + 2) (P_to t e) I) (V_blk (3 * t + 1) (P_to t e) 0) (V_count (t + 1) (P_to t e) I) = 1
    --> a : P_from t e < P_nodes (J_prev t);  b : P_reach t e ≤ P_hi t (P_from t e)
    obtain ⟨c, d, -⟩ := node_ok (prev_le h.lt) a; have := hi_le h.lt a
    --> c : J_ty (J_prev t) (P_from t e) < L_types;  d : J_cut (J_prev t) (P_from t e) ≤ L_nc
    --> this : P_hi t (P_from t e) ≤ J_cut (J_prev t) (P_from t e)
    rw [reach] at hj; rw [lt_start S.lib c (by omega)] at hj ⊢; unfold Kept cl; omega) (by
    --> ⊢ V_ins (V_Rf (V_mat (3 * t + 2) (P_to t e) I) + V_pos (V_blk (3 * t + 1) (P_to t e) 0) e j q) / 2 ^ 49 + 2 * P_sl t e (band t (P_from t e) j) = L_code (L_cs (J_view (J_kind t) e)) j + 2 * (P_ex (J_prev t) (P_from t e) (cl (J_prev t) (P_from t e) j) + d2 t e j + 25 * q + 1024)
    obtain ⟨J, j, k, hJ, rfl⟩ := Live2.idx h.lt he hj
    --> J : ℕ;  k : Idx (J_prev t) (P_from t e) J j;  hJ : J < P_reach t e
    --> hj : L_start (J_ty (J_prev t) (P_from t e)) J + j < reach t e
    --> hq : q < Q2 t e (L_start (J_ty (J_prev t) (P_from t e)) J + j)
    --> H : Has (V_blk (3 * t + 1) (P_to t e) 0) e (L_start (J_ty (J_prev t) (P_from t e)) J + j) q
    --> lo : J_lo t (P_from t e) ≤ cl (J_prev t) (P_from t e) (L_start (J_ty (J_prev t) (P_from t e)) J + j)
    --> ⊢ (long)
    simp only [Q2, d2, band, k.eq, m3] at hq lo ⊢
    --> hq : q < P_Q2 t e (P_band t (P_from t e) J);  lo : J_lo t (P_from t e) ≤ J
    --> ⊢ V_ins (V_fmt (V_blk (3 * t + 1) (P_to t e) 0) + V_pos (V_blk (3 * t + 1) (P_to t e) 0) e (L_start (J_ty (J_prev t) (P_from t e)) J + j) q) / 2 ^ 49 + 2 * P_sl t e (P_band t (P_from t e) J) = L_code (L_cs (J_view (J_kind t) e)) (L_start (J_ty (J_prev t) (P_from t e)) J + j) + 2 * (P_ex (J_prev t) (P_from t e) J + P_d2 t e (P_band t (P_from t e) J) + 25 * q + 1024)
    exact ((ok (h.wire1 he hJ lo)).2.2.2.2.2 j k.hi).2 q hq)
  --> w : ¬Win (seg (V_mat (3 * t + 2) (P_to t e) I) i 0) (V_pos (V_blk (3 * t + 1) (P_to t e) 0) e j q) → Kept t e (L_start (J_ty (t + 1) (P_to t e)) I + i) j → L_view (J_view (J_kind t) e) (L_start (J_ty (t + 1) (P_to t e)) I + i) j = 0
  --> W : ∀ (d : Draw), Terms d (V_Ra (V_mat (3 * t + 2) (P_to t e) I)) → wt d (V_mat (3 * t + 2) (P_to t e) I) i (V_pos (V_blk (3 * t + 1) (P_to t e) 0) e j q) = round (if Kept t e (L_start (J_ty (t + 1) (P_to t e)) I + i) j then xB t (e, L_start (J_ty (t + 1) (P_to t e)) I + i, j) q else 0) (dither (part d 64) (P_wR (2 * t + 1)) (wpos (seg (V_mat (3 * t + 2) (P_to t e) I) i 0) (V_pos (V_blk (3 * t + 1) (P_to t e) 0) e j q)))
  have hi : L_start (J_ty (t + 1) (P_to t e)) I + i < J_rows (t + 1) (P_to t e) :=
    have := node_ok k.ht k.hn; (Nat.add_lt_of_lt_sub' k.hi).trans_le (start_mono S.lib this.1 k.hI this.2.1)
  refine ⟨R, ⟨m2, x, y⟩, m3 ▸ H.fpos, m3 ▸ H.at, fun l => by_contra fun k => l.2.2.2.2.2 (w k l.2.2.2.1), fun d T => ?_⟩
  --> d : Draw;  T : Terms d (V_Ra (V_mat (3 * t + 2) (P_to t e) I))
  --> ⊢ wt d (V_mat (3 * t + 2) (P_to t e) I) i (V_pos (V_blk (3 * t + 1) (P_to t e) 0) e j q) = layout.wb d t … q
  rw [W d T, Layout.wb]; split_ifs with a b b
  --> h : In a✝ t
  --> M : V_ismat a✝ (3 * t + 2) (V_mat (3 * t + 2) (P_to t e) I) (V_blk (3 * t + 1) (P_to t e) 0) (V_count (t + 1) (P_to t e) I) = 1
  --> a : Kept t e (L_start (J_ty (t + 1) (P_to t e)) I + i) j
  --> b : LiveB t (e, L_start (J_ty (t + 1) (P_to t e)) I + i, j) q
  --> ⊢ round (xB t … q) (dither (part d 64) (P_wR (2 * t + 1)) (wpos (seg (V_mat (3 * t + 2) (P_to t e) I) i 0) (V_pos (V_blk (3 * t + 1) (P_to t e) 0) e j q))) = layout.roundB t (e, L_start (J_ty (t + 1) (P_to t e)) I + i, j) q (dither (part d 64) (P_wR (2 * t + 1)) (layout.posB t (e, L_start (J_ty (t + 1) (P_to t e)) I + i, j) q))
  exacts [by simp only [layout, mpos, k.eq, m3, H.fpos], by simp only [xB, not_not.1 (b ⟨he, hi, hj, a, hq, ·⟩), zero_mul, zero_div, round_zero],
    (a b.2.2.2.1).elim, round_zero _ _ _]

theorem pos1 : Addr (fun b c => Live1 t b ∧ c < P_k (t + 1)) (layout.pos1 t) P_lo (3 * t) := by
  refine addr_of (a := a) (fun x => ((x.n, L_start (J_ty (J_prev t) x.n) x.I + x.v, x.j), x.u)) fun (n, j, u) c ⟨⟨hn, hj, hu, lo⟩, hc⟩ => ?_
  --> x✝¹ : Ix;  c n j u : ℕ;  x✝ : Live1 t (n, j, u) ∧ c < P_k (t + 1)
  --> hn : (n, j, u).1 < P_nodes (J_prev t);  hj : (n, j, u).2.1 < rows1 t (n, j, u).1
  --> hu : (n, j, u).2.2 < P_mixed t (n, j, u).1
  --> lo : J_lo t (n, j, u).1 ≤ cl (J_prev t) (n, j, u).1 (n, j, u).2.1;  hc : c < P_k (t + 1)  ⊢ (long)
  obtain ⟨I, i, k, hi, rfl⟩ := idx (n := n) (i := j) (prev_le h.lt) hn (hi_le h.lt hn) hj
  --> I i : ℕ;  k : Idx (J_prev t) n I i;  hi : I < P_hi t n
  --> x✝ : Live1 t (n, L_start (J_ty (J_prev t) n) I + i, u) ∧ c < P_k (t + 1)
  --> hn : (n, L_start (J_ty (J_prev t) n) I + i, u).1 < P_nodes (J_prev t)
  --> hj : (n, L_start (J_ty (J_prev t) n) I + i, u).2.1 < rows1 t (n, L_start (J_ty (J_prev t) n) I + i, u).1
  --> hu : (n, L_start (J_ty (J_prev t) n) I + i, u).2.2 < P_mixed t (n, L_start (J_ty (J_prev t) n) I + i, u).1
  --> lo : J_lo t (n, L_start (J_ty (J_prev t) n) I + i, u).1 ≤ cl (J_prev t) (n, L_start (J_ty (J_prev t) n) I + i, u).1 (n, L_start (J_ty (J_prev t) n) I + i, u).2.1
  --> ⊢ (long)
  simp only [k.eq, true_and] at lo ⊢
  --> lo : J_lo t n ≤ I
  --> ⊢ ∃ nu nv E, Blk a (3 * t) n I nu nv E ∧ c < nu ∧ i < nv ∧ Has (V_blk (3 * t) n I) 0 u 0
  exact ⟨_, _, _, h.blk (ok (h.wire0 ⟨hn, lo, hi⟩)).1, hc, k.hi, h.has0 ⟨hn, lo, hi⟩ hu k.pos⟩

theorem pos2 : Addr (fun b c => Live2 t b ∧ c < P_k (t + 1)) (layout.pos2 t) P_lo (3 * t + 1) := by
  refine addr_of (fun x => ((x.e, x.j, x.v), x.u)) fun (e, j, r) c ⟨⟨he, hj, hr, lo⟩, hc⟩ =>
    ⟨rfl, _, _, _, (h.blk1 (h.to_lt he)).1, hc, hr, h.has1 he hj ((Q2_pos h.lt he hj).2 lo)⟩

theorem pos3 : Addr (fun b c => b ∈ live (t + 1) ∧ c < P_k (t + 1)) (layout.pos3 t) P_lo (3 * t + 2) := by
  refine addr_of (a := a) (fun x => ((x.n, L_start (J_ty (t + 1) x.n) x.I + x.v, x.u), x.j)) fun (n, j, r) c ⟨L, hc⟩ => ?_
  --> x✝¹ : Ix;  c n j r : ℕ;  x✝ : (n, j, r) ∈ live (t + 1) ∧ c < P_k (t + 1)
  --> L : (n, j, r) ∈ live (t + 1);  hc : c < P_k (t + 1)  ⊢ (long)
  obtain ⟨hn, hj, hr⟩ := mem_live.1 L
  --> hn : (n, j, r).1 < J_nodes (J_frame (t + 1));  hj : (n, j, r).2.1 < J_rows (t + 1) (n, j, r).1
  --> hr : (n, j, r).2.2 < J_slots (J_frame (t + 1)) (n, j, r).1  ⊢ (long)
  obtain ⟨I, i, k, -, rfl⟩ := idx (t := t + 1) (n := n) (i := j) h.lt hn le_rfl hj
  --> I i : ℕ;  k : Idx (t + 1) n I i
  --> x✝ : (n, L_start (J_ty (t + 1) n) I + i, r) ∈ live (t + 1) ∧ c < P_k (t + 1)
  --> L : (n, L_start (J_ty (t + 1) n) I + i, r) ∈ live (t + 1)
  --> hn : (n, L_start (J_ty (t + 1) n) I + i, r).1 < J_nodes (J_frame (t + 1))
  --> hj : (n, L_start (J_ty (t + 1) n) I + i, r).2.1 < J_rows (t + 1) (n, L_start (J_ty (t + 1) n) I + i, r).1
  --> hr : (n, L_start (J_ty (t + 1) n) I + i, r).2.2 < J_slots (J_frame (t + 1)) (n, L_start (J_ty (t + 1) n) I + i, r).1
  --> ⊢ (long)
  obtain ⟨B, cn, -, -, -, -, e⟩ := ok (h.wire2 k.1); have B := h.blk B
  --> B✝ : V_isblk a (3 * t + 2) n I (P_slots (t + 1) n) (V_count (t + 1) n I) 1 = 1
  --> cn : V_cnt (V_blk (3 * t + 2) n I) 0 = P_k (t + 1)
  --> e : ∀ c < P_k (t + 1), V_isent (128 * V_org a) (V_blk (3 * t + 2) n I) 0 c (P_Q (t + 1) n I) (P_d (t + 1) n I) (V_blk (3 * t + 1) n 0) (c * P_slots (t + 1) n) 1 (V_mat (3 * t + 2) n I) 0 = 1
  --> B : Blk a (3 * t + 2) n I (P_slots (t + 1) n) (V_count (t + 1) n I) 1  ⊢ (long)
  simp only [k.eq, true_and]
  --> ⊢ ∃ nu nv E, Blk a (3 * t + 2) n I nu nv E ∧ r < nu ∧ i < nv ∧ Has (V_blk (3 * t + 2) n I) 0 c 0
  exact ⟨_, _, _, B, hr, k.hi, B.lt, B.E ▸ one_pos, cn ▸ hc, (ok (e c hc)).1 ▸ k.pos⟩

theorem posL : Addr (LiveL t) (layout.posL t) P_wlo (2 * t) := by
  constructor
  --> ⊢ ∀ (b : Lx) (c : ℕ), LiveL t b c → 256 * P_wlo (2 * t) ≤ layout.posL t b c ∧ layout.posL t b c < 256 * P_wlo (2 * t + 1)
  · rintro ⟨e, _, r, u⟩ q ⟨hu, c, j, L, rfl, hq⟩; /-> e r u q : ℕ;  hu : u < P_mixed t (P_from t e);  c : J_coef (J_kind t) e r u ≠ 0;  j : ℕ;  L : Live2 t (e, j, r);  hq : q < Q1 t (P_from t e) j  ⊢ 256 * P_wlo (2 * t) ≤ layout.posL t (e, band t (P_from t e) j, r, u) q ∧ layout.posL t (e, band t (P_from t e) j, r, u) q < 256 * P_wlo (2 * t + 1) -/ exact (h.lin L hu hq).1.mem c (by omega)
  --> ⊢ ∀ (b : Lx) (c : ℕ) (b' : Lx) (c' : ℕ), LiveL t b c → LiveL t b' c' → layout.posL t b c = layout.posL t b' c' → b = b' ∧ c = c'
  · rintro ⟨e, _, r, u⟩ q ⟨e', _, r', u'⟩ q' ⟨hu, c, j, L, rfl, hq⟩ ⟨hu', c', j', L', rfl, hq'⟩ p
    --> e r u q e' r' u' q' : ℕ;  hu : u < P_mixed t (P_from t e);  c : J_coef (J_kind t) e r u ≠ 0;  j : ℕ
    --> L : Live2 t (e, j, r);  hq : q < Q1 t (P_from t e) j;  hu' : u' < P_mixed t (P_from t e')
    --> c' : J_coef (J_kind t) e' r' u' ≠ 0;  j' : ℕ;  L' : Live2 t (e', j', r')
    --> hq' : q' < Q1 t (P_from t e') j'
    --> p : layout.posL t (e, band t (P_from t e) j, r, u) q = layout.posL t (e', band t (P_from t e') j', r', u') q'
    --> ⊢ (e, band t (P_from t e) j, r, u) = (e', band t (P_from t e') j', r', u') ∧ q = q'
    obtain ⟨rfl, k, rfl, -, rfl, rfl⟩ := (h.lin L hu hq).1.inj c (h.lin L' hu' hq').1 c' p
    --> k : band t (P_from t e) j = band t (P_from t e) j';  L' : Live2 t (e, j', r)
    --> hu' : u < P_mixed t (P_from t e);  c' : J_coef (J_kind t) e r u ≠ 0;  hq' : q < Q1 t (P_from t e) j'
    --> p : layout.posL t (e, band t (P_from t e) j, r, u) q = layout.posL t (e, band t (P_from t e) j', r, u) q
    --> ⊢ (e, band t (P_from t e) j, r, u) = (e, band t (P_from t e) j', r, u) ∧ q = q
    simp [k]

theorem posB : Addr (LiveB t) (layout.posB t) P_wlo (2 * t + 1) := by
  have this {e i j q : ℕ} (L : LiveB t (e, i, j) q) := idx (t := t + 1) h.lt (h.to_lt L.1) le_rfl L.2.1
  --> this : ∀ {e i j q : ℕ}, LiveB t (e, i, j) q → ∃ I j, Idx (t + 1) (P_to t e) I j ∧ I < J_cut (t + 1) (P_to t e) ∧ i = L_start (J_ty (t + 1) (P_to t e)) I + j
  refine ⟨fun (e, i, j) q L => ?_, fun (e, i, j) q (e', i', j') q' L L' p => ?_⟩ <;> obtain ⟨I, i, k, -, rfl⟩ := this L <;>
    have C := h.big L.1 k L.2.2.1 L.2.2.2.2.1
  --> x✝ : Ix;  q e j I i : ℕ;  k : Idx (t + 1) (P_to t e) I i
  --> L : LiveB t (e, L_start (J_ty (t + 1) (P_to t e)) I + i, j) q
  --> C : Coef (V_mat (3 * t + 2) (P_to t e) I) (3 * t + 2) (P_to t e) I i (V_blk (3 * t + 1) (P_to t e) 0) e j q (LiveB t (e, L_start (J_ty (t + 1) (P_to t e)) I + i, j) q) fun x => layout.wb x t (e, L_start (J_ty (t + 1) (P_to t e)) I + i, j) q
  --> ⊢ 256 * P_wlo (2 * t + 1) ≤ layout.posB t (e, L_start (J_ty (t + 1) (P_to t e)) I + i, j) q ∧ layout.posB t (e, L_start (J_ty (t + 1) (P_to t e)) I + i, j) q < 256 * P_wlo (2 * t + 1 + 1)
  · simpa only [layout, k.eq] using C.mem L (by omega)
  --> x✝¹ : Ix;  q : ℕ;  x✝ : Ix;  q' e j e' i' j' : ℕ;  L' : LiveB t (e', i', j') q';  I i : ℕ
  --> k : Idx (t + 1) (P_to t e) I i;  L : LiveB t (e, L_start (J_ty (t + 1) (P_to t e)) I + i, j) q
  --> p : layout.posB t (e, L_start (J_ty (t + 1) (P_to t e)) I + i, j) q = layout.posB t (e', i', j') q'
  --> C : Coef (V_mat (3 * t + 2) (P_to t e) I) (3 * t + 2) (P_to t e) I i (V_blk (3 * t + 1) (P_to t e) 0) e j q (LiveB t (e, L_start (J_ty (t + 1) (P_to t e)) I + i, j) q) fun x => layout.wb x t (e, L_start (J_ty (t + 1) (P_to t e)) I + i, j) q
  --> ⊢ (e, L_start (J_ty (t + 1) (P_to t e)) I + i, j) = (e', i', j') ∧ q = q'
  · obtain ⟨I', i', k', -, rfl⟩ := this L'
    --> I' : ℕ;  k' : Idx (t + 1) (P_to t e') I' i'
    --> L' : LiveB t (e', L_start (J_ty (t + 1) (P_to t e')) I' + i', j') q'
    --> p : … = layout.posB t (e', L_start (J_ty (t + 1) (P_to t e')) I' + i', j') q'
    --> ⊢ … = (e', L_start (J_ty (t + 1) (P_to t e')) I' + i', j') ∧ q = q'
    simp only [layout, k.eq, k'.eq] at p
    --> p : mpos (V_mat (3 * t + 2) (P_to t e) I) i e j q = mpos (V_mat (3 * t + 2) (P_to t e') I') i' e' j' q'
    obtain ⟨-, rfl, rfl, rfl, rfl, rfl⟩ := C.inj L (h.big L'.1 k' L'.2.2.1 L'.2.2.2.2.1) L' p
    --> k' : Idx (t + 1) (P_to t e) I i;  L' : LiveB t (e, L_start (J_ty (t + 1) (P_to t e)) I + i, j) q
    --> p : mpos (V_mat (3 * t + 2) (P_to t e) I) i e j q = mpos (V_mat (3 * t + 2) (P_to t e) I) i e j q
    --> ⊢ (e, L_start (J_ty (t + 1) (P_to t e)) I + i, j) = (e, L_start (J_ty (t + 1) (P_to t e)) I + i, j) ∧ q = q
    simp

end In

theorem layout_ok : layout.OK := by
  refine ⟨sum_digit, ?_, ?_, ?_, ?_, ?_, ?_, fun _ _ _ _ _ => rounds (by simp)⟩ <;> intro t ht <;> obtain ⟨a, h⟩ := exists_in ht
  --> t : ℕ;  ht : t < J_T;  a : ℕ;  h : In a t
  --> ⊢ Addr (fun b c => Live1 t b ∧ c < P_k (t + 1)) (layout.pos1 t) P_lo (3 * t)
  exacts [h.pos1, h.pos2, h.pos3, h.posL, h.posB, by rintro ⟨e, _, r, u⟩ q ⟨hu, -, j, L, rfl, hq⟩; /-> e r u q : ℕ;  hu : u < P_mixed t (P_from t e);  j : ℕ;  L : Live2 t (e, j, r);  hq : q < Q1 t (P_from t e) j  ⊢ Rounds (xL t (e, band t (P_from t e) j, r, u) q) (layout.roundL t (e, band t (P_from t e) j, r, u) q) -/ exact rounds (h.lin L hu hq).2]

end
end Kag.VM
end

section -- VM.Wire
/-! The machine computes the ideal process. -/
namespace Kag.VM
noncomputable section
open Numerics Finset Chance Lib

variable {d : Draw} {a g t s n I K e j u v B Q : ℕ} {z : Ix → ℕ → ℤ}

def St1 (d : Draw) (a g t : ℕ) (z : Ix → ℕ → ℤ) : Prop := ∀ ⦃n I j u c⦄, Idx (J_prev t) n I j → Mixed t n I → u < P_mixed t n → c < P_k (t + 1) →
  Holds d a g (V_blk (3 * t) n I) c j 0 u (P_Q (J_prev t) n I) (z (n, L_start (J_ty (J_prev t) n) I + j, u) c)

def St2 (d : Draw) (a g t : ℕ) (z : Ix → ℕ → ℤ) : Prop := ∀ ⦃e j r c⦄, Live2 t (e, j, r) → c < P_k (t + 1) →
  Holds d a g (V_blk (3 * t + 1) (P_to t e) 0) c r e j (Q2 t e j) (z (e, j, r) c)

def St3 (d : Draw) (a g t : ℕ) (z : Ix → ℕ → ℤ) : Prop := ∀ ⦃n I j r c⦄, Idx t n I j → r < P_slots t n → c < P_k t →
  Holds d a g (V_blk (3 * t - 1) n I) r j 0 c (P_Q t n I) (z (n, L_start (J_ty t n) I + j, r) c)

theorem sum_lt {M : Type} [AddCommMonoid M] {F G : ℕ → M} (h : ∀ i < n, F i = G i) : ∑ i ∈ range n, F i = ∑ i ∈ range n, G i :=
  sum_congr rfl fun i hi => h i (mem_range.1 hi)

theorem Holds.sum {M : Type} [AddCommMonoid M] {z : ℤ} (h : Holds d a g B u v e j Q z) (F : ℕ → ℤ → M) :
    ∑ q ∈ range (V_Q B e j), F q (zd d a g B u v (V_pos B e j q)) = ∑ q ∈ range Q, F q (digit Q q z) :=
  h.1 ▸ sum_lt fun q hq => by rw [h.1, h.2 q (h.1 ▸ hq)]

structure Time (a t : ℕ) : Prop where
  run : a < P_runs
  lo : P_first a ≤ t
  hi : t ≤ P_first (a + 1)


theorem In.next (h : In a t) : Time a (t + 1) := ⟨h.run, Nat.le_succ_of_le h.lo, h.hi⟩

theorem show_eq (n : ℕ) (x : ℝ) : V_show n x = x := ite_self x

theorem below_le {x y : ℝ} (h : V_run.group.below d (V_batch a) a g x y = 1) : 1048576 * x ≤ y :=
  (div_le_one (ok h).1).1 ((show_eq _ _).ge.trans (ok h).2)

variable [S : Static]

theorem sum_rows (ht : t ≤ J_T) (hn : n < P_nodes t) (hK : K ≤ J_cut t n) (F : ℕ → ℝ) :
    ∑ i ∈ range (L_start (J_ty t n) K), F i = ∑ I ∈ range K, ∑ i ∈ range (V_count t n I), F (L_start (J_ty t n) I + i) := by
  obtain ⟨a, b, -⟩ := node_ok ht hn
  --> a : J_ty t n < L_types;  b : J_cut t n ≤ L_nc
  induction K with
  --> hK : 0 ≤ J_cut t n  ⊢ ∑ i ∈ range (L_start (J_ty t n) 0), F i = ∑ I ∈ range 0, …
  | zero => simp [start_zero S.lib a]
  --> ih : K ≤ J_cut t n → ∑ i ∈ range (L_start (J_ty t n) K), F i = ∑ I ∈ range K, ∑ i ∈ range (V_count t n I), F (L_start (J_ty t n) I + i)
  --> hK : K + 1 ≤ J_cut t n  ⊢ ∑ i ∈ range (L_start (J_ty t n) (K + 1)), F i = ∑ I ∈ range (K + 1), …
  | succ K ih => rw [sum_range_succ, ← ih (by omega), ← sum_range_add, V_count, L_count, Nat.add_sub_cancel' (S.lib.2.1 _ a K (by omega))]

theorem Time.le (h : Time a t) : t ≤ J_T := h.hi.trans (run_ok h.run).2.1

theorem Time.blk (h : Time a t) (k : Cls t n I) :
    Blk a (3 * t - 1) n I (P_slots t n) (V_count t n I) 1 ∧ V_cnt (V_blk (3 * t - 1) n I) 0 = P_k t ∧ 3 * t - 1 + 1 = 3 * t := by
  have : P_first a < t := h.lo.lt_of_ne (by rintro rfl; /-> h : Time a (P_first a);  k : Cls (P_first a) n I  ⊢ False -/ exact Nat.ne_zero_of_lt k.hI ((run_ok h.run).2.2 n k.hn))
  obtain ⟨t, rfl⟩ := Nat.exists_eq_add_one_of_ne_zero (Nat.ne_zero_of_lt this)
  --> h : Time a (t + 1);  k : Cls (t + 1) n I;  this : P_first a < t + 1
  --> ⊢ Blk a (3 * (t + 1) - 1) n I (P_slots (t + 1) n) (V_count (t + 1) n I) 1 ∧ V_cnt (V_blk (3 * (t + 1) - 1) n I) 0 = P_k (t + 1) ∧ 3 * (t + 1) - 1 + 1 = 3 * (t + 1)
  have h : In a t := ⟨h.run, by omega, h.hi⟩
  obtain ⟨B, c, -⟩ := ok (h.wire2 k)
  --> B : V_isblk a (3 * t + 2) n I (P_slots (t + 1) n) (V_count (t + 1) n I) 1 = 1
  --> c : V_cnt (V_blk (3 * t + 2) n I) 0 = P_k (t + 1)
  exact ⟨h.blk B, c, rfl⟩

namespace In
variable (h : In a t) (F : Fits d a g)
include h

theorem prev : Time a (J_prev t) ∧ J_prev t ≤ t := by
  have le := (S.plan.2.1 t h.lt).1
  --> le : J_prev t ≤ t
  obtain ⟨i, rfl⟩ := Nat.exists_eq_add_of_le h.lo
  --> i : ℕ;  h : In a (P_first a + i);  le : J_prev (P_first a + i) ≤ P_first a + i
  --> ⊢ Time a (J_prev (P_first a + i)) ∧ J_prev (P_first a + i) ≤ P_first a + i
  exact ⟨⟨h.run, (S.plan.2.2.2.2.2.2.2.1 a h.run).2.2.2.2 i (Nat.lt_sub_iff_add_lt'.2 h.hi), le.trans h.hi.le⟩, le⟩

theorem sum_edges {M : Type} [AddCommMonoid M] (hn : n < P_nodes (t + 1)) {F G : ℕ → ℕ → M}
    (k : ∀ e < P_edges t, P_to t e = n → ∀ j < reach t e, F e j = G e j) :
    ∑ e ∈ range (V_E (V_blk (3 * t + 1) n 0)), ∑ j ∈ range (V_cnt (V_blk (3 * t + 1) n 0) e), F e j =
      ∑ e ∈ range (P_edges t) with P_to t e = n, ∑ j ∈ range (reach t e), G e j := by
  rw [(h.blk1 hn).1.E, sum_filter]
  --> ⊢ ∑ e ∈ range (P_edges t), … = ∑ a ∈ range (P_edges t), if P_to t a = n then ∑ j ∈ range (reach t a), G a j else 0
  refine sum_lt fun e he => ?_
  --> e : ℕ;  he : e < P_edges t  ⊢ … = if P_to t e = n then ∑ j ∈ range (reach t e), G e j else 0
  rw [(h.blk1 hn).2 e he]; split_ifs with a
  --> h : In a✝ t;  a : P_to t e = n  ⊢ ∑ x ∈ range (reach t e), F e x = ∑ j ∈ range (reach t e), G e j
  exacts [sum_lt (k e he a), rfl]

theorem all2 {r c : ℕ} (Z : St2 d a g t z) (he : e < P_edges t) (hj : j < reach t e) (hr : r < P_slots (t + 1) (P_to t e)) (hc : c < P_k (t + 1)) :
    Holds d a g (V_blk (3 * t + 1) (P_to t e) 0) c r e j (Q2 t e j) (z (e, j, r) c) := by
  have Q := Q2_pos h.lt he hj
  --> Q : 0 < Q2 t e j ↔ J_lo t (P_from t e) ≤ cl (J_prev t) (P_from t e) j
  by_cases! k : 0 < Q2 t e j
  --> k : 0 < Q2 t e j
  · exact Z ⟨he, hj, hr, Q.1 k⟩ hc
  --> k : Q2 t e j ≤ 0
  exact ⟨by have := h.zero he hj; omega, by omega⟩

include F

theorem st1 (Z : St3 d a g (J_prev t) z) : St1 d a g t (layout.z1 d g t z) := by
  intro n I j u c k m hu hc; have hg := F.lt.trans_eq (ok h.wire).2.2.2.2.symm
  --> n I j u c : ℕ;  k : Idx (J_prev t) n I j;  m : Mixed t n I;  hu : u < P_mixed t n
  --> hc : c < P_k (t + 1);  hg : g < V_G t
  --> ⊢ Holds d a g (V_blk (3 * t) n I) c j 0 u (P_Q (J_prev t) n I) (layout.z1 d g t z (n, L_start (J_ty (J_prev t) n) I + j, u) c)
  obtain ⟨B, -, -, -, M, E⟩ := ok (h.wire0 m); have B := h.blk B
  --> B✝ : V_isblk a (3 * t) n I (P_k (t + 1)) (V_count (J_prev t) n I) 1 = 1
  --> M : V_ismat a (3 * t) (V_mat (3 * t) n I) (V_blk (3 * J_prev t - 1) n I) (V_G t * J_gs (J_kind t) * P_k (t + 1)) = 1
  --> E : ∀ u < P_mixed t n, V_isent (128 * V_org a) (V_blk (3 * t) n I) 0 u (P_Q (J_prev t) n I) (P_d1 t) (V_blk (3 * J_prev t - 1) n I) (J_r (J_kind t) n u * V_count (J_prev t) n I) 1 (V_mat (3 * t) n I) (V_G t * J_g (J_kind t) n u * P_k (t + 1)) = 1
  --> B : Blk a (3 * t) n I (P_k (t + 1)) (V_count (J_prev t) n I) 1
  obtain ⟨C, cn, e⟩ := h.prev.1.blk k.1
  --> C : Blk a (3 * J_prev t - 1) n I (P_slots (J_prev t) n) (V_count (J_prev t) n I) 1
  --> cn : V_cnt (V_blk (3 * J_prev t - 1) n I) 0 = P_k (J_prev t);  e : 3 * J_prev t - 1 + 1 = 3 * J_prev t
  obtain ⟨gs, hr⟩ := S.plan.2.2.1 t h.lt n k.hn u hu
  --> gs : J_g (J_kind t) n u < J_gs (J_kind t);  hr : J_r (J_kind t) n u < P_slots (J_prev t) n
  have H := h.has0 m hu k.pos
  --> H : Has (V_blk (3 * t) n I) 0 u 0
  have G := B.gs.trans (if_pos (by omega))
  --> G : V_gs (V_b2 (V_blk (3 * t) n I)) = P_k (t + 1)
  have A : added d a g (V_blk (3 * t) n I) c (V_pos (V_blk (3 * t) n I) 0 u 0) =
      if P_add t n = 1 then (V_om d t g (J_g (J_kind t) n u) 0 c - 2 ^ 30 : ℤ) else 0 := by
    by_cases a : P_add t n = 1 <;> simp [added, B.mode, B.add, a, V_run.group.plus, omg_eq, B.key, H.at.j, ite_eq_iff]
  have A' (a : P_add t n = 1) := ok ((ok (Nat.add_sub_cancel' h.lo ▸ F.adds _ (Nat.sub_lt_sub_right h.lo h.hi)) _ gs c hc).resolve_right (· n m.hn a))
  --> A' : P_add t n = 1 → V_run.omg d (V_batch a) t g (J_g (J_kind t) n u) 0 c < 2147483648 ∧ (V_run.omg d (V_batch a) t g (J_g (J_kind t) n u) 0 c - 1073741824 + (1073741824 - V_run.omg d (V_batch a) t g (J_g (J_kind t) n u) 0 c) + 1) * L_pow (P_d1 t) ≤ 576460752303423488
  refine (B.line hc k.hi).holds F H.he H.hj (C.line hr k.hi) M (E u hu) (by have := h.lt; grw [C.hi, e, lo_mono (Nat.mul_le_mul_left 3 h.prev.2) (by omega), B.lo]) ?_ ?_
    ((grid_lt (grid_lt gs hg) hc).trans_eq (by ring)) ?_ fun R T m1 m2 hQ => ?_
  --> ⊢ J_r (J_kind t) n u * V_count (J_prev t) n I + (if V_gs (V_b2 (V_blk (3 * t) n I)) = 0 then c else j) * 1 = J_r (J_kind t) n u * V_nv (V_b1 (V_blk (3 * J_prev t - 1) n I)) + j
  · rw [if_neg (by omega), C.nv, mul_one]
  --> ⊢ (V_G t * J_g (J_kind t) n u * P_k (t + 1) + if V_gs (V_b2 (V_blk (3 * t) n I)) = 0 then j else g * V_gs (V_b2 (V_blk (3 * t) n I)) + c) = (J_g (J_kind t) n u * V_G t + g) * P_k (t + 1) + c
  · rw [if_neg (by omega), G]; /-> ⊢ … + (g * P_k (t + 1) + c) = … -/ ring
  --> ⊢ added d a g (V_blk (3 * t) n I) c (V_pos (V_blk (3 * t) n I) 0 u 0) = 0 ∨ (|added d a g (V_blk (3 * t) n I) c (V_pos (V_blk (3 * t) n I) 0 u 0)| + 1) * ↑(L_pow (P_d1 t)) ≤ 2 ^ 59
  · rw [A]; split_ifs with a
    --> h : In a✝ t;  F : Fits d a✝ g;  Z : St3 d a✝ g (J_prev t) z
    --> B✝ : V_isblk a✝ (3 * t) n I (P_k (t + 1)) (V_count (J_prev t) n I) 1 = 1
    --> M : V_ismat a✝ (3 * t) (V_mat (3 * t) n I) (V_blk (3 * J_prev t - 1) n I) … = 1
    --> E : ∀ u < P_mixed t n, V_isent (128 * V_org a✝) (V_blk (3 * t) n I) 0 u (P_Q (J_prev t) n I) (P_d1 t) (V_blk (3 * J_prev t - 1) n I) … 1 (V_mat (3 * t) n I) … = 1
    --> B : Blk a✝ (3 * t) n I (P_k (t + 1)) (V_count (J_prev t) n I) 1
    --> C : Blk a✝ (3 * J_prev t - 1) n I (P_slots (J_prev t) n) (V_count (J_prev t) n I) 1
    --> A : added d a✝ g (V_blk (3 * t) n I) c (V_pos (V_blk (3 * t) n I) 0 u 0) = …
    --> A' : P_add t n = 1 → V_run.omg d (V_batch a✝) t g (J_g (J_kind t) n u) 0 c < 2147483648 ∧ (V_run.omg d (V_batch a✝) t g (J_g (J_kind t) n u) 0 c - 1073741824 + (1073741824 - V_run.omg d (V_batch a✝) t g (J_g (J_kind t) n u) 0 c) + 1) * L_pow (P_d1 t) ≤ 576460752303423488
    --> a : P_add t n = 1
    --> ⊢ ↑(V_om d t g (J_g (J_kind t) n u) 0 c) - 2 ^ 30 = 0 ∨ (|↑(V_om d t g (J_g (J_kind t) n u) 0 c) - 2 ^ 30| + 1) * ↑(L_pow (P_d1 t)) ≤ 2 ^ 59
    exacts [.inr (le_of_eq_of_le (by rw [Nat.cast_mul, omg_eq, Int.abs_eq_natAbs]; congr 1; omega) (Nat.cast_le.2 (A' a).2)), .inl rfl]
  --> R : Row (V_mat (3 * t) n I) ((J_g (J_kind t) n u * V_G t + g) * P_k (t + 1) + c)
  --> T : Terms d (V_Ra (V_mat (3 * t) n I));  m1 : V_Rk (V_mat (3 * t) n I) = 3 * t
  --> m2 : V_Rf (V_mat (3 * t) n I) = V_fmt (V_blk (3 * J_prev t - 1) n I)
  --> hQ : P_Q (J_prev t) n I ≤ V_RL (V_mat (3 * t) n I)  ⊢ (long)
  rw [C.E, sum_range_one, cn, out, B.mode, Layout.z1, Int.cast_sum, Int.cast_sum, sum_div, sum_div,
    if_neg (c := 3 * t % 3 = 2) (by omega), if_neg (by split <;> simp)]
  congr 1
  swap; /-> ⊢ added d a g (V_blk (3 * t) n I) c (V_pos (V_blk (3 * t) n I) 0 u 0) = Layout.add d g t n (J_g (J_kind t) n u) c -/ exact A.trans (ite_congr rfl (fun a => om_eq (omg_eq d _ ▸ (A' a).1)) fun _ => rfl)
  congr 1
  swap; /-> ⊢ dither (part d g) (if (if P_R (3 * t) = 1 then 1 else 0) = 0 then 0 else 1) (2 * addr (V_blk (3 * t) n I) c j + V_pos (V_blk (3 * t) n I) 0 u 0) = dither (part d g) (P_R (3 * t)) (layout.pos1 t … c) -/ by_cases a : P_R (3 * t) = 1 <;> simp [dither, layout, k.eq, Loc.pos, a]
  refine sum_lt fun b hb => ?_
  --> b : ℕ;  hb : b < P_k (J_prev t)  ⊢ (long)
  have Z := Z k hr hb
  --> Z : Holds d a g (V_blk (3 * J_prev t - 1) n I) (J_r (J_kind t) n u) j 0 b (P_Q (J_prev t) n I) (z (n, L_start (J_ty (J_prev t) n) I + j, J_r (J_kind t) n u) b)
  --> ⊢ (long)
  have W (q) (hq : q < P_Q (J_prev t) n I) := R.mix T m1 (m2 ▸ Has.at ⟨C.lt, C.E ▸ one_pos, cn ▸ hb, Z.1 ▸ hq⟩) (by omega) rfl hg hc
  --> W : ∀ q < P_Q (J_prev t) n I, wt d (V_mat (3 * t) n I) ((J_g (J_kind t) n u * V_G t + g) * P_k (t + 1) + c) (V_pos (V_blk (3 * J_prev t - 1) n I) 0 b q) = Layout.om d g t (J_g (J_kind t) n u) b c * 2 ^ (25 * q)
  --> ⊢ (long)
  rw [Z.sum fun q x => _ * x, sum_lt fun q hq => by rw [W q hq, mul_assoc], ← mul_sum, sum_digit _ _ k.pos]

theorem st2 (Z : St1 d a g t z) : St2 d a g t (layout.z2 d g t z) := by
  intro e j r c L hc
  --> e j r c : ℕ;  L : Live2 t (e, j, r);  hc : c < P_k (t + 1)
  --> ⊢ Holds d a g (V_blk (3 * t + 1) (P_to t e) 0) c r e j (Q2 t e j) (layout.z2 d g t z (e, j, r) c)
  have W (u hu q hq) := (h.lin (u := u) (q := q) L hu hq).1.wt d
  --> W : ∀ u < P_mixed t (P_from t e), ∀ q < Q1 t (P_from t e) j, Terms d (V_Ra (V_mat (3 * t + 1) e (band t (P_from t e) j))) → wt d (V_mat (3 * t + 1) e (band t (P_from t e) j)) r (V_pos (V_blk (3 * t) (P_from t e) (cl (J_prev t) (P_from t e) j)) 0 u q) = layout.wl d t (e, band t (P_from t e) j, r, u) q
  obtain ⟨he, hj, hr, lo⟩ := L; dsimp only at he hj hr lo
  --> he : e < P_edges t;  hj : j < reach t e;  hr : r < P_slots (t + 1) (P_to t e)
  --> lo : J_lo t (P_from t e) ≤ cl (J_prev t) (P_from t e) j
  obtain ⟨J, j, k, hJ, rfl⟩ := Live2.idx h.lt he hj
  --> J : ℕ;  k : Idx (J_prev t) (P_from t e) J j;  hJ : J < P_reach t e
  --> hj : L_start (J_ty (J_prev t) (P_from t e)) J + j < reach t e
  --> lo : J_lo t (P_from t e) ≤ cl (J_prev t) (P_from t e) (L_start (J_ty (J_prev t) (P_from t e)) J + j)
  --> ⊢ Holds d a g (V_blk (3 * t + 1) (P_to t e) 0) c r e (L_start (J_ty (J_prev t) (P_from t e)) J + j) (Q2 t e (L_start (J_ty (J_prev t) (P_from t e)) J + j)) (layout.z2 d g t z (e, L_start (J_ty (J_prev t) (P_from t e)) J + j, r) c)
  obtain ⟨B, bn⟩ := h.blk1 (h.to_lt he)
  --> B : Blk a (3 * t + 1) (P_to t e) 0 (P_k (t + 1)) (P_slots (t + 1) (P_to t e)) (P_edges t)
  --> bn : ∀ e_1 < P_edges t, V_cnt (V_blk (3 * t + 1) (P_to t e) 0) e_1 = if P_to t e_1 = P_to t e then reach t e_1 else 0
  rw [k.eq.1] at lo; have m := mixed h.lt he hJ lo
  --> lo : J_lo t (P_from t e) ≤ J;  m : Mixed t (P_from t e) J
  obtain ⟨C, cn, -⟩ := ok (h.wire0 m); have C := h.blk C
  --> C✝ : V_isblk a (3 * t) (P_from t e) J (P_k (t + 1)) (V_count (J_prev t) (P_from t e) J) 1 = 1
  --> cn : V_cnt (V_blk (3 * t) (P_from t e) J) 0 = P_mixed t (P_from t e)
  --> C : Blk a (3 * t) (P_from t e) J (P_k (t + 1)) (V_count (J_prev t) (P_from t e) J) 1
  obtain ⟨M, -, -, -, -, E⟩ := ok (h.wire1 he hJ lo)
  --> M : V_ismat a (3 * t + 1) (V_mat (3 * t + 1) e (P_band t (P_from t e) J)) (V_blk (3 * t) (P_from t e) J) (P_slots (t + 1) (P_to t e)) = 1
  have G := B.gs.trans (if_neg (by omega))
  --> G : V_gs (V_b2 (V_blk (3 * t + 1) (P_to t e) 0)) = 0
  simp only [Layout.z2, Q1, Q2, d2, band, k.eq] at W ⊢
  --> W : ∀ u < P_mixed t (P_from t e), ∀ q < P_Q (J_prev t) (P_from t e) J, Terms d (V_Ra (V_mat (3 * t + 1) e (P_band t (P_from t e) J))) → wt d (V_mat (3 * t + 1) e (P_band t (P_from t e) J)) r (V_pos (V_blk (3 * t) (P_from t e) J) 0 u q) = layout.wl d t (e, P_band t (P_from t e) J, r, u) q
  --> ⊢ (long)
  refine (B.line hc hr).holds F (B.E ▸ he) (by rwa [bn e he, if_pos rfl]) (C.line hc k.hi) M (E j k.hi).1 (C.hi.trans B.lo)
    (by rw [if_pos G, C.nv, add_comm]) (by rw [if_pos G, zero_add]) hr (by simp [added, B.add]) fun _ T _ _ _ => ?_
  --> x✝³ : Row (V_mat (3 * t + 1) e (P_band t (P_from t e) J)) r
  --> T : Terms d (V_Ra (V_mat (3 * t + 1) e (P_band t (P_from t e) J)))
  --> x✝² : V_Rk (V_mat (3 * t + 1) e (P_band t (P_from t e) J)) = 3 * t + 1
  --> x✝¹ : V_Rf (V_mat (3 * t + 1) e (P_band t (P_from t e) J)) = V_fmt (V_blk (3 * t) (P_from t e) J)
  --> x✝ : P_Q2 t e (P_band t (P_from t e) J) ≤ V_RL (V_mat (3 * t + 1) e (P_band t (P_from t e) J))
  --> ⊢ (long)
  rw [C.E, sum_range_one, cn, sum_lt fun u hu => ((Z k m hu hc).sum fun q x => _ * x).trans (sum_lt fun q hq => by rw [W u hu q hq T])]
  by_cases a : P_R (3 * t + 1) = 1 <;> simp [out, added, B.add, B.mode, dither, layout, Loc.pos, a]

theorem st3 (Z : St2 d a g t z) : St3 d a g (t + 1) (layout.z3 d g t z) := by
  intro n I i r c k hr hc
  --> n I i r c : ℕ;  k : Idx (t + 1) n I i;  hr : r < P_slots (t + 1) n;  hc : c < P_k (t + 1)
  --> ⊢ Holds d a g (V_blk (3 * (t + 1) - 1) n I) r i 0 c (P_Q (t + 1) n I) (layout.z3 d g t z (n, L_start (J_ty (t + 1) n) I + i, r) c)
  obtain ⟨B, bn, w, M, -, -, E⟩ := ok (h.wire2 k.1); have B := h.blk B
  --> B✝ : V_isblk a (3 * t + 2) n I (P_slots (t + 1) n) (V_count (t + 1) n I) 1 = 1
  --> bn : V_cnt (V_blk (3 * t + 2) n I) 0 = P_k (t + 1);  w : V_w (V_blk (3 * t + 2) n I) = P_w (t + 1) n I
  --> M : V_ismat a (3 * t + 2) (V_mat (3 * t + 2) n I) (V_blk (3 * t + 1) n 0) (V_count (t + 1) n I) = 1
  --> E : ∀ c < P_k (t + 1), V_isent (128 * V_org a) (V_blk (3 * t + 2) n I) 0 c (P_Q (t + 1) n I) (P_d (t + 1) n I) (V_blk (3 * t + 1) n 0) (c * P_slots (t + 1) n) 1 (V_mat (3 * t + 2) n I) 0 = 1
  --> B : Blk a (3 * t + 2) n I (P_slots (t + 1) n) (V_count (t + 1) n I) 1
  have C := (h.blk1 k.hn).1
  --> C : Blk a (3 * t + 1) n 0 (P_k (t + 1)) (P_slots (t + 1) n) (P_edges t)
  have G := B.gs.trans (if_neg (by omega))
  --> G : V_gs (V_b2 (V_blk (3 * t + 2) n I)) = 0
  refine (B.line hr k.hi).holds F (B.E ▸ one_pos) (bn ▸ hc) (C.line hc hr) M (E c hc) (C.hi.trans B.lo)
    (by rw [if_pos G, C.nv, mul_one]) (by rw [if_pos G, zero_add]) k.hi (by simp [added, B.add]) fun _ T _ _ _ => ?_
  --> x✝³ : Row (V_mat (3 * t + 2) n I) i;  T : Terms d (V_Ra (V_mat (3 * t + 2) n I))
  --> x✝² : V_Rk (V_mat (3 * t + 2) n I) = 3 * t + 2
  --> x✝¹ : V_Rf (V_mat (3 * t + 2) n I) = V_fmt (V_blk (3 * t + 1) n 0)
  --> x✝ : P_Q (t + 1) n I ≤ V_RL (V_mat (3 * t + 2) n I)  ⊢ (long)
  rw [h.sum_edges k.hn (G := fun e j => ∑ q ∈ range (Q2 t e j), layout.wb d t (e, L_start (J_ty (t + 1) n) I + i, j) q * digit (Q2 t e j) q (z (e, j, r) c))]
  · simp [out, added, B.mode, Layout.z3, layout, Loc.pos, d3, k.eq, w]
  --> ⊢ ∀ e < P_edges t, P_to t e = n → ∀ j < reach t e, ∑ q ∈ range (V_Q (V_blk (3 * t + 1) n 0) e j), wt d (V_mat (3 * t + 2) n I) i (V_pos (V_blk (3 * t + 1) n 0) e j q) * zd d a g (V_blk (3 * t + 1) n 0) c r (V_pos (V_blk (3 * t + 1) n 0) e j q) = ∑ q ∈ range (Q2 t e j), layout.wb d t (e, L_start (J_ty (t + 1) n) I + i, j) q * digit (Q2 t e j) q (z (e, j, r) c)
  rintro e he rfl j hj
  --> e : ℕ;  he : e < P_edges t;  k : Idx (t + 1) (P_to t e) I i;  hr : r < P_slots (t + 1) (P_to t e)
  --> B✝ : V_isblk a (3 * t + 2) (P_to t e) I (P_slots (t + 1) (P_to t e)) (V_count (t + 1) (P_to t e) I) 1 = 1
  --> bn : V_cnt (V_blk (3 * t + 2) (P_to t e) I) 0 = P_k (t + 1)
  --> w : V_w (V_blk (3 * t + 2) (P_to t e) I) = P_w (t + 1) (P_to t e) I
  --> M : V_ismat a (3 * t + 2) (V_mat (3 * t + 2) (P_to t e) I) (V_blk (3 * t + 1) (P_to t e) 0) (V_count (t + 1) (P_to t e) I) = 1
  --> E : ∀ c < P_k (t + 1), V_isent (128 * V_org a) (V_blk (3 * t + 2) (P_to t e) I) 0 c (P_Q (t + 1) (P_to t e) I) (P_d (t + 1) (P_to t e) I) (V_blk (3 * t + 1) (P_to t e) 0) (c * P_slots (t + 1) (P_to t e)) 1 (V_mat (3 * t + 2) (P_to t e) I) 0 = 1
  --> B : Blk a (3 * t + 2) (P_to t e) I (P_slots (t + 1) (P_to t e)) (V_count (t + 1) (P_to t e) I) 1
  --> C : Blk a (3 * t + 1) (P_to t e) 0 (P_k (t + 1)) (P_slots (t + 1) (P_to t e)) (P_edges t)
  --> G : V_gs (V_b2 (V_blk (3 * t + 2) (P_to t e) I)) = 0;  x✝³ : Row (V_mat (3 * t + 2) (P_to t e) I) i
  --> T : Terms d (V_Ra (V_mat (3 * t + 2) (P_to t e) I))
  --> x✝² : V_Rk (V_mat (3 * t + 2) (P_to t e) I) = 3 * t + 2
  --> x✝¹ : V_Rf (V_mat (3 * t + 2) (P_to t e) I) = V_fmt (V_blk (3 * t + 1) (P_to t e) 0)
  --> x✝ : P_Q (t + 1) (P_to t e) I ≤ V_RL (V_mat (3 * t + 2) (P_to t e) I);  j : ℕ;  hj : j < reach t e
  --> ⊢ ∑ q ∈ range (V_Q (V_blk (3 * t + 1) (P_to t e) 0) e j), wt d (V_mat (3 * t + 2) (P_to t e) I) i (V_pos (V_blk (3 * t + 1) (P_to t e) 0) e j q) * zd d a g (V_blk (3 * t + 1) (P_to t e) 0) c r (V_pos (V_blk (3 * t + 1) (P_to t e) 0) e j q) = ∑ q ∈ range (Q2 t e j), layout.wb d t (e, L_start (J_ty (t + 1) (P_to t e)) I + i, j) q * digit (Q2 t e j) q (z (e, j, r) c)
  exact ((h.all2 Z he hj hr hc).sum fun q x => _ * x).trans (sum_lt fun q hq => by rw [(h.big he k hj hq).wt d T])

theorem good (G : V_run.group.good d (V_batch a) a g t = 1) (Z : St1 d a g t (layout.z1 d g t (layout.z d g (J_prev t)))) : layout.Good d g t := by
  refine ⟨fun n hn v hv lo => ?_, fun n hn => ?_⟩
  --> n : ℕ;  hn : n < P_nodes (J_prev t);  v : ℕ;  hv : v < P_hi t n;  lo : J_lo t n ≤ v
  --> ⊢ ∑ j ∈ range (rows1 t n) with band t n j = v, ∑ u ∈ range (P_mixed t n), ∑ c ∈ range (P_k (t + 1)), layout.sq (Q1 t n j) (layout.z1 d g t (layout.z d g (J_prev t)) (n, j, u) c) ≤ P_N1 t n v
  · have m (I) (hI : I < P_hi t n) (e : P_band t n I = v) : Mixed t n I := ⟨hn, by grw [lo, ← e, (((S.plan.2.1 t h.lt).2 n hn).2.2 I hI).1], hI⟩
    have W (I hI e) := ok (h.wire0 (m I hI e))
    trans 1048576 * ∑ I ∈ range (P_hi t n), if P_band t n I = v then (V_run.group.norms d (V_batch a) a g (V_blk (3 * t) n I - V_fb a) : ℝ) else 0
    swap
    --> ⊢ (1048576 * ∑ I ∈ range (P_hi t n), if P_band t n I = v then ↑(V_run.group.norms d (V_batch a) a g (V_blk (3 * t) n I - V_fb a)) else 0) ≤ P_N1 t n v
    · refine (((ok G).1 n hn v hv).resolve_left lo.not_gt).elim (fun k => ?_) below_le
      --> k : P_band t n v ≠ v
      rw [sum_eq_zero fun I hI => if_neg fun e : _ = v => k (e ▸ (W I (mem_range.1 hI) e).2.2.1), mul_zero]
      --> ⊢ 0 ≤ P_N1 t n v
      exact (ok (h.wire0 ⟨hn, lo, hv⟩)).2.2.2.1
    --> ⊢ … ≤ 1048576 * ∑ I ∈ range (P_hi t n), if P_band t n I = v then ↑(V_run.group.norms d (V_batch a) a g (V_blk (3 * t) n I - V_fb a)) else 0
    rw [sum_filter, rows1, sum_rows h.prev.1.le hn (hi_le h.lt hn), mul_sum]
    refine sum_le_sum fun I hI => ?_
    --> I : ℕ;  hI : I ∈ range (P_hi t n)
    --> ⊢ (∑ i ∈ range (V_count (J_prev t) n I), if band t n (L_start (J_ty (J_prev t) n) I + i) = v then ∑ u ∈ range (P_mixed t n), ∑ c ∈ range (P_k (t + 1)), layout.sq (Q1 t n (L_start (J_ty (J_prev t) n) I + i)) (layout.z1 d g t (layout.z d g (J_prev t)) (n, L_start (J_ty (J_prev t) n) I + i, u) c) else 0) ≤ 1048576 * …
    rw [mem_range] at hI
    --> hI : I < P_hi t n
    have k (j) (hj : j < V_count (J_prev t) n I) : Idx (J_prev t) n I j := ⟨⟨prev_le h.lt, hn, hI.trans_le (hi_le h.lt hn)⟩, hj⟩
    rw [sum_lt fun j hj => by rw [band, Q1, (k j hj).eq.1]]
    --> ⊢ (∑ i ∈ range (V_count (J_prev t) n I), if P_band t n I = v then ∑ u ∈ range (P_mixed t n), ∑ c ∈ range (P_k (t + 1)), layout.sq (P_Q (J_prev t) n I) … else 0) ≤ …
    split_ifs with e
    swap; /-> e : ¬P_band t n I = v  ⊢ ∑ x ∈ range (V_count (J_prev t) n I), 0 ≤ 1048576 * 0 -/ simp
    --> e : P_band t n I = v
    --> ⊢ ∑ x ∈ range (V_count (J_prev t) n I), ∑ u ∈ range (P_mixed t n), ∑ c ∈ range (P_k (t + 1)), layout.sq (P_Q (J_prev t) n I) (layout.z1 d g t (layout.z d g (J_prev t)) (n, L_start (J_ty (J_prev t) n) I + x, u) c) ≤ 1048576 * …
    have B := h.blk (W I hI e).1
    --> B : Blk a (3 * t) n I (P_k (t + 1)) (V_count (J_prev t) n I) 1
    simp only [sum_comm (t := range (P_k _))]
    --> ⊢ ∑ y ∈ range (P_k (t + 1)), ∑ x ∈ range (V_count (J_prev t) n I), ∑ x_1 ∈ range (P_mixed t n), layout.sq (P_Q (J_prev t) n I) (layout.z1 d g t (layout.z d g (J_prev t)) (n, L_start (J_ty (J_prev t) n) I + x, x_1) y) ≤ …
    refine B.sq_le F fun c hc j hj => le_of_eq_of_le ?_ ((B.line hc hj).sq_le F)
    --> c : ℕ;  hc : c < P_k (t + 1);  j : ℕ;  hj : j < V_count (J_prev t) n I
    --> ⊢ ∑ x ∈ range (P_mixed t n), layout.sq (P_Q (J_prev t) n I) (layout.z1 d g t (layout.z d g (J_prev t)) (n, L_start (J_ty (J_prev t) n) I + j, x) c) = ∑ e ∈ range (V_E (V_blk (3 * t) n I)), ∑ j_1 ∈ range (V_cnt (V_blk (3 * t) n I) e), ∑ q ∈ range (V_Q (V_blk (3 * t) n I) e j_1), ↑(zd d a g (V_blk (3 * t) n I) c j (V_pos (V_blk (3 * t) n I) e j_1 q)) ^ 2
    rw [B.E, sum_range_one, (W I hI e).2.1]
    --> ⊢ … = ∑ j_1 ∈ range (P_mixed t n), ∑ q ∈ range (V_Q (V_blk (3 * t) n I) 0 j_1), ↑(zd d a g (V_blk (3 * t) n I) c j (V_pos (V_blk (3 * t) n I) 0 j_1 q)) ^ 2
    exact sum_lt fun u hu => ((Z (k j hj) (m I hI e) hu hc).sum fun _ x => (x : ℝ) ^ 2).symm
  --> n : ℕ;  hn : n < P_nodes (t + 1)
  --> ⊢ ∑ e ∈ range (P_edges t) with P_to t e = n, ∑ j ∈ range (reach t e), ∑ r ∈ range (P_slots (t + 1) n), ∑ c ∈ range (P_k (t + 1)), layout.sq (Q2 t e j) (layout.z2 d g t (layout.z1 d g t (layout.z d g (J_prev t))) (e, j, r) c) ≤ P_N2 t n
  · have B := (h.blk1 hn).1
    --> B : Blk a (3 * t + 1) n 0 (P_k (t + 1)) (P_slots (t + 1) n) (P_edges t)
    refine le_trans ?_ (below_le ((ok G).2 n hn))
    --> ⊢ … ≤ 1048576 * ↑(V_run.group.norms d (V_batch a) a g (V_blk (3 * t + 1) n 0 - V_fb a))
    simp only [sum_comm (t := range (P_slots _ _))]; simp only [sum_comm (t := range (P_k _))]
    --> ⊢ ∑ y ∈ range (P_k (t + 1)), ∑ x ∈ range (P_slots (t + 1) n), ∑ x_1 ∈ range (P_edges t) with P_to t x_1 = n, ∑ x_2 ∈ range (reach t x_1), layout.sq (Q2 t x_1 x_2) (layout.z2 d g t … (x_1, x_2, x) y) ≤ …
    refine B.sq_le F fun c hc r hr => le_of_eq_of_le (h.sum_edges hn ?_).symm ((B.line hc hr).sq_le F)
    --> c : ℕ;  hc : c < P_k (t + 1);  r : ℕ;  hr : r < P_slots (t + 1) n
    --> ⊢ ∀ e < P_edges t, P_to t e = n → ∀ j < reach t e, ∑ q ∈ range (V_Q (V_blk (3 * t + 1) n 0) e j), ↑(zd d a g (V_blk (3 * t + 1) n 0) c r (V_pos (V_blk (3 * t + 1) n 0) e j q)) ^ 2 = layout.sq (Q2 t e j) (layout.z2 d g t … (e, j, r) c)
    rintro e he rfl j hj
    --> e : ℕ;  he : e < P_edges t;  hn : P_to t e < P_nodes (t + 1)
    --> B : Blk a (3 * t + 1) (P_to t e) 0 (P_k (t + 1)) (P_slots (t + 1) (P_to t e)) (P_edges t)
    --> hr : r < P_slots (t + 1) (P_to t e);  j : ℕ;  hj : j < reach t e
    --> ⊢ ∑ q ∈ range (V_Q (V_blk (3 * t + 1) (P_to t e) 0) e j), ↑(zd d a g (V_blk (3 * t + 1) (P_to t e) 0) c r (V_pos (V_blk (3 * t + 1) (P_to t e) 0) e j q)) ^ 2 = …
    exact (h.all2 (h.st2 F Z) he hj hr hc).sum fun _ x => (x : ℝ) ^ 2

end In

theorem Time.state (h : Time a t) (F : Fits d a g) : St3 d a g t (layout.z d g t) := by
  obtain ⟨ha, lo, hi⟩ := h
  --> ha : a < P_runs;  lo : P_first a ≤ t;  hi : t ≤ P_first (a + 1)
  induction t using Nat.strong_induction_on with | _ t ih
  --> ih : ∀ m < t, P_first a ≤ m → m ≤ P_first (a + 1) → St3 d a g m (layout.z d g m)
  cases lo with
  --> ih : ∀ m < P_first a, P_first a ≤ m → m ≤ P_first (a + 1) → St3 d a g m (layout.z d g m)
  --> hi : P_first a ≤ P_first (a + 1)  ⊢ St3 d a g (P_first a) (layout.z d g (P_first a))
  | refl => exact fun n _ _ _ _ k => (Nat.ne_zero_of_lt k.hI ((run_ok ha).2.2 n k.hn)).elim
  | step lo =>
    --> lo : (P_first a).le m✝
    --> ih : ∀ m < m✝.succ, P_first a ≤ m → m ≤ P_first (a + 1) → St3 d a g m (layout.z d g m)
    --> hi : m✝.succ ≤ P_first (a + 1)  ⊢ St3 d a g m✝.succ (layout.z d g m✝.succ)
    have h : In a _ := ⟨ha, lo, hi⟩
    --> h : In a m✝
    obtain ⟨p, le⟩ := h.prev
    --> p : Time a (J_prev m✝);  le : J_prev m✝ ≤ m✝
    rw [Layout.z_succ _ _ _ _ le]; /-> ⊢ St3 d a g m✝.succ (layout.z3 d g m✝ (layout.z2 d g m✝ (layout.z1 d g m✝ (layout.z d g (J_prev m✝))))) -/ exact h.st3 F (h.st2 F (h.st1 F (ih _ (by omega) p.lo p.hi)))

end
end Kag.VM
end

section -- VM.Main
/-! The tests, and the theorem. -/
namespace Kag.VM
noncomputable section
open Numerics Finset Chance Lib V_run

variable {d : Draw} {a g t s n I i r c e q l : ℕ} {x y X : ℝ}

theorem le_root (h : x ^ 2 ^ n ≤ y) : x ≤ V_root n y := by
  induction n generalizing x with
  --> h : x ^ 2 ^ 0 ≤ y  ⊢ x ≤ V_root 0 y
  | zero => rw [V_root]; /-> ⊢ x ≤ if 0 = 0 then y else √(V_root (0 - 1) y) -/ simpa using h
  --> ih : ∀ {x : ℝ}, x ^ 2 ^ n ≤ y → x ≤ V_root n y;  h : x ^ 2 ^ (n + 1) ≤ y  ⊢ x ≤ V_root (n + 1) y
  | succ n ih => rw [V_root]; /-> ⊢ x ≤ if n + 1 = 0 then y else √(V_root (n + 1 - 1) y) -/ exact Real.le_sqrt_of_sq_le (ih (by rwa [← pow_mul, ← pow_succ']))

theorem le_term {F : ℕ → ℝ} (hi : i < n) (h : x ≤ F i) (k : ∀ i, 0 ≤ F i := by intro; positivity) : x ≤ ∑ i ∈ range n, F i :=
  h.trans (single_le_sum (fun i _ => k i) (mem_range.2 hi))

theorem cross_eq (h : Valid a) (k : Valid c) : (V_cross (V_half a i) (V_half c e) : ℝ) = 2 * (dig a i * dig c e) + 2 ^ 61 := by
  push_cast [V_cross, dig, Nat.cast_sub (n := 2147483648) (h.half i).le, Nat.cast_sub (n := 2147483648) (k.half e).le]; /-> ⊢ ↑(V_half a i) * ↑(V_half c e) + (2147483648 - ↑(V_half a i)) * (2147483648 - ↑(V_half c e)) = 2 * ((↑(V_half a i) - 1073741824) * (↑(V_half c e) - 1073741824)) + 2 ^ 61 -/ ring

theorem join_eq (F : ℕ → ℕ) : V_join (∑ i ∈ range n, V_half (F i) 0) (∑ i ∈ range n, V_half (F i) 1) = ∑ i ∈ range n, (F i : ℝ) := by
  rw [V_join]; norm_cast
  --> ⊢ ∑ i ∈ range n, V_half (F i) 0 + (∑ i ∈ range n, V_half (F i) 1) * 4294967296 = ∑ x ∈ range n, F x
  rw [sum_mul, ← sum_add_distrib]; /-> ⊢ ∑ x ∈ range n, (V_half (F x) 0 + V_half (F x) 1 * 4294967296) = ∑ x ∈ range n, F x -/ simp [V_half, V_low, V_high, Nat.mod_add_div']

theorem run_unit : group.unit d s a g t n I = P_U t * 2 ^ P_ex t n I := by
  rw [group.unit, exp_even _ (P_ex t n I + -512) (by omega), exp_even 0 (-512) rfl, zpow_add₀ two_ne_zero, zpow_natCast,
    mul_div_cancel_right₀ _ (zpow_ne_zero _ two_ne_zero)]

theorem run_cell : group.cell d s a g t n I l = ∑ r ∈ range (P_slots t n),
    if J_lab (J_frame t) n r = l ∧ 0 < V_count t n I then group.unit d s a g t n I ^ 2 * group.square d s a g t n I r / J_cap t n I l else 0 := by
  refine (ite_eq_right_iff.2 fun h => by rw [h, mul_zero, zero_div]).trans ?_
  --> ⊢ (group.unit d s a g t n I ^ 2 * ∑ r ∈ range (P_slots t n), if … then group.square d s a g t n I r else 0) / J_cap t n I l = ∑ r ∈ range (P_slots t n), if J_lab (J_frame t) n r = l ∧ 0 < V_count t n I then … else 0
  simp only [mul_sum, sum_div, mul_ite, ite_div, mul_zero, zero_div]

variable [S : Static]

theorem lab_ok (ht : t ≤ J_T) (hn : n < P_nodes t) (hr : r < P_slots t n) : J_lab (J_frame t) n r < 16 ∧
    (J_test t = 0 ∨ ∀ I < J_cut t n, V_count t n I = 0 ∨ 0 < J_cap t n I (J_lab (J_frame t) n r)) :=
  S.chk.2.2.2.2.2.2.2.1 t (by omega) n hn r hr

theorem cap_pos {b : Ix} (ht : t ≤ J_T) (h : J_test t ≠ 0) (hb : b ∈ live t) : 0 < cap t b ∧ cls t b < J_cut t b.1 := by
  obtain ⟨hn, hi, hr⟩ := mem_live.1 hb
  --> hn : b.1 < J_nodes (J_frame t);  hi : b.2.1 < J_rows t b.1;  hr : b.2.2 < J_slots (J_frame t) b.1
  obtain ⟨I, i, k, -, e⟩ := idx ht hn le_rfl hi
  --> I i : ℕ;  k : Idx t b.1 I i;  e : b.2.1 = L_start (J_ty t b.1) I + i
  obtain rfl := e ▸ k.eq.1
  --> k : Idx t b.1 (cl t b.1 b.2.1) i;  e : b.2.1 = L_start (J_ty t b.1) (cl t b.1 b.2.1) + i
  exact ⟨((lab_ok ht hn hr).2.resolve_left h _ k.hI).resolve_left (Nat.ne_zero_of_lt k.hi), k.hI⟩

namespace Time
variable (h : Time a t) (F : Fits d a g)
include h

theorem line_eq (k : Cls t n I) (d : Draw) (r i : ℕ) : letI B := V_blk (3 * t - 1) n I
    V_base B - V_run.group.org d (V_batch a) a g + (r * V_count t n I + i) * V_len (V_fmt B) = line a B r i := by
  have B := (h.blk k).1
  --> B : Blk a (3 * t - 1) n I (P_slots t n) (V_count t n I) 1
  rw [line, addr, B.nv, group.org, Nat.sub_add_comm (by grw [B.org, B.lo])]

include F

theorem Z_eq (k : Idx t n I i) (hr : r < P_slots t n) (hc : c < P_k t) : letI B := V_blk (3 * t - 1) n I
    layout.Z d g t (n, L_start (J_ty t n) I + i, r) c =
      group.unit d (V_batch a) a g t n I * ∑ q ∈ range (P_Q t n I), 2 ^ (25 * q) * (zd d a g B r i (V_pos B 0 c q) : ℝ) ∧
    ∀ q < P_Q t n I, Valid (group.mem d (V_batch a) a g (line a B r i + V_pos B 0 c q / 2)) := by
  obtain ⟨B, cn, -⟩ := h.blk k.1
  --> B : Blk a (3 * t - 1) n I (P_slots t n) (V_count t n I) 1
  --> cn : V_cnt (V_blk (3 * t - 1) n I) 0 = P_k t
  have Z := h.state F k hr hc
  --> Z : Holds d a g (V_blk (3 * t - 1) n I) r i 0 c (P_Q t n I) (layout.z d g t (n, L_start (J_ty t n) I + i, r) c)
  refine ⟨?_, fun q hq => (B.line hr k.hi).valid F (Has.at ⟨B.lt, B.E.ge, cn ▸ hc, Z.1 ▸ hq⟩)⟩
  --> ⊢ layout.Z d g t (n, L_start (J_ty t n) I + i, r) c = group.unit d (V_batch a) a g t n I * ∑ q ∈ range (P_Q t n I), 2 ^ (25 * q) * ↑(zd d a g (V_blk (3 * t - 1) n I) r i (V_pos (V_blk (3 * t - 1) n I) 0 c q))
  rw [sum_lt fun q hq => by rw [Z.2 q hq], Layout.Z, run_unit, unit, k.eq.1]
  --> ⊢ P_U t * 2 ^ P_ex t (n, L_start (J_ty t n) I + i, r).1 I * ↑(layout.z d g t (n, L_start (J_ty t n) I + i, r) c) = P_U t * 2 ^ P_ex t n I * ∑ i_1 ∈ range (P_Q t n I), 2 ^ (25 * i_1) * ↑(digit (P_Q t n I) i_1 (layout.z d g t (n, L_start (J_ty t n) I + i, r) c))
  exact congrArg _ (mod_cast (sum_digit _ _ k.pos).symm)

theorem inner (h' : Time a s) (k : Cls t n I) (k' : Cls s n I) (ty : J_ty t n = J_ty s n) (hr : r < P_slots t n) (hr' : r < P_slots s n)
    (hc : c < P_k t) (he : e < P_k s) : ∑ i ∈ range (V_count t n I),
      layout.Z d g t (n, L_start (J_ty t n) I + i, r) c * layout.Z d g s (n, L_start (J_ty t n) I + i, r) e =
    group.unit d (V_batch a) a g t n I * group.unit d (V_batch a) a g s n I * group.inner d (V_batch a) a g t s n I r c e := by
  have m : V_count s n I = V_count t n I := by simp only [V_count, ty]
  have Z (i hi) := h.Z_eq (i := i) F ⟨k, hi⟩ hr hc
  --> Z : ∀ i < V_count t n I, layout.Z d g t (n, L_start (J_ty t n) I + i, r) c = group.unit d (V_batch a) a g t n I * ∑ q ∈ range (P_Q t n I), 2 ^ (25 * q) * ↑(zd d a g (V_blk (3 * t - 1) n I) r i (V_pos (V_blk (3 * t - 1) n I) 0 c q)) ∧ ∀ q < P_Q t n I, Valid (group.mem d (V_batch a) a g (line a (V_blk (3 * t - 1) n I) r i + V_pos (V_blk (3 * t - 1) n I) 0 c q / 2))
  have Z' (i) (hi : i < V_count t n I) := ty ▸ h'.Z_eq F ⟨k', m ▸ hi⟩ hr' he
  --> Z' : ∀ i < V_count t n I, layout.Z d g s (n, L_start (J_ty t n) I + i, r) e = group.unit d (V_batch a) a g s n I * ∑ q ∈ range (P_Q s n I), 2 ^ (25 * q) * ↑(zd d a g (V_blk (3 * s - 1) n I) r i (V_pos (V_blk (3 * s - 1) n I) 0 e q)) ∧ ∀ q < P_Q s n I, Valid (group.mem d (V_batch a) a g (line a (V_blk (3 * s - 1) n I) r i + V_pos (V_blk (3 * s - 1) n I) 0 e q / 2))
  rw [sum_lt fun i hi => by rw [(Z i hi).1, (Z' i hi).1, mul_mul_mul_comm, sum_mul_sum], ← mul_sum, sum_comm]
  --> ⊢ … * ∑ y ∈ range (P_Q t n I), ∑ x ∈ range (V_count t n I), ∑ j ∈ range (P_Q s n I), 2 ^ (25 * y) * ↑(zd d a g (V_blk (3 * t - 1) n I) r x (V_pos (V_blk (3 * t - 1) n I) 0 c y)) * (2 ^ (25 * j) * ↑(zd d a g (V_blk (3 * s - 1) n I) r x (V_pos (V_blk (3 * s - 1) n I) 0 e j))) = group.unit d (V_batch a) a g t n I * group.unit d (V_batch a) a g s n I * …
  refine congrArg _ (sum_lt fun p hp => sum_comm.trans (sum_lt fun q hq => .symm ?_))
  --> p : ℕ;  hp : p < P_Q t n I;  q : ℕ;  hq : q < P_Q s n I  ⊢ (long)
  open V_run.group in simp only [cross, cross.half, cross.p, cross.q, cross.n, cross.k, join_eq, add_right_comm _ (_ / 2), h.line_eq k, m ▸ h'.line_eq k']
  rw [sum_lt fun i hi => cross_eq ((Z i hi).2 p hp) ((Z' i hi).2 q hq), sum_lt fun _ _ => mul_mul_mul_comm ..]
  simp only [sum_add_distrib, ← mul_sum, sum_const, card_range, nsmul_eq_mul, zd, pow_mul]; ring

theorem square (k : Cls t n I) (hr : r < P_slots t n) :
    ∑ i ∈ range (V_count t n I), ∑ c ∈ range (P_k t), layout.Z d g t (n, L_start (J_ty t n) I + i, r) c ^ 2 ≤
      group.unit d (V_batch a) a g t n I ^ 2 * group.square d (V_batch a) a g t n I r := by
  obtain ⟨B, cn, -⟩ := h.blk k
  --> B : Blk a (3 * t - 1) n I (P_slots t n) (V_count t n I) 1
  --> cn : V_cnt (V_blk (3 * t - 1) n I) 0 = P_k t
  rw [group.square]; split_ifs with Q
  swap
  --> Q : ¬P_Q t n I = 1  ⊢ … ≤ … * ∑ c ∈ range (P_k t), group.inner d (V_batch a) a g t t n I r c c
  · rw [sum_comm, mul_sum]; simp only [sq]; /-> ⊢ ∑ x ∈ range (P_k t), ∑ x_1 ∈ range (V_count t n I), layout.Z d g t (n, L_start (J_ty t n) I + x_1, r) x * layout.Z d g t (n, L_start (J_ty t n) I + x_1, r) x ≤ ∑ x ∈ range (P_k t), group.unit d (V_batch a) a g t n I * group.unit d (V_batch a) a g t n I * group.inner d (V_batch a) a g t t n I r x x -/ exact (sum_lt fun c hc => h.inner F h k k rfl hr hr hc hc).le
  --> Q : P_Q t n I = 1
  --> ⊢ … ≤ … * V_join (group.square.half d (V_batch a) a g t n I r 0) (group.square.half d (V_batch a) a g t n I r 1)
  simp only [group.square.half, group.square.x, group.square.k, group.square.m, group.square.f, group.square.B, join_eq, h.line_eq k]
  --> ⊢ … ≤ … * ∑ i ∈ range (V_count t n I), ↑(group.norm d (V_batch a) a g (line a (V_blk (3 * t - 1) n I) r i + V_d0 (V_fmt (V_blk (3 * t - 1) n I))) (V_d1 (V_fmt (V_blk (3 * t - 1) n I)) - V_d0 (V_fmt (V_blk (3 * t - 1) n I))))
  rw [mul_sum]; gcongr with i hi
  --> i : ℕ;  hi : i ∈ range (V_count t n I)
  --> ⊢ ∑ c ∈ range (P_k t), layout.Z d g t (n, L_start (J_ty t n) I + i, r) c ^ 2 ≤ group.unit d (V_batch a) a g t n I ^ 2 * ↑(group.norm d (V_batch a) a g (line a (V_blk (3 * t - 1) n I) r i + V_d0 (V_fmt (V_blk (3 * t - 1) n I))) (V_d1 (V_fmt (V_blk (3 * t - 1) n I)) - V_d0 (V_fmt (V_blk (3 * t - 1) n I))))
  rw [mem_range] at hi
  --> hi : i < V_count t n I
  rw [sum_lt fun c hc => by rw [(h.Z_eq F ⟨k, hi⟩ hr hc).1, mul_pow], ← mul_sum]; gcongr _ * ?_
  --> ⊢ ∑ i_1 ∈ range (P_k t), (∑ q ∈ range (P_Q t n I), 2 ^ (25 * q) * ↑(zd d a g (V_blk (3 * t - 1) n I) r i (V_pos (V_blk (3 * t - 1) n I) 0 i_1 q))) ^ 2 ≤ …
  refine le_of_eq_of_le ?_ ((B.line hr hi).sq_le F)
  --> ⊢ … = ∑ e ∈ range (V_E (V_blk (3 * t - 1) n I)), ∑ j ∈ range (V_cnt (V_blk (3 * t - 1) n I) e), ∑ q ∈ range (V_Q (V_blk (3 * t - 1) n I) e j), ↑(zd d a g (V_blk (3 * t - 1) n I) r i (V_pos (V_blk (3 * t - 1) n I) e j q)) ^ 2
  rw [B.E, sum_range_one, cn]
  --> ⊢ … = ∑ j ∈ range (P_k t), ∑ q ∈ range (V_Q (V_blk (3 * t - 1) n I) 0 j), ↑(zd d a g (V_blk (3 * t - 1) n I) r i (V_pos (V_blk (3 * t - 1) n I) 0 j q)) ^ 2
  exact sum_lt fun c hc => by simp [(h.state F ⟨k, hi⟩ hr hc).1, Q]

theorem cells (ht : J_test t ≠ 0) (χ : ℕ → ℕ → ℕ → ℕ) :
    ∑ b ∈ live t, χ b.1 (cls t b) (lab t b) * ((∑ c ∈ range (P_k t), layout.Z d g t b c ^ 2) / cap t b) ≤
      ∑ n ∈ range (P_nodes t), ∑ I ∈ range (J_cut t n), ∑ l ∈ range 16, χ n I l * group.cell d (V_batch a) a g t n I l := by
  rw [sum_live]; refine sum_le_sum fun n hn => ?_
  --> n : ℕ;  hn : n ∈ range (J_nodes (J_frame t))
  --> ⊢ ∑ i ∈ range (J_rows t n), ∑ r ∈ range (J_slots (J_frame t) n), ↑(χ (n, i, r).1 (cls t (n, i, r)) (lab t (n, i, r))) * ((∑ c ∈ range (P_k t), layout.Z d g t (n, i, r) c ^ 2) / cap t (n, i, r)) ≤ …
  rw [mem_range] at hn
  --> hn : n < J_nodes (J_frame t)
  rw [J_rows, sum_rows h.le hn le_rfl]; gcongr with I hI
  --> I : ℕ;  hI : I ∈ range (J_cut t n)
  --> ⊢ ∑ i ∈ range (V_count t n I), ∑ r ∈ range (J_slots (J_frame t) n), ↑(χ (n, L_start (J_ty t n) I + i, r).1 (cls t (n, L_start (J_ty t n) I + i, r)) (lab t (n, L_start (J_ty t n) I + i, r))) * ((∑ c ∈ range (P_k t), layout.Z d g t (n, L_start (J_ty t n) I + i, r) c ^ 2) / cap t (n, L_start (J_ty t n) I + i, r)) ≤ …
  have k : Cls t n I := ⟨h.le, hn, mem_range.1 hI⟩
  simp only [run_cell, mul_sum]; rw [sum_comm, sum_comm (s := range 16)]; refine sum_le_sum fun r hr => ?_
  --> r : ℕ;  hr : r ∈ range (J_slots (J_frame t) n)  ⊢ (long)
  rw [mem_range] at hr
  --> hr : r < J_slots (J_frame t) n  ⊢ (long)
  obtain ⟨lt, pos⟩ := lab_ok h.le hn hr
  --> lt : J_lab (J_frame t) n r < 16
  --> pos : J_test t = 0 ∨ ∀ I < J_cut t n, V_count t n I = 0 ∨ 0 < J_cap t n I (J_lab (J_frame t) n r)
  --> ⊢ (long)
  rw [sum_lt fun i hi => by rw [cap, cls, ← cl, (Idx.eq ⟨k, hi⟩).1]]
  --> ⊢ ∑ i ∈ range (V_count t n I), ↑(χ n I …) * (… / J_cap t (n, L_start (J_ty t n) I + i, r).1 I (lab t (n, L_start (J_ty t n) I + i, r))) ≤ ∑ x ∈ range 16, ↑(χ n I x) * if J_lab (J_frame t) n r = x ∧ 0 < V_count t n I then group.unit d (V_batch a) a g t n I ^ 2 * group.square d (V_batch a) a g t n I r / J_cap t n I x else 0
  simp only [lab, ite_and, mul_ite, mul_zero, sum_ite_eq, mem_range, if_pos lt]
  --> ⊢ ∑ i ∈ range (V_count t n I), ↑(χ n I (J_lab (J_frame t) n r)) * (… / J_cap t n I (J_lab (J_frame t) n r)) ≤ if 0 < V_count t n I then ↑(χ n I (J_lab (J_frame t) n r)) * (… / J_cap t n I (J_lab (J_frame t) n r)) else 0
  split_ifs with m
  --> m : 0 < V_count t n I
  --> ⊢ ∑ i ∈ range (V_count t n I), ↑(χ n I (J_lab (J_frame t) n r)) * ((∑ c ∈ range (P_k t), layout.Z d g t (n, L_start (J_ty t n) I + i, r) c ^ 2) / J_cap t n I (J_lab (J_frame t) n r)) ≤ ↑(χ n I (J_lab (J_frame t) n r)) * (group.unit d (V_batch a) a g t n I ^ 2 * group.square d (V_batch a) a g t n I r / J_cap t n I (J_lab (J_frame t) n r))
  · have := (pos.resolve_left ht I k.hI).resolve_left m.ne'
    --> this : 0 < J_cap t n I (J_lab (J_frame t) n r)
    grw [← mul_sum, ← sum_div, h.square F k hr]
  --> m : ¬0 < V_count t n I
  --> ⊢ ∑ i ∈ range (V_count t n I), ↑(χ n I (J_lab (J_frame t) n r)) * ((∑ c ∈ range (P_k t), layout.Z d g t (n, L_start (J_ty t n) I + i, r) c ^ 2) / J_cap t n I (J_lab (J_frame t) n r)) ≤ 0
  · simp [Nat.eq_zero_of_not_pos m]

theorem gram (h' : Time a s) (no : P_nodes t = P_nodes s) (ty : ∀ n < P_nodes t, J_ty t n = J_ty s n ∧ P_slots t n = P_slots s n)
    (hc : c < P_k t) (he : e < P_k s) :
    ∑ b ∈ live t ∩ live s with lab t b = l, layout.Z d g t b c * layout.Z d g s b e = group.gram d (V_batch a) a g t s l c e := by
  rw [sum_filter, ← sum_ite_mem, sum_live]
  --> ⊢ (∑ n ∈ range (J_nodes (J_frame t)), ∑ i ∈ range (J_rows t n), ∑ r ∈ range (J_slots (J_frame t) n), if (n, i, r) ∈ live s then if lab t (n, i, r) = l then layout.Z d g t (n, i, r) c * layout.Z d g s (n, i, r) e else 0 else 0) = …
  refine sum_lt fun n hn => sum_comm.trans (sum_lt fun r hr => ?_)
  --> n : ℕ;  hn : n < J_nodes (J_frame t);  r : ℕ;  hr : r < J_slots (J_frame t) n
  --> ⊢ (∑ x ∈ range (J_rows t n), if (n, x, r) ∈ live s then if lab t (n, x, r) = l then layout.Z d g t (n, x, r) c * layout.Z d g s (n, x, r) e else 0 else 0) = if J_lab (J_frame t) n r = l then ∑ I ∈ range (min (J_cut t n) (J_cut s n)), group.unit d (V_batch a) a g t n I * group.unit d (V_batch a) a g s n I * group.inner d (V_batch a) a g t s n I r c e else 0
  obtain ⟨ty, sl⟩ := ty n hn
  --> ty : J_ty t n = J_ty s n;  sl : P_slots t n = P_slots s n
  have hn' := hn.trans_eq no; have hr' := hr.trans_eq sl
  --> hn' : n < P_nodes s;  hr' : r < P_slots s n
  have : {i ∈ range (J_rows t n) | (n, i, r) ∈ live s} = range (L_start (J_ty t n) (min (J_cut t n) (J_cut s n))) := by
    obtain ⟨a, b, -⟩ := node_ok h.le hn
    --> h : Time a✝ t;  F : Fits d a✝ g;  h' : Time a✝ s;  a : J_ty t n < L_types;  b : J_cut t n ≤ L_nc
    ext i
    --> i : ℕ
    --> ⊢ i ∈ {i ∈ range (J_rows t n) | (n, i, r) ∈ live s} ↔ i ∈ range (L_start (J_ty t n) (min (J_cut t n) (J_cut s n)))
    simp only [mem_filter, mem_live, mem_range, J_rows, ← ty, lt_start S.lib a b, lt_start S.lib a (min_le_of_left_le b),
      lt_start S.lib a (node_ok h'.le hn').2.1, ← P_nodes.eq_1, ← P_slots.eq_1]; /-> ⊢ (i < L_size (J_ty t n) ∧ L_cls (J_ty t n) i < J_cut t n) ∧ n < P_nodes s ∧ (i < L_size (J_ty t n) ∧ L_cls (J_ty t n) i < J_cut s n) ∧ r < P_slots s n ↔ i < L_size (J_ty t n) ∧ L_cls (J_ty t n) i < min (J_cut t n) (J_cut s n) -/ omega
  rw [← sum_filter, this]; simp only [lab]; by_cases k : J_lab (J_frame t) n r = l <;> simp only [k, if_true, if_false, sum_const_zero]
  --> k : J_lab (J_frame t) n r = l
  --> ⊢ ∑ x ∈ range (L_start (J_ty t n) (min (J_cut t n) (J_cut s n))), … = …
  rw [sum_rows h.le hn (min_le_left _ _)]
  --> ⊢ ∑ I ∈ range (min (J_cut t n) (J_cut s n)), ∑ i ∈ range (V_count t n I), layout.Z d g t (n, L_start (J_ty t n) I + i, r) c * layout.Z d g s (n, L_start (J_ty t n) I + i, r) e = …
  exact sum_lt fun I hI => h.inner F h' ⟨h.le, hn, by omega⟩ ⟨h'.le, hn', by omega⟩ ty hr hr' hc he

end Time

theorem In.tests (h : In a t) (F : Fits d a g) (T : group.test d (V_batch a) a g (t + 1) ≤ X) (P : ∀ p < J_pairs, group.pairing d (V_batch a) a g p ≤ X) :
    layout.Tests d g (t + 1) X := by
  have C := h.next.cells F
  --> C : J_test (t + 1) ≠ 0 → ∀ (χ : ℕ → ℕ → ℕ → ℕ), ∑ b ∈ live (t + 1), ↑(χ b.1 (cls (t + 1) b) (lab (t + 1) b)) * ((∑ c ∈ range (P_k (t + 1)), layout.Z d g (t + 1) b c ^ 2) / cap (t + 1) b) ≤ ∑ n ∈ range (P_nodes (t + 1)), ∑ I ∈ range (J_cut (t + 1) n), ∑ l ∈ range 16, ↑(χ n I l) * group.cell d (V_batch a) a g (t + 1) n I l
  rw [group.test, show_eq] at T
  --> T : (if J_test (t + 1) = 0 then 0 else if J_test (t + 1) = 1 then V_root 8 (∑ n ∈ range (P_nodes (t + 1)), ∑ I ∈ range (J_cut (t + 1) n), ∑ l ∈ range 16, group.cell d (V_batch a) a g (t + 1) n I l ^ 256) else ∑ n ∈ range (P_nodes (t + 1)), ∑ I ∈ range (J_cut (t + 1) n), ∑ l ∈ range 16, group.cell d (V_batch a) a g (t + 1) n I l) ≤ X
  refine ⟨fun k b hb => ?_, fun k => le_trans ?_ T, fun k b hb => (cap_pos h.lt k hb).1, fun p hp k => ?_⟩
  --> k : J_test (t + 1) = 1;  b : Ix;  hb : b ∈ live (t + 1)
  --> ⊢ ∑ b' ∈ cell (t + 1) b, ∑ c ∈ range (P_k (t + 1)), layout.Z d g (t + 1) b' c ^ 2 ≤ X * cap (t + 1) b
  · obtain ⟨pos, hI⟩ := cap_pos h.next.le (by omega) hb
    --> pos : 0 < cap (t + 1) b;  hI : cls (t + 1) b < J_cut (t + 1) b.1
    obtain ⟨hn, -, hr⟩ := mem_live.1 hb
    --> hn : b.1 < J_nodes (J_frame (t + 1));  hr : b.2.2 < J_slots (J_frame (t + 1)) b.1
    have hl : lab (t + 1) b < 16 := (lab_ok h.lt hn hr).1
    rw [if_neg (by omega), if_pos k] at T
    --> T : V_root 8 (∑ n ∈ range (P_nodes (t + 1)), ∑ I ∈ range (J_cut (t + 1) n), ∑ l ∈ range 16, group.cell d (V_batch a) a g (t + 1) n I l ^ 256) ≤ X
    refine (div_le_iff₀ pos).1 (le_trans ?_ ((le_root (n := 8) (le_term hn (le_term hI (le_term (F := (group.cell d (V_batch a) a g (t + 1) b.1 _ · ^ 256)) hl le_rfl)))).trans T))
    --> ⊢ (∑ b' ∈ cell (t + 1) b, …) / cap (t + 1) b ≤ group.cell d (V_batch a) a g (t + 1) b.1 (cls (t + 1) b) (lab (t + 1) b)
    simpa +contextual [cap, cell, sum_filter, sum_div, ite_div, ite_and, P_nodes, hn, hI, hl] using
      C (by omega) fun n I l => if n = b.1 ∧ I = cls (t + 1) b ∧ l = lab (t + 1) b then 1 else 0
  --> k : J_test (t + 1) = 2
  --> ⊢ ∑ b ∈ live (t + 1), (∑ c ∈ range (P_k (t + 1)), layout.Z d g (t + 1) b c ^ 2) / cap (t + 1) b ≤ if J_test (t + 1) = 0 then 0 else if J_test (t + 1) = 1 then V_root 8 (∑ n ∈ range (P_nodes (t + 1)), ∑ I ∈ range (J_cut (t + 1) n), ∑ l ∈ range 16, group.cell d (V_batch a) a g (t + 1) n I l ^ 256) else ∑ n ∈ range (P_nodes (t + 1)), ∑ I ∈ range (J_cut (t + 1) n), ∑ l ∈ range 16, group.cell d (V_batch a) a g (t + 1) n I l
  · simpa [k] using C (by omega) 1
  --> p : ℕ;  hp : p < J_pairs;  k : J_right p = t + 1
  --> ⊢ 0 < J_bound p ∧ (∀ b ∈ live (J_left p), lab (J_left p) b < 16) ∧ ∑ l ∈ range 16, (↑l + 1) * ∑ c ∈ range (P_k (J_left p)), ∑ c' ∈ range (P_k (t + 1)), (∑ b ∈ live (J_left p) ∩ live (t + 1) with lab (J_left p) b = l, layout.Z d g (J_left p) b c * layout.Z d g (t + 1) b c') ^ 2 ≤ X * J_bound p
  obtain ⟨pos, no, ty⟩ := S.chk.2.2.2.2.2.2.2.2.1 p hp
  --> pos : 0 < J_bound p;  no : P_nodes (J_left p) = P_nodes (J_right p)
  --> ty : ∀ n < P_nodes (J_left p), J_ty (J_left p) n = J_ty (J_right p) n ∧ P_slots (J_left p) n = P_slots (J_right p) n
  obtain ⟨lt, -, run⟩ := S.plan.2.2.2.2.2.2.2.2.1 p hp
  --> lt : J_left p < J_right p;  run : ∀ a < P_runs, P_first a < J_left p ∨ J_right p ≤ P_first a
  have := h.lo; have := h.hi; have := run a h.run
  --> this✝¹ : P_first a ≤ t;  this✝ : t < P_first (a + 1)
  --> this : P_first a < J_left p ∨ J_right p ≤ P_first a
  have L : Time a (J_left p) := ⟨h.run, by omega, by omega⟩
  refine ⟨pos, fun b hb => (lab_ok L.le (mem_live.1 hb).1 (mem_live.1 hb).2.2).1, (div_le_iff₀ pos).1 (le_of_eq_of_le ?_ (P p hp))⟩
  --> ⊢ (∑ l ∈ range 16, …) / J_bound p = group.pairing d (V_batch a) a g p
  rw [k] at no ty
  --> no : P_nodes (J_left p) = P_nodes (t + 1)
  --> ty : ∀ n < P_nodes (J_left p), J_ty (J_left p) n = J_ty (t + 1) n ∧ P_slots (J_left p) n = P_slots (t + 1) n
  rw [group.pairing, if_pos (by omega), show_eq, k]
  --> ⊢ … = (∑ l ∈ range 16, ↑(l + 1) * ∑ c ∈ range (P_k (J_left p)), ∑ e ∈ range (P_k (t + 1)), group.gram d (V_batch a) a g (J_left p) (t + 1) l c e ^ 2) / J_bound p
  exact congrArg (· / _) (sum_lt fun l _ => congrArg₂ _ (by simp) (sum_lt fun c hc => sum_lt fun e he => by rw [L.gram F h.next no ty hc he]))

theorem pass (ha : a < P_runs) (h : V_run d (V_batch a) = 1) : layout.Pass d a := by
  rw [V_run_eq] at h
  --> h : (if (∀ s < V_fs (V_batch a + 1) - fs d (V_batch a), term d (V_batch a) s ≤ 18446744073709551615) ∧ ∀ a_1 < P_runs, V_batch a_1 ≠ V_batch a ∨ (∀ c < 4, 0 ≤ X d (V_batch a) a_1 c) ∧ ∏ c ∈ range 4, X d (V_batch a) a_1 c ≤ P_thr a_1 then 1 else 0) = 1
  obtain ⟨T, k⟩ := ok h
  --> T : ∀ s < V_fs (V_batch a + 1) - fs d (V_batch a), term d (V_batch a) s ≤ 18446744073709551615
  --> k : ∀ a_1 < P_runs, V_batch a_1 ≠ V_batch a ∨ (∀ c < 4, 0 ≤ X d (V_batch a) a_1 c) ∧ ∏ c ∈ range 4, X d (V_batch a) a_1 c ≤ P_thr a_1
  obtain ⟨pos, le⟩ := (k a ha).neg_resolve_left rfl
  --> pos : ∀ c < 4, 0 ≤ X d (V_batch a) a c;  le : ∏ c ∈ range 4, X d (V_batch a) a c ≤ P_thr a
  have G := (S.plan.2.2.2.2.2.2.2.1 a ha).2.2.2.1
  --> G : P_G a ≤ 64
  replace pos (c) (hc : c < 4) : a < P_runs ∧ ∀ i < 16, 0 ≤ V_run.X.Y d (V_batch a) a c i := by
    by_contra k; have := pos c hc; rw [V_run.X, if_neg k] at this; /-> k : ¬(a < P_runs ∧ ∀ i < 16, 0 ≤ X.Y d (V_batch a) a c i);  this : 0 ≤ -1  ⊢ False -/ linarith
  refine ⟨fun g => V_run.X.Y d (V_batch a) a (g % 4) (g / 4), le_of_eq_of_le ?_ le, fun g hg => ?_⟩
  --> ⊢ ∏ γ ∈ range (P_G a), ((fun g => X.Y d (V_batch a) a (g % 4) (g / 4)) γ + P_eta a) = ∏ c ∈ range 4, X d (V_batch a) a c
  · rw [prod_congr (s₁ := range 4) rfl fun c hc => by rw [V_run.X, if_pos (pos c (mem_range.1 hc))], ← prod_product', ← prod_filter]
    --> ⊢ … = ∏ a_1 ∈ range 4 ×ˢ range 16 with a_1.2 * 4 + a_1.1 < P_G a, (X.Y d (V_batch a) a a_1.1 a_1.2 + P_eta a)
    refine prod_nbij' (fun g => (g % 4, g / 4)) (fun x => x.2 * 4 + x.1) ?_ ?_ ?_ ?_ fun _ _ => rfl <;> simp <;> intros <;> omega
  --> g : ℕ;  hg : g < P_G a
  --> ⊢ 0 ≤ (fun g => X.Y d (V_batch a) a (g % 4) (g / 4)) g ∧ ∀ (t : ℕ), P_first a ≤ t → t < P_first (a + 1) → layout.Good d g t ∧ layout.Tests d g (t + 1) ((fun g => X.Y d (V_batch a) a (g % 4) (g / 4)) g)
  have p := (pos (g % 4) (by omega)).2 (g / 4) (by omega)
  --> p : 0 ≤ X.Y d (V_batch a) a (g % 4) (g / 4)
  refine ⟨p, fun t lo hi => ?_⟩
  --> t : ℕ;  lo : P_first a ≤ t;  hi : t < P_first (a + 1)
  simp only [V_run.X.Y, Nat.div_add_mod', ha, hg, and_self, if_true] at p ⊢
  --> p : 0 ≤ group d (V_batch a) a g
  --> ⊢ layout.Good d g t ∧ layout.Tests d g (t + 1) (group d (V_batch a) a g)
  rw [V_run.group] at p ⊢; split_ifs at p ⊢ with G
  swap; /-> G : ¬((∀ j < V_fb (a + 1) - V_fb a, group.norms d (V_batch a) a g j < 18446744073709551615) ∧ ∀ t < P_first (a + 1) - P_first a, group.good d (V_batch a) a g (P_first a + t) = 1 ∧ group.adds d (V_batch a) a g (P_first a + t) = 1);  p : 0 ≤ -1  ⊢ layout.Good d g t ∧ layout.Tests d g (t + 1) (-1) -/ linarith
  --> G : (∀ j < V_fb (a + 1) - V_fb a, group.norms d (V_batch a) a g j < 18446744073709551615) ∧ ∀ t < P_first (a + 1) - P_first a, group.good d (V_batch a) a g (P_first a + t) = 1 ∧ group.adds d (V_batch a) a g (P_first a + t) = 1
  --> p : 0 ≤ V_show 1 (V_root 8 (∑ t ∈ range (P_first (a + 1) - P_first a), group.test d (V_batch a) a g (P_first a + t + 1) ^ 256 + ∑ p ∈ range J_pairs, group.pairing d (V_batch a) a g p ^ 256))
  --> ⊢ layout.Good d g t ∧ layout.Tests d g (t + 1) (V_show 1 (V_root 8 (∑ t ∈ range (P_first (a + 1) - P_first a), group.test d (V_batch a) a g (P_first a + t + 1) ^ 256 + ∑ p ∈ range J_pairs, group.pairing d (V_batch a) a g p ^ 256)))
  have F : Fits d a g := ⟨hg, fun t h => (G.2 t h).2, T, G.1⟩
  have h : In a t := ⟨ha, lo, hi⟩
  obtain ⟨t, rfl⟩ := Nat.exists_eq_add_of_le lo
  --> lo : P_first a ≤ P_first a + t;  hi : P_first a + t < P_first (a + 1);  h : In a (P_first a + t)
  --> ⊢ layout.Good d g (P_first a + t) ∧ layout.Tests d g (P_first a + t + 1) …
  rw [show_eq]
  --> ⊢ layout.Good d g (P_first a + t) ∧ layout.Tests d g (P_first a + t + 1) …
  exact ⟨h.good F (G.2 t (by omega)).1 (h.st1 F (h.prev.1.state F)),
    h.tests F (le_root (le_add_of_le_of_nonneg (le_term (i := t) (by omega) le_rfl) (by positivity)))
      fun p hp => le_root (le_add_of_nonneg_of_le (by positivity) (le_term hp le_rfl))⟩

end

open Numerics in
theorem main (lib : FactsLib) (plan : FactsPlan) (rand : FactsRand) (chk : FactsVMChk) (vm : FactsVM) :
    ∃ L : Layout, L.OK ∧ (1 : ℝ) / 10 ^ 9 < Chance.law.real {d | ∀ a < P_runs, L.Pass d a} := by
  have : Static := ⟨lib, plan, rand, chk⟩
  refine ⟨layout, layout_ok, vm.2.1.trans_le (MeasureTheory.measureReal_mono fun d h a ha => pass ha ?_)⟩
  --> d : Chance.Draw;  h : d ∈ {draw | ∀ a < 7, ∀ b < 7, V_run draw (7 * a + b) = 1};  a : ℕ
  --> ha : a < P_runs  ⊢ V_run d (V_batch a) = 1
  simpa only [Nat.div_add_mod] using h (V_batch a / 7) (by have := vm.1 a ha; omega) (V_batch a % 7) (by omega)

end Kag.VM
end

section -- Prob.Grid
/-! Soundness of num/Mix.py. -/
namespace Kag.Prob
noncomputable section
open Finset Real Numerics intervalIntegral
open scoped Nat
set_option maxHeartbeats 300000

variable {τ m x y a b : ℝ}

theorem mx_inv (h : 0 < x) : Mx_inv x τ = x ^ (-τ) := by rw [Mx_inv, if_pos h, rpow_def_of_pos h]

theorem mx_inv_nonneg : 0 ≤ Mx_inv x τ := by unfold Mx_inv; /-> ⊢ 0 ≤ if 0 < x then rexp (log x * -τ) else 0 -/ positivity

theorem exp_le_taylor {n : ℕ} (hx : 0 ≤ x) (h : 9 * x ≤ 8 * (n + 1)) : exp x ≤ ∑ i ∈ range n, x ^ i / i ! + 9 * (x ^ n / n !) := by
  refine le_of_tendsto (exp_eq_exp_ℝ ▸ NormedSpace.expSeries_div_hasSum_exp x).tendsto_sum_nat
    (Filter.eventually_atTop.2 ⟨n, fun k hk => (le_add_of_nonneg_right (b := 9 * (x ^ k / k !)) (by positivity)).trans ?_⟩)
  --> k : ℕ;  hk : n ≤ k
  --> ⊢ ∑ i ∈ range k, x ^ i / ↑i ! + 9 * (x ^ k / ↑k !) ≤ ∑ i ∈ range n, x ^ i / ↑i ! + 9 * (x ^ n / ↑n !)
  induction k, hk using Nat.le_induction with
  --> ⊢ ∑ i ∈ range n, x ^ i / ↑i ! + 9 * (x ^ n / ↑n !) ≤ ∑ i ∈ range n, x ^ i / ↑i ! + 9 * (x ^ n / ↑n !)
  | base => rfl
  | succ k hk ih =>
    --> ih : ∑ i ∈ range k, x ^ i / ↑i ! + 9 * (x ^ k / ↑k !) ≤ ∑ i ∈ range n, x ^ i / ↑i ! + 9 * (x ^ n / ↑n !)
    --> ⊢ ∑ i ∈ range (k + 1), x ^ i / ↑i ! + 9 * (x ^ (k + 1) / ↑(k + 1)!) ≤ …
    grw [← ih, sum_range_succ, add_assoc, add_le_add_iff_left, pow_succ, Nat.factorial_succ]
    --> ⊢ x ^ k / ↑k ! + 9 * (x ^ k * x / ↑((k + 1) * k !)) ≤ 9 * (x ^ k / ↑k !)
    push_cast
    --> ⊢ x ^ k / ↑k ! + 9 * (x ^ k * x / ((↑k + 1) * ↑k !)) ≤ 9 * (x ^ k / ↑k !)
    field_simp
    --> ⊢ x ^ k * (↑k + 1 + 9 * x) ≤ x ^ k * 9 * (↑k + 1)
    grw [hk] at h
    --> h : 9 * x ≤ 8 * (↑k + 1)
    linear_combination x ^ k * h

theorem tangent (hτ : 1 ≤ τ) (hx : 0 < x) (hy : 0 < y) : y ^ (-τ) * (1 + τ - τ * x / y) ≤ x ^ (-τ) := by
  have := log_le_sub_one_of_pos (div_pos hx hy)
  --> this : log (x / y) ≤ x / y - 1
  grw [show 1 + τ - τ * x / y ≤ log (x / y) * -τ + 1 by linear_combination τ * this, add_one_le_exp,
    ← rpow_def_of_pos (div_pos hx hy), ← mul_rpow hy.le (by positivity), mul_div_cancel₀ _ hy.ne']

section
variable (hτ : 1 ≤ τ) (hm : 0 ≤ m)
include hτ hm

theorem kummer_int (x : ℝ) : IntervalIntegrable (fun t : ℝ => t ^ (τ - 1) * (1 - t) ^ m * exp (-(x * t))) MeasureTheory.volume 0 1 :=
  (kummer_cont hτ hm x).intervalIntegrable ..

theorem beta_rec : kummer τ m 0 = (1 + τ / (m + 1)) * kummer τ (m + 1) 0 := by
  have h1 := (kummer_int (m := m + 1) hτ (by positivity) 0).const_mul (m + 1 + τ)
  --> h1 : IntervalIntegrable (fun x => (m + 1 + τ) * (x ^ (τ - 1) * (1 - x) ^ (m + 1) * rexp (-(0 * x)))) MeasureTheory.volume 0 1
  have h2 := (kummer_int hτ hm 0).const_mul (m + 1)
  --> h2 : IntervalIntegrable (fun x => (m + 1) * (x ^ (τ - 1) * (1 - x) ^ m * rexp (-(0 * x)))) MeasureTheory.volume 0 1
  have h3 (t : ℝ) := (hasDerivAt_rpow_const (x := t) (.inr hτ)).fun_mul
    (((hasDerivAt_id' t).const_sub 1).rpow_const (p := m + 1) (.inr (by linarith)))
  --> h3 : ∀ (t : ℝ), HasDerivAt (fun i => i ^ τ * (1 - i) ^ (m + 1)) (τ * t ^ (τ - 1) * (1 - t) ^ (m + 1) + t ^ τ * (-1 * (m + 1) * (1 - t) ^ (m + 1 - 1))) t
  have := integral_eq_sub_of_hasDerivAt_of_le zero_le_one (fun t _ => (h3 t).continuousAt.continuousWithinAt)
    (fun t ⟨h, h'⟩ => (h3 t).congr_deriv (by simp [rpow_sub_one h.ne', rpow_add_one (sub_pos.2 h').ne']; field_simp; ring)) (h1.sub h2)
  --> this : ∫ (y : ℝ) in 0..1, (m + 1 + τ) * (y ^ (τ - 1) * (1 - y) ^ (m + 1) * rexp (-(0 * y))) - (m + 1) * (y ^ (τ - 1) * (1 - y) ^ m * rexp (-(0 * y))) = 1 ^ τ * (1 - 1) ^ (m + 1) - 0 ^ τ * (1 - 0) ^ (m + 1)
  rw [integral_sub h1 h2, integral_const_mul, integral_const_mul, ← kummer, ← kummer, sub_self, zero_rpow (by positivity),
    zero_rpow (by positivity)] at this
  --> this : (m + 1 + τ) * kummer τ (m + 1) 0 - (m + 1) * kummer τ m 0 = 1 ^ τ * 0 - 0 * (1 - 0) ^ (m + 1)
  field_simp
  --> ⊢ kummer τ m 0 * (m + 1) = (m + 1 + τ) * kummer τ (m + 1) 0
  linarith

theorem beta_le : kummer τ m 0 ≤ Gamma τ * Mx_R m τ 20000 := by
  have (n : ℕ) : kummer τ m 0 = (∏ j ∈ range n, (1 + τ / (m + j + 1))) * kummer τ (m + n) 0 := by
    induction n with
    --> ⊢ kummer τ m 0 = (∏ j ∈ range 0, (1 + τ / (m + ↑j + 1))) * kummer τ (m + ↑0) 0
    | zero => simp
    --> ih : kummer τ m 0 = (∏ j ∈ range n, (1 + τ / (m + ↑j + 1))) * kummer τ (m + ↑n) 0
    --> ⊢ kummer τ m 0 = (∏ j ∈ range (n + 1), (1 + τ / (m + ↑j + 1))) * kummer τ (m + ↑(n + 1)) 0
    | succ n ih => rw [ih, beta_rec hτ (by positivity), prod_range_succ, Nat.cast_succ, mul_assoc, add_assoc]
  grw [this 20000, kummer_crude hτ (by positivity) (by positivity), Mx_R, mx_inv (by positivity), add_zero, mul_left_comm]

theorem kummer_le (hx : 0 ≤ x) (f n : ℕ) (h : 9 * x ≤ 8 * (n + f + 1)) : exp x * kummer τ m x ≤
    ∑ i ∈ range n, x ^ i / i ! * kummer τ (m + i) 0 + Mx_hyp m τ x (n + 1) f * (x ^ n / n ! * kummer τ (m + n) 0) := by
  induction f generalizing n with
  | zero =>
    --> h : 9 * x ≤ 8 * (↑n + ↑0 + 1)  ⊢ rexp x * kummer τ m x ≤ … + Mx_hyp m τ x (n + 1) 0 * …
    have h1 (i : ℕ) := (kummer_cont (m := m + i) hτ (by positivity) 0).const_mul (x ^ i / i !)
    --> h1 : ∀ (i : ℕ), Continuous fun x_1 => x ^ i / ↑i ! * (x_1 ^ (τ - 1) * (1 - x_1) ^ (m + ↑i) * rexp (-(0 * x_1)))
    have h2 := (continuous_finsetSum (range n) fun i _ => h1 i).intervalIntegrable (μ := MeasureTheory.volume) 0 1
    --> h2 : IntervalIntegrable (fun a => ∑ i ∈ range n, x ^ i / ↑i ! * (a ^ (τ - 1) * (1 - a) ^ (m + ↑i) * rexp (-(0 * a)))) MeasureTheory.volume 0 1
    have h3 := ((h1 n).const_mul 9).intervalIntegrable (μ := MeasureTheory.volume) 0 1
    --> h3 : IntervalIntegrable (fun x_1 => 9 * (x ^ n / ↑n ! * (x_1 ^ (τ - 1) * (1 - x_1) ^ (m + ↑n) * rexp (-(0 * x_1))))) MeasureTheory.volume 0 1
    rw [Mx_hyp, if_pos rfl]
    --> ⊢ rexp x * kummer τ m x ≤ … + 9 * …
    simp only [kummer, ← integral_const_mul]
    --> ⊢ ∫ (x_1 : ℝ) in 0..1, rexp x * (x_1 ^ (τ - 1) * (1 - x_1) ^ m * rexp (-(x * x_1))) ≤ (∑ i ∈ range n, ∫ (x_1 : ℝ) in 0..1, x ^ i / ↑i ! * (x_1 ^ (τ - 1) * (1 - x_1) ^ (m + ↑i) * rexp (-(0 * x_1)))) + ∫ (x_1 : ℝ) in 0..1, 9 * (x ^ n / ↑n ! * (x_1 ^ (τ - 1) * (1 - x_1) ^ (m + ↑n) * rexp (-(0 * x_1))))
    rw [← integral_finsetSum fun i _ => (h1 i).intervalIntegrable .., ← integral_add h2 h3]
    --> ⊢ … ≤ ∫ (x_1 : ℝ) in 0..1, ∑ i ∈ range n, … + …
    refine integral_mono_on_of_le_Ioo zero_le_one ((kummer_int hτ hm x).const_mul _) (h2.add h3) fun t ⟨h0, h1⟩ => ?_
    --> t : ℝ;  x✝ : t ∈ Set.Ioo 0 1;  h0 : 0 < t;  h1 : t < 1
    --> ⊢ rexp x * (t ^ (τ - 1) * (1 - t) ^ m * rexp (-(x * t))) ≤ ∑ i ∈ range n, x ^ i / ↑i ! * (t ^ (τ - 1) * (1 - t) ^ (m + ↑i) * rexp (-(0 * t))) + 9 * (x ^ n / ↑n ! * (t ^ (τ - 1) * (1 - t) ^ (m + ↑n) * rexp (-(0 * t))))
    replace h1 := sub_pos.2 h1
    --> h1 : 0 < 1 - t
    grw [mul_left_comm, ← exp_add, ← sub_eq_add_neg, ← mul_one_sub,
      exp_le_taylor (n := n) (by positivity) (by linear_combination h + 9 * x * h0.le)]
    --> ⊢ t ^ (τ - 1) * (1 - t) ^ m * (∑ i ∈ range n, (x * (1 - t)) ^ i / ↑i ! + 9 * ((x * (1 - t)) ^ n / ↑n !)) ≤ …
    simp only [rpow_add_natCast h1.ne', zero_mul, neg_zero, exp_zero, mul_pow, mul_add, mul_sum]
    --> ⊢ ∑ i ∈ range n, t ^ (τ - 1) * (1 - t) ^ m * (x ^ i * (1 - t) ^ i / ↑i !) + t ^ (τ - 1) * (1 - t) ^ m * (9 * (x ^ n * (1 - t) ^ n / ↑n !)) ≤ ∑ x_1 ∈ range n, x ^ x_1 / ↑x_1 ! * (t ^ (τ - 1) * ((1 - t) ^ m * (1 - t) ^ x_1) * 1) + 9 * (x ^ n / ↑n ! * (t ^ (τ - 1) * ((1 - t) ^ m * (1 - t) ^ n) * 1))
    exact add_le_add (sum_le_sum fun _ _ => le_of_eq (by ring)) (le_of_eq (by ring))
  | succ f ih =>
    --> ih : ∀ (n : ℕ), 9 * x ≤ 8 * (↑n + ↑f + 1) → rexp x * kummer τ m x ≤ ∑ i ∈ range n, x ^ i / ↑i ! * kummer τ (m + ↑i) 0 + Mx_hyp m τ x (n + 1) f * (x ^ n / ↑n ! * kummer τ (m + ↑n) 0)
    --> h : 9 * x ≤ 8 * (↑n + ↑(f + 1) + 1)  ⊢ rexp x * kummer τ m x ≤ … + Mx_hyp m τ x (n + 1) (f + 1) * …
    rw [Mx_hyp, if_neg f.succ_ne_zero, Nat.add_sub_cancel]
    --> ⊢ rexp x * kummer τ m x ≤ … + (1 + x * (m + ↑(n + 1)) / (↑(n + 1) * (m + ↑(n + 1) + τ)) * Mx_hyp m τ x (n + 1 + 1) f) * …
    grw [ih (n + 1) (by push_cast at h ⊢; linarith), sum_range_succ, add_assoc, add_le_add_iff_left,
      beta_rec (m := m + n) hτ (by positivity), Nat.factorial_succ]
    --> ⊢ x ^ n / ↑n ! * ((1 + τ / (m + ↑n + 1)) * kummer τ (m + ↑n + 1) 0) + Mx_hyp m τ x (n + 1 + 1) f * (x ^ (n + 1) / ↑((n + 1) * n !) * kummer τ (m + ↑(n + 1)) 0) ≤ … * (x ^ n / ↑n ! * ((1 + τ / (m + ↑n + 1)) * kummer τ (m + ↑n + 1) 0))
    push_cast
    --> ⊢ … + Mx_hyp m τ x (n + 1 + 1) f * (x ^ (n + 1) / ((↑n + 1) * ↑n !) * kummer τ (m + (↑n + 1)) 0) ≤ (1 + x * (m + (↑n + 1)) / ((↑n + 1) * (m + (↑n + 1) + τ)) * Mx_hyp m τ x (n + 1 + 1) f) * …
    rw [add_assoc m]
    --> ⊢ x ^ n / ↑n ! * ((1 + τ / (m + (↑n + 1))) * kummer τ (m + (↑n + 1)) 0) + … ≤ … * (x ^ n / ↑n ! * ((1 + τ / (m + (↑n + 1))) * kummer τ (m + (↑n + 1)) 0))
    exact le_of_eq (by field_simp; /-> ⊢ kummer τ (m + (↑n + 1)) 0 * (x ^ n * (↑n + 1) * (m + (↑n + 1) + τ) + (m + (↑n + 1)) * Mx_hyp m τ x (n + 1 + 1) f * x ^ (n + 1)) = x ^ n * kummer τ (m + (↑n + 1)) 0 * ((↑n + 1) * (m + (↑n + 1) + τ) + (m + (↑n + 1)) * Mx_hyp m τ x (n + 1 + 1) f * x) -/ ring)

theorem kummer_convex (ha : 0 ≤ a) (hb : 0 ≤ b) (h : a + b = 1) : kummer τ m (a * x + b * y) ≤ a * kummer τ m x + b * kummer τ m y := by
  have h1 (a x : ℝ) := (kummer_int hτ hm x).const_mul a
  --> h1 : ∀ (a x : ℝ), IntervalIntegrable (fun x_1 => a * (x_1 ^ (τ - 1) * (1 - x_1) ^ m * rexp (-(x * x_1)))) MeasureTheory.volume 0 1
  simp only [kummer, ← integral_const_mul, ← integral_add (h1 a x) (h1 b y)]
  --> ⊢ ∫ (t : ℝ) in 0..1, t ^ (τ - 1) * (1 - t) ^ m * rexp (-((a * x + b * y) * t)) ≤ ∫ (x_1 : ℝ) in 0..1, a * (x_1 ^ (τ - 1) * (1 - x_1) ^ m * rexp (-(x * x_1))) + b * (x_1 ^ (τ - 1) * (1 - x_1) ^ m * rexp (-(y * x_1)))
  refine integral_mono_on zero_le_one (kummer_int hτ hm _) ((h1 a x).add (h1 b y)) fun t ⟨h0, h1⟩ => ?_
  --> t : ℝ;  x✝ : t ∈ Set.Icc 0 1;  h0 : 0 ≤ t;  h1 : t ≤ 1
  --> ⊢ … ≤ a * (t ^ (τ - 1) * (1 - t) ^ m * rexp (-(x * t))) + b * (t ^ (τ - 1) * (1 - t) ^ m * rexp (-(y * t)))
  replace h1 := sub_nonneg.2 h1
  --> h1 : 0 ≤ 1 - t
  have := convexOn_exp.2 (x := -(x * t)) trivial (y := -(y * t)) trivial ha hb h
  --> this : rexp (a • -(x * t) + b • -(y * t)) ≤ a • rexp (-(x * t)) + b • rexp (-(y * t))
  simp only [smul_eq_mul, show a * -(x * t) + b * -(y * t) = -((a * x + b * y) * t) by ring] at this
  --> this : rexp (-((a * x + b * y) * t)) ≤ a * rexp (-(x * t)) + b * rexp (-(y * t))
  linear_combination t ^ (τ - 1) * (1 - t) ^ m * this

theorem kummer_grid (k j : ℕ) : kummer τ m (Mx_x k j) ≤ Gamma τ * (Mx_R m τ 20000 * Mx_F m τ k j) := by
  have h0 : 0 ≤ Mx_x k j := by unfold Mx_x; /-> ⊢ 0 ≤ ↑(k * j * (j + 64)) / 8192 -/ positivity
  have h1 (f n : ℕ) : 0 ≤ Mx_hyp m τ (Mx_x k j) n f := by
    induction f generalizing n <;> rw [Mx_hyp] <;> simp
    --> a✝ : ∀ (n : ℕ), 0 ≤ Mx_hyp m τ (Mx_x k j) n n✝
    --> ⊢ 0 ≤ 1 + Mx_x k j * (m + ↑n) / (↑n * (m + ↑n + τ)) * Mx_hyp m τ (Mx_x k j) (n + 1) n✝
    case succ ih => positivity [ih (n + 1)]
  have := kummer_le hτ hm h0 (k * j * (j + 64) / 7000 + 30) 0 (by rw [Mx_x, mul_div, div_le_iff₀ (by simp)]; norm_cast; /-> ⊢ 9 * (k * j * (j + 64)) ≤ 8 * (0 + (k * j * (j + 64) / 7000 + 30) + 1) * 8192 -/ omega)
  --> this : rexp (Mx_x k j) * kummer τ m (Mx_x k j) ≤ ∑ i ∈ range 0, Mx_x k j ^ i / ↑i ! * kummer τ (m + ↑i) 0 + Mx_hyp m τ (Mx_x k j) (0 + 1) (k * j * (j + 64) / 7000 + 30) * (Mx_x k j ^ 0 / ↑0! * kummer τ (m + ↑0) 0)
  simp at this
  --> this : … ≤ Mx_hyp m τ (Mx_x k j) 1 (k * j * (j + 64) / 7000 + 30) * kummer τ m 0
  grw [(le_inv_mul_iff₀ (exp_pos _)).2 this, mul_le_mul_of_nonneg_left (beta_le hτ hm) (h1 ..), Mx_F, exp_neg]
  --> ⊢ (rexp (Mx_x k j))⁻¹ * (Mx_hyp m τ (Mx_x k j) 1 (k * j * (j + 64) / 7000 + 30) * (Gamma τ * Mx_R m τ 20000)) ≤ Gamma τ * (Mx_R m τ 20000 * ((rexp (Mx_x k j))⁻¹ * Mx_hyp m τ (Mx_x k j) 1 (k * j * (j + 64) / 7000 + 30)))
  linarith
end

theorem mixOK_of_ok {k n : ℕ} (h : Mx_ok τ k a b n = 1) : MixOK τ k a b := by
  simp only [Mx_ok_eq, ite_eq_left_iff, zero_ne_one, imp_false, not_not] at h
  --> h : 1 ≤ τ ∧ 0 ≤ Mx_ok.m τ k a b n ∧ 0 ≤ a ∧ a ≤ 1 ∧ 0 < b ∧ 0 < n ∧ (a = 0 ∨ a * Mx_x k n + b / 2 ≤ Mx_ok.m τ k a b n + Mx_x k n) ∧ ∀ j < n, ∀ e < 2, Mx_ok.F τ k a b n (j + e) ≤ Mx_ok.line τ k a b n ((a * (Mx_x k j + Mx_x k (j + 1)) + b) / 2) (j + e)
  simp only [Mx_ok.F, Mx_ok.R, Mx_ok.line, Mx_ok.m] at h
  --> h : 1 ≤ τ ∧ 0 ≤ ↑k / 2 - τ - 1 ∧ 0 ≤ a ∧ a ≤ 1 ∧ 0 < b ∧ 0 < n ∧ (a = 0 ∨ a * Mx_x k n + b / 2 ≤ ↑k / 2 - τ - 1 + Mx_x k n) ∧ ∀ j < n, ∀ e < 2, Mx_R (↑k / 2 - τ - 1) τ 20000 * Mx_F (↑k / 2 - τ - 1) τ k (j + e) ≤ Mx_inv … τ * (1 + τ - τ * (a * Mx_x k (j + e) + b / 2) / ((a * (Mx_x k j + Mx_x k (j + 1)) + b) / 2))
  obtain ⟨hτ, hm, ha, h1, hb, hn, h2, h3⟩ := h
  --> hτ : 1 ≤ τ;  hm : 0 ≤ ↑k / 2 - τ - 1;  ha : 0 ≤ a;  h1 : a ≤ 1;  hb : 0 < b;  hn : 0 < n
  --> h2 : a = 0 ∨ a * Mx_x k n + b / 2 ≤ ↑k / 2 - τ - 1 + Mx_x k n
  --> h3 : ∀ j < n, ∀ e < 2, Mx_R (↑k / 2 - τ - 1) τ 20000 * Mx_F (↑k / 2 - τ - 1) τ k (j + e) ≤ Mx_inv ((a * (Mx_x k j + Mx_x k (j + 1)) + b) / 2) τ * (1 + τ - τ * (a * Mx_x k (j + e) + b / 2) / ((a * (Mx_x k j + Mx_x k (j + 1)) + b) / 2))
  have h0 (j : ℕ) : 0 ≤ Mx_x k j := by unfold Mx_x; positivity
  have (j : ℕ) (hj : j < n) (x : ℝ) (hx : 0 ≤ x) (h : x ≤ Mx_x k (j + 1)) :
      kummer τ (k / 2 - τ - 1) x ≤ Gamma τ * (a * x + b / 2) ^ (-τ) := by
    induction j using Nat.strong_induction_on with | _ j ih
    --> ih : ∀ m < j, m < n → x ≤ Mx_x k (m + 1) → kummer τ (↑k / 2 - τ - 1) x ≤ Gamma τ * (a * x + b / 2) ^ (-τ)
    by_cases! h' : x < Mx_x k j
    --> h' : x < Mx_x k j
    · obtain _ | j := j
      --> ih : ∀ m < 0, m < n → x ≤ Mx_x k (m + 1) → kummer τ (↑k / 2 - τ - 1) x ≤ Gamma τ * (a * x + b / 2) ^ (-τ)
      --> hj : 0 < n;  h : x ≤ Mx_x k (0 + 1);  h' : x < Mx_x k 0
      exacts [by simp [Mx_x, hx.not_gt] at h', ih j (by omega) (by omega) h'.le]
    --> h' : Mx_x k j ≤ x
    grw [← tangent (y := (a * (Mx_x k j + Mx_x k (j + 1)) + b) / 2) hτ (by positivity), ← mx_inv]
    --> ⊢ kummer τ (↑k / 2 - τ - 1) x ≤ Gamma τ * (Mx_inv ((a * (Mx_x k j + Mx_x k (j + 1)) + b) / 2) τ * (1 + τ - τ * (a * x + b / 2) / ((a * (Mx_x k j + Mx_x k (j + 1)) + b) / 2)))
    · obtain ⟨u, v, hu, hv, e, rfl⟩ := Icc_subset_segment ⟨h', h⟩
      --> u v : ℝ;  hu : 0 ≤ u;  hv : 0 ≤ v;  e : u + v = 1;  hx : 0 ≤ u • Mx_x k j + v • Mx_x k (j + 1)
      --> ih : ∀ m < j, m < n → u • Mx_x k j + v • Mx_x k (j + 1) ≤ Mx_x k (m + 1) → kummer τ (↑k / 2 - τ - 1) (u • Mx_x k j + v • Mx_x k (j + 1)) ≤ Gamma τ * (a * (u • Mx_x k j + v • Mx_x k (j + 1)) + b / 2) ^ (-τ)
      --> h : u • Mx_x k j + v • Mx_x k (j + 1) ≤ Mx_x k (j + 1)
      --> h' : Mx_x k j ≤ u • Mx_x k j + v • Mx_x k (j + 1)
      --> ⊢ kummer τ (↑k / 2 - τ - 1) (u • Mx_x k j + v • Mx_x k (j + 1)) ≤ Gamma τ * (… * (1 + τ - τ * (a * (u • Mx_x k j + v • Mx_x k (j + 1)) + b / 2) / …))
      have (e : ℕ) (he : e < 2) := (kummer_grid hτ hm k _).trans (mul_le_mul_of_nonneg_left (h3 j hj e he) (by positivity))
      --> this : ∀ e < 2, kummer τ (↑k / 2 - τ - 1) (Mx_x k (j + e)) ≤ Gamma τ * (Mx_inv ((a * (Mx_x k j + Mx_x k (j + 1)) + b) / 2) τ * (1 + τ - τ * (a * Mx_x k (j + e) + b / 2) / ((a * (Mx_x k j + Mx_x k (j + 1)) + b) / 2)))
      have h4 := this 0 two_pos
      --> h4 : kummer τ (↑k / 2 - τ - 1) (Mx_x k (j + 0)) ≤ Gamma τ * (Mx_inv ((a * (Mx_x k j + Mx_x k (j + 1)) + b) / 2) τ * (1 + τ - τ * (a * Mx_x k (j + 0) + b / 2) / ((a * (Mx_x k j + Mx_x k (j + 1)) + b) / 2)))
      grw [smul_eq_mul, smul_eq_mul, kummer_convex hτ hm hu hv e, this 1 one_lt_two, show kummer _ _ (Mx_x k j) ≤ _ from h4,
        eq_sub_of_add_eq e, add_zero]
      --> ⊢ (1 - v) * (Gamma τ * (… * (1 + τ - τ * (a * Mx_x k j + b / 2) / …))) + v * (Gamma τ * (Mx_inv ((a * (Mx_x k j + Mx_x k (j + 1)) + b) / 2) τ * (1 + τ - τ * (a * Mx_x k (j + 1) + b / 2) / ((a * (Mx_x k j + Mx_x k (j + 1)) + b) / 2)))) ≤ Gamma τ * (Mx_inv ((a * (Mx_x k j + Mx_x k (j + 1)) + b) / 2) τ * (1 + τ - τ * (a * ((1 - v) * Mx_x k j + v * Mx_x k (j + 1)) + b / 2) / ((a * (Mx_x k j + Mx_x k (j + 1)) + b) / 2)))
      exact le_of_eq (by ring)
    --> ⊢ 0 < (a * (Mx_x k j + Mx_x k (j + 1)) + b) / 2
    all_goals positivity [h0 j, h0 (j + 1)]
  obtain ⟨n, rfl⟩ := Nat.exists_eq_add_one.2 hn
  --> hn : 0 < n + 1;  h2 : a = 0 ∨ a * Mx_x k (n + 1) + b / 2 ≤ ↑k / 2 - τ - 1 + Mx_x k (n + 1)
  --> h3 : ∀ j < n + 1, …;  this : ∀ j < n + 1, …
  replace this := this n n.lt_succ_self
  --> this : ∀ (x : ℝ), 0 ≤ x → x ≤ Mx_x k (n + 1) → kummer τ (↑k / 2 - τ - 1) x ≤ Gamma τ * (a * x + b / 2) ^ (-τ)
  refine ⟨hτ, hm, ha, hb, fun x hx => (le_total ..).elim (this x hx) fun h => ?_, h1⟩
  --> x : ℝ;  hx : x ≥ 0;  h : Mx_x k (n + 1) ≤ x
  --> ⊢ kummer τ (↑k / 2 - τ - 1) x ≤ Gamma τ * (a * x + b / 2) ^ (-τ)
  obtain rfl | h2 := h2
  --> ha : 0 ≤ 0;  h1 : 0 ≤ 1
  --> h3 : ∀ j < n + 1, ∀ e < 2, … ≤ Mx_inv ((0 * (Mx_x k j + Mx_x k (j + 1)) + b) / 2) τ * (1 + τ - τ * (0 * Mx_x k (j + e) + b / 2) / ((0 * (Mx_x k j + Mx_x k (j + 1)) + b) / 2))
  --> this : ∀ (x : ℝ), 0 ≤ x → x ≤ Mx_x k (n + 1) → kummer τ (↑k / 2 - τ - 1) x ≤ Gamma τ * (0 * x + b / 2) ^ (-τ)
  --> ⊢ kummer τ (↑k / 2 - τ - 1) x ≤ Gamma τ * (0 * x + b / 2) ^ (-τ)
  · refine le_trans ?_ ((this _ (h0 _) le_rfl).trans (by simp))
    --> ⊢ kummer τ (↑k / 2 - τ - 1) x ≤ kummer τ (↑k / 2 - τ - 1) (Mx_x k (n + 1))
    exact integral_mono_on zero_le_one (kummer_int hτ hm _) (kummer_int hτ hm _) fun t ⟨_, e⟩ => by
      --> t : ℝ;  x✝ : t ∈ Set.Icc 0 1;  left✝ : 0 ≤ t;  e : t ≤ 1
      --> ⊢ t ^ (τ - 1) * (1 - t) ^ (↑k / 2 - τ - 1) * rexp (-(x * t)) ≤ t ^ (τ - 1) * (1 - t) ^ (↑k / 2 - τ - 1) * rexp (-(Mx_x k (n + 1) * t))
      have := sub_nonneg.2 e
      --> this : 0 ≤ 1 - t
      gcongr
  --> h2 : a * Mx_x k (n + 1) + b / 2 ≤ ↑k / 2 - τ - 1 + Mx_x k (n + 1)
  · have : a * x + b / 2 ≤ k / 2 - τ - 1 + x := by linarith [mul_nonneg (sub_nonneg.2 h) (sub_nonneg.2 h1)]
    grw [kummer_crude hτ hm (this.trans_lt' (by positivity)), rpow_anti hτ (by positivity) this]

theorem mixOK (h : FactsMix) (hτ : 1 ≤ τ) {i k : ℕ} (hb : 0 < Mx_B i τ k) : MixOK τ k (Mx_A i τ k) (Mx_B i τ k) := by
  simp only [Mx_A, Mx_B] at hb ⊢
  --> hb : 0 < if i < Mx_n ∧ Mx_k i = k ∧ Mx_tau i = τ then Mx_b i else ↑k - 2 * τ - 2
  --> ⊢ MixOK τ (↑k) (if i < Mx_n ∧ Mx_k i = k ∧ Mx_tau i = τ then Mx_a i else 1) (if i < Mx_n ∧ Mx_k i = k ∧ Mx_tau i = τ then Mx_b i else ↑k - 2 * τ - 2)
  split_ifs at hb ⊢ with e
  --> e : i < Mx_n ∧ Mx_k i = k ∧ Mx_tau i = τ;  hb : 0 < Mx_b i  ⊢ MixOK τ (↑k) (Mx_a i) (Mx_b i)
  exacts [e.2.1 ▸ e.2.2 ▸ mixOK_of_ok (h.1 i e.1), .crude hτ hb]

end
end Kag.Prob
end

section -- Prob.Mixing
/-! The first stage of a step of the machine. -/
namespace Kag.Prob
noncomputable section
open Finset Real Numerics Chance Matrix VM
set_option maxHeartbeats 300000

structure Ctx : Prop where
  lib : FactsLib
  rand : FactsRand
  mix : FactsMix
  plan : FactsPlan
  prob : FactsProb

namespace Ctx
variable (H : Ctx)
def node := H.plan.1
def prev {t} (ht : t < J_T) := (H.plan.2.1 t ht).1
def node₀ {t} (ht : t < J_T) := H.node (J_prev t) (by have := H.prev ht; /-> this : J_prev t ≤ t  ⊢ J_prev t < J_T + 1 -/ omega)
def hi {t n} (ht : t < J_T) h := ((H.plan.2.1 t ht).2 n h).2.1
def band t ht n h := ((H.plan.2.1 t ht).2 n h).2.2
def slot := H.plan.2.2.1
def edge := H.plan.2.2.2.1
def lo := H.plan.2.2.2.2.1
def wlo := H.plan.2.2.2.2.2.1
def ends := H.plan.2.2.2.2.2.2.1
def first := H.plan.2.2.2.2.2.2.2.1
def pair := H.plan.2.2.2.2.2.2.2.2.1
def run := H.prob.1
def chance := H.prob.2.1
def mid := H.prob.2.2.1
def unit := H.prob.2.2.2.1
def gain := H.prob.2.2.2.2.1
def mode := H.prob.2.2.2.2.2.1
def inj := H.prob.2.2.2.2.2.2.1
def view := H.prob.2.2.2.2.2.2.2.1
def pos := H.prob.2.2.2.2.2.2.2.2.1
def push := H.prob.2.2.2.2.2.2.2.2.2.1
def zero := H.prob.2.2.2.2.2.2.2.2.2.2.1
def vac := H.prob.2.2.2.2.2.2.2.2.2.2.2
end Ctx

variable {Θ E E' : Type} [Fintype E] [Fintype E'] [DecidableEq E] [DecidableEq E'] {τ η v₀ a b g : ℝ} {l l' l'' : Lv Θ} {st : Prop}
  {t n k k' p s A R : ℕ} {lo F F' : ℕ → ℕ} {e : Θ → Draw}

def omKeys (t : ℕ) : Finset (List ℕ × ℕ) := {[t + 1]} ×ˢ range (1024 * P_k (t + 1))

omit [DecidableEq E'] in
theorem gershgorin {O : Matrix E E' ℝ} (h : ∀ i, g ≤ 2 * (O * Oᵀ) i i - ∑ j, |(O * Oᵀ) i j|) (x : E → ℝ) : g * sqn x ≤ sqn (x ᵥ* O) := by
  rw [← rank_ip_gram, rank_ip, sqn_eq, mul_sum]
  --> ⊢ ∑ i, g * x i ^ 2 ≤ x ⬝ᵥ (O * Oᵀ) *ᵥ x
  have hs := (psd_gram O).1.apply
  --> hs : ∀ (i j : E), star ((O * Oᵀ) j i) = (O * Oᵀ) i j
  generalize O * Oᵀ = S at *
  --> S : Matrix E E ℝ;  h : ∀ (i : E), g ≤ 2 * S i i - ∑ j, |S i j|
  --> hs : ∀ (i j : E), star (S j i) = S i j  ⊢ ∑ i, g * x i ^ 2 ≤ x ⬝ᵥ S *ᵥ x
  trans ∑ i, ∑ j, (x i * (S i j * x j) + (|S j i| * x j ^ 2 / 2 - |S i j| * x i ^ 2 / 2))
  --> ⊢ ∑ i, g * x i ^ 2 ≤ ∑ i, ∑ j, (x i * (S i j * x j) + (|S j i| * x j ^ 2 / 2 - |S i j| * x i ^ 2 / 2))
  · refine sum_le_sum fun i _ => ?_
    --> i : E;  x✝ : i ∈ univ
    --> ⊢ g * x i ^ 2 ≤ ∑ j, (x i * (S i j * x j) + (|S j i| * x j ^ 2 / 2 - |S i j| * x i ^ 2 / 2))
    grw [h i, ← Fintype.sum_ite_eq i fun _ => 2 * S i i, ← sum_sub_distrib, sum_mul]
    --> ⊢ ∑ i_1, ((if i = i_1 then 2 * S i i else 0) - |S i i_1|) * x i ^ 2 ≤ …
    refine sum_le_sum fun j _ => ?_
    --> j : E;  x✝ : j ∈ univ
    --> ⊢ ((if i = j then 2 * S i i else 0) - |S i j|) * x i ^ 2 ≤ x i * (S i j * x j) + …
    split_ifs with e
    --> e : i = j
    --> ⊢ (2 * S i i - |S i j|) * x i ^ 2 ≤ x i * (S i j * x j) + (|S j i| * x j ^ 2 / 2 - |S i j| * x i ^ 2 / 2)
    · subst e; /-> ⊢ (2 * S i i - |S i i|) * x i ^ 2 ≤ x i * (S i i * x i) + (|S i i| * x i ^ 2 / 2 - |S i i| * x i ^ 2 / 2) -/ linear_combination x i ^ 2 * le_abs_self (S i i)
    --> e : ¬i = j
    --> ⊢ (0 - |S i j|) * x i ^ 2 ≤ x i * (S i j * x j) + (|S j i| * x j ^ 2 / 2 - |S i j| * x i ^ 2 / 2)
    · rw [← hs j, star_trivial]; /-> ⊢ (0 - |S i j|) * x i ^ 2 ≤ x i * (S i j * x j) + (|S i j| * x j ^ 2 / 2 - |S i j| * x i ^ 2 / 2) -/ linear_combination (x i - x j) ^ 2 / 4 * le_abs_self (S i j) + (x i + x j) ^ 2 / 4 * neg_le_abs (S i j)
  --> ⊢ ∑ i, ∑ j, (x i * (S i j * x j) + (|S j i| * x j ^ 2 / 2 - |S i j| * x i ^ 2 / 2)) ≤ x ⬝ᵥ S *ᵥ x
  · simp only [sum_add_distrib, sum_sub_distrib, dotProduct, mulVec, mul_sum]
    --> ⊢ ∑ x_1, ∑ x_2, x x_1 * (S x_1 x_2 * x x_2) + (∑ x_1, ∑ x_2, |S x_2 x_1| * x x_2 ^ 2 / 2 - ∑ x_1, ∑ x_2, |S x_1 x_2| * x x_1 ^ 2 / 2) ≤ ∑ x_1, ∑ i, x x_1 * (S x_1 i * x i)
    rw [sub_eq_zero.2 sum_comm, add_zero]

def signed (o : ℕ) : ℝ := Rn_part o 0 - Rn_part o 1

theorem part_le (o : ℕ) : Rn_part o 0 + Rn_part o 1 ≤ 1048576 := by unfold Rn_part; /-> ⊢ ((if o % 2 = 0 then o / 2 % 1048576 else 0) + if o % 2 = 1 then o / 2 % 1048576 else 0) ≤ 1048576 -/ split_ifs <;> omega

theorem sum_signed (h : ∀ p, F p + F' p ≤ 1048576) : ((∑ p ∈ range n, if lo p = 0 then 1099511627776 else Rn_mul (lo p) (F p) (F' p) : ℕ) : ℝ) =
    ∑ p : range n, signed (lo p) * (F p - F' p) + (n * 1099511627776 : ℕ) := by
  rw [sum_coe_sort _ fun p => signed (lo p) * (F p - F' p), Nat.cast_sum, sum_congr rfl (g := fun p => signed (lo p) * (F p - F' p) + 1099511627776)]
  --> ⊢ ∑ p ∈ range n, (signed (lo p) * (↑(F p) - ↑(F' p)) + 1099511627776) = ∑ i ∈ range n, signed (lo i) * (↑(F i) - ↑(F' i)) + ↑(n * 1099511627776)
  · simp [sum_add_distrib]
  --> ⊢ ∀ x ∈ range n, ↑(if lo x = 0 then 1099511627776 else Rn_mul (lo x) (F x) (F' x)) = signed (lo x) * (↑(F x) - ↑(F' x)) + 1099511627776
  intro p _
  --> p : ℕ;  a✝ : p ∈ range n
  --> ⊢ ↑(if lo p = 0 then 1099511627776 else Rn_mul (lo p) (F p) (F' p)) = signed (lo p) * (↑(F p) - ↑(F' p)) + 1099511627776
  split_ifs with e
  --> e : lo p = 0  ⊢ ↑1099511627776 = signed (lo p) * (↑(F p) - ↑(F' p)) + 1099511627776
  · simp [e, signed, Rn_part]
  --> e : ¬lo p = 0  ⊢ ↑(Rn_mul (lo p) (F p) (F' p)) = signed (lo p) * (↑(F p) - ↑(F' p)) + 1099511627776
  rw [Rn_mul, Nat.cast_add, Nat.cast_sub (le_trans (by rw [add_mul]; gcongr <;> omega) (Nat.mul_le_mul (part_le (lo p)) (h p))), signed]
  --> ⊢ ↑(1048576 * 1048576) - ↑(Rn_part (lo p) 0 * F' p + Rn_part (lo p) 1 * F p) + ↑(Rn_part (lo p) 0 * F p + Rn_part (lo p) 1 * F' p) = (↑(Rn_part (lo p) 0) - ↑(Rn_part (lo p) 1)) * (↑(F p) - ↑(F' p)) + 1099511627776
  push_cast; /-> ⊢ 1099511627776 - (↑(Rn_part (lo p) 0) * ↑(F' p) + ↑(Rn_part (lo p) 1) * ↑(F p)) + (↑(Rn_part (lo p) 0) * ↑(F p) + ↑(Rn_part (lo p) 1) * ↑(F' p)) = … -/ ring

section
variable {Z : Θ → Matrix E (range k) ℝ} {G D : Matrix E E ℝ} (M : range n → Matrix E' E ℝ) (u : E → ℝ)

def mixed (t k' : ℕ) (d : Draw) (Z : Matrix E (range k) ℝ) : Matrix E' (range k') ℝ :=
  ∑ g, (M g * Z * mat (range k) (range k') (fun c c' => Rn_om d t g c c' - 2 ^ 50) + vecMulVec (M g *ᵥ u) fun c : range k' => (Rn_add d t g c - 2 ^ 50) / Pr_c t)

theorem Cov.gauss (h : Cov τ η l v₀ st Z G D) (H : FactsRand) (hs : Reads 1 l l' e (omKeys t)) (hA : P_A t ≠ 1) (hB : P_A t < 99999) {T : ℝ} (hT : 200 ≤ T)
    (hm : MixOK τ (P_k (t + 1)) a b) (hg : 105 * P_k (t + 1) * T < g) (hb : g * 1.00001 ≤ b * 1049600) (ha : P_A t ≠ 0 → g * 1.00001 ≤ a * P_A t ^ 2)
    (hq : 0 < Pr_q t) (hO : ∀ g < n, ∀ c < k + 1, Pr_q t ≤ Pr_excess t k g c) (hk : P_k (J_prev t) = k) (hn : J_gs (J_kind t) = n) :
    Cov τ η l' (v₀ - T ^ (-τ)) (P_A t = 0) (fun x => mixed M u t (P_k (t + 1)) (e x) (Z x))
      (g • Pr_q t • kraus M (G + vecMulVec u u)) (g • Pr_q t • kraus M D) := by
  have h0 : 0 ≤ g := hg.le.trans' (by positivity)
  have h1 (p : range (Rn_n t)) : p.1 < 1024 := (mem_range.1 p.2).trans_le (min_le_right ..)
  replace hs := ((hs.step (fun i : (range (Rn_n t) × range (P_k (t + 1))) × Fin 2 => [t + 1]) (fun i => 2048 * i.1.2.1 + 2 * i.1.1.1 + i.2)
    (fun i j => by have := h1 i.1.1; have := h1 j.1.1; simp [Prod.ext_iff, Subtype.ext_iff, -SetLike.coe_eq_coe]; /-> i j : (↥(range (Rn_n t)) × ↥(range (P_k (t + 1)))) × Fin 2;  this✝ : ↑i.1.1 < 1024;  this : ↑j.1.1 < 1024  ⊢ 2048 * ↑i.1.2 + 2 * ↑i.1.1 + ↑i.2 = 2048 * ↑j.1.2 + 2 * ↑j.1.1 + ↑j.2 → (↑i.1.1 = ↑j.1.1 ∧ ↑i.1.2 = ↑j.1.2) ∧ i.2 = j.2 -/ omega)
    fun i => by have := h1 i.1.1; have := mem_range.1 i.1.2.2; simp [omKeys]; omega).map (.equiv (.curry ..))).map (.equiv (.curry ..))
  --> hs : Step 1 l l' fun x => (Equiv.curry (↥(range (Rn_n t))) (↥(range (P_k (t + 1)))) (Fin 2 → Atom)) ((Equiv.curry (↥(range (Rn_n t)) × ↥(range (P_k (t + 1)))) (Fin 2) Atom) fun i => atom (subDraw (e x) [t + 1]) (2048 * ↑i.1.2 + 2 * ↑i.1.1 + ↑i.2))
  let O := of fun (i : range n × Option (range k)) (p : range (Rn_n t)) => signed (Rn_O t i.1 (i.2.elim k (↑)) p) / i.2.elim (Pr_c t) 1
  let Y (Z : Matrix E (range k) ℝ) := of fun b (i : range n × Option (range k)) => i.2.elim ((M i.1 *ᵥ u) b) ((M i.1 * Z) b)
  have h2 (i j) : (O * Oᵀ) i j = Pr_gram t k (Rn_n t) i.1 (i.2.elim k (↑)) j.1 (j.2.elim k (↑)) := by
    have (i : Option (range k)) : (if i.elim k (↑) = k then Pr_c t else 1) = i.elim (Pr_c t) 1 :=
      i.rec (if_pos rfl) fun i => if_neg (mem_range.1 i.2).ne
    simp only [Pr_gram, this]
    rw [ite_eq_right_iff.2 fun e => by rw [e]; simp, sum_signed fun _ => part_le _, add_sub_cancel_right, sum_div, sum_div, mul_apply]
    --> ⊢ ∑ j_1, O i j_1 * Oᵀ j_1 j = ∑ i_1, signed (Rn_O t (↑i.1) (i.2.elim k Subtype.val) ↑i_1) * (↑(Rn_part (Rn_O t (↑j.1) (j.2.elim k Subtype.val) ↑i_1) 0) - ↑(Rn_part (Rn_O t (↑j.1) (j.2.elim k Subtype.val) ↑i_1) 1)) / i.2.elim (Pr_c t) 1 / j.2.elim (Pr_c t) 1
    exact sum_congr rfl fun _ _ => by simp [O, signed]; /-> x✝¹ : ↥(range (Rn_n t));  x✝ : x✝¹ ∈ univ  ⊢ (long) -/ ring
  let det (i : range (Rn_n t)) := P_A t ≠ 0 ∧ i < P_k (t + 1)
  refine ((h.gram M (Y · * O) hq.le (psd_rank u) fun Z y => ?_).mix hs (sub1_wide H) (a := a) (b := b) (by simpa) h0
    (of fun i c => if det i ∧ c.1 = i then P_A t else 0) (fun i => if det i then 0 else 1) (fun i => if det i then P_A t ^ 2 else 0)
    ?_ (fun e => by ext; simp [e, det]) (fun i => ?_) (by positivity) (mul_div_cancel₀ _ (by positivity))).congr (fun x => ?_) rfl rfl
  --> h : Cov τ η l v₀ st Z✝ G D;  Z : Matrix E ↥(range k) ℝ;  y : E' → ℝ
  --> ⊢ Pr_q t * ip (vecMulVec y y) (kraus M (Z * Zᵀ + vecMulVec u u)) ≤ sqn (y ᵥ* (Y Z * O))
  · grw [← vecMul_vecMul, ← gershgorin (g := Pr_q t) fun i => ?_]
    --> ⊢ Pr_q t * ip (vecMulVec y y) (kraus M (Z * Zᵀ + vecMulVec u u)) ≤ Pr_q t * sqn (y ᵥ* Y Z)
    · gcongr
      --> ⊢ ip (vecMulVec y y) (kraus M (Z * Zᵀ + vecMulVec u u)) ≤ sqn (y ᵥ* Y Z)
      rw [rank_ip, kraus, sum_mulVec, dotProduct_sum, sqn_eq, Fintype.sum_prod_type]
      --> ⊢ ∑ i, y ⬝ᵥ (M i * (Z * Zᵀ + vecMulVec u u) * (M i)ᵀ) *ᵥ y ≤ ∑ x, ∑ y_1, (y ᵥ* Y Z) (x, y_1) ^ 2
      refine sum_le_sum fun g _ => ?_
      --> hg : 105 * ↑(P_k (t + 1)) * T < g✝;  hb : g✝ * 1.00001 ≤ b * 1049600
      --> ha : P_A t ≠ 0 → g✝ * 1.00001 ≤ a * ↑(P_A t) ^ 2;  h0 : 0 ≤ g✝;  g : ↥(range n);  x✝ : g ∈ univ
      --> ⊢ y ⬝ᵥ (M g * (Z * Zᵀ + vecMulVec u u) * (M g)ᵀ) *ᵥ y ≤ ∑ y_1, (y ᵥ* Y Z) (g, y_1) ^ 2
      rw [← rank_ip, Matrix.mul_add, Matrix.add_mul, ← Matrix.mul_assoc, Matrix.mul_assoc, ← transpose_mul, ip_add, rank_ip_gram,
        mul_vecMulVec, vecMulVec_mul, vecMul_transpose, vecMulVec_eq Unit (_ *ᵥ _), ← transpose_replicateCol, rank_ip_gram,
        sqn_eq, sqn_eq, Fintype.sum_unique (ι := Unit), Fintype.sum_option, add_comm]
      --> ⊢ (y ᵥ* replicateCol Unit (M g *ᵥ u)) default ^ 2 + ∑ c, (y ᵥ* (M g * Z)) c ^ 2 ≤ (y ᵥ* Y Z) (g, none) ^ 2 + ∑ i, (y ᵥ* Y Z) (g, some i) ^ 2
      rfl
    --> i : ↥(range n) × Option ↥(range k)  ⊢ Pr_q t ≤ 2 * (O * Oᵀ) i i - ∑ j, |(O * Oᵀ) i j|
    · refine (hO _ (mem_range.1 i.1.2) (i.2.elim k (↑)) (i.2.rec k.lt_succ_self fun i => Nat.lt_succ_of_lt (mem_range.1 i.2))).trans_eq ?_
      --> ⊢ Pr_excess t k (↑i.1) (i.2.elim k Subtype.val) = 2 * (O * Oᵀ) i i - ∑ j, |(O * Oᵀ) i j|
      simp only [Pr_excess, sum_range_succ_comm, hn]
      --> ⊢ 2 * Pr_gram t k (Rn_n t) (↑i.1) (i.2.elim k Subtype.val) (↑i.1) (i.2.elim k Subtype.val) - ∑ x ∈ range n, (|Pr_gram t k (Rn_n t) (↑i.1) (i.2.elim k Subtype.val) x k| + ∑ e ∈ range k, |Pr_gram t k (Rn_n t) (↑i.1) (i.2.elim k Subtype.val) x e|) = …
      simp only [h2, Fintype.sum_prod_type, Fintype.sum_option, ← sum_coe_sort (range _)]
      rfl
  --> ⊢ (of fun i c => if det i ∧ ↑c = ↑i then ↑(P_A t) else 0) * (of fun i c => if det i ∧ ↑c = ↑i then ↑(P_A t) else 0)ᵀ = diagonal fun i => if det i then ↑(P_A t) ^ 2 else 0
  · ext i j
    --> i j : ↥(range (Rn_n t))  ⊢ (… * …) i j = diagonal (fun i => if det i then ↑(P_A t) ^ 2 else 0) i j
    rw [mul_apply]
    --> ⊢ ∑ j_1, of (fun i c => …) i j_1 * … j_1 j = …
    refine (sum_coe_sort (range (P_k (t + 1))) fun c => (if det i ∧ c = i.1 then P_A t else 0 : ℝ) * if det j ∧ c = j.1 then (P_A t : ℝ) else 0).trans ?_
    --> ⊢ (∑ i_1 ∈ range (P_k (t + 1)), (if det i ∧ i_1 = ↑i then ↑(P_A t) else 0) * if det j ∧ i_1 = ↑j then ↑(P_A t) else 0) = …
    rw [sum_eq_single i.1 (by simp +contextual) (fun e => by simp [det, mt mem_range.2 e]), diagonal_apply, ite_zero_mul_ite_zero, ← ite_and, sq]
    --> ⊢ (if (det i ∧ ↑i = ↑i) ∧ det j ∧ ↑i = ↑j then ↑(P_A t) * ↑(P_A t) else 0) = if i = j ∧ det i then ↑(P_A t) * ↑(P_A t) else 0
    exact if_congr (by simp only [det, Subtype.ext_iff]; clear * - i; grind) rfl rfl
  --> i : ↥(range (Rn_n t))
  --> ⊢ g + g * (1 / 510 / T) ≤ (a * if det i then ↑(P_A t) ^ 2 else 0) + b * 1049600 * (if det i then 0 else 1) ^ 2 ∧ (if det i then 0 else 1) ^ 2 * (↑(Fintype.card ↥(range (P_k (t + 1)))) * 0.204) ≤ g * (1 / 510 / T)
  · rw [show g + _ = g * (1 + 1 / 510 / T) by ring]
    --> ⊢ g * (1 + 1 / 510 / T) ≤ … ∧ …
    refine ⟨le_trans (b := g * 1.00001) (by gcongr; grw [← hT]; norm_num) ?_, ?_⟩ <;> split_ifs with e <;> simp
    --> hs : Step 1 l l' fun x => … (… fun i => atom (subDraw (e✝ x) [t + 1]) (2048 * ↑i.1.2 + 2 * ↑i.1.1 + ↑i.2))
    --> e : det i  ⊢ g * 1.00001 ≤ a * ↑(P_A t) ^ 2
    exacts [ha e.1, hb, by positivity, by rw [← mul_div_assoc, le_div_iff₀ (by positivity)]; /-> e : ¬det i  ⊢ ↑(P_k (t + 1)) * 0.204 * T ≤ g * 510⁻¹ -/ linarith]
  --> x : Θ
  --> ⊢ Y (Z x) * O * ((of fun i c => if det i ∧ ↑c = ↑i then ↑(P_A t) else 0) + (diagonal fun i => if det i then 0 else 1) * of fun r c => wide ((Equiv.curry (↥(range (Rn_n t))) (↥(range (P_k (t + 1)))) (Fin 2 → Atom)) ((Equiv.curry (↥(range (Rn_n t)) × ↥(range (P_k (t + 1)))) (Fin 2) Atom) fun i => atom (subDraw (e x) [t + 1]) (2048 * ↑i.1.2 + 2 * ↑i.1.1 + ↑i.2)) r c)) = …
  have (g c e' : ℕ) : (Rn_om (e x) t g c e' : ℝ) - 2 ^ 50 = ∑ p : range (Rn_n t), signed (Rn_O t g c p) * (Rn_base (part (e x) (t + 1)) (P_A t) (P_k (t + 1)) p e' - 8448) := by
    rw [Rn_om, if_neg hA, Rn_row, Nat.cast_add, sum_signed fun p => ?_]
    --> ⊢ ↑((1024 - Rn_n t) * 1099511627776) + (∑ p, signed (Rn_O t g c ↑p) * (… - ↑8448) + ↑(Rn_n t * 1099511627776)) - 2 ^ 50 = ∑ p, signed (Rn_O t g c ↑p) * (↑(Rn_base (part (e x) (t + 1)) (P_A t) (P_k (t + 1)) (↑p) e') - 8448)
    · push_cast [show Rn_n t ≤ _ from min_le_right ..]; /-> ⊢ (1024 - ↑(Rn_n t)) * 1099511627776 + (∑ x_1, signed (Rn_O t g c ↑x_1) * (↑(Rn_base (part (e x) (t + 1)) (P_A t) (P_k (t + 1)) (↑x_1) e') - 8448) + ↑(Rn_n t) * 1099511627776) - 2 ^ 50 = … -/ ring
    --> p : ℕ  ⊢ Rn_base (part (e x) (t + 1)) (P_A t) (P_k (t + 1)) p e' + 8448 ≤ 1048576
    · simp only [Rn_base, ← sample_atom]
      --> ⊢ (if P_A t ≠ 0 ∧ p < P_k (t + 1) then (if e' = p then P_A t else 0) + 8448 else sample (atom (part (e x) (t + 1)) (2048 * e' + 2 * p)).2 + 32 * sample (atom (part (e x) (t + 1)) (2048 * e' + 2 * p + 1)).2) + 8448 ≤ 1048576
      split_ifs <;> (try grw [sample_lt H, sample_lt H]) <;> omega
  rw [Matrix.mul_assoc, show of _ + _ = mat (range _) (range _) fun p c => Rn_base (part (e x) (t + 1)) (P_A t) (P_k (t + 1)) p c - 8448 from ?_]
  --> ⊢ Y (Z x) * (O * mat (range (Rn_n t)) (range (P_k (t + 1))) fun p c => ↑(Rn_base (part (e x) (t + 1)) (P_A t) (P_k (t + 1)) p c) - 8448) = …
  · ext i c
    --> i : E';  c : ↥(range (P_k (t + 1)))  ⊢ (Y (Z x) * …) i c = mixed M u t (P_k (t + 1)) (e x) (Z x) i c
    rw [mixed, Matrix.sum_apply, mul_apply, Fintype.sum_prod_type]
    --> ⊢ ∑ x_1, ∑ y, Y (Z x) i (x_1, y) * … (x_1, y) c = ∑ c_1, ((M c_1 * Z x * mat (range k) (range (P_k (t + 1))) fun c c' => ↑(Rn_om (e x) t (↑c_1) c c') - 2 ^ 50) + vecMulVec (M c_1 *ᵥ u) fun c => (↑(Rn_add (e x) t ↑c_1 ↑c) - 2 ^ 50) / Pr_c t) i c
    refine sum_congr rfl fun g _ => ?_
    --> hg : 105 * ↑(P_k (t + 1)) * T < g✝;  hb : g✝ * 1.00001 ≤ b * 1049600
    --> ha : P_A t ≠ 0 → g✝ * 1.00001 ≤ a * ↑(P_A t) ^ 2;  h0 : 0 ≤ g✝;  g : ↥(range n);  x✝ : g ∈ univ
    --> ⊢ ∑ y, Y (Z x) i (g, y) * … (g, y) c = ((M g * Z x * mat (range k) (range (P_k (t + 1))) fun c c' => ↑(Rn_om (e x) t (↑g) c c') - 2 ^ 50) + vecMulVec (M g *ᵥ u) fun c => (↑(Rn_add (e x) t ↑g ↑c) - 2 ^ 50) / Pr_c t) i c
    simp only [Fintype.sum_option, mul_apply, Matrix.add_apply, mat_apply, vecMulVec_apply, Rn_add, this, hk, Y, O, of_apply, Option.elim,
      Pi.one_apply, div_one, sum_div, div_mul_eq_mul_div]
    exact add_comm ..
  --> ⊢ … = mat (range (Rn_n t)) (range (P_k (t + 1))) fun p c => ↑(Rn_base (part (e x) (t + 1)) (P_A t) (P_k (t + 1)) p c) - 8448
  · ext p c
    --> p : ↥(range (Rn_n t));  c : ↥(range (P_k (t + 1)))
    --> ⊢ … p c = mat (range (Rn_n t)) (range (P_k (t + 1))) (fun p c => …) p c
    have : subDraw (e x) [t + 1] = part (e x) (t + 1) := rfl
    by_cases e : P_A t ≠ 0 ∧ p < P_k (t + 1) <;> simp [det, e, Rn_base, wide, Prob.noise, sample_atom, this]
    --> hs : Step 1 l l' fun x => … (… fun i => atom (subDraw (e✝ x) [t + 1]) (2048 * ↑i.1.2 + 2 * ↑i.1.1 + ↑i.2))
    --> this✝ : ∀ (g c e' : ℕ), ↑(Rn_om (e✝ x) t g c e') - 2 ^ 50 = ∑ p, signed (Rn_O t g c ↑p) * (↑(Rn_base (part (e✝ x) (t + 1)) (P_A t) (P_k (t + 1)) (↑p) e') - 8448)
    --> this : subDraw (e✝ x) [t + 1] = part (e✝ x) (t + 1);  e : ¬(P_A t ≠ 0 ∧ ↑p < P_k (t + 1))
    --> ⊢ 32 * (↑(Rn_noise (part (e✝ x) (t + 1)) (2048 * ↑c + 2 * ↑p + 1)) - 256) + (↑(Rn_noise (part (e✝ x) (t + 1)) (2048 * ↑c + 2 * ↑p)) - 256) = ↑(Rn_noise (part (e✝ x) (t + 1)) (2048 * ↑c + 2 * ↑p)) + 32 * ↑(Rn_noise (part (e✝ x) (t + 1)) (2048 * ↑c + 2 * ↑p + 1)) - 8448
    ring

theorem Cov.octo (h : Cov τ η l v₀ st Z G D) (H : FactsRand) (e : Θ → Draw) (hA : P_A t = 1) (hk : k' = k)
    (hn : n = 1 ∨ st ∧ (n ≤ 2 ∧ k % 2 = 0 ∨ n ≤ 4 ∧ k % 4 = 0 ∨ n ≤ 8 ∧ k % 8 = 0)) :
    Cov τ η l v₀ (n = 1 ∧ st) (fun x => mixed M 0 t k' (e x) (Z x)) ((2 ^ 25 * 2 ^ 25 : ℝ) • kraus M G) ((2 ^ 25 * 2 ^ 25 : ℝ) • kraus M D) := by
  subst hk
  --> Z : Θ → Matrix E ↥(range k') ℝ
  --> hn : n = 1 ∨ st ∧ (n ≤ 2 ∧ k' % 2 = 0 ∨ n ≤ 4 ∧ k' % 4 = 0 ∨ n ≤ 8 ∧ k' % 8 = 0)
  have (d : Draw) (g c e : ℕ) : (Rn_om d t g c e - 2 ^ 50 : ℝ) = 2 ^ 25 * Rn_octo g c e := by
    obtain h | h : Rn_neg c g = 0 ∨ Rn_neg c g = 1 := by unfold Rn_neg; /-> ⊢ (if g = 0 then 0 else Rn_sign (c % 8) (g % 8) % 2) = 0 ∨ (if g = 0 then 0 else Rn_sign (c % 8) (g % 8) % 2) = 1 -/ split <;> omega
    all_goals norm_num [Rn_om, Rn_octo, h, hA, ite_sub]
  have h1 (a : ℝ) (G) : (a * a) • kraus M G = kraus (a • M) G := by simp only [kraus, smul_sum]; /-> ⊢ ∑ x, (a * a) • (M x * G * (M x)ᵀ) = ∑ o, (a • M) o * G * ((a • M) o)ᵀ -/ simp [smul_smul]
  simp only [mixed, this, h1, ← mat_smul, Matrix.mul_smul, mulVec_zero, zero_vecMulVec, add_zero]
  --> ⊢ Cov τ η l v₀ (n = 1 ∧ st) (fun x => ∑ x_1, 2 ^ 25 • (M x_1 * Z x * mat (range k') (range k') (Rn_octo ↑x_1))) (kraus (2 ^ 25 • M) G) (kraus (2 ^ 25 • M) D)
  simp only [← Matrix.smul_mul, ← Pi.smul_apply _ M]
  --> ⊢ Cov τ η l v₀ (n = 1 ∧ st) (fun x => ∑ x_1, (2 ^ 25 • M) x_1 * Z x * …) (kraus (2 ^ 25 • M) G) (kraus (2 ^ 25 • M) D)
  generalize (2 ^ 25 : ℝ) • M = M
  --> h1 : ∀ (a : ℝ) (G : Matrix E E ℝ), (a * a) • kraus M✝ G = kraus (a • M✝) G
  --> ⊢ Cov τ η l v₀ (n = 1 ∧ st) (fun x => ∑ x_1, M x_1 * Z x * …) (kraus M G) (kraus M D)
  by_cases e : n = 1
  --> e : n = 1
  · let _ : Unique (range n) := ⟨⟨0, by simp [e]⟩, by simp [e]⟩
    have : mat (range k') (range k') (fun c e => Rn_octo (default : range n) c e) = 1 := by
      ext; /-> i✝ j✝ : ↥(range k')  ⊢ mat (range k') (range k') (fun c e => Rn_octo (↑default) c e) i✝ j✝ = 1 i✝ j✝ -/ simp [show (default : range n).1 = 0 from rfl, octo_zero, one_apply]
    simp only [kraus, Fintype.sum_unique (ι := range n), this, Matrix.mul_one]
    --> ⊢ Cov τ η l v₀ (n = 1 ∧ st) (fun x => M default * Z x) (M default * G * (M default)ᵀ) (M default * D * (M default)ᵀ)
    exact (h.lin _).imp And.right le_rfl
  --> e : ¬n = 1
  · have := hn.resolve_left e
    --> this : st ∧ (n ≤ 2 ∧ k' % 2 = 0 ∨ n ≤ 4 ∧ k' % 4 = 0 ∨ n ≤ 8 ∧ k' % 8 = 0)
    exact (h.quat this.1 M (octo_hr H this.2)).imp (e ·.1) le_rfl
end

def addrs (lo : ℕ → ℕ) (s : ℕ) : Finset ℕ := Ico (256 * lo s) (256 * lo (s + 1))

def pages (lo : ℕ → ℕ) (s : ℕ) : Finset (List ℕ × ℕ) := {[]} ×ˢ Ico (128 * lo s) (128 * lo (s + 1)) ∪ {[0]} ×ˢ Ico (lo s) (lo (s + 1))

def datom (d : Draw) (R i : ℕ) : Atom := if R = 1 then atom d i else atom (part d 0) (2 * i)

theorem bits_datom (hR : R = 1 ∨ R = 256) (d : Draw) : bits (datom d R (p / R)) = dither d R p := by
  rcases hR with rfl | rfl <;> simp [datom, dither, bits_atom]

theorem Reads.dither (h : Reads p l l' e (pages lo s)) (hR : R = 1 ∨ R = 256) :
    Step p l l' fun x (i : (addrs lo s).image (· / R)) => datom (e x) R i := by
  rcases hR with rfl | rfl
  --> ⊢ Step p l l' fun x i => datom (e x) 1 ↑i
  · exact h.step (fun _ => []) Subtype.val (by simp) fun ⟨i, h⟩ => by simp [pages, addrs] at h ⊢; /-> x✝ : ↥(image (fun x => x / 1) (addrs lo s));  i : ℕ;  h : 256 * lo s ≤ i ∧ i < 256 * lo (s + 1)  ⊢ 128 * lo s ≤ i / 2 ∧ i / 2 < 128 * lo (s + 1) -/ omega
  --> ⊢ Step p l l' fun x i => datom (e x) 256 ↑i
  · exact h.step (fun _ => [0]) (2 * Subtype.val ·) (fun _ _ _ e => by ext; omega) fun ⟨i, h⟩ => by simp [pages, addrs] at h ⊢; /-> x✝ : ↥(image (fun x => x / 256) (addrs lo s));  i : ℕ;  h : ∃ a, (256 * lo s ≤ a ∧ a < 256 * lo (s + 1)) ∧ a / 256 = i  ⊢ lo s ≤ i ∧ i < lo (s + 1) -/ omega

theorem cost_eq (b : ℕ) : cost (Pr_tau (Pr_run t) * p) R #(addrs lo s) (1 / 2 ^ b) = Pr_cost t p R b (lo (s + 1) - lo s) := by
  rw [cost, addrs, Nat.card_Ico, ← Nat.mul_sub, Pr_cost, div_pow, pow_right_comm]; norm_num; /-> ⊢ 100000 * (256 * ↑(lo (s + 1) - lo s) * (4 ^ b)⁻¹) = 25600000 * ↑(lo (s + 1) - lo s) / 4 ^ b -/ ring

theorem near_rounds {f : ℕ → ℤ} (h : Rounds a f) : Near (1 / 2 ^ 23) fun u => f (bits u) - a := by
  obtain ⟨s, y, h, e⟩ := h
  --> s : ℕ;  y : ℝ;  h : |(-1) ^ s * y - a| ≤ 1 / 2 ^ 24;  e : ∀ (u : ℕ), f u = (-1) ^ s * rnd y u
  obtain ⟨⟨m, h1⟩, h2⟩ := (near_floor _ y).comp unif_bits
  --> h2 : |univ.expect fun a => ↑⌊y + ↑↑(bits a) / ↑(65536 * 16384)⌋ - y| ≤ 1 / ↑(65536 * 16384);  m : ℝ
  --> h1 : ∀ (a : Atom), |↑⌊y + ↑↑(bits a) / ↑(65536 * 16384)⌋ - y - m| ≤ 1 / 2
  simp only [show ((65536 * 16384 : ℕ) : ℝ) = 2 ^ 30 by norm_num, expect_sub_distrib, Fintype.expect_const] at h1 h2
  --> h1 : ∀ (a : Atom), |↑⌊y + ↑↑(bits a) / 2 ^ 30⌋ - y - m| ≤ 1 / 2
  --> h2 : |(univ.expect fun i => ↑⌊y + ↑↑(bits i) / 2 ^ 30⌋) - y| ≤ 1 / 2 ^ 30
  have (x : ℝ) : |(-1) ^ s * x| = |x| := by simp
  simp only [e, rnd]
  --> ⊢ Near (1 / 2 ^ 23) fun u => ↑((-1) ^ s * ⌊y + ↑↑(bits u) / 2 ^ 30⌋) - a
  push_cast
  --> ⊢ Near (1 / 2 ^ 23) fun u => (-1) ^ s * ↑⌊y + ↑↑(bits u) / 2 ^ 30⌋ - a
  refine ⟨⟨(-1) ^ s * (y + m) - a, fun u => ?_⟩, ?_⟩
  --> u : Atom  ⊢ |(-1) ^ s * ↑⌊y + ↑↑(bits u) / 2 ^ 30⌋ - a - ((-1) ^ s * (y + m) - a)| ≤ 1 / 2
  · rw [sub_sub_sub_cancel_right, ← mul_sub, this, ← sub_sub]; /-> ⊢ |↑⌊y + ↑↑(bits u) / 2 ^ 30⌋ - y - m| ≤ 1 / 2 -/ exact h1 u
  --> ⊢ |univ.expect fun a_1 => (-1) ^ s * ↑⌊y + ↑↑(bits a_1) / 2 ^ 30⌋ - a| ≤ 1 / 2 ^ 23
  · grw [expect_sub_distrib, Fintype.expect_const, ← mul_expect, abs_sub_le _ ((-1) ^ s * y), h, ← mul_sub, this, h2]
    --> ⊢ 1 / 2 ^ 30 + 1 / 2 ^ 24 ≤ 1 / 2 ^ 23
    norm_num

theorem CovF.roundZ {S : Finset Ix} {σ D : Ix → ℝ} {y : Θ → Ix → ℕ → ℝ} {G pos}
    (h : CovF (Pr_tau (Pr_run t)) η l v₀ st S k (fun x b c => σ b * y x b c) G D) (hs : Reads 1 l l' e (pages lo s))
    (hR : R = 1 ∨ R = 256) (ha : Addr (fun b c => b ∈ S ∧ c < k) pos lo s) (ex : Prop) [Decidable ex]
    (he : ex → ∀ x b c, ∃ n : ℤ, y x b c = n) :
    CovF (Pr_tau (Pr_run t)) η l' v₀ st S k (fun x b c => σ b * rnd (y x b c) (dither (e x) R (pos b c))) ((0.99999 : ℝ) • G)
      fun b => 0.99999 * D b + Pr_cost t 1 R 23 (lo (s + 1) - lo s) * (1 * (if ex then 0 else σ b) ^ 2) := by
  rw [← cost_eq]
  --> ⊢ CovF (Pr_tau (Pr_run t)) η l' v₀ st S k … (0.99999 • G) fun b => 0.99999 * D b + cost (Pr_tau (Pr_run t) * ↑1) R (#(addrs lo s)) (1 / 2 ^ 23) * (1 * (if ex then 0 else σ b) ^ 2)
  refine h.entrywise (w := fun x => datom (e x) R) (hs.dither hR) (by omega) (fun b c e => mem_Ico.2 (ha.mem b c e)) ha.inj
    (fun y => near_rounds (a := y) (f := rnd y) ⟨0, y, by simp⟩) _ fun x b c => ?_
  --> x : Θ;  b : Ix;  c : ℕ
  --> ⊢ (σ b * y x b c + (↑(rnd (σ b * y x b c / if ex then 0 else σ b) ↑(bits (datom (e x) R (pos b c / R)))) - σ b * y x b c / if ex then 0 else σ b) * if ex then 0 else σ b) = …
  split_ifs with e
  --> hs : Reads 1 l l' e✝ (pages lo s);  e : ex
  --> ⊢ σ b * y x b c + (↑(rnd (σ b * y x b c / 0) ↑(bits (datom (e✝ x) R (pos b c / R)))) - σ b * y x b c / 0) * 0 = σ b * ↑(rnd (y x b c) (dither (e✝ x) R (pos b c)))
  · obtain ⟨n, e⟩ := he e x b c
    --> hs : Reads 1 l l' e✝¹ (pages lo s);  n : ℤ;  e : y x b c = ↑n
    --> ⊢ σ b * y x b c + (↑(rnd (σ b * y x b c / 0) ↑(bits (datom (e✝¹ x) R (pos b c / R)))) - σ b * y x b c / 0) * 0 = σ b * ↑(rnd (y x b c) (dither (e✝¹ x) R (pos b c)))
    rw [e, mul_zero, add_zero, rnd, Int.floor_intCast_add, ← bits_datom hR,
      Int.floor_eq_zero_iff.2 ⟨by positivity, (div_lt_one (by simp)).2 (mod_cast (bits _).2)⟩, add_zero]
  --> hs : Reads 1 l l' e✝ (pages lo s);  e : ¬ex
  --> ⊢ σ b * y x b c + (↑(rnd (σ b * y x b c / σ b) ↑(bits (datom (e✝ x) R (pos b c / R)))) - σ b * y x b c / σ b) * σ b = σ b * ↑(rnd (y x b c) (dither (e✝ x) R (pos b c)))
  · by_cases e : σ b = 0 <;> simp [e, bits_datom hR]
    --> hs : Reads 1 l l' e✝¹ (pages lo s);  e : ¬σ b = 0
    --> ⊢ σ b * y x b c + (↑(rnd (y x b c) (dither (e✝¹ x) R (pos b c))) - y x b c) * σ b = σ b * ↑(rnd (y x b c) (dither (e✝¹ x) R (pos b c)))
    ring

def cuboid (n : ℕ) (F F' : ℕ → ℕ) : Finset Ix := (range n).biUnion fun n => {n} ×ˢ range (F n) ×ˢ range (F' n)

theorem mem_cuboid {b : Ix} : b ∈ cuboid n F F' ↔ b.1 < n ∧ b.2.1 < F b.1 ∧ b.2.2 < F' b.1 := by
  simp only [cuboid, mem_biUnion, mem_product, mem_singleton, mem_range]; /-> ⊢ (∃ a < n, b.1 = a ∧ b.2.1 < F a ∧ b.2.2 < F' a) ↔ b.1 < n ∧ b.2.1 < F b.1 ∧ b.2.2 < F' b.1 -/ grind

theorem sum_cuboid (f : Ix → ℝ) : ∑ b ∈ cuboid n F F', f b = ∑ n ∈ range n, ∑ i ∈ range (F n), ∑ r ∈ range (F' n), f (n, i, r) := by
  rw [cuboid, sum_biUnion fun a _ b _ h => disjoint_product.2 (.inl (disjoint_singleton.2 h))]
  --> ⊢ ∑ x ∈ range n, ∑ i ∈ {x} ×ˢ range (F x) ×ˢ range (F' x), f i = …
  simp only [sum_product, sum_singleton]

def live1 (t : ℕ) := {b ∈ cuboid (P_nodes (J_prev t)) (rows1 t) (P_mixed t) | J_lo t b.1 ≤ cl (J_prev t) b.1 b.2.1}

theorem mem_live1 {b : Ix} : b ∈ live1 t ↔ Live1 t b := by simp only [live1, mem_filter, mem_cuboid, and_assoc, Live1]

def ratio (t : ℕ) : ℝ := P_U (t + 1) / (P_U (J_prev t) * 2 ^ P_d1 t)

def kick (t : ℕ) (b : Ix) : ℝ := if P_add t b.1 = 1 then P_U (J_prev t) * unit (J_prev t) b.1 b.2.1 * 2 ^ P_d1 t * Pr_c t else 0

def kicks (t : ℕ) : Matrix (live (J_prev t)) (live (J_prev t)) ℝ := vecMulVec (kick t ·.1) (kick t ·.1)

def sel (t g : ℕ) (b c : Ix) : ℝ :=
  if J_g (J_kind t) b.1 b.2.2 = g then if (b.1, b.2.1, J_r (J_kind t) b.1 b.2.2) = c then ratio t else 0 else 0

def selM (t : ℕ) (g : range (J_gs (J_kind t))) := mat (live1 t) (live (J_prev t)) (sel t g)

def credit (t : ℕ) (b : Ix) : ℝ := -|Pr_res t| * (P_U t * unit t b.1 b.2.1) ^ 2

variable (H : Ctx)
include H

theorem dead (ht : t ≤ J_T) (h : Pr_live t = 0) (F : ℕ → ℕ) : IsEmpty (cuboid (P_nodes t) (J_rows t) F) := ⟨fun b => by
  --> ⊢ False
  have ⟨h1, h2, _⟩ := mem_cuboid.1 b.2
  --> h1 : (↑b).1 < P_nodes t;  h2 : (↑b).2.1 < J_rows t (↑b).1;  right✝ : (↑b).2.2 < F (↑b).1
  simp [J_rows, sum_eq_zero_iff.1 h _ (mem_range.2 h1), Lib.start_zero H.lib (H.node t (by omega) _ h1).1] at h2⟩

variable (ht : t < J_T)
include ht

theorem rows1_spec {j : ℕ} (hn : n < P_nodes (J_prev t)) (h : j < rows1 t n) : j < J_rows (J_prev t) n ∧ cl (J_prev t) n j < P_hi t n :=
  have ⟨h1, h2, _⟩ := H.node₀ ht n hn
  ⟨h.trans_le (Lib.start_mono H.lib h1 (H.hi ht hn) h2), (Lib.cls_spec H.lib h1 ((H.hi ht hn).trans h2) h).1⟩

theorem sum_sel {b : Ix} (hb : b ∈ live1 t) (g : ℕ) (f : Ix → ℝ) : ∑ c ∈ live (J_prev t), sel t g b c * f c =
    if J_g (J_kind t) b.1 b.2.2 = g then ratio t * f (b.1, b.2.1, J_r (J_kind t) b.1 b.2.2) else 0 := by
  have ⟨h1, h2, h3, _⟩ := mem_live1.1 hb
  --> h1 : b.1 < P_nodes (J_prev t);  h2 : b.2.1 < rows1 t b.1;  h3 : b.2.2 < P_mixed t b.1
  --> right✝ : J_lo t b.1 ≤ cl (J_prev t) b.1 b.2.1
  simp [sel, show (b.1, b.2.1, J_r (J_kind t) b.1 b.2.2) ∈ live _ from mem_live.2 ⟨h1, (rows1_spec H ht h1 h2).1, (H.slot t ht _ h1 _ h3).2⟩]

theorem stage1 {L : Layout} (hL : L.OK) {d : Θ → Draw} {γ : Θ → ℕ} {G} (hT : 200 ≤ Pr_T (Pr_run t))
    (h : CovF (Pr_tau (Pr_run t)) η l v₀ (Pr_weak (J_prev t) = 0) (live (J_prev t)) (P_k (J_prev t)) (fun x => L.Z (d x) (γ x) (J_prev t)) G (credit (J_prev t)))
    (h0 : Pr_live (t + 1) ≠ 0) (s1 : Reads 1 l l' (fun x => part (d x) (γ x)) (omKeys t))
    (s2 : Reads 1 l' l'' (fun x => part (d x) (γ x)) (pages P_lo (3 * t))) :
    CovF (Pr_tau (Pr_run t)) η l'' (v₀ - Pr_T (Pr_run t) ^ (-Pr_tau (Pr_run t))) (Pr_weak (t + 1) = 0) (live1 t) (P_k (t + 1))
      (fun x b c => P_U (t + 1) * unit (J_prev t) b.1 b.2.1 * L.z1 (d x) (γ x) t (L.z (d x) (γ x) (J_prev t)) b c)
      ((0.99999 : ℝ) • |Pr_gain t| • kraus (selM t) (G + kicks t)) 0 := by
  have hp := H.prev ht
  --> hp : J_prev t ≤ t
  by_cases h1 : Pr_live (J_prev t) = 0
  --> h1 : Pr_live (J_prev t) = 0
  · have : IsEmpty (live1 t) := ⟨fun b => have ⟨h2, h3, h4, _⟩ := mem_live1.1 b.2
      (dead H (by omega) h1 _).false ⟨b, mem_cuboid.2 ⟨h2, (rows1_spec H ht h2 h3).1, h4⟩⟩⟩
    exact .empty h.1 h.2 ((h.skip (s1.toLe.trans s2.toLe)).imp id (sub_le_self _ (by positivity))).base
  --> h1 : ¬Pr_live (J_prev t) = 0
  have ⟨hw, hm⟩ := (H.mode t ht).resolve_left (mul_ne_zero h1 h0)
  --> hw : Pr_weak (t + 1) ≠ 0 ∨ P_A t = 0 ∨ P_A t = 1 ∧ J_gs (J_kind t) = 1 ∧ Pr_weak (J_prev t) = 0
  have hg : 0 < Pr_gain t := by
    rw [Pr_gain]
    --> ⊢ 0 < if P_A t = 1 then 1125899906842624 else Pr_base t * Pr_q t
    split_ifs at hm ⊢
    --> h✝ : P_A t = 1
    --> hm : P_d1 t = 25 ∧ P_k (t + 1) = P_k (J_prev t) ∧ (J_gs (J_kind t) = 1 ∨ Pr_weak (J_prev t) = 0 ∧ (J_gs (J_kind t) ≤ 2 ∧ P_k (J_prev t) % 2 = 0 ∨ J_gs (J_kind t) ≤ 4 ∧ P_k (J_prev t) % 4 = 0 ∨ J_gs (J_kind t) ≤ 8 ∧ P_k (J_prev t) % 8 = 0))
    --> ⊢ 0 < 1125899906842624
    exacts [by simp, mul_pos (hm.2.2.1.trans_le' (by positivity)) hm.2.1]
  have h2 : Cov (Pr_tau (Pr_run t)) η l' (v₀ - Pr_T (Pr_run t) ^ (-Pr_tau (Pr_run t))) (Pr_weak (t + 1) = 0)
      (fun x => mixed (selM t) (kick t ·.1) t (P_k (t + 1)) (part (d x) (γ x)) (mat _ (range (P_k (J_prev t))) (L.Z (d x) (γ x) (J_prev t))))
      (Pr_gain t • kraus (selM t) (G + kicks t)) (Pr_gain t • kraus (selM t) (diagonal fun b => credit (J_prev t) b)) := by
    rw [Pr_gain]
    --> ⊢ Cov (Pr_tau (Pr_run t)) η l' … (Pr_weak (t + 1) = 0) … ((if P_A t = 1 then 1125899906842624 else Pr_base t * Pr_q t) • kraus (selM t) (G + kicks t)) ((if P_A t = 1 then 1125899906842624 else Pr_base t * Pr_q t) • …)
    split_ifs at hm ⊢ with e
    --> e : P_A t = 1
    --> hm : P_d1 t = 25 ∧ P_k (t + 1) = P_k (J_prev t) ∧ (J_gs (J_kind t) = 1 ∨ Pr_weak (J_prev t) = 0 ∧ (J_gs (J_kind t) ≤ 2 ∧ P_k (J_prev t) % 2 = 0 ∨ J_gs (J_kind t) ≤ 4 ∧ P_k (J_prev t) % 4 = 0 ∨ J_gs (J_kind t) ≤ 8 ∧ P_k (J_prev t) % 8 = 0))
    --> ⊢ Cov (Pr_tau (Pr_run t)) η l' … (Pr_weak (t + 1) = 0) … (1125899906842624 • kraus (selM t) (G + kicks t)) (1125899906842624 • …)
    · rw [kicks, show (fun b : live (J_prev t) => kick t b) = 0 from funext fun b => if_neg (by have := H.vac.1 t ht _ (mem_live.1 b.2).1; /-> b : ↥(live (J_prev t));  this : if (↑b).1 ≠ Pr_vac (J_prev t) then P_add t (↑b).1 ≠ 1 else P_add t (↑b).1 = 1 ∧ P_A t ≠ 1 ∧ J_rows (J_prev t) (↑b).1 ≤ 1 ∧ P_slots (J_prev t) (↑b).1 ≤ 1 ∧ L_cls (J_ty (J_prev t) (↑b).1) 0 = 0 ∧ |J_src (J_prev t) (↑b).1 0| ≤ (Pr_unit (J_prev t) (↑b).1 0 * 2 ^ P_d1 t * Pr_c t) ^ 2  ⊢ ¬P_add t (↑b).1 = 1 -/ split_ifs at this <;> omega),
        show (1125899906842624 : ℝ) = 2 ^ 25 * 2 ^ 25 by norm_num, zero_vecMulVec, add_zero]
      --> ⊢ Cov (Pr_tau (Pr_run t)) η l' … (Pr_weak (t + 1) = 0) (fun x => mixed (selM t) 0 t (P_k (t + 1)) (part (d x) (γ x)) …) ((2 ^ 25 * 2 ^ 25) • kraus (selM t) G) ((2 ^ 25 * 2 ^ 25) • …)
      exact ((h.skip s1.toLe).octo _ H.rand _ e hm.2.1 hm.2.2).imp (by clear * - hw e; omega) (sub_le_self _ (by positivity))
    --> e : ¬P_A t = 1
    --> hm : 0 < Pr_b t ∧ 0 < Pr_q t ∧ ↑(105 * P_k (t + 1)) * Pr_T (Pr_run t) < Pr_base t ∧ ∀ g < J_gs (J_kind t), ∀ c < P_k (J_prev t) + 1, Pr_q t ≤ Pr_excess t (P_k (J_prev t)) g c
    --> ⊢ Cov (Pr_tau (Pr_run t)) η l' … (Pr_weak (t + 1) = 0) … ((Pr_base t * Pr_q t) • kraus (selM t) (G + kicks t)) ((Pr_base t * Pr_q t) • …)
    rw [mul_smul, mul_smul]
    --> ⊢ Cov (Pr_tau (Pr_run t)) η l' … (Pr_weak (t + 1) = 0) … (Pr_base t • Pr_q t • kraus (selM t) (G + kicks t)) (Pr_base t • Pr_q t • …)
    refine (h.gauss _ _ H.rand s1 e (H.vac.2.2.1 t ht).2 hT (a := Pr_a t) (b := Pr_b t) (g := Pr_base t) (mixOK H.mix h.1 hm.1) (by simpa using hm.2.2.1) ?_ ?_ hm.2.1 hm.2.2.2 rfl rfl).imp
      (by omega) le_rfl <;> rw [Pr_base, div_mul_cancel₀ _ (by norm_num)] <;> split_ifs with e <;> simp [e]
  --> h2 : Cov (Pr_tau (Pr_run t)) η l' (v₀ - Pr_T (Pr_run t) ^ (-Pr_tau (Pr_run t))) (Pr_weak (t + 1) = 0) (fun x => mixed (selM t) (fun x => kick t ↑x) t (P_k (t + 1)) (part (d x) (γ x)) (mat (live (J_prev t)) (range (P_k (J_prev t))) (L.Z (d x) (γ x) (J_prev t)))) (Pr_gain t • kraus (selM t) (G + kicks t)) (Pr_gain t • kraus (selM t) (diagonal fun b => credit (J_prev t) ↑b))
  have hU := H.unit (J_prev t) (by omega)
  --> hU : P_U (J_prev t) ≠ 0
  have hC := (H.vac.2.2.1 t ht).1
  --> hC : Pr_c t ≠ 0
  have hs {b : Ix} (hb : b ∈ live1 t) (f : ℕ → ℝ) : ∑ g : range (J_gs (J_kind t)), (if J_g (J_kind t) b.1 b.2.2 = g then f g else 0) =
      f (J_g (J_kind t) b.1 b.2.2) := (sum_coe_sort _ fun g => if _ = g then f g else 0).trans
    (sum_ite_eq_of_mem _ _ _ (mem_range.2 (H.slot t ht _ (mem_live1.1 hb).1 _ (mem_live1.1 hb).2.2.1).1))
  have (x : ℝ) (u : ℕ) (n : ℤ) : rnd x u + n = rnd (x + n) u := by rw [rnd, rnd, add_right_comm, Int.floor_add_intCast]
  simp only [abs_of_pos hg, Layout.z1, this]
  refine (CovF.roundZ (D := fun b => -|Pr_res (J_prev t)| * Pr_gain t * (P_U (t + 1) * unit (J_prev t) b.1 b.2.1 / 2 ^ P_d1 t) ^ 2)
    (h2.congr (fun x => ?_) rfl ?_) s2 (H.lo (3 * t) (by omega)).2 (pos := L.pos1 t) (by simpa only [mem_live1] using hL.pos1 t ht)
    (P_A t = 1) fun e x b c => ?_).mono fun b _ => ?_
  --> x : Θ  ⊢ (long)
  · ext ⟨b, hb⟩ c
    --> b : Ix;  hb : b ∈ live1 t;  c : ↥(range (P_k (t + 1)))  ⊢ (long)
    simp only [mixed, selM, Matrix.mul_assoc]
    simp only [mat_mul, Matrix.sum_apply, Matrix.add_apply, vecMulVec_apply, mulVec, dotProduct, mat_apply, ite_mul, zero_mul,
      fun g => sum_coe_sort (live (J_prev t)) fun c => sel t g b c * kick t c, sum_sel H ht hb, sum_add_distrib]
    rw [hs hb fun g => _ * ∑ j ∈ _, L.Z _ _ _ _ j * (Rn_om _ _ g j c - _), hs hb fun g => _ * ((Rn_add _ _ g _ - _) / _)]
    simp only [Int.cast_sum, sum_div, mul_sum, mul_add]
    exact congrArg₂ _ (sum_congr rfl fun _ _ => by simp [Layout.om, Layout.Z, ratio]; field_simp; /-> x✝ : x✝¹ ∈ range (P_k (J_prev t))  ⊢ … * ↑(L.z (d x) (γ x) (J_prev t) (b.1, b.2.1, J_r (J_kind t) b.1 b.2.2) x✝¹) * (↑(Rn_om (part (d x) (γ x)) t (J_g (J_kind t) b.1 b.2.2) x✝¹ ↑c) - 2 ^ 50) = P_U (t + 1) * unit (J_prev t) b.1 b.2.1 * ↑(L.z (d x) (γ x) (J_prev t) (b.1, b.2.1, J_r (J_kind t) b.1 b.2.2) x✝¹) * (↑(Rn_om (part (d x) (γ x)) t (J_g (J_kind t) b.1 b.2.2) x✝¹ ↑c) - 1125899906842624) -/ ring)
      (by unfold kick Layout.add; split_ifs <;> simp [ratio]; field_simp; /-> h✝ : P_add t (b.1, b.2.1, J_r (J_kind t) b.1 b.2.2).1 = 1  ⊢ … * (↑(Rn_add (part (d x) (γ x)) t (J_g (J_kind t) b.1 b.2.2) ↑c) - 2 ^ 50) = P_U (t + 1) * unit (J_prev t) b.1 b.2.1 * (↑(Rn_add (part (d x) (γ x)) t (J_g (J_kind t) b.1 b.2.2) ↑c) - 1125899906842624) -/ ring)
  --> ⊢ Pr_gain t • kraus (selM t) (diagonal fun b => credit (J_prev t) ↑b) = diagonal fun b => (fun b => -|Pr_res (J_prev t)| * Pr_gain t * (… / 2 ^ P_d1 t) ^ 2) ↑b
  · ext ⟨b, hb⟩ ⟨c, hc⟩
    --> b : Ix;  hb : b ∈ live1 t;  c : Ix;  hc : c ∈ live1 t
    --> ⊢ (Pr_gain t • …) ⟨b, hb⟩ ⟨c, hc⟩ = diagonal (fun b => …) ⟨b, hb⟩ ⟨c, hc⟩
    have (g : range (J_gs (J_kind t))) : (selM t g * diagonal (fun b : live (J_prev t) => credit (J_prev t) b) * (selM t g)ᵀ) ⟨b, hb⟩ ⟨c, hc⟩ =
        ∑ j ∈ live (J_prev t), sel t g b j * (credit (J_prev t) j * sel t g c j) := by
      rw [mul_apply, ← sum_coe_sort (live _)]; /-> ⊢ ∑ j, … ⟨b, hb⟩ j * (selM t g)ᵀ j ⟨c, hc⟩ = ∑ i, sel t (↑g) b ↑i * (credit (J_prev t) ↑i * sel t (↑g) c ↑i) -/ simp [selM, mul_assoc]
    simp only [kraus, Matrix.smul_apply, Matrix.sum_apply, this, sum_sel H ht hb]
    --> ⊢ (Pr_gain t • ∑ x, if J_g (J_kind t) b.1 b.2.2 = ↑x then ratio t * (credit (J_prev t) (b.1, b.2.1, J_r (J_kind t) b.1 b.2.2) * sel t (↑x) c (b.1, b.2.1, J_r (J_kind t) b.1 b.2.2)) else 0) = diagonal (fun b => -|Pr_res (J_prev t)| * Pr_gain t * (P_U (t + 1) * unit (J_prev t) (↑b).1 (↑b).2.1 / 2 ^ P_d1 t) ^ 2) ⟨b, hb⟩ ⟨c, hc⟩
    rw [hs hb fun g => _ * (_ * sel t g c _)]
    --> ⊢ Pr_gain t • (ratio t * (… * sel t (J_g (J_kind t) b.1 b.2.2) c …)) = …
    simp only [sel, ← ite_and, smul_eq_mul, mul_ite, mul_zero, diagonal_apply, Subtype.mk.injEq]
    --> ⊢ (if J_g (J_kind t) c.1 c.2.2 = J_g (J_kind t) b.1 b.2.2 ∧ (c.1, c.2.1, J_r (J_kind t) c.1 c.2.2) = … then Pr_gain t * (ratio t * (credit (J_prev t) … * ratio t)) else 0) = if b = c then -|Pr_res (J_prev t)| * Pr_gain t * (P_U (t + 1) * unit (J_prev t) b.1 b.2.1 / 2 ^ P_d1 t) ^ 2 else 0
    refine if_congr ?_ (by rw [credit, ratio]; field_simp) rfl
    --> ⊢ J_g (J_kind t) c.1 c.2.2 = J_g (J_kind t) b.1 b.2.2 ∧ (c.1, c.2.1, J_r (J_kind t) c.1 c.2.2) = (b.1, b.2.1, J_r (J_kind t) b.1 b.2.2) ↔ b = c
    have i1 := H.inj t ht _ (mem_live1.1 hb).1 _ (mem_live1.1 hb).2.2.1 c.2.2
    --> i1 : c.2.2 < b.2.2 → J_r (J_kind t) b.1 b.2.2 ≠ J_r (J_kind t) b.1 c.2.2 ∨ J_g (J_kind t) b.1 b.2.2 ≠ J_g (J_kind t) b.1 c.2.2
    have i2 := H.inj t ht _ (mem_live1.1 hc).1 _ (mem_live1.1 hc).2.2.1 b.2.2
    --> i2 : b.2.2 < c.2.2 → J_r (J_kind t) c.1 c.2.2 ≠ J_r (J_kind t) c.1 b.2.2 ∨ J_g (J_kind t) c.1 c.2.2 ≠ J_g (J_kind t) c.1 b.2.2
    clear * - i1 i2
    grind
  --> e : P_A t = 1;  x : Θ;  b : Ix;  c : ℕ
  --> ⊢ ∃ n, ↑(∑ c' ∈ range (P_k (J_prev t)), Layout.om (d x) (γ x) t (J_g (J_kind t) b.1 b.2.2) c' c * L.z (d x) (γ x) (J_prev t) (b.1, b.2.1, J_r (J_kind t) b.1 b.2.2) c') / 2 ^ P_d1 t + ↑(Layout.add (d x) (γ x) t b.1 (J_g (J_kind t) b.1 b.2.2) c) = ↑n
  · have (g c e' : ℕ) : 2 ^ 25 ∣ Layout.om (d x) (γ x) t g c e' := by
      have : Rn_neg c g < 2 := by unfold Rn_neg; /-> ⊢ (if g = 0 then 0 else Rn_sign (c % 8) (g % 8) % 2) < 2 -/ split <;> omega
      rw [Layout.om, Rn_om, if_pos e]; /-> ⊢ 2 ^ 25 ∣ ↑(if e' = Rn_xor c g then 1125899940397056 - 67108864 * Rn_neg c g else 1125899906842624) - 2 ^ 50 -/ split <;> omega
    generalize h : (Finset.sum (range _) _ : ℤ) = s
    --> s : ℤ
    --> h : ∑ c' ∈ range (P_k (J_prev t)), Layout.om (d x) (γ x) t (J_g (J_kind t) b.1 b.2.2) c' c * L.z (d x) (γ x) (J_prev t) (b.1, b.2.1, J_r (J_kind t) b.1 b.2.2) c' = s
    --> ⊢ ∃ n, ↑s / 2 ^ P_d1 t + ↑(Layout.add (d x) (γ x) t b.1 (J_g (J_kind t) b.1 b.2.2) c) = ↑n
    obtain ⟨n, rfl⟩ : 2 ^ 25 ∣ s := h ▸ dvd_sum fun _ _ => (this ..).mul_right _
    --> ⊢ ∃ n_1, ↑(2 ^ 25 * n) / 2 ^ P_d1 t + ↑(Layout.add (d x) (γ x) t b.1 (J_g (J_kind t) b.1 b.2.2) c) = ↑n_1
    rw [if_pos e] at hm
    --> hm : P_d1 t = 25 ∧ P_k (t + 1) = P_k (J_prev t) ∧ (J_gs (J_kind t) = 1 ∨ Pr_weak (J_prev t) = 0 ∧ (J_gs (J_kind t) ≤ 2 ∧ P_k (J_prev t) % 2 = 0 ∨ J_gs (J_kind t) ≤ 4 ∧ P_k (J_prev t) % 4 = 0 ∨ J_gs (J_kind t) ≤ 8 ∧ P_k (J_prev t) % 8 = 0))
    exact ⟨n + Layout.add (d x) (γ x) t b.1 (J_g (J_kind t) b.1 b.2.2) c, by rw [Int.cast_add, hm.1, Int.cast_mul, Int.cast_pow, Int.cast_two, mul_div_cancel_left₀ _ (by simp)]⟩
  --> b : Ix;  x✝ : b ∈ live1 t
  --> ⊢ 0.99999 * (-|Pr_res (J_prev t)| * Pr_gain t * (… / 2 ^ P_d1 t) ^ 2) + Pr_cost t 1 (P_R (3 * t)) 23 (P_lo (3 * t + 1) - P_lo (3 * t)) * (1 * (if P_A t = 1 then 0 else P_U (t + 1) * unit (J_prev t) b.1 b.2.1) ^ 2) ≤ 0 b
  · have := (H.vac.2.2.2.1 t ht).resolve_left (mul_ne_zero h1 h0)
    --> this : P_A t = 1 ∨ Pr_z t 0 * 4 ^ P_d1 t ≤ 0.99999 * Pr_gain t * |Pr_res (J_prev t)|
    split_ifs with e
    --> e : P_A t = 1  ⊢ … + … * (1 * 0 ^ 2) ≤ 0 b
    · simp; /-> ⊢ 0 ≤ 0.99999 * (|Pr_res (J_prev t)| * Pr_gain t * (P_U (t + 1) * unit (J_prev t) b.1 b.2.1 / 2 ^ P_d1 t) ^ 2) -/ positivity
    --> e : ¬P_A t = 1  ⊢ … + … * (1 * (P_U (t + 1) * unit (J_prev t) b.1 b.2.1) ^ 2) ≤ 0 b
    rw [show (4 : ℝ) = 2 * 2 by norm_num, mul_pow] at this
    --> this : P_A t = 1 ∨ Pr_z t 0 * (2 ^ P_d1 t * 2 ^ P_d1 t) ≤ 0.99999 * Pr_gain t * |Pr_res (J_prev t)|
    change _ + Pr_z t 0 * _ ≤ (0 : ℝ)
    --> ⊢ … + Pr_z t 0 * … ≤ 0
    field_simp
    --> ⊢ P_U (t + 1) ^ 2 * unit (J_prev t) b.1 b.2.1 ^ 2 * (-(0.99999 * |Pr_res (J_prev t)| * Pr_gain t) + (2 ^ P_d1 t) ^ 2 * Pr_z t 0) ≤ (2 ^ P_d1 t) ^ 2 * 0
    linear_combination (P_U (t + 1) * unit (J_prev t) b.1 b.2.1) ^ 2 * this.resolve_left e

end
end Kag.Prob
end

section -- Prob.Push
/-! The matrices of LIN and BIG, and what BIG does to a diagonal debt. -/
namespace Kag.Prob
noncomputable section
open Finset Numerics VM Lib
set_option maxHeartbeats 300000

variable {t e j s v y z I J : ℕ} {b : Ix}

def live2 (t : ℕ) := {b ∈ cuboid (P_edges t) (reach t) fun e => P_slots (t + 1) (P_to t e) | J_lo t (P_from t b.1) ≤ cl (J_prev t) (P_from t b.1) b.2.1}

theorem mem_live2 : b ∈ live2 t ↔ Live2 t b := by simp only [live2, mem_filter, mem_cuboid, and_assoc, Live2]

def linM (t : ℕ) (b c : Ix) : ℝ := if P_from t b.1 = c.1 then if b.2.1 = c.2.1 then J_coef (J_kind t) b.1 b.2.2 c.2.2 else 0 else 0

def bigM (t : ℕ) (b c : Ix) : ℝ :=
  if P_to t c.1 = b.1 then if b.2.2 = c.2.2 then if cl (J_prev t) (P_from t c.1) c.2.1 < J_keep t c.1 (cl (t + 1) b.1 b.2.1) then L_view (J_view (J_kind t) c.1) b.2.1 c.2.1 else 0 else 0 else 0

theorem triangle {S T : Finset ℕ} {d a b : ℕ → ℝ} {w : ℕ → ℕ → ℝ} (hd : ∀ j ∈ S, 0 ≤ d j)
    (h : ∀ i ∈ T, 0 ≤ a i ∧ 0 ≤ b i ∧ ∑ j ∈ S, d j * w i j ^ 2 ≤ a i * b i) :
    ∑ j ∈ S, d j * (∑ i ∈ T, w i j) ^ 2 ≤ (∑ i ∈ T, a i) * ∑ i ∈ T, b i := by
  have h0 (u : ℕ → ℝ) (j : ℕ) (hj : j ∈ S) := mul_nonneg (hd j hj) (sq_nonneg (u j))
  --> h0 : ∀ (u : ℕ → ℝ), ∀ j ∈ S, 0 ≤ d j * u j ^ 2
  have (u : ℕ → ℝ) : (∑ i ∈ T, ∑ j ∈ S, d j * u j * w i j) ^ 2 ≤ _ :=
    sum_sq_le_sum_mul_sum_of_sq_le_mul T (fun i hi => mul_nonneg (sum_nonneg (h0 u)) (h i hi).1) (fun i hi => (h i hi).2.1) fun i hi => by
      --> u : ℕ → ℝ;  i : ℕ;  hi : i ∈ T
      --> ⊢ (∑ j ∈ S, d j * u j * w i j) ^ 2 ≤ (∑ i ∈ S, d i * u i ^ 2) * a i * b i
      have := sum_nonneg (h0 u)
      --> this : 0 ≤ ∑ i ∈ S, d i * u i ^ 2
      grw [sum_sq_le_sum_mul_sum_of_sq_le_mul S (h0 u) (h0 (w i)), (h i hi).2.2, mul_assoc]
      --> ⊢ ∀ i_1 ∈ S, (d i_1 * u i_1 * w i i_1) ^ 2 ≤ d i_1 * u i_1 ^ 2 * (d i_1 * w i i_1 ^ 2)
      intros; /-> a✝ : i✝ ∈ S  ⊢ (d i✝ * u i✝ * w i i✝) ^ 2 ≤ d i✝ * u i✝ ^ 2 * (d i✝ * w i i✝ ^ 2) -/ linarith
  --> this : ∀ (u : ℕ → ℝ), (∑ i ∈ T, ∑ j ∈ S, d j * u j * w i j) ^ 2 ≤ (∑ i ∈ T, (∑ i ∈ S, d i * u i ^ 2) * a i) * ∑ i ∈ T, b i
  have := this fun j => ∑ i ∈ T, w i j
  --> this : (∑ i ∈ T, ∑ j ∈ S, (d j * ∑ i ∈ T, w i j) * w i j) ^ 2 ≤ (∑ i ∈ T, (∑ i ∈ S, d i * (∑ i_1 ∈ T, w i_1 i) ^ 2) * a i) * ∑ i ∈ T, b i
  simp only [sum_comm (s := T), ← mul_sum, mul_assoc, ← sq] at this
  --> this : (∑ x ∈ S, d x * (∑ i ∈ T, w i x) ^ 2) ^ 2 ≤ … * ((∑ i ∈ T, a i) * ∑ i ∈ T, b i)
  nlinarith [mul_nonneg (sum_nonneg fun i hi => (h i hi).1) (sum_nonneg fun i hi => (h i hi).2.1)]

theorem sc_le (h : Pr_flat s y = 0) (hj : j ∈ block y I) : L_sc s j ^ 2 ≤ Pr_mag s y I := by
  obtain ⟨hi, rfl⟩ := mem_block.1 hj
  --> hi : j < L_size y;  hj : j ∈ block y (L_cls y j)  ⊢ L_sc s j ^ 2 ≤ Pr_mag s y (L_cls y j)
  rw [Pr_flat] at h
  --> h : (if s = 0 then 0 else ∑ i ∈ range (L_size y), (L_code s i / 2 - L_code s (L_start y (L_cls y i)) / 2)) = 0
  split_ifs at h with e
  --> e : s = 0;  h : 0 = 0
  · simp [Pr_mag, e, sc_zero]
  --> e : ¬s = 0;  h : ∑ i ∈ range (L_size y), (L_code s i / 2 - L_code s (L_start y (L_cls y i)) / 2) = 0
  have := Nat.le_of_sub_eq_zero (sum_eq_zero_iff.1 h j (mem_range.2 hi))
  --> this : L_code s j / 2 ≤ L_code s (L_start y (L_cls y j)) / 2
  simp only [Pr_mag, L_sc, exp_eq, mul_pow, pow_right_comm (-1 : ℝ) (L_code _ _), neg_one_sq, one_pow]
  --> ⊢ 1 * (2 ^ (↑(L_code s j / 2) - 512)) ^ 2 ≤ 1 * (2 ^ (↑(L_code s (L_start y (L_cls y j)) / 2) - 512)) ^ 2
  gcongr 1 * ((2 : ℝ) ^ (((?_ : ℕ) : ℤ) - 512)) ^ 2
  --> ⊢ 1 ≤ 2
  simp

variable (H : Ctx)
include H

theorem sum_blocks (hy : y < L_types) (hI : I ≤ L_nc) (f : ℕ → ℕ → ℝ) :
    ∑ i ∈ range (L_start y I), f (L_cls y i) i = ∑ J ∈ range I, ∑ i ∈ block y J, f J i := by
  rw [← sum_fiberwise_of_maps_to fun i hi => mem_range.2 (cls_spec H.lib hy hI (mem_range.1 hi)).1]
  --> ⊢ ∑ j ∈ range I, ∑ i ∈ range (L_start y I) with L_cls y i = j, f (L_cls y i) i = …
  exact sum_congr rfl fun J hJ => sum_congr (by ext; simp [mem_block, lt_start H.lib hy hI] at hJ ⊢; omega) (by simp +contextual [mem_block])

theorem view_le (hy : y < L_types) (hz : z < L_types) (hI : I < L_nc) (hJ : J < L_nc) (h : L_row (L_mat v) = (if L_tr v = 0 then y else z) ∧
    L_col (L_mat v) = (if L_tr v = 0 then z else y) ∧ Pr_flat (L_rs v) y = 0 ∧ Pr_flat (L_cs v) z = 0) (x : ℕ → ℝ) :
    ∑ j ∈ block z J, (∑ i ∈ block y I, x i * L_view v i j) ^ 2 ≤
      Pr_amp v I J ^ 2 * (∑ i ∈ block y I, x i ^ 2 * Pr_mag (L_rs v) y I) * Pr_mag (L_cs v) z J := by
  obtain ⟨h1, h2, h3, h4⟩ := h
  --> h1 : L_row (L_mat v) = if L_tr v = 0 then y else z
  --> h2 : L_col (L_mat v) = if L_tr v = 0 then z else y;  h3 : Pr_flat (L_rs v) y = 0
  --> h4 : Pr_flat (L_cs v) z = 0
  have h0 : 0 ≤ Pr_mag (L_cs v) z J := sq_nonneg _
  simp only [L_view, ← mul_assoc, ← sum_mul _ _ (L_sc _ _), mul_pow]
  --> ⊢ ∑ x_1 ∈ block z J, (∑ i ∈ block y I, x i * L_sc (L_rs v) i * if L_tr v = 0 then L_val (L_mat v) i x_1 else L_val (L_mat v) x_1 i) ^ 2 * L_sc (L_cs v) x_1 ^ 2 ≤ …
  grw [sum_le_sum fun j hj => mul_le_mul_of_nonneg_left (sc_le h4 hj) (sq_nonneg _), ← sum_mul,
    ← sum_le_sum fun i hi => mul_le_mul_of_nonneg_left (sc_le h3 hi) (sq_nonneg (x i))]
  --> ⊢ (∑ i ∈ block z J, (∑ i_1 ∈ block y I, x i_1 * L_sc (L_rs v) i_1 * if L_tr v = 0 then L_val (L_mat v) i_1 i else L_val (L_mat v) i i_1) ^ 2) * Pr_mag (L_cs v) z J ≤ (Pr_amp v I J ^ 2 * ∑ i ∈ block y I, x i ^ 2 * L_sc (L_rs v) i ^ 2) * Pr_mag (L_cs v) z J
  gcongr
  --> ⊢ ∑ i ∈ block z J, … ≤ Pr_amp v I J ^ 2 * …
  simp only [← mul_pow, Pr_amp]
  --> ⊢ … ≤ (if L_tr v = 0 then L_amp (L_mat v) I J else L_amp (L_mat v) J I) ^ 2 * ∑ x_1 ∈ block y I, (x x_1 * L_sc (L_rs v) x_1) ^ 2
  split_ifs at h1 h2 ⊢ <;> subst h1 h2
  --> h✝ : L_tr v = 0;  hy : L_row (L_mat v) < L_types;  h3 : Pr_flat (L_rs v) (L_row (L_mat v)) = 0
  --> hz : L_col (L_mat v) < L_types;  h4 : Pr_flat (L_cs v) (L_col (L_mat v)) = 0
  --> h0 : 0 ≤ Pr_mag (L_cs v) (L_col (L_mat v)) J
  --> ⊢ ∑ x_1 ∈ block (L_col (L_mat v)) J, (∑ x_2 ∈ block (L_row (L_mat v)) I, x x_2 * L_sc (L_rs v) x_2 * L_val (L_mat v) x_2 x_1) ^ 2 ≤ L_amp (L_mat v) I J ^ 2 * ∑ x_1 ∈ block (L_row (L_mat v)) I, (x x_1 * L_sc (L_rs v) x_1) ^ 2
  exacts [amp_row H.lib hy hz hI hJ _, amp_col H.lib hz hy hJ hI _]

variable (ht : t < J_T)
include ht

theorem reach_iff (he : e < P_edges t) : j < reach t e ↔ j < rows1 t (P_from t e) ∧ cl (J_prev t) (P_from t e) j < P_reach t e := by
  have ⟨h1, _, h2, _⟩ := H.edge t ht e he
  --> h1 : P_from t e < P_nodes (J_prev t);  left✝ : P_to t e < P_nodes (t + 1)
  --> h2 : P_reach t e ≤ P_hi t (P_from t e)
  --> right✝ : (∀ I < J_cut (t + 1) (P_to t e), min (J_keep t e I) (J_cut (J_prev t) (P_from t e)) ≤ P_reach t e) ∧ ∀ J < P_reach t e, if J < J_lo t (P_from t e) then P_Q2 t e (P_band t (P_from t e) J) = 0 else 0 < P_Q2 t e (P_band t (P_from t e) J)
  have ⟨h3, h4, _⟩ := H.node₀ ht _ h1
  --> h3 : J_ty (J_prev t) (P_from t e) < L_types;  h4 : J_cut (J_prev t) (P_from t e) ≤ L_nc
  --> right✝ : ∀ I < J_cut (J_prev t) (P_from t e), 0 < P_Q (J_prev t) (P_from t e) I
  replace h4 := (H.hi ht h1).trans h4
  --> h4 : P_hi t (P_from t e) ≤ L_nc
  rw [reach, rows1, cl, lt_start H.lib h3 h4, lt_start H.lib h3 (h2.trans h4)]
  --> ⊢ j < L_size (J_ty (J_prev t) (P_from t e)) ∧ L_cls (J_ty (J_prev t) (P_from t e)) j < P_reach t e ↔ (j < L_size (J_ty (J_prev t) (P_from t e)) ∧ L_cls (J_ty (J_prev t) (P_from t e)) j < P_hi t (P_from t e)) ∧ L_cls (J_ty (J_prev t) (P_from t e)) j < P_reach t e
  omega

theorem sum_lin (hb : b ∈ live2 t) (f : Ix → ℝ) : ∑ c ∈ live1 t, linM t b c * f c =
    ∑ u ∈ range (P_mixed t (P_from t b.1)), J_coef (J_kind t) b.1 b.2.2 u * f (P_from t b.1, b.2.1, u) := by
  have ⟨h1, h2, _, h3⟩ := mem_live2.1 hb
  --> h1 : b.1 < P_edges t;  h2 : b.2.1 < reach t b.1;  left✝ : b.2.2 < P_slots (t + 1) (P_to t b.1)
  --> h3 : J_lo t (P_from t b.1) ≤ cl (J_prev t) (P_from t b.1) b.2.1
  rw [live1, sum_filter_of_ne (by clear * - h3; /-> ⊢ ∀ x ∈ cuboid (P_nodes (J_prev t)) (rows1 t) (P_mixed t), linM t b x * f x ≠ 0 → J_lo t x.1 ≤ cl (J_prev t) x.1 x.2.1 -/ grind [linM])]
  --> ⊢ ∑ x ∈ cuboid (P_nodes (J_prev t)) (rows1 t) (P_mixed t), linM t b x * f x = …
  simp [sum_cuboid, linM, (reach_iff H ht h1).1 h2, (H.edge t ht _ h1).1]

omit H ht in
theorem sum_big (hb : b ∈ live (t + 1)) (f : Ix → ℝ) : ∑ c ∈ live2 t, bigM t b c * f c = ∑ e ∈ range (P_edges t) with P_to t e = b.1,
    ∑ j ∈ range (reach t e), (if J_lo t (P_from t e) ≤ cl (J_prev t) (P_from t e) j ∧ cl (J_prev t) (P_from t e) j < J_keep t e (cl (t + 1) b.1 b.2.1)
      then L_view (J_view (J_kind t) e) b.2.1 j else 0) * f (e, j, b.2.2) := by
  simp only [live2, sum_filter, sum_cuboid, bigM]
  congr! with e
  --> e : ℕ;  a✝ : e ∈ range (P_edges t)
  --> ⊢ (∑ x ∈ range (reach t e), ∑ x_1 ∈ range (P_slots (t + 1) (P_to t e)), if J_lo t (P_from t e) ≤ cl (J_prev t) (P_from t e) x then (if P_to t e = b.1 then if b.2.2 = x_1 then if cl (J_prev t) (P_from t e) x < J_keep t e (cl (t + 1) b.1 b.2.1) then L_view (J_view (J_kind t) e) b.2.1 x else 0 else 0 else 0) * f (e, x, x_1) else 0) = if P_to t e = b.1 then … else 0
  by_cases h : P_to t e = b.1 <;> simp [h, ite_and, P_slots, (mem_live.1 hb).2.2]

theorem push_edge (hτ : 1 ≤ Pr_tau (Pr_run t)) (he : e < P_edges t) (x : ℕ → ℝ) :
    ∑ j ∈ range (reach t e), Pr_debt t e (cl (J_prev t) (P_from t e) j) * (∑ i ∈ range (J_rows (t + 1) (P_to t e)),
      if cl (J_prev t) (P_from t e) j < J_keep t e (L_cls (J_ty (t + 1) (P_to t e)) i) then x i * L_view (J_view (J_kind t) e) i j else 0) ^ 2 ≤
    Pr_push.edge t (P_to t e) e * ∑ i ∈ range (J_rows (t + 1) (P_to t e)), Pr_slack t (P_to t e) (L_cls (J_ty (t + 1) (P_to t e)) i) * x i ^ 2 := by
  obtain ⟨h1, h2, h3, -⟩ := H.edge t ht e he
  --> h1 : P_from t e < P_nodes (J_prev t);  h2 : P_to t e < P_nodes (t + 1)
  --> h3 : P_reach t e ≤ P_hi t (P_from t e)
  obtain ⟨hz, h4, -⟩ := H.node₀ ht _ h1
  --> hz : J_ty (J_prev t) (P_from t e) < L_types;  h4 : J_cut (J_prev t) (P_from t e) ≤ L_nc
  replace h4 := (H.hi ht h1).trans h4
  --> h4 : P_hi t (P_from t e) ≤ L_nc
  obtain ⟨hy, h5, -⟩ := H.node _ (by omega) _ h2
  --> hy : J_ty (t + 1) (P_to t e) < L_types;  h5 : J_cut (t + 1) (P_to t e) ≤ L_nc
  have hd (J : ℕ) (hJ : J < P_reach t e) : 0 ≤ Pr_debt t e J := by
    have := (H.band t ht _ h1 J (by omega)).1
    --> this : P_band t (P_from t e) J ≤ J
    have := (H.pos t ht).1 _ h1 _ (this.trans_lt (by omega))
    --> this : 0 ≤ P_N1 t (P_from t e) (P_band t (P_from t e) J)
    unfold Pr_debt Pr_w Pr_z Pr_cost; positivity
  simp only [J_rows, sum_blocks H hy h5 fun I i => Pr_slack t (P_to t e) I * x i ^ 2,
    fun J j => sum_blocks H hy h5 fun I i => if J < J_keep t e I then x i * L_view (J_view (J_kind t) e) i j else 0]
  --> ⊢ ∑ x_1 ∈ range (reach t e), Pr_debt t e (cl (J_prev t) (P_from t e) x_1) * (∑ J ∈ range (J_cut (t + 1) (P_to t e)), ∑ i ∈ block (J_ty (t + 1) (P_to t e)) J, if cl (J_prev t) (P_from t e) x_1 < J_keep t e J then x i * L_view (J_view (J_kind t) e) i x_1 else 0) ^ 2 ≤ Pr_push.edge t (P_to t e) e * ∑ J ∈ range (J_cut (t + 1) (P_to t e)), ∑ i ∈ block (J_ty (t + 1) (P_to t e)) J, Pr_slack t (P_to t e) J * x i ^ 2
  have m a b (g : ℕ → ℝ) : ∑ J ∈ range (min a b), g J = ∑ J ∈ range a, if J < b then g J else 0 := by
    rw [← sum_filter]; congr 1; ext; /-> ⊢ a✝ ∈ range (min a b) ↔ a✝ ∈ {a ∈ range a | a < b} -/ simp
  simp only [Pr_push.edge, Pr_push.edge.y, m, Pr_sq, ← sq, ← ite_and, and_comm (a := _ < J_keep ..)]
  --> ⊢ … ≤ (∑ x ∈ range (J_cut (t + 1) (P_to t e)), if 0 < L_count (J_ty (t + 1) (P_to t e)) x then (∑ x_1 ∈ range (P_reach t e), if 0 < L_count (J_ty (J_prev t) (P_from t e)) x_1 ∧ x_1 < J_keep t e x then Pr_amp (Pr_push.edge.v t (P_to t e) e) x x_1 ^ 2 * Pr_push.edge.debt t (P_to t e) e x_1 else 0) * Pr_mag (L_rs (Pr_push.edge.v t (P_to t e) e)) (J_ty (t + 1) (P_to t e)) x / Pr_push.slack t (P_to t e) x else 0) * …
  refine triangle (fun j hj => hd _ ((reach_iff H ht he).1 (mem_range.1 hj)).2) fun I hI => ?_
  --> I : ℕ;  hI : I ∈ range (J_cut (t + 1) (P_to t e))  ⊢ (long)
  rw [mem_range] at hI
  --> hI : I < J_cut (t + 1) (P_to t e)  ⊢ (long)
  split_ifs with h
  swap
  --> h : ¬0 < L_count (J_ty (t + 1) (P_to t e)) I
  --> ⊢ 0 ≤ 0 ∧ 0 ≤ ∑ i ∈ block (J_ty (t + 1) (P_to t e)) I, Pr_slack t (P_to t e) I * x i ^ 2 ∧ ∑ j ∈ range (reach t e), Pr_debt t e (cl (J_prev t) (P_from t e) j) * (∑ i ∈ block (J_ty (t + 1) (P_to t e)) I, if cl (J_prev t) (P_from t e) j < J_keep t e I then x i * L_view (J_view (J_kind t) e) i j else 0) ^ 2 ≤ 0 * ∑ i ∈ block (J_ty (t + 1) (P_to t e)) I, Pr_slack t (P_to t e) I * x i ^ 2
  · simp [sum_block H.lib hy (hI.trans_le h5), Nat.eq_zero_of_not_pos h]
  --> h : 0 < L_count (J_ty (t + 1) (P_to t e)) I  ⊢ (long)
  have hs := (((H.pos t ht).2 _ h2).2 I hI).resolve_left h.ne'
  --> hs : 0 < Pr_slack t (P_to t e) I  ⊢ (long)
  refine ⟨div_nonneg (mul_nonneg (sum_nonneg fun J hJ => ?_) (sq_nonneg _)) hs.le, by positivity, ?_⟩
  --> J : ℕ;  hJ : J ∈ range (P_reach t e)
  --> ⊢ 0 ≤ if 0 < L_count (J_ty (J_prev t) (P_from t e)) J ∧ J < J_keep t e I then Pr_amp (Pr_push.edge.v t (P_to t e) e) I J ^ 2 * Pr_push.edge.debt t (P_to t e) e J else 0
  · unfold Pr_push.edge.debt Pr_mag; /-> ⊢ 0 ≤ if … then … * if 0 < L_count (J_ty (J_prev t) (P_from t e)) J then L_sc (L_cs (Pr_push.edge.v t (P_to t e) e)) (L_start (J_ty (J_prev t) (P_from t e)) J) ^ 2 * Pr_debt t e J else 0 else 0 -/ positivity [hd J (mem_range.1 hJ)]
  refine (sum_blocks H hz (h3.trans h4) fun J j => Pr_debt t e J * (∑ i ∈ _, if J < _ then x i * L_view _ i j else 0) ^ 2).trans_le ?_
  rw [← mul_sum, ← mul_assoc, Pr_push.slack, div_mul_cancel₀ _ hs.ne', sum_mul, sum_mul]
  gcongr with J hJ
  --> J : ℕ;  hJ : J ∈ range (P_reach t e)  ⊢ (long)
  rw [mem_range] at hJ
  --> hJ : J < P_reach t e  ⊢ (long)
  rcases Nat.eq_zero_or_pos (L_count (J_ty (J_prev t) (P_from t e)) J) with h | h
  --> h : L_count (J_ty (J_prev t) (P_from t e)) J = 0  ⊢ (long)
  · simp [sum_block H.lib hz (by omega : J < L_nc), h]
  --> h : L_count (J_ty (J_prev t) (P_from t e)) J > 0  ⊢ (long)
  by_cases h' : J < J_keep t e I <;> simp [h, h', Pr_push.edge.debt, Pr_push.edge.v]
  --> h' : J < J_keep t e I
  --> ⊢ ∑ x_1 ∈ block (J_ty (J_prev t) (P_from t e)) J, Pr_debt t e J * (∑ x_2 ∈ block (J_ty (t + 1) (P_to t e)) I, x x_2 * L_view (J_view (J_kind t) e) x_2 x_1) ^ 2 ≤ Pr_amp (J_view (J_kind t) e) I J ^ 2 * (Pr_mag (L_cs (J_view (J_kind t) e)) (J_ty (J_prev t) (P_from t e)) J * Pr_debt t e J) * Pr_mag (L_rs (J_view (J_kind t) e)) (J_ty (t + 1) (P_to t e)) I * ∑ i ∈ block (J_ty (t + 1) (P_to t e)) I, x i ^ 2
  have := hd J hJ
  --> this : 0 ≤ Pr_debt t e J
  grw [← mul_sum, view_le H hy hz (by omega) (by omega) (H.view t ht e he), ← sum_mul]
  --> ⊢ Pr_debt t e J * (… * ((∑ i ∈ block (J_ty (t + 1) (P_to t e)) I, x i ^ 2) * …) * Pr_mag (L_cs (J_view (J_kind t) e)) (J_ty (J_prev t) (P_from t e)) J) ≤ Pr_amp (J_view (J_kind t) e) I J ^ 2 * (Pr_mag (L_cs (J_view (J_kind t) e)) (J_ty (J_prev t) (P_from t e)) J * Pr_debt t e J) * Pr_mag (L_rs (J_view (J_kind t) e)) (J_ty (t + 1) (P_to t e)) I * …
  linarith

theorem slack_pos (hb : b.1 < P_nodes (t + 1)) (hi : b.2.1 < J_rows (t + 1) b.1) : 0 < Pr_slack t b.1 (cls (t + 1) b) := by
  obtain ⟨hy, h5, -⟩ := H.node _ (by omega) _ hb
  --> hy : J_ty (t + 1) b.1 < L_types;  h5 : J_cut (t + 1) b.1 ≤ L_nc
  have := cls_spec H.lib hy h5 hi
  --> this : L_cls (J_ty (t + 1) b.1) b.2.1 < J_cut (t + 1) b.1 ∧ L_start (J_ty (t + 1) b.1) (L_cls (J_ty (t + 1) b.1) b.2.1) ≤ b.2.1 ∧ b.2.1 < L_start (J_ty (t + 1) b.1) (L_cls (J_ty (t + 1) b.1) b.2.1 + 1)
  exact (((H.pos t ht).2 _ hb).2 _ this.1).resolve_left (by rw [L_count]; /-> ⊢ ¬L_start (J_ty (t + 1) b.1) (L_cls (J_ty (t + 1) b.1) b.2.1 + 1) - L_start (J_ty (t + 1) b.1) (L_cls (J_ty (t + 1) b.1) b.2.1) = 0 -/ omega)

theorem push (hτ : 1 ≤ Pr_tau (Pr_run t)) (y : Ix → ℝ) :
    ∑ c ∈ live2 t, Pr_debt t c.1 (cl (J_prev t) (P_from t c.1) c.2.1) * (∑ b ∈ live (t + 1), y b * bigM t b c) ^ 2 ≤
      ∑ b ∈ live (t + 1), Pr_slack t b.1 (cls (t + 1) b) * y b ^ 2 := by
  rw [live2, sum_filter_of_ne (by simp +contextual [Pr_debt]), sum_cuboid, sum_live, ← sum_fiberwise_of_maps_to fun e he => mem_range.2 (H.edge t ht e (mem_range.1 he)).2.1]
  refine sum_le_sum fun n hn => le_trans ?_ (mul_le_of_le_one_left (sum_nonneg fun i hi => sum_nonneg fun r _ =>
    mul_nonneg (slack_pos H ht (b := (n, i, r)) (mem_range.1 hn) (mem_range.1 hi)).le (sq_nonneg _)) (H.push t ht n (mem_range.1 hn)))
  --> n : ℕ;  hn : n ∈ range (P_nodes (t + 1))
  --> ⊢ ∑ i ∈ range (P_edges t) with P_to t i = n, ∑ i_1 ∈ range (reach t i), ∑ r ∈ range (P_slots (t + 1) (P_to t i)), Pr_debt t (i, i_1, r).1 (cl (J_prev t) (P_from t (i, i_1, r).1) (i, i_1, r).2.1) * (∑ b ∈ live (t + 1), y b * bigM t b (i, i_1, r)) ^ 2 ≤ Pr_push t n * ∑ i ∈ range (J_rows (t + 1) n), ∑ r ∈ range (J_slots (J_frame (t + 1)) n), Pr_slack t (n, i, r).1 (cls (t + 1) (n, i, r)) * y (n, i, r) ^ 2
  rw [Pr_push_eq, ← sum_filter, sum_mul]
  --> ⊢ … ≤ ∑ i ∈ range (P_edges t) with P_to t i = n, Pr_push.edge t n i * …
  gcongr with e he
  --> e : ℕ;  he : e ∈ {i ∈ range (P_edges t) | P_to t i = n}
  --> ⊢ ∑ i ∈ range (reach t e), ∑ r ∈ range (P_slots (t + 1) (P_to t e)), Pr_debt t (e, i, r).1 (cl (J_prev t) (P_from t (e, i, r).1) (e, i, r).2.1) * (∑ b ∈ live (t + 1), y b * bigM t b (e, i, r)) ^ 2 ≤ Pr_push.edge t n e * …
  obtain ⟨h, rfl⟩ := mem_filter.1 he
  --> h : e ∈ range (P_edges t);  hn : P_to t e ∈ range (P_nodes (t + 1))
  --> he : e ∈ {i ∈ range (P_edges t) | P_to t i = P_to t e}
  --> ⊢ … ≤ Pr_push.edge t (P_to t e) e * ∑ i ∈ range (J_rows (t + 1) (P_to t e)), ∑ r ∈ range (J_slots (J_frame (t + 1)) (P_to t e)), Pr_slack t (P_to t e, i, r).1 (cls (t + 1) (P_to t e, i, r)) * y (P_to t e, i, r) ^ 2
  rw [sum_comm, sum_comm (s := range (J_rows _ _)), mul_sum]
  --> ⊢ ∑ y_1 ∈ range (P_slots (t + 1) (P_to t e)), ∑ x ∈ range (reach t e), Pr_debt t (e, x, y_1).1 (cl (J_prev t) (P_from t (e, x, y_1).1) (e, x, y_1).2.1) * (∑ b ∈ live (t + 1), y b * bigM t b (e, x, y_1)) ^ 2 ≤ ∑ i ∈ …, Pr_push.edge t (P_to t e) e * ∑ x ∈ range (J_rows (t + 1) (P_to t e)), Pr_slack t (P_to t e, x, i).1 (cls (t + 1) (P_to t e, x, i)) * y (P_to t e, x, i) ^ 2
  refine sum_le_sum fun r hr => le_trans ?_ (push_edge H ht hτ (mem_range.1 h) _)
  --> r : ℕ;  hr : r ∈ range (P_slots (t + 1) (P_to t e))
  --> ⊢ ∑ x ∈ range (reach t e), Pr_debt t (e, x, r).1 (cl (J_prev t) (P_from t (e, x, r).1) (e, x, r).2.1) * (∑ b ∈ live (t + 1), y b * bigM t b (e, x, r)) ^ 2 ≤ ∑ j ∈ range (reach t e), Pr_debt t e (cl (J_prev t) (P_from t e) j) * (∑ i ∈ range (J_rows (t + 1) (P_to t e)), if cl (J_prev t) (P_from t e) j < J_keep t e (L_cls (J_ty (t + 1) (P_to t e)) i) then y (P_to t e, i, r) * L_view (J_view (J_kind t) e) i j else 0) ^ 2
  simp [sum_live, bigM, show r < J_slots _ _ from mem_range.1 hr, show _ < J_nodes _ from mem_range.1 hn]
  --> ⊢ ∑ x ∈ range (reach t e), Pr_debt t e (cl (J_prev t) (P_from t e) x) * (∑ x_1 ∈ range (J_rows (t + 1) (P_to t e)), if cl (J_prev t) (P_from t e) x < J_keep t e (cl (t + 1) (P_to t e) x_1) then y (P_to t e, x_1, r) * L_view (J_view (J_kind t) e) x_1 x else 0) ^ 2 ≤ …
  rfl

theorem op_eq (g) : mat (live (t + 1)) (live2 t) (bigM t) * (mat (live2 t) (live1 t) (linM t) * selM t g) = ratio t • mat _ _ (op t g) := by
  rw [selM, mat_mul, mat_mul, mat_smul, mat_eq]
  --> ⊢ ∀ b ∈ live (t + 1), ∀ c ∈ live (J_prev t), ∑ j ∈ live2 t, bigM t b j * ∑ j_1 ∈ live1 t, linM t j j_1 * sel t (↑g) j_1 c = ratio t * op t (↑g) b c
  intro b hb ⟨n, j, r⟩ hc
  --> b : Ix;  hb : b ∈ live (t + 1);  n j r : ℕ;  hc : (n, j, r) ∈ live (J_prev t)
  --> ⊢ ∑ j_1 ∈ live2 t, bigM t b j_1 * ∑ j_2 ∈ live1 t, linM t j_1 j_2 * sel t (↑g) j_2 (n, j, r) = ratio t * op t (↑g) b (n, j, r)
  rw [sum_big hb, op, mul_sum, sum_filter]
  refine sum_congr rfl fun e he => ?_
  --> e : ℕ;  he : e ∈ range (J_edges (J_kind t))  ⊢ (long)
  rw [mem_range] at he
  --> he : e < J_edges (J_kind t)  ⊢ (long)
  rw [mem_live] at hb hc
  --> hb : b.1 < J_nodes (J_frame (t + 1)) ∧ b.2.1 < J_rows (t + 1) b.1 ∧ b.2.2 < J_slots (J_frame (t + 1)) b.1
  --> hc : (n, j, r).1 < J_nodes (J_frame (J_prev t)) ∧ (n, j, r).2.1 < J_rows (J_prev t) (n, j, r).1 ∧ (n, j, r).2.2 < J_slots (J_frame (J_prev t)) (n, j, r).1
  --> ⊢ (long)
  rw [coef, ← P_to, ← P_from, ← P_mixed]
  by_cases h1 : P_to t e = b.1 <;> simp only [h1, ↓reduceIte, false_and, true_and, mul_zero]
  --> h1 : P_to t e = b.1  ⊢ (long)
  rw [← h1] at hb
  --> hb : P_to t e < J_nodes (J_frame (t + 1)) ∧ b.2.1 < J_rows (t + 1) (P_to t e) ∧ b.2.2 < J_slots (J_frame (t + 1)) (P_to t e)
  --> ⊢ (long)
  rw [sum_congr rfl fun j hj => mul_eq_mul_left_iff.2 <| or_iff_not_imp_right.2 fun h =>
      sum_lin H ht (b := (e, j, _)) (mem_live2.2 ⟨he, mem_range.1 hj, hb.2.2, (ite_ne_right_iff.1 h).1.1⟩) _,
    sum_eq_single j (by simp +contextual [sel])]
  · by_cases h2 : P_from t e = n <;> simp [sel, h2, cl, cls, mul_sum, ite_and, mul_comm (ratio t), sum_mul, mul_assoc]
    --> h2 : P_from t e = n  ⊢ (long)
    split_ifs <;> simp
  --> ⊢ j ∉ range (reach t e) → (if J_lo t (P_from t e) ≤ cl (J_prev t) (P_from t e) j ∧ cl (J_prev t) (P_from t e) j < J_keep t e (cl (t + 1) b.1 b.2.1) then L_view (J_view (J_kind t) e) b.2.1 j else 0) * ∑ u ∈ range (P_mixed t (P_from t (e, j, b.2.2).1)), J_coef (J_kind t) (e, j, b.2.2).1 (e, j, b.2.2).2.2 u * sel t ↑g (P_from t (e, j, b.2.2).1, (e, j, b.2.2).2.1, u) (n, j, r) = 0
  by_cases h2 : P_from t e = n <;> simp [sel, h2]
  --> h2 : P_from t e = n
  --> ⊢ reach t e ≤ j → J_lo t n ≤ cl (J_prev t) n j → cl (J_prev t) n j < J_keep t e (cl (t + 1) b.1 b.2.1) → … = 0 ∨ (∑ x ∈ range (P_mixed t n), if J_g (J_kind t) n x = ↑g then if J_r (J_kind t) n x = r then J_coef (J_kind t) e b.2.2 x * ratio t else 0 else 0) = 0
  refine fun h _ k => (h.not_gt ?_).elim
  --> h : reach t e ≤ j;  x✝ : J_lo t n ≤ cl (J_prev t) n j
  --> k : cl (J_prev t) n j < J_keep t e (cl (t + 1) b.1 b.2.1)  ⊢ j < reach t e
  subst h2
  --> hc : (P_from t e, j, r).1 < J_nodes (J_frame (J_prev t)) ∧ (P_from t e, j, r).2.1 < J_rows (J_prev t) (P_from t e, j, r).1 ∧ (P_from t e, j, r).2.2 < J_slots (J_frame (J_prev t)) (P_from t e, j, r).1
  --> x✝ : J_lo t (P_from t e) ≤ cl (J_prev t) (P_from t e) j
  --> k : cl (J_prev t) (P_from t e) j < J_keep t e (cl (t + 1) b.1 b.2.1)
  obtain ⟨hz, h4, -⟩ := H.node₀ ht _ hc.1
  --> hz : J_ty (J_prev t) (P_from t e, j, r).1 < L_types
  --> h4 : J_cut (J_prev t) (P_from t e, j, r).1 ≤ L_nc
  obtain ⟨hy, h5, -⟩ := H.node _ (by omega) _ hb.1
  --> hy : J_ty (t + 1) (P_to t e) < L_types;  h5 : J_cut (t + 1) (P_to t e) ≤ L_nc
  have ⟨_, _, h2, h3, _⟩ := H.edge t ht e he
  --> left✝¹ : P_from t e < P_nodes (J_prev t);  left✝ : P_to t e < P_nodes (t + 1)
  --> h2 : P_reach t e ≤ P_hi t (P_from t e)
  --> h3 : ∀ I < J_cut (t + 1) (P_to t e), min (J_keep t e I) (J_cut (J_prev t) (P_from t e)) ≤ P_reach t e
  --> right✝ : ∀ J < P_reach t e, if J < J_lo t (P_from t e) then P_Q2 t e (P_band t (P_from t e) J) = 0 else 0 < P_Q2 t e (P_band t (P_from t e) J)
  have := (lt_start H.lib hz h4).1 hc.2.1
  --> this : (P_from t e, j, r).2.1 < L_size (J_ty (J_prev t) (P_from t e, j, r).1) ∧ L_cls (J_ty (J_prev t) (P_from t e, j, r).1) (P_from t e, j, r).2.1 < J_cut (J_prev t) (P_from t e, j, r).1
  exact (lt_start H.lib hz (h2.trans ((H.hi ht hc.1).trans h4))).2 ⟨this.1, (lt_min (h1 ▸ k) this.2).trans_le (h3 _ (cls_spec H.lib hy h5 hb.2.1).1)⟩

end
end Kag.Prob
end

section -- Prob.Stage
/-! A step of the machine preserves covering. -/
namespace Kag.Prob
noncomputable section
open Finset Numerics Chance Matrix VM
set_option maxHeartbeats 400000

def through {S : Finset Ix} (S' : Finset Ix) (M : Ix → Ix → ℝ) (G : Matrix S S ℝ) : Matrix S' S' ℝ :=
  (0.99999 : ℝ) • (0.99999 : ℝ) • (mat S' S M * G * (mat S' S M)ᵀ)

def ops (t : ℕ) (g : range (J_gs (J_kind t))) := mat (live (t + 1)) (live (J_prev t)) (op t g)

def source (t : ℕ) := diagonal fun b : live (t + 1) => |Pr_src t b.1.1 (cls (t + 1) b)|

def form : ∀ t, Matrix (live t) (live t) ℝ
  | 0 => 0
  | t + 1 => (0.99999 ^ 5 * |Pr_gain t| * ratio t ^ 2) • kraus (ops t) ((if J_prev t ≤ t then form (J_prev t) else 0) + kicks t) + source t

variable {Θ : Type} {η v₀ : ℝ} {l l' l'' : Lv Θ} {st : Prop} {t : ℕ} {L : Layout} {d : Θ → Draw} {γ : Θ → ℕ} {z : Θ → Ix → ℕ → ℤ}

def keys (t j : ℕ) : Finset (List ℕ × ℕ) :=
  if j = 0 then omKeys t else
  if j = 2 ∨ j = 4 then pages P_wlo (2 * t + j / 4) else pages P_lo (3 * t + j / 2)

def Layers (l : ℕ → Lv Θ) (d : Θ → Draw) (γ : Θ → ℕ) (t : ℕ) : Prop := ∀ j < 6,
  Reads (if j = 2 ∨ j = 4 then P_G (Pr_run t) else 1) (l (6 * t + j)) (l (6 * t + j + 1)) (fun x => part (d x) (if j = 2 ∨ j = 4 then 64 else γ x)) (keys t j)

def Covers (τ η : ℝ) (l : Lv Θ) (v₀ : ℝ) (L : Layout) (d : Θ → Draw) (γ : Θ → ℕ) (t : ℕ) : Prop :=
  CovF τ η l v₀ (Pr_weak t = 0) (live t) (P_k t) (fun x => L.Z (d x) (γ x) t) (form t) (credit t)

theorem Step.unzip {R A B : Type} [Fintype R] [DecidableEq R] [Fintype A] [Fintype B] [Nonempty A] [Nonempty B] {w : Θ → R → A × B}
    (h : Step 1 l l'' w) : ∃ l', Step 1 l l' (fun x i => (w x i).1) ∧ Step 1 l' l'' fun x i => (w x i).2 :=
  (h.map (.equiv (.arrowProdEquivProdArrow R (fun _ => A) fun _ => B))).split

theorem digits (hL : L.OK) {Q : ℕ} (hQ : 0 < Q) {z : ℤ} {a b σ c e : ℝ} {ξ : ℕ → ℝ} {w : ℕ → ℤ}
    (h : ∀ q < Q, a * b * 2 ^ (25 * q) + ξ q * σ = c * w q / e) :
    a * (b * z) + ∑ q ∈ range Q, ξ q * (L.digit Q q z * σ) = ∑ q ∈ range Q, c * ((w q * L.digit Q q z : ℤ) / e) := by
  nth_rw 1 [← hL.digit Q z hQ]
  --> ⊢ a * (b * ↑(∑ q ∈ range Q, 2 ^ (25 * q) * L.digit Q q z)) + … = …
  push_cast [mul_sum, ← sum_add_distrib]
  --> ⊢ ∑ x ∈ range Q, (a * (b * (2 ^ (25 * x) * ↑(L.digit Q x z))) + ξ x * (↑(L.digit Q x z) * σ)) = ∑ x ∈ range Q, c * (↑(w x) * ↑(L.digit Q x z) / e)
  exact sum_congr rfl fun q hq => by linear_combination L.digit Q q z * h q (mem_range.1 hq)

variable (H : Ctx) (ht : t < J_T) (hL : L.OK)
include H ht hL

theorem stage2 {G} (hG : ∀ x, L.Good (d x) (γ x) t) (hz : ∀ x, L.z1 (d x) (γ x) t (L.z (d x) (γ x) (J_prev t)) = z x)
    (h : CovF (Pr_tau (Pr_run t)) η l v₀ st (live1 t) (P_k (t + 1)) (fun x b c => P_U (t + 1) * unit (J_prev t) b.1 b.2.1 * z x b c) G 0)
    (s1 : Reads (P_G (Pr_run t)) l l' (fun x => part (d x) 64) (pages P_wlo (2 * t)))
    (s2 : Reads 1 l' l'' (fun x => part (d x) (γ x)) (pages P_lo (3 * t + 1))) :
    CovF (Pr_tau (Pr_run t)) η l'' v₀ st (live2 t) (P_k (t + 1)) (fun x b c => P_U (t + 1) * unit2 t b.1 b.2.1 * L.z2 (d x) (γ x) t (z x) b c)
      (through _ (linM t) G) fun b => Pr_debt t b.1 (cl (J_prev t) (P_from t b.1) b.2.1) := by
  have hR := (H.wlo (2 * t) (by omega)).2
  --> hR : P_wR (2 * t) = 1 ∨ P_wR (2 * t) = 256
  have hU := H.unit (t + 1) (by omega)
  --> hU : P_U (t + 1) ≠ 0
  have key {e j r : ℕ} (hb : (e, j, r) ∈ live2 t) : P_from t e < P_nodes (J_prev t) ∧ j < rows1 t (P_from t e) ∧
      band t (P_from t e) j < P_hi t (P_from t e) ∧ P_Q (J_prev t) (P_from t e) (band t (P_from t e) j) = Q1 t (P_from t e) j ∧
      0 < Q1 t (P_from t e) j ∧ J_lo t (P_from t e) ≤ band t (P_from t e) j := by
    have ⟨he, hj, _, h⟩ := mem_live2.1 hb
    --> he : (e, j, r).1 < P_edges t;  hj : (e, j, r).2.1 < reach t (e, j, r).1
    --> left✝ : (e, j, r).2.2 < P_slots (t + 1) (P_to t (e, j, r).1)
    --> h : J_lo t (P_from t (e, j, r).1) ≤ cl (J_prev t) (P_from t (e, j, r).1) (e, j, r).2.1
    have ⟨h1, _, h2, _⟩ := H.edge t ht e he
    --> h1 : P_from t e < P_nodes (J_prev t);  left✝ : P_to t e < P_nodes (t + 1)
    --> h2 : P_reach t e ≤ P_hi t (P_from t e)
    --> right✝ : (∀ I < J_cut (t + 1) (P_to t e), min (J_keep t e I) (J_cut (J_prev t) (P_from t e)) ≤ P_reach t e) ∧ ∀ J < P_reach t e, if J < J_lo t (P_from t e) then P_Q2 t e (P_band t (P_from t e) J) = 0 else 0 < P_Q2 t e (P_band t (P_from t e) J)
    have ⟨h3, h4⟩ := (reach_iff H ht he).1 hj
    --> h3 : (e, j, r).2.1 < rows1 t (P_from t (e, j, r).1)
    --> h4 : cl (J_prev t) (P_from t (e, j, r).1) (e, j, r).2.1 < P_reach t (e, j, r).1
    have h4 := h4.trans_le h2
    --> h4 : cl (J_prev t) (P_from t (e, j, r).1) (e, j, r).2.1 < P_hi t (P_from t e)
    have ⟨h5, h6⟩ := H.band t ht _ h1 _ h4
    --> h5 : P_band t (P_from t e) (cl (J_prev t) (P_from t (e, j, r).1) (e, j, r).2.1) ≤ cl (J_prev t) (P_from t (e, j, r).1) (e, j, r).2.1
    --> h6 : cl (J_prev t) (P_from t (e, j, r).1) (e, j, r).2.1 < J_lo t (P_from t e) ∨ J_lo t (P_from t e) ≤ P_band t (P_from t e) (cl (J_prev t) (P_from t (e, j, r).1) (e, j, r).2.1) ∧ P_Q (J_prev t) (P_from t e) (P_band t (P_from t e) (cl (J_prev t) (P_from t (e, j, r).1) (e, j, r).2.1)) = P_Q (J_prev t) (P_from t e) (cl (J_prev t) (P_from t (e, j, r).1) (e, j, r).2.1)
    have ⟨h6, h7⟩ := h6.resolve_left h.not_gt
    --> h6 : J_lo t (P_from t e) ≤ P_band t (P_from t e) (cl (J_prev t) (P_from t (e, j, r).1) (e, j, r).2.1)
    --> h7 : P_Q (J_prev t) (P_from t e) (P_band t (P_from t e) (cl (J_prev t) (P_from t (e, j, r).1) (e, j, r).2.1)) = P_Q (J_prev t) (P_from t e) (cl (J_prev t) (P_from t (e, j, r).1) (e, j, r).2.1)
    exact ⟨h1, h3, h5.trans_lt h4, h7, (H.node₀ ht _ h1).2.2 _ (h4.trans_le (H.hi ht h1)), h6⟩
  refine (CovF.roundZ ((h.map (linM t) (D' := 0) (by simp)).round (w := fun x => datom (part (d x) 64) _) (s1.dither hR) (by omega)
    (β := 1 / 2 ^ 23) (fun b _ => (b.1, band t (P_from t b.1) b.2.1, b.2.2))
    (fun ρ => range (P_mixed t (P_from t ρ.1)) ×ˢ range (P_Q (J_prev t) (P_from t ρ.1) ρ.2.1))
    (fun ρ m => LiveL t (ρ.1, ρ.2.1, ρ.2.2, m.1) m.2) _ _ (fun x b c m => L.digit (Q1 t (P_from t b.1) b.2.1) m.2 (z x (P_from t b.1, b.2.1, m.1) c))
    (fun b => P_U (t + 1) * unit2 t b.1 b.2.1 / 2 ^ d2 t b.1 b.2.1) _ (fun b hb => (H.pos t ht).1 _ (key hb).1 _ (key hb).2.2.1)
    (fun _ _ _ e => ⟨mem_Ico.2 ((hL.posL t ht).mem _ _ e), near_rounds (hL.roundL t ht _ _ e), fun _ _ => rfl⟩)
    (fun _ _ _ _ _ _ h h' e => ?_) (fun x x' r b hb c hc m _ e => ?_) (fun x ⟨e, j, r⟩ hb _ => ?_) fun x ⟨e, j, r⟩ hb c _ => ?_)
    s2 (H.lo (3 * t + 1) (by omega)).2 (pos := L.pos2 t) (by simpa only [mem_live2] using hL.pos2 t ht) False False.elim).mono fun b _ => ?_
  --> x✝⁵ x✝⁴ : ℕ × ℕ × ℕ;  x✝³ : ℕ × ℕ
  --> x✝² : x✝³ ∈ range (P_mixed t (P_from t x✝⁵.1)) ×ˢ range (P_Q (J_prev t) (P_from t x✝⁵.1) x✝⁵.2.1)
  --> x✝¹ : ℕ × ℕ
  --> x✝ : x✝¹ ∈ range (P_mixed t (P_from t x✝⁴.1)) ×ˢ range (P_Q (J_prev t) (P_from t x✝⁴.1) x✝⁴.2.1)
  --> h : LiveL t (x✝⁵.1, x✝⁵.2.1, x✝⁵.2.2, x✝³.1) x✝³.2
  --> h' : LiveL t (x✝⁴.1, x✝⁴.2.1, x✝⁴.2.2, x✝¹.1) x✝¹.2
  --> e : L.posL t (x✝⁵.1, x✝⁵.2.1, x✝⁵.2.2, x✝³.1) x✝³.2 = L.posL t (x✝⁴.1, x✝⁴.2.1, x✝⁴.2.2, x✝¹.1) x✝¹.2
  --> ⊢ x✝⁵ = x✝⁴ ∧ x✝³ = x✝¹
  · simp [Prod.ext_iff, show _ ∧ _ by simpa using (hL.posL t ht).inj _ _ _ _ h h' e]
  --> x x' : Θ;  r : l.r x x';  b : Ix;  hb : b ∈ live2 t;  c : ℕ;  hc : c < P_k (t + 1);  m : ℕ × ℕ
  --> x✝ : m ∈ range (P_mixed t (P_from t (b.1, band t (P_from t b.1) b.2.1, b.2.2).1)) ×ˢ range (P_Q (J_prev t) (P_from t (b.1, band t (P_from t b.1) b.2.1, b.2.2).1) (b.1, band t (P_from t b.1) b.2.1, b.2.2).2.1)
  --> e : LiveL t ((b.1, band t (P_from t b.1) b.2.1, b.2.2).1, (b.1, band t (P_from t b.1) b.2.1, b.2.2).2.1, (b.1, band t (P_from t b.1) b.2.1, b.2.2).2.2, m.1) m.2
  --> ⊢ ↑(L.digit (Q1 t (P_from t b.1) b.2.1) m.2 (z x (P_from t b.1, b.2.1, m.1) c)) = ↑(L.digit (Q1 t (P_from t b.1) b.2.1) m.2 (z x' (P_from t b.1, b.2.1, m.1) c))
  · have := h.agree r (b := (P_from t b.1, b.2.1, m.1)) (mem_live1.2 ⟨(key hb).1, (key hb).2.1, e.1, (mem_live2.1 hb).2.2.2⟩) hc
    --> this : P_U (t + 1) * unit (J_prev t) (P_from t b.1, b.2.1, m.1).1 (P_from t b.1, b.2.1, m.1).2.1 * ↑(z x (P_from t b.1, b.2.1, m.1) c) = P_U (t + 1) * unit (J_prev t) (P_from t b.1, b.2.1, m.1).1 (P_from t b.1, b.2.1, m.1).2.1 * ↑(z x' (P_from t b.1, b.2.1, m.1) c)
    simp [hU, unit] at this
    --> this : z x (P_from t b.1, b.2.1, m.1) c = z x' (P_from t b.1, b.2.1, m.1) c
    rw [this]
  --> x : Θ;  x✝¹ : Ix;  e j r : ℕ;  hb : (e, j, r) ∈ live2 t  ⊢ (long)
  · have ⟨h1, _, h3, _, _, h2⟩ := key hb
    --> h1 : P_from t e < P_nodes (J_prev t);  left✝² : j < rows1 t (P_from t e)
    --> h3 : band t (P_from t e) j < P_hi t (P_from t e)
    --> left✝¹ : P_Q (J_prev t) (P_from t e) (band t (P_from t e) j) = Q1 t (P_from t e) j
    --> left✝ : 0 < Q1 t (P_from t e) j;  h2 : J_lo t (P_from t e) ≤ band t (P_from t e) j  ⊢ (long)
    refine ⟨{i ∈ range (rows1 t (P_from t e)) | band t (P_from t e) i = band t (P_from t e) j} ×ˢ range (P_k (t + 1)), (e, ·, r),
      fun ⟨e', i, r'⟩ hb c hc h => ⟨i, by have := (key hb).2.1; clear * - this hc h; grind⟩, le_trans ?_ ((hG x).lin _ h1 _ h3 h2)⟩
    simp only [sum_product, hz, Layout.sq]
    refine sum_le_sum fun i hi => ?_
    --> i : ℕ;  hi : i ∈ {i ∈ range (rows1 t (P_from t e)) | band t (P_from t e) i = band t (P_from t e) j}
    --> ⊢ ∑ x_1 ∈ range (P_k (t + 1)), ∑ x_2 ∈ range (P_mixed t (P_from t e)), ∑ x_3 ∈ range (P_Q (J_prev t) (P_from t e) (band t (P_from t e) j)), ↑(L.digit (Q1 t (P_from t e) i) x_3 (z x (P_from t e, i, x_2) x_1)) ^ 2 ≤ ∑ x_1 ∈ range (P_mixed t (P_from t e)), ∑ c ∈ range (P_k (t + 1)), ∑ x_2 ∈ range (Q1 t (P_from t e) i), ↑(L.digit (Q1 t (P_from t e) i) x_2 (z x (P_from t e, i, x_1) c)) ^ 2
    rw [mem_filter, mem_range] at hi
    --> hi : i < rows1 t (P_from t e) ∧ band t (P_from t e) i = band t (P_from t e) j
    have := H.band t ht _ h1 _ (rows1_spec H ht h1 hi.1).2
    --> this : P_band t (P_from t e) (cl (J_prev t) (P_from t e) i) ≤ cl (J_prev t) (P_from t e) i ∧ (cl (J_prev t) (P_from t e) i < J_lo t (P_from t e) ∨ J_lo t (P_from t e) ≤ P_band t (P_from t e) (cl (J_prev t) (P_from t e) i) ∧ P_Q (J_prev t) (P_from t e) (P_band t (P_from t e) (cl (J_prev t) (P_from t e) i)) = P_Q (J_prev t) (P_from t e) (cl (J_prev t) (P_from t e) i))
    rw [sum_comm, ← hi.2, band, (this.2.resolve_left ((h2.trans hi.2.ge).trans this.1).not_gt).2]
    --> ⊢ ∑ y ∈ range (P_mixed t (P_from t e)), ∑ x_1 ∈ range (P_k (t + 1)), ∑ x_2 ∈ range (P_Q (J_prev t) (P_from t e) (cl (J_prev t) (P_from t e) i)), ↑(L.digit (Q1 t (P_from t e) i) x_2 (z x (P_from t e, i, y) x_1)) ^ 2 ≤ …
    rfl
  --> x : Θ;  x✝¹ : Ix;  c : ℕ;  x✝ : c < P_k (t + 1);  e j r : ℕ;  hb : (e, j, r) ∈ live2 t  ⊢ (long)
  · simp only [sum_lin H ht hb, sum_product, ← sum_add_distrib, Int.cast_sum, sum_div, mul_sum, (key hb).2.2.2.1, bits_datom hR]
    refine sum_congr rfl fun u hu => digits hL (key hb).2.2.2.2.1 fun q hq => ?_
    --> u : ℕ;  hu : u ∈ range (P_mixed t (P_from t e));  q : ℕ;  hq : q < Q1 t (P_from t e) j  ⊢ (long)
    rw [Layout.wl]
    split_ifs with h
    --> h : LiveL t (e, band t (P_from t e) j, r, u) q  ⊢ (long)
    · simp only [xL, unit2, pow_add (2 : ℝ) (d2 ..), pow_add (2 : ℝ) (P_sl ..)]
      generalize 512 = n
      --> n : ℕ  ⊢ (long)
      field_simp; ring
    --> h : ¬LiveL t (e, band t (P_from t e) j, r, u) q
    --> ⊢ J_coef (J_kind t) e r u * (P_U (t + 1) * unit (J_prev t) (P_from t e) j) * 2 ^ (25 * q) + 0 * (P_U (t + 1) * unit2 t e j / 2 ^ d2 t e j) = P_U (t + 1) * unit2 t e j * ↑0 / 2 ^ d2 t e j
    · simp [show J_coef (J_kind t) e r u = 0 from not_not.1 fun e => h ⟨mem_range.1 hu, e, j, mem_live2.1 hb, rfl, hq⟩]
  --> b : Ix;  x✝ : b ∈ live2 t
  --> ⊢ 0.99999 * (0.99999 * 0 b + cost (Pr_tau (Pr_run t) * ↑(P_G (Pr_run t))) (P_wR (2 * t)) (#(addrs P_wlo (2 * t))) (1 / 2 ^ 23) * (P_N1 t (P_from t b.1) (band t (P_from t b.1) b.2.1) * (P_U (t + 1) * unit2 t b.1 b.2.1 / 2 ^ d2 t b.1 b.2.1) ^ 2)) + Pr_cost t 1 (P_R (3 * t + 1)) 23 (P_lo (3 * t + 1 + 1) - P_lo (3 * t + 1)) * (1 * (if False then 0 else P_U (t + 1) * unit2 t b.1 b.2.1) ^ 2) ≤ …
  · have : Pr_unit2 t b.1 (cl (J_prev t) (P_from t b.1) b.2.1) = P_U (t + 1) * unit2 t b.1 b.2.1 := rfl
    have hτ := h.1
    --> hτ : 1 ≤ Pr_tau (Pr_run t)
    have h0 := (H.pos t ht).1 _ (key ‹_›).1 _ (key ‹_›).2.2.1
    --> h0 : 0 ≤ P_N1 t (P_from t b.1) (band t (P_from t b.1) b.2.1)
    have h1 : 0 ≤ Pr_w t 0 := by unfold Pr_w Pr_cost; /-> ⊢ 0 ≤ ↑(P_wR (2 * t + 0)) * (Pr_tau (Pr_run t) * ↑(P_G (Pr_run t)) + 1) / 2 + 25600000 * ↑(P_wlo (2 * t + 0 + 1) - P_wlo (2 * t + 0)) / 4 ^ 23 -/ positivity
    rw [cost_eq, Pr_debt, this, if_neg (mem_live2.1 ‹_›).2.2.2.not_gt]
    --> ⊢ 0.99999 * (0.99999 * 0 b + Pr_cost t (P_G (Pr_run t)) (P_wR (2 * t)) 23 (P_wlo (2 * t + 1) - P_wlo (2 * t)) * …) + … ≤ (Pr_w t 0 * P_N1 t (P_from t b.1) (P_band t (P_from t b.1) …) / 4 ^ P_d2 t b.1 (P_band t (P_from t b.1) (cl (J_prev t) (P_from t b.1) b.2.1)) + Pr_z t 1) * (P_U (t + 1) * unit2 t b.1 b.2.1) ^ 2
    change _ * (_ * 0 + Pr_w t 0 * _) + Pr_z t 1 * _ ≤ _
    --> ⊢ 0.99999 * (0.99999 * 0 + Pr_w t 0 * …) + Pr_z t 1 * … ≤ …
    grw [mul_le_of_le_one_left (a := 0.99999) (by positivity) (by norm_num), div_pow, pow_right_comm, d2, band]
    exact le_of_eq (by norm_num; /-> ⊢ Pr_w t 0 * (… * (… / 4 ^ P_d2 t b.1 (P_band t (P_from t b.1) (cl (J_prev t) (P_from t b.1) b.2.1)))) + Pr_z t 1 * (P_U (t + 1) * unit2 t b.1 b.2.1) ^ 2 = (Pr_w t 0 * P_N1 t (P_from t b.1) (P_band t (P_from t b.1) (cl (J_prev t) (P_from t b.1) b.2.1)) / 4 ^ P_d2 t b.1 (P_band t (P_from t b.1) (cl (J_prev t) (P_from t b.1) b.2.1)) + Pr_z t 1) * (P_U (t + 1) * unit2 t b.1 b.2.1) ^ 2 -/ ring)

theorem stage4 [Nonempty (live (t + 1))] {G} {y : Θ → Ix → ℕ → ℝ} (hG : Pr_live (J_prev t) = 0 → G = 0)
    (h : CovF (Pr_tau (Pr_run t)) (Pr_eta (Pr_run t)) l v₀ st (live (t + 1)) (P_k (t + 1)) (fun x b c => Pr_unit (t + 1) b.1 (cls (t + 1) b) * y x b c) G
      fun b => 0.99999 * Pr_slack t b.1 (cls (t + 1) b) + Pr_w t 1 * (P_N2 t b.1 * (Pr_unit (t + 1) b.1 (cls (t + 1) b) / 2 ^ P_d (t + 1) b.1 (cls (t + 1) b)) ^ 2))
    (s : Reads 1 l l' (fun x => part (d x) (γ x)) (pages P_lo (3 * t + 2))) :
    CovF (Pr_tau (Pr_run t)) (Pr_eta (Pr_run t)) l' v₀ st _ (P_k (t + 1)) (fun x b c => Pr_unit (t + 1) b.1 (cls (t + 1) b) *
      (rnd (y x b c) (Rn_bits (part (d x) (γ x)) (L.pos3 t b c) / 2 ^ 14 * 2 ^ 14) +
        P_w (t + 1) b.1 (cls (t + 1) b) * (Rn_noise (part (d x) (γ x)) (L.pos3 t b c) - 256) : ℤ)) ((0.99999 : ℝ) • G + source t) (credit (t + 1)) := by
  obtain ⟨m, s1, s2⟩ := (s.dither (.inl rfl)).unzip
  --> m : Lv Θ;  s1 : Step 1 l m fun x i => (datom (part (d x) (γ x)) 1 ↑i).1
  --> s2 : Step 1 m l' fun x i => (datom (part (d x) (γ x)) 1 ↑i).2
  have ⟨hm, hi⟩ := hL.pos3 t ht
  --> hm : ∀ (b : Ix) (c : ℕ), b ∈ live (t + 1) ∧ c < P_k (t + 1) → 256 * P_lo (3 * t + 2) ≤ L.pos3 t b c ∧ L.pos3 t b c < 256 * P_lo (3 * t + 2 + 1)
  --> hi : ∀ (b : Ix) (c : ℕ) (b' : Ix) (c' : ℕ), b ∈ live (t + 1) ∧ c < P_k (t + 1) → b' ∈ live (t + 1) ∧ c' < P_k (t + 1) → L.pos3 t b c = L.pos3 t b' c' → b = b' ∧ c = c'
  have hτ := h.1
  --> hτ : 1 ≤ Pr_tau (Pr_run t)
  have hη := h.2
  --> hη : 0 < Pr_eta (Pr_run t)
  have hl (b : live (t + 1)) (c : range (P_k (t + 1))) := And.intro b.2 (mem_range.1 c.2)
  --> hl : ∀ (b : ↥(live (t + 1))) (c : ↥(range (P_k (t + 1)))), ↑b ∈ live (t + 1) ∧ ↑c < P_k (t + 1)
  have h0 (n I : ℕ) : 0 ≤ Pr_src t n I := le_max_of_le_right (by positivity)
  have h1 (b : live (t + 1)) := And.intro (slack_pos H ht (mem_live.1 b.2).1 (mem_live.1 b.2).2.1) ((H.pos t ht).2 _ (mem_live.1 b.2).1).1
  --> h1 : ∀ (b : ↥(live (t + 1))), 0 < Pr_slack t (↑b).1 (cls (t + 1) ↑b) ∧ 0 ≤ P_N2 t (↑b).1
  have ⟨h2, h3⟩ : 0 ≤ Pr_w t 1 ∧ 0 ≤ Pr_z t 2 := by unfold Pr_w Pr_z Pr_cost; /-> ⊢ 0 ≤ ↑(P_wR (2 * t + 1)) * (Pr_tau (Pr_run t) * ↑(P_G (Pr_run t)) + 1) / 2 + 25600000 * ↑(P_wlo (2 * t + 1 + 1) - P_wlo (2 * t + 1)) / 4 ^ 23 ∧ 0 ≤ ↑(if 2 = 2 then 1 else P_R (3 * t + 2)) * (Pr_tau (Pr_run t) * ↑1 + 1) / 2 + 25600000 * ↑(P_lo (3 * t + 2 + 1) - P_lo (3 * t + 2)) / 4 ^ if 2 = 2 then 16 else 23 -/ constructor <;> positivity
  obtain ⟨a, ha, e⟩ : ∃ a, MixOK (Pr_tau (Pr_run t)) (P_k (t + 1)) a (if Pr_live (J_prev t) = 0 then Pr_b t else P_k (t + 1) - 2 * Pr_tau (Pr_run t) - 2) ∧ a • G = G := by
    have ⟨h4, _⟩ := h1 (Classical.arbitrary _)
    --> h4 : 0 < Pr_slack t (↑(Classical.arbitrary ↥(live (t + 1)))).1 (cls (t + 1) ↑(Classical.arbitrary ↥(live (t + 1))))
    --> right✝ : 0 ≤ P_N2 t (↑(Classical.arbitrary ↥(live (t + 1)))).1
    have := sub_pos.1 (pos_of_mul_pos_left ((h0 ..).trans_lt (sub_pos.1 h4)) (sq_nonneg _))
    --> this : Pr_w t 1 * P_N2 t (↑(Classical.arbitrary ↥(live (t + 1)))).1 / 4 ^ P_d (t + 1) (↑(Classical.arbitrary ↥(live (t + 1)))).1 (cls (t + 1) ↑(Classical.arbitrary ↥(live (t + 1)))) + Pr_z t 2 < (if Pr_live (J_prev t) = 0 then Pr_b t else ↑(P_k (t + 1)) - 2 * Pr_tau (Pr_run t) - 2) * 1024 * ↑(P_w (t + 1) (↑(Classical.arbitrary ↥(live (t + 1)))).1 (cls (t + 1) ↑(Classical.arbitrary ↥(live (t + 1))))) ^ 2
    have := pos_of_mul_pos_left (pos_of_mul_pos_left (this.trans_le' (by positivity)) (sq_nonneg _)) (by simp)
    --> this : 0 < if Pr_live (J_prev t) = 0 then Pr_b t else ↑(P_k (t + 1)) - 2 * Pr_tau (Pr_run t) - 2
    split_ifs at this ⊢ with e
    --> e : Pr_live (J_prev t) = 0;  this : 0 < Pr_b t
    --> ⊢ ∃ a, MixOK (Pr_tau (Pr_run t)) (↑(P_k (t + 1))) a (Pr_b t) ∧ a • G = G
    exacts [⟨_, mixOK H.mix hτ this, by simp [hG e]⟩, ⟨1, .crude hτ this, one_smul ..⟩]
  refine (Cov.noise (h.entrywise (w := fun x i => (datom (part (d x) (γ x)) 1 i).1) s1 one_pos (fun b c e => mem_Ico.2 (hm b c e)) hi
    (near_floor 65536) (fun b => Pr_unit (t + 1) b.1 (cls (t + 1) b)) fun _ _ _ => rfl)
    (s2.map (.restrict₂ (e := fun b c => ⟨_, mem_image_of_mem _ (mem_Ico.2 (hm _ _ (hl b c)))⟩)
      fun b b' c c' e => by simpa using hi _ _ _ _ (hl b c) (hl b' c') (by simpa using e)))
    (sub1_noise H.rand) (by rwa [Fintype.card_coe, card_range]) (fun b => Pr_unit (t + 1) b.1.1 (cls (t + 1) b) * P_w (t + 1) b.1.1 (cls (t + 1) b))
    (fun b => Pr_src t b.1.1 (cls (t + 1) b)) _ (fun b => ⟨?_, ?_⟩) fun _ => h0 ..).congr (fun x => ?_) (by simp [smul_comm a, e, source, abs_of_nonneg, h0]) rfl
  --> b : ↥(live (t + 1))  ⊢ (long)
  · have ⟨_, _⟩ := h1 b
    --> left✝ : 0 < Pr_slack t (↑b).1 (cls (t + 1) ↑b);  right✝ : 0 ≤ P_N2 t (↑b).1  ⊢ (long)
    have e {x : ℝ} (hx : 0 ≤ x) : 0.99999 * x ≤ x := by linarith
    dsimp only
    rw [show ((65536 : ℕ) : ℝ) = 2 ^ 16 by norm_num, cost_eq]
    change _ + a * (_ + Pr_z t 2 * _) ≤ _
    grw [ha.le_one, e (by positivity), e (by positivity), Pr_slack, div_pow, pow_right_comm, show (2 : ℝ) ^ 2 = 4 by norm_num]
    exact le_of_eq (by ring)
  --> b : ↥(live (t + 1))
  --> ⊢ ↑(Fintype.card ↥(range (P_k (t + 1)))) * 0.2 * (Pr_unit (t + 1) (↑b).1 (cls (t + 1) ↑b) * ↑(P_w (t + 1) (↑b).1 (cls (t + 1) ↑b))) ^ 2 ≤ credit (t + 1) ↑b + Pr_eta (Pr_run t) * Pr_src t (↑b).1 (cls (t + 1) ↑b)
  · grw [Fintype.card_coe, card_range, Pr_src, ← le_max_right, mul_div_cancel₀ _ hη.ne']
    --> ⊢ ↑(P_k (t + 1)) * 0.2 * … ≤ credit (t + 1) ↑b + (↑(P_k (t + 1)) * 0.2 * ↑(P_w (t + 1) (↑b).1 (cls (t + 1) ↑b)) ^ 2 + |Pr_res (t + 1)|) * Pr_unit (t + 1) (↑b).1 (cls (t + 1) ↑b) ^ 2
    change _ ≤ _ * Pr_unit _ _ (cls _ _) ^ 2 + _
    --> ⊢ … ≤ -|Pr_res (t + 1)| * … + (↑(P_k (t + 1)) * 0.2 * ↑(P_w (t + 1) (↑b).1 (cls (t + 1) ↑b)) ^ 2 + |Pr_res (t + 1)|) * Pr_unit (t + 1) (↑b).1 (cls (t + 1) ↑b) ^ 2
    linarith
  --> x : Θ  ⊢ (long)
  · ext b c
    --> b : ↥(live (t + 1));  c : ↥(range (P_k (t + 1)))  ⊢ (long)
    have : Pr_unit (t + 1) b.1.1 (cls (t + 1) b) ≠ 0 := mul_ne_zero (H.unit _ (by omega)) (by simp)
    simp [this, rnd, Prob.noise, datom, sample_atom, atom_fst, show ∀ x : ℝ, x * 16384 / 2 ^ 30 = x / 65536 by intro; /-> ⊢ x✝ * 16384 / 2 ^ 30 = x✝ / 65536 -/ ring]
    ring

theorem stage3 [Nonempty (live (t + 1))] {G} (hG : ∀ x, L.Good (d x) (γ x) t) (h0 : Pr_live (J_prev t) = 0 → G = 0)
    (hz : ∀ x, L.z2 (d x) (γ x) t (L.z1 (d x) (γ x) t (L.z (d x) (γ x) (J_prev t))) = z x)
    (h : CovF (Pr_tau (Pr_run t)) (Pr_eta (Pr_run t)) l v₀ st (live2 t) (P_k (t + 1)) (fun x b c => P_U (t + 1) * unit2 t b.1 b.2.1 * z x b c) G
      fun b => Pr_debt t b.1 (cl (J_prev t) (P_from t b.1) b.2.1))
    (s1 : Reads (P_G (Pr_run t)) l l' (fun x => part (d x) 64) (pages P_wlo (2 * t + 1)))
    (s2 : Reads 1 l' l'' (fun x => part (d x) (γ x)) (pages P_lo (3 * t + 2))) :
    CovF (Pr_tau (Pr_run t)) (Pr_eta (Pr_run t)) l'' v₀ st _ (P_k (t + 1))
      (fun x b c => Pr_unit (t + 1) b.1 (cls (t + 1) b) * L.z3 (d x) (γ x) t (z x) b c) (through _ (bigM t) G + source t) (credit (t + 1)) := by
  have hR := (H.wlo (2 * t + 1) (by omega)).2
  --> hR : P_wR (2 * t + 1) = 1 ∨ P_wR (2 * t + 1) = 256
  have hU := H.unit (t + 1) (by omega)
  --> hU : P_U (t + 1) ≠ 0
  have hQ {e j : ℕ} (he : e < P_edges t) (hj : j < reach t e) : 0 < Q2 t e j ↔ J_lo t (P_from t e) ≤ cl (J_prev t) (P_from t e) j := by
    have := (H.edge t ht e he).2.2.2.2 _ ((reach_iff (j := j) H ht he).1 hj).2
    --> this : if cl (J_prev t) (P_from t e) j < J_lo t (P_from t e) then P_Q2 t e (P_band t (P_from t e) (cl (J_prev t) (P_from t e) j)) = 0 else 0 < P_Q2 t e (P_band t (P_from t e) (cl (J_prev t) (P_from t e) j))
    rw [Q2, band]; clear * - this; /-> ⊢ 0 < P_Q2 t e (P_band t (P_from t e) (cl (J_prev t) (P_from t e) j)) ↔ … -/ grind
  refine stage4 H ht hL (fun e => by simp [h0 e]) ?_ s2
  rw [Pr_w, ← cost_eq]
  refine (h.map (bigM t) (push H ht h.1)).round (w := fun x => datom (part (d x) 64) _) (s1.dither hR) (by omega) (fun b _ => (b.1, b.2.1))
    (fun ρ => {e ∈ range (P_edges t) | P_to t e = ρ.1}.sigma fun e => (range (reach t e)).sigma fun j => range (Q2 t e j))
    (fun ρ m => LiveB t (m.1, ρ.2, m.2.1) m.2.2) _ _ (fun x b c m => L.digit (Q2 t m.1 m.2.1) m.2.2 (z x (m.1, m.2.1, b.2.2) c))
    _ _ (fun b hb => ((H.pos t ht).2 _ (mem_live.1 hb).1).1)
    (fun _ _ _ e => ⟨mem_Ico.2 ((hL.posB t ht).mem _ _ e), near_rounds (hL.roundB t ht _ _ e), fun _ _ => rfl⟩)
    (fun _ _ ⟨_, _, _⟩ h1 ⟨_, _, _⟩ h2 h h' e => ?_) (fun x x' r b hb c hc m hm e => ?_) (fun x b hb _ => ?_) fun x ⟨n, i, r⟩ hb c _ => ?_
  --> x✝³ x✝² : ℕ × ℕ;  x✝¹ x✝ : (_ : ℕ) × (_ : ℕ) × ℕ
  --> h1 : ⟨fst✝³, ⟨fst✝², snd✝¹⟩⟩ ∈ {e ∈ range (P_edges t) | P_to t e = x✝³.1}.sigma fun e => (range (reach t e)).sigma fun j => range (Q2 t e j)
  --> h : LiveB t (⟨fst✝³, ⟨fst✝², snd✝¹⟩⟩.fst, x✝³.2, ⟨fst✝³, ⟨fst✝², snd✝¹⟩⟩.snd.fst) ⟨fst✝³, ⟨fst✝², snd✝¹⟩⟩.snd.snd
  --> h2 : ⟨fst✝¹, ⟨fst✝, snd✝⟩⟩ ∈ {e ∈ range (P_edges t) | P_to t e = x✝².1}.sigma fun e => (range (reach t e)).sigma fun j => range (Q2 t e j)
  --> h' : LiveB t (⟨fst✝¹, ⟨fst✝, snd✝⟩⟩.fst, x✝².2, ⟨fst✝¹, ⟨fst✝, snd✝⟩⟩.snd.fst) ⟨fst✝¹, ⟨fst✝, snd✝⟩⟩.snd.snd
  --> e : L.posB t (⟨fst✝³, ⟨fst✝², snd✝¹⟩⟩.fst, x✝³.2, ⟨fst✝³, ⟨fst✝², snd✝¹⟩⟩.snd.fst) ⟨fst✝³, ⟨fst✝², snd✝¹⟩⟩.snd.snd = L.posB t (⟨fst✝¹, ⟨fst✝, snd✝⟩⟩.fst, x✝².2, ⟨fst✝¹, ⟨fst✝, snd✝⟩⟩.snd.fst) ⟨fst✝¹, ⟨fst✝, snd✝⟩⟩.snd.snd
  --> ⊢ x✝³ = x✝² ∧ ⟨fst✝³, ⟨fst✝², snd✝¹⟩⟩ = ⟨fst✝¹, ⟨fst✝, snd✝⟩⟩
  · have := (hL.posB t ht).inj _ _ _ _ h h' e
    --> this : (⟨fst✝³, ⟨fst✝², snd✝¹⟩⟩.fst, x✝³.2, ⟨fst✝³, ⟨fst✝², snd✝¹⟩⟩.snd.fst) = (⟨fst✝¹, ⟨fst✝, snd✝⟩⟩.fst, x✝².2, ⟨fst✝¹, ⟨fst✝, snd✝⟩⟩.snd.fst) ∧ ⟨fst✝³, ⟨fst✝², snd✝¹⟩⟩.snd.snd = ⟨fst✝¹, ⟨fst✝, snd✝⟩⟩.snd.snd
    obtain ⟨e, ⟨⟩⟩ := this
    --> h1 : ⟨fst✝³, ⟨fst✝², snd✝⟩⟩ ∈ …
    --> h : LiveB t (⟨fst✝³, ⟨fst✝², snd✝⟩⟩.fst, x✝³.2, ⟨fst✝³, ⟨fst✝², snd✝⟩⟩.snd.fst) ⟨fst✝³, ⟨fst✝², snd✝⟩⟩.snd.snd
    --> e✝ : L.posB t (⟨fst✝³, ⟨fst✝², snd✝⟩⟩.fst, x✝³.2, ⟨fst✝³, ⟨fst✝², snd✝⟩⟩.snd.fst) ⟨fst✝³, ⟨fst✝², snd✝⟩⟩.snd.snd = L.posB t (⟨fst✝¹, ⟨fst✝, snd✝⟩⟩.fst, x✝².2, ⟨fst✝¹, ⟨fst✝, snd✝⟩⟩.snd.fst) ⟨fst✝¹, ⟨fst✝, snd✝⟩⟩.snd.snd
    --> e : (⟨fst✝³, ⟨fst✝², snd✝⟩⟩.fst, x✝³.2, ⟨fst✝³, ⟨fst✝², snd✝⟩⟩.snd.fst) = …
    --> ⊢ x✝³ = x✝² ∧ ⟨fst✝³, ⟨fst✝², snd✝⟩⟩ = ⟨fst✝¹, ⟨fst✝, snd✝⟩⟩
    simp only [Prod.ext_iff] at e
    --> e : fst✝³ = fst✝¹ ∧ x✝³.2 = x✝².2 ∧ fst✝² = fst✝
    obtain ⟨rfl, e, rfl⟩ := e
    --> h1 : ⟨fst✝¹, ⟨fst✝, snd✝⟩⟩ ∈ …
    --> h : LiveB t (⟨fst✝¹, ⟨fst✝, snd✝⟩⟩.fst, x✝³.2, ⟨fst✝¹, ⟨fst✝, snd✝⟩⟩.snd.fst) ⟨fst✝¹, ⟨fst✝, snd✝⟩⟩.snd.snd
    --> e✝ : x✝³.2 = x✝².2
    --> e : L.posB t (⟨fst✝¹, ⟨fst✝, snd✝⟩⟩.fst, x✝³.2, ⟨fst✝¹, ⟨fst✝, snd✝⟩⟩.snd.fst) ⟨fst✝¹, ⟨fst✝, snd✝⟩⟩.snd.snd = L.posB t (⟨fst✝¹, ⟨fst✝, snd✝⟩⟩.fst, x✝².2, ⟨fst✝¹, ⟨fst✝, snd✝⟩⟩.snd.fst) ⟨fst✝¹, ⟨fst✝, snd✝⟩⟩.snd.snd
    --> ⊢ x✝³ = x✝² ∧ ⟨fst✝¹, ⟨fst✝, snd✝⟩⟩ = ⟨fst✝¹, ⟨fst✝, snd✝⟩⟩
    simp [Prod.ext_iff] at h1 h2 ⊢
    --> h1 : (fst✝¹ < P_edges t ∧ P_to t fst✝¹ = x✝³.1) ∧ fst✝ < reach t fst✝¹ ∧ snd✝ < Q2 t fst✝¹ fst✝
    --> h2 : (fst✝¹ < P_edges t ∧ P_to t fst✝¹ = x✝².1) ∧ fst✝ < reach t fst✝¹ ∧ snd✝ < Q2 t fst✝¹ fst✝
    --> ⊢ x✝³.1 = x✝².1 ∧ x✝³.2 = x✝².2
    omega
  --> x x' : Θ;  r : l.r x x';  b : Ix;  hb : b ∈ live (t + 1);  c : ℕ;  hc : c < P_k (t + 1)
  --> m : (_ : ℕ) × (_ : ℕ) × ℕ
  --> hm : m ∈ {e ∈ range (P_edges t) | P_to t e = (b.1, b.2.1).1}.sigma fun e => (range (reach t e)).sigma fun j => range (Q2 t e j)
  --> e : LiveB t (m.fst, (b.1, b.2.1).2, m.snd.fst) m.snd.snd
  --> ⊢ ↑(L.digit (Q2 t m.fst m.snd.fst) m.snd.snd (z x (m.fst, m.snd.fst, b.2.2) c)) = ↑(L.digit (Q2 t m.fst m.snd.fst) m.snd.snd (z x' (m.fst, m.snd.fst, b.2.2) c))
  · simp at hm
    --> hm : (m.fst < P_edges t ∧ P_to t m.fst = b.1) ∧ m.snd.fst < reach t m.fst ∧ m.snd.snd < Q2 t m.fst m.snd.fst
    have := h.agree r (b := (m.1, m.2.1, b.2.2)) (mem_live2.2 ⟨e.1, e.2.2.1, by rw [hm.1.2]; exact (mem_live.1 hb).2.2, (hQ e.1 e.2.2.1).1 e.2.2.2.2.1.pos⟩) hc
    --> this : P_U (t + 1) * unit2 t (m.fst, m.snd.fst, b.2.2).1 (m.fst, m.snd.fst, b.2.2).2.1 * ↑(z x (m.fst, m.snd.fst, b.2.2) c) = P_U (t + 1) * unit2 t (m.fst, m.snd.fst, b.2.2).1 (m.fst, m.snd.fst, b.2.2).2.1 * ↑(z x' (m.fst, m.snd.fst, b.2.2) c)
    simp [hU, unit, unit2] at this
    --> this : z x (m.fst, m.snd.fst, b.2.2) c = z x' (m.fst, m.snd.fst, b.2.2) c
    rw [this]
  --> x : Θ;  b : Ix;  hb : b ∈ live (t + 1)
  --> ⊢ ∃ J e, (∀ b' ∈ live (t + 1), ∀ c' < P_k (t + 1), (b'.1, b'.2.1) = (b.1, b.2.1) → ∃ j, (j, c') ∈ J ∧ e j = b') ∧ ∑ j ∈ J, ∑ m ∈ {e ∈ range (P_edges t) | P_to t e = (b.1, b.2.1).1}.sigma fun e => (range (reach t e)).sigma fun j => range (Q2 t e j), ↑(L.digit (Q2 t m.fst m.snd.fst) m.snd.snd (z x (m.fst, m.snd.fst, (e j.1).2.2) j.2)) ^ 2 ≤ P_N2 t b.1
  · refine ⟨range (P_slots (t + 1) b.1) ×ˢ range (P_k (t + 1)), (b.1, b.2.1, ·),
      fun ⟨_, _, r⟩ hb c hc h => ⟨r, by cases h; simp [hc, P_slots, (mem_live.1 hb).2.2]⟩, le_trans ?_ ((hG x).big _ (mem_live.1 hb).1)⟩
    --> ⊢ ∑ j ∈ range (P_slots (t + 1) b.1) ×ˢ range (P_k (t + 1)), ∑ m ∈ …, ↑(L.digit (Q2 t m.fst m.snd.fst) m.snd.snd (z x (m.fst, m.snd.fst, ((fun x => (b.1, b.2.1, x)) j.1).2.2) j.2)) ^ 2 ≤ ∑ e ∈ range (P_edges t) with P_to t e = b.1, ∑ j ∈ range (reach t e), ∑ r ∈ range (P_slots (t + 1) b.1), ∑ c ∈ range (P_k (t + 1)), L.sq (Q2 t e j) (L.z2 (d x) (γ x) t (L.z1 (d x) (γ x) t (L.z (d x) (γ x) (J_prev t))) (e, j, r) c)
    simp only [sum_sigma, hz, Layout.sq, ← sum_product' _ (range (P_k _)), sum_comm (s := _ ×ˢ _), le_refl]
  --> x : Θ;  x✝¹ : Ix;  c : ℕ;  x✝ : c < P_k (t + 1);  n i r : ℕ;  hb : (n, i, r) ∈ live (t + 1)  ⊢ (long)
  · simp only [sum_big hb, sum_sigma, ← sum_add_distrib, Int.cast_sum, sum_div, mul_sum, bits_datom hR]
    refine sum_congr rfl fun e he => sum_congr rfl fun j hj => ?_
    --> e : ℕ;  he : e ∈ {x ∈ range (P_edges t) | P_to t x = n};  j : ℕ;  hj : j ∈ range (reach t e)
    --> ⊢ (long)
    simp only [mem_filter, mem_range] at he hj
    --> he : e < P_edges t ∧ P_to t e = n;  hj : j < reach t e  ⊢ (long)
    obtain ⟨he, rfl⟩ := he
    --> he : e < P_edges t;  hb : (P_to t e, i, r) ∈ live (t + 1)  ⊢ (long)
    simp only [← hQ he hj]
    obtain h1 | h1 := (Q2 t e j).eq_zero_or_pos
    --> h1 : Q2 t e j = 0  ⊢ (long)
    · simp [h1]
    --> h1 : Q2 t e j > 0  ⊢ (long)
    refine digits hL h1 fun q hq => ?_
    --> q : ℕ;  hq : q < Q2 t e j  ⊢ (long)
    by_cases h : LiveB t (e, i, j) q <;> simp only [Layout.wb, h, ↓reduceIte]
    --> h : LiveB t (e, i, j) q  ⊢ (long)
    · rw [if_pos (by exact ⟨h1, h.2.2.2.1⟩)]
      simp only [xB, Pr_unit, unit, d3, cl, cls, pow_add]
      field_simp; ring
    --> h : ¬LiveB t (e, i, j) q
    --> ⊢ (if 0 < Q2 t e j ∧ cl (J_prev t) (P_from t e) j < J_keep t e (cl (t + 1) (P_to t e) i) then L_view (J_view (J_kind t) e) i j else 0) * (P_U (t + 1) * unit2 t e j) * 2 ^ (25 * q) + 0 * (Pr_unit (t + 1) (P_to t e) (cls (t + 1) (P_to t e, i, r)) / 2 ^ P_d (t + 1) (P_to t e) (cls (t + 1) (P_to t e, i, r))) = Pr_unit (t + 1) (P_to t e) (cls (t + 1) (P_to t e, i, r)) * ↑0 / 2 ^ d3 t (P_to t e) i
    · rw [ite_eq_right_iff.2 fun k => not_not.1 fun e => h ⟨he, (mem_live.1 hb).2.1, hj, by exact k.2, hq, e⟩]
      --> ⊢ 0 * (P_U (t + 1) * unit2 t e j) * 2 ^ (25 * q) + … = …
      simp

theorem Covers.step {l : ℕ → Lv Θ} (h : Covers (Pr_tau (Pr_run t)) (Pr_eta (Pr_run t)) (l (6 * t)) v₀ L d γ (J_prev t)) (hG : ∀ x, L.Good (d x) (γ x) t)
    (hT : 200 ≤ Pr_T (Pr_run t)) (hs : Layers l d γ t) : Covers (Pr_tau (Pr_run t)) (Pr_eta (Pr_run t)) (l (6 * (t + 1))) (v₀ - Pr_T (Pr_run t) ^ (-Pr_tau (Pr_run t))) L d γ (t + 1) := by
  have s (j : Fin 6) := hs j j.2
  --> s : ∀ (j : Fin 6), Reads (if ↑j = 2 ∨ ↑j = 4 then P_G (Pr_run t) else 1) (l (6 * t + ↑j)) (l (6 * t + ↑j + 1)) (fun x => part (d x) (if ↑j = 2 ∨ ↑j = 4 then 64 else γ x)) (keys t ↑j)
  cases isEmpty_or_nonempty (live (t + 1))
  --> h✝ : IsEmpty ↥(live (t + 1))
  · have (j : Fin 7) : (l (6 * t)).Le (l (6 * t + j)) := j.induction .refl fun j h => h.trans (s j).toLe
    exact .empty h.1 h.2 ((h.skip (this 6)).imp id (sub_le_self _ (by positivity))).base
  --> h✝ : Nonempty ↥(live (t + 1))
  have h1 := stage1 H ht hL hT h (fun e => not_isEmpty_of_nonempty (live (t + 1)) (dead H ht e _)) (s 0) (s 1)
  --> h1 : CovF (Pr_tau (Pr_run t)) (Pr_eta (Pr_run t)) (l (6 * t + ↑1 + 1)) (v₀ - Pr_T (Pr_run t) ^ (-Pr_tau (Pr_run t))) (Pr_weak (t + 1) = 0) (live1 t) (P_k (t + 1)) (fun x b c => P_U (t + 1) * unit (J_prev t) b.1 b.2.1 * ↑(L.z1 (d x) (γ x) t (L.z (d x) (γ x) (J_prev t)) b c)) (0.99999 • |Pr_gain t| • kraus (selM t) (form (J_prev t) + kicks t)) 0
  have h2 := stage2 H ht hL hG (fun _ => rfl) h1 (s 2) (s 3)
  refine (stage3 H ht hL hG (fun e => ?_) (fun _ => rfl) h2 (s 4) (s 5)).congr (fun _ => by simp only [← L.z_succ _ _ _ (H.prev ht)]; rfl) ?_ rfl
  --> e : Pr_live (J_prev t) = 0
  --> ⊢ through (live2 t) (linM t) (0.99999 • |Pr_gain t| • kraus (selM t) (form (J_prev t) + kicks t)) = 0
  · have : IsEmpty (live (J_prev t)) := dead H ((H.prev ht).trans ht.le) e _
    simp [through, kraus, Subsingleton.elim (_ + kicks t) 0]
  --> ⊢ through (live (t + 1)) (bigM t) (through (live2 t) (linM t) (0.99999 • |Pr_gain t| • kraus (selM t) (form (J_prev t) + kicks t))) + source t = form (t + 1)
  rw [form, if_pos (H.prev ht), add_left_inj]
  --> ⊢ … = (0.99999 ^ 5 * |Pr_gain t| * ratio t ^ 2) • kraus (ops t) (form (J_prev t) + kicks t)
  generalize form _ + kicks t = G
  --> G : Matrix ↥(live (J_prev t)) ↥(live (J_prev t)) ℝ
  --> ⊢ through (live (t + 1)) (bigM t) (through (live2 t) (linM t) (0.99999 • |Pr_gain t| • kraus (selM t) G)) = … • kraus (ops t) G
  simp only [through, kraus, Matrix.mul_smul, Matrix.smul_mul, Matrix.mul_sum, Matrix.sum_mul, smul_sum]
  --> ⊢ ∑ x, 0.99999 • 0.99999 • 0.99999 • 0.99999 • 0.99999 • |Pr_gain t| • (mat (live (t + 1)) (live2 t) (bigM t) * (mat (live2 t) (live1 t) (linM t) * (selM t x * G * (selM t x)ᵀ) * (mat (live2 t) (live1 t) (linM t))ᵀ) * (mat (live (t + 1)) (live2 t) (bigM t))ᵀ) = ∑ x, … • (ops t x * G * (ops t x)ᵀ)
  refine sum_congr rfl fun g _ => ?_
  --> g : ↥(range (J_gs (J_kind t)));  x✝ : g ∈ univ
  --> ⊢ 0.99999 • 0.99999 • 0.99999 • 0.99999 • 0.99999 • |Pr_gain t| • (… * (mat (live2 t) (live1 t) (linM t) * (selM t g * G * (selM t g)ᵀ) * (mat (live2 t) (live1 t) (linM t))ᵀ) * …) = … • (ops t g * G * (ops t g)ᵀ)
  have := congrArg (fun M : Matrix (live (t + 1)) (live (J_prev t)) ℝ => M * G * Mᵀ) (op_eq H ht g)
  --> this : mat (live (t + 1)) (live2 t) (bigM t) * (mat (live2 t) (live1 t) (linM t) * selM t g) * G * (mat (live (t + 1)) (live2 t) (bigM t) * (mat (live2 t) (live1 t) (linM t) * selM t g))ᵀ = ratio t • mat (live (t + 1)) (live (J_prev t)) (op t ↑g) * G * (ratio t • mat (live (t + 1)) (live (J_prev t)) (op t ↑g))ᵀ
  simp only [transpose_mul, Matrix.mul_assoc, transpose_smul, Matrix.mul_smul, Matrix.smul_mul, ops] at this ⊢
  --> this : … * (mat (live2 t) (live1 t) (linM t) * (selM t g * (G * ((selM t g)ᵀ * ((mat (live2 t) (live1 t) (linM t))ᵀ * (mat (live (t + 1)) (live2 t) (bigM t))ᵀ))))) = ratio t • ratio t • (… * (G * (mat (live (t + 1)) (live (J_prev t)) (op t ↑g))ᵀ))
  --> ⊢ 0.99999 • 0.99999 • 0.99999 • 0.99999 • 0.99999 • |Pr_gain t| • (… * (mat (live2 t) (live1 t) (linM t) * (selM t g * (G * ((selM t g)ᵀ * ((mat (live2 t) (live1 t) (linM t))ᵀ * …)))))) = … • (mat (live (t + 1)) (live (J_prev t)) (op t ↑g) * (G * (mat (live (t + 1)) (live (J_prev t)) (op t ↑g))ᵀ))
  rw [this]
  --> ⊢ 0.99999 • 0.99999 • 0.99999 • 0.99999 • 0.99999 • |Pr_gain t| • ratio t • ratio t • … = (0.99999 ^ 5 * |Pr_gain t| * ratio t ^ 2) • (mat (live (t + 1)) (live (J_prev t)) (op t ↑g) * (G * (mat (live (t + 1)) (live (J_prev t)) (op t ↑g))ᵀ))
  module

end
end Kag.Prob
end

section -- Prob.Tests
/-! Markov's inequality: the tests on the sketches bound the forms. -/
namespace Kag.Prob
noncomputable section
open Finset Numerics Chance Matrix VM
set_option maxHeartbeats 300000

variable {L : Layout} {a t s u p : ℕ}

def wins (L : Layout) := {d | ∀ a < P_runs, L.Pass d a}

def game (L : Layout) (a : ℕ) : Game (wins L) (P_G a) (List ℕ × ℕ) (Fin 2 → Atom) :=
  ⟨fun d γ => pair (part d γ), fun n => keys (n / 6) (n % 6), fun n => n % 6 = 2 ∨ n % 6 = 4, 6 * J_T⟩

theorem layers (ψ) (ht : t < J_T) (h : max (P_G a) 1 = P_G (Pr_run t)) : Layers ((game L a).lv ψ) (·.1.1) (·.2.1) t := fun j hj => by
  --> ⊢ Reads (if j = 2 ∨ j = 4 then P_G (Pr_run t) else 1) ((game L a).lv ψ (6 * t + j)) ((game L a).lv ψ (6 * t + j + 1)) (fun x => part ((fun x => ↑x.1) x) (if j = 2 ∨ j = 4 then 64 else (fun x => ↑x.2) x)) (keys t j)
  have e : (6 * t + j) / 6 = t ∧ (6 * t + j) % 6 = j := by omega
  have e : (game L a).K (6 * t + j) = keys t j ∧ ((game L a).sh (6 * t + j) ↔ j = 2 ∨ j = 4) := by
    simp only [game, e, decide_eq_true_eq, and_self]
  simp only [← e.1, ← e.2, ← h]
  --> ⊢ Reads (if (game L a).sh (6 * t + j) = true then max (P_G a) 1 else 1) ((game L a).lv ψ (6 * t + j)) ((game L a).lv ψ (6 * t + j + 1)) (fun x => part (↑x.1) (if (game L a).sh (6 * t + j) = true then 64 else ↑x.2)) ((game L a).K (6 * t + j))
  exact (game L a).step ψ (by omega : 6 * t + j < 6 * J_T)

theorem pages_disj {lo : ℕ → ℕ} (h : ∀ s < u, lo s ≤ lo (s + 1)) (hs : s < t) (ht : t ≤ u) : ∀ i ∈ pages lo s, i ∉ pages lo t := by
  have : lo (s + 1) ≤ lo t := by
    induction hs with
    --> ht : s.succ ≤ u  ⊢ lo (s + 1) ≤ lo s.succ
    | refl => rfl
    --> a✝ : s.succ.le m✝;  ih : m✝ ≤ u → lo (s + 1) ≤ lo m✝;  ht : m✝.succ ≤ u  ⊢ lo (s + 1) ≤ lo m✝.succ
    | step _ ih => exact (ih (by omega)).trans (h _ ht)
  simp only [pages, mem_union, mem_product, mem_singleton, mem_Ico]
  --> ⊢ ∀ (i : List ℕ × ℕ), i.1 = [] ∧ 128 * lo s ≤ i.2 ∧ i.2 < 128 * lo (s + 1) ∨ i.1 = [0] ∧ lo s ≤ i.2 ∧ i.2 < lo (s + 1) → ¬(i.1 = [] ∧ 128 * lo t ≤ i.2 ∧ i.2 < 128 * lo (t + 1) ∨ i.1 = [0] ∧ lo t ≤ i.2 ∧ i.2 < lo (t + 1))
  grind

theorem ip_mat {S : Finset Ix} (G G' : Ix → Ix → ℝ) : ip (mat S S G) (mat S S G') = ∑ b ∈ S, ∑ c ∈ S, G b c * G' c b := by
  rw [ip, mat_mul]; /-> ⊢ (mat S S fun b c => ∑ j ∈ S, G b j * G' j c).trace = ∑ b ∈ S, ∑ c ∈ S, G b c * G' c b -/ exact sum_coe_sort S fun b => ∑ c ∈ S, G b c * G' c b

theorem exists_kraus (S S' : Finset Ix) (f : Ix → ℕ) {x : ℝ} (hx : 0 ≤ x) : ∃ T : range 16 → Matrix S' S ℝ, ∀ G G',
    ip (kraus T (mat S S G)) (mat S' S' G') =
      x * ∑ l ∈ range 16, (l + 1) * ∑ b ∈ S ∩ S' with f b = l, ∑ c ∈ S ∩ S' with f c = l, G b c * G' c b := by
  refine ⟨fun l => √(x * (l.1 + 1)) • mat S' S fun b c => if b = c then if f b = l then 1 else 0 else 0, fun G G' => ?_⟩
  --> G G' : Ix → Ix → ℝ
  --> ⊢ ip (kraus (fun l => √(x * (↑↑l + 1)) • mat S' S fun b c => if b = c then if f b = ↑l then 1 else 0 else 0) (mat S S G)) (mat S' S' G') = …
  rw [ip, kraus, sum_mul, trace_sum, ← sum_coe_sort (range 16), mul_sum]
  --> ⊢ ∑ i, ((√(x * (↑↑i + 1)) • mat S' S fun b c => if b = c then if f b = ↑i then 1 else 0 else 0) * mat S S G * (√(x * (↑↑i + 1)) • mat S' S fun b c => if b = c then if f b = ↑i then 1 else 0 else 0)ᵀ * mat S' S' G').trace = ∑ i, x * ((↑↑i + 1) * ∑ b ∈ S ∩ S' with f b = ↑i, ∑ c ∈ S ∩ S' with f c = ↑i, G b c * G' c b)
  refine sum_congr rfl fun l _ => ?_
  --> l : ↥(range 16);  x✝ : l ∈ univ
  --> ⊢ ((√(x * (↑↑l + 1)) • mat S' S fun b c => if b = c then if f b = ↑l then 1 else 0 else 0) * mat S S G * (√(x * (↑↑l + 1)) • mat S' S fun b c => if b = c then if f b = ↑l then 1 else 0 else 0)ᵀ * mat S' S' G').trace = x * ((↑↑l + 1) * ∑ b ∈ S ∩ S' with f b = ↑l, ∑ c ∈ S ∩ S' with f c = ↑l, G b c * G' c b)
  rw [← ip, transpose_smul, Matrix.mul_smul, Matrix.smul_mul, Matrix.smul_mul, smul_smul, Real.mul_self_sqrt (by positivity),
    smul_ip, mat_transpose, mat_mul, mat_mul, ip_mat, mul_assoc, inter_comm, ← filter_mem_eq_inter]
  --> ⊢ x * ((↑↑l + 1) * ∑ b ∈ S', ∑ c ∈ S', (∑ j ∈ S, (∑ j_1 ∈ S, (if b = j_1 then if f b = ↑l then 1 else 0 else 0) * G j_1 j) * if c = j then if f c = ↑l then 1 else 0 else 0) * G' c b) = x * ((↑↑l + 1) * ∑ b ∈ {i ∈ S' | i ∈ S} with f b = ↑l, ∑ c ∈ {i ∈ S' | i ∈ S} with f c = ↑l, G b c * G' c b)
  simp only [sum_filter, ite_mul, mul_ite, zero_mul, mul_zero, sum_ite_eq, one_mul, mul_one]
  --> ⊢ x * ((↑↑l + 1) * ∑ x ∈ S', ∑ x_1 ∈ S', if x_1 ∈ S then if f x_1 = ↑l then if x ∈ S then if f x = ↑l then G x x_1 * G' x_1 x else 0 else 0 else 0 else 0) = x * ((↑↑l + 1) * ∑ a ∈ S', if a ∈ S then if f a = ↑l then ∑ a_1 ∈ S', if a_1 ∈ S then if f a_1 = ↑l then G a a_1 * G' a_1 a else 0 else 0 else 0 else 0)
  congr! 3 with b
  --> b : Ix;  a✝ : b ∈ S'
  --> ⊢ (∑ x ∈ S', if x ∈ S then if f x = ↑l then if b ∈ S then if f b = ↑l then G b x * G' x b else 0 else 0 else 0 else 0) = if b ∈ S then if f b = ↑l then ∑ a ∈ S', if a ∈ S then if f a = ↑l then G b a * G' a b else 0 else 0 else 0 else 0
  split_ifs <;> simp

variable (H : Ctx)
include H

omit H in
theorem psd_form : ∀ t, (form t).PosSemidef
  | 0 => form.eq_1 ▸ .zero
  | t + 1 => form.eq_2 t ▸ ((psd_kraus _ (.add (by split; exacts [psd_form _, .zero]) (psd_rank _))).smul (by positivity)).add (.diagonal fun _ => abs_nonneg _)

def Start (a s : ℕ) := Pr_live s = 0 ∧ ∀ t < P_first (a + 1), t < s ∨ s ≤ J_prev t

theorem exists_run (ht : t < J_T) : ∃ a < P_runs, P_first a ≤ t ∧ t < P_first (a + 1) := by
  rw [← H.ends.2] at ht
  --> ht : t < P_first P_runs
  have := H.ends.1
  --> this : P_first 0 = 0
  generalize P_runs = n at ht
  --> n : ℕ;  ht : t < P_first n  ⊢ ∃ a < n, P_first a ≤ t ∧ t < P_first (a + 1)
  induction n <;> grind

theorem run_eq (ha : a < P_runs) (h1 : P_first a ≤ t) (h2 : t < P_first (a + 1)) : Pr_run t = a :=
  Nat.add_sub_cancel' h1 ▸ H.run a ha _ (by omega)

def gram (t : ℕ) (x : wins L × Fin (P_G a)) := mat (live t) (range (P_k t)) (L.Z x.1 x.2 t) * (mat (live t) (range (P_k t)) (L.Z x.1 x.2 t))ᵀ

theorem chain (ψ) (ha : a < P_runs) (h0 : Start a s) (h1 : P_first a ≤ s) (h2 : s ≤ t) (h3 : t ≤ P_first (a + 1)) (x) :
    Covers (Pr_tau a) (Pr_eta a) (((game L a).lv ψ (6 * t)).cond {y | ((game L a).lv ψ (6 * s)).r x y})
      (((game L a).lv ψ (6 * s)).V x - (t - s) * Mx_inv (Pr_T a) (Pr_tau a)) L (·.1.1) (·.2.1) t ∨ ¬L.OK := by
  refine or_not_of_imp fun hL => ?_
  --> hL : L.OK
  --> ⊢ Covers (Pr_tau a) (Pr_eta a) (((game L a).lv ψ (6 * t)).cond {y | ((game L a).lv ψ (6 * s)).r x y}) (((game L a).lv ψ (6 * s)).V x - (↑t - ↑s) * Mx_inv (Pr_T a) (Pr_tau a)) L (fun x => ↑x.1) (fun x => ↑x.2) t
  have := (H.first a ha).2.1
  --> this : P_first (a + 1) ≤ J_T
  obtain ⟨hτ, hη, -, -, -, -, hG, hT, -⟩ := H.chance a ha
  --> hτ : 1 ≤ Pr_tau a;  hη : 0 < Pr_eta a;  hG : 1 ≤ P_G a;  hT : 200 ≤ Pr_T a
  induction t using Nat.strong_induction_on with | _ t ih
  --> ih : ∀ m < t, s ≤ m → m ≤ P_first (a + 1) → Covers (Pr_tau a) (Pr_eta a) (((game L a).lv ψ (6 * m)).cond {y | ((game L a).lv ψ (6 * s)).r x y}) (((game L a).lv ψ (6 * s)).V x - (↑m - ↑s) * Mx_inv (Pr_T a) (Pr_tau a)) L (fun x => ↑x.1) (fun x => ↑x.2) m
  obtain _ | @⟨t, h2 : s ≤ t⟩ := h2
  --> ih : ∀ m < s, s ≤ m → m ≤ P_first (a + 1) → Covers (Pr_tau a) (Pr_eta a) (((game L a).lv ψ (6 * m)).cond {y | ((game L a).lv ψ (6 * s)).r x y}) (((game L a).lv ψ (6 * s)).V x - (↑m - ↑s) * Mx_inv (Pr_T a) (Pr_tau a)) L (fun x => ↑x.1) (fun x => ↑x.2) m
  --> h3 : s ≤ P_first (a + 1)
  --> ⊢ Covers (Pr_tau a) (Pr_eta a) (((game L a).lv ψ (6 * s)).cond …) (((game L a).lv ψ (6 * s)).V x - (↑s - ↑s) * Mx_inv (Pr_T a) (Pr_tau a)) L (fun x => ↑x.1) (fun x => ↑x.2) s
  · have : IsEmpty (live s) := dead H (by omega) h0.1 _
    exact .empty hτ hη fun _ _ _ _ h => by simpa [Lv.cond, (Lv.eqv _).1 x] using h x
  --> ih : ∀ m < t.succ, …;  h3 : t.succ ≤ P_first (a + 1)
  --> ⊢ Covers (Pr_tau a) (Pr_eta a) (((game L a).lv ψ (6 * t.succ)).cond …) (((game L a).lv ψ (6 * s)).V x - (↑t.succ - ↑s) * Mx_inv (Pr_T a) (Pr_tau a)) L (fun x => ↑x.1) (fun x => ↑x.2) t.succ
  have ht : t < J_T := by omega
  have h4 := H.prev ht
  --> h4 : J_prev t ≤ t
  have h5 := h0.2 t h3
  --> h5 : t < s ∨ s ≤ J_prev t
  have le (s t : ℕ) (h : 6 * s ≤ t ∧ t ≤ 6 * J_T) := (game L a).le ψ h.1 h.2
  --> le : ∀ (s t : ℕ), 6 * s ≤ t ∧ t ≤ 6 * J_T → ((game L a).lv ψ (6 * s)).Le ((game L a).lv ψ t)
  obtain rfl := run_eq H ha (by omega) h3
  --> ψ : Lv (↑(wins L) × Fin (P_G (Pr_run t)));  ha : Pr_run t < P_runs;  h0 : Start (Pr_run t) s
  --> h1 : P_first (Pr_run t) ≤ s;  x : ↑(wins L) × Fin (P_G (Pr_run t))
  --> this : P_first (Pr_run t + 1) ≤ J_T;  hτ : 1 ≤ Pr_tau (Pr_run t);  hη : 0 < Pr_eta (Pr_run t)
  --> hG : 1 ≤ P_G (Pr_run t);  hT : 200 ≤ Pr_T (Pr_run t)
  --> ih : ∀ m < t.succ, s ≤ m → m ≤ P_first (Pr_run t + 1) → Covers (Pr_tau (Pr_run t)) (Pr_eta (Pr_run t)) (((game L (Pr_run t)).lv ψ (6 * m)).cond {y | ((game L (Pr_run t)).lv ψ (6 * s)).r x y}) (((game L (Pr_run t)).lv ψ (6 * s)).V x - (↑m - ↑s) * Mx_inv (Pr_T (Pr_run t)) (Pr_tau (Pr_run t))) L (fun x => ↑x.1) (fun x => ↑x.2) m
  --> h3 : t.succ ≤ P_first (Pr_run t + 1)
  --> le : ∀ (s t_1 : ℕ), 6 * s ≤ t_1 ∧ t_1 ≤ 6 * J_T → ((game L (Pr_run t)).lv ψ (6 * s)).Le ((game L (Pr_run t)).lv ψ t_1)
  --> ⊢ Covers (Pr_tau (Pr_run t)) (Pr_eta (Pr_run t)) (((game L (Pr_run t)).lv ψ (6 * t.succ)).cond {y | ((game L (Pr_run t)).lv ψ (6 * s)).r x y}) (((game L (Pr_run t)).lv ψ (6 * s)).V x - (↑t.succ - ↑s) * Mx_inv (Pr_T (Pr_run t)) (Pr_tau (Pr_run t))) L (fun x => ↑x.1) (fun x => ↑x.2) t.succ
  refine (Covers.step (l := fun n => (Game.lv _ ψ n).cond _) H ht hL
    ((ih _ (by omega) (by omega) (by omega)).skip ((le _ _ (by omega)).cond (le _ _ (by omega)) x))
    (fun x => (((x.1.2 _ ha).choose_spec.2 _ x.2.2).2 t (by omega) h3).1) hT fun j hj =>
    (layers ψ ht (max_eq_left hG) j hj).cond (le _ _ (by omega)) x).imp id ?_
  --> ⊢ … - … ≤ ((game L (Pr_run t)).lv ψ (6 * s)).V x - (↑(J_prev t) - ↑s) * Mx_inv (Pr_T (Pr_run t)) (Pr_tau (Pr_run t)) - Pr_T (Pr_run t) ^ (-Pr_tau (Pr_run t))
  grw [← mx_inv (by positivity), h4]
  --> ⊢ … ≤ … - (↑t - ↑s) * … - Mx_inv (Pr_T (Pr_run t)) (Pr_tau (Pr_run t))
  exacts [by push_cast; linarith, mx_inv_nonneg]

theorem bound (hL : L.OK) {ψ} (ha : a < P_runs) (h0 : Start a s) (t u : ℕ) (h : P_first a ≤ s ∧ s ≤ t ∧ t ≤ P_first (a + 1) ∧ t ≤ u ∧ u ≤ J_T) (x)
    {ρ} (hρ : PosSemidef ρ) {δ K c : ℝ} (hδ : 0 ≤ δ) (hK : 0 < K) (hc : 1 / 500 ≤ c)
    (hV : ∀ y, ((game L a).lv ψ (6 * s)).r x y → 0 < ip ρ (gram t y) + (Pr_eta a * K + c) →
      ((game L a).lv ψ (6 * u)).V y ≤ δ + (ip ρ (gram t y) + (Pr_eta a * K + c)) ^ (-Pr_tau a)) :
    ((game L a).lv ψ (6 * s)).V x ≤ (t - s) * Mx_inv (Pr_T a) (Pr_tau a) + δ + Mx_inv K (Pr_tau a) +
      if ip ρ (form t) < K then (ip ρ (form t) + c) ^ (-Pr_tau a) else 0 := by
  have h1 := ((chain H ψ ha h0 h.1 h.2.1 h.2.2.1 x).neg_resolve_right hL).mono (D' := fun _ => 0) fun _ _ => by simp [credit]; /-> x✝¹ : Ix;  x✝ : x✝¹ ∈ live t  ⊢ 0 ≤ |Pr_res t| * (P_U t * unit t x✝¹.1 x✝¹.2.1) ^ 2 -/ positivity
  --> h1 : CovF (Pr_tau a) (Pr_eta a) (((game L a).lv ψ (6 * t)).cond {y | ((game L a).lv ψ (6 * s)).r x y}) (((game L a).lv ψ (6 * s)).V x - (↑t - ↑s) * Mx_inv (Pr_T a) (Pr_tau a)) (Pr_weak t = 0) (live t) (P_k t) (fun x => L.Z ((fun x => ↑x.1) x) ((fun x => ↑x.2) x) t) (form t) fun x => 0
  have h2 (y : wins L × Fin (P_G a)) : 0 < ip ρ (gram t y) + (Pr_eta a * K + c) :=
    add_pos_of_nonneg_of_pos (ip_nonneg hρ (psd_gram _)) (by positivity [h1.2])
  have h3 (s t : ℕ) (h : 6 * s ≤ 6 * t ∧ 6 * t ≤ 6 * J_T) := (game L a).le ψ h.1 h.2
  --> h3 : ∀ (s t : ℕ), 6 * s ≤ 6 * t ∧ 6 * t ≤ 6 * J_T → ((game L a).lv ψ (6 * s)).Le ((game L a).lv ψ (6 * t))
  rw [CovF, diagonal_zero] at h1
  --> h1 : Cov (Pr_tau a) (Pr_eta a) … … (Pr_weak t = 0) (fun x => mat (live t) (range (P_k t)) (L.Z ((fun x => ↑x.1) x) ((fun x => ↑x.2) x) t)) (form t) 0
  have := (h1.skip ((h3 t u (by omega)).cond (h3 s t (by omega)) x)).final hρ hδ hK.le hc fun y =>
    Set.indicator_apply_le' (hV y · (h2 y)) fun _ => add_nonneg hδ (Real.rpow_nonneg (h2 y).le _)
  --> this : ((game L a).lv ψ (6 * s)).V x - (↑t - ↑s) * Mx_inv (Pr_T a) (Pr_tau a) ≤ δ + (min K (ip ρ (form t)) + c) ^ (-Pr_tau a)
  split_ifs with e
  --> e : ip ρ (form t) < K  ⊢ ((game L a).lv ψ (6 * s)).V x ≤ … + (ip ρ (form t) + c) ^ (-Pr_tau a)
  · rw [min_eq_right e.le] at this
    --> this : ((game L a).lv ψ (6 * s)).V x - (↑t - ↑s) * Mx_inv (Pr_T a) (Pr_tau a) ≤ δ + (ip ρ (form t) + c) ^ (-Pr_tau a)
    linarith [@mx_inv_nonneg (Pr_tau a) K]
  --> e : ¬ip ρ (form t) < K
  --> ⊢ ((game L a).lv ψ (6 * s)).V x ≤ (↑t - ↑s) * Mx_inv (Pr_T a) (Pr_tau a) + δ + Mx_inv K (Pr_tau a) + 0
  · grw [min_eq_left (not_lt.1 e), rpow_anti h1.1 hK (by linarith), ← mx_inv hK] at this
    --> this : ((game L a).lv ψ (6 * s)).V x - (↑t - ↑s) * Mx_inv (Pr_T a) (Pr_tau a) ≤ δ + Mx_inv K (Pr_tau a)
    linarith

variable (h : (1 : ℝ) / 10 ^ 9 < law.real (wins L))
include h

theorem payoff (ha : a < P_runs) : ∃ ψ x, Start a (P_first a) ∧ Pr_luck a < ((game L a).lv ψ (6 * P_first a)).V x ∧
    ∀ x : wins L × Fin (P_G a), ∃ X, (∀ t, P_first a < t ∧ t ≤ P_first (a + 1) → L.Tests x.1 x.2 t X) ∧
      ∀ y > 0, y ≤ Pr_M a * (X + P_eta a) → ((game L a).lv ψ (6 * J_T)).V x ≤ y ^ (-Pr_tau a) := by
  obtain ⟨hτ, hη, hM, hK, h1, h2, hG, -, hl⟩ := H.chance a ha
  --> hτ : 1 ≤ Pr_tau a;  hη : 0 < Pr_eta a;  hM : 0 < Pr_M a;  hK : 0 ≤ Pr_K a
  --> h1 : Pr_M a ^ P_G a * P_thr a ≤ 1;  h2 : Pr_eta a * (Pr_K a + Pr_M a) + 2e-3 ≤ Pr_M a * P_eta a
  --> hG : 1 ≤ P_G a;  hl : Pr_luck a ^ P_G a ≤ 1e-9
  obtain ⟨h7, _, h3, h8, h9⟩ := H.first a ha
  --> h7 : P_first a < P_first (a + 1);  left✝ : P_first (a + 1) ≤ J_T
  --> h3 : ∀ n < P_nodes (P_first a), J_cut (P_first a) n = 0;  h8 : P_G a ≤ 64
  --> h9 : ∀ i < P_first (a + 1) - P_first a, P_first a ≤ J_prev (P_first a + i)
  have hp : 0 ≤ Pr_luck a := add_nonneg (add_nonneg (mul_nonneg (by simp [h7.le]) mx_inv_nonneg) mx_inv_nonneg) mx_inv_nonneg
  have h0 := pos_of_mul_pos_right (h2.trans_lt' (by positivity)) hM.le
  --> h0 : 0 < P_eta a
  choose X h4 h5 using fun d : wins L => d.2 a ha
  --> X : ↑(wins L) → ℕ → ℝ;  h4 : ∀ (d : ↑(wins L)), ∏ γ ∈ range (P_G a), (X d γ + P_eta a) ≤ P_thr a
  --> h5 : ∀ (d : ↑(wins L)), ∀ γ < P_G a, 0 ≤ X d γ ∧ ∀ (t : ℕ), P_first a ≤ t → t < P_first (a + 1) → L.Good (↑d) γ t ∧ L.Tests (↑d) γ (t + 1) (X d γ)
  have h6 (d : wins L) (γ : Fin (P_G a)) := (h5 d γ γ.2).1
  --> h6 : ∀ (d : ↑(wins L)) (γ : Fin (P_G a)), 0 ≤ X d ↑γ
  let ψ : Lv (wins L × Fin (P_G a)) := ⟨fun x => (Pr_M a * (X x.1 x.2 + P_eta a)) ^ (-Pr_tau a), _, eq_equivalence,
    (Pr_M a * (0 + P_eta a)) ^ (-Pr_tau a), by positivity, fun x => rpow_anti hτ (by positivity) (by grw [← h6])⟩
  obtain ⟨x, hx⟩ : ∃ x, Pr_luck a < ((game L a).lv ψ (6 * P_first a)).V x := by
    by_contra! e
    --> e : ∀ (x : ↑(wins L) × Fin (P_G a)), ((game L a).lv ψ (6 * P_first a)).V x ≤ Pr_luck a  ⊢ False
    refine h.not_ge (((game L a).sound ψ law law_pair (fun n (hn : n < 6 * J_T) m hm e => ?_) ⟨hG, h8⟩ (fun x => by dsimp only [ψ]; /-> x : ↑(wins L) × Fin (P_G a)  ⊢ 0 ≤ (Pr_M a * (X x.1 ↑x.2 + P_eta a)) ^ (-Pr_tau a) -/ positivity [h6 x.1 x.2])
      (fun d => ?_) hp fun x => ((game L a).le ψ (Nat.zero_le (6 * P_first a)) (by omega : _ ≤ 6 * J_T)).2 x _ hp fun y _ => e y).trans (hl.trans (by norm_num)))
    --> n : ℕ;  hn : n < 6 * J_T;  m : ℕ;  hm : m < n;  e : (game L a).sh m = (game L a).sh n
    --> ⊢ ∀ i ∈ (game L a).K m, i ∉ (game L a).K n
    · replace e := decide_eq_decide.1 e
      --> e : m % 6 = 2 ∨ m % 6 = 4 ↔ n % 6 = 2 ∨ n % 6 = 4
      simp only [game, keys]
      --> ⊢ ∀ i ∈ if m % 6 = 0 then omKeys (m / 6) else if m % 6 = 2 ∨ m % 6 = 4 then pages P_wlo (2 * (m / 6) + m % 6 / 4) else pages P_lo (3 * (m / 6) + m % 6 / 2), i ∉ if n % 6 = 0 then omKeys (n / 6) else if n % 6 = 2 ∨ n % 6 = 4 then pages P_wlo (2 * (n / 6) + n % 6 / 4) else pages P_lo (3 * (n / 6) + n % 6 / 2)
      split_ifs
      any_goals omega
      any_goals with_reducible first | apply pages_disj fun s h => (H.lo s h).1 | apply pages_disj fun s h => (H.wlo s h).1
      any_goals omega
      --> h✝¹ : m % 6 = 0;  h✝ : n % 6 = 0  ⊢ ∀ i ∈ omKeys (m / 6), i ∉ omKeys (n / 6)
      all_goals simp only [omKeys, pages, mem_union, mem_product, mem_singleton]
      --> ⊢ ∀ (i : List ℕ × ℕ), i.1 = [m / 6 + 1] ∧ i.2 ∈ range (1024 * P_k (m / 6 + 1)) → ¬(i.1 = [n / 6 + 1] ∧ i.2 ∈ range (1024 * P_k (n / 6 + 1)))
      · have : m / 6 ≠ n / 6 := by omega
        clear * - this; grind
      --> h✝¹ : ¬n % 6 = 0;  h✝ : ¬(n % 6 = 2 ∨ n % 6 = 4)
      --> ⊢ ∀ (i : List ℕ × ℕ), i.1 = [m / 6 + 1] ∧ i.2 ∈ range (1024 * P_k (m / 6 + 1)) → ¬(i.1 = [] ∧ i.2 ∈ Ico (128 * P_lo (3 * (n / 6) + n % 6 / 2)) (128 * P_lo (3 * (n / 6) + n % 6 / 2 + 1)) ∨ i.1 = [0] ∧ i.2 ∈ Ico (P_lo (3 * (n / 6) + n % 6 / 2)) (P_lo (3 * (n / 6) + n % 6 / 2 + 1)))
      all_goals clear * - m; grind
    --> d : ↑(wins L)  ⊢ 1 ≤ ∏ γ, ψ.V (d, γ)
    · rw [Real.finsetProd_rpow _ _ fun γ _ => by positivity [h6 d γ]]
      --> ⊢ 1 ≤ (∏ i, Pr_M a * (X (d, i).1 ↑(d, i).2 + P_eta a)) ^ (-Pr_tau a)
      refine Real.one_le_rpow_of_pos_of_le_one_of_nonpos (prod_pos fun γ _ => by positivity [h6 d γ]) ?_ (by linarith)
      --> ⊢ ∏ i, Pr_M a * (X (d, i).1 ↑(d, i).2 + P_eta a) ≤ 1
      grw [← h1, ← h4 d, prod_range, prod_mul_distrib, Fin.prod_const]
  refine ⟨ψ, x, ⟨by simpa [Pr_live], fun t e => by have := h9 (t - P_first a); clear * - this e; grind⟩, hx, fun x => ⟨X x.1 x.2, fun t ht => ?_, fun y hy e => (congrFun (Game.lv_end ..) x).trans_le (rpow_anti hτ hy e)⟩⟩
  --> hx : Pr_luck a < ((game L a).lv ψ (6 * P_first a)).V x✝;  t : ℕ
  --> ht : P_first a < t ∧ t ≤ P_first (a + 1)  ⊢ L.Tests (↑x.1) (↑x.2) t (X x.1 ↑x.2)
  exact (by omega : t - 1 + 1 = t) ▸ ((h5 x.1 _ x.2.2).2 (t - 1) (by omega) (by omega)).2

variable (hL : L.OK)
include hL

theorem trace_le (ht : t ≤ J_T) (f : Ix → ℝ)
    (hf : ∀ d γ X, L.Tests d γ t X → (∀ b ∈ live t, 0 ≤ f b) ∧ ∑ b ∈ live t, (∑ c ∈ range (P_k t), L.Z d γ t b c ^ 2) * f b ≤ X) :
    ∑ b, form t b b * f b ≤ 1 := by
  obtain rfl | h0 := t.eq_zero_or_pos
  --> ht : 0 ≤ J_T
  --> hf : ∀ (d : Draw) (γ : ℕ) (X : ℝ), L.Tests d γ 0 X → (∀ b ∈ live 0, 0 ≤ f b) ∧ ∑ b ∈ live 0, (∑ c ∈ range (P_k 0), L.Z d γ 0 b c ^ 2) * f b ≤ X
  --> ⊢ ∑ b, form 0 b b * f ↑b ≤ 1
  · simp [form]
  --> h0 : t > 0
  obtain ⟨a, ha, _⟩ := exists_run H (t := t - 1) (by omega)
  --> a : ℕ;  ha : a < P_runs;  right✝ : P_first a ≤ t - 1 ∧ t - 1 < P_first (a + 1)
  obtain ⟨hτ, hη, hM, hK, -, h1, -⟩ := H.chance a ha
  --> hτ : 1 ≤ Pr_tau a;  hη : 0 < Pr_eta a;  hM : 0 < Pr_M a;  hK : 0 ≤ Pr_K a
  --> h1 : Pr_eta a * (Pr_K a + Pr_M a) + 2e-3 ≤ Pr_M a * P_eta a
  obtain ⟨ψ, x, h3, h4, h5⟩ := payoff H h ha
  --> ψ : Lv (↑(wins L) × Fin (P_G a));  x : ↑(wins L) × Fin (P_G a);  h3 : Start a (P_first a)
  --> h4 : Pr_luck a < ((game L a).lv ψ (6 * P_first a)).V x
  --> h5 : ∀ (x : ↑(wins L) × Fin (P_G a)), ∃ X, (∀ (t : ℕ), P_first a < t ∧ t ≤ P_first (a + 1) → L.Tests (↑x.1) (↑x.2) t X) ∧ ∀ y > 0, y ≤ Pr_M a * (X + P_eta a) → ((game L a).lv ψ (6 * J_T)).V x ≤ y ^ (-Pr_tau a)
  choose X h5 h6 using h5
  --> X : ↑(wins L) × Fin (P_G a) → ℝ
  --> h5 : ∀ (x : ↑(wins L) × Fin (P_G a)) (t : ℕ), P_first a < t ∧ t ≤ P_first (a + 1) → L.Tests (↑x.1) (↑x.2) t (X x)
  --> h6 : ∀ (x : ↑(wins L) × Fin (P_G a)), ∀ y > 0, y ≤ Pr_M a * (X x + P_eta a) → ((game L a).lv ψ (6 * J_T)).V x ≤ y ^ (-Pr_tau a)
  replace h5 := fun x => hf _ _ _ (h5 x t (by omega))
  --> h5 : ∀ (x : ↑(wins L) × Fin (P_G a)), (∀ b ∈ live t, 0 ≤ f b) ∧ ∑ b ∈ live t, (∑ c ∈ range (P_k t), L.Z (↑x.1) (↑x.2) t b c ^ 2) * f b ≤ X x
  have := bound H hL (ψ := ψ) ha h3 t J_T (by omega) x ((PosSemidef.diagonal fun b : live t => (h5 x).1 b b.2).smul hM.le) le_rfl hM le_rfl
    fun y _ e => (h6 y _ e ?_).trans (zero_add _).ge
  --> this : ((game L a).lv ψ (6 * P_first a)).V x ≤ (↑t - ↑(P_first a)) * Mx_inv (Pr_T a) (Pr_tau a) + 0 + Mx_inv (Pr_M a) (Pr_tau a) + if ip (Pr_M a • diagonal fun b => f ↑b) (form t) < Pr_M a then (ip (Pr_M a • diagonal fun b => f ↑b) (form t) + 1 / 500) ^ (-Pr_tau a) else 0
  · split_ifs at this with e
    --> e : ip (Pr_M a • diagonal fun b => f ↑b) (form t) < Pr_M a
    --> this : ((game L a).lv ψ (6 * P_first a)).V x ≤ (↑t - ↑(P_first a)) * Mx_inv (Pr_T a) (Pr_tau a) + 0 + Mx_inv (Pr_M a) (Pr_tau a) + (ip (Pr_M a • diagonal fun b => f ↑b) (form t) + 1 / 500) ^ (-Pr_tau a)
    · rw [smul_ip, ip_comm, ip_diag] at e
      --> e : Pr_M a * ∑ i, form t i i * f ↑i < Pr_M a
      exact (mul_le_iff_le_one_right hM).1 e.le
    --> e : ¬ip (Pr_M a • diagonal fun b => f ↑b) (form t) < Pr_M a
    --> this : ((game L a).lv ψ (6 * P_first a)).V x ≤ (↑t - ↑(P_first a)) * Mx_inv (Pr_T a) (Pr_tau a) + 0 + Mx_inv (Pr_M a) (Pr_tau a) + 0
    · grw [Pr_luck, ← (by omega : t ≤ P_first (a + 1))] at h4
      --> h4 : (↑t - ↑(P_first a)) * Mx_inv (Pr_T a) (Pr_tau a) + Mx_inv (Pr_K a) (Pr_tau a) + Mx_inv (Pr_M a) (Pr_tau a) < …
      exacts [by linarith [@mx_inv_nonneg (Pr_tau a) (Pr_K a)], mx_inv_nonneg]
  --> y : ↑(wins L) × Fin (P_G a);  x✝ : ((game L a).lv ψ (6 * P_first a)).r x y
  --> e : 0 < ip (Pr_M a • diagonal fun b => f ↑b) (gram t y) + (Pr_eta a * Pr_M a + 1 / 500)
  --> ⊢ ip (Pr_M a • diagonal fun b => f ↑b) (gram t y) + (Pr_eta a * Pr_M a + 1 / 500) ≤ Pr_M a * (X y + P_eta a)
  · grw [smul_ip, ip_comm, ip_diag, ← (h5 y).2, ← sum_coe_sort (live t), gram, mat_transpose, mat_mul]
    --> ⊢ Pr_M a * ∑ i, mat (live t) (live t) (fun b c => ∑ j ∈ range (P_k t), L.Z (↑y.1) (↑y.2) t b j * L.Z (↑y.1) (↑y.2) t c j) i i * f ↑i + (Pr_eta a * Pr_M a + 1 / 500) ≤ Pr_M a * (∑ i, (∑ c ∈ range (P_k t), L.Z (↑y.1) (↑y.2) t (↑i) c ^ 2) * f ↑i + P_eta a)
    simp only [mat_apply, sq]
    --> ⊢ Pr_M a * ∑ i, (∑ j ∈ range (P_k t), L.Z (↑y.1) (↑y.2) t (↑i) j * L.Z (↑y.1) (↑y.2) t (↑i) j) * f ↑i + (Pr_eta a * Pr_M a + 1 / 500) ≤ Pr_M a * (∑ x, (∑ x_1 ∈ range (P_k t), L.Z (↑y.1) (↑y.2) t (↑x) x_1 * L.Z (↑y.1) (↑y.2) t (↑x) x_1) * f ↑x + P_eta a)
    linear_combination h1 + Pr_eta a * hK

theorem pair_le {G : ℕ → Ix → Ix → ℝ} (hG : ∀ t ≤ J_T, J_test t ≠ 0 → mat _ _ (G t) = form t) (hs : ∀ t b c, G t b c = G t c b) (hp : p < J_pairs) :
    pairing p (G (J_left p)) (G (J_right p)) ≤ J_bound p := by
  obtain ⟨_, _, h0⟩ := H.pair p hp
  --> left✝¹ : J_left p < J_right p;  left✝ : J_right p ≤ J_T
  --> h0 : ∀ a < P_runs, P_first a < J_left p ∨ J_right p ≤ P_first a
  obtain ⟨a, ha, _⟩ := exists_run H (t := J_right p - 1) (by omega)
  --> a : ℕ;  ha : a < P_runs;  right✝ : P_first a ≤ J_right p - 1 ∧ J_right p - 1 < P_first (a + 1)
  replace h0 := h0 a ha
  --> h0 : P_first a < J_left p ∨ J_right p ≤ P_first a
  obtain ⟨hτ, hη, hM, -, -, h1, -⟩ := H.chance a ha
  --> hτ : 1 ≤ Pr_tau a;  hη : 0 < Pr_eta a;  hM : 0 < Pr_M a
  --> h1 : Pr_eta a * (Pr_K a + Pr_M a) + 2e-3 ≤ Pr_M a * P_eta a
  obtain ⟨m1, m2, m3, hK, m4, m5, m6⟩ := H.mid p hp
  --> m1 : J_left p ≤ Pr_mid p;  m2 : Pr_mid p < J_right p;  m3 : Pr_live (Pr_mid p) = 0
  --> hK : 0 < Pr_K (Pr_run (Pr_mid p));  m4 : ∀ t < J_T, t < Pr_mid p ∨ Pr_mid p ≤ J_prev t
  --> m5 : J_test (J_left p) ≠ 0;  m6 : J_test (J_right p) ≠ 0
  rw [run_eq H ha (by omega) (by omega)] at hK
  --> hK : 0 < Pr_K a
  obtain ⟨ψ, x, h3, h4, h5⟩ := payoff H h ha
  --> ψ : Lv (↑(wins L) × Fin (P_G a));  x : ↑(wins L) × Fin (P_G a);  h3 : Start a (P_first a)
  --> h4 : Pr_luck a < ((game L a).lv ψ (6 * P_first a)).V x
  --> h5 : ∀ (x : ↑(wins L) × Fin (P_G a)), ∃ X, (∀ (t : ℕ), P_first a < t ∧ t ≤ P_first (a + 1) → L.Tests (↑x.1) (↑x.2) t X) ∧ ∀ y > 0, y ≤ Pr_M a * (X + P_eta a) → ((game L a).lv ψ (6 * J_T)).V x ≤ y ^ (-Pr_tau a)
  choose X h5 h6 using h5
  --> X : ↑(wins L) × Fin (P_G a) → ℝ
  --> h5 : ∀ (x : ↑(wins L) × Fin (P_G a)) (t : ℕ), P_first a < t ∧ t ≤ P_first (a + 1) → L.Tests (↑x.1) (↑x.2) t (X x)
  --> h6 : ∀ (x : ↑(wins L) × Fin (P_G a)), ∀ y > 0, y ≤ Pr_M a * (X x + P_eta a) → ((game L a).lv ψ (6 * J_T)).V x ≤ y ^ (-Pr_tau a)
  replace h5 := fun x => (h5 x _ (by omega)).pair p hp rfl
  --> h5 : ∀ (x : ↑(wins L) × Fin (P_G a)), 0 < J_bound p ∧ (∀ b ∈ live (J_left p), lab (J_left p) b < 16) ∧ ∑ l ∈ range 16, (↑l + 1) * ∑ c ∈ range (P_k (J_left p)), ∑ c' ∈ range (P_k (J_right p)), (∑ b ∈ live (J_left p) ∩ live (J_right p) with lab (J_left p) b = l, L.Z (↑x.1) (↑x.2) (J_left p) b c * L.Z (↑x.1) (↑x.2) (J_right p) b c') ^ 2 ≤ X x * J_bound p
  obtain ⟨hB, hl, -⟩ := h5 x
  --> hB : 0 < J_bound p;  hl : ∀ b ∈ live (J_left p), lab (J_left p) b < 16
  obtain ⟨T, hT⟩ := exists_kraus (live (J_left p)) (live (J_right p)) (lab (J_left p)) (div_pos hM hB).le
  --> T : ↥(range 16) → Matrix ↥(live (J_right p)) ↥(live (J_left p)) ℝ
  --> hT : ∀ (G G' : Ix → Ix → ℝ), ip (kraus T (mat (live (J_left p)) (live (J_left p)) G)) (mat (live (J_right p)) (live (J_right p)) G') = Pr_M a / J_bound p * ∑ l ∈ range 16, (↑l + 1) * ∑ b ∈ live (J_left p) ∩ live (J_right p) with lab (J_left p) b = l, ∑ c ∈ live (J_left p) ∩ live (J_right p) with lab (J_left p) c = l, G b c * G' c b
  have h7 (x : ℝ) := @mx_inv_nonneg (Pr_tau a) x
  --> h7 : ∀ (x : ℝ), 0 ≤ Mx_inv x (Pr_tau a)
  have h8 := h7 (Pr_T a)
  --> h8 : 0 ≤ Mx_inv (Pr_T a) (Pr_tau a)
  have := bound H hL (ψ := ψ) ha h3 (J_left p) (Pr_mid p) (by omega) x (psd_kraus (fun g => (T g)ᵀ) (psd_form _))
    (add_nonneg (mul_nonneg (sub_nonneg.2 (Nat.cast_le.2 m2.le)) h8) (h7 (Pr_K a))) hM le_rfl fun y _ e => ?_
  --> this : ((game L a).lv ψ (6 * P_first a)).V x ≤ (↑(J_left p) - ↑(P_first a)) * Mx_inv (Pr_T a) (Pr_tau a) + ((↑(J_right p) - ↑(Pr_mid p)) * Mx_inv (Pr_T a) (Pr_tau a) + Mx_inv (Pr_K a) (Pr_tau a)) + Mx_inv (Pr_M a) (Pr_tau a) + if ip (kraus (fun g => (T g)ᵀ) (form (J_right p))) (form (J_left p)) < Pr_M a then (ip (kraus (fun g => (T g)ᵀ) (form (J_right p))) (form (J_left p)) + 1 / 500) ^ (-Pr_tau a) else 0
  · split_ifs at this with e
    --> e : ip (kraus (fun g => (T g)ᵀ) (form (J_right p))) (form (J_left p)) < Pr_M a
    --> this : ((game L a).lv ψ (6 * P_first a)).V x ≤ (↑(J_left p) - ↑(P_first a)) * Mx_inv (Pr_T a) (Pr_tau a) + ((↑(J_right p) - ↑(Pr_mid p)) * Mx_inv (Pr_T a) (Pr_tau a) + Mx_inv (Pr_K a) (Pr_tau a)) + Mx_inv (Pr_M a) (Pr_tau a) + (ip (kraus (fun g => (T g)ᵀ) (form (J_right p))) (form (J_left p)) + 1 / 500) ^ (-Pr_tau a)
    · rw [← ip_kraus, ip_comm, ← hG _ (by omega) m5, ← hG _ (by omega) m6, hT, div_mul_eq_mul_div, div_lt_iff₀ hB, mul_lt_mul_iff_right₀ hM] at e
      --> e : ∑ l ∈ range 16, (↑l + 1) * ∑ b ∈ live (J_left p) ∩ live (J_right p) with lab (J_left p) b = l, ∑ c ∈ live (J_left p) ∩ live (J_right p) with lab (J_left p) c = l, G (J_left p) b c * G (J_right p) c b < J_bound p
      grw [← e, VM.pairing.eq_1 p (G _) (G _), ← sum_fiberwise_of_maps_to fun b hb => mem_range.2 (hl b (mem_inter.1 hb).1)]
      refine sum_le_sum fun l _ => ?_
      --> l : ℕ;  x✝ : l ∈ range 16
      --> ⊢ (∑ i ∈ live (J_left p) ∩ live (J_right p) with lab (J_left p) i = l, ∑ c ∈ live (J_left p) ∩ live (J_right p), if lab (J_left p) i = lab (J_left p) c then (↑(lab (J_left p) i) + 1) * G (J_left p) i c * G (J_right p) i c else 0) ≤ (↑l + 1) * ∑ b ∈ live (J_left p) ∩ live (J_right p) with lab (J_left p) b = l, ∑ c ∈ live (J_left p) ∩ live (J_right p) with lab (J_left p) c = l, G (J_left p) b c * G (J_right p) c b
      rw [mul_sum]
      --> ⊢ … ≤ ∑ i ∈ live (J_left p) ∩ live (J_right p) with lab (J_left p) i = l, (↑l + 1) * ∑ c ∈ live (J_left p) ∩ live (J_right p) with lab (J_left p) c = l, G (J_left p) i c * G (J_right p) c i
      exact sum_le_sum fun b hb => by simp [← (mem_filter.1 hb).2, sum_filter, mul_sum, mul_assoc, hs _ b, eq_comm (a := lab _ b)]
    --> e : ¬ip (kraus (fun g => (T g)ᵀ) (form (J_right p))) (form (J_left p)) < Pr_M a
    --> this : ((game L a).lv ψ (6 * P_first a)).V x ≤ (↑(J_left p) - ↑(P_first a)) * Mx_inv (Pr_T a) (Pr_tau a) + ((↑(J_right p) - ↑(Pr_mid p)) * Mx_inv (Pr_T a) (Pr_tau a) + Mx_inv (Pr_K a) (Pr_tau a)) + Mx_inv (Pr_M a) (Pr_tau a) + 0
    · grw [Pr_luck, ← (by omega : J_right p ≤ P_first (a + 1))] at h4
      --> h4 : (↑(J_right p) - ↑(P_first a)) * Mx_inv (Pr_T a) (Pr_tau a) + Mx_inv (Pr_K a) (Pr_tau a) + Mx_inv (Pr_M a) (Pr_tau a) < …
      grw [m1] at this
      --> this : … ≤ (↑(Pr_mid p) - ↑(P_first a)) * Mx_inv (Pr_T a) (Pr_tau a) + … + Mx_inv (Pr_M a) (Pr_tau a) + 0
      linarith
  --> y : ↑(wins L) × Fin (P_G a);  x✝ : ((game L a).lv ψ (6 * P_first a)).r x y
  --> e : 0 < ip (kraus (fun g => (T g)ᵀ) (form (J_right p))) (gram (J_left p) y) + (Pr_eta a * Pr_M a + 1 / 500)
  --> ⊢ ((game L a).lv ψ (6 * Pr_mid p)).V y ≤ (↑(J_right p) - ↑(Pr_mid p)) * Mx_inv (Pr_T a) (Pr_tau a) + Mx_inv (Pr_K a) (Pr_tau a) + (ip (kraus (fun g => (T g)ᵀ) (form (J_right p))) (gram (J_left p) y) + (Pr_eta a * Pr_M a + 1 / 500)) ^ (-Pr_tau a)
  rw [← ip_kraus, ip_comm] at e ⊢
  --> e : 0 < ip (kraus T (gram (J_left p) y)) (form (J_right p)) + (Pr_eta a * Pr_M a + 1 / 500)
  --> ⊢ … ≤ … + (ip (kraus T (gram (J_left p) y)) (form (J_right p)) + (Pr_eta a * Pr_M a + 1 / 500)) ^ (-Pr_tau a)
  refine (bound H hL ha ⟨m3, fun t e => m4 t (e.trans_le (H.first a ha).2.1)⟩ (J_right p) J_T (by omega) y (psd_kraus T (G := gram _ y) (psd_gram _)) le_rfl hK
    (le_add_of_nonneg_left (mul_pos hη hM).le) fun z r e => (h6 z _ e ?_).trans (zero_add _).ge).trans
    (add_le_add (by simp) (by split_ifs; rfl; /-> h✝ : ¬ip (kraus T (gram (J_left p) y)) (form (J_right p)) < Pr_K a  ⊢ 0 ≤ (ip (kraus T (gram (J_left p) y)) (form (J_right p)) + (Pr_eta a * Pr_M a + 1 / 500)) ^ (-Pr_tau a) -/ positivity))
  --> z : ↑(wins L) × Fin (P_G a);  r : ((game L a).lv ψ (6 * Pr_mid p)).r y z
  --> e : 0 < ip (kraus T (gram (J_left p) y)) (gram (J_right p) z) + (Pr_eta a * Pr_K a + (Pr_eta a * Pr_M a + 1 / 500))
  --> ⊢ ip (kraus T (gram (J_left p) y)) (gram (J_right p) z) + (Pr_eta a * Pr_K a + (Pr_eta a * Pr_M a + 1 / 500)) ≤ Pr_M a * (X z + P_eta a)
  have := ((chain H ψ ha h3 le_rfl (t := J_left p) (by omega) (by omega) x).neg_resolve_right hL).inv
    (((game L a).le ψ (by omega) (by omega : 6 * Pr_mid p ≤ 6 * J_T)).1 r)
  --> this : mat (live (J_left p)) (range (P_k (J_left p))) ((fun x => L.Z ((fun x => ↑x.1) x) ((fun x => ↑x.2) x) (J_left p)) y) = mat (live (J_left p)) (range (P_k (J_left p))) ((fun x => L.Z ((fun x => ↑x.1) x) ((fun x => ↑x.2) x) (J_left p)) z)
  have h9 (S : Finset Ix) (A B : Finset ℕ) (f g : Ix → ℕ → ℝ) : ∑ b ∈ S, ∑ c ∈ S, (∑ i ∈ A, f b i * f c i) * ∑ j ∈ B, g c j * g b j =
      ∑ i ∈ A, ∑ j ∈ B, (∑ b ∈ S, f b i * g b j) ^ 2 := by
    simp only [sq, sum_mul_sum, sum_comm (s := S) (t := A), sum_comm (s := S) (t := B)]
    --> ⊢ ∑ x ∈ A, ∑ y ∈ B, ∑ x_1 ∈ S, ∑ x_2 ∈ S, f x_1 x * f x_2 x * (g x_2 y * g x_1 y) = ∑ x ∈ A, ∑ x_1 ∈ B, ∑ i ∈ S, ∑ j ∈ S, f i x * g i x_1 * (f j x * g j x_1)
    congr! 4; /-> a✝³ : x✝³ ∈ A;  a✝² : x✝² ∈ B;  x✝¹ : Ix;  a✝¹ : x✝¹ ∈ S;  x✝ : Ix;  a✝ : x✝ ∈ S  ⊢ f x✝¹ x✝³ * f x✝ x✝³ * (g x✝ x✝² * g x✝¹ x✝²) = f x✝¹ x✝³ * g x✝¹ x✝² * (f x✝ x✝³ * g x✝ x✝²) -/ ring
  simp only [gram, this]
  --> ⊢ ip (kraus T (mat (live (J_left p)) (range (P_k (J_left p))) (L.Z (↑z.1) (↑z.2) (J_left p)) * (mat (live (J_left p)) (range (P_k (J_left p))) (L.Z (↑z.1) (↑z.2) (J_left p)))ᵀ)) (mat (live (J_right p)) (range (P_k (J_right p))) (L.Z (↑z.1) (↑z.2) (J_right p)) * (mat (live (J_right p)) (range (P_k (J_right p))) (L.Z (↑z.1) (↑z.2) (J_right p)))ᵀ) + … ≤ Pr_M a * (X z + P_eta a)
  simp only [mat_transpose, mat_mul, hT, h9]
  --> ⊢ Pr_M a / J_bound p * ∑ x ∈ range 16, (↑x + 1) * ∑ i ∈ range (P_k (J_left p)), ∑ j ∈ range (P_k (J_right p)), (∑ b ∈ live (J_left p) ∩ live (J_right p) with lab (J_left p) b = x, L.Z (↑z.1) (↑z.2) (J_left p) b i * L.Z (↑z.1) (↑z.2) (J_right p) b j) ^ 2 + … ≤ Pr_M a * (X z + P_eta a)
  grw [(h5 z).2.2, mul_comm (X z), ← mul_assoc, div_mul_cancel₀ _ hB.ne']
  --> ⊢ Pr_M a * X z + (Pr_eta a * Pr_K a + (Pr_eta a * Pr_M a + 1 / 500)) ≤ Pr_M a * (X z + P_eta a)
  linarith
end
end Prob
end Kag
end

section -- Prob.Main
namespace Kag.Prob
open Numerics Chance Finset Matrix VM

theorem exists_ext {S : Finset Ix} {F : Matrix S S ℝ} (h : F.PosSemidef) : ∃ G, (of G).PosSemidef ∧ mat S S G = F := by
  cases isEmpty_or_nonempty S
  --> h✝ : IsEmpty ↥S
  · exact ⟨0, .zero, Subsingleton.elim ..⟩
  --> h✝ : Nonempty ↥S
  have ⟨f, hf⟩ := Function.Injective.hasLeftInverse (α := S) Subtype.val_injective
  --> f : Ix → ↥S;  hf : Function.LeftInverse f Subtype.val
  exact ⟨fun b c => F (f b) (f c), h.submatrix f, by ext; /-> i✝ j✝ : ↥S  ⊢ mat S S (fun b c => F (f b) (f c)) i✝ j✝ = F i✝ j✝ -/ simp [hf _]⟩

theorem qf_eq (S : Finset Ix) (G : Ix → Ix → ℝ) (y : Ix → ℝ) : qf S (of G) y = (fun b : S => y b) ⬝ᵥ mat S S G *ᵥ fun b : S => y b := by
  simp only [qf, ← sum_coe_sort S, dotProduct, mulVec, mul_sum, mul_assoc, mat_apply, of_apply]

noncomputable def virt (t : ℕ) := diagonal fun b : live t => |if b.1.1 = Pr_vac t then J_src t b.1.1 (cls t b) else 0|

theorem virt_le (H : Ctx) {t : ℕ} (ht : t < J_T) (y) : y ⬝ᵥ virt _ *ᵥ y ≤ y ⬝ᵥ kicks t *ᵥ y := by
  have h (b : live (J_prev t)) := And.intro (H.vac.1 t ht _ (mem_live.1 b.2).1) (mem_live.1 b.2).2
  --> h : ∀ (b : ↥(live (J_prev t))), (if (↑b).1 ≠ Pr_vac (J_prev t) then P_add t (↑b).1 ≠ 1 else P_add t (↑b).1 = 1 ∧ P_A t ≠ 1 ∧ J_rows (J_prev t) (↑b).1 ≤ 1 ∧ P_slots (J_prev t) (↑b).1 ≤ 1 ∧ L_cls (J_ty (J_prev t) (↑b).1) 0 = 0 ∧ |J_src (J_prev t) (↑b).1 0| ≤ (Pr_unit (J_prev t) (↑b).1 0 * 2 ^ P_d1 t * Pr_c t) ^ 2) ∧ (↑b).2.1 < J_rows (J_prev t) (↑b).1 ∧ (↑b).2.2 < J_slots (J_frame (J_prev t)) (↑b).1
  refine sum_le_sum fun b _ => ?_
  --> b : ↥(live (J_prev t));  x✝ : b ∈ univ  ⊢ y b * (virt (J_prev t) *ᵥ y) b ≤ y b * (kicks t *ᵥ y) b
  have h1 := h b
  --> h1 : (if (↑b).1 ≠ Pr_vac (J_prev t) then P_add t (↑b).1 ≠ 1 else P_add t (↑b).1 = 1 ∧ P_A t ≠ 1 ∧ J_rows (J_prev t) (↑b).1 ≤ 1 ∧ P_slots (J_prev t) (↑b).1 ≤ 1 ∧ L_cls (J_ty (J_prev t) (↑b).1) 0 = 0 ∧ |J_src (J_prev t) (↑b).1 0| ≤ (Pr_unit (J_prev t) (↑b).1 0 * 2 ^ P_d1 t * Pr_c t) ^ 2) ∧ (↑b).2.1 < J_rows (J_prev t) (↑b).1 ∧ (↑b).2.2 < J_slots (J_frame (J_prev t)) (↑b).1
  rw [virt, mulVec_diagonal, kicks, mulVec, dotProduct, Fintype.sum_eq_single b fun c e => ?_] <;> simp only [vecMulVec_apply, kick]
  --> ⊢ y b * (|if (↑b).1 = Pr_vac (J_prev t) then J_src (J_prev t) (↑b).1 (cls (J_prev t) ↑b) else 0| * y b) ≤ y b * (((if P_add t (↑b).1 = 1 then P_U (J_prev t) * unit (J_prev t) (↑b).1 (↑b).2.1 * 2 ^ P_d1 t * Pr_c t else 0) * if P_add t (↑b).1 = 1 then P_U (J_prev t) * unit (J_prev t) (↑b).1 (↑b).2.1 * 2 ^ P_d1 t * Pr_c t else 0) * y b)
  · rw [ite_not] at h1
    --> h1 : (if (↑b).1 = Pr_vac (J_prev t) then … else P_add t (↑b).1 ≠ 1) ∧ …
    split_ifs at h1 with e
    --> e : (↑b).1 = Pr_vac (J_prev t);  h1 : (P_add t (↑b).1 = 1 ∧ …) ∧ …
    · obtain ⟨⟨h1, -, _, -, h2, h3⟩, _, -⟩ := h1
      --> h1 : P_add t (↑b).1 = 1;  left✝¹ : J_rows (J_prev t) (↑b).1 ≤ 1
      --> h2 : L_cls (J_ty (J_prev t) (↑b).1) 0 = 0
      --> h3 : |J_src (J_prev t) (↑b).1 0| ≤ (Pr_unit (J_prev t) (↑b).1 0 * 2 ^ P_d1 t * Pr_c t) ^ 2
      --> left✝ : (↑b).2.1 < J_rows (J_prev t) (↑b).1
      rw [if_pos e, if_pos h1, unit, cl, cls, show b.1.2.1 = 0 by omega, h2, ← Pr_unit]
      --> ⊢ y b * (|J_src (J_prev t) (↑b).1 0| * y b) ≤ y b * (Pr_unit (J_prev t) (↑b).1 0 * 2 ^ P_d1 t * Pr_c t * (Pr_unit (J_prev t) (↑b).1 0 * 2 ^ P_d1 t * Pr_c t) * y b)
      linear_combination y b ^ 2 * h3
    --> e : ¬(↑b).1 = Pr_vac (J_prev t)
    --> h1 : P_add t (↑b).1 ≠ 1 ∧ (↑b).2.1 < J_rows (J_prev t) (↑b).1 ∧ (↑b).2.2 < J_slots (J_frame (J_prev t)) (↑b).1
    · simp [e, h1.1]
  --> c : ↥(live (J_prev t));  e : c ≠ b
  --> ⊢ ((if P_add t (↑b).1 = 1 then P_U (J_prev t) * unit (J_prev t) (↑b).1 (↑b).2.1 * 2 ^ P_d1 t * Pr_c t else 0) * if P_add t (↑c).1 = 1 then P_U (J_prev t) * unit (J_prev t) (↑c).1 (↑c).2.1 * 2 ^ P_d1 t * Pr_c t else 0) * y c = 0
  · have h2 := h c
    --> h2 : (if (↑c).1 ≠ Pr_vac (J_prev t) then P_add t (↑c).1 ≠ 1 else P_add t (↑c).1 = 1 ∧ P_A t ≠ 1 ∧ J_rows (J_prev t) (↑c).1 ≤ 1 ∧ P_slots (J_prev t) (↑c).1 ≤ 1 ∧ L_cls (J_ty (J_prev t) (↑c).1) 0 = 0 ∧ |J_src (J_prev t) (↑c).1 0| ≤ (Pr_unit (J_prev t) (↑c).1 0 * 2 ^ P_d1 t * Pr_c t) ^ 2) ∧ (↑c).2.1 < J_rows (J_prev t) (↑c).1 ∧ (↑c).2.2 < J_slots (J_frame (J_prev t)) (↑c).1
    rw [ite_zero_mul_ite_zero, if_neg, zero_mul]
    --> ⊢ ¬(P_add t (↑b).1 = 1 ∧ P_add t (↑c).1 = 1)
    simp only [P_slots, ne_eq, Subtype.ext_iff, Prod.ext_iff] at h1 h2 e
    --> h1 : (if ¬(↑b).1 = Pr_vac (J_prev t) then ¬P_add t (↑b).1 = 1 else P_add t (↑b).1 = 1 ∧ ¬P_A t = 1 ∧ J_rows (J_prev t) (↑b).1 ≤ 1 ∧ J_slots (J_frame (J_prev t)) (↑b).1 ≤ 1 ∧ …) ∧ …
    --> h2 : (if ¬(↑c).1 = Pr_vac (J_prev t) then ¬P_add t (↑c).1 = 1 else P_add t (↑c).1 = 1 ∧ ¬P_A t = 1 ∧ J_rows (J_prev t) (↑c).1 ≤ 1 ∧ J_slots (J_frame (J_prev t)) (↑c).1 ≤ 1 ∧ …) ∧ …
    --> e : ¬((↑c).1 = (↑b).1 ∧ (↑c).2.1 = (↑b).2.1 ∧ (↑c).2.2 = (↑b).2.2)
    split_ifs at h1 h2 <;> omega

theorem form_step (H : Ctx) {t : ℕ} (ht : t < J_T) (y : live (t + 1) → ℝ) :
    J_gain t * (y ⬝ᵥ kraus (ops t) (form _ + virt _) *ᵥ y) + ∑ b : live (t + 1), J_src (t + 1) b.1.1 (cls (t + 1) b) * y b ^ 2 ≤ y ⬝ᵥ (form _ + virt _) *ᵥ y := by
  rw [form, if_pos (H.prev ht), add_assoc, add_mulVec, dotProduct_add, smul_mulVec, dotProduct_smul]
  --> ⊢ … ≤ (0.99999 ^ 5 * |Pr_gain t| * ratio t ^ 2) • (y ⬝ᵥ kraus (ops t) (form (J_prev t) + kicks t) *ᵥ y) + y ⬝ᵥ (source t + virt (t + 1)) *ᵥ y
  refine add_le_add ?_ (sum_le_sum fun b _ => ?_)
  --> ⊢ J_gain t * y ⬝ᵥ kraus (ops t) (form (J_prev t) + virt (J_prev t)) *ᵥ y ≤ (0.99999 ^ 5 * |Pr_gain t| * ratio t ^ 2) • (y ⬝ᵥ kraus (ops t) (form (J_prev t) + kicks t) *ᵥ y)
  · obtain (e | e) | e := (H.gain t ht).imp_left mul_eq_zero.1
    --> e : Pr_live (J_prev t) = 0
    · have : IsEmpty (live _) := dead H ((H.prev ht).trans ht.le) e _
      --> this : IsEmpty ↥(live (J_prev t))
      simp [kraus, Subsingleton.elim (form (J_prev t) + _) 0]
    --> e : Pr_live (t + 1) = 0
    · have : IsEmpty (live (t + 1)) := dead H ht e _
      simp [Subsingleton.elim y 0]
    --> e : J_gain t * 1.00006 ≤ (P_U (t + 1) / (P_U (J_prev t) * 2 ^ P_d1 t)) ^ 2 * Pr_gain t
    refine mul_le_mul ?_ ?_ ((psd_kraus _ ((psd_form _).add (.diagonal fun _ => abs_nonneg _))).dotProduct_mulVec_nonneg y) (by positivity)
    --> ⊢ J_gain t ≤ 0.99999 ^ 5 * |Pr_gain t| * ratio t ^ 2
    · grw [← ratio, le_abs_self (Pr_gain t)] at e
      --> e : J_gain t * 1.00006 ≤ ratio t ^ 2 * |Pr_gain t|
      linarith [show 0 ≤ |Pr_gain t| * ratio t ^ 2 by positivity]
    --> ⊢ y ⬝ᵥ kraus (ops t) (form (J_prev t) + virt (J_prev t)) *ᵥ y ≤ y ⬝ᵥ kraus (ops t) (form (J_prev t) + kicks t) *ᵥ y
    simp only [kraus, sum_mulVec, dotProduct_sum, ← mulVec_mulVec, dotProduct_mulVec _ (ops _ _), mulVec_transpose, add_mulVec, dotProduct_add]
    --> ⊢ ∑ x, (y ᵥ* ops t x ⬝ᵥ form (J_prev t) *ᵥ y ᵥ* ops t x + y ᵥ* ops t x ⬝ᵥ virt (J_prev t) *ᵥ y ᵥ* ops t x) ≤ ∑ x, (y ᵥ* ops t x ⬝ᵥ form (J_prev t) *ᵥ y ᵥ* ops t x + y ᵥ* ops t x ⬝ᵥ kicks t *ᵥ y ᵥ* ops t x)
    grw [virt_le H ht]
  --> b : ↥(live (t + 1));  x✝ : b ∈ univ
  --> ⊢ J_src (t + 1) (↑b).1 (cls (t + 1) ↑b) * y b ^ 2 ≤ y b * ((source t + virt (t + 1)) *ᵥ y) b
  · grw [source, virt, diagonal_add, mulVec_diagonal, mul_left_comm, ← sq, ← le_abs_self, ← le_abs_self, Pr_src, ← le_max_left]
    --> ⊢ … ≤ ((if (↑b).1 = Pr_vac (t + 1) then 0 else J_src (t + 1) (↑b).1 (cls (t + 1) ↑b)) + if (↑b).1 = Pr_vac (t + 1) then J_src (t + 1) (↑b).1 (cls (t + 1) ↑b) else 0) * y b ^ 2
    split <;> simp

theorem spec (hL : FactsLib) (hR : FactsRand) (hM : FactsMix) (hP : FactsPlan) (hF : FactsProb) (L : VM.Layout) (hO : L.OK)
    (h : (1 : ℝ) / 10 ^ 9 < law.real {d | ∀ a < P_runs, L.Pass d a}) : ∃ G, VM.Spec G := by
  have H : Ctx := ⟨hL, hR, hM, hP, hF⟩
  choose G h0 hG using fun t => exists_ext (F := form t + virt t) ((psd_form t).add (.diagonal fun _ => abs_nonneg _))
  --> G : ℕ → Ix → Ix → ℝ;  h0 : ∀ (t : ℕ), (of (G t)).PosSemidef
  --> hG : ∀ (t : ℕ), mat (live t) (live t) (G t) = form t + virt t
  have hF (t : ℕ) (ht : t ≤ J_T) (e : J_test t ≠ 0) : mat _ _ (G t) = form t := by
    simp [hG, virt, fun b : live t => ((mem_live.1 b.2).1.trans_le ((H.vac.2.1 t (by omega)).resolve_left e)).ne]
  --> hF : ∀ t ≤ J_T, J_test t ≠ 0 → mat (live t) (live t) (G t) = form t
  have tr := fun t (ht : t ≤ J_T) (e : J_test t ≠ 0) => hF t ht e ▸ trace_le H h hO ht
  --> tr : ∀ t ≤ J_T, J_test t ≠ 0 → ∀ (f : Ix → ℝ), (∀ (d : Draw) (γ : ℕ) (X : ℝ), L.Tests d γ t X → (∀ b ∈ live t, 0 ≤ f b) ∧ ∑ b ∈ live t, (∑ c ∈ range (P_k t), L.Z d γ t b c ^ 2) * f b ≤ X) → ∑ b, mat (live t) (live t) (G t) b b * f ↑b ≤ 1
  simp only [mat_apply, fun t (f : Ix → ℝ) => sum_coe_sort (live t) fun b => G t b b * f b] at tr
  --> tr : ∀ t ≤ J_T, J_test t ≠ 0 → ∀ (f : Ix → ℝ), … → ∑ i ∈ live t, G t i i * f i ≤ 1
  refine ⟨fun t => of (G t), h0, fun _ => H.prev, fun t ht y => ?_, fun t ht e b hb => ?_, fun t ht e => ?_,
    fun p => pair_le H h hO hF fun t b c => (h0 t).1.apply c b⟩
  --> t : ℕ;  ht : t < J_T;  y : Ix → ℝ
  --> ⊢ (J_gain t * ∑ g ∈ range (J_gs (J_kind t)), qf (live (J_prev t)) (of (G (J_prev t))) fun c => ∑ b ∈ live (t + 1), y b * op t g b c) + ∑ b ∈ live (t + 1), J_src (t + 1) b.1 (cls (t + 1) b) * y b ^ 2 ≤ qf (live (t + 1)) (of (G (t + 1))) y
  · simp only [qf_eq, hG]
    --> ⊢ (J_gain t * ∑ x ∈ range (J_gs (J_kind t)), (fun b => ∑ b_1 ∈ live (t + 1), y b_1 * op t x b_1 ↑b) ⬝ᵥ (form (J_prev t) + virt (J_prev t)) *ᵥ fun b => ∑ b_1 ∈ live (t + 1), y b_1 * op t x b_1 ↑b) + … ≤ (fun b => y ↑b) ⬝ᵥ (form (t + 1) + virt (t + 1)) *ᵥ fun b => y ↑b
    grw [← form_step H ht, ← sum_coe_sort (range _), kraus, sum_mulVec, dotProduct_sum]
    --> ⊢ (J_gain t * ∑ i, (fun b => ∑ b_1 ∈ live (t + 1), y b_1 * op t (↑i) b_1 ↑b) ⬝ᵥ (form (J_prev t) + virt (J_prev t)) *ᵥ fun b => ∑ b_1 ∈ live (t + 1), y b_1 * op t (↑i) b_1 ↑b) + … ≤ (J_gain t * ∑ i, (fun b => y ↑b) ⬝ᵥ (ops t i * (form (J_prev t) + virt (J_prev t)) * (ops t i)ᵀ) *ᵥ fun b => y ↑b) + ∑ b, J_src (t + 1) (↑b).1 (cls (t + 1) ↑b) * y ↑b ^ 2
    simp only [← mulVec_mulVec, dotProduct_mulVec _ (ops _ _), mulVec_transpose, ← sum_coe_sort (live (t + 1))]
    --> ⊢ (J_gain t * ∑ x, (fun b => ∑ i, y ↑i * op t ↑x ↑i ↑b) ⬝ᵥ (form (J_prev t) + virt (J_prev t)) *ᵥ fun b => ∑ i, y ↑i * op t ↑x ↑i ↑b) + ∑ i, J_src (t + 1) (↑i).1 (cls (t + 1) ↑i) * y ↑i ^ 2 ≤ J_gain t * ∑ x, (fun b => y ↑b) ᵥ* ops t x ⬝ᵥ (form (J_prev t) + virt (J_prev t)) *ᵥ (fun b => y ↑b) ᵥ* ops t x + ∑ i, J_src (t + 1) (↑i).1 (cls (t + 1) ↑i) * y ↑i ^ 2
    rfl
  --> t : ℕ;  ht : t ≤ J_T;  e : J_test t = 1;  b : Ix;  hb : b ∈ live t
  --> ⊢ ∑ c ∈ cell t b, of (G t) c c ≤ cap t b
  · have h1 (f : Ix → ℝ) (x : ℝ) : ∑ c ∈ live t, f c * (if c ∈ cell t b then x⁻¹ else 0) = (∑ c ∈ cell t b, f c) / x := by
      simp [inter_eq_right.2 (show cell t b ⊆ _ from filter_subset ..), div_eq_mul_inv, sum_mul]
    have h2 : 0 < VM.cap t b := by
      obtain _ | t := t
      --> ht : 0 ≤ J_T;  e : J_test 0 = 1;  hb : b ∈ live 0
      --> h1 : ∀ (f : Ix → ℝ) (x : ℝ), (∑ c ∈ live 0, f c * if c ∈ cell 0 b then x⁻¹ else 0) = (∑ c ∈ cell 0 b, f c) / x
      --> ⊢ 0 < cap 0 b
      · exact (dead H ht H.zero _).false ⟨b, hb⟩ |>.elim
      --> ht : t + 1 ≤ J_T;  e : J_test (t + 1) = 1;  hb : b ∈ live (t + 1)
      --> h1 : ∀ (f : Ix → ℝ) (x : ℝ), (∑ c ∈ live (t + 1), f c * if c ∈ cell (t + 1) b then x⁻¹ else 0) = (∑ c ∈ cell (t + 1) b, f c) / x
      --> ⊢ 0 < cap (t + 1) b
      obtain ⟨a, ha, _⟩ := exists_run H ht
      --> a : ℕ;  ha : a < P_runs;  right✝ : P_first a ≤ t ∧ t < P_first (a + 1)
      obtain ⟨_, x, -, -, h⟩ := payoff H h ha
      --> w✝ : Lv (↑(wins L) × Fin (P_G a));  x : ↑(wins L) × Fin (P_G a)
      --> h : ∀ (x : ↑(wins L) × Fin (P_G a)), ∃ X, (∀ (t : ℕ), P_first a < t ∧ t ≤ P_first (a + 1) → L.Tests (↑x.1) (↑x.2) t X) ∧ ∀ y > 0, y ≤ Pr_M a * (X + P_eta a) → ((game L a).lv w✝ (6 * J_T)).V x ≤ y ^ (-Pr_tau a)
      exact ((h x).choose_spec.1 _ (by omega)).cap (by omega) b hb
    rw [← div_le_one h2, ← h1]
    --> ⊢ (∑ c ∈ live t, of (G t) c c * if c ∈ cell t b then (cap t b)⁻¹ else 0) ≤ 1
    exact tr t ht (by omega) _ fun _ _ _ h => ⟨fun _ _ => by positivity, by rw [h1, div_le_iff₀ h2]; /-> x✝² : Draw;  x✝ : ℝ;  h : L.Tests x✝² x✝¹ t x✝  ⊢ ∑ c ∈ cell t b, ∑ c_1 ∈ range (P_k t), L.Z x✝² x✝¹ t c c_1 ^ 2 ≤ x✝ * cap t b -/ exact h.box e b hb⟩
  --> t : ℕ;  ht : t ≤ J_T;  e : J_test t = 2  ⊢ ∑ b ∈ live t, of (G t) b b / cap t b ≤ 1
  · exact tr t ht (by omega) (fun b => (VM.cap t b)⁻¹) fun _ _ _ h => ⟨fun b hb => (inv_pos.2 (h.cap (by omega) b hb)).le, h.sum e⟩

end Kag.Prob
end

section -- Inst.Cert
namespace Kag.Inst

theorem machine (lib : FactsLib) (plan : FactsPlan) (rand : FactsRand) (mix : FactsMix) (chk : FactsVMChk) (prob : FactsProb)
    (vm : FactsVM) : ∃ G, VM.Spec G :=
  (VM.main lib plan rand chk vm).elim fun L h => Prob.spec lib rand mix plan prob L h.1 h.2

end Kag.Inst
end

section -- Inst.Eig
/-! An eigenvalue is the two-sided Rayleigh quotient, up to the product of the two residuals measured
against the dissipation of an energy inequality. -/
namespace Kag.Inst
noncomputable section
open Finset Matrix
open Dress (qf bf nsq frob CS size)
open scoped MatrixOrder RealInnerProductSpace

section
variable {Y : Type} [AddCommGroup Y] [Module ℝ Y]

structure Energy (B : Y → Y → ℝ) (Ψ : Y →ₗ[ℝ] Y) (l α : Y →ₗ[ℝ] ℝ) (a b : Y → ℝ) (Y₀ Y₁ : Y)
    (g h n₀ εa εb : ℝ) : Prop where
  a1 : ∀ x, a x ≤ 2 * B x x
  b1 : ∀ x, b x ≤ 2 * B x x
  α1 : ∀ x, α x ^ 2 ≤ B x x
  le : ∀ x, a x + b x + 2 * B x (Ψ x) ≤ g * B x x + h * α x ^ 2
  h0 : 0 ≤ h
  gap : 2 * g + h ≤ 3.99999
  one : l Y₀ = 1
  in0 : ∀ x, CS (B x Y₀) (a x) n₀
  in1 : ∀ x, CS (B x Y₁) (a x) εa
  out : ∀ x, CS (l (Ψ x) - l x) (b x) εb
  small : n₀ * εb ≤ 1e-12
end

section
variable {Y : Type} [NormedAddCommGroup Y] [InnerProductSpace ℝ Y] [FiniteDimensional ℝ Y]
  {Ψ : Y →ₗ[ℝ] Y} {l α : Y →ₗ[ℝ] ℝ} {a b : Y → ℝ} {Y₀ Y₁ x : Y} {g h n₀ εa εb ε τ : ℝ}
  (e : Energy (inner ℝ) Ψ l α a b Y₀ Y₁ g h n₀ εa εb)
include e

theorem Energy.coercive (z : l x = 0) : a x + b x + 2 * ⟪x, Ψ x⟫ ≤ (2 - 6e-6) * ⟪x, x⟫ := by
  obtain ⟨p, hp⟩ : ∃ p, ∀ x, ⟪p, x⟫ = l x :=
    ⟨(InnerProductSpace.toDual ℝ Y).symm l.toContinuousLinearMap, by simp⟩
  have p0 : 0 < ⟪p, p⟫ := real_inner_self_pos.2 fun z => by simpa [z, e.one] using hp Y₀
  have m := ((e.in0 p).mono rfl (e.a1 p) le_rfl |>.mul <| (e.out p).mono rfl (e.b1 p) le_rfl).3
  --> m : (⟪p, Y₀⟫ * (l (Ψ p) - l p)) ^ 2 ≤ 2 * ⟪p, p⟫ * (2 * ⟪p, p⟫) * (n₀ * εb)
  grw [e.small, hp Y₀, e.one, ← hp, ← hp] at m
  --> m : (1 * (⟪p, Ψ p⟫ - ⟪p, p⟫)) ^ 2 ≤ 2 * ⟪p, p⟫ * (2 * ⟪p, p⟫) * 1e-12
  replace m := (abs_le_of_sq_le_sq' (b := 2e-6 * ⟪p, p⟫) (m.trans_eq (by ring)) (by positivity)).1
  --> m : -(2e-6 * ⟪p, p⟫) ≤ 1 * (⟪p, Ψ p⟫ - ⟪p, p⟫)
  have c := (Dress.cs_of_quad (a := ⟪x, x⟫ - α x ^ 2) (x := -(α x * α p)) (fun t => by
    --> t : ℝ  ⊢ 0 ≤ ⟪x, x⟫ - α x ^ 2 + 2 * t * -(α x * α p) + t ^ 2 * (⟪p, p⟫ - α p ^ 2)
    have := e.α1 (x + t • p)
    --> this : α (x + t • p) ^ 2 ≤ ⟪x + t • p, x + t • p⟫
    simp only [real_inner_add_add_self, real_inner_smul_left, real_inner_smul_right, real_inner_comm p x,
      hp x, z, map_add, map_smul, smul_eq_mul] at this
    --> this : (α x + t * α p) ^ 2 ≤ ⟪x, x⟫ + 2 * (t * 0) + t * (t * ⟪p, p⟫)
    linear_combination this) (sub_nonneg.2 (e.α1 p))).3
  --> c : (-(α x * α p)) ^ 2 ≤ (⟪x, x⟫ - α x ^ 2) * (⟪p, p⟫ - α p ^ 2)
  have := e.h0
  --> this : 0 ≤ h
  have := real_inner_self_nonneg (x := x)
  --> this : 0 ≤ ⟪x, x⟫
  refine le_of_mul_le_mul_left ?_ p0
  --> ⊢ ⟪p, p⟫ * (a x + b x + 2 * ⟪x, Ψ x⟫) ≤ ⟪p, p⟫ * ((2 - 6e-6) * ⟪x, x⟫)
  linear_combination ⟪p, p⟫ * e.le x + h * c +
    ⟪x, x⟫ * (e.le p + (e.in0 p).1 + (e.out p).1 + 2 * m + ⟪p, p⟫ * e.gap)

theorem Energy.eig (ε0 : 0 ≤ ε) (hε : εa * εb ≤ ε ^ 2) (hτ : |l Y₁| ≤ τ) (s : τ + ε ≤ 1e-7) :
    ∃ (x : Y) (μ : ℝ), l x = 0 ∧ |μ| ≤ 1.01 * (τ + ε) ∧ (1 + μ) • x = Ψ x + Y₁ - μ • Y₀ := by
  have τ0 := (abs_nonneg _).trans hτ
  --> τ0 : 0 ≤ τ
  let M (μ : ℝ) : Y →L[ℝ] Y := (1 + μ) • 1 - (Ψ - (l ∘ₗ Ψ).smulRight Y₀).toContinuousLinearMap
  have hM μ x : M μ x = (1 + μ) • x - (Ψ x - l (Ψ x) • Y₀) := rfl
  have key μ (m : |μ| ≤ 1.01 * (τ + ε)) x (z : l (M μ x) = 0) :
      l x = 0 ∧ 0.999999 * (a x + b x) + 1e-6 * ⟪x, x⟫ ≤ 2 * ⟪x, M μ x⟫ := by
    replace m : -1e-6 ≤ μ := by linarith [abs_le.1 m]
    replace z : l x = 0 := by simpa [hM, e.one, (by linarith : 1 + μ ≠ 0)] using z
    have x0 := real_inner_self_nonneg (x := x)
    --> x0 : 0 ≤ ⟪x, x⟫
    have a0 := (e.in0 x).1
    --> a0 : 0 ≤ a x
    have b0 := (e.out x).1
    --> b0 : 0 ≤ b x
    have c : CS (-(⟪x, Y₀⟫ * (l (Ψ x) - l x))) (1e-6 * a x) (1e-6 * b x) := ⟨by positivity, by positivity,
      by linear_combination ((e.in0 x).mul (e.out x)).3 + a x * b x * e.small⟩
    simp only [hM, inner_sub_right, real_inner_smul_right]
    --> ⊢ l x = 0 ∧ 0.999999 * (a x + b x) + 1e-6 * ⟪x, x⟫ ≤ 2 * ((1 + μ) * ⟪x, x⟫ - (⟪x, Ψ x⟫ - l (Ψ x) * ⟪x, Y₀⟫))
    exact ⟨z, by linear_combination e.coercive z + c.two + 2 * ⟪x, x⟫ * m + 3e-6 * x0 - 2 * ⟪x, Y₀⟫ * z⟩
  have unit μ (m : |μ| ≤ 1.01 * (τ + ε)) : IsUnit (M μ) := by
    have : Function.Injective (M μ) := (injective_iff_map_eq_zero _).2 fun x z => by
      --> x : Y;  z : (M μ) x = 0  ⊢ x = 0
      have := (key μ m x (by simp [z])).2
      --> this : 0.999999 * (a x + b x) + 1e-6 * ⟪x, x⟫ ≤ 2 * ⟪x, (M μ) x⟫
      rw [z, inner_zero_right] at this
      --> this : 0.999999 * (a x + b x) + 1e-6 * ⟪x, x⟫ ≤ 2 * 0
      exact real_inner_self_nonpos.1 (by linarith [(e.in0 x).1, (e.out x).1])
    exact ContinuousLinearMap.isUnit_iff_bijective.2 ⟨this, LinearMap.surjective_of_injective this⟩
  let X μ := Ring.inverse (M μ) (Y₁ - l Y₁ • Y₀)
  have sol μ (m : |μ| ≤ 1.01 * (τ + ε)) : M μ (X μ) = Y₁ - l Y₁ • Y₀ :=
    DFunLike.congr_fun (Ring.mul_inverse_cancel _ (unit μ m)) _
  have bound μ (m : |μ| ≤ 1.01 * (τ + ε)) : l (X μ) = 0 ∧ |l Y₁ + l (Ψ (X μ))| ≤ 1.01 * (τ + ε) := by
    obtain ⟨z, k⟩ := key μ m (X μ) (by simp [sol μ m, e.one])
    --> z : l (X μ) = 0;  k : 0.999999 * (a (X μ) + b (X μ)) + 1e-6 * ⟪X μ, X μ⟫ ≤ 2 * ⟪X μ, (M μ) (X μ)⟫
    rw [sol μ m, inner_sub_right, real_inner_smul_right] at k
    --> k : 0.999999 * (a (X μ) + b (X μ)) + 1e-6 * ⟪X μ, X μ⟫ ≤ 2 * (⟪X μ, Y₁⟫ - l Y₁ * ⟪X μ, Y₀⟫)
    generalize X μ = x at z k
    --> x : Y;  z : l x = 0;  k : 0.999999 * (a x + b x) + 1e-6 * ⟪x, x⟫ ≤ 2 * (⟪x, Y₁⟫ - l Y₁ * ⟪x, Y₀⟫)
    --> ⊢ l x = 0 ∧ |l Y₁ + l (Ψ x)| ≤ 1.01 * (τ + ε)
    have ⟨a0, n0, _⟩ := e.in0 x
    --> a0 : 0 ≤ a x;  n0 : 0 ≤ n₀;  sq✝ : ⟪x, Y₀⟫ ^ 2 ≤ a x * n₀
    have ⟨b0, b1, o⟩ := e.out x
    --> b0 : 0 ≤ b x;  b1 : 0 ≤ εb;  o : (l (Ψ x) - l x) ^ 2 ≤ b x * εb
    have : b x ≤ 1.02 * εa + 2000 * (τ ^ 2 * n₀) := by
      have c := (CS.mul (x := l Y₁) ⟨zero_le_one, sq_nonneg τ, by grw [← hτ]; simp⟩ (e.in0 x)).neg
      --> c : CS (-(l Y₁ * ⟪x, Y₀⟫)) (1 * a x) (τ ^ 2 * n₀)
      linarith [((e.in1 x).scale (y := 0.99) (by norm_num)).two, (c.scale (y := 0.001) (by norm_num)).two,
        real_inner_self_nonneg (x := x), c.2, (e.in1 x).2]
    have : |l (Ψ x) - l x| ≤ 1.01 * ε + 0.01 * τ := abs_le_of_sq_le_sq (by
      --> ⊢ (l (Ψ x) - l x) ^ 2 ≤ (1.01 * ε + 1e-2 * τ) ^ 2
      linear_combination o + εb * this + 1.02 * hε + 2000 * τ ^ 2 * e.small +
        (1e-4 * ε + 0.0202 * τ) * ε0 + 9.9998e-5 * τ * τ0) (by positivity)
    rw [z, sub_zero] at this
    --> this : |l (Ψ x)| ≤ 1.01 * ε + 1e-2 * τ
    exact ⟨z, (abs_add_le _ _).trans (by linarith)⟩
  obtain ⟨μ, m, f⟩ := exists_mem_Icc_isFixedPt_of_mapsTo (f := fun μ => l Y₁ + l (Ψ (X μ)))
    (a := -(1.01 * (τ + ε))) (b := 1.01 * (τ + ε)) (fun μ m => by
      --> μ : ℝ;  m : μ ∈ Set.Icc (-(1.01 * (τ + ε))) (1.01 * (τ + ε))
      --> ⊢ ContinuousWithinAt (fun μ => l Y₁ + l (Ψ (X μ))) (Set.Icc (-(1.01 * (τ + ε))) (1.01 * (τ + ε))) μ
      have := (NormedRing.inverse_continuousAt (unit μ (abs_le.2 m)).unit).comp (f := M) (x := μ) (by fun_prop)
      --> this : ContinuousAt (Ring.inverse ∘ M) μ
      exact (((l ∘ₗ Ψ).continuous_of_finiteDimensional.continuousAt.comp
        (this.clm_apply continuousAt_const)).const_add _).continuousWithinAt)
    (by linarith) fun μ m => abs_le.1 (bound μ (abs_le.2 m)).2
  --> μ : ℝ;  m : μ ∈ Set.Icc (-(1.01 * (τ + ε))) (1.01 * (τ + ε))
  --> f : Function.IsFixedPt (fun μ => l Y₁ + l (Ψ (X μ))) μ
  replace m := abs_le.2 m
  --> m : |μ| ≤ 1.01 * (τ + ε)
  refine ⟨X μ, μ, (bound μ m).1, m, ?_⟩
  --> ⊢ (1 + μ) • X μ = Ψ (X μ) + Y₁ - μ • Y₀
  linear_combination (norm := module) sol μ m - hM μ (X μ) - f.eq • Y₀
end

variable {E F : Type} [Fintype E] [Fintype F] {G G' : Form E} {Q Q' : Form F} (N N' : Matrix E F ℝ)

theorem size_eq : size G N Q = trace (G * cj N Q) := rfl

theorem size_comm : size G N Q = size Q Nᵀ G := by rw [size_eq, trace_cj, trace_mul_comm, size_eq]

theorem size_nn (g : 0 ≤ G) (q : 0 ≤ Q) : 0 ≤ size G N Q := trace_nn g (cj_nn N q)

theorem size_mono (l : G ≤ G') (l' : Q ≤ Q') (g : 0 ≤ G') (q : 0 ≤ Q) : size G N Q ≤ size G' N Q' :=
  (trace_mono_left l (cj_nn N q)).trans (trace_mono_right g (cj_mono N l'))

theorem size_diag [DecidableEq E] (x : E → ℝ) : size (diagonal x) N Q = ∑ i, x i * qf Q (N i) := by
  simp [size_eq, trace, cj_diag]

theorem symm_of_nn (g : 0 ≤ G) : Gᵀ = G := g.posSemidef.1

theorem trace_symm (g : 0 ≤ G) (q : 0 ≤ Q) : trace (G * (N' * Q * Nᵀ)) = trace (G * (N * Q * N'ᵀ)) := by
  rw [trace_mul_comm, ← trace_transpose]
  --> ⊢ (N' * Q * Nᵀ * G)ᵀ.trace = (G * (N * Q * N'ᵀ)).trace
  simp only [transpose_mul, symm_of_nn g, symm_of_nn q, transpose_transpose, Matrix.mul_assoc]

theorem cs_size (g : 0 ≤ G) (q : 0 ≤ Q) : CS (trace (G * (N * Q * N'ᵀ))) (size G N Q) (size G N' Q) :=
  Dress.cs_of_quad (fun t => (size_nn (N + t • N') g q).trans_eq (by
    --> ⊢ size G (N + t • N') Q = size G N Q + 2 * t * (G * (N * Q * N'ᵀ)).trace + t ^ 2 * size G N' Q
    simp [size, Matrix.mul_add, Matrix.add_mul, trace_symm N N' g q]; ring)) (size_nn _ g q)

variable [DecidableEq E] [DecidableEq F]

omit [DecidableEq F] in
theorem cs_diag {σ : E → ℝ} (s : ∀ i, 0 < σ i) (q : 0 ≤ Q) :
    CS (trace (N * Q * N'ᵀ)) (size (diagonal σ) N Q) (∑ i, (σ i)⁻¹ * qf Q (N' i)) := by
  rw [size_diag, Matrix.mul_assoc]; /-> ⊢ CS (N * (Q * N'ᵀ)).trace (∑ i, σ i * qf Q (N i)) (∑ i, (σ i)⁻¹ * qf Q (N' i)) -/ exact .sum fun i => (cs_bf q (N i) (N' i)).scale (s i)

/-- `G` dissipates `σ`, and contracts by `s` off the vacuum `ω`, on which it grows by at most `d` -/
structure Super (z : X → ℝ) (A : X → Form E) (G : Form E) (ω σ : E → ℝ) (s d : ℝ) : Prop where
  pos : ∀ i, 0 < σ i
  vac : out ω ≤ G
  le : cp z A G + diagonal σ ≤ s • G + (d - s) • out ω

theorem Super.low {z A ω σ s d} (h : Super z A G ω σ s d) (z0 : 0 ≤ z) (l : s ≤ d) (d2 : d ≤ 2) :
    diagonal σ ≤ (2 : ℝ) • G ∧ G.PosDef := by
  have g := (out_nn ω).trans h.vac
  --> g : 0 ≤ G
  have : diagonal σ ≤ (2 : ℝ) • G := by
    have := sub_nonneg.2 l
    --> this : 0 ≤ d - s
    grw [le_add_of_nonneg_left (a := diagonal σ) (cp_nn z0 A g), h.le, h.vac, ← add_smul, add_sub_cancel, d2]
  exact ⟨this, by simpa using ((PosDef.diagonal h.pos).add_posSemidef this).smul (inv_pos.2 (two_pos (α := ℝ)))⟩

theorem flow_eig {z : X → ℝ} {L A ω ω' σ σ'} {s d n₀ εa εb ε τ : ℝ} (left : Super z⁻¹ L G ω σ s d)
    (right : Super z A Q ω' σ' (d * s) (d * d)) (z0 : ∀ o, 0 < z o) (s0 : 0 ≤ s) (s1 : s ≤ d) (d1 : 1 ≤ d)
    (gap : d * (3 * d + s) ≤ 3.99999) {l m : Matrix F E ℝ} {Y₀ Y₁ : Matrix E F ℝ}
    (hm : ∑ o, jX o • (A o * l * L o) = l + m) (one : trace (l * Y₀) = 1) (hτ : |trace (l * Y₁)| ≤ τ)
    (in0 : ∑ i, (σ i)⁻¹ * qf Q (Y₀ i) ≤ n₀) (in1 : ∑ i, (σ i)⁻¹ * qf Q (Y₁ i) ≤ εa)
    (ex : ∑ i, (σ' i)⁻¹ * qf G (m i) ≤ εb) (small : n₀ * εb ≤ 1e-12) (ε0 : 0 ≤ ε) (hε : εa * εb ≤ ε ^ 2)
    (tiny : τ + ε ≤ 1e-7) : ∃ (Y : Matrix E F ℝ) (μ : ℝ), trace (l * Y) = 0 ∧ |μ| ≤ 1.01 * (τ + ε) ∧
      (1 + μ) • Y = ∑ o, jX o • (L o * Y * A o) + Y₁ - μ • Y₀ := by
  have g := (out_nn _).trans left.vac
  --> g : 0 ≤ G
  have q := (out_nn _).trans right.vac
  --> q : 0 ≤ Q
  have d0 := zero_le_one.trans d1
  --> d0 : 0 ≤ d
  have d2 : d * d ≤ 2 := by linarith [mul_nonneg d0 s0]
  obtain ⟨a1, gd⟩ := left.low (fun o => (inv_pos.2 (z0 o)).le) s1 (by linear_combination d2 + d * d1)
  --> a1 : diagonal σ ≤ 2 • G;  gd : PosDef G
  obtain ⟨b1, qd⟩ := right.low (fun o => (z0 o).le) (by gcongr) d2
  --> b1 : diagonal σ' ≤ 2 • Q;  qd : PosDef Q
  have := gd.isUnit.invertible
  --> this : Invertible G
  have inv (N Y : Matrix E F ℝ) : trace (G * (N * Q * (G⁻¹ * Y)ᵀ)) = trace (N * Q * Yᵀ) := by
    rw [trace_mul_comm]; /-> ⊢ (N * Q * (G⁻¹ * Y)ᵀ * G).trace = (N * Q * Yᵀ).trace -/ simp [transpose_nonsing_inv, symm_of_nn g, Matrix.mul_assoc]
  let lin {Z} [AddCommGroup Z] [Module ℝ Z] (f : Matrix E F ℝ → Z) := IsLinearMap.mk' (R := ℝ) f
  have e : Energy (fun N N' : Matrix E F ℝ => trace (G * (N * Q * N'ᵀ)))
      (lin (fun N => G⁻¹ * ∑ o, jX o • (L o * (G * N) * A o)) ⟨by
        --> lin : {Z : Type} → …
        --> ⊢ ∀ (x y : Matrix E F ℝ), G⁻¹ * ∑ o, jX o • (L o * (G * (x + y)) * A o) = G⁻¹ * ∑ o, jX o • (L o * (G * x) * A o) + G⁻¹ * ∑ o, jX o • (L o * (G * y) * A o)
        simp [Matrix.mul_add, Matrix.add_mul, sum_add_distrib], fun c _ => by simp [smul_comm _ c, ← smul_sum]⟩)
      (lin (fun N => trace (l * (G * N))) ⟨by simp [Matrix.mul_add], by simp⟩)
      (lin (fun N => ω ⬝ᵥ N *ᵥ ω') ⟨by simp [add_mulVec], by simp [smul_mulVec]⟩)
      (size (diagonal σ) · Q) (size G · (diagonal σ')) (G⁻¹ * Y₀) (G⁻¹ * Y₁)
      (d * (s + d)) (d * (d - s)) n₀ εa εb := by
    have al (N : Matrix E F ℝ) : (ω ⬝ᵥ N *ᵥ ω') ^ 2 = size (out ω) N (out ω') := by
      rw [size_eq, cj_out, trace_mul_out, out_qf, dotProduct_comm]
    have ds := sub_nonneg.2 s1
    --> ds : 0 ≤ d - s
    refine ⟨fun N => (size_mono N a1 le_rfl (by positivity) q).trans (by simp [size]),
      fun N => (trace_mono_right g (cj_mono N b1)).trans (by simp [cj_apply]),
      fun N => (al N).trans_le (size_mono N left.vac right.vac g (out_nn _)), fun N => ?_, by positivity,
      by linarith, by simpa [lin], fun N => (cs_diag N _ left.pos q).mono (inv ..) le_rfl in0,
      fun N => (cs_diag N _ left.pos q).mono (inv ..) le_rfl in1,
      fun N => (cs_diag Nᵀ m right.pos g).mono ?_ (size_comm N).ge ex, small⟩ <;>
      simp only [lin, IsLinearMap.mk'_apply]
    --> N : Matrix E F ℝ
    --> ⊢ size (diagonal σ) N Q + size G N (diagonal σ') + 2 * (G * (N * Q * (G⁻¹ * ∑ o, jX o • (L o * (G * N) * A o))ᵀ)).trace ≤ d * (s + d) * (G * (N * Q * Nᵀ)).trace + d * (d - s) * (ω ⬝ᵥ N *ᵥ ω') ^ 2
    · have c := ((CS.sum fun o => ((cs_size (N * A o) ((L o)ᵀ * N) g q).scale (z0 o)).sign (Dress.jX_sq o)).mono
        (y := trace (N * Q * (∑ o, jX o • (L o * (G * N) * A o))ᵀ)) (a' := size G N (cp z A Q))
        (b' := size (cp z⁻¹ L G) N Q) (by
          --> ⊢ (N * Q * (∑ o, jX o • (L o * (G * N) * A o))ᵀ).trace = ∑ i, jX i * (G * (N * A i * Q * ((L i)ᵀ * N)ᵀ)).trace
          rw [← trace_transpose]
          --> ⊢ (N * Q * (∑ o, jX o • (L o * (G * N) * A o))ᵀ)ᵀ.trace = ∑ i, jX i * (G * (N * A i * Q * ((L i)ᵀ * N)ᵀ)).trace
          simp [-trace_transpose, Matrix.sum_mul, symm_of_nn q, Matrix.mul_assoc, trace_mul_comm (L _)])
        (by simp [size_eq, cp_apply, mul_sum, cj_cj])
        (by simp [size_eq, cp_apply, sum_mul, ← cj_cj, trace_cj])).two
      --> c : 2 * (N * Q * (∑ o, jX o • (L o * (G * N) * A o))ᵀ).trace ≤ size G N ((cp z A) Q) + size ((cp z⁻¹ L) G) N Q
      have c1 := trace_mono_left left.le (cj_nn N q)
      --> c1 : (((cp z⁻¹ L) G + diagonal σ) * (cj N) Q).trace ≤ ((s • G + (d - s) • out ω) * (cj N) Q).trace
      have c2 := trace_mono_right g (cj_mono N right.le)
      --> c2 : (G * (cj N) ((cp z A) Q + diagonal σ')).trace ≤ (G * (cj N) ((d * s) • Q + (d * d - d * s) • out ω')).trace
      have c3 := size_nn N (sub_nonneg.2 left.vac) (sub_nonneg.2 right.vac)
      --> c3 : 0 ≤ size (G - out ω) N (Q - out ω')
      have c4 := size_nn N g q
      --> c4 : 0 ≤ size G N Q
      have c5 := size_nn N (out_nn ω) q
      --> c5 : 0 ≤ size (out ω) N Q
      rw [inv, al, ← cj_apply]
      --> ⊢ … + 2 * (N * Q * (∑ o, jX o • (L o * (G * N) * A o))ᵀ).trace ≤ d * (s + d) * (G * (cj N) Q).trace + d * (d - s) * size (out ω) N (out ω')
      simp only [size_eq, map_add, map_sub, map_smul, Matrix.add_mul, Matrix.mul_add, Matrix.sub_mul, Matrix.mul_sub,
        Matrix.smul_mul, Matrix.mul_smul, trace_add, trace_sub, trace_smul, smul_eq_mul] at c c1 c2 c3 c4 c5 ⊢
      --> c : … ≤ (G * (cj N) ((cp z A) Q)).trace + ((cp z⁻¹ L) G * (cj N) Q).trace
      --> c4 : 0 ≤ (G * (cj N) Q).trace;  c5 : 0 ≤ (out ω * (cj N) Q).trace
      --> c1 : ((cp z⁻¹ L) G * (cj N) Q).trace + (diagonal σ * (cj N) Q).trace ≤ s * (G * (cj N) Q).trace + (d - s) * (out ω * (cj N) Q).trace
      --> c2 : (G * (cj N) ((cp z A) Q)).trace + (G * (cj N) (diagonal σ')).trace ≤ d * s * (G * (cj N) Q).trace + (d * d - d * s) * (G * (cj N) (out ω')).trace
      --> c3 : 0 ≤ (G * (cj N) Q).trace - (out ω * (cj N) Q).trace - ((G * (cj N) (out ω')).trace - (out ω * (cj N) (out ω')).trace)
      --> ⊢ (diagonal σ * (cj N) Q).trace + (G * (cj N) (diagonal σ')).trace + … ≤ d * (s + d) * (G * (cj N) Q).trace + d * (d - s) * (out ω * (cj N) (out ω')).trace
      have := sub_nonneg.2 d1
      --> this : 0 ≤ d - 1
      linear_combination c + c1 + c2 + d * (d - s) * c3 + (d - 1) * (s * c4 + (d - s) * c5)
    --> N : Matrix E F ℝ
    --> ⊢ (l * (G * (G⁻¹ * ∑ o, jX o • (L o * (G * N) * A o)))).trace - (l * (G * N)).trace = (Nᵀ * G * mᵀ).trace
    · rw [← trace_transpose (_ * mᵀ), eq_sub_of_add_eq' hm.symm]
      --> ⊢ … = (Nᵀ * G * (∑ o, jX o • (A o * l * L o) - l)ᵀ)ᵀ.trace
      simp [-trace_transpose, Matrix.sub_mul, Matrix.sum_mul, Matrix.mul_sum, symm_of_nn g, Matrix.mul_assoc,
        trace_mul_comm (A _)]
  --> lin : {Z : Type} → …
  --> e : Energy (fun N N' => (G * (N * Q * N'ᵀ)).trace) (lin (fun N => G⁻¹ * ∑ o, jX o • (L o * (G * N) * A o)) ⋯) (lin (fun N => (l * (G * N)).trace) ⋯) (lin (fun N => ω ⬝ᵥ N *ᵥ ω') ⋯) (fun x => size (diagonal σ) x Q) (fun x => size G x (diagonal σ')) (G⁻¹ * Y₀) (G⁻¹ * Y₁) (d * (s + d)) (d * (d - s)) n₀ εa εb
  let core : InnerProductSpace.Core ℝ (Matrix E F ℝ) :=
    { inner N N' := trace (G * (N * Q * N'ᵀ))
      conj_inner_symm N N' := trace_symm N N' g q
      re_inner_nonneg N := size_nn N g q
      add_left := by simp [Matrix.add_mul, mul_add]
      smul_left := by simp
      definite N h := by
        --> N : Matrix E F ℝ;  h : (G * (N * Q * Nᵀ)).trace = 0  ⊢ N = 0
        have := size_mono N a1 b1 (by positivity) (diag_nn fun i => (right.pos i).le)
        --> this : size (diagonal σ) N (diagonal σ') ≤ size (2 • G) N (2 • Q)
        simp only [size_diag, diag_qf, mul_sum, ← Fintype.sum_prod_type'] at this
        --> this : ∑ x, σ x.1 * (σ' x.2 * N x.1 x.2 ^ 2) ≤ size (2 • G) N (2 • Q)
        replace this := this.trans_eq (c := 0) (by simpa [size] using h)
        --> this : ∑ x, σ x.1 * (σ' x.2 * N x.1 x.2 ^ 2) ≤ 0
        ext i j
        --> i : E;  j : F  ⊢ N i j = 0 i j
        by_contra n
        --> n : ¬N i j = 0 i j  ⊢ False
        exact this.not_gt (sum_pos' (fun x _ => by positivity [left.pos x.1, right.pos x.2])
          ⟨(i, j), mem_univ _, mul_pos (left.pos i) (mul_pos (right.pos j) (sq_pos_iff.2 n))⟩) }
  let _ := core.toNormedAddCommGroup
  let _ := InnerProductSpace.ofCore core.toCore
  obtain ⟨N, μ, a, b, c⟩ := Energy.eig e ε0 hε (by simpa [lin]) tiny
  --> N : Matrix E F ℝ;  μ : ℝ;  a : (lin (fun N => (l * (G * N)).trace) ⋯) N = 0;  b : |μ| ≤ 1.01 * (τ + ε)
  --> c : (1 + μ) • N = (lin (fun N => G⁻¹ * ∑ o, jX o • (L o * (G * N) * A o)) ⋯) N + G⁻¹ * Y₁ - μ • (G⁻¹ * Y₀)
  exact ⟨G * N, μ, a, b, by simpa [lin, Matrix.mul_add, Matrix.mul_sub] using congr(G * $c)⟩

end
end Kag.Inst
end

section -- Inst.Norm
/-! Frobenius norms of tensors; exact isometries and gauges near approximate ones. -/
namespace Kag.Inst
noncomputable section
open Finset Matrix
open Dress (qf nsq frob CS s1 s2 s3)
open scoped MatrixOrder Matrix.Norms.Frobenius
set_option maxHeartbeats 400000

variable {E F D O Θ : Type}

def down (T : O → Matrix E F ℝ) : Matrix (E × O) F ℝ := of fun b c => T b.2 b.1 c
def across (T : O → Matrix E F ℝ) : Matrix E (F × O) ℝ := of fun b c => T c.2 b c.1

variable [Fintype E] [Fintype F] [Fintype D] [Fintype O] [Fintype Θ] (T T' : O → Matrix E F ℝ)
  (A : Matrix E F ℝ)

theorem across_down (S : O → Matrix F D ℝ) : across T * down S = ∑ x, T x * S x := by
  ext; /-> i✝ : E;  j✝ : D  ⊢ (across T * down S) i✝ j✝ = (∑ x, T x * S x) i✝ j✝ -/ simp [across, down, Matrix.mul_apply, Matrix.sum_apply, Fintype.sum_prod_type_right]

theorem down_mul (B : Matrix F D ℝ) : down T * B = down fun x => T x * B := rfl
theorem mul_across (B : Matrix D E ℝ) : B * across T = across fun x => B * T x := rfl

theorem norm_sq : ‖A‖ ^ 2 = frob A := by
  rw [frobenius_norm_def, ← Real.sqrt_eq_rpow, Real.sq_sqrt (by positivity)]; /-> ⊢ ∑ i, ∑ j, ‖A i j‖ ^ 2 = frob A -/ simp [frob]

theorem frob_eq : frob A = trace (A * Aᵀ) := by simp [frob, trace, Matrix.mul_apply, sq]

theorem abs_trace_le (B : Matrix F E ℝ) : |trace (A * B)| ≤ ‖A‖ * ‖B‖ := abs_le_of_sq_le_sq (by
  rw [mul_pow, norm_sq, norm_sq, ← Dress.frob_transpose B]
  exact (CS.sum fun i => Dress.cs_dot (A i) (Bᵀ i)).3) (by positivity)

theorem norm_le_mul {A B : Matrix E F ℝ} {c : ℝ} (c0 : 0 ≤ c) (h : ∀ i j, |A i j| ≤ c * |B i j|) :
    ‖A‖ ≤ c * ‖B‖ := le_of_sq_le_sq (by
  --> ⊢ ‖A‖ ^ 2 ≤ (c * ‖B‖) ^ 2
  simp only [mul_pow, norm_sq, frob, mul_sum]
  --> ⊢ ∑ i, ∑ j, A i j ^ 2 ≤ ∑ x, ∑ i, c ^ 2 * B x i ^ 2
  gcongr with i _ j
  --> i : E;  a✝¹ : i ∈ univ;  j : F;  a✝ : j ∈ univ  ⊢ A i j ^ 2 ≤ c ^ 2 * B i j ^ 2
  grw [← sq_abs, h, mul_pow, sq_abs]) (by positivity)

theorem norm_diag_mul [DecidableEq E] {x : E → ℝ} {c : ℝ} (c0 : 0 ≤ c) (h : ∀ i, |x i| ≤ c) :
    ‖diagonal x * A‖ ≤ c * ‖A‖ := norm_le_mul c0 fun i j => by grw [diagonal_mul, abs_mul, h]

theorem norm_mul_diag [DecidableEq F] {x : F → ℝ} {c : ℝ} (c0 : 0 ≤ c) (h : ∀ i, |x i| ≤ c) :
    ‖A * diagonal x‖ ≤ c * ‖A‖ := norm_le_mul c0 fun i j => by grw [mul_diagonal, abs_mul, h, mul_comm]

def nrm : ℝ := ‖down T‖

theorem nrm_nn : 0 ≤ nrm T := norm_nonneg _
theorem nrm_sq : nrm T ^ 2 = ∑ x, frob (T x) := (norm_sq _).trans (Fintype.sum_prod_type_right _)
theorem nrm_add : nrm (T + T') ≤ nrm T + nrm T' := norm_add_le (down T) (down T')
theorem nrm_smul (c : ℝ) : nrm (c • T) = |c| * nrm T := norm_smul c (down T)

theorem nrm_mul (S : Θ → Matrix F D ℝ) : nrm (fun p : O × Θ => T p.1 * S p.2) ≤ nrm T * nrm S :=
  le_of_sq_le_sq (by
    --> ⊢ (nrm fun p => T p.1 * S p.2) ^ 2 ≤ (nrm T * nrm S) ^ 2
    simp only [mul_pow, nrm_sq, sum_mul_sum, Fintype.sum_prod_type, ← norm_sq]
    --> ⊢ ∑ x, ∑ x_1, ‖T x * S x_1‖ ^ 2 ≤ ∑ i, ∑ j, ‖T i‖ ^ 2 * ‖S j‖ ^ 2
    gcongr with x _ y
    --> x : O;  a✝¹ : x ∈ univ;  y : Θ;  a✝ : y ∈ univ  ⊢ ‖T x * S y‖ ^ 2 ≤ ‖T x‖ ^ 2 * ‖S y‖ ^ 2
    grw [frobenius_norm_mul, mul_pow]) (mul_nonneg (nrm_nn _) (nrm_nn _))

theorem nrm_comb (U : Θ → O → ℝ) : nrm (fun y => ∑ x, U y x • T x) ≤ √(∑ y, ∑ x, U y x ^ 2) * nrm T :=
  le_of_sq_le_sq (by
    --> ⊢ (nrm fun y => ∑ x, U y x • T x) ^ 2 ≤ (√(∑ y, ∑ x, U y x ^ 2) * nrm T) ^ 2
    rw [mul_pow, Real.sq_sqrt (by positivity), nrm_sq, nrm_sq, sum_mul]
    --> ⊢ ∑ x, frob (∑ x_1, U x x_1 • T x_1) ≤ ∑ i, (∑ x, U i x ^ 2) * ∑ x, frob (T x)
    refine sum_le_sum fun y _ => ?_
    --> y : Θ;  x✝ : y ∈ univ  ⊢ frob (∑ x, U y x • T x) ≤ (∑ x, U y x ^ 2) * ∑ x, frob (T x)
    simp only [frob, ← sum_comm (t := (univ : Finset O)), Matrix.sum_apply, mul_sum (ι := E), mul_sum (ι := F)]
    --> ⊢ ∑ x, ∑ x_1, (∑ c, (U y c • T c) x x_1) ^ 2 ≤ ∑ x, ∑ i, (∑ x, U y x ^ 2) * ∑ y, T y x i ^ 2
    gcongr; exact (Dress.cs_dot _ _).3) (by positivity [nrm_nn T])

variable {T T'} {S S' : Θ → Matrix F D ℝ} {n e n' e' : ℝ}

theorem nrm_le {S : O → Matrix D Θ ℝ} (n0 : 0 ≤ n) (h : ∀ x, ‖T x‖ ≤ n * ‖S x‖) : nrm T ≤ n * nrm S :=
  le_of_sq_le_sq (by
    --> ⊢ nrm T ^ 2 ≤ (n * nrm S) ^ 2
    simp only [mul_pow, nrm_sq, mul_sum, ← norm_sq]
    --> ⊢ ∑ x, ‖T x‖ ^ 2 ≤ ∑ i, n ^ 2 * ‖S i‖ ^ 2
    gcongr with x
    --> x : O;  a✝ : x ∈ univ  ⊢ ‖T x‖ ^ 2 ≤ n ^ 2 * ‖S x‖ ^ 2
    grw [h, mul_pow]) (mul_nonneg n0 (nrm_nn _))

structure Close (T T' : O → Matrix E F ℝ) (n e : ℝ) : Prop where
  new : nrm T ≤ n
  old : nrm T' ≤ n
  sub : nrm (T - T') ≤ e

theorem close (h : nrm T' ≤ n) (k : nrm (T - T') ≤ e) : Close T T' (n + e) e :=
  ⟨by grw [← h, ← k, ← nrm_add, add_sub_cancel], by linarith [nrm_nn (T - T')], k⟩

theorem Close.mul (h : Close T T' n e) (k : Close S S' n' e') :
    Close (fun p : O × Θ => T p.1 * S p.2) (fun p => T' p.1 * S' p.2) (n * n') (e * n' + n * e') := by
  have m {T : O → Matrix E F ℝ} {S : Θ → Matrix F D ℝ} {n n'} (h : nrm T ≤ n) (k : nrm S ≤ n') :=
    (nrm_mul T S).trans (mul_le_mul h k (nrm_nn _) ((nrm_nn _).trans h))
  --> m : ∀ {T : O → Matrix E F ℝ} {S : Θ → Matrix F D ℝ} {n n' : ℝ}, nrm T ≤ n → nrm S ≤ n' → (nrm fun p => T p.1 * S p.2) ≤ n * n'
  refine ⟨m h.1 k.1, m h.2 k.2, ?_⟩
  --> ⊢ nrm ((fun p => T p.1 * S p.2) - fun p => T' p.1 * S' p.2) ≤ e * n' + n * e'
  grw [← m h.3 k.1, ← m h.2 k.3, ← nrm_add]
  --> ⊢ … ≤ nrm ((fun p => (T - T') p.1 * S p.2) + fun p => T' p.1 * (S - S') p.2)
  exact (congrArg nrm (funext fun _ => by simp [Matrix.sub_mul, Matrix.mul_sub])).le

/-- `T` is in the ellipsoid with semi-axes `q` -/
def Within (T : O → Matrix E F ℝ) (q : E → F → ℝ) : Prop :=
  ∃ Z : O → Matrix E F ℝ, nrm Z ≤ 1 ∧ ∀ x b c, T x b c = q b c * Z x b c

theorem within {q w : E → F → ℝ} (h : ∑ x, ∑ b, ∑ c, w b c * T x b c ^ 2 ≤ e) (k : ∀ b c, e < q b c ^ 2 * w b c)
    (e0 : 0 < e) : Within T q := by
  have q0 b c : q b c ≠ 0 := fun z => e0.not_gt (by simpa [z] using k b c)
  refine ⟨fun x => of fun b c => T x b c / q b c, le_of_sq_le_sq (le_of_mul_le_mul_left ?_ e0) zero_le_one,
    fun x b c => (mul_div_cancel₀ _ (q0 b c)).symm⟩
  --> ⊢ e * (nrm fun x => of fun b c => T x b c / q b c) ^ 2 ≤ e * 1 ^ 2
  simp only [nrm_sq, frob, mul_sum, one_pow, mul_one, of_apply]
  --> ⊢ ∑ x, ∑ x_1, ∑ i, e * (T x x_1 i / q x_1 i) ^ 2 ≤ e
  refine le_trans ?_ h
  --> ⊢ ∑ x, ∑ x_1, ∑ i, e * (T x x_1 i / q x_1 i) ^ 2 ≤ ∑ x, ∑ b, ∑ c, w b c * T x b c ^ 2
  gcongr 3 with x _ b _ c
  --> x : O;  a✝² : x ∈ univ;  b : E;  a✝¹ : b ∈ univ;  c : F;  a✝ : c ∈ univ
  --> ⊢ e * (T x b c / q b c) ^ 2 ≤ w b c * T x b c ^ 2
  grw [k b c]; /-> ⊢ q b c ^ 2 * w b c * (T x b c / q b c) ^ 2 ≤ w b c * T x b c ^ 2 -/ exact le_of_eq (by field [q0 b c])

theorem Close.within {q : E → F → ℝ} (h : Close T T' n e) (e0 : 0 < e) (k : ∀ b c, e < q b c) :
    Within (T - T') q :=
  Inst.within (w := fun _ _ => 1) (e := e ^ 2) (by
    --> ⊢ ∑ x, ∑ b, ∑ c, 1 * (T - T') x b c ^ 2 ≤ e ^ 2
    simpa only [one_mul, nrm_sq, frob] using pow_le_pow_left₀ (nrm_nn _) h.3 2)
    (fun b c => by rw [mul_one]; gcongr; apply k) (by positivity)

theorem Within.eq [DecidableEq E] [DecidableEq F] {p : E → ℝ} {q : F → ℝ} (h : Within T fun b c => p b * (e * q c)) (e0 : 0 ≤ e) :
    ∃ Z : O → Matrix E F ℝ, nrm Z ≤ e ∧ ∀ x, T x = diagonal p * Z x * diagonal q :=
  h.elim fun Z h => ⟨e • Z, by grw [nrm_smul, h.1, abs_of_nonneg e0, mul_one], fun x => by ext; simp [h.2]; /-> i✝ : E;  j✝ : F  ⊢ p i✝ * (e * q j✝) * Z x i✝ j✝ = e * (p i✝ * Z x i✝ j✝) * q j✝ -/ ring⟩

def sc (w : E → F → ℝ) (T : O → Matrix E F ℝ) (x : O) : Matrix E F ℝ := of fun b c => w b c * T x b c

theorem sc_one (T : O → Matrix E F ℝ) : sc (fun _ _ => 1) T = T := by ext; /-> x✝ : O;  i✝ : E;  j✝ : F  ⊢ sc (fun x x_1 => 1) T x✝ i✝ j✝ = T x✝ i✝ j✝ -/ exact one_mul _

theorem nrm_sc_add (w) (T T' : O → Matrix E F ℝ) : nrm (sc w (T + T')) ≤ nrm (sc w T) + nrm (sc w T') :=
  (nrm_add ..).trans_eq' (congrArg _ (by ext; /-> x✝ : O;  i✝ : E;  j✝ : F  ⊢ (sc w T + sc w T') x✝ i✝ j✝ = sc w (T + T') x✝ i✝ j✝ -/ exact (mul_add ..).symm))

theorem Within.le {q w} (h : Within T q) (e0 : 0 ≤ e) (k : ∀ b c, |w b c * q b c| ≤ e) : nrm (sc w T) ≤ e := by
  obtain ⟨Z, z, h⟩ := h
  --> Z : O → Matrix E F ℝ;  z : nrm Z ≤ 1;  h : ∀ (x : O) (b : E) (c : F), T x b c = q b c * Z x b c
  grw [nrm_le (S := Z) e0 fun x => norm_le_mul e0 fun b c => by grw [sc, of_apply, h, ← mul_assoc, abs_mul, k],
    z, mul_one]

theorem nrm_left {B : Matrix D E ℝ} (h : ‖B‖ ≤ e) : nrm (fun x => B * T x) ≤ e * nrm T :=
  nrm_le ((norm_nonneg _).trans h) fun x => by grw [frobenius_norm_mul, h]

theorem nrm_unit (T : Unit → Matrix E F ℝ) : nrm T = ‖T ()‖ :=
  (sq_eq_sq₀ (nrm_nn _) (norm_nonneg _)).1 (by simp [nrm_sq, norm_sq])

variable [DecidableEq E] [DecidableEq F]

section
variable {A} (h : ‖A * Aᵀ - 1‖ ≤ 0.05)
include h

theorem orth_nsq (r) : |nsq (r ᵥ* A) - nsq r| ≤ 0.05 * nsq r := by
  have := Dress.nsq_nonneg r
  --> this : 0 ≤ nsq r
  refine abs_le_of_sq_le_sq (le_trans ?_ ((Dress.bf_sq_le (A * Aᵀ - 1) r r).trans ?_)) (by positivity)
  --> ⊢ (nsq (r ᵥ* A) - nsq r) ^ 2 ≤ Dress.bf (A * Aᵀ - 1) r r ^ 2
  · rw [← one_qf, ← one_qf, ← cj_qf, ← sub_qf, cj_apply, Matrix.mul_one]; /-> ⊢ qf (A * Aᵀ - 1) r ^ 2 ≤ Dress.bf (A * Aᵀ - 1) r r ^ 2 -/ rfl
  --> ⊢ nsq r * (frob (A * Aᵀ - 1) * nsq r) ≤ (5e-2 * nsq r) ^ 2
  · grw [← norm_sq, h]; /-> ⊢ nsq r * (5e-2 ^ 2 * nsq r) ≤ (5e-2 * nsq r) ^ 2 -/ linarith


theorem orth_mul (Y : Matrix D E ℝ) : ‖Y * A‖ ≤ 1.03 * ‖Y‖ := le_of_sq_le_sq (by
  --> ⊢ ‖Y * A‖ ^ 2 ≤ (1.03 * ‖Y‖) ^ 2
  rw [mul_pow, norm_sq, norm_sq, frob, frob, mul_sum]
  --> ⊢ ∑ i, ∑ j, (Y * A) i j ^ 2 ≤ ∑ i, 1.03 ^ 2 * ∑ j, Y i j ^ 2
  exact sum_le_sum fun i _ => show nsq (Y i ᵥ* A) ≤ _ * nsq (Y i) by linarith [abs_le.1 (orth_nsq h (Y i))])
  (by positivity)

theorem orth_solve (Y : O → Matrix E D ℝ) : ∃ Z : O → Matrix F D ℝ, (∀ x, A * Z x = Y x) ∧ nrm Z ≤ 1.1 * nrm Y := by
  have k (Y : Matrix E D ℝ) : 0.95 * ‖Y‖ ≤ ‖A * Aᵀ * Y‖ := by
    have := frobenius_norm_mul (A * Aᵀ - 1) Y
    --> this : ‖(A * Aᵀ - 1) * Y‖ ≤ ‖A * Aᵀ - 1‖ * ‖Y‖
    grw [h, Matrix.sub_mul, Matrix.one_mul, norm_sub_rev, ← norm_sub_norm_le] at this
    --> this : ‖Y‖ - ‖A * Aᵀ * Y‖ ≤ 5e-2 * ‖Y‖
    linarith
  have : Function.Surjective (mulLeftLinearMap D ℝ (A * Aᵀ)) := LinearMap.surjective_of_injective <|
    (injective_iff_map_eq_zero _).2 fun (Y : Matrix E D ℝ) (z : A * Aᵀ * Y = 0) =>
      norm_le_zero_iff.1 (by linarith [k Y, norm_eq_zero.2 z])
  choose Z e using fun x => this (Y x)
  --> Z : O → Matrix E D ℝ;  e : ∀ (x : O), (mulLeftLinearMap D ℝ (A * Aᵀ)) (Z x) = Y x
  refine ⟨fun x => Aᵀ * Z x, fun x => (Matrix.mul_assoc ..).symm.trans (e x), nrm_le (by norm_num) fun x => ?_⟩
  --> x : O  ⊢ ‖Aᵀ * Z x‖ ≤ 1.1 * ‖Y x‖
  grw [← e, mulLeftLinearMap_apply, ← k, ← frobenius_norm_transpose, transpose_mul, transpose_transpose, orth_mul h]
  --> ⊢ 1.03 * ‖(Z x)ᵀ‖ ≤ 1.1 * (0.95 * ‖Z x‖)
  linarith [norm_nonneg (Z x), frobenius_norm_transpose (Z x)]
end

theorem quadratic {R : Type} [NormedRing R] [CompleteSpace R] (τ : R →+ R) (ξ ρ : R) (hξ : ‖ξ‖ ≤ 0.99)
    (hρ : ‖ρ‖ ≤ 0.002) (hτ : ∀ x, ‖τ x‖ ≤ 0.002 * ‖x‖) : ∃ x, ‖x‖ ≤ 1 ∧ x + (ξ + x * (ρ + τ x)) = 0 := by
  have m : Set.MapsTo (fun x => -(ξ + x * (ρ + τ x))) {x | ‖x‖ ≤ 1} {x | ‖x‖ ≤ 1} := fun x (h : ‖x‖ ≤ 1) => by
    --> x : R;  h : ‖x‖ ≤ 1  ⊢ (fun x => -(ξ + x * (ρ + τ x))) x ∈ {x | ‖x‖ ≤ 1}
    show ‖-_‖ ≤ 1
    --> ⊢ ‖-(ξ + x * (ρ + τ x))‖ ≤ 1
    grw [norm_neg, norm_add_le, norm_mul_le, norm_add_le, hτ, hρ, h, hξ]; /-> ⊢ 0.99 + 1 * (2e-3 + 2e-3 * ‖x‖) ≤ 1 -/ linarith
  obtain ⟨x, h, e, -⟩ := ContractingWith.exists_fixedPoint' (K := 1 / 2)
    (isClosed_le continuous_norm continuous_const).isComplete m ⟨by norm_num, .of_dist_le_mul
      fun ⟨x, (hx : ‖x‖ ≤ 1)⟩ ⟨y, (hy : ‖y‖ ≤ 1)⟩ => by
        --> x✝¹ x✝ : ↑{x | ‖x‖ ≤ 1};  x : R;  hx : ‖x‖ ≤ 1;  y : R;  hy : ‖y‖ ≤ 1
        --> ⊢ dist (Set.MapsTo.restrict (fun x => -(ξ + x * (ρ + τ x))) {x | ‖x‖ ≤ 1} {x | ‖x‖ ≤ 1} m ⟨x, hx⟩) (Set.MapsTo.restrict (fun x => -(ξ + x * (ρ + τ x))) {x | ‖x‖ ≤ 1} {x | ‖x‖ ≤ 1} m ⟨y, hy⟩) ≤ ↑(1 / 2) * dist ⟨x, hx⟩ ⟨y, hy⟩
        simp only [Subtype.dist_eq, Set.MapsTo.val_restrict_apply, dist_neg_neg, dist_add_left]
        --> ⊢ dist (x * (ρ + τ x)) (y * (ρ + τ y)) ≤ ↑(1 / 2) * dist x y
        grw [dist_eq_norm, dist_eq_norm, show x * _ - y * _ = (x - y) * (ρ + τ x) + y * τ (x - y) by
          rw [map_sub]; noncomm_ring, norm_add_le, norm_mul_le, norm_mul_le, norm_add_le, hτ, hτ, hρ, hx, hy]
        --> ⊢ ‖x - y‖ * (2e-3 + 2e-3 * 1) + 1 * (2e-3 * ‖x - y‖) ≤ ↑(1 / 2) * ‖x - y‖
        push_cast; linarith [norm_nonneg (x - y)]⟩ (x := 0) (by simp) (edist_ne_top _ _)
  --> x : R;  h : x ∈ {x | ‖x‖ ≤ 1};  e : Function.IsFixedPt (fun x => -(ξ + x * (ρ + τ x))) x
  exact ⟨x, h, eq_neg_iff_add_eq_zero.1 e.symm⟩

variable {J p q : E → ℝ} (hJ : ∀ i, J i ^ 2 = 1)
include hJ

theorem abs_sign (i) : |J i| ≤ 1 := (sq_le_one_iff_abs_le_one _).1 (hJ i).le

theorem sign_sq : diagonal J * diagonal J = 1 := by rw [diagonal_mul_diagonal]; /-> ⊢ (diagonal fun i => J i * J i) = 1 -/ simp [← sq, hJ]

theorem sign_cancel (A : Matrix E F ℝ) : diagonal J * (diagonal J * A) = A := by
  rw [← Matrix.mul_assoc, sign_sq hJ, Matrix.one_mul]

theorem norm_sign (Z : Form E) : ‖diagonal J * Z * diagonal J‖ ≤ ‖Z‖ := by
  grw [norm_mul_diag _ zero_le_one (abs_sign hJ), norm_diag_mul _ zero_le_one (abs_sign hJ)]; /-> ⊢ 1 * (1 * ‖Z‖) ≤ ‖Z‖ -/ simp

theorem bra_mul (x : Form E) (a s) :
    bra J (fun s => (1 + x) * a s) s = (1 + diagonal J * x * diagonal J) * bra J a s := by
  simp [bra, mul_add, add_mul, mul_assoc, sign_cancel hJ]

theorem exists_iso {a : X → Form E} (hp : ∀ i, 0 < p i ∧ p i ≤ 0.001 * q i ∧ q i ≤ 1)
    (h : Within (fun _ : Unit => ∑ s, bra J a s * (a s)ᵀ - 1) fun i k => 0.99 * (p i * q k + p k * q i)) :
    ∃ Z : Form E, ‖Z‖ ≤ 1 ∧ IsIso J fun s => (1 + diagonal p * Z * diagonal q) * a s := by
  obtain ⟨Y, y, e⟩ := h
  --> Y : Unit → Matrix E E ℝ;  y : nrm Y ≤ 1
  --> e : ∀ (x : Unit) (b c : E), (fun x => ∑ s, bra J a s * (a s)ᵀ - 1) x b c = (fun i k => 0.99 * (p i * q k + p k * q i)) b c * Y x b c
  rw [nrm_unit] at y
  --> y : ‖Y ()‖ ≤ 1
  have p0 i := (hp i).1
  --> p0 : ∀ (i : E), 0 < p i
  have q0 i : 0 < q i := by linarith [hp i]
  have q1 i : |q i| ≤ 1 := by grind
  let d (x : Form E) := diagonal J * xᵀ * diagonal J
  let ι (Z : Form E) := diagonal p * Z * diagonal q
  have sy : d (∑ s, bra J a s * (a s)ᵀ - 1) = ∑ s, bra J a s * (a s)ᵀ - 1 := by
    simp [d, bra, transpose_sum, mul_sub, sub_mul, mul_sum, sum_mul, mul_assoc, ↓sign_sq hJ]
  generalize hr : ∑ s, bra J a s * (a s)ᵀ - 1 = r at e sy
  --> r : Matrix E E ℝ;  hr : ∑ s, bra J a s * (a s)ᵀ - 1 = r
  --> e : ∀ (x : Unit) (b c : E), (fun x => r) x b c = (fun i k => 0.99 * (p i * q k + p k * q i)) b c * Y x b c
  --> sy : d r = r
  let τ : Form E →+ Form E := .mk' (fun Z => diagonal q * (diagonal q * d Z) * diagonal (p / q))
    (by simp [d, mul_add, add_mul])
  have hτ Z : ‖τ Z‖ ≤ 0.001 * ‖Z‖ := by
    refine (norm_mul_diag _ (c := 0.001) (by norm_num) fun i => (abs_of_pos (div_pos (p0 i) (q0 i))).trans_le
      ((div_le_iff₀ (q0 i)).2 (hp i).2.1)).trans ?_
    --> ⊢ 1e-3 * ‖diagonal q * (diagonal q * d Z)‖ ≤ 1e-3 * ‖Z‖
    grw [norm_diag_mul _ zero_le_one q1, norm_diag_mul _ zero_le_one q1]
    --> ⊢ 1e-3 * (1 * (1 * ‖d Z‖)) ≤ 1e-3 * ‖Z‖
    grw [norm_sign hJ]; /-> ⊢ 1e-3 * (1 * (1 * ‖Zᵀ‖)) ≤ 1e-3 * ‖Z‖ -/ simp
  have τq Z : diagonal q * d (ι Z) = τ Z * diagonal q := by ext i j; simp [τ, d, ι]; /-> i j : E  ⊢ q i * (J i * (q i * (Z j i * p j)) * J j) = q i * (q i * (J i * Z j i * J j)) * (p j / q j) * q j -/ field [(q0 j).ne']
  obtain ⟨ξ, hξ, eξ⟩ : ∃ ξ, ‖ξ‖ ≤ 0.99 ∧ r = ι ξ + d (ι ξ) := by
    refine ⟨(0.99 : ℝ) • Y (), by grw [norm_smul, y]; norm_num, ext fun i j => ?_⟩
    --> i j : E  ⊢ r i j = (ι (0.99 • Y ()) + d (ι (0.99 • Y ()))) i j
    have : J i * Y () j i * J j = Y () i j := mul_left_cancel₀ (a := 0.99 * (p i * q j + p j * q i))
      (by positivity [p0 i, p0 j, q0 i, q0 j]) (by have := congr($sy i j); simp [d, e ()] at this; /-> this : J i * (0.99 * (p j * q i + p i * q j) * Y () j i) * J j = 0.99 * (p i * q j + p j * q i) * Y () i j  ⊢ 0.99 * (p i * q j + p j * q i) * (J i * Y () j i * J j) = 0.99 * (p i * q j + p j * q i) * Y () i j -/ linarith)
    simp [d, ι, e ()]; /-> ⊢ 0.99 * (p i * q j + p j * q i) * Y () i j = 0.99 * (p i * Y () i j * q j) + 0.99 * (J i * (q i * (Y () j i * p j)) * J j) -/ linear_combination -0.99 * p j * q i * this
  obtain ⟨ρ, hρ, ρq⟩ : ∃ ρ : Form E, ‖ρ‖ ≤ 0.002 ∧ diagonal q * r = ρ * diagonal q := by
    refine ⟨diagonal q * (diagonal p * ξ) + τ ξ, ?_, by rw [eξ, mul_add, τq]; unfold ι; /-> ⊢ diagonal q * (diagonal p * ξ * diagonal q) + τ ξ * diagonal q = (diagonal q * (diagonal p * ξ) + τ ξ) * diagonal q -/ noncomm_ring⟩
    --> ⊢ ‖diagonal q * (diagonal p * ξ) + τ ξ‖ ≤ 2e-3
    grw [norm_add_le, hτ, norm_diag_mul _ zero_le_one q1, norm_diag_mul _ (c := 0.001) (by norm_num) (by grind), hξ]
    --> ⊢ 1 * (1e-3 * 0.99) + 1e-3 * 0.99 ≤ 2e-3
    norm_num
  obtain ⟨Z, z, eZ⟩ := quadratic (.mk' (fun Z => (1 / 2 : ℝ) • (τ Z + ρ * τ Z)) fun _ _ => by
    --> ⊢ (1 / 2) • (τ (x✝¹ + x✝) + ρ * τ (x✝¹ + x✝)) = (1 / 2) • (τ x✝¹ + ρ * τ x✝¹) + (1 / 2) • (τ x✝ + ρ * τ x✝)
    rw [map_add, mul_add]; module) ξ ρ hξ hρ fun Z => by
      --> Z : Form E  ⊢ ‖(AddMonoidHom.mk' (fun Z => (1 / 2) • (τ Z + ρ * τ Z)) ⋯) Z‖ ≤ 2e-3 * ‖Z‖
      grw [AddMonoidHom.mk'_apply, norm_smul, norm_add_le, norm_mul_le, hρ, hτ]
      --> ⊢ ‖1 / 2‖ * (1e-3 * ‖Z‖ + 2e-3 * (1e-3 * ‖Z‖)) ≤ 2e-3 * ‖Z‖
      norm_num; /-> ⊢ 1 / 2 * (1 / 1000 * ‖Z‖ + 1 / 500 * (1 / 1000 * ‖Z‖)) ≤ 1 / 500 * ‖Z‖ -/ linarith [norm_nonneg Z]
  --> Z : Form E;  z : ‖Z‖ ≤ 1
  --> eZ : Z + (ξ + Z * (ρ + (AddMonoidHom.mk' (fun Z => (1 / 2) • (τ Z + ρ * τ Z)) ⋯) Z)) = 0
  replace eZ : ι Z + ι ξ + ι Z * r + (1 / 2 : ℝ) • (ι Z * d (ι Z) + ι Z * r * d (ι Z)) = 0 := by
    have := τq Z
    --> this : diagonal q * d (ι Z) = τ Z * diagonal q
    generalize d (ι Z) = x at this
    --> x : Matrix E E ℝ;  this : diagonal q * x = τ Z * diagonal q
    --> ⊢ ι Z + ι ξ + ι Z * r + (1 / 2) • (ι Z * x + ι Z * r * x) = 0
    simpa [ι, mul_add, add_mul, mul_assoc, add_assoc, ← mul_assoc _ r, ρq, this] using congrArg ι eZ
  refine ⟨diagonal J * Z * diagonal J, (norm_sign hJ Z).trans z, ?_⟩
  --> ⊢ IsIso J fun s => (1 + diagonal p * (diagonal J * Z * diagonal J) * diagonal q) * a s
  rw [show diagonal p * _ * diagonal q = diagonal J * ι Z * diagonal J by ext; simp [ι]; /-> i✝ j✝ : E  ⊢ p i✝ * (J i✝ * Z i✝ j✝ * J j✝) * q j✝ = J i✝ * (p i✝ * Z i✝ j✝ * q j✝) * J j✝ -/ ring]
  --> ⊢ IsIso J fun s => (1 + diagonal J * ι Z * diagonal J) * a s
  generalize ι Z = x, ι ξ = y at eZ eξ
  --> x y : Matrix E E ℝ;  eZ : x + y + x * r + (1 / 2) • (x * d x + x * r * d x) = 0;  eξ : r = y + d y
  --> ⊢ IsIso J fun s => (1 + diagonal J * x * diagonal J) * a s
  have JJ := sign_sq hJ
  --> JJ : diagonal J * diagonal J = 1
  have dm x y : d (x * y) = d y * d x ∧ d (x + y) = d x + d y ∧ d (d x) = x ∧ d 0 = 0 ∧
      ∀ c : ℝ, d (c • x) = c • d x := by simp [d, mul_assoc, sign_cancel hJ, mul_add, add_mul, ↓JJ]
  have eZ' := congrArg d eZ
  --> eZ' : d (x + y + x * r + (1 / 2) • (x * d x + x * r * d x)) = d 0
  simp only [(dm _ _).1, (dm _ _).2.1, (dm _ 0).2.2, (dm 0 0).2.2, sy] at eZ'
  --> eZ' : d x + d y + r * d x + (1 / 2) • (x * d x + x * (r * d x)) = 0
  refine Eq.trans (b := (1 + x) * (r + 1) * (1 + d x)) ?_ ?_
  --> ⊢ ∑ s, bra J (fun s => …) s * ((fun s => (1 + diagonal J * x * diagonal J) * a s) s)ᵀ = (1 + x) * (r + 1) * (1 + d x)
  · simp [← hr, bra_mul hJ, d, mul_sum, sum_mul, mul_assoc, sign_cancel hJ, ↓JJ]
  --> ⊢ (1 + x) * (r + 1) * (1 + d x) = 1
  · simp only [mul_add, add_mul, mul_one, one_mul, mul_assoc] at eZ eZ' ⊢
    --> eZ : x + y + x * r + (1 / 2) • (x * d x + x * (r * d x)) = 0
    --> ⊢ r + x * r + (1 + x) + (r * d x + x * (r * d x) + (d x + x * d x)) = 1
    linear_combination (norm := module) eZ + eZ' + eξ

end
end Kag.Inst
end

section -- Inst.OneD
/-! `Phi` has an eigenvalue within a squared residual of the Rayleigh quotient. -/
namespace Kag.Inst
noncomputable section
open Finset Matrix
open Dress (qf nsq frob CS s1 s2 s3 s4 s5 s6 slot plus leakage glue jX_sq gX_sq flow_apply qf_plus qf_smul)
open scoped MatrixOrder Matrix.Norms.Frobenius
set_option maxHeartbeats 400000

variable {E F M V : Type} [Fintype E] [DecidableEq E] [Fintype F] [Fintype M] [DecidableEq M] [Fintype V]
  [DecidableEq V]

def mrg (z y s : X) : ℝ := Y7 z y s / 7
def spl (y p x : X) : ℝ := gX y * gX x * jX p * mrg x y p

theorem R_eq (p z x s) : R p z x s = ∑ y, mrg z y s * spl y p x := by
  let g : X → ℤ := ![1, 1, 1, -1]
  have k : ∀ p z x s, R49 p z x s = ∑ y, Y7 z y s * (g y * g x * ![1, 1, -1, -1] p * Y7 x y p) := by
    decide +kernel
  have j p : jX p = (![1, 1, -1, -1] p : ℤ) ∧ gX p = g p := by fin_cases p <;> simp [jX, gX, g]
  simp only [R, k, j, mrg, spl, Int.cast_sum, Int.cast_mul, sum_div]
  --> ⊢ ∑ i, ↑(Y7 z i s) * (↑(g i) * ↑(g x) * ↑(![1, 1, -1, -1] p) * ↑(Y7 x i p)) / 49 = ∑ y, ↑(Y7 z y s) / 7 * (↑(g y) * ↑(g x) * ↑(![1, 1, -1, -1] p) * (↑(Y7 x y p) / 7))
  exact s1 fun _ => by ring

section
variable (J : V → ℝ) (JM : M → ℝ) (a K L N : X → Form V) (c : ℝ)

def half (y : X) : Form V := ∑ p, ∑ x, spl y p x • (bra J a p * K x)

theorem pair_comm : pair J K L = pair J L K := s1 fun _ => by
  --> ⊢ gX x✝ * (K x✝ * diagonal J * L x✝ * diagonal J).trace = gX x✝ * (L x✝ * diagonal J * K x✝ * diagonal J).trace
  rw [mul_assoc, trace_mul_comm, ← mul_assoc]

theorem pair_add : pair J K (L + N) = pair J K L + pair J K N := by
  simp [pair, mul_add, add_mul, sum_add_distrib]

theorem pair_smul : pair J K (c • L) = c * pair J K L := by simp [pair, mul_sum, mul_left_comm c]

def hat : Matrix (V × M × X) (V × M) ℝ :=
  of fun b c => if b.2.1 = c.2 then JM c.2 * gX b.2.2 * J b.1 * N b.2.2 b.1 c.1 else 0

def lift : Matrix (V × M) (V × M × X) ℝ :=
  of fun b c => if b.2 = c.2.1 then J b.1 * JM b.2 / Fintype.card M * N c.2.2 b.1 c.1 else 0

def proj : Matrix (V × M) (V × M × X) ℝ →ₗ[ℝ] X → Form V where
  toFun Y x := of fun i j => ∑ m, J i * JM m * Y (i, m) (j, m, x)
  map_add' _ _ := by ext; /-> x✝ : X;  i✝ j✝ : V  ⊢ of (fun i j => ∑ m, J i * JM m * (x✝² + x✝¹) (i, m) (j, m, x✝)) i✝ j✝ = ((fun x => of fun i j => ∑ m, J i * JM m * x✝² (i, m) (j, m, x)) + fun x => of fun i j => ∑ m, J i * JM m * x✝¹ (i, m) (j, m, x)) x✝ i✝ j✝ -/ simp [mul_add, sum_add_distrib]
  map_smul' c _ := by ext; /-> x✝ : X;  i✝ j✝ : V  ⊢ of (fun i j => ∑ m, J i * JM m * (c • x✝¹) (i, m) (j, m, x✝)) i✝ j✝ = ((RingHom.id ℝ) c • fun x => of fun i j => ∑ m, J i * JM m * x✝¹ (i, m) (j, m, x)) x✝ i✝ j✝ -/ simp [mul_sum, mul_left_comm c]

def cut (n : M) : Matrix V (V × M) ℝ := of fun i c => if c.2 = n then if i = c.1 then 1 else 0 else 0

def cost (σ : V → ℝ) (G : Form (V × M)) (N : X → Form V) : ℝ := ∑ i, (σ i)⁻¹ * kraus N (kraus cut G) i i
end

def wt (c : ℝ) (o : X) : ℝ := if o = 0 then c else 1
def zt (z : ℝ) (o : X) : ℝ := if o = 0 then 1 else z
def Flow.exit (L : Flow E) (μ : ℝ) (o : X) : E → ℝ := L.v ᵥ* L.A o - if o = 0 then μ • L.v else 0
def Flow.leak (L : Flow E) (W : ℝ) (H : Form E) (μ : ℝ) : ℝ := ∑ o, qf (Dress.exitForm W 100 H L.ω o) (L.exit μ o)

theorem kraus_qf (A : F → Matrix V E ℝ) (G r) : qf (kraus A G) r = ∑ o, qf G (r ᵥ* A o) := by
  simp [kraus_eq, cp_qf]

theorem kraus_diag (A : F → Matrix V E ℝ) (G i) : kraus A G i i = ∑ o, qf G (A o i) :=
  (Matrix.sum_apply ..).trans (s1 fun _ => cj_diag ..)

@[elab_as_elim] theorem psd_ind {p : Form E → Prop} {G} (h : 0 ≤ G) (add : ∀ G H, p G → p H → p (G + H))
    (o : ∀ x, p (out x)) : p G := by
  obtain ⟨g, rfl⟩ := exists_out h
  --> g : E → E → ℝ;  h : 0 ≤ ∑ k, out (g k)  ⊢ p (∑ k, out (g k))
  exact sum_induction _ p add (by simpa [out] using o 0) fun _ _ => o _

variable {z s d c w μ δ κ q₀ q₁ : ℝ}

theorem super_left {L : Flow E} {σ H} (h : L.Sol 1 (wt c) w ((1.02 : ℝ) • diagonal σ) H) (one : L.v ⬝ᵥ L.ω = 1)
    (σ0 : ∀ i, 0 < σ i) (leak : L.leak 1000000 H μ ≤ δ) (z1 : 1 < z) (z2 : z ≤ 2) (c2 : 2 ≤ c)
    (hs : 1.001 ≤ s * w) (hd : 1.000003 * (c / (c - 1)) * μ ^ 2 + δ / (z - 1) + 51 * qf (diagonal σ) L.v ≤ d) :
    Super (zt z)⁻¹ L.A (plus H 1 L.ω) L.ω σ s d := by
  have z0 := sub_pos.2 z1
  --> z0 : 0 < z - 1
  have c0 : 0 < c - 1 := by linarith
  have g := (Dress.psd_plus L.ω 1 h.1.posSemidef zero_le_one).nonneg
  --> g : 0 ≤ plus H 1 L.ω
  have S := diag_nn fun i => (σ0 i).le
  --> S : 0 ≤ diagonal σ
  have zz : 0 ≤ (zt z)⁻¹ := fun o => inv_nonneg.2 (by unfold zt; /-> o : X  ⊢ 0 ≤ if o = 0 then 1 else z -/ positivity)
  refine ⟨σ0, by simpa [plus, out] using h.1, .of_dotProduct_mulVec_nonneg (by
    --> ⊢ (s • plus H 1 L.ω + (d - s) • out L.ω - ((cp (zt z)⁻¹ L.A) (plus H 1 L.ω) + diagonal σ)).IsHermitian
    simp [IsHermitian, symm_of_nn g, symm_of_nn (out_nn _), symm_of_nn (cp_nn zz _ g)]) fun r => ?_⟩
  --> r : E → ℝ
  --> ⊢ 0 ≤ star r ⬝ᵥ (s • plus H 1 L.ω + (d - s) • out L.ω - ((cp (zt z)⁻¹ L.A) (plus H 1 L.ω) + diagonal σ)) *ᵥ r
  obtain ⟨r, α, e, rfl⟩ : ∃ (r₀ : _) (α : ℝ), r₀ ⬝ᵥ L.ω = 0 ∧ r = r₀ + α • L.v :=
    ⟨r - (r ⬝ᵥ L.ω) • L.v, r ⬝ᵥ L.ω, by simp [one], by simp⟩
  --> α : ℝ;  e : r ⬝ᵥ L.ω = 0  ⊢ 0 ≤ star (r + α • L.v) ⬝ᵥ … *ᵥ (r + α • L.v)
  have sh r (t : ℝ) : qf H (r + t • L.v) = qf H r := by
    rw [Dress.qf_add_smul, Dress.psd_symm r _ h.1.posSemidef]; /-> ⊢ qf H r + 2 * t * ((Dress.bf H r L.v + Dress.bf H r L.v) / 2) + t ^ 2 * qf H L.v = qf H r -/ simp [Dress.bf, qf, h.ker one]
  have k o : (zt z o)⁻¹ * qf (plus H 1 L.ω) ((r + α • L.v) ᵥ* L.A o) ≤
      1.001 * (qf H (r ᵥ* L.A o) + wt c o * (r ᵥ* L.A o ⬝ᵥ L.ω) ^ 2) + α ^ 2 *
      ((z - 1)⁻¹ * qf (Dress.exitForm 1000000 100 H L.ω o) (L.exit μ o) +
        if o = 0 then 1.000003 * (c / (c - 1)) * μ ^ 2 else 0) := by
    rw [add_vecMul, smul_vecMul, Flow.exit]
    --> ⊢ (zt z o)⁻¹ * qf (plus H 1 L.ω) (r ᵥ* L.A o + α • L.v ᵥ* L.A o) ≤ … + α ^ 2 * ((z - 1)⁻¹ * qf … (L.v ᵥ* L.A o - if o = 0 then μ • L.v else 0) + …)
    generalize r ᵥ* L.A o = x, L.v ᵥ* L.A o = y
    --> x y : E → ℝ
    --> ⊢ (zt z o)⁻¹ * qf (plus H 1 L.ω) (x + α • y) ≤ 1.001 * (qf H x + wt c o * (x ⬝ᵥ L.ω) ^ 2) + α ^ 2 * ((z - 1)⁻¹ * qf … (y - if o = 0 then μ • L.v else 0) + …)
    have x0 := qf_nn h.1 x
    --> x0 : 0 ≤ qf H x
    unfold zt wt Dress.exitForm; split
    --> h✝ : o = 0
    --> ⊢ 1⁻¹ * qf (plus H 1 L.ω) (x + α • y) ≤ 1.001 * (qf H x + c * (x ⬝ᵥ L.ω) ^ 2) + α ^ 2 * ((z - 1)⁻¹ * qf (1000000 • plus H 1 L.ω) (y - μ • L.v) + 1.000003 * (c / (c - 1)) * μ ^ 2)
    · obtain ⟨y, rfl⟩ : ∃ y', y = y' + μ • L.v := ⟨_, (sub_add_cancel ..).symm⟩
      --> ⊢ 1⁻¹ * qf (plus H 1 L.ω) (x + α • (y + μ • L.v)) ≤ … + α ^ 2 * ((z - 1)⁻¹ * qf (1000000 • plus H 1 L.ω) (y + μ • L.v - μ • L.v) + 1.000003 * (c / (c - 1)) * μ ^ 2)
      have y0 := qf_nn h.1 y
      --> y0 : 0 ≤ qf H y
      have p := Dress.peter (a := 4e5) (b := 1.000003) (by constructor <;> norm_num) (y ⬝ᵥ L.ω) μ
      --> p : (y ⬝ᵥ L.ω + μ) ^ 2 ≤ 4e5 * (y ⬝ᵥ L.ω) ^ 2 + 1.000003 * μ ^ 2
      have p' := Dress.peter (a := c) (b := c / (c - 1)) ⟨c0.le, by field_simp; linarith, by field_simp; /-> ⊢ 1 ≤ c - (c - 1) -/ linarith⟩
      --> p' : ∀ (x y : ℝ), (x + y) ^ 2 ≤ c * x ^ 2 + c / (c - 1) * y ^ 2
      have k2 : c / (c - 1) ≤ 2 := by field_simp; /-> ⊢ c ≤ (c - 1) * 2 -/ linarith
      simp only [add_sub_cancel_right, smul_qf, qf_plus, add_dotProduct, smul_dotProduct, one, smul_eq_mul, mul_one]
      --> ⊢ 1⁻¹ * (qf H (x + α • (y + μ • L.v)) + 1 * (x ⬝ᵥ L.ω + α * (y ⬝ᵥ L.ω + μ)) ^ 2) ≤ … + α ^ 2 * ((z - 1)⁻¹ * (1000000 * (qf H y + 1 * (y ⬝ᵥ L.ω) ^ 2)) + 1.000003 * (c / (c - 1)) * μ ^ 2)
      grw [p', mul_pow, p, smul_add, smul_smul, ← add_assoc x, sh, ← (one_le_inv₀ z0).2 (by linarith),
        qf_add_le h.1 (a := 1.001) (b := 1001) (by constructor <;> norm_num), qf_smul]
      --> ⊢ 1⁻¹ * (1.001 * qf H x + 1001 * (α ^ 2 * qf H y) + 1 * (c * (x ⬝ᵥ L.ω) ^ 2 + c / (c - 1) * (α ^ 2 * (4e5 * (y ⬝ᵥ L.ω) ^ 2 + 1.000003 * μ ^ 2)))) ≤ … + α ^ 2 * (1 * … + 1.000003 * (c / (c - 1)) * μ ^ 2)
      linear_combination (1e6 - 1001) * α ^ 2 * y0 + 4e5 * (α * y ⬝ᵥ L.ω) ^ 2 * k2 +
        2e5 * sq_nonneg (α * y ⬝ᵥ L.ω) + 0.001 * c * sq_nonneg (x ⬝ᵥ L.ω)
    --> h✝ : ¬o = 0
    --> ⊢ z⁻¹ * qf (plus H 1 L.ω) (x + α • y) ≤ 1.001 * (qf H x + 1 * (x ⬝ᵥ L.ω) ^ 2) + α ^ 2 * ((z - 1)⁻¹ * qf (plus H 100 L.ω) (y - 0) + 0)
    · grw [qf_add_le g (a := z) (b := z * (z - 1)⁻¹) ⟨z0.le, by field_simp; linarith, by field_simp; /-> ⊢ 1 ≤ z - (z - 1) -/ linarith⟩,
        mul_assoc, ← mul_add, inv_mul_cancel_left₀ (by positivity), qf_smul]
      --> ⊢ qf (plus H 1 L.ω) x + (z - 1)⁻¹ * (α ^ 2 * qf (plus H 1 L.ω) y) ≤ …
      simp only [qf_plus, sub_zero]
      --> ⊢ qf H x + 1 * (x ⬝ᵥ L.ω) ^ 2 + (z - 1)⁻¹ * (α ^ 2 * (qf H y + 1 * (y ⬝ᵥ L.ω) ^ 2)) ≤ … + α ^ 2 * ((z - 1)⁻¹ * (qf H y + 100 * (y ⬝ᵥ L.ω) ^ 2) + 0)
      linear_combination 0.001 * (x0 + sq_nonneg (x ⬝ᵥ L.ω)) + 99 * (z - 1)⁻¹ * sq_nonneg (α * y ⬝ᵥ L.ω)
  have n : 0 ≤ ∑ o, (qf H (r ᵥ* L.A o) + wt c o * (r ᵥ* L.A o ⬝ᵥ L.ω) ^ 2) :=
    sum_nonneg fun o _ => add_nonneg (qf_nn h.1 _) (by unfold wt; /-> o : X;  x✝ : o ∈ univ  ⊢ 0 ≤ (if o = 0 then c else 1) * (r ᵥ* L.A o ⬝ᵥ L.ω) ^ 2 -/ positivity)
  rw [star_trivial, ← qf]
  --> ⊢ 0 ≤ qf (s • plus H 1 L.ω + (d - s) • out L.ω - ((cp (zt z)⁻¹ L.A) (plus H 1 L.ω) + diagonal σ)) (r + α • L.v)
  simp only [sub_qf, add_qf, smul_qf, cp_qf, Pi.inv_apply]
  --> ⊢ 0 ≤ s * qf (plus H 1 L.ω) (r + α • L.v) + (d - s) * qf (out L.ω) (r + α • L.v) - (∑ x, (zt z x)⁻¹ * qf (plus H 1 L.ω) ((r + α • L.v) ᵥ* L.A x) + qf (diagonal σ) (r + α • L.v))
  grw [sum_le_sum fun o _ => k o, sum_add_distrib, ← mul_sum, ← mul_sum, sum_add_distrib (g := fun _ => ite ..),
    ← mul_sum, ← Flow.leak, leak, Fintype.sum_ite_eq', qf_plus, sh, h.step e, out_qf,
    qf_add_le S (a := 1.02) (b := 51) (by constructor <;> norm_num)]
  --> ⊢ 0 ≤ s * (w * (∑ o, (1 o * qf H (r ᵥ* L.A o) + wt c o * (r ᵥ* L.A o ⬝ᵥ L.ω) ^ 2) + qf (1.02 • diagonal σ) r) + 1 * ((r + α • L.v) ⬝ᵥ L.ω) ^ 2) + (d - s) * ((r + α • L.v) ⬝ᵥ L.ω) ^ 2 - (1.001 * ∑ i, (qf H (r ᵥ* L.A i) + wt c i * (r ᵥ* L.A i ⬝ᵥ L.ω) ^ 2) + α ^ 2 * ((z - 1)⁻¹ * δ + 1.000003 * (c / (c - 1)) * μ ^ 2) + (1.02 * qf (diagonal σ) r + 51 * qf (diagonal σ) (α • L.v)))
  simp only [smul_qf, qf_smul, add_dotProduct, smul_dotProduct, one, e, smul_eq_mul, Pi.one_apply, one_mul]
  --> ⊢ 0 ≤ s * (w * (∑ x, (qf H (r ᵥ* L.A x) + wt c x * (r ᵥ* L.A x ⬝ᵥ L.ω) ^ 2) + 1.02 * qf (diagonal σ) r) + (0 + α * 1) ^ 2) + (d - s) * (0 + α * 1) ^ 2 - (1.001 * ∑ x, (qf H (r ᵥ* L.A x) + wt c x * (r ᵥ* L.A x ⬝ᵥ L.ω) ^ 2) + … + (1.02 * qf (diagonal σ) r + 51 * (α ^ 2 * qf (diagonal σ) L.v)))
  have := qf_nn S r
  --> this : 0 ≤ qf (diagonal σ) r
  linear_combination α ^ 2 * hd + mul_nonneg (sub_nonneg.2 hs) n + 1.02 * qf (diagonal σ) r * hs + 0.00102 * this

variable {J σ : V → ℝ} {JM : M → ℝ} {a K N : X → Form V} {u : Matrix (X × M) (M × X) ℝ} {Q : Form (Reg M)}
  {G G' : Form (V × M)} {ω : V × M → ℝ}

theorem vecMul_slot (r : V × M × X → ℝ) (w c) : (r ᵥ* slot Q w) c = ∑ b, r (c.1, b) * Q w (b.1, b.2, c.2) := by
  simp [vecMul, dotProduct, slot, Fintype.sum_prod_type]

theorem super_right {e} (h : Super (zt z)⁻¹ (flow a (regL u)) G ω (σ ·.1) s d) (z0 : 0 < z) (s0 : 0 < s)
    (sd : s ≤ d) (orth : dec JM u * u = 1) (κ0 : 0 < κ)
    (op : ∀ y, ∑ o, ∑ w, zt z o * (Q *ᵥ Poly.act (gate u (dec JM u)) y o) w ^ 2 ≤
      κ ^ 2 * ∑ o, ∑ w, (zt z o)⁻¹ * (if w = e then d else s) * (Q *ᵥ y o) w ^ 2) (q0 : 0 < q₀)
    (hq : ∀ y : M × X → ℝ, q₀ * nsq y ≤ ∑ n, ∑ w, (∑ b, y b * Q w (b.1, b.2, n)) ^ 2) :
    Super (zt z) (κ⁻¹ • flow a (regR u)) (kraus (slot Q) G) (slot Q e *ᵥ ω) (s * q₀ * σ ·.1) (d * s) (d * d) := by
  have g := (out_nn ω).trans h.vac
  --> g : 0 ≤ G
  have σ0 (b : V × M × X) := mul_pos (mul_pos s0 q0) (h.pos (b.1, b.2.1))
  --> σ0 : ∀ (b : V × M × X), 0 < s * q₀ * σ (b.1, b.2.1).1
  have zz : 0 ≤ zt z := fun o => by unfold zt; /-> o : X  ⊢ 0 o ≤ if o = 0 then 1 else z -/ positivity
  have q := kraus_nn (slot Q) g
  --> q : 0 ≤ kraus (slot Q) G
  have d0 := s0.trans_le sd
  --> d0 : 0 < d
  refine ⟨σ0, by
    --> ⊢ out (slot Q e *ᵥ ω) ≤ kraus (slot Q) G
    grw [← cj_out, cj_mono _ h.vac]; /-> ⊢ (cj (slot Q e)) G ≤ kraus (slot Q) G -/ exact single_le_sum (fun w _ => cj_nn (slot Q w) g) (mem_univ e),
    le_of_qf (add_nonneg (cp_nn zz _ q) (diag_nn fun b => (σ0 b).le))
      (by rw [← mul_sub]; positivity [sub_nonneg.2 sd, out_nn (slot Q e *ᵥ ω)]) fun r => ?_⟩
  --> r : V × M × X → ℝ
  --> ⊢ qf ((cp (zt z) (κ⁻¹ • flow a (regR u))) (kraus (slot Q) G) + diagonal fun x => s * q₀ * σ x.1) r ≤ qf ((d * s) • kraus (slot Q) G + (d * d - d * s) • out (slot Q e *ᵥ ω)) r
  have k1 : qf (cp (zt z) (κ⁻¹ • flow a (regR u)) (kraus (slot Q) G)) r ≤
      ∑ w, (if w = e then d else s) * qf (cp (zt z)⁻¹ (flow a (regL u)) G) (r ᵥ* slot Q w) := by
    refine psd_ind g (fun _ _ a b => by
      --> h : Super (zt z)⁻¹ (flow a✝ (regL u)) G ω (fun x => σ x.1) s d
      --> a : qf ((cp (zt z) (κ⁻¹ • flow a✝ (regR u))) (kraus (slot Q) x✝¹)) r ≤ ∑ w, (if w = e then d else s) * qf ((cp (zt z)⁻¹ (flow a✝ (regL u))) x✝¹) (r ᵥ* slot Q w)
      --> b : qf ((cp (zt z) (κ⁻¹ • flow a✝ (regR u))) (kraus (slot Q) x✝)) r ≤ ∑ w, (if w = e then d else s) * qf ((cp (zt z)⁻¹ (flow a✝ (regL u))) x✝) (r ᵥ* slot Q w)
      --> ⊢ qf ((cp (zt z) (κ⁻¹ • flow a✝ (regR u))) (kraus (slot Q) (x✝¹ + x✝))) r ≤ ∑ w, (if w = e then d else s) * qf ((cp (zt z)⁻¹ (flow a✝ (regL u))) (x✝¹ + x✝)) (r ᵥ* slot Q w)
      simpa only [kraus_eq, map_add, add_qf, mul_add, sum_add_distrib] using add_le_add a b) fun x => ?_
    --> x : V × M → ℝ
    --> ⊢ qf ((cp (zt z) (κ⁻¹ • flow a (regR u))) (kraus (slot Q) (out x))) r ≤ ∑ w, (if w = e then d else s) * qf ((cp (zt z)⁻¹ (flow a (regL u))) (out x)) (r ᵥ* slot Q w)
    have := (inv_mul_le_iff₀ (by positivity)).2 (op fun i => glue r (flow a (regL u) i *ᵥ x))
    --> this : (κ ^ 2)⁻¹ * ∑ o, ∑ w, zt z o * (Q *ᵥ Poly.act (gate u (dec JM u)) (fun i => glue r (flow a (regL u) i *ᵥ x)) o) w ^ 2 ≤ ∑ o, ∑ w, ((zt z o)⁻¹ * if w = e then d else s) * (Q *ᵥ glue r (flow a (regL u) o *ᵥ x)) w ^ 2
    simp only [Dress.act_glue orth, Dress.mulVec_glue, dotProduct_mulVec] at this
    --> this : (κ ^ 2)⁻¹ * ∑ x_1, ∑ x_2, zt z x_1 * (r ᵥ* flow a (regR u) x_1 ᵥ* slot Q x_2 ⬝ᵥ x) ^ 2 ≤ ∑ x_1, ∑ x_2, ((zt z x_1)⁻¹ * if x_2 = e then d else s) * (r ᵥ* slot Q x_2 ᵥ* flow a (regL u) x_1 ⬝ᵥ x) ^ 2
    simp only [cp_qf, Pi.smul_apply, vecMul_smul, qf_smul]
    --> ⊢ ∑ x_1, zt z x_1 * (κ⁻¹ ^ 2 * qf (kraus (slot Q) (out x)) (r ᵥ* flow a (regR u) x_1)) ≤ ∑ x_1, (if x_1 = e then d else s) * ∑ o, (zt z)⁻¹ o * qf (out x) (r ᵥ* slot Q x_1 ᵥ* flow a (regL u) o)
    simp only [kraus_qf, out_qf, mul_sum, Pi.inv_apply] at this ⊢
    --> this : ∑ x_1, ∑ i, (κ ^ 2)⁻¹ * (zt z x_1 * (r ᵥ* flow a (regR u) x_1 ᵥ* slot Q i ⬝ᵥ x) ^ 2) ≤ …
    --> ⊢ ∑ x_1, ∑ i, zt z x_1 * (κ⁻¹ ^ 2 * (r ᵥ* flow a (regR u) x_1 ᵥ* slot Q i ⬝ᵥ x) ^ 2) ≤ ∑ x_1, ∑ i, (if x_1 = e then d else s) * ((zt z i)⁻¹ * (r ᵥ* slot Q x_1 ᵥ* flow a (regL u) i ⬝ᵥ x) ^ 2)
    exact (this.trans_eq' (s1 fun _ => s1 fun _ => by ring)).trans_eq (s2 fun _ => s1 fun _ => by ring)
  have k2 : qf (diagonal (s * q₀ * σ ·.1)) r ≤ ∑ w, s * qf (diagonal (σ ·.1)) (r ᵥ* slot Q w) := by
    have := sum_le_sum fun j (_ : j ∈ univ) =>
      mul_le_mul_of_nonneg_left (hq fun b => r (j, b)) (mul_pos s0 (h.pos (j, e.1))).le
    --> this : ∑ i, s * σ (i, e.1).1 * (q₀ * nsq fun b => r (i, b)) ≤ ∑ i, s * σ (i, e.1).1 * ∑ n, ∑ w, (∑ b, r (i, b) * Q w (b.1, b.2, n)) ^ 2
    simp only [nsq, diag_qf, vecMul_slot, Fintype.sum_prod_type (α₁ := V), mul_sum] at this ⊢
    --> this : ∑ x, ∑ i, s * σ x * (q₀ * r (x, i) ^ 2) ≤ ∑ x, ∑ x_1, ∑ i, s * σ x * (∑ b, r (x, b) * Q i (b.1, b.2, x_1)) ^ 2
    --> ⊢ ∑ x, ∑ x_1, s * q₀ * σ x * r (x, x_1) ^ 2 ≤ ∑ x, ∑ x_1, ∑ i, s * (σ x_1 * (∑ x_2, r (x_1, x_2) * Q x (x_2.1, x_2.2, i)) ^ 2)
    exact (this.trans_eq' (s1 fun _ => s1 fun _ => by ring)).trans_eq (s3 fun _ => s1 fun _ => s1 fun _ => by ring)
  grw [add_qf, k1, k2, add_qf, smul_qf, smul_qf, kraus_qf, mul_sum, ← cj_out, cj_qf,
    ← Fintype.sum_ite_eq' e fun w => _ * qf (out ω) (r ᵥ* slot Q w), ← sum_add_distrib, ← sum_add_distrib]
  --> ⊢ ∑ x, ((if x = e then d else s) * qf ((cp (zt z)⁻¹ (flow a (regL u))) G) (r ᵥ* slot Q x) + s * qf (diagonal fun x => σ x.1) (r ᵥ* slot Q x)) ≤ ∑ x, (d * s * qf G (r ᵥ* slot Q x) + if x = e then (d * d - d * s) * qf (out ω) (r ᵥ* slot Q x) else 0)
  refine sum_le_sum fun w _ => ?_
  --> w : Reg M;  x✝ : w ∈ univ
  --> ⊢ (if w = e then d else s) * qf ((cp (zt z)⁻¹ (flow a (regL u))) G) (r ᵥ* slot Q w) + s * qf (diagonal fun x => σ x.1) (r ᵥ* slot Q w) ≤ d * s * qf G (r ᵥ* slot Q w) + if w = e then (d * d - d * s) * qf (out ω) (r ᵥ* slot Q w) else 0
  generalize r ᵥ* slot Q w = x
  --> x : V × M → ℝ
  --> ⊢ (if w = e then d else s) * qf ((cp (zt z)⁻¹ (flow a (regL u))) G) x + s * qf (diagonal fun x => σ x.1) x ≤ d * s * qf G x + if w = e then (d * d - d * s) * qf (out ω) x else 0
  have k := qf_mono h.le x
  --> k : qf ((cp (zt z)⁻¹ (flow a (regL u))) G + diagonal fun x => σ x.1) x ≤ qf (s • G + (d - s) • out ω) x
  simp only [add_qf, smul_qf] at k
  --> k : qf ((cp (zt z)⁻¹ (flow a (regL u))) G) x + qf (diagonal fun x => σ x.1) x ≤ s * qf G x + (d - s) * qf (out ω) x
  split
  --> h✝ : w = e
  --> ⊢ d * … + s * qf (diagonal fun x => σ x.1) x ≤ d * s * qf G x + (d * d - d * s) * qf (out ω) x
  · linear_combination d * k + mul_nonneg (sub_nonneg.2 sd) (qf_nn (diag_nn fun b => (h.pos b).le) x)
  --> h✝ : ¬w = e
  --> ⊢ s * qf ((cp (zt z)⁻¹ (flow a (regL u))) G) x + s * qf (diagonal fun x => σ x.1) x ≤ d * s * qf G x + 0
  · linear_combination s * k + s * mul_le_mul_of_nonneg_left (qf_mono h.vac x) (sub_nonneg.2 sd)

theorem dot_cut (r : V → ℝ) (n : M) (g) : r ᵥ* cut n ⬝ᵥ g = ∑ j, r j * g (j, n) := by
  simp [vecMul, dotProduct, cut, Fintype.sum_prod_type]

variable (hJ : ∀ i, J i ^ 2 = 1) (hM : ∀ m, JM m ^ 2 = 1)
include hJ

theorem pair_Phi : pair J K (Phi J a N) = pair J (half J a K) (half J a N) := by
  simp only [pair, Phi, half, R_eq, sum_mul, mul_sum, trace_sum, Matrix.mul_smul, Matrix.smul_mul, trace_smul,
    smul_eq_mul]
  --> ⊢ ∑ x, ∑ x_1, ∑ x_2, ∑ x_3, ∑ i, gX x * (mrg x i x_3 * spl i x_1 x_2 * (K x * diagonal J * (bra J a x_1 * N x_2 * a x_3) * diagonal J).trace) = ∑ x, ∑ x_1, ∑ x_2, ∑ x_3, ∑ i, gX x * (spl x x_1 x_2 * (spl x x_3 i * (bra J a x_3 * K i * diagonal J * (bra J a x_1 * N x_2) * diagonal J).trace))
  refine s5 fun y => s2 fun p => s2 fun x => s2 fun s => s1 fun z => ?_
  --> y p x s z : X
  --> ⊢ gX z * (mrg z y s * spl y p x * (K z * diagonal J * (bra J a p * N x * a s) * diagonal J).trace) = gX y * (spl y p x * (spl y s z * (bra J a s * K z * diagonal J * (bra J a p * N x) * diagonal J).trace))
  generalize bra J a p * N x = B
  --> B : Matrix V V ℝ
  --> ⊢ gX z * (mrg z y s * spl y p x * (K z * diagonal J * (B * a s) * diagonal J).trace) = gX y * (spl y p x * (spl y s z * (bra J a s * K z * diagonal J * B * diagonal J).trace))
  simp only [bra, spl, Matrix.smul_mul, trace_smul, smul_eq_mul]
  --> ⊢ gX z * (mrg z y s * (gX y * gX x * jX p * mrg x y p) * …) = gX y * (gX y * gX x * jX p * mrg x y p * (gX y * gX z * jX s * mrg z y s * (jX s * (diagonal J * a s * diagonal J * K z * diagonal J * B * diagonal J).trace)))
  rw [trace_mul_comm (_ * B)]
  --> ⊢ … = gX y * (gX y * gX x * jX p * mrg x y p * (gX y * gX z * jX s * mrg z y s * (jX s * (diagonal J * (… * B)).trace)))
  simp only [mul_assoc, sign_cancel hJ, trace_mul_comm (a s), trace_mul_comm (diagonal J) (K z * _)]
  --> ⊢ gX z * (mrg z y s * (gX y * (gX x * (jX p * (mrg x y p * (K z * (diagonal J * (B * (a s * diagonal J)))).trace))))) = gX y * (gX y * (gX x * (jX p * (mrg x y p * (gX y * (gX z * (jX s * (mrg z y s * (jX s * (K z * (diagonal J * (B * (a s * diagonal J)))).trace)))))))))
  grind [jX_sq s, gX_sq y]

theorem pair_proj (Y) : pair J N (proj J JM Y) = trace (hat J JM N * Y) := by
  simp [pair, trace, ↓mul_diagonal, Matrix.mul_apply, proj, hat, Fintype.sum_prod_type, sum_mul, mul_sum]
  --> ⊢ ∑ x, ∑ x_1, ∑ x_2, ∑ i, gX x * (N x x_1 x_2 * J x_2 * (J x_2 * JM i * Y (x_2, i) (x_1, i, x)) * J x_1) = ∑ x, ∑ x_1, ∑ x_2, ∑ x_3, JM x_1 * gX x_2 * J x * N x_2 x x_3 * Y (x_3, x_1) (x, x_1, x_2)
  exact s2 fun _ => s3 fun _ => s1 fun _ => s1 fun _ => by ring_nf; simp only [hJ]; /-> x✝³ : V;  x✝² : M;  x✝¹ : X;  x✝ : V  ⊢ gX x✝¹ * N x✝¹ x✝³ x✝ * 1 * JM x✝² * Y (x✝, x✝²) (x✝³, x✝², x✝¹) * J x✝³ = gX x✝¹ * N x✝¹ x✝³ x✝ * JM x✝² * Y (x✝, x✝²) (x✝³, x✝², x✝¹) * J x✝³ -/ ring

include hM

theorem proj_flow (orth : dec JM u * u = 1) (Y) :
    proj J JM (∑ o, jX o • (flow a (regL u) o * Y * flow a (regR u) o)) = Phi J a (proj J JM Y) := by
  ext x i j
  --> x : X;  i j : V
  --> ⊢ (proj J JM) (∑ o, jX o • (flow a (regL u) o * Y * flow a (regR u) o)) x i j = Phi J a ((proj J JM) Y) x i j
  have k (y : V × M → ℝ) (c : V × M × X) : ∑ m, ∑ o, J i * JM m * jX o * (flow a (regL u) o *ᵥ y) (i, m) *
      flow a (regR u) o c (j, m, x) =
      ∑ s, ∑ p, J i * jX p * JM c.2.1 * R p x c.2.2 s * a s c.1 j * ∑ k, a p i k * y (k, c.2.1) := by
    simp only [← Dress.dc_flow orth]
    --> ⊢ … = ∑ x_1, ∑ x_2, J i * jX x_2 * JM c.2.1 * R x_2 x c.2.2 x_1 * a x_1 c.1 j * Dress.dc (Dress.decOf JM u) (fun i_1 m => (flow a (regL u) i_1 *ᵥ y) (i, m)) x_2 c.2.1
    simp only [Dress.dc, Dress.decOf, dec, flow_apply, regR, of_apply, mul_sum]
    --> ⊢ ∑ x_1, ∑ x_2, ∑ x_3, ∑ i_1, J i * JM x_1 * jX x_2 * (flow a (regL u) x_2 *ᵥ y) (i, x_1) * (a x_3 c.1 j * (u (x_2, x_1) (c.2.1, i_1) * R i_1 x c.2.2 x_3)) = ∑ x_1, ∑ x_2, ∑ x_3, ∑ i_1, … * (JM c.2.1 * jX x_2 * u (x_3, i_1) (c.2.1, x_2) * jX x_3 * JM i_1 * (flow a (regL u) x_3 *ᵥ y) (i, i_1))
    exact s3 fun _ => s3 fun _ => s2 fun _ => s1 fun _ => by ring_nf; simp only [hM, jX_sq]; /-> x✝ : M  ⊢ J i * JM x✝ * jX x✝¹ * (flow a (regL u) x✝¹ *ᵥ y) (i, x✝) * a x✝³ c.1 j * u (x✝¹, x✝) (c.2.1, x✝²) * R x✝² x c.2.2 x✝³ = J i * JM x✝ * jX x✝¹ * (flow a (regL u) x✝¹ *ᵥ y) (i, x✝) * a x✝³ c.1 j * u (x✝¹, x✝) (c.2.1, x✝²) * R x✝² x c.2.2 x✝³ * 1 * 1 -/ ring
  refine Eq.trans ?_ ((s1 fun c => k (Yᵀ c) c).trans ?_) <;>
    simp only [proj, Phi, bra, LinearMap.coe_mk, AddHom.coe_mk, of_apply, Matrix.sum_apply, Matrix.smul_apply,
      smul_eq_mul, ↓mul_diagonal, ↓diagonal_mul, Matrix.mul_apply, transpose_apply, mulVec, dotProduct, sum_mul, mul_sum]
  --> ⊢ ∑ x_1, ∑ x_2, ∑ x_3, ∑ i_1, J i * JM x_1 * (jX x_2 * (flow a (regL u) x_2 (i, x_1) i_1 * Y i_1 x_3 * flow a (regR u) x_2 x_3 (j, x_1, x))) = ∑ x_1, ∑ x_2, ∑ x_3, ∑ i_1, J i * JM x_2 * jX x_3 * (flow a (regL u) x_3 (i, x_2) i_1 * Y i_1 x_1) * flow a (regR u) x_3 x_1 (j, x_2, x)
  · exact s3 fun _ => s1 fun _ => s1 fun _ => s1 fun _ => by ring
  --> ⊢ ∑ x_1, ∑ x_2, ∑ p, ∑ i_1, J i * jX p * JM x_1.2.1 * R p x x_1.2.2 x_2 * a x_2 x_1.1 j * (a p i i_1 * Y (i_1, x_1.2.1) x_1) = ∑ x_1, ∑ x_2, ∑ x_3, ∑ x_4, ∑ x_5, ∑ i_1, R x_1 x x_2 x_3 * (jX x_1 * (J i * a x_1 i x_5 * J x_5) * (J x_5 * JM i_1 * Y (x_5, i_1) (x_4, i_1, x_2)) * a x_3 x_4 j)
  · simp only [Fintype.sum_prod_type]
    --> ⊢ ∑ x_1, ∑ x_2, ∑ x_3, ∑ x_4, ∑ x_5, ∑ x_6, J i * jX x_5 * JM x_2 * R x_5 x x_3 x_4 * a x_4 x_1 j * (a x_5 i x_6 * Y (x_6, x_2) (x_1, x_2, x_3)) = …
    exact s5 fun _ => s3 fun _ => s3 fun _ => s1 fun _ => s2 fun _ => s1 fun _ => by ring_nf; simp only [hJ]; /-> x✝ : M  ⊢ J i * jX x✝⁵ * JM x✝ * R x✝⁵ x x✝⁴ x✝³ * a x✝³ x✝² j * a x✝⁵ i x✝¹ * Y (x✝¹, x✝) (x✝², x✝, x✝⁴) = J i * jX x✝⁵ * JM x✝ * R x✝⁵ x x✝⁴ x✝³ * a x✝³ x✝² j * a x✝⁵ i x✝¹ * Y (x✝¹, x✝) (x✝², x✝, x✝⁴) * 1 -/ ring

theorem proj_lift [Nonempty M] : proj J JM (lift J JM N) = N := by
  ext x i j
  --> x : X;  i j : V  ⊢ (proj J JM) (lift J JM N) x i j = N x i j
  refine (s1 (g := fun _ => N x i j / Fintype.card M) fun m => ?_).trans (by simp [field])
  --> m : M  ⊢ J i * JM m * lift J JM N (i, m) (j, m, x) = N x i j / ↑(Fintype.card M)
  simp only [lift, of_apply, if_true]; ring_nf; /-> ⊢ J i ^ 2 * JM m ^ 2 * (↑(Fintype.card M))⁻¹ * N x i j = (↑(Fintype.card M))⁻¹ * N x i j -/ simp [hJ, hM]

theorem hat_row (g : 0 ≤ G) (j) : ∑ b, qf G (hat J JM N (j, b)) = kraus N (kraus cut G) j j := by
  simp only [kraus_diag, kraus_qf, Fintype.sum_prod_type]
  --> ⊢ ∑ x, ∑ y, qf G (hat J JM N (j, x, y)) = ∑ x, ∑ o, qf G (N x j ᵥ* cut o)
  refine s2 fun x => s1 fun m => Eq.trans (b := qf G ((JM m * gX x * J j) • N x j ᵥ* cut m)) ?_ (by
    --> x : X;  m : M  ⊢ qf G ((JM m * gX x * J j) • N x j ᵥ* cut m) = qf G (N x j ᵥ* cut m)
    simp [qf_smul, mul_pow, hJ, hM, gX_sq])
  --> x : X;  m : M  ⊢ qf G (hat J JM N (j, m, x)) = qf G ((JM m * gX x * J j) • N x j ᵥ* cut m)
  congr; ext; simp [hat, vecMul, dotProduct, cut]; /-> x✝ : V × M  ⊢ (if m = x✝.2 then JM x✝.2 * gX x * J j * N x j x✝.1 else 0) = if x✝.2 = m then JM m * gX x * J j * N x j x✝.1 else 0 -/ grind

theorem lift_row (g : 0 ≤ G) (hq : ∀ y, ∑ m, ∑ w, (∑ b, y b * Q w (m, b)) ^ 2 ≤ q₁ * nsq y) (i) :
    ∑ m, qf (kraus (slot Q) G) (lift J JM N (i, m)) ≤ q₁ * kraus N (kraus cut G) i i / Fintype.card M ^ 2 := by
  simp only [kraus_diag, kraus_qf]
  --> ⊢ ∑ x, ∑ o, qf G (lift J JM N (i, x) ᵥ* slot Q o) ≤ (q₁ * ∑ x, ∑ o, qf G (N x i ᵥ* cut o)) / ↑(Fintype.card M) ^ 2
  refine psd_ind g (fun _ _ a b => by
    --> a : ∑ x, ∑ o, qf x✝¹ (lift J JM N (i, x) ᵥ* slot Q o) ≤ (q₁ * ∑ x, ∑ o, qf x✝¹ (N x i ᵥ* cut o)) / ↑(Fintype.card M) ^ 2
    --> b : ∑ x, ∑ o, qf x✝ (lift J JM N (i, x) ᵥ* slot Q o) ≤ (q₁ * ∑ x, ∑ o, qf x✝ (N x i ᵥ* cut o)) / ↑(Fintype.card M) ^ 2
    --> ⊢ ∑ x, ∑ o, qf (x✝¹ + x✝) (lift J JM N (i, x) ᵥ* slot Q o) ≤ (q₁ * ∑ x, ∑ o, qf (x✝¹ + x✝) (N x i ᵥ* cut o)) / ↑(Fintype.card M) ^ 2
    simpa only [add_qf, mul_add, add_div, sum_add_distrib] using add_le_add a b) fun x => ?_
  --> x : V × M → ℝ
  --> ⊢ ∑ x_1, ∑ o, qf (out x) (lift J JM N (i, x_1) ᵥ* slot Q o) ≤ (q₁ * ∑ x_1, ∑ o, qf (out x) (N x_1 i ᵥ* cut o)) / ↑(Fintype.card M) ^ 2
  simp only [out_qf, dot_cut]
  --> ⊢ ∑ x_1, ∑ x_2, (lift J JM N (i, x_1) ᵥ* slot Q x_2 ⬝ᵥ x) ^ 2 ≤ (q₁ * ∑ x_1, ∑ x_2, (∑ j, N x_1 i j * x (j, x_2)) ^ 2) / ↑(Fintype.card M) ^ 2
  grw [← Fintype.sum_prod_type' (α₁ := X), ← nsq, ← hq]
  --> ⊢ … ≤ (∑ m, ∑ w, (∑ b, (∑ j, N b.1 i j * x (j, b.2)) * Q w (m, b)) ^ 2) / ↑(Fintype.card M) ^ 2
  simp only [sum_div]
  --> ⊢ … ≤ ∑ x_1, ∑ i_1, (∑ b, (∑ j, N b.1 i j * x (j, b.2)) * Q i_1 (x_1, b)) ^ 2 / ↑(Fintype.card M) ^ 2
  refine le_of_eq (s1 fun m => s1 fun w => Eq.trans (b := (J i * JM m / Fintype.card M *
    ∑ b, (∑ j, N b.1 i j * x (j, b.2)) * Q w (m, b)) ^ 2) ?_ (by
    --> m : M;  w : Reg M
    --> ⊢ (J i * JM m / ↑(Fintype.card M) * ∑ b, (∑ j, N b.1 i j * x (j, b.2)) * Q w (m, b)) ^ 2 = (∑ b, (∑ j, N b.1 i j * x (j, b.2)) * Q w (m, b)) ^ 2 / ↑(Fintype.card M) ^ 2
    rw [mul_pow, div_pow, mul_pow, hJ, hM, one_mul, one_div_mul_eq_div]))
  --> m : M;  w : Reg M
  --> ⊢ (lift J JM N (i, m) ᵥ* slot Q w ⬝ᵥ x) ^ 2 = (J i * JM m / ↑(Fintype.card M) * ∑ b, (∑ j, N b.1 i j * x (j, b.2)) * Q w (m, b)) ^ 2
  simp only [dotProduct, vecMul_slot, lift, of_apply, Fintype.sum_prod_type, ite_mul, zero_mul, sum_ite_irrel,
    sum_const_zero, Fintype.sum_ite_eq, sum_mul, mul_sum]
  --> ⊢ (∑ x_1, ∑ x_2, ∑ x_3, J i * JM m / ↑(Fintype.card M) * N x_3 i x_1 * Q w (m, x_3, x_2) * x (x_1, x_2)) ^ 2 = (∑ x_1, ∑ x_2, ∑ i_1, J i * JM m / ↑(Fintype.card M) * (N x_1 i i_1 * x (i_1, x_2) * Q w (m, x_1, x_2))) ^ 2
  exact congrArg (· ^ 2) (s3 fun _ => s2 fun _ => s1 fun _ => by ring)

theorem oneD [Nonempty M] {ω'} {z₀ n₀ ε₁ ε τ : ℝ} (left : Super (zt z)⁻¹ (flow a (regL u)) G ω (σ ·.1) s d)
    (right : Super (zt z) (κ⁻¹ • flow a (regR u)) (kraus (slot Q) G) ω' (q₀ * σ ·.1) (d * s) (d * d))
    (z0 : 0 < z) (s0 : 0 ≤ s) (sd : s ≤ d) (d1 : 1 ≤ d) (gap : d * (3 * d + s) ≤ 3.99999)
    (orth : dec JM u * u = 1) (κ0 : 0 < κ) (q0 : 0 < q₀) (q1 : 0 ≤ q₁)
    (hq : ∀ y, ∑ m, ∑ w, (∑ b, y b * Q w (m, b)) ^ 2 ≤ Fintype.card M ^ 2 * q₁ * nsq y)
    (hz : pair J K K = z₀) (zz : 0 < z₀) (hτ : |pair J K (Phi J a K) - κ * z₀| / (κ * z₀) ≤ τ)
    (hK : cost σ G K ≤ n₀) (hρ : cost σ G (Phi J a K - κ • K) ≤ ε₁)
    (small : q₁ * n₀ * (ε₁ / (κ * z₀) ^ 2 / q₀) ≤ 1e-12) (ε0 : 0 ≤ ε)
    (hε : q₁ * ε₁ / κ ^ 2 * (ε₁ / (κ * z₀) ^ 2 / q₀) ≤ ε ^ 2) (tiny : τ + ε ≤ 1e-7) :
    ∃ (K' : _) (μ : ℝ), Phi J a K' = (κ * (1 + μ)) • K' ∧ K' ≠ 0 ∧ |μ| ≤ 1.01 * (τ + ε) := by
  obtain ⟨ρ, e⟩ : ∃ ρ, Phi J a K = ρ + κ • K := ⟨_, (sub_add_cancel ..).symm⟩
  simp only [e, pair_add, pair_smul, hz, add_sub_cancel_right] at hρ hτ
  --> hρ : cost σ G ρ ≤ ε₁;  hτ : |pair J K ρ| / (κ * z₀) ≤ τ
  have g := (out_nn ω).trans left.vac
  --> g : 0 ≤ G
  have inn N : ∑ b, (σ b.1)⁻¹ * qf (kraus (slot Q) G) (lift J JM N b) ≤ q₁ * cost σ G N := by
    rw [Fintype.sum_prod_type, cost, mul_sum]
    --> ⊢ ∑ x, ∑ y, (σ (x, y).1)⁻¹ * qf (kraus (slot Q) G) (lift J JM N (x, y)) ≤ ∑ i, q₁ * ((σ i)⁻¹ * kraus N (kraus cut G) i i)
    refine sum_le_sum fun i _ => ?_
    --> i : V;  x✝ : i ∈ univ
    --> ⊢ ∑ y, (σ (i, y).1)⁻¹ * qf (kraus (slot Q) G) (lift J JM N (i, y)) ≤ q₁ * ((σ i)⁻¹ * kraus N (kraus cut G) i i)
    have : 0 < σ i := left.pos (i, Classical.arbitrary M)
    dsimp only; grw [← mul_sum, lift_row hJ hM g hq]; /-> ⊢ (σ i)⁻¹ * (↑(Fintype.card M) ^ 2 * q₁ * kraus N (kraus cut G) i i / ↑(Fintype.card M) ^ 2) ≤ … -/ exact le_of_eq (by field)
  have tr (c : ℝ) N (Y : Matrix _ (V × M × X) ℝ) : trace (c • hat J JM N * Y) = c * pair J N (proj J JM Y) := by
    simp [pair_proj hJ]
  have row {E F} (c : ℝ) (A : Matrix E F ℝ) i : (c • A) i = c • A i := rfl
  obtain ⟨Y, μ, o, m, eq⟩ := flow_eig left right (fun o => by unfold zt; positivity) s0 sd d1 gap
    (l := z₀⁻¹ • hat J JM K) (m := (κ * z₀)⁻¹ • hat J JM ρ) (Y₀ := lift J JM K) (Y₁ := κ⁻¹ • lift J JM ρ)
    (ext_iff_trace_mul_right.2 fun Y => by
      --> Y : Matrix (V × M) (V × M × X) ℝ
      --> ⊢ ((∑ o, jX o • ((κ⁻¹ • flow a (regR u)) o * z₀⁻¹ • hat J JM K * flow a (regL u) o)) * Y).trace = ((z₀⁻¹ • hat J JM K + (κ * z₀)⁻¹ • hat J JM ρ) * Y).trace
      trans trace ((κ * z₀)⁻¹ • hat J JM K * ∑ o, jX o • (flow a (regL u) o * Y * flow a (regR u) o))
      --> ⊢ … = ((κ * z₀)⁻¹ • hat J JM K * ∑ o, jX o • (flow a (regL u) o * Y * flow a (regR u) o)).trace
      · simp only [Matrix.sum_mul, Matrix.mul_sum, trace_sum]
        --> ⊢ ∑ i, (jX i • ((κ⁻¹ • flow a (regR u)) i * z₀⁻¹ • hat J JM K * flow a (regL u) i) * Y).trace = ∑ i, ((κ * z₀)⁻¹ • hat J JM K * jX i • (flow a (regL u) i * Y * flow a (regR u) i)).trace
        exact s1 fun o => by simp [Matrix.mul_assoc, trace_mul_comm (flow a (regR u) o), field]
      --> ⊢ ((κ * z₀)⁻¹ • hat J JM K * ∑ o, jX o • (flow a (regL u) o * Y * flow a (regR u) o)).trace = …
      rw [Matrix.add_mul, trace_add, tr, tr, tr, proj_flow hJ hM orth, pair_Phi hJ, pair_comm, ← pair_Phi hJ, e,
        pair_add, pair_smul, pair_comm J K, pair_comm J ρ]
      --> ⊢ (κ * z₀)⁻¹ * (pair J ((proj J JM) Y) ρ + κ * pair J ((proj J JM) Y) K) = z₀⁻¹ * pair J ((proj J JM) Y) K + (κ * z₀)⁻¹ * pair J ((proj J JM) Y) ρ
      field)
    (by rw [tr, proj_lift hJ hM, hz]; /-> ⊢ z₀⁻¹ * z₀ = 1 -/ field)
    (hτ.trans_eq' (by rw [tr]; /-> ⊢ |pair J K ρ| / (κ * z₀) = |z₀⁻¹ * pair J K ((proj J JM) (κ⁻¹ • lift J JM ρ))| -/ simp [proj_lift hJ hM, pair_smul, abs_of_pos κ0, abs_of_pos zz, field]))
    (by grw [inn, hK]) (by
      --> ⊢ ∑ i, (σ i.1)⁻¹ * qf (kraus (slot Q) G) ((κ⁻¹ • lift J JM ρ) i) ≤ q₁ * ε₁ / κ ^ 2
      grw [← hρ, ← inn, sum_div]; /-> ⊢ … ≤ ∑ i, (σ i.1)⁻¹ * qf (kraus (slot Q) G) (lift J JM ρ i) / κ ^ 2 -/ exact le_of_eq (s1 fun _ => by rw [row, qf_smul]; /-> row : ∀ {E F : Type} (c : ℝ) (A : Matrix E F ℝ) (i : E), (c • A) i = c • A i;  x✝ : V × M  ⊢ (σ x✝.1)⁻¹ * (κ⁻¹ ^ 2 * qf (kraus (slot Q) G) (lift J JM ρ x✝)) = (σ x✝.1)⁻¹ * qf (kraus (slot Q) G) (lift J JM ρ x✝) / κ ^ 2 -/ ring))
    (by
      --> row : ∀ {E F : Type} (c : ℝ) (A : Matrix E F ℝ) (i : E), (c • A) i = c • A i
      --> ⊢ ∑ i, (q₀ * σ i.1)⁻¹ * qf G (((κ * z₀)⁻¹ • hat J JM ρ) i) ≤ ε₁ / (κ * z₀) ^ 2 / q₀
      grw [← hρ, Fintype.sum_prod_type]
      --> ⊢ ∑ x, ∑ y, (q₀ * σ (x, y).1)⁻¹ * qf G (((κ * z₀)⁻¹ • hat J JM ρ) (x, y)) ≤ cost σ G ρ / (κ * z₀) ^ 2 / q₀
      simp only [cost, ← hat_row hJ hM g, mul_sum, sum_div]
      --> ⊢ ∑ x, ∑ x_1, (q₀ * σ x)⁻¹ * qf G (((κ * z₀)⁻¹ • hat J JM ρ) (x, x_1)) ≤ ∑ x, ∑ i, (σ x)⁻¹ * qf G (hat J JM ρ (x, i)) / (κ * z₀) ^ 2 / q₀
      exact le_of_eq (s1 fun _ => s1 fun _ => by rw [row, qf_smul]; ring)) small ε0 hε tiny
  --> row : ∀ {E F : Type} (c : ℝ) (A : Matrix E F ℝ) (i : E), (c • A) i = c • A i
  --> Y : Matrix (V × M) (V × M × X) ℝ;  μ : ℝ;  o : (z₀⁻¹ • hat J JM K * Y).trace = 0
  --> m : |μ| ≤ 1.01 * (τ + ε)
  --> eq : (1 + μ) • Y = ∑ o, jX o • (flow a (regL u) o * Y * (κ⁻¹ • flow a (regR u)) o) + κ⁻¹ • lift J JM ρ - μ • lift J JM K
  refine ⟨K + proj J JM Y, μ, ?_, fun z => ?_, m⟩
  --> ⊢ Phi J a (K + (proj J JM) Y) = (κ * (1 + μ)) • (K + (proj J JM) Y)
  · replace eq := congrArg (κ • proj J JM ·) eq
    --> eq : κ • (proj J JM) ((1 + μ) • Y) = κ • (proj J JM) (… - μ • lift J JM K)
    simp only [Pi.smul_apply, Matrix.mul_smul, ← smul_comm κ⁻¹, ← smul_sum, map_sub, map_add, map_smul,
      proj_flow hJ hM orth, proj_lift hJ hM, smul_sub, smul_add, inv_smul_smul₀ κ0.ne'] at eq
    --> eq : κ • (1 + μ) • (proj J JM) Y = Phi J a ((proj J JM) Y) + ρ - κ • μ • K
    have this N : Phi J a (K + N) = Phi J a K + Phi J a N := funext fun _ => by
      --> N : X → Matrix V V ℝ;  x✝ : X  ⊢ Phi J a (K + N) x✝ = (Phi J a K + Phi J a N) x✝
      simp [Phi, mul_add, add_mul, sum_add_distrib]
    rw [this]; /-> ⊢ Phi J a K + Phi J a ((proj J JM) Y) = (κ * (1 + μ)) • (K + (proj J JM) Y) -/ linear_combination (norm := module) e - eq
  --> left : Super (zt z✝)⁻¹ (flow a (regL u)) G ω (fun x => σ x.1) s d
  --> right : Super (zt z✝) (κ⁻¹ • flow a (regR u)) (kraus (slot Q) G) ω' (fun x => q₀ * σ x.1) (d * s) (d * d)
  --> z0 : 0 < z✝;  z : K + (proj J JM) Y = 0  ⊢ False
  · rw [tr, eq_neg_of_add_eq_zero_right z, ← neg_one_smul ℝ, pair_smul, hz] at o
    --> o : z₀⁻¹ * (-1 * z₀) = 0
    simp [zz.ne'] at o

end
end Kag.Inst
end

section -- Inst.Loop
/-! From a bootstrapped chain in a gauge to Lyapunov forms; the error of `z₁`. -/
namespace Kag.Inst
noncomputable section
open Finset Matrix Filter Topology
open Dress (qf nsq frob CS s1 s2 plus)
open scoped MatrixOrder Matrix.Norms.Frobenius Kronecker
set_option maxHeartbeats 400000

variable {E F R O : Type} [Fintype E] [DecidableEq E] [Fintype F] [DecidableEq F] [Fintype R] [DecidableEq R]
  [Fintype O]

section
variable {J p q : E → ℝ} (hJ : ∀ i, J i ^ 2 = 1) (A B : X → Form E)
include hJ

theorem pair_sc (w) : |pair J A (sc w B)| ≤ nrm (sc (fun b c => w c b) A) * nrm B := by
  refine abs_le_of_sq_le_sq (CS.sq ?_ |>.trans (mul_pow ..).ge) (mul_nonneg (nrm_nn _) (nrm_nn _))
  --> ⊢ CS (pair J A (sc w B)) (nrm (sc (fun b c => w c b) A) ^ 2) (nrm B ^ 2)
  simp only [nrm_sq, ← Dress.frob_transpose (B _)]
  --> ⊢ CS (pair J A (sc w B)) (∑ x, frob (sc (fun b c => w c b) A x)) (∑ x, frob (B x)ᵀ)
  refine .sum fun x => .sign (.sum fun i => ?_) (Dress.gX_sq x)
  --> x : X;  i : E
  --> ⊢ CS ((A x * diagonal J * sc w B x * diagonal J).diag i) (∑ j, sc (fun b c => w c b) A x i j ^ 2) (∑ j, (B x)ᵀ i j ^ 2)
  rw [diag_apply, mul_diagonal, mul_comm]
  --> ⊢ CS (J i * (A x * diagonal J * sc w B x) i i) (∑ j, sc (fun b c => w c b) A x i j ^ 2) (∑ j, (B x)ᵀ i j ^ 2)
  exact .sign (.sum fun j => ((Dress.cs_mul _ _).sign (hJ j)).mono (by simp [sc]; ring) le_rfl le_rfl) (hJ i)

theorem pair_sq_sub : |pair J (A + B) (A + B) - pair J A A| ≤ 2 * |pair J A B| + |pair J B B| := by
  rw [pair_add, pair_comm, pair_comm J _ B, pair_add, pair_add, pair_comm J B A]; /-> ⊢ |pair J A A + pair J A B + (pair J A B + pair J B B) - pair J A A| ≤ 2 * |pair J A B| + |pair J B B| -/ grind

theorem pair_within {t e} (h : Within B t) (e0 : 0 ≤ e) (l : ∀ b c, |t b c * t c b| < e) :
    |pair J (A + B) (A + B) - pair J A A| ≤ nrm (sc (fun b c => t c b / √(e - |t b c * t c b|)) A) ^ 2 + e := by
  obtain ⟨Y, y, h⟩ := h
  --> Y : X → Matrix E E ℝ;  y : nrm Y ≤ 1;  h : ∀ (x : X) (b c : E), B x b c = t b c * Y x b c
  replace l b c := sub_pos.2 (l b c)
  --> l : ∀ (b c : E), 0 < e - |t b c * t c b|
  let Z := sc (fun c b => √(e - |t b c * t c b|)) Y
  have a := pair_sc hJ A Z fun c b => t c b / √(e - |t b c * t c b|)
  --> a : |pair J A (sc (fun c b => t c b / √(e - |t b c * t c b|)) Z)| ≤ nrm (sc (fun b c => t c b / √(e - |t b c * t c b|)) A) * nrm Z
  rw [show sc _ Z = B by ext x c b; have := l b c; simp only [sc, Z, of_apply, h]; generalize e - _ = r at this; field] at a
  --> a : |pair J A B| ≤ nrm (sc (fun b c => t c b / √(e - |t b c * t c b|)) A) * nrm Z
  have b : CS (pair J B B) (∑ x, ∑ c, ∑ b, |t b c * t c b| * Y x c b ^ 2) (∑ x, ∑ b, ∑ c, |t b c * t c b| * Y x c b ^ 2) := by
    refine .sum fun x => .sign (.sum fun i => ?_) (Dress.gX_sq x)
    --> x : X;  i : E
    --> ⊢ CS ((B x * diagonal J * B x * diagonal J).diag i) (∑ b, |t b i * t i b| * Y x i b ^ 2) (∑ c, |t i c * t c i| * Y x c i ^ 2)
    rw [diag_apply, mul_diagonal, mul_comm]
    --> ⊢ CS (J i * (B x * diagonal J * B x) i i) … …
    refine .sign (.sum fun j => ⟨by positivity, by positivity, le_of_eq ?_⟩) (hJ i)
    --> j : E
    --> ⊢ ((fun j => (B x * diagonal J) i j) j * (fun j => B x j i) j) ^ 2 = |t j i * t i j| * Y x i j ^ 2 * (|t i j * t j i| * Y x j i ^ 2)
    simp only [h, mul_diagonal, mul_pow, hJ, abs_mul, ← sq_abs (t _ _)]; /-> ⊢ |t i j| ^ 2 * Y x i j ^ 2 * 1 * (|t j i| ^ 2 * Y x j i ^ 2) = |t j i| * |t i j| * Y x i j ^ 2 * (|t i j| * |t j i| * Y x j i ^ 2) -/ ring
  replace b := b.mono rfl le_rfl (s1 fun _ => sum_comm).le
  --> b : CS (pair J B B) … (∑ x, ∑ y, ∑ x_1, |t x_1 y * t y x_1| * Y x y x_1 ^ 2)
  have c : ∑ x, ∑ c, ∑ b, |t b c * t c b| * Y x c b ^ 2 + nrm Z ^ 2 ≤ e * nrm Y ^ 2 := by
    simp only [nrm_sq, frob, Z, sc, of_apply, mul_pow, Real.sq_sqrt (l ..).le, ← sum_add_distrib, ← add_mul, add_sub_cancel, mul_sum, le_rfl]
  have := nrm_nn Y
  --> this : 0 ≤ nrm Y
  grw [y] at c
  --> c : ∑ x, ∑ c, ∑ b, |t b c * t c b| * Y x c b ^ 2 + nrm Z ^ 2 ≤ e * 1 ^ 2
  grw [pair_sq_sub hJ, a, ← mul_assoc, two_mul_le_add_sq]
  --> ⊢ … + nrm Z ^ 2 + |pair J B B| ≤ nrm (sc (fun b c => t c b / √(e - |t b c * t c b|)) A) ^ 2 + e
  cases abs_choice (pair J B B) <;> linarith [b.two, b.neg.two]

theorem res_sq (b c) : (∑ s, bra J A s * (A s)ᵀ - 1 : Form E) b c ^ 2 = (∑ s, bra J A s * (A s)ᵀ - 1 : Form E) c b ^ 2 := by
  have sy : diagonal J * (∑ s, bra J A s * (A s)ᵀ - 1)ᵀ * diagonal J = ∑ s, bra J A s * (A s)ᵀ - 1 := by
    simp [bra, transpose_sum, mul_sub, sub_mul, mul_sum, sum_mul, mul_assoc, ↓sign_sq hJ]
  nth_rw 1 [← sy]; /-> ⊢ (diagonal J * (∑ s, bra J A s * (A s)ᵀ - 1)ᵀ * diagonal J) b c ^ 2 = (∑ s, bra J A s * (A s)ᵀ - 1) c b ^ 2 -/ simp only [mul_diagonal, diagonal_mul, transpose_apply, mul_pow, hJ, one_mul, mul_one]

theorem pair_iso {Z : Form E} {v : E → ℝ} (hp : ∀ i, (0 < p i ∧ p i ≤ 0.001 * q i ∧ q i ≤ 1) ∧ p i ≤ 0.001 * v i ∧ v i ≤ 1) (z : ‖Z‖ ≤ 1) :
    |pair J B (Phi J (fun s => (1 + diagonal p * Z * diagonal q) * A s) B) - pair J (half J A B) (half J A B)| ≤
      2.001 * nrm (sc (fun b c => p c / v b) (half J A B)) * nrm (sc (fun b c => q b * v c) (half J A B)) := by
  obtain ⟨Y, y, e⟩ : ∃ Y : Form E, ‖Y‖ ≤ 1 ∧
      diagonal J * (diagonal p * Z * diagonal q) * diagonal J = diagonal p * Y * diagonal q :=
    ⟨_, (norm_sign hJ Z).trans z, by ext; simp; /-> i✝ j✝ : E  ⊢ J i✝ * (p i✝ * Z i✝ j✝ * q j✝) * J j✝ = p i✝ * (J i✝ * Z i✝ j✝ * J j✝) * q j✝ -/ ring⟩
  rw [pair_Phi hJ, show half J _ B = half J A B + fun x => diagonal p * Y * diagonal q * half J A B x from
    funext fun _ => by simp [half, ↓bra_mul hJ, e, add_mul, sum_add_distrib, mul_sum, ← mul_assoc _ _ (B _)]]
  --> ⊢ |pair J (half J A B + fun x => diagonal p * Y * diagonal q * half J A B x) (half J A B + fun x => diagonal p * Y * diagonal q * half J A B x) - pair J (half J A B) (half J A B)| ≤ …
  generalize half J A B = P
  --> P : X → Form E
  --> ⊢ |pair J (P + fun x => diagonal p * Y * diagonal q * P x) (P + fun x => diagonal p * Y * diagonal q * P x) - pair J P P| ≤ 2.001 * nrm (sc (fun b c => p c / v b) P) * nrm (sc (fun b c => q b * v c) P)
  have v0 i : v i ≠ 0 := by grind
  have k A : |pair J A (diagonal p * Y * diagonal q * P ·)| ≤ _ := ((pair_sc hJ A (Y * sc (fun b c => q b * v c) P ·) fun b c => p b / v c).trans
    (mul_le_mul_of_nonneg_left (nrm_left y) (nrm_nn _))).trans_eq' (by
      --> A : X → Matrix E E ℝ
      --> ⊢ |pair J A (sc (fun b c => p b / v c) fun x => Y * sc (fun b c => q b * v c) P x)| = |pair J A …|
      congr 2; ext x b c
      --> x : X;  b c : E
      --> ⊢ sc (fun b c => p b / v c) (fun x => Y * sc (fun b c => q b * v c) P x) x b c = (diagonal p * Y * diagonal q * P x) b c
      rw [sc, of_apply, mul_apply, mul_apply, mul_sum]; /-> ⊢ ∑ i, p b / v c * (Y b i * sc (fun b c => q b * v c) P x i c) = ∑ j, (diagonal p * Y * diagonal q) b j * P x j c -/ exact s1 fun _ => by simp [sc]; /-> ⊢ p b / v c * (Y b x✝ * (q x✝ * v c * P x x✝ c)) = p b * Y b x✝ * q x✝ * P x x✝ c -/ field [v0])
  --> k : ∀ (A : X → Matrix E E ℝ), |pair J A fun x => diagonal p * Y * diagonal q * P x| ≤ nrm (sc (fun b c => p c / v b) A) * (1 * nrm (sc (fun b c => q b * v c) P))
  have : nrm (sc (fun b c => p c / v b) (diagonal p * Y * diagonal q * P ·)) ≤ 0.001 * nrm (sc (fun b c => p c / v b) P) := by
    refine (nrm_left (B := diagonal (fun b => p b / v b) * Y * diagonal q * diagonal v) ?_).trans_eq' (congrArg _ ?_)
    --> ⊢ ‖(diagonal fun b => p b / v b) * Y * diagonal q * diagonal v‖ ≤ 1e-3
    · grw [norm_mul_diag _ zero_le_one (by grind), norm_mul_diag _ zero_le_one (by grind), norm_diag_mul _ (c := 0.001) (by norm_num) fun i => by
        --> i : E  ⊢ |p i / v i| ≤ 1e-3
        rw [abs_div, div_le_iff₀ (abs_pos.2 (v0 i))]; grind, y]; /-> ⊢ 1 * (1 * (1e-3 * 1)) ≤ 1e-3 -/ simp
    --> ⊢ (fun x => (diagonal fun b => p b / v b) * Y * diagonal q * diagonal v * sc (fun b c => p c / v b) P x) = sc (fun b c => p c / v b) …
    ext x b c
    --> x : X;  b c : E
    --> ⊢ (… * sc (fun b c => p c / v b) P x) b c = sc (fun b c => p c / v b) (fun x => diagonal p * Y * diagonal q * P x) x b c
    rw [sc, sc, of_apply, mul_apply, mul_apply, mul_sum]; /-> ⊢ ∑ j, (… * diagonal v) b j * of (fun b c => p c / v b * P x b c) j c = ∑ i, p c / v b * ((diagonal p * Y * diagonal q) b i * P x i c) -/ exact s1 fun _ => by simp; /-> ⊢ p b / v b * Y b x✝ * q x✝ * v x✝ * (p c / v x✝ * P x x✝ c) = p c / v b * (p b * Y b x✝ * q x✝ * P x x✝ c) -/ field [v0]
  have n := nrm_nn (sc (fun b c => q b * v c) P)
  --> n : 0 ≤ nrm (sc (fun b c => q b * v c) P)
  grw [pair_sq_sub hJ, k, k, this]; /-> ⊢ 2 * (nrm (sc (fun b c => p c / v b) P) * (1 * nrm (sc (fun b c => q b * v c) P))) + 1e-3 * nrm (sc (fun b c => p c / v b) P) * (1 * nrm (sc (fun b c => q b * v c) P)) ≤ … -/ linarith
end

structure Gauge (T : Matrix E F ℝ) (D : E → ℝ) : Prop where
  pos : ∀ i, 0 < D i
  orth : ‖diagonal D⁻¹ * T * (diagonal D⁻¹ * T)ᵀ - 1‖ ≤ 0.05

section
variable {T : Matrix E F ℝ} {D : E → ℝ} {e : ℝ}

theorem diag_cancel (h : ∀ i, 0 < D i) (A : Matrix E O ℝ) :
    diagonal D * (diagonal D⁻¹ * A) = A ∧ diagonal D⁻¹ * (diagonal D * A) = A := by
  constructor <;> ext i <;> simp [(h i).ne']

theorem gauge (p : ∀ i, 0 < D i)
    (h : Within (fun _ : Unit => T * Tᵀ - diagonal (D · ^ 2)) fun b c => D b * (0.05 * D c)) : Gauge T D := by
  obtain ⟨Z, z, e⟩ := h.eq (by norm_num)
  --> Z : Unit → Matrix E E ℝ;  z : nrm Z ≤ 5e-2
  --> e : ∀ (x : Unit), (T * Tᵀ - diagonal fun x => D x ^ 2) = diagonal D * Z x * diagonal D
  refine ⟨p, z.trans_eq' ((nrm_unit Z).trans (congrArg _ ?_))⟩
  --> ⊢ Z () = diagonal D⁻¹ * T * (diagonal D⁻¹ * T)ᵀ - 1
  rw [transpose_mul, Matrix.mul_assoc, ← Matrix.mul_assoc T, eq_add_of_sub_eq (e ())]
  --> ⊢ Z () = diagonal D⁻¹ * ((diagonal D * Z () * diagonal D + diagonal fun x => D x ^ 2) * (diagonal D⁻¹)ᵀ) - 1
  ext i j; simp [diagonal_apply, one_apply]; /-> i j : E  ⊢ Z () i j = (D i)⁻¹ * ((D i * Z () i j * D j + if i = j then D i ^ 2 else 0) * (D j)⁻¹) - if i = j then 1 else 0 -/ grind

variable (g : Gauge T D)
include g

theorem Gauge.mul (Y : O → Matrix R E ℝ) : nrm (fun x => Y x * T) ≤ 1.03 * nrm fun x => Y x * diagonal D :=
  nrm_le (by norm_num) fun x => by grw [← orth_mul g.2, Matrix.mul_assoc, (diag_cancel g.1 _).1]

theorem Gauge.solve (Y : O → Matrix E R ℝ) (Z : O → Matrix F R ℝ) :
    ∃ Z' : O → Matrix F R ℝ, (∀ x, T * Z' x = Y x) ∧ nrm (Z' - Z) ≤ 1.1 * nrm fun x => diagonal D⁻¹ * (Y x - T * Z x) := by
  obtain ⟨d, e, l⟩ := orth_solve g.2 fun x => diagonal D⁻¹ * (Y x - T * Z x)
  --> d : O → Matrix F R ℝ;  e : ∀ (x : O), diagonal D⁻¹ * T * d x = diagonal D⁻¹ * (Y x - T * Z x)
  --> l : nrm d ≤ 1.1 * nrm fun x => diagonal D⁻¹ * (Y x - T * Z x)
  refine ⟨d + Z, fun x => ?_, by rwa [add_sub_cancel_right]⟩
  --> x : O  ⊢ T * (d + Z) x = Y x
  simpa [Matrix.mul_assoc, diag_cancel g.1, Matrix.mul_add, eq_sub_iff_add_eq] using congr(diagonal D * $(e x))

theorem Gauge.conj {a a₀ : X → Form E} {b : X → Form F} (e0 : 0 < e)
    (h : Within (fun x => a₀ x * T - T * b x) fun b _ => D b * (0.45 * e))
    (k : Within (a - a₀) fun b c => D b * (0.44 * e / D c)) :
    ∃ a' : X → Form F, (∀ x, T * a' x = a x * T) ∧ nrm (a' - b) ≤ e := by
  rw [← mul_one (0.45 * e)] at h
  --> h : Within (fun x => a₀ x * T - T * b x) fun b x => D b * (0.45 * e * 1)
  obtain ⟨Y, y, h⟩ := h.eq (by positivity)
  --> Y : X → Matrix E F ℝ;  y : nrm Y ≤ 0.45 * e
  --> h : ∀ (x : X), a₀ x * T - T * b x = diagonal D * Y x * diagonal fun x => 1
  obtain ⟨Z, z, k⟩ := k.eq (q := D⁻¹) (by positivity)
  --> Z : X → Matrix E E ℝ;  z : nrm Z ≤ 0.44 * e
  --> k : ∀ (x : X), (a - a₀) x = diagonal D * Z x * diagonal D⁻¹
  refine (g.solve (a · * T) b).imp fun a' l => ⟨l.1, l.2.trans ?_⟩
  --> a' : X → Form F
  --> l : (∀ (x : X), T * a' x = a x * T) ∧ nrm (a' - b) ≤ 1.1 * nrm fun x => diagonal D⁻¹ * (a x * T - T * b x)
  --> ⊢ (1.1 * nrm fun x => diagonal D⁻¹ * (a x * T - T * b x)) ≤ e
  grw [show (fun x => _) = Y + fun x => Z x * (diagonal D⁻¹ * T) from funext fun x => by
    --> x : X  ⊢ diagonal D⁻¹ * (a x * T - T * b x) = (Y + fun x => Z x * (diagonal D⁻¹ * T)) x
    rw [eq_add_of_sub_eq (a := a x) (k x), Matrix.add_mul, add_sub_assoc, h, add_comm]
    --> ⊢ diagonal D⁻¹ * ((diagonal D * Y x * diagonal fun x => 1) + diagonal D * Z x * diagonal D⁻¹ * T) = …
    simp [Matrix.mul_assoc, Matrix.mul_add, diag_cancel g.1], nrm_add,
    nrm_le (by norm_num) fun x => orth_mul g.2 (Z x)]
  --> ⊢ 1.1 * (nrm Y + 1.03 * nrm Z) ≤ e
  linarith

theorem Gauge.form : cj (T ⊗ₖ (1 : Form R)) 1 ≤ (1.1 : ℝ) • diagonal (D ·.1 ^ 2) ∧
    diagonal (D ·.1 ^ 2) ≤ (1.1 : ℝ) • cj (T ⊗ₖ (1 : Form R)) 1 := by
  have := cj_nn (T ⊗ₖ (1 : Form R)) one_nn
  --> this : 0 ≤ (cj (kroneckerMap (fun x1 x2 => x1 * x2) T 1)) 1
  have := diag_nn fun b : E × R => sq_nonneg (D b.1)
  --> this : 0 ≤ diagonal fun b => D b.1 ^ 2
  constructor <;> refine le_of_qf (by positivity) (by positivity) fun r => ?_
  --> r : E × R → ℝ
  --> ⊢ qf ((cj (kroneckerMap (fun x1 x2 => x1 * x2) T 1)) 1) r ≤ qf (1.1 • diagonal fun x => D x.1 ^ 2) r
  all_goals
    simp only [smul_qf, cj_qf, one_qf, diag_qf, nsq, Fintype.sum_prod_type_right, mul_sum (ι := R)]
    refine sum_le_sum fun x _ => ?_
    have := abs_le.1 (orth_nsq g.2 ((fun i => r (i, x)) ᵥ* diagonal D))
    rw [vecMul_vecMul, (diag_cancel g.1 _).1] at this
    simp [nsq, vecMul, dotProduct, Fintype.sum_prod_type, one_apply, diagonal_apply, mul_pow, mul_comm _ (D _)] at this ⊢
    linarith
end

theorem small_diag {x : E → ℝ} (h : ∀ i, 0 < x i) : ∀ᶠ t : ℝ in 𝓝[>] 0, 0 < t ∧ t • 1 ≤ diagonal x := by
  filter_upwards [self_mem_nhdsWithin, eventually_all.2 fun i => Ioc_mem_nhdsGT (h i)] with t t0 l
  --> t : ℝ;  t0 : t ∈ Set.Ioi 0;  l : ∀ (i : E), 0 < t ∧ t ≤ x i
  exact ⟨t0, (smul_one_eq_diagonal t).trans_le (diag_mono fun i => (l i).2)⟩

variable {f : ℕ → ℝ} {S G Φ : Form E} {c C w m σ : ℝ}

theorem exists_top {K : Form E →ₗ[ℝ] Form E} (k : Monotone K) (P : ℕ → Form E → Prop) (s : E → ℝ) {len : ℕ}
    {l : ℕ → ℝ} (f0 : ∀ n, 0 < f n) (hl : ∀ m < len, ∀ n, f (n + (m + 1)) ≤ l m * f n) (s0 : ∀ i, 0 < s i)
    (bound : ∀ H, 0 ≤ H → P 0 H → H ≤ G) (zero : ∀ m < len, P m 0) (free : ∀ G, P len G)
    (step : ∀ m < len, ∀ G G', 0 ≤ G → P (m + 1) G → P 0 G' → G ≤ l m • G' → (0 < m → K G ≤ l (m - 1) • G') →
      P m (K G + (1.0001 * f m) • diagonal s)) :
    ∃ G, P 0 G ∧ ∀ N, ∑ n ∈ range N, f n • (K ^ n) (diagonal s) ≤ G := by
  have p n := map_nn (pow_mono k n) (diag_nn fun i => (s0 i).le)
  --> p : ∀ (n : ℕ), 0 ≤ (K ^ n) (diagonal s)
  have q m n := smul_nonneg (f0 (n + m)).le (p n)
  --> q : ∀ (m n : ℕ), 0 ≤ f (n + m) • (K ^ n) (diagonal s)
  let T m N := ∑ n ∈ range N, f (n + m) • (K ^ n) (diagonal s)
  have T0 m N : 0 ≤ T m N := sum_nonneg fun n _ => q m n
  have all N : ∀ m ≤ len, P m ((1.0001 : ℝ) • T m N) := by
    induction N <;> intro m hm <;> obtain rfl | hm := hm.eq_or_lt <;> try apply free
    --> m : ℕ;  hm✝ : m ≤ len;  hm : m < len  ⊢ P m (1.0001 • T m 0)
    · simpa [T] using zero m hm
    --> a✝ : ∀ m ≤ len, P m (1.0001 • T m n✝);  m : ℕ;  hm✝ : m ≤ len;  hm : m < len
    --> ⊢ P m (1.0001 • T m (n✝ + 1))
    rename_i N ih _
    --> ih : ∀ m ≤ len, P m (1.0001 • T m N)  ⊢ P m (1.0001 • T m (N + 1))
    have key m (hm : m < len) N' (le : N + min m 1 ≤ N') (top : P 0 ((1.0001 : ℝ) • T 0 N')) : P m ((1.0001 : ℝ) • T m (N + 1)) := by
      have e : (1.0001 : ℝ) • T m (N + 1) = K ((1.0001 : ℝ) • T (m + 1) N) + (1.0001 * f m) • diagonal s := by
        simp [T, sum_range_succ', pow_succ', mul_smul, add_assoc, add_comm 1]
      have b m (hm : m < len) N (le : N ≤ N') : (1.0001 : ℝ) • T (m + 1) N ≤ l m • (1.0001 : ℝ) • T 0 N' := by
        rw [smul_comm]; gcongr
        --> ⊢ T (m + 1) N ≤ l m • T 0 N'
        simp only [T, smul_sum, smul_smul]
        --> ⊢ ∑ n ∈ range N, f (n + (m + 1)) • (K ^ n) (diagonal s) ≤ ∑ x ∈ range N', (l m * f (x + 0)) • (K ^ x) (diagonal s)
        exact (sum_le_sum_of_subset_of_nonneg (range_mono le) fun _ _ _ => q ..).trans
          (sum_le_sum fun n _ => smul_le_smul_of_nonneg_right (hl m hm n) (p n))
      refine e ▸ step m hm _ _ (by positivity [T0 (m + 1) N]) (ih _ hm) top (b m hm N (by omega)) fun h => ?_
      --> h : 0 < m  ⊢ K (1.0001 • T (m + 1) N) ≤ l (m - 1) • 1.0001 • T 0 N'
      grw [← b _ (by omega) (N + 1) (by omega), Nat.sub_add_cancel h, e]
      --> ⊢ K (1.0001 • T (m + 1) N) ≤ K (1.0001 • T (m + 1) N) + (1.0001 * f m) • diagonal s
      exact le_add_of_nonneg_right (by positivity [f0 m, diag_nn fun i => (s0 i).le])
    exact key m hm _ (by omega) (key 0 (by omega) N le_rfl (ih 0 len.zero_le))
  obtain ⟨H, h⟩ := exists_lim (q 0) fun N => (le_smul_of_one_le_left (T0 0 N) (by norm_num)).trans
    (bound _ (by positivity [T0 0 N]) (all N 0 len.zero_le))
  --> H : Form E;  h : HasSum (fun n => f (n + 0) • (K ^ n) (diagonal s)) H
  obtain ⟨t, t0, l⟩ := (small_diag (x := (0.0001 * f 0) • s) fun i => mul_pos (by positivity [f0 0]) (s0 i)).exists
  --> hl : ∀ m < len, ∀ (n : ℕ), f (n + (m + 1)) ≤ l✝ m * f n
  --> step : ∀ m < len, ∀ (G G' : Form E), 0 ≤ G → P (m + 1) G → P 0 G' → G ≤ l✝ m • G' → (0 < m → K G ≤ l✝ (m - 1) • G') → …
  --> t : ℝ;  t0 : 0 < t;  l : t • 1 ≤ diagonal ((1e-4 * f 0) • s)
  obtain ⟨N, a, b⟩ := (((Continuous.tendsto' (f := fun x => trace (H - x)) (by fun_prop) H 0 (by simp)).comp
    h.tendsto_sum_nat |>.eventually_le_const t0).and (eventually_gt_atTop 0)).exists
  --> N : ℕ
  --> a : ((fun x => (H - x).trace) ∘ fun n => ∑ i ∈ range n, f (i + 0) • (K ^ i) (diagonal s)) N ≤ t
  --> b : 0 < N
  refine ⟨_, all N 0 len.zero_le, fun _ => (sum_le h (q 0) _).trans (sub_le_sub_iff_right (T 0 N) |>.1 ?_)⟩
  --> ⊢ H - T 0 N ≤ 1.0001 • T 0 N - T 0 N
  refine (le_trace (sub_nonneg.2 (sum_le h (q 0) N))).trans ((smul_le_smul_of_nonneg_right a (one_nn (E := E))).trans ?_)
  --> ⊢ t • 1 ≤ 1.0001 • T 0 N - T 0 N
  grw [l, diagonal_smul, mul_smul, show f 0 • diagonal s ≤ T 0 N from single_le_sum (fun n _ => q 0 n) (mem_range.2 b)]
  --> ⊢ 1e-4 • T 0 N ≤ 1.0001 • T 0 N - T 0 N
  exact le_of_eq (by module)

structure Run (L : Flow E) (c : ℝ) (S : Form E) (C w m : ℝ) (f : ℕ → ℝ) (G : Form E) : Prop where
  one : L.v ⬝ᵥ L.ω = 1
  C1 : 1 ≤ C
  pos : ∀ n, 0 < f n
  geo : ∀ n, w ^ n ≤ m * f n
  nn : 0 ≤ G
  stable : Stable (w • L.K 1)
  small : ∃ t : ℝ, 0 < t ∧ t • 1 ≤ S
  src : f 1 • S ≤ G
  ages : L.Ages 1 (wt c) S C f G

theorem run {L : Flow E} {T : X → Form F} {π : Matrix E F ℝ} {S' G} {x μ r τ l t g : ℝ}
    (hG : ∀ N, ∑ n ∈ range N, f n • (cp 1 T ^ n) S' ≤ G) (f0 : ∀ n, 0 < f n) (geo : ∀ n, w ^ n ≤ m * f n)
    (hl : ∀ n, f (n + 1) ≤ l * f n) (num : 0 < w ∧ 1 ≤ c ∧ 1 ≤ C ∧ 0 < τ ∧ 0 < σ ∧ 1.001 * l * (g * τ + c * r ^ 2) ≤ σ)
    (ht : 0 < t ∧ t • 1 ≤ S) (hS : S ≤ g • Φ) (g0 : 0 < g) (one : L.v ⬝ᵥ L.ω = 1)
    (res : out (L.A 0 *ᵥ L.ω - μ • L.ω) ≤ r ^ 2 • Φ) (hv : qf Φ L.v ≤ x) (comm : ∀ o, π * T o = L.P * L.A o * π)
    (e : cj π S' = σ • Φ + (1 + 1000 * x * σ) • out L.ω) :
    Run L c (τ • S) C w m f (cj π G + (C * f 0) • out L.ω) := by
  obtain ⟨w0, c1, C1, τ0, σ0, num⟩ := num
  --> w0 : 0 < w;  c1 : 1 ≤ c;  C1 : 1 ≤ C;  τ0 : 0 < τ;  σ0 : 0 < σ
  --> num : 1.001 * l * (g * τ + c * r ^ 2) ≤ σ
  obtain ⟨t0, ht⟩ := ht
  --> t0 : 0 < t;  ht : t • 1 ≤ S
  have k : Monotone (L.K 1) := cp_mono zero_le_one _
  have o := out_nn L.ω
  --> o : 0 ≤ out L.ω
  have hΦ : 1 ≤ (t⁻¹ * g) • Φ := by rw [mul_smul, le_inv_smul_iff_of_pos t0]; /-> ⊢ t • 1 ≤ g • Φ -/ exact ht.trans hS
  have Φ0 : 0 ≤ Φ := (smul_nonneg_iff_nonneg_of_pos_left (by positivity)).1 (one_nn.trans hΦ)
  have x0 := (qf_nn Φ0 _).trans hv
  --> x0 : 0 ≤ x
  have pw n : cj π ((cp 1 T ^ n) S') = (L.K 1 ^ n) (cj π S') := by
    induction n with
    --> ⊢ (cj π) ((cp 1 T ^ 0) S') = (L.K 1 ^ 0) ((cj π) S')
    | zero => rfl
    --> ih : (cj π) ((cp 1 T ^ n) S') = (L.K 1 ^ n) ((cj π) S')
    --> ⊢ (cj π) ((cp 1 T ^ (n + 1)) S') = (L.K 1 ^ (n + 1)) ((cj π) S')
    | succ n ih => simp only [pow_succ', Module.End.mul_apply, ← ih]; /-> ⊢ (cj π) ((cp 1 T) ((cp 1 T ^ n) S')) = (L.K 1) ((cj π) ((cp 1 T ^ n) S')) -/ simp [Flow.K, cp_apply, cj_cj, comm]
  replace hG N := cj_mono π (hG N)
  --> hG : ∀ (N : ℕ), (cj π) (∑ n ∈ range N, f n • (cp 1 T ^ n) S') ≤ (cj π) G
  simp only [map_sum, map_smul, pw, e] at hG
  --> hG : ∀ (N : ℕ), ∑ x_1 ∈ range N, f x_1 • (L.K 1 ^ x_1) (σ • Φ + (1 + 1000 * x * σ) • out L.ω) ≤ (cj π) G
  have S0 : 0 ≤ σ • Φ + (1000 * x * σ) • out L.ω := by positivity
  refine ⟨one, C1, f0, geo, add_nonneg (hG 0) (by positivity [f0 0]), ?_,
    ⟨_, mul_pos τ0 t0, by grw [mul_smul, ht]⟩, ?_, fun N => ?_⟩
  --> ⊢ Stable (w • L.K 1)
  · have m0 : 0 < m := pos_of_mul_pos_left (one_pos.trans_le (pow_zero w ▸ geo 0)) (f0 0).le
    have k' := smul_mono w0.le k
    --> k' : Monotone ⇑(w • L.K 1)
    obtain ⟨H, h⟩ := exists_lim (H := (m * t⁻¹ * g / σ) • cj π G) (fun n => map_nn (pow_mono k' n) one_nn) fun N => by
      --> N : ℕ  ⊢ ∑ n ∈ range N, ((w • L.K 1) ^ n) 1 ≤ (m * t⁻¹ * g / σ) • (cj π) G
      grw [← hG N, smul_sum]
      --> ⊢ ∑ n ∈ range N, ((w • L.K 1) ^ n) 1 ≤ ∑ x_1 ∈ range N, (m * t⁻¹ * g / σ) • f x_1 • (L.K 1 ^ x_1) (σ • Φ + (1 + 1000 * x * σ) • out L.ω)
      refine sum_le_sum fun n _ => ?_
      --> n : ℕ;  x✝ : n ∈ range N
      --> ⊢ ((w • L.K 1) ^ n) 1 ≤ (m * t⁻¹ * g / σ) • f n • (L.K 1 ^ n) (σ • Φ + (1 + 1000 * x * σ) • out L.ω)
      simp only [smul_pow, LinearMap.smul_apply, ← map_smul]
      --> ⊢ (L.K 1 ^ n) (w ^ n • 1) ≤ (L.K 1 ^ n) ((m * t⁻¹ * g / σ) • f n • (σ • Φ + (1 + 1000 * x * σ) • out L.ω))
      refine pow_mono k n ?_
      --> ⊢ w ^ n • 1 ≤ (m * t⁻¹ * g / σ) • f n • (σ • Φ + (1 + 1000 * x * σ) • out L.ω)
      have := f0 n
      --> this : 0 < f n
      have := one_nn (E := E)
      --> this : 0 ≤ 1
      grw [geo, hΦ, ← o]; /-> ⊢ (m * f n) • (t⁻¹ * g) • Φ ≤ (m * t⁻¹ * g / σ) • f n • (σ • Φ + (1 + 1000 * x * σ) • 0) -/ exact le_of_eq (by match_scalars; /-> ⊢ m * f n * (t⁻¹ * g * 1) = m * t⁻¹ * g / σ * (f n * (σ * 1)) -/ field)
    --> H : Form E;  h : HasSum (fun n => ((w • L.K 1) ^ n) 1) H
    exact ⟨k', H, Least.nn h k' one_nn, (Least.eq h).ge⟩
  --> ⊢ f 1 • τ • S ≤ (cj π) G + (C * f 0) • out L.ω
  · have := f0 0
    --> this : 0 < f 0
    have := f0 1
    --> this : 0 < f 1
    have : 0 < l := pos_of_mul_pos_left (this.trans_le (hl 0)) (f0 0).le
    grw [← hG 1, sum_range_one, pow_zero, Module.End.one_apply, hS, hl 0, ← o, ← num, ← sq_nonneg r,
      ← le_mul_of_one_le_left this.le (a := 1.001) (by norm_num)]
    --> ⊢ (l * f 0) • τ • g • Φ ≤ f 0 • ((l * (g * τ + c * 0)) • Φ + (1 + 1000 * x * (l * (g * τ + c * 0))) • 0) + (C * f 0) • 0
    exact le_of_eq (by module)
  --> N : ℕ
  --> ⊢ (C * f 0) • out L.ω + ∑ n ∈ range N, f (n + 1) • (L.K 1 ^ n) (L.src (wt c) (τ • S)) ≤ (cj π) G + (C * f 0) • out L.ω
  have p : cj L.P Φ ≤ (1.001 : ℝ) • Φ + (1001 * x) • out L.ω := le_of_qf (cj_nn _ Φ0) (by positivity) fun r => by
    --> res : out (L.A 0 *ᵥ L.ω - μ • L.ω) ≤ r✝ ^ 2 • Φ;  num : 1.001 * l * (g * τ + c * r✝ ^ 2) ≤ σ
    --> r : E → ℝ  ⊢ qf ((cj L.P) Φ) r ≤ qf (1.001 • Φ + (1001 * x) • out L.ω) r
    grw [cj_qf, L.vecMul_P, sub_eq_add_neg, ← neg_smul,
      qf_add_le Φ0 (a := 1.001) (b := 1001) (by constructor <;> norm_num), Dress.qf_smul, hv]
    --> ⊢ 1.001 * qf Φ r + 1001 * ((-(r ⬝ᵥ L.ω)) ^ 2 * x) ≤ qf (1.001 • Φ + (1001 * x) • out L.ω) r
    simp only [add_qf, smul_qf, out_qf]; /-> ⊢ 1.001 * qf Φ r + 1001 * ((-(r ⬝ᵥ L.ω)) ^ 2 * x) ≤ 1.001 * qf Φ r + 1001 * x * (r ⬝ᵥ L.ω) ^ 2 -/ linarith
  have s : L.src (wt c) (τ • S) = L.K 1 (out L.ω) + cj L.P (τ • S + (c - 1) • out (L.A 0 *ᵥ L.ω - μ • L.ω)) := by
    have : L.P *ᵥ L.ω = 0 := by simp [Flow.P, sub_mulVec, vecMulVec_mulVec, one]
    simp [Flow.src, Flow.K, cp_apply, cj_out, mulVec_sub, mulVec_smul, this, Fin.sum_univ_four, wt]; /-> ⊢ c • out ((L.P * L.A 0) *ᵥ L.ω) + out ((L.P * L.A 1) *ᵥ L.ω) + out ((L.P * L.A 2) *ᵥ L.ω) + out ((L.P * L.A 3) *ᵥ L.ω) + τ • (cj L.P) S = out ((L.P * L.A 0) *ᵥ L.ω) + out ((L.P * L.A 1) *ᵥ L.ω) + out ((L.P * L.A 2) *ᵥ L.ω) + out ((L.P * L.A 3) *ᵥ L.ω) + (τ • (cj L.P) S + (c - 1) • out ((L.P * L.A 0) *ᵥ L.ω)) -/ module
  have b : τ • S + (c - 1) • out (L.A 0 *ᵥ L.ω - μ • L.ω) ≤ (g * τ + c * r ^ 2) • Φ := by
    have := out_nn (L.A 0 *ᵥ L.ω - μ • L.ω)
    --> this : 0 ≤ out (L.A 0 *ᵥ L.ω - μ • L.ω)
    grw [hS, (sub_one_lt c).le, res]; /-> ⊢ τ • g • Φ + c • r ^ 2 • Φ ≤ (g * τ + c * r ^ 2) • Φ -/ exact le_of_eq (by module)
  rw [add_comm, add_le_add_iff_right]
  --> ⊢ ∑ n ∈ range N, f (n + 1) • (L.K 1 ^ n) (L.src (wt c) (τ • S)) ≤ (cj π) G
  trans ∑ n ∈ range N, (f (n + 1) • (L.K 1 ^ (n + 1)) (out L.ω) + f n • (L.K 1 ^ n) (σ • Φ + (1000 * x * σ) • out L.ω))
  --> ⊢ … ≤ ∑ n ∈ range N, (f (n + 1) • (L.K 1 ^ (n + 1)) (out L.ω) + f n • (L.K 1 ^ n) (σ • Φ + (1000 * x * σ) • out L.ω))
  · refine sum_le_sum fun n _ => ?_
    --> n : ℕ;  x✝ : n ∈ range N
    --> ⊢ f (n + 1) • (L.K 1 ^ n) (L.src (wt c) (τ • S)) ≤ f (n + 1) • (L.K 1 ^ (n + 1)) (out L.ω) + f n • (L.K 1 ^ n) (σ • Φ + (1000 * x * σ) • out L.ω)
    simp only [pow_succ, Module.End.mul_apply, ← (L.K 1 ^ n).map_smul, ← map_add]
    --> ⊢ (L.K 1 ^ n) (f (n + 1) • L.src (wt c) (τ • S)) ≤ (L.K 1 ^ n) (f (n + 1) • (L.K 1) (out L.ω) + f n • (σ • Φ + (1000 * x * σ) • out L.ω))
    refine pow_mono k n ?_
    --> ⊢ f (n + 1) • L.src (wt c) (τ • S) ≤ f (n + 1) • (L.K 1) (out L.ω) + f n • (σ • Φ + (1000 * x * σ) • out L.ω)
    have := f0 n
    --> this : 0 < f n
    have := f0 (n + 1)
    --> this : 0 < f (n + 1)
    grw [s, cj_mono _ b, map_smul, p, smul_add, add_le_add_iff_left, smul_smul,
      show f (n + 1) * _ ≤ f n * σ / 1.001 by grw [hl, ← num]; /-> ⊢ l * f n * (g * τ + c * r ^ 2) ≤ f n * (1.001 * l * (g * τ + c * r ^ 2)) / 1.001 -/ exact le_of_eq (by ring)]
    --> ⊢ (f n * σ / 1.001) • (1.001 • Φ + (1001 * x) • out L.ω) ≤ f n • (σ • Φ + (1000 * x * σ) • out L.ω)
    exact le_of_eq (by module)
  --> ⊢ ∑ n ∈ range N, (f (n + 1) • (L.K 1 ^ (n + 1)) (out L.ω) + f n • (L.K 1 ^ n) (σ • Φ + (1000 * x * σ) • out L.ω)) ≤ (cj π) G
  · grw [← hG (N + 1), add_smul, one_smul, add_left_comm]
    --> ⊢ … ≤ ∑ x_1 ∈ range (N + 1), f x_1 • (L.K 1 ^ x_1) (out L.ω + (σ • Φ + (1000 * x * σ) • out L.ω))
    generalize σ • Φ + _ = S at S0
    --> hS : S✝ ≤ g • Φ;  ht : t • 1 ≤ S✝
    --> s : L.src (wt c) (τ • S✝) = (L.K 1) (out L.ω) + (cj L.P) (τ • S✝ + (c - 1) • out (L.A 0 *ᵥ L.ω - μ • L.ω))
    --> b : τ • S✝ + (c - 1) • out (L.A 0 *ᵥ L.ω - μ • L.ω) ≤ (g * τ + c * r ^ 2) • Φ;  S0 : 0 ≤ S
    --> ⊢ ∑ n ∈ range N, (… + f n • (L.K 1 ^ n) S) ≤ ∑ x ∈ range (N + 1), f x • (L.K 1 ^ x) (out L.ω + S)
    simp only [map_add, smul_add, sum_add_distrib]
    --> ⊢ ∑ x ∈ range N, f (x + 1) • (L.K 1 ^ (x + 1)) (out L.ω) + ∑ x ∈ range N, f x • (L.K 1 ^ x) S ≤ ∑ x ∈ range (N + 1), f x • (L.K 1 ^ x) (out L.ω) + ∑ x ∈ range (N + 1), f x • (L.K 1 ^ x) S
    rw [sum_range_succ', sum_range_succ]
    --> ⊢ … ≤ ∑ k ∈ range N, f (k + 1) • (L.K 1 ^ (k + 1)) (out L.ω) + f 0 • (L.K 1 ^ 0) (out L.ω) + (∑ x ∈ range N, f x • (L.K 1 ^ x) S + f N • (L.K 1 ^ N) S)
    gcongr ?_ + ?_ <;> exact le_add_of_nonneg_right (smul_nonneg (f0 _).le (map_nn (pow_mono k _) ‹_›))

end
end Kag.Inst
end

section -- Leak.Zip
/-! What Leak proves (`Shallow`), and `Near` from a few rows, by the zipper identity. -/
namespace Kag.Inst
noncomputable section
open Finset Matrix
open Dress (qf nsq CS s1 plus qf_plus qf_smul size slot kink res exitForm stepForm Lyap)
open scoped MatrixOrder
set_option maxHeartbeats 400000

variable {E F O M V : Type} [Fintype E] [DecidableEq E] [Fintype F] [Fintype O] [Fintype M] [DecidableEq M]
  [Fintype V] [DecidableEq V] {L : Flow E} {G H H₀ : Form E} {σ γ : E → ℝ} {a b c c₀ t w w₀ μ δ δ₀ ν B : ℝ}

/-- a bounded sub-solution -/
structure Below (L : Flow E) (σ γ : E → ℝ) (H : Form E) (w c : ℝ) : Prop where
  nn : 0 ≤ H
  ker : H *ᵥ L.v = 0
  le : plus H 1 L.ω ≤ diagonal γ
  step : ∀ r, r ⬝ᵥ L.ω = 0 → qf H r ≤ w * ∑ o, qf (stepForm c H L.ω o) (r ᵥ* L.A o) + ∑ i, σ i * r i ^ 2

abbrev Flat (L : Flow E) (t : ℝ) := Below L (fun _ => 1e-30) fun _ => t

structure Shallow (I : Dress.Inputs) (L : Flow (V × M)) (A : X → Form (V × M × X)) (Q : Form (Reg M)) (e : Reg M) (κ : ℝ)
    (K : X → Form V) (σ γ : V × M → ℝ) (vR : V × M × X → ℝ) (ρ δ : ℝ) : Prop where
  fine : ∀ {H}, Flat L I.tr H I.w₀ I.c₁ → L.leak 1e9 H I.μ ≤ I.δ₀
  crude : ∀ {H}, Flat L I.tr H I.w I.c₀ → L.leak 1e9 H I.μ ≤ I.δ ∧
    size (plus H 1 L.ω) (kink K) (kraus (slot Q) (plus H 1 L.ω)) ≤ I.B ∧ ∑ w, qf (Dress.slotForm e H L.ω w) (vR ᵥ* slot Q w) ≤ ρ
  oneD : ∀ {H}, Below L σ γ H I.w₁ I.c₀ → L.leak 1000000 H I.μ ≤ δ
  near : ∀ {H H₀}, Flat L I.tr H I.w I.c₀ → Flat L I.tr H₀ I.w₀ I.c₁ → Lyap L.A L.v L.ω H I.w I.c₀ I.μ I.δ →
    ∑ o, size (plus H₀ 1 L.ω) (res κ L.A (kink K) A o) (kraus (slot Q) (plus H 1 L.ω)) ≤ 1e-12 →
    Dress.Near Q e K (plus H₀ 1 L.ω) (plus H 1 L.ω) L.v L.ω I.ξ

structure Rough (L : Flow E) (ν : ℝ) : Prop where
  one : L.v ⬝ᵥ L.ω = 1
  nn : 0 ≤ ν
  res : ∃ μ : ℝ, |μ - 1| ≤ 1e-5 ∧ ∀ r, (r ᵥ* L.A 0 ⬝ᵥ L.ω - μ * r ⬝ᵥ L.ω) ^ 2 ≤ ν * nsq r

theorem cs_mil : CS 1 (1.001 - 1) (1001 - 1) := by constructor <;> norm_num
theorem cs_two : CS 1 (2 - 1) (2 - 1) := by constructor <;> norm_num
theorem plus_one (ω : E → ℝ) : plus H 1 ω = H + out ω := by simp [plus, out]
theorem le_plus (ω : E → ℝ) : H ≤ plus H 1 ω := by simp [plus_one, out_nn]

theorem qf_shift {v} (h : 0 ≤ H) (k : H *ᵥ v = 0) (r) (t : ℝ) : qf H (r - t • v) = qf H r := by
  rw [sub_eq_add_neg, ← neg_smul, Dress.qf_add_smul, Dress.psd_symm r _ h.posSemidef]; /-> ⊢ qf H r + 2 * -t * ((Dress.bf H r v + Dress.bf H r v) / 2) + (-t) ^ 2 * qf H v = qf H r -/ simp [Dress.bf, qf, k]

theorem le_exit (h : 0 ≤ H) (ω o y) : qf (plus H 1 ω) y ≤ qf (exitForm 1e9 100 H ω o) y := by
  unfold exitForm; /-> ⊢ qf (plus H 1 ω) y ≤ qf (if o = 0 then 1e9 • plus H 1 ω else plus H 100 ω) y -/ split <;> simp only [smul_qf, qf_plus] <;> linarith [qf_nn h y, sq_nonneg (y ⬝ᵥ ω)]

theorem exit_split (h : 0 ≤ H) (o) (k : o = 0 → H *ᵥ L.v = 0) (c : CS 1 (a - 1) (b - 1)) (μ r) :
    qf H ((r - t • L.v) ᵥ* L.A o) ≤ a * qf H (r ᵥ* L.A o) + b * (t ^ 2 * qf H (L.exit μ o)) := by
  grw [← neg_sq, ← qf_smul, ← qf_add_le h c, Flow.exit, sub_vecMul, smul_vecMul]
  --> ⊢ qf H (r ᵥ* L.A o - t • L.v ᵥ* L.A o) ≤ qf H (r ᵥ* L.A o + -t • (L.v ᵥ* L.A o - if o = 0 then μ • L.v else 0))
  split
  --> h✝ : o = 0
  --> ⊢ qf H (r ᵥ* L.A o - t • L.v ᵥ* L.A o) ≤ qf H (r ᵥ* L.A o + -t • (L.v ᵥ* L.A o - μ • L.v))
  · rw [← qf_shift h (k ‹_›) _ (-t * μ)]; /-> ⊢ qf H (r ᵥ* L.A o - t • L.v ᵥ* L.A o - (-t * μ) • L.v) ≤ qf H (r ᵥ* L.A o + -t • (L.v ᵥ* L.A o - μ • L.v)) -/ exact (congrArg _ (by module)).le
  --> h✝ : ¬o = 0  ⊢ qf H (r ᵥ* L.A o - t • L.v ᵥ* L.A o) ≤ qf H (r ᵥ* L.A o + -t • (L.v ᵥ* L.A o - 0))
  · exact (congrArg _ (by module)).le

theorem lyap_le (h : Lyap L.A L.v L.ω H w c μ δ) (w0 : 0 < w) (c0 : 0 ≤ c) (k : CS 1 (a - 1) (b - 1)) (r) :
    qf (kraus L.A H) r ≤ a / w * qf H r + b * δ * (r ⬝ᵥ L.ω) ^ 2 := by
  have g := h.psd.nonneg
  --> g : 0 ≤ H
  have : 0 < a := by linarith [k.1]
  have : 0 < b := by linarith [k.2]
  have s r (e : r ⬝ᵥ L.ω = 0) : ∑ o, qf H (r ᵥ* L.A o) ≤ qf H r / w := by
    by_cases z : r = 0
    --> z : r = 0
    · simp [z, Dress.qf_zero]
    --> z : ¬r = 0
    grw [← h.step r e z, mul_div_cancel_left₀ _ w0.ne']
    --> ⊢ ∑ o, qf H (r ᵥ* L.A o) ≤ ∑ o, qf (stepForm c H L.ω o) (r ᵥ* L.A o)
    exact sum_le_sum fun o _ => (qf_plus ..).ge.trans' (le_add_of_nonneg_right (by positivity))
  have e o := exit_split (t := -(r ⬝ᵥ L.ω)) g o (fun _ => h.ker) k μ (r - (r ⬝ᵥ L.ω) • L.v)
  --> e : ∀ (o : X), qf H ((r - (r ⬝ᵥ L.ω) • L.v - -(r ⬝ᵥ L.ω) • L.v) ᵥ* L.A o) ≤ a * qf H ((r - (r ⬝ᵥ L.ω) • L.v) ᵥ* L.A o) + b * ((-(r ⬝ᵥ L.ω)) ^ 2 * qf H (L.exit μ o))
  rw [neg_smul, sub_neg_eq_add, sub_add_cancel] at e
  --> e : ∀ (o : X), qf H (r ᵥ* L.A o) ≤ …
  have l : ∑ o, qf H (L.exit μ o) ≤ δ := h.leak.trans' (sum_le_sum fun o _ => (qf_mono (le_plus _) _).trans (le_exit g ..))
  grw [kraus_qf, sum_le_sum fun o _ => e o]
  --> ⊢ ∑ i, (a * qf H ((r - (r ⬝ᵥ L.ω) • L.v) ᵥ* L.A i) + b * ((-(r ⬝ᵥ L.ω)) ^ 2 * qf H (L.exit μ i))) ≤ …
  simp only [sum_add_distrib, ← mul_sum]
  --> ⊢ a * ∑ i, … + b * ((-(r ⬝ᵥ L.ω)) ^ 2 * ∑ i, qf H (L.exit μ i)) ≤ …
  grw [l, s _ (by simp [h.one]), qf_shift g h.ker]; /-> ⊢ a * (qf H r / w) + b * ((-(r ⬝ᵥ L.ω)) ^ 2 * δ) ≤ a / w * qf H r + b * δ * (r ⬝ᵥ L.ω) ^ 2 -/ exact le_of_eq (by ring)

namespace Rough
variable (h : Rough L ν)
include h

theorem step (k : Below L σ γ H w c) (w0 : 0 ≤ w) (c0 : 0 ≤ c) (r) : qf H r ≤
    w * ∑ o, qf (stepForm 0 H L.ω o) (r ᵥ* L.P ᵥ* L.A o) + ∑ i, (σ i + w * c * ν) * (r ᵥ* L.P) i ^ 2 := by
  have e : r ᵥ* L.P ⬝ᵥ L.ω = 0 := by simp [L.vecMul_P, h.one]
  obtain ⟨_, -, l⟩ := h.res
  --> l : ∀ (r : E → ℝ), (r ᵥ* L.A 0 ⬝ᵥ L.ω - w✝ * r ⬝ᵥ L.ω) ^ 2 ≤ ν * nsq r
  specialize l (r ᵥ* L.P)
  --> l : (r ᵥ* L.P ᵥ* L.A 0 ⬝ᵥ L.ω - w✝ * r ᵥ* L.P ⬝ᵥ L.ω) ^ 2 ≤ ν * nsq (r ᵥ* L.P)
  rw [e, nsq] at l
  --> l : (r ᵥ* L.P ᵥ* L.A 0 ⬝ᵥ L.ω - w✝ * 0) ^ 2 ≤ ν * ∑ i, (r ᵥ* L.P) i ^ 2
  grw [← qf_shift k.nn k.ker r (r ⬝ᵥ L.ω), ← L.vecMul_P, k.step _ e]
  --> ⊢ w * ∑ o, qf (stepForm c H L.ω o) (r ᵥ* L.P ᵥ* L.A o) + ∑ i, σ i * (r ᵥ* L.P) i ^ 2 ≤ …
  simp only [Fin.sum_univ_four, stepForm, qf_plus, Fin.reduceEq, reduceIte, add_mul, sum_add_distrib, ← mul_sum]
  linear_combination w * c * l

theorem sub (k : Flat L t H w c) (c0 : 0 ≤ c) (w0 : 0 ≤ w) (l : L.leak 1e9 H μ ≤ δ)
    (n : 1 + 1001 * w * δ + 2 * (1e-30 + w * c * ν) * nsq L.v ≤ w) :
    plus H 1 L.ω ≤ (1.001 * w) • kraus L.A (plus H 1 L.ω) + (2 * (1e-30 + w * c * ν) + 1100 * w * ν) • 1 := by
  have g := k.nn.trans (le_plus L.ω)
  --> g : 0 ≤ plus H 1 L.ω
  have := h.nn
  --> this : 0 ≤ ν
  refine le_of_qf g (by positivity [kraus_nn L.A g, one_nn (E := E)]) fun r => ?_
  --> r : E → ℝ  ⊢ qf (plus H 1 L.ω) r ≤ qf (… + …) r
  have e o : qf (stepForm 0 H L.ω o) (r ᵥ* L.P ᵥ* L.A o) ≤ 1.001 * qf (plus H 1 L.ω) (r ᵥ* L.A o) +
      1001 * ((r ⬝ᵥ L.ω) ^ 2 * qf (exitForm 1e9 100 H L.ω o) (L.exit μ o)) - if o = 0 then 1.001 * (r ᵥ* L.A o ⬝ᵥ L.ω) ^ 2 else 0 := by
    grw [← le_exit k.nn, stepForm, L.vecMul_P]; split
    --> h✝ : o = 0
    --> ⊢ qf (plus H 0 L.ω) ((r - (r ⬝ᵥ L.ω) • L.v) ᵥ* L.A o) ≤ … + 1001 * ((r ⬝ᵥ L.ω) ^ 2 * qf (plus H 1 L.ω) (L.exit μ o)) - 1.001 * (r ᵥ* L.A o ⬝ᵥ L.ω) ^ 2
    · simp only [qf_plus]
      --> ⊢ qf H ((r - (r ⬝ᵥ L.ω) • L.v) ᵥ* L.A o) + 0 * ((r - (r ⬝ᵥ L.ω) • L.v) ᵥ* L.A o ⬝ᵥ L.ω) ^ 2 ≤ 1.001 * (qf H (r ᵥ* L.A o) + 1 * (r ᵥ* L.A o ⬝ᵥ L.ω) ^ 2) + 1001 * ((r ⬝ᵥ L.ω) ^ 2 * (qf H (L.exit μ o) + 1 * (L.exit μ o ⬝ᵥ L.ω) ^ 2)) - 1.001 * (r ᵥ* L.A o ⬝ᵥ L.ω) ^ 2
      linear_combination exit_split (t := r ⬝ᵥ L.ω) k.nn o (fun _ => k.ker) cs_mil μ r + 1001 * sq_nonneg (r ⬝ᵥ L.ω * L.exit μ o ⬝ᵥ L.ω)
    --> h✝ : ¬o = 0
    --> ⊢ qf (plus H 1 L.ω) ((r - (r ⬝ᵥ L.ω) • L.v) ᵥ* L.A o) ≤ … + 1001 * ((r ⬝ᵥ L.ω) ^ 2 * qf (plus H 1 L.ω) (L.exit μ o)) - 0
    · grw [exit_split g o (absurd · ‹_›) cs_mil μ, sub_zero]
  have x : (r ⬝ᵥ L.ω) ^ 2 ≤ 1.001 * (r ᵥ* L.A 0 ⬝ᵥ L.ω) ^ 2 + 1100 * (ν * nsq r) := by
    obtain ⟨m, hm, l⟩ := h.res
    --> m : ℝ;  hm : |m - 1| ≤ 1e-5;  l : ∀ (r : E → ℝ), (r ᵥ* L.A 0 ⬝ᵥ L.ω - m * r ⬝ᵥ L.ω) ^ 2 ≤ ν * nsq r
    grw [← l]; generalize r ⬝ᵥ L.ω = y, r ᵥ* L.A 0 ⬝ᵥ L.ω = x
    --> y x : ℝ  ⊢ y ^ 2 ≤ 1.001 * x ^ 2 + 1100 * (x - m * y) ^ 2
    have : 0.99998 ≤ m ^ 2 := by nlinarith only [abs_le.1 hm]
    linarith [Dress.peter (a := 1.00097) (b := 1040) (by constructor <;> norm_num) x (m * y - x),
      mul_le_mul_of_nonneg_left this (sq_nonneg y), sq_nonneg x, sq_nonneg (x - m * y)]
  grw [qf_plus, h.step k w0 c0, sum_le_sum fun o _ => e o]
  --> ⊢ w * ∑ i, (1.001 * qf (plus H 1 L.ω) (r ᵥ* L.A i) + 1001 * ((r ⬝ᵥ L.ω) ^ 2 * qf (exitForm 1e9 100 H L.ω i) (L.exit μ i)) - if i = 0 then 1.001 * (r ᵥ* L.A i ⬝ᵥ L.ω) ^ 2 else 0) + ∑ i, (1e-30 + w * c * ν) * (r ᵥ* L.P) i ^ 2 + 1 * (r ⬝ᵥ L.ω) ^ 2 ≤ …
  simp only [sum_add_distrib, sum_sub_distrib, ← mul_sum, Fintype.sum_ite_eq', add_qf, smul_qf, kraus_qf, one_qf]
  --> ⊢ w * (1.001 * ∑ i, qf (plus H 1 L.ω) (r ᵥ* L.A i) + 1001 * ((r ⬝ᵥ L.ω) ^ 2 * ∑ i, …) - 1.001 * (r ᵥ* L.A 0 ⬝ᵥ L.ω) ^ 2) + (1e-30 + w * c * ν) * ∑ i, (r ᵥ* L.P) i ^ 2 + 1 * (r ⬝ᵥ L.ω) ^ 2 ≤ 1.001 * w * ∑ i, qf (plus H 1 L.ω) (r ᵥ* L.A i) + … * nsq r
  grw [← Flow.leak, l, ← nsq, L.vecMul_P, sub_eq_add_neg r, Dress.nsq_add _ _ cs_two, ← neg_smul, Dress.nsq_smul]
  --> ⊢ w * (… + 1001 * ((r ⬝ᵥ L.ω) ^ 2 * δ) - 1.001 * (r ᵥ* L.A 0 ⬝ᵥ L.ω) ^ 2) + (1e-30 + w * c * ν) * (2 * nsq r + 2 * ((-(r ⬝ᵥ L.ω)) ^ 2 * nsq L.v)) + 1 * (r ⬝ᵥ L.ω) ^ 2 ≤ …
  linear_combination w * x + (r ⬝ᵥ L.ω) ^ 2 * n
end Rough

section
variable (G : Form E) (N : Matrix E F ℝ) [DecidableEq F]

theorem size_kraus (A : O → Matrix F V ℝ) (H) : size G N (kraus A H) = ∑ o, size G (N * A o) H := by
  simp [size_eq, kraus_eq, cp_apply, cj_cj, mul_sum]
theorem kraus_size (A : O → Form E) (H) : size (kraus A G) N H = ∑ o, size G ((A o)ᵀ * N) H := by
  rw [size_comm, size_kraus]; /-> ⊢ ∑ o, size H (Nᵀ * A o) G = ∑ o, size G ((A o)ᵀ * N) H -/ exact s1 fun _ => by rw [size_comm]; /-> x✝ : O  ⊢ size G (Nᵀ * A x✝)ᵀ H = size G ((A x✝)ᵀ * N) H -/ simp
theorem cj_le_kraus (A : O → Matrix F E ℝ) (h : 0 ≤ H) (o) : cj (A o) H ≤ kraus A H :=
  single_le_sum (fun w _ => cj_nn (A w) h) (mem_univ o)
theorem size_out (x) : size G N (out x) = qf G (N *ᵥ x) := by rw [size_eq, cj_out, trace_mul_out]
theorem size_lin : (∀ G' H, size (G + G') N H = size G N H + size G' N H) ∧ (∀ H H', size G N (H + H') = size G N H + size G N H') ∧
    (∀ H H', size G N (H - H') = size G N H - size G N H') ∧ ∀ (c : ℝ) H, size (c • G) N H = c * size G N H ∧ size G N (c • H) = c * size G N H := by
  simp [size_eq, mul_add, add_mul, mul_sub]
end

variable {Q : Form (Reg M)} {e : Reg M} {κ η s z : ℝ}

theorem gate_le {JM u} (low : Dress.Low JM u Q e κ η s z) (η1 : η ≤ 4e-5) {p : Prop}
    (n : 0 ≤ η ∧ s ≤ 1 + η ∧ 1 + η ≤ 2 * s ∧ 1 < z ∧ p) (a : X → Form V) {H : Form (V × M)} (g : 0 ≤ H) :
    kraus (κ⁻¹ • flow a (regR u)) (kraus (slot Q) H) ≤ (1.0001 : ℝ) • kraus (slot Q) (kraus (flow a (regL u)) H) := by
  obtain ⟨η0, sl, su, z1, -⟩ := n
  --> η0 : 0 ≤ η;  sl : s ≤ 1 + η;  su : 1 + η ≤ 2 * s;  z1 : 1 < z
  have s0 : 0 < s := by linarith
  have := low.pos
  --> this : 0 < κ
  have k (o : X) w : (if o = 0 then 1 else z⁻¹) * (if w = e then 1 + η else s) ≤ 1.00004 :=
    (mul_le_of_le_one_left (by positivity) (ite_le_one le_rfl (inv_le_one_of_one_le₀ z1.le))).trans (by split <;> linarith)
  refine le_of_qf (kraus_nn _ (kraus_nn _ g)) (smul_nonneg (by norm_num) (kraus_nn _ (kraus_nn _ g))) fun r => ?_
  --> r : V × M × X → ℝ  ⊢ qf (kraus (κ⁻¹ • flow a (regR u)) (kraus (slot Q) H)) r ≤ qf (1.0001 • …) r
  refine psd_ind g (fun _ _ a b => by simpa only [kraus_eq, map_add, add_qf, smul_add] using add_le_add a b) fun x => ?_
  --> x : V × M → ℝ
  --> ⊢ qf (kraus (κ⁻¹ • flow a (regR u)) (kraus (slot Q) (out x))) r ≤ qf (1.0001 • kraus (slot Q) (kraus (flow a (regL u)) (out x))) r
  have := ((low.op η0 s0 sl su (by positivity) fun i => Dress.glue r (flow a (regL u) i *ᵥ x)).trans'
    (sum_le_sum fun o _ => sum_le_sum fun w _ => div_le_div_of_nonneg_left (sq_nonneg _) (by positivity) (k o w))).trans
    (mul_le_mul_of_nonneg_left (sum_le_sum fun o _ => sum_le_sum fun w _ => mul_le_mul_of_nonneg_right (k o w) (sq_nonneg _)) (by positivity))
  --> this : ∑ i, ∑ i_1, (Q *ᵥ Poly.act (gate u (dec JM u)) (fun i => Dress.glue r (flow a (regL u) i *ᵥ x)) i) i_1 ^ 2 / 1.00004 ≤ (1 + 1e-7) * κ ^ 2 * ∑ i, ∑ i_1, 1.00004 * (Q *ᵥ (fun i => Dress.glue r (flow a (regL u) i *ᵥ x)) i) i_1 ^ 2
  simp only [Dress.act_glue low.orth, Dress.mulVec_glue, dotProduct_mulVec, ← sum_div, ← mul_sum] at this
  --> this : (∑ i, ∑ i_1, (r ᵥ* flow a (regR u) i ᵥ* slot Q i_1 ⬝ᵥ x) ^ 2) / 1.00004 ≤ (1 + 1e-7) * κ ^ 2 * (1.00004 * ∑ i, ∑ i_1, (r ᵥ* slot Q i_1 ᵥ* flow a (regL u) i ⬝ᵥ x) ^ 2)
  simp only [smul_qf, kraus_qf, Pi.smul_apply, vecMul_smul, smul_vecMul, out_qf, ← mul_sum, smul_dotProduct, smul_eq_mul, mul_pow]
  --> ⊢ κ⁻¹ ^ 2 * ∑ i, ∑ i_1, (r ᵥ* flow a (regR u) i ᵥ* slot Q i_1 ⬝ᵥ x) ^ 2 ≤ 1.0001 * ∑ x_1, ∑ x_2, (r ᵥ* slot Q x_1 ᵥ* flow a (regL u) x_2 ⬝ᵥ x) ^ 2
  grw [(div_le_iff₀ (by norm_num)).1 this, sum_comm]
  --> ⊢ κ⁻¹ ^ 2 * ((1 + 1e-7) * κ ^ 2 * (1.00004 * ∑ y, ∑ x_1, (r ᵥ* slot Q y ᵥ* flow a (regL u) x_1 ⬝ᵥ x) ^ 2) * 1.00004) ≤ …
  field_simp; rw [mul_comm]; gcongr; /-> ⊢ (1 + 1e-7) * 1.00004 ^ 2 ≤ 1.0001 -/ norm_num

theorem near {L : Flow (V × M)} {H H₀} {A : X → Form (V × M × X)} {K : X → Form V} {x y ξ : ℝ} (h : Rough L ν) (k : Flat L t H₀ w₀ c)
    (l : L.leak 1e9 H₀ μ ≤ δ₀) (ly : Lyap L.A L.v L.ω H w c₀ μ δ) (pos : 0 ≤ c ∧ 0 ≤ c₀ ∧ 0 ≤ w₀ ∧ 1 ≤ w)
    (gate : kraus (κ⁻¹ • A) (kraus (slot Q) H) ≤ (1.0001 : ℝ) • kraus (slot Q) (kraus L.A H))
    (hr : ∑ o, size (plus H₀ 1 L.ω) (res κ L.A (kink K) A o) (kraus (slot Q) (plus H 1 L.ω)) ≤ 1e-12)
    (hB : size 1 (kink K) (kraus (slot Q) H) ≤ B)
    (hx : ∑ w, qf (plus H₀ 1 L.ω) (kink K *ᵥ slot Q w *ᵥ L.ω - if w = e then L.v else 0) ≤ x)
    (hy : qf (plus H 1 L.ω) (L.ω ᵥ* kink K ᵥ* slot Q e - L.v) ≤ y)
    (hx₀ : qf (plus H₀ 1 L.ω) (kink K *ᵥ slot Q e *ᵥ L.ω - L.v) ≤ 3e-5 * ξ) (hy₀ : y ≤ 2e-7 * ξ)
    (n : δ ≤ 1e-4 ∧ 1 + 1001 * w₀ * δ₀ + 2 * (1e-30 + w₀ * c * ν) * nsq L.v ≤ w₀ ∧ 1.0033 * w₀ / w < 1 ∧
      1.0022 * w₀ * ((1001 * x + 1.22) * δ + 6 * y + 1e-9) + (2 * (1e-30 + w₀ * c * ν) + 1100 * w₀ * ν) * B ≤
        (ξ - x) * (1 - 1.0033 * w₀ / w)) : Dress.Near Q e K (plus H₀ 1 L.ω) (plus H 1 L.ω) L.v L.ω ξ := by
  obtain ⟨c0, c1, w0, w1⟩ := pos
  --> c0 : 0 ≤ c;  c1 : 0 ≤ c₀;  w0 : 0 ≤ w₀;  w1 : 1 ≤ w
  have g := k.nn.trans (le_plus L.ω)
  --> g : 0 ≤ plus H₀ 1 L.ω
  have H0 := ly.psd.nonneg
  --> H0 : 0 ≤ H
  have S := kraus_nn (slot Q) H0
  --> S : 0 ≤ kraus (slot Q) H
  have KH := kraus_nn L.A H0
  --> KH : 0 ≤ kraus L.A H
  have _ := h.nn
  --> x✝ : 0 ≤ ν
  have δ0 : 0 ≤ δ := ly.leak.trans' (sum_nonneg fun o _ => (qf_nn (H0.trans (le_plus _)) _).trans (le_exit H0 ..))
  refine ⟨?_, hx₀, hy.trans hy₀⟩
  --> ⊢ ∑ w, size (plus H₀ 1 L.ω) (kink K * slot Q w - if w = e then vecMulVec L.v L.v else 0) (plus H 1 L.ω) ≤ ξ
  generalize kink (M := M) K = N at *
  --> N : Matrix (V × M) (V × M × X) ℝ
  --> hr : ∑ o, size (plus H₀ 1 L.ω) (res κ L.A N A o) (kraus (slot Q) (plus H 1 L.ω)) ≤ 1e-12
  --> hB : size 1 N (kraus (slot Q) H) ≤ B
  --> hx : ∑ w, qf (plus H₀ 1 L.ω) (N *ᵥ slot Q w *ᵥ L.ω - if w = e then L.v else 0) ≤ x
  --> hy : qf (plus H 1 L.ω) (L.ω ᵥ* N ᵥ* slot Q e - L.v) ≤ y
  --> hx₀ : qf (plus H₀ 1 L.ω) (N *ᵥ slot Q e *ᵥ L.ω - L.v) ≤ 3e-5 * ξ
  --> ⊢ ∑ w, size (plus H₀ 1 L.ω) (N * slot Q w - if w = e then vecMulVec L.v L.v else 0) (plus H 1 L.ω) ≤ ξ
  have zip o : size (plus H₀ 1 L.ω) ((L.A o)ᵀ * N) (kraus (slot Q) H) ≤ 1.001 * size (plus H₀ 1 L.ω) (N * (κ⁻¹ • A) o) (kraus (slot Q) H) +
      1001 * size (plus H₀ 1 L.ω) (res κ L.A N A o) (kraus (slot Q) (plus H 1 L.ω)) := by
    have := trace_mono_right g (cj_add_le S cs_mil (N * (κ⁻¹ • A) o) ((-1 : ℝ) • res κ L.A N A o))
    --> this : (plus H₀ 1 L.ω * (cj (N * (κ⁻¹ • A) o + -1 • res κ L.A N A o)) (kraus (slot Q) H)).trace ≤ (plus H₀ 1 L.ω * (1.001 • (cj (N * (κ⁻¹ • A) o)) (kraus (slot Q) H) + 1001 • (cj (-1 • res κ L.A N A o)) (kraus (slot Q) H))).trace
    rw [cj_smul] at this
    --> this : … ≤ (plus H₀ 1 L.ω * (… + 1001 • (-1) ^ 2 • (cj (res κ L.A N A o)) (kraus (slot Q) H))).trace
    grw [← size_mono _ le_rfl (kraus_mono _ (le_plus _)) g S]
    --> ⊢ … ≤ … + 1001 * size (plus H₀ 1 L.ω) (res κ L.A N A o) (kraus (slot Q) H)
    simpa [size_eq, res, mul_add] using this
  have one := h.sub k c0 w0 l n.2.1
  --> one : plus H₀ 1 L.ω ≤ (1.001 * w₀) • kraus L.A (plus H₀ 1 L.ω) + (2 * (1e-30 + w₀ * c * ν) + 1100 * w₀ * ν) • 1
  replace one := size_mono N one le_rfl (g.trans one) S
  --> one : size (plus H₀ 1 L.ω) N (kraus (slot Q) H) ≤ size (… + …) N (kraus (slot Q) H)
  simp only [size_lin, kraus_size] at one
  --> one : … ≤ 1.001 * w₀ * ∑ o, size (plus H₀ 1 L.ω) ((L.A o)ᵀ * N) (kraus (slot Q) H) + … * size 1 N (kraus (slot Q) H)
  grw [sum_le_sum fun o _ => zip o, sum_add_distrib, ← mul_sum, ← mul_sum, hr, hB, ← size_kraus,
    size_mono _ le_rfl gate g (kraus_nn _ S)] at one
  --> one : … ≤ 1.001 * w₀ * (1.001 * size (plus H₀ 1 L.ω) N (1.0001 • kraus (slot Q) (kraus L.A H)) + 1001 * 1e-12) + … * B
  have D : 0 ≤ (1.001 / w) • H + (1001 * δ) • out L.ω - kraus L.A H := sub_nonneg.2 <| le_of_qf KH (by positivity [out_nn L.ω])
    fun r => by simpa only [add_qf, smul_qf, out_qf] using lyap_le ly (one_pos.trans_le w1) c1 cs_mil r
  have two := (size_mono N ((le_add_of_nonneg_left k.nn).trans (plus_one L.ω).ge)
    (cj_le_kraus (slot Q) D e) g (cj_nn _ D))
  --> two : size (out L.ω) N ((cj (slot Q e)) ((1.001 / w) • H + (1001 * δ) • out L.ω - kraus L.A H)) ≤ size (plus H₀ 1 L.ω) N (kraus (slot Q) ((1.001 / w) • H + (1001 * δ) • out L.ω - kraus L.A H))
  rw [size_comm, size_out, cj_qf, mulVec_transpose] at two
  --> two : qf … (L.ω ᵥ* N ᵥ* slot Q e) ≤ …
  simp only [kraus_eq, map_sub, map_add, map_smul] at two
  --> two : qf (… - (cp 1 L.A) H) (L.ω ᵥ* N ᵥ* slot Q e) ≤ size (plus H₀ 1 L.ω) N ((1.001 / w) • (cp 1 (slot Q)) H + (1001 * δ) • (cp 1 (slot Q)) (out L.ω) - (cp 1 (slot Q)) ((cp 1 L.A) H))
  simp only [← kraus_eq, size_lin, sub_qf, add_qf, smul_qf, out_qf] at one two
  --> one : … ≤ 1.001 * w₀ * (1.001 * (1.0001 * size (plus H₀ 1 L.ω) N (kraus (slot Q) (kraus L.A H))) + 1001 * 1e-12) + …
  --> two : 1.001 / w * qf H (L.ω ᵥ* N ᵥ* slot Q e) + 1001 * δ * (L.ω ᵥ* N ᵥ* slot Q e ⬝ᵥ L.ω) ^ 2 - qf (kraus L.A H) (L.ω ᵥ* N ᵥ* slot Q e) ≤ 1.001 / w * size (plus H₀ 1 L.ω) N (kraus (slot Q) H) + 1001 * δ * size (plus H₀ 1 L.ω) N (kraus (slot Q) (out L.ω)) - size (plus H₀ 1 L.ω) N (kraus (slot Q) (kraus L.A H))
  have hx' : size (plus H₀ 1 L.ω) N (kraus (slot Q) (out L.ω)) ≤ x + (L.ω ᵥ* N ᵥ* slot Q e ⬝ᵥ L.ω) ^ 2 := by
    grw [← hx, ← Fintype.sum_ite_eq' e fun w => (L.ω ᵥ* N ᵥ* slot Q w ⬝ᵥ L.ω) ^ 2, ← sum_add_distrib, size_kraus]
    --> ⊢ ∑ o, size (plus H₀ 1 L.ω) (N * slot Q o) (out L.ω) ≤ ∑ x, (qf (plus H₀ 1 L.ω) (N *ᵥ slot Q x *ᵥ L.ω - if x = e then L.v else 0) + if x = e then (L.ω ᵥ* N ᵥ* slot Q x ⬝ᵥ L.ω) ^ 2 else 0)
    refine sum_le_sum fun w _ => ?_
    --> ly : Lyap L.A L.v L.ω H w✝ c₀ μ δ
    --> n : δ ≤ 1e-4 ∧ … ∧ 1.0033 * w₀ / w✝ < 1 ∧ … ≤ (ξ - x) * (1 - 1.0033 * w₀ / w✝);  w1 : 1 ≤ w✝
    --> D : 0 ≤ (1.001 / w✝) • H + (1001 * δ) • out L.ω - kraus L.A H
    --> two : 1.001 / w✝ * qf H (L.ω ᵥ* N ᵥ* slot Q e) + … - … ≤ 1.001 / w✝ * … + … - …;  w : Reg M
    --> x✝ : w ∈ univ
    --> ⊢ size (plus H₀ 1 L.ω) (N * slot Q w) (out L.ω) ≤ qf (plus H₀ 1 L.ω) (N *ᵥ slot Q w *ᵥ L.ω - if w = e then L.v else 0) + if w = e then (L.ω ᵥ* N ᵥ* slot Q w ⬝ᵥ L.ω) ^ 2 else 0
    simp only [size_out, ← mulVec_mulVec, ← dotProduct_mulVec, dotProduct_comm L.ω, qf_plus]
    --> ⊢ qf H₀ (N *ᵥ slot Q w *ᵥ L.ω) + 1 * (N *ᵥ slot Q w *ᵥ L.ω ⬝ᵥ L.ω) ^ 2 ≤ qf H₀ … + 1 * ((N *ᵥ slot Q w *ᵥ L.ω - if w = e then L.v else 0) ⬝ᵥ L.ω) ^ 2 + if w = e then (N *ᵥ slot Q w *ᵥ L.ω ⬝ᵥ L.ω) ^ 2 else 0
    split
    --> h✝ : w = e
    --> ⊢ … ≤ qf H₀ (N *ᵥ slot Q w *ᵥ L.ω - L.v) + 1 * ((N *ᵥ slot Q w *ᵥ L.ω - L.v) ⬝ᵥ L.ω) ^ 2 + (N *ᵥ slot Q w *ᵥ L.ω ⬝ᵥ L.ω) ^ 2
    · grw [← one_smul ℝ L.v, qf_shift k.nn k.ker, ← sq_nonneg ((_ - _) ⬝ᵥ _)]; /-> ⊢ … ≤ qf H₀ (N *ᵥ slot Q w *ᵥ L.ω) + 1 * 0 + (N *ᵥ slot Q w *ᵥ L.ω ⬝ᵥ L.ω) ^ 2 -/ simp
    --> h✝ : ¬w = e  ⊢ … ≤ qf H₀ (N *ᵥ slot Q w *ᵥ L.ω - 0) + 1 * ((N *ᵥ slot Q w *ᵥ L.ω - 0) ⬝ᵥ L.ω) ^ 2 + 0
    · simp
  generalize L.ω ᵥ* N ᵥ* slot Q e = r at *
  --> r : V × M → ℝ;  hy : qf (plus H 1 L.ω) (r - L.v) ≤ y
  --> two : 1.001 / w * qf H r + 1001 * δ * (r ⬝ᵥ L.ω) ^ 2 - qf (kraus L.A H) r ≤ …
  --> hx' : size (plus H₀ 1 L.ω) N (kraus (slot Q) (out L.ω)) ≤ x + (r ⬝ᵥ L.ω) ^ 2
  rw [qf_plus, sub_dotProduct, h.one, ← one_smul ℝ L.v, qf_shift H0 ly.ker] at hy
  --> hy : qf H r + 1 * (r ⬝ᵥ L.ω - 1) ^ 2 ≤ y
  have three := lyap_le (a := 6) (b := 1.2) ly (one_pos.trans_le w1) c1 (by constructor <;> norm_num) r
  --> three : qf (kraus L.A H) r ≤ 6 / w * qf H r + 1.2 * δ * (r ⬝ᵥ L.ω) ^ 2
  have four := Dress.peter (a := 1.01) (b := 101) (by constructor <;> norm_num) 1 (r ⬝ᵥ L.ω - 1)
  --> four : (1 + (r ⬝ᵥ L.ω - 1)) ^ 2 ≤ 1.01 * 1 ^ 2 + 101 * (r ⬝ᵥ L.ω - 1) ^ 2
  have r0 := qf_nn H0 r
  --> r0 : 0 ≤ qf H r
  grw [div_le_self (by simp) w1] at three
  --> three : qf (kraus L.A H) r ≤ 6 * qf H r + 1.2 * δ * (r ⬝ᵥ L.ω) ^ 2
  have T0 := size_nn N g S
  --> T0 : 0 ≤ size (plus H₀ 1 L.ω) N (kraus (slot Q) H)
  have U0 := size_nn N g (kraus_nn (slot Q) KH)
  --> U0 : 0 ≤ size (plus H₀ 1 L.ω) N (kraus (slot Q) (kraus L.A H))
  have fin : size (plus H₀ 1 L.ω) N (kraus (slot Q) H) ≤ ξ - x := by
    generalize size (plus H₀ 1 L.ω) N (kraus (slot Q) H) = T, size (plus H₀ 1 L.ω) N (kraus (slot Q) (kraus L.A H)) = U at *
    --> T U : ℝ
    --> one : T ≤ 1.001 * w₀ * (1.001 * (1.0001 * U) + 1001 * 1e-12) + (2 * (1e-30 + w₀ * c * ν) + 1100 * w₀ * ν) * B
    --> two : … ≤ 1.001 / w * T + … - U;  T0 : 0 ≤ T;  U0 : 0 ≤ U  ⊢ T ≤ ξ - x
    have : U ≤ 1.001 / w * T + (1001 * x + 1.22) * δ + 6 * y := by
      linear_combination two + 1001 * δ * hx' + three + 1.2 * δ * four + 6 * hy + 121.2 * (r ⬝ᵥ L.ω - 1) ^ 2 * n.1 +
        5.98788 * sq_nonneg (r ⬝ᵥ L.ω - 1) + 0.008 * δ0 + 1.001 / w * r0
    refine le_of_mul_le_mul_right (n.2.2.2.trans' ?_) (sub_pos.2 n.2.2.1)
    --> ⊢ T * (1 - 1.0033 * w₀ / w) ≤ 1.0022 * w₀ * ((1001 * x + 1.22) * δ + 6 * y + 1e-9) + (2 * (1e-30 + w₀ * c * ν) + 1100 * w₀ * ν) * B
    linear_combination one + 1.0022 * w₀ * this + 0.0000987999 * w₀ * U0 + 0.0000978 * w₀ / w * T0 + 199e-15 * w0
  grw [← le_sub_iff_add_le.1 fin, ← hx, size_kraus, ← sum_add_distrib]
  --> ⊢ … ≤ ∑ x, (size (plus H₀ 1 L.ω) (N * slot Q x) H + qf (plus H₀ 1 L.ω) (N *ᵥ slot Q x *ᵥ L.ω - if x = e then L.v else 0))
  refine (s1 fun w => ?_).le
  --> ly : Lyap L.A L.v L.ω H w✝ c₀ μ δ
  --> n : δ ≤ 1e-4 ∧ … ∧ 1.0033 * w₀ / w✝ < 1 ∧ … ≤ (ξ - x) * (1 - 1.0033 * w₀ / w✝);  w1 : 1 ≤ w✝
  --> D : 0 ≤ (1.001 / w✝) • H + (1001 * δ) • out L.ω - kraus L.A H
  --> two : 1.001 / w✝ * qf H r + 1001 * δ * (r ⬝ᵥ L.ω) ^ 2 - qf (kraus L.A H) r ≤ 1.001 / w✝ * … + … - …
  --> w : Reg M
  --> ⊢ … = size (plus H₀ 1 L.ω) (N * slot Q w) H + qf (plus H₀ 1 L.ω) (N *ᵥ slot Q w *ᵥ L.ω - if w = e then L.v else 0)
  have : L.v ᵥ* H = 0 := by rw [← mulVec_transpose, symm_of_nn H0, ly.ker]
  simp only [plus_one (H := H), size_lin, size_out]
  --> ⊢ size (plus H₀ 1 L.ω) … H + qf (plus H₀ 1 L.ω) ((N * slot Q w - if w = e then vecMulVec L.v L.v else 0) *ᵥ L.ω) = …
  split <;> simp [sub_mulVec, vecMulVec_mulVec, h.one, size, sub_mul, mul_sub, vecMulVec_mul, mul_vecMulVec, this, ← mulVec_mulVec, ly.ker]

end
end Kag.Inst
end

section -- Inst.Core
/-! The forms of Dress and of OneD, from three runs. -/
namespace Kag.Inst
noncomputable section
open Finset Matrix Filter Topology
open Dress (qf nsq frob s1 s2 plus qf_plus size slot leakage Lyap kink res exitForm)
open scoped MatrixOrder
set_option maxHeartbeats 400000

variable {E F M V : Type} [Fintype E] [DecidableEq E] [Fintype F] [DecidableEq F] [Fintype M] [DecidableEq M]
  [Fintype V] [DecidableEq V] {c c' C W w w' m m' t b μ δ : ℝ} {f f' : ℕ → ℝ}

theorem wt_nn (h : 0 ≤ c) : 0 ≤ wt c := fun o => by unfold wt; /-> ⊢ 0 o ≤ if o = 0 then c else 1 -/ positivity
theorem wt_mono (h : c ≤ c') : wt c ≤ wt c' := fun o => by unfold wt; /-> ⊢ (if o = 0 then c else 1) ≤ if o = 0 then c' else 1 -/ grind
theorem wt_le (h : 1 ≤ c) (o) : wt c o ≤ c * 1 := by unfold wt; /-> ⊢ (if o = 0 then c else 1) ≤ c * 1 -/ grind

structure Rates (I : Dress.Inputs) : Prop where
  out : 1000 ≤ I.c₁ ∧ I.c ≤ I.c₁ ∧ 11 * I.c₁ ≤ I.c₀ ∧ 1 ≤ I.w₁ ∧ I.w₁ ≤ I.w₀ ∧ I.w₀ ≤ I.w ∧ I.w₁ ≤ I.w₂ ∧ I.w₂ < I.w ∧ 200000 ≤ I.c₀

/-- `u` pays for Cauchy–Schwarz over the positions of the defect, at age `N` -/
def Conv (f f' : ℕ → ℝ) (c C w u : ℝ) (N : ℕ) : Prop :=
  w ^ N * max (1.001 * ∑ n ∈ range N, 1 / f (n + 1) / f' (N - (n + 1))) (1.1 * c / C / f 0 / f' N) ≤ u

def total (c C w w' m m' f : ℝ) : ℝ := max (1.001 * m / (1 - w' / w)) (1.1 * c / C / f) * m'

theorem Conv.slower {u U k} (h : ∀ N, Conv f f' c C w u N) (l : (∀ N < k, Conv f f' c C w' U N) ∧ (w' / w) ^ k * |u| ≤ U)
    (N) (w0 : 0 < w' := by linarith only [‹Rates _›.1]) (w1 : w' ≤ w := by linarith only [‹Rates _›.1]) : Conv f f' c C w' U N :=
  (lt_or_ge N k).elim (l.1 N) fun n => by
    --> ⊢ Conv f f' c C w' U N
    have := w0.trans_le w1
    --> this : 0 < w
    grw [Conv, ← l.2, ← pow_le_pow_of_le_one (by positivity) ((div_le_one this).2 w1) n, ← le_trans (h N) (le_abs_self u), ← mul_assoc,
      ← mul_pow, div_mul_cancel₀ _ this.ne']

section
variable {L : Flow E} {A : Flow F} {D : X → Matrix E F ℝ} {S S' G H : Form E} {T G' : Form F} {σ γ ω : E → ℝ}

theorem plus_nn (h : 0 ≤ H) (c0 : 0 ≤ c := by positivity) : 0 ≤ plus H c ω := add_nonneg h (smul_nonneg c0 (out_nn _))
theorem plus_mono (h : c ≤ c') : plus H c ω ≤ plus H c' ω := add_le_add le_rfl (smul_le_smul_of_nonneg_right h (out_nn _))

theorem Flow.Sol.lyap (h : L.Sol 1 (wt c) w (t • 1) H) (t0 : 0 < t) (one : L.v ⬝ᵥ L.ω = 1)
    (l : leakage L.A L.v L.ω H μ ≤ δ) (w0 : 0 < w := by linarith only [‹Rates _›.1]) : Lyap L.A L.v L.ω H w c μ δ := by
  refine ⟨one, h.1.posSemidef, h.ker one, fun r e n => ?_, l⟩
  --> r : E → ℝ;  e : r ⬝ᵥ L.ω = 0;  n : r ≠ 0
  --> ⊢ w * ∑ o, qf (Dress.stepForm c H L.ω o) (r ᵥ* L.A o) < qf H r
  have : 0 < nsq r := not_le.1 (mt Dress.eq_zero_of_nsq n)
  rw [h.step e]; gcongr
  --> ⊢ … < ∑ o, (1 o * qf H (r ᵥ* L.A o) + wt c o * (r ᵥ* L.A o ⬝ᵥ L.ω) ^ 2) + qf (t • 1) r
  simp [Dress.stepForm, qf_plus, wt, smul_qf, one_qf, t0, this]

theorem extends_ext : Dress.Extends L.A L.ω (fromCols 1 0) (L.ext A D).A (L.ext A D).ω :=
  ⟨⟨fromRows 1 0, by simp [fromCols_mul_fromRows]⟩, by simp [Flow.ext, fromCols_mul_fromBlocks], by simp [Flow.ext]⟩

theorem Flow.Sol.lyap_ext {H} (h : (L.ext A D).Sol 1 (wt c) w (t • 1) H) (t0 : 0 < t) (one : L.v ⬝ᵥ L.ω = 1)
    (l : leakage L.A L.v L.ω (cj (fromCols 1 0) H) μ ≤ δ) (w0 : 0 < w := by linarith only [‹Rates _›.1]) :
    Lyap (L.ext A D).A (L.v ᵥ* fromCols 1 0) (L.ext A D).ω H w c μ δ := by
  have e : L.v ᵥ* fromCols 1 0 = (L.ext A D).v := by simp [Flow.ext]
  refine e ▸ h.lyap t0 (by simpa [Flow.ext]) (l.trans_eq' (s1 fun o => .symm ?_)) w0
  --> o : X
  --> ⊢ qf (exitForm 1e9 100 H (L.ext A D).ω o) ((L.ext A D).v ᵥ* (L.ext A D).A o - if o = 0 then μ • (L.ext A D).v else 0) = qf (exitForm 1e9 100 ((cj (fromCols 1 0)) H) L.ω o) (L.v ᵥ* L.A o - if o = 0 then μ • L.v else 0)
  rw [← e, show _ - _ = (L.v ᵥ* L.A o - if o = 0 then μ • L.v else 0) ᵥ* fromCols 1 (0 : Matrix E F ℝ) by
    split <;> simp only [extends_ext.comm, sub_vecMul, smul_vecMul, vecMul_vecMul, sub_zero]]
  --> ⊢ qf … (… ᵥ* fromCols 1 0) = qf (exitForm 1e9 100 ((cj (fromCols 1 0)) H) L.ω o) (L.v ᵥ* L.A o - if o = 0 then μ • L.v else 0)
  unfold exitForm; /-> ⊢ qf (if o = 0 then 1e9 • plus H 1 (L.ext A D).ω else plus H 100 (L.ext A D).ω) … = qf (if o = 0 then 1e9 • plus ((cj (fromCols 1 0)) H) 1 L.ω else plus ((cj (fromCols 1 0)) H) 100 L.ω) … -/ split <;> simp only [smul_qf, qf_plus, cj_qf, ← dotProduct_mulVec, extends_ext.vac]

theorem size_res {κ : ℝ} {B N} (e : A.A = κ⁻¹ • B) (hD : D = res κ L.A N B) (o G) :
    size G (res κ (L.ext A D).A ((fromCols (1 : Form E) (0 : Matrix E F ℝ))ᵀ * N + fromRows 0 A.P) B o) G' =
      qf G (Sum.elim (D o *ᵥ A.ω) ((A.P * A.A o) *ᵥ A.ω)) * qf G' A.v := by
  rw [show res κ _ _ B o = fromRows (D o) (A.P * A.A o) * (1 - A.P) by
    rw [show _ + _ = fromRows N A.P by ext (i | i) <;> simp [transpose_fromCols]]
    --> ⊢ res κ (L.ext A D).A (N.fromRows A.P) B o = (D o).fromRows (A.P * A.A o) * (1 - A.P)
    simp only [hD, res, Flow.ext, fromBlocks_transpose, fromBlocks_mul_fromRows, fromRows_mul, transpose_transpose,
      Matrix.mul_sub, Matrix.mul_one, e]
    --> ⊢ κ⁻¹ • (N * B o).fromRows (A.P * B o) - ((L.A o)ᵀ * N + (κ⁻¹ • (N * B o) - (L.A o)ᵀ * N) * A.P).fromRows (0ᵀ * N + A.P * (κ⁻¹ • B) o * A.P) = (κ⁻¹ • (N * B o) - (L.A o)ᵀ * N).fromRows (A.P * (κ⁻¹ • B) o) - ((κ⁻¹ • (N * B o) - (L.A o)ᵀ * N) * A.P).fromRows (A.P * (κ⁻¹ • B) o * A.P)
    ext (i | i) <;> simp; /-> i : E;  j✝ : F  ⊢ κ⁻¹ * (N * B o) i j✝ - (((L.A o)ᵀ * N) i j✝ + … i j✝) = κ⁻¹ * (N * B o) i j✝ - ((L.A o)ᵀ * N) i j✝ - ((κ⁻¹ • (N * B o) - (L.A o)ᵀ * N) * A.P) i j✝ -/ ring]
  --> ⊢ size G ((D o).fromRows (A.P * A.A o) * (1 - A.P)) G' = qf G (D o *ᵥ A.ω ⊕ᵥ (A.P * A.A o) *ᵥ A.ω) * qf G' A.v
  rw [← fromRows_mulVec]; generalize fromRows (D o) _ = B
  --> e : A.A = κ⁻¹ • B✝;  hD : D = res κ L.A N B✝;  B : Matrix (E ⊕ F) F ℝ
  --> ⊢ size G (B * (1 - A.P)) G' = qf G (B *ᵥ A.ω) * qf G' A.v
  rw [size_eq, ← cj_cj, show cj (1 - A.P) G' = qf G' A.v • out A.ω by
    simp [cj_apply, Flow.P, out, vecMulVec_mul, vecMul_vecMulVec, qf, dotProduct_mulVec]]
  --> ⊢ (G * (cj B) (qf G' A.v • out A.ω)).trace = qf G (B *ᵥ A.ω) * qf G' A.v
  simp [cj_out, trace_mul_out, mul_comm]

namespace Run
variable (r : Run L c S C w m f G)
include r

theorem S0 : 0 ≤ S := r.small.elim fun _ h => (smul_nonneg h.1.le (one_nn (E := E))).trans h.2
theorem m0 : 0 < m := pos_of_mul_pos_left (one_pos.trans_le (pow_zero w ▸ r.geo 0)) (r.pos 0).le

theorem ev : ∀ᶠ t : ℝ in 𝓝[>] 0, 0 < t ∧ t • 1 ≤ S := r.small.elim fun _ h =>
  mem_of_superset (Ioc_mem_nhdsGT h.1) fun _ k => ⟨k.1, (smul_le_smul_of_nonneg_right k.2 (one_nn (E := E))).trans h.2⟩

theorem slow (geo : ∀ n, w' ^ n ≤ m' * f n) (w0 : 0 ≤ w' := by linarith only [‹Rates _›.1]) (l : w' ≤ w := by linarith only [‹Rates _›.1]) :
    Run L c S C w' m' f G := { r with geo, stable := r.stable.mono (cp_mono zero_le_one _) w0 l }

theorem sol (s : 0 ≤ S') (w' c') (n : 0 ≤ c' ∧ 0 ≤ w' ∧ w' ≤ w := by and_intros <;> linarith only [‹Rates _›.1]) :
    ∃ H, L.Sol 1 (wt c') w' S' H := Flow.exists_sol (r.stable.mono (cp_mono zero_le_one _) n.2.1 n.2.2) n.2.1 (wt_nn n.1) s

theorem le (h : L.Sol 1 (wt c') w' S' H) (s : 0 ≤ S') (l : S' ≤ S)
    (n : 0 ≤ c' ∧ c' ≤ c ∧ 0 ≤ w' ∧ w' ≤ w := by and_intros <;> linarith only [‹Rates _›.1]) : plus H 1 L.ω ≤ m • G :=
  have r := r.slow (fun k => (pow_le_pow_left₀ n.2.2.1 n.2.2.2 k).trans (r.geo k)) n.2.2.1 n.2.2.2
  (plus_mono r.C1).trans <| h.le zero_le_one (wt_nn n.1) s (zero_le_one.trans r.C1) r.stable
    ((r.ages.mono zero_le_one r.pos (wt_mono n.2.1) l).smul r.m0.le) r.geo

theorem sub (k : w • S' ≤ diagonal σ ∧ m • G ≤ diagonal γ) (h : L.Sol 1 (wt c') w' S' H) (s : 0 ≤ S') (l : S' ≤ S) {W b}
    (n : 0 ≤ c' ∧ c' ≤ b ∧ c' ≤ c ∧ 0 ≤ w' ∧ w' ≤ W ∧ W ≤ w := by and_intros <;> linarith only [‹Rates _›.1]) :
    Below L σ γ H W b := by
  refine ⟨h.1, h.ker r.one, (r.le h s l (by and_intros <;> linarith)).trans k.2, fun x e => ?_⟩
  --> x : E → ℝ;  e : x ⬝ᵥ L.ω = 0
  --> ⊢ qf H x ≤ W * ∑ o, qf (Dress.stepForm b H L.ω o) (x ᵥ* L.A o) + ∑ i, σ i * x i ^ 2
  obtain ⟨c0, cb, -, w0, wW, Ww⟩ := n
  --> c0 : 0 ≤ c';  cb : c' ≤ b;  w0 : 0 ≤ w';  wW : w' ≤ W;  Ww : W ≤ w
  grw [h.step e, mul_add, ← diag_qf, ← k.1, smul_qf]
  --> ⊢ w' * ∑ o, (1 o * qf H (x ᵥ* L.A o) + wt c' o * (x ᵥ* L.A o ⬝ᵥ L.ω) ^ 2) + w' * qf S' x ≤ … + w * qf S' x
  simp only [Dress.stepForm, qf_plus, Pi.one_apply, one_mul]
  --> ⊢ w' * ∑ x_1, (qf H (x ᵥ* L.A x_1) + wt c' x_1 * (x ᵥ* L.A x_1 ⬝ᵥ L.ω) ^ 2) + w' * qf S' x ≤ W * ∑ o, (qf H (x ᵥ* L.A o) + (if o = 0 then b else 1) * (x ᵥ* L.A o ⬝ᵥ L.ω) ^ 2) + w * qf S' x
  gcongr <;> try linarith
  --> ⊢ 0 ≤ ∑ x_1, (qf H (x ᵥ* L.A x_1) + wt c' x_1 * (x ᵥ* L.A x_1 ⬝ᵥ L.ω) ^ 2)
  exacts [sum_nonneg fun o _ => add_nonneg (qf_nn h.1 _) (mul_nonneg (wt_nn c0 o) (sq_nonneg _)), wt_mono cb _, qf_nn s _]

theorem conv (r' : Run A W T W w' m' f' G') (c0 : 0 ≤ c') (w0 : 0 < w') (hw : w' < w) (N) :
    Conv f f' c' C w' (total c' C w w' m m' (f 0)) N := by
  have := w0.trans hw; have := r.m0; have := r.C1; have := r.pos 0; have := r'.pos N; have := r'.m0
  --> this✝⁴ : 0 < w;  this✝³ : 0 < m;  this✝² : 1 ≤ C;  this✝¹ : 0 < f 0;  this✝ : 0 < f' N;  this : 0 < m'
  rw [Conv, total, mul_max_of_nonneg _ _ (by positivity), max_mul_of_nonneg _ _ this.le]
  --> ⊢ max (w' ^ N * (1.001 * ∑ n ∈ range N, 1 / f (n + 1) / f' (N - (n + 1)))) (w' ^ N * (1.1 * c' / C / f 0 / f' N)) ≤ max (1.001 * m / (1 - w' / w) * m') (1.1 * c' / C / f 0 * m')
  refine max_le_max (le_trans (b := 1.001 * m * m' * ((w' / w) ^ 0 / (1 - w' / w))) ?_ (le_of_eq (by ring)))
    (by grw [r'.geo]; /-> ⊢ m' * f' N * (1.1 * c' / C / f 0 / f' N) ≤ 1.1 * c' / C / f 0 * m' -/ exact le_of_eq (by field))
  --> ⊢ w' ^ N * … ≤ 1.001 * m * m' * ((w' / w) ^ 0 / (1 - w' / w))
  have l := (div_lt_one (w0.trans hw)).2 hw
  --> l : w' / w < 1
  grw [← geom_sum_Ico_le_of_lt_one (n := N) (by positivity) l, ← range_eq_Ico]
  --> ⊢ … ≤ 1.001 * m * m' * ∑ i ∈ range N, (w' / w) ^ i
  simp only [mul_sum]
  --> ⊢ ∑ i ∈ range N, w' ^ N * (1.001 * (1 / f (i + 1) / f' (N - (i + 1)))) ≤ ∑ i ∈ range N, 1.001 * m * m' * (w' / w) ^ i
  refine sum_le_sum fun n hn => ?_
  --> n : ℕ;  hn : n ∈ range N
  --> ⊢ w' ^ N * (1.001 * (1 / f (n + 1) / f' (N - (n + 1)))) ≤ 1.001 * m * m' * (w' / w) ^ n
  obtain ⟨k, rfl⟩ := Nat.exists_eq_add_of_le (m := n + 1) (mem_range.1 hn)
  --> k : ℕ;  this : 0 < f' (n + 1 + k);  hn : n ∈ range (n + 1 + k)
  --> ⊢ w' ^ (n + 1 + k) * (1.001 * (1 / f (n + 1) / f' (n + 1 + k - (n + 1)))) ≤ 1.001 * m * m' * (w' / w) ^ n
  have := r.pos (n + 1); have := r'.pos k
  --> this✝ : 0 < f (n + 1);  this : 0 < f' k
  grw [Nat.add_sub_cancel_left, pow_add, r'.geo k, ← pow_le_pow_of_le_one (by positivity) l.le (n.le_add_right 1), div_pow]
  --> ⊢ w' ^ (n + 1) * (m' * f' k) * (1.001 * (1 / f (n + 1) / f' k)) ≤ 1.001 * m * m' * (w' ^ (n + 1) / w ^ (n + 1))
  field_simp; /-> ⊢ w ^ (n + 1) ≤ f (n + 1) * m -/ linarith only [r.geo (n + 1)]

theorem ext {w₂ u} (r' : Run A W T W w₂ m' f' G') (hb : trace (G * kraus D G') < b) (hu : ∀ N, Conv f f' c' C w' u N)
    (n : 1000 ≤ c' ∧ 11 * c' ≤ c ∧ 0 < w' ∧ w' ≤ w₂ ∧ w' < w := by and_intros <;> linarith only [‹Rates _›.1]) :
    ∀ᶠ t : ℝ in 𝓝[>] 0, ∃ H, (L.ext A D).Sol 1 (wt c') w' (t • 1) H ∧
      max (∑ o, wt W o * qf (plus H (1.1 * c') (L.ext A D).ω) (Sum.elim (D o *ᵥ A.ω) ((A.P * A.A o) *ᵥ A.ω)))
        (size (plus H (1.1 * c') (L.ext A D).ω) (fromRows 0 A.P) T) < u * b := by
  obtain ⟨c0, c1, w0, w1, hw⟩ := n
  --> c0 : 1000 ≤ c';  c1 : 11 * c' ≤ c;  w0 : 0 < w';  w1 : w' ≤ w₂;  hw : w' < w
  have := r.C1
  --> this : 1 ≤ C
  have u0 : 0 < u := lt_of_lt_of_le (by positivity [r.pos 0, r'.pos 0]) (hu 0)
  have st := Flow.ext_stable (D := D) zero_le_one w0 hw r.stable (r'.stable.mono (cp_mono zero_le_one _) w0.le w1)
  --> st : Stable (w' • (L.ext A D).K 1)
  have C0 : 0 ≤ c' := by positivity
  have W0 := zero_le_one.trans r'.C1
  --> W0 : 0 ≤ W
  refine Flow.exists_strict st w0.le (wt_nn C0) fun H h => ContinuousAt.eventually_lt (by unfold qf size plus; /-> H : Form (E ⊕ F);  h : (L.ext A D).Sol 1 (wt c') w' 0 H  ⊢ ContinuousAt (fun H' => max (∑ o, wt W o * … ⬝ᵥ (H' + (1.1 * c') • vecMulVec (L.ext A D).ω (L.ext A D).ω) *ᵥ (D o *ᵥ A.ω ⊕ᵥ (A.P * A.A o) *ᵥ A.ω)) ((H' + (1.1 * c') • vecMulVec (L.ext A D).ω (L.ext A D).ω) * (fromRows 0 A.P * T * (fromRows 0 A.P)ᵀ)).trace) H -/ fun_prop)
    continuousAt_const <| (max_le_add_of_nonneg (sum_nonneg fun o _ => mul_nonneg (wt_nn W0 o) (qf_nn (plus_nn h.1) _))
    (size_nn _ (plus_nn h.1) r'.S0)).trans_lt <| (Flow.trace_exits _).ge.trans_lt <|
    (Flow.align (α := 1.001) zero_le_one (wt_nn C0) (wt_nn (by linarith only [c0, c1])) (by norm_num) (by positivity) (fun o => ?_)
    (wt_le r'.C1) h (wt_nn W0) w0 (by positivity) W0 r'.S0 st ((r.ages.mono zero_le_one r.pos le_rfl r.S0).smul u0.le) r'.ages
    (fun n => mul_pos u0 (r.pos n)) r'.pos fun N => ?_).trans_lt (by simpa [kraus_eq, u0] using hb)
  --> H : Form (E ⊕ F);  h : (L.ext A D).Sol 1 (wt c') w' 0 H;  o : X
  --> ⊢ Dress.CS (wt c' o) (1.001 * wt c o - wt c' o) (1.1 * c' * 1 o - wt c' o)
  · rw [wt, wt, Pi.one_apply]; /-> ⊢ Dress.CS (if o = 0 then c' else 1) ((1.001 * if o = 0 then c else 1) - if o = 0 then c' else 1) (1.1 * c' * 1 - if o = 0 then c' else 1) -/ split <;> constructor <;> linarith only [c0, c1, mul_le_mul_of_nonneg_left c1 C0, sq_nonneg c']
  --> H : Form (E ⊕ F);  h : (L.ext A D).Sol 1 (wt c') w' 0 H;  N : ℕ
  --> ⊢ 1.001 * ∑ n ∈ range N, (u * f (n + 1) * f' (N - (n + 1)) / w' ^ N)⁻¹ ≤ 1 ∧ 1.1 * c' ≤ u * f 0 * f' N / w' ^ N * C
  obtain ⟨a, b⟩ := max_le_iff.1 ((mul_max_of_nonneg _ _ (by positivity)).ge.trans (hu N))
  --> hb : (G * kraus D G').trace < b✝
  --> a : w' ^ N * (1.001 * ∑ n ∈ range N, 1 / f (n + 1) / f' (N - (n + 1))) ≤ u
  --> b : w' ^ N * (1.1 * c' / C / f 0 / f' N) ≤ u
  have := r.pos 0; have := r'.pos N
  --> this✝ : 0 < f 0;  this : 0 < f' N
  refine ⟨((div_le_one u0).2 a).trans_eq' ?_, by field_simp at b ⊢; /-> b : w' ^ N * 1.1 * c' ≤ C * f 0 * f' N * u  ⊢ w' ^ N * 1.1 * c' ≤ C * f 0 * f' N * u -/ linarith only [b]⟩
  --> ⊢ w' ^ N * (1.001 * ∑ n ∈ range N, 1 / f (n + 1) / f' (N - (n + 1))) / u = …
  simp only [mul_sum, sum_div, inv_div]; congr! 1; /-> a✝ : x✝ ∈ range N  ⊢ w' ^ N * (1.001 * (1 / f (x✝ + 1) / f' (N - (x✝ + 1)))) / u = 1.001 * (w' ^ N / (u * f (x✝ + 1) * f' (N - (x✝ + 1)))) -/ ring

end Run
end

variable {I : Dress.Inputs} {JM : M → ℝ} {u : Matrix (X × M) (M × X) ℝ} {Q : Form (Reg M)} {e : Reg M}
  {κ ρ τ s d y : ℝ} {a K : X → Form V} {σ γ v ω : V × M → ℝ} {vR : V × M × X → ℝ} {S G H : Form (V × M)} {J x : V → ℝ}

theorem trace_slot (g : 0 ≤ G) : trace (kraus (slot Q) G) ≤ frob Q * trace G := by
  refine psd_ind g (fun _ _ a b => by simpa only [kraus_eq, map_add, trace_add, mul_add] using add_le_add a b) fun x => ?_
  --> x : V × M → ℝ  ⊢ (kraus (slot Q) (out x)).trace ≤ frob Q * trace (out x)
  trans ∑ b : V × M × X, ∑ w, (∑ n, Q w (b.2.1, b.2.2, n) ^ 2) * ∑ n, x (b.1, n) ^ 2
  --> ⊢ (kraus (slot Q) (out x)).trace ≤ ∑ b, ∑ w, (∑ n, Q w (b.2.1, b.2.2, n) ^ 2) * ∑ n, x (b.1, n) ^ 2
  · exact sum_le_sum fun b _ => (kraus_diag ..).trans_le <| sum_le_sum fun w _ =>
      (Dress.cs_dot _ _).3.trans_eq' (by simp [out_qf, dotProduct, slot, Fintype.sum_prod_type])
  --> ⊢ ∑ b, ∑ w, (∑ n, Q w (b.2.1, b.2.2, n) ^ 2) * ∑ n, x (b.1, n) ^ 2 ≤ frob Q * trace (out x)
  simp only [trace_out, nsq, Fintype.sum_prod_type (α₁ := V), ← sum_mul, ← mul_sum]
  --> ⊢ (∑ i, ∑ x, ∑ x_1, Q x (i.1, i.2, x_1) ^ 2) * ∑ i, ∑ x_1, x (i, x_1) ^ 2 ≤ frob Q * ∑ i, ∑ x_1, x (i, x_1) ^ 2
  exact (congrArg (· * _) (s2 fun _ => by simp only [Fintype.sum_prod_type])).le

theorem cost_mono (x0 : ∀ i, 0 < x i) (l : H ≤ G) : cost x H K ≤ cost x G K := by
  simp only [cost, kraus_diag, kraus_qf]; gcongr; /-> x0 : ∀ (i : V), 0 < x✝ i;  x : V;  a✝ : x ∈ univ  ⊢ 0 ≤ (x✝ x)⁻¹ -/ exact inv_nonneg.2 (x0 _).le

variable (low : Dress.Low JM u Q e κ I.η I.s I.z)
  (sh : Shallow I ⟨flow a (regL u), v, ω⟩ (flow a (regR u)) Q e κ K σ γ vR ρ δ) (num : Rates I)
include low sh num

theorem exists_forms {SL mL fL Gl ωR Gr k} {U} (rl : Run ⟨flow a (regL u), v, ω⟩ I.c₀ SL C I.w mL fL Gl)
    (rr : Run ⟨κ⁻¹ • flow a (regR u), y⁻¹ • vR, ωR⟩ I.W (τ • 1) I.W I.w₂ m' f' Gr) (τ0 : 0 < τ) (hy : |y - 1| ≤ 1e-6)
    (geo : (∀ N < k, Conv fL f' I.c₁ C I.w₁ U N) ∧ (I.w₁ / I.w₂) ^ k * |total I.c₁ C I.w I.w₂ mL m' (fL 0)| ≤ U)
    (hb : trace (Gl * kraus (res κ (flow a (regL u)) (kink K) (flow a (regR u))) Gr) < b)
    (tr : trace (mL • Gl) ≤ I.tr) (hK : ∑ x, frob (K x) ≤ 100)
    (n : U * b * (1.0001 * ρ) ≤ I.ε ∧ 1000 * I.tr / τ * (total I.c₁ C I.w I.w₂ mL m' (fL 0) * b) ≤ I.N * I.ε ∧
      1000 * I.tr / τ * (mL * b) / f' 1 ≤ 1e-12) : ∃ H H₀ j T ω' H₁ H₂ N, Dress.Left I (flow a (regL u)) Q e K v ω H H₀ ∧
      Dress.Right (E := V × M ⊕ V × M × X) I u Q e κ a K v ω H j T ω' H₁ H₂ N := by
  obtain ⟨c0, w0, hw, c1, c2⟩ : 0 ≤ I.c₁ ∧ 0 < I.w₂ ∧ I.w₂ < I.w ∧ 1 ≤ 1.1 * I.c₁ ∧ I.c ≤ 1.1 * I.c₁ := by
    and_intros <;> linarith only [num.1]
  have cv := rl.conv rr c0 w0 hw
  --> cv : ∀ (N : ℕ), Conv fL f' I.c₁ C I.w₂ (total I.c₁ C I.w I.w₂ mL m' (fL 0)) N
  have ev : ∀ᶠ t in 𝓝 0, I.w * t < 1e-30 := ContinuousAt.eventually_lt (by fun_prop) continuousAt_const (by norm_num)
  obtain ⟨t, ⟨t0, tl⟩, tc, ⟨H₁, h₁, x₁⟩, H₂, h₂, x₂⟩ :=
    (rl.ev.and ((ev.filter_mono nhdsWithin_le_nhds).and ((rl.ext rr hb (Conv.slower cv geo ·)).and (rl.ext rr hb cv)))).exists
  --> t : ℝ;  t0 : 0 < t;  tl : t • 1 ≤ SL;  tc : I.w * t < 1e-30;  H₁ : Form (V × M ⊕ V × M × X)
  --> h₁ : ({ A := flow a (regL u), v := v, ω := ω }.ext { A := κ⁻¹ • flow a (regR u), v := y⁻¹ • vR, ω := ωR } (res κ (flow a (regL u)) (kink K) (flow a (regR u)))).Sol 1 (wt I.c₁) I.w₁ (t • 1) H₁
  --> H₂ : Form (V × M ⊕ V × M × X)
  --> h₂ : ({ A := flow a (regL u), v := v, ω := ω }.ext { A := κ⁻¹ • flow a (regR u), v := y⁻¹ • vR, ω := ωR } (res κ (flow a (regL u)) (kink K) (flow a (regR u)))).Sol 1 (wt I.c₁) I.w₂ (t • 1) H₂
  have s := smul_nonneg t0.le (one_nn (E := V × M))
  --> s : 0 ≤ t • 1
  obtain ⟨H, h⟩ := rl.sol s I.w I.c₀
  --> H : Form (V × M);  h : { A := flow a (regL u), v := v, ω := ω }.Sol 1 (wt I.c₀) I.w (t • 1) H
  obtain ⟨H₀, h₀⟩ := rl.sol s I.w₀ I.c₁
  --> H₀ : Form (V × M);  h₀ : { A := flow a (regL u), v := v, ω := ω }.Sol 1 (wt I.c₁) I.w₀ (t • 1) H₀
  have hσ : I.w • t • 1 ≤ diagonal (fun _ : V × M => (1e-30 : ℝ)) ∧ mL • Gl ≤ diagonal fun _ => I.tr := by
    grw [le_trace (smul_nonneg rl.m0.le rl.nn), smul_smul]; simp only [smul_one_eq_diagonal]
    --> ⊢ ((diagonal fun x => I.w * t) ≤ diagonal fun x => 1e-30) ∧ (diagonal fun x => trace (mL • Gl)) ≤ diagonal fun x => I.tr
    exact ⟨diag_mono fun _ => tc.le, diag_mono fun _ => tr⟩
  --> hσ : (I.w • t • 1 ≤ diagonal fun x => 1e-30) ∧ mL • Gl ≤ diagonal fun x => I.tr
  have cr := sh.crude (rl.sub hσ h s tl)
  --> cr : { A := flow a (regL u), v := v, ω := ω }.leak 1e9 H I.μ ≤ I.δ ∧ size (plus H 1 { A := flow a (regL u), v := v, ω := ω }.ω) (kink K) (kraus (slot Q) (plus H 1 { A := flow a (regL u), v := v, ω := ω }.ω)) ≤ I.B ∧ ∑ w, qf (Dress.slotForm e H { A := flow a (regL u), v := v, ω := ω }.ω w) (vR ᵥ* slot Q w) ≤ ρ
  have ly := h.lyap t0 rl.one cr.1
  --> ly : Lyap { A := flow a (regL u), v := v, ω := ω }.A { A := flow a (regL u), v := v, ω := ω }.v { A := flow a (regL u), v := v, ω := ω }.ω H I.w I.c₀ I.μ I.δ
  have g : 0 ≤ plus H 1 ω := plus_nn h.1
  have q := kraus_nn (slot Q) g
  --> q : 0 ≤ kraus (slot Q) (plus H 1 ω)
  replace tr : trace (plus H 1 ω) ≤ _ := (trace_mono (rl.le h s tl)).trans tr
  --> tr : (plus H 1 ω).trace ≤ I.tr
  have := g.posSemidef.trace_nonneg
  --> this : 0 ≤ (plus H 1 ω).trace
  have := this.trans tr
  --> this : 0 ≤ I.tr
  have := one_nn (E := V × M × X)
  --> this : 0 ≤ 1
  have := rl.m0
  --> this : 0 < mL
  have sl : kraus (slot Q) (plus H 1 ω) ≤ (1000 * I.tr / τ) • τ • 1 := by
    grw [le_trace q, trace_slot g, low.small, tr, smul_smul, div_mul_cancel₀ _ τ0.ne']
  refine ⟨H, H₀, _, _, _, H₁, H₂, fromRows 0 (Flow.P ⟨κ⁻¹ • flow a (regR u), y⁻¹ • vR, ωR⟩),
    ⟨ly, h₀.lyap t0 rl.one (sh.fine (rl.sub hσ h₀ s tl)), tr, hK,
      sh.near (rl.sub hσ h s tl) (rl.sub hσ h₀ s tl) ly ?_, cr.2.1⟩, extends_ext (L := ⟨flow a (regL u), v, ω⟩),
    h₁.lyap_ext t0 rl.one (sh.fine (rl.sub hσ h₁.left s tl)), h₂.lyap_ext t0 rl.one (sh.crude (rl.sub hσ h₂.left s tl)).1, ?_, ?_⟩
  --> ⊢ ∑ o, size (plus H₀ 1 { A := flow a (regL u), v := v, ω := ω }.ω) (res κ { A := flow a (regL u), v := v, ω := ω }.A (kink K) (flow a (regR u)) o) (kraus (slot Q) (plus H 1 { A := flow a (regL u), v := v, ω := ω }.ω)) ≤ 1e-12
  · grw [(le_inv_smul_iff_of_pos (rr.pos 1)).2 rr.src] at sl
    --> sl : kraus (slot Q) (plus H 1 ω) ≤ (1000 * I.tr / τ) • (f' 1)⁻¹ • Gr
    have _ := rr.pos 1
    --> x✝ : 0 < f' 1
    grw [sum_le_sum fun _ _ => size_mono _ (rl.le h₀ s tl) sl (smul_nonneg this.le rl.nn) q, ← n.2.2, ← hb]
    --> ⊢ ∑ i, size (mL • Gl) (res κ … (kink K) (flow a (regR u)) i) ((1000 * I.tr / τ) • (f' 1)⁻¹ • Gr) ≤ 1000 * I.tr / τ * (mL * (Gl * kraus (res κ (flow a (regL u)) (kink K) (flow a (regR u))) Gr).trace) / f' 1
    simp [size, kraus, mul_sum, sum_div]
    --> ⊢ ∑ i, 1000 * I.tr / τ * ((f' 1)⁻¹ * (mL * (Gl * (res κ (flow a (regL u)) (kink K) (flow a (regR u)) i * Gr * (res κ (flow a (regL u)) (kink K) (flow a (regR u)) i)ᵀ)).trace)) ≤ ∑ i, 1000 * I.tr / τ * (mL * trace (Gl * (res κ (flow a (regL u)) (kink K) (flow a (regR u)) i * Gr * (res κ (flow a (regL u)) (kink K) (flow a (regR u)) i)ᵀ))) / f' 1
    exact (s1 fun _ => by ring).le
  --> ⊢ size (plus H₂ 1 ({ A := flow a (regL u), v := v, ω := ω }.ext { A := κ⁻¹ • flow a (regR u), v := y⁻¹ • vR, ω := ωR } (res κ (flow a (regL u)) (kink K) (flow a (regR u)))).ω) (fromRows 0 { A := κ⁻¹ • flow a (regR u), v := y⁻¹ • vR, ω := ωR }.P) (kraus (slot Q) (plus H 1 ω)) ≤ I.N * I.ε
  · grw [size_mono _ (plus_mono c1) sl (plus_nn h₂.1) q, ← n.2.1, ← (max_lt_iff.1 x₂).2, size_eq,
      map_smul, Matrix.mul_smul, trace_smul]; /-> ⊢ (1000 * I.tr / τ) • (plus H₂ (1.1 * I.c₁) … * (cj …) (τ • 1)).trace ≤ 1000 * I.tr / τ * size (plus H₂ (1.1 * I.c₁) ({ A := flow a (regL u), v := v, ω := ω }.ext { A := κ⁻¹ • flow a (regR u), v := y⁻¹ • vR, ω := ωR } (res κ (flow a (regL u)) (kink K) (flow a (regR u)))).ω) (fromRows 0 { A := κ⁻¹ • flow a (regR u), v := y⁻¹ • vR, ω := ωR }.P) (τ • 1) -/ rfl
  have p r : 0 ≤ ∑ w, qf (Dress.slotForm e H ω w) (r ᵥ* slot Q w) := sum_nonneg fun _ _ => qf_nn (plus_nn (smul_nonneg (by simp) h.1)) _
  have k G (N : Matrix (V × M ⊕ V × M × X) _ ℝ) w (H : Form (V × M)) : size G (N * slot (V := V) Q w) H = size G N (cj (slot Q w) H) := by
    simp only [size_eq, cj_cj]
  simp only [k, cj_qf, ← mul_sum, size_res (L := ⟨flow a (regL u), v, ω⟩) (A := ⟨κ⁻¹ • flow a (regR u), y⁻¹ • vR, ωR⟩) rfl rfl, ← sum_mul]
  --> ⊢ (∑ i, qf (exitForm I.W I.c H₁ ({ A := flow a (regL u), v := v, ω := ω }.ext { A := κ⁻¹ • flow a (regR u), v := y⁻¹ • vR, ω := ωR } (res κ (flow a (regL u)) (kink K) (flow a (regR u)))).ω i) (res κ (flow a (regL u)) (kink K) (flow a (regR u)) i *ᵥ ωR ⊕ᵥ ({ A := κ⁻¹ • flow a (regR u), v := y⁻¹ • vR, ω := ωR }.P * (κ⁻¹ • flow a (regR u)) i) *ᵥ ωR)) * ∑ i, qf (Dress.slotForm e H ω i) ((y⁻¹ • vR) ᵥ* slot Q i) ≤ I.ε
  replace x₁ := (max_lt_iff.1 x₁).1.le
  refine (mul_le_mul_of_nonneg_right (sum_le_sum fun o _ => ?_) (p _)).trans <| (mul_le_mul x₁ ?_ (p _) <| x₁.trans' <|
    sum_nonneg fun o _ => mul_nonneg (wt_nn (zero_le_one.trans rr.C1) o) (qf_nn (plus_nn h₁.1) _)).trans n.1
  --> o : X;  x✝ : o ∈ univ  ⊢ (long)
  · have := rr.C1
    --> this : 1 ≤ I.W  ⊢ (long)
    unfold exitForm wt; split
    --> h✝ : o = 0  ⊢ (long)
    · grw [smul_qf, plus_mono c1]
    --> h✝ : ¬o = 0  ⊢ (long)
    · grw [one_mul, plus_mono c2]
  --> ⊢ ∑ w, qf (Dress.slotForm e H ω w) ((y⁻¹ • vR) ᵥ* slot Q w) ≤ 1.0001 * ρ
  · simp only [smul_vecMul, Dress.qf_smul, ← mul_sum]
    --> ⊢ y⁻¹ ^ 2 * ∑ i, qf (Dress.slotForm e H ω i) (vR ᵥ* slot Q i) ≤ 1.0001 * ρ
    refine mul_le_mul ?_ cr.2.2 (p _) (by norm_num)
    --> ⊢ y⁻¹ ^ 2 ≤ 1.0001
    replace hy : 0.99999 ≤ y := by linarith only [abs_le.1 hy]
    grw [← hy]; /-> ⊢ 0.99999⁻¹ ^ 2 ≤ 1.0001 -/ norm_num

theorem exists_eig {z₀ n₀ ε₁ ε q₀ q₁ : ℝ} (rc : Run ⟨flow a (regL u), v, ω⟩ 200000 S C I.w₁ m f G)
    (hσ : I.w₁ • S ≤ diagonal σ ∧ m • G ≤ diagonal γ) (hJ : ∀ i, J i ^ 2 = 1) (x0 : ∀ i, 0 < x i)
    (eS : (1.02 : ℝ) • diagonal (x ·.1) = S) (hv : qf S v ≤ y) (geo : ∀ n, I.w₁ ^ n ≤ 1 * f n)
    (h0 : ∀ y : M × X → ℝ, q₀ * nsq y ≤ ∑ n, ∑ w, (∑ b, y b * Q w (b.1, b.2, n)) ^ 2)
    (h1 : ∀ y, ∑ m, ∑ w, (∑ b, y b * Q w (m, b)) ^ 2 ≤ Fintype.card M ^ 2 * q₁ * nsq y)
    (hz : pair J K K = z₀) (hτ : |pair J K (Phi J a K) - κ * z₀| ≤ τ) (hK : cost x G K ≤ n₀)
    (hρ : cost x G (Phi J a K - κ • K) ≤ ε₁)
    (n : 0 ≤ I.η ∧ I.s ≤ 1 + I.η ∧ 1 + I.η ≤ 2 * I.s ∧ 1 < I.z ∧ I.z ≤ 2 ∧ (1 + I.η) * (1 + 1e-7) * I.s ≤ s ∧
      (1 + I.η) * (1 + 1e-7) * (1 + I.η) ≤ d ∧ 1.001 ≤ s * I.w₁ ∧
      1.000003 * (200000 / (200000 - 1)) * I.μ ^ 2 + δ / (I.z - 1) + 50 * y ≤ d ∧ s ≤ d ∧ 1 ≤ d ∧ d * (3 * d + s) ≤ 3.99999 ∧
      0 < s ∧ 0 < q₀ ∧ 0 ≤ q₁ ∧ 0 < z₀ ∧ q₁ * n₀ * (ε₁ / (κ * z₀) ^ 2 / (s * q₀)) ≤ 1e-12)
    (hε : √(q₁ * ε₁ / κ ^ 2 * (ε₁ / (κ * z₀) ^ 2 / (s * q₀))) ≤ ε) (tiny : 1.01 * (τ / (κ * z₀) + ε) ≤ 1e-8) :
    ∃ (K' : _) (μ : ℝ), Phi J a K' = (κ * (1 + μ)) • K' ∧ K' ≠ 0 ∧ |μ| ≤ 1.01 * (τ / (κ * z₀) + ε) := by
  obtain ⟨η0, s1, s2, z1, z2, s3, d3, hs, hd, sd, d1, gap, s0, q0, q1, zz, small⟩ := n
  --> η0 : 0 ≤ I.η;  s1 : I.s ≤ 1 + I.η;  s2 : 1 + I.η ≤ 2 * I.s;  z1 : 1 < I.z;  z2 : I.z ≤ 2
  --> s3 : (1 + I.η) * (1 + 1e-7) * I.s ≤ s;  d3 : (1 + I.η) * (1 + 1e-7) * (1 + I.η) ≤ d
  --> hs : 1.001 ≤ s * I.w₁;  hd : 1.000003 * (200000 / (200000 - 1)) * I.μ ^ 2 + δ / (I.z - 1) + 50 * y ≤ d
  --> sd : s ≤ d;  d1 : 1 ≤ d;  gap : d * (3 * d + s) ≤ 3.99999;  s0 : 0 < s;  q0 : 0 < q₀;  q1 : 0 ≤ q₁
  --> zz : 0 < z₀;  small : q₁ * n₀ * (ε₁ / (κ * z₀) ^ 2 / (s * q₀)) ≤ 1e-12
  obtain ⟨ε0, hε⟩ := Real.sqrt_le_iff.1 hε
  --> ε0 : 0 ≤ ε;  hε : q₁ * ε₁ / κ ^ 2 * (ε₁ / (κ * z₀) ^ 2 / (s * q₀)) ≤ ε ^ 2
  obtain ⟨H, h⟩ := rc.sol rc.S0 I.w₁ 200000
  --> H : Form (V × M);  h : { A := flow a (regL u), v := v, ω := ω }.Sol 1 (wt 200000) I.w₁ S H
  have le := ((rc.slow geo).le h rc.S0 le_rfl).trans (one_smul ..).le
  --> le : plus H 1 { A := flow a (regL u), v := v, ω := ω }.ω ≤ G
  subst eS
  --> rc : Run { A := flow a (regL u), v := v, ω := ω } 200000 (1.02 • diagonal fun x_1 => x x_1.1) C I.w₁ m f G
  --> hσ : (I.w₁ • 1.02 • diagonal fun x_1 => x x_1.1) ≤ diagonal σ ∧ m • G ≤ diagonal γ
  --> hv : qf (1.02 • diagonal fun x_1 => x x_1.1) v ≤ y
  --> h : { A := flow a (regL u), v := v, ω := ω }.Sol 1 (wt 200000) I.w₁ (1.02 • diagonal fun x_1 => x x_1.1) H
  rw [smul_qf] at hv
  --> hv : 1.02 * qf (diagonal fun x_1 => x x_1.1) v ≤ y
  have l := super_left (d := d) h rc.one (x0 ·.1) (sh.oneD (rc.sub hσ h rc.S0 le_rfl)) z1 z2 (by linarith only [num.1]) hs (by linarith only [hd, hv])
  --> l : Super (zt I.z)⁻¹ { A := flow a (regL u), v := v, ω := ω }.A (plus H 1 { A := flow a (regL u), v := v, ω := ω }.ω) { A := flow a (regL u), v := v, ω := ω }.ω (fun x_1 => x x_1.1) s d
  have z0 := one_pos.trans z1
  --> z0 : 0 < I.z
  have κ0 := low.pos
  --> κ0 : 0 < κ
  have : Nonempty M := ⟨e.1⟩
  refine oneD hJ low.sign l (super_right (e := e) l z0 s0 sd low.orth κ0 (fun y => ?_) q0 h0) z0 s0.le sd d1 gap low.orth κ0
    (mul_pos s0 q0) q1 h1 hz zz (by gcongr) ((cost_mono x0 le).trans hK) ((cost_mono x0 le).trans hρ) small ε0 hε (by linarith only [tiny])
  --> hd : 1.000003 * (200000 / (200000 - 1)) * I.μ ^ 2 + δ / (I.z - 1) + 50 * y✝ ≤ d
  --> hv : 1.02 * qf (diagonal fun x_1 => x x_1.1) v ≤ y✝;  y : X → Reg M → ℝ
  --> ⊢ ∑ o, ∑ w, zt I.z o * (Q *ᵥ Poly.act (gate u (dec JM u)) y o) w ^ 2 ≤ κ ^ 2 * ∑ o, ∑ w, ((zt I.z o)⁻¹ * if w = e then d else s) * (Q *ᵥ y o) w ^ 2
  have : 0 < I.s := by linarith only [η0, s2]
  have k o : (if o = 0 then 1 else I.z⁻¹) = (zt I.z o)⁻¹ := by unfold zt; /-> ⊢ (if o = 0 then 1 else I.z⁻¹) = (if o = 0 then 1 else I.z)⁻¹ -/ split <;> simp
  refine ((mul_le_mul_of_nonneg_left (low.op η0 this s1 s2 z0 y) (by positivity : 0 ≤ 1 + I.η)).trans' ?_).trans ?_ <;>
    simp only [Dress.bq, mul_sum, k] <;> refine sum_le_sum fun o _ => sum_le_sum fun w _ => ?_ <;>
    have : 0 < zt I.z o := by unfold zt; positivity
  --> o : X;  x✝¹ : o ∈ univ;  w : Reg M;  x✝ : w ∈ univ;  this : 0 < zt I.z o
  --> ⊢ … ≤ (1 + I.η) * ((Q *ᵥ Poly.act (gate u (dec JM u)) y o) w ^ 2 / ((zt I.z o)⁻¹ * if w = e then 1 + I.η else I.s))
  · grw [show ite (w = e) (1 + I.η) I.s ≤ 1 + I.η by split <;> linarith only [s1]]; /-> ⊢ … ≤ (1 + I.η) * (… / ((zt I.z o)⁻¹ * (1 + I.η))) -/ exact le_of_eq (by field)
  --> o : X;  x✝¹ : o ∈ univ;  w : Reg M;  x✝ : w ∈ univ;  this : 0 < zt I.z o
  --> ⊢ (1 + I.η) * ((1 + 1e-7) * κ ^ 2 * (((zt I.z o)⁻¹ * if w = e then 1 + I.η else I.s) * (Q *ᵥ y o) w ^ 2)) ≤ κ ^ 2 * (… * (Q *ᵥ y o) w ^ 2)
  · grw [← show (1 + I.η) * (1 + 1e-7) * ite (w = e) (1 + I.η) I.s ≤ ite (w = e) d s by split <;> assumption]
    --> ⊢ … ≤ κ ^ 2 * ((zt I.z o)⁻¹ * ((1 + I.η) * (1 + 1e-7) * if w = e then 1 + I.η else I.s) * (Q *ᵥ y o) w ^ 2)
    exact le_of_eq (by ring)

end
end Kag.Inst
end

section -- Inst.Jobs
/-! The identity jobs: an exact isometry near the stored one, and its two gauges. -/
namespace Kag.Inst
noncomputable section
open Finset Matrix Numerics Ten Relax
open Dress (qf nsq frob CS s1 s2 s3 s4)
open scoped MatrixOrder Matrix.Norms.Frobenius
set_option maxHeartbeats 400000

variable {O Θ W W' E E' : Type} [Fintype O] [Fintype Θ] [Fintype W] [Fintype W'] [Fintype E] [Fintype E']

theorem kraus_unit (B : Matrix E E' ℝ) (G) : kraus (fun _ : Unit => B) G = cj B G := Fintype.sum_unique _

theorem cj_kraus (B : Matrix E E' ℝ) (A : O → Matrix E' W ℝ) (G) : cj B (kraus A G) = kraus (fun o => B * A o) G := by
  simp [kraus_eq, cp_apply, cj_cj]

theorem kraus_cj (B : Matrix E E' ℝ) (A : O → Matrix W E ℝ) (G) : kraus A (cj B G) = kraus (fun o => A o * B) G :=
  sum_congr rfl fun _ _ => cj_cj ..

variable [Enum O] [Enum Θ] [Space W] [Space W'] {s t k : ℕ}

@[simp] theorem d_code [DecidableEq O] (y x : O) : I_d (code y) (code x) = if y = x then 1 else 0 := by
  simp [I_d, code_inj]
@[simp] theorem d_fin (y x : Fin k) : I_d y x = if y = x then 1 else 0 := d_code y x
@[simp] theorem d_self : I_d k k = 1 := if_pos rfl
@[simp] theorem Y_eq (x y z : X) : I_Y x y z = mrg x y z := by
  have : Y7 x y z = I_code x y z - 4 := by decide +revert +kernel
  simp [I_Y, mrg, this]
@[simp] theorem H_eq (x y z : X) : I_H x y z = spl x y z := by simp [I_H, spl, Dress.low_jX_eq, Dress.low_gX_eq]

theorem Within.arrow {R R' : Type} [Enum R] [Enum R'] [Relax.Part E] [Relax.Part E'] [Split E W R] [Split E' W' R']
    {A : O → Matrix E' E ℝ} {T T₀ : Θ → Matrix W' W ℝ} (w : Within (T - T₀) fun b c => Rx_er s k (cl b) * Rx_ec s k (cl c))
    (hA : ∀ o b c, A o b c = ∑ x, T x (Split.vec b) (Split.vec c) *
      I_U s k (code o) (code x) (code (Split.reg b)) (code (Split.reg c)))
    (h0 : T₀ = ten (S_ten s k) := by rfl) (hs : S_ten s k ≠ 0 ∧ S_th (S_ten s k) = dim Θ := by decide) : Arrow s k A :=
  w.elim fun Z h => .near T₀ T Z ((nrm_sq Z).ge.trans (pow_le_one₀ (nrm_nn _) h.1))
    (fun x b c => eq_add_of_sub_eq' ((h.2 x b c).trans (mul_right_comm ..))) hA h0 hs

variable [State E] [State E'] {G G' : Form E} {A : O → Matrix E' E ℝ}

def At (t : ℕ) (G : Form E) : Prop := Relax.Inv t G ∧ 0 ≤ G

theorem inv_mono (i : Relax.Inv t G) (l : G' ≤ G) : Relax.Inv t G' := i.mono (qf_mono l)

theorem go_eq (g : I_go t s = 1) : t < J_T ∧ Rx_kind t = s ∧ Rx_ref t = t ∧ Rx_lam t = 1 := by
  simpa [I_go] using g

theorem At.go (i : At t G) (g : I_go t s = 1) (hA : Step s A) : At (t + 1) (kraus A G) := by
  classical
  obtain ⟨g1, g2, g⟩ := go_eq g
  --> g1 : t < J_T;  g2 : Rx_kind t = s;  g : Rx_ref t = t ∧ Rx_lam t = 1
  have := i.1.step i.2.posSemidef (by simpa [g] using i.1) hA g1 g2
  --> this : Relax.Inv (t + 1) (kraus A G + diagonal (dg (Rx_s (t + 1))))
  exact ⟨inv_mono this (le_add_of_nonneg_right (diag_nn this.s_nonneg)), kraus_nn _ i.2⟩

theorem At.le [DecidableEq E] (i : At t G) (h : Rx_test t = 1) : G ≤ diagonal (dg (Rx_gam t)) :=
  le_of_qf i.2 (diag_nn fun _ => (i.1.gam_pos h _).le) fun r => (i.1.le i.2.posSemidef h r).trans (diag_qf ..).ge

structure Ok : Prop where
  c : Cert
  f : FactsInst
  rand : FactsRand
  ident : FactsId

structure Exact (α : X → Form V) : Prop where
  iso : IsIso J α
  z : |pair J K (Phi J α K) - Tn_pair 47| ≤ I_ez
  err (q : ℕ → ℝ) : ∑ x, ∑ b, ∑ c, (I_A (cl b) * q (cl c))⁻¹ ^ 2 * (α - a) x b c ^ 2 ≤
    ∑ c ∈ range I_n, I_acol c / q c ^ 2

def gaugeF (g : ℕ) : Matrix V (Sp (2 - g)) ℝ := ten (7 + 4 * g) ()

namespace Ok
variable (h : Ok) {α : X → Form V}
include h

theorem cl_n (b : Sp s) (hs : s ≠ 0 ∧ s < 4 := by omega) : cl b < I_n :=
  (cl_lt h.c.ten b hs.2).trans_eq (congrArg (· * _) (if_neg hs.1))

theorem maj_le (T) (w : ℕ → ℕ → ℝ) (hs : Is T Θ W W' ∧ S_op T ∉ [1, 2, 6]) :
    ∑ x : Θ, ∑ b : W, ∑ c : W', w (cl b) (cl c) * ten T x b c ^ 2 ≤
      ∑ c ∈ range (Tn_ncl (S_col T)), ∑ b ∈ range (Tn_ncl (S_row T)), |w b c| * Tn_maj T b c ^ 2 := by
  have fi {W} [Fintype W] [Space W] {n} (e : n % 4 = sid W) (f : W → ℝ) := sum_fiberwise_of_maps_to (s := univ)
    (fun b _ => mem_range.2 (e ▸ cl_lt h.c.ten b (by omega) : _ < Tn_ncl (n % 4))) f
  --> fi : ∀ {W : Type} [inst : Fintype W] [inst_1 : Space W] {n : ℕ}, n % 4 = sid W → ∀ (f : W → ℝ), ∑ j ∈ range (Tn_ncl (n % 4)), ∑ i with cl i = j, f i = ∑ i, f i
  simp only [← sum_comm (t := (univ : Finset Θ))]
  --> ⊢ ∑ x, ∑ x_1, ∑ y, w (cl x) (cl x_1) * ten T y x x_1 ^ 2 ≤ …
  rw [sum_comm, ← fi hs.1.2.2.2]
  --> ⊢ ∑ j ∈ range (Tn_ncl (S_word T / 4 % 4)), ∑ i with cl i = j, ∑ x, ∑ y, w (cl x) (cl i) * ten T y x i ^ 2 ≤ …
  refine sum_le_sum fun c _ => ?_
  --> c : ℕ;  x✝ : c ∈ range (Tn_ncl (S_word T / 4 % 4))  ⊢ ∑ i with cl i = c, … ≤ …
  rw [sum_comm, ← fi hs.1.2.2.1]
  --> ⊢ ∑ j ∈ range (Tn_ncl (S_word T % 4)), ∑ i with cl i = j, ∑ x with cl x = c, ∑ y, w (cl i) (cl x) * ten T y i x ^ 2 ≤ …
  refine sum_le_sum fun b _ => ?_
  --> b : ℕ;  x✝ : b ∈ range (Tn_ncl (S_word T % 4))
  --> ⊢ ∑ i with cl i = b, ∑ x with cl x = c, ∑ y, w (cl i) (cl x) * ten T y i x ^ 2 ≤ |w b c| * Tn_maj T b c ^ 2
  grw [← ten_maj h.c.ten T b c hs]
  --> ⊢ … ≤ |w b c| * ∑ x, ∑ b with cl b = b, ∑ c with cl c = c, ten T x b c ^ 2
  simp only [← sum_comm (t := (univ : Finset Θ)), mul_sum]
  --> ⊢ … ≤ ∑ x with cl x = b, ∑ x_1 with cl x_1 = c, ∑ i, |w b c| * ten T i x x_1 ^ 2
  gcongr with i hi j hj
  --> i : W;  hi : i ∈ {i | cl i = b};  j : W';  hj : j ∈ {i | cl i = c};  y : Θ;  a✝ : y ∈ univ
  --> ⊢ w (cl i) (cl j) ≤ |w b c|
  rw [(mem_filter.1 hi).2, (mem_filter.1 hj).2]; /-> ⊢ w b c ≤ |w b c| -/ apply le_abs_self

theorem col_le (T k) (q : ℕ → ℝ) (hs : Is T Θ W W' ∧ S_op T ∉ [1, 2, 6]) :
    nrm (sc (fun (b : W) (c : W') => I_wt k (cl b) (cl c) / q (cl c)) (ten (Θ := Θ) T)) ^ 2 ≤
      ∑ c ∈ range (Tn_ncl (S_col T)), I_col T k c / q c ^ 2 := by
  have := h.maj_le T (fun b c => (I_wt k b c / q c) ^ 2) hs
  --> this : ∑ x, ∑ b, ∑ c, (I_wt k (cl b) (cl c) / q (cl c)) ^ 2 * ten T x b c ^ 2 ≤ ∑ c ∈ range (Tn_ncl (S_col T)), ∑ b ∈ range (Tn_ncl (S_row T)), |(I_wt k b c / q c) ^ 2| * Tn_maj T b c ^ 2
  simp only [abs_sq, ← mul_pow] at this
  --> this : ∑ x, ∑ x_1, ∑ x_2, (I_wt k (cl x_1) (cl x_2) / q (cl x_2) * ten T x x_1 x_2) ^ 2 ≤ ∑ x ∈ range (Tn_ncl (S_col T)), ∑ x_1 ∈ range (Tn_ncl (S_row T)), (I_wt k x_1 x / q x * Tn_maj T x_1 x) ^ 2
  exact (nrm_sq _).trans_le (this.trans_eq (by simp only [I_col, sum_div, div_mul_eq_mul_div, div_pow]))

theorem nrm_wt (T k) (hs : Is T Θ W W' ∧ S_op T ∉ [1, 2, 6]) :
    nrm (sc (fun (b : W) (c : W') => I_wt k (cl b) (cl c)) (ten (Θ := Θ) T)) ≤ I_nrm T k :=
  Real.le_sqrt_of_sq_le (by simpa using h.col_le T k 1 hs)

theorem nrm_ten (T) (hs : Is T Θ W W' ∧ S_op T ∉ [1, 2, 6]) : nrm (ten T : Θ → Matrix W W' ℝ) ≤ I_nrm T 0 :=
  sc_one (ten T : Θ → Matrix W W' ℝ) ▸ h.nrm_wt T 0 hs

theorem job (j) (T : O → Matrix V (Sp s) ℝ)
    (hA : T = 0 ∨ (j ≠ 1 ∧ j ≠ 3) ∧ ∑ x, ∑ b, ∑ c, Id_W j (cl b) (cl c) * T x b c ^ 2 ≤ 1) (hj : j < 6 ∧ s ≠ 0 ∧ s < 4 := by omega)
    (sy : j ≠ 4 ∨ ∑ x, ∑ b, ∑ c, Id_W j (cl c) (cl b) * T x b c ^ 2 = ∑ x, ∑ b, ∑ c, Id_W j (cl b) (cl c) * T x b c ^ 2 := by left; omega) :
    Within T fun b c => I_tol j (cl b) (cl c) := by
  obtain rfl | ⟨j1, hA⟩ := hA
  --> sy : j ≠ 4 ∨ ∑ x, ∑ b, ∑ c, Id_W j (cl c) (cl b) * 0 x b c ^ 2 = ∑ x, ∑ b, ∑ c, Id_W j (cl b) (cl c) * 0 x b c ^ 2
  --> ⊢ Within 0 fun b c => I_tol j (cl b) (cl c)
  · exact ⟨0, le_of_sq_le_sq (by simp [nrm_sq, frob]) zero_le_one, by simp⟩
  --> j1 : j ≠ 1 ∧ j ≠ 3;  hA : ∑ x, ∑ b, ∑ c, Id_W j (cl b) (cl c) * T x b c ^ 2 ≤ 1
  have w := ((h.f.1 j hj.1).resolve_left j1.1).resolve_left j1.2
  --> w : ∀ b < I_n, ∀ c < I_n, 1 < I_tol j b c ^ 2 * I_W j b c
  refine within (le_of_eq_of_le (b := ∑ x, ∑ b, ∑ c, Id_W j (cl b) (cl c) * T x b c ^ 2) ?_ hA) (fun b c => w _ (h.cl_n b) _ (h.cl_n c)) one_pos
  --> ⊢ ∑ x, ∑ b, ∑ c, I_W j (cl b) (cl c) * T x b c ^ 2 = ∑ x, ∑ b, ∑ c, Id_W j (cl b) (cl c) * T x b c ^ 2
  simp only [I_W]; split_ifs with e
  --> e : j = 4
  --> ⊢ ∑ x, ∑ x_1, ∑ x_2, (Id_W j (cl x_1) (cl x_2) + Id_W j (cl x_2) (cl x_1)) / 2 * T x x_1 x_2 ^ 2 = …
  · simp only [div_mul_eq_mul_div, ← sum_div, add_mul, sum_add_distrib, sy.neg_resolve_left e, add_self_div_two]
  --> e : ¬j = 4  ⊢ ∑ x, ∑ x_1, ∑ x_2, Id_W j (cl x_1) (cl x_2) * T x x_1 x_2 ^ 2 = …
  rfl

theorem exact : ∃ α, Exact α := by
  have o := one_eq h.c.ten
  --> o : Ten.one = 1
  have sb p : bra J a p = jX p • JaJ p := by ext; /-> i✝ j✝ : V  ⊢ bra Ten.J a p i✝ j✝ = (jX p • JaJ p) i✝ j✝ -/ simp [bra, JaJ_eq h.c.ten]
  have hp (b : V) := h.f.2.1 _ (h.cl_n b)
  --> hp : ∀ (b : V), (0 < I_A (cl b) ∧ I_A (cl b) ≤ 1e-3 * I_B (cl b) ∧ I_B (cl b) ≤ 1) ∧ I_A (cl b) ≤ 1e-3 * I_V (cl b) ∧ I_V (cl b) ≤ 1
  obtain ⟨Z, z, iso⟩ := exists_iso (a := a) (J_sq h.c.ten) (hp · |>.1) <|
    h.job 4 _
      (sy := .inr <| s1 fun _ => sum_comm.trans <| s1 fun b => s1 fun c => congrArg _ (res_sq (J_sq h.c.ten) a c b))
    <| .inr ⟨by decide, Ident.main h.c.ten h.rand h.ident 4 JaJ aT one (fun _ : Unit => one) (by simp [Id_U, o, sb, aT_eq h.c.ten, Dress.low_jX_eq])⟩
  --> Z : Form V;  z : ‖Z‖ ≤ 1
  --> iso : IsIso Ten.J fun s => (1 + (diagonal fun x => I_A (cl x)) * Z * diagonal fun x => I_B (cl x)) * a s
  refine ⟨_, iso, ?_, fun q => ?_⟩
  --> ⊢ |pair Ten.J K (Phi Ten.J (fun s => (1 + (diagonal fun x => I_A (cl x)) * Z * diagonal fun x => I_B (cl x)) * a s) K) - Tn_pair 47| ≤ I_ez
  · have w := h.job 5 (half J a K - P) <| .inr ⟨by decide, Ident.main h.c.ten h.rand h.ident 5 JaJ K one P
      (by simp [Id_U, o, sb, half, Dress.low_jX_eq, smul_smul, mul_comm])⟩
    --> w : Within (half Ten.J a K - P) fun b c => I_tol 5 (cl b) (cl c)
    grw [abs_sub_le _ (pair J (half J a K) (half J a K)), pair_iso (J_sq h.c.ten) a K hp z, ← pair_P h.c.ten,
      ← add_sub_cancel P (half J a K), pair_within (J_sq h.c.ten) _ _ w (h.f.2.2.1.2.1 3 (by decide))
        fun b c => h.f.2.2.1.2.2 _ (h.cl_n b) _ (h.cl_n c), add_comm, I_ez]
    --> ⊢ nrm (sc (fun b c => I_tol 5 (cl c) (cl b) / √(I_eP 3 - |I_tol 5 (cl b) (cl c) * I_tol 5 (cl c) (cl b)|)) P) ^ 2 + I_eP 3 + 2.001 * nrm (sc (fun b c => I_A (cl c) / I_V (cl b)) (P + (half Ten.J a K - P))) * nrm (sc (fun b c => I_B (cl b) * I_V (cl c)) (P + (half Ten.J a K - P))) ≤ I_nrm 3 3 ^ 2 + I_eP 3 + 2.001 * (I_nrm 3 2 + I_eP 2) * (I_nrm 3 1 + I_eP 1)
    generalize half J a K - P = δ at w
    --> δ : X → Form V;  w : Within δ fun b c => I_tol 5 (cl b) (cl c)
    --> ⊢ … + 2.001 * nrm (sc … (P + δ)) * nrm (sc … (P + δ)) ≤ …
    have e k (hk : k < 3) := w.le (h.f.2.2.1.2.1 k (by omega)) fun b c => h.f.2.2.1.1 k hk _ (h.cl_n b) _ (h.cl_n c)
    --> e : ∀ k < 3, nrm (sc (fun b c => I_wt k (cl b) (cl c)) δ) ≤ I_eP k
    have n k := h.nrm_wt (Θ := X) (W := V) (W' := V) 3 k (by decide)
    --> n : ∀ (k : ℕ), nrm (sc (fun b c => I_wt k (cl b) (cl c)) (ten 3)) ≤ I_nrm 3 k
    have m k hk := (nrm_sc_add ..).trans (add_le_add (n k) (e k hk))
    --> m : ∀ k < 3, nrm (sc (fun b c => I_wt k (cl b) (cl c)) (ten 3 + δ)) ≤ I_nrm 3 k + I_eP k
    gcongr ?_ ^ 2 + _ + 2.001 * ?_ * ?_
    --> ⊢ 0 ≤ nrm (sc (fun b c => I_tol 5 (cl c) (cl b) / √(I_eP 3 - |I_tol 5 (cl b) (cl c) * I_tol 5 (cl c) (cl b)|)) P)
    exacts [nrm_nn _, n 3, nrm_nn _, mul_nonneg (by norm_num) ((nrm_nn _).trans (m 2 (by decide))), m 2 (by decide), m 1 (by decide)]
  --> q : ℕ → ℝ
  --> ⊢ ∑ x, ∑ b, ∑ c, (I_A (cl b) * q (cl c))⁻¹ ^ 2 * ((fun s => (1 + (diagonal fun x => I_A (cl x)) * Z * diagonal fun x => I_B (cl x)) * a s) - a) x b c ^ 2 ≤ ∑ c ∈ range I_n, I_acol c / q c ^ 2
  refine le_trans ?_ (h.col_le (Θ := X) (W := V) (W' := V) 1 4 q (by decide))
  --> ⊢ … ≤ nrm (sc (fun b c => I_wt 4 (cl b) (cl c) / q (cl c)) (ten 1)) ^ 2
  refine le_trans ?_ (pow_le_pow_left₀ (nrm_nn _) ((nrm_left z).trans (one_mul _).le) 2)
  --> ⊢ … ≤ (nrm fun x => Z * sc … (ten 1) x) ^ 2
  refine le_of_eq ((s1 fun x => s1 fun b => s1 fun c => ?_).trans (nrm_sq _).symm)
  --> x : X;  b c : V  ⊢ … = (Z * …) b c ^ 2
  rw [← mul_pow, Pi.sub_apply, add_mul, one_mul, add_sub_cancel_left, Matrix.mul_apply, mul_sum]
  --> ⊢ (∑ i, (I_A (cl b) * q (cl c))⁻¹ * (((diagonal fun x => I_A (cl x)) * Z * diagonal fun x => I_B (cl x)) b i * a x i c)) ^ 2 = …
  exact congrArg (· ^ 2) (s1 fun _ => by simp [sc, I_wt, a]; /-> ⊢ (q (cl c))⁻¹ * (I_A (cl b))⁻¹ * (I_A (cl b) * Z b x✝ * I_B (cl x✝) * ten 1 x x✝ c) = Z b x✝ * (I_B (cl x✝) / q (cl c) * ten 1 x x✝ c) -/ field [(hp b).1.1.ne'])

theorem near (x : Exact α) (k) (hk : k < 7 := by omega) : Within (α - a) fun b c => I_e k 0 (cl b) * I_e k 1 (cl c) := by
  obtain ⟨p, l⟩ := h.f.2.2.2.1 k hk
  --> p : 0 < I_sum k;  l : ∀ c < I_n, 0 < I_e k 1 c ∧ I_sum k < (I_e k 0 c / I_A c) ^ 2
  exact within (x.err (I_e k 1)) (fun b c => (l _ (h.cl_n b)).2.trans_eq (by field [(l _ (h.cl_n c)).1.ne'])) p

theorem nearT {p q : V → ℝ} (w : Within (α - a) fun b c => p b * q c) :
    Within ((fun s => (α s)ᵀ) - aT) fun b c => q b * p c :=
  w.elim fun Z z => ⟨fun x => (Z x)ᵀ, (nrm_le (S := Z) zero_le_one (by simp)).trans (by simp [z.1]),
    fun x b c => by simpa [aT_eq h.c.ten, mul_comm] using z.2 x c b⟩

theorem nearJ {q} (w : Within (α - a) q) : Within ((fun s => diagonal J * α s * diagonal J) - JaJ) q :=
  w.elim fun Z z => ⟨_, (nrm_le zero_le_one fun x => (norm_sign (J_sq h.c.ten) (Z x)).trans (one_mul _).ge).trans
    (by simp [z.1]), fun x b c => by have := z.2 x b c; simp [JaJ_eq h.c.ten] at this ⊢; /-> this : α x b c - a x b c = q b c * Z x b c  ⊢ Ten.J b * α x b c * Ten.J c - Ten.J b * a x b c * Ten.J c = q b c * (Ten.J b * Z x b c * Ten.J c) -/ grind⟩

theorem gauge (g) (hg : g < 2) : Gauge (gaugeF g) fun b => I_D g (cl b) := by
  have d : ten (10 + 4 * g) () = diagonal fun b : V => I_D g (cl b) ^ 2 := by
    simpa [I_D, (w_pos ..).le] using ten_weight (W := V) h.c.ten (10 + 4 * g) () (by interval_cases g <;> decide)
  refine Inst.gauge (fun _ => Real.sqrt_pos.2 (w_pos ..)) ?_
  --> ⊢ Within (fun x => gaugeF g * (gaugeF g)ᵀ - diagonal fun x => I_D g (cl x) ^ 2) fun b c => I_D g (cl b) * (5e-2 * I_D g (cl c))
  interval_cases g
  swap
  --> hg : 1 < 2;  d : ten (10 + 4 * 1) () = diagonal fun b => I_D 1 (cl b) ^ 2
  --> ⊢ Within (fun x => gaugeF 1 * (gaugeF 1)ᵀ - diagonal fun x => I_D 1 (cl x) ^ 2) fun b c => I_D 1 (cl b) * (5e-2 * I_D 1 (cl c))
  · refine ⟨0, le_of_sq_le_sq (by simp [nrm_sq, frob]) zero_le_one, fun _ => ?_⟩
    --> x✝ : Unit  ⊢ ∀ (b c : V), … x✝ b c = (fun b c => …) b c * 0 x✝ b c
    change ∀ b c, (F1 * F1ᵀ - _ : Form V) b c = _
    --> ⊢ ∀ (b c : V), (F1 * F1ᵀ - diagonal fun x => I_D 1 (cl x) ^ 2) b c = …
    simp [F1_eq h.c.ten, I_D, h.c.ten.chk.2.2.2.2.1.2.1 _ (h.cl_n (s := 1) _), (w_pos ..).le, sq]
  --> hg : 0 < 2;  d : ten (10 + 4 * 0) () = diagonal fun b => I_D 0 (cl b) ^ 2
  --> ⊢ Within (fun x => gaugeF 0 * (gaugeF 0)ᵀ - diagonal fun x => I_D 0 (cl x) ^ 2) fun b c => I_D 0 (cl b) * (5e-2 * I_D 0 (cl c))
  have := h.job 0 (fun _ : Unit => F0 * F0ᵀ - D20) <| .inr ⟨by decide,
    Ident.main h.c.ten h.rand h.ident 0 (fun _ : Unit => F0) (fun _ : Unit => FT0) D20 (fun _ => one) (by simp [Id_U, one_eq h.c.ten, FT0_eq h.c.ten])⟩
  --> this : Within (fun x => F0 * F0ᵀ - D20) fun b c => I_tol 0 (cl b) (cl c)
  rw [← d]; /-> ⊢ Within (fun x => gaugeF 0 * (gaugeF 0)ᵀ - ten (10 + 4 * 0) ()) fun b c => I_D 0 (cl b) * (5e-2 * I_D 0 (cl c)) -/ exact this

theorem conj (x : Exact α) (g) (hg : g < 2) : ∃ β : X → Form (Sp (2 - g)), (∀ x, gaugeF g * β x = α x * gaugeF g) ∧
    Close β (ten (9 + 4 * g)) (I_nrm (9 + 4 * g) 0 + I_ea g) (I_ea g) := by
  let β : X → Form (Sp (2 - g)) := ten (9 + 4 * g)
  have := h.job (g + 2) (fun x => a x * gaugeF g - gaugeF g * β x) (by
      --> ⊢ (fun x => a x * gaugeF g - gaugeF g * β x) = 0 ∨ (g + 2 ≠ 1 ∧ g + 2 ≠ 3) ∧ ∑ x, ∑ b, ∑ c, Id_W (g + 2) (cl b) (cl c) * (a x * gaugeF g - gaugeF g * β x) b c ^ 2 ≤ 1
      interval_cases g
      --> hg : 0 < 2;  β : X → Form (Sp (2 - 0))
      --> ⊢ (fun x => a x * gaugeF 0 - gaugeF 0 * β x) = 0 ∨ (0 + 2 ≠ 1 ∧ 0 + 2 ≠ 3) ∧ ∑ x, ∑ b, ∑ c, Id_W (0 + 2) (cl b) (cl c) * (a x * gaugeF 0 - gaugeF 0 * β x) b c ^ 2 ≤ 1
      · exact .inr ⟨by decide, Ident.main h.c.ten h.rand h.ident 2 a (fun _ : Unit => gaugeF 0) (gaugeF 0) β (by simp [Id_U])⟩
      --> hg : 1 < 2;  β : X → Form (Sp (2 - 1))
      --> ⊢ (fun x => a x * gaugeF 1 - gaugeF 1 * β x) = 0 ∨ (1 + 2 ≠ 1 ∧ 1 + 2 ≠ 3) ∧ ∑ x, ∑ b, ∑ c, Id_W (1 + 2) (cl b) (cl c) * (a x * gaugeF 1 - gaugeF 1 * β x) b c ^ 2 ≤ 1
      refine .inl (funext fun x => sub_eq_zero.2 (?_ : a x * F1 = F1 * a1 x))
      --> x : X  ⊢ a x * F1 = F1 * a1 x
      rw [F1_eq h.c.ten]; /-> ⊢ (a x * diagonal fun b => Tn_w 11 (cl b)) = (diagonal fun b => Tn_w 11 (cl b)) * a1 x -/ exact (ten_conj h.c.ten x).symm)
  --> this : Within (fun x => a x * gaugeF g - gaugeF g * β x) fun b c => I_tol (g + 2) (cl b) (cl c)
  exact ((h.gauge g hg).conj (a := α) (a₀ := a) (b := β) (h.f.2.2.2.2.1 g hg) (by simpa [I_tol, (by omega : g + 2 < 4)] using this)
    (by simpa [I_e, hg] using h.near x g)).imp fun _ k =>
    ⟨k.1, close (h.nrm_ten _ (by interval_cases g <;> decide)) k.2⟩

end Ok
end
end Kag.Inst
end

section -- Inst.Flow
/-! The three loops. -/
namespace Kag.Inst
noncomputable section
open Finset Matrix Numerics Ten Relax
open Dress (qf nsq frob CS s1 s2 s3 s4 s5 flow_apply)
open scoped MatrixOrder Matrix.Norms.Frobenius Kronecker
set_option maxHeartbeats 400000

variable {E F R : Type} [Fintype E] [DecidableEq E] [Fintype F] [DecidableEq F] [Fintype R] [DecidableEq R]

def cv (T : R → Matrix E Unit ℝ) (b : E × R) : ℝ := T b.2 b.1 ()
def rv (T : R → Matrix Unit E ℝ) (b : E × R) : ℝ := T b.2 () b.1

theorem nsq_cv (T : R → Matrix E Unit ℝ) : nsq (cv T) = nrm T ^ 2 := by
  simp [nrm_sq, nsq, frob, cv, Fintype.sum_prod_type_right]

theorem nsq_rv (T : R → Matrix Unit E ℝ) : nsq (rv T) = nrm T ^ 2 := by
  simp [nrm_sq, nsq, frob, rv, Fintype.sum_prod_type_right]

theorem mul_cv (B : Matrix E F ℝ) (T : R → Matrix F Unit ℝ) : (B ⊗ₖ (1 : Form R)) *ᵥ cv T = cv fun x => B * T x := by
  ext; /-> x✝ : E × R  ⊢ (kroneckerMap (fun x1 x2 => x1 * x2) B 1 *ᵥ cv T) x✝ = cv (fun x => B * T x) x✝ -/ simp [cv, mulVec, dotProduct, Fintype.sum_prod_type, one_apply, Matrix.mul_apply]

theorem rv_mul (B : Matrix E F ℝ) (T : R → Matrix Unit E ℝ) : rv T ᵥ* (B ⊗ₖ (1 : Form R)) = rv fun x => T x * B := by
  ext; /-> x✝ : F × R  ⊢ (rv T ᵥ* kroneckerMap (fun x1 x2 => x1 * x2) B 1) x✝ = rv (fun x => T x * B) x✝ -/ simp [rv, vecMul, dotProduct, Fintype.sum_prod_type, one_apply, Matrix.mul_apply]

def exitOp (ω : E → ℝ) : Matrix E (E ⊕ Unit) ℝ := fromCols 1 (-replicateCol Unit ω)

def loopOp (A : X → Form E) (v ω : E → ℝ) (o : X) : Form (E ⊕ Unit) :=
  fromRows (1 : Form E) (replicateRow Unit v) * A o * exitOp ω

theorem loopOp_comm {L : Flow E} {B : Matrix E F ℝ} {A ω} (e : ∀ o, B * A o = L.A o * B) (h : B *ᵥ ω = L.ω) (o) :
    B * exitOp ω * loopOp A (L.v ᵥ* B) ω o = L.P * L.A o * (B * exitOp ω) := by
  have : B * exitOp ω * fromRows (1 : Form F) (replicateRow Unit (L.v ᵥ* B)) = L.P * B := by
    simp [exitOp, Flow.P, fromCols_mul_fromRows, ← replicateCol_mulVec, h, ← vecMulVec_eq, sub_eq_add_neg,
      Matrix.add_mul, vecMulVec_mul]
  simp only [loopOp, ← Matrix.mul_assoc, this]
  --> ⊢ L.P * B * A o * exitOp ω = L.P * L.A o * B * exitOp ω
  rw [Matrix.mul_assoc _ B, e, ← Matrix.mul_assoc]

theorem flow_comm {B : Matrix E F ℝ} {α : X → Form E} {β : X → Form F} (e : ∀ x, B * β x = α x * B) (U : X → X → Form R) (o) :
    B ⊗ₖ (1 : Form R) * flow β U o = flow α U o * B ⊗ₖ (1 : Form R) := by
  simp [flow, Matrix.mul_sum, Matrix.sum_mul, ← mul_kronecker_mul, e]

variable [Enum R] {f : ℕ} {α : X → Form V} {U : X → X → Form R}

theorem age_add {n} (h : I_len f ≤ n) (k) : I_f f (n + k) = I_f f n * I_w f ^ k := by
  rw [I_f, I_f, min_eq_right h, min_eq_right (by omega), Nat.sub_add_comm h]; /-> ⊢ I_age f (I_len f) * I_w f ^ (n - I_len f + k) = I_age f (I_len f) * I_w f ^ (n - I_len f) * I_w f ^ k -/ ring

theorem tail_ind {p : ℕ → Prop} {l} (h : ∀ n < l + 1, p n) (k : ∀ n, l ≤ n → p n → p (n + 1)) (n) : p n := by
  induction n <;> grind

theorem age_geo {w m : ℝ} (w0 : 0 ≤ w) (l : w ≤ I_w f) (h : ∀ n < I_len f + 1, w ^ n ≤ m * I_f f n) :
    ∀ n, w ^ n ≤ m * I_f f n := tail_ind h fun n hn ih => by
  --> ⊢ w ^ (n + 1) ≤ m * I_f f (n + 1)
  rw [age_add hn, pow_one, ← mul_assoc]; /-> ⊢ w ^ (n + 1) ≤ m * I_f f n * I_w f -/ exact mul_le_mul ih l w0 (ih.trans' (by positivity))

def vac (R : Type) [Enum R] (f : ℕ) : V × R → ℝ := cv (ten (15 + 2 * (f % 2)))

def weight (R : Type) [DecidableEq R] (g : ℕ) : Form (V × R) := diagonal fun b => I_D g (cl b.1) ^ 2

def mkFlow (f : ℕ) (A : X → Form (V × R)) (v : V × R → ℝ) : Flow (V × R) := ⟨A, (v ⬝ᵥ vac R f)⁻¹ • v, vac R f⟩

def Stored (f : ℕ) (v : V × R → ℝ) : Prop :=
  √(∑ b, ((v b - rv (ten (16 + 2 * (f % 2))) b) * I_D (f / 2) (cl b.1)) ^ 2) ≤ I_e0 f

set_option hygiene false in
scoped macro "by_shape" : term => `(by
  simp only [Is, Dot, Kind, Fits, State.s, State.d, Part.s, Part.d, dim_prod, hR]; interval_cases f <;> decide)

namespace Ok
variable (h : Ok) (hf : f < 3) (hR : dim R = I_dim f)
include h hf

theorem age_pos : ∀ n, 0 < I_f f n :=
  have k := h.f.2.2.2.2.2.2.2.1 f hf
  tail_ind (fun n hn => (k.2.2.1 n hn).1) fun n hn ih => by rw [age_add hn]; /-> ⊢ 0 < I_f f n * I_w f ^ 1 -/ positivity [k.2.1.1]

theorem age_le (m) (hm : m < I_len f) : ∀ n, I_f f (n + (m + 1)) ≤ Rx_lam (I_T f - (m + 1)) * I_f f n :=
  have k := h.f.2.2.2.2.2.2.2.1 f hf
  tail_ind (fun n hn => (k.2.2.1 n hn).2.2 m hm) fun n hn ih => by
    --> ⊢ I_f f (n + 1 + (m + 1)) ≤ Rx_lam (I_T f - (m + 1)) * I_f f (n + 1)
    rw [add_right_comm, age_add (by omega), age_add hn 1, pow_one, ← mul_assoc]
    --> ⊢ I_f f (n + (m + 1)) * I_w f ≤ Rx_lam (I_T f - (m + 1)) * I_f f n * I_w f
    exact mul_le_mul_of_nonneg_right ih k.2.1.1.le

include hR

theorem exists_w : ∃ w : R → Matrix (Sp (2 - f / 2)) Unit ℝ, (∀ x, gaugeF (f / 2) * w x = ten (15 + 2 * (f % 2)) x) ∧
    Close w (ten (19 + 6 * f)) (I_nw f) (I_ew f) := by
  refine ((h.gauge (f / 2) (by omega)).solve _ (ten (19 + 6 * f))).imp fun w k =>
    ⟨k.1, close (h.nrm_ten _ by_shape) (k.2.trans (mul_le_mul_of_nonneg_left (Real.le_sqrt_of_sq_le ?_) (by norm_num)))⟩
  --> w : R → Matrix (Sp (2 - f / 2)) Unit ℝ
  --> k : (∀ (x : R), gaugeF (f / 2) * w x = ten (15 + 2 * (f % 2)) x) ∧ nrm (w - ten (19 + 6 * f)) ≤ 1.1 * nrm fun x => diagonal (fun b => I_D (f / 2) (cl b))⁻¹ * (ten (15 + 2 * (f % 2)) x - gaugeF (f / 2) * ten (19 + 6 * f) x)
  --> ⊢ (nrm fun x => diagonal (fun b => I_D (f / 2) (cl b))⁻¹ * (ten (15 + 2 * (f % 2)) x - gaugeF (f / 2) * ten (19 + 6 * f) x)) ^ 2 ≤ if f = 2 then I_dist else Tn_dist (50 + 6 * f)
  have e (x : R) := ten_mul (W := V) (W' := Sp (2 - f / 2)) (W'' := Unit) h.c.ten (20 + 6 * f) (7 + 4 * (f / 2))
    (19 + 6 * f) x () x (by simp) by_shape
  --> e : ∀ (x : R), ten (20 + 6 * f) x = ten (7 + 4 * (f / 2)) () * ten (19 + 6 * f) x
  simp only [gaugeF, ← e, nrm_sq, frob, diagonal_mul, Fintype.sum_unique, Pi.inv_apply, inv_mul_eq_div]
  --> ⊢ ∑ x, ∑ x_1, ((ten (15 + 2 * (f % 2)) x - ten (20 + 6 * f) x) x_1 default / I_D (f / 2) (cl x_1)) ^ 2 ≤ …
  split
  --> h✝ : f = 2
  --> ⊢ ∑ x, ∑ x_1, ((ten (15 + 2 * (f % 2)) x - ten (20 + 6 * f) x) x_1 default / I_D (f / 2) (cl x_1)) ^ 2 ≤ I_dist
  · subst f
    --> hf : 2 < 3;  hR : dim R = I_dim 2;  w : R → Matrix (Sp (2 - 2 / 2)) Unit ℝ
    --> k : (∀ (x : R), gaugeF (2 / 2) * w x = ten (15 + 2 * (2 % 2)) x) ∧ nrm (w - ten (19 + 6 * 2)) ≤ 1.1 * nrm fun x => diagonal (fun b => I_D (2 / 2) (cl b))⁻¹ * (ten (15 + 2 * (2 % 2)) x - gaugeF (2 / 2) * ten (19 + 6 * 2) x)
    --> e : ∀ (x : R), ten (20 + 6 * 2) x = ten (7 + 4 * (2 / 2)) () * ten (19 + 6 * 2) x
    --> ⊢ ∑ x, ∑ x_1, ((ten (15 + 2 * (2 % 2)) x - ten (20 + 6 * 2) x) x_1 default / I_D (2 / 2) (cl x_1)) ^ 2 ≤ I_dist
    rw [I_dist, ← show dim R = 7 from hR, ← sum_code]
    --> ⊢ … ≤ ∑ x, ∑ j ∈ range (Tn_secs 1), ∑ i ∈ range (Tn_m 1 j), ∑ k ∈ range (2 * j + 1), ((Tn_entry 15 (code x) j i k 0 0 0 - Tn_entry 32 (code x) j i k 0 0 0) / I_D 1 (Tn_cl 1 j i)) ^ 2
    exact le_of_eq (s1 fun x => (Space.onto.sum fun b =>
      ((entry 15 (code x) b 0 - entry 32 (code x) b 0) / I_D 1 (Tn_cl 1 b.1 b.2.1)) ^ 2).trans (sum_sp 1 _))
  --> h✝ : ¬f = 2  ⊢ … ≤ Tn_dist (50 + 6 * f)
  · rw [← ten_dist (Θ := R) (W := V) h.c.ten _ (15 + 2 * (f % 2)) (20 + 6 * f) by_shape]
    --> ⊢ … ≤ ∑ x, ∑ b, (ten (15 + 2 * (f % 2)) x b () - ten (20 + 6 * f) x b ()) ^ 2
    simp [(by omega : f / 2 = 0), h.f.2.2.2.2.2.1 _ (h.cl_n (s := 1) _)]

theorem close_v {v : V × R → ℝ} (hv : Stored f v) : |v ⬝ᵥ vac R f - 1| ≤ 1e-6 ∧
    ∃ u, ((v ⬝ᵥ vac R f)⁻¹ • v) ᵥ* (gaugeF (f / 2) ⊗ₖ (1 : Form R)) = rv u ∧ Close u (ten (22 + 6 * f)) (I_nv f) (I_ev f) := by
  obtain ⟨w, e, c⟩ := h.exists_w hf hR
  --> w : R → Matrix (Sp (2 - f / 2)) Unit ℝ
  --> e : ∀ (x : R), gaugeF (f / 2) * w x = ten (15 + 2 * (f % 2)) x
  --> c : Close w (ten (19 + 6 * f)) (I_nw f) (I_ew f)
  obtain ⟨d, rfl⟩ : ∃ d, v = rv d + rv (ten (16 + 2 * (f % 2))) :=
    ⟨fun x _ b => (v - rv (ten (16 + 2 * (f % 2))) : _ → ℝ) (b, x), (sub_add_cancel ..).symm⟩
  --> ⊢ |(rv d + rv (ten (16 + 2 * (f % 2)))) ⬝ᵥ vac R f - 1| ≤ 1e-6 ∧ ∃ u, (((rv d + rv (ten (16 + 2 * (f % 2)))) ⬝ᵥ vac R f)⁻¹ • (rv d + rv (ten (16 + 2 * (f % 2))))) ᵥ* … = rv u ∧ …
  replace hv : nrm (fun x => d x * gaugeF (f / 2)) ≤ 1.03 * I_e0 f := by
    grw [(h.gauge _ (by omega)).mul]; gcongr
    --> ⊢ (nrm fun x => d x * diagonal fun b => I_D (f / 2) (cl b)) ≤ I_e0 f
    exact (Real.le_sqrt_of_sq_le (by simp [← nsq_rv, nsq, rv])).trans hv
  have d0 := (nrm_nn _).trans hv
  --> d0 : 0 ≤ 1.03 * I_e0 f
  have w0 := (nrm_nn _).trans c.1
  --> w0 : 0 ≤ I_nw f
  have l : |(rv d + rv (ten (16 + 2 * (f % 2)))) ⬝ᵥ vac R f - 1| ≤ I_one f := by
    grw [add_dotProduct, add_sub_assoc, abs_add_le, add_comm, I_one,
      ← ten_diag (Θ := R) (W := V) h.c.ten _ (16 + 2 * (f % 2)) (15 + 2 * (f % 2)) by_shape]
    --> ⊢ |rv (ten (16 + 2 * (f % 2))) ⬝ᵥ vac R f - 1| + |rv d ⬝ᵥ vac R f| ≤ |∑ x, ∑ b, ten (16 + 2 * (f % 2)) x () b * ten (15 + 2 * (f % 2)) x b () - 1| + 1.03 * I_e0 f * I_nw f
    refine add_le_add (by rw [dotProduct, Fintype.sum_prod_type_right]; rfl) (abs_le_of_sq_le_sq ?_ (by positivity))
    --> ⊢ (rv d ⬝ᵥ vac R f) ^ 2 ≤ (1.03 * I_e0 f * I_nw f) ^ 2
    rw [vac, ← funext e, ← mul_cv, dotProduct_mulVec, rv_mul]
    --> ⊢ ((rv fun x => d x * gaugeF (f / 2)) ⬝ᵥ cv w) ^ 2 ≤ (1.03 * I_e0 f * I_nw f) ^ 2
    grw [(Dress.cs_dot ..).3, nsq_cv, nsq_rv, ← mul_pow]
    --> ⊢ ((nrm fun x => d x * gaugeF (f / 2)) * nrm w) ^ 2 ≤ (1.03 * I_e0 f * I_nw f) ^ 2
    gcongr; /-> ⊢ 0 ≤ (nrm fun x => d x * gaugeF (f / 2)) * nrm w -/ exacts [mul_nonneg (nrm_nn _) (nrm_nn _), nrm_nn _, c.1]
  generalize _ ⬝ᵥ vac R f = t at l
  --> t : ℝ;  l : |t - 1| ≤ I_one f  ⊢ |t - 1| ≤ 1e-6 ∧ ∃ u, (t⁻¹ • …) ᵥ* … = rv u ∧ …
  have l' : |t - 1| ≤ 1e-6 := l.trans (h.f.2.2.2.2.2.2.1 f hf).1
  have n := h.nrm_ten (Θ := R) (W := Unit) (W' := Sp (2 - f / 2)) (22 + 6 * f) by_shape
  --> n : nrm (ten (22 + 6 * f)) ≤ I_nrm (22 + 6 * f) 0
  refine ⟨l', t⁻¹ • (ten (22 + 6 * f) + fun x => d x * gaugeF (f / 2)), ?_, close n ?_⟩
  --> ⊢ … = rv (t⁻¹ • (ten (22 + 6 * f) + fun x => d x * gaugeF (f / 2)))
  · rw [smul_vecMul, add_vecMul, rv_mul, rv_mul, gaugeF, add_comm (rv _), ← funext fun x : R =>
      ten_mul (W := Unit) (W' := V) (W'' := Sp (2 - f / 2)) h.c.ten
      (22 + 6 * f) (16 + 2 * (f % 2)) (7 + 4 * (f / 2)) x x () (by simp) by_shape]; /-> ⊢ t⁻¹ • (rv (ten (22 + 6 * f)) + rv fun x => d x * ten (7 + 4 * (f / 2)) ()) = rv (t⁻¹ • (ten (22 + 6 * f) + fun x => d x * ten (7 + 4 * (f / 2)) ())) -/ rfl
  --> ⊢ nrm (t⁻¹ • (ten (22 + 6 * f) + fun x => d x * gaugeF (f / 2)) - ten (22 + 6 * f)) ≤ I_ev f
  have k : |t⁻¹ - 1| ≤ 1.1 * |t - 1| := by
    have : 0.99 ≤ t := by linarith [abs_le.1 l']
    grw [show t⁻¹ - 1 = (1 - t) / t by field, abs_div, ← this.trans (le_abs_self t), abs_sub_comm]
    --> ⊢ |t - 1| / 0.99 ≤ 1.1 * |t - 1|
    linear_combination (1.1 - 1 / 0.99) * abs_nonneg (t - 1)
  generalize ten (Θ := R) (W := Unit) (W' := Sp (2 - f / 2)) (22 + 6 * f) = x, (fun x => d x * gaugeF (f / 2)) = y at n hv ⊢
  --> x y : R → Matrix Unit (Sp (2 - f / 2)) ℝ;  n : nrm x ≤ I_nrm (22 + 6 * f) 0
  --> hv : nrm y ≤ 1.03 * I_e0 f  ⊢ nrm (t⁻¹ • (x + y) - x) ≤ I_ev f
  have := (abs_nonneg _).trans l
  --> this : 0 ≤ I_one f
  have := nrm_nn (x + y)
  --> this : 0 ≤ nrm (x + y)
  grw [show t⁻¹ • (x + y) - x = (t⁻¹ - 1) • (x + y) + y by module, nrm_add, nrm_smul, k, l, nrm_add, n, hv, I_ev]

variable {β : X → Form (Sp (2 - f / 2))} {w : R → Matrix (Sp (2 - f / 2)) Unit ℝ}

theorem step_exit (e : ∀ x, gaugeF (f / 2) * w x = ten (15 + 2 * (f % 2)) x) :
    Step (3 + f) fun _ : Unit => gaugeF (f / 2) ⊗ₖ (1 : Form R) * exitOp (cv w) := by
  have : 3 + f < 6 := by omega
  simp only [exitOp, mul_fromCols, Matrix.mul_neg, ← replicateCol_mulVec, mul_cv, e]
  --> ⊢ Step (3 + f) fun x => (… * 1).fromCols (-replicateCol Unit (cv fun x => ten (15 + 2 * (f % 2)) x))
  exact .cols (.stored (Θ := Unit) (ten (7 + 4 * (f / 2))) (by simp [I_U, this, one_apply, gaugeF]) (congrArg _ (by interval_cases f <;> rfl))
    (by interval_cases f <;> decide)) (.stored (Θ := R) (ten (15 + 2 * (f % 2))) (by simp [I_U, this, cv])
    (congrArg _ (by interval_cases f <;> rfl)) by_shape) by_shape

section
variable (hU : ∀ (o s : X) y x, I_reg f o s (code y) (code x) = U o s y x)
  (ca : Close β (ten (9 + 4 * (f / 2))) (I_na f) (I_ea (f / 2))) (cw : Close w (ten (19 + 6 * f)) (I_nw f) (I_ew f))
include ca cw

theorem close_aw : Close (fun p : X × R => β p.1 * w p.2) (ten (21 + 6 * f)) (I_na f * I_nw f) (I_err f 1) := by
  convert! ca.mul cw with p
  --> p : X × R  ⊢ ten (21 + 6 * f) p = ten (9 + 4 * (f / 2)) p.1 * ten (19 + 6 * f) p.2
  exact ten_mul h.c.ten _ _ _ p _ _ rfl by_shape

include hU

theorem step_flow {v : R → Matrix Unit _ ℝ} (c : Close v (ten (22 + 6 * f)) (I_nv f) (I_ev f)) :
    Step f (loopOp (flow β U) (rv v) (cv w)) := by
  have va : Close (fun p : R × X => v p.1 * β p.2) (ten (23 + 6 * f)) (I_nv f * I_na f) (I_err f 2) := by
    convert! c.mul ca with p
    --> p : R × X  ⊢ ten (23 + 6 * f) p = ten (22 + 6 * f) p.1 * ten (9 + 4 * (f / 2)) p.2
    exact ten_mul h.c.ten _ _ _ p _ _ rfl by_shape
  have vaw := va.mul cw
  --> vaw : Close (fun p => v p.1.1 * β p.1.2 * w p.2) (fun p => ten (23 + 6 * f) p.1 * ten (19 + 6 * f) p.2) (I_nv f * I_na f * I_nw f) (I_err f 2 * I_nw f + I_nv f * I_na f * I_ew f)
  rw [← funext fun p : (R × X) × R => ten_dot h.c.ten (43 + f) (23 + 6 * f) (19 + 6 * f) p p.1 p.2 rfl
    (W := Sp (2 - f / 2)) by_shape] at vaw
  --> vaw : Close … (ten (43 + f)) (I_nv f * I_na f * I_nw f) …
  have k a {Θ W W'} [Fintype Θ] [Fintype W] [Fintype W'] [Space W] [Space W'] {T T' : Θ → Matrix W W' ℝ} {n}
      (c : Close T T' n (I_err f a)) (l : ∀ b : W, cl b < Tn_ncl (1 - a / 2)) (r : ∀ b : W', cl b < Tn_ncl (1 - a % 2)) ha :=
    have p := (h.f.2.2.2.2.2.2.1 f hf).2 a ha
    c.within p.1 fun b c => p.2 _ (l b) _ (r c)
  --> k : ∀ (a : ℕ) {Θ W W' : Type} [inst : Fintype Θ] [inst_1 : Fintype W] [inst_2 : Fintype W'] [inst_3 : Space W] [inst_4 : Space W'] {T T' : Θ → Matrix W W' ℝ} {n : ℝ}, Close T T' n (I_err f a) → (∀ (b : W), cl b < Tn_ncl (1 - a / 2)) → (∀ (b : W'), cl b < Tn_ncl (1 - a % 2)) → a < 4 → Within (T - T') fun b c => Rx_er f a (cl b) * Rx_ec f a (cl c)
  have u (b : Unit) := cl_lt h.c.ten b
  --> u : ∀ (b : Unit), cl b < Tn_ncl (sid Unit)
  have g (b : Sp (2 - f / 2)) := h.cl_n b
  --> g : ∀ (b : Sp (2 - f / 2)), cl b < I_n
  refine .blocks ((k 0 ca g g ?_).arrow ?a0 ?_ ?_) ((k 1 (h.close_aw hf hR ca cw) g u ?_).arrow ?a1 ?_ ?_)
    ((k 2 va u g ?_).arrow ?a2 ?_ ?_) ((k 3 vaw u u ?_).arrow ?a3 ?_ ?_) by_shape
  case' a0 | a1 | a2 | a3 =>
    intro o b c
    simp [loopOp, exitOp, fromCols_fromRows_eq_fromBlocks, I_U, hf, hR, hU]
    simp [Matrix.mul_apply, flow_apply, cv, rv, Fintype.sum_prod_type, sum_mul, mul_sum]
  --> o : X;  b : Sp (2 - f / 2) × R;  c : Unit
  --> ⊢ ∑ x, ∑ x_1, ∑ x_2, β x_2 b.1 x * U o x_2 b.2 x_1 * w x_1 x () = ∑ x, ∑ x_1, ∑ x_2, β x b.1 x_2 * w x_1 x_2 c * U o x b.2 x_1
  case a1 => exact s3 fun _ => s2 fun _ => s1 fun _ => by ring
  --> o : X;  b : Unit;  c : Sp (2 - f / 2) × R
  --> ⊢ ∑ x, ∑ x_1, ∑ x_2, v x_1 () x * (β x_2 x c.1 * U o x_2 x_1 c.2) = ∑ x, ∑ x_1, ∑ x_2, v x b x_2 * β x_1 x_2 c.1 * U o x_1 x c.2
  case a2 => exact s2 fun _ => s2 fun _ => s1 fun _ => by ring
  --> o : X;  b c : Unit
  --> ⊢ ∑ x, ∑ x_1, ∑ x_2, ∑ x_3, ∑ x_4, v x_3 () x_2 * (β x_4 x_2 x * U o x_4 x_3 x_1) * w x_1 x () = ∑ x, ∑ x_1, ∑ x_2, ∑ x_3, ∑ x_4, v x b x_4 * β x_1 x_4 x_3 * w x_2 x_3 c * U o x_1 x x_2
  case a3 => exact s4 fun _ => s4 fun _ => s2 fun _ => s1 fun _ => s1 fun _ => by ring
  --> ⊢ 0 < 4
  all_goals (try simp only [dim_prod, hR]); interval_cases f <;> first | decide | rfl

theorem res_le : nsq (flow β U 0 *ᵥ cv w - I_mu f • cv w) ≤ I_res f ^ 2 := by
  let u (y : R) (x : X × R) := I_U f 1 0 (code x) (code y) 0
  have e : flow β U 0 *ᵥ cv w - I_mu f • cv w = -cv fun y => ∑ x, u y x • (β x.1 * w x.2) + I_mu f • w y := by
    ext b
    --> b : Sp (2 - f / 2) × R
    --> ⊢ (flow β U 0 *ᵥ cv w - I_mu f • cv w) b = (-cv fun y => ∑ x, u y x • (β x.1 * w x.2) + I_mu f • w y) b
    simp [u, I_U, hf, hR, ← hU, cv, mulVec, dotProduct, flow_apply, Matrix.sum_apply, Matrix.mul_apply,
      Fintype.sum_prod_type, sum_mul, mul_sum, neg_add_eq_sub]
    --> ⊢ ∑ x, ∑ x_1, ∑ x_2, β x_2 b.1 x * I_reg f 0 (↑x_2) (code b.2) (code x_1) * w x_1 x () = ∑ x, ∑ c, ∑ i, I_reg f 0 (↑x) (code b.2) (code c) * (β x b.1 i * w c i ())
    exact s3 fun _ => s2 fun _ => s1 fun _ => by ring
  rw [e, ← neg_one_smul ℝ, Dress.nsq_smul, neg_one_sq, one_mul, nsq_cv, I_res]
  --> ⊢ (nrm fun y => ∑ x, u y x • (β x.1 * w x.2) + I_mu f • w y) ^ 2 ≤ (√(Rx_res f (53 + 6 * f) (I_mu f)) + |I_mu f| * I_ew f + √(∑ y ∈ range (I_dim f), ∑ h ∈ range (4 * I_dim f), I_U f 1 0 h y 0 ^ 2) * I_err f 1) ^ 2
  refine pow_le_pow_left₀ (nrm_nn _) ?_ 2
  --> ⊢ (nrm fun y => ∑ x, u y x • (β x.1 * w x.2) + I_mu f • w y) ≤ √(Rx_res f (53 + 6 * f) (I_mu f)) + |I_mu f| * I_ew f + √(∑ y ∈ range (I_dim f), ∑ h ∈ range (4 * I_dim f), I_U f 1 0 h y 0 ^ 2) * I_err f 1
  simp only [← hR, ← sum_code, show 4 * dim R = dim (X × R) from rfl]
  --> ⊢ … ≤ … + √(∑ x, ∑ x_1, I_U f 1 0 (code x_1) (code x) 0 ^ 2) * I_err f 1
  grw [← (h.close_aw hf hR ca cw).3, ← cw.3, ← nrm_comb _ u, ← nrm_smul, ← Real.le_sqrt_of_sq_le (x := nrm fun y =>
    ∑ x, u y x • ten (21 + 6 * f) x + I_mu f • (ten (19 + 6 * f) y : Matrix (Sp (2 - f / 2)) Unit ℝ)), ← nrm_add, ← nrm_add]
  --> ⊢ … ≤ nrm ((fun y => ∑ x, u y x • ten (21 + 6 * f) x + I_mu f • ten (19 + 6 * f) y) + I_mu f • (w - ten (19 + 6 * f)) + fun y => ∑ x, u y x • ((fun p => β p.1 * w p.2) - ten (21 + 6 * f)) x)
  · exact (congrArg nrm (funext fun _ => by simp [smul_sub]; abel)).le
  --> ⊢ (nrm fun y => ∑ x, u y x • ten (21 + 6 * f) x + I_mu f • ten (19 + 6 * f) y) ^ 2 ≤ Rx_res f (53 + 6 * f) (I_mu f)
  · rw [← ten_res (Θ := X × R) (R := R) (W := Sp (2 - f / 2)) h.c.ten _ _ (21 + 6 * f) (19 + 6 * f) _ by_shape]
    --> ⊢ … ≤ ∑ y, ∑ b, (∑ x, I_U f 1 0 (code x) (code y) 0 * ten (21 + 6 * f) x b () + I_mu f * ten (19 + 6 * f) y b ()) ^ 2
    simp [nrm_sq, frob, Matrix.sum_apply, u]
end

omit hR in
theorem loop {T : X → Form (Sp (2 - f / 2) × R ⊕ Unit)} {π : Matrix (V × R) _ ℝ} (hT : Step f T)
    (hπ : Step (3 + f) fun _ : Unit => π) : ∃ G,
    At (I_T f + 1) (cj π (G + diagonal (Sum.elim (fun _ => 0) fun _ => I_C f * I_f f 0))) ∧ ∀ N, ∑ n ∈ range N,
      I_f f n • (cp 1 T ^ n) (diagonal (Sum.elim (fun _ => I_s f) fun _ => 1 + 1000 * I_nv f ^ 2 * I_s f)) ≤ G := by
  obtain ⟨⟨l0, l, free, test, go⟩, ⟨-, -, C1, -, s0, -⟩, -, k⟩ := h.f.2.2.2.2.2.2.2.1 f hf
  --> l0 : 0 < I_len f;  l : I_len f ≤ I_T f;  free : Rx_live (I_T f - I_len f) = 0
  --> test : Rx_test (I_T f) = 1;  go : I_go (I_T f) (3 + f) = 1;  C1 : 1 ≤ I_C f;  s0 : 0 < I_s f
  --> k : ∀ m < I_len f, Rx_kind (I_T f - (m + 1)) = f ∧ Rx_ref (I_T f - (m + 1)) = I_T f ∧ (1.0001 * I_f f m * (1 + 1000 * I_nv f ^ 2 * I_s f) + if m = 0 then I_C f * I_f f 0 else 0) ≤ Rx_s (I_T f - m) 1 (Tn_cl 0 0 0) ∧ ∀ c < I_n, 1.0001 * I_f f m * I_s f ≤ Rx_s (I_T f - m) 0 c
  obtain ⟨g1, g2, -⟩ := go_eq go
  --> g1 : I_T f < J_T;  g2 : Rx_kind (I_T f) = 3 + f
  have f0 := h.age_pos hf
  --> f0 : ∀ (n : ℕ), 0 < I_f f n
  let x m : Form (Sp (2 - f / 2) × R ⊕ Unit) := diagonal (Sum.elim 0 fun _ => if m = 0 then I_C f * I_f f 0 else 0)
  have x0 : 0 ≤ x 0 := diag_nn (Sum.forall.2 ⟨by simp, fun _ => mul_nonneg (by positivity) (f0 0).le⟩)
  let s : Sp (2 - f / 2) × R ⊕ Unit → ℝ := Sum.elim (fun _ => I_s f) fun _ => 1 + 1000 * I_nv f ^ 2 * I_s f
  have s1 : ∀ i, 0 < s i := Sum.forall.2 ⟨fun _ => s0, fun _ => show 0 < 1 + _ by positivity⟩
  have S0 := diag_nn fun i => (s1 i).le
  --> S0 : 0 ≤ diagonal s
  have src m (hm : m < I_len f) : (1.0001 * I_f f m) • diagonal s + x m ≤ diagonal (dg (Rx_s (I_T f - m))) := by
    rw [← diagonal_smul, diagonal_add]
    --> ⊢ (diagonal fun i => ((1.0001 * I_f f m) • s) i + (0 ⊕ᵥ fun x => if m = 0 then I_C f * I_f f 0 else 0) i) ≤ diagonal (dg (Rx_s (I_T f - m)))
    exact diag_mono (Sum.forall.2 ⟨fun b => (add_zero _).trans_le ((k m hm).2.2.2 _ (h.cl_n b.1)), fun _ => (k m hm).2.2.1⟩)
  refine (exists_top (cp_mono zero_le_one T) (fun m G => Relax.Inv (I_T f - m) (G + x m)) s f0 (h.age_le hf) s1
    (fun H H0 i => At.le ⟨inv_mono i (le_add_of_nonneg_right x0), H0⟩ test) (fun m hm => ?_)
    (fun _ => .free h.c hT (by omega) (by simpa [Nat.sub_add_cancel l0] using (k (I_len f - 1) (by omega)).1) free)
    fun m hm G G' G0 i i' le le' => ?_).imp fun G k => ⟨kraus_unit π _ ▸ At.go ⟨k.1, add_nonneg (k.2 0) x0⟩ go hπ, k.2⟩
  --> m : ℕ;  hm : m < I_len f  ⊢ Relax.Inv (I_T f - m) (0 + x m)
  · refine inv_mono ?_ ((src m hm).trans' (by gcongr; /-> ⊢ 0 ≤ (1.0001 * I_f f m) • diagonal s -/ positivity [f0 m]))
    --> ⊢ Relax.Inv (I_T f - m) (diagonal (dg (Rx_s (I_T f - m))))
    obtain _ | m := m
    --> hm : 0 < I_len f  ⊢ Relax.Inv (I_T f - 0) (diagonal (dg (Rx_s (I_T f - 0))))
    exacts [.start h.c hπ g1 g2, .start h.c hT (by omega) (k m (by omega)).1]
  --> m : ℕ;  hm : m < I_len f;  G G' : Form (Sp (2 - f / 2) × R ⊕ Unit);  G0 : 0 ≤ G
  --> i : Relax.Inv (I_T f - (m + 1)) (G + x (m + 1));  i' : Relax.Inv (I_T f - 0) (G' + x 0)
  --> le : G ≤ Rx_lam (I_T f - (m + 1)) • G';  le' : 0 < m → (cp 1 T) G ≤ Rx_lam (I_T f - (m - 1 + 1)) • G'
  --> ⊢ Relax.Inv (I_T f - m) ((cp 1 T) G + (1.0001 * I_f f m) • diagonal s + x m)
  replace i : Relax.Inv (I_T f - (m + 1)) G := by simpa [x, ← Pi.zero_def] using i
  have top {H} (le : H ≤ Rx_lam (I_T f - (m + 1)) • G') := inv_mono ((k m hm).2.1.symm ▸ i' : Relax.Inv (Rx_ref (I_T f - (m + 1))) (G' + x 0))
    (le_add_of_le_of_nonneg ((inv_smul_le_iff_of_pos (lam_pos h.c (by omega))).2 le) x0)
  --> top : ∀ {H : Form (Sp (2 - f / 2) × R ⊕ Unit)}, H ≤ Rx_lam (I_T f - (m + 1)) • G' → Relax.Inv (Rx_ref (I_T f - (m + 1))) ((Rx_lam (I_T f - (m + 1)))⁻¹ • H)
  replace i := i.step G0.posSemidef (top le) hT (by omega) (k m hm).1 fun a b => top (by
    --> a : I_T f - (m + 1) + 1 < Rx_ref (I_T f - (m + 1))
    --> b : Rx_lam (I_T f - (m + 1) + 1) ≤ Rx_lam (I_T f - (m + 1))
    --> ⊢ kraus T G ≤ Rx_lam (I_T f - (m + 1)) • G'
    rw [(k m hm).2.1] at a
    --> a : I_T f - (m + 1) + 1 < I_T f
    have := (smul_nonneg_iff_nonneg_of_pos_left (lam_pos h.c (by omega))).1 (G0.trans le)
    --> this : 0 ≤ G'
    grw [kraus_eq, le' (by omega), ← b, show I_T f - (m - 1 + 1) = I_T f - (m + 1) + 1 by omega])
  --> i : Relax.Inv (I_T f - (m + 1) + 1) (kraus T G + diagonal (dg (Rx_s (I_T f - (m + 1) + 1))))
  rw [show _ + 1 = I_T f - m by omega, kraus_eq] at i
  --> i : Relax.Inv (I_T f - m) ((cp 1 T) G + diagonal (dg (Rx_s (I_T f - m))))
  exact inv_mono i (by grw [add_assoc, src m hm])

theorem exists_run (x : Exact α) (hU : ∀ (o s : X) y x, I_reg f o s (code y) (code x) = U o s y x) {v} (hv : Stored f v) :
    out (flow α U 0 *ᵥ vac R f - I_mu f • vac R f) ≤ I_res f ^ 2 • (1.1 : ℝ) • weight R (f / 2) ∧
      qf (weight R (f / 2)) ((v ⬝ᵥ vac R f)⁻¹ • v) ≤ 1.1 * I_nv f ^ 2 ∧ ∃ G, At (I_T f + 1) G ∧
      Run (mkFlow f (flow α U) v) (I_c f) (I_tau f • weight R (f / 2)) (I_C f) (I_w f) (I_m f) (I_f f) G := by
  obtain ⟨β, eβ, ca⟩ := h.conj x (f / 2) (by omega)
  --> β : X → Form (Sp (2 - f / 2));  eβ : ∀ (x : X), gaugeF (f / 2) * β x = α x * gaugeF (f / 2)
  --> ca : Close β (ten (9 + 4 * (f / 2))) (I_nrm (9 + 4 * (f / 2)) 0 + I_ea (f / 2)) (I_ea (f / 2))
  obtain ⟨w, ew, cw⟩ := h.exists_w hf hR
  --> w : R → Matrix (Sp (2 - f / 2)) Unit ℝ
  --> ew : ∀ (x : R), gaugeF (f / 2) * w x = ten (15 + 2 * (f % 2)) x
  --> cw : Close w (ten (19 + 6 * f)) (I_nw f) (I_ew f)
  obtain ⟨o, u, eu, cu⟩ := h.close_v hf hR hv
  --> o : |v ⬝ᵥ vac R f - 1| ≤ 1e-6;  u : R → Matrix Unit (Sp (2 - f / 2)) ℝ
  --> eu : ((v ⬝ᵥ vac R f)⁻¹ • v) ᵥ* kroneckerMap (fun x1 x2 => x1 * x2) (gaugeF (f / 2)) 1 = rv u
  --> cu : Close u (ten (22 + 6 * f)) (I_nv f) (I_ev f)
  obtain ⟨G, i, k⟩ := h.loop hf (h.step_flow hf hR hU ca cw cu) (h.step_exit hf hR ew)
  --> G : Form (Sp (2 - f / 2) × R ⊕ Unit)
  --> i : At (I_T f + 1) ((cj (kroneckerMap (fun x1 x2 => x1 * x2) (gaugeF (f / 2)) 1 * exitOp (cv w))) (G + diagonal ((fun x => 0) ⊕ᵥ fun x => I_C f * I_f f 0)))
  --> k : ∀ (N : ℕ), ∑ n ∈ range N, I_f f n • (cp 1 (loopOp (flow β U) (rv u) (cv w)) ^ n) (diagonal ((fun x => I_s f) ⊕ᵥ fun x => 1 + 1000 * I_nv f ^ 2 * I_s f)) ≤ G
  obtain ⟨⟨l0, -⟩, num, age, -⟩ := h.f.2.2.2.2.2.2.2.1 f hf
  --> l0 : 0 < I_len f
  --> num : 0 < I_w f ∧ 1 ≤ I_c f ∧ 1 ≤ I_C f ∧ 0 < I_tau f ∧ 0 < I_s f ∧ 1.001 * Rx_lam (I_T f - 1) * ((if f < 2 then 1.1 else 1) * I_tau f + I_c f * I_res f ^ 2) ≤ I_s f
  --> age : ∀ n < I_len f + 1, 0 < I_f f n ∧ I_w f ^ n ≤ I_m f * I_f f n ∧ ∀ m < I_len f, I_f f (n + (m + 1)) ≤ Rx_lam (I_T f - (m + 1)) * I_f f n
  have g := h.gauge (f / 2) (by omega)
  --> g : Gauge (gaugeF (f / 2)) fun b => I_D (f / 2) (cl b)
  have form := g.form (R := R)
  --> form : ((cj (kroneckerMap (fun x1 x2 => x1 * x2) (gaugeF (f / 2)) 1)) 1 ≤ 1.1 • diagonal fun x => I_D (f / 2) (cl x.1) ^ 2) ∧ (diagonal fun x => I_D (f / 2) (cl x.1) ^ 2) ≤ 1.1 • (cj (kroneckerMap (fun x1 x2 => x1 * x2) (gaugeF (f / 2)) 1)) 1
  have f2 : weight R (f / 2) ≤ (if f < 2 then 1.1 else 1 : ℝ) • cj (gaugeF (f / 2) ⊗ₖ (1 : Form R)) 1 := by
    split; /-> h✝ : f < 2  ⊢ weight R (f / 2) ≤ 1.1 • (cj (kroneckerMap (fun x1 x2 => x1 * x2) (gaugeF (f / 2)) 1)) 1 -/ exact form.2
    --> h✝ : ¬f < 2  ⊢ weight R (f / 2) ≤ 1 • (cj (kroneckerMap (fun x1 x2 => x1 * x2) (gaugeF (f / 2)) 1)) 1
    obtain rfl : f = 2 := by omega
    --> ⊢ weight R (2 / 2) ≤ 1 • (cj (kroneckerMap (fun x1 x2 => x1 * x2) (gaugeF (2 / 2)) 1)) 1
    rw [one_smul, cj_apply, Matrix.mul_one, ← kroneckerMap_transpose, ← mul_kronecker_mul]
    --> ⊢ weight R (2 / 2) ≤ kroneckerMap (fun x1 x2 => x1 * x2) (gaugeF (2 / 2) * (gaugeF (2 / 2))ᵀ) (1 * 1ᵀ)
    change _ ≤ (F1 * F1ᵀ) ⊗ₖ _
    --> ⊢ weight R (2 / 2) ≤ kroneckerMap (fun x1 x2 => x1 * x2) (F1 * F1ᵀ) (1 * 1ᵀ)
    simp [weight, F1_eq h.c.ten, I_D, h.c.ten.chk.2.2.2.2.1.2.1 _ (h.cl_n (s := 1) _), (w_pos ..).le, sq, ← diagonal_one, diagonal_kronecker_diagonal]
  replace ew : (gaugeF (f / 2) ⊗ₖ (1 : Form R)) *ᵥ cv w = vac R f := by rw [mul_cv, funext ew, vac]
  replace eβ := flow_comm eβ U
  --> eβ : ∀ (o : X), kroneckerMap (fun x1 x2 => x1 * x2) (gaugeF (f / 2)) 1 * flow β U o = flow α U o * kroneckerMap (fun x1 x2 => x1 * x2) (gaugeF (f / 2)) 1
  generalize gaugeF (f / 2) ⊗ₖ (1 : Form R) = B at *
  --> B : Matrix (V × R) (Sp (2 - f / 2) × R) ℝ;  eu : ((v ⬝ᵥ vac R f)⁻¹ • v) ᵥ* B = rv u
  --> i : At (I_T f + 1) ((cj (B * exitOp (cv w))) (G + diagonal ((fun x => 0) ⊕ᵥ fun x => I_C f * I_f f 0)))
  --> form : ((cj B) 1 ≤ …) ∧ … ≤ 1.1 • (cj B) 1
  --> f2 : weight R (f / 2) ≤ (if f < 2 then 1.1 else 1) • (cj B) 1;  ew : B *ᵥ cv w = vac R f
  --> eβ : ∀ (o : X), B * flow β U o = flow α U o * B
  have e (s b : ℝ) : cj (B * exitOp (cv w)) (diagonal (Sum.elim (fun _ => s) fun _ => b)) = s • cj B 1 + b • out (vac R f) := by
    rw [← ew, ← cj_out, ← cj_cj, ← map_smul, ← map_smul, ← map_add, ← fromBlocks_diagonal]
    --> ⊢ (cj B) ((cj (exitOp (cv w))) (fromBlocks (diagonal fun x => s) 0 0 (diagonal fun x => b))) = (cj B) (s • 1 + b • out (cv w))
    congr 1
    --> ⊢ (cj (exitOp (cv w))) (fromBlocks (diagonal fun x => s) 0 0 (diagonal fun x => b)) = s • 1 + b • out (cv w)
    simp [exitOp, cj_apply, -fromBlocks_diagonal, fromCols_mul_fromBlocks, transpose_fromCols, fromCols_mul_fromRows,
      ← smul_one_eq_diagonal, out, vecMulVec_eq Unit]
  --> e : ∀ (s b : ℝ), (cj (B * exitOp (cv w))) (diagonal ((fun x => s) ⊕ᵥ fun x => b)) = s • (cj B) 1 + b • out (vac R f)
  have r : out (flow α U 0 *ᵥ vac R f - I_mu f • vac R f) ≤ I_res f ^ 2 • cj B 1 := by
    have := cj_nn B one_nn
    --> this : 0 ≤ (cj B) 1
    grw [← h.res_le hf hR hU ca cw, ← trace_out, ← map_smul, ← cj_mono B (le_trace (out_nn _))]
    --> ⊢ out (flow α U 0 *ᵥ vac R f - I_mu f • vac R f) ≤ (cj B) (out (flow β U 0 *ᵥ cv w - I_mu f • cv w))
    simp [cj_out, ← ew, mulVec_sub, mulVec_smul, eβ]
  rw [map_add, e, zero_smul, zero_add] at i
  --> i : At (I_T f + 1) ((cj (B * exitOp (cv w))) G + (I_C f * I_f f 0) • out (vac R f))
  obtain ⟨t, ht⟩ := (small_diag fun b : V × R => sq_pos_of_pos (g.1 b.1)).exists
  --> t : ℝ;  ht : 0 < t ∧ t • 1 ≤ diagonal fun b => I_D (f / 2) (cl b.1) ^ 2
  have nv : qf (cj B 1) ((v ⬝ᵥ vac R f)⁻¹ • v) ≤ I_nv f ^ 2 := by
    rw [cj_qf, one_qf, eu, nsq_rv]; /-> ⊢ nrm u ^ 2 ≤ I_nv f ^ 2 -/ exact pow_le_pow_left₀ (nrm_nn _) cu.1 2
  exact ⟨by grw [r, form.1, weight], by grw [weight, form.2, smul_qf, nv], _, i, run k (h.age_pos hf) (age_geo num.1.le le_rfl fun n hn => (age n hn).2.1)
    (h.age_le hf 0 l0) num ht f2 (by positivity) ((smul_dotProduct ..).trans (inv_mul_cancel₀ (by grind))) r nv
    (eu ▸ loopOp_comm (L := mkFlow f (flow α U) v) eβ ew) (e ..)⟩

end Ok
end
end Kag.Inst
end

section -- Leak.Ix
/-! The explicit states of num/Leak.py, and its sparse products. -/
namespace Kag.Inst.Leak
noncomputable section
open Finset Matrix Numerics Ten
open Dress (s1 s2 s3 s4)
open scoped Kag.Rx
set_option maxHeartbeats 400000

variable {R : Type} (F : FactsLeak) {l f : ℕ}

def pt (p : ℕ) : V := ⟨(Lk_x p 0, Lk_x p 1, Lk_x p 2), mem_sp.2 (F.1.2 _ (Nat.mod_lt _ F.1.1))⟩
def el (b : ℕ) : V × M := (pt F (b / 7), .ofNat 7 b)
abbrev In (l : ℕ) (b : V) : Prop := Lk_lev (cl b) ≤ l
def keep (l : ℕ) (y : V × R → ℝ) (b : V × R) : ℝ := if In l b.1 then y b else 0

def quad (A : ℕ → ℕ → ℝ) (x : ℕ → ℝ) : ℝ := ∑ b ∈ range (Lk_d 0), ∑ c ∈ range (Lk_d 0), x b * A b c * x c
def arrow (o b c : ℕ) : ℝ := ∑ s ∈ range 4, Lk_T 0 s (b / 7) (c / 7) * low_u o (b % 7) (c % 7) s

theorem sum_pt (g : V → ℝ) (hl : l < 2) : ∑ p ∈ range (Lk_n l), g (pt F p) = ∑ b, if In l b then g b else 0 := by
  rw [← sum_fiberwise' _ (pt F)]
  --> ⊢ ∑ j, ∑ i ∈ range (Lk_n l) with pt F i = j, g j = ∑ b, if In l b then g b else 0
  refine s1 fun b => ?_
  --> b : V  ⊢ ∑ i ∈ range (Lk_n l) with pt F i = b, g b = if In l b then g b else 0
  obtain ⟨x, y, z⟩ := mem_sp.1 b.2
  --> x : (↑b).1 < Tn_secs 1;  y : (↑b).2.1 < Tn_m 1 (↑b).1;  z : (↑b).2.2 < 2 * (↑b).1 + 1
  have : #{p ∈ range (Lk_n l) | pt F p = b} = if In l b then 1 else 0 :=
    (card_filter ..).trans (.trans (by simp only [← Space.onto.inj.eq_iff (b := b), Prod.ext_iff]; rfl) ((F.2.1 _ x _ y _ z).1 l hl))
  simp [this]

theorem sum_d (g : ℕ → ℝ) : ∑ b ∈ range (Lk_d l), g b = ∑ p ∈ range (Lk_n l), ∑ m : M, g (7 * p + m) := by
  rw [Lk_d, Dress.sum_mix]; /-> ⊢ ∑ x, ∑ y ∈ range 7, g (7 * ↑x + y) = ∑ p ∈ range (Lk_n l), ∑ m, g (7 * p + ↑m) -/ simp only [sum_range]

theorem dm (p : ℕ) (m : M) : (7 * p + m) / 7 = p ∧ (7 * p + m) % 7 = m := by omega

theorem sum_el (g : V × M → ℝ) (hl : l < 2 := by decide) : ∑ b ∈ range (Lk_d l), g (el F b) = ∑ b, keep l g b := by
  simp only [sum_d, el, Fin.ofNat, dm, Fintype.sum_prod_type]
  --> ⊢ ∑ x ∈ range (Lk_n l), ∑ x_1, g (pt F x, ⟨↑x_1, ⋯⟩) = ∑ x, ∑ y, keep l g (x, y)
  exact (sum_pt F (fun b => ∑ m, g (b, m)) hl).trans (s1 fun _ => ite_sum_zero ..)

theorem quad_lin (A B : ℕ → ℕ → ℝ) (x) : quad (fun b c => A b c + B b c) x = quad A x + quad B x ∧
    quad (fun b c => A b c - B b c) x = quad A x - quad B x := by simp [quad, mul_add, add_mul, mul_sub, sub_mul, sum_add_distrib]
theorem quad_mul (A : ℕ → ℕ → ℝ) (t x) : quad (fun b c => t * A b c) x = t * quad A x := by unfold quad; /-> ⊢ ∑ b ∈ range (Lk_d 0), ∑ c ∈ range (Lk_d 0), x b * (fun b c => t * A b c) b c * x c = t * ∑ b ∈ range (Lk_d 0), ∑ c ∈ range (Lk_d 0), x b * A b c * x c -/ ring_sums
theorem quad_diag (d x : ℕ → ℝ) : quad (fun b c => if b = c then d b else 0) x = ∑ b ∈ range (Lk_d 0), d b * x b ^ 2 :=
  sum_congr rfl fun b hb => by simp only [mul_ite, ite_mul, mul_zero, zero_mul, sum_ite_eq, if_pos hb]; /-> ⊢ x b * d b * x b = d b * x b ^ 2 -/ ring

theorem quad_proj (A : ℕ → ℕ → ℝ) (x v ω : ℕ → ℝ) (t) :
    quad (fun b c => (∑ c ∈ range (Lk_d 0), (A b c + A c b) * v c - t * ω b) * ω c) x =
      quad A x - quad A (x - (∑ b ∈ range (Lk_d 0), x b * ω b) • v) +
        (∑ b ∈ range (Lk_d 0), v b * ∑ c ∈ range (Lk_d 0), A b c * v c - t) * (∑ b ∈ range (Lk_d 0), x b * ω b) ^ 2 := by
  unfold quad; generalize range _ = S
  --> S : Finset ℕ
  --> ⊢ ∑ b ∈ S, ∑ c ∈ S, x b * (fun b c => (∑ c ∈ S, (A b c + A c b) * v c - t * ω b) * ω c) b c * x c = ∑ b ∈ S, ∑ c ∈ S, x b * A b c * x c - ∑ b ∈ S, ∑ c ∈ S, (x - (∑ b ∈ S, x b * ω b) • v) b * A b c * (x - (∑ b ∈ S, x b * ω b) • v) c + (∑ b ∈ S, v b * ∑ c ∈ S, A b c * v c - t) * (∑ b ∈ S, x b * ω b) ^ 2
  have e : ∑ b ∈ S, x b * (∑ c ∈ S, (A b c + A c b) * v c - t * ω b) =
      ∑ b ∈ S, ∑ c ∈ S, (x b * A b c * v c + v b * A b c * x c) - t * ∑ b ∈ S, x b * ω b := by
    simp only [mul_sub, mul_add, add_mul, sum_add_distrib, sum_sub_distrib]
    --> ⊢ ∑ x_1 ∈ S, x x_1 * ∑ x ∈ S, A x_1 x * v x + ∑ x_1 ∈ S, x x_1 * ∑ x ∈ S, A x x_1 * v x - ∑ x_1 ∈ S, x x_1 * (t * ω x_1) = ∑ x_1 ∈ S, ∑ x_2 ∈ S, x x_1 * A x_1 x_2 * v x_2 + ∑ x_1 ∈ S, ∑ x_2 ∈ S, v x_1 * A x_1 x_2 * x x_2 - t * ∑ b ∈ S, x b * ω b
    exact congrArg₂ _ (congrArg₂ _ (by ring_sums) (by rw [sum_comm]; ring_sums)) (by ring_sums)
  refine .trans (.symm (by rw [sum_mul_sum]; peel_sums; ring)) (congr($e * ∑ b ∈ S, x b * ω b).trans ?_)
  --> ⊢ (∑ b ∈ S, ∑ c ∈ S, (x b * A b c * v c + v b * A b c * x c) - t * ∑ b ∈ S, x b * ω b) * ∑ b ∈ S, x b * ω b = …
  generalize ∑ b ∈ S, x b * ω b = α
  --> α : ℝ
  --> ⊢ (… - t * α) * α = ∑ b ∈ S, ∑ c ∈ S, x b * A b c * x c - ∑ b ∈ S, ∑ c ∈ S, (x - α • v) b * A b c * (x - α • v) c + … * α ^ 2
  have k b c : (x - α • v) b * A b c * (x - α • v) c =
    x b * A b c * x c - α * (x b * A b c * v c + v b * A b c * x c) + α ^ 2 * (v b * (A b c * v c)) := by simp; /-> ⊢ (x b - α * v b) * A b c * (x c - α * v c) = … -/ ring
  simp only [k, sum_add_distrib, sum_sub_distrib, ← mul_sum]; /-> ⊢ (∑ x_1 ∈ S, ∑ x_2 ∈ S, x x_1 * A x_1 x_2 * v x_2 + ∑ x_1 ∈ S, ∑ x_2 ∈ S, v x_1 * A x_1 x_2 * x x_2 - t * α) * α = ∑ b ∈ S, ∑ c ∈ S, x b * A b c * x c - (∑ x_1 ∈ S, ∑ x_2 ∈ S, x x_1 * A x_1 x_2 * x x_2 - α * (∑ x_1 ∈ S, ∑ x_2 ∈ S, x x_1 * A x_1 x_2 * v x_2 + ∑ x_1 ∈ S, ∑ x_2 ∈ S, v x_1 * A x_1 x_2 * x x_2) + α ^ 2 * ∑ i ∈ S, v i * ∑ i_1 ∈ S, A i i_1 * v i_1) + … -/ ring

theorem T_eq (t s p q) : Lk_T t s p q = Tn_entry (t + 1) s (Lk_x p 0) (Lk_x p 1) (Lk_x p 2) (Lk_x q 0) (Lk_x q 1) (Lk_x q 2) :=
  ite_eq_right_iff.2 fun h => .symm <| sum_eq_zero fun x hx => ite_eq_right_iff.2 fun e => mul_eq_zero_of_right _ <|
    by_contra fun n => one_ne_zero ((if_pos ⟨e, n⟩).symm.trans (sum_eq_zero_iff.1 h x hx))

theorem cut (x) : Lk_cut x = x := add_sub_cancel_right ..
theorem cuts : Lk_S = Lk_T 0 ∧ Lk_U = Lk_W := by constructor <;> ext <;> apply cut

theorem nz (t a m) (g : ℕ → ℝ) : ∑ i ∈ range (Lk_nz t a m 28), Lk_U t a m (Lk_nx t a m i) * g (Lk_nx t a m i) = ∑ x ∈ range 28, Lk_W t a m x * g x := by
  rw [← sum_filter_of_ne (s := range 28) fun _ _ => left_ne_zero_of_mul, ← Dress.sum_nth]
  --> ⊢ … = ∑ i ∈ range (Nat.count (fun x => Lk_W t a m x ≠ 0) 28), Lk_W t a m (∑ b ∈ range 28, if Lk_W t a m b ≠ 0 ∧ Nat.count (fun x => Lk_W t a m x ≠ 0) b = i then b else 0) * g (∑ b ∈ range 28, if Lk_W t a m b ≠ 0 ∧ Nat.count (fun x => Lk_W t a m x ≠ 0) b = i then b else 0)
  simp only [cuts, Lk_nz, Lk_nx, Nat.count_eq_card_filter_range, card_filter]; congr!

theorem sum_dm (a b) (g : ℕ → ℕ → ℝ) : ∑ x ∈ range (b * a), g (x / b) (x % b) = ∑ i ∈ range a, ∑ j ∈ range b, g i j := by
  rw [Dress.sum_mix, sum_range (n := a)]
  --> ⊢ ∑ x, ∑ y ∈ range b, g ((b * ↑x + y) / b) ((b * ↑x + y) % b) = ∑ i, ∑ j ∈ range b, g (↑i) j
  refine Rx.c1 fun i _ => Rx.c1 fun j h => ?_
  --> i : Fin a;  x✝ : i ∈ univ;  j : ℕ;  h : j ∈ range b
  --> ⊢ g ((b * ↑i + j) / b) ((b * ↑i + j) % b) = g (↑i) j
  rw [mem_range] at h
  --> h : j < b
  rw [Nat.mul_add_div h.pos, Nat.mul_add_mod, Nat.div_eq_of_lt h, Nat.mod_eq_of_lt h, add_zero]

theorem unguard {p : Prop} [Decidable p] {x y : ℝ} (e : x = y) (h : y ≠ 0 → p) : (if p then x else 0) = y := by grind

theorem term {g k : ℕ → ℝ} (h : ∑ i ∈ range l, g i * k i ≠ 0) : ∃ i < l, g i ≠ 0 ∧ k i ≠ 0 := by
  simpa using exists_ne_zero_of_sum_ne_zero h

theorem guard {p : Prop} [Decidable p] {x : ℝ} (h : (if p then x else 0) ≠ 0) : p := (ite_ne_right_iff.1 h).1

theorem inter_nonneg {κ : Type} [DecidableEq κ] (S : Finset ℕ) (s : ℕ → Finset κ) (v : ℕ → κ → ℝ) : 0 ≤ ∑ b ∈ S, ∑ c ∈ S, ∑ k ∈ s b ∩ s c, v b k * v c k := by
  refine (sum_nonneg (s := S.biUnion s) fun k _ => mul_self_nonneg (∑ b ∈ S, if k ∈ s b then v b k else 0)).trans_eq ?_
  --> ⊢ (∑ i ∈ S.biUnion s, (∑ b ∈ S, if i ∈ s b then v b i else 0) * ∑ b ∈ S, if i ∈ s b then v b i else 0) = …
  simp only [sum_mul_sum, ite_zero_mul_ite_zero, ← mem_inter]
  --> ⊢ (∑ x ∈ S.biUnion s, ∑ x_1 ∈ S, ∑ x_2 ∈ S, if x ∈ s x_1 ∩ s x_2 then v x_1 x * v x_2 x else 0) = …
  exact Rx.c2 fun b h => Rx.c2 fun c _ => by rw [sum_ite_mem, inter_eq_right.2 (inter_subset_left.trans (subset_biUnion_of_mem s h))]

theorem G_ge (f x) : 1e-40 * ∑ b ∈ range (Lk_d 0), Lk_gam (f / 2) (Lk_c (b / 7)) * x b ^ 2 ≤ quad (Lk_G f) x := by
  simp only [mul_sum, ← mul_assoc]
  --> ⊢ ∑ x_1 ∈ range (Lk_d 0), 1e-40 * Lk_gam (f / 2) (Lk_c (x_1 / 7)) * x x_1 ^ 2 ≤ quad (Lk_G f) x
  rw [← quad_diag, ← sub_nonneg, ← (quad_lin ..).2]
  --> ⊢ 0 ≤ quad (fun b c => Lk_G f b c - if b = c then 1e-40 * Lk_gam (f / 2) (Lk_c (b / 7)) else 0) x
  refine (inter_nonneg _ (fun b => {Lk_q b} ×ˢ range (Lk_rank b)) fun b k => x b * Lk_Y f (Lk_at b + k.2) * 2 ^ 20 / 2 ^ Lk_exp f b).trans_eq (Rx.c1 fun b _ => Rx.c1 fun c _ => ?_)
  --> b : ℕ;  x✝¹ : b ∈ range (Lk_d 0);  c : ℕ;  x✝ : c ∈ range (Lk_d 0)
  --> ⊢ ∑ k ∈ {Lk_q b} ×ˢ range (Lk_rank b) ∩ {Lk_q c} ×ˢ range (Lk_rank c), x b * Lk_Y f (Lk_at b + k.2) * 2 ^ 20 / 2 ^ Lk_exp f b * (x c * Lk_Y f (Lk_at c + k.2) * 2 ^ 20 / 2 ^ Lk_exp f c) = x b * … b c * x c
  simp only [product_inter_product, range_inter_range, sum_product, Lk_G, cut]
  by_cases h : Lk_q b = Lk_q c
  --> h : Lk_q b = Lk_q c  ⊢ (long)
  · rw [if_pos h, add_sub_cancel_right, h, inter_self, sum_singleton]
    --> ⊢ ∑ x_1 ∈ range (min (Lk_rank b) (Lk_rank c)), x b * Lk_Y f (Lk_at b + x_1) * 2 ^ 20 / 2 ^ Lk_exp f b * (x c * Lk_Y f (Lk_at c + x_1) * 2 ^ 20 / 2 ^ Lk_exp f c) = x b * ((∑ k ∈ range (min (Lk_rank b) (Lk_rank c)), Lk_Y f (Lk_at b + k) * Lk_Y f (Lk_at c + k)) * ↑(2 ^ 40) / ↑(2 ^ Lk_exp f b) / ↑(2 ^ Lk_exp f c)) * x c
    simp only [sum_mul, sum_div, mul_sum]
    --> ⊢ … = ∑ i ∈ range (min (Lk_rank b) (Lk_rank c)), x b * (Lk_Y f (Lk_at b + i) * Lk_Y f (Lk_at c + i) * ↑(2 ^ 40) / ↑(2 ^ Lk_exp f b) / ↑(2 ^ Lk_exp f c)) * x c
    exact Rx.c1 fun _ _ => by push_cast; /-> x✝ : x✝¹ ∈ range (min (Lk_rank b) (Lk_rank c))  ⊢ x b * Lk_Y f (Lk_at b + x✝¹) * 2 ^ 20 / 2 ^ Lk_exp f b * (x c * Lk_Y f (Lk_at c + x✝¹) * 2 ^ 20 / 2 ^ Lk_exp f c) = x b * (Lk_Y f (Lk_at b + x✝¹) * Lk_Y f (Lk_at c + x✝¹) * 1099511627776 / 2 ^ Lk_exp f b / 2 ^ Lk_exp f c) * x c -/ ring
  --> h : ¬Lk_q b = Lk_q c  ⊢ (long)
  · simp [h, ne_of_apply_ne _ h]

include F

theorem p_rank {c x y p} (h : Lk_x p 3 + y = Lk_q c + x) : Lk_p c x y (p - Lk_lo (Lk_x p 3)) = p := by
  have := (F.2.2.2.1.1.2 _ (p.mod_lt F.1.1)).1.trans (p.mod_le _)
  --> this : Lk_lo (Lk_x (p % Lk_n 1) 3) ≤ p
  rw [Lk_x, Nat.mod_mod] at this
  --> this : Lk_lo (Lk_ix (p % Lk_n 1) 3) ≤ p
  rw [Lk_p, ← h, Nat.add_sub_cancel]; /-> ⊢ Lk_lo (Lk_x p 3) + (p - Lk_lo (Lk_x p 3)) = p -/ exact Nat.add_sub_cancel' this

theorem charge {s p q} (hs : s < 4) (h : Lk_T 0 s p q ≠ 0) : Lk_x p 3 + 1 = Lk_x q 3 + Lk_qX s := by
  have := F.2.2.2.1.2.1 _ (p.mod_lt F.1.1) _ (q.mod_lt F.1.1) s hs
  --> this : Lk_x (p % Lk_n 1) 3 + 1 = Lk_x (q % Lk_n 1) 3 + Lk_qX s ∨ Lk_T 0 s (p % Lk_n 1) (q % Lk_n 1) = 0
  simp only [Lk_T, Lk_x, Nat.mod_mod] at this
  exact this.resolve_right h

theorem seg (z) (g : ℕ → ℝ) (h : ∀ q, g q ≠ 0 → Lk_x q 3 = z) :
    ∑ q ∈ range (Lk_len z), g (Lk_lo z + q) = ∑ q ∈ range (Lk_n 0), g q :=
  (sum_Ico_eq_sum_range ..).symm.trans <| sum_subset (by clear F; grind) fun q hq n => by_contra fun e => n <| by
    --> ⊢ q ∈ Ico (Lk_lo z) (min (Lk_lo (z + 1)) (Lk_n 0))
    simpa [← h q e, mem_range.1 hq] using F.2.2.2.1.1.1 q (mem_range.1 hq)

theorem seg_T {s} (hs : s < 4) (p) (g : ℕ → ℝ) : ∑ q ∈ range (Lk_len (Lk_x p 3 + 1 - Lk_qX s)),
    (fun q => Lk_T 0 s p q * g q) (Lk_lo (Lk_x p 3 + 1 - Lk_qX s) + q) = ∑ q ∈ range (Lk_n 0), Lk_T 0 s p q * g q :=
  seg F _ (fun q => Lk_T 0 s p q * g q) fun _ h => Nat.eq_sub_of_add_eq (charge F hs (left_ne_zero_of_mul h)).symm

theorem seg_g {s} (hs : s < 4) (p) (g : ℕ → ℝ) : letI z := Lk_x p 3 + 1 - Lk_qX s; ∑ q ∈ range (min (Lk_lo (z + 21)) (Lk_n 1) - Lk_lo (z + 20)),
    (fun q => Lk_T 0 s p q * g q * Lk_g f q) (Lk_lo (z + 20) + q) = ∑ q ∈ range (Lk_n 1), Lk_T 0 s p q * g q * Lk_g f q :=
  (sum_Ico_eq_sum_range (fun q => Lk_T 0 s p q * g q * Lk_g f q) ..).symm.trans <| sum_subset (by clear F; grind) fun q hq n => by_contra fun e => n <| by
    --> ⊢ q ∈ Ico (Lk_lo (Lk_x p 3 + 1 - Lk_qX s + 20)) (min (Lk_lo (Lk_x p 3 + 1 - Lk_qX s + 21)) (Lk_n 1))
    simpa [charge F hs (left_ne_zero_of_mul (left_ne_zero_of_mul e)), mem_range.1 hq] using
      (F.2.2.2.1.1.2 q (mem_range.1 hq)).2.resolve_left fun h => right_ne_zero_of_mul e (if_pos h)

theorem G2_eq {o} (ho : o < 4) (b c) : Lk_G2 f c b o = ∑ d ∈ range (Lk_d 0), arrow o b d * Lk_G f c d := by
  have e (h : Lk_q b + 1 = Lk_q c + Lk_qX o) : ∑ m ∈ range 7, ∑ s ∈ range 4, low_u o (b % 7) m s * Lk_H1 f c (b / 7 - Lk_lo (Lk_x (b / 7) 3)) m s = ∑ m ∈ range 7, ∑ s ∈ range 4, low_u o (b % 7) m s * Lk_G1 f c (b / 7) m s :=
    Rx.c1 fun m hm => Rx.c1 fun s hs => mul_eq_mul_left_iff.2 <|
    (F.2.2.2.1.2.2 o ho (b % 7) (by omega) m (mem_range.1 hm) s (mem_range.1 hs)).imp_left fun _ => by rw [Lk_H1, p_rank F (by rw [Lk_q] at h; /-> h : Lk_x (b / 7) 3 + Lk_qM (b % 7) + 1 = Lk_q c + Lk_qX o;  m : ℕ;  hm : m ∈ range 7;  s : ℕ;  hs : s ∈ range 4;  x✝ : Lk_qM (b % 7) + Lk_qX s = Lk_qM m + Lk_qX o  ⊢ Lk_x (b / 7) 3 + (Lk_qM m + 1) = Lk_q c + Lk_qX s -/ omega)]
  simp only [Lk_G2, cut, Lk_t2]
  --> ⊢ (if Lk_q b + 1 = Lk_q c + Lk_qX o then ∑ i ∈ range (Lk_nz 0 o (b % 7) 28), Lk_U 0 o (b % 7) (Lk_nx 0 o (b % 7) i) * Lk_H1 f c (b / 7 - Lk_lo (Lk_x (b / 7) 3)) (Lk_nx 0 o (b % 7) i / 4) (Lk_nx 0 o (b % 7) i % 4) else 0) = …
  rw [if_ctx_congr .rfl (fun h => (nz 0 o _ fun x => Lk_H1 f c _ (x / 4) (x % 4)).trans <| (sum_dm 7 4 fun m s => low_u o (b % 7) m s * Lk_H1 f c _ m s).trans (e h)) fun _ => rfl, unguard rfl fun h => ?_]
  --> ⊢ ∑ m ∈ range 7, ∑ s ∈ range 4, low_u o (b % 7) m s * Lk_G1 f c (b / 7) m s = …
  · simp only [sum_d, arrow, dm, sum_range (n := 7), sum_mul]
    --> ⊢ ∑ i, ∑ s ∈ range 4, low_u o (b % 7) (↑i) s * Lk_G1 f c (b / 7) (↑i) s = ∑ x ∈ range (Lk_n 0), ∑ x_1, ∑ x_2 ∈ range 4, Lk_T 0 x_2 (b / 7) x * low_u o (b % 7) (↑x_1) x_2 * Lk_G f c (7 * x + ↑x_1)
    refine .symm (Rx.c2 fun m _ => Rx.c2 fun s hs => ?_)
    --> m : M;  x✝ : m ∈ univ;  s : ℕ;  hs : s ∈ range 4
    --> ⊢ ∑ a ∈ range (Lk_n 0), Lk_T 0 s (b / 7) a * low_u o (b % 7) (↑m) s * Lk_G f c (7 * a + ↑m) = low_u o (b % 7) (↑m) s * Lk_G1 f c (b / 7) (↑m) s
    rw [mem_range] at hs
    --> hs : s < 4
    simp only [Lk_G1, cut, cuts]; rw [unguard (seg_T F hs _ fun q => Lk_G f c (7 * q + m)) fun h => ?_]
    --> ⊢ … = low_u o (b % 7) (↑m) s * ∑ q ∈ range (Lk_n 0), Lk_T 0 s (b / 7) q * Lk_G f c (7 * q + ↑m)
    · ring_sums
    --> h : ∑ q ∈ range (Lk_n 0), Lk_T 0 s (b / 7) q * Lk_G f c (7 * q + ↑m) ≠ 0
    --> ⊢ Lk_x (b / 7) 3 + 1 + Lk_qM ↑m = Lk_q c + Lk_qX s
    obtain ⟨q, -, x, y⟩ := term h
    --> q : ℕ;  x : Lk_T 0 s (b / 7) q ≠ 0;  y : Lk_G f c (7 * q + ↑m) ≠ 0
    simp only [charge F hs x, guard y]; simp only [Lk_q, dm]; /-> ⊢ Lk_x q 3 + Lk_qX s + Lk_qM ↑m = Lk_x q 3 + Lk_qM ↑m + Lk_qX s -/ ring
  --> h : ∑ m ∈ range 7, ∑ s ∈ range 4, low_u o (b % 7) m s * Lk_G1 f c (b / 7) m s ≠ 0
  --> ⊢ Lk_q b + 1 = Lk_q c + Lk_qX o
  obtain ⟨m, hm, h⟩ := exists_ne_zero_of_sum_ne_zero h
  --> m : ℕ;  hm : m ∈ range 7;  h : ∑ s ∈ range 4, low_u o (b % 7) m s * Lk_G1 f c (b / 7) m s ≠ 0
  obtain ⟨s, hs, x, y⟩ := term h
  --> s : ℕ;  hs : s < 4;  x : low_u o (b % 7) m s ≠ 0;  y : Lk_G1 f c (b / 7) m s ≠ 0
  have := (F.2.2.2.1.2.2 o ho (b % 7) (by omega) m (mem_range.1 hm) s hs).resolve_right x
  --> this : Lk_qM (b % 7) + Lk_qX s = Lk_qM m + Lk_qX o
  have := guard y
  --> this : Lk_x (b / 7) 3 + 1 + Lk_qM m = Lk_q c + Lk_qX s
  rw [Lk_q]; /-> ⊢ Lk_x (b / 7) 3 + Lk_qM (b % 7) + 1 = Lk_q c + Lk_qX o -/ omega

theorem G4_eq (b c) : ∑ s ∈ range 4, Lk_G4 f s b c = ∑ o ∈ range 4, ∑ d ∈ range (Lk_d 0), arrow o b d * Lk_G2 f d c o := by
  simp only [sum_d, arrow, dm, sum_mul]
  --> ⊢ ∑ s ∈ range 4, Lk_G4 f s b c = ∑ x ∈ range 4, ∑ x_1 ∈ range (Lk_n 0), ∑ x_2, ∑ x_3 ∈ range 4, Lk_T 0 x_3 (b / 7) x_1 * low_u x (b % 7) (↑x_2) x_3 * Lk_G2 f (7 * x_1 + ↑x_2) c x
  refine .symm (Rx.c4 fun s hs => ?_)
  --> s : ℕ;  hs : s ∈ range 4
  --> ⊢ ∑ a ∈ range 4, ∑ b_1 ∈ range (Lk_n 0), ∑ c_1, Lk_T 0 s (b / 7) b_1 * low_u a (b % 7) (↑c_1) s * Lk_G2 f (7 * b_1 + ↑c_1) c a = Lk_G4 f s b c
  rw [mem_range] at hs
  --> hs : s < 4
  have e (h : Lk_q b = Lk_q c) q : Lk_H3 f c (b % 7) s q = Lk_G3 f c (b % 7) s (Lk_lo (Lk_x (b / 7) 3 + 1 - Lk_qX s) + q) := by
    rw [Lk_H3, Lk_p, ← h, Lk_q]; congr 3; /-> ⊢ Lk_x (b / 7) 3 + Lk_qM (b % 7) + 1 - (Lk_qM (b % 7) + Lk_qX s) = Lk_x (b / 7) 3 + 1 - Lk_qX s -/ omega
  rw [Lk_G4, cuts.1, if_ctx_congr .rfl (fun h => Rx.c1 fun q _ => congrArg (_ * ·) (e h q)) fun _ => rfl, unguard (seg_T F hs _ (Lk_G3 f c _ s)) fun h => ?_]
  --> ⊢ … = ∑ q ∈ range (Lk_n 0), Lk_T 0 s (b / 7) q * Lk_G3 f c (b % 7) s q
  · refine Rx.c2 fun q _ => ?_
    --> q : ℕ;  x✝ : q ∈ range (Lk_n 0)
    --> ⊢ ∑ a ∈ range 4, ∑ c_1, Lk_T 0 s (b / 7) q * low_u a (b % 7) (↑c_1) s * Lk_G2 f (7 * q + ↑c_1) c a = …
    have e (h : Lk_q c + 1 = Lk_x q 3 + Lk_qM (b % 7) + Lk_qX s) : ∑ o ∈ range 4, ∑ n ∈ range 7, low_u o (b % 7) n s * Lk_H2 f (7 * q + n) (c / 7 - Lk_lo (Lk_x (c / 7) 3)) (c % 7) o =
        ∑ o ∈ range 4, ∑ n ∈ range 7, low_u o (b % 7) n s * Lk_G2 f (7 * q + n) c o := Rx.c1 fun o ho => Rx.c1 fun n hn => mul_eq_mul_left_iff.2 <|
      (F.2.2.2.1.2.2 o (mem_range.1 ho) (b % 7) (by omega) n (mem_range.1 hn) s hs).imp_left fun _ => by
        --> h : Lk_q c + 1 = Lk_x q 3 + Lk_qM (b % 7) + Lk_qX s;  o : ℕ;  ho : o ∈ range 4;  n : ℕ
        --> hn : n ∈ range 7;  x✝ : Lk_qM (b % 7) + Lk_qX s = Lk_qM n + Lk_qX o
        --> ⊢ Lk_H2 f (7 * q + n) (c / 7 - Lk_lo (Lk_x (c / 7) 3)) (c % 7) o = Lk_G2 f (7 * q + n) c o
        rw [Lk_H2, p_rank F (by simp only [Lk_q, dm q ⟨n, mem_range.1 hn⟩] at h ⊢; omega), Nat.div_add_mod]
    simp only [Lk_G3, cut, Lk_t3]
    --> ⊢ … = Lk_T 0 s (b / 7) q * if Lk_q c + 1 = Lk_x q 3 + Lk_qM (b % 7) + Lk_qX s then ∑ i ∈ range (Lk_nz 1 s (b % 7) 28), Lk_U 1 s (b % 7) (Lk_nx 1 s (b % 7) i) * Lk_H2 f (7 * q + Lk_nx 1 s (b % 7) i % 7) (c / 7 - Lk_lo (Lk_x (c / 7) 3)) (c % 7) (Lk_nx 1 s (b % 7) i / 7) else 0
    rw [if_ctx_congr .rfl (fun h => (nz 1 s _ fun x => Lk_H2 f (7 * q + x % 7) _ _ (x / 7)).trans <| (sum_dm 4 7 fun o n => low_u o (b % 7) n s * Lk_H2 f (7 * q + n) _ _ o).trans (e h)) fun _ => rfl, unguard rfl fun h => ?_]
    --> ⊢ … = Lk_T 0 s (b / 7) q * ∑ o ∈ range 4, ∑ n ∈ range 7, low_u o (b % 7) n s * Lk_G2 f (7 * q + n) c o
    · simp only [sum_range (n := 7)]; /-> ⊢ … = Lk_T 0 s (b / 7) q * ∑ x ∈ range 4, ∑ i, low_u x (b % 7) (↑i) s * Lk_G2 f (7 * q + ↑i) c x -/ ring_sums
    --> h : ∑ o ∈ range 4, ∑ n ∈ range 7, low_u o (b % 7) n s * Lk_G2 f (7 * q + n) c o ≠ 0
    --> ⊢ Lk_q c + 1 = Lk_x q 3 + Lk_qM (b % 7) + Lk_qX s
    obtain ⟨o, ho, h⟩ := exists_ne_zero_of_sum_ne_zero h
    --> o : ℕ;  ho : o ∈ range 4;  h : ∑ n ∈ range 7, low_u o (b % 7) n s * Lk_G2 f (7 * q + n) c o ≠ 0
    obtain ⟨m, hm, x, y⟩ := term h
    --> m : ℕ;  hm : m < 7;  x : low_u o (b % 7) m s ≠ 0;  y : Lk_G2 f (7 * q + m) c o ≠ 0
    have := (F.2.2.2.1.2.2 o (mem_range.1 ho) (b % 7) (by omega) m hm s hs).resolve_right x
    --> this : Lk_qM (b % 7) + Lk_qX s = Lk_qM m + Lk_qX o
    simp only [guard y]; simp only [Lk_q, dm q ⟨m, hm⟩]; /-> ⊢ Lk_x q 3 + Lk_qM m + Lk_qX o = Lk_x q 3 + Lk_qM (b % 7) + Lk_qX s -/ omega
  --> h : ∑ q ∈ range (Lk_n 0), Lk_T 0 s (b / 7) q * Lk_G3 f c (b % 7) s q ≠ 0  ⊢ Lk_q b = Lk_q c
  obtain ⟨q, -, x, y⟩ := term h
  --> q : ℕ;  x : Lk_T 0 s (b / 7) q ≠ 0;  y : Lk_G3 f c (b % 7) s q ≠ 0
  have := charge F hs x
  --> this : Lk_x (b / 7) 3 + 1 = Lk_x q 3 + Lk_qX s
  have := guard y
  --> this : Lk_q c + 1 = Lk_x q 3 + Lk_qM (b % 7) + Lk_qX s
  rw [Lk_q]; /-> ⊢ Lk_x (b / 7) 3 + Lk_qM (b % 7) = Lk_q c -/ omega

theorem flux_eq (b c) : Lk_flux f b c = ∑ o ∈ range 4, ∑ d ∈ range (Lk_d 1), Lk_g f (d / 7) * (arrow o c d * arrow o b d) := by
  simp only [sum_d, arrow, dm, sum_mul, mul_sum]
  --> ⊢ Lk_flux f b c = ∑ x ∈ range 4, ∑ x_1 ∈ range (Lk_n 1), ∑ x_2, ∑ x_3 ∈ range 4, ∑ x_4 ∈ range 4, Lk_g f x_1 * (Lk_T 0 x_4 (c / 7) x_1 * low_u x (c % 7) (↑x_2) x_4 * (Lk_T 0 x_3 (b / 7) x_1 * low_u x (b % 7) (↑x_2) x_3))
  refine .symm (Rx.c4 fun s hs => Rx.c4 fun t ht => ?_)
  --> s : ℕ;  hs : s ∈ range 4;  t : ℕ;  ht : t ∈ range 4
  --> ⊢ ∑ a ∈ range 4, ∑ b_1 ∈ range (Lk_n 1), ∑ c_1, Lk_g f b_1 * (Lk_T 0 t (c / 7) b_1 * low_u a (c % 7) (↑c_1) t * (Lk_T 0 s (b / 7) b_1 * low_u a (b % 7) (↑c_1) s)) = Lk_aa f s (b / 7) t (c / 7) * Lk_uu (b % 7) s (c % 7) t
  simp only [Lk_aa, Lk_Sg, cut, cuts, mul_right_comm _ (Lk_g ..)]; rw [unguard (seg_g F (mem_range.1 hs) ..) fun h => ?_]
  --> ⊢ … = (∑ q ∈ range (Lk_n 1), Lk_T 0 s (b / 7) q * Lk_T 0 t (c / 7) q * Lk_g f q) * Lk_uu (b % 7) s (c % 7) t
  · simp only [Lk_uu, cut, sum_range (n := 7)]; /-> ⊢ … = … * ∑ x ∈ range 4, ∑ i, low_u x (b % 7) (↑i) s * low_u x (c % 7) (↑i) t -/ ring_sums
  --> h : ∑ q ∈ range (Lk_n 1), Lk_T 0 s (b / 7) q * Lk_T 0 t (c / 7) q * Lk_g f q ≠ 0
  --> ⊢ Lk_x (b / 7) 3 + Lk_qX t = Lk_x (c / 7) 3 + Lk_qX s
  obtain ⟨q, -, x, -⟩ := term h
  --> q : ℕ;  x : Lk_T 0 s (b / 7) q * Lk_T 0 t (c / 7) q ≠ 0
  have := charge F (mem_range.1 hs) (left_ne_zero_of_mul x)
  --> this : Lk_x (b / 7) 3 + 1 = Lk_x q 3 + Lk_qX s
  have := charge F (mem_range.1 ht) (right_ne_zero_of_mul x)
  --> this : Lk_x (c / 7) 3 + 1 = Lk_x q 3 + Lk_qX t
  omega

theorem arrow_q {o b d} (ho : o ∈ range 4) (h : arrow o b d ≠ 0) : Lk_q b + 1 = Lk_q d + Lk_qX o := by
  obtain ⟨s, hs, x, y⟩ := term h
  --> s : ℕ;  hs : s < 4;  x : Lk_T 0 s (b / 7) (d / 7) ≠ 0;  y : low_u o (b % 7) (d % 7) s ≠ 0
  have := charge F hs x
  --> this : Lk_x (b / 7) 3 + 1 = Lk_x (d / 7) 3 + Lk_qX s
  have := (F.2.2.2.1.2.2 o (mem_range.1 ho) (b % 7) (by omega) (d % 7) (by omega) s hs).resolve_right y
  --> this : Lk_qM (b % 7) + Lk_qX s = Lk_qM (d % 7) + Lk_qX o
  rw [Lk_q, Lk_q]; /-> ⊢ Lk_x (b / 7) 3 + Lk_qM (b % 7) + 1 = Lk_x (d / 7) 3 + Lk_qM (d % 7) + Lk_qX o -/ omega

theorem F0_symm (b c) : Lk_F0 f b c = Lk_F0 f c b := by
  have G b c : Lk_G f b c = Lk_G f c b := if_congr eq_comm (by rw [cut, cut, div_right_comm, min_comm, Rx.c1 fun _ _ => mul_comm ..]; congr 1; clear F; grind) rfl
  simp only [Lk_F0, G4_eq F, flux_eq F]
  congr 1; swap; /-> ⊢ (if b = c then Lk_s f (Lk_c (b / 7)) else 0) = if c = b then Lk_s f (Lk_c (c / 7)) else 0 -/ · clear F G; grind
  --> ⊢ Lk_ab f 0 * ∑ o ∈ range 4, ∑ d ∈ range (Lk_d 0), arrow o c d * Lk_G2 f d b o + Lk_ab f 1 * ∑ o ∈ range 4, ∑ d ∈ range (Lk_d 1), Lk_g (f / 2) (d / 7) * (arrow o c d * arrow o b d) = Lk_ab f 0 * ∑ o ∈ range 4, ∑ d ∈ range (Lk_d 0), arrow o b d * Lk_G2 f d c o + Lk_ab f 1 * ∑ o ∈ range 4, ∑ d ∈ range (Lk_d 1), Lk_g (f / 2) (d / 7) * (arrow o b d * arrow o c d)
  congr 2 <;> refine Rx.c1 fun o ho => ?_
  --> o : ℕ;  ho : o ∈ range 4
  --> ⊢ ∑ d ∈ range (Lk_d 0), arrow o c d * Lk_G2 f d b o = ∑ d ∈ range (Lk_d 0), arrow o b d * Lk_G2 f d c o
  · simp only [G2_eq F (mem_range.1 ho), mul_sum]
    --> ⊢ ∑ x ∈ range (Lk_d 0), ∑ i ∈ range (Lk_d 0), arrow o c x * (arrow o b i * Lk_G f x i) = ∑ x ∈ range (Lk_d 0), ∑ i ∈ range (Lk_d 0), arrow o b x * (arrow o c i * Lk_G f x i)
    exact Rx.c2 fun _ _ => Rx.c1 fun _ _ => by rw [G, mul_left_comm]
  --> o : ℕ;  ho : o ∈ range 4
  --> ⊢ ∑ d ∈ range (Lk_d 1), Lk_g (f / 2) (d / 7) * (arrow o c d * arrow o b d) = ∑ d ∈ range (Lk_d 1), Lk_g (f / 2) (d / 7) * (arrow o b d * arrow o c d)
  · exact Rx.c1 fun _ _ => by ring

theorem F_if (b c) : Lk_F f b c = if Lk_q b = Lk_q c then Lk_F0 f b c else 0 := by
  obtain h | h := le_total b c <;> simp [Lk_F, Lk_F1, h, F0_symm F c b, eq_comm]

theorem F_eq : Lk_F f = Lk_F0 f := funext₂ fun b c => (F_if F b c).trans <| ite_eq_left_iff.2 fun n => by
  --> ⊢ 0 = Lk_F0 f b c
  have : Lk_flux (f / 2) b c = 0 := (flux_eq F ..).trans <| sum_eq_zero fun o ho => sum_eq_zero fun d _ => mul_eq_zero_of_right _ <| by_contra fun h =>
    n (Nat.succ.inj ((arrow_q F ho (right_ne_zero_of_mul h)).trans (arrow_q F ho (left_ne_zero_of_mul h)).symm))
  simp [Lk_F0, Lk_G4, Ne.symm n, this, ne_of_apply_ne _ n]

theorem psd_M (f) (hf : f < 4) (x) : 0 ≤ quad (fun b c => Lk_M f b c) x := by
  obtain ⟨p, k, -⟩ := F.2.2.2.2.1
  --> p : ∀ z < 96, psd (Lk_cnt (z / 4) (Lk_d 0)) fun i j => Lk_M (z % 4) (Lk_nth (z / 4) i) (Lk_nth (z / 4) j)
  --> k : ∀ b < Lk_d 0, Lk_q b < 24 ∧ (Lk_q b = Lk_q0 ∨ Lk_O b = 0 ∧ Lk_V b = 0)
  refine Dress.psd_blocks Lk_q (Lk_M f) Lk_cnt Lk_nth (fun z hz => by simpa only [show (4 * z + f) / 4 = z ∧ (4 * z + f) % 4 = f by omega] using p (4 * z + f) (by omega))
    (fun b hb => ⟨(k b hb).1, fun c hc => or_iff_not_imp_left.2 fun n => ?_⟩) rfl rfl x
  --> b : ℕ;  hb : b < Lk_d 0;  c : ℕ;  hc : c < Lk_d 0;  n : ¬Lk_q b = Lk_q c  ⊢ Lk_M f b c = 0
  suffices (Lk_Fv f b - Lk_vFv f * Lk_O b) * Lk_O c = 0 by simp only [Lk_M, this]; /-> this : (Lk_Fv f b - Lk_vFv f * Lk_O b) * Lk_O c = 0  ⊢ (if f < 3 then Lk_G f b c - Lk_F f b c + 0 else (if b = c then Lk_hi (Lk_c (b / 7)) else 0) - Lk_G 1 b c) = 0 -/ simp [Lk_G, F_if F, n, ne_of_apply_ne _ n]
  refine (k c hc).2.elim (fun e => ?_) (mul_eq_zero_of_right _ ·.1)
  --> e : Lk_q c = Lk_q0
  rw [e] at n
  --> n : ¬Lk_q b = Lk_q0
  rw [((k b hb).2.resolve_left n).1, Lk_Fv, sum_eq_zero fun d hd => ?_]; /-> ⊢ (0 - Lk_vFv f * 0) * Lk_O c = 0 -/ · simp
  --> d : ℕ;  hd : d ∈ range (Lk_d 0)  ⊢ (Lk_F f b d + Lk_F f d b) * Lk_V d = 0
  obtain h | h := (k d (mem_range.1 hd)).2 <;> simp [F_if F, h, n, Ne.symm n]

theorem quad_F (x : ℕ → ℝ) : quad (Lk_F f) x = ∑ o ∈ range 4,
    (Lk_ab f 0 * quad (Lk_G f) (fun d => ∑ b ∈ range (Lk_d 0), x b * arrow o b d) +
      Lk_ab f 1 * ∑ d ∈ range (Lk_d 1), Lk_g (f / 2) (d / 7) * (∑ b ∈ range (Lk_d 0), x b * arrow o b d) ^ 2) +
    ∑ b ∈ range (Lk_d 0), Lk_s f (Lk_c (b / 7)) * x b ^ 2 := by
  rw [F_eq F]; unfold Lk_F0
  --> ⊢ quad (fun b c => Lk_ab f 0 * ∑ s ∈ range 4, Lk_G4 f s c b + Lk_ab f 1 * Lk_flux (f / 2) b c + if b = c then Lk_s f (Lk_c (b / 7)) else 0) x = …
  simp only [quad_lin, quad_mul, quad_diag, G4_eq F, flux_eq F, sum_add_distrib, ← mul_sum]
  congr 3 <;> simp only [quad, sq, mul_sum, sum_mul] <;> refine Rx.c3 fun o ho => ?_
  --> o : ℕ;  ho : o ∈ range 4
  --> ⊢ ∑ a ∈ range (Lk_d 0), ∑ b ∈ range (Lk_d 0), ∑ i ∈ range (Lk_d 0), x a * (arrow o b i * Lk_G2 f i a o) * x b = ∑ x_1 ∈ range (Lk_d 0), ∑ x_2 ∈ range (Lk_d 0), ∑ x_3 ∈ range (Lk_d 0), ∑ i ∈ range (Lk_d 0), x i * arrow o i x_1 * Lk_G f x_1 x_2 * (x x_3 * arrow o x_3 x_2)
  · simp only [G2_eq F (mem_range.1 ho), mul_sum, sum_mul]
    --> ⊢ ∑ x_1 ∈ range (Lk_d 0), ∑ x_2 ∈ range (Lk_d 0), ∑ x_3 ∈ range (Lk_d 0), ∑ i ∈ range (Lk_d 0), x x_1 * (arrow o x_2 x_3 * (arrow o x_1 i * Lk_G f x_3 i)) * x x_2 = …
    exact Rx.c3 fun _ _ => Rx.c3 fun _ _ => Rx.c1 fun _ _ => Rx.c1 fun _ _ => by ring
  --> o : ℕ;  ho : o ∈ range 4
  --> ⊢ ∑ a ∈ range (Lk_d 0), ∑ b ∈ range (Lk_d 0), ∑ i ∈ range (Lk_d 1), x a * (Lk_g (f / 2) (i / 7) * (arrow o b i * arrow o a i)) * x b = ∑ x_1 ∈ range (Lk_d 1), ∑ x_2 ∈ range (Lk_d 0), ∑ i ∈ range (Lk_d 0), Lk_g (f / 2) (x_1 / 7) * (x i * arrow o i x_1 * (x x_2 * arrow o x_2 x_1))
  · ring_sums

theorem val_eq (k t w) : Lk_val f k t w = Lk_a k * quad (Lk_G f) (Lk_y t w) +
    Lk_b k * (∑ b ∈ range (Lk_d 1), Lk_g (f / 2) (b / 7) * Lk_y t w b ^ 2 + 4 * Lk_far (f / 2) t w) := by
  simp only [Lk_val_eq, Lk_val.seg, Lk_val.y, cut]
  refine congrArg (_ * · + _) (Rx.c1 fun b _ => .symm ?_)
  --> b : ℕ;  x✝ : b ∈ range (Lk_d 0)
  --> ⊢ ∑ c ∈ range (Lk_d 0), Lk_y t w b * Lk_G f b c * Lk_y t w c = if w ≠ 0 ∧ ∑ m ∈ range 7, ∑ x ∈ range 4, |Lk_K t (b / 7) m x * Lk_C t w m x (b % 7)| = 0 then 0 else Lk_y t w b * ∑ m ∈ range 7, ∑ x ∈ range (Lk_len (Lk_q b - Lk_qM m)), Lk_G f b (7 * (Lk_lo (Lk_q b - Lk_qM m) + x) + m) * Lk_y t w (7 * (Lk_lo (Lk_q b - Lk_qM m) + x) + m)
  refine .trans ?_ (ite_eq_right_iff.2 fun h => (mul_eq_zero_of_left ?_ _).symm).symm; swap
  --> h : w ≠ 0 ∧ ∑ m ∈ range 7, ∑ x ∈ range 4, |Lk_K t (b / 7) m x * Lk_C t w m x (b % 7)| = 0
  --> ⊢ Lk_y t w b = 0
  · have := abs_nonpos_iff.1 ((abs_sum_le_sum_abs ..).trans ((sum_le_sum fun _ _ => abs_sum_le_sum_abs ..).trans_eq h.2))
    --> this : ∑ i ∈ range 7, ∑ i_1 ∈ range 4, Lk_K t (b / 7) i i_1 * Lk_C t w i i_1 (b % 7) = 0
    rw [Lk_y, this, Lk_beta, if_neg h.1]; /-> ⊢ 0 - 0 * Lk_V b = 0 -/ simp
  --> ⊢ ∑ c ∈ range (Lk_d 0), Lk_y t w b * Lk_G f b c * Lk_y t w c = Lk_y t w b * ∑ m ∈ range 7, ∑ x ∈ range (Lk_len (Lk_q b - Lk_qM m)), Lk_G f b (7 * (Lk_lo (Lk_q b - Lk_qM m) + x) + m) * Lk_y t w (7 * (Lk_lo (Lk_q b - Lk_qM m) + x) + m)
  simp only [mul_assoc, ← mul_sum, sum_d, sum_range (n := 7)]
  --> ⊢ Lk_y t w b * ∑ p ∈ range (Lk_n 0), ∑ m, Lk_G f b (7 * p + ↑m) * Lk_y t w (7 * p + ↑m) = Lk_y t w b * ∑ i, ∑ x ∈ range (Lk_len (Lk_q b - Lk_qM ↑i)), Lk_G f b (7 * (Lk_lo (Lk_q b - Lk_qM ↑i) + x) + ↑i) * Lk_y t w (7 * (Lk_lo (Lk_q b - Lk_qM ↑i) + x) + ↑i)
  refine congrArg _ (Rx.c2 fun m _ => (seg F _ (fun q => Lk_G f b (7 * q + m) * Lk_y t w (7 * q + m)) fun q h => ?_).symm)
  --> m : M;  x✝ : m ∈ univ;  q : ℕ;  h : Lk_G f b (7 * q + ↑m) * Lk_y t w (7 * q + ↑m) ≠ 0
  --> ⊢ Lk_x q 3 = Lk_q b - Lk_qM ↑m
  rw [guard (left_ne_zero_of_mul h)]; simp only [Lk_q, dm]; /-> ⊢ Lk_x q 3 = Lk_x q 3 + Lk_qM ↑m - Lk_qM ↑m -/ omega

end
end Kag.Inst.Leak
end

section -- Leak.Cert
/-! Rows known up to an error, and the maximum principle for `Lk_G`. -/
namespace Kag.Inst.Leak
noncomputable section
open Finset Matrix Numerics Ten
open Dress (qf nsq CS s1 s2 s3 s4 plus qf_plus lowU)
open scoped Kag.Rx MatrixOrder
set_option maxHeartbeats 400000

variable {R : Type} [Fintype R] (F : FactsLeak) (h : Ok) {α : X → Form V} (x : Exact α) {l f g t w : ℕ} {γ τ : ℕ → ℝ} {ε : ℝ}
  {G H : Form (V × M)} {y : V × M → ℝ} {Y : ℕ → ℝ}

def om : V × M → ℝ := vac M 0
def vv : V × M → ℝ := (rv vL ⬝ᵥ om)⁻¹ • rv vL
def left (α : X → Form V) : Flow (V × M) := ⟨flow α (regL lowU), vv, om⟩

def ws (γ : ℕ → ℝ) (y : V × R → ℝ) : ℝ := ∑ b, γ (cl b.1) * y b ^ 2
def hit (r : V × M → ℝ) (T : X → Form V) (c : V × M × X) : ℝ := ∑ b, r (b, c.2.1) * T c.2.2 b c.1
def mix (t w : ℕ) (k : V × M × X → ℝ) (c : V × M) : ℝ := ∑ b : M × X, k (c.1, b) * Lk_C t w b.1 b.2 c.2
def nC (t w : ℕ) : ℝ := ∑ m ∈ range 7, ∑ x ∈ range 4, ∑ n ∈ range 7, Lk_C t w m x n ^ 2

def Row (g : ℕ) (y : V × M → ℝ) (Y : ℕ → ℝ) (ε : ℝ) : Prop := ∃ z, z ∘ el F = Y ∧ ws (Lk_gam g) (y - keep 1 z) ≤ ε

def Dom (f : ℕ) (G : Form (V × M)) (t : ℝ) : Prop := ∀ z, qf G (keep 0 z) ≤ t * quad (Lk_G f) (z ∘ el F)

theorem ws_nn (p : ∀ b : V, 0 ≤ γ (cl b)) (y : V × R → ℝ) : 0 ≤ ws γ y := sum_nonneg fun _ _ => mul_nonneg (p _) (sq_nonneg _)

theorem le_ws (l : G ≤ diagonal (γ <| cl ·.1)) (y) : qf G y ≤ ws γ y := (qf_mono l y).trans (diag_qf ..).le

theorem flow_eq (r o) : r ᵥ* flow α (regL lowU) o = mix 3 o (hit r α) := by
  ext c; simp only [vecMul, dotProduct, Dress.flow_apply, mix, hit, Fintype.sum_prod_type, Lk_C, reduceIte, regL, lowU, of_apply]
  --> c : V × Fin 7
  --> ⊢ ∑ x, ∑ x_1, r (x, x_1) * ∑ x_2, α x_2 x c.1 * low_u ↑o ↑x_1 ↑c.2 ↑x_2 = ∑ x, ∑ x_1, (∑ x_2, r (x_2, x) * α x_1 x_2 c.1) * low_u ↑o ↑x ↑c.2 ↑x_1
  ring_sums

theorem mix_le (p : ∀ b : V, 0 ≤ γ (cl b)) (k k') : ws γ (mix t w k - keep 1 (mix t w k')) ≤ nC t w * ws γ (k - keep 1 k') := by
  refine (sum_le_sum fun c _ => mul_le_mul_of_nonneg_left ((Dress.cs_dot (fun b => (k - keep 1 k') (c.1, b))
    fun b => Lk_C t w b.1 b.2 c.2).mono ?_ le_rfl le_rfl).3 (p _)).trans_eq ?_
  --> c : V × M;  x✝ : c ∈ univ
  --> ⊢ (mix t w k - keep 1 (mix t w k')) c = (fun b => (k - keep 1 k') (c.1, b)) ⬝ᵥ fun b => Lk_C t w ↑b.1 ↑b.2 ↑c.2
  · by_cases e : In 1 c.1 <;> simp [keep, mix, dotProduct, e, sub_mul]
  --> ⊢ ∑ i, γ (cl i.1) * ((nsq fun b => (k - keep 1 k') (i.1, b)) * nsq fun b => Lk_C t w ↑b.1 ↑b.2 ↑i.2) = nC t w * ws γ (k - keep 1 k')
  · simp only [nsq, ws, nC, sum_range, Fintype.sum_prod_type, mul_sum, sum_mul]
    --> ⊢ ∑ x, ∑ x_1, ∑ x_2, ∑ x_3, ∑ x_4, ∑ x_5, γ (cl x) * ((k - keep 1 k') (x, x_4, x_5) ^ 2 * Lk_C t w ↑x_2 ↑x_3 ↑x_1 ^ 2) = ∑ x, ∑ x_1, ∑ x_2, ∑ x_3, ∑ x_4, ∑ i, Lk_C t w ↑x_3 ↑x_4 ↑i ^ 2 * (γ (cl x) * (k - keep 1 k') (x, x_1, x_2) ^ 2)
    exact s1 fun _ => s4 fun _ => s4 fun _ => s2 fun _ => s2 fun _ => s1 fun _ => by ring

theorem hit_le (p : ∀ b : V, 0 ≤ γ (cl b)) (q : ∀ b : V, 0 < τ (cl b)) (r T T') : ws γ (hit r T - keep 1 (hit (keep l r) T')) ≤
    (∑ x, ∑ b, ∑ c, γ (cl c) / τ (cl b) * (Lk_out l (cl b) (cl c) * T' x b c + (T - T') x b c) ^ 2) * ws τ r := by
  refine (sum_le_sum fun c _ => mul_le_mul_of_nonneg_left ((CS.sum fun b => (Dress.cs_mul (r (b, c.2.1))
    (Lk_out l (cl b) (cl c.1) * T' c.2.2 b c.1 + (T - T') c.2.2 b c.1)).scale (q b)).mono ?_ le_rfl le_rfl).3 (p _)).trans_eq ?_
  --> c : V × M × X;  x✝ : c ∈ univ
  --> ⊢ … c = ∑ i, r (i, c.2.1) * (Lk_out l (cl i) (cl c.1) * T' c.2.2 i c.1 + (T - T') c.2.2 i c.1)
  · by_cases e : In 1 c.1 <;> simp [keep, hit, Lk_out, e]
    --> e : In 1 c.1
    --> ⊢ (∑ b, r (b, c.2.1) * T c.2.2 b c.1 - ∑ x, if Lk_lev (cl x) ≤ l then r (x, c.2.1) * T' c.2.2 x c.1 else 0) = ∑ x, r (x, c.2.1) * ((if Lk_lev (cl x) ≤ l then 0 else T' c.2.2 x c.1) + (T c.2.2 x c.1 - T' c.2.2 x c.1))
    rw [← sum_sub_distrib]; /-> ⊢ ∑ x, (r (x, c.2.1) * T c.2.2 x c.1 - …) = … -/ exact s1 fun _ => by split <;> ring
  --> ⊢ ∑ i, γ (cl i.1) * ((∑ i_1, τ (cl i_1) * r (i_1, i.2.1) ^ 2) * ∑ i_1, (τ (cl i_1))⁻¹ * (Lk_out l (cl i_1) (cl i.1) * T' i.2.2 i_1 i.1 + (T - T') i.2.2 i_1 i.1) ^ 2) = …
  · simp only [ws, Fintype.sum_prod_type, mul_sum, sum_mul]
    --> ⊢ ∑ x, ∑ x_1, ∑ x_2, ∑ x_3, ∑ x_4, γ (cl x) * (τ (cl x_4) * r (x_4, x_1) ^ 2 * ((τ (cl x_3))⁻¹ * (Lk_out l (cl x_3) (cl x) * T' x_2 x_3 x + (T - T') x_2 x_3 x) ^ 2)) = ∑ x, ∑ x_1, ∑ x_2, ∑ x_3, ∑ i, γ (cl i) / τ (cl x_3) * (Lk_out l (cl x_3) (cl i) * T' x_2 x_3 i + (T - T') x_2 x_3 i) ^ 2 * (τ (cl x) * r (x, x_1) ^ 2)
    exact Dress.s5 fun _ => s2 fun _ => s2 fun _ => s2 fun _ => s1 fun _ => by ring

theorem om_pt (p m) : om (pt F p, m) = Lk_om p m := rfl

include F in
theorem keep_rv {R : Type} [Enum R] (t) (ht : t < 2 ∧ dim R = 7 + 21 * t) :
    keep (R := R) 1 (rv (ten (16 + 2 * t))) = rv (ten (16 + 2 * t)) := funext fun b => ite_eq_left_iff.2 fun n =>
  have ⟨x, y, z⟩ := mem_sp.1 b.1.2
  ((F.2.1 _ x _ y _ z).2.resolve_left n t ht.1 _ (ht.2 ▸ code_lt _)).symm

include F in
theorem v_zero {b} (n : ¬In 1 b.1) : vv b = 0 :=
  mul_eq_zero_of_right _ ((congrFun (keep_rv F 0 (by decide)) b).symm.trans (if_neg n))

theorem ws_keep (z) (hl : l < 2 := by decide) : ws γ (keep l z) = ∑ b ∈ range (Lk_d l), γ (Lk_c (b / 7)) * (z ∘ el F) b ^ 2 :=
  ((sum_el F (fun b => γ (cl b.1) * z b ^ 2) hl).trans (by simp [ws, keep])).symm

theorem dot_keep (z) (hl : l < 2 := by decide) : keep l z ⬝ᵥ om = ∑ b ∈ range (Lk_d l), (z ∘ el F) b * Lk_O b :=
  ((sum_el F (z * om) hl).trans (by simp [dotProduct, keep])).symm

include h

theorem v_pt (p m) : vv (pt F p, m) = Lk_v p m := by
  rw [Lk_v, Lk_one, ← vomL h.c.ten, ← inv_mul_eq_div, vv, dotProduct, Fintype.sum_prod_type_right]; /-> ⊢ ((∑ y, ∑ x, rv vL (x, y) * om (x, y))⁻¹ • rv vL) (pt F p, m) = (∑ x, ∑ b, vL x () b * omL x b ())⁻¹ * Lk_row 16 (↑m) p -/ rfl

theorem v_el : vv ∘ el F = Lk_V := funext fun _ => v_pt F h ..

include F

theorem ws_v (γ) : ws γ vv = ∑ b ∈ range (Lk_d 1), γ (Lk_c (b / 7)) * Lk_V b ^ 2 := by
  rw [← v_el F h, ← ws_keep F _]; /-> ⊢ ws γ vv = ws γ (keep 1 vv) -/ exact congrArg _ (funext fun _ => (ite_eq_left_iff.2 fun n => (v_zero F n).symm).symm)

theorem gam_nn (hg : g < 2) (b : V) : 0 ≤ Lk_gam g (cl b) := ((F.2.2.1 g hg 0 two_pos).2.1 _ (h.cl_n b)).2.1.le

include x in
theorem far_a (hg : g < 2) (hl : l < 2) (r) : ws (Lk_gam g) (hit r α - keep 1 (hit (keep l r) a)) ≤ ws (Lk_tau g l) r := by
  obtain ⟨d0, k, m⟩ := F.2.2.1 g hg l hl
  --> d0 : 0 < Lk_da g
  --> k : ∀ c < I_n, 0 < Lk_tau g l c ∧ 0 < Lk_gam g c ∧ ∀ b < I_n, Lk_da g * (Lk_gam g c / Lk_tau g l b) ≤ 2e-3 * (1 / (I_A b * (1 / √(Lk_gam g c)))) ^ 2
  --> m : ∑ c ∈ range I_n, ∑ b ∈ range I_n, |Lk_out l b c * (Lk_gam g c / Lk_tau g l b)| * Tn_maj 1 b c ^ 2 ≤ 0.79
  replace k (b : V) := k _ (h.cl_n b)
  --> k : ∀ (b : V), 0 < Lk_tau g l (cl b) ∧ 0 < Lk_gam g (cl b) ∧ ∀ b_1 < I_n, Lk_da g * (Lk_gam g (cl b) / Lk_tau g l b_1) ≤ 2e-3 * (1 / (I_A b_1 * (1 / √(Lk_gam g (cl b))))) ^ 2
  refine (hit_le (gam_nn F h hg) (k · |>.1) ..).trans (mul_le_of_le_one_left (ws_nn (k · |>.1.le) r) ?_)
  --> ⊢ ∑ x, ∑ b, ∑ c, Lk_gam g (cl c) / Lk_tau g l (cl b) * (Lk_out l (cl b) (cl c) * a x b c + (α - a) x b c) ^ 2 ≤ 1
  replace m := (h.maj_le (Θ := X) (W := V) (W' := V) 1 _ (by decide)).trans m
  --> m : ∑ x, ∑ b, ∑ c, Lk_out l (cl b) (cl c) * (Lk_gam g (cl c) / Lk_tau g l (cl b)) * ten 1 x b c ^ 2 ≤ 0.79
  have e := div_le_one_of_le₀ (x.err fun c => 1 / √(Lk_gam g c)) d0.le
  --> e : (∑ x, ∑ b, ∑ c, (I_A (cl b) * (1 / √(Lk_gam g (cl c))))⁻¹ ^ 2 * (α - a) x b c ^ 2) / ∑ c ∈ range I_n, I_acol c / (1 / √(Lk_gam g c)) ^ 2 ≤ 1
  refine le_trans ?_ (show 1.01 * 0.79 + 0.202 * 1 ≤ (1 : ℝ) by norm_num)
  --> ⊢ … ≤ 1.01 * 0.79 + 0.202 * 1
  grw [← m, ← e, ← Lk_da]; simp only [sum_div, mul_sum, ← sum_add_distrib]
  --> ⊢ … ≤ ∑ x, ∑ x_1, ∑ x_2, (1.01 * (Lk_out l (cl x_1) (cl x_2) * (Lk_gam g (cl x_2) / Lk_tau g l (cl x_1)) * ten 1 x x_1 x_2 ^ 2) + 0.202 * ((I_A (cl x_1) * (1 / √(Lk_gam g (cl x_2))))⁻¹ ^ 2 * (α - a) x x_1 x_2 ^ 2 / Lk_da g))
  gcongr with s _ b _ c
  --> s : X;  a✝² : s ∈ univ;  b : V;  a✝¹ : b ∈ univ;  c : V;  a✝ : c ∈ univ
  --> ⊢ Lk_gam g (cl c) / Lk_tau g l (cl b) * (Lk_out l (cl b) (cl c) * a s b c + (α - a) s b c) ^ 2 ≤ 1.01 * (Lk_out l (cl b) (cl c) * (Lk_gam g (cl c) / Lk_tau g l (cl b)) * ten 1 s b c ^ 2) + 0.202 * ((I_A (cl b) * (1 / √(Lk_gam g (cl c))))⁻¹ ^ 2 * (α - a) s b c ^ 2 / Lk_da g)
  have := gam_nn F h hg c
  --> this : 0 ≤ Lk_gam g (cl c)
  have := (k b).1
  --> this : 0 < Lk_tau g l (cl b)
  have n := (le_div_iff₀' d0).2 ((k c).2.2 _ (h.cl_n b))
  --> n : Lk_gam g (cl c) / Lk_tau g l (cl b) ≤ 2e-3 * (1 / (I_A (cl b) * (1 / √(Lk_gam g (cl c))))) ^ 2 / Lk_da g
  grw [Dress.peter (a := 1.01) (b := 101) (by constructor <;> norm_num), mul_pow, show Lk_out .. ^ 2 = Lk_out l (cl b) (cl c) by simp [Lk_out]]
  --> ⊢ Lk_gam g (cl c) / Lk_tau g l (cl b) * (1.01 * (Lk_out l (cl b) (cl c) * a s b c ^ 2) + 101 * (α - a) s b c ^ 2) ≤ …
  unfold a; /-> ⊢ Lk_gam g (cl c) / Lk_tau g l (cl b) * (1.01 * (Lk_out l (cl b) (cl c) * ten 1 s b c ^ 2) + 101 * (α - ten 1) s b c ^ 2) ≤ … + 0.202 * (… * (α - ten 1) s b c ^ 2 / Lk_da g) -/ linear_combination 101 * (α - ten 1 : X → Form V) s b c ^ 2 * n

theorem far_K {T} (e : T = K ∨ T = (transpose ∘ K)) : ws (Lk_gam 0) (hit om T - keep 1 (hit (keep 1 om) T)) ≤ Lk_dK := by
  refine (hit_le (τ := 1) (gam_nn F h two_pos) (fun _ => one_pos) ..).trans <| mul_le_mul
    ((h.maj_le (Θ := X) (W := V) (W' := V) 2 _ (by decide)).trans_eq' (s1 fun s => ?_))
    ((pow_le_pow_left₀ (nrm_nn omL) (h.nrm_ten 15 (by decide)) 2).trans_eq' ((nsq_cv _).symm.trans (s1 fun _ => (one_mul _).symm)))
    (ws_nn (by simp) _) (by positivity)
  --> s : X
  --> ⊢ ∑ b, ∑ c, Lk_out 1 (cl b) (cl c) * low_par 14 * ten 2 s b c ^ 2 = ∑ b, ∑ c, Lk_gam 0 (cl c) / 1 (cl b) * (Lk_out 1 (cl b) (cl c) * T s b c + (T - T) s b c) ^ 2
  obtain rfl | rfl := e
  --> ⊢ … = ∑ b, ∑ c, Lk_gam 0 (cl c) / 1 (cl b) * (Lk_out 1 (cl b) (cl c) * K s b c + (K - K) s b c) ^ 2
  · simp [Lk_out, Lk_gam, K]
  --> ⊢ … = ∑ b, ∑ c, Lk_gam 0 (cl c) / 1 (cl b) * (Lk_out 1 (cl b) (cl c) * (transpose ∘ K) s b c + (transpose ∘ K - transpose ∘ K) s b c) ^ 2
  · rw [sum_comm]; /-> ⊢ ∑ y, ∑ x, Lk_out 1 (cl x) (cl y) * low_par 14 * ten 2 s x y ^ 2 = … -/ simp [Lk_out, Lk_gam, K, and_comm]

def src (α : X → Form V) : Fin 4 → V × M × X → ℝ := ![rv vR, hit om K, hit om (transpose ∘ K), hit vv α]

include x in
theorem row (hg : g < 2) (t : Fin 4) (e : g = 0 ∨ t = 3) (w) :
    Row F g (mix t w (src α t) - Lk_beta t w • vv) (Lk_y t w) (Lk_far g t w) := by
  obtain ⟨k, l, e⟩ : ∃ k, ws (Lk_gam g) (src α t - keep 1 k) ≤ Lk_err g t ∧ ∀ p (m : M) (s : X), k (pt F p, m, s) = Lk_K t p m s := by
    have k r T c : hit (keep 1 r) T c = ∑ q ∈ range (Lk_n 1), r (pt F q, c.2.1) * T c.2.2 (pt F q) c.1 :=
      .trans (by simp [hit, keep]) (sum_pt F (fun b => r (b, _) * T _ b _) one_lt_two).symm
    obtain rfl | ⟨rfl, rfl | rfl | rfl⟩ : t = 3 ∨ g = 0 ∧ (t = 0 ∨ t = 1 ∨ t = 2) := by omega
    --> ⊢ ∃ k, ws (Lk_gam g) (src α 3 - keep 1 k) ≤ Lk_err g ↑3 ∧ ∀ (p : ℕ) (m : M) (s : X), k (pt F p, m, s) = Lk_K (↑3) p ↑m ↑s
    · exact ⟨_, (far_a F h x hg one_lt_two _).trans (ws_v F h _).le, fun _ _ _ => by simp only [k, v_pt F h, Lk_K, T_eq]; /-> x✝¹ : M;  x✝ : X  ⊢ (long) -/ rfl⟩
    --> ⊢ ∃ k, ws (Lk_gam 0) (src α 0 - keep 1 k) ≤ Lk_err 0 ↑0 ∧ ∀ (p : ℕ) (m : M) (s : X), k (pt F p, m, s) = Lk_K (↑0) p ↑m ↑s
    · exact ⟨rv vR, by simp [src, vR, keep_rv (R := M × X) F 1 (by decide), ws, Lk_err], fun _ _ _ => rfl⟩
    --> ⊢ ∃ k, ws (Lk_gam 0) (src α 1 - keep 1 k) ≤ Lk_err 0 ↑1 ∧ ∀ (p : ℕ) (m : M) (s : X), k (pt F p, m, s) = Lk_K (↑1) p ↑m ↑s
    exacts [⟨_, far_K F h (.inl rfl), fun _ _ _ => by simp only [Lk_K, T_eq]; exact k ..⟩, ⟨_, far_K F h (.inr rfl), fun _ _ _ => by simp only [Lk_K, T_eq]; /-> e : 0 = 0 ∨ 2 = 3;  x✝¹ : M;  x✝ : X  ⊢ (long) -/ exact k ..⟩]
  refine ⟨mix t w k - Lk_beta t w • vv, funext fun b => ?_,
    ((mix_le (gam_nn F h hg) ..).trans (mul_le_mul_of_nonneg_left l (by unfold nC; positivity))).trans_eq' (congrArg _ (funext fun b => ?_))⟩
  --> b : ℕ  ⊢ ((mix (↑t) w k - Lk_beta (↑t) w • vv) ∘ el F) b = Lk_y (↑t) w b
  · simp [mix, el, Fintype.sum_prod_type, e, v_pt F h, Lk_y, sum_range, Lk_V]
  --> b : V × M
  --> ⊢ (mix (↑t) w (src α t) - keep 1 (mix (↑t) w k)) b = (mix (↑t) w (src α t) - Lk_beta (↑t) w • vv - keep 1 (mix (↑t) w k - Lk_beta (↑t) w • vv)) b
  · by_cases n : In 1 b.1 <;> simp [keep, n, v_zero F]

omit h in
theorem Row.le (r : Row F (f / 2) y Y ε) (g : 0 ≤ G) (l : G ≤ diagonal (Lk_gam (f / 2) <| cl ·.1)) {t} (d : Dom F f G t) (k) :
    qf G y ≤ Lk_a k * (t * quad (Lk_G f) Y) + Lk_b k * (∑ b ∈ range (Lk_d 1), Lk_g (f / 2) (b / 7) * Y b ^ 2 + 4 * ε) := by
  obtain ⟨z, rfl, e⟩ := r
  --> z : V × M → ℝ;  e : ws (Lk_gam (f / 2)) (y - keep 1 z) ≤ ε
  --> ⊢ qf G y ≤ Lk_a k * (t * quad (Lk_G f) (z ∘ el F)) + Lk_b k * (∑ b ∈ range (Lk_d 1), Lk_g (f / 2) (b / 7) * (z ∘ el F) b ^ 2 + 4 * ε)
  have m : ws (Lk_gam (f / 2)) (keep 1 z - keep 0 z) = ∑ b ∈ range (Lk_d 1), Lk_g (f / 2) (b / 7) * (z ∘ el F) b ^ 2 :=
    .trans (s1 fun b => by by_cases n : Lk_lev (cl b.1) = 0 <;> simp [keep, In, n]) (ws_keep (γ := fun c => ite (Lk_lev c ≤ 0) 0 (Lk_gam _ c)) F z)
  grw [show y = keep 0 z + (keep 1 z - keep 0 z + (y - keep 1 z)) by abel,
    qf_add_le g (a := 1 + 1 / (k + 1)) (b := k + 2) ((cs_two.scale k.cast_add_one_pos).symm.mono rfl (by norm_num) (by linarith)),
    qf_add_le g (a := 1.25) (b := 5) (by constructor <;> norm_num), d z, le_ws l, le_ws l, e, m, Lk_a, Lk_b]
  --> ⊢ (1 + 1 / (↑k + 1)) * (t * quad (Lk_G f) (z ∘ el F)) + (↑k + 2) * (1.25 * … + 5 * ε) ≤ (1 + 1 / (↑k + 1)) * (t * quad (Lk_G f) (z ∘ el F)) + 1.25 * (↑k + 2) * (∑ b ∈ range (Lk_d 1), Lk_g (f / 2) (b / 7) * (z ∘ el F) b ^ 2 + 4 * ε)
  exact le_of_eq (by ring)

abbrev Hyp (α : X → Form V) (f : ℕ) (H : Form (V × M)) : Prop := Below (left α) (if f < 2 then 1e-30 else I_sig <| cl ·.1)
  (Lk_gam (f / 2) <| cl ·.1) H (Lk_w f) (low_par (if f = 0 then 4 else 3))

include x in
theorem dom (ro : Rough (left α) Lk_nu) (hf : f < 3) (k : Hyp α f H) (c0 : 0 ≤ low_par (if f = 0 then 4 else 3)) :
    Dom F f (plus H 1 om) 1 := by
  obtain ⟨w0, σ0⟩ := F.2.2.2.2.1.2.2 f hf
  --> w0 : 0 < Lk_w f;  σ0 : ∀ c < I_n, 0 ≤ Lk_sig f c
  have hg : f / 2 < 2 := by omega
  have γ0 := gam_nn F h hg
  --> γ0 : ∀ (b : V), 0 ≤ Lk_gam (f / 2) (cl b)
  refine Dress.boot one_pos ⟨1e40, fun t ht z => ?_⟩ fun t ht d z => ?_
  --> t : ℝ;  ht : t ≥ 1e40;  z : V × M → ℝ  ⊢ qf (plus H 1 om) (keep 0 z) ≤ t * quad (Lk_G f) (z ∘ el F)
  · have p := G_ge f (z ∘ el F)
    --> p : 1e-40 * ∑ b ∈ range (Lk_d 0), Lk_gam (f / 2) (Lk_c (b / 7)) * (z ∘ el F) b ^ 2 ≤ quad (Lk_G f) (z ∘ el F)
    have := ws_nn γ0 (keep 0 z)
    --> this : 0 ≤ ws (Lk_gam (f / 2)) (keep 0 z)
    have : 0 ≤ t := by linarith only [ht]
    grw [← p, ← ws_keep F z, ht]; /-> ⊢ qf (plus H 1 om) (keep 0 z) ≤ 1e40 * (1e-40 * ws (Lk_gam (f / 2)) (keep 0 z)) -/ exact (le_ws k.le _).trans_eq (by ring)
  --> t : ℝ;  ht : t ≥ 1;  d : Dom F f (plus H 1 om) (1.00001 * t);  z : V × M → ℝ
  --> ⊢ qf (plus H 1 om) (keep 0 z) ≤ t * quad (Lk_G f) (z ∘ el F)
  have b0 : 0 < Lk_b (Lk_k f 0) := by unfold Lk_b; /-> ⊢ 0 < 1.25 * (↑(Lk_k f 0) + 2) -/ positivity
  have step := ro.step k w0.le c0 (keep 0 z)
  --> step : qf H (keep 0 z) ≤ Lk_w f * ∑ o, qf (Dress.stepForm 0 H (left α).ω o) (keep 0 z ᵥ* (left α).P ᵥ* (left α).A o) + ∑ i, ((if f < 2 then 1e-30 else I_sig (cl i.1)) + Lk_w f * low_par (if f = 0 then 4 else 3) * Lk_nu) * (keep 0 z ᵥ* (left α).P) i ^ 2
  have lmi := psd_M F f (by omega) (z ∘ el F)
  --> lmi : 0 ≤ quad (fun b c => Lk_M f b c) (z ∘ el F)
  simp only [Lk_M, if_pos hf, quad_lin, Lk_Fv, quad_proj, Lk_vFv] at lmi
  rw [← dot_keep F z, ← ws_v F h fun c => ite (Lk_lev c ≤ 0) 0 (Lk_s f c), quad_F F (_ - _)] at lmi
  simp only [Flow.vecMul_P, left] at step
  --> step : qf H (keep 0 z) ≤ Lk_w f * ∑ o, qf (Dress.stepForm 0 H om o) ((keep 0 z - (keep 0 z ⬝ᵥ om) • vv) ᵥ* flow α (regL lowU) o) + ∑ x, ((if f < 2 then 1e-30 else I_sig (cl x.1)) + …) * (keep 0 z - (keep 0 z ⬝ᵥ om) • vv) x ^ 2
  rw [qf_plus]
  --> ⊢ qf H (keep 0 z) + 1 * (keep 0 z ⬝ᵥ om) ^ 2 ≤ t * quad (Lk_G f) (z ∘ el F)
  generalize keep 0 z ⬝ᵥ om = β at *
  --> β : ℝ
  --> step : qf H (keep 0 z) ≤ Lk_w f * ∑ o, qf (Dress.stepForm 0 H om o) ((keep 0 z - β • vv) ᵥ* flow α (regL lowU) o) + ∑ x, … * (keep 0 z - β • vv) x ^ 2
  --> ⊢ qf H (keep 0 z) + 1 * β ^ 2 ≤ t * quad (Lk_G f) (z ∘ el F)
  obtain ⟨r, hr⟩ : ∃ r, keep 0 z - β • vv = r := ⟨_, rfl⟩
  have kr : keep 0 (z - β • vv) = keep 0 r := by ext b; /-> b : V × M  ⊢ keep 0 (z - β • vv) b = keep 0 r b -/ by_cases n : In 0 b.1 <;> simp [keep, ← hr, n]
  rw [show z ∘ el F - β • Lk_V = (z - β • vv) ∘ el F from v_el F h ▸ rfl, ← ws_keep F _, kr] at lmi
  have e (o : X) := Row.le F (y := r ᵥ* flow α (regL lowU) o) (Y := fun d => ∑ b ∈ range (Lk_d 0), ((z - β • vv) ∘ el F) b * arrow o b d)
    ⟨keep 0 r ᵥ* flow a (regL lowU) o, funext fun d => .trans (by simp [← kr, vecMul, dotProduct, keep]) <|
      (sum_el (l := 0) F fun b => (z - β • vv) b * flow a (regL lowU) o b (el F d)).symm.trans (by simp only [Dress.flow_apply, arrow, T_eq, sum_range]; rfl), by
      --> o : X
      --> ⊢ ws (Lk_gam (f / 2)) (r ᵥ* flow α (regL lowU) o - keep 1 (keep 0 r ᵥ* flow a (regL lowU) o)) ≤ nC 3 ↑o * ws (Lk_tau (f / 2) 0) r
      rw [flow_eq, flow_eq]
      --> ⊢ ws (Lk_gam (f / 2)) (mix 3 (↑o) (hit r α) - keep 1 (mix 3 (↑o) (hit (keep 0 r) a))) ≤ nC 3 ↑o * ws (Lk_tau (f / 2) 0) r
      exact (mix_le γ0 ..).trans (mul_le_mul_of_nonneg_left (far_a F h x hg two_pos r) (by unfold nC; /-> ⊢ 0 ≤ ∑ m ∈ range 7, ∑ x ∈ range 4, ∑ n ∈ range 7, Lk_C 3 (↑o) m x n ^ 2 -/ positivity))⟩
    (k.nn.trans (le_plus om)) k.le d (ε := nC 3 o * ws (Lk_tau (f / 2) 0) r) (Lk_k f 0)
  --> e : ∀ (o : X), qf (plus H 1 om) (r ᵥ* flow α (regL lowU) o) ≤ Lk_a (Lk_k f 0) * (1.00001 * t * quad (Lk_G f) fun d => ∑ b ∈ range (Lk_d 0), ((z - β • vv) ∘ el F) b * arrow (↑o) b d) + Lk_b (Lk_k f 0) * (∑ b ∈ range (Lk_d 1), Lk_g (f / 2) (b / 7) * (∑ b_1 ∈ range (Lk_d 0), ((z - β • vv) ∘ el F) b_1 * arrow (↑o) b_1 b) ^ 2 + 4 * (nC 3 ↑o * ws (Lk_tau (f / 2) 0) r))
  have es : ws (Lk_s f) (keep 0 r) + β ^ 2 * ws (fun c => ite (Lk_lev c ≤ 0) 0 (Lk_s f c)) vv =
      ws (Lk_sig f) r + Lk_w f * Lk_b (Lk_k f 0) * 4 * Lk_u * ws (Lk_tau (f / 2) 0) r := by
    simp only [ws, mul_sum, ← sum_add_distrib, ← hr, keep, Pi.sub_apply, Pi.smul_apply, smul_eq_mul, Lk_s]
    exact s1 fun _ => by split <;> ring
  replace step : _ ≤ _ + ws (Lk_sig f) r := hr ▸ step
  --> step : qf H (keep 0 z) ≤ Lk_w f * ∑ o, qf (Dress.stepForm 0 H om o) (r ᵥ* flow α (regL lowU) o) + ws (Lk_sig f) r
  grw [step, sum_le_sum fun o _ => (e o).trans' (show qf (Dress.stepForm 0 H om o) _ ≤ _ by
    simp only [Dress.stepForm, qf_plus]; gcongr; /-> ⊢ (if o = 0 then 0 else 1) ≤ 1 -/ split <;> simp)]
  --> ⊢ Lk_w f * ∑ i, (Lk_a (Lk_k f 0) * (1.00001 * t * quad (Lk_G f) fun d => ∑ b ∈ range (Lk_d 0), ((z - β • vv) ∘ el F) b * arrow (↑i) b d) + Lk_b (Lk_k f 0) * (∑ b ∈ range (Lk_d 1), Lk_g (f / 2) (b / 7) * (∑ b_1 ∈ range (Lk_d 0), ((z - β • vv) ∘ el F) b_1 * arrow (↑i) b_1 b) ^ 2 + 4 * (nC 3 ↑i * ws (Lk_tau (f / 2) 0) r))) + ws (Lk_sig f) r + 1 * β ^ 2 ≤ t * quad (Lk_G f) (z ∘ el F)
  rw [show Lk_u = ∑ o : X, nC 3 o from sum_range _] at es
  --> es : … = ws (Lk_sig f) r + (Lk_w f * Lk_b (Lk_k f 0) * 4 * ∑ o, nC 3 ↑o) * ws (Lk_tau (f / 2) 0) r
  simp only [sum_range (n := 4), sum_add_distrib, ← mul_sum, ← sum_mul, Lk_ab, reduceIte, one_ne_zero] at lmi ⊢
  --> ⊢ Lk_w f * (Lk_a (Lk_k f 0) * (1.00001 * t * ∑ i, …) + Lk_b (Lk_k f 0) * (∑ x, ∑ b ∈ range (Lk_d 1), Lk_g (f / 2) (b / 7) * (∑ b_1 ∈ range (Lk_d 0), ((z - β • vv) ∘ el F) b_1 * arrow (↑x) b_1 b) ^ 2 + 4 * ((∑ i, nC 3 ↑i) * ws (Lk_tau (f / 2) 0) r))) + ws (Lk_sig f) r + 1 * β ^ 2 ≤ t * quad (Lk_G f) (z ∘ el F)
  generalize hx : ∑ o : X, ∑ d ∈ range (Lk_d 1), (_ : ℝ) = y at lmi ⊢
  --> y : ℝ
  --> hx : ∑ o, ∑ d ∈ range (Lk_d 1), Lk_g (f / 2) (d / 7) * (∑ b ∈ range (Lk_d 0), ((z - β • vv) ∘ el F) b * arrow (↑o) b d) ^ 2 = y
  --> ⊢ Lk_w f * (… + Lk_b (Lk_k f 0) * (y + …)) + ws (Lk_sig f) r + 1 * β ^ 2 ≤ t * quad (Lk_G f) (z ∘ el F)
  have y0 : 0 ≤ y := hx ▸ sum_nonneg fun _ _ => sum_nonneg fun _ _ => mul_nonneg (ite_nonneg le_rfl (γ0 (pt F _))) (sq_nonneg _)
  have := ws_nn (σ0 _ <| h.cl_n ·) r
  --> this : 0 ≤ ws (Lk_sig f) r
  have := (ws_nn γ0 _).trans (far_a F h x hg two_pos r)
  --> this : 0 ≤ ws (Lk_tau (f / 2) 0) r
  linear_combination t * lmi - t * es + (β ^ 2 + ws (Lk_sig f) r) * ht +
    Lk_w f * Lk_b (Lk_k f 0) * (y * ht + 4 * ws (Lk_tau (f / 2) 0) r * le_mul_of_one_le_left (show 0 ≤ ∑ o : X, nC 3 o by unfold nC; positivity) ht)

theorem le_hi (k : Hyp α 1 H) (d : Dom F 1 (plus H 1 om) 1) : plus H 1 om ≤ diagonal fun b => 2 * Lk_hi (cl b.1) := by
  have g := k.nn.trans (le_plus om)
  --> g : 0 ≤ plus H 1 om
  have l (b : V × M) := F.2.2.2.2.2.1 _ (h.cl_n b.1)
  --> l : ∀ (b : V × M), 1 ≤ Lk_hi (cl b.1) ∧ (Lk_lev (cl b.1) ≤ 0 ∨ low_par 14 ≤ Lk_hi (cl b.1))
  refine le_of_qf g (diag_nn fun b => by linarith only [(l b).1]) fun z => ?_
  --> z : V × M → ℝ  ⊢ qf (plus H 1 om) z ≤ qf (diagonal fun b => 2 * Lk_hi (cl b.1)) z
  have p := psd_M F 3 (by decide) (z ∘ el F)
  --> p : 0 ≤ quad (fun b c => Lk_M 3 b c) (z ∘ el F)
  simp only [Lk_M, Nat.reduceLT, reduceIte, quad_lin, quad_diag, sub_nonneg] at p
  --> p : quad (Lk_G 1) (z ∘ el F) ≤ ∑ b ∈ range (Lk_d 0), Lk_hi (Lk_c (b / 7)) * (z ∘ el F) b ^ 2
  conv_lhs => rw [← add_sub_cancel (keep 0 z) z]
  --> ⊢ qf (plus H 1 om) (keep 0 z + (z - keep 0 z)) ≤ qf (diagonal fun b => 2 * Lk_hi (cl b.1)) z
  grw [qf_add_le g cs_two, d z, p, ← ws_keep F z, le_ws (G := plus H 1 om) (γ := fun _ => low_par 14) k.le, diag_qf]
  --> ⊢ 2 * (1 * ws Lk_hi (keep 0 z)) + 2 * ws (fun x => low_par 14) (z - keep 0 z) ≤ ∑ i, 2 * Lk_hi (cl i.1) * z i ^ 2
  simp only [ws, mul_sum, ← sum_add_distrib, keep, Pi.sub_apply]
  --> ⊢ ∑ x, (2 * (1 * (Lk_hi (cl x.1) * (if In 0 x.1 then z x else 0) ^ 2)) + 2 * (low_par 14 * (z x - if In 0 x.1 then z x else 0) ^ 2)) ≤ ∑ i, 2 * Lk_hi (cl i.1) * z i ^ 2
  refine sum_le_sum fun b _ => ?_
  --> b : V × M;  x✝ : b ∈ univ
  --> ⊢ 2 * (1 * (Lk_hi (cl b.1) * (if In 0 b.1 then z b else 0) ^ 2)) + 2 * (low_par 14 * (z b - if In 0 b.1 then z b else 0) ^ 2) ≤ 2 * Lk_hi (cl b.1) * z b ^ 2
  split
  --> h✝ : In 0 b.1
  --> ⊢ 2 * (1 * (Lk_hi (cl b.1) * z b ^ 2)) + 2 * (low_par 14 * (z b - z b) ^ 2) ≤ 2 * Lk_hi (cl b.1) * z b ^ 2
  · linarith only []
  --> h✝ : ¬In 0 b.1
  --> ⊢ 2 * (1 * (Lk_hi (cl b.1) * 0 ^ 2)) + 2 * (low_par 14 * (z b - 0) ^ 2) ≤ 2 * Lk_hi (cl b.1) * z b ^ 2
  · linear_combination 2 * z b ^ 2 * (l b).2.resolve_left ‹_›

end
end Kag.Inst.Leak
end

section -- Leak.Main
/-! `Shallow` from num/Leak.py. -/
namespace Kag.Inst.Leak
noncomputable section
open Finset Matrix Numerics Ten
open Dress (qf nsq frob s1 s2 s3 s4 plus qf_plus size slot kink lowU lowQ lowIx inputs)
open scoped Kag.Rx MatrixOrder
set_option maxHeartbeats 400000

variable (F : FactsLeak) (h : Ok) {α : X → Form V} (x : Exact α) {f : ℕ} {H : Form (V × M)}

theorem slot_eq (k w) : k ᵥ* slot lowQ w = mix 0 (lowIx w) k := funext (vecMul_slot k w)

theorem size_le {p q : V → ℝ} (p0 : ∀ b, 0 ≤ p b) (q0 : ∀ b, 0 ≤ q b) (Q : Form (Reg M)) (T : X → Form V) :
    size (diagonal (p ·.1)) (kink T) (kraus (slot Q) (diagonal (q ·.1))) ≤ frob Q * ∑ s, ∑ b, ∑ c, p b * q c * T s b c ^ 2 := by
  simp only [size_diag, kraus_qf, diag_qf, vecMul_slot]
  --> ⊢ ∑ x, p x.1 * ∑ x_1, ∑ x_2, q x_2.1 * (∑ b, kink T x (x_2.1, b) * Q x_1 (b.1, b.2, x_2.2)) ^ 2 ≤ …
  trans ∑ b : V × M, p b.1 * ∑ w, ∑ c : V × M, q c.1 * (nsq (T · b.1 c.1) * nsq fun s => Q w (b.2, s, c.2))
  --> ⊢ … ≤ ∑ b, p b.1 * ∑ w, ∑ c, q c.1 * ((nsq fun x => T x b.1 c.1) * nsq fun s => Q w (b.2, s, c.2))
  · gcongr with b _ w _ c
    --> b : V × M;  a✝ : b ∈ univ  ⊢ 0 ≤ p b.1
    exacts [p0 _, q0 _, (Dress.cs_dot _ _).3.trans_eq' (by simp [kink, dotProduct, Fintype.sum_prod_type])]
  --> ⊢ ∑ b, p b.1 * ∑ w, ∑ c, q c.1 * ((nsq fun x => T x b.1 c.1) * nsq fun s => Q w (b.2, s, c.2)) ≤ …
  simp only [frob, nsq, Fintype.sum_prod_type (α₁ := V), Fintype.sum_prod_type (fun c => Q _ c ^ 2), Fintype.sum_prod_type (α₁ := X), mul_sum, sum_mul]
  --> ⊢ ∑ x, ∑ x_1, ∑ x_2, ∑ x_3, ∑ x_4, ∑ x_5, ∑ x_6, p x * (q x_3 * (T x_6 x x_3 ^ 2 * Q x_2 (x_1, x_5, x_4) ^ 2)) ≤ ∑ x, ∑ x_1, ∑ x_2, ∑ x_3, ∑ x_4, ∑ x_5, ∑ i, Q x_3 (x_4, x_5, i) ^ 2 * (p x_1 * q x_2 * T x x_1 x_2 ^ 2)
  refine le_of_eq (Rx.c7 fun _ _ => ?_); peel_sums; /-> x✝⁷ : X;  x✝⁶ : x✝⁷ ∈ univ;  x✝⁵ : V;  a✝⁵ : x✝⁵ ∈ univ;  x✝⁴ : V;  a✝⁴ : x✝⁴ ∈ univ;  x✝³ : Reg M;  a✝³ : x✝³ ∈ univ;  x✝² : M;  a✝² : x✝² ∈ univ;  x✝¹ : X;  a✝¹ : x✝¹ ∈ univ;  x✝ : M;  a✝ : x✝ ∈ univ  ⊢ p x✝⁵ * (q x✝⁴ * (T x✝⁷ x✝⁵ x✝⁴ ^ 2 * Q x✝³ (x✝², x✝¹, x✝) ^ 2)) = Q x✝³ (x✝², x✝¹, x✝) ^ 2 * (p x✝⁵ * q x✝⁴ * T x✝⁷ x✝⁵ x✝⁴ ^ 2) -/ ring

section
variable (hf : f < 3) (k : Hyp α f H) (d : Dom F f (plus H 1 om) 1)
include h x hf k d

theorem val (t : Fin 4) (e : f / 2 = 0 ∨ t = 3) (j w) : qf (plus H 1 om) (mix t w (src α t) - Lk_beta t w • vv) ≤ Lk_val f j t w :=
  ((row F h x (by omega) t e w).le F (k.nn.trans (le_plus om)) k.le d j).trans_eq (by rw [one_mul, val_eq F])

theorem all (t : Fin 4) (e : f / 2 = 0) :
    ∑ w, qf (plus H 1 om) (mix t (lowIx w) (src α t) - if w = 0 then Lk_beta t 0 • vv else 0) ≤ Lk_all f t := by
  rw [Lk_all, Dress.sum_lowIx]
  --> ⊢ … ≤ ∑ w, Lk_val f (Lk_k f 1) (↑t) (lowIx w)
  refine sum_le_sum fun w _ => (val F h x hf k d t (.inl e) ..).trans_eq' ?_
  --> w : Reg (Fin 7);  x✝ : w ∈ univ
  --> ⊢ qf (plus H 1 om) (mix (↑t) (lowIx w) (src α t) - Lk_beta (↑t) (lowIx w) • vv) = …
  simp only [Lk_beta, show lowIx w = 0 ↔ w = 0 from Dress.lowIx_inj (v := 0), ite_smul, zero_smul, reduceIte]

theorem leak {W} (W0 : 0 ≤ W) : (left α).leak W H (low_par 5) ≤ Lk_leak f W := by
  rw [Lk_leak, sum_range]
  --> ⊢ (left α).leak W H (low_par 5) ≤ ∑ i, ((if ↑i = 0 then W else 1) * Lk_val f (Lk_k f (↑i + 2)) 3 ↑i + 100 * ((∑ b ∈ range (Lk_d 1), Lk_y 3 (↑i) b * Lk_O b) ^ 2 + 99 * Lk_far (f / 2) 3 ↑i))
  refine sum_le_sum fun o _ => ?_
  --> o : X;  x✝ : o ∈ univ
  --> ⊢ qf (Dress.exitForm W 100 H (left α).ω o) ((left α).exit (low_par 5) o) ≤ (if ↑o = 0 then W else 1) * Lk_val f (Lk_k f (↑o + 2)) 3 ↑o + 100 * ((∑ b ∈ range (Lk_d 1), Lk_y 3 (↑o) b * Lk_O b) ^ 2 + 99 * Lk_far (f / 2) 3 ↑o)
  rw [show (left α).exit _ o = mix 3 o (src α 3) - Lk_beta 3 o • vv by simp [Flow.exit, left, flow_eq, Lk_beta, src]]
  --> ⊢ qf … (mix 3 (↑o) (src α 3) - Lk_beta 3 ↑o • vv) ≤ …
  obtain ⟨z, e, l⟩ := row F h x (g := f / 2) (by omega) 3 (.inr rfl) o
  --> z : V × M → ℝ;  e : z ∘ el F = Lk_y ↑3 ↑o
  --> l : ws (Lk_gam (f / 2)) (mix (↑3) (↑o) (src α 3) - Lk_beta ↑3 ↑o • vv - keep 1 z) ≤ Lk_far (f / 2) ↑3 ↑o
  have v := val F h x hf k d 3 (.inr rfl) (Lk_k f (o + 2)) o
  --> v : qf (plus H 1 om) (mix (↑3) (↑o) (src α 3) - Lk_beta ↑3 ↑o • vv) ≤ Lk_val f (Lk_k f (↑o + 2)) ↑3 ↑o
  simp only [show ((3 : Fin 4) : ℕ) = 3 from rfl] at e l v
  --> e : z ∘ el F = Lk_y 3 ↑o
  --> l : ws (Lk_gam (f / 2)) (mix 3 (↑o) (src α 3) - Lk_beta 3 ↑o • vv - keep 1 z) ≤ Lk_far (f / 2) 3 ↑o
  --> v : qf (plus H 1 om) (mix 3 (↑o) (src α 3) - Lk_beta 3 ↑o • vv) ≤ Lk_val f (Lk_k f (↑o + 2)) 3 ↑o
  grw [← v, ← l, ← e, ← dot_keep F z, ← le_ws k.le, Dress.exitForm]
  --> ⊢ qf (if o = 0 then W • plus H 1 (left α).ω else plus H 100 (left α).ω) … ≤ (if ↑o = 0 then W else 1) * qf (plus H 1 om) (mix 3 (↑o) (src α 3) - Lk_beta 3 ↑o • vv) + 100 * ((keep 1 z ⬝ᵥ om) ^ 2 + 99 * qf (plus H 1 (left α).ω) (mix 3 (↑o) (src α 3) - Lk_beta 3 ↑o • vv - keep 1 z))
  generalize mix 3 o _ - _ = y, keep 1 z = z
  --> e : z✝ ∘ el F = Lk_y 3 ↑o
  --> l : ws (Lk_gam (f / 2)) (mix 3 (↑o) (src α 3) - Lk_beta 3 ↑o • vv - keep 1 z✝) ≤ Lk_far (f / 2) 3 ↑o
  --> y : V × M → ℝ
  --> ⊢ qf … y ≤ (if ↑o = 0 then W else 1) * qf (plus H 1 om) y + 100 * ((z ⬝ᵥ om) ^ 2 + 99 * qf (plus H 1 (left α).ω) (y - z))
  split <;> simp only [smul_qf, qf_plus, left, sub_dotProduct, Fin.val_eq_zero_iff, *, reduceIte] <;>
    linarith only [qf_nn k.nn (y - z), sq_nonneg (y ⬝ᵥ om), sq_nonneg (99 * y ⬝ᵥ om - 100 * z ⬝ᵥ om)]
end

include F h x in
theorem shallow (fl : FactsLow) (ro : Rough (left α) Lk_nu) (pos : 0 ≤ low_par 4 ∧ 0 ≤ low_par 3 ∧ 0 ≤ low_par 7 ∧ 1 ≤ low_par 6) {p}
    (n : 0 ≤ inputs.η ∧ inputs.s ≤ 1 + inputs.η ∧ 1 + inputs.η ≤ 2 * inputs.s ∧ 1 < inputs.z ∧ p) :
    Shallow inputs (left α) (flow α (regR lowU)) lowQ 0 low_kappa K (I_sig <| cl ·.1) (I_gam <| cl ·.1) (rv vR) I_rho I_leak := by
  obtain ⟨hi, hB, ⟨l0, l1, l2, rho⟩, ⟨η, x₀, y₀, num⟩, -⟩ := F.2.2.2.2.2
  --> hi : ∀ c < I_n, 1 ≤ Lk_hi c ∧ (Lk_lev c ≤ 0 ∨ low_par 14 ≤ Lk_hi c);  hB : Lk_size 1 ≤ low_par 13
  --> l0 : Lk_leak 0 1000000000 ≤ low_par 11;  l1 : Lk_leak 1 1000000000 ≤ low_par 10
  --> l2 : Lk_leak 2 1000000 ≤ I_leak;  rho : 600 * Lk_all 1 0 + 1.0017 * Lk_z ^ 2 ≤ I_rho
  --> η : low_par 0 ≤ 4e-5;  x₀ : Lk_val 0 0 2 0 ≤ 3e-5 * low_par 12
  --> y₀ : Lk_val 1 0 1 0 ≤ 2e-7 * low_par 12
  --> num : low_par 10 ≤ 1e-4 ∧ 1 + 1001 * low_par 7 * low_par 11 + 2 * Lk_sig 0 0 * ∑ b ∈ range (Lk_d 1), Lk_V b ^ 2 ≤ low_par 7 ∧ 1.0033 * low_par 7 / low_par 6 < 1 ∧ 1.0022 * low_par 7 * ((1001 * Lk_xi + 1.22) * low_par 10 + 6 * Lk_val 1 0 1 0 + 1e-9) + (2 * Lk_sig 0 0 + 1100 * low_par 7 * Lk_nu) * Lk_size 0 ≤ (low_par 12 - Lk_xi) * (1 - 1.0033 * low_par 7 / low_par 6)
  have low := Dress.low_of_facts fl
  --> low : Dress.Low Dress.lowJ lowU lowQ 0 low_kappa (low_par 0) (low_par 1) (low_par 2)
  have d f (hf : f < 3) {H} (k : Hyp α f H) := dom F h x ro hf k (by split <;> simp only [pos])
  --> d : ∀ f < 3, ∀ {H : Form (V × M)}, Hyp α f H → Dom F f (plus H 1 om) 1
  have fine {H} (k : Hyp α 0 H) : (left α).leak 1e9 H _ ≤ _ :=
    (leak F h x three_pos k (d 0 three_pos k) (by norm_num)).trans (l0.trans_eq' (by norm_num))
  --> fine : ∀ {H : Form (V × M)}, Hyp α 0 H → (left α).leak 1e9 H (low_par 5) ≤ low_par 11
  replace hi (b : V) : 1 ≤ 2 * Lk_hi (cl b) := by linarith only [(hi _ (h.cl_n b)).1]
  have h0 b := zero_le_one.trans (hi b)
  --> h0 : ∀ (b : V), 0 ≤ 2 * Lk_hi (cl b)
  have B {G H : Form (V × M)} t l l' (g : 0 ≤ H) : size G (kink K) (kraus (slot lowQ) H) ≤ Lk_size t :=
    have p (b : V) : 0 ≤ if t = 0 then 1 else 2 * Lk_hi (cl b) := ite_nonneg zero_le_one (h0 b)
    (size_mono _ l (kraus_mono _ l') (diag_nn (p ·.1)) (kraus_nn _ g)).trans <| (size_le p h0 ..).trans <| mul_le_mul_of_nonneg low.small
      (h.maj_le 2 (fun b c => (if t = 0 then 1 else 2 * Lk_hi b) * (2 * Lk_hi c)) (by decide)) (Dress.frob_nonneg _) (by positivity)
  have o : 1 < 3 := by decide
  refine ⟨fine, fun {H} k => ?_, fun k => (leak F h x (f := 2) (by decide) k (d 2 (by decide) k) (by norm_num)).trans l2, fun {H H₀} k k₀ ly r => ?_⟩
  --> H : Form (V × M);  k : Flat (left α) inputs.tr H inputs.w inputs.c₀
  --> ⊢ (left α).leak 1e9 H inputs.μ ≤ inputs.δ ∧ size (plus H 1 (left α).ω) (kink K) (kraus (slot lowQ) (plus H 1 (left α).ω)) ≤ inputs.B ∧ ∑ w, qf (Dress.slotForm 0 H (left α).ω w) (rv vR ᵥ* slot lowQ w) ≤ I_rho
  · have l := le_hi F h k (d 1 o k)
    --> l : plus H 1 om ≤ diagonal fun b => 2 * Lk_hi (cl b.1)
    refine ⟨(leak F h x o k (d 1 o k) (by norm_num)).trans (l1.trans_eq' (by norm_num)), (B 1 l l (k.nn.trans (le_plus _))).trans hB, ?_⟩
    --> ⊢ ∑ w, qf (Dress.slotForm 0 H (left α).ω w) (rv vR ᵥ* slot lowQ w) ≤ I_rho
    grw [← rho, ← (all F h x o k (d 1 o k) 0 rfl).trans (le_refl (Lk_all 1 0)), mul_sum,
      ← Fintype.sum_ite_eq' (0 : Reg M) fun _ => 1.0017 * Lk_z ^ 2, ← sum_add_distrib]
    --> ⊢ … ≤ ∑ x, (600 * qf (plus H 1 om) (mix (↑0) (lowIx x) (src α 0) - if x = 0 then Lk_beta (↑0) 0 • vv else 0) + if x = 0 then 1.0017 * Lk_z ^ 2 else 0)
    refine sum_le_sum fun w _ => ?_
    --> w : Reg M;  x✝ : w ∈ univ
    --> ⊢ … ≤ 600 * qf (plus H 1 om) (mix (↑0) (lowIx w) (src α 0) - if w = 0 then Lk_beta (↑0) 0 • vv else 0) + if w = 0 then 1.0017 * Lk_z ^ 2 else 0
    rw [Dress.slotForm, slot_eq, Fin.val_zero, src, cons_val_zero]; generalize mix 0 _ _ = y
    --> y : V × M → ℝ
    --> ⊢ qf (plus (600 • H) (if w = 0 then 1 else 600) (left α).ω) y ≤ 600 * qf (plus H 1 om) (y - if w = 0 then Lk_beta 0 0 • vv else 0) + …
    simp only [show Lk_beta 0 0 • vv = Lk_z • (left α).v from rfl, show om = (left α).ω from rfl]
    --> ⊢ … ≤ 600 * qf (plus H 1 (left α).ω) (y - if w = 0 then Lk_z • (left α).v else 0) + …
    split <;> simp only [qf_plus, smul_qf, qf_shift k.nn k.ker, sub_zero, sub_dotProduct, smul_dotProduct, ro.one, smul_eq_mul] <;>
      linarith only [qf_nn k.nn y, sq_nonneg (y ⬝ᵥ (left α).ω), sq_nonneg Lk_z, sq_nonneg (599 * y ⬝ᵥ (left α).ω - 600 * Lk_z)]
  --> H H₀ : Form (V × M);  k : Flat (left α) inputs.tr H inputs.w inputs.c₀
  --> k₀ : Flat (left α) inputs.tr H₀ inputs.w₀ inputs.c₁
  --> ly : Dress.Lyap (left α).A (left α).v (left α).ω H inputs.w inputs.c₀ inputs.μ inputs.δ
  --> r : ∑ o, size (plus H₀ 1 (left α).ω) (Dress.res low_kappa (left α).A (kink K) (flow α (regR lowU)) o) (kraus (slot lowQ) (plus H 1 (left α).ω)) ≤ 1e-12
  --> ⊢ Dress.Near lowQ 0 K (plus H₀ 1 (left α).ω) (plus H 1 (left α).ω) (left α).v (left α).ω inputs.ξ
  refine near ro k₀ (fine k₀) ly pos (gate_le low η n α k.nn) r
    (B 0 le_rfl ((le_plus _).trans (le_hi F h k (d 1 o k))) k.nn)
    ((all F h x three_pos k₀ (d 0 three_pos k₀) 2 rfl).trans_eq' (s1 fun w => congrArg _ (congrArg₂ _ (funext fun b => ?_) (by simp [Lk_beta, left]))))
    ((val F h x o k (d 1 o k) 1 (.inl rfl) 0 0).trans_eq' (congrArg _ (congrArg₂ _ ((slot_eq _ 0).symm.trans (congrArg (· ᵥ* _) (funext fun b => ?_))) (one_smul ..))))
    (((val F h x three_pos k₀ (d 0 three_pos k₀) 2 (.inl rfl) 0 0).trans x₀).trans_eq' (congrArg _ (congrArg₂ _ (funext fun b => ?_) (one_smul ..))))
    y₀ ⟨num.1, num.2.1.trans_eq' (congrArg (_ + _ * ·) (by simpa [ws] using! (ws_v F h 1).symm)), num.2.2⟩
  swap; /-> b : V × M × X  ⊢ src α 1 b = ((left α).ω ᵥ* kink K) b -/ simp [src, hit, vecMul, dotProduct, kink, Fintype.sum_prod_type, left]
  --> w : Reg (Fin 7);  b : V × M
  --> ⊢ mix (↑2) (lowIx w) (src α 2) b = (kink K *ᵥ slot lowQ w *ᵥ (left α).ω) b
  all_goals simp [mix, src, hit, mulVec, dotProduct, kink, slot, Fintype.sum_prod_type, Lk_C, left, lowQ, lowIx]; ring_sums

end
end Kag.Inst.Leak
end

section -- Inst.Tails
/-! The steps after the loops, and the bracket. -/
namespace Kag.Inst
noncomputable section
open Finset Matrix Numerics Ten Relax
open Dress (qf nsq frob CS s1 s2 s3 s4 res kink lowU lowQ lowIx inputs flow_apply)
open scoped MatrixOrder Kronecker
set_option maxHeartbeats 400000

theorem regR_eq (o s : X) (y x : M × X) : I_reg 1 o s (code y) (code x) = (low_kappa⁻¹ • regR lowU) o s y x := by
  simp [I_reg, I_regR, low_uR, sum_range, regR, Dress.low_R_eq, lowU, inv_mul_eq_div]

theorem psd_gram {s q : ℝ} {g : ℕ → ℕ → ℕ} {R : Type} [Enum R] [Fintype R] [DecidableEq R] (r : R → M → Reg M) (y : R → ℝ)
    (h : psd (dim R) fun i j => s * ∑ n ∈ range 7, ∑ w ∈ range 196, low_Q w (g i n) * low_Q w (g j n) - q * I_d i j)
    (e : ∀ b (n : M), g (code b) n = lowIx (r b n)) : q * nsq y ≤ s * ∑ n, ∑ w, (∑ b, y b * lowQ w (r b n)) ^ 2 := by
  obtain ⟨x, rfl⟩ := Enum.onto.inj.surjective_comp_right y
  --> x : ℕ → ℝ
  --> ⊢ q * nsq ((fun g => g ∘ code) x) ≤ s * ∑ n, ∑ w, (∑ b, (fun g => g ∘ code) x b * lowQ w (r b n)) ^ 2
  have := h x
  simp only [← sum_code, Dress.sum_lowIx, sum_range (n := 7), e, mul_sub, sub_mul, sum_sub_distrib, sub_nonneg] at this
  --> this : ∑ x_1, ∑ x_2, x (code x_1) * (q * I_d (code x_1) (code x_2)) * x (code x_2) ≤ ∑ x_1, ∑ x_2, x (code x_1) * (s * ∑ x, ∑ x_3, low_Q (lowIx x_3) (lowIx (r x_1 x)) * low_Q (lowIx x_3) (lowIx (r x_2 x))) * x (code x_2)
  refine (this.trans_eq' (by simp [nsq, mul_sum, sq, mul_comm _ q, mul_assoc])).trans_eq ?_
  --> ⊢ ∑ x_1, ∑ x_2, x (code x_1) * (s * ∑ x, ∑ x_3, low_Q (lowIx x_3) (lowIx (r x_1 x)) * low_Q (lowIx x_3) (lowIx (r x_2 x))) * x (code x_2) = …
  simp only [sq, mul_sum, sum_mul, lowQ, of_apply, Function.comp]
  --> ⊢ ∑ x_1, ∑ x_2, ∑ x_3, ∑ i, x (code x_1) * (s * (low_Q (lowIx i) (lowIx (r x_1 x_3)) * low_Q (lowIx i) (lowIx (r x_2 x_3)))) * x (code x_2) = ∑ x_1, ∑ x_2, ∑ x_3, ∑ i, s * (x (code i) * low_Q (lowIx x_2) (lowIx (r i x_1)) * (x (code x_3) * low_Q (lowIx x_2) (lowIx (r x_3 x_1))))
  exact s3 fun _ => s3 fun _ => s1 fun _ => s1 fun _ => by ring

theorem At.trace {E : Type} [Fintype E] [State E] {t} {G : Form E} (i : At t G) (h : Rx_test t ≠ 0) {x : E → ℝ} {e}
    (e0 : 0 ≤ e) (l : ∀ b, x b ≤ e * dg (Rx_p t) b) : ∑ b, x b * G b b ≤ e := by
  grw [← mul_le_of_le_one_right e0 (i.1.trace i.2.posSemidef h), mul_sum]
  --> ⊢ ∑ b, x b * G b b ≤ ∑ i, e * (dg (Rx_p t) i * G i i)
  exact sum_le_sum fun b _ => (mul_le_mul_of_nonneg_right (l b) i.2.posSemidef.diag_nonneg).trans (mul_assoc ..).le

namespace Ok
variable (h : Ok) {α : X → Form V} (x : Exact α) {t : ℕ}
include h x

theorem defect {G} (i : At t G) (g : ∀ k < 2, I_go (t + k) (17 + k) = 1) :
    At (t + 2) (kraus (res low_kappa (flow α (regL lowU)) (kink K) (flow α (regR lowU))) G) := by
  let A : Form (V × M × X) := of fun b c => if b.2.1 = c.2.1 then ∑ s, α s b.1 c.1 * mrg c.2.2 b.2.2 s else 0
  let B (o : X) : Matrix (V × M) (V × M × X) ℝ := of fun b c =>
    ∑ s, K s b.1 c.1 * ((∑ p, lowU (o, c.2.1) (b.2, p) * spl c.2.2 p s) / low_kappa)
  have e o : B o * A = low_kappa⁻¹ • (kink K * flow α (regR lowU) o) := by
    ext
    --> i✝ : V × M;  j✝ : V × M × X
    --> ⊢ (B o * A) i✝ j✝ = (low_kappa⁻¹ • (kink K * flow α (regR lowU) o)) i✝ j✝
    rw [Matrix.smul_apply]; erw [Matrix.mul_apply, Matrix.mul_apply]
    --> ⊢ ∑ j, B o i✝ j * A j j✝ = low_kappa⁻¹ • ∑ j, kink K i✝ j * flow α (regR lowU) o j j✝
    simp [A, B, kink, flow_apply, regR, R_eq, Fintype.sum_prod_type (α₁ := V), Fintype.sum_prod_type (α₁ := M)]
    --> ⊢ ∑ x, ∑ x_1, (∑ x_2, K x_2 i✝.1 x * ((∑ x, lowU (o, j✝.2.1) (i✝.2, x) * spl x_1 x x_2) / low_kappa)) * ∑ x_2, α x_2 x j✝.1 * mrg j✝.2.2 x_1 x_2 = low_kappa⁻¹ * ∑ x, ∑ x_1, K x_1 i✝.1 x * ∑ x_2, α x_2 x j✝.1 * ∑ x, lowU (o, j✝.2.1) (i✝.2, x) * ∑ x_3, mrg j✝.2.2 x_3 x_2 * spl x_3 x x_1
    simp only [mul_sum, sum_mul, sum_div]
    --> ⊢ ∑ x, ∑ x_1, ∑ x_2, ∑ x_3, ∑ i, K x_3 i✝.1 x * (lowU (o, j✝.2.1) (i✝.2, i) * spl x_1 i x_3 / low_kappa) * (α x_2 x j✝.1 * mrg j✝.2.2 x_1 x_2) = ∑ x, ∑ x_1, ∑ x_2, ∑ x_3, ∑ i, low_kappa⁻¹ * (K x_1 i✝.1 x * (α x_2 x j✝.1 * (lowU (o, j✝.2.1) (i✝.2, x_3) * (mrg j✝.2.2 i x_2 * spl i x_3 x_1))))
    exact s1 fun _ => s3 fun _ => s2 fun _ => s2 fun _ => s1 fun _ => by ring
  have := (i.go (A := fun _ : Unit => fromRows A (kink K)) (g 0 (by decide)) (.rows ((h.near x 2).arrow ?_) (.stored K ?_))).go
    (A := fun o => fromCols (B o) (-(flow α (regL lowU) o)ᵀ)) (g 1 (by decide)) (.cols (.stored K ?_) ((h.nearT (h.near x 3)).arrow ?_))
  --> this : At (t + 1 + 1) (kraus (fun o => (B o).fromCols (-(flow α (regL lowU) o)ᵀ)) (kraus (fun x => fromRows A (kink K)) G))
  · simpa [kraus_unit, kraus_cj, fromCols_mul_fromRows, e, ← sub_eq_add_neg] using! this
  --> ⊢ ∀ (o : Unit) (b c : V × M × X), (fromRows A (kink K)).toRows₁ b c = ∑ x, α x (Split.vec b) (Split.vec c) * I_U (15 + 2 + 2 / 4) (2 % 2) (code o) (code x) (code (Split.reg b)) (code (Split.reg c))
  all_goals intro p b c; simp [I_U, A, B, I_spl, sum_range, kink, flow_apply]
  --> p : X;  b : V × M;  c : V × M × X
  --> ⊢ ∑ s, K s b.1 c.1 * ((∑ p_1, lowU (p, c.2.1) (b.2, p_1) * spl c.2.2 p_1 s) / low_kappa) = ∑ x, K x b.1 c.1 * ((∑ x_1, low_u ↑p ↑c.2.1 ↑b.2 ↑x_1 * spl c.2.2 x_1 x) / low_kappa)
  all_goals rfl

theorem rho {G} (i : At t G) (g : ∀ k < 3, I_go (t + k) (20 + k) = 1) : At (t + 3) (kraus (Phi J α K - low_kappa • K) G) := by
  have := ((i.go (A := fun o => fromRows (down fun y => ∑ s, mrg o y s • α s) (low_kappa • K o)) (g 0 (by decide))
    (.rows ((h.near x 4).arrow ?_) (.stored K ?_))).go
    (A := fun _ : Unit => down fun p => fromCols (across fun y => ∑ x, spl y p x • K x) (-(α p)ᵀ)) (g 1 (by decide))
    (.cols (.stored K ?_) ((h.nearT (h.near x 5)).arrow ?_))).go
    (A := fun _ : Unit => across (bra J α)) (g 2 (by decide)) (.one ((h.nearJ (h.near x 6)).arrow ?_))
  --> this : At (t + 1 + 1 + 1) (kraus (fun x => across (bra Ten.J α)) (kraus (fun x => down fun p => (across fun y => ∑ x, spl y p x • K x).fromCols (-(α p)ᵀ)) (kraus (fun o => (down fun y => ∑ s, mrg o y s • α s).fromRows (low_kappa • K o)) G)))
  · simp only [kraus_unit, cj_kraus, down_mul, fromCols_mul_fromRows, across_down] at this
    --> this : At (t + 1 + 1 + 1) (kraus (fun o => ∑ x, bra Ten.J α x * (∑ x_1, (∑ x_2, spl x_1 x x_2 • K x_2) * ∑ s, mrg o x_1 s • α s + -(α x)ᵀ * low_kappa • K o)) G)
    convert this with z
    --> z : X
    --> ⊢ (Phi Ten.J α K - low_kappa • K) z = ∑ x, bra Ten.J α x * (∑ x_1, (∑ x_2, spl x_1 x x_2 • K x_2) * ∑ s, mrg z x_1 s • α s + -(α x)ᵀ * low_kappa • K z)
    simp only [mul_add, sum_add_distrib, neg_mul, mul_neg, sum_neg_distrib, ← mul_assoc, ← sum_mul]
    --> ⊢ (Phi Ten.J α K - low_kappa • K) z = ∑ x, bra Ten.J α x * … + -((∑ i, bra Ten.J α i * (α i)ᵀ) * low_kappa • K z)
    rw [x.iso, one_mul, ← sub_eq_add_neg]
    --> ⊢ (Phi Ten.J α K - low_kappa • K) z = … - low_kappa • K z
    refine congrArg (· - low_kappa • K z) (sum_congr rfl fun p _ => ?_)
    --> p : X;  x✝ : p ∈ univ
    --> ⊢ ∑ x, ∑ s, R p z x s • (bra Ten.J α p * K x * α s) = bra Ten.J α p * ∑ x, (∑ x_1, spl x p x_1 • K x_1) * ∑ s, mrg z x s • α s
    simp only [R_eq, sum_smul, ↓sum_mul_sum, mul_sum, smul_mul_assoc, mul_smul_comm, mul_smul, mul_assoc]
    --> ⊢ ∑ x, ∑ x_1, ∑ x_2, mrg z x_2 x_1 • spl x_2 p x • (bra Ten.J α p * (K x * α x_1)) = ∑ x, ∑ x_1, ∑ x_2, mrg z x x_2 • spl x p x_1 • (bra Ten.J α p * (K x_1 * α x_2))
    exact sum_comm_cycle
  --> ⊢ ∀ (o : X) (b : V × X) (c : V), ((down fun y => ∑ s, mrg o y s • α s).fromRows (low_kappa • K o)).toRows₁ b c = ∑ x, α x (Split.vec b) (Split.vec c) * I_U (15 + 4 + 4 / 4) (4 % 2) (code o) (code x) (code (Split.reg b)) (code (Split.reg c))
  all_goals intro p b c; simp [I_U, down, across, bra, Matrix.sum_apply, Dress.low_jX_eq, mul_comm]

theorem bracket (fl : FactsLow) (e : FactsInstEnd) (valid : Dress.Valid inputs (tune_r 0)) (F : FactsLeak) :
    I_lo ≤ value ∧ value ≤ I_hi := by
  obtain ⟨⟨gr, gc, t0, tc, t1, t2, p, pl, pr⟩, num, geo, conv, ⟨b0, tr0, hK, tr⟩, dress, ⟨mu, leak, st⟩, ⟨e0, e1⟩, q0, q1, n, ⟨tiny, small⟩, -⟩ := e
  --> gr : ∀ k < 2, I_go (I_T 1 + 1 + k) (17 + k) = 1;  gc : ∀ k < 4, I_go (I_T 2 + 1 + k) (19 + k) = 1
  --> t0 : Rx_test (I_T 0 + 1) ≠ 0;  tc : Rx_test (I_T 2 + 1) = 1;  t1 : Rx_test (I_T 2 + 2) = 1
  --> t2 : Rx_test (I_T 2 + 5) ≠ 0;  p : 0 < J_pairs;  pl : J_left 0 = I_T 0 + 1
  --> pr : J_right 0 = I_T 1 + 3
  --> num : 1000 ≤ low_par 4 ∧ low_par 17 ≤ low_par 4 ∧ 11 * low_par 4 ≤ low_par 3 ∧ 1 ≤ low_par 8 ∧ low_par 8 ≤ low_par 7 ∧ low_par 7 ≤ low_par 6 ∧ low_par 8 ≤ low_par 9 ∧ low_par 9 < low_par 6 ∧ 200000 ≤ low_par 3
  --> geo : ∀ n < I_len 2 + 1, low_par 8 ^ n ≤ 1 * I_f 2 n
  --> conv : (∀ N < 300, I_conv N ≤ I_align) ∧ (low_par 8 / low_par 9) ^ 300 * |I_total| ≤ I_align
  --> b0 : 0 < J_bound 0;  tr0 : 0 ≤ low_par 14;  hK : I_nrm 2 0 ≤ 10
  --> tr : ∀ c < I_n, I_m 0 ≤ low_par 14 * Rx_p (I_T 0 + 1) 0 c
  --> dress : I_align * I_b * (1.0001 * I_rho) ≤ low_par 18 ∧ 1000 * low_par 14 / I_tau 1 * (I_total * I_b) ≤ low_par 15 * low_par 18 ∧ 1000 * low_par 14 / I_tau 1 * (I_m 0 * I_b) / I_f 1 1 ≤ 1e-12
  --> mu : |I_mu 0 - 1| ≤ 1e-5
  --> leak : ∀ c < I_n, low_par 8 * (I_tau 2 * I_D 1 c ^ 2) ≤ I_sig c ∧ I_m 2 * Rx_gam (I_T 2 + 1) 0 c ≤ I_gam c
  --> st : ∀ f < 3, 0 ≤ I_e0 f;  e0 : 0 ≤ I_x 4;  e1 : ∀ c < I_n, 1 / I_src c ≤ I_x 4 * Rx_p (I_T 2 + 5) 0 c
  --> q0 : psd 28 fun i j => 1 * ∑ n ∈ range 7, ∑ w ∈ range 196, low_Q w (7 * i + n) * low_Q w (7 * j + n) - I_x 2 * I_d i j
  --> q1 : psd 28 fun i j => -1 * ∑ n ∈ range 7, ∑ w ∈ range 196, low_Q w (28 * n + i) * low_Q w (28 * n + j) - -49 * I_x 3 * I_d i j
  --> tiny : I_shift ≤ 1e-8;  small : I_shift ≤ 1000000000 * low_par 18
  have low := Dress.low_of_facts fl
  --> low : Dress.Low Dress.lowJ lowU lowQ 0 low_kappa (low_par 0) (low_par 1) (low_par 2)
  replace st {R : Type} [Fintype R] [Enum R] f (hf : f < 3) : Stored (R := R) f (rv (ten (16 + 2 * (f % 2)))) := by
    simpa [Stored] using st f hf
  obtain ⟨rs, -, Gl, il, rl⟩ := h.exists_run (by decide) rfl x (U := regL lowU) (hv := st 0 (by decide)) fun _ _ _ _ => rfl
  --> rs : out (flow α (regL lowU) 0 *ᵥ vac (Fin 7) 0 - I_mu 0 • vac (Fin 7) 0) ≤ I_res 0 ^ 2 • 1.1 • weight (Fin 7) (0 / 2)
  --> Gl : Form (V × Fin 7);  il : At (I_T 0 + 1) Gl
  --> rl : Run (mkFlow 0 (flow α (regL lowU)) (rv (ten (16 + 2 * (0 % 2))))) (I_c 0) (I_tau 0 • weight (Fin 7) (0 / 2)) (I_C 0) (I_w 0) (I_m 0) (I_f 0) Gl
  obtain ⟨-, -, Gr, ir, rr⟩ := h.exists_run (by decide) rfl x regR_eq (st 1 (by decide))
  --> Gr : Form (V × M × X);  ir : At (I_T 1 + 1) Gr
  --> rr : Run (mkFlow 1 (flow α (low_kappa⁻¹ • regR lowU)) (rv (ten (16 + 2 * (1 % 2))))) (I_c 1) (I_tau 1 • weight (M × X) (1 / 2)) (I_C 1) (I_w 1) (I_m 1) (I_f 1) Gr
  obtain ⟨-, nv, G, ic, rc⟩ := h.exists_run (by decide) rfl x (U := regL lowU) (hv := st 2 (by decide)) fun _ _ _ _ => rfl
  --> nv : qf (weight (Fin 7) (2 / 2)) ((rv (ten (16 + 2 * (2 % 2))) ⬝ᵥ vac (Fin 7) 2)⁻¹ • rv (ten (16 + 2 * (2 % 2)))) ≤ 1.1 * I_nv 2 ^ 2
  --> G : Form (V × Fin 7);  ic : At (I_T 2 + 1) G
  --> rc : Run (mkFlow 2 (flow α (regL lowU)) (rv (ten (16 + 2 * (2 % 2))))) (I_c 2) (I_tau 2 • weight (Fin 7) (2 / 2)) (I_C 2) (I_w 2) (I_m 2) (I_f 2) G
  have flat {R : Type} [DecidableEq R] : weight R 0 = 1 := by simp [weight, h.f.2.2.2.2.2.1 _ (h.cl_n (s := 1) _)]
  rw [Nat.zero_div, flat, smul_smul] at rs
  --> rs : out (flow α (regL lowU) 0 *ᵥ vac (Fin 7) 0 - I_mu 0 • vac (Fin 7) 0) ≤ (I_res 0 ^ 2 * 1.1) • 1
  have sh := Leak.shallow F h x fl ⟨rl.one, by unfold Lk_nu; positivity, _, mu, fun r => by
    --> r : V × M → ℝ
    --> ⊢ (r ᵥ* (Leak.left α).A 0 ⬝ᵥ (Leak.left α).ω - I_mu 0 * r ⬝ᵥ (Leak.left α).ω) ^ 2 ≤ Lk_nu * nsq r
    simpa only [out_qf, smul_qf, one_qf, dotProduct_sub, dotProduct_smul, dotProduct_mulVec] using! qf_mono rs r⟩
    (by and_intros <;> linarith only [num]) n
  --> sh : Shallow inputs (Leak.left α) (flow α (regR lowU)) lowQ 0 low_kappa K (fun x => I_sig (cl x.1)) (fun x => I_gam (cl x.1)) (rv vR) I_rho I_leak
  have hσ : inputs.w₁ • I_tau 2 • weight M 1 ≤ diagonal (I_sig <| cl ·.1) ∧ I_m 2 • G ≤ diagonal (I_gam <| cl ·.1) := by
    have := rc.m0
    --> this : 0 < I_m 2
    grw [ic.le tc]; simp only [weight, ← diagonal_smul]
    --> ⊢ (diagonal (inputs.w₁ • I_tau 2 • fun b => I_D 1 (cl b.1) ^ 2) ≤ diagonal fun x => I_sig (cl x.1)) ∧ diagonal (I_m 2 • dg (Rx_gam (I_T 2 + 1))) ≤ diagonal fun x => I_gam (cl x.1)
    exact ⟨diag_mono fun b => (leak _ (h.cl_n b.1)).1, diag_mono fun b => (leak _ (h.cl_n b.1)).2⟩
  have τ0 f hf := (h.f.2.2.2.2.2.2.2.1 f hf).2.1.2.2.2.1
  --> τ0 : ∀ f < 3, 0 < I_tau f
  replace geo := age_geo (f := 2) (w := low_par 8) (by linarith only [num]) le_rfl geo
  --> geo : ∀ (n : ℕ), low_par 8 ^ n ≤ 1 * I_f 2 n
  have hb := (pl ▸ il.1).pair (pr ▸ (h.defect x ir gr).1) il.2.posSemidef (kraus_nn _ ir.2).posSemidef p
  --> hb : (Gl * kraus (res low_kappa (flow α (regL lowU)) (kink K) (flow α (regR lowU))) Gr).trace ≤ 1.0001 * J_bound 0
  rw [show flow α _ = low_kappa⁻¹ • flow α (regR lowU) from funext fun _ => by simp [flow, smul_sum, kronecker_smul],
    show weight _ (1 / 2) = 1 from flat] at rr
  --> rr : Run (mkFlow 1 (low_kappa⁻¹ • flow α (regR lowU)) (rv (ten (16 + 2 * (1 % 2))))) (I_c 1) (I_tau 1 • 1) (I_C 1) (I_w 1) (I_m 1) (I_f 1) Gr
  obtain ⟨H, H₀, j, T, ω', H₁, H₂, N, l, r⟩ := exists_forms (I := inputs) low sh ⟨num⟩ rl rr (τ0 1 (by decide))
    (h.close_v (by decide) rfl (st 1 (by decide))).1 conv (hb.trans_lt (by rw [I_b]; /-> ⊢ 1.0001 * J_bound 0 < 1.0002 * J_bound 0 -/ linarith only [b0]))
    (il.trace t0 tr0 fun b => tr _ (h.cl_n b.1))
    ((nrm_sq K).ge.trans ((pow_le_pow_left₀ (nrm_nn _) ((h.nrm_ten 2 (by decide)).trans hK) 2).trans (by norm_num))) dress
  --> H H₀ : Matrix (V × Fin 7) (V × Fin 7) ℝ;  j : Matrix (V × Fin 7) (V × Fin 7 ⊕ V × Fin 7 × X) ℝ
  --> T : X → Matrix (V × Fin 7 ⊕ V × Fin 7 × X) (V × Fin 7 ⊕ V × Fin 7 × X) ℝ
  --> ω' : V × Fin 7 ⊕ V × Fin 7 × X → ℝ
  --> H₁ H₂ : Matrix (V × Fin 7 ⊕ V × Fin 7 × X) (V × Fin 7 ⊕ V × Fin 7 × X) ℝ
  --> N : Matrix (V × Fin 7 ⊕ V × Fin 7 × X) (V × Fin 7 × X) ℝ
  --> l : Dress.Left inputs (flow α (regL lowU)) lowQ 0 K Leak.vv Leak.om H H₀
  --> r : Dress.Right inputs lowU lowQ 0 low_kappa α K Leak.vv Leak.om H j T ω' H₁ H₂ N
  have i := ic.go (A := cut) (gc 0 (by decide)) (.one (.stored (fun _ : Unit => one) (by simp [I_U, cut, one_eq h.c.ten, one_apply])))
  --> i : At (I_T 2 + 1 + 1) (kraus cut G)
  have x0 c : 0 < I_src c := by unfold I_src I_D; /-> ⊢ 0 < I_tau 2 / 1.02 * √(Tn_w (10 + 4 * 1) c) ^ 2 -/ positivity [τ0 2 (by decide), w_pos (10 + 4 * 1) c]
  obtain ⟨K', μ, eig, K0, hμ : |μ| ≤ I_shift⟩ := exists_eig (I := inputs) low sh ⟨num⟩ rc hσ (J_sq h.c.ten) (x0 <| cl ·)
    (by simp only [weight, ← diagonal_smul]; congr 1; ext; simp [I_src]; /-> x✝ : V × Fin 7  ⊢ 1.02 * (I_tau 2 / 1.02 * I_D 1 (cl x✝.1) ^ 2) = I_tau 2 * I_D 1 (cl x✝.1) ^ 2 -/ ring)
    ((smul_qf ..).trans_le (mul_le_mul_of_nonneg_left nv (τ0 2 (by decide)).le)) geo
    (fun y => (psd_gram (g := (7 * · + ·)) _ y q0 (by simp [code_prod, lowIx]; omega)).trans (one_mul _).le)
    (fun y => by
      --> y : X × Fin 7 → ℝ
      --> ⊢ ∑ m, ∑ w, (∑ b, y b * lowQ w (m, b)) ^ 2 ≤ ↑(Fintype.card (Fin 7)) ^ 2 * I_x 3 * nsq y
      have := psd_gram (g := fun i n => 28 * n + i) (fun b n => (n, b)) y q1 (by simp [code_prod, lowIx]; /-> ⊢ ∀ (a : X) (b n : M), 28 * ↑n + (↑a * 7 + ↑b) = 28 * ↑n + 7 * ↑a + ↑b -/ omega)
      --> this : -49 * I_x 3 * nsq y ≤ -1 * ∑ n, ∑ w, (∑ b, y b * lowQ w (n, b)) ^ 2
      rw [Fintype.card_fin]; linear_combination this) (pair_K h.c.ten)
    ((abs_sub_le _ _ _).trans (add_le_add x.z le_rfl)) (by
      --> ⊢ cost (fun x => I_src (cl x)) G K ≤ I_n0
      refine le_trans ?_ (h.maj_le (Θ := X) (W := V) (W' := V) 2 _ (by decide))
      --> ⊢ cost (fun x => I_src (cl x)) G K ≤ ∑ x, ∑ b, ∑ c, Rx_gam (I_T 2 + 2) 0 (cl c) / I_src (cl b) * ten 2 x b c ^ 2
      rw [sum_comm]; refine sum_le_sum fun b _ => ?_
      --> b : V;  x✝ : b ∈ univ  ⊢ ((fun x => I_src (cl x)) b)⁻¹ * kraus K (kraus cut G) b b ≤ ∑ x, …
      have := x0 (cl b)
      --> this : 0 < I_src (cl b)
      grw [kraus_diag, i.le t1]; simp only [diag_qf, mul_sum, ← mul_assoc, ↓div_eq_inv_mul]; /-> ⊢ ∑ x, ∑ x_1, (I_src (cl b))⁻¹ * dg (Rx_gam (I_T 2 + 1 + 1)) x_1 * K x b x_1 ^ 2 ≤ ∑ x, ∑ x_1, (I_src (cl b))⁻¹ * Rx_gam (I_T 2 + 2) 0 (cl x_1) * ten 2 x b x_1 ^ 2 -/ rfl)
    ((h.rho x i fun k hk => by convert gc (1 + k) (by omega) using 2 <;> omega).trace t2 e0
      fun b => (one_div _).ge.trans (e1 _ (h.cl_n b))) n le_rfl tiny
  --> K' : X → Matrix V V ℝ;  μ : ℝ;  eig : Phi Ten.J α K' = (low_kappa * (1 + μ)) • K';  K0 : K' ≠ 0
  --> hμ : |μ| ≤ I_shift
  have κ0 := low.pos
  --> κ0 : 0 < low_kappa
  have := abs_le.1 (valid low (J_sq h.c.ten) x.iso eig K0
    (by grw [mul_one_add, add_sub_cancel_left, abs_mul, hμ, small, abs_of_pos κ0, mul_comm]; norm_num [inputs]) l r)
  --> this : -tune_r 0 ≤ 3 * value - Real.log (49 * (low_kappa * (1 + μ))) ∧ 3 * value - Real.log (49 * (low_kappa * (1 + μ))) ≤ tune_r 0
  rw [abs_le] at hμ
  --> hμ : -I_shift ≤ μ ∧ μ ≤ I_shift
  have _ : 0 < 1 - I_shift := by linarith only [tiny]
  have _ : 0 < 1 + μ := by linarith only [tiny, hμ]
  grw [I_lo, I_hi, show 1 - I_shift ≤ 1 + μ by linarith only [hμ], ← hμ.2]
  --> ⊢ (Real.log (49 * (low_kappa * (1 + μ))) - tune_r 0) / 3 ≤ value ∧ value ≤ (Real.log (49 * (low_kappa * (1 + μ))) + tune_r 0) / 3
  constructor <;> linarith only [this]

end Ok
end
end Kag.Inst
end

section -- Inst.Main
namespace Kag.Inst
open Numerics

theorem bounds (low : FactsLow) (tune : FactsTune) (lib : FactsLib) (ten : FactsTenChk)
    (sym : FactsRxSym) (chk : FactsRxChk) (ident : FactsId) (inst : FactsInst) (e : FactsInstEnd) (leak : FactsLeak)
    (plan : FactsPlan) (rand : FactsRand) (mix : FactsMix) (vchk : FactsVMChk) (prob : FactsProb) (vm : FactsVM) : I_lo ≤ value ∧ value ≤ I_hi := by
  have h : Ok := ⟨⟨⟨lib, ten⟩, machine lib plan rand mix vchk prob vm, sym, chk⟩, inst, rand, ident⟩
  obtain ⟨α, x⟩ := h.exact
  --> α : X → Form Ten.V;  x : Exact α
  exact h.bracket x low e (Dress.valid_of_facts tune) leak

end Kag.Inst
end

section -- Num.FinalF
def Kag.FactsFinal : Prop :=
  (((1.2842489242094416944809416302838435860130598038438 : ℝ) ≤ Numerics.«I_lo») ∧ (Numerics.«I_hi» ≤ (1.2842489242094416944809416302838435860130612538468 : ℝ))) ∧
  True
end

section -- Inst.Final
namespace Kag.Inst
end Kag.Inst
end

section -- Kern.Test
end

section -- Num.BaseF
def Kag.FactsBase : Prop :=
  True
end

section -- Num.KernF
def Kag.FactsKern : Prop :=
  True
end

section -- Relax.Example
namespace Kag.Relax
open Numerics Matrix Ten

/-- kind 16 = 'bra' -/
example (h : Ten.Hyp) (U0 : ∀ t x : X, I_U 16 0 0 t 0 x = if t = x then jX t else 0) (U1 : I_U 16 1 0 0 0 0 = -1) :
    Step 16 fun _ : Unit => fromCols (of fun b (c : V × X) => jX c.2 * JaJ c.2 b c.1) (-1 : Matrix V V ℝ) :=
  .cols (.stored JaJ (by simp [U0, mul_comm])) (.stored (fun _ : Unit => one) (by simp [U1, one_eq h]))

end Kag.Relax
end
```
